# Vacuum energy of φ⁴ field theory in two dimensions: bounds proved in Lean

## Problem

A real field φ lives on a torus of n² by n² lattice sites with spacing 1/n, so of area n². Let ⟨·⟩ be the mean in the free field of mass 1, the Gaussian measure with density proportional to

exp(−(1/2) Σ over x of [ (φ(x+(1,0)) − φ(x))² + (φ(x+(0,1)) − φ(x))² + φ(x)²/n² ]).

With C = ⟨φ(0)²⟩, the Wick-ordered interaction is V = (1/n²) Σ over x of [ φ(x)⁴ − 6 C φ(x)² + 3 C² ]. The number is the limit of −log ⟨exp(−(9/20) V)⟩ / n² as n goes to infinity. It is the vacuum energy density of the continuum theory with interaction (9/20) :φ⁴:.

## Result

The exact value is between -0.008538215235780889858751 and -0.008538215235741144402445. The gap is 4.7e-12 of its size. This result is probabilistic: some of the numerical facts use random numbers, and the proof shows that the chance of a false bound passing is at most 10⁻⁹.

## The claim in Lean 4

```lean
import Mathlib

namespace Problem

noncomputable section

abbrev Site (n : ℕ) := ZMod (n * n) × ZMod (n * n)

variable (n : ℕ) [NeZero n]

def weight (φ : Site n → ℝ) : ℝ :=
  Real.exp (-(1 / 2) * ∑ x : Site n,
    ((φ (x + (1, 0)) - φ x) ^ 2 + (φ (x + (0, 1)) - φ x) ^ 2 + φ x ^ 2 / (n : ℝ) ^ 2))

/-- The mean of `f` in the free field. -/
def mean (f : (Site n → ℝ) → ℝ) : ℝ := (∫ φ, f φ * weight n φ) / ∫ φ, weight n φ

def variance : ℝ := mean n fun φ => φ 0 ^ 2

def interaction (φ : Site n → ℝ) : ℝ :=
  (∑ x : Site n, (φ x ^ 4 - 6 * variance n * φ x ^ 2 + 3 * variance n ^ 2)) / (n : ℝ) ^ 2

def energyDensity : ℝ :=
  -Real.log (mean n fun φ => Real.exp (-(9 / 20) * interaction n φ)) / (n : ℝ) ^ 2

end

end Problem

noncomputable def value : ℝ :=
  Filter.limsup (fun n : ℕ => Problem.energyDensity (n + 1)) Filter.atTop

def Lower (b : ℝ) : Prop := b ≤ value

def Upper (b : ℝ) : Prop := value ≤ b
```

## Numerical facts

The proof assumes some finite numerical facts, as the proposition `Facts`, with their definitions in the namespace `Numerics`. They were checked in ball arithmetic by a generated program, which isn't shown.

Some assertions are random. `Passes d` says that those hold for a draw `d` of independent uniform numbers, whose law is `Chance.law`. Of them, `Facts` says only that they hold with probability above 10⁻⁹.

## Proof

These are the proof's source modules, each compiled separately. Generated modules, and some other modules and declarations, are left out, often including the final theorem. Some of these lemmas weren't needed in the end, and some belong to baselines or tests with numerical facts of their own. Only the facts behind the result above were checked. Comments that start with `-->` or `/->` are Lean's own output: what is new in the first goal and its hypotheses before the next tactic, apart from very long entries. In them, … is a subterm that hasn't changed since that goal or hypothesis was last shown.

```lean
section -- Phi.Defs.Lattice
/-! # Euclidean lattice and transfer kernel: shared definitions (owner: lead)

Throughout, `n` is the inverse lattice spacing, `N` (space) and `M` (time) are numbers of sites. -/

namespace Phi
noncomputable section
open Filter MeasureTheory

def wick4 (C x : ℝ) : ℝ := x ^ 4 - 6 * C * x ^ 2 + 3 * C ^ 2

/-- Symbol of minus the second difference on `ZMod N`. -/
def lap (N : ℕ) (k : ZMod N) : ℝ := 2 - 2 * Real.cos (2 * Real.pi * (k.val : ℝ) / N)

/-- Energy per time step of mode `k`: `2 cosh ε - 2 = lap k + 1/n²`. -/
def eps (n N : ℕ) (k : ZMod N) : ℝ := 2 * Real.arsinh (Real.sqrt (lap N k + 1 / (n : ℝ) ^ 2) / 2)

/-- Lattice version of `k²`. -/
def ksq (n N : ℕ) (k : ZMod N) : ℝ := (n : ℝ) ^ 2 * lap N k

/-- Lattice version of `ω(k) = √(1 + k²)`. -/
def omg (n N : ℕ) (k : ZMod N) : ℝ := n * eps n N k

/-- The symmetric circulant matrix whose symbol is (the even part of) `f`. -/
def circ (N : ℕ) [NeZero N] (f : ZMod N → ℝ) : Matrix (ZMod N) (ZMod N) ℝ :=
  Matrix.of fun i j => (∑ k : ZMod N, f k * Real.cos (2 * Real.pi * ((k * (i - j)).val : ℝ) / N)) / N

def freeWeight (n N M : ℕ) [NeZero N] [NeZero M] (φ : ZMod N × ZMod M → ℝ) : ℝ :=
  Real.exp (-(1 / 2) * ∑ x : ZMod N × ZMod M,
    ((φ (x + (1, 0)) - φ x) ^ 2 + (φ (x + (0, 1)) - φ x) ^ 2 + φ x ^ 2 / (n : ℝ) ^ 2))

/-- Unnormalised partition function of the `N × M` torus with coupling `g` and Wick constant `C`. -/
def partZ (n N M : ℕ) [NeZero N] [NeZero M] (g C : ℝ) : ℝ :=
  ∫ φ : ZMod N × ZMod M → ℝ, Real.exp (-g * ((∑ x, wick4 C (φ x)) / (n : ℝ) ^ 2)) * freeWeight n N M φ

/-- Variance of the free field on the `N × M` torus. -/
def torusVar (n N M : ℕ) [NeZero N] [NeZero M] : ℝ :=
  (∑ k : ZMod N × ZMod M, 1 / (lap N k.1 + lap M k.2 + 1 / (n : ℝ) ^ 2)) / (N * M)

/-- Variance of the free field on the cylinder `N × ∞`. -/
def ringVar (n N : ℕ) [NeZero N] : ℝ := (∑ k : ZMod N, 1 / (2 * Real.sinh (eps n N k))) / N

/-- The a priori (LPA) bound: the pressure at coupling `g` is at most `κ` on all large tori. -/
def CrudeBound (g κ : ℝ) : Prop :=
  ∀ᶠ n : ℕ in atTop, ∀ (N M : ℕ) [NeZero N] [NeZero M], 56 * n ≤ N → 56 * n ≤ M →
    ∀ C : ℝ, |C - torusVar n N M| ≤ 1 / 10 ^ 6 →
      partZ n N M g C ≤ Real.exp (κ * (N * M / (n : ℝ) ^ 2)) * partZ n N M 0 0

/-- The part of the action that lives in one time slice. -/
def sliceAction (n N : ℕ) [NeZero N] (g C : ℝ) (φ : ZMod N → ℝ) : ℝ :=
  (1 / 2) * ∑ x, ((φ (x + 1) - φ x) ^ 2 + φ x ^ 2 / (n : ℝ) ^ 2) + g * ((∑ x, wick4 C (φ x)) / (n : ℝ) ^ 2)

def transfer (n N : ℕ) [NeZero N] (g C : ℝ) (φ φ' : ZMod N → ℝ) : ℝ :=
  Real.exp (-(sliceAction n N g C φ + ∑ x, (φ x - φ' x) ^ 2 + sliceAction n N g C φ') / 2)

/-- Top eigenvalue of the free transfer kernel. -/
def freeTop (n N : ℕ) [NeZero N] : ℝ := ∏ k : ZMod N, Real.sqrt (2 * Real.pi * Real.exp (-eps n N k))

/-- The ground state energy of the ring (Wick ordered with its own variance, relative to the free one) is at least `E`. -/
def GroundGE (n N : ℕ) [NeZero N] (g E : ℝ) : Prop :=
  ∀ f : (ZMod N → ℝ) → ℝ, MemLp f 2 volume →
    ∫ φ, ∫ φ', f φ * transfer n N g (ringVar n N) φ φ' * f φ' ≤ freeTop n N * Real.exp (-E / n) * ∫ φ, f φ ^ 2

/-! ## Statements proved in `Phi.Tr` -/

def CrudeRingStmt : Prop :=
  ∀ (g κ : ℝ), 0 ≤ g → CrudeBound g κ → ∀ (L : ℕ) [NeZero L], 56 ≤ L →
    ∀ᶠ n : ℕ+ in atTop, GroundGE n (L * n) g (-κ * L)

def FiniteSizeStmt : Prop :=
  ∀ (g' κ e₁ e₂ : ℝ) (L₁ L₂ : ℕ) [NeZero L₁] [NeZero L₂], 9 / 20 ≤ g' → 0 ≤ κ → κ ≤ 1 / 10 → CrudeBound g' κ →
    56 ≤ L₁ → 2 * L₁ ≤ L₂ → -1 / 100 ≤ e₁ → e₁ ≤ e₂ → e₂ ≤ 0 →
    (∀ᶠ n : ℕ+ in atTop, GroundGE n (L₁ * n) (9 / 20) (e₁ * L₁)) →
    (∀ᶠ n : ℕ+ in atTop, ¬ GroundGE n (L₂ * n) (9 / 20) (e₂ * L₂)) →
    Lower (e₁ - 1 / 10 ^ 17) ∧ Upper (e₂ + (e₂ - e₁) * L₁ / (L₂ - L₁) + 1 / 10 ^ 17)

end
end Phi
end

section -- Phi.Circ
/-! # Circulant matrices, the lattice dispersion, and limits along `ℕ+` (owner: helper4) -/

namespace Phi.Circ
noncomputable section
open Filter Topology Matrix Finset

variable {n N : ℕ}

/-! ## Cosine and sine on `ZMod N` -/

/-- `cos (2π x / N)`. -/
def cs (x : ZMod N) : ℝ := Real.cos (2 * Real.pi * (x.val : ℝ) / N)

/-- `sin (2π x / N)`. -/
def sn (x : ZMod N) : ℝ := Real.sin (2 * Real.pi * (x.val : ℝ) / N)

@[simp] theorem cs_zero : cs (0 : ZMod N) = 1 := by simp [cs]
@[simp] theorem sn_zero : sn (0 : ZMod N) = 0 := by simp [sn]
theorem cs_sq_add_sn_sq (x : ZMod N) : cs x ^ 2 + sn x ^ 2 = 1 := Real.cos_sq_add_sin_sq _
theorem abs_cs_le (x : ZMod N) : |cs x| ≤ 1 := Real.abs_cos_le_one _
theorem abs_sn_le (x : ZMod N) : |sn x| ≤ 1 := Real.abs_sin_le_one _
theorem lap_eq (k : ZMod N) : lap N k = 2 - 2 * cs k := rfl

section Trig
variable [NeZero N]

theorem cast_pos (N : ℕ) [NeZero N] : (0 : ℝ) < N := Nat.cast_pos.2 (NeZero.pos N)
theorem one_le_cast (N : ℕ) [NeZero N] : (1 : ℝ) ≤ N := Nat.one_le_cast.2 (NeZero.pos N)

theorem stdAddChar_intCast (j : ℤ) :
    ZMod.stdAddChar (j : ZMod N) = Complex.exp ((2 * Real.pi * j / N : ℝ) * Complex.I) := by
  rw [ZMod.stdAddChar_coe]; congr 1; push_cast; /-> ⊢ 2 * ↑Real.pi * Complex.I * ↑j / ↑N = 2 * ↑Real.pi * ↑j / ↑N * Complex.I -/ ring

theorem stdAddChar_eq_exp (x : ZMod N) :
    ZMod.stdAddChar x = Complex.exp ((2 * Real.pi * (x.val : ℝ) / N : ℝ) * Complex.I) := by
  have := stdAddChar_intCast (N := N) x.val
  --> this : ZMod.stdAddChar ↑↑x.val = Complex.exp (↑(2 * Real.pi * ↑↑x.val / ↑N) * Complex.I)
  rwa [Int.cast_natCast, Int.cast_natCast, ZMod.natCast_zmod_val] at this

theorem stdAddChar_re (x : ZMod N) : (ZMod.stdAddChar x).re = cs x := by
  rw [stdAddChar_eq_exp, Complex.exp_ofReal_mul_I_re, cs]

theorem stdAddChar_im (x : ZMod N) : (ZMod.stdAddChar x).im = sn x := by
  rw [stdAddChar_eq_exp, Complex.exp_ofReal_mul_I_im, sn]

theorem stdAddChar_eq (x : ZMod N) : ZMod.stdAddChar x = cs x + sn x * Complex.I := by
  rw [← stdAddChar_re, ← stdAddChar_im, Complex.re_add_im]

theorem norm_stdAddChar (x : ZMod N) : ‖ZMod.stdAddChar x‖ = 1 := by
  rw [stdAddChar_eq_exp, Complex.norm_exp_ofReal_mul_I]

theorem stdAddChar_neg (x : ZMod N) : ZMod.stdAddChar (-x) = starRingEnd ℂ (ZMod.stdAddChar x) :=
  AddChar.map_neg_eq_conj _ _

theorem sum_stdAddChar_mul (x : ZMod N) :
    ∑ k : ZMod N, ZMod.stdAddChar (k * x) = if x = 0 then (N : ℂ) else 0 := by
  rw [AddChar.sum_mulShift x (ZMod.isPrimitive_stdAddChar N)]; /-> ⊢ ↑(if x = 0 then Fintype.card (ZMod N) else 0) = if x = 0 then ↑N else 0 -/ simp

theorem cs_intCast (j : ℤ) : cs (j : ZMod N) = Real.cos (2 * Real.pi * j / N) := by
  rw [← stdAddChar_re, stdAddChar_intCast, Complex.exp_ofReal_mul_I_re]

theorem sn_intCast (j : ℤ) : sn (j : ZMod N) = Real.sin (2 * Real.pi * j / N) := by
  rw [← stdAddChar_im, stdAddChar_intCast, Complex.exp_ofReal_mul_I_im]

theorem cs_natCast (j : ℕ) : cs (j : ZMod N) = Real.cos (2 * Real.pi * j / N) := by
  simpa using cs_intCast (N := N) j

theorem sn_natCast (j : ℕ) : sn (j : ZMod N) = Real.sin (2 * Real.pi * j / N) := by
  simpa using sn_intCast (N := N) j

theorem cs_add (x y : ZMod N) : cs (x + y) = cs x * cs y - sn x * sn y := by
  simp only [← stdAddChar_re, ← stdAddChar_im, AddChar.map_add_eq_mul, Complex.mul_re]

theorem sn_add (x y : ZMod N) : sn (x + y) = sn x * cs y + cs x * sn y := by
  simp only [← stdAddChar_re, ← stdAddChar_im, AddChar.map_add_eq_mul, Complex.mul_im]; /-> ⊢ (ZMod.stdAddChar x).re * (ZMod.stdAddChar y).im + (ZMod.stdAddChar x).im * (ZMod.stdAddChar y).re = (ZMod.stdAddChar x).im * (ZMod.stdAddChar y).re + (ZMod.stdAddChar x).re * (ZMod.stdAddChar y).im -/ ring

@[simp] theorem cs_neg (x : ZMod N) : cs (-x) = cs x := by
  simp only [← stdAddChar_re, stdAddChar_neg, Complex.conj_re]

@[simp] theorem sn_neg (x : ZMod N) : sn (-x) = -sn x := by
  simp only [← stdAddChar_im, stdAddChar_neg, Complex.conj_im]

theorem cs_sub (x y : ZMod N) : cs (x - y) = cs x * cs y + sn x * sn y := by
  rw [sub_eq_add_neg, cs_add, cs_neg, sn_neg]; /-> ⊢ cs x * cs y - sn x * -sn y = cs x * cs y + sn x * sn y -/ ring

theorem sn_sub (x y : ZMod N) : sn (x - y) = sn x * cs y - cs x * sn y := by
  rw [sub_eq_add_neg, sn_add, cs_neg, sn_neg]; /-> ⊢ sn x * cs y + cs x * -sn y = sn x * cs y - cs x * sn y -/ ring

theorem cs_mul_cs (x y : ZMod N) : cs x * cs y = (cs (x - y) + cs (x + y)) / 2 := by
  rw [cs_sub, cs_add]; /-> ⊢ cs x * cs y = (cs x * cs y + sn x * sn y + (cs x * cs y - sn x * sn y)) / 2 -/ ring

theorem sum_cs_mul (x : ZMod N) : ∑ k : ZMod N, cs (k * x) = if x = 0 then (N : ℝ) else 0 := by
  simp only [← stdAddChar_re, ← Complex.re_sum, sum_stdAddChar_mul]; /-> ⊢ (if x = 0 then ↑N else 0).re = if x = 0 then ↑N else 0 -/ split_ifs <;> simp

theorem sum_sn_mul (x : ZMod N) : ∑ k : ZMod N, sn (k * x) = 0 := by
  simp only [← stdAddChar_im, ← Complex.im_sum, sum_stdAddChar_mul]; /-> ⊢ (if x = 0 then ↑N else 0).im = 0 -/ split_ifs <;> simp

theorem sum_even_mul_sn {f : ZMod N → ℝ} (hf : ∀ k, f (-k) = f k) (x : ZMod N) :
    ∑ k, f k * sn (k * x) = 0 :=
  Function.Odd.sum_eq_zero fun k => by simp [hf]

/-- Sums over `ZMod N` as sums over `range N`. -/
theorem sum_zmod {A : Type*} [AddCommMonoid A] (f : ZMod N → A) : ∑ k, f k = ∑ j ∈ range N, f j :=
  sum_nbij' ZMod.val Nat.cast (fun k _ => mem_range.2 k.val_lt) (by simp) (by simp)
    (fun j hj => ZMod.val_cast_of_lt (mem_range.1 hj)) (by simp)

theorem sum_val {A : Type*} [AddCommMonoid A] (f : ℕ → A) : ∑ k : ZMod N, f k.val = ∑ j ∈ range N, f j := by
  rw [sum_zmod]; exact sum_congr rfl fun j hj => by rw [ZMod.val_cast_of_lt (mem_range.1 hj)]

/-! ## Circulant matrices -/

theorem circ_apply (f : ZMod N → ℝ) (i j : ZMod N) : circ N f i j = (∑ k, f k * cs (k * (i - j))) / N := rfl

theorem circ_add (f g : ZMod N → ℝ) : circ N (fun k => f k + g k) = circ N f + circ N g := by
  ext i j; /-> i j : ZMod N  ⊢ circ N (fun k => f k + g k) i j = (circ N f + circ N g) i j -/ simp [circ_apply, add_mul, sum_add_distrib, add_div]

theorem circ_smul (c : ℝ) (f : ZMod N → ℝ) : circ N (fun k => c * f k) = c • circ N f := by
  ext i j; /-> i j : ZMod N  ⊢ circ N (fun k => c * f k) i j = (c • circ N f) i j -/ simp [circ_apply, mul_assoc, ← Finset.mul_sum, mul_div_assoc]

/-- `circ` as a linear map. -/
def circLM (N : ℕ) [NeZero N] : (ZMod N → ℝ) →ₗ[ℝ] Matrix (ZMod N) (ZMod N) ℝ where
  toFun := circ N
  map_add' := circ_add
  map_smul' := circ_smul

theorem circ_zero : circ N (fun _ => 0) = 0 := (circLM N).map_zero

theorem circ_neg (f : ZMod N → ℝ) : circ N (fun k => -f k) = -circ N f := (circLM N).map_neg f

theorem circ_sub (f g : ZMod N → ℝ) : circ N (fun k => f k - g k) = circ N f - circ N g :=
  (circLM N).map_sub f g

theorem circ_sum {α : Type*} (s : Finset α) (f : α → ZMod N → ℝ) :
    circ N (fun k => ∑ a ∈ s, f a k) = ∑ a ∈ s, circ N (f a) := by
  rw [← Finset.sum_fn]; /-> ⊢ circ N (∑ c ∈ s, f c) = ∑ a ∈ s, circ N (f a) -/ exact map_sum (circLM N) f s

theorem circ_symm (f : ZMod N → ℝ) (i j : ZMod N) : circ N f i j = circ N f j i := by
  simp only [circ_apply, ← neg_sub i j, mul_neg, cs_neg]

theorem circ_transpose (f : ZMod N → ℝ) : (circ N f)ᵀ = circ N f := by
  ext i j; /-> i j : ZMod N  ⊢ (circ N f)ᵀ i j = circ N f i j -/ exact circ_symm f j i

theorem circ_shift (f : ZMod N → ℝ) (i j a : ZMod N) : circ N f (i + a) (j + a) = circ N f i j := by
  simp only [circ_apply, add_sub_add_right_eq_sub]

theorem circ_eq_sub_zero (f : ZMod N → ℝ) (i j : ZMod N) : circ N f i j = circ N f (i - j) 0 := by
  simp only [circ_apply, sub_zero]

theorem circ_diag (f : ZMod N → ℝ) (i : ZMod N) : circ N f i i = (∑ k, f k) / N := by
  simp [circ_apply]

theorem circ_one : circ N (fun _ => 1) = 1 := by
  ext i j
  --> i j : ZMod N  ⊢ circ N (fun x => 1) i j = 1 i j
  simp only [circ_apply, one_mul, sum_cs_mul, sub_eq_zero, Matrix.one_apply]
  --> ⊢ (if i = j then ↑N else 0) / ↑N = if i = j then 1 else 0
  split_ifs <;> simp [NeZero.ne]

theorem circ_const (c : ℝ) : circ N (fun _ => c) = c • 1 := by
  rw [← circ_one, ← circ_smul]; /-> ⊢ (circ N fun x => c) = circ N fun k => c * 1 -/ simp

theorem circ_comp_neg (f : ZMod N → ℝ) : circ N (fun k => f (-k)) = circ N f := by
  ext i j
  --> i j : ZMod N  ⊢ circ N (fun k => f (-k)) i j = circ N f i j
  rw [circ_apply, circ_apply, ← Equiv.sum_comp (Equiv.neg _)]; /-> ⊢ (∑ i_1, f (-(Equiv.neg (ZMod N)) i_1) * cs ((Equiv.neg (ZMod N)) i_1 * (i - j))) / ↑N = (∑ k, f k * cs (k * (i - j))) / ↑N -/ simp

/-- Only the even part of the symbol matters. -/
theorem circ_evenPart (f : ZMod N → ℝ) : circ N (fun k => (f k + f (-k)) / 2) = circ N f := by
  simp only [div_eq_inv_mul, circ_smul, circ_add, circ_comp_neg]; /-> ⊢ 2⁻¹ • (circ N f + circ N f) = circ N f -/ module

/-- The symmetrised shift by `d`. -/
theorem circ_cs (d i j : ZMod N) : circ N (fun k => cs (k * d)) i j
    = ((if i = j + d then 1 else 0) + (if j = i + d then 1 else 0)) / 2 := by
  have h1 : d - (i - j) = 0 ↔ i = j + d := ⟨fun h => by linear_combination -h, fun h => by linear_combination -h⟩
  have h2 : d + (i - j) = 0 ↔ j = i + d := ⟨fun h => by linear_combination -h, fun h => by linear_combination -h⟩
  have := cast_pos N
  --> this : 0 < ↑N
  simp only [circ_apply, cs_mul_cs, ← mul_sub, ← mul_add, ← sum_div, sum_add_distrib, sum_cs_mul, h1, h2]
  --> ⊢ ((if i = j + d then ↑N else 0) + if j = i + d then ↑N else 0) / 2 / ↑N = …
  split_ifs <;> field

/-- Fourier inversion: the symbol of a convolution kernel `K`. -/
theorem circ_kernel (K : ZMod N → ℝ) (i j : ZMod N) :
    circ N (fun k => ∑ d, K d * cs (k * d)) i j = (K (i - j) + K (j - i)) / 2 := by
  simp only [circ_sum, circ_smul, Matrix.sum_apply, Matrix.smul_apply, circ_cs, ← sub_eq_iff_eq_add',
    smul_eq_mul, ← mul_div_assoc, ← sum_div, mul_add, sum_add_distrib]
  --> ⊢ ((∑ x, K x * if i - j = x then 1 else 0) + ∑ x, K x * if j - i = x then 1 else 0) / 2 = (K (i - j) + K (j - i)) / 2
  simp

theorem circ_cs_mulVec (d : ZMod N) (v : ZMod N → ℝ) (i : ZMod N) :
    (circ N (fun k => cs (k * d)) *ᵥ v) i = (v (i - d) + v (i + d)) / 2 := by
  simp only [mulVec, dotProduct, circ_cs, ← sub_eq_iff_eq_add (a := i), div_mul_eq_mul_div, ← sum_div,
    add_mul, sum_add_distrib]
  --> ⊢ (∑ x, (if i - d = x then 1 else 0) * v x + ∑ x, (if x = i + d then 1 else 0) * v x) / 2 = (v (i - d) + v (i + d)) / 2
  simp

theorem circ_lap : circ N (lap N) = (2 : ℝ) • 1 - (2 : ℝ) • circ N (fun k => cs (k * 1)) := by
  rw [← circ_const, ← circ_smul, ← circ_sub]; simp only [mul_one]; /-> ⊢ circ N (lap N) = circ N fun k => 2 - 2 * cs k -/ rfl

theorem circ_lap_apply (i j : ZMod N) : circ N (lap N) i j
    = 2 * (if i = j then 1 else 0) - (if i = j + 1 then 1 else 0) - (if j = i + 1 then 1 else 0) := by
  simp only [circ_lap, Matrix.sub_apply, Matrix.smul_apply, circ_cs, Matrix.one_apply, smul_eq_mul]; /-> ⊢ (2 * if i = j then 1 else 0) - 2 * (((if i = j + 1 then 1 else 0) + if j = i + 1 then 1 else 0) / 2) = … -/ ring

theorem circ_lap_mulVec (v : ZMod N → ℝ) (i : ZMod N) :
    (circ N (lap N) *ᵥ v) i = 2 * v i - v (i - 1) - v (i + 1) := by
  simp only [circ_lap, sub_mulVec, smul_mulVec, one_mulVec, Pi.sub_apply, Pi.smul_apply, circ_cs_mulVec,
    smul_eq_mul]
  --> ⊢ 2 * v i - 2 * ((v (i - 1) + v (i + 1)) / 2) = 2 * v i - v (i - 1) - v (i + 1)
  ring

/-- `circ lap` is `∇ᵀ∇`, for any bilinear expression `B`. -/
theorem sum_circ_lap_mul (B : ZMod N → ZMod N → ℝ) : ∑ i, ∑ j, circ N (lap N) i j * B i j
    = ∑ i, (B (i + 1) (i + 1) - B (i + 1) i - B i (i + 1) + B i i) := by
  have h : ∀ i, ∑ j, circ N (lap N) i j * B i j = _ := fun i => circ_lap_mulVec (B i) i
  --> h : ∀ (i : ZMod N), ∑ j, circ N (lap N) i j * B i j = 2 * B i i - B i (i - 1) - B i (i + 1)
  have h1 := Equiv.sum_comp (Equiv.addRight 1) fun i => B i i
  --> h1 : ∑ i, B ((Equiv.addRight 1) i) ((Equiv.addRight 1) i) = ∑ i, B i i
  have h2 := Equiv.sum_comp (Equiv.addRight 1) fun i => B i (i - 1)
  --> h2 : ∑ i, B ((Equiv.addRight 1) i) ((Equiv.addRight 1) i - 1) = ∑ i, B i (i - 1)
  simp only [Equiv.coe_addRight, add_sub_cancel_right] at h1 h2
  --> h1 : ∑ i, B (i + 1) (i + 1) = ∑ i, B i i;  h2 : ∑ i, B (i + 1) i = ∑ i, B i (i - 1)
  simp only [h, sum_add_distrib, sum_sub_distrib, h1, h2, ← Finset.mul_sum]; /-> ⊢ 2 * ∑ i, B i i - ∑ x, B x (x - 1) - ∑ x, B x (x + 1) = ∑ i, B i i - ∑ x, B x (x - 1) - ∑ x, B x (x + 1) + ∑ i, B i i -/ ring

theorem dot_circ_lap (v : ZMod N → ℝ) : v ⬝ᵥ circ N (lap N) *ᵥ v = ∑ i, (v (i + 1) - v i) ^ 2 := by
  convert sum_circ_lap_mul fun i j => v i * v j using 1
  --> ⊢ v ⬝ᵥ circ N (lap N) *ᵥ v = ∑ i, ∑ j, circ N (lap N) i j * (v i * v j)
  · simp only [dotProduct, mulVec, Finset.mul_sum, mul_left_comm]
  --> ⊢ ∑ i, (v (i + 1) - v i) ^ 2 = ∑ i, (v (i + 1) * v (i + 1) - v (i + 1) * v i - v i * v (i + 1) + v i * v i)
  · exact sum_congr rfl fun _ _ => by ring

theorem circ_ksq : circ N (ksq n N) = ((n : ℝ) ^ 2) • circ N (lap N) := circ_smul _ _

/-! ## The Hartley transform -/

/-- The Hartley matrix: real, symmetric and orthogonal. -/
def hart (N : ℕ) : Matrix (ZMod N) (ZMod N) ℝ := Matrix.of fun i k => (cs (i * k) + sn (i * k)) / Real.sqrt N

omit [NeZero N] in
theorem hart_apply (i k : ZMod N) : hart N i k = (cs (i * k) + sn (i * k)) / Real.sqrt N := rfl

omit [NeZero N] in
theorem hart_symm (i k : ZMod N) : hart N i k = hart N k i := by simp only [hart_apply, mul_comm]

omit [NeZero N] in
theorem hart_transpose : (hart N)ᵀ = hart N := by ext i j; /-> i j : ZMod N  ⊢ (hart N)ᵀ i j = hart N i j -/ exact hart_symm j i

theorem hart_mul_hart_apply (i j k : ZMod N) :
    hart N k i * hart N k j = (cs (k * (i - j)) + sn (k * (i + j))) / N := by
  rw [hart_apply, hart_apply, div_mul_div_comm, Real.mul_self_sqrt (cast_pos N).le, mul_sub k, mul_add k,
    cs_sub, sn_add]
  --> ⊢ (cs (k * i) + sn (k * i)) * (cs (k * j) + sn (k * j)) / ↑N = (cs (k * i) * cs (k * j) + sn (k * i) * sn (k * j) + (sn (k * i) * cs (k * j) + cs (k * i) * sn (k * j))) / ↑N
  ring

theorem circ_apply_hart {f : ZMod N → ℝ} (hf : ∀ k, f (-k) = f k) (i j : ZMod N) :
    circ N f i j = ∑ k, f k * (hart N k i * hart N k j) := by
  simp only [hart_mul_hart_apply, ← mul_div_assoc, ← sum_div, mul_add (f _), sum_add_distrib,
    sum_even_mul_sn hf, add_zero, circ_apply]

theorem circ_eq_hart {f : ZMod N → ℝ} (hf : ∀ k, f (-k) = f k) :
    circ N f = hart N * diagonal f * hart N := by
  ext i j
  --> i j : ZMod N  ⊢ circ N f i j = (hart N * diagonal f * hart N) i j
  rw [circ_apply_hart hf, Matrix.mul_apply]
  --> ⊢ ∑ k, f k * (hart N k i * hart N k j) = ∑ j_1, (hart N * diagonal f) i j_1 * hart N j_1 j
  exact sum_congr rfl fun k _ => by rw [mul_diagonal, hart_symm i]; /-> k : ZMod N;  x✝ : k ∈ univ  ⊢ f k * (hart N k i * hart N k j) = hart N k i * f k * hart N k j -/ ring

theorem hart_mul_hart : hart N * hart N = 1 := by
  rw [← circ_one, circ_eq_hart fun _ => rfl, diagonal_one, mul_one]

theorem sum_hart_mul_hart (i j : ZMod N) : ∑ k, hart N k i * hart N k j = if i = j then 1 else 0 := by
  simp only [hart_symm _ i, ← Matrix.mul_apply, hart_mul_hart, Matrix.one_apply]

theorem hart_mulVec_hart (v : ZMod N → ℝ) : hart N *ᵥ (hart N *ᵥ v) = v := by
  rw [mulVec_mulVec, hart_mul_hart, one_mulVec]

theorem circ_mul_hart {f : ZMod N → ℝ} (hf : ∀ k, f (-k) = f k) : circ N f * hart N = hart N * diagonal f := by
  rw [circ_eq_hart hf, mul_assoc, hart_mul_hart, mul_one]

theorem hart_mul_circ {f : ZMod N → ℝ} (hf : ∀ k, f (-k) = f k) : hart N * circ N f = diagonal f * hart N := by
  rw [circ_eq_hart hf, ← mul_assoc, ← mul_assoc, hart_mul_hart, one_mul]

theorem circ_mul {f g : ZMod N → ℝ} (hf : ∀ k, f (-k) = f k) (hg : ∀ k, g (-k) = g k) :
    circ N f * circ N g = circ N (fun k => f k * g k) := by
  rw [circ_eq_hart hg, ← mul_assoc, ← mul_assoc, circ_mul_hart hf, mul_assoc (hart N), diagonal_mul_diagonal,
    circ_eq_hart fun k => by rw [hf, hg]]

theorem dot_circ_hart {f : ZMod N → ℝ} (hf : ∀ k, f (-k) = f k) (v w : ZMod N → ℝ) :
    v ⬝ᵥ circ N f *ᵥ w = ∑ k, f k * ((hart N *ᵥ v) k * (hart N *ᵥ w) k) := by
  rw [circ_eq_hart hf, ← mulVec_mulVec, ← mulVec_mulVec, dotProduct_mulVec, ← mulVec_transpose, hart_transpose]
  --> ⊢ hart N *ᵥ v ⬝ᵥ diagonal f *ᵥ hart N *ᵥ w = ∑ k, f k * ((hart N *ᵥ v) k * (hart N *ᵥ w) k)
  exact sum_congr rfl fun k _ => by rw [mulVec_diagonal]; /-> k : ZMod N;  x✝ : k ∈ univ  ⊢ (hart N *ᵥ v) k * (f k * (hart N *ᵥ w) k) = f k * ((hart N *ᵥ v) k * (hart N *ᵥ w) k) -/ ring

theorem hart_parseval (v w : ZMod N → ℝ) : ∑ k, (hart N *ᵥ v) k * (hart N *ᵥ w) k = ∑ i, v i * w i := by
  simpa [circ_one, dotProduct] using (dot_circ_hart (f := fun _ => 1) (fun _ => rfl) v w).symm

theorem det_circ {f : ZMod N → ℝ} (hf : ∀ k, f (-k) = f k) : (circ N f).det = ∏ k, f k := by
  rw [circ_eq_hart hf, det_mul_comm, ← mul_assoc, hart_mul_hart, one_mul, det_diagonal]

theorem circ_posSemidef {f : ZMod N → ℝ} (hf : ∀ k, 0 ≤ f k) : (circ N f).PosSemidef := by
  rw [← circ_evenPart, circ_eq_hart fun k => by rw [neg_neg, add_comm]]
  --> ⊢ ((hart N * diagonal fun k => (f k + f (-k)) / 2) * hart N).PosSemidef
  have : (diagonal fun k => (f k + f (-k)) / 2).PosSemidef :=
    PosSemidef.diagonal fun k => div_nonneg (add_nonneg (hf _) (hf _)) zero_le_two
  simpa [hart_transpose] using this.mul_mul_conjTranspose_same (hart N)

theorem dot_circ_nonneg {f : ZMod N → ℝ} (hf : ∀ k, 0 ≤ f k) (v : ZMod N → ℝ) : 0 ≤ v ⬝ᵥ circ N f *ᵥ v := by
  simpa using (circ_posSemidef hf).dotProduct_mulVec_nonneg v

theorem dot_circ_mono {f g : ZMod N → ℝ} (h : ∀ k, f k ≤ g k) (v : ZMod N → ℝ) :
    v ⬝ᵥ circ N f *ᵥ v ≤ v ⬝ᵥ circ N g *ᵥ v := by
  have := dot_circ_nonneg (fun k => sub_nonneg.2 (h k)) v
  --> this : 0 ≤ v ⬝ᵥ (circ N fun k => g k - f k) *ᵥ v
  rwa [circ_sub, sub_mulVec, dotProduct_sub, sub_nonneg] at this

/-! ## The complex Fourier transform -/

theorem circ_eq_stdAddChar {f : ZMod N → ℝ} (hf : ∀ k, f (-k) = f k) (i j : ZMod N) :
    (circ N f i j : ℂ) = (∑ k, f k * ZMod.stdAddChar (k * (i - j))) / N := by
  rw [circ_apply, Complex.ofReal_div, Complex.ofReal_natCast]
  --> ⊢ ↑(∑ k, f k * cs (k * (i - j))) / ↑N = (∑ k, ↑(f k) * ZMod.stdAddChar (k * (i - j))) / ↑N
  congr 1
  --> ⊢ ↑(∑ k, f k * cs (k * (i - j))) = ∑ k, ↑(f k) * ZMod.stdAddChar (k * (i - j))
  apply Complex.ext
  --> ⊢ (↑(∑ k, f k * cs (k * (i - j)))).re = (∑ k, ↑(f k) * ZMod.stdAddChar (k * (i - j))).re
  · simp only [Complex.ofReal_re, Complex.re_sum, Complex.re_ofReal_mul, stdAddChar_re]
  --> ⊢ (↑(∑ k, f k * cs (k * (i - j)))).im = (∑ k, ↑(f k) * ZMod.stdAddChar (k * (i - j))).im
  · simp only [Complex.ofReal_im, Complex.im_sum, Complex.im_ofReal_mul, stdAddChar_im, sum_even_mul_sn hf]

theorem norm_dft_sq (v : ZMod N → ℝ) (k : ZMod N) :
    ‖ZMod.dft (fun i => (v i : ℂ)) k‖ ^ 2 = ∑ i, ∑ j, v i * v j * cs (k * (i - j)) := by
  simp only [Complex.sq_norm, Complex.normSq_apply, ZMod.dft_apply, smul_eq_mul, Complex.re_sum,
    Complex.im_sum, Complex.re_mul_ofReal, Complex.im_mul_ofReal, stdAddChar_re, stdAddChar_im, cs_neg, sn_neg,
    sum_mul_sum, ← sum_add_distrib, mul_sub k, cs_sub, mul_comm _ k]
  --> ⊢ ∑ x, ∑ x_1, (cs (k * x) * v x * (cs (k * x_1) * v x_1) + -sn (k * x) * v x * (-sn (k * x_1) * v x_1)) = ∑ x, ∑ x_1, v x * v x_1 * (cs (k * x) * cs (k * x_1) + sn (k * x) * sn (k * x_1))
  exact sum_congr rfl fun i _ => sum_congr rfl fun j _ => by ring

theorem dot_circ_dft (f v : ZMod N → ℝ) :
    v ⬝ᵥ circ N f *ᵥ v = (∑ k, f k * ‖ZMod.dft (fun i => (v i : ℂ)) k‖ ^ 2) / N := by
  simp only [norm_dft_sq, dotProduct, mulVec, circ_apply, Finset.mul_sum, Finset.sum_mul, sum_div]
  --> ⊢ ∑ x, ∑ x_1, ∑ i, v x * (f i * cs (i * (x - x_1)) / ↑N * v x_1) = ∑ x, ∑ x_1, ∑ i, f x * (v x_1 * v i * cs (x * (x_1 - i))) / ↑N
  rw [sum_comm_cycle]
  --> ⊢ ∑ z, ∑ x, ∑ y, v x * (f z * cs (z * (x - y)) / ↑N * v y) = …
  exact sum_congr rfl fun k _ => sum_congr rfl fun i _ => sum_congr rfl fun j _ => by ring

theorem dft_parseval (v : ZMod N → ℝ) : ∑ i, v i ^ 2 = (∑ k, ‖ZMod.dft (fun i => (v i : ℂ)) k‖ ^ 2) / N := by
  simpa [circ_one, dotProduct, sq] using dot_circ_dft (fun _ => 1) v

/-- The symbol of an autocorrelation is the squared modulus of the Fourier transform. -/
theorem autocorr_eq_circ (J : ZMod N → ℝ) (x y : ZMod N) :
    ∑ i, J (x - i) * J (y - i) = circ N (fun k => ‖ZMod.dft (fun i => (J i : ℂ)) k‖ ^ 2) x y := by
  have h (x y : ZMod N) :
      ∑ i, ∑ j, J i * J j * (if x = y + (i - j) then 1 else 0) = ∑ i, J (x - i) * J (y - i) := by
    rw [← Equiv.sum_comp (Equiv.subLeft x)]
    --> ⊢ (∑ i, ∑ j, J ((Equiv.subLeft x) i) * J j * if x = y + ((Equiv.subLeft x) i - j) then 1 else 0) = ∑ i, J (x - i) * J (y - i)
    refine sum_congr rfl fun i _ => ?_
    --> i : ZMod N;  x✝ : i ∈ univ  ⊢ (∑ j, …) = J (x - i) * J (y - i)
    have (j : ZMod N) : x = y + (x - i - j) ↔ j = y - i :=
      ⟨fun h => by linear_combination h, fun h => by linear_combination h⟩
    simp [this]
  simp only [norm_dft_sq, circ_sum, circ_smul, Matrix.sum_apply, Matrix.smul_apply, circ_cs, smul_eq_mul,
    ← mul_div_assoc, ← sum_div, mul_add, sum_add_distrib, h]
  --> ⊢ ∑ i, J (x - i) * J (y - i) = (∑ i, J (x - i) * J (y - i) + ∑ i, J (y - i) * J (x - i)) / 2
  simp only [mul_comm (J (y - _)), add_self_div_two]

/-- The symmetric square root of a circulant. -/
theorem autocorr_sqrt {f : ZMod N → ℝ} (hf : ∀ k, f (-k) = f k) (h0 : ∀ k, 0 ≤ f k) (x y : ZMod N) :
    ∑ i, circ N (fun k => Real.sqrt (f k)) (x - i) 0 * circ N (fun k => Real.sqrt (f k)) (y - i) 0
      = circ N f x y := by
  have h (k) : Real.sqrt (f (-k)) = Real.sqrt (f k) := by rw [hf]
  simp only [← circ_eq_sub_zero, circ_symm _ y, ← Matrix.mul_apply]
  --> ⊢ ((circ N fun k => √(f k)) * circ N fun k => √(f k)) x y = circ N f x y
  rw [circ_mul (by exact h) (by exact h)]; /-> ⊢ circ N (fun k => √(f k) * √(f k)) x y = circ N f x y -/ simp only [Real.mul_self_sqrt (h0 _)]

end Trig

/-! ## The dispersion relation -/

/-- `ω̂ = √(1 + ksq)`. -/
def omh (n N : ℕ) (k : ZMod N) : ℝ := Real.sqrt (1 + ksq n N k)

/-- The distance from `k` to `0`. -/
def mode (k : ZMod N) : ℕ := k.valMinAbs.natAbs

theorem lap_nonneg (k : ZMod N) : 0 ≤ lap N k := by rw [lap_eq]; /-> ⊢ 0 ≤ 2 - 2 * cs k -/ linarith [(abs_le.1 (abs_cs_le k)).2]
theorem lap_le_four (k : ZMod N) : lap N k ≤ 4 := by rw [lap_eq]; /-> ⊢ 2 - 2 * cs k ≤ 4 -/ linarith [(abs_le.1 (abs_cs_le k)).1]
theorem lap_zero : lap N 0 = 0 := by simp [lap_eq]
theorem ksq_nonneg (k : ZMod N) : 0 ≤ ksq n N k := mul_nonneg (sq_nonneg _) (lap_nonneg k)
theorem ksq_le (k : ZMod N) : ksq n N k ≤ (n : ℝ) ^ 2 * 4 := mul_le_mul_of_nonneg_left (lap_le_four k) (sq_nonneg _)
theorem ksq_zero : ksq n N 0 = 0 := by simp [ksq, lap_zero]
theorem omh_sq (k : ZMod N) : omh n N k ^ 2 = 1 + ksq n N k := Real.sq_sqrt (add_nonneg zero_le_one (ksq_nonneg k))
theorem omh_sq_sub_one (k : ZMod N) : omh n N k ^ 2 - 1 = ksq n N k := by rw [omh_sq]; /-> ⊢ 1 + ksq n N k - 1 = ksq n N k -/ ring
theorem one_le_omh (k : ZMod N) : 1 ≤ omh n N k := Real.one_le_sqrt.2 (le_add_of_nonneg_right (ksq_nonneg k))
theorem omh_pos (k : ZMod N) : 0 < omh n N k := one_pos.trans_le (one_le_omh k)
theorem omh_zero : omh n N 0 = 1 := by simp [omh, ksq_zero]

theorem lap_neg [NeZero N] (k : ZMod N) : lap N (-k) = lap N k := by simp only [lap_eq, cs_neg]
theorem ksq_neg [NeZero N] (k : ZMod N) : ksq n N (-k) = ksq n N k := by simp only [ksq, lap_neg]
theorem eps_neg [NeZero N] (k : ZMod N) : eps n N (-k) = eps n N k := by simp only [eps, lap_neg]
theorem omg_neg [NeZero N] (k : ZMod N) : omg n N (-k) = omg n N k := by simp only [omg, eps_neg]
theorem omh_neg [NeZero N] (k : ZMod N) : omh n N (-k) = omh n N k := by simp only [omh, ksq_neg]

theorem lap_eq_norm_sq [NeZero N] (k : ZMod N) : lap N k = ‖1 - ZMod.stdAddChar k‖ ^ 2 := by
  simp only [Complex.sq_norm, Complex.normSq_apply, Complex.sub_re, Complex.sub_im, Complex.one_re,
    Complex.one_im, stdAddChar_re, stdAddChar_im, lap_eq]
  --> ⊢ 2 - 2 * cs k = (1 - cs k) * (1 - cs k) + (0 - sn k) * (0 - sn k)
  linear_combination -cs_sq_add_sn_sq k

theorem arsinh_le_self {x : ℝ} (hx : 0 ≤ x) : Real.arsinh x ≤ x := by
  rwa [← Real.sinh_le_sinh, Real.sinh_arsinh, Real.self_le_sinh_iff]

theorem sub_cube_le_arsinh {x : ℝ} (hx : 0 ≤ x) : x - x ^ 3 / 6 ≤ Real.arsinh x := by
  have : Monotone fun x : ℝ => Real.arsinh x - (x - x ^ 3 / 6) := by
    refine monotone_of_hasDerivAt_nonneg
      (fun x => (Real.hasDerivAt_arsinh x).sub ((hasDerivAt_id x).sub ((hasDerivAt_pow 3 x).div_const 6))) fun x => ?_
    --> hx : 0 ≤ x✝  ⊢ 0 x ≤ (√(1 + x ^ 2))⁻¹ - (1 - ↑3 * x ^ (3 - 1) / 6)
    have h0 : 0 < Real.sqrt (1 + x ^ 2) := by positivity
    have h1 : x ^ 2 = Real.sqrt (1 + x ^ 2) ^ 2 - 1 := by rw [Real.sq_sqrt (by positivity)]; /-> ⊢ x ^ 2 = 1 + x ^ 2 - 1 -/ ring
    show 0 ≤ (Real.sqrt (1 + x ^ 2))⁻¹ - (1 - (3 : ℕ) * x ^ 2 / 6)
    generalize Real.sqrt (1 + x ^ 2) = s at *
    --> s : ℝ;  h0 : 0 < s;  h1 : x ^ 2 = s ^ 2 - 1  ⊢ 0 ≤ s⁻¹ - (1 - ↑3 * x ^ 2 / 6)
    have : s⁻¹ - (1 - (3 : ℕ) * x ^ 2 / 6) = (s - 1) ^ 2 * (s + 2) / (2 * s) := by rw [h1]; /-> ⊢ s⁻¹ - (1 - ↑3 * (s ^ 2 - 1) / 6) = (s - 1) ^ 2 * (s + 2) / (2 * s) -/ field
    rw [this]; /-> ⊢ 0 ≤ (s - 1) ^ 2 * (s + 2) / (2 * s) -/ positivity
  simpa using this hx

theorem mul_le_arsinh {x : ℝ} (hx : 0 ≤ x) (h : x ≤ 9 / 8) : 17 / 20 * x ≤ Real.arsinh x := by
  obtain ⟨y, rfl⟩ : ∃ y, x = 20 / 17 * y := ⟨17 / 20 * x, by ring⟩
  --> ⊢ 17 / 20 * (20 / 17 * y) ≤ Real.arsinh (20 / 17 * y)
  have h0 : 0 ≤ y := by linarith
  have h1 : y ≤ 24 / 25 := by linarith
  have hy : |y| ≤ 1 := by rw [abs_of_nonneg h0]; /-> ⊢ y ≤ 1 -/ linarith
  have a := (abs_le.1 (Real.exp_bound hy (n := 5) (by norm_num))).2
  --> a : Real.exp y - ∑ m ∈ range 5, y ^ m / ↑m.factorial ≤ |y| ^ 5 * (↑(Nat.succ 5) / (↑(Nat.factorial 5) * ↑5))
  have b := (abs_le.1 (Real.exp_bound (x := -y) (by rwa [abs_neg]) (n := 5) (by norm_num))).1
  --> b : -(|(-y)| ^ 5 * (↑(Nat.succ 5) / (↑(Nat.factorial 5) * ↑5))) ≤ Real.exp (-y) - ∑ m ∈ range 5, (-y) ^ m / ↑m.factorial
  rw [← Real.sinh_le_sinh, Real.sinh_arsinh, show 17 / 20 * (20 / 17 * y) = y by ring, Real.sinh_eq]
  --> ⊢ (Real.exp y - Real.exp (-y)) / 2 ≤ 20 / 17 * y
  norm_num [sum_range_succ, Nat.factorial, abs_of_nonneg h0] at a b
  --> a : Real.exp y ≤ y ^ 5 * (1 / 100) + (1 + y + y ^ 2 / 2 + y ^ 3 / 6 + y ^ 4 / 24)
  --> b : 1 + -y + y ^ 2 / 2 + (-y) ^ 3 / 6 + y ^ 4 / 24 ≤ Real.exp (-y) + y ^ 5 * (1 / 100)
  have h3 := mul_le_mul_of_nonneg_left (pow_le_pow_left₀ h0 h1 2) h0
  --> h3 : y * y ^ 2 ≤ y * (24 / 25) ^ 2
  have h5 := mul_le_mul_of_nonneg_left (pow_le_pow_left₀ h0 h1 4) h0
  --> h5 : y * y ^ 4 ≤ y * (24 / 25) ^ 4
  linarith

section Disp
variable [NeZero n]

theorem lap_add_eq (k : ZMod N) : lap N k + 1 / (n : ℝ) ^ 2 = (omh n N k / n) ^ 2 := by
  have := cast_pos n
  --> this : 0 < ↑n
  rw [div_pow, omh_sq, ksq]; /-> ⊢ lap N k + 1 / ↑n ^ 2 = (1 + ↑n ^ 2 * lap N k) / ↑n ^ 2 -/ field

theorem eps_eq (k : ZMod N) : eps n N k = 2 * Real.arsinh (omh n N k / n / 2) := by
  rw [eps, lap_add_eq, Real.sqrt_sq (div_pos (omh_pos k) (cast_pos n)).le]

theorem omh_div_pos (k : ZMod N) : 0 < omh n N k / n / 2 := half_pos (div_pos (omh_pos k) (cast_pos n))

theorem eps_pos (k : ZMod N) : 0 < eps n N k := by
  rw [eps_eq]; /-> ⊢ 0 < 2 * Real.arsinh (omh n N k / ↑n / 2) -/ exact mul_pos two_pos (Real.arsinh_pos_iff.2 (omh_div_pos k))

theorem omg_pos (k : ZMod N) : 0 < omg n N k := mul_pos (cast_pos n) (eps_pos k)

theorem sinh_eps_pos (k : ZMod N) : 0 < Real.sinh (eps n N k) := Real.sinh_pos_iff.2 (eps_pos k)

theorem eps_eq_omg_div (k : ZMod N) : eps n N k = omg n N k / n := by
  rw [omg, mul_div_cancel_left₀ _ (cast_pos n).ne']

theorem cosh_eps (k : ZMod N) : Real.cosh (eps n N k) = 1 + (lap N k + 1 / (n : ℝ) ^ 2) / 2 := by
  rw [eps_eq, lap_add_eq, Real.cosh_two_mul, Real.cosh_sq, Real.sinh_arsinh]; /-> ⊢ (omh n N k / ↑n / 2) ^ 2 + 1 + (omh n N k / ↑n / 2) ^ 2 = 1 + (omh n N k / ↑n) ^ 2 / 2 -/ ring

theorem sinh_eps (k : ZMod N) :
    Real.sinh (eps n N k) = omh n N k / n * Real.sqrt (1 + (omh n N k / n / 2) ^ 2) := by
  rw [eps_eq, Real.sinh_two_mul, Real.sinh_arsinh, Real.cosh_arsinh]; /-> ⊢ 2 * (omh n N k / ↑n / 2) * √(1 + (omh n N k / ↑n / 2) ^ 2) = omh n N k / ↑n * √(1 + (omh n N k / ↑n / 2) ^ 2) -/ ring

theorem sinh_eps_sq (k : ZMod N) :
    (n * Real.sinh (eps n N k)) ^ 2 = (1 + ksq n N k) * (1 + (1 + ksq n N k) / (4 * (n : ℝ) ^ 2)) := by
  have := cast_pos n
  --> this : 0 < ↑n
  rw [mul_pow, Real.sinh_sq, cosh_eps, ksq]; /-> ⊢ ↑n ^ 2 * ((1 + (lap N k + 1 / ↑n ^ 2) / 2) ^ 2 - 1) = (1 + ↑n ^ 2 * lap N k) * (1 + (1 + ↑n ^ 2 * lap N k) / (4 * ↑n ^ 2)) -/ field

theorem omh_le (k : ZMod N) : omh n N k ≤ 9 / 4 * n := by
  have := one_le_pow₀ (n := 2) (one_le_cast n)
  --> this : 1 ≤ ↑n ^ 2
  exact Real.sqrt_le_iff.2 ⟨by positivity, by linarith [ksq_le (n := n) k]⟩

theorem omh_le_sinh (k : ZMod N) : omh n N k ≤ n * Real.sinh (eps n N k) := by
  rw [sinh_eps, ← mul_assoc, mul_div_cancel₀ _ (cast_pos n).ne']
  --> ⊢ omh n N k ≤ omh n N k * √(1 + (omh n N k / ↑n / 2) ^ 2)
  exact le_mul_of_one_le_right (omh_pos k).le (Real.one_le_sqrt.2 (le_add_of_nonneg_right (sq_nonneg _)))

theorem sinh_le_omh (k : ZMod N) :
    n * Real.sinh (eps n N k) ≤ omh n N k * (1 + omh n N k ^ 2 / (8 * (n : ℝ) ^ 2)) := by
  rw [sinh_eps, ← mul_assoc, mul_div_cancel₀ _ (cast_pos n).ne']
  --> ⊢ omh n N k * √(1 + (omh n N k / ↑n / 2) ^ 2) ≤ omh n N k * (1 + omh n N k ^ 2 / (8 * ↑n ^ 2))
  refine mul_le_mul_of_nonneg_left ((Real.sqrt_one_add_le ?_).trans_eq (by ring)) (omh_pos k).le
  --> ⊢ -1 ≤ (omh n N k / ↑n / 2) ^ 2
  linarith [sq_nonneg (omh n N k / n / 2)]

theorem omg_le_omh (k : ZMod N) : omg n N k ≤ omh n N k := by
  rw [omg, ← le_div_iff₀' (cast_pos n), eps_eq]
  --> ⊢ 2 * Real.arsinh (omh n N k / ↑n / 2) ≤ omh n N k / ↑n
  linarith [arsinh_le_self (omh_div_pos (n := n) k).le]

theorem omh_sub_omg_le (k : ZMod N) : omh n N k - omg n N k ≤ omh n N k ^ 3 / (24 * (n : ℝ) ^ 2) := by
  have hn := cast_pos n
  --> hn : 0 < ↑n
  rw [sub_le_comm, omg, eps_eq]
  --> ⊢ omh n N k - omh n N k ^ 3 / (24 * ↑n ^ 2) ≤ ↑n * (2 * Real.arsinh (omh n N k / ↑n / 2))
  grw [← sub_cube_le_arsinh (omh_div_pos (n := n) k).le]
  --> ⊢ omh n N k - omh n N k ^ 3 / (24 * ↑n ^ 2) ≤ ↑n * (2 * (omh n N k / ↑n / 2 - (omh n N k / ↑n / 2) ^ 3 / 6))
  apply le_of_eq; /-> ⊢ omh n N k - omh n N k ^ 3 / (24 * ↑n ^ 2) = ↑n * (2 * (omh n N k / ↑n / 2 - (omh n N k / ↑n / 2) ^ 3 / 6)) -/ field

theorem mul_omh_le_omg (k : ZMod N) : 17 / 20 * omh n N k ≤ omg n N k := by
  have h := (div_le_iff₀ (cast_pos n)).2 (omh_le k)
  --> h : omh n N k / ↑n ≤ 9 / 4
  rw [omg, ← div_le_iff₀' (cast_pos n), eps_eq, mul_div_assoc]
  --> ⊢ 17 / 20 * (omh n N k / ↑n) ≤ 2 * Real.arsinh (omh n N k / ↑n / 2)
  linarith [mul_le_arsinh (omh_div_pos (n := n) k).le (by linarith)]

theorem omg_le (k : ZMod N) : omg n N k ≤ 9 / 4 * n := (omg_le_omh k).trans (omh_le k)

theorem eps_le (k : ZMod N) : eps n N k ≤ 9 / 4 := by
  rw [eps_eq_omg_div, div_le_iff₀ (cast_pos n)]; /-> ⊢ omg n N k ≤ 9 / 4 * ↑n -/ exact omg_le k

theorem omg_sq_le (k : ZMod N) : omg n N k ^ 2 ≤ 1 + ksq n N k := by
  rw [← omh_sq]; /-> ⊢ omg n N k ^ 2 ≤ omh n N k ^ 2 -/ exact pow_le_pow_left₀ (omg_pos k).le (omg_le_omh k) 2

theorem omg_zero_le (k : ZMod N) : omg n N 0 ≤ omg n N k := by
  simp only [omg, eps_eq, omh_zero]
  --> ⊢ ↑n * (2 * Real.arsinh (1 / ↑n / 2)) ≤ ↑n * (2 * Real.arsinh (omh n N k / ↑n / 2))
  gcongr
  --> ⊢ 1 ≤ omh n N k
  exact one_le_omh k

/-- The mass gap. -/
theorem omg_ge (k : ZMod N) : 1 - 1 / (24 * (n : ℝ) ^ 2) ≤ omg n N k := by
  have := omh_sub_omg_le (n := n) (0 : ZMod N)
  --> this : omh n N 0 - omg n N 0 ≤ omh n N 0 ^ 3 / (24 * ↑n ^ 2)
  rw [omh_zero, one_pow] at this
  --> this : 1 - omg n N 0 ≤ 1 / (24 * ↑n ^ 2)
  linarith [omg_zero_le (n := n) k]

end Disp

/-! ## Sums over modes -/

section Modes
variable [NeZero N]

theorem mode_eq (k : ZMod N) : mode k = min k.val (N - k.val) := ZMod.valMinAbs_natAbs_eq_min k

theorem two_mul_mode_le (k : ZMod N) : 2 * mode k ≤ N := by rw [mode_eq]; /-> ⊢ 2 * min k.val (N - k.val) ≤ N -/ omega

theorem lap_intCast (j : ℤ) : lap N j = 2 - 2 * Real.cos (2 * Real.pi * j / N) := by rw [lap_eq, cs_intCast]

theorem lap_eq_mode (k : ZMod N) : lap N k = 2 - 2 * Real.cos (2 * Real.pi * mode k / N) := by
  rw [← cs_natCast, mode, ZMod.natCast_natAbs_valMinAbs, lap_eq]; /-> ⊢ 2 - 2 * cs k = 2 - 2 * cs (if k.val ≤ N / 2 then k else -k) -/ split_ifs <;> simp

theorem lap_intCast_le (j : ℤ) : lap N j ≤ (2 * Real.pi * j / N) ^ 2 := by
  rw [lap_intCast]; /-> ⊢ 2 - 2 * Real.cos (2 * Real.pi * ↑j / ↑N) ≤ (2 * Real.pi * ↑j / ↑N) ^ 2 -/ linarith [Real.one_sub_sq_div_two_le_cos (x := 2 * Real.pi * j / N)]

theorem lap_le_mode (k : ZMod N) : lap N k ≤ (2 * Real.pi * mode k / N) ^ 2 := by
  rw [lap_eq_mode]; /-> ⊢ 2 - 2 * Real.cos (2 * Real.pi * ↑(mode k) / ↑N) ≤ (2 * Real.pi * ↑(mode k) / ↑N) ^ 2 -/ linarith [Real.one_sub_sq_div_two_le_cos (x := 2 * Real.pi * mode k / N)]

theorem mode_le_lap (k : ZMod N) : (4 * mode k / N : ℝ) ^ 2 ≤ lap N k := by
  have hN := cast_pos N
  --> hN : 0 < ↑N
  have h : (2 * mode k : ℝ) ≤ N := by exact_mod_cast two_mul_mode_le k
  have := Real.cos_le_one_sub_mul_cos_sq (x := 2 * Real.pi * mode k / N) (by
    --> ⊢ |2 * Real.pi * ↑(mode k) / ↑N| ≤ Real.pi
    rw [abs_of_nonneg (by positivity), div_le_iff₀ hN]; /-> ⊢ 2 * Real.pi * ↑(mode k) ≤ Real.pi * ↑N -/ linarith [mul_le_mul_of_nonneg_left h Real.pi_pos.le])
  --> this : Real.cos (2 * Real.pi * ↑(mode k) / ↑N) ≤ 1 - 2 / Real.pi ^ 2 * (2 * Real.pi * ↑(mode k) / ↑N) ^ 2
  rw [lap_eq_mode]; grw [this]
  --> ⊢ (4 * ↑(mode k) / ↑N) ^ 2 ≤ 2 - 2 * (1 - 2 / Real.pi ^ 2 * (2 * Real.pi * ↑(mode k) / ↑N) ^ 2)
  apply le_of_eq; /-> ⊢ (4 * ↑(mode k) / ↑N) ^ 2 = 2 - 2 * (1 - 2 / Real.pi ^ 2 * (2 * Real.pi * ↑(mode k) / ↑N) ^ 2) -/ field

theorem ksq_le_mode (k : ZMod N) : ksq n N k ≤ (2 * Real.pi * n / N * mode k) ^ 2 := by
  rw [ksq]; grw [lap_le_mode]; apply le_of_eq; /-> ⊢ ↑n ^ 2 * (2 * Real.pi * ↑(mode k) / ↑N) ^ 2 = (2 * Real.pi * ↑n / ↑N * ↑(mode k)) ^ 2 -/ ring

theorem mode_le_ksq (k : ZMod N) : (4 * n / N * mode k : ℝ) ^ 2 ≤ ksq n N k := by
  rw [ksq]; grw [← mode_le_lap]; apply le_of_eq; /-> ⊢ (4 * ↑n / ↑N * ↑(mode k)) ^ 2 = ↑n ^ 2 * (4 * ↑(mode k) / ↑N) ^ 2 -/ ring

theorem sum_mode_le {G : ℕ → ℝ} (hG : ∀ j, 0 ≤ G (j + 1)) :
    ∑ k : ZMod N, G (mode k) ≤ G 0 + 2 * ∑ j ∈ range N, G (j + 1) := by
  simp only [mode_eq]
  --> ⊢ ∑ x, G (min x.val (N - x.val)) ≤ G 0 + 2 * ∑ j ∈ range N, G (j + 1)
  rw [sum_val fun j => G (min j (N - j))]
  --> ⊢ ∑ j ∈ range N, G (min j (N - j)) ≤ G 0 + 2 * ∑ j ∈ range N, G (j + 1)
  obtain ⟨m, rfl⟩ := Nat.exists_eq_add_one_of_ne_zero (NeZero.ne N)
  --> m : ℕ  ⊢ ∑ j ∈ range (m + 1), G (min j (m + 1 - j)) ≤ G 0 + 2 * ∑ j ∈ range (m + 1), G (j + 1)
  have : ∑ j ∈ range m, G (min (j + 1) (m + 1 - (j + 1))) ≤ ∑ j ∈ range m, (G (j + 1) + G (m - 1 - j + 1)) := by
    refine sum_le_sum fun j hj => ?_
    --> j : ℕ;  hj : j ∈ range m  ⊢ G (min (j + 1) (m + 1 - (j + 1))) ≤ G (j + 1) + G (m - 1 - j + 1)
    rw [show m + 1 - (j + 1) = m - 1 - j + 1 by have := mem_range.1 hj; /-> this : j < m -/ omega]
    --> ⊢ G (min (j + 1) (m - 1 - j + 1)) ≤ G (j + 1) + G (m - 1 - j + 1)
    rcases min_choice (j + 1) (m - 1 - j + 1) with h | h <;> rw [h] <;> simp [hG]
  rw [sum_add_distrib, sum_range_reflect fun j => G (j + 1)] at this
  --> this : ∑ j ∈ range m, G (min (j + 1) (m + 1 - (j + 1))) ≤ ∑ x ∈ range m, G (x + 1) + ∑ j ∈ range m, G (j + 1)
  rw [sum_range_succ', sum_range_succ, Nat.zero_min]
  --> ⊢ ∑ k ∈ range m, G (min (k + 1) (m + 1 - (k + 1))) + G 0 ≤ G 0 + 2 * (∑ x ∈ range m, G (x + 1) + G (m + 1))
  linarith [hG m]

theorem sum_ksq_le {F : ℝ → ℝ} (hF : AntitoneOn F (Set.Ici 0)) (h0 : ∀ x, 0 ≤ x → 0 ≤ F x) :
    ∑ k : ZMod N, F (ksq n N k) ≤ F 0 + 2 * ∑ j ∈ range N, F ((4 * n / N * (j + 1)) ^ 2) := by
  refine (sum_le_sum fun k _ => hF (Set.mem_Ici.2 (sq_nonneg _)) (ksq_nonneg k) (mode_le_ksq k)).trans ?_
  --> ⊢ ∑ i, F ((4 * ↑n / ↑N * ↑(mode i)) ^ 2) ≤ F 0 + 2 * ∑ j ∈ range N, F ((4 * ↑n / ↑N * (↑j + 1)) ^ 2)
  simpa using sum_mode_le (N := N) (G := fun j => F ((4 * n / N * j) ^ 2)) fun j => h0 _ (sq_nonneg _)

variable [NeZero n]

theorem sum_inv_one_add_ksq_le : ∑ k : ZMod N, 1 / (1 + ksq n N k) ≤ 1 + N / n := by
  have hn := cast_pos n
  --> hn : 0 < ↑n
  have hN := cast_pos N
  --> hN : 0 < ↑N
  refine (sum_ksq_le (F := fun x => 1 / (1 + x)) (fun x (hx : 0 ≤ x) y _ h => by dsimp only; /-> x : ℝ;  hx : 0 ≤ x;  y : ℝ;  x✝ : y ∈ Set.Ici 0;  h : x ≤ y  ⊢ 1 / (1 + y) ≤ 1 / (1 + x) -/ gcongr)
    fun x hx => by positivity).trans ?_
  --> ⊢ 1 / (1 + 0) + 2 * ∑ j ∈ range N, 1 / (1 + (4 * ↑n / ↑N * (↑j + 1)) ^ 2) ≤ 1 + ↑N / ↑n
  rw [show (N / n : ℝ) = 2 * (2 / (4 * n / N)) by field]
  --> ⊢ 1 / (1 + 0) + 2 * ∑ j ∈ range N, 1 / (1 + (4 * ↑n / ↑N * (↑j + 1)) ^ 2) ≤ 1 + 2 * (2 / (4 * ↑n / ↑N))
  have hc : (0 : ℝ) < 4 * n / N := by positivity
  generalize (4 * n / N : ℝ) = c at hc
  --> c : ℝ;  hc : 0 < c  ⊢ 1 / (1 + 0) + 2 * ∑ j ∈ range N, 1 / (1 + (c * (↑j + 1)) ^ 2) ≤ 1 + 2 * (2 / c)
  have h (j : ℕ) : 1 / (1 + (c * (j + 1)) ^ 2) ≤ 2 / c / (1 + c * j) - 2 / c / (1 + c * (j + 1 : ℕ)) := by
    calc _ ≤ 2 / ((1 + c * (j + 1)) * (1 + c * (j + 1))) := by
          rw [div_le_div_iff₀ (by positivity) (by positivity)]; /-> ⊢ 1 * ((1 + c * (↑j + 1)) * (1 + c * (↑j + 1))) ≤ 2 * (1 + (c * (↑j + 1)) ^ 2) -/ linarith [sq_nonneg (1 - c * (j + 1))]
      _ ≤ 2 / ((1 + c * j) * (1 + c * (j + 1))) := by gcongr; /-> ⊢ ↑j ≤ ↑j + 1 -/ simp
      _ = _ := by push_cast; /-> ⊢ 2 / ((1 + c * ↑j) * (1 + c * (↑j + 1))) = 2 / c / (1 + c * ↑j) - 2 / c / (1 + c * (↑j + 1)) -/ field
  grw [sum_le_sum fun j _ => h j, sum_range_sub' fun j : ℕ => 2 / c / (1 + c * j),
    sub_le_self _ (by positivity)]
  --> ⊢ 1 / (1 + 0) + 2 * (2 / c / (1 + c * ↑0)) ≤ 1 + 2 * (2 / c)
  simp

theorem sum_inv_omh_le : ∑ k : ZMod N, 1 / omh n N k ≤ 1 + N / n / 2 * (1 + Real.log N) := by
  have hn := cast_pos n
  --> hn : 0 < ↑n
  have hN := cast_pos N
  --> hN : 0 < ↑N
  refine (sum_ksq_le (F := fun x => 1 / Real.sqrt (1 + x)) (fun x (hx : 0 ≤ x) y _ h => by dsimp only; /-> x : ℝ;  hx : 0 ≤ x;  y : ℝ;  x✝ : y ∈ Set.Ici 0;  h : x ≤ y  ⊢ 1 / √(1 + y) ≤ 1 / √(1 + x) -/ gcongr)
    fun x hx => by positivity).trans ?_
  --> ⊢ 1 / √(1 + 0) + 2 * ∑ j ∈ range N, 1 / √(1 + (4 * ↑n / ↑N * (↑j + 1)) ^ 2) ≤ 1 + ↑N / ↑n / 2 * (1 + Real.log ↑N)
  have h (j : ℕ) : 1 / Real.sqrt (1 + (4 * n / N * (j + 1)) ^ 2) ≤ N / n / 4 * (j + 1 : ℝ)⁻¹ := by
    calc _ ≤ 1 / (4 * n / N * (j + 1) : ℝ) := by gcongr; /-> ⊢ 4 * ↑n / ↑N * (↑j + 1) ≤ √(1 + (4 * ↑n / ↑N * (↑j + 1)) ^ 2) -/ exact Real.le_sqrt_of_sq_le (by simp)
      _ = _ := by field
  have h2 : ∑ j ∈ range N, (j + 1 : ℝ)⁻¹ ≤ 1 + Real.log N := by simpa [harmonic] using harmonic_le_one_add_log N
  grw [sum_le_sum fun j _ => h j, ← Finset.mul_sum, h2]
  --> ⊢ 1 / √(1 + 0) + 2 * (↑N / ↑n / 4 * (1 + Real.log ↑N)) ≤ 1 + ↑N / ↑n / 2 * (1 + Real.log ↑N)
  apply le_of_eq; simp only [add_zero, Real.sqrt_one]; /-> ⊢ 1 / 1 + 2 * (↑N / ↑n / 4 * (1 + Real.log ↑N)) = 1 + ↑N / ↑n / 2 * (1 + Real.log ↑N) -/ ring

omit [NeZero n] in
theorem circ_diag_cov (x : ZMod N) : circ N (fun k => 1 / (2 * Real.sinh (eps n N k))) x x = ringVar n N :=
  circ_diag _ _

theorem ringVar_pos : 0 < ringVar n N :=
  div_pos (sum_pos (fun k _ => by have := sinh_eps_pos (n := n) k; positivity) univ_nonempty) (cast_pos N)

theorem ringVar_le : ringVar n N ≤ n / N / 2 + (1 + Real.log N) / 4 := by
  have hn := cast_pos n
  --> hn : 0 < ↑n
  have hN := cast_pos N
  --> hN : 0 < ↑N
  have h (k : ZMod N) : 1 / (2 * Real.sinh (eps n N k)) ≤ n / 2 * (1 / omh n N k) := by
    have := omh_pos (n := n) k
    --> this : 0 < omh n N k
    grw [← (div_le_iff₀' hn).2 (omh_le_sinh k)]
    --> ⊢ 1 / (2 * (omh n N k / ↑n)) ≤ ↑n / 2 * (1 / omh n N k)
    apply le_of_eq; /-> ⊢ 1 / (2 * (omh n N k / ↑n)) = ↑n / 2 * (1 / omh n N k) -/ field
  grw [ringVar, sum_le_sum fun k _ => h k, ← Finset.mul_sum, sum_inv_omh_le]
  --> ⊢ ↑n / 2 * (1 + ↑N / ↑n / 2 * (1 + Real.log ↑N)) / ↑N ≤ ↑n / ↑N / 2 + (1 + Real.log ↑N) / 4
  apply le_of_eq; /-> ⊢ ↑n / 2 * (1 + ↑N / ↑n / 2 * (1 + Real.log ↑N)) / ↑N = ↑n / ↑N / 2 + (1 + Real.log ↑N) / 4 -/ field

end Modes

/-! ## Limits along `ℕ+` -/

theorem eventually_pnat {p : ℕ → Prop} (h : ∀ᶠ n : ℕ in atTop, p n) : ∀ᶠ n : ℕ+ in atTop, p n :=
  tendsto_PNat_val_atTop_atTop.eventually h

theorem tendsto_succPNat : Tendsto Nat.succPNat atTop atTop :=
  tendsto_atTop_atTop_of_monotone Nat.succPNat_mono fun b => ⟨b.natPred, by simp⟩

theorem tendsto_cast : Tendsto (fun n : ℕ+ => (n : ℝ)) atTop atTop :=
  tendsto_natCast_atTop_atTop.comp tendsto_PNat_val_atTop_atTop

theorem eventually_ge (c : ℝ) : ∀ᶠ n : ℕ+ in atTop, c ≤ (n : ℝ) := tendsto_cast.eventually_ge_atTop c

theorem eventually_gt (c : ℝ) : ∀ᶠ n : ℕ+ in atTop, c < (n : ℝ) := tendsto_cast.eventually_gt_atTop c

theorem tendsto_sqrt : Tendsto (fun n : ℕ+ => Real.sqrt n) atTop atTop := Real.tendsto_sqrt_atTop.comp tendsto_cast

theorem tendsto_inv_cast : Tendsto (fun n : ℕ+ => (n : ℝ)⁻¹) atTop (𝓝 0) := tendsto_cast.inv_tendsto_atTop

theorem tendsto_div_cast (c : ℝ) : Tendsto (fun n : ℕ+ => c / (n : ℝ)) atTop (𝓝 0) := tendsto_cast.const_div_atTop c

theorem tendsto_div_sq (c : ℝ) : Tendsto (fun n : ℕ+ => c / (n : ℝ) ^ 2) atTop (𝓝 0) :=
  ((tendsto_pow_atTop two_ne_zero).comp tendsto_cast).const_div_atTop c

theorem tendsto_inv_sqrt : Tendsto (fun n : ℕ+ => (Real.sqrt n)⁻¹) atTop (𝓝 0) := tendsto_sqrt.inv_tendsto_atTop

theorem tendsto_div_sqrt (c : ℝ) : Tendsto (fun n : ℕ+ => c / Real.sqrt n) atTop (𝓝 0) :=
  tendsto_sqrt.const_div_atTop c

theorem tendsto_log : Tendsto (fun n : ℕ+ => Real.log n) atTop atTop := Real.tendsto_log_atTop.comp tendsto_cast

theorem tendsto_log_pow_div_rpow (k : ℕ) {s : ℝ} (hs : 0 < s) :
    Tendsto (fun n : ℕ+ => Real.log n ^ k / (n : ℝ) ^ s) atTop (𝓝 0) := by
  simpa [Function.comp_def] using (isLittleO_log_rpow_rpow_atTop k hs).tendsto_div_nhds_zero.comp tendsto_cast

theorem tendsto_log_pow_div (k : ℕ) : Tendsto (fun n : ℕ+ => Real.log n ^ k / n) atTop (𝓝 0) := by
  simpa using tendsto_log_pow_div_rpow k one_pos

theorem tendsto_log_pow_div_sqrt (k : ℕ) : Tendsto (fun n : ℕ+ => Real.log n ^ k / Real.sqrt n) atTop (𝓝 0) := by
  simpa only [Real.sqrt_eq_rpow] using tendsto_log_pow_div_rpow k one_half_pos

theorem tendsto_one_add_pow {g : ℕ+ → ℝ} {t : ℝ} (h : Tendsto (fun n : ℕ+ => n * g n) atTop (𝓝 t)) (L : ℕ) :
    Tendsto (fun n : ℕ+ => (1 + g n) ^ (L * n : ℕ)) atTop (𝓝 (Real.exp (t * L))) := by
  have := Real.tendsto_one_add_pow_exp_of_tendsto (g := fun n => g n.toPNat') (t := t)
    (PNat.tendsto_comp_val_iff.1 (by simpa using h))
  --> this : Tendsto (fun n => (1 + g n.toPNat') ^ n) atTop (𝓝 (Real.exp t))
  simpa [← pow_mul, mul_comm _ L, mul_comm t, Real.exp_nat_mul] using (PNat.tendsto_comp_val_iff.2 this).pow L

theorem tendsto_one_sub_div_pow (x : ℝ) (L : ℕ) :
    Tendsto (fun n : ℕ+ => (1 - x / n) ^ (L * n : ℕ)) atTop (𝓝 (Real.exp (-(x * L)))) := by
  simpa [sub_eq_add_neg] using tendsto_one_add_pow (g := fun n => -(x / n)) (t := -x)
    (tendsto_const_nhds.congr fun n => by have := cast_pos n; field) L

theorem eventually_le_omg {θ : ℝ} (h : θ < 1) : ∀ᶠ n : ℕ+ in atTop, ∀ (N : ℕ) (k : ZMod N), θ ≤ omg n N k := by
  filter_upwards [(tendsto_div_sq (1 / 24)).eventually_le_const (sub_pos.2 h)] with n hn N k
  --> n : ℕ+;  hn : 1 / 24 / ↑↑n ^ 2 ≤ 1 - θ;  N : ℕ;  k : ZMod N
  rw [div_div] at hn
  --> hn : 1 / (24 * ↑↑n ^ 2) ≤ 1 - θ
  linarith [omg_ge (n := n) k]

theorem eventually_ringVar_le (L : ℕ) [NeZero L] : ∀ᶠ n : ℕ+ in atTop, ringVar n (L * n) ≤ Real.log n := by
  filter_upwards [tendsto_log.eventually_ge_atTop (1 + Real.log L / 3)] with n hn
  --> n : ℕ+;  hn : 1 + Real.log ↑L / 3 ≤ Real.log ↑↑n
  have h : ((n : ℕ) : ℝ) / (L * n : ℕ) ≤ 1 :=
    (div_le_one (cast_pos _)).2 (Nat.cast_le.2 (Nat.le_mul_of_pos_left _ (NeZero.pos L)))
  grw [ringVar_le, h, Nat.cast_mul, Real.log_mul (cast_pos L).ne' (cast_pos n).ne']
  --> ⊢ 1 / 2 + (1 + (Real.log ↑L + Real.log ↑↑n)) / 4 ≤ Real.log ↑↑n
  linarith

end
end Phi.Circ
end

section -- Phi.LPA.Gauss
/-! # Monotonicity of a Gaussian integral along a flow of covariances (owner: helper3) -/

namespace Phi.LPA
noncomputable section
open Filter Topology MeasureTheory Finset

/-- `ContDiffAt ℝ 1`, whose theory is slow to replay. -/
@[fun_prop] def C1 (f : ℝ → ℝ) (t : ℝ) : Prop := ContinuousAt (deriv f) t ∧ ∀ᶠ s in 𝓝 t, HasDerivAt f (deriv f s) s

namespace C1
variable {f g : ℝ → ℝ} {t : ℝ}

theorem of (h : ∀ᶠ s in 𝓝 t, HasDerivAt f (g s) s) (c : ContinuousAt g t) : C1 f t :=
  ⟨c.congr (h.mono fun _ h => h.deriv.symm), h.mono fun _ h => h.differentiableAt.hasDerivAt⟩

theorem differentiableAt (a : C1 f t) : DifferentiableAt ℝ f t := a.2.self_of_nhds.differentiableAt

theorem continuousAt (a : C1 f t) : ContinuousAt f t := a.differentiableAt.continuousAt

@[fun_prop] theorem id : C1 (fun x => x) t := of (.of_forall hasDerivAt_id) continuousAt_const

@[fun_prop] theorem const (c : ℝ) : C1 (fun _ => c) t := of (.of_forall (hasDerivAt_const · c)) continuousAt_const

@[fun_prop] theorem comp (a : C1 f (g t)) (b : C1 g t) : C1 (fun x => f (g x)) t :=
  of (((b.continuousAt.eventually a.2).and b.2).mono fun s h => h.1.comp s h.2) ((a.1.comp b.continuousAt).mul b.1)

@[fun_prop] theorem add (a : C1 f t) (b : C1 g t) : C1 (fun x => f x + g x) t := of ((a.2.and b.2).mono fun _ h => h.1.add h.2) (a.1.add b.1)

@[fun_prop] theorem neg (a : C1 f t) : C1 (fun x => -f x) t := of (a.2.mono fun _ h => h.neg) a.1.neg

@[fun_prop] theorem sub (a : C1 f t) (b : C1 g t) : C1 (fun x => f x - g x) t := a.add b.neg

@[fun_prop] theorem mul (a : C1 f t) (b : C1 g t) : C1 (fun x => f x * g x) t :=
  of ((a.2.and b.2).mono fun _ h => h.1.mul h.2) ((a.1.mul b.continuousAt).add (a.continuousAt.mul b.1))

@[fun_prop] theorem pow (a : C1 f t) : ∀ n : ℕ, C1 (fun x => f x ^ n) t := Nat.rec (const 1) fun _ h => mul h a

@[fun_prop] theorem div (a : C1 f t) (b : C1 g t) (h : g t ≠ 0) : C1 (fun x => f x / g x) t :=
  a.mul ((of ((eventually_ne_nhds h).mono fun _ => hasDerivAt_inv) ((continuousAt_pow ..).inv₀ (pow_ne_zero 2 h)).neg).comp b)

theorem sqrt (a : C1 f t) (h : f t ≠ 0) : C1 (fun x => √(f x)) t := by
  refine (of ((eventually_ne_nhds h).mono fun _ => Real.hasDerivAt_sqrt) (h.lt_or_gt.elim (fun h => ?_) fun h => by fun_prop (disch := positivity))).comp a
  --> h : f t < 0  ⊢ ContinuousAt (fun x => 1 / (2 * √x)) (f t)
  exact (continuousAt_const (y := 0)).congr ((ge_mem_nhds h).mono fun _ h => by simp [Real.sqrt_eq_zero_of_nonpos h])

theorem sum {ι : Type} [Fintype ι] {f : ι → ℝ → ℝ} (a : ∀ i, C1 (f i) t) : C1 (∑ i, f i ·) t :=
  of ((eventually_all.2 (a · |>.2)).mono fun _ h => .fun_sum fun i _ => h i) (tendsto_finsetSum _ fun i _ => (a i).1)

end C1

section Growth
variable {E : Type} [NormedAddCommGroup E] {l l' : Filter ℝ} {F G : ℝ → E → ℝ}

/-- Continuous and of polynomial growth in `z`, uniformly for `t` along `l`. -/
def Tame (l : Filter ℝ) (F : ℝ → E → ℝ) : Prop :=
  ∃ k : ℕ, ∀ᶠ t in l, Continuous (F t) ∧ ∀ z, |F t z| ≤ (2 + ‖z‖) ^ k

theorem Tame.mono (h : Tame l F) (hl : l' ≤ l) : Tame l' F := h.imp fun _ h => hl h

theorem Tame.fix {t : ℝ} (h : Tame (𝓝 t) F) : Tame ⊤ fun _ => F t :=
  h.imp fun _ h => .of_forall fun _ => h.self_of_nhds

theorem Tame.param {a : ℝ → ℝ} {c : ℝ} (h : Tendsto a l (𝓝 c)) : Tame l fun t (_ : E) => a t := by
  obtain ⟨k, hk⟩ := pow_unbounded_of_one_lt |c| one_lt_two
  --> k : ℕ;  hk : |c| < 2 ^ k
  refine ⟨k, (h.abs.eventually_le_const hk).mono fun t ht => ⟨continuous_const, fun z => ht.trans ?_⟩⟩
  --> t : ℝ;  ht : |a t| ≤ 2 ^ k;  z : E  ⊢ 2 ^ k ≤ (2 + ‖z‖) ^ k
  gcongr; /-> ⊢ 2 ≤ 2 + ‖z‖ -/ simp

theorem Tame.const (c : ℝ) : Tame l fun _ (_ : E) => c := .param tendsto_const_nhds

theorem Tame.of_le {F : E → ℝ} (hc : Continuous F) (h : ∀ z, |F z| ≤ ‖z‖) : Tame l fun _ => F :=
  ⟨1, .of_forall fun _ => ⟨hc, fun z => by linarith [h z]⟩⟩

theorem Tame.id : Tame l fun _ (y : ℝ) => y := .of_le continuous_id fun _ => le_rfl

theorem Tame.mul (hF : Tame l F) (hG : Tame l G) : Tame l fun t z => F t z * G t z := by
  obtain ⟨k, hk⟩ := hF
  --> k : ℕ
  --> hk : ∀ᶠ (t : ℝ) in l, Continuous[PseudoMetricSpace.toUniformSpace.toTopologicalSpace, _] (F t) ∧ ∀ (z : E), |F t z| ≤ (2 + ‖z‖) ^ k
  obtain ⟨j, hj⟩ := hG
  --> j : ℕ
  --> hj : ∀ᶠ (t : ℝ) in l, Continuous[PseudoMetricSpace.toUniformSpace.toTopologicalSpace, _] (G t) ∧ ∀ (z : E), |G t z| ≤ (2 + ‖z‖) ^ j
  refine ⟨k + j, (hk.and hj).mono fun t h => ⟨h.1.1.mul h.2.1, fun z => ?_⟩⟩
  --> t : ℝ
  --> h : (Continuous[PseudoMetricSpace.toUniformSpace.toTopologicalSpace, _] (F t) ∧ ∀ (z : E), |F t z| ≤ (2 + ‖z‖) ^ k) ∧ Continuous[PseudoMetricSpace.toUniformSpace.toTopologicalSpace, _] (G t) ∧ ∀ (z : E), |G t z| ≤ (2 + ‖z‖) ^ j
  --> z : E  ⊢ |(fun t z => F t z * G t z) t z| ≤ (2 + ‖z‖) ^ (k + j)
  grw [abs_mul, pow_add, h.1.2, h.2.2]

theorem pow_add_pow_le_pow (z : E) (k j : ℕ) : (2 + ‖z‖) ^ k + (2 + ‖z‖) ^ j ≤ (2 + ‖z‖) ^ (k + j + 1) := by
  have h : 1 ≤ 2 + ‖z‖ := by linarith [norm_nonneg z]
  have : 0 ≤ (2 + ‖z‖) ^ (k + j) * ‖z‖ := by positivity
  rw [pow_succ]
  --> ⊢ (2 + ‖z‖) ^ k + (2 + ‖z‖) ^ j ≤ (2 + ‖z‖) ^ (k + j) * (2 + ‖z‖)
  linarith [pow_le_pow_right₀ h (k.le_add_right j), pow_le_pow_right₀ h (j.le_add_left k)]

theorem Tame.add (hF : Tame l F) (hG : Tame l G) : Tame l fun t z => F t z + G t z := by
  obtain ⟨k, hk⟩ := hF
  --> k : ℕ
  --> hk : ∀ᶠ (t : ℝ) in l, Continuous[PseudoMetricSpace.toUniformSpace.toTopologicalSpace, _] (F t) ∧ ∀ (z : E), |F t z| ≤ (2 + ‖z‖) ^ k
  obtain ⟨j, hj⟩ := hG
  --> j : ℕ
  --> hj : ∀ᶠ (t : ℝ) in l, Continuous[PseudoMetricSpace.toUniformSpace.toTopologicalSpace, _] (G t) ∧ ∀ (z : E), |G t z| ≤ (2 + ‖z‖) ^ j
  refine ⟨k + j + 1, (hk.and hj).mono fun t h => ⟨h.1.1.add h.2.1, fun z => ?_⟩⟩
  --> t : ℝ
  --> h : (Continuous[PseudoMetricSpace.toUniformSpace.toTopologicalSpace, _] (F t) ∧ ∀ (z : E), |F t z| ≤ (2 + ‖z‖) ^ k) ∧ Continuous[PseudoMetricSpace.toUniformSpace.toTopologicalSpace, _] (G t) ∧ ∀ (z : E), |G t z| ≤ (2 + ‖z‖) ^ j
  --> z : E  ⊢ |(fun t z => F t z + G t z) t z| ≤ (2 + ‖z‖) ^ (k + j + 1)
  grw [abs_add_le, h.1.2, h.2.2, pow_add_pow_le_pow]

theorem Tame.sub (hF : Tame l F) (hG : Tame l G) : Tame l fun t z => F t z - G t z := by
  simpa [sub_eq_add_neg] using hF.add ((Tame.const (-1)).mul hG)

theorem Tame.pow (hF : Tame l F) (k : ℕ) : Tame l fun t z => F t z ^ k := by
  induction k with
  --> ⊢ Tame l fun t z => F t z ^ 0
  | zero => simpa using Tame.const 1
  --> ih : Tame l fun t z => F t z ^ k  ⊢ Tame l fun t z => F t z ^ (k + 1)
  | succ k ih => simpa only [pow_succ] using ih.mul hF

theorem Tame.sum {J : Type} {s : Finset J} {F : J → ℝ → E → ℝ} (h : ∀ i, Tame l (F i)) :
    Tame l fun t z => ∑ i ∈ s, F i t z := by
  induction s using Finset.cons_induction with
  --> ⊢ Tame l fun t z => ∑ i ∈ ∅, F i t z
  | empty => exact .const 0
  --> i : J;  h✝ : i ∉ s;  ih : Tame l fun t z => ∑ i ∈ s, F i t z
  --> ⊢ Tame l fun t z => ∑ i ∈ cons i s h✝, F i t z
  | cons i s _ ih => simpa only [sum_cons] using (h i).add ih

theorem Tame.comp {f : ℝ → ℝ → ℝ} (hf : Tame l f) (hF : Tame l F) : Tame l fun t z => f t (F t z) := by
  obtain ⟨k, hk⟩ := hf
  --> k : ℕ;  hk : ∀ᶠ (t : ℝ) in l, Continuous (f t) ∧ ∀ (z : ℝ), |f t z| ≤ (2 + ‖z‖) ^ k
  obtain ⟨j, hj⟩ := hF
  --> j : ℕ
  --> hj : ∀ᶠ (t : ℝ) in l, Continuous[PseudoMetricSpace.toUniformSpace.toTopologicalSpace, _] (F t) ∧ ∀ (z : E), |F t z| ≤ (2 + ‖z‖) ^ j
  refine ⟨(1 + j + 1) * k, (hk.and hj).mono fun t h => ⟨h.1.1.comp h.2.1, fun z => ?_⟩⟩
  --> t : ℝ
  --> h : (Continuous (f t) ∧ ∀ (z : ℝ), |f t z| ≤ (2 + ‖z‖) ^ k) ∧ Continuous[PseudoMetricSpace.toUniformSpace.toTopologicalSpace, _] (F t) ∧ ∀ (z : E), |F t z| ≤ (2 + ‖z‖) ^ j
  --> z : E  ⊢ |(fun t z => f t (F t z)) t z| ≤ (2 + ‖z‖) ^ ((1 + j + 1) * k)
  grw [h.1.2, pow_mul, ← pow_add_pow_le_pow, Real.norm_eq_abs, h.2.2]
  --> ⊢ (2 + (2 + ‖z‖) ^ j) ^ k ≤ ((2 + ‖z‖) ^ 1 + (2 + ‖z‖) ^ j) ^ k
  gcongr; /-> ⊢ 2 ≤ (2 + ‖z‖) ^ 1 -/ simp

theorem Tame.dom (hG : Tame l G) (h : ∀ᶠ t in l, Continuous (F t) ∧ ∀ z, |F t z| ≤ |G t z|) : Tame l F :=
  hG.imp fun _ hk => (hk.and h).mono fun _ h => ⟨h.2.1, fun z => (h.2.2 z).trans (h.1.2 z)⟩

theorem Tame.cont (hF : Tame l F) : ∀ᶠ t in l, Continuous (F t) := hF.choose_spec.mono fun _ h => h.1

theorem Tame.inv (hF : Tame l F) {m : ℝ} (hm : 0 < m) (h : ∀ᶠ t in l, ∀ z, m ≤ F t z) :
    Tame l fun t z => (F t z)⁻¹ := by
  refine (Tame.const m⁻¹).dom ((hF.cont.and h).mono fun t h =>
    ⟨h.1.inv₀ fun z => (hm.trans_le (h.2 z)).ne', fun z => ?_⟩)
  --> t : ℝ
  --> h : Continuous[PseudoMetricSpace.toUniformSpace.toTopologicalSpace, _] (F t) ∧ ∀ (z : E), m ≤ F t z
  --> z : E  ⊢ |(F t z)⁻¹| ≤ |m⁻¹|
  exact abs_le_abs_of_nonneg (inv_pos.2 (hm.trans_le (h.2 z))).le (inv_anti₀ hm (h.2 z))

theorem Tame.exp (hF : Tame l F) {B : ℝ} (h : ∀ᶠ t in l, ∀ z, F t z ≤ B) :
    Tame l fun t z => Real.exp (F t z) :=
  (Tame.const (Real.exp B)).dom ((hF.cont.and h).mono fun t h => ⟨h.1.rexp, fun z => by simpa using h.2 z⟩)

end Growth

variable {ι κ : Type} [Fintype ι] [Fintype κ] {l : Filter ℝ}

theorem Tame.coord (p : κ) : Tame l fun _ (z : κ → ℝ) => z p :=
  .of_le (continuous_apply p) fun z => norm_le_pi_norm z p

/-- The standard Gaussian weight. -/
def gw (z : κ → ℝ) : ℝ := Real.exp (-(1 / 2) * ∑ p, z p ^ 2)

theorem gw_pos (z : κ → ℝ) : 0 < gw z := Real.exp_pos _

theorem measurable_mul_gw {F : (κ → ℝ) → ℝ} (h : Continuous F) : AEStronglyMeasurable fun z => F z * gw z := by
  unfold gw; /-> ⊢ AEStronglyMeasurable (fun z => F z * Real.exp (-(1 / 2) * ∑ p, z p ^ 2)) volume -/ fun_prop

theorem norm_mul_gw_le {x y : ℝ} (h : |x| ≤ y) (z : κ → ℝ) : ‖x * gw z‖ ≤ y * gw z := by
  have := gw_pos z
  --> this : 0 < gw z
  grw [Real.norm_eq_abs, abs_mul, abs_of_pos this, h]

theorem integrable_pow_gw (k : ℕ) : Integrable fun z : κ → ℝ => (2 + ‖z‖) ^ k * gw z := by
  have h := (Integrable.fintype_prod (ι := κ) fun _ =>
    (integrable_exp_neg_mul_sq (b := 1 / 4) (by norm_num)).const_mul (Real.exp (k ^ 2))).const_mul (Real.exp k)
  --> h : Integrable (fun x => Real.exp ↑k * ∏ i, Real.exp (↑k ^ 2) * Real.exp (-(1 / 4) * x i ^ 2)) (Measure.pi fun x => volume)
  refine h.mono' (measurable_mul_gw (by fun_prop)) (.of_forall fun z => ?_)
  --> z : κ → ℝ
  --> ⊢ ‖(2 + ‖z‖) ^ k * gw z‖ ≤ Real.exp ↑k * ∏ i, Real.exp (↑k ^ 2) * Real.exp (-(1 / 4) * z i ^ 2)
  have h1 : ‖z‖ ≤ ∑ p, |z p| := (pi_norm_le_iff_of_nonneg (by positivity)).2 fun p =>
    single_le_sum (fun p _ => abs_nonneg (z p)) (mem_univ p)
  have h2 : |(2 + ‖z‖) ^ k| ≤ Real.exp (k * (1 + ∑ p, |z p|)) := by
    rw [abs_of_pos (by positivity), Real.exp_nat_mul]
    --> ⊢ (2 + ‖z‖) ^ k ≤ Real.exp (1 + ∑ p, |z p|) ^ k
    gcongr; /-> ⊢ 2 + ‖z‖ ≤ Real.exp (1 + ∑ p, |z p|) -/ linarith [Real.add_one_le_exp (1 + ∑ p, |z p|)]
  grw [norm_mul_gw_le h2]
  --> ⊢ Real.exp (↑k * (1 + ∑ p, |z p|)) * gw z ≤ Real.exp ↑k * ∏ i, Real.exp (↑k ^ 2) * Real.exp (-(1 / 4) * z i ^ 2)
  simp only [gw, ← Real.exp_add, ← Real.exp_sum, mul_add, mul_one, Finset.mul_sum, add_assoc, ← sum_add_distrib]
  --> ⊢ Real.exp (↑k + ∑ x, (↑k * |z x| + -(1 / 2) * z x ^ 2)) ≤ Real.exp (↑k + ∑ x, (↑k ^ 2 + -(1 / 4) * z x ^ 2))
  gcongr 3 with p
  --> p : κ;  a✝ : p ∈ univ  ⊢ ↑k * |z p| + -(1 / 2) * z p ^ 2 ≤ ↑k ^ 2 + -(1 / 4) * z p ^ 2
  linarith [sq_nonneg (|z p| / 2 - k), sq_abs (z p)]

theorem Tame.integrable {F : (κ → ℝ) → ℝ} (h : Tame ⊤ fun _ => F) : Integrable fun z => F z * gw z := by
  obtain ⟨k, hk⟩ := h
  --> k : ℕ
  --> hk : ∀ᶠ (t : ℝ) in ⊤, Continuous ((fun x => F) t) ∧ ∀ (z : κ → ℝ), |(fun x => F) t z| ≤ (2 + ‖z‖) ^ k
  exact (integrable_pow_gw k).mono' (measurable_mul_gw (hk 0).1) (.of_forall fun z => norm_mul_gw_le ((hk 0).2 z) z)

theorem Tame.tendsto [l.IsCountablyGenerated] {F : ℝ → (κ → ℝ) → ℝ} {G : (κ → ℝ) → ℝ} (h : Tame l F)
    (ht : ∀ z, Tendsto (F · z) l (𝓝 (G z))) : Tendsto (fun t => ∫ z, F t z * gw z) l (𝓝 (∫ z, G z * gw z)) := by
  obtain ⟨k, hk⟩ := h
  --> k : ℕ;  hk : ∀ᶠ (t : ℝ) in l, Continuous (F t) ∧ ∀ (z : κ → ℝ), |F t z| ≤ (2 + ‖z‖) ^ k
  exact tendsto_integral_filter_of_dominated_convergence _ (hk.mono fun t h => measurable_mul_gw h.1)
    (hk.mono fun t h => .of_forall fun z => norm_mul_gw_le (h.2 z) z) (integrable_pow_gw k)
    (.of_forall fun z => (ht z).mul_const _)

theorem Tame.hasDerivAt {F D : ℝ → (κ → ℝ) → ℝ} {t₀ : ℝ} (hF : Tame (𝓝 t₀) F) (hD : Tame (𝓝 t₀) D)
    (h : ∀ᶠ t in 𝓝 t₀, ∀ z, HasDerivAt (F · z) (D t z) t) :
    HasDerivAt (fun t => ∫ z, F t z * gw z) (∫ z, D t₀ z * gw z) t₀ := by
  obtain ⟨k, hk⟩ := hD
  --> k : ℕ;  hk : ∀ᶠ (t : ℝ) in 𝓝 t₀, Continuous (D t) ∧ ∀ (z : κ → ℝ), |D t z| ≤ (2 + ‖z‖) ^ k
  exact (hasDerivAt_integral_of_dominated_loc_of_deriv_le (F' := fun t z => D t z * gw z) (hk.and h)
    (hF.cont.mono fun t => measurable_mul_gw) hF.fix.integrable (measurable_mul_gw hk.self_of_nhds.1)
    (.of_forall fun z t h => norm_mul_gw_le (h.1.2 z) z) (integrable_pow_gw k)
    (.of_forall fun z t h => (h.2 z).mul_const _)).2

omit [Fintype κ] in
theorem hasDerivAt_line (z v : κ → ℝ) (q : κ) : HasDerivAt (fun t : ℝ => (z + t • v) q) (v q) 0 :=
  (hasDerivAt_mul_const (v q)).const_add (z q)

/-- Gaussian integration by parts. -/
theorem gauss_ibp [DecidableEq κ] {G G' : (κ → ℝ) → ℝ} (hG : Tame ⊤ fun _ => G) (hG' : Tame ⊤ fun _ => G') (p : κ)
    (h : ∀ z, HasLineDerivAt ℝ G (G' z) z (Pi.single p 1)) : ∫ z, (G' z - G z * z p) * gw z = 0 := by
  have hi := (hG.mul (.coord p)).integrable
  --> hi : Integrable (fun z => G z * z p * gw z) volume
  have := integral_bilinear_hasLineDerivAt_right_eq_neg_left_of_integrable (B := .mul ℝ ℝ) (g := gw)
    (g' := fun z => -(z p * gw z)) hG'.integrable (by simpa [mul_assoc] using hi) hG.integrable (fun z _ => h z)
    fun z _ => (((HasDerivAt.fun_sum fun q _ => (hasDerivAt_line z _ q).fun_pow 2).const_mul _).exp).congr_deriv
      (by simp [gw, Pi.single_apply]; /-> z : κ → ℝ;  x✝ : z ∈ tsupport G  ⊢ Real.exp (-(2⁻¹ * ∑ x, z x ^ 2)) * z p = z p * Real.exp (-(2⁻¹ * ∑ p, z p ^ 2)) -/ ring)
  --> this : ∫ (x : κ → ℝ), ((ContinuousLinearMap.mul ℝ ℝ) (G x)) (-(x p * gw x)) ∂volume = -∫ (x : κ → ℝ), ((ContinuousLinearMap.mul ℝ ℝ) (G' x)) (gw x) ∂volume
  simp only [ContinuousLinearMap.mul_apply', mul_neg, integral_neg, ← mul_assoc, neg_inj] at this
  --> this : ∫ (a : κ → ℝ), G a * a p * gw a ∂volume = ∫ (x : κ → ℝ), G' x * gw x ∂volume
  simp only [sub_mul]
  --> ⊢ ∫ (z : κ → ℝ), G' z * gw z - G z * z p * gw z = 0
  rw [integral_sub hG'.integrable hi, this, sub_self]

/-- The field with modes `U · p` of amplitudes `r p`. -/
def fld (U : ι → κ → ℝ) (r z : κ → ℝ) (x : ι) : ℝ := ∑ p, U x p * r p * z p

/-- The Boltzmann weight of the local potential `f`. -/
def bw (a : ℝ) (U : ι → κ → ℝ) (r : κ → ℝ) (f : ℝ → ℝ) (z : κ → ℝ) : ℝ := Real.exp (-a * ∑ x, f (fld U r z x))

def zint (a : ℝ) (U : ι → κ → ℝ) (r : κ → ℝ) (f : ℝ → ℝ) : ℝ := ∫ z, bw a U r f z * gw z

variable {a B : ℝ} {U : ι → κ → ℝ} {r : ℝ → κ → ℝ} {r₀ : κ → ℝ} {f f' f₁ f₂ : ℝ → ℝ → ℝ}

omit [Fintype ι] in
theorem tame_fld (U : ι → κ → ℝ) (hr : ∀ p, Tendsto (r · p) l (𝓝 (r₀ p))) (x : ι) :
    Tame l fun t z => fld U (r t) z x :=
  .sum fun p => (Tame.param ((hr p).const_mul _)).mul (.coord p)

theorem tame_bw (ha : 0 ≤ a) (U : ι → κ → ℝ) (hr : ∀ p, Tendsto (r · p) l (𝓝 (r₀ p))) (hf : Tame l f)
    (hB : ∀ᶠ t in l, ∀ x, B ≤ f t x) : Tame l fun t => bw a U (r t) (f t) :=
  ((Tame.const _).mul (.sum fun x => hf.comp (tame_fld U hr x))).exp
    (hB.mono fun _ h _ => mul_le_mul_of_nonpos_left (sum_le_sum fun _ _ => h _) (neg_nonpos.2 ha))

theorem zint_tendsto [l.IsCountablyGenerated] (ha : 0 ≤ a) (hr : ∀ p, Tendsto (r · p) l (𝓝 (r₀ p))) (hf : Tame l f)
    (hB : ∀ᶠ t in l, ∀ x, B ≤ f t x) {f₀ : ℝ → ℝ}
    (chain : ∀ x x₀, Tendsto x l (𝓝 x₀) → Tendsto (fun t => f t (x t)) l (𝓝 (f₀ x₀))) :
    Tendsto (fun t => zint a U (r t) (f t)) l (𝓝 (zint a U r₀ f₀)) :=
  (tame_bw ha U hr hf hB).tendsto fun _ => ((tendsto_finsetSum _ fun _ _ => chain _ _ <|
    tendsto_finsetSum _ fun p _ => ((hr p).const_mul _).mul_const _).const_mul _).rexp

theorem zint_deriv {t₀ ν : ℝ} (ha : 0 ≤ a) (hU : ∀ v : ι → ℝ, a * ∑ p, (∑ x, U x p * v x) ^ 2 ≤ ∑ x, v x ^ 2)
    (hr : ∀ p, C1 (r · p) t₀) (hχ : ∀ p, -1 ≤ deriv (fun t => r t p ^ 2) t₀)
    (hν : ∀ x, HasDerivAt (fun t => ∑ p, U x p ^ 2 * r t p ^ 2) ν t₀)
    (hf : Tame (𝓝 t₀) f) (hB : ∀ᶠ t in 𝓝 t₀, ∀ x, B ≤ f t x)
    (hf' : Tame (𝓝 t₀) f') (hf₁ : Tame (𝓝 t₀) f₁) (hf₂ : Tame (𝓝 t₀) f₂)
    (chain : ∀ᶠ t in 𝓝 t₀, ∀ x x', HasDerivAt x x' t → HasDerivAt (fun t => f t (x t)) (f' t (x t) + f₁ t (x t) * x') t)
    (h₁ : ∀ x, HasDerivAt (f t₀) (f₁ t₀ x) x) (h₂ : ∀ x, HasDerivAt (f₁ t₀) (f₂ t₀ x) x)
    (hin : ∀ x, 2 * f' t₀ x + ν * f₂ t₀ x + f₁ t₀ x ^ 2 ≤ 0) :
    ∃ d, HasDerivAt (fun t => zint a U (r t) (f t)) d t₀ ∧ 0 ≤ d := by
  classical
  obtain ⟨r', hc', hd⟩ : ∃ r' : ℝ → κ → ℝ, (∀ p, ContinuousAt (r' · p) t₀) ∧
      ∀ᶠ t in 𝓝 t₀, ∀ p, HasDerivAt (r · p) (r' t p) t :=
    ⟨fun t p => deriv (r · p) t, fun p => (hr p).1, eventually_all.2 fun p => (hr p).2⟩
  have hc p := (hr p).continuousAt.tendsto
  --> hc : ∀ (p : κ), Tendsto (fun x => r x p) (𝓝 t₀) (𝓝 (r t₀ p))
  have hφ := tame_fld U hc
  --> hφ : ∀ (x : ι), Tame (𝓝 t₀) fun t z => fld U (r t) z x
  have hb := tame_bw ha U hc hf hB
  --> hb : Tame (𝓝 t₀) fun t => bw a U (r t) (f t)
  have hD := hb.mul ((Tame.const (-a)).mul (.sum (s := univ) fun x =>
    (hf'.comp (hφ x)).add ((hf₁.comp (hφ x)).mul (tame_fld U hc' x))))
  --> hD : Tame (𝓝 t₀) fun t z => bw a U (r t) (f t) z * (-a * ∑ i, (f' t (fld U (r t) z i) + f₁ t (fld U (r t) z i) * fld U (r' t) z i))
  refine ⟨_, hb.hasDerivAt hD ((hd.and chain).mono fun t h z => ((HasDerivAt.fun_sum fun x _ => h.2 _ _ <|
    .fun_sum fun p _ => ((h.1 p).const_mul _).mul_const _).const_mul _).exp), ?_⟩
  --> ⊢ 0 ≤ ∫ (z : κ → ℝ), bw a U (r t₀) (f t₀) z * (-a * ∑ i, (f' t₀ (fld U (r t₀) z i) + f₁ t₀ (fld U (r t₀) z i) * fld U (r' t₀) z i)) * gw z
  set v := fun p z => ∑ x, U x p * f₁ t₀ (fld U (r t₀) z x)
  set w := fun p z => ∑ x, U x p ^ 2 * f₂ t₀ (fld U (r t₀) z x)
  set b := bw a U (r t₀) (f t₀)
  --> ⊢ 0 ≤ ∫ (z : κ → ℝ), b z * … * gw z
  have hv p : Tame ⊤ fun _ => v p := .sum fun x => (Tame.const _).mul (hf₁.comp (hφ x)).fix
  --> hv : ∀ (p : κ), Tame ⊤ fun x => v p
  have hw p : Tame ⊤ fun _ => w p := .sum fun x => (Tame.const _).mul (hf₂.comp (hφ x)).fix
  --> hw : ∀ (p : κ), Tame ⊤ fun x => w p
  have hG p := hb.fix.mul (hv p)
  --> hG : ∀ (p : κ), Tame ⊤ fun t z => bw a U (r t₀) (f t₀) z * v p z
  have hG' p := hb.fix.mul (((Tame.const (r t₀ p)).mul (hw p)).sub
    (((Tame.const a).mul ((Tame.const (r t₀ p)).mul (hv p))).mul (hv p)))
  --> hG' : ∀ (p : κ), Tame ⊤ fun t z => bw a U (r t₀) (f t₀) z * (r t₀ p * w p z - a * (r t₀ p * v p z) * v p z)
  have ibp p := gauss_ibp (hG p) (hG' p) p fun z => by
    --> p : κ;  z : κ → ℝ
    --> ⊢ HasLineDerivAt ℝ (fun z => bw a U (r t₀) (f t₀) z * v p z) (bw a U (r t₀) (f t₀) z * (r t₀ p * w p z - a * (r t₀ p * v p z) * v p z)) z (Pi.single p 1)
    have e x : HasDerivAt (fun t : ℝ => fld U (r t₀) (z + t • Pi.single p 1) x) (U x p * r t₀ p) 0 :=
      (HasDerivAt.fun_sum fun q _ => (hasDerivAt_line z _ q).const_mul _).congr_deriv (by simp [Pi.single_apply])
    have e₁ := (HasDerivAt.fun_sum (u := univ) fun x _ => (h₁ _).comp _ (e x)).congr_deriv (g' := r t₀ p * v p z)
      (by simp only [v, Finset.mul_sum, zero_smul, add_zero]; congr; ext; /-> x✝ : ι  ⊢ f₁ t₀ (fld U (r t₀) z x✝) * (U x✝ p * r t₀ p) = r t₀ p * (U x✝ p * f₁ t₀ (fld U (r t₀) z x✝)) -/ ring)
    --> e₁ : HasDerivAt (fun y => ∑ i, (f t₀ ∘ fun t => fld U (r t₀) (z + t • Pi.single p 1) i) y) (r t₀ p * v p z) 0
    have e₂ := (HasDerivAt.fun_sum (u := univ) fun x _ => ((h₂ _).comp _ (e x)).const_mul (U x p)).congr_deriv
      (g' := r t₀ p * w p z) (by simp only [w, Finset.mul_sum, zero_smul, add_zero]; congr; ext; /-> x✝ : ι  ⊢ U x✝ p * (f₂ t₀ (fld U (r t₀) z x✝) * (U x✝ p * r t₀ p)) = r t₀ p * (U x✝ p ^ 2 * f₂ t₀ (fld U (r t₀) z x✝)) -/ ring)
    --> e₂ : HasDerivAt (fun y => ∑ i, U i p * (f₁ t₀ ∘ fun t => fld U (r t₀) (z + t • Pi.single p 1) i) y) (r t₀ p * w p z) 0
    refine ((e₁.const_mul (-a)).exp.mul e₂).congr_deriv ?_
    --> ⊢ Real.exp (-a * ∑ i, (f t₀ ∘ fun t => fld U (r t₀) (z + t • Pi.single p 1) i) 0) * (-a * (r t₀ p * v p z)) * ∑ i, U i p * (f₁ t₀ ∘ fun t => fld U (r t₀) (z + t • Pi.single p 1) i) 0 + Real.exp (-a * ∑ i, (f t₀ ∘ fun t => fld U (r t₀) (z + t • Pi.single p 1) i) 0) * (r t₀ p * w p z) = bw a U (r t₀) (f t₀) z * …
    simp only [Function.comp, zero_smul, add_zero, bw, v]; /-> ⊢ Real.exp (-a * ∑ x, f t₀ (fld U (r t₀) z x)) * (-a * (r t₀ p * ∑ x, U x p * f₁ t₀ (fld U (r t₀) z x))) * ∑ x, U x p * f₁ t₀ (fld U (r t₀) z x) + Real.exp (-a * ∑ x, f t₀ (fld U (r t₀) z x)) * (r t₀ p * w p z) = Real.exp (-a * ∑ x, f t₀ (fld U (r t₀) z x)) * (r t₀ p * w p z - a * (r t₀ p * ∑ x, U x p * f₁ t₀ (fld U (r t₀) z x)) * ∑ x, U x p * f₁ t₀ (fld U (r t₀) z x)) -/ ring
  --> ibp : ∀ (p : κ), ∫ (z : κ → ℝ), (bw a U (r t₀) (f t₀) z * (r t₀ p * w p z - a * (r t₀ p * v p z) * v p z) - bw a U (r t₀) (f t₀) z * v p z * z p) * gw z = 0
  have hi p (_ : p ∈ univ) := ((hG' p).sub ((hG p).mul (.coord p))).integrable.const_mul (a * r' t₀ p)
  --> hi : ∀ p ∈ univ, Integrable (fun x => a * r' t₀ p * ((bw a U (r t₀) (f t₀) x * (r t₀ p * w p x - a * (r t₀ p * v p x) * v p x) - bw a U (r t₀) (f t₀) x * v p x * x p) * gw x)) volume
  refine le_of_eq_of_le ?_ (integral_mono (integrable_finsetSum _ hi) hD.fix.integrable fun z => ?_)
  --> ⊢ 0 = ∫ (x : κ → ℝ), ∑ i, a * r' t₀ i * ((bw a U (r t₀) (f t₀) x * (r t₀ i * w i x - a * (r t₀ i * v i x) * v i x) - bw a U (r t₀) (f t₀) x * v i x * x i) * gw x)
  · simp only [integral_finsetSum _ hi, integral_const_mul, ibp, mul_zero, sum_const_zero]
  --> z : κ → ℝ
  --> ⊢ ∑ i, a * r' t₀ i * ((bw a U (r t₀) (f t₀) z * (r t₀ i * w i z - a * (r t₀ i * v i z) * v i z) - bw a U (r t₀) (f t₀) z * v i z * z i) * gw z) ≤ …
  have hs p : HasDerivAt (fun t => r t p ^ 2) (2 * r t₀ p * r' t₀ p) t₀ := by
    simpa using (hd.self_of_nhds p).fun_pow 2
  have e₁ : ∑ x, f₁ t₀ (fld U (r t₀) z x) * fld U (r' t₀) z x = ∑ p, r' t₀ p * z p * v p z := by
    simp only [v, fld.eq_1 U (r' t₀), Finset.mul_sum]
    --> ⊢ ∑ x, ∑ i, f₁ t₀ (fld U (r t₀) z x) * (U x i * r' t₀ i * z i) = ∑ x, ∑ i, r' t₀ x * z x * (U i x * f₁ t₀ (fld U (r t₀) z i))
    rw [sum_comm]; congr! 2; /-> x✝¹ : κ;  a✝¹ : x✝¹ ∈ univ;  x✝ : ι;  a✝ : x✝ ∈ univ  ⊢ f₁ t₀ (fld U (r t₀) z x✝) * (U x✝ x✝¹ * r' t₀ x✝¹ * z x✝¹) = r' t₀ x✝¹ * z x✝¹ * (U x✝ x✝¹ * f₁ t₀ (fld U (r t₀) z x✝)) -/ ring
  have e₂ : ∑ x, ν * f₂ t₀ (fld U (r t₀) z x) = ∑ p, 2 * r t₀ p * r' t₀ p * w p z := by
    simp only [w, Finset.mul_sum]
    --> ⊢ ∑ x, ν * f₂ t₀ (fld U (r t₀) z x) = ∑ x, ∑ i, 2 * r t₀ x * r' t₀ x * (U i x ^ 2 * f₂ t₀ (fld U (r t₀) z i))
    rw [sum_comm]; congr! 1 with x
    --> x : ι;  a✝ : x ∈ univ
    --> ⊢ ν * f₂ t₀ (fld U (r t₀) z x) = ∑ x_1, 2 * r t₀ x_1 * r' t₀ x_1 * (U x x_1 ^ 2 * f₂ t₀ (fld U (r t₀) z x))
    rw [(hν x).unique (.fun_sum fun p _ => (hs p).const_mul _), sum_mul]; congr! 1; /-> x✝ : κ;  a✝ : x✝ ∈ univ  ⊢ U x x✝ ^ 2 * (2 * r t₀ x✝ * r' t₀ x✝) * f₂ t₀ (fld U (r t₀) z x) = 2 * r t₀ x✝ * r' t₀ x✝ * (U x x✝ ^ 2 * f₂ t₀ (fld U (r t₀) z x)) -/ ring
  have e₃ : a * ∑ p, v p z ^ 2 ≤ _ := hU _
  --> e₃ : a * ∑ p, v p z ^ 2 ≤ ∑ x, f₁ t₀ (fld U (r t₀) z x) ^ 2
  have e₄ := sum_nonpos (s := univ) fun x _ => hin (fld U (r t₀) z x)
  --> e₄ : ∑ i, (2 * f' t₀ (fld U (r t₀) z i) + ν * f₂ t₀ (fld U (r t₀) z i) + f₁ t₀ (fld U (r t₀) z i) ^ 2) ≤ 0
  have hab : 0 ≤ a * b z * gw z := mul_nonneg (mul_nonneg ha (Real.exp_pos _).le) (gw_pos z).le
  simp only [sum_add_distrib, e₁, e₂, ← Finset.mul_sum _ _ (2 : ℝ)] at e₄ ⊢
  --> e₄ : 2 * ∑ i, f' t₀ (fld U (r t₀) z i) + ∑ p, 2 * r t₀ p * r' t₀ p * w p z + ∑ x, f₁ t₀ (fld U (r t₀) z x) ^ 2 ≤ 0
  --> ⊢ … ≤ b z * (-a * (∑ x, f' t₀ (fld U (r t₀) z x) + ∑ p, r' t₀ p * z p * v p z)) * gw z
  calc _ ≤ ∑ p, a * b z * gw z * ((2 * r t₀ p * r' t₀ p * w p z + a * v p z ^ 2) / 2 - r' t₀ p * z p * v p z) := by
        refine sum_le_sum fun p _ => ?_
        --> p : κ;  x✝ : p ∈ univ
        --> ⊢ a * r' t₀ p * ((bw a U (r t₀) (f t₀) z * (r t₀ p * w p z - a * (r t₀ p * v p z) * v p z) - bw a U (r t₀) (f t₀) z * v p z * z p) * gw z) ≤ …
        linarith [mul_le_mul_of_nonneg_left ((hχ p).trans (hs p).deriv.le)
          (mul_nonneg hab (mul_nonneg ha (sq_nonneg (v p z))))]
    _ ≤ _ := by
        rw [← Finset.mul_sum, sum_sub_distrib, ← sum_div, sum_add_distrib, ← Finset.mul_sum]
        --> ⊢ a * b z * gw z * ((∑ x, 2 * r t₀ x * r' t₀ x * w x z + a * ∑ i, v i z ^ 2) / 2 - ∑ x, r' t₀ x * z x * v x z) ≤ …
        linarith [mul_le_mul_of_nonneg_left (add_le_add e₃ e₄) hab]

/-- A continuous function whose derivative is nonnegative outside a finite set increases. -/
theorem le_of_deriv_nonneg_off {I : ℝ → ℝ} (S : Finset ℝ) {t₀ t₁ : ℝ} (h : t₀ ≤ t₁)
    (hc : ContinuousOn I (Set.Icc t₀ t₁)) (hd : ∀ t ∈ Set.Ioo t₀ t₁, t ∉ S → ∃ d, HasDerivAt I d t ∧ 0 ≤ d) :
    I t₀ ≤ I t₁ := by
  induction S using Finset.induction generalizing t₀ t₁ with
  | empty =>
    --> hd : ∀ t ∈ Set.Ioo t₀ t₁, t ∉ ∅ → ∃ d, HasDerivAt I d t ∧ 0 ≤ d
    choose! d h1 h2 using fun t (ht : t ∈ interior (Set.Icc t₀ t₁)) => hd t (by simpa using ht) (by simp)
    --> d : ℝ → ℝ;  h1 : ∀ t ∈ interior (Set.Icc t₀ t₁), HasDerivAt I (d t) t
    --> h2 : ∀ t ∈ interior (Set.Icc t₀ t₁), 0 ≤ d t
    exact monotoneOn_of_hasDerivWithinAt_nonneg (convex_Icc _ _) hc (fun t ht => (h1 t ht).hasDerivWithinAt) h2
      ⟨le_rfl, h⟩ ⟨h, le_rfl⟩ h
  | insert c S _ ih =>
    --> c : ℝ;  a✝ : c ∉ S
    --> ih : ∀ {t₀ t₁ : ℝ}, t₀ ≤ t₁ → ContinuousOn I (Set.Icc t₀ t₁) → (∀ t ∈ Set.Ioo t₀ t₁, t ∉ S → ∃ d, HasDerivAt I d t ∧ 0 ≤ d) → I t₀ ≤ I t₁
    --> hd : ∀ t ∈ Set.Ioo t₀ t₁, t ∉ insert c S → ∃ d, HasDerivAt I d t ∧ 0 ≤ d
    by_cases hm : c ∈ Set.Ioo t₀ t₁
    --> hm : c ∈ Set.Ioo t₀ t₁
    · exact (ih hm.1.le (hc.mono (Set.Icc_subset_Icc_right hm.2.le)) fun t ht hS =>
        hd t ⟨ht.1, ht.2.trans hm.2⟩ (by simp [hS, ht.2.ne])).trans
        (ih hm.2.le (hc.mono (Set.Icc_subset_Icc_left hm.1.le)) fun t ht hS =>
        hd t ⟨hm.1.trans ht.1, ht.2⟩ (by simp [hS, ht.1.ne']))
    --> hm : c ∉ Set.Ioo t₀ t₁
    · exact ih h hc fun t ht hS => hd t ht (by simp [hS, ne_of_mem_of_not_mem ht hm])

end
end Phi.LPA
end

section -- Phi.LPA.Hopf
/-! # Subsolutions of the local potential approximation bound the partition function (owner: helper3) -/

namespace Phi.LPA
noncomputable section
open Filter Topology MeasureTheory Finset

def lin (K : ℕ) (β : ℕ → ℝ → ℝ) (α : ℕ → ℝ) (y : ℝ) : ℝ := ∑ i ∈ range K, α i * β i y

variable {K : ℕ} {β β₁ : ℕ → ℝ → ℝ} {α : ℝ → ℕ → ℝ} {α₀ α' : ℕ → ℝ} {θ x : ℝ → ℝ} {t θ₀ θ' x₀ x' : ℝ} {l : Filter ℝ}

theorem lin_deriv (hβ : ∀ i y, HasDerivAt (β i) (β₁ i y) y) (hα : ∀ i, HasDerivAt (α · i) (α' i) t)
    (hx : HasDerivAt x x' t) :
    HasDerivAt (fun t => lin K β (α t) (x t)) (lin K β α' (x t) + lin K β₁ (α t) (x t) * x') t :=
  (HasDerivAt.fun_sum fun i _ => (hα i).mul ((hβ i _).comp _ hx)).congr_deriv
    (by simp only [lin, sum_add_distrib, sum_mul, mul_assoc, Function.comp])

theorem lin_tendsto (hβ : ∀ i y, HasDerivAt (β i) (β₁ i y) y) (hα : ∀ i, Tendsto (α · i) l (𝓝 (α₀ i)))
    (hx : Tendsto x l (𝓝 x₀)) : Tendsto (fun t => lin K β (α t) (x t)) l (𝓝 (lin K β α₀ x₀)) :=
  tendsto_finsetSum _ fun i _ => (hα i).mul ((hβ i _).continuousAt.tendsto.comp hx)

theorem lin_tame (K : ℕ) (hβ : ∀ i, Tame ⊤ fun _ => β i) (hα : ∀ i, Tendsto (α · i) l (𝓝 (α₀ i))) :
    Tame l fun t => lin K β (α t) :=
  .sum fun i => (Tame.param (hα i)).mul ((hβ i).mono le_top)

/-- The functions from which the effective potential is built, with their first two derivatives. -/
structure Fam where
  K : ℕ
  (β β₁ β₂ : ℕ → ℝ → ℝ)
  d₁ : ∀ i y, HasDerivAt (β i) (β₁ i y) y
  d₂ : ∀ i y, HasDerivAt (β₁ i) (β₂ i y) y
  t₀ : ∀ i, Tame ⊤ fun _ => β i
  t₁ : ∀ i, Tame ⊤ fun _ => β₁ i
  t₂ : ∀ i, Tame ⊤ fun _ => β₂ i
  crit : ∀ i, β₁ i 0 = 0

/-- The differential inequality between `w = P''` and `d = ∂ₛP` at water level `τ`. -/
def Ineq (τ w d : ℝ) : Prop := 1 / 100 ≤ 1 + τ * w ∧ 0 ≤ 2 * d + w / (1 + τ * w)

theorem Ineq.anti {τ w d : ℝ} (h : Ineq τ w d) (h₀ : 0 ≤ t) (h₁ : t ≤ τ) : Ineq t w d := by
  have : 1 / 100 ≤ 1 + t * w := by
    rcases le_total 0 w with hw | hw
    --> hw : 0 ≤ w
    · linarith [mul_nonneg h₀ hw]
    --> hw : w ≤ 0
    · linarith [h.1, mul_le_mul_of_nonpos_right h₁ hw]
  refine ⟨this, h.2.trans (add_le_add le_rfl ?_)⟩
  --> ⊢ w / (1 + τ * w) ≤ w / (1 + t * w)
  rw [div_le_div_iff₀ (by linarith [h.1]) (by linarith)]
  --> ⊢ w * (1 + t * w) ≤ w * (1 + τ * w)
  linarith [mul_le_mul_of_nonneg_right h₁ (sq_nonneg w)]

namespace Fam
variable (F : Fam)

def Ok (α : ℕ → ℝ) (θ : ℝ) : Prop := ∀ y, 1 / 100 ≤ 1 + θ * lin F.K F.β₂ α y

def X (α : ℕ → ℝ) (θ y : ℝ) : ℝ := y + θ * lin F.K F.β₁ α y

def Y (α : ℕ → ℝ) (θ : ℝ) : ℝ → ℝ := Function.invFun (F.X α θ)

/-- The inf-convolution of the effective potential with `x² / 2θ`. -/
def hopf (α : ℕ → ℝ) (θ x : ℝ) : ℝ := lin F.K F.β α (F.Y α θ x) + θ / 2 * lin F.K F.β₁ α (F.Y α θ x) ^ 2

/-- A subsolution for variances between `σ₀` and `σ₁`, at water levels up to `T σ`. -/
structure Subsol (p : ℝ → ℕ → ℝ) (T : ℝ → ℝ) (σ₀ σ₁ : ℝ) : Prop where
  smooth : ∀ σ ∈ Set.Icc σ₀ σ₁, ∀ i, C1 (p · i) σ
  bdd : ∃ B, ∀ σ ∈ Set.Icc σ₀ σ₁, ∀ y, B ≤ lin F.K F.β (p σ) y
  ineq : ∀ σ ∈ Set.Icc σ₀ σ₁, ∀ y, Ineq (T σ) (lin F.K F.β₂ (p σ) y) (deriv (fun σ => lin F.K F.β (p σ) y) σ)

theorem X_deriv (α : ℕ → ℝ) (θ y : ℝ) : HasDerivAt (F.X α θ) (1 + θ * lin F.K F.β₂ α y) y :=
  (hasDerivAt_id y).add (.const_mul _ (.fun_sum fun i _ => (F.d₂ i y).const_mul _))

variable {F}

theorem Ok.grow (h : F.Ok α₀ θ₀) {y z : ℝ} (hy : y ≤ z) : 1 / 100 * (z - y) ≤ F.X α₀ θ₀ z - F.X α₀ θ₀ y :=
  mul_sub_le_image_sub_of_le_deriv (fun y => (F.X_deriv _ _ y).differentiableAt)
    (fun y => (h y).trans (F.X_deriv _ _ y).deriv.ge) hy

theorem X_zero : F.X α₀ θ₀ 0 = 0 := by simp [X, lin, F.crit]

theorem Ok.X_Y (h : F.Ok α₀ θ₀) (x : ℝ) : F.X α₀ θ₀ (F.Y α₀ θ₀ x) = x := by
  have h₀ : 0 ≤ 100 * |x| := by positivity
  have := @X_zero α₀ θ₀ F
  --> this : F.X α₀ θ₀ 0 = 0
  refine Function.invFun_eq (mem_range_of_exists_le_of_exists_ge
    (continuous_iff_continuousAt.2 fun y => (F.X_deriv _ _ y).continuousAt) ⟨-(100 * |x|), ?_⟩ ⟨100 * |x|, ?_⟩)
  --> ⊢ F.X α₀ θ₀ (-(100 * |x|)) ≤ x
  · linarith [h.grow (neg_nonpos.2 h₀), neg_abs_le x]
  --> ⊢ x ≤ F.X α₀ θ₀ (100 * |x|)
  · linarith [h.grow h₀, le_abs_self x]

theorem Ok.near (h : F.Ok α₀ θ₀) (x y : ℝ) : |F.Y α₀ θ₀ x - y| ≤ 100 * |x - F.X α₀ θ₀ y| := by
  rcases le_total y (F.Y α₀ θ₀ x) with hy | hy <;> refine abs_le.2 ⟨?_, ?_⟩ <;>
    linarith [h.grow hy, h.X_Y x, le_abs_self (x - F.X α₀ θ₀ y), neg_abs_le (x - F.X α₀ θ₀ y)]

theorem Ok.abs_Y_le (h : F.Ok α₀ θ₀) (x : ℝ) : |F.Y α₀ θ₀ x| ≤ |100 * x| := by
  simpa [X_zero] using h.near x 0

theorem Ok.hopf_at_zero (h : F.Ok α₀ θ₀) : F.hopf α₀ θ₀ 0 = lin F.K F.β α₀ 0 := by
  have : F.Y α₀ θ₀ 0 = 0 := by simpa using h.abs_Y_le 0
  simp [hopf, this, lin, F.crit]

theorem hopf_zero : F.hopf α₀ 0 = lin F.K F.β α₀ := by
  ext x
  --> x : ℝ  ⊢ F.hopf α₀ 0 x = lin F.K F.β α₀ x
  have : F.Y α₀ 0 x = x := by simpa [X] using Ok.X_Y (F := F) (α₀ := α₀) (θ₀ := 0) (fun _ => by norm_num) x
  simp [hopf, this]

theorem Y_tendsto (hα : ∀ i, Tendsto (α · i) l (𝓝 (α₀ i))) (hθ : Tendsto θ l (𝓝 θ₀)) (hx : Tendsto x l (𝓝 x₀))
    (h₀ : F.Ok α₀ θ₀) (h : ∀ᶠ t in l, F.Ok (α t) (θ t)) :
    Tendsto (fun t => F.Y (α t) (θ t) (x t)) l (𝓝 (F.Y α₀ θ₀ x₀)) := by
  rw [← tendsto_sub_nhds_zero_iff]
  --> ⊢ Tendsto (fun x_1 => F.Y (α x_1) (θ x_1) (x x_1) - F.Y α₀ θ₀ x₀) l (𝓝 0)
  refine squeeze_zero_norm' (h.mono fun t h => h.near _ _) ?_
  --> ⊢ Tendsto (fun t => 100 * |x t - F.X (α t) (θ t) (F.Y α₀ θ₀ x₀)|) l (𝓝 0)
  have : Tendsto (fun t => F.X (α t) (θ t) (F.Y α₀ θ₀ x₀)) l (𝓝 (F.X α₀ θ₀ (F.Y α₀ θ₀ x₀))) :=
    (hθ.mul (lin_tendsto F.d₂ hα tendsto_const_nhds)).const_add _
  simpa [h₀.X_Y] using (hx.sub this).abs.const_mul 100

theorem Y_tame (h : ∀ᶠ t in l, F.Ok (α t) (θ t)) : Tame l fun t => F.Y (α t) (θ t) :=
  ((Tame.const 100).mul .id).dom <| h.mono fun _ h => ⟨continuous_iff_continuousAt.2 fun _ =>
    Y_tendsto (fun _ => tendsto_const_nhds) tendsto_const_nhds tendsto_id h (.of_forall fun _ => h), h.abs_Y_le⟩

theorem hopf_tame (hα : ∀ i, Tendsto (α · i) l (𝓝 (α₀ i))) (hθ : Tendsto θ l (𝓝 θ₀))
    (h : ∀ᶠ t in l, F.Ok (α t) (θ t)) : Tame l fun t => F.hopf (α t) (θ t) :=
  ((lin_tame _ F.t₀ hα).add ((Tame.param (hθ.div_const 2)).mul ((lin_tame _ F.t₁ hα).pow 2))).comp (Y_tame h)

theorem Y_deriv (hα : ∀ i, HasDerivAt (α · i) (α' i) t) (hθ : HasDerivAt θ θ' t) (hx : HasDerivAt x x' t)
    (h : ∀ᶠ t in 𝓝 t, F.Ok (α t) (θ t)) {y : ℝ} (hy : F.Y (α t) (θ t) (x t) = y) :
    HasDerivAt (fun t => F.Y (α t) (θ t) (x t))
      ((x' - (θ' * lin F.K F.β₁ (α t) y + θ t * lin F.K F.β₁ α' y)) / (1 + θ t * lin F.K F.β₂ (α t) y)) t := by
  have h₀ := h.self_of_nhds
  --> h₀ : F.Ok (α t) (θ t)
  have hY := hy ▸ Y_tendsto (fun i => (hα i).continuousAt) hθ.continuousAt hx.continuousAt h₀ h
  --> hY : Tendsto (fun t => F.Y (α t) (θ t) (x t)) (𝓝 t) (𝓝 y)
  have hn := hx.fun_sub ((hθ.fun_mul (lin_deriv (K := F.K) F.d₂ hα (hasDerivAt_const t y))).const_add y)
  --> hn : HasDerivAt (fun i => x i - (y + θ i * lin F.K F.β₁ (α i) y)) (x' - (θ' * lin F.K F.β₁ (α t) y + θ t * (lin F.K F.β₁ α' y + lin F.K F.β₂ (α t) y * 0))) t
  rw [mul_zero, add_zero] at hn
  --> hn : HasDerivAt … (x' - (θ' * lin F.K F.β₁ (α t) y + θ t * lin F.K F.β₁ α' y)) t
  have hd : Tendsto (fun u => 1 + θ u * lin F.K (fun i => dslope (F.β₁ i) y) (α u) (F.Y (α u) (θ u) (x u))) (𝓝 t)
      (𝓝 (1 + θ t * lin F.K F.β₂ (α t) y)) := by
    refine (hθ.continuousAt.tendsto.mul (tendsto_finsetSum _ fun i _ => .mul (hα i).continuousAt ?_)).const_add 1
    --> i : ℕ;  x✝ : i ∈ range F.K
    --> ⊢ Tendsto (fun u => (fun i => dslope (F.β₁ i) y) i (F.Y (α u) (θ u) (x u))) (𝓝 t) (𝓝 (F.β₂ i y))
    rw [← (F.d₂ i y).deriv, ← dslope_same]
    --> ⊢ Tendsto (fun u => (fun i => dslope (F.β₁ i) y) i (F.Y (α u) (θ u) (x u))) (𝓝 t) (𝓝 (dslope (F.β₁ i) y y))
    exact (continuousAt_dslope_same.2 (F.d₂ i y).differentiableAt).tendsto.comp hY
  have hne : 1 + θ t * lin F.K F.β₂ (α t) y ≠ 0 := by linarith [h₀ y]
  refine hasDerivAt_iff_tendsto_slope.2 ((hn.tendsto_slope.div (hd.mono_left inf_le_left) hne).congr' ?_)
  --> ⊢ (slope (fun i => x i - (y + θ i * lin F.K F.β₁ (α i) y)) t / fun u => 1 + θ u * lin F.K (fun i => dslope (F.β₁ i) y) (α u) (F.Y (α u) (θ u) (x u))) =ᶠ[𝓝[≠] t] slope (fun t => F.Y (α t) (θ t) (x t)) t
  filter_upwards [nhdsWithin_le_nhds (h.and (hd.eventually_ne hne))] with u ⟨hu, hne⟩
  --> u : ℝ;  hu : F.Ok (α u) (θ u)
  --> hne : 1 + θ u * lin F.K (fun i => dslope (F.β₁ i) y) (α u) (F.Y (α u) (θ u) (x u)) ≠ 0
  --> ⊢ … u = slope (fun t => F.Y (α t) (θ t) (x t)) t u
  have e z : (z - y) * lin F.K (fun i => dslope (F.β₁ i) y) (α u) z = lin F.K F.β₁ (α u) z - lin F.K F.β₁ (α u) y := by
    simp only [lin, ← sum_sub_distrib, ← mul_sub, ← sub_smul_dslope (F.β₁ _), smul_eq_mul, Finset.mul_sum, mul_left_comm]
  have e₁ := hy ▸ h₀.X_Y (x t)
  --> e₁ : F.X (α t) (θ t) y = x t
  have e₂ := hu.X_Y (x u)
  --> e₂ : F.X (α u) (θ u) (F.Y (α u) (θ u) (x u)) = x u
  simp only [Pi.div_apply, div_eq_iff hne, slope_def_field, hy, X] at e₁ e₂ ⊢
  --> e₁ : y + θ t * lin F.K F.β₁ (α t) y = x t
  --> e₂ : F.Y (α u) (θ u) (x u) + θ u * lin F.K F.β₁ (α u) (F.Y (α u) (θ u) (x u)) = x u
  --> ⊢ (x u - (y + θ u * lin F.K F.β₁ (α u) y) - (x t - (y + θ t * lin F.K F.β₁ (α t) y))) / (u - t) = (F.Y (α u) (θ u) (x u) - y) / (u - t) * (1 + …)
  linear_combination (e₁ - e₂ - θ u * e (F.Y (α u) (θ u) (x u))) / (u - t)

theorem hopf_deriv (hα : ∀ i, HasDerivAt (α · i) (α' i) t) (hθ : HasDerivAt θ θ' t) (hx : HasDerivAt x x' t)
    (h : ∀ᶠ t in 𝓝 t, F.Ok (α t) (θ t)) {y : ℝ} (hy : F.Y (α t) (θ t) (x t) = y) :
    HasDerivAt (fun t => F.hopf (α t) (θ t) (x t))
      (lin F.K F.β α' y - θ' / 2 * lin F.K F.β₁ (α t) y ^ 2 + lin F.K F.β₁ (α t) y * x') t := by
  have hY := Y_deriv hα hθ hx h hy
  --> hY : HasDerivAt (fun t => F.Y (α t) (θ t) (x t)) ((x' - (θ' * lin F.K F.β₁ (α t) y + θ t * lin F.K F.β₁ α' y)) / (1 + θ t * lin F.K F.β₂ (α t) y)) t
  have hne : 1 + θ t * lin F.K F.β₂ (α t) y ≠ 0 := by linarith [h.self_of_nhds y]
  refine ((lin_deriv F.d₁ hα hY).add ((hθ.div_const 2).mul ((lin_deriv F.d₂ hα hY).fun_pow 2))).congr_deriv ?_
  simp only [hy, Nat.cast_ofNat, Nat.reduceSub]
  --> ⊢ lin F.K F.β α' y + lin F.K F.β₁ (α t) y * ((x' - (θ' * lin F.K F.β₁ (α t) y + θ t * lin F.K F.β₁ α' y)) / (1 + θ t * lin F.K F.β₂ (α t) y)) + (θ' / 2 * lin F.K F.β₁ (α t) y ^ 2 + θ t / 2 * (2 * lin F.K F.β₁ (α t) y ^ 1 * (lin F.K F.β₁ α' y + lin F.K F.β₂ (α t) y * ((x' - (θ' * lin F.K F.β₁ (α t) y + θ t * lin F.K F.β₁ α' y)) / (1 + θ t * lin F.K F.β₂ (α t) y))))) = … + lin F.K F.β₁ (α t) y * x'
  field

end Fam

/-- A Gaussian field on `ι` with orthogonal modes `U · p` of variances `c p ≤ 1`.  A site has area `a`. -/
structure Modes (ι κ : Type) [Fintype ι] [Fintype κ] where
  (a v : ℝ)
  U : ι → κ → ℝ
  c : κ → ℝ
  a_nonneg : 0 ≤ a
  v_pos : 0 < v
  c_le : ∀ p, c p ≤ 1
  norm : ∀ u : ι → ℝ, a * ∑ p, (∑ x, U x p * u x) ^ 2 ≤ ∑ x, u x ^ 2
  diag : ∀ (G : ℝ → ℝ) x, ∑ p, U x p ^ 2 * G (c p) = v * ∑ p, G (c p)

namespace Modes
variable {ι κ : Type} [Fintype ι] [Fintype κ] (M : Modes ι κ) {F : Fam}

/-- The variance that remains above water level `t`. -/
def s (t : ℝ) : ℝ := M.v * ∑ p, √(M.c p - t) ^ 2

def Z (t : ℝ) (f : ℝ → ℝ) : ℝ := zint M.a M.U (fun p => √(M.c p - t)) f

theorem s_cont : Continuous M.s := by unfold s; /-> ⊢ Continuous fun t => M.v * ∑ p, √(M.c p - t) ^ 2 -/ fun_prop

theorem s_anti : Antitone M.s := fun _ _ h => by have := M.v_pos; unfold s; /-> this : 0 < M.v  ⊢ M.v * ∑ p, √(M.c p - x✝) ^ 2 ≤ M.v * ∑ p, √(M.c p - x✝¹) ^ 2 -/ gcongr

theorem s_one : M.s 1 = 0 := by simp [s, Real.sqrt_eq_zero_of_nonpos, M.c_le]

theorem amp_smooth {c : ℝ} (h : c ≠ t) :
    C1 (fun t => √(c - t)) t ∧ -1 ≤ deriv (fun t => √(c - t) ^ 2) t := by
  refine ⟨.sqrt (by fun_prop) (sub_ne_zero.2 h), ?_⟩
  --> ⊢ -1 ≤ deriv (fun t => √(c - t) ^ 2) t
  rw [((((hasDerivAt_id' t).const_sub c).sqrt (sub_ne_zero.2 h)).fun_pow 2).deriv]
  --> ⊢ -1 ≤ ↑2 * √(c - t) ^ (2 - 1) * (-1 / (2 * √(c - t)))
  exact (neg_le_neg (div_self_le_one √(c - t))).trans_eq (by push_cast; /-> ⊢ -(√(c - t) / √(c - t)) = 2 * √(c - t) ^ 1 * (-1 / (2 * √(c - t))) -/ ring)

variable {p : ℝ → ℕ → ℝ} {T : ℝ → ℝ} {σ σ₀ σ₁ δ t₀ t₁ k : ℝ}

theorem flow (h : F.Subsol p T σ₀ σ₁) (h₀ : 0 ≤ t₀) (h₁ : t₀ ≤ t₁)
    (hs : ∀ t ∈ Set.Icc t₀ t₁, δ + M.s t ∈ Set.Icc σ₀ σ₁) (hT : ∀ t ∈ Set.Icc t₀ t₁, t ≤ T (δ + M.s t)) :
    M.Z t₀ (F.hopf (p (δ + M.s t₀)) t₀) ≤ M.Z t₁ (F.hopf (p (δ + M.s t₁)) t₁) := by
  obtain ⟨B, hB⟩ := h.bdd
  --> B : ℝ;  hB : ∀ σ ∈ Set.Icc σ₀ σ₁, ∀ (y : ℝ), B ≤ lin F.K F.β (p σ) y
  have hI t ht y := (h.ineq _ (hs t ht) y).anti (h₀.trans ht.1) (hT t ht)
  --> hI : ∀ t ∈ Set.Icc t₀ t₁, ∀ (y : ℝ), Ineq t (lin F.K F.β₂ (p (δ + M.s t)) y) (deriv (fun σ => lin F.K F.β (p σ) y) (δ + M.s t))
  have ok t (ht : t ∈ Set.Icc t₀ t₁) : F.Ok (p (δ + M.s t)) t := fun y => (hI t ht y).1
  replace hB t (ht : t ∈ Set.Icc t₀ t₁) x : B ≤ F.hopf (p (δ + M.s t)) t x :=
    le_add_of_le_of_nonneg (hB _ (hs t ht) _) (by have := h₀.trans ht.1; /-> t : ℝ;  ht : t ∈ Set.Icc t₀ t₁;  x : ℝ;  this : 0 ≤ t  ⊢ 0 ≤ t / 2 * lin F.K F.β₁ (p (δ + M.s t)) (F.Y (p (δ + M.s t)) t x) ^ 2 -/ positivity)
  refine le_of_deriv_nonneg_off (I := fun t => M.Z t (F.hopf (p (δ + M.s t)) t)) (univ.image M.c) h₁
    (fun t ht => ?_) fun t ht hc => ?_
  --> t : ℝ;  ht : t ∈ Set.Icc t₀ t₁
  --> ⊢ ContinuousWithinAt (fun t => M.Z t (F.hopf (p (δ + M.s t)) t)) (Set.Icc t₀ t₁) t
  · have hα i : ContinuousWithinAt (fun t => p (δ + M.s t) i) (Set.Icc t₀ t₁) t :=
      (h.smooth _ (hs t ht) i).continuousAt.tendsto.comp (M.s_cont.continuousWithinAt.const_add δ)
    have hθ : Tendsto (fun t => t) (𝓝[Set.Icc t₀ t₁] t) (𝓝 t) := continuousWithinAt_id
    have hok := eventually_nhdsWithin_of_forall (a := t) ok
    --> hok : ∀ᶠ (x : ℝ) in 𝓝[Set.Icc t₀ t₁] t, F.Ok (p (δ + M.s x)) x
    refine zint_tendsto M.a_nonneg (fun q => (hθ.const_sub _).sqrt) (Fam.hopf_tame hα hθ hok)
      (eventually_nhdsWithin_of_forall hB) fun x x₀ hx => ?_
    --> x : ℝ → ℝ;  x₀ : ℝ;  hx : Tendsto x (𝓝[Set.Icc t₀ t₁] t) (𝓝 x₀)
    --> ⊢ Tendsto (fun t => F.hopf (p (δ + M.s t)) t (x t)) (𝓝[Set.Icc t₀ t₁] t) (𝓝 (F.hopf (p (δ + M.s t)) t x₀))
    have hY := Fam.Y_tendsto hα hθ hx (ok t ht) hok
    --> hY : Tendsto (fun t => F.Y (p (δ + M.s t)) t (x t)) (𝓝[Set.Icc t₀ t₁] t) (𝓝 (F.Y (fun i => (fun t => p (δ + M.s t) i) t) t x₀))
    exact (lin_tendsto F.d₁ hα hY).add ((hθ.div_const 2).mul ((lin_tendsto F.d₂ hα hY).pow 2))
  --> t : ℝ;  ht : t ∈ Set.Ioo t₀ t₁;  hc : t ∉ image M.c univ
  --> ⊢ ∃ d, HasDerivAt (fun t => M.Z t (F.hopf (p (δ + M.s t)) t)) d t ∧ 0 ≤ d
  have hm : ∀ᶠ u in 𝓝 t, u ∈ Set.Icc t₀ t₁ := Icc_mem_nhds ht.1 ht.2
  replace ht := hm.self_of_nhds
  --> ht : t ∈ Set.Icc t₀ t₁
  have hok := hm.mono ok
  --> hok : ∀ᶠ (x : ℝ) in 𝓝 t, F.Ok (p (δ + M.s x)) x
  have hr q := amp_smooth (ne_of_mem_of_not_mem (mem_image_of_mem M.c (mem_univ q)) hc)
  --> hr : ∀ (q : κ), C1 (fun t => √(M.c q - t)) t ∧ -1 ≤ deriv (fun t => √(M.c q - t) ^ 2) t
  have hS : C1 M.s t := .mul (.const _) (.sum fun q => (hr q).1.pow 2)
  have hν := hS.differentiableAt.hasDerivAt
  --> hν : HasDerivAt M.s (deriv M.s t) t
  have hp i : C1 (fun t => p (δ + M.s t) i) t :=
    (h.smooth _ (hs t ht) i).comp (g := fun t => δ + M.s t) (.add (.const _) hS)
  have hα i := (hp i).continuousAt.tendsto
  --> hα : ∀ (i : ℕ), Tendsto (fun t => p (δ + M.s t) i) (𝓝 t) (𝓝 (p (δ + M.s t) i))
  have hα' i := (hp i).1.tendsto
  --> hα' : ∀ (i : ℕ), Tendsto (deriv fun t => p (δ + M.s t) i) (𝓝 t) (𝓝 (deriv (fun t => p (δ + M.s t) i) t))
  have hd : ∀ᶠ u in 𝓝 t, ∀ i, DifferentiableAt ℝ (fun t => p (δ + M.s t) i) u := by
    filter_upwards [hm, hS.2] with u hu hS i
    --> u : ℝ;  hu : u ∈ Set.Icc t₀ t₁;  hS : HasDerivAt M.s (deriv M.s u) u;  i : ℕ
    exact ((h.smooth _ (hs u hu) i).2.self_of_nhds.comp (h := fun t => δ + M.s t) u (hS.const_add δ)).differentiableAt
  have hY := Fam.Y_tame hok
  --> hY : Tame (𝓝 t) fun t => F.Y (p (δ + M.s t)) t
  have T₁ := lin_tame F.K F.t₁ hα
  --> T₁ : Tame (𝓝 t) fun t => lin F.K F.β₁ (p (δ + M.s t))
  have T₂ := lin_tame F.K F.t₂ hα
  --> T₂ : Tame (𝓝 t) fun t => lin F.K F.β₂ (p (δ + M.s t))
  have c₁ x i := hasDerivAt_const (𝕜 := ℝ) x (p (δ + M.s t) i)
  --> c₁ : ∀ (x : ℝ) (i : ℕ), HasDerivAt (fun x => p (δ + M.s t) i) 0 x
  refine zint_deriv M.a_nonneg M.norm (fun q => (hr q).1) (fun q => (hr q).2)
    (fun x => hν.congr_of_eventuallyEq (.of_forall fun u => M.diag (fun c => √(c - u) ^ 2) x))
    (Fam.hopf_tame hα tendsto_id hok) (hm.mono hB)
    (((lin_tame F.K F.t₀ hα').sub ((Tame.const (1 / 2)).mul (T₁.pow 2))).comp hY) (T₁.comp hY)
    ((T₂.mul (((Tame.const 1).add ((Tame.param tendsto_id).mul T₂)).inv (by norm_num) hok)).comp hY)
    ((hd.and hok.eventually_nhds).mono fun u hu x x' hx =>
      Fam.hopf_deriv (fun i => (hu.1 i).hasDerivAt) (hasDerivAt_id u) hx hu.2 rfl) (fun x => ?_) (fun x => ?_) fun x => ?_
  --> x : ℝ
  --> ⊢ HasDerivAt (F.hopf (p (δ + M.s t)) t) (lin F.K F.β₁ (p (δ + M.s t)) (F.Y (p (δ + M.s t)) t x)) x
  · exact (Fam.hopf_deriv (c₁ x) (hasDerivAt_const x t) (hasDerivAt_id x) (.of_forall fun _ => ok t ht) rfl).congr_deriv
      (by simp [lin])
  --> x : ℝ
  --> ⊢ HasDerivAt (fun z => lin F.K F.β₁ (p (δ + M.s t)) (F.Y (p (δ + M.s t)) t z)) (lin F.K F.β₂ (p (δ + M.s t)) (F.Y (p (δ + M.s t)) t x) * (1 + id t * lin F.K F.β₂ (p (δ + M.s t)) (F.Y (p (δ + M.s t)) t x))⁻¹) x
  · exact (lin_deriv F.d₂ (c₁ x) (Fam.Y_deriv (c₁ x) (hasDerivAt_const x t) (hasDerivAt_id x)
      (.of_forall fun _ => ok t ht) rfl)).congr_deriv (by simp [lin])
  --> x : ℝ
  --> ⊢ 2 * (lin F.K F.β (fun i => deriv (fun t => p (δ + M.s t) i) t) (F.Y (p (δ + M.s t)) t x) - 1 / 2 * lin F.K F.β₁ (p (δ + M.s t)) (F.Y (p (δ + M.s t)) t x) ^ 2) + deriv M.s t * (lin F.K F.β₂ (p (δ + M.s t)) (F.Y (p (δ + M.s t)) t x) * (1 + id t * lin F.K F.β₂ (p (δ + M.s t)) (F.Y (p (δ + M.s t)) t x))⁻¹) + lin F.K F.β₁ (p (δ + M.s t)) (F.Y (p (δ + M.s t)) t x) ^ 2 ≤ 0
  generalize F.Y _ t x = y
  --> y : ℝ
  --> ⊢ 2 * (lin F.K F.β … y - 1 / 2 * lin F.K F.β₁ (p (δ + M.s t)) y ^ 2) + deriv M.s t * (lin F.K F.β₂ (p (δ + M.s t)) y * (1 + id t * lin F.K F.β₂ (p (δ + M.s t)) y)⁻¹) + lin F.K F.β₁ (p (δ + M.s t)) y ^ 2 ≤ 0
  have e : DifferentiableAt ℝ (fun σ => lin F.K F.β (p σ) y) (δ + M.s t) :=
    .fun_sum fun i _ => (h.smooth _ (hs t ht) i).differentiableAt.mul_const _
  have := HasDerivAt.comp t (h := fun t => δ + M.s t) e.hasDerivAt (hν.const_add δ)
  --> this : HasDerivAt ((fun σ => lin F.K F.β (p σ) y) ∘ fun t => δ + M.s t) (deriv (fun σ => lin F.K F.β (p σ) y) (δ + M.s t) * deriv M.s t) t
  replace := this.unique (lin_deriv (K := F.K) F.d₁ (fun i => (hd.self_of_nhds i).hasDerivAt) (hasDerivAt_const t y))
  --> this : … * deriv M.s t = lin F.K F.β (fun i => deriv (fun t => p (δ + M.s t) i) t) y + lin F.K F.β₁ (p ((fun t => δ + M.s t) t)) y * 0
  simp only [id]
  --> ⊢ … + deriv M.s t * (lin F.K F.β₂ (p (δ + M.s t)) y * (1 + t * lin F.K F.β₂ (p (δ + M.s t)) y)⁻¹) + lin F.K F.β₁ (p (δ + M.s t)) y ^ 2 ≤ 0
  linear_combination mul_nonpos_of_nonneg_of_nonpos (hI t ht y).2 (M.s_anti.deriv_nonpos (x := t)) - 2 * this

/-- The pressure of the effective potential `α` at variance `σ - δ` is at most `k`. -/
def Good (F : Fam) (δ k σ : ℝ) (α : ℕ → ℝ) : Prop :=
  ∀ t ∈ Set.Icc 0 1, δ + M.s t = σ → M.Z t (F.hopf α t) ≤ Real.exp (k * (M.a * Fintype.card ι)) * ∫ z : κ → ℝ, gw z

/-- `T` bounds the water level at variances from `σ₀ - δ` on. -/
def Level (δ σ₀ : ℝ) (T : ℝ → ℝ) : Prop := ∀ t ∈ Set.Icc 0 1, σ₀ ≤ δ + M.s t → t ≤ T (δ + M.s t)

variable {M}

theorem Good.base (h : F.Subsol p T σ₀ σ₁) (hT : M.Level δ σ₀ T) (hδ : δ ∈ Set.Icc σ₀ σ₁)
    (hk : -k ≤ lin F.K F.β (p δ) 0) : M.Good F δ k δ (p δ) := by
  intro t ht e
  --> t : ℝ;  ht : t ∈ Set.Icc 0 1;  e : δ + M.s t = δ
  --> ⊢ M.Z t (F.hopf (p δ) t) ≤ Real.exp (k * (M.a * ↑(Fintype.card ι))) * ∫ (z : κ → ℝ), gw z
  have ok : F.Ok (p δ) t := fun y => ((h.ineq δ hδ y).anti ht.1 (e ▸ hT t ht (hδ.1.trans e.ge))).1
  have h₀ : ∀ q, √(M.c q - t) = 0 := by
    simpa [s, M.v_pos.ne', sum_eq_zero_iff_of_nonneg, sq_nonneg] using e
  simp only [Z, zint, bw, fld, h₀, mul_zero, zero_mul, sum_const, card_univ, nsmul_eq_mul,
    ok.hopf_at_zero, integral_const_mul]
  --> ⊢ Real.exp (-M.a * (↑(Fintype.card ι) * lin F.K F.β (p δ) 0)) * ∫ (a : κ → ℝ), gw a ≤ … * ∫ (a : κ → ℝ), gw a
  refine mul_le_mul_of_nonneg_right (Real.exp_le_exp.2 ?_) (integral_nonneg fun z => (gw_pos z).le)
  --> ⊢ -M.a * (↑(Fintype.card ι) * lin F.K F.β (p δ) 0) ≤ k * (M.a * ↑(Fintype.card ι))
  linarith [mul_le_mul_of_nonneg_left hk (mul_nonneg M.a_nonneg (Fintype.card ι).cast_nonneg)]

theorem Good.step (h : F.Subsol p T σ₀ σ₁) (hT : M.Level δ σ₀ T) (hσ : σ ∈ Set.Icc σ₀ σ₁) (hδ : δ ≤ σ)
    (hG : M.Good F δ k σ (p σ)) : M.Good F δ k σ₁ (p σ₁) := by
  rintro t ht rfl
  --> t : ℝ;  ht : t ∈ Set.Icc 0 1;  h : F.Subsol p T σ₀ (δ + M.s t);  hσ : σ ∈ Set.Icc σ₀ (δ + M.s t)
  --> ⊢ M.Z t (F.hopf (p (δ + M.s t)) t) ≤ Real.exp (k * (M.a * ↑(Fintype.card ι))) * ∫ (z : κ → ℝ), gw z
  obtain ⟨u, hu, rfl⟩ := intermediate_value_Icc' ht.2 (M.s_cont.const_add δ).continuousOn
    ⟨by simpa [s_one] using hδ, hσ.2⟩
  --> u : ℝ;  hu : u ∈ Set.Icc t 1;  hδ : δ ≤ (fun x => δ + M.s x) u
  --> hG : M.Good F δ k ((fun x => δ + M.s x) u) (p ((fun x => δ + M.s x) u))
  --> hσ : (fun x => δ + M.s x) u ∈ Set.Icc σ₀ (δ + M.s t)
  have hs v (hv : v ∈ Set.Icc t u) : δ + M.s v ∈ Set.Icc σ₀ (δ + M.s t) :=
    ⟨hσ.1.trans (add_le_add le_rfl (M.s_anti hv.2)), add_le_add le_rfl (M.s_anti hv.1)⟩
  exact (M.flow h ht.1 hu.1 hs fun v hv => hT v ⟨ht.1.trans hv.1, hv.2.trans hu.2⟩ (hs v hv).1).trans
    (hG u ⟨ht.1.trans hu.1, hu.2⟩ rfl)

theorem Good.final {f : ℝ → ℝ} {B : ℝ} (hG : M.Good F δ k (δ + M.s 0) α₀) (hB : ∀ y, B ≤ lin F.K F.β α₀ y)
    (hf : ∀ y, lin F.K F.β α₀ y ≤ f y) : M.Z 0 f ≤ Real.exp (k * (M.a * Fintype.card ι)) * ∫ z : κ → ℝ, gw z := by
  refine le_trans ?_ (hG 0 (by simp) rfl)
  --> ⊢ M.Z 0 f ≤ M.Z 0 (F.hopf α₀ 0)
  rw [Fam.hopf_zero]
  --> ⊢ M.Z 0 f ≤ M.Z 0 (lin F.K F.β α₀)
  have := tame_bw (l := ⊤) M.a_nonneg M.U (fun q => tendsto_const_nhds (x := √(M.c q - 0)))
    (lin_tame F.K F.t₀ fun i => tendsto_const_nhds (x := α₀ i)) (.of_forall fun _ => hB)
  --> this : Tame ⊤ fun t => bw M.a M.U (fun q => √(M.c q - 0)) (lin F.K F.β α₀)
  exact integral_mono_of_nonneg (.of_forall fun z => (mul_pos (Real.exp_pos _) (gw_pos z)).le)
    this.integrable (.of_forall fun z => mul_le_mul_of_nonneg_right (Real.exp_le_exp.2 <|
      mul_le_mul_of_nonpos_left (sum_le_sum fun _ _ => hf _) (neg_nonpos.2 M.a_nonneg)) (gw_pos z).le)

end Modes
end
end Phi.LPA
end

section -- Phi.LPA.Torus
/-! # The modes of the torus, and their variance above a water level (owner: helper3) -/

namespace Phi.LPA
noncomputable section
open Filter MeasureTheory Finset Matrix Phi.Circ

variable {τ h h₁ h₂ α δ σ : ℝ}

/-- The variance above level `t` in the plane, with squared mass `0.9979`. -/
def svar (t : ℝ) : ℝ := (0.9979 * t - 1 - Real.log (0.9979 * t)) / (4 * Real.pi)

theorem svar_pos (h₀ : 0 < τ) (h₁ : τ ≤ 1) : 0 < svar τ :=
  div_pos (sub_pos.2 (Real.log_lt_sub_one_of_pos (by positivity) (by linarith))) (by positivity)

def cutG (τ : ℝ) (q : ℝ × ℝ) : ℝ := max ((0.9979 + (q.1 ^ 2 + q.2 ^ 2))⁻¹ - τ) 0

theorem integral_cutG (h₀ : 0 < τ) (h₁ : τ ≤ 1) : ∫ q, cutG τ q = 4 * Real.pi ^ 2 * svar τ := by
  obtain ⟨R, hR, rfl⟩ : ∃ R : ℝ, 0 ≤ R ∧ τ = (0.9979 + R ^ 2)⁻¹ := ⟨√(τ⁻¹ - 0.9979), by positivity, by
    --> ⊢ τ = (0.9979 + √(τ⁻¹ - 0.9979) ^ 2)⁻¹
    rw [Real.sq_sqrt (by linarith [one_le_inv_iff₀.2 ⟨h₀, h₁⟩])]; /-> ⊢ τ = (0.9979 + (τ⁻¹ - 0.9979))⁻¹ -/ simp⟩
  --> ⊢ ∫ (q : ℝ × ℝ), cutG (0.9979 + R ^ 2)⁻¹ q = 4 * Real.pi ^ 2 * svar (0.9979 + R ^ 2)⁻¹
  have e : ∫ r in Set.Ioi 0, r * max ((0.9979 + r ^ 2)⁻¹ - (0.9979 + R ^ 2)⁻¹) 0 =
      ∫ r in 0..R, r * ((0.9979 + r ^ 2)⁻¹ - (0.9979 + R ^ 2)⁻¹) := by
    rw [intervalIntegral.integral_of_le hR, setIntegral_eq_of_subset_of_forall_sdiff_eq_zero measurableSet_Ioi
      (s := Set.Ioc 0 R) Set.Ioc_subset_Ioi_self fun r hr => ?_]
    --> ⊢ ∫ (x : ℝ) in Set.Ioc 0 R, x * max ((0.9979 + x ^ 2)⁻¹ - (0.9979 + R ^ 2)⁻¹) 0 ∂volume = ∫ (x : ℝ) in Set.Ioc 0 R, x * ((0.9979 + x ^ 2)⁻¹ - (0.9979 + R ^ 2)⁻¹) ∂volume
    · refine setIntegral_congr_fun measurableSet_Ioc fun r ⟨_, _⟩ => ?_
      --> r : ℝ;  x✝ : r ∈ Set.Ioc 0 R;  left✝ : 0 < r;  right✝ : r ≤ R
      --> ⊢ r * max ((0.9979 + r ^ 2)⁻¹ - (0.9979 + R ^ 2)⁻¹) 0 = r * ((0.9979 + r ^ 2)⁻¹ - (0.9979 + R ^ 2)⁻¹)
      rw [max_eq_left (sub_nonneg.2 (by gcongr))]
    --> r : ℝ;  hr : r ∈ Set.Ioi 0 \ Set.Ioc 0 R  ⊢ r * max ((0.9979 + r ^ 2)⁻¹ - (0.9979 + R ^ 2)⁻¹) 0 = 0
    · have : R ≤ r := le_of_not_ge fun h => hr.2 ⟨hr.1, h⟩
      rw [max_eq_right (sub_nonpos.2 (by gcongr)), mul_zero]
  rw [intervalIntegral.integral_eq_sub_of_hasDerivAt (fun r _ => (((((hasDerivAt_pow 2 r).const_add 0.9979).log
    (by positivity)).fun_sub ((hasDerivAt_pow 2 r).div_const (0.9979 + R ^ 2))).div_const 2).congr_deriv
    (by push_cast; ring)) (Continuous.intervalIntegrable (by fun_prop (disch := intro; positivity)) ..)] at e
  --> e : … = (Real.log (0.9979 + R ^ 2) - R ^ 2 / (0.9979 + R ^ 2)) / 2 - (Real.log (0.9979 + 0 ^ 2) - 0 ^ 2 / (0.9979 + R ^ 2)) / 2
  rw [← integral_comp_polarCoord_symm]
  --> ⊢ ∫ (p : ℝ × ℝ) in polarCoord.target, p.1 • cutG (0.9979 + R ^ 2)⁻¹ (↑polarCoord.symm p) = …
  simp only [cutG, polarCoord_symm_apply, polarCoord_target, mul_pow, ← mul_add, Real.cos_sq_add_sin_sq, mul_one]
  --> ⊢ ∫ (p : ℝ × ℝ) in Set.Ioi 0 ×ˢ Set.Ioo (-Real.pi) Real.pi, p.1 • max ((0.9979 + p.1 ^ 2)⁻¹ - (0.9979 + R ^ 2)⁻¹) 0 = …
  refine Eq.trans (by simp; rfl) ((setIntegral_prod_mul (μ := volume) (ν := volume)
    (fun r : ℝ => r * max ((0.9979 + r ^ 2)⁻¹ - (0.9979 + R ^ 2)⁻¹) 0) (fun _ => 1) (Set.Ioi 0)
    (Set.Ioo (-Real.pi) Real.pi)).trans ?_)
  --> ⊢ (∫ (x : ℝ) in Set.Ioi 0, x * max ((0.9979 + x ^ 2)⁻¹ - (0.9979 + R ^ 2)⁻¹) 0) * ∫ (y : ℝ) in Set.Ioo (-Real.pi) Real.pi, 1 = …
  rw [e, svar, Real.log_mul (by positivity) (by positivity)]
  --> ⊢ ((Real.log (0.9979 + R ^ 2) - R ^ 2 / (0.9979 + R ^ 2)) / 2 - (Real.log (0.9979 + 0 ^ 2) - 0 ^ 2 / (0.9979 + R ^ 2)) / 2) * … = 4 * Real.pi ^ 2 * ((0.9979 * (0.9979 + R ^ 2)⁻¹ - 1 - (Real.log 0.9979 + Real.log (0.9979 + R ^ 2)⁻¹)) / (4 * Real.pi))
  simp [Real.pi_pos.le]
  --> ⊢ (… - Real.log 0.9979 / 2) * (Real.pi + Real.pi) = 4 * Real.pi ^ 2 * ((0.9979 * (0.9979 + R ^ 2)⁻¹ - 1 - (Real.log 0.9979 + -Real.log (0.9979 + R ^ 2))) / (4 * Real.pi))
  field

def cell (h : ℝ) (j : ℤ) : Set ℝ := Set.Ioc (h * (j - 1 / 2)) (h * (j + 1 / 2))

theorem integral_cell (hh : 0 < h) (j : ℤ) (A B : ℝ) :
    ∫ x in cell h j, A - B * x ^ 2 = h * (A - B * ((h * j) ^ 2 + h ^ 2 / 12)) := by
  rw [cell, ← intervalIntegral.integral_of_le (by linarith),
    intervalIntegral.integral_sub (by simp) (Continuous.intervalIntegrable (by fun_prop) ..)]
  --> ⊢ (∫ (x : ℝ) in h * (↑j - 1 / 2)..h * (↑j + 1 / 2), A) - ∫ (x : ℝ) in h * (↑j - 1 / 2)..h * (↑j + 1 / 2), B * x ^ 2 = …
  simp; /-> ⊢ (h * (↑j + 2⁻¹) - h * (↑j - 2⁻¹)) * A - B * (((h * (↑j + 2⁻¹)) ^ 3 - (h * (↑j - 2⁻¹)) ^ 3) / (2 + 1)) = … -/ ring

theorem cell_le (hh : 0 < h) {i j : ℤ} {x : ℝ} (hi : x ∈ cell h i) (hj : x ∈ cell h j) : i ≤ j :=
  Int.le_of_lt_add_one (by rify; /-> ⊢ ↑i < ↑j + 1 -/ linarith [lt_of_mul_lt_mul_left (hi.1.trans_le hj.2) hh.le])

theorem cell_bound (p₁ : 0 < h₁) (p₂ : 0 < h₂) (hh : h₁ ^ 2 + h₂ ^ 2 ≤ 0.0252) (hi : Integrable (cutG τ)) (i j : ℤ) :
    h₁ * h₂ * max ((1 + ((h₁ * i) ^ 2 + (h₂ * j) ^ 2))⁻¹ - τ) 0 ≤ ∫ q in cell h₁ i ×ˢ cell h₂ j, cutG τ q := by
  rw [mul_max_of_nonneg _ _ (by positivity), mul_zero]
  --> ⊢ max (h₁ * h₂ * …) 0 ≤ …
  refine max_le ?_ (integral_nonneg fun _ => le_max_right ..)
  --> ⊢ h₁ * h₂ * ((1 + ((h₁ * ↑i) ^ 2 + (h₂ * ↑j) ^ 2))⁻¹ - τ) ≤ ∫ (q : ℝ × ℝ) in cell h₁ i ×ˢ cell h₂ j, cutG τ q
  have e := inv_mul_cancel₀ (a := 1 + ((h₁ * i) ^ 2 + (h₂ * j) ^ 2)) (by positivity)
  --> e : (1 + ((h₁ * ↑i) ^ 2 + (h₂ * ↑j) ^ 2))⁻¹ * (1 + ((h₁ * ↑i) ^ 2 + (h₂ * ↑j) ^ 2)) = 1
  generalize (1 + ((h₁ * i) ^ 2 + (h₂ * j) ^ 2))⁻¹ = u at e
  --> u : ℝ;  e : u * (1 + ((h₁ * ↑i) ^ 2 + (h₂ * ↑j) ^ 2)) = 1
  --> ⊢ h₁ * h₂ * (u - τ) ≤ ∫ (q : ℝ × ℝ) in cell h₁ i ×ˢ cell h₂ j, cutG τ q
  have hI : IntegrableOn (fun q : ℝ × ℝ => 2 * u - τ - 0.9979 * u ^ 2 - u ^ 2 * q.1 ^ 2 - u ^ 2 * q.2 ^ 2)
      (cell h₁ i ×ˢ cell h₂ j) :=
    (ContinuousOn.integrableOn_compact (isCompact_Icc.prod isCompact_Icc) (by fun_prop)).mono_set
      (Set.prod_mono Set.Ioc_subset_Icc_self Set.Ioc_subset_Icc_self)
  refine le_trans ?_ (integral_mono hI hi.integrableOn fun q => le_max_of_le_left ?_)
  --> ⊢ h₁ * h₂ * (u - τ) ≤ ∫ (x : ℝ × ℝ) in cell h₁ i ×ˢ cell h₂ j, 2 * u - τ - 0.9979 * u ^ 2 - u ^ 2 * x.1 ^ 2 - u ^ 2 * x.2 ^ 2
  · rw [Measure.volume_eq_prod, setIntegral_prod _ hI]
    --> ⊢ h₁ * h₂ * (u - τ) ≤ ∫ (x : ℝ) in cell h₁ i, ∫ (y : ℝ) in cell h₂ j, 2 * u - τ - 0.9979 * u ^ 2 - u ^ 2 * (x, y).1 ^ 2 - u ^ 2 * (x, y).2 ^ 2
    simp only [integral_cell p₂, integral_const_mul]
    --> ⊢ h₁ * h₂ * (u - τ) ≤ h₂ * ∫ (a : ℝ) in cell h₁ i, 2 * u - τ - 0.9979 * u ^ 2 - u ^ 2 * a ^ 2 - u ^ 2 * ((h₂ * ↑j) ^ 2 + h₂ ^ 2 / 12)
    conv => enter [2, 2, 2, x]; rw [sub_right_comm]
    --> ⊢ h₁ * h₂ * (u - τ) ≤ h₂ * ∫ (x : ℝ) in cell h₁ i, 2 * u - τ - 0.9979 * u ^ 2 - … - u ^ 2 * x ^ 2
    rw [integral_cell p₁, mul_assoc, mul_left_comm]
    --> ⊢ h₂ * (h₁ * (u - τ)) ≤ h₂ * (h₁ * (… - u ^ 2 * ((h₁ * ↑i) ^ 2 + h₁ ^ 2 / 12)))
    gcongr 2
    --> ⊢ u - τ ≤ 2 * u - τ - 0.9979 * u ^ 2 - u ^ 2 * ((h₂ * ↑j) ^ 2 + h₂ ^ 2 / 12) - u ^ 2 * ((h₁ * ↑i) ^ 2 + h₁ ^ 2 / 12)
    linear_combination u * e + u ^ 2 / 12 * hh
  --> q : ℝ × ℝ
  --> ⊢ 2 * u - τ - 0.9979 * u ^ 2 - u ^ 2 * q.1 ^ 2 - u ^ 2 * q.2 ^ 2 ≤ (0.9979 + (q.1 ^ 2 + q.2 ^ 2))⁻¹ - τ
  · rw [le_sub_iff_add_le, ← one_div, le_div_iff₀ (by positivity)]
    --> ⊢ (2 * u - τ - 0.9979 * u ^ 2 - u ^ 2 * q.1 ^ 2 - u ^ 2 * q.2 ^ 2 + τ) * (0.9979 + (q.1 ^ 2 + q.2 ^ 2)) ≤ 1
    linarith [sq_nonneg (1 - u * (0.9979 + (q.1 ^ 2 + q.2 ^ 2)))]

theorem lattice_sum_le {κ : Type} [Fintype κ] (p₁ : 0 < h₁) (p₂ : 0 < h₂) (hh : h₁ ^ 2 + h₂ ^ 2 ≤ 0.0252) (t₀ : 0 < τ)
    (t₁ : τ ≤ 1) {e : κ → ℤ × ℤ} (he : e.Injective) :
    h₁ * h₂ * ∑ p, max ((1 + ((h₁ * (e p).1) ^ 2 + (h₂ * (e p).2) ^ 2))⁻¹ - τ) 0 ≤ 4 * Real.pi ^ 2 * svar τ := by
  have := svar_pos t₀ t₁
  --> this : 0 < svar τ
  have hi : Integrable (cutG τ) := .of_integral_ne_zero (by rw [integral_cutG t₀ t₁]; /-> ⊢ 4 * Real.pi ^ 2 * svar τ ≠ 0 -/ positivity)
  grw [Finset.mul_sum, sum_le_sum fun p _ => cell_bound p₁ p₂ hh hi _ _]
  --> ⊢ ∑ i, ∫ (q : ℝ × ℝ) in cell h₁ (e i).1 ×ˢ cell h₂ (e i).2, cutG τ q ≤ 4 * Real.pi ^ 2 * svar τ
  rw [← integral_cutG t₀ t₁, ← integral_biUnion_finset]
  --> ⊢ ∫ (x : ℝ × ℝ) in ⋃ i ∈ univ, cell h₁ (e i).1 ×ˢ cell h₂ (e i).2, cutG τ x ≤ ∫ (q : ℝ × ℝ), cutG τ q
  · exact setIntegral_le_integral hi (.of_forall fun _ => le_max_right ..)
  --> ⊢ ∀ i ∈ univ, MeasurableSet (cell h₁ (e i).1 ×ˢ cell h₂ (e i).2)
  · exact fun _ _ => measurableSet_Ioc.prod measurableSet_Ioc
  --> ⊢ (↑univ).Pairwise (Function.onFun Disjoint fun i => cell h₁ (e i).1 ×ˢ cell h₂ (e i).2)
  · exact fun p _ q _ h => Set.disjoint_left.2 fun x a b => h <| he <|
      Prod.instPartialOrder ℤ ℤ |>.le_antisymm _ _ ⟨cell_le p₁ a.1 b.1, cell_le p₂ a.2 b.2⟩ ⟨cell_le p₁ b.1 a.1, cell_le p₂ b.2 a.2⟩
  --> ⊢ ∀ i ∈ univ, IntegrableOn (cutG τ) (cell h₁ (e i).1 ×ˢ cell h₂ (e i).2) volume
  · exact fun _ _ => hi.integrableOn

/-- A linear change of variables that turns the weight `W` into the standard one. -/
theorem change_vars {ι : Type} [Fintype ι] (U : ι → ι → ℝ) (r : ι → ℝ) {W : (ι → ℝ) → ℝ} (h : ∀ z, W (fld U r z) = gw z) :
    ∃ c, 0 ≤ c ∧ ∀ F : (ι → ℝ) → ℝ, ∫ φ, F φ * W φ = c * ∫ z, F (fld U r z) * gw z := by
  let A := Matrix.mulVecLin (of fun x p => U x p * r p)
  replace h : ∀ z, W (A z) = gw z := h
  let B := LinearEquiv.ofInjectiveEndo A <| (injective_iff_map_eq_zero A).2 fun z hz => by
    --> z : ι → ℝ;  hz : A z = 0  ⊢ z = 0
    have : gw z = gw (0 : ι → ℝ) := by rw [← h, ← h, hz, map_zero]
    simpa [gw, sum_eq_zero_iff_of_nonneg, sq_nonneg, funext_iff] using this
  have hA : A.det ≠ 0 := B.isUnit_det'.ne_zero
  refine ⟨|A.det|, abs_nonneg _, fun F => ?_⟩
  --> F : (ι → ℝ) → ℝ  ⊢ ∫ (φ : ι → ℝ), F φ * W φ = |LinearMap.det A| * ∫ (z : ι → ℝ), F (fld U r z) * gw z
  have : MeasurableEmbedding A := B.toContinuousLinearEquiv.toHomeomorph.measurableEmbedding
  replace := this.integral_map (μ := volume) fun φ => F φ * W φ
  --> this : ∫ (y : ι → ℝ), F y * W y ∂Measure.map (⇑A) volume = ∫ (x : ι → ℝ), F (A x) * W (A x)
  simp only [Measure.map_linearMap_addHaar_eq_smul_addHaar _ hA, integral_smul_measure, h] at this
  --> this : (ENNReal.ofReal |(LinearMap.det A)⁻¹|).toReal • ∫ (y : ι → ℝ), F y * W y ∂volume = ∫ (x : ι → ℝ), F (A x) * gw x
  refine Eq.trans ?_ (congr_arg _ this)
  --> ⊢ ∫ (φ : ι → ℝ), F φ * W φ = |LinearMap.det A| * (ENNReal.ofReal |(LinearMap.det A)⁻¹|).toReal • ∫ (y : ι → ℝ), F y * W y ∂volume
  simp [hA]

variable {n N M : ℕ} [NeZero N] [NeZero M]

def hart₂ (z : ZMod N × ZMod M → ℝ) (x : ZMod N × ZMod M) : ℝ := ∑ p, hart N x.1 p.1 * hart M x.2 p.2 * z p

theorem hart₂_fst (z : ZMod N × ZMod M → ℝ) (i j) : hart₂ z (i, j) = (hart N *ᵥ fun p => (hart M *ᵥ fun q => z (p, q)) j) i := by
  simp only [hart₂, mulVec, dotProduct, Fintype.sum_prod_type, Finset.mul_sum, mul_assoc]

theorem hart₂_snd (z : ZMod N × ZMod M → ℝ) (i j) : hart₂ z (i, j) = (hart M *ᵥ fun q => (hart N *ᵥ fun p => z (p, q)) i) j := by
  simp only [hart₂, mulVec, dotProduct, Fintype.sum_prod_type_right, Finset.mul_sum, mul_assoc, mul_left_comm]

theorem hart_sq (v : ZMod N → ℝ) : ∑ i, (hart N *ᵥ v) i ^ 2 = ∑ k, v k ^ 2 := by simp only [sq, hart_parseval]

theorem hart_grad (v : ZMod N → ℝ) : ∑ i, ((hart N *ᵥ v) (i + 1) - (hart N *ᵥ v) i) ^ 2 = ∑ k, lap N k * v k ^ 2 := by
  rw [← dot_circ_lap, dot_circ_hart lap_neg, hart_mulVec_hart]; /-> ⊢ ∑ k, lap N k * (v k * v k) = ∑ k, lap N k * v k ^ 2 -/ simp only [sq]

theorem hart₂_sq (z : ZMod N × ZMod M → ℝ) : ∑ x, hart₂ z x ^ 2 = ∑ p, z p ^ 2 := by
  rw [Fintype.sum_prod_type_right, Fintype.sum_prod_type]
  --> ⊢ ∑ y, ∑ x, hart₂ z (x, y) ^ 2 = ∑ x, ∑ y, z (x, y) ^ 2
  simp only [hart₂_fst, hart_sq]
  --> ⊢ ∑ x, ∑ k, (hart M *ᵥ fun q => z (k, q)) x ^ 2 = ∑ x, ∑ y, z (x, y) ^ 2
  rw [sum_comm]; /-> ⊢ ∑ y, ∑ x, (hart M *ᵥ fun q => z (y, q)) x ^ 2 = ∑ x, ∑ y, z (x, y) ^ 2 -/ simp only [hart_sq]

theorem freeWeight_hart₂ (z : ZMod N × ZMod M → ℝ) : freeWeight n N M (hart₂ z) =
    Real.exp (-(1 / 2) * ∑ p, (lap N p.1 * z p ^ 2 + lap M p.2 * z p ^ 2 + z p ^ 2 / (n : ℝ) ^ 2)) := by
  simp only [freeWeight, sum_add_distrib, ← sum_div, hart₂_sq]
  --> ⊢ Real.exp (-(1 / 2) * (∑ x, (hart₂ z (x + (1, 0)) - hart₂ z x) ^ 2 + ∑ x, (hart₂ z (x + (0, 1)) - hart₂ z x) ^ 2 + (∑ p, z p ^ 2) / ↑n ^ 2)) = Real.exp (-(1 / 2) * (∑ x, lap N x.1 * z x ^ 2 + ∑ x, lap M x.2 * z x ^ 2 + (∑ p, z p ^ 2) / ↑n ^ 2))
  congr 4
  --> ⊢ ∑ x, (hart₂ z (x + (1, 0)) - hart₂ z x) ^ 2 = ∑ x, lap N x.1 * z x ^ 2
  · rw [Fintype.sum_prod_type_right, Fintype.sum_prod_type]
    --> ⊢ ∑ y, ∑ x, (hart₂ z ((x, y) + (1, 0)) - hart₂ z (x, y)) ^ 2 = ∑ x, ∑ y, lap N (x, y).1 * z (x, y) ^ 2
    simp only [Prod.mk_add_mk, add_zero, hart₂_fst, hart_grad]
    --> ⊢ ∑ x, ∑ k, lap N k * (hart M *ᵥ fun q => z (k, q)) x ^ 2 = ∑ x, ∑ x_1, lap N x * z (x, x_1) ^ 2
    rw [sum_comm]; /-> ⊢ ∑ y, ∑ x, lap N y * (hart M *ᵥ fun q => z (y, q)) x ^ 2 = ∑ x, ∑ x_1, lap N x * z (x, x_1) ^ 2 -/ simp only [← Finset.mul_sum, hart_sq]
  --> ⊢ ∑ x, (hart₂ z (x + (0, 1)) - hart₂ z x) ^ 2 = ∑ x, lap M x.2 * z x ^ 2
  · rw [Fintype.sum_prod_type, Fintype.sum_prod_type_right]
    --> ⊢ ∑ x, ∑ y, (hart₂ z ((x, y) + (0, 1)) - hart₂ z (x, y)) ^ 2 = ∑ y, ∑ x, lap M (x, y).2 * z (x, y) ^ 2
    simp only [Prod.mk_add_mk, add_zero, hart₂_snd, hart_grad]
    --> ⊢ ∑ x, ∑ k, lap M k * (hart N *ᵥ fun p => z (p, k)) x ^ 2 = ∑ x, ∑ x_1, lap M x * z (x_1, x) ^ 2
    rw [sum_comm]; /-> ⊢ ∑ y, ∑ x, lap M y * (hart N *ᵥ fun p => z (p, y)) x ^ 2 = ∑ x, ∑ x_1, lap M x * z (x_1, x) ^ 2 -/ simp only [← Finset.mul_sum, hart_sq]

variable [NeZero n]

variable (n N M) in
def torus : Modes (ZMod N × ZMod M) (ZMod N × ZMod M) where
  a := ((n : ℝ) ^ 2)⁻¹
  v := (n : ℝ) ^ 2 / (N * M)
  U x p := hart N x.1 p.1 * hart M x.2 p.2 * n
  c p := (1 + (ksq n N p.1 + ksq n M p.2))⁻¹
  a_nonneg := by positivity
  v_pos := div_pos (pow_pos (cast_pos n) 2) (mul_pos (cast_pos N) (cast_pos M))
  c_le p := inv_le_one_of_one_le₀ (le_add_of_nonneg_right (add_nonneg (ksq_nonneg _) (ksq_nonneg _)))
  norm u := by
    --> ⊢ (↑n ^ 2)⁻¹ * ∑ p, (∑ x, hart N x.1 p.1 * hart M x.2 p.2 * ↑n * u x) ^ 2 ≤ ∑ x, u x ^ 2
    rw [← hart₂_sq u, inv_mul_le_iff₀ (pow_pos (cast_pos n) 2), Finset.mul_sum]
    --> ⊢ ∑ p, (∑ x, hart N x.1 p.1 * hart M x.2 p.2 * ↑n * u x) ^ 2 ≤ ∑ i, ↑n ^ 2 * hart₂ u i ^ 2
    refine sum_le_sum fun p _ => le_of_eq ?_
    --> p : ZMod N × ZMod M;  x✝ : p ∈ univ
    --> ⊢ (∑ x, hart N x.1 p.1 * hart M x.2 p.2 * ↑n * u x) ^ 2 = ↑n ^ 2 * hart₂ u p ^ 2
    rw [← mul_pow, hart₂, Finset.mul_sum]
    --> ⊢ … = (∑ i, ↑n * (hart N p.1 i.1 * hart M p.2 i.2 * u i)) ^ 2
    congr! 2
    --> a✝ : x✝ ∈ univ
    --> ⊢ hart N x✝.1 p.1 * hart M x✝.2 p.2 * ↑n * u x✝ = ↑n * (hart N p.1 x✝.1 * hart M p.2 x✝.2 * u x✝)
    rw [hart_symm p.1, hart_symm p.2]; /-> ⊢ hart N x✝.1 p.1 * hart M x✝.2 p.2 * ↑n * u x✝ = ↑n * (hart N x✝.1 p.1 * hart M x✝.2 p.2 * u x✝) -/ ring
  diag G x := by
    --> ⊢ ∑ p, (hart N x.1 p.1 * hart M x.2 p.2 * ↑n) ^ 2 * G (1 + (ksq n N p.1 + ksq n M p.2))⁻¹ = ↑n ^ 2 / (↑N * ↑M) * ∑ p, G (1 + (ksq n N p.1 + ksq n M p.2))⁻¹
    have e {N} [NeZero N] (G : ℝ → ℝ) (x : ZMod N) : ∑ k, hart N x k ^ 2 * G (ksq n N k) = (∑ k, G (ksq n N k)) / N := by
      rw [← circ_diag _ x, circ_apply_hart (by simp [ksq_neg])]
      --> ⊢ ∑ k, hart N x k ^ 2 * G (ksq n N k) = ∑ k, G (ksq n N k) * (hart N k x * hart N k x)
      congr! 1; rw [hart_symm]; /-> a✝ : x✝ ∈ univ  ⊢ hart N x✝ x ^ 2 * G (ksq n N x✝) = G (ksq n N x✝) * (hart N x✝ x * hart N x✝ x) -/ ring
    simp only [Fintype.sum_prod_type, mul_comm _ (n : ℝ), mul_pow, mul_assoc, ← Finset.mul_sum,
      fun u => e (fun v => G (1 + (u + v))⁻¹) x.2]
    --> ⊢ ↑n ^ 2 * ∑ x_1, hart N x.1 x_1 ^ 2 * ((∑ k, G (1 + (ksq n N x_1 + ksq n M k))⁻¹) / ↑M) = ↑n ^ 2 / (↑N * ↑M) * ∑ x, ∑ x_1, G (1 + (ksq n N x + ksq n M x_1))⁻¹
    rw [e fun u => (∑ k, G (1 + (u + ksq n M k))⁻¹) / M, ← sum_div]; /-> ⊢ ↑n ^ 2 * ((∑ i, ∑ k, G (1 + (ksq n N i + ksq n M k))⁻¹) / ↑M / ↑N) = … -/ ring

theorem torus_amp (p : ZMod N × ZMod M) :
    (n * √((torus n N M).c p - 0)) ^ 2 = 1 / (lap N p.1 + lap M p.2 + 1 / (n : ℝ) ^ 2) := by
  have := lap_nonneg p.1; have := lap_nonneg p.2; have := cast_pos n
  --> this✝¹ : 0 ≤ lap N p.1;  this✝ : 0 ≤ lap M p.2;  this : 0 < ↑n
  simp only [torus, ksq, sub_zero]
  --> ⊢ (↑n * √(1 + (↑n ^ 2 * lap N p.1 + ↑n ^ 2 * lap M p.2))⁻¹) ^ 2 = 1 / (lap N p.1 + lap M p.2 + 1 / ↑n ^ 2)
  rw [mul_pow, Real.sq_sqrt (by positivity)]; /-> ⊢ ↑n ^ 2 * (1 + (↑n ^ 2 * lap N p.1 + ↑n ^ 2 * lap M p.2))⁻¹ = 1 / (lap N p.1 + lap M p.2 + 1 / ↑n ^ 2) -/ field

theorem torus_s_zero : (torus n N M).s 0 = torusVar n N M := by
  simp only [torusVar, ← torus_amp, mul_pow, ← Finset.mul_sum]
  --> ⊢ (torus n N M).s 0 = (↑n ^ 2 * ∑ i, √((torus n N M).c i - 0) ^ 2) / (↑N * ↑M)
  exact div_mul_eq_mul_div ..

theorem partZ_le {g C k : ℝ} (h : (torus n N M).Z 0 (fun y => g * wick4 C y) ≤
    Real.exp (k * ((torus n N M).a * Fintype.card (ZMod N × ZMod M))) * ∫ z : ZMod N × ZMod M → ℝ, gw z) :
    partZ n N M g C ≤ Real.exp (k * (N * M / (n : ℝ) ^ 2)) * partZ n N M 0 0 := by
  obtain ⟨c, hc, e⟩ := change_vars (torus n N M).U (fun p => √((torus n N M).c p - 0)) (W := freeWeight n N M) fun z => by
    --> z : ZMod N × ZMod M → ℝ
    --> ⊢ freeWeight n N M (fld (torus n N M).U (fun p => √((torus n N M).c p - 0)) z) = gw z
    trans freeWeight n N M (hart₂ fun p => n * √((torus n N M).c p - 0) * z p)
    --> ⊢ … = freeWeight n N M (hart₂ fun p => ↑n * √((torus n N M).c p - 0) * z p)
    · congr; ext; /-> x✝ : ZMod N × ZMod M  ⊢ fld (torus n N M).U (fun p => √((torus n N M).c p - 0)) z x✝ = hart₂ (fun p => ↑n * √((torus n N M).c p - 0) * z p) x✝ -/ simp only [fld, hart₂, torus, mul_assoc]
    --> ⊢ freeWeight n N M (hart₂ fun p => ↑n * √((torus n N M).c p - 0) * z p) = gw z
    rw [freeWeight_hart₂, gw]
    --> ⊢ Real.exp (-(1 / 2) * ∑ p, (lap N p.1 * (↑n * √((torus n N M).c p - 0) * z p) ^ 2 + lap M p.2 * (↑n * √((torus n N M).c p - 0) * z p) ^ 2 + (↑n * √((torus n N M).c p - 0) * z p) ^ 2 / ↑n ^ 2)) = Real.exp (-(1 / 2) * ∑ p, z p ^ 2)
    congr! 3 with p
    --> p : ZMod N × ZMod M;  a✝ : p ∈ univ  ⊢ … + … = z p ^ 2
    have := lap_nonneg p.1; have := lap_nonneg p.2; have := cast_pos n
    --> this✝¹ : 0 ≤ lap N p.1;  this✝ : 0 ≤ lap M p.2;  this : 0 < ↑n
    rw [mul_pow, torus_amp]; /-> ⊢ lap N p.1 * (1 / (lap N p.1 + lap M p.2 + 1 / ↑n ^ 2) * z p ^ 2) + lap M p.2 * (1 / (lap N p.1 + lap M p.2 + 1 / ↑n ^ 2) * z p ^ 2) + 1 / (lap N p.1 + lap M p.2 + 1 / ↑n ^ 2) * z p ^ 2 / ↑n ^ 2 = z p ^ 2 -/ field
  --> c : ℝ;  hc : 0 ≤ c
  --> e : ∀ (F : (ZMod N × ZMod M → ℝ) → ℝ), ∫ (φ : ZMod N × ZMod M → ℝ), F φ * freeWeight n N M φ = c * ∫ (z : ZMod N × ZMod M → ℝ), F (fld (torus n N M).U (fun p => √((torus n N M).c p - 0)) z) * gw z
  rw [partZ, partZ, e, e, mul_left_comm]
  --> ⊢ c * ∫ (z : ZMod N × ZMod M → ℝ), Real.exp (-g * ((∑ x, wick4 C (fld (torus n N M).U (fun p => √((torus n N M).c p - 0)) z x)) / ↑n ^ 2)) * gw z ≤ c * (Real.exp (k * (↑N * ↑M / ↑n ^ 2)) * ∫ (z : ZMod N × ZMod M → ℝ), Real.exp (-0 * ((∑ x, wick4 0 (fld (torus n N M).U (fun p => √((torus n N M).c p - 0)) z x)) / ↑n ^ 2)) * gw z)
  refine mul_le_mul_of_nonneg_left (le_of_eq_of_le ?_ (h.trans_eq ?_)) hc
  --> ⊢ … = (torus n N M).Z 0 fun y => g * wick4 C y
  · simp only [Modes.Z, zint, bw, ← Finset.mul_sum, show (torus n N M).a = _⁻¹ from rfl]
    --> ⊢ … = ∫ (z : ZMod N × ZMod M → ℝ), Real.exp (-(↑n ^ 2)⁻¹ * (g * ∑ i, wick4 C (fld (torus n N M).U (fun p => √((torus n N M).c p - 0)) z i))) * gw z
    congr! 4; /-> x✝ : ZMod N × ZMod M → ℝ  ⊢ -g * ((∑ x, wick4 C (fld (torus n N M).U (fun p => √((torus n N M).c p - 0)) x✝ x)) / ↑n ^ 2) = -(↑n ^ 2)⁻¹ * (g * ∑ i, wick4 C (fld (torus n N M).U (fun p => √((torus n N M).c p - 0)) x✝ i)) -/ ring
  --> ⊢ Real.exp (k * ((torus n N M).a * ↑(Fintype.card (ZMod N × ZMod M)))) * ∫ (z : ZMod N × ZMod M → ℝ), gw z = Real.exp (k * (↑N * ↑M / ↑n ^ 2)) * …
  · simp [torus, inv_mul_eq_div]

theorem torus_s_le (hN : 56 * n ≤ N) (hM : 56 * n ≤ M) (t₀ : 0 < τ) (t₁ : τ ≤ 1) (a₀ : 0 < α) (a₁ : α ≤ 1)
    (h : ∀ (N : ℕ) [NeZero N] (k : ZMod N), ksq n N k ≤ τ⁻¹ → α * (2 * Real.pi * mode k / N) ^ 2 ≤ lap N k) :
    (torus n N M).s τ ≤ svar τ / α := by
  obtain ⟨β, b₀, b₁, rfl⟩ : ∃ β : ℝ, 0 < β ∧ β ≤ 1 ∧ β ^ 2 = α := ⟨√α, by positivity, by simpa, Real.sq_sqrt a₀.le⟩
  --> ⊢ (torus n N M).s τ ≤ svar τ / β ^ 2
  have := cast_pos n; have := cast_pos N; have := cast_pos M
  --> this✝¹ : 0 < ↑n;  this✝ : 0 < ↑N;  this : 0 < ↑M
  have e₁ {N : ℕ} (hN : 56 * n ≤ N) : β * 2 * Real.pi * n / N ≤ 0.1122 := by
    grw [show (N : ℝ) ≥ 56 * n from mod_cast hN, b₁, Real.pi_lt_d4]
    --> ⊢ 1 * 2 * 3.1416 * ↑n / (56 * ↑n) ≤ 0.1122
    apply le_of_eq; /-> ⊢ 1 * 2 * 3.1416 * ↑n / (56 * ↑n) = 0.1122 -/ field
  have e₂ {N} [NeZero N] (k : ZMod N) (hk : ksq n N k ≤ τ⁻¹) :
      (β * 2 * Real.pi * n / N * k.valMinAbs) ^ 2 ≤ ksq n N k := by
    grw [ksq, ← h N k hk]
    --> ⊢ (β * 2 * Real.pi * ↑n / ↑N * ↑k.valMinAbs) ^ 2 ≤ ↑n ^ 2 * (β ^ 2 * (2 * Real.pi * ↑(mode k) / ↑N) ^ 2)
    simp only [mode, Nat.cast_natAbs, Int.cast_abs, mul_pow, div_pow, sq_abs]
    --> ⊢ β ^ 2 * 2 ^ 2 * Real.pi ^ 2 * ↑n ^ 2 / ↑N ^ 2 * ↑k.valMinAbs ^ 2 ≤ ↑n ^ 2 * (β ^ 2 * (2 ^ 2 * Real.pi ^ 2 * ↑k.valMinAbs ^ 2 / ↑N ^ 2))
    apply le_of_eq; /-> ⊢ β ^ 2 * 2 ^ 2 * Real.pi ^ 2 * ↑n ^ 2 / ↑N ^ 2 * ↑k.valMinAbs ^ 2 = ↑n ^ 2 * (β ^ 2 * (2 ^ 2 * Real.pi ^ 2 * ↑k.valMinAbs ^ 2 / ↑N ^ 2)) -/ ring
  have e := lattice_sum_le (h₁ := β * 2 * Real.pi * n / N) (h₂ := β * 2 * Real.pi * n / M) (by positivity) (by positivity)
    (by grw [e₁ hN, e₁ hM]; norm_num) t₀ t₁ ((@ZMod.injective_valMinAbs N).prodMap (@ZMod.injective_valMinAbs M))
  --> e : β * 2 * Real.pi * ↑n / ↑N * (β * 2 * Real.pi * ↑n / ↑M) * ∑ p, max ((1 + ((β * 2 * Real.pi * ↑n / ↑N * ↑(Prod.map ZMod.valMinAbs ZMod.valMinAbs p).1) ^ 2 + (β * 2 * Real.pi * ↑n / ↑M * ↑(Prod.map ZMod.valMinAbs ZMod.valMinAbs p).2) ^ 2))⁻¹ - τ) 0 ≤ 4 * Real.pi ^ 2 * svar τ
  rw [← le_div_iff₀' (by positivity)] at e
  --> e : … ≤ 4 * Real.pi ^ 2 * svar τ / (β * 2 * Real.pi * ↑n / ↑N * (β * 2 * Real.pi * ↑n / ↑M))
  refine (mul_le_mul_of_nonneg_left (e.trans' (sum_le_sum fun p _ => ?_)) (torus n N M).v_pos.le).trans_eq
    (by simp only [torus]; /-> ⊢ ↑n ^ 2 / (↑N * ↑M) * (4 * Real.pi ^ 2 * svar τ / (β * 2 * Real.pi * ↑n / ↑N * (β * 2 * Real.pi * ↑n / ↑M))) = svar τ / β ^ 2 -/ field)
  --> p : ZMod N × ZMod M;  x✝ : p ∈ univ
  --> ⊢ √((torus n N M).c p - τ) ^ 2 ≤ max ((1 + ((β * 2 * Real.pi * ↑n / ↑N * ↑(Prod.map ZMod.valMinAbs ZMod.valMinAbs p).1) ^ 2 + (β * 2 * Real.pi * ↑n / ↑M * ↑(Prod.map ZMod.valMinAbs ZMod.valMinAbs p).2) ^ 2))⁻¹ - τ) 0
  rw [Real.sq_sqrt']
  --> ⊢ max ((torus n N M).c p - τ) 0 ≤ …
  rcases le_total ((torus n N M).c p) τ with hc | hc
  --> hc : (torus n N M).c p ≤ τ
  · simp [hc]
  --> hc : τ ≤ (torus n N M).c p
  have := ksq_nonneg (n := n) p.1; have := ksq_nonneg (n := n) p.2
  --> this✝ : 0 ≤ ksq n N p.1;  this : 0 ≤ ksq n M p.2
  simp only [torus] at hc ⊢
  --> hc : τ ≤ (1 + (ksq n N p.1 + ksq n M p.2))⁻¹  ⊢ max ((1 + (ksq n N p.1 + ksq n M p.2))⁻¹ - τ) 0 ≤ …
  rw [le_inv_comm₀ t₀ (by positivity)] at hc
  --> hc : 1 + (ksq n N p.1 + ksq n M p.2) ≤ τ⁻¹
  gcongr <;> exact e₂ _ (by linarith)

omit [NeZero n] in
theorem jordan (k : ZMod N) : 0.4 * (2 * Real.pi * mode k / N) ^ 2 ≤ lap N k := by
  grw [← mode_le_lap, Real.pi_lt_d4]
  --> ⊢ 0.4 * (2 * 3.1416 * ↑(mode k) / ↑N) ^ 2 ≤ (4 * ↑(mode k) / ↑N) ^ 2
  simp only [mul_div_assoc]
  --> ⊢ 0.4 * (2 * 3.1416 * (↑(mode k) / ↑N)) ^ 2 ≤ (4 * (↑(mode k) / ↑N)) ^ 2
  linarith [sq_nonneg (mode k / N : ℝ)]

theorem level_const (hn : 10 ^ 11 ≤ n) (hN : 56 * n ≤ N) (hM : 56 * n ≤ M) (hδ : δ ≤ 1e-6)
    (h : 1 ≤ τ ∨ 1e-13 ≤ τ ∧ svar τ / 0.9999999 + 1e-6 < σ) : (torus n N M).Level δ σ fun _ => τ := by
  intro t ht hs
  --> t : ℝ;  ht : t ∈ Set.Icc 0 1;  hs : σ ≤ δ + (torus n N M).s t
  --> ⊢ t ≤ (fun x => τ) (δ + (torus n N M).s t)
  by_contra! hτ
  --> hτ : τ < t  ⊢ False
  obtain ⟨h₀, h⟩ := h.resolve_left (hτ.trans_le ht.2).not_ge
  --> h₀ : 1e-13 ≤ τ;  h : svar τ / 0.9999999 + 1e-6 < σ
  suffices (torus n N M).s τ ≤ svar τ / 0.9999999 by linarith [(torus n N M).s_anti hτ.le]
  refine torus_s_le hN hM (by positivity) (hτ.le.trans ht.2) (by norm_num) (by norm_num) fun N _ k hk => ?_
  --> hN : 56 * n ≤ N✝;  hs : σ ≤ δ + (torus n N✝ M).s t;  k : ZMod N;  hk : ksq n N k ≤ τ⁻¹
  --> ⊢ 0.9999999 * (2 * Real.pi * ↑(mode k) / ↑N) ^ 2 ≤ lap N k
  have := lap_nonneg k
  --> this : 0 ≤ lap N k
  grw [ksq, ← h₀, show (n : ℝ) ≥ 10 ^ 11 from mod_cast hn, ← jordan] at hk
  --> hk : (10 ^ 11) ^ 2 * (0.4 * (2 * Real.pi * ↑(mode k) / ↑N) ^ 2) ≤ 1e-13⁻¹
  rw [lap_eq_mode]
  --> ⊢ 0.9999999 * (2 * Real.pi * ↑(mode k) / ↑N) ^ 2 ≤ 2 - 2 * Real.cos (2 * Real.pi * ↑(mode k) / ↑N)
  generalize 2 * Real.pi * mode k / N = x at hk
  --> x : ℝ;  hk : (10 ^ 11) ^ 2 * (0.4 * x ^ 2) ≤ 1e-13⁻¹  ⊢ 0.9999999 * x ^ 2 ≤ 2 - 2 * Real.cos x
  have hx : x ^ 2 ≤ 1e-7 := by norm_num at hk; /-> hk : 10000000000000000000000 * (2 / 5 * x ^ 2) ≤ 10000000000000 -/ linarith
  have := (abs_le.1 (Real.cos_bound ((sq_le_one_iff_abs_le_one x).1 (by linarith)))).2
  --> this : Real.cos x - (1 - x ^ 2 / 2) ≤ |x| ^ 4 * (5 / 96)
  rw [Even.pow_abs (by decide)] at this
  --> this : Real.cos x - (1 - x ^ 2 / 2) ≤ x ^ 4 * (5 / 96)
  linarith [mul_le_mul_of_nonneg_left hx (sq_nonneg x), sq_nonneg x]

theorem level_uv (hN : 56 * n ≤ N) (hM : 56 * n ≤ M) (hδ : δ ≤ 1e-6) :
    (torus n N M).Level δ 8 fun s => 1e-13 / s ^ 4 := by
  intro t ht hs
  --> t : ℝ;  ht : t ∈ Set.Icc 0 1;  hs : 8 ≤ δ + (torus n N M).s t
  --> ⊢ t ≤ (fun s => 1e-13 / s ^ 4) (δ + (torus n N M).s t)
  obtain rfl | t₀ := ht.1.eq_or_lt
  --> ht : 0 ∈ Set.Icc 0 1;  hs : 8 ≤ δ + (torus n N M).s 0
  --> ⊢ 0 ≤ (fun s => 1e-13 / s ^ 4) (δ + (torus n N M).s 0)
  · positivity
  --> t₀ : 0 < t
  have h := torus_s_le hN hM t₀ ht.2 (by norm_num) (by norm_num) fun _ _ k _ => jordan k
  --> h : (torus n N M).s t ≤ svar t / 0.4
  rw [svar, div_div, le_div_iff₀ (by positivity)] at h
  --> h : (torus n N M).s t * (4 * Real.pi * 0.4) ≤ 0.9979 * t - 1 - Real.log (0.9979 * t)
  replace h : Real.log (0.9979 * t) ≤ 4 * (1 - (δ + (torus n N M).s t) / 8) - 40 := by
    linarith [ht.2, mul_le_mul_of_nonneg_left Real.pi_gt_d2.le (a := (torus n N M).s t) (by linarith)]
  generalize δ + _ = s at *
  --> s : ℝ;  hs : 8 ≤ s;  h : Real.log (0.9979 * t) ≤ 4 * (1 - s / 8) - 40
  --> ⊢ t ≤ (fun s => 1e-13 / s ^ 4) s
  have e : Real.log (0.9979 * t * ((s / 8) ^ 4 * 2 ^ 57)) ≤ 0 := by
    rw [Real.log_mul (by positivity) (by positivity), Real.log_mul (y := _ ^ _) (by positivity) (by positivity)]
    --> ⊢ Real.log (0.9979 * t) + (Real.log ((s / 8) ^ 4) + Real.log (2 ^ 57)) ≤ 0
    push_cast only [Real.log_pow]
    --> ⊢ Real.log (0.9979 * t) + (↑4 * Real.log (s / 8) + ↑57 * Real.log 2) ≤ 0
    linarith [Real.log_two_lt_d9, Real.log_le_sub_one_of_pos (x := s / 8) (by positivity)]
  rw [Real.log_nonpos_iff (by positivity)] at e
  --> e : 0.9979 * t * ((s / 8) ^ 4 * 2 ^ 57) ≤ 1
  exact (le_div_iff₀ (by positivity)).2 (by linarith)

theorem count_low (h₀ : 0 ≤ h) (h₁ : h ≤ 1) : h * N ≤ ∑ k, if lap N k ≤ 40 * h ^ 2 then 1 else 0 := by
  have := cast_pos N
  --> this : 0 < ↑N
  grw [sum_zmod, ← sum_le_sum_of_subset_of_nonneg (range_mono (Nat.ceil_le.2 (mul_le_of_le_one_left this.le h₁)))
    fun _ _ _ => by positivity]
  --> ⊢ h * ↑N ≤ ∑ i ∈ range ⌈h * ↑N⌉₊, if lap N ↑i ≤ 40 * h ^ 2 then 1 else 0
  rw [sum_congr rfl fun j hj => if_pos ?_]
  --> ⊢ h * ↑N ≤ ∑ i ∈ range ⌈h * ↑N⌉₊, 1
  · simpa using Nat.le_ceil _
  --> j : ℕ;  hj : j ∈ range ⌈h * ↑N⌉₊  ⊢ lap N ↑j ≤ 40 * h ^ 2
  have e := lap_intCast_le (N := N) j
  --> e : lap N ↑↑j ≤ (2 * Real.pi * ↑↑j / ↑N) ^ 2
  push_cast at e
  --> e : lap N ↑j ≤ (2 * Real.pi * ↑j / ↑N) ^ 2
  grw [e, Nat.lt_ceil.1 (mem_range.1 hj), mul_div_assoc, mul_div_cancel_right₀ _ this.ne', Real.pi_lt_d2]
  --> ⊢ (2 * 3.15 * h) ^ 2 ≤ 40 * h ^ 2
  linarith [sq_nonneg h]

theorem torusVar_ge {m : ℕ} (hm : 2 ^ m ≤ n) : m / 108 ≤ torusVar n N M := by
  have := cast_pos n; have := cast_pos N; have := cast_pos M
  --> this✝¹ : 0 < ↑n;  this✝ : 0 < ↑N;  this : 0 < ↑M
  refine (le_div_iff₀ (by positivity)).2 (le_trans ?_ (sum_le_sum fun _ _ => min_le_left _ ((2 ^ m) ^ 2 / 81)))
  --> ⊢ ↑m / 108 * (↑N * ↑M) ≤ ∑ i, min (1 / (lap N i.1 + lap M i.2 + 1 / ↑n ^ 2)) ((2 ^ m) ^ 2 / 81)
  induction m with
  | zero =>
    --> hm : 2 ^ 0 ≤ n
    --> ⊢ ↑0 / 108 * (↑N * ↑M) ≤ ∑ i, min (1 / (lap N i.1 + lap M i.2 + 1 / ↑n ^ 2)) ((2 ^ 0) ^ 2 / 81)
    rw [Nat.cast_zero, zero_div, zero_mul]
    --> ⊢ 0 ≤ ∑ i, min (1 / (lap N i.1 + lap M i.2 + 1 / ↑n ^ 2)) ((2 ^ 0) ^ 2 / 81)
    exact sum_nonneg fun p _ => by have := lap_nonneg p.1; have := lap_nonneg p.2; /-> p : ZMod N × ZMod M;  x✝ : p ∈ univ;  this✝ : 0 ≤ lap N p.1;  this : 0 ≤ lap M p.2  ⊢ 0 ≤ min (1 / (lap N p.1 + lap M p.2 + 1 / ↑n ^ 2)) ((2 ^ 0) ^ 2 / 81) -/ positivity
  | succ m ih =>
    --> ih : 2 ^ m ≤ n → ↑m / 108 * (↑N * ↑M) ≤ ∑ i, min (1 / (lap N i.1 + lap M i.2 + 1 / ↑n ^ 2)) ((2 ^ m) ^ 2 / 81)
    --> hm : 2 ^ (m + 1) ≤ n
    --> ⊢ ↑(m + 1) / 108 * (↑N * ↑M) ≤ ∑ i, min (1 / (lap N i.1 + lap M i.2 + 1 / ↑n ^ 2)) ((2 ^ (m + 1)) ^ 2 / 81)
    have c {N} [NeZero N] := count_low (N := N) (h := (2 ^ (m + 1))⁻¹) (by positivity)
      (inv_le_one_of_one_le₀ (one_le_pow₀ one_le_two))
    --> c : ∀ {N : ℕ} [inst : NeZero N], (2 ^ (m + 1))⁻¹ * ↑N ≤ ∑ k, if lap N k ≤ 40 * (2 ^ (m + 1))⁻¹ ^ 2 then 1 else 0
    have e := add_le_add (ih (by omega)) (mul_le_mul_of_nonneg_left (a := (2 ^ m) ^ 2 / 27)
      (mul_le_mul (@c N _) (@c M _) (by positivity) (by positivity)) (by positivity))
    --> e : ↑m / 108 * (↑N * ↑M) + (2 ^ m) ^ 2 / 27 * ((2 ^ (m + 1))⁻¹ * ↑N * ((2 ^ (m + 1))⁻¹ * ↑M)) ≤ ∑ i, min (1 / (lap N i.1 + lap M i.2 + 1 / ↑n ^ 2)) ((2 ^ m) ^ 2 / 81) + (2 ^ m) ^ 2 / 27 * ((∑ k, if lap N k ≤ 40 * (2 ^ (m + 1))⁻¹ ^ 2 then 1 else 0) * ∑ k, if lap M k ≤ 40 * (2 ^ (m + 1))⁻¹ ^ 2 then 1 else 0)
    rw [sum_mul_sum, ← Fintype.sum_prod_type', Finset.mul_sum, ← sum_add_distrib] at e
    --> e : … ≤ ∑ x, (min (1 / (lap N x.1 + lap M x.2 + 1 / ↑n ^ 2)) ((2 ^ m) ^ 2 / 81) + (2 ^ m) ^ 2 / 27 * ((if lap N x.1 ≤ 40 * (2 ^ (m + 1))⁻¹ ^ 2 then 1 else 0) * if lap M x.2 ≤ 40 * (2 ^ (m + 1))⁻¹ ^ 2 then 1 else 0))
    refine le_of_eq_of_le (by push_cast [pow_succ]; field) (e.trans (sum_le_sum fun p _ => ?_))
    --> p : ZMod N × ZMod M;  x✝ : p ∈ univ
    --> ⊢ min (1 / (lap N p.1 + lap M p.2 + 1 / ↑n ^ 2)) ((2 ^ m) ^ 2 / 81) + (2 ^ m) ^ 2 / 27 * ((if lap N p.1 ≤ 40 * (2 ^ (m + 1))⁻¹ ^ 2 then 1 else 0) * if lap M p.2 ≤ 40 * (2 ^ (m + 1))⁻¹ ^ 2 then 1 else 0) ≤ min (1 / (lap N p.1 + lap M p.2 + 1 / ↑n ^ 2)) ((2 ^ (m + 1)) ^ 2 / 81)
    have le : (2 ^ m) ^ 2 / 81 ≤ (2 ^ (m + 1) : ℝ) ^ 2 / 81 := by gcongr <;> simp
    rw [ite_zero_mul_ite_zero]
    --> ⊢ (… + (2 ^ m) ^ 2 / 27 * if … ∧ … then 1 * 1 else 0) ≤ …
    split_ifs with h
    --> h : lap N p.1 ≤ 40 * (2 ^ (m + 1))⁻¹ ^ 2 ∧ lap M p.2 ≤ 40 * (2 ^ (m + 1))⁻¹ ^ 2
    --> ⊢ … + (2 ^ m) ^ 2 / 27 * (1 * 1) ≤ …
    · have := lap_nonneg p.1; have := lap_nonneg p.2
      --> this✝ : 0 ≤ lap N p.1;  this : 0 ≤ lap M p.2
      grw [min_le_right, h.1, h.2, show (n : ℝ) ≥ 2 ^ (m + 1) from mod_cast hm, pow_succ _ m]
      --> ⊢ (2 ^ m) ^ 2 / 81 + (2 ^ m) ^ 2 / 27 * (1 * 1) ≤ min (1 / (40 * (2 ^ m * 2)⁻¹ ^ 2 + 40 * (2 ^ m * 2)⁻¹ ^ 2 + 1 / (2 ^ m * 2) ^ 2)) ((2 ^ m * 2) ^ 2 / 81)
      exact le_min (le_of_eq (by field)) (le_of_eq (by ring))
    --> h : ¬(lap N p.1 ≤ 40 * (2 ^ (m + 1))⁻¹ ^ 2 ∧ lap M p.2 ≤ 40 * (2 ^ (m + 1))⁻¹ ^ 2)
    --> ⊢ … + (2 ^ m) ^ 2 / 27 * 0 ≤ …
    · grw [mul_zero, add_zero, le]

end
end Phi.LPA
end

section -- Phi.Co.Level
/-! # The variance above a water level, when mode `k` is slowed down by `b k` (owner: helper4) -/

namespace Phi.Co
noncomputable section
open Filter Finset Circ

variable {n N M : ℕ} [NeZero n] [NeZero N] [NeZero M] {x y h t A : ℝ}

theorem arctan_le (hx : 0 ≤ x) (hy : 0 ≤ y) : x.arctan ≤ y.arctan + (x - y) / (1 + y ^ 2) := by
  have mvt {a b} (h) := exists_hasDerivAt_eq_slope (a := a) (b := b) _ _ h Real.continuous_arctan.continuousOn fun z _ => z.hasDerivAt_arctan
  --> mvt : ∀ {a b : ℝ}, a < b → ∃ c ∈ Set.Ioo a b, 1 / (1 + c ^ 2) = (Real.arctan b - Real.arctan a) / (b - a)
  obtain h | rfl | h := lt_trichotomy x y
  on_goal 2 => simp
  --> h : x < y
  all_goals obtain ⟨z, ⟨h1, h2⟩, e⟩ := mvt h; rw [← sub_pos] at h; rw [eq_div_iff h.ne'] at e
  --> h : 0 < y - x;  z : ℝ;  e : 1 / (1 + z ^ 2) * (y - x) = Real.arctan y - Real.arctan x;  h1 : x < z
  --> h2 : z < y
  · have := hx.trans_lt h1
    --> this : 0 < z
    linear_combination e + (y - x) * inv_anti₀ (a := 1 + y ^ 2) (b := 1 + z ^ 2) (by positivity) (by gcongr)
  --> h : 0 < x - y;  z : ℝ;  e : 1 / (1 + z ^ 2) * (x - y) = Real.arctan x - Real.arctan y;  h1 : y < z
  --> h2 : z < x
  · linear_combination e.ge + (x - y) * inv_anti₀ (a := 1 + z ^ 2) (b := 1 + y ^ 2) (by positivity) (by gcongr)

/-- The integral of `(1 / (1 + x²) - t / A)₊` over `x > 0`. -/
def cap (t A : ℝ) : ℝ := if A ≤ t then 0 else (√(A / t - 1)).arctan - √(A / t - 1) * t / A

theorem le_cap (t0 : 0 < t) (A0 : 0 < A) (hx : 0 ≤ x) : x.arctan - x * t / A ≤ cap t A := by
  unfold cap; split_ifs with h
  --> h : A ≤ t  ⊢ Real.arctan x - x * t / A ≤ 0
  · linear_combination arctan_le hx le_rfl + Real.arctan_zero + x * (one_le_div A0).2 h
  --> h : ¬A ≤ t  ⊢ Real.arctan x - x * t / A ≤ Real.arctan √(A / t - 1) - √(A / t - 1) * t / A
  grw [arctan_le hx (A / t - 1).sqrt_nonneg, Real.sq_sqrt (sub_nonneg.2 ((one_le_div t0).2 (le_of_not_ge h)))]
  --> ⊢ Real.arctan √(A / t - 1) + (x - √(A / t - 1)) / (1 + (A / t - 1)) - x * t / A ≤ …
  rw [add_sub_cancel, div_div_eq_mul_div]; apply le_of_eq; /-> ⊢ Real.arctan √(A / t - 1) + (x - √(A / t - 1)) * t / A - x * t / A = … -/ ring

theorem cap_nonneg (t0 : 0 < t) (A0 : 0 < A) : 0 ≤ cap t A := by simpa using le_cap t0 A0 le_rfl

theorem sum_le_cap (t0 : 0 < t) (A0 : 0 < A) (h0 : 0 < h) (J : ℕ) :
    ∑ j ∈ range J, max (A / (1 + (h * (j + 1 : ℕ)) ^ 2) - t) 0 ≤ A / h * cap t A := by
  induction J with
  --> ⊢ ∑ j ∈ range 0, max (A / (1 + (h * ↑(j + 1)) ^ 2) - t) 0 ≤ A / h * cap t A
  | zero => exact mul_nonneg (by positivity) (cap_nonneg t0 A0)
  | succ J ih =>
    --> ih : ∑ j ∈ range J, max (A / (1 + (h * ↑(j + 1)) ^ 2) - t) 0 ≤ A / h * cap t A
    --> ⊢ ∑ j ∈ range (J + 1), max (A / (1 + (h * ↑(j + 1)) ^ 2) - t) 0 ≤ A / h * cap t A
    obtain H | H := le_total (A / (1 + (h * (J + 1 : ℕ)) ^ 2) - t) 0
    --> H : A / (1 + (h * ↑(J + 1)) ^ 2) - t ≤ 0
    · rwa [sum_range_succ, max_eq_right H, add_zero]
    --> H : 0 ≤ A / (1 + (h * ↑(J + 1)) ^ 2) - t
    grw [← le_cap t0 A0 (x := h * (J + 1 : ℕ)) (by positivity)]
    --> ⊢ … ≤ A / h * (Real.arctan (h * ↑(J + 1)) - h * ↑(J + 1) * t / A)
    refine (sum_le_sum fun j hj => ?_).trans_eq ((sum_range_sub (fun j => A / h * ((h * j).arctan - h * j * t / A)) _).trans (by simp))
    --> j : ℕ;  hj : j ∈ range (J + 1)
    --> ⊢ … ≤ A / h * (Real.arctan (h * ↑(j + 1)) - h * ↑(j + 1) * t / A) - A / h * (Real.arctan (h * ↑j) - h * ↑j * t / A)
    grw [max_eq_left (H.trans (by gcongr _ / (_ + (_ * ((?_ : ℕ) : ℝ)) ^ 2) - _; /-> ⊢ j + 1 ≤ J + 1 -/ exact mem_range.1 hj)),
      arctan_le (x := h * j) (y := h * (j + 1 : ℕ)) (by positivity) (by positivity)]
    --> ⊢ A / (1 + (h * ↑(j + 1)) ^ 2) - t ≤ … - A / h * (Real.arctan (h * ↑(j + 1)) + (h * ↑j - h * ↑(j + 1)) / (1 + (h * ↑(j + 1)) ^ 2) - h * ↑j * t / A)
    apply le_of_eq; push_cast; /-> ⊢ A / (1 + (h * (↑j + 1)) ^ 2) - t = A / h * (Real.arctan (h * (↑j + 1)) - h * (↑j + 1) * t / A) - A / h * (Real.arctan (h * (↑j + 1)) + (h * ↑j - h * (↑j + 1)) / (1 + (h * (↑j + 1)) ^ 2) - h * ↑j * t / A) -/ field

theorem sum_blocks {f : ZMod N → ℝ} {G : ℕ → ℝ} (j : ℕ → ℕ) (B : ℕ) (G0 : ∀ i < B, 0 ≤ G i)
    (H : ∀ k, f k = 0 ∨ ∃ i < B, (j i ≤ mode k ∧ mode k < j (i + 1)) ∧ f k ≤ G i) :
    ∑ k, f k ≤ ∑ i ∈ range B, (2 * j (i + 1) - 1 - (2 * j i - 1) : ℕ) * G i := by
  trans ∑ k : ZMod N, ∑ i ∈ range B, if j i ≤ mode k ∧ mode k < j (i + 1) then G i else 0
  --> ⊢ ∑ k, f k ≤ ∑ k, ∑ i ∈ range B, if j i ≤ mode k ∧ mode k < j (i + 1) then G i else 0
  · refine sum_le_sum fun k _ => ?_
    --> k : ZMod N;  x✝ : k ∈ univ
    --> ⊢ f k ≤ ∑ i ∈ range B, if j i ≤ mode k ∧ mode k < j (i + 1) then G i else 0
    obtain h | ⟨i, hi, h1, h2⟩ := H k
    --> h : f k = 0
    on_goal 1 => refine h.trans_le (sum_nonneg ?_)
    on_goal 2 => refine (single_le_sum ?_ (mem_range.2 hi)).trans' (by rwa [if_pos h1])
    --> ⊢ ∀ i ∈ range B, 0 ≤ if j i ≤ mode k ∧ mode k < j (i + 1) then G i else 0
    all_goals exact fun i hi => ite_nonneg (G0 i (mem_range.1 hi)) le_rfl
  --> ⊢ (∑ k, ∑ i ∈ range B, if j i ≤ mode k ∧ mode k < j (i + 1) then G i else 0) ≤ …
  rw [sum_comm]
  --> ⊢ (∑ y ∈ range B, ∑ x, if j y ≤ mode x ∧ mode x < j (y + 1) then G y else 0) ≤ …
  refine sum_le_sum fun i hi => ?_
  --> i : ℕ;  hi : i ∈ range B
  --> ⊢ (∑ x, if j i ≤ mode x ∧ mode x < j (i + 1) then G i else 0) ≤ ↑(2 * j (i + 1) - 1 - (2 * j i - 1)) * G i
  rw [← sum_filter, sum_const, nsmul_eq_mul, ← Nat.card_Ico]
  --> ⊢ ↑(#{a | j i ≤ mode a ∧ mode a < j (i + 1)}) * G i ≤ ↑(#(Ico (2 * j i - 1) (2 * j (i + 1) - 1))) * G i
  refine mul_le_mul_of_nonneg_right (Nat.mono_cast (card_le_card_of_injOn (Equiv.intEquivNat ∘ ZMod.valMinAbs) (fun k hk => ?_)
    ((Equiv.injective _).comp ZMod.injective_valMinAbs).injOn)) (G0 i (mem_range.1 hi))
  --> k : ZMod N;  hk : k ∈ ↑{a | j i ≤ mode a ∧ mode a < j (i + 1)}
  --> ⊢ (⇑Equiv.intEquivNat ∘ ZMod.valMinAbs) k ∈ ↑(Ico (2 * j i - 1) (2 * j (i + 1) - 1))
  have h := (mem_filter.1 hk).2
  --> h : j i ≤ mode k ∧ mode k < j (i + 1)
  have e : ∀ z, Equiv.intEquivNat z = 2 * z.natAbs ∨ Equiv.intEquivNat z + 1 = 2 * z.natAbs := Int.rec (fun _ => .inl rfl) fun _ => .inr rfl
  specialize e k.valMinAbs
  --> e : Equiv.intEquivNat k.valMinAbs = 2 * k.valMinAbs.natAbs ∨ Equiv.intEquivNat k.valMinAbs + 1 = 2 * k.valMinAbs.natAbs
  rw [mode] at h
  --> h : j i ≤ k.valMinAbs.natAbs ∧ k.valMinAbs.natAbs < j (i + 1)
  rw [mem_coe, mem_Ico, Function.comp]
  --> ⊢ 2 * j i - 1 ≤ Equiv.intEquivNat k.valMinAbs ∧ Equiv.intEquivNat k.valMinAbs < 2 * j (i + 1) - 1
  omega

omit [NeZero n] [NeZero N] in
theorem lattice_near (X : ℝ) : ∀ᶠ n : ℕ+ in atTop, ∀ (N : ℕ) [NeZero N] (k : ZMod N), omg n N k ≤ X →
    (6.283 * n / N * mode k : ℝ) ^ 2 ≤ ksq n N k ∧ 0.9999 * omh n N k ≤ omg n N k := by
  filter_upwards [eventually_ge (1000 * X)] with n hn N _ k hk
  --> n : ℕ+;  hn : 1000 * X ≤ ↑↑n;  N : ℕ;  k : ZMod N;  hk : omg (↑n) N k ≤ X
  have n0 := cast_pos n; have := omh_pos (n := n) k
  --> n0 : 0 < ↑↑n;  this : 0 < omh (↑n) N k
  have h : (omh n N k / n) ^ 2 ≤ 0.002 ^ 2 := by gcongr; rw [div_le_iff₀ n0]; /-> ⊢ omh (↑n) N k ≤ 2e-3 * ↑↑n -/ linarith [mul_omh_le_omg (n := n) k]
  refine ⟨?_, by linear_combination omh_sub_omg_le (n := n) k + omh n N k / 24 * (h + 0.002396 * zero_le_one' ℝ)⟩
  --> ⊢ (6.283 * ↑↑n / ↑N * ↑(mode k)) ^ 2 ≤ ksq (↑n) N k
  rw [← lap_add_eq] at h
  --> h : lap N k + 1 / ↑↑n ^ 2 ≤ 2e-3 ^ 2
  replace h := (LPA.jordan k).trans (le_of_add_le_of_nonneg_left h (by positivity))
  --> h : 0.4 * (2 * Real.pi * ↑(mode k) / ↑N) ^ 2 ≤ 2e-3 ^ 2
  suffices 0.99999 * (2 * Real.pi * mode k / N) ^ 2 ≤ lap N k by
    --> this : 0.99999 * (2 * Real.pi * ↑(mode k) / ↑N) ^ 2 ≤ lap N k
    grw [ksq, ← this, ← Real.pi_gt_d6]
    --> ⊢ (6.283 * ↑↑n / ↑N * ↑(mode k)) ^ 2 ≤ ↑↑n ^ 2 * (0.99999 * (2 * 3.141592 * ↑(mode k) / ↑N) ^ 2)
    linear_combination (0.99999 * 6.283184 ^ 2 - 6.283 ^ 2) * sq_nonneg (n / N * mode k : ℝ)
  rw [lap_eq_mode]
  --> ⊢ 0.99999 * (2 * Real.pi * ↑(mode k) / ↑N) ^ 2 ≤ 2 - 2 * Real.cos (2 * Real.pi * ↑(mode k) / ↑N)
  generalize 2 * Real.pi * mode k / N = x at h
  --> x : ℝ;  h : 0.4 * x ^ 2 ≤ 2e-3 ^ 2  ⊢ 0.99999 * x ^ 2 ≤ 2 - 2 * Real.cos x
  have := le_of_abs_le (Real.cos_bound ((sq_le_one_iff_abs_le_one x).1 (by linarith only [h])))
  --> this : Real.cos x - (1 - x ^ 2 / 2) ≤ |x| ^ 4 * (5 / 96)
  rw [Even.pow_abs (by decide)] at this
  --> this : Real.cos x - (1 - x ^ 2 / 2) ≤ x ^ 4 * (5 / 96)
  linarith only [this, mul_le_mul_of_nonneg_left h (sq_nonneg x), sq_nonneg x]

/-- The covariance of the modes, in units where its maximum is below 1. -/
def cov (n : ℕ) (b : ZMod N → ℝ) (β : ℝ) (p : ZMod M × ZMod N) : ℝ :=
  β / n ^ 2 * ((b p.2 * eps n N p.2).sinh / (eps n N p.2).sinh) / (lap M p.1 + (2 * (b p.2 * eps n N p.2).cosh - 2))

def level (n M : ℕ) [NeZero M] (b : ZMod N → ℝ) (β t : ℝ) : ℝ := n ^ 2 / β / M / N * ∑ p : ZMod M × ZMod N, √(cov n b β p - t) ^ 2

def Dry (n : ℕ) (b : ZMod N → ℝ) (β t σ : ℝ) : Prop := ∀ (M : ℕ) [NeZero M], level n M b β t ≤ n ^ 2 / β / M + σ

structure Slow (n : ℕ) (b : ZMod N → ℝ) (β : ℝ) : Prop where
  β0 : 0 < β
  β1 : β ≤ 1
  even : ∀ k, b (-k) = b k
  lo : ∀ k, 1e-6 ≤ b k
  hi : ∀ k, b k ≤ 0.99
  top : ∀ k, β ≤ b k * omg n N k ^ 2

theorem sq_le_cosh (hx : 0 ≤ x) : x ^ 2 ≤ 2 * x.cosh - 2 := by
  rw [← mul_div_cancel₀ x two_ne_zero, Real.cosh_two_mul, Real.cosh_sq]
  --> ⊢ (2 * (x / 2)) ^ 2 ≤ 2 * (Real.sinh (x / 2) ^ 2 + 1 + Real.sinh (x / 2) ^ 2) - 2
  have : 0 ≤ x / 2 := by positivity
  linear_combination 4 * pow_le_pow_left₀ this (Real.self_le_sinh_iff.2 this) 2

namespace Slow
variable {b ω : ZMod N → ℝ} {β γ σ : ℝ} (H : Slow n b β)
include H

theorem pos (k) : 0 < b k := lt_of_lt_of_le (by norm_num) (H.lo k)

theorem cov_le (p : ZMod M) (k) (x0 : 0 < x) (hx : x ≤ omg n N k) (y0 : 0 ≤ y) (hy : y ≤ ksq n M p) :
    cov n b β (p, k) ≤ β * b k / (y + (b k * x) ^ 2) := by
  have := H.β0; have b0 := H.pos k; have := eps_pos (n := n) k; have := lap_nonneg p; have := cast_pos n; have := x0.trans_le hx; have := y0.trans hy
  --> this✝⁴ : 0 < β;  b0 : 0 < b k;  this✝³ : 0 < eps n N k;  this✝² : 0 ≤ lap M p;  this✝¹ : 0 < ↑n
  --> this✝ : 0 < omg n N k;  this : 0 ≤ ksq n M p
  have h : (b k * eps n N k).sinh / (eps n N k).sinh ≤ b k := (div_le_iff₀ (sinh_eps_pos k)).2 <|
    hasSum_le (fun i => by grw [mul_pow, pow_le_of_le_one b0.le ((H.hi k).trans (by norm_num)) (Nat.succ_ne_zero _), mul_div_assoc])
      (Real.hasSum_sinh _) ((Real.hasSum_sinh _).mul_left _)
  grw [hx, hy, cov, ← sq_le_cosh (by positivity), h, ksq, omg]
  --> ⊢ β / ↑n ^ 2 * b k / (lap M (p, k).1 + (b (p, k).2 * eps n N (p, k).2) ^ 2) ≤ β * b k / (↑n ^ 2 * lap M p + (b k * (↑n * eps n N k)) ^ 2)
  apply le_of_eq; /-> ⊢ β / ↑n ^ 2 * b k / (lap M (p, k).1 + (b (p, k).2 * eps n N (p, k).2) ^ 2) = β * b k / (↑n ^ 2 * lap M p + (b k * (↑n * eps n N k)) ^ 2) -/ field

theorem cov_le_one (p : ZMod M × ZMod N) : cov n b β p ≤ 1 := by
  have := H.pos p.2; have h := omg_pos (n := n) p.2
  --> this : 0 < b p.2;  h : 0 < omg n N p.2
  grw [H.cov_le _ _ h le_rfl le_rfl (ksq_nonneg _), H.top p.2]
  --> ⊢ b p.2 * omg n N p.2 ^ 2 * b p.2 / (0 + (b p.2 * omg n N p.2) ^ 2) ≤ 1
  apply le_of_eq; /-> ⊢ b p.2 * omg n N p.2 ^ 2 * b p.2 / (0 + (b p.2 * omg n N p.2) ^ 2) = 1 -/ field

theorem dry (t0 : 0 < t) (γ0 : 0 < γ) (hω : ∀ k, 0 < ω k ∧ ω k ≤ omg n N k)
    (hp : ∀ (M : ℕ) [NeZero M] (p : ZMod M), ksq n M p ≤ 1 / t → (γ * n / M * mode p) ^ 2 ≤ ksq n M p)
    (hσ : ∑ k, cap t (β / (b k * ω k ^ 2)) / ω k ≤ γ / 2 * (N / n) * σ) : Dry n b β t σ := by
  intro M _
  --> M : ℕ  ⊢ level n M b β t ≤ ↑n ^ 2 / β / ↑M + σ
  have := H.β0; have := cast_pos n; have := cast_pos N; have := cast_pos M
  --> this✝² : 0 < β;  this✝¹ : 0 < ↑n;  this✝ : 0 < ↑N;  this : 0 < ↑M
  suffices ∀ k, ∑ p : ZMod M, √(cov n b β (p, k) - t) ^ 2 ≤ 1 + 2 * β * M / γ / n * (cap t (β / (b k * ω k ^ 2)) / ω k) by
    --> this : ∀ (k : ZMod N), ∑ p, √(cov n b β (p, k) - t) ^ 2 ≤ 1 + 2 * β * ↑M / γ / ↑n * (cap t (β / (b k * ω k ^ 2)) / ω k)
    grw [level, Fintype.sum_prod_type_right, sum_le_sum fun k _ => this k, sum_add_distrib, ← mul_sum, hσ, sum_const, card_univ, ZMod.card,
      nsmul_eq_mul]
    --> ⊢ ↑n ^ 2 / β / ↑M / ↑N * (↑N * 1 + 2 * β * ↑M / γ / ↑n * (γ / 2 * (↑N / ↑n) * σ)) ≤ ↑n ^ 2 / β / ↑M + σ
    apply le_of_eq; /-> ⊢ ↑n ^ 2 / β / ↑M / ↑N * (↑N * 1 + 2 * β * ↑M / γ / ↑n * (γ / 2 * (↑N / ↑n) * σ)) = ↑n ^ 2 / β / ↑M + σ -/ field
  intro k
  --> k : ZMod N
  have := H.pos k; obtain ⟨ω0, hω⟩ := hω k
  --> this : 0 < b k;  ω0 : 0 < ω k;  hω : ω k ≤ omg n N k
  refine le_trans (sum_le_sum fun p _ => ?_) ((sum_mode_le (G := fun j => if j = 0 then 1 else
    max (β / (b k * ω k ^ 2) / (1 + (γ * n / M / b k / ω k * j) ^ 2) - t) 0) fun _ => by positivity).trans ?_)
  --> p : ZMod M;  x✝ : p ∈ univ
  --> ⊢ √(cov n b β (p, k) - t) ^ 2 ≤ if mode p = 0 then 1 else max (β / (b k * ω k ^ 2) / (1 + (γ * ↑n / ↑M / b k / ω k * ↑(mode p)) ^ 2) - t) 0
  · obtain h | h := le_or_gt (cov n b β (p, k)) t
    --> h : cov n b β (p, k) ≤ t
    · rw [Real.sq_sqrt', max_eq_right (sub_nonpos.2 h)]; /-> ⊢ 0 ≤ if mode p = 0 then 1 else max (β / (b k * ω k ^ 2) / (1 + (γ * ↑n / ↑M / b k / ω k * ↑(mode p)) ^ 2) - t) 0 -/ positivity
    --> h : t < cov n b β (p, k)
    rw [Real.sq_sqrt (sub_pos.2 h).le]
    --> ⊢ cov n b β (p, k) - t ≤ …
    split_ifs
    --> h✝ : mode p = 0  ⊢ cov n b β (p, k) - t ≤ 1
    · exact (sub_le_self _ t0.le).trans (H.cov_le_one _)
    --> h✝ : ¬mode p = 0
    --> ⊢ cov n b β (p, k) - t ≤ max (β / (b k * ω k ^ 2) / (1 + (γ * ↑n / ↑M / b k / ω k * ↑(mode p)) ^ 2) - t) 0
    refine le_max_of_le_left (sub_le_sub_right ((H.cov_le p k ω0 hω (sq_nonneg _) (hp M p (le_of_not_ge fun h' => h.not_ge ?_))).trans_eq
      (by field)) t)
    --> h' : 1 / t ≤ ksq n M p  ⊢ cov n b β (p, k) ≤ t
    grw [H.cov_le p k ω0 hω (by positivity) h', ← sq_nonneg, H.β1, H.hi k]
    --> ⊢ 1 * 0.99 / (1 / t + 0) ≤ t
    norm_num [t0]
  --> ⊢ ((if 0 = 0 then 1 else max (β / (b k * ω k ^ 2) / (1 + (γ * ↑n / ↑M / b k / ω k * ↑0) ^ 2) - t) 0) + 2 * ∑ j ∈ range M, if j + 1 = 0 then 1 else max (β / (b k * ω k ^ 2) / (1 + (γ * ↑n / ↑M / b k / ω k * ↑(j + 1)) ^ 2) - t) 0) ≤ …
  · simp only [if_true, Nat.add_one_ne_zero, if_false]
    --> ⊢ 1 + 2 * ∑ x ∈ range M, max (β / (b k * ω k ^ 2) / (1 + (γ * ↑n / ↑M / b k / ω k * ↑(x + 1)) ^ 2) - t) 0 ≤ …
    grw [sum_le_cap t0 (by positivity) (by positivity)]
    --> ⊢ 1 + 2 * (β / (b k * ω k ^ 2) / (γ * ↑n / ↑M / b k / ω k) * cap t (β / (b k * ω k ^ 2))) ≤ …
    apply le_of_eq; /-> ⊢ 1 + 2 * (β / (b k * ω k ^ 2) / (γ * ↑n / ↑M / b k / ω k) * cap t (β / (b k * ω k ^ 2))) = 1 + 2 * β * ↑M / γ / ↑n * (cap t (β / (b k * ω k ^ 2)) / ω k) -/ field

theorem dry_uv (h1 : (80 : ℝ) ≤ N / n) (h2 : N / n ≤ (300 : ℝ)) (hσ : 20 ≤ σ) : Dry n b β (1e-13 / σ ^ 4) (σ - 1e-6) := by
  generalize hL : (N / n : ℝ) = L at h1 h2
  --> L : ℝ;  hL : ↑N / ↑n = L;  h1 : 80 ≤ L;  h2 : L ≤ 300
  refine H.dry (ω := fun k => 3 * (mode k + 1) / L) (by positivity) four_pos (fun k => ⟨by positivity, ?_⟩) (fun _ _ p _ => mode_le_ksq p)
    ((sum_blocks (G := fun i => 1.6 / (3 * (i + 1) / L)) id ⌊2 ^ 47 * (σ / 20) ^ 2⌋₊ (fun _ _ => by positivity) fun k => ?_).trans ?_)
  --> k : ZMod N  ⊢ 3 * (↑(mode k) + 1) / L ≤ omg n N k
  · have a : _ ≤ omh n N k := Real.le_sqrt_of_sq_le (le_add_of_nonneg_of_le zero_le_one (mode_le_ksq k))
    --> a : 4 * ↑n / ↑N * ↑(mode k) ≤ omh n N k
    rw [mul_div_assoc, ← inv_div, hL] at a
    --> a : 4 * L⁻¹ * ↑(mode k) ≤ omh n N k
    linear_combination 3 / 4 * a + 3 * inv_anti₀ (b := 30) (by norm_num) (h1.trans' (by norm_num)) + mul_omh_le_omg (n := n) k
      + one_le_omh (n := n) k / 10
  --> k : ZMod N
  --> ⊢ cap (1e-13 / σ ^ 4) (β / (b k * (3 * (↑(mode k) + 1) / L) ^ 2)) / (3 * (↑(mode k) + 1) / L) = 0 ∨ ∃ i < ⌊2 ^ 47 * (σ / 20) ^ 2⌋₊, (id i ≤ mode k ∧ mode k < id (i + 1)) ∧ cap (1e-13 / σ ^ 4) (β / (b k * (3 * (↑(mode k) + 1) / L) ^ 2)) / (3 * (↑(mode k) + 1) / L) ≤ 1.6 / (3 * (↑i + 1) / L)
  · unfold cap; split_ifs with h
    --> h : β / (b k * (3 * (↑(mode k) + 1) / L) ^ 2) ≤ 1e-13 / σ ^ 4
    --> ⊢ 0 / (3 * (↑(mode k) + 1) / L) = 0 ∨ ∃ i < ⌊2 ^ 47 * (σ / 20) ^ 2⌋₊, … ∧ 0 / (3 * (↑(mode k) + 1) / L) ≤ 1.6 / (3 * (↑i + 1) / L)
    · exact .inl (zero_div _)
    --> h : ¬β / (b k * (3 * (↑(mode k) + 1) / L) ^ 2) ≤ 1e-13 / σ ^ 4  ⊢ (long)
    have := H.β0; have := H.pos k
    --> this✝ : 0 < β;  this : 0 < b k  ⊢ (long)
    refine .inr ⟨mode k, Nat.le_floor (le_of_not_ge fun h' => h ?_), ⟨le_rfl, lt_add_one _⟩, ?_⟩
    --> h' : 2 ^ 47 * (σ / 20) ^ 2 ≤ ↑(mode k).succ
    --> ⊢ β / (b k * (3 * (↑(mode k) + 1) / L) ^ 2) ≤ 1e-13 / σ ^ 4
    · grw [← Nat.cast_succ, ← h', ← H.lo, H.β1, h2]; field_simp; /-> ⊢ 20 ^ 4 * 300 ^ 2 ≤ 1e-6 * 3 ^ 2 * 2 ^ 94 * 1e-13 -/ norm_num
    --> ⊢ (Real.arctan √(β / … / (1e-13 / σ ^ 4) - 1) - √(β / … / (1e-13 / σ ^ 4) - 1) * (1e-13 / σ ^ 4) / (β / (b k * (3 * (↑(mode k) + 1) / L) ^ 2))) / (3 * (↑(mode k) + 1) / L) ≤ 1.6 / (3 * (↑(mode k) + 1) / L)
    · grw [sub_le_self _ (by positivity), Real.arctan_lt_pi_div_two, Real.pi_lt_d2]; gcongr; /-> ⊢ 3.15 / 2 ≤ 1.6 -/ norm_num
  --> ⊢ ∑ i ∈ range ⌊2 ^ 47 * (σ / 20) ^ 2⌋₊, ↑(2 * id (i + 1) - 1 - (2 * id i - 1)) * (1.6 / (3 * (↑i + 1) / L)) ≤ 4 / 2 * (↑N / ↑n) * (σ - 1e-6)
  have a := harmonic_floor_le_one_add_log (2 ^ 47 * (σ / 20) ^ 2) (by grw [← hσ]; /-> ⊢ 1 ≤ 2 ^ 47 * (20 / 20) ^ 2 -/ norm_num)
  --> a : ↑(harmonic ⌊2 ^ 47 * (σ / 20) ^ 2⌋₊) ≤ 1 + Real.log (2 ^ 47 * (σ / 20) ^ 2)
  rw [Real.log_mul (by positivity) (by positivity), Real.log_pow, Real.log_pow] at a
  --> a : ↑(harmonic ⌊2 ^ 47 * (σ / 20) ^ 2⌋₊) ≤ 1 + (↑47 * Real.log 2 + ↑2 * Real.log (σ / 20))
  push_cast [harmonic] at a
  --> a : ∑ x ∈ range ⌊2 ^ 47 * (σ / 20) ^ 2⌋₊, (↑x + 1)⁻¹ ≤ 1 + (47 * Real.log 2 + 2 * Real.log (σ / 20))
  calc _ ≤ ∑ i ∈ range _, L * (3.2 / 3 * (i + 1 : ℝ)⁻¹) := sum_le_sum fun i _ => by
        --> i : ℕ;  x✝ : i ∈ range ⌊2 ^ 47 * (σ / 20) ^ 2⌋₊
        --> ⊢ ↑(2 * id (i + 1) - 1 - (2 * id i - 1)) * (1.6 / (3 * (↑i + 1) / L)) ≤ L * (3.2 / 3 * (↑i + 1)⁻¹)
        grw [id, id, show 2 * (i + 1) - 1 - (2 * i - 1) ≤ 2 by omega]; apply le_of_eq; /-> ⊢ ↑2 * (1.6 / (3 * (↑i + 1) / L)) = L * (3.2 / 3 * (↑i + 1)⁻¹) -/ field
    _ ≤ _ := by
      rw [← mul_sum, ← mul_sum, hL, mul_comm _ L, mul_assoc]
      --> ⊢ L * (3.2 / 3 * ∑ i ∈ range ⌊2 ^ 47 * (σ / 20) ^ 2⌋₊, (↑i + 1)⁻¹) ≤ L * (4 / 2 * (σ - 1e-6))
      gcongr 1
      --> ⊢ 3.2 / 3 * ∑ i ∈ range ⌊2 ^ 47 * (σ / 20) ^ 2⌋₊, (↑i + 1)⁻¹ ≤ 4 / 2 * (σ - 1e-6)
      linarith only [a, hσ, Real.log_two_lt_d9, Real.log_le_sub_one_of_pos (x := σ / 20) (by positivity)]

end Slow
end
end Phi.Co
end

section -- Phi.LPA.Poly
/-! # Subsolutions that are Laurent polynomials in `1 + y²/2` (owner: helper3) -/

namespace Phi.LPA
noncomputable section
open Filter Topology Finset

def rr (y : ℝ) : ℝ := 1 + 1 / 2 * y ^ 2
def b₀ (i : ℕ) (y : ℝ) : ℝ := rr y ^ 2 * (rr y)⁻¹ ^ i
def b₁ (i : ℕ) (y : ℝ) : ℝ := (2 - i) * y * rr y * (rr y)⁻¹ ^ i
def b₂ (i : ℕ) (y : ℝ) : ℝ := (i - 2) * ((2 * i - 3) * rr y - (2 * i - 2)) * (rr y)⁻¹ ^ i

theorem one_le_rr (y : ℝ) : 1 ≤ rr y := le_add_of_nonneg_right (by positivity)
theorem rr_pos (y : ℝ) : 0 < rr y := one_pos.trans_le (one_le_rr y)
theorem rr_inv_mem (y : ℝ) : (rr y)⁻¹ ∈ Set.Icc 0 1 := ⟨(inv_pos.2 (rr_pos y)).le, inv_le_one_of_one_le₀ (one_le_rr y)⟩
theorem rr_tame : Tame ⊤ fun _ => rr := (Tame.const 1).add ((Tame.const _).mul (Tame.id.pow 2))

theorem rr_inv_tame (i : ℕ) : Tame ⊤ fun _ y => (rr y)⁻¹ ^ i :=
  (rr_tame.inv one_pos (.of_forall fun _ => one_le_rr)).pow i

theorem rr_deriv (y : ℝ) : HasDerivAt rr y y :=
  (((hasDerivAt_pow 2 y).const_mul _).const_add 1).congr_deriv (by simp)

theorem rr_inv_deriv (i : ℕ) (y : ℝ) : HasDerivAt (fun y => (rr y)⁻¹ ^ i) (-i * y / rr y * (rr y)⁻¹ ^ i) y :=
  (((rr_deriv y).fun_inv (rr_pos y).ne').fun_pow i).congr_deriv (by cases i <;> push_cast <;> ring)

def fam (K : ℕ) : Fam where
  K := K
  β := b₀
  β₁ := b₁
  β₂ := b₂
  d₁ i y := (((rr_deriv y).fun_pow 2).fun_mul (rr_inv_deriv i y)).congr_deriv
    (by have := rr_pos y; push_cast [b₁]; /-> this : 0 < rr y  ⊢ 2 * rr y ^ 1 * y * (rr y)⁻¹ ^ i + rr y ^ 2 * (-↑i * y / rr y * (rr y)⁻¹ ^ i) = (2 - ↑i) * y * rr y * (rr y)⁻¹ ^ i -/ field)
  d₂ i y := ((((hasDerivAt_id' y).const_mul _).fun_mul (rr_deriv y)).fun_mul (rr_inv_deriv i y)).congr_deriv
    (by rw [b₂]; generalize (rr y)⁻¹ ^ i = c; rw [rr]; /-> c : ℝ  ⊢ ((2 - ↑i) * 1 * (1 + 1 / 2 * y ^ 2) + (2 - ↑i) * y * y) * c + (2 - ↑i) * y * (1 + 1 / 2 * y ^ 2) * (-↑i * y / (1 + 1 / 2 * y ^ 2) * c) = (↑i - 2) * ((2 * ↑i - 3) * (1 + 1 / 2 * y ^ 2) - (2 * ↑i - 2)) * c -/ field)
  t₀ i := (rr_tame.pow 2).mul (rr_inv_tame i)
  t₁ i := (((Tame.const _).mul .id).mul rr_tame).mul (rr_inv_tame i)
  t₂ i := ((Tame.const _).mul (((Tame.const _).mul rr_tame).sub (.const _))).mul (rr_inv_tame i)
  crit i := by simp [b₁]

variable {K D n : ℕ} {α α₀ α₁ d : ℕ → ℝ} {t τ s s₀ s₁ γ g : ℝ}

def pev (n : ℕ) (α : ℕ → ℝ) (t : ℝ) : ℝ := ∑ m ∈ range n, α m * t ^ m

/-- The Bernstein coefficients of degree `D` are nonnegative. -/
def Bern (D n : ℕ) (α : ℕ → ℝ) : Prop := ∀ j < D + 1, 0 ≤ ∑ m ∈ range n, α m * ((j.choose m : ℝ) / (D.choose m : ℝ))

theorem bern_pow {m : ℕ} (h : m ≤ D) (t : ℝ) :
    ∑ j ∈ range (D + 1), (j.choose m / D.choose m) * (t ^ j * (1 - t) ^ (D - j) * D.choose j) = t ^ m := by
  have h₀ : (0 : ℝ) < D.choose m := Nat.cast_pos.2 (Nat.choose_pos h)
  rw [show D + 1 = m + (D - m + 1) by omega, sum_range_add,
    sum_eq_zero fun j hj => by simp [Nat.choose_eq_zero_of_lt (mem_range.1 hj)], zero_add]
  --> ⊢ ∑ x ∈ range (D - m + 1), ↑((m + x).choose m) / ↑(D.choose m) * (t ^ (m + x) * (1 - t) ^ (D - (m + x)) * ↑(D.choose (m + x))) = t ^ m
  trans t ^ m * (t + (1 - t)) ^ (D - m)
  --> ⊢ … = t ^ m * (t + (1 - t)) ^ (D - m)
  · rw [add_pow, Finset.mul_sum]
    --> ⊢ … = ∑ i ∈ range (D - m + 1), t ^ m * (t ^ i * (1 - t) ^ (D - m - i) * ↑((D - m).choose i))
    congr! 1 with j
    --> j : ℕ;  a✝ : j ∈ range (D - m + 1)
    --> ⊢ ↑((m + j).choose m) / ↑(D.choose m) * (t ^ (m + j) * (1 - t) ^ (D - (m + j)) * ↑(D.choose (m + j))) = t ^ m * (t ^ j * (1 - t) ^ (D - m - j) * ↑((D - m).choose j))
    have := congr_arg (Nat.cast (R := ℝ)) (Nat.choose_mul (n := D) (m.le_add_right j))
    --> this : ↑(D.choose (m + j) * (m + j).choose m) = ↑(D.choose m * (D - m).choose (m + j - m))
    simp only [Nat.cast_mul, Nat.add_sub_cancel_left] at this
    --> this : ↑(D.choose (m + j)) * ↑((m + j).choose m) = ↑(D.choose m) * ↑((D - m).choose j)
    rw [Nat.sub_sub, div_mul_eq_mul_div, div_eq_iff h₀.ne']
    --> ⊢ ↑((m + j).choose m) * … = t ^ m * (t ^ j * (1 - t) ^ (D - (m + j)) * ↑((D - m).choose j)) * ↑(D.choose m)
    linear_combination t ^ (m + j) * (1 - t) ^ (D - (m + j)) * this
  --> ⊢ t ^ m * (t + (1 - t)) ^ (D - m) = t ^ m
  · simp

theorem Bern.nonneg (h : Bern D n α) (hn : n ≤ D) (ht : t ∈ Set.Icc 0 1) : 0 ≤ pev n α t := by
  have h₀ := ht.1
  --> h₀ : 0 ≤ t
  have h₁ := sub_nonneg.2 ht.2
  --> h₁ : 0 ≤ 1 - t
  rw [pev, sum_congr rfl fun m hm => by rw [← bern_pow ((mem_range_le hm).trans hn), Finset.mul_sum], sum_comm]
  --> ⊢ 0 ≤ ∑ y ∈ range (D + 1), ∑ x ∈ range n, α x * (↑(y.choose x) / ↑(D.choose x) * (t ^ y * (1 - t) ^ (D - y) * ↑(D.choose y)))
  refine sum_nonneg fun j hj => ?_
  --> j : ℕ;  hj : j ∈ range (D + 1)
  --> ⊢ 0 ≤ ∑ x ∈ range n, α x * (↑(j.choose x) / ↑(D.choose x) * (t ^ j * (1 - t) ^ (D - j) * ↑(D.choose j)))
  simp only [← mul_assoc (α _), ← sum_mul]
  --> ⊢ 0 ≤ (∑ i ∈ range n, α i * (↑(j.choose i) / ↑(D.choose i))) * (t ^ j * (1 - t) ^ (D - j) * ↑(D.choose j))
  exact mul_nonneg (h j (mem_range.1 hj)) (by positivity)

theorem lin_b₀ (y : ℝ) : lin K b₀ α y = rr y ^ 2 * pev K α (rr y)⁻¹ := by
  simp only [lin, b₀, pev, Finset.mul_sum, mul_left_comm]

def ddc (K : ℕ) (α : ℕ → ℝ) (m : ℕ) : ℝ :=
  ∑ i ∈ range K, α i * (i - 2) * ((if m = i then 2 * (i : ℝ) - 3 else 0) - if m = i + 1 then 2 * (i : ℝ) - 2 else 0)

theorem lin_b₂ (y : ℝ) : pev (K + 1) (ddc K α) (rr y)⁻¹ = (rr y)⁻¹ * lin K b₂ α y := by
  simp only [lin, b₂, pev, ddc, Finset.mul_sum, sum_mul]
  --> ⊢ ∑ m ∈ range (K + 1), ∑ i ∈ range K, α i * (↑i - 2) * ((if m = i then 2 * ↑i - 3 else 0) - if m = i + 1 then 2 * ↑i - 2 else 0) * (rr y)⁻¹ ^ m = ∑ i ∈ range K, (rr y)⁻¹ * (α i * ((↑i - 2) * ((2 * ↑i - 3) * rr y - (2 * ↑i - 2)) * (rr y)⁻¹ ^ i))
  rw [sum_comm]
  --> ⊢ ∑ y_1 ∈ range K, ∑ x ∈ range (K + 1), α y_1 * (↑y_1 - 2) * ((if x = y_1 then 2 * ↑y_1 - 3 else 0) - if x = y_1 + 1 then 2 * ↑y_1 - 2 else 0) * (rr y)⁻¹ ^ x = …
  refine sum_congr rfl fun i hi => ?_
  --> i : ℕ;  hi : i ∈ range K
  --> ⊢ ∑ x ∈ range (K + 1), α i * (↑i - 2) * ((if x = i then 2 * ↑i - 3 else 0) - if x = i + 1 then 2 * ↑i - 2 else 0) * (rr y)⁻¹ ^ x = …
  simp only [mul_assoc, ← Finset.mul_sum, sub_mul (ite _ _ _), sum_sub_distrib, ite_mul, zero_mul, sum_ite_eq',
    mem_range_succ_iff, mem_range_le hi, Nat.succ_le_iff, mem_range.1 hi, if_true, pow_succ]
  --> ⊢ α i * ((↑i - 2) * ((2 * ↑i - 3) * (rr y)⁻¹ ^ i - (2 * ↑i - 2) * ((rr y)⁻¹ ^ i * (rr y)⁻¹))) = (rr y)⁻¹ * (α i * ((↑i - 2) * (… * (rr y)⁻¹ ^ i)))
  have := rr_pos y
  --> this : 0 < rr y
  field

def denc (K : ℕ) (τ : ℝ) (α : ℕ → ℝ) (c : ℝ) (m : ℕ) : ℝ := (if m = 1 then c else 0) + τ * ddc K α m

/-- What the numerics checks at each end of a step. -/
def Check (K D : ℕ) (τ : ℝ) (α d : ℕ → ℝ) : Prop :=
  Bern D (K + 1) (denc K τ α 0.99) ∧ Bern D (2 * K) fun m => ∑ i ∈ range (K + 1), ∑ j ∈ range K,
    if m = i + j then 2 * denc K τ α 1 i * d j + if j = 2 then ddc K α i else 0 else 0

theorem Check.ineq (h : Check K D τ α d) (hK : 3 ≤ K) (hD : 2 * K ≤ D) (y : ℝ) :
    Ineq τ (lin K b₂ α y) (lin K b₀ d y) := by
  have hr := rr_pos y
  --> hr : 0 < rr y
  have e c : pev (K + 1) (denc K τ α c) (rr y)⁻¹ = (rr y)⁻¹ * (c + τ * lin K b₂ α y) := by
    simp only [pev, denc, add_mul, sum_add_distrib, ite_mul, zero_mul, sum_ite_eq', mul_assoc, ← Finset.mul_sum]
    --> ⊢ (if 1 ∈ range (K + 1) then c * (rr y)⁻¹ ^ 1 else 0) + τ * ∑ i ∈ range (K + 1), ddc K α i * (rr y)⁻¹ ^ i = (rr y)⁻¹ * (c + τ * lin K b₂ α y)
    rw [← pev, lin_b₂, if_pos (mem_range.2 (by omega))]; /-> ⊢ c * (rr y)⁻¹ ^ 1 + τ * ((rr y)⁻¹ * lin K b₂ α y) = (rr y)⁻¹ * (c + τ * lin K b₂ α y) -/ ring
  have h₁ := nonneg_of_mul_nonneg_right (e _ ▸ h.1.nonneg (by omega) (rr_inv_mem y)) (inv_pos.2 hr)
  --> h₁ : 0 ≤ 0.99 + τ * lin K b₂ α y
  have h₀ : 0 < 1 + τ * lin K b₂ α y := by linarith
  refine ⟨by linarith, nonneg_of_mul_nonneg_right ((h.2.nonneg hD (rr_inv_mem y)).trans_eq ?_)
    (div_pos h₀ (pow_pos hr 3))⟩
  --> ⊢ pev (2 * K) (fun m => ∑ i ∈ range (K + 1), ∑ j ∈ range K, if m = i + j then 2 * denc K τ α 1 i * d j + if j = 2 then ddc K α i else 0 else 0) (rr y)⁻¹ = (1 + τ * lin K b₂ α y) / rr y ^ 3 * (2 * lin K b₀ d y + lin K b₂ α y / (1 + τ * lin K b₂ α y))
  trans pev (K + 1) (denc K τ α 1) (rr y)⁻¹ * (2 * pev K d (rr y)⁻¹) +
    pev (K + 1) (ddc K α) (rr y)⁻¹ * ∑ j ∈ range K, if j = 2 then (rr y)⁻¹ ^ j else 0
  --> ⊢ … = pev (K + 1) (denc K τ α 1) (rr y)⁻¹ * (2 * pev K d (rr y)⁻¹) + pev (K + 1) (ddc K α) (rr y)⁻¹ * ∑ j ∈ range K, if j = 2 then (rr y)⁻¹ ^ j else 0
  · simp only [pev, sum_mul, ← sum_add_distrib]
    --> ⊢ ∑ x ∈ range (2 * K), ∑ x_1 ∈ range (K + 1), ∑ i ∈ range K, (if x = x_1 + i then 2 * denc K τ α 1 x_1 * d i + if i = 2 then ddc K α x_1 else 0 else 0) * (rr y)⁻¹ ^ x = ∑ x ∈ range (K + 1), (denc K τ α 1 x * (rr y)⁻¹ ^ x * (2 * ∑ m ∈ range K, d m * (rr y)⁻¹ ^ m) + ddc K α x * (rr y)⁻¹ ^ x * …)
    simp only [Finset.mul_sum, ← sum_add_distrib]
    --> ⊢ … = ∑ x ∈ range (K + 1), ∑ x_1 ∈ range K, (denc K τ α 1 x * (rr y)⁻¹ ^ x * (2 * (d x_1 * (rr y)⁻¹ ^ x_1)) + ddc K α x * (rr y)⁻¹ ^ x * if x_1 = 2 then (rr y)⁻¹ ^ x_1 else 0)
    rw [← sum_comm_cycle]
    --> ⊢ ∑ x ∈ range (K + 1), ∑ y_1 ∈ range K, ∑ z ∈ range (2 * K), (if z = x + y_1 then 2 * denc K τ α 1 x * d y_1 + if y_1 = 2 then ddc K α x else 0 else 0) * (rr y)⁻¹ ^ z = …
    congr! 2 with i hi j hj
    --> i : ℕ;  hi : i ∈ range (K + 1);  j : ℕ;  hj : j ∈ range K
    --> ⊢ ∑ z ∈ range (2 * K), (if z = i + j then 2 * denc K τ α 1 i * d j + if j = 2 then ddc K α i else 0 else 0) * (rr y)⁻¹ ^ z = denc K τ α 1 i * (rr y)⁻¹ ^ i * (2 * (d j * (rr y)⁻¹ ^ j)) + ddc K α i * (rr y)⁻¹ ^ i * if j = 2 then (rr y)⁻¹ ^ j else 0
    simp only [ite_mul, zero_mul, sum_ite_eq', mem_range] at hi hj ⊢
    --> hi : i < K + 1;  hj : j < K
    --> ⊢ (if i + j < 2 * K then (2 * denc K τ α 1 i * d j + if j = 2 then ddc K α i else 0) * (rr y)⁻¹ ^ (i + j) else 0) = …
    rw [if_pos (by omega)]
    --> ⊢ (2 * denc K τ α 1 i * d j + if j = 2 then ddc K α i else 0) * (rr y)⁻¹ ^ (i + j) = denc K τ α 1 i * (rr y)⁻¹ ^ i * (2 * (d j * (rr y)⁻¹ ^ j)) + ddc K α i * (rr y)⁻¹ ^ i * if j = 2 then (rr y)⁻¹ ^ j else 0
    split_ifs <;> ring
  --> ⊢ (pev (K + 1) (denc K τ α 1) (rr y)⁻¹ * (2 * pev K d (rr y)⁻¹) + pev (K + 1) (ddc K α) (rr y)⁻¹ * ∑ j ∈ range K, if j = 2 then (rr y)⁻¹ ^ j else 0) = …
  · rw [e, lin_b₂, lin_b₀, sum_ite_eq', if_pos (mem_range.2 hK)]; /-> ⊢ (rr y)⁻¹ * (1 + τ * lin K b₂ α y) * (2 * pev K d (rr y)⁻¹) + (rr y)⁻¹ * lin K b₂ α y * (rr y)⁻¹ ^ 2 = (1 + τ * lin K b₂ α y) / rr y ^ 3 * (2 * (rr y ^ 2 * pev K d (rr y)⁻¹) + …) -/ field

theorem lin_bdd (hK : 3 ≤ K) (h : 0 < α 0) : ∃ B, ∀ y, B ≤ lin K b₀ α y := by
  obtain ⟨K, rfl⟩ := Nat.exists_eq_add_one_of_ne_zero (n := K) (by omega)
  --> hK : 3 ≤ K + 1  ⊢ ∃ B, ∀ (y : ℝ), B ≤ lin (K + 1) b₀ α y
  obtain ⟨c, hc⟩ : ∃ c, ∑ i ∈ range K, -|α (i + 1)| = α 0 * c := ⟨_, (mul_div_cancel₀ _ h.ne').symm⟩
  refine ⟨-(α 0 * c ^ 2 / 4), fun y => ?_⟩
  --> y : ℝ  ⊢ -(α 0 * c ^ 2 / 4) ≤ lin (K + 1) b₀ α y
  have hr := rr_pos y
  --> hr : 0 < rr y
  have e i : -|α (i + 1)| * rr y ≤ α (i + 1) * b₀ (i + 1) y := by
    rw [show b₀ (i + 1) y = rr y * (rr y)⁻¹ ^ i by rw [b₀, pow_succ _ i]; field, neg_mul]
    --> ⊢ -(|α (i + 1)| * rr y) ≤ α (i + 1) * (rr y * (rr y)⁻¹ ^ i)
    grw [← neg_abs_le (α _ * _), abs_mul, abs_of_pos (a := rr y * _) (by positivity),
      pow_le_one₀ (rr_inv_mem y).1 (rr_inv_mem y).2, mul_one]
  grw [lin, sum_range_succ', ← sum_le_sum fun i _ => e i, ← sum_mul, hc, b₀]
  --> ⊢ -(α 0 * c ^ 2 / 4) ≤ α 0 * c * rr y + α 0 * (rr y ^ 2 * (rr y)⁻¹ ^ 0)
  linarith [mul_nonneg h.le (sq_nonneg (rr y + c / 2))]

/-! ## One step of the numerical solution -/

theorem Ineq.convex {w₀ w₁ d₀ d₁ : ℝ} (h₀ : Ineq τ w₀ d₀) (h₁ : Ineq τ w₁ d₁) (hτ : 0 ≤ τ) (ht : t ∈ Set.Icc 0 1) :
    Ineq τ ((1 - t) * w₀ + t * w₁) ((1 - t) * d₀ + t * d₁) := by
  have mix {a x y : ℝ} (hx : a ≤ x) (hy : a ≤ y) : a ≤ (1 - t) * x + t * y :=
    convex_Ici a hx hy (sub_nonneg.2 ht.2) ht.1 (by ring)
  have tang {w d} (h : Ineq τ w d) u : 0 ≤ 2 * d + w * (1 - τ * u) ^ 2 + τ * u ^ 2 := by
    have : 0 < 1 + τ * w := by linarith [h.1]
    refine (add_nonneg h.2 (b := τ * (w - u * (1 + τ * w)) ^ 2 / (1 + τ * w)) (by positivity)).trans_eq ?_
    --> ⊢ 2 * d + w / (1 + τ * w) + τ * (w - u * (1 + τ * w)) ^ 2 / (1 + τ * w) = …
    rw [add_assoc, ← add_div, add_div_eq_mul_add_div _ _ this.ne', div_eq_iff this.ne']; /-> ⊢ 2 * d * (1 + τ * w) + (w + τ * (w - u * (1 + τ * w)) ^ 2) = (2 * d + w * (1 - τ * u) ^ 2 + τ * u ^ 2) * (1 + τ * w) -/ ring
  have h u := mix (tang h₀ u) (tang h₁ u)
  --> h : ∀ (u : ℝ), 0 ≤ (1 - t) * (2 * d₀ + w₀ * (1 - τ * u) ^ 2 + τ * u ^ 2) + t * (2 * d₁ + w₁ * (1 - τ * u) ^ 2 + τ * u ^ 2)
  have hp : 1 / 100 ≤ 1 + τ * ((1 - t) * w₀ + t * w₁) := by linarith [mix h₀.1 h₁.1]
  refine ⟨hp, ?_⟩
  --> ⊢ 0 ≤ 2 * ((1 - t) * d₀ + t * d₁) + ((1 - t) * w₀ + t * w₁) / (1 + τ * ((1 - t) * w₀ + t * w₁))
  have e := div_mul_cancel₀ ((1 - t) * w₀ + t * w₁) (hp.trans_lt' (by norm_num)).ne'
  --> e : ((1 - t) * w₀ + t * w₁) / (1 + τ * ((1 - t) * w₀ + t * w₁)) * (1 + τ * ((1 - t) * w₀ + t * w₁)) = (1 - t) * w₀ + t * w₁
  generalize ((1 - t) * w₀ + t * w₁) / _ = u at e ⊢
  --> u : ℝ;  e : u * (1 + τ * ((1 - t) * w₀ + t * w₁)) = (1 - t) * w₀ + t * w₁
  --> ⊢ 0 ≤ 2 * ((1 - t) * d₀ + t * d₁) + u
  linear_combination h u + (τ * u - 1) * e

def seg (γ s₀ s₁ : ℝ) (α₀ α₁ : ℕ → ℝ) (s : ℝ) (i : ℕ) : ℝ :=
  (1 - (s - s₀) / (s₁ - s₀)) * α₀ i + (s - s₀) / (s₁ - s₀) * α₁ i + if i = 2 then γ * ((s - s₀) * (s - s₁)) else 0

def segd (γ s₀ s₁ : ℝ) (α₀ α₁ : ℕ → ℝ) (s : ℝ) (i : ℕ) : ℝ :=
  (α₁ i - α₀ i) / (s₁ - s₀) + if i = 2 then γ * (2 * s - s₀ - s₁) else 0

theorem seg_left : seg γ s₀ s₁ α₀ α₁ s₀ = α₀ := by ext; /-> x✝ : ℕ  ⊢ seg γ s₀ s₁ α₀ α₁ s₀ x✝ = α₀ x✝ -/ simp [seg]

theorem seg_right (h : s₀ < s₁) : seg γ s₀ s₁ α₀ α₁ s₁ = α₁ := by ext; /-> x✝ : ℕ  ⊢ seg γ s₀ s₁ α₀ α₁ s₁ x✝ = α₁ x✝ -/ simp [seg, (sub_pos.2 h).ne']

theorem lin_comb (hK : 3 ≤ K) (β : ℕ → ℝ → ℝ) (a b c y : ℝ) :
    lin K β (fun i => a * α₀ i + b * α₁ i + if i = 2 then c else 0) y = a * lin K β α₀ y + b * lin K β α₁ y + c * β 2 y := by
  simp [lin, add_mul, sum_add_distrib, Finset.mul_sum, mul_assoc, show 2 < K from hK]

theorem b₀_two (y : ℝ) : b₀ 2 y = 1 := by simp [b₀, (rr_pos y).ne']

theorem frac_mem (hs : s ∈ Set.Icc s₀ s₁) : (s - s₀) / (s₁ - s₀) ∈ Set.Icc 0 1 :=
  unitInterval.div_mem (sub_nonneg.2 hs.1) (sub_nonneg.2 (hs.1.trans hs.2)) (sub_le_sub_right hs.2 _)

theorem seg_ge (hK : 3 ≤ K) (hγ : 0 ≤ γ) (hs : s ∈ Set.Icc s₀ s₁) {B y : ℝ} (h₀ : B ≤ lin K b₀ α₀ y)
    (h₁ : B ≤ lin K b₀ α₁ y) : B - γ * (s₁ - s₀) ^ 2 ≤ lin K b₀ (seg γ s₀ s₁ α₀ α₁ s) y := by
  unfold seg
  --> ⊢ B - γ * (s₁ - s₀) ^ 2 ≤ lin K b₀ (fun i => (1 - (s - s₀) / (s₁ - s₀)) * α₀ i + (s - s₀) / (s₁ - s₀) * α₁ i + if i = 2 then γ * ((s - s₀) * (s - s₁)) else 0) y
  rw [lin_comb hK, b₀_two, mul_one, sub_eq_add_neg B, ← mul_neg]
  --> ⊢ B + γ * -(s₁ - s₀) ^ 2 ≤ (1 - (s - s₀) / (s₁ - s₀)) * lin K b₀ α₀ y + (s - s₀) / (s₁ - s₀) * lin K b₀ α₁ y + γ * ((s - s₀) * (s - s₁))
  refine add_le_add (convex_Ici B h₀ h₁ (sub_nonneg.2 (frac_mem hs).2) (frac_mem hs).1 (by ring)) ?_
  --> ⊢ γ * -(s₁ - s₀) ^ 2 ≤ γ * ((s - s₀) * (s - s₁))
  gcongr
  --> ⊢ -(s₁ - s₀) ^ 2 ≤ (s - s₀) * (s - s₁)
  linarith [sq_nonneg (s₁ - s₀), sq_nonneg (2 * s - s₀ - s₁)]

theorem seg_subsol (hK : 3 ≤ K) (hD : 2 * K ≤ D) (hγ : 0 ≤ γ) (hτ : 0 ≤ τ) (h : s₀ < s₁ ∧ 0 < α₀ 0 ∧ 0 < α₁ 0)
    (h₀ : Check K D τ α₀ (segd γ s₀ s₁ α₀ α₁ s₀)) (h₁ : Check K D τ α₁ (segd γ s₀ s₁ α₀ α₁ s₁)) :
    (fam K).Subsol (seg γ s₀ s₁ α₀ α₁) (fun _ => τ) s₀ s₁ where
  smooth s _ i := by unfold seg; /-> ⊢ C1 (fun x => (1 - (x - s₀) / (s₁ - s₀)) * α₀ i + (x - s₀) / (s₁ - s₀) * α₁ i + if i = 2 then γ * ((x - s₀) * (x - s₁)) else 0) s -/ split_ifs <;> fun_prop (disch := exact (sub_pos.2 h.1).ne')
  bdd := by
    --> ⊢ ∃ B, ∀ σ ∈ Set.Icc s₀ s₁, ∀ (y : ℝ), B ≤ lin (fam K).K (fam K).β (seg γ s₀ s₁ α₀ α₁ σ) y
    obtain ⟨B₀, h₀⟩ := lin_bdd hK h.2.1
    --> B₀ : ℝ;  h₀ : ∀ (y : ℝ), B₀ ≤ lin K b₀ α₀ y
    obtain ⟨B₁, h₁⟩ := lin_bdd hK h.2.2
    --> B₁ : ℝ;  h₁ : ∀ (y : ℝ), B₁ ≤ lin K b₀ α₁ y
    exact ⟨_, fun s hs y => seg_ge hK hγ hs (min_le_of_left_le (h₀ y)) (min_le_of_right_le (h₁ y))⟩
  ineq s hs y := by
    --> ⊢ Ineq τ (lin (fam K).K (fam K).β₂ (seg γ s₀ s₁ α₀ α₁ s) y) (deriv (fun σ => lin (fam K).K (fam K).β (seg γ s₀ s₁ α₀ α₁ σ) y) s)
    have hp := sub_pos.2 h.1
    --> hp : 0 < s₁ - s₀
    have e s : segd γ s₀ s₁ α₀ α₁ s =
        fun i => -(s₁ - s₀)⁻¹ * α₀ i + (s₁ - s₀)⁻¹ * α₁ i + if i = 2 then γ * (2 * s - s₀ - s₁) else 0 := by
      ext; rw [segd]; /-> ⊢ ((α₁ x✝ - α₀ x✝) / (s₁ - s₀) + if x✝ = 2 then γ * (2 * s - s₀ - s₁) else 0) = -(s₁ - s₀)⁻¹ * α₀ x✝ + (s₁ - s₀)⁻¹ * α₁ x✝ + if x✝ = 2 then γ * (2 * s - s₀ - s₁) else 0 -/ ring
    have d c := (hasDerivAt_id' s).sub_const c
    --> d : ∀ (c : ℝ), HasDerivAt (fun x => x - c) 1 s
    have := (h₀.ineq hK hD y).convex (h₁.ineq hK hD y) hτ (frac_mem hs)
    --> this : Ineq τ ((1 - (s - s₀) / (s₁ - s₀)) * lin K b₂ α₀ y + (s - s₀) / (s₁ - s₀) * lin K b₂ α₁ y) ((1 - (s - s₀) / (s₁ - s₀)) * lin K b₀ (segd γ s₀ s₁ α₀ α₁ s₀) y + (s - s₀) / (s₁ - s₀) * lin K b₀ (segd γ s₀ s₁ α₀ α₁ s₁) y)
    unfold seg
    --> ⊢ Ineq τ (lin (fam K).K (fam K).β₂ (fun i => (1 - (s - s₀) / (s₁ - s₀)) * α₀ i + (s - s₀) / (s₁ - s₀) * α₁ i + if i = 2 then γ * ((s - s₀) * (s - s₁)) else 0) y) (deriv (fun σ => lin (fam K).K (fam K).β (fun i => (1 - (σ - s₀) / (s₁ - s₀)) * α₀ i + (σ - s₀) / (s₁ - s₀) * α₁ i + if i = 2 then γ * ((σ - s₀) * (σ - s₁)) else 0) y) s)
    simp only [fam, e, lin_comb hK] at this ⊢
    --> this : Ineq τ … ((1 - (s - s₀) / (s₁ - s₀)) * (-(s₁ - s₀)⁻¹ * lin K b₀ α₀ y + (s₁ - s₀)⁻¹ * lin K b₀ α₁ y + γ * (2 * s₀ - s₀ - s₁) * b₀ 2 y) + (s - s₀) / (s₁ - s₀) * (-(s₁ - s₀)⁻¹ * lin K b₀ α₀ y + (s₁ - s₀)⁻¹ * lin K b₀ α₁ y + γ * (2 * s₁ - s₀ - s₁) * b₀ 2 y))
    --> ⊢ Ineq τ ((1 - (s - s₀) / (s₁ - s₀)) * lin K b₂ α₀ y + (s - s₀) / (s₁ - s₀) * lin K b₂ α₁ y + γ * ((s - s₀) * (s - s₁)) * b₂ 2 y) (deriv (fun σ => (1 - (σ - s₀) / (s₁ - s₀)) * lin K b₀ α₀ y + (σ - s₀) / (s₁ - s₀) * lin K b₀ α₁ y + γ * ((σ - s₀) * (σ - s₁)) * b₀ 2 y) s)
    convert this using 1
    --> ⊢ … + γ * ((s - s₀) * (s - s₁)) * b₂ 2 y = (1 - (s - s₀) / (s₁ - s₀)) * lin K b₂ α₀ y + (s - s₀) / (s₁ - s₀) * lin K b₂ α₁ y
    · simp [b₂]
    --> ⊢ deriv … s = (1 - (s - s₀) / (s₁ - s₀)) * (-(s₁ - s₀)⁻¹ * lin K b₀ α₀ y + (s₁ - s₀)⁻¹ * lin K b₀ α₁ y + γ * (2 * s₀ - s₀ - s₁) * b₀ 2 y) + (s - s₀) / (s₁ - s₀) * (-(s₁ - s₀)⁻¹ * lin K b₀ α₀ y + (s₁ - s₀)⁻¹ * lin K b₀ α₁ y + γ * (2 * s₁ - s₀ - s₁) * b₀ 2 y)
    refine ((((((d s₀).div_const _).const_sub 1).mul_const _).add (((d s₀).div_const _).mul_const _)).add
      ((((d s₀).mul (d s₁)).const_mul γ).mul_const _)).deriv.trans ?_
    --> ⊢ -(1 / (s₁ - s₀)) * lin K b₀ α₀ y + 1 / (s₁ - s₀) * lin K b₀ α₁ y + γ * (1 * (s - s₁) + (s - s₀) * 1) * b₀ 2 y = …
    field

/-! ## Large variances -/

def quart (a b c : ℝ) (i : ℕ) : ℝ :=
  if i = 0 then 4 * a else if i = 1 then 2 * b - 8 * a else if i = 2 then 4 * a - 2 * b + c else 0

def uv (g e s : ℝ) : ℕ → ℝ := quart (g - e / s ^ 3) (-(6 * g * s + 3 * e / s ^ 2)) (3 * g * s ^ 2 - 6 * e / s)

theorem lin_quart (hK : 3 ≤ K) (a b c y : ℝ) :
    lin K b₀ (quart a b c) y = a * y ^ 4 + b * y ^ 2 + c ∧ lin K b₂ (quart a b c) y = 12 * a * y ^ 2 + 2 * b := by
  obtain ⟨K, rfl⟩ := Nat.exists_eq_add_of_le' hK
  --> hK : 3 ≤ K + 3
  --> ⊢ lin (K + 3) b₀ (quart a b c) y = a * y ^ 4 + b * y ^ 2 + c ∧ lin (K + 3) b₂ (quart a b c) y = 12 * a * y ^ 2 + 2 * b
  have := rr_pos y
  --> this : 0 < rr y
  rw [show y ^ 4 = (y ^ 2) ^ 2 by ring, show y ^ 2 = 2 * (rr y - 1) by rw [rr]; /-> ⊢ y ^ 2 = 2 * (1 + 1 / 2 * y ^ 2 - 1) -/ ring]
  --> ⊢ lin (K + 3) b₀ (quart a b c) y = a * (2 * (rr y - 1)) ^ 2 + b * (2 * (rr y - 1)) + c ∧ lin (K + 3) b₂ (quart a b c) y = 12 * a * (2 * (rr y - 1)) + 2 * b
  constructor <;> simp [lin, sum_range_succ', quart, b₀, b₂] <;> field

theorem lin_uv (hK : 3 ≤ K) (e s y : ℝ) :
    lin K b₀ (uv g e s) y = g * wick4 s y - e * (s⁻¹ ^ 3 * y ^ 4 + s⁻¹ ^ 2 * (3 * y ^ 2) + s⁻¹ * 6) := by
  rw [uv, (lin_quart hK ..).1, wick4]; /-> ⊢ (g - e / s ^ 3) * y ^ 4 + -(6 * g * s + 3 * e / s ^ 2) * y ^ 2 + (3 * g * s ^ 2 - 6 * e / s) = g * (y ^ 4 - 6 * s * y ^ 2 + 3 * s ^ 2) - … -/ ring

theorem uv_subsol (hK : 3 ≤ K) (h₀ : 1 / 10 ≤ g) (h₁ : g ≤ 3) (hs₀ : 1 ≤ s₀) (s₁ : ℝ) :
    (fam K).Subsol (uv g 1e-10) (fun s => 1e-13 / s ^ 4) s₀ s₁ where
  smooth s hs i := by
    --> ⊢ C1 (fun x => uv g 1e-10 x i) s
    have : 0 < s := by linarith [hs.1]
    unfold uv quart; /-> ⊢ C1 (fun x => if i = 0 then 4 * (g - 1e-10 / x ^ 3) else if i = 1 then 2 * -(6 * g * x + 3 * 1e-10 / x ^ 2) - 8 * (g - 1e-10 / x ^ 3) else if i = 2 then 4 * (g - 1e-10 / x ^ 3) - 2 * -(6 * g * x + 3 * 1e-10 / x ^ 2) + (3 * g * x ^ 2 - 6 * 1e-10 / x) else 0) s -/ split_ifs <;> fun_prop (disch := positivity)
  bdd := by
    --> ⊢ ∃ B, ∀ σ ∈ Set.Icc s₀ s₁, ∀ (y : ℝ), B ≤ lin (fam K).K (fam K).β (uv g 1e-10 σ) y
    refine ⟨-(45 * s₁ ^ 2) - 1, fun s hs y => ?_⟩
    --> s : ℝ;  hs : s ∈ Set.Icc s₀ s₁;  y : ℝ
    --> ⊢ -(45 * s₁ ^ 2) - 1 ≤ lin (fam K).K (fam K).β (uv g 1e-10 s) y
    have h : 0 < s := by linarith [hs.1]
    have := inv_le_one_of_one_le₀ (hs₀.trans hs.1)
    --> this : s⁻¹ ≤ 1
    simp only [fam, lin_uv hK, wick4]
    --> ⊢ -(45 * s₁ ^ 2) - 1 ≤ g * (y ^ 4 - 6 * s * y ^ 2 + 3 * s ^ 2) - 1e-10 * (s⁻¹ ^ 3 * y ^ 4 + s⁻¹ ^ 2 * (3 * y ^ 2) + s⁻¹ * 6)
    grw [this, ← hs.2]
    --> ⊢ -(45 * s ^ 2) - 1 ≤ … - 1e-10 * (1 ^ 3 * y ^ 4 + 1 ^ 2 * (3 * y ^ 2) + 1 * 6)
    linarith [mul_nonneg (by linarith : 0 ≤ g) (sq_nonneg (y ^ 2 - 6 * s)), sq_nonneg (y ^ 2 - 1), sq_nonneg (y ^ 2),
      mul_le_mul_of_nonneg_right h₀ (sq_nonneg (y ^ 2)), mul_le_mul_of_nonneg_right h₁ (sq_nonneg s)]
  ineq s hs y := by
    --> ⊢ Ineq (1e-13 / s ^ 4) (lin (fam K).K (fam K).β₂ (uv g 1e-10 s) y) (deriv (fun σ => lin (fam K).K (fam K).β (uv g 1e-10 σ) y) s)
    have h := hs₀.trans hs.1
    --> h : 1 ≤ s
    have hp : 0 < s := by linarith
    have d := hasDerivAt_inv hp.ne'
    --> d : HasDerivAt (fun y => y⁻¹) (-(s ^ 2)⁻¹) s
    have e : HasDerivAt (fun s => g * wick4 s y - 1e-10 * (s⁻¹ ^ 3 * y ^ 4 + s⁻¹ ^ 2 * (3 * y ^ 2) + s⁻¹ * 6)) _ s :=
      ((((((hasDerivAt_id' s).const_mul 6).mul_const _).const_sub _).add ((hasDerivAt_pow 2 s).const_mul 3)).const_mul
        g).sub (((((d.fun_pow 3).mul_const _).add ((d.fun_pow 2).mul_const _)).add (d.mul_const _)).const_mul _)
    --> e : HasDerivAt (fun s => g * wick4 s y - 1e-10 * (s⁻¹ ^ 3 * y ^ 4 + s⁻¹ ^ 2 * (3 * y ^ 2) + s⁻¹ * 6)) (g * (-(6 * 1 * y ^ 2) + 3 * (↑2 * s ^ (2 - 1))) - 1e-10 * (↑3 * s⁻¹ ^ (3 - 1) * -(s ^ 2)⁻¹ * y ^ 4 + ↑2 * s⁻¹ ^ (2 - 1) * -(s ^ 2)⁻¹ * (3 * y ^ 2) + -(s ^ 2)⁻¹ * 6)) s
    have ew : lin K b₂ (uv g 1e-10 s) y = 12 * (g - 1e-10 / s ^ 3) * y ^ 2 - (12 * g + 6 * (1e-10 / s ^ 3)) * s := by
      rw [uv, (lin_quart hK ..).2]; /-> ⊢ 12 * (g - 1e-10 / s ^ 3) * y ^ 2 + 2 * -(6 * g * s + 3 * 1e-10 / s ^ 2) = … -/ field
    simp only [fam, lin_uv hK]
    --> ⊢ Ineq (1e-13 / s ^ 4) (lin K b₂ (uv g 1e-10 s) y) (deriv (fun σ => g * wick4 σ y - 1e-10 * (σ⁻¹ ^ 3 * y ^ 4 + σ⁻¹ ^ 2 * (3 * y ^ 2) + σ⁻¹ * 6)) s)
    generalize lin K b₂ _ y = w at ew
    --> w : ℝ;  ew : w = 12 * (g - 1e-10 / s ^ 3) * y ^ 2 - (12 * g + 6 * (1e-10 / s ^ 3)) * s
    --> ⊢ Ineq (1e-13 / s ^ 4) w …
    rw [(e.congr_deriv (g' := 3e-10 * (y ^ 4 + s ^ 2) / s ^ 4 - w / 2) (by push_cast [ew]; field)).deriv]
    --> ⊢ Ineq (1e-13 / s ^ 4) w (3e-10 * (y ^ 4 + s ^ 2) / s ^ 4 - w / 2)
    have e₀ : 0 ≤ 1e-10 / s ^ 3 := by positivity
    have e₁ : 1e-10 / s ^ 3 ≤ 1e-10 := div_le_self (by norm_num) (one_le_pow₀ h)
    generalize 1e-10 / s ^ 3 = ε at *
    --> ε : ℝ;  ew : w = 12 * (g - ε) * y ^ 2 - (12 * g + 6 * ε) * s;  e₀ : 0 ≤ ε;  e₁ : ε ≤ 1e-10
    have lo : -(37 * s) ≤ w := by rw [ew]; /-> ⊢ -(37 * s) ≤ 12 * (g - ε) * y ^ 2 - (12 * g + 6 * ε) * s -/ nlinarith only [h₀, h₁, hp, e₁, sq_nonneg y]
    have hi : w ≤ 37 * y ^ 2 := by rw [ew]; /-> ⊢ 12 * (g - ε) * y ^ 2 - (12 * g + 6 * ε) * s ≤ 37 * y ^ 2 -/ nlinarith only [h₀, h₁, hp, e₀, sq_nonneg y]
    have sq : w ^ 2 ≤ 3000 * (y ^ 4 + s ^ 2) := by
      rcases le_total 0 w with hw | hw
      --> hw : 0 ≤ w
      · linarith only [pow_le_pow_left₀ hw hi 2, sq_nonneg s, sq_nonneg (y ^ 2)]
      --> hw : w ≤ 0
      · linarith only [pow_le_pow_left₀ (neg_nonneg.2 hw) (neg_le.1 lo) 2, sq_nonneg s, sq_nonneg (y ^ 2)]
    have den : 1 / 2 ≤ 1 + 1e-13 / s ^ 4 * w := by
      rw [div_mul_eq_mul_div, ← sub_le_iff_le_add', le_div_iff₀ (by positivity)]
      --> ⊢ (1 / 2 - 1) * s ^ 4 ≤ 1e-13 * w
      linarith only [lo, le_self_pow₀ h four_ne_zero, hp]
    refine ⟨den.trans' (by norm_num), ?_⟩
    --> ⊢ 0 ≤ 2 * (3e-10 * (y ^ 4 + s ^ 2) / s ^ 4 - w / 2) + w / (1 + 1e-13 / s ^ 4 * w)
    have hd : 1 + 1e-13 / s ^ 4 * w ≠ 0 := by positivity
    rw [show w / (1 + 1e-13 / s ^ 4 * w) = w - 1e-13 / s ^ 4 * w ^ 2 / (1 + 1e-13 / s ^ 4 * w) by
      rw [sub_div' hd]; congr 1; /-> ⊢ w = w * (1 + 1e-13 / s ^ 4 * w) - 1e-13 / s ^ 4 * w ^ 2 -/ ring]
    --> ⊢ 0 ≤ 2 * (3e-10 * (y ^ 4 + s ^ 2) / s ^ 4 - w / 2) + (w - 1e-13 / s ^ 4 * w ^ 2 / (1 + 1e-13 / s ^ 4 * w))
    grw [← den, sq]
    --> ⊢ 0 ≤ 2 * (3e-10 * (y ^ 4 + s ^ 2) / s ^ 4 - w / 2) + (w - 1e-13 / s ^ 4 * (3000 * (y ^ 4 + s ^ 2)) / (1 / 2))
    apply le_of_eq; /-> ⊢ 0 = 2 * (3e-10 * (y ^ 4 + s ^ 2) / s ^ 4 - w / 2) + (w - 1e-13 / s ^ 4 * (3000 * (y ^ 4 + s ^ 2)) / (1 / 2)) -/ ring

theorem uv_le (hK : 3 ≤ K) (hs : 0 ≤ s) (y : ℝ) : lin K b₀ (uv g 1e-10 s) y ≤ g * wick4 s y := by
  rw [lin_uv hK]; /-> ⊢ g * wick4 s y - 1e-10 * (s⁻¹ ^ 3 * y ^ 4 + s⁻¹ ^ 2 * (3 * y ^ 2) + s⁻¹ * 6) ≤ g * wick4 s y -/ exact sub_le_self _ (by positivity)

end
end Phi.LPA
end

section -- Phi.Num.Prelude
-- BEGIN TRANSLATION

-- Left out here: the definitions of erf, boys and psd.

-- END TRANSLATION
end

section -- Phi.LPA.Main
/-! # The a priori bound (owner: helper3) -/

namespace Phi.LPA
open Filter Numerics

theorem g_ge (h : FactsLPA) : 9 / 20 ≤ lpa_g := by
  have := h.g
  --> this : 9 * lpa_gden ≤ 20 * lpa_gnum ∧ lpa_gnum < 3 * lpa_gden
  rw [lpa_g, div_le_div_iff₀ (by norm_num) (by norm_cast; /-> ⊢ 0 < lpa_gden -/ omega)]
  --> ⊢ 9 * ↑lpa_gden ≤ ↑lpa_gnum * 20
  norm_cast; /-> ⊢ 9 * lpa_gden ≤ lpa_gnum * 20 -/ omega

theorem g_le (h : FactsLPA) : lpa_g ≤ 3 :=
  div_le_of_le_mul₀ (by positivity) (by norm_num) (mod_cast h.g.2.le)

theorem kappa_nonneg : 0 ≤ lpa_kappa := by unfold lpa_kappa; /-> ⊢ 0 ≤ ↑(lpa_knum 1) / 10000000 -/ positivity

theorem kappa0_nonneg : 0 ≤ lpa_kappa0 := by unfold lpa_kappa0; /-> ⊢ 0 ≤ ↑(lpa_knum 0) / 10000000 -/ positivity

theorem gs_mem (h : FactsLPA) (c : ℕ) : 9 / 20 ≤ lpa_gs c ∧ lpa_gs c ≤ 3 := by
  unfold lpa_gs; split_ifs
  --> h✝ : c = 0  ⊢ 9 / 20 ≤ 9 / 20 ∧ 9 / 20 ≤ 3
  exacts [by norm_num, ⟨g_ge h, g_le h⟩]

theorem num_subsol (h : FactsLPA) {c : ℕ} (hc : c < 2) {k : ℕ} (hk : k < lpa_N) :
    (fam lpa_K).Subsol (seg (3 * lpa_gs c) (lpa_s k) (lpa_s (k + 1)) (lpa_p c k) (lpa_p c (k + 1))) (fun _ => lpa_tau c k)
      (lpa_s k) (lpa_s (k + 1)) :=
  seg_subsol h.sizes.1 h.sizes.2.1 (by linarith [(gs_mem h c).1]) (Real.exp_nonneg _)
    (h.pos c hc k hk) (h.bern c hc k hk 0 two_pos) (h.bern c hc k hk 1 one_lt_two)

/-- The bound for any Gaussian field whose water levels are below those of the data. -/
theorem num_bound (h : FactsLPA) {c : ℕ} (hc : c < 2) {ι κ : Type} [Fintype ι] [Fintype κ] (M : Modes ι κ) {δ : ℝ} (hδ : |δ| ≤ 1e-6)
    (h₁ : ∀ k < lpa_N, M.Level δ (lpa_s k) fun _ => lpa_tau c k) (h₂ : M.Level δ 20 fun s => 1e-13 / s ^ 4)
    (hs : 20 ≤ δ + M.s 0) : M.Z 0 (fun y => lpa_gs c * wick4 (δ + M.s 0) y) ≤
      Real.exp ((lpa_knum c / 10000000) * (M.a * Fintype.card ι)) * ∫ z : κ → ℝ, gw z := by
  obtain ⟨hK, -, hN⟩ := h.sizes
  --> hK : 3 ≤ lpa_K;  hN : 0 < lpa_N
  obtain ⟨s₀, s₁, sN⟩ := h.ends
  --> s₀ : lpa_s 0 ≤ -1e-6;  s₁ : 1e-6 ≤ lpa_s 1;  sN : lpa_s lpa_N = 20
  have hg := (gs_mem h c).1
  --> hg : 9 / 20 ≤ lpa_gs c
  replace hδ := Set.Icc_subset_Icc s₀ s₁ (abs_le.1 hδ)
  --> hδ : δ ∈ Set.Icc (lpa_s 0) (lpa_s 1)
  have key k (h₀ : 1 ≤ k) (hk : k ≤ lpa_N) : δ ≤ lpa_s k ∧ M.Good (fam lpa_K) δ (lpa_knum c / 10000000) (lpa_s k) (lpa_p c k) := by
    induction k, h₀ using Nat.le_induction with
    | base =>
      --> hk : 1 ≤ lpa_N  ⊢ δ ≤ lpa_s 1 ∧ M.Good (fam lpa_K) δ (↑(lpa_knum c) / 10000000) (lpa_s 1) (lpa_p c 1)
      have e k (hk : k < 2) := (h.base c hc k hk).trans_eq (c := lin lpa_K b₀ (lpa_p c k) 0) (by simp [lin, b₀, rr])
      --> e : ∀ k < 2, 3 * lpa_gs c * (lpa_s 1 - lpa_s 0) ^ 2 - ↑(lpa_knum c) / 10000000 ≤ lin lpa_K b₀ (lpa_p c k) 0
      have := (Modes.Good.base (k := (lpa_knum c / 10000000)) (num_subsol h hc hN) (h₁ 0 hN) hδ <|
        (seg_ge hK (by linarith) hδ (e 0 two_pos) (e 1 one_lt_two)).trans' (by simp)).step
        (num_subsol h hc hN) (h₁ 0 hN) hδ le_rfl
      --> this : M.Good (fam lpa_K) δ (↑(lpa_knum c) / 10000000) (lpa_s (0 + 1)) (seg (3 * lpa_gs c) (lpa_s 0) (lpa_s (0 + 1)) (lpa_p c 0) (lpa_p c (0 + 1)) (lpa_s (0 + 1)))
      exact ⟨hδ.2, by rwa [seg_right (h.pos c hc 0 hN).1] at this⟩
    | succ k _ ih =>
      --> ih : k ≤ lpa_N → δ ≤ lpa_s k ∧ M.Good (fam lpa_K) δ (↑(lpa_knum c) / 10000000) (lpa_s k) (lpa_p c k)
      --> hk : k + 1 ≤ lpa_N
      --> ⊢ δ ≤ lpa_s (k + 1) ∧ M.Good (fam lpa_K) δ (↑(lpa_knum c) / 10000000) (lpa_s (k + 1)) (lpa_p c (k + 1))
      obtain ⟨a, b⟩ := ih (by omega)
      --> a : δ ≤ lpa_s k;  b : M.Good (fam lpa_K) δ (↑(lpa_knum c) / 10000000) (lpa_s k) (lpa_p c k)
      have lt := (h.pos c hc k hk).1
      --> lt : lpa_s k < lpa_s (k + 1)
      have := Modes.Good.step (k := (lpa_knum c / 10000000)) (num_subsol h hc hk) (h₁ k hk) ⟨le_rfl, lt.le⟩ a (by rwa [seg_left])
      --> this : M.Good (fam lpa_K) δ (↑(lpa_knum c) / 10000000) (lpa_s (k + 1)) (seg (3 * lpa_gs c) (lpa_s k) (lpa_s (k + 1)) (lpa_p c k) (lpa_p c (k + 1)) (lpa_s (k + 1)))
      exact ⟨a.trans lt.le, by rwa [seg_right lt] at this⟩
  obtain ⟨a, b⟩ := key _ hN le_rfl
  --> a : δ ≤ lpa_s lpa_N
  --> b : M.Good (fam lpa_K) δ (↑(lpa_knum c) / 10000000) (lpa_s lpa_N) (lpa_p c lpa_N)
  rw [show lpa_p c lpa_N = uv (lpa_gs c) 1e-10 (lpa_s lpa_N) from funext fun _ => if_pos rfl] at b
  --> b : M.Good (fam lpa_K) δ (↑(lpa_knum c) / 10000000) (lpa_s lpa_N) (uv (lpa_gs c) 1e-10 (lpa_s lpa_N))
  rw [sN] at a b
  --> a : δ ≤ 20;  b : M.Good (fam lpa_K) δ (↑(lpa_knum c) / 10000000) 20 (uv (lpa_gs c) 1e-10 20)
  have sub := uv_subsol (s₀ := 20) hK (by linarith) (gs_mem h c).2 (by norm_num) (δ + M.s 0)
  --> sub : (fam lpa_K).Subsol (uv (lpa_gs c) 1e-10) (fun s => 1e-13 / s ^ 4) 20 (δ + M.s 0)
  obtain ⟨B, hB⟩ := sub.bdd
  --> B : ℝ
  --> hB : ∀ σ ∈ Set.Icc 20 (δ + M.s 0), ∀ (y : ℝ), B ≤ lin (fam lpa_K).K (fam lpa_K).β (uv (lpa_gs c) 1e-10 σ) y
  exact (b.step sub h₂ ⟨le_rfl, hs⟩ a).final (hB _ ⟨hs, le_rfl⟩) (uv_le hK (by linarith))

theorem crudeBound₀ (h : FactsLPA) : CrudeBound (9 / 20) lpa_kappa0 := by
  obtain ⟨m, hm⟩ := exists_nat_ge (3000 : ℝ)
  --> m : ℕ;  hm : 3000 ≤ ↑m
  filter_upwards [eventually_ge_atTop (10 ^ 11), eventually_ge_atTop (2 ^ m)] with n h₁ h₂ N M _ _ hN hM C hC
  --> n : ℕ;  h₁ : 10 ^ 11 ≤ n;  h₂ : 2 ^ m ≤ n;  N M : ℕ;  hN : 56 * n ≤ N;  hM : 56 * n ≤ M;  C : ℝ
  --> hC : |C - torusVar n N M| ≤ 1 / 10 ^ 6
  --> ⊢ partZ n N M (9 / 20) C ≤ Real.exp (lpa_kappa0 * (↑N * ↑M / ↑n ^ 2)) * partZ n N M 0 0
  have : NeZero n := ⟨by omega⟩
  obtain ⟨δ, rfl⟩ : ∃ δ, C = δ + (torus n N M).s 0 := ⟨_, (sub_add_cancel ..).symm⟩
  --> ⊢ partZ n N M (9 / 20) (δ + (torus n N M).s 0) ≤ Real.exp (lpa_kappa0 * (↑N * ↑M / ↑n ^ 2)) * partZ n N M 0 0
  rw [torus_s_zero, add_sub_cancel_right] at hC
  --> hC : |δ| ≤ 1 / 10 ^ 6
  replace hC : |δ| ≤ 1e-6 := by linarith
  have hδ := abs_le.1 hC
  --> hδ : -1e-6 ≤ δ ∧ δ ≤ 1e-6
  exact partZ_le (num_bound h two_pos _ hC (fun k hk => level_const h₁ hN hM hδ.2 (h.level k hk))
    (fun t ht h => level_uv hN hM hδ.2 t ht (h.trans' (by norm_num))) (by rw [torus_s_zero]; /-> ⊢ 20 ≤ δ + torusVar n N M -/ linarith [torusVar_ge (N := N) (M := M) h₂, hδ.1]))

end Phi.LPA
end

section -- Phi.Defs.Fock
/-! # Fock space as polynomials: shared definitions (owner: lead)

Bargmann picture: `a†ᵢ` is multiplication by `X i`, `aᵢ` is `pderiv i`, the vacuum is `1`. -/

namespace Phi
noncomputable section
open Filter MvPolynomial

abbrev Fock (σ : Type) := MvPolynomial σ ℝ

variable {σ : Type}

/-- Factorial of a multi-index. -/
def mfact (m : σ →₀ ℕ) : ℝ := m.prod fun _ k => (k.factorial : ℝ)

/-- The Fock (Fischer) inner product. -/
def ip (p q : Fock σ) : ℝ := ∑ m ∈ p.support, mfact m * p.coeff m * q.coeff m

def nrm (p : Fock σ) : ℝ := Real.sqrt (ip p p)

/-- `z ^ (number operator)`. -/
def scale (z : ℝ) : Fock σ →ₐ[ℝ] Fock σ := aeval fun i => z • X i

/-- Second quantisation `∑ hᵢⱼ a†ᵢ aⱼ`. -/
def dGamma [Fintype σ] (h : Matrix σ σ ℝ) (p : Fock σ) : Fock σ := ∑ i, ∑ j, h i j • (X i * pderiv j p)

/-- The partial derivative with multi-index `k`. -/
def mderiv (k : σ →₀ ℕ) (p : Fock σ) : Fock σ :=
  ∑ m ∈ p.support, monomial (m - k) ((k.prod fun i e => ((m i).descFactorial e : ℝ)) * p.coeff m)

/-- The Wiener product `:v(a + a†): p`, i.e. the pointwise product in the Gaussian picture.  It is bilinear, with
`wmul 1 p = p` and `wmul (X i * v) p = X i * wmul v p + wmul v (pderiv i p)`. -/
def wmul (v p : Fock σ) : Fock σ := ∑ᶠ k : σ →₀ ℕ, (mfact k)⁻¹ • (mderiv k v * mderiv k p)

/-- The quadratic form of the translation invariant one-body operator with symbol `h`. -/
def qform (N : ℕ) [NeZero N] (h : ZMod N → ℝ) (p : Fock (ZMod N)) : ℝ := ip p (dGamma (circ N h) p)

/-- `φ x = ∑ i, J (x - i) * ξ i` has the covariance of the free time-zero field. -/
def IsCovRoot (n N : ℕ) [NeZero N] (J : ZMod N → ℝ) : Prop :=
  ∀ x y, ∑ i, J (x - i) * J (y - i) = circ N (fun k => 1 / (2 * Real.sinh (eps n N k))) x y

/-- `∫ :φ⁴: dx` applied to the vacuum. -/
def vpoly (n N : ℕ) [NeZero N] (J : ZMod N → ℝ) : Fock (ZMod N) :=
  (1 / (n : ℝ)) • ∑ x : ZMod N, (∑ i, J (x - i) • X i) ^ 4

/-- `(H₀ + g V - E) ψ`. -/
def resid (n N : ℕ) [NeZero N] (J : ZMod N → ℝ) (E : ℝ) (ψ : Fock (ZMod N)) : Fock (ZMod N) :=
  dGamma (circ N (omg n N)) ψ + (9 / 20 : ℝ) • wmul (vpoly n N J) ψ - E • ψ

/-- A choice of `J` for every lattice spacing, on the ring of length `L`. -/
abbrev RootSeq (L : ℕ) := (n : ℕ+) → ZMod (L * n) → ℝ

/-- A vector for every lattice spacing, on the ring of length `L`. -/
abbrev VecSeq (L : ℕ) := (n : ℕ+) → Fock (ZMod (L * n))

/-- The qualitative properties of a sequence of trial states. -/
structure Regular (L : ℕ) [NeZero L] (ψ : VecSeq L) : Prop where
  even : ∀ n, scale (-1) (ψ n) = ψ n
  bounded : ∀ z : ℝ, ∃ B : ℝ, ∀ᶠ n : ℕ+ in atTop,
    nrm (scale z (ψ n)) ≤ B ∧ qform (L * n) (fun k => 1 + ksq n (L * n) k) (scale z (ψ n)) ≤ B

/-! ## Statements proved in `Phi.Fk` and `Phi.Te` -/

/-- The constant of the `N_τ` estimate for cubic polynomials. -/
def ntau (z : ℝ) : ℝ := Real.sqrt ((z ^ 2 + 3) / (z ^ 2 - 1)) ^ 3

/-- Weighted `N_τ` estimate. -/
def NTauStmt : Prop :=
  ∀ (N : ℕ) [NeZero N] (h : ZMod N → ℝ) (v : Fock (ZMod N)) (δ z : ℝ), (∀ k, 0 ≤ h k) → v.IsHomogeneous 4 →
    0 ≤ δ → 1 < z → (∀ Φ, ip Φ v ^ 2 ≤ δ ^ 2 * qform N h Φ) → ∀ Φ ψ,
      |ip Φ (wmul v ψ)| ≤ δ * ntau z *
        (Real.sqrt (qform N h Φ) * nrm (scale z ψ) + nrm Φ * Real.sqrt (qform N h (scale z ψ)))

/-- The variational principle. -/
def RitzStmt : Prop :=
  ∀ (L : ℕ) [NeZero L] (J : RootSeq L) (ψ : VecSeq L) (E δ : ℝ), 0 < δ → Regular L ψ →
    (∀ᶠ n : ℕ+ in atTop, IsCovRoot n (L * n) (J n)) →
    (∀ᶠ n : ℕ+ in atTop, ip (ψ n) (resid n (L * n) (J n) E (ψ n)) ≤ -δ) →
    ∀ᶠ n : ℕ+ in atTop, ¬ GroundGE n (L * n) (9 / 20) E

/-- The weighted Temple inequality. -/
def TempleStmt : Prop :=
  ∀ (L : ℕ) [NeZero L] (J : RootSeq L) (ψ : VecSeq L) (E E' c μ δ : ℝ), 0 < δ → 0 ≤ μ → μ < c → c < 1 →
    E - (1 - c) * E' ≤ 2 * μ → Regular L ψ →
    (∀ᶠ n : ℕ+ in atTop, IsCovRoot n (L * n) (J n)) →
    (∀ᶠ n : ℕ+ in atTop, GroundGE n (L * n) (9 / 20 / (1 - c)) E') →
    (∀ᶠ n : ℕ+ in atTop, ∀ Φ : Fock (ZMod (L * n)), scale (-1) Φ = Φ → Φ.coeff 0 = 0 →
      δ ≤ ip (ψ n) (resid n (L * n) (J n) E (ψ n)) + 2 * ip Φ (resid n (L * n) (J n) E (ψ n))
        + c * qform (L * n) (omg n (L * n)) Φ - 2 * μ * ip Φ Φ) →
    ∀ᶠ n : ℕ+ in atTop, GroundGE n (L * n) (9 / 20) E

end
end Phi
end

section -- Phi.Fk.Ip
/-! # The Fock inner product, linear forms, `scale`, `dGamma` (owner: helper5)

`open Phi.Fk` activates the scoped simp lemmas.  `open scoped Phi.Fk.Hilbert` makes `Fock σ` an inner product space,
with `inner ℝ p q = ip p q` and `‖p‖ = nrm p` by `rfl`. -/

namespace Phi.Fk
noncomputable section
open MvPolynomial Matrix

variable {σ τ : Type} {ι : Type*}

/-- Induction on polynomials, with creation operators on the left. -/
@[elab_as_elim] theorem induct {P : Fock σ → Prop} (p : Fock σ) (C : ∀ a, P (C a))
    (add : ∀ p q, P p → P q → P (p + q)) (X_mul : ∀ i p, P p → P (X i * p)) : P p :=
  MvPolynomial.induction_on p C add fun p i h => mul_comm (X i) p ▸ X_mul i p h

@[elab_as_elim] theorem induct_supported {s : Set σ} {P : ∀ p : Fock σ, p ∈ supported ℝ s → Prop}
    (C : ∀ a, P (C a) (algebraMap_mem _ a)) (add : ∀ p q hp hq, P p hp → P q hq → P (p + q) (add_mem hp hq))
    (X_mul : ∀ i hi p hp, P p hp → P (X i * p) (mul_mem (X_mem_supported.2 hi) hp)) {p : Fock σ}
    (hp : p ∈ supported ℝ s) : P p hp := by
  suffices ∃ h, P p h from this.2
  rw [supported_eq_range_rename] at hp
  --> hp : p ∈ (rename Subtype.val).range
  obtain ⟨q, rfl⟩ := hp
  --> q : MvPolynomial { x // x ∈ s } ℝ
  --> ⊢ ∃ (h : (rename Subtype.val).toRingHom q ∈ supported ℝ s), P ((rename Subtype.val).toRingHom q) h
  induction q using induct with
  --> a : ℝ
  --> ⊢ ∃ (h : (rename Subtype.val).toRingHom (MvPolynomial.C a) ∈ supported ℝ s), P ((rename Subtype.val).toRingHom (MvPolynomial.C a)) h
  | C a => simpa using ⟨algebraMap_mem _ a, C a⟩
  --> p q : Fock { x // x ∈ s }
  --> hp : ∃ (h : (rename Subtype.val).toRingHom p ∈ supported ℝ s), P ((rename Subtype.val).toRingHom p) h
  --> hq : ∃ (h : (rename Subtype.val).toRingHom q ∈ supported ℝ s), P ((rename Subtype.val).toRingHom q) h
  --> ⊢ ∃ (h : (rename Subtype.val).toRingHom (p + q) ∈ supported ℝ s), P ((rename Subtype.val).toRingHom (p + q)) h
  | add p q hp hq => simpa using ⟨add_mem hp.1 hq.1, add _ _ _ _ hp.2 hq.2⟩
  --> i : { x // x ∈ s };  p : Fock { x // x ∈ s }
  --> h : ∃ (h : (rename Subtype.val).toRingHom p ∈ supported ℝ s), P ((rename Subtype.val).toRingHom p) h
  --> ⊢ ∃ (h : (rename Subtype.val).toRingHom (X i * p) ∈ supported ℝ s), P ((rename Subtype.val).toRingHom (X i * p)) h
  | X_mul i p h => simpa using ⟨mul_mem (X_mem_supported.2 i.2) h.1, X_mul i i.2 _ _ h.2⟩

theorem pderiv_X_mul [DecidableEq σ] (i j : σ) (p : Fock σ) :
    pderiv i (X j * p) = X j * pderiv i p + if j = i then p else 0 := by
  simp [Pi.single_apply]

theorem pderiv_comm (i j : σ) (p : Fock σ) : pderiv i (pderiv j p) = pderiv j (pderiv i p) := by
  classical
  ext m
  obtain rfl | h := eq_or_ne i j
  · rfl
  · simp [coeff_pderiv, h, h.symm, add_right_comm m, mul_right_comm]

theorem pderiv_eq_zero {s : Set σ} {p : Fock σ} (hp : p ∈ supported ℝ s) {i : σ} (hi : i ∉ s) : pderiv i p = 0 :=
  pderiv_eq_zero_of_notMem_vars fun h => hi (mem_supported.1 hp h)

theorem pderiv_mem_supported {s : Set σ} {p : Fock σ} (hp : p ∈ supported ℝ s) (i : σ) :
    pderiv i p ∈ supported ℝ s := by
  classical
  induction hp using induct_supported with
  | C a => simp
  | add p q _ _ hp hq => simpa using add_mem hp hq
  | X_mul j hj p hp h =>
    rw [pderiv_X_mul]
    exact add_mem (mul_mem (X_mem_supported.2 hj) h) (by split_ifs <;> simp [hp])

theorem coeff_zero_mul (p q : Fock σ) : coeff 0 (p * q) = coeff 0 p * coeff 0 q := constantCoeff.map_mul p q

/-! ## The inner product -/

theorem mfact_pos (m : σ →₀ ℕ) : 0 < mfact m := Finset.prod_pos fun _ _ => by positivity

@[scoped simp] theorem mfact_zero : mfact (0 : σ →₀ ℕ) = 1 := by simp [mfact]

theorem mfact_eq_prod [Fintype σ] (m : σ →₀ ℕ) : mfact m = ∏ i, ((m i).factorial : ℝ) :=
  Finsupp.prod_fintype _ _ (by simp)

theorem mfact_add_single (m : σ →₀ ℕ) (i : σ) : mfact (m + Finsupp.single i 1) = mfact m * (m i + 1) := by
  unfold mfact
  --> ⊢ ((m + fun₀ | i => 1).prod fun x k => ↑k.factorial) = (m.prod fun x k => ↑k.factorial) * (↑(m i) + 1)
  rw [← Finsupp.mul_prod_erase' (m + _) i _ (by simp), ← Finsupp.mul_prod_erase' m i _ (by simp)]
  --> ⊢ (↑((m + fun₀ | i => 1) i).factorial * (Finsupp.erase i (m + fun₀ | i => 1)).prod fun x k => ↑k.factorial) = (↑(m i).factorial * (Finsupp.erase i m).prod fun x k => ↑k.factorial) * (↑(m i) + 1)
  simp [Nat.factorial_succ]
  --> ⊢ ((↑(m i) + 1) * ↑(m i).factorial * …) = (↑(m i).factorial * (Finsupp.erase i m).prod fun x k => ↑k.factorial) * (↑(m i) + 1)
  ring

theorem ip_eq_sum {p : Fock σ} {s : Finset (σ →₀ ℕ)} (h : p.support ⊆ s) (q : Fock σ) :
    ip p q = ∑ m ∈ s, mfact m * coeff m p * coeff m q :=
  Finset.sum_subset h (by simp +contextual)

theorem ip_comm (p q : Fock σ) : ip p q = ip q p := by
  classical
  rw [ip_eq_sum (Finset.subset_union_left (s₂ := q.support)), ip_eq_sum (Finset.subset_union_right (s₁ := p.support))]
  --> ⊢ ∑ m ∈ support p ∪ support q, mfact m * coeff m p * coeff m q = ∑ m ∈ support p ∪ support q, mfact m * coeff m q * coeff m p
  simp only [mul_right_comm]

theorem ip_add_right (p q r : Fock σ) : ip p (q + r) = ip p q + ip p r := by
  simp [ip, mul_add, Finset.sum_add_distrib]

theorem ip_smul_right (a : ℝ) (p q : Fock σ) : ip p (a • q) = a * ip p q := by
  simp [ip, Finset.mul_sum, mul_left_comm a]

theorem ip_add_left (p q r : Fock σ) : ip (p + q) r = ip p r + ip q r := by simp only [ip_comm _ r, ip_add_right]

theorem ip_smul_left (a : ℝ) (p q : Fock σ) : ip (a • p) q = a * ip p q := by simp only [ip_comm _ q, ip_smul_right]

/-- `ip` as a bilinear map. -/
def ipL : Fock σ →ₗ[ℝ] Fock σ →ₗ[ℝ] ℝ := LinearMap.mk₂ ℝ ip ip_add_left ip_smul_left ip_add_right ip_smul_right

@[scoped simp] theorem ipL_apply (p q : Fock σ) : ipL p q = ip p q := rfl

@[scoped simp] theorem ip_zero_left (p : Fock σ) : ip 0 p = 0 := ipL.map_zero₂ p
@[scoped simp] theorem ip_zero_right (p : Fock σ) : ip p 0 = 0 := (ipL p).map_zero
@[scoped simp] theorem ip_neg_left (p q : Fock σ) : ip (-p) q = -ip p q := ipL.map_neg₂ p q
@[scoped simp] theorem ip_neg_right (p q : Fock σ) : ip p (-q) = -ip p q := (ipL p).map_neg q
theorem ip_sub_left (p q r : Fock σ) : ip (p - q) r = ip p r - ip q r := ipL.map_sub₂ p q r
theorem ip_sub_right (p q r : Fock σ) : ip p (q - r) = ip p q - ip p r := (ipL p).map_sub q r

theorem ip_sum_left (s : Finset ι) (f : ι → Fock σ) (q : Fock σ) : ip (∑ i ∈ s, f i) q = ∑ i ∈ s, ip (f i) q :=
  ipL.map_sum₂ s f q

theorem ip_sum_right (s : Finset ι) (p : Fock σ) (f : ι → Fock σ) : ip p (∑ i ∈ s, f i) = ∑ i ∈ s, ip p (f i) :=
  map_sum (ipL p) f s

theorem ip_C_mul_left (a : ℝ) (p q : Fock σ) : ip (C a * p) q = a * ip p q := by rw [C_mul', ip_smul_left]
theorem ip_C_mul_right (a : ℝ) (p q : Fock σ) : ip p (C a * q) = a * ip p q := by rw [C_mul', ip_smul_right]

attribute [scoped simp] ip_add_left ip_add_right ip_smul_left ip_smul_right ip_sub_left ip_sub_right
  ip_C_mul_left ip_C_mul_right

theorem ip_monomial_left (m : σ →₀ ℕ) (a : ℝ) (q : Fock σ) : ip (monomial m a) q = mfact m * a * coeff m q := by
  classical
  simp [ip_eq_sum support_monomial_subset]

@[scoped simp] theorem ip_C_left (a : ℝ) (q : Fock σ) : ip (C a) q = a * coeff 0 q := by
  simpa using ip_monomial_left 0 a q

@[scoped simp] theorem ip_C_right (a : ℝ) (q : Fock σ) : ip q (C a) = a * coeff 0 q := by rw [ip_comm, ip_C_left]
@[scoped simp] theorem ip_one_left (q : Fock σ) : ip 1 q = coeff 0 q := by simpa using ip_C_left 1 q
@[scoped simp] theorem ip_one_right (q : Fock σ) : ip q 1 = coeff 0 q := by rw [ip_comm, ip_one_left]

/-- Creation and annihilation are adjoint. -/
theorem ip_X_mul_left (i : σ) (p q : Fock σ) : ip (X i * p) q = ip p (pderiv i q) := by
  induction p using MvPolynomial.induction_on' with
  | monomial m a =>
    --> m : σ →₀ ℕ;  a : ℝ  ⊢ ip (X i * (monomial m) a) q = ip ((monomial m) a) ((pderiv i) q)
    rw [mul_comm, X, monomial_mul, ip_monomial_left, ip_monomial_left, coeff_pderiv, mfact_add_single]
    --> ⊢ mfact m * (↑(m i) + 1) * (a * 1) * coeff (m + fun₀ | i => 1) q = mfact m * a * (coeff (m + fun₀ | i => 1) q * (↑(m i) + 1))
    ring
  --> p r : MvPolynomial σ ℝ;  hp : ip (X i * p) q = ip p ((pderiv i) q)
  --> hr : ip (X i * r) q = ip r ((pderiv i) q)  ⊢ ip (X i * (p + r)) q = ip (p + r) ((pderiv i) q)
  | add p r hp hr => simp [mul_add, hp, hr]

theorem ip_X_mul_right (i : σ) (p q : Fock σ) : ip p (X i * q) = ip (pderiv i p) q := by
  rw [ip_comm, ip_X_mul_left, ip_comm]

theorem ip_X_left (i : σ) (q : Fock σ) : ip (X i) q = coeff 0 (pderiv i q) := by simpa using ip_X_mul_left i 1 q

theorem ip_X_X [DecidableEq σ] (i j : σ) : ip (X i) (X j) = if i = j then 1 else 0 := by
  simp [ip_X_left, Pi.single_apply, apply_ite (coeff 0), eq_comm]

theorem ip_X_pow (i : σ) (j k : ℕ) : ip (X i ^ j) (X i ^ k) = if j = k then (j.factorial : ℝ) else 0 := by
  classical
  simp [X_pow_eq_monomial, ip_monomial_left, mfact, (Finsupp.single_injective i).eq_iff, eq_comm]

theorem ip_self_eq_sum {p : Fock σ} {s : Finset (σ →₀ ℕ)} (h : p.support ⊆ s) :
    ip p p = ∑ m ∈ s, mfact m * coeff m p ^ 2 := by
  simp only [ip_eq_sum h, sq, mul_assoc]

theorem ip_self_mono {p q : Fock σ} (h : ∀ m, |coeff m p| ≤ |coeff m q|) : ip p p ≤ ip q q := by
  classical
  rw [ip_self_eq_sum (Finset.subset_union_left (s₂ := q.support)),
    ip_self_eq_sum (Finset.subset_union_right (s₁ := p.support))]
  --> ⊢ ∑ m ∈ support p ∪ support q, mfact m * coeff m p ^ 2 ≤ ∑ m ∈ support p ∪ support q, mfact m * coeff m q ^ 2
  exact Finset.sum_le_sum fun m _ => mul_le_mul_of_nonneg_left (sq_le_sq.2 (h m)) (mfact_pos m).le

theorem ip_self_nonneg (p : Fock σ) : 0 ≤ ip p p := by simpa using ip_self_mono (p := 0) (q := p) (by simp)

theorem ip_self_pos {p : Fock σ} (h : p ≠ 0) : 0 < ip p p := by
  rw [ip_self_eq_sum subset_rfl]
  --> ⊢ 0 < ∑ m ∈ support p, mfact m * coeff m p ^ 2
  exact Finset.sum_pos (fun m hm => mul_pos (mfact_pos m) (sq_pos_iff.2 (mem_support_iff.1 hm))) (support_nonempty.2 h)

@[instance_reducible] def ipCore (σ : Type) : InnerProductSpace.Core ℝ (Fock σ) where
  inner := ip
  conj_inner_symm p q := ip_comm q p
  re_inner_nonneg := ip_self_nonneg
  add_left := ip_add_left
  smul_left p q a := ip_smul_left a p q
  definite _ h := by_contra fun h' => (ip_self_pos h').ne' h

namespace Hilbert

scoped instance instNormed : NormedAddCommGroup (Fock σ) := (ipCore σ).toNormedAddCommGroup
scoped instance instInner : InnerProductSpace ℝ (Fock σ) := InnerProductSpace.ofCore (ipCore σ).toCore

end Hilbert

section
open scoped Hilbert

theorem inner_eq_ip (p q : Fock σ) : inner ℝ p q = ip p q := rfl
theorem norm_eq_nrm (p : Fock σ) : ‖p‖ = nrm p := rfl

theorem nrm_nonneg (p : Fock σ) : 0 ≤ nrm p := Real.sqrt_nonneg _
theorem nrm_sq (p : Fock σ) : nrm p ^ 2 = ip p p := Real.sq_sqrt (ip_self_nonneg p)
@[scoped simp] theorem nrm_zero : nrm (0 : Fock σ) = 0 := norm_zero (E := Fock σ)
@[scoped simp] theorem nrm_one : nrm (1 : Fock σ) = 1 := by simp [nrm]
@[scoped simp] theorem nrm_neg (p : Fock σ) : nrm (-p) = nrm p := norm_neg p
theorem nrm_eq_zero {p : Fock σ} : nrm p = 0 ↔ p = 0 := norm_eq_zero (a := p)
theorem nrm_smul (a : ℝ) (p : Fock σ) : nrm (a • p) = |a| * nrm p := norm_smul a p
theorem nrm_add_le (p q : Fock σ) : nrm (p + q) ≤ nrm p + nrm q := norm_add_le p q
theorem nrm_sub_le (p q : Fock σ) : nrm (p - q) ≤ nrm p + nrm q := norm_sub_le p q
theorem nrm_sub_rev (p q : Fock σ) : nrm (p - q) = nrm (q - p) := norm_sub_rev p q
theorem nrm_sub_le_add (p q r : Fock σ) : nrm (p - r) ≤ nrm (p - q) + nrm (q - r) := norm_sub_le_norm_sub_add_norm_sub p q r
theorem nrm_sum_le (s : Finset ι) (f : ι → Fock σ) : nrm (∑ i ∈ s, f i) ≤ ∑ i ∈ s, nrm (f i) := norm_sum_le s f
theorem abs_ip_le (p q : Fock σ) : |ip p q| ≤ nrm p * nrm q := abs_real_inner_le_norm p q
theorem ip_le (p q : Fock σ) : ip p q ≤ nrm p * nrm q := real_inner_le_norm p q
theorem ip_sq_le (p q : Fock σ) : ip p q ^ 2 ≤ ip p p * ip q q := (sq _).trans_le (real_inner_mul_inner_self_le p q)
theorem nrm_le_iff {p : Fock σ} {a : ℝ} (ha : 0 ≤ a) : nrm p ≤ a ↔ ip p p ≤ a ^ 2 := Real.sqrt_le_left ha

end

/-- Weighted Cauchy-Schwarz inequality for families. -/
theorem sum_ip_sq_le (s : Finset ι) (p q : ι → Fock σ) {d a b : ι → ℝ} (ha : ∀ i, 0 ≤ a i) (hb : ∀ i, 0 ≤ b i)
    (h : ∀ i, d i ^ 2 ≤ a i * b i) :
    (∑ i ∈ s, d i * ip (p i) (q i)) ^ 2 ≤ (∑ i ∈ s, a i * ip (p i) (p i)) * ∑ i ∈ s, b i * ip (q i) (q i) :=
  Finset.sum_sq_le_sum_mul_sum_of_sq_le_mul s (fun i _ => mul_nonneg (ha i) (ip_self_nonneg _))
    (fun i _ => mul_nonneg (hb i) (ip_self_nonneg _)) fun i _ => by
      --> ⊢ (d i * ip (p i) (q i)) ^ 2 ≤ a i * ip (p i) (p i) * (b i * ip (q i) (q i))
      rw [mul_pow, mul_mul_mul_comm]
      --> ⊢ d i ^ 2 * ip (p i) (q i) ^ 2 ≤ a i * b i * (ip (p i) (p i) * ip (q i) (q i))
      exact mul_le_mul (h i) (ip_sq_le _ _) (sq_nonneg _) (mul_nonneg (ha i) (hb i))

/-- The inner product factorises over disjoint sets of variables. -/
theorem ip_mul_mul {s t : Set σ} (h : Disjoint s t) {p p' q q' : Fock σ} (hp : p ∈ supported ℝ s)
    (hp' : p' ∈ supported ℝ s) (hq : q ∈ supported ℝ t) (hq' : q' ∈ supported ℝ t) :
    ip (p * q) (p' * q') = ip p p' * ip q q' := by
  induction hp using induct_supported generalizing p' with
  | C a =>
    --> a : ℝ  ⊢ ip (C a * q) (p' * q') = ip (C a) p' * ip q q'
    suffices ∀ r, ip q (p' * r) = coeff 0 p' * ip q r by simp [this, mul_assoc]
    induction hq using induct_supported with
    --> b : ℝ  ⊢ ∀ (r : Fock σ), ip (C b) (p' * r) = coeff 0 p' * ip (C b) r
    | C b => simp [coeff_zero_mul, mul_left_comm]
    --> r : Fock σ;  hp✝ : p ∈ supported ℝ t;  hq✝ : r ∈ supported ℝ t
    --> hp : ∀ (r : Fock σ), ip p (p' * r) = coeff 0 p' * ip p r
    --> hr : ∀ (r_1 : Fock σ), ip r (p' * r_1) = coeff 0 p' * ip r r_1
    --> ⊢ ∀ (r_1 : Fock σ), ip (p + r) (p' * r_1) = coeff 0 p' * ip (p + r) r_1
    | add p r _ _ hp hr => simp [hp, hr, mul_add]
    --> i : σ;  hi : i ∈ t;  hp✝ : p ∈ supported ℝ t
    --> hp : ∀ (r : Fock σ), ip p (p' * r) = coeff 0 p' * ip p r
    --> ⊢ ∀ (r : Fock σ), ip (X i * p) (p' * r) = coeff 0 p' * ip (X i * p) r
    | X_mul i hi p _ hp => simp [ip_X_mul_left, pderiv_eq_zero hp' (h.notMem_of_mem_right hi), hp]
  --> r : Fock σ;  hq✝ : r ∈ supported ℝ s
  --> hp : ∀ {p' : Fock σ}, p' ∈ supported ℝ s → ip (p * q) (p' * q') = ip p p' * ip q q'
  --> hr : ∀ {p' : Fock σ}, p' ∈ supported ℝ s → ip (r * q) (p' * q') = ip r p' * ip q q'
  --> ⊢ ip ((p + r) * q) (p' * q') = ip (p + r) p' * ip q q'
  | add p r _ _ hp hr => simp [add_mul, hp hp', hr hp']
  | X_mul i hi p _ hp =>
    --> i : σ;  hi : i ∈ s
    --> hp : ∀ {p' : Fock σ}, p' ∈ supported ℝ s → ip (p * q) (p' * q') = ip p p' * ip q q'
    --> ⊢ ip (X i * p * q) (p' * q') = ip (X i * p) p' * ip q q'
    rw [mul_assoc, ip_X_mul_left, ip_X_mul_left, pderiv_mul, pderiv_eq_zero hq' (h.notMem_of_mem_left hi), mul_zero,
      add_zero, hp (pderiv_mem_supported hp' i)]

theorem ip_rename {f : σ → τ} (hf : f.Injective) (p q : Fock σ) : ip (rename f p) (rename f q) = ip p q := by
  induction p using induct generalizing q with
  --> a : ℝ  ⊢ ip ((rename f) (C a)) ((rename f) q) = ip (C a) q
  | C a => simp [← constantCoeff_eq]
  --> r : Fock σ;  hp : ∀ (q : Fock σ), ip ((rename f) p) ((rename f) q) = ip p q
  --> hr : ∀ (q : Fock σ), ip ((rename f) r) ((rename f) q) = ip r q
  --> ⊢ ip ((rename f) (p + r)) ((rename f) q) = ip (p + r) q
  | add p r hp hr => simp [hp, hr]
  --> i : σ;  hp : ∀ (q : Fock σ), ip ((rename f) p) ((rename f) q) = ip p q
  --> ⊢ ip ((rename f) (X i * p)) ((rename f) q) = ip (X i * p) q
  | X_mul i p hp => simp [ip_X_mul_left, pderiv_rename hf, hp]

theorem nrm_rename {f : σ → τ} (hf : f.Injective) (p : Fock σ) : nrm (rename f p) = nrm p := by
  simp only [nrm, ip_rename hf]

/-! ## Diagonal operators and `scale` -/

/-- The operator that multiplies the monomial `m` by `f m`. -/
def diagOp (f : (σ →₀ ℕ) → ℝ) : Fock σ →ₗ[ℝ] Fock σ := (basisMonomials σ ℝ).constr ℝ fun m => monomial m (f m)

@[scoped simp] theorem diagOp_monomial (f : (σ →₀ ℕ) → ℝ) (m : σ →₀ ℕ) (a : ℝ) :
    diagOp f (monomial m a) = monomial m (f m * a) := by
  rw [show monomial m a = a • basisMonomials σ ℝ m by simp [smul_monomial], map_smul, diagOp, Module.Basis.constr_basis]
  --> ⊢ a • (monomial m) (f m) = (monomial m) (f m * a)
  simp [smul_monomial, mul_comm]

@[scoped simp] theorem coeff_diagOp (f : (σ →₀ ℕ) → ℝ) (m : σ →₀ ℕ) (p : Fock σ) :
    coeff m (diagOp f p) = f m * coeff m p := by
  classical
  induction p using MvPolynomial.induction_on' with
  --> k : σ →₀ ℕ;  a : ℝ  ⊢ coeff m ((diagOp f) ((monomial k) a)) = f m * coeff m ((monomial k) a)
  | monomial k a => simp +contextual
  --> p q : MvPolynomial σ ℝ;  hp : coeff m ((diagOp f) p) = f m * coeff m p
  --> hq : coeff m ((diagOp f) q) = f m * coeff m q  ⊢ coeff m ((diagOp f) (p + q)) = f m * coeff m (p + q)
  | add p q hp hq => simp [hp, hq, mul_add]

theorem diagOp_diagOp (f g : (σ →₀ ℕ) → ℝ) (p : Fock σ) : diagOp f (diagOp g p) = diagOp (fun m => f m * g m) p := by
  ext; /-> m✝ : σ →₀ ℕ  ⊢ coeff m✝ ((diagOp f) ((diagOp g) p)) = coeff m✝ ((diagOp fun m => f m * g m) p) -/ simp [mul_assoc]

@[scoped simp] theorem diagOp_const (a : ℝ) (p : Fock σ) : diagOp (fun _ => a) p = a • p := by ext; /-> m✝ : σ →₀ ℕ  ⊢ coeff m✝ ((diagOp fun x => a) p) = coeff m✝ (a • p) -/ simp

theorem ip_diagOp_left (f : (σ →₀ ℕ) → ℝ) (p q : Fock σ) : ip (diagOp f p) q = ip p (diagOp f q) := by
  rw [ip_eq_sum (s := p.support) (fun m => by simp)]
  --> ⊢ ∑ m ∈ support p, mfact m * coeff m ((diagOp f) p) * coeff m q = ip p ((diagOp f) q)
  exact Finset.sum_congr rfl fun m _ => by simp only [coeff_diagOp]; /-> m : σ →₀ ℕ;  x✝ : m ∈ support p  ⊢ mfact m * (f m * coeff m p) * coeff m q = mfact m * coeff m p * (f m * coeff m q) -/ ring

theorem ip_diagOp_mono {f g : (σ →₀ ℕ) → ℝ} {p : Fock σ} (h : ∀ m, coeff m p ≠ 0 → f m ≤ g m) :
    ip p (diagOp f p) ≤ ip p (diagOp g p) :=
  Finset.sum_le_sum fun m hm => by
    --> ⊢ mfact m * coeff m p * coeff m ((diagOp f) p) ≤ mfact m * coeff m p * coeff m ((diagOp g) p)
    have := mul_le_mul_of_nonneg_left (h m (mem_support_iff.1 hm)) (mul_nonneg (mfact_pos m).le (sq_nonneg (coeff m p)))
    --> this : mfact m * coeff m p ^ 2 * f m ≤ mfact m * coeff m p ^ 2 * g m
    simp only [coeff_diagOp]
    --> ⊢ mfact m * coeff m p * (f m * coeff m p) ≤ mfact m * coeff m p * (g m * coeff m p)
    linarith

@[scoped simp] theorem scale_X (z : ℝ) (i : σ) : scale z (X i) = z • X i := aeval_X _ _

theorem scale_C (z a : ℝ) : scale z (C a : Fock σ) = C a := aeval_C _ _

theorem scale_eq_diagOp (z : ℝ) (p : Fock σ) : scale z p = diagOp (fun m => z ^ m.degree) p := by
  induction p using MvPolynomial.induction_on' with
  | monomial m a =>
    --> m : σ →₀ ℕ;  a : ℝ
    --> ⊢ (scale z) ((monomial m) a) = (diagOp fun m => z ^ Finsupp.degree m) ((monomial m) a)
    rw [diagOp_monomial, scale, aeval_monomial, monomial_eq]
    --> ⊢ ((algebraMap ℝ (Fock σ)) a * m.prod fun i k => (z • X i) ^ k) = C (z ^ Finsupp.degree m * a) * m.prod fun n e => X n ^ e
    simp [Finsupp.prod, smul_eq_C_mul, mul_pow, Finset.prod_mul_distrib, Finset.prod_pow_eq_pow_sum, Finsupp.degree_apply]
    --> ⊢ C a * ((C z ^ ∑ i ∈ m.support, m i) * (monomial m) 1) = (C z ^ ∑ i ∈ m.support, m i) * C a * (monomial m) 1
    ring
  --> p q : MvPolynomial σ ℝ;  hp : (scale z) p = (diagOp fun m => z ^ Finsupp.degree m) p
  --> hq : (scale z) q = (diagOp fun m => z ^ Finsupp.degree m) q
  --> ⊢ (scale z) (p + q) = (diagOp fun m => z ^ Finsupp.degree m) (p + q)
  | add p q hp hq => simp [hp, hq]

theorem coeff_scale (z : ℝ) (m : σ →₀ ℕ) (p : Fock σ) : coeff m (scale z p) = z ^ m.degree * coeff m p := by
  simp [scale_eq_diagOp]

@[scoped simp] theorem scale_one (p : Fock σ) : scale 1 p = p := by simp [scale_eq_diagOp]

theorem scale_scale (z w : ℝ) (p : Fock σ) : scale z (scale w p) = scale (z * w) p := by
  simp [scale_eq_diagOp, diagOp_diagOp, mul_pow]

theorem ip_scale_left (z : ℝ) (p q : Fock σ) : ip (scale z p) q = ip p (scale z q) := by
  simp only [scale_eq_diagOp, ip_diagOp_left]

theorem pderiv_scale (z : ℝ) (i : σ) (p : Fock σ) : pderiv i (scale z p) = z • scale z (pderiv i p) := by
  ext m
  --> m : σ →₀ ℕ  ⊢ coeff m ((pderiv i) ((scale z) p)) = coeff m (z • (scale z) ((pderiv i) p))
  simp [coeff_scale, coeff_pderiv]
  --> ⊢ z ^ (Finsupp.degree m + 1) * coeff (m + fun₀ | i => 1) p * (↑(m i) + 1) = z * (z ^ Finsupp.degree m * (coeff (m + fun₀ | i => 1) p * (↑(m i) + 1)))
  ring

theorem rename_scale (f : σ → τ) (z : ℝ) (p : Fock σ) : rename f (scale z p) = scale z (rename f p) := by
  induction p using induct <;> simp_all

theorem scale_of_isHomogeneous {p : Fock σ} {k : ℕ} (h : p.IsHomogeneous k) (z : ℝ) : scale z p = z ^ k • p := by
  ext m
  --> m : σ →₀ ℕ  ⊢ coeff m ((scale z) p) = coeff m (z ^ k • p)
  by_cases hm : m.degree = k <;> simp [coeff_scale, hm, h.coeff_eq_zero]

theorem ip_scale_mono {z w : ℝ} (h : |z| ≤ |w|) (p : Fock σ) : ip (scale z p) (scale z p) ≤ ip (scale w p) (scale w p) :=
  ip_self_mono fun m => by simp only [coeff_scale, abs_mul, abs_pow]; /-> ⊢ |z| ^ Finsupp.degree m * |coeff m p| ≤ |w| ^ Finsupp.degree m * |coeff m p| -/ gcongr

theorem nrm_scale_mono {z w : ℝ} (h : |z| ≤ |w|) (p : Fock σ) : nrm (scale z p) ≤ nrm (scale w p) :=
  Real.sqrt_le_sqrt (ip_scale_mono h p)

theorem nrm_le_nrm_scale {z : ℝ} (h : 1 ≤ z) (p : Fock σ) : nrm p ≤ nrm (scale z p) := by
  simpa using nrm_scale_mono (abs_le_abs_of_nonneg zero_le_one h) p

theorem isHomogeneous_smul {p : Fock σ} {k : ℕ} (h : p.IsHomogeneous k) (a : ℝ) : IsHomogeneous (a • p) k :=
  (homogeneousSubmodule σ ℝ k).smul_mem a h

theorem ip_eq_zero_of_isHomogeneous {p q : Fock σ} {j k : ℕ} (hp : p.IsHomogeneous j) (hq : q.IsHomogeneous k)
    (h : j ≠ k) : ip p q = 0 :=
  Finset.sum_eq_zero fun m _ => by
    --> ⊢ mfact m * coeff m p * coeff m q = 0
    by_cases hm : m.degree = j <;> simp [hp.coeff_eq_zero, hq.coeff_eq_zero, hm, h]

/-! ## Linear forms -/

variable [Fintype σ]

/-- `a†(f)` is multiplication by `lin f`. -/
def lin : (σ → ℝ) →ₗ[ℝ] Fock σ := Fintype.linearCombination ℝ X

theorem lin_apply (f : σ → ℝ) : lin f = ∑ i, f i • X i := rfl

/-- `a(f)`. -/
def ann (f : σ → ℝ) : Derivation ℝ (Fock σ) (Fock σ) := ∑ i, f i • pderiv i

theorem ann_apply (f : σ → ℝ) (p : Fock σ) : ann f p = ∑ i, f i • pderiv i p :=
  (congrFun (map_sum Derivation.coeFnAddMonoidHom (fun i => f i • pderiv (R := ℝ) i) _) p).trans (Finset.sum_apply ..)

@[scoped simp] theorem ann_X (f : σ → ℝ) (i : σ) : ann f (X i) = C (f i) := by
  classical
  simp [ann_apply, Pi.single_apply, C_eq_smul_one]

@[scoped simp] theorem pderiv_lin (i : σ) (f : σ → ℝ) : pderiv i (lin f) = C (f i) := by
  classical
  simp [lin_apply, Pi.single_apply, C_eq_smul_one]

@[scoped simp] theorem ann_lin (f g : σ → ℝ) : ann f (lin g) = C (f ⬝ᵥ g) := by
  simp [ann_apply, dotProduct, smul_eq_C_mul]

@[scoped simp] theorem eval_lin (f g : σ → ℝ) : eval g (lin f) = f ⬝ᵥ g := by simp [lin_apply, dotProduct]

theorem isHomogeneous_lin (f : σ → ℝ) : IsHomogeneous (lin f) 1 :=
  IsHomogeneous.sum _ _ _ fun i _ => isHomogeneous_smul (isHomogeneous_X ℝ i) _

theorem isHomogeneous_lin_pow (f : σ → ℝ) (k : ℕ) : IsHomogeneous (lin f ^ k) k := by
  simpa using (isHomogeneous_lin f).pow k

theorem ip_lin_mul_left (f : σ → ℝ) (p q : Fock σ) : ip (lin f * p) q = ip p (ann f q) := by
  simp [lin_apply, ann_apply, Finset.sum_mul, ip_sum_left, ip_sum_right, ip_X_mul_left]

theorem ip_lin_mul_right (f : σ → ℝ) (p q : Fock σ) : ip p (lin f * q) = ip (ann f p) q := by
  rw [ip_comm, ip_lin_mul_left, ip_comm]

theorem ip_lin_pow (f g : σ → ℝ) (k : ℕ) : ip (lin f ^ k) (lin g ^ k) = k.factorial * (f ⬝ᵥ g) ^ k := by
  induction k with
  --> ⊢ ip (lin f ^ 0) (lin g ^ 0) = ↑(Nat.factorial 0) * (f ⬝ᵥ g) ^ 0
  | zero => simp
  | succ k ih =>
    --> ih : ip (lin f ^ k) (lin g ^ k) = ↑k.factorial * (f ⬝ᵥ g) ^ k
    --> ⊢ ip (lin f ^ (k + 1)) (lin g ^ (k + 1)) = ↑(k + 1).factorial * (f ⬝ᵥ g) ^ (k + 1)
    rw [pow_succ' (lin f), ip_lin_mul_left, Derivation.leibniz_pow, ← Nat.cast_smul_eq_nsmul ℝ]
    --> ⊢ ip (lin f ^ k) (↑(k + 1) • lin g ^ (k + 1 - 1) • (ann f) (lin g)) = ↑(k + 1).factorial * (f ⬝ᵥ g) ^ (k + 1)
    simp [mul_comm _ (C _), ih, Nat.factorial_succ]
    --> ⊢ (↑k + 1) * (f ⬝ᵥ g * (↑k.factorial * (f ⬝ᵥ g) ^ k)) = (↑k + 1) * ↑k.factorial * (f ⬝ᵥ g) ^ (k + 1)
    ring

theorem ip_lin (f g : σ → ℝ) : ip (lin f) (lin g) = f ⬝ᵥ g := by simpa using ip_lin_pow f g 1

theorem isHomogeneous_vpoly (n N : ℕ) [NeZero N] (J : ZMod N → ℝ) : IsHomogeneous (vpoly n N J) 4 :=
  isHomogeneous_smul (IsHomogeneous.sum _ _ _ fun _ _ => isHomogeneous_lin_pow _ 4) _

/-! ## `dGamma` -/

theorem dGamma_eq (h : Matrix σ σ ℝ) (p : Fock σ) : dGamma h p = ∑ i, X i * ann (h i) p := by
  simp [dGamma, ann_apply, Finset.mul_sum]

/-- `dGamma` as a bilinear map. -/
def dGammaL : Matrix σ σ ℝ →ₗ[ℝ] Fock σ →ₗ[ℝ] Fock σ :=
  LinearMap.mk₂ ℝ dGamma (by simp [dGamma, add_smul, Finset.sum_add_distrib]) (by simp [dGamma, mul_smul, Finset.smul_sum])
    (by simp [dGamma_eq, mul_add, Finset.sum_add_distrib]) (by simp [dGamma_eq, Finset.smul_sum])

section
variable (h h' : Matrix σ σ ℝ) (a : ℝ) (p q : Fock σ)

@[scoped simp] theorem dGamma_zero_left : dGamma 0 p = 0 := dGammaL.map_zero₂ p
@[scoped simp] theorem dGamma_zero : dGamma h 0 = 0 := (dGammaL h).map_zero
theorem dGamma_add_left : dGamma (h + h') p = dGamma h p + dGamma h' p := dGammaL.map_add₂ h h' p
theorem dGamma_sub_left : dGamma (h - h') p = dGamma h p - dGamma h' p := dGammaL.map_sub₂ h h' p
theorem dGamma_neg_left : dGamma (-h) p = -dGamma h p := dGammaL.map_neg₂ h p
theorem dGamma_smul_left : dGamma (a • h) p = a • dGamma h p := dGammaL.map_smul₂ a h p
@[scoped simp] theorem dGamma_add : dGamma h (p + q) = dGamma h p + dGamma h q := (dGammaL h).map_add p q
@[scoped simp] theorem dGamma_sub : dGamma h (p - q) = dGamma h p - dGamma h q := (dGammaL h).map_sub p q
@[scoped simp] theorem dGamma_neg : dGamma h (-p) = -dGamma h p := (dGammaL h).map_neg p
@[scoped simp] theorem dGamma_smul : dGamma h (a • p) = a • dGamma h p := (dGammaL h).map_smul a p

theorem dGamma_sum_left (s : Finset ι) (h : ι → Matrix σ σ ℝ) : dGamma (∑ i ∈ s, h i) p = ∑ i ∈ s, dGamma (h i) p :=
  dGammaL.map_sum₂ s h p

theorem dGamma_sum (s : Finset ι) (p : ι → Fock σ) : dGamma h (∑ i ∈ s, p i) = ∑ i ∈ s, dGamma h (p i) :=
  map_sum (dGammaL h) p s

@[scoped simp] theorem dGamma_C : dGamma h (C a) = 0 := by simp [dGamma]
@[scoped simp] theorem dGamma_one : dGamma h 1 = 0 := dGamma_C h 1

theorem dGamma_X (j : σ) : dGamma h (X j) = ∑ i, h i j • X i := by simp [dGamma_eq, smul_eq_C_mul, mul_comm]

theorem dGamma_lin (f : σ → ℝ) : dGamma h (lin f) = lin (h *ᵥ f) := by
  simp [dGamma_eq, lin_apply (h *ᵥ f), smul_eq_C_mul, mul_comm, mulVec]

theorem dGamma_mul : dGamma h (p * q) = dGamma h p * q + p * dGamma h q := by
  simp only [dGamma_eq, Finset.sum_mul, Finset.mul_sum, ← Finset.sum_add_distrib, Derivation.leibniz, smul_eq_mul]
  --> ⊢ ∑ x, X x * (p * (ann (h x)) q + q * (ann (h x)) p) = ∑ x, (X x * (ann (h x)) p * q + p * (X x * (ann (h x)) q))
  exact Finset.sum_congr rfl fun i _ => by ring

theorem ip_dGamma : ip p (dGamma h q) = ∑ i, ∑ j, h i j * ip (pderiv i p) (pderiv j q) := by
  simp [dGamma, ip_sum_right, ip_X_mul_right]

theorem ip_dGamma_left : ip (dGamma h p) q = ip p (dGamma hᵀ q) := by
  rw [ip_comm, ip_dGamma, ip_dGamma, Finset.sum_comm]
  --> ⊢ ∑ y, ∑ x, h x y * ip ((pderiv x) q) ((pderiv y) p) = ∑ i, ∑ j, hᵀ i j * ip ((pderiv i) p) ((pderiv j) q)
  simp [ip_comm (pderiv _ q)]

theorem ip_dGamma_vecMulVec (f g : σ → ℝ) : ip p (dGamma (vecMulVec f g) q) = ip (ann f p) (ann g q) := by
  rw [ip_dGamma, ann_apply, ip_sum_left]
  --> ⊢ ∑ i, ∑ j, vecMulVec f g i j * ip ((pderiv i) p) ((pderiv j) q) = ∑ i, ip (f i • (pderiv i) p) ((ann g) q)
  simp [ann_apply, ip_sum_right, vecMulVec_apply, mul_assoc, mul_left_comm]

theorem dGamma_scale (z : ℝ) : dGamma h (scale z p) = scale z (dGamma h p) := by simp [dGamma, pderiv_scale]

theorem dGamma_diagonal [DecidableEq σ] (d : σ → ℝ) :
    dGamma (diagonal d) p = diagOp (fun m => ∑ i, d i * m i) p := by
  induction p using MvPolynomial.induction_on' with
  | monomial m a =>
    --> m : σ →₀ ℕ;  a : ℝ
    --> ⊢ dGamma (diagonal d) ((monomial m) a) = (diagOp fun m => ∑ i, d i * ↑(m i)) ((monomial m) a)
    simp only [dGamma, diagonal_apply, ite_smul, zero_smul, Fintype.sum_ite_eq, X_mul_pderiv_monomial, smul_monomial]
    --> ⊢ ∑ x, (monomial m) (d x • m x • a) = (diagOp fun m => ∑ i, d i * ↑(m i)) ((monomial m) a)
    simp [Finset.sum_mul, mul_assoc]
  --> p q : MvPolynomial σ ℝ;  hp : dGamma (diagonal d) p = (diagOp fun m => ∑ i, d i * ↑(m i)) p
  --> hq : dGamma (diagonal d) q = (diagOp fun m => ∑ i, d i * ↑(m i)) q
  --> ⊢ dGamma (diagonal d) (p + q) = (diagOp fun m => ∑ i, d i * ↑(m i)) (p + q)
  | add p q hp hq => simp [hp, hq]

theorem dGamma_one_left [DecidableEq σ] : dGamma 1 p = diagOp (fun m => (m.degree : ℕ)) p := by
  simpa [Finsupp.degree_eq_sum] using dGamma_diagonal p 1

theorem isHomogeneous_dGamma {p : Fock σ} {k : ℕ} (hp : p.IsHomogeneous k) : IsHomogeneous (dGamma h p) k := by
  cases k with
  | zero =>
    --> hp : IsHomogeneous p 0  ⊢ IsHomogeneous (dGamma h p) 0
    rw [totalDegree_eq_zero_iff_eq_C.1 ((totalDegree_zero_iff_isHomogeneous σ).2 hp), dGamma_C]
    --> ⊢ IsHomogeneous 0 0
    exact isHomogeneous_zero ..
  --> hp : IsHomogeneous p (k + 1)  ⊢ IsHomogeneous (dGamma h p) (k + 1)
  | succ k => exact IsHomogeneous.sum _ _ _ fun i _ => IsHomogeneous.sum _ _ _ fun j _ =>
      isHomogeneous_smul (add_comm 1 k ▸ (isHomogeneous_X ℝ i).mul hp.pderiv) _

end

omit [Fintype σ] in
theorem two_le_degree {p : Fock σ} (he : scale (-1) p = p) (h0 : coeff 0 p = 0) {m : σ →₀ ℕ} (hm : coeff m p ≠ 0) :
    2 ≤ m.degree := by
  have h1 : m.degree ≠ 0 := fun h => hm (by rwa [(Finsupp.degree_eq_zero_iff m).1 h])
  have h2 : m.degree ≠ 1 := fun h => hm (by have := coeff_scale (-1) m p; rw [he, h] at this; /-> h : Finsupp.degree m = 1;  this : coeff m p = (-1) ^ 1 * coeff m p  ⊢ coeff m p = 0 -/ linarith)
  omega

theorem two_mul_ip_le_number [DecidableEq σ] {p : Fock σ} (he : scale (-1) p = p) (h0 : coeff 0 p = 0) :
    2 * ip p p ≤ ip p (dGamma 1 p) := by
  rw [dGamma_one_left, ← ip_smul_right, ← diagOp_const]
  --> ⊢ ip p ((diagOp fun x => 2) p) ≤ ip p ((diagOp fun m => ↑(Finsupp.degree m)) p)
  exact ip_diagOp_mono fun m hm => mod_cast two_le_degree he h0 hm

end
end Phi.Fk
end

section -- Phi.Fk.Wmul
/-! # The Wiener product (owner: helper5) -/

namespace Phi.Fk
noncomputable section
open MvPolynomial

variable {σ τ : Type} {ι : Type*}

open scoped Hilbert in
theorem ip_ext {p q : Fock σ} (h : ∀ r, ip r p = ip r q) : p = q := ext_inner_left ℝ h

theorem descProd_eq_zero {k m : σ →₀ ℕ} (h : ¬ k ≤ m) : (k.prod fun i e => ((m i).descFactorial e : ℝ)) = 0 := by
  obtain ⟨i, hi, h⟩ : ∃ i ∈ k.support, m i < k i := by simpa [Finsupp.le_iff] using h
  exact Finset.prod_eq_zero hi (by simpa using h)

theorem ip_mderiv (k : σ →₀ ℕ) (q p : Fock σ) : ip q (mderiv k p) = ip (monomial k 1 * q) p := by
  rw [ip_comm, mderiv, ip_sum_left, ip_comm]
  --> ⊢ ∑ i ∈ support p, ip ((monomial (i - k)) ((k.prod fun i_1 e => ↑((i i_1).descFactorial e)) * coeff i p)) q = ip p ((monomial k) 1 * q)
  refine Finset.sum_congr rfl fun m _ => ?_
  --> m : σ →₀ ℕ;  x✝ : m ∈ support p
  --> ⊢ ip ((monomial (m - k)) ((k.prod fun i e => ↑((m i).descFactorial e)) * coeff m p)) q = mfact m * coeff m p * coeff m ((monomial k) 1 * q)
  rw [ip_monomial_left, coeff_monomial_mul']
  --> ⊢ mfact (m - k) * … * coeff (m - k) q = mfact m * coeff m p * if k ≤ m then 1 * coeff (m - k) q else 0
  split_ifs with h
  --> h : k ≤ m  ⊢ … = mfact m * coeff m p * (1 * coeff (m - k) q)
  · have : mfact (m - k) * (k.prod fun i e => ((m i).descFactorial e : ℝ)) = mfact m := by
      rw [mfact, Finsupp.prod_of_support_subset (m - k) Finsupp.support_tsub _ (by simp),
        Finsupp.prod_of_support_subset k (Finsupp.support_mono h) _ (by simp), ← Finset.prod_mul_distrib]
      --> ⊢ ∏ x ∈ m.support, ↑((m - k) x).factorial * ↑((m x).descFactorial (k x)) = mfact m
      exact Finset.prod_congr rfl fun i _ => by simp [← Nat.factorial_mul_descFactorial (h i)]
    rw [← this]
    --> ⊢ … = (mfact (m - k) * k.prod fun i e => ↑((m i).descFactorial e)) * coeff m p * (1 * coeff (m - k) q)
    ring
  --> h : ¬k ≤ m  ⊢ … = mfact m * coeff m p * 0
  · simp [descProd_eq_zero h]

theorem mderiv_add (k : σ →₀ ℕ) (p q : Fock σ) : mderiv k (p + q) = mderiv k p + mderiv k q :=
  ip_ext (by simp [ip_mderiv])

theorem mderiv_smul (k : σ →₀ ℕ) (a : ℝ) (p : Fock σ) : mderiv k (a • p) = a • mderiv k p :=
  ip_ext (by simp [ip_mderiv])

theorem mderiv_zero_left (p : Fock σ) : mderiv 0 p = p := ip_ext (by simp [ip_mderiv])

theorem mderiv_add_single (k : σ →₀ ℕ) (i : σ) (p : Fock σ) :
    mderiv (k + Finsupp.single i 1) p = mderiv k (pderiv i p) :=
  ip_ext (by simp [ip_mderiv, add_comm k, monomial_single_add, mul_assoc, ip_X_mul_left])

theorem mderiv_X_mul (k : σ →₀ ℕ) (i : σ) (p : Fock σ) :
    mderiv k (X i * p) = X i * mderiv k p + (k i : ℝ) • mderiv (k - Finsupp.single i 1) p :=
  ip_ext fun r => by
    --> ⊢ ip r (mderiv k (X i * p)) = ip r (X i * mderiv k p + ↑(k i) • mderiv (k - fun₀ | i => 1) p)
    rw [ip_add_right, ip_smul_right, ip_mderiv, ip_mderiv, ← ip_smul_left, ← smul_mul_assoc, smul_monomial]
    --> ⊢ ip ((monomial k) 1 * r) (X i * p) = ip r (X i * mderiv k p) + ip ((monomial (k - fun₀ | i => 1)) (↑(k i) • 1) * r) p
    simp [ip_mderiv, ip_X_mul_right, mul_comm r]

theorem wmul_finite (v p : Fock σ) :
    Function.HasFiniteSupport fun k => (mfact k)⁻¹ • (mderiv k v * mderiv k p) := by
  classical
  refine (v.support.biUnion Finset.Iic).finite_toSet.subset (Function.support_subset_iff'.2 fun k hk => ?_)
  --> k : σ →₀ ℕ;  hk : k ∉ ↑((support v).biUnion Finset.Iic)
  --> ⊢ (mfact k)⁻¹ • (mderiv k v * mderiv k p) = 0
  rw [mderiv, Finset.sum_eq_zero, zero_mul, smul_zero]
  --> ⊢ ∀ x ∈ support v, (monomial (x - k)) ((k.prod fun i e => ↑((x i).descFactorial e)) * coeff x v) = 0
  intro m hm
  --> m : σ →₀ ℕ;  hm : m ∈ support v
  --> ⊢ (monomial (m - k)) ((k.prod fun i e => ↑((m i).descFactorial e)) * coeff m v) = 0
  simp [descProd_eq_zero fun h => hk (Finset.mem_biUnion.2 ⟨m, hm, Finset.mem_Iic.2 h⟩)]

theorem wmul_comm (v p : Fock σ) : wmul v p = wmul p v := by simp only [wmul, mul_comm]

theorem wmul_add_right (v p q : Fock σ) : wmul v (p + q) = wmul v p + wmul v q := by
  simp only [wmul, mderiv_add, mul_add, smul_add]
  --> ⊢ ∑ᶠ (k : σ →₀ ℕ), ((mfact k)⁻¹ • (mderiv k v * mderiv k p) + (mfact k)⁻¹ • (mderiv k v * mderiv k q)) = ∑ᶠ (k : σ →₀ ℕ), (mfact k)⁻¹ • (mderiv k v * mderiv k p) + ∑ᶠ (k : σ →₀ ℕ), (mfact k)⁻¹ • (mderiv k v * mderiv k q)
  exact finsum_add_distrib (wmul_finite v p) (wmul_finite v q)

theorem wmul_smul_right (a : ℝ) (v p : Fock σ) : wmul v (a • p) = a • wmul v p := by
  simp only [wmul, mderiv_smul, smul_finsum, mul_smul_comm, smul_comm a]

theorem wmul_add_left (v w p : Fock σ) : wmul (v + w) p = wmul v p + wmul w p := by
  simp only [wmul_comm _ p, wmul_add_right]

theorem wmul_smul_left (a : ℝ) (v p : Fock σ) : wmul (a • v) p = a • wmul v p := by
  simp only [wmul_comm _ p, wmul_smul_right]

/-- `wmul` as a bilinear map. -/
def wmulL : Fock σ →ₗ[ℝ] Fock σ →ₗ[ℝ] Fock σ :=
  LinearMap.mk₂ ℝ wmul wmul_add_left wmul_smul_left wmul_add_right wmul_smul_right

section
variable (u v w p q : Fock σ) (a : ℝ) (i : σ)

@[scoped simp] theorem wmulL_apply : wmulL v p = wmul v p := rfl
@[scoped simp] theorem wmul_zero_left : wmul 0 p = 0 := wmulL.map_zero₂ p
@[scoped simp] theorem wmul_zero_right : wmul v 0 = 0 := (wmulL v).map_zero
@[scoped simp] theorem wmul_neg_left : wmul (-v) p = -wmul v p := wmulL.map_neg₂ v p
@[scoped simp] theorem wmul_neg_right : wmul v (-p) = -wmul v p := (wmulL v).map_neg p
@[scoped simp] theorem wmul_sub_left : wmul (v - w) p = wmul v p - wmul w p := wmulL.map_sub₂ v w p
@[scoped simp] theorem wmul_sub_right : wmul v (p - q) = wmul v p - wmul v q := (wmulL v).map_sub p q

theorem wmul_sum_left (s : Finset ι) (v : ι → Fock σ) : wmul (∑ i ∈ s, v i) p = ∑ i ∈ s, wmul (v i) p :=
  wmulL.map_sum₂ s v p

theorem wmul_sum_right (s : Finset ι) (p : ι → Fock σ) : wmul v (∑ i ∈ s, p i) = ∑ i ∈ s, wmul v (p i) :=
  map_sum (wmulL v) p s

@[scoped simp] theorem wmul_C_mul_left : wmul (C a * v) p = C a * wmul v p := by simp only [C_mul', wmul_smul_left]
@[scoped simp] theorem wmul_C_mul_right : wmul v (C a * p) = C a * wmul v p := by simp only [C_mul', wmul_smul_right]

attribute [scoped simp] wmul_add_left wmul_smul_left wmul_add_right wmul_smul_right

@[scoped simp] theorem wmul_one_left : wmul 1 p = p := by
  rw [wmul, finsum_eq_single _ 0]
  --> ⊢ (mfact 0)⁻¹ • (mderiv 0 1 * mderiv 0 p) = p
  · simp [mderiv_zero_left]
  --> ⊢ ∀ (x : σ →₀ ℕ), x ≠ 0 → (mfact x)⁻¹ • (mderiv x 1 * mderiv x p) = 0
  · intro k hk
    --> k : σ →₀ ℕ;  hk : k ≠ 0  ⊢ (mfact k)⁻¹ • (mderiv k 1 * mderiv k p) = 0
    simp [mderiv.eq_1 k 1, -Finsupp.coe_zero, descProd_eq_zero (k := k) (m := 0) (by simpa using hk)]

@[scoped simp] theorem wmul_one_right : wmul v 1 = v := by rw [wmul_comm, wmul_one_left]
@[scoped simp] theorem wmul_C_left : wmul (C a) p = C a * p := by simpa only [mul_one, wmul_one_left] using wmul_C_mul_left 1 p a
@[scoped simp] theorem wmul_C_right : wmul v (C a) = C a * v := by rw [wmul_comm, wmul_C_left]

theorem wmul_X_mul_left : wmul (X i * v) p = X i * wmul v p + wmul v (pderiv i p) := by
  rw [← sub_eq_iff_eq_add', wmul, wmul, mul_finsum, ← finsum_sub_distrib (wmul_finite _ p)
    (Set.Finite.subset (wmul_finite v p) (Function.support_mul_subset_right _ _))]
  --> ⊢ ∑ᶠ (i_1 : σ →₀ ℕ), ((mfact i_1)⁻¹ • (mderiv i_1 (X i * v) * mderiv i_1 p) - X i * (mfact i_1)⁻¹ • (mderiv i_1 v * mderiv i_1 p)) = wmul v ((pderiv i) p)
  simp only [mderiv_X_mul, add_mul, smul_add, mul_smul_comm, mul_assoc, add_sub_cancel_left]
  --> ⊢ ∑ᶠ (i_1 : σ →₀ ℕ), (mfact i_1)⁻¹ • (↑(i_1 i) • mderiv (i_1 - fun₀ | i => 1) v * mderiv i_1 p) = wmul v ((pderiv i) p)
  rw [← finsum_mem_univ, finsum_mem_inter_support_eq' _ _ (Set.range (· + Finsupp.single i 1)),
    finsum_mem_range (add_left_injective _)]
  --> ⊢ ∑ᶠ (j : σ →₀ ℕ), (mfact (j + fun₀ | i => 1))⁻¹ • (↑((j + fun₀ | i => 1) i) • mderiv ((j + fun₀ | i => 1) - fun₀ | i => 1) v * mderiv (j + fun₀ | i => 1) p) = wmul v ((pderiv i) p)
  · refine finsum_congr fun k => ?_
    --> k : σ →₀ ℕ
    --> ⊢ (mfact (k + fun₀ | i => 1))⁻¹ • (↑((k + fun₀ | i => 1) i) • mderiv ((k + fun₀ | i => 1) - fun₀ | i => 1) v * mderiv (k + fun₀ | i => 1) p) = (mfact k)⁻¹ • (mderiv k v * mderiv k ((pderiv i) p))
    simp only [mderiv_add_single, mfact_add_single, add_tsub_cancel_right, smul_mul_assoc, smul_smul]
    --> ⊢ ((mfact k * (↑(k i) + 1))⁻¹ * ↑((k + fun₀ | i => 1) i)) • … = (mfact k)⁻¹ • (mderiv k v * mderiv k ((pderiv i) p))
    congr 1
    --> ⊢ (mfact k * (↑(k i) + 1))⁻¹ * ↑((k + fun₀ | i => 1) i) = (mfact k)⁻¹
    simp [field]
  --> ⊢ ∀ x ∈ Function.support fun i_1 => …, x ∈ Set.univ ↔ x ∈ Set.range fun x => x + fun₀ | i => 1
  · intro k hk
    --> k : σ →₀ ℕ
    --> hk : k ∈ Function.support fun i_1 => (mfact i_1)⁻¹ • (↑(i_1 i) • mderiv (i_1 - fun₀ | i => 1) v * mderiv i_1 p)
    --> ⊢ k ∈ Set.univ ↔ k ∈ Set.range fun x => x + fun₀ | i => 1
    exact iff_of_true trivial ⟨_, Finsupp.sub_add_single_one_cancel fun h => hk (by simp [h])⟩

theorem wmul_X_mul_right : wmul v (X i * p) = X i * wmul v p + wmul (pderiv i v) p := by
  rw [wmul_comm, wmul_X_mul_left, wmul_comm p, wmul_comm p]

theorem wmul_X_left : wmul (X i) p = X i * p + pderiv i p := by simpa using wmul_X_mul_left 1 p i

theorem pderiv_wmul : pderiv i (wmul v p) = wmul (pderiv i v) p + wmul v (pderiv i p) := by
  classical
  induction v using induct generalizing p with
  --> a : ℝ  ⊢ (pderiv i) (wmul (C a) p) = wmul ((pderiv i) (C a)) p + wmul (C a) ((pderiv i) p)
  | C a => simp
  --> w : Fock σ
  --> hv : ∀ (p : Fock σ), (pderiv i) (wmul v p) = wmul ((pderiv i) v) p + wmul v ((pderiv i) p)
  --> hw : ∀ (p : Fock σ), (pderiv i) (wmul w p) = wmul ((pderiv i) w) p + wmul w ((pderiv i) p)
  --> ⊢ (pderiv i) (wmul (v + w) p) = wmul ((pderiv i) (v + w)) p + wmul (v + w) ((pderiv i) p)
  | add v w hv hw => simp [hv, hw, add_add_add_comm]
  | X_mul j v h =>
    --> j : σ;  h : ∀ (p : Fock σ), (pderiv i) (wmul v p) = wmul ((pderiv i) v) p + wmul v ((pderiv i) p)
    --> ⊢ (pderiv i) (wmul (X j * v) p) = wmul ((pderiv i) (X j * v)) p + wmul (X j * v) ((pderiv i) p)
    simp only [wmul_X_mul_left, map_add, pderiv_X_mul, h, wmul_add_left, pderiv_comm i j, apply_ite (wmul · p), wmul_zero_left]
    --> ⊢ (X j * (wmul ((pderiv i) v) p + wmul v ((pderiv i) p)) + if j = i then wmul v p else 0) + (wmul ((pderiv i) v) ((pderiv j) p) + wmul v ((pderiv j) ((pderiv i) p))) = (X j * wmul ((pderiv i) v) p + wmul ((pderiv i) v) ((pderiv j) p) + if j = i then wmul v p else 0) + (X j * wmul v ((pderiv i) p) + wmul v ((pderiv j) ((pderiv i) p)))
    ring

theorem wmul_assoc : wmul (wmul u v) p = wmul u (wmul v p) := by
  induction u using induct generalizing v p with
  --> a : ℝ  ⊢ wmul (wmul (C a) v) p = wmul (C a) (wmul v p)
  | C a => simp
  --> w : Fock σ;  hu : ∀ (v p : Fock σ), wmul (wmul u v) p = wmul u (wmul v p)
  --> hw : ∀ (v p : Fock σ), wmul (wmul w v) p = wmul w (wmul v p)
  --> ⊢ wmul (wmul (u + w) v) p = wmul (u + w) (wmul v p)
  | add u w hu hw => simp [hu, hw]
  --> j : σ;  h : ∀ (v p : Fock σ), wmul (wmul u v) p = wmul u (wmul v p)
  --> ⊢ wmul (wmul (X j * u) v) p = wmul (X j * u) (wmul v p)
  | X_mul j u h => simp only [wmul_X_mul_left, wmul_add_left, wmul_add_right, pderiv_wmul, h]; /-> ⊢ X j * wmul u (wmul v p) + wmul u (wmul v ((pderiv j) p)) + wmul u (wmul ((pderiv j) v) p) = X j * wmul u (wmul v p) + (wmul u (wmul ((pderiv j) v) p) + wmul u (wmul v ((pderiv j) p))) -/ ring

theorem coeff_zero_wmul : coeff 0 (wmul p q) = ip p q := by
  induction p using induct generalizing q with
  --> a : ℝ  ⊢ coeff 0 (wmul (C a) q) = ip (C a) q
  | C a => simp
  --> u w : Fock σ;  hu : ∀ (q : Fock σ), coeff 0 (wmul u q) = ip u q
  --> hw : ∀ (q : Fock σ), coeff 0 (wmul w q) = ip w q  ⊢ coeff 0 (wmul (u + w) q) = ip (u + w) q
  | add u w hu hw => simp [hu, hw]
  --> j : σ;  u : Fock σ;  h : ∀ (q : Fock σ), coeff 0 (wmul u q) = ip u q
  --> ⊢ coeff 0 (wmul (X j * u) q) = ip (X j * u) q
  | X_mul j u h => simp [wmul_X_mul_left, coeff_zero_mul, ip_X_mul_left, h]

theorem ip_wmul_left : ip (wmul v p) q = ip p (wmul v q) := by
  rw [← coeff_zero_wmul, wmul_comm v, wmul_assoc, coeff_zero_wmul]

theorem rename_wmul {f : σ → τ} (hf : f.Injective) : rename f (wmul v p) = wmul (rename f v) (rename f p) := by
  induction v using induct generalizing p with
  --> a : ℝ  ⊢ (rename f) (wmul (C a) p) = wmul ((rename f) (C a)) ((rename f) p)
  | C a => simp
  --> u w : Fock σ;  hu : ∀ (p : Fock σ), (rename f) (wmul u p) = wmul ((rename f) u) ((rename f) p)
  --> hw : ∀ (p : Fock σ), (rename f) (wmul w p) = wmul ((rename f) w) ((rename f) p)
  --> ⊢ (rename f) (wmul (u + w) p) = wmul ((rename f) (u + w)) ((rename f) p)
  | add u w hu hw => simp [hu, hw]
  --> j : σ;  u : Fock σ;  h : ∀ (p : Fock σ), (rename f) (wmul u p) = wmul ((rename f) u) ((rename f) p)
  --> ⊢ (rename f) (wmul (X j * u) p) = wmul ((rename f) (X j * u)) ((rename f) p)
  | X_mul j u h => simp [wmul_X_mul_left, pderiv_rename hf, h]

theorem scale_neg_one_wmul : scale (-1) (wmul v p) = wmul (scale (-1) v) (scale (-1) p) := by
  induction v using induct generalizing p with
  --> a : ℝ  ⊢ (scale (-1)) (wmul (C a) p) = wmul ((scale (-1)) (C a)) ((scale (-1)) p)
  | C a => simp
  --> u w : Fock σ;  hu : ∀ (p : Fock σ), (scale (-1)) (wmul u p) = wmul ((scale (-1)) u) ((scale (-1)) p)
  --> hw : ∀ (p : Fock σ), (scale (-1)) (wmul w p) = wmul ((scale (-1)) w) ((scale (-1)) p)
  --> ⊢ (scale (-1)) (wmul (u + w) p) = wmul ((scale (-1)) (u + w)) ((scale (-1)) p)
  | add u w hu hw => simp [hu, hw]
  --> j : σ;  u : Fock σ
  --> h : ∀ (p : Fock σ), (scale (-1)) (wmul u p) = wmul ((scale (-1)) u) ((scale (-1)) p)
  --> ⊢ (scale (-1)) (wmul (X j * u) p) = wmul ((scale (-1)) (X j * u)) ((scale (-1)) p)
  | X_mul j u h => simp [wmul_X_mul_left, pderiv_scale, h, add_comm]

theorem wmul_lin_mul_left [Fintype σ] (f : σ → ℝ) : wmul (lin f * v) p = lin f * wmul v p + wmul v (ann f p) := by
  simp [lin_apply, ann_apply, Finset.sum_mul, wmul_sum_left, wmul_sum_right, wmul_X_mul_left, Finset.sum_add_distrib]

theorem ann_wmul [Fintype σ] (f : σ → ℝ) : ann f (wmul v p) = wmul (ann f v) p + wmul v (ann f p) := by
  simp [ann_apply, wmul_sum_left, wmul_sum_right, pderiv_wmul, Finset.sum_add_distrib]

end

theorem wmul_mem_supported {s : Set σ} {v p : Fock σ} (hv : v ∈ supported ℝ s) (hp : p ∈ supported ℝ s) :
    wmul v p ∈ supported ℝ s := by
  induction hv using induct_supported generalizing p with
  --> a : ℝ  ⊢ wmul (C a) p ∈ supported ℝ s
  | C a => simpa [C_mul'] using Subalgebra.smul_mem _ hp a
  --> w : Fock σ;  hq✝ : w ∈ supported ℝ s
  --> hv : ∀ {p : Fock σ}, p ∈ supported ℝ s → wmul v p ∈ supported ℝ s
  --> hw : ∀ {p : Fock σ}, p ∈ supported ℝ s → wmul w p ∈ supported ℝ s  ⊢ wmul (v + w) p ∈ supported ℝ s
  | add v w _ _ hv hw => simpa using add_mem (hv hp) (hw hp)
  | X_mul i hi v _ h =>
    --> i : σ;  hi : i ∈ s;  h : ∀ {p : Fock σ}, p ∈ supported ℝ s → wmul v p ∈ supported ℝ s
    --> ⊢ wmul (X i * v) p ∈ supported ℝ s
    rw [wmul_X_mul_left]
    --> ⊢ X i * wmul v p + wmul v ((pderiv i) p) ∈ supported ℝ s
    exact add_mem (mul_mem (X_mem_supported.2 hi) (h hp)) (h (pderiv_mem_supported hp i))

theorem wmul_mul_of_disjoint {s t : Set σ} (h : Disjoint s t) {v q : Fock σ} (hv : v ∈ supported ℝ s)
    (hq : q ∈ supported ℝ t) (p : Fock σ) : wmul v (q * p) = q * wmul v p := by
  induction hv using induct_supported generalizing p with
  --> a : ℝ  ⊢ wmul (C a) (q * p) = q * wmul (C a) p
  | C a => simp [mul_left_comm]
  --> w : Fock σ;  hq✝ : w ∈ supported ℝ s;  hv : ∀ (p : Fock σ), wmul v (q * p) = q * wmul v p
  --> hw : ∀ (p : Fock σ), wmul w (q * p) = q * wmul w p  ⊢ wmul (v + w) (q * p) = q * wmul (v + w) p
  | add v w _ _ hv hw => simp [hv, hw, mul_add]
  --> i : σ;  hi : i ∈ s;  hv : ∀ (p : Fock σ), wmul v (q * p) = q * wmul v p
  --> ⊢ wmul (X i * v) (q * p) = q * wmul (X i * v) p
  | X_mul i hi v _ hv => simp [wmul_X_mul_left, pderiv_eq_zero hq (h.notMem_of_mem_left hi), hv, mul_add, mul_left_comm]

/-- The Wiener product factorises over disjoint sets of variables. -/
theorem wmul_mul_mul {s t : Set σ} (h : Disjoint s t) {v p w q : Fock σ} (hv : v ∈ supported ℝ s)
    (hp : p ∈ supported ℝ s) (hw : w ∈ supported ℝ t) (hq : q ∈ supported ℝ t) :
    wmul (v * w) (p * q) = wmul v p * wmul w q := by
  induction hv using induct_supported generalizing p with
  --> a : ℝ  ⊢ wmul (C a * w) (p * q) = wmul (C a) p * wmul w q
  | C a => simp [wmul_mul_of_disjoint h.symm hw hp, mul_assoc]
  --> hw✝ : w✝ ∈ supported ℝ t;  hq✝ : w ∈ supported ℝ s
  --> hv : ∀ {p : Fock σ}, p ∈ supported ℝ s → wmul (v * w✝) (p * q) = wmul v p * wmul w✝ q
  --> hw : ∀ {p : Fock σ}, p ∈ supported ℝ s → wmul (w * w✝) (p * q) = wmul w p * wmul w✝ q
  --> ⊢ wmul ((v + w) * w✝) (p * q) = wmul (v + w) p * wmul w✝ q
  | add v w _ _ hv hw => simp [add_mul, hv hp, hw hp]
  | X_mul i hi v _ hv =>
    --> i : σ;  hi : i ∈ s
    --> hv : ∀ {p : Fock σ}, p ∈ supported ℝ s → wmul (v * w) (p * q) = wmul v p * wmul w q
    --> ⊢ wmul (X i * v * w) (p * q) = wmul (X i * v) p * wmul w q
    rw [mul_assoc, wmul_X_mul_left, wmul_X_mul_left, pderiv_mul, pderiv_eq_zero hq (h.notMem_of_mem_left hi), mul_zero,
      add_zero, hv (pderiv_mem_supported hp i), hv hp]
    --> ⊢ X i * (wmul v p * wmul w q) + wmul v ((pderiv i) p) * wmul w q = (X i * wmul v p + wmul v ((pderiv i) p)) * wmul w q
    ring

end
end Phi.Fk
end

section -- Phi.Fk.Basic
/-! # Translation invariant quadratic forms (owner: helper5).  This also imports `Phi.Fk.Ip` and `Phi.Fk.Wmul`. -/

namespace Phi.Fk
noncomputable section
open MvPolynomial Circ

variable {σ : Type} {N : ℕ} [NeZero N]

/-- The bilinear form with symbol `h` on Fock-valued functions of position. -/
def cform (N : ℕ) [NeZero N] (h : ZMod N → ℝ) (u v : ZMod N → Fock σ) : ℝ := ∑ i, ∑ j, circ N h i j * ip (u i) (v j)

/-- Cosine and sine waves.  Unlike the Hartley basis, this frame diagonalises `circ h` for all `h`. -/
def wave (N : ℕ) (k : ZMod N × Bool) (i : ZMod N) : ℝ := (if k.2 then cs (k.1 * i) else sn (k.1 * i)) / Real.sqrt N

theorem circ_apply_wave (h : ZMod N → ℝ) (i j : ZMod N) : circ N h i j = ∑ k, h k.1 * (wave N k i * wave N k j) := by
  simp [circ_apply, Fintype.sum_prod_type, wave, div_mul_div_comm, mul_sub, cs_sub, Finset.sum_div, mul_add, add_div,
    mul_div_assoc]

theorem cform_eq_sum {ι : Type} [Fintype ι] {h : ZMod N → ℝ} {a : ι → ℝ} {e : ι → ZMod N → ℝ}
    (H : ∀ i j, circ N h i j = ∑ k, a k * (e k i * e k j)) (u v : ZMod N → Fock σ) :
    cform N h u v = ∑ k, a k * ip (∑ i, e k i • u i) (∑ i, e k i • v i) := by
  simp only [ip_sum_left]
  --> ⊢ cform N h u v = ∑ x, a x * ∑ i, ip (e x i • u i) (∑ i, e x i • v i)
  simp only [cform, H, ip_sum_right, Finset.mul_sum, Finset.sum_mul, ip_smul_left, ip_smul_right]
  --> ⊢ ∑ x, ∑ x_1, ∑ i, a i * (e i x * e i x_1) * ip (u x) (v x_1) = ∑ x, ∑ x_1, ∑ i, a x * (e x i * (e x x_1 * ip (u x_1) (v i)))
  rw [Finset.sum_comm_cycle]
  --> ⊢ ∑ z, ∑ x, ∑ y, a z * (e z x * e z y) * ip (u x) (v y) = …
  congr! 3
  --> x✝² : ι;  a✝² : x✝² ∈ Finset.univ;  x✝¹ : ZMod N;  a✝¹ : x✝¹ ∈ Finset.univ;  x✝ : ZMod N
  --> a✝ : x✝ ∈ Finset.univ
  --> ⊢ a x✝² * (e x✝² x✝¹ * e x✝² x✝) * ip (u x✝¹) (v x✝) = a x✝² * (e x✝² x✝ * (e x✝² x✝¹ * ip (u x✝¹) (v x✝)))
  ring

theorem cform_wave (h : ZMod N → ℝ) (u v : ZMod N → Fock σ) :
    cform N h u v = ∑ k, h k.1 * ip (∑ i, wave N k i • u i) (∑ i, wave N k i • v i) :=
  cform_eq_sum (circ_apply_wave h) u v

theorem cform_hart {h : ZMod N → ℝ} (hh : ∀ k, h (-k) = h k) (u v : ZMod N → Fock σ) :
    cform N h u v = ∑ k, h k * ip (∑ i, hart N k i • u i) (∑ i, hart N k i • v i) :=
  cform_eq_sum (circ_apply_hart hh) u v

theorem cform_one (u v : ZMod N → Fock σ) : cform N (fun _ => 1) u v = ∑ i, ip (u i) (v i) := by
  simp [cform, circ_one, Matrix.one_apply]

theorem cform_lap (u v : ZMod N → Fock σ) : cform N (lap N) u v = ∑ i, ip (u (i + 1) - u i) (v (i + 1) - v i) := by
  rw [cform, sum_circ_lap_mul]
  --> ⊢ ∑ i, (ip (u (i + 1)) (v (i + 1)) - ip (u (i + 1)) (v i) - ip (u i) (v (i + 1)) + ip (u i) (v i)) = …
  exact Finset.sum_congr rfl fun i _ => by simp only [ip_sub_left, ip_sub_right]; /-> i : ZMod N;  x✝ : i ∈ Finset.univ  ⊢ … + ip (u i) (v i) = ip (u (i + 1)) (v (i + 1)) - ip (u i) (v (i + 1)) - (ip (u (i + 1)) (v i) - ip (u i) (v i)) -/ ring

theorem cform_add (f g : ZMod N → ℝ) (u v : ZMod N → Fock σ) :
    cform N (fun k => f k + g k) u v = cform N f u v + cform N g u v := by
  simp only [cform_wave, add_mul, Finset.sum_add_distrib]

theorem cform_sub (f g : ZMod N → ℝ) (u v : ZMod N → Fock σ) :
    cform N (fun k => f k - g k) u v = cform N f u v - cform N g u v := by
  simp only [cform_wave, sub_mul, Finset.sum_sub_distrib]

theorem cform_const_mul (a : ℝ) (f : ZMod N → ℝ) (u v : ZMod N → Fock σ) :
    cform N (fun k => a * f k) u v = a * cform N f u v := by
  simp only [cform_wave, mul_assoc, Finset.mul_sum]

theorem cform_sum {ι : Type*} (s : Finset ι) (f : ι → ZMod N → ℝ) (u v : ZMod N → Fock σ) :
    cform N (fun k => ∑ j ∈ s, f j k) u v = ∑ j ∈ s, cform N (f j) u v := by
  simp only [cform_wave, Finset.sum_mul, Finset.sum_comm (s := s)]

theorem cform_nonneg {h : ZMod N → ℝ} (hh : ∀ k, 0 ≤ h k) (u : ZMod N → Fock σ) : 0 ≤ cform N h u u := by
  rw [cform_wave]
  --> ⊢ 0 ≤ ∑ k, h k.1 * ip (∑ i, wave N k i • u i) (∑ i, wave N k i • u i)
  exact Finset.sum_nonneg fun k _ => mul_nonneg (hh _) (ip_self_nonneg _)

theorem cform_mono {f g : ZMod N → ℝ} (h : ∀ k, f k ≤ g k) (u : ZMod N → Fock σ) : cform N f u u ≤ cform N g u u := by
  simpa [cform_sub] using cform_nonneg (fun k => sub_nonneg.2 (h k)) u

/-- Cauchy-Schwarz in momentum space. -/
theorem cform_sq_le {d f g : ZMod N → ℝ} (hf : ∀ k, 0 ≤ f k) (hg : ∀ k, 0 ≤ g k) (h : ∀ k, d k ^ 2 ≤ f k * g k)
    (u v : ZMod N → Fock σ) : cform N d u v ^ 2 ≤ cform N f u u * cform N g v v := by
  simp only [cform_wave]
  --> ⊢ (∑ k, d k.1 * ip (∑ i, wave N k i • u i) (∑ i, wave N k i • v i)) ^ 2 ≤ (∑ k, f k.1 * ip (∑ i, wave N k i • u i) (∑ i, wave N k i • u i)) * ∑ k, g k.1 * ip (∑ i, wave N k i • v i) (∑ i, wave N k i • v i)
  exact sum_ip_sq_le _ _ _ (fun _ => hf _) (fun _ => hg _) fun _ => h _

section
variable (f g h : ZMod N → ℝ) (a : ℝ) (p q : Fock (ZMod N))

theorem ip_dGamma_circ : ip p (dGamma (circ N h) q) = cform N h (pderiv · p) (pderiv · q) := ip_dGamma ..

theorem ip_dGamma_circ_left : ip (dGamma (circ N h) p) q = ip p (dGamma (circ N h) q) := by
  rw [ip_dGamma_left, circ_transpose]

theorem qform_eq_cform : qform N h p = cform N h (pderiv · p) (pderiv · p) := ip_dGamma ..

theorem ip_dGamma_wave : ip p (dGamma (circ N h) q) = ∑ k, h k.1 * ip (ann (wave N k) p) (ann (wave N k) q) := by
  simp only [ip_dGamma_circ, cform_wave, ann_apply]

theorem qform_wave : qform N h p = ∑ k, h k.1 * ip (ann (wave N k) p) (ann (wave N k) p) := ip_dGamma_wave ..

theorem qform_hart (hh : ∀ k, h (-k) = h k) : qform N h p = ∑ k, h k * ip (ann (hart N k) p) (ann (hart N k) p) := by
  simp only [qform_eq_cform, cform_hart hh, ann_apply]

theorem qform_one : qform N (fun _ => 1) p = ∑ i, ip (pderiv i p) (pderiv i p) := by rw [qform_eq_cform, cform_one]

theorem qform_add : qform N (fun k => f k + g k) p = qform N f p + qform N g p := by simp only [qform_eq_cform, cform_add]
theorem qform_sub : qform N (fun k => f k - g k) p = qform N f p - qform N g p := by simp only [qform_eq_cform, cform_sub]
theorem qform_const_mul : qform N (fun k => a * f k) p = a * qform N f p := by simp only [qform_eq_cform, cform_const_mul]
theorem qform_const : qform N (fun _ => a) p = a * qform N (fun _ => 1) p := by simp [← qform_const_mul]

theorem qform_ksq (n : ℕ) : qform N (ksq n N) p
    = (n : ℝ) ^ 2 * ∑ i, ip (pderiv (i + 1) p - pderiv i p) (pderiv (i + 1) p - pderiv i p) := by
  rw [← cform_lap (pderiv · p) (pderiv · p), ← cform_const_mul, qform_eq_cform]; /-> ⊢ (cform N (ksq n N) (fun x => (pderiv x) p) fun x => (pderiv x) p) = cform N (fun k => ↑n ^ 2 * lap N k) (fun x => (pderiv x) p) fun x => (pderiv x) p -/ rfl

theorem qform_smul : qform N h (a • p) = a ^ 2 * qform N h p := by simp [qform, sq, mul_assoc]

@[scoped simp] theorem qform_zero : qform N h 0 = 0 := by simp [qform]
@[scoped simp] theorem qform_neg : qform N h (-p) = qform N h p := by simp [qform]

theorem qform_add_right : qform N h (p + q) = qform N h p + 2 * ip p (dGamma (circ N h) q) + qform N h q := by
  simp only [qform, dGamma_add, ip_add_left, ip_add_right, ip_comm q (dGamma _ p), ip_dGamma_circ_left]
  --> ⊢ ip p (dGamma (circ N h) p) + ip p (dGamma (circ N h) q) + (ip p (dGamma (circ N h) q) + ip q (dGamma (circ N h) q)) = ip p (dGamma (circ N h) p) + 2 * ip p (dGamma (circ N h) q) + ip q (dGamma (circ N h) q)
  ring

end

theorem qform_nonneg {h : ZMod N → ℝ} (hh : ∀ k, 0 ≤ h k) (p : Fock (ZMod N)) : 0 ≤ qform N h p :=
  qform_eq_cform h p ▸ cform_nonneg hh _

theorem qform_mono {f g : ZMod N → ℝ} (h : ∀ k, f k ≤ g k) (p : Fock (ZMod N)) : qform N f p ≤ qform N g p := by
  simpa only [qform_eq_cform] using cform_mono h _

theorem ip_dGamma_sq_le {d f g : ZMod N → ℝ} (hf : ∀ k, 0 ≤ f k) (hg : ∀ k, 0 ≤ g k) (h : ∀ k, d k ^ 2 ≤ f k * g k)
    (p q : Fock (ZMod N)) : ip p (dGamma (circ N d) q) ^ 2 ≤ qform N f p * qform N g q := by
  simpa only [qform_eq_cform, ip_dGamma_circ] using cform_sq_le hf hg h _ _

/-- The dual norm of `∑ a†ᵢ χᵢ`. -/
theorem ip_flux_sq_le {h w : ZMod N → ℝ} (hh : ∀ k, 0 ≤ h k) (hw : ∀ k, 0 ≤ w k) (H : ∀ k, 1 ≤ h k * w k)
    (p : Fock (ZMod N)) (χ : ZMod N → Fock (ZMod N)) : ip p (∑ i, X i * χ i) ^ 2 ≤ qform N h p * cform N w χ χ := by
  simpa only [qform_eq_cform, cform_one, ip_sum_right, ip_X_mul_right] using
    cform_sq_le (d := fun _ => 1) hh hw (by simpa using H) (pderiv · p) χ

theorem sqrt_qform_add_le {h : ZMod N → ℝ} (hh : ∀ k, 0 ≤ h k) (p q : Fock (ZMod N)) :
    Real.sqrt (qform N h (p + q)) ≤ Real.sqrt (qform N h p) + Real.sqrt (qform N h q) := by
  have := Real.le_sqrt_of_sq_le (ip_dGamma_sq_le hh hh (fun k => (sq (h k)).le) p q)
  --> this : ip p (dGamma (circ N h) q) ≤ √(qform N h p * qform N h q)
  rw [Real.sqrt_mul (qform_nonneg hh p)] at this
  --> this : ip p (dGamma (circ N h) q) ≤ √(qform N h p) * √(qform N h q)
  rw [Real.sqrt_le_left (by positivity), qform_add_right, add_sq, Real.sq_sqrt (qform_nonneg hh p),
    Real.sq_sqrt (qform_nonneg hh q)]
  --> ⊢ qform N h p + 2 * ip p (dGamma (circ N h) q) + qform N h q ≤ qform N h p + 2 * √(qform N h p) * √(qform N h q) + qform N h q
  linarith

theorem ann_scale [Fintype σ] (z : ℝ) (f : σ → ℝ) (p : Fock σ) : ann f (scale z p) = z • scale z (ann f p) := by
  simp [ann_apply, pderiv_scale, Finset.smul_sum, smul_comm z]

theorem qform_scale_mono {h : ZMod N → ℝ} (hh : ∀ k, 0 ≤ h k) {z w : ℝ} (H : |z| ≤ |w|) (p : Fock (ZMod N)) :
    qform N h (scale z p) ≤ qform N h (scale w p) := by
  simp only [qform_wave, ann_scale, ← nrm_sq, nrm_smul]
  --> ⊢ ∑ x, h x.1 * (|z| * nrm ((scale z) ((ann (wave N x)) p))) ^ 2 ≤ ∑ x, h x.1 * (|w| * nrm ((scale w) ((ann (wave N x)) p))) ^ 2
  refine Finset.sum_le_sum fun k _ => mul_le_mul_of_nonneg_left (pow_le_pow_left₀ ?_ ?_ 2) (hh _)
  --> k : ZMod N × Bool;  x✝ : k ∈ Finset.univ  ⊢ 0 ≤ |z| * nrm ((scale z) ((ann (wave N k)) p))
  · exact mul_nonneg (abs_nonneg z) (nrm_nonneg _)
  --> k : ZMod N × Bool;  x✝ : k ∈ Finset.univ
  --> ⊢ |z| * nrm ((scale z) ((ann (wave N k)) p)) ≤ |w| * nrm ((scale w) ((ann (wave N k)) p))
  · exact mul_le_mul H (nrm_scale_mono H _) (nrm_nonneg _) (abs_nonneg w)

theorem qform_le_qform_scale {h : ZMod N → ℝ} (hh : ∀ k, 0 ≤ h k) {z : ℝ} (H : 1 ≤ z) (p : Fock (ZMod N)) :
    qform N h p ≤ qform N h (scale z p) := by
  simpa using qform_scale_mono hh (abs_le_abs_of_nonneg zero_le_one H) p

/-- An even vector without vacuum component has at least two particles. -/
theorem two_mul_ip_le_qform {h : ZMod N → ℝ} {a : ℝ} (ha : 0 ≤ a) (hh : ∀ k, a ≤ h k) {p : Fock (ZMod N)}
    (he : scale (-1) p = p) (h0 : coeff 0 p = 0) : 2 * a * ip p p ≤ qform N h p := by
  grw [← qform_mono hh, qform_const, qform, circ_one, ← two_mul_ip_le_number he h0]
  --> ⊢ 2 * a * ip p p ≤ a * (2 * ip p p)
  apply le_of_eq; /-> ⊢ 2 * a * ip p p = a * (2 * ip p p) -/ ring

end
end Phi.Fk
end

section -- Phi.Te.Wick
/-! # The Wick transform and Mehler's kernel (owner: helper5) -/

namespace Phi.Te
noncomputable section
open Fk MeasureTheory

section OneDim
open Polynomial

def he : ℕ → ℝ[X]
  | 0 => 1
  | j + 1 => X * he j - derivative (he j)

theorem derivative_he (j : ℕ) : derivative (he j) = j * he (j - 1) := by
  induction j with
  --> ⊢ derivative (he 0) = ↑0 * he (0 - 1)
  | zero => simp [he]
  | succ j h =>
    --> h : derivative (he j) = ↑j * he (j - 1)  ⊢ derivative (he (j + 1)) = ↑(j + 1) * he (j + 1 - 1)
    rw [he, derivative_sub, derivative_mul, h]
    --> ⊢ derivative X * he j + X * (↑j * he (j - 1)) - derivative (↑j * he (j - 1)) = ↑(j + 1) * he (j + 1 - 1)
    cases j <;> simp [he]
    --> h : derivative (he (n✝ + 1)) = ↑(n✝ + 1) * he (n✝ + 1 - 1)
    --> ⊢ X * he n✝ - derivative (he n✝) + X * ((↑n✝ + 1) * he n✝) - (↑n✝ + 1) * derivative (he n✝) = (↑n✝ + 1 + 1) * (X * he n✝ - derivative (he n✝))
    ring

theorem eval_he_succ (j : ℕ) (x : ℝ) : (he (j + 1)).eval x = x * (he j).eval x - j * (he (j - 1)).eval x := by
  simp [he, derivative_he]

theorem integrable_poly_gauss {β : ℝ} (hβ : 0 < β) (κ c : ℝ) (P : ℝ[X]) :
    Integrable fun t : ℝ => P.eval (κ * t + c) * Real.exp (-β * t ^ 2) := by
  suffices ∀ P : ℝ[X], Integrable fun t : ℝ => P.eval t * Real.exp (-β * t ^ 2) by
    --> this : ∀ (P : ℝ[X]), Integrable (fun t => eval t P * Real.exp (-β * t ^ 2)) volume
    specialize this (P.comp (C κ * X + C c))
    --> this : Integrable (fun t => eval t (P.comp (C κ * X + C c)) * Real.exp (-β * t ^ 2)) volume
    simpa using this
  intro P
  induction P using Polynomial.induction_on' with
  --> p q : ℝ[X];  hp : Integrable (fun t => eval t p * Real.exp (-β * t ^ 2)) volume
  --> hq : Integrable (fun t => eval t q * Real.exp (-β * t ^ 2)) volume
  --> ⊢ Integrable (fun t => eval t (p + q) * Real.exp (-β * t ^ 2)) volume
  | add p q hp hq => simpa only [eval_add, add_mul] using hp.fun_add hq
  --> k : ℕ;  a : ℝ  ⊢ Integrable (fun t => eval t ((monomial k) a) * Real.exp (-β * t ^ 2)) volume
  | monomial k a => simpa [mul_assoc] using
      (integrable_rpow_mul_exp_neg_mul_sq hβ (s := k) (neg_one_lt_zero.trans_le k.cast_nonneg)).const_mul a

theorem integral_he_gauss {β κ ρ : ℝ} (hβ : 0 < β) (h : ρ ^ 2 = 1 - κ ^ 2 / (2 * β)) (x : ℝ) (j : ℕ) :
    ∫ t : ℝ, (he j).eval (κ * t + ρ * x) * Real.exp (-β * t ^ 2) = ρ ^ j * (he j).eval x * Real.sqrt (Real.pi / β) := by
  induction j using Nat.strong_induction_on with | _ j ih
  --> ih : ∀ m < j, ∫ (t : ℝ), eval (κ * t + ρ * x) (he m) * Real.exp (-β * t ^ 2) = ρ ^ m * eval x (he m) * √(Real.pi / β)
  cases j with
  --> ih : ∀ m < 0, ∫ (t : ℝ), eval (κ * t + ρ * x) (he m) * Real.exp (-β * t ^ 2) = ρ ^ m * eval x (he m) * √(Real.pi / β)
  --> ⊢ ∫ (t : ℝ), eval (κ * t + ρ * x) (he 0) * Real.exp (-β * t ^ 2) = ρ ^ 0 * eval x (he 0) * √(Real.pi / β)
  | zero => simpa [he] using integral_gaussian β
  | succ j =>
    --> ih : ∀ m < j + 1, …
    --> ⊢ ∫ (t : ℝ), eval (κ * t + ρ * x) (he (j + 1)) * Real.exp (-β * t ^ 2) = ρ ^ (j + 1) * eval x (he (j + 1)) * √(Real.pi / β)
    have I (j) := integrable_poly_gauss hβ κ (ρ * x) (he j)
    --> I : ∀ (j : ℕ), Integrable (fun t => eval (κ * t + ρ * x) (he j) * Real.exp (-β * t ^ 2)) volume
    have I' := ((I j).const_mul (ρ * x)).fun_add ((I (j - 1)).const_mul (-ρ ^ 2 * j))
    --> I' : Integrable (fun i => ρ * x * (eval (κ * i + ρ * x) (he j) * Real.exp (-β * i ^ 2)) + -ρ ^ 2 * ↑j * (eval (κ * i + ρ * x) (he (j - 1)) * Real.exp (-β * i ^ 2))) volume
    have := integral_eq_zero_of_hasDerivAt_of_integrable (fun t => ?_) (I'.sub (I (j + 1))) ((I j).const_mul (κ / (2 * β)))
    --> this : ∫ (x_1 : ℝ), ((fun i => ρ * x * (eval (κ * i + ρ * x) (he j) * Real.exp (-β * i ^ 2)) + -ρ ^ 2 * ↑j * (eval (κ * i + ρ * x) (he (j - 1)) * Real.exp (-β * i ^ 2))) - fun t => eval (κ * t + ρ * x) (he (j + 1)) * Real.exp (-β * t ^ 2)) x_1 = 0
    · rw [integral_sub' I' (I _), integral_add ((I _).const_mul _) ((I _).const_mul _), integral_const_mul,
        integral_const_mul, ih j (by omega), ih (j - 1) (by omega), sub_eq_zero] at this
      --> this : ρ * x * (ρ ^ j * eval x (he j) * √(Real.pi / β)) + -ρ ^ 2 * ↑j * (ρ ^ (j - 1) * eval x (he (j - 1)) * √(Real.pi / β)) = ∫ (a : ℝ), eval (κ * a + ρ * x) (he (j + 1)) * Real.exp (-β * a ^ 2)
      rw [← this, eval_he_succ]
      --> ⊢ ρ * x * (ρ ^ j * eval x (he j) * √(Real.pi / β)) + -ρ ^ 2 * ↑j * (ρ ^ (j - 1) * eval x (he (j - 1)) * √(Real.pi / β)) = ρ ^ (j + 1) * (x * eval x (he j) - ↑j * eval x (he (j - 1))) * √(Real.pi / β)
      cases j <;> push_cast <;> ring
    --> t : ℝ
    --> ⊢ HasDerivAt (fun x_1 => κ / (2 * β) * (eval (κ * x_1 + ρ * x) (he j) * Real.exp (-β * x_1 ^ 2))) (((fun i => ρ * x * (eval (κ * i + ρ * x) (he j) * Real.exp (-β * i ^ 2)) + -ρ ^ 2 * ↑j * (eval (κ * i + ρ * x) (he (j - 1)) * Real.exp (-β * i ^ 2))) - fun t => …) t) t
    · refine (((((he j).hasDerivAt _).comp t (((hasDerivAt_id' t).const_mul κ).add_const (ρ * x))).mul
        ((hasDerivAt_pow 2 t).const_mul (-β)).exp).const_mul _).congr_deriv ?_
      --> ⊢ κ / (2 * β) * (eval (κ * t + ρ * x) (derivative (he j)) * (κ * 1) * Real.exp (-β * t ^ 2) + ((fun x => eval x (he j)) ∘ fun x_1 => κ * x_1 + ρ * x) t * (Real.exp (-β * t ^ 2) * (-β * (↑2 * t ^ (2 - 1))))) = … t
      simp [derivative_he, eval_he_succ, h]
      field

end OneDim

def kap (ε : ℝ) : ℝ := Real.sqrt (2 * Real.sinh ε)

/-- The normalised ground state of one mode. -/
def gs (ε y : ℝ) : ℝ := Real.exp (-Real.sinh ε * y ^ 2 / 2) / Real.sqrt (Real.sqrt (Real.pi / Real.sinh ε))

/-- The normalised transfer kernel of one mode. -/
def meh (ε x y : ℝ) : ℝ := Real.exp (x * y - Real.cosh ε * (x ^ 2 + y ^ 2) / 2) / Real.sqrt (2 * Real.pi * Real.exp (-ε))

section
variable {ε : ℝ} (hε : 0 < ε)

theorem gs_sq (y : ℝ) : gs ε y ^ 2 = Real.exp (-Real.sinh ε * y ^ 2) / Real.sqrt (Real.pi / Real.sinh ε) := by
  rw [gs, div_pow, Real.sq_sqrt (Real.sqrt_nonneg _), sq, ← Real.exp_add, add_halves]

include hε

theorem kap_pos : 0 < kap ε := Real.sqrt_pos.2 (mul_pos two_pos (Real.sinh_pos_iff.2 hε))
theorem kap_sq : kap ε ^ 2 = 2 * Real.sinh ε := Real.sq_sqrt (mul_pos two_pos (Real.sinh_pos_iff.2 hε)).le

theorem integrable_he_gs (j : ℕ) : Integrable fun y => (he j).eval (kap ε * y) * gs ε y ^ 2 := by
  simpa only [gs_sq, ← mul_div_assoc, add_zero] using (integrable_poly_gauss (Real.sinh_pos_iff.2 hε) _ 0 _).div_const _

theorem integral_he_gs (j : ℕ) : ∫ y, (he j).eval (kap ε * y) * gs ε y ^ 2 = 0 ^ j := by
  have hs := Real.sinh_pos_iff.2 hε
  --> hs : 0 < Real.sinh ε
  have := integral_he_gauss (κ := kap ε) (ρ := 0) hs (by rw [kap_sq hε]; field) 0 j
  --> this : ∫ (t : ℝ), Polynomial.eval (kap ε * t + 0 * 0) (he j) * Real.exp (-Real.sinh ε * t ^ 2) = 0 ^ j * Polynomial.eval 0 (he j) * √(Real.pi / Real.sinh ε)
  simp only [mul_zero, add_zero] at this
  --> this : ∫ (t : ℝ), Polynomial.eval (kap ε * t) (he j) * Real.exp (-Real.sinh ε * t ^ 2) = …
  simp only [gs_sq, ← mul_div_assoc, integral_div, this]
  --> ⊢ 0 ^ j * Polynomial.eval 0 (he j) * √(Real.pi / Real.sinh ε) / √(Real.pi / Real.sinh ε) = 0 ^ j
  rw [mul_div_cancel_right₀ _ (by positivity)]
  --> ⊢ 0 ^ j * Polynomial.eval 0 (he j) = 0 ^ j
  cases j <;> simp [he]

theorem integral_meh (j : ℕ) (x : ℝ) : ∫ y, meh ε x y * ((he j).eval (kap ε * y) * gs ε y)
    = Real.exp (-(ε * j)) * ((he j).eval (kap ε * x) * gs ε x) := by
  have := integral_he_gauss (β := Real.exp ε / 2) (κ := kap ε) (ρ := Real.exp (-ε)) (by positivity)
    (by rw [kap_sq hε, Real.sinh_eq, Real.exp_neg]; field) (kap ε * x) j
  --> this : ∫ (t : ℝ), Polynomial.eval (kap ε * t + Real.exp (-ε) * (kap ε * x)) (he j) * Real.exp (-(Real.exp ε / 2) * t ^ 2) = Real.exp (-ε) ^ j * Polynomial.eval (kap ε * x) (he j) * √(Real.pi / (Real.exp ε / 2))
  rw [show Real.pi / (Real.exp ε / 2) = 2 * Real.pi * Real.exp (-ε) by rw [Real.exp_neg]; /-> ⊢ Real.pi / (Real.exp ε / 2) = 2 * Real.pi * (Real.exp ε)⁻¹ -/ field,
    ← div_eq_iff (by positivity), ← Real.exp_nat_mul, mul_neg, mul_comm _ ε] at this
  --> this : (∫ (t : ℝ), …) / √(2 * Real.pi * Real.exp (-ε)) = Real.exp (-(ε * ↑j)) * Polynomial.eval (kap ε * x) (he j)
  rw [← mul_assoc, ← this, ← integral_div, ← integral_mul_const, ← integral_add_right_eq_self _ (Real.exp (-ε) * x)]
  --> ⊢ ∫ (x_1 : ℝ), meh ε x (x_1 + Real.exp (-ε) * x) * (Polynomial.eval (kap ε * (x_1 + Real.exp (-ε) * x)) (he j) * gs ε (x_1 + Real.exp (-ε) * x)) ∂volume = ∫ (a : ℝ), Polynomial.eval (kap ε * a + Real.exp (-ε) * (kap ε * x)) (he j) * Real.exp (-(Real.exp ε / 2) * a ^ 2) / √(2 * Real.pi * Real.exp (-ε)) * gs ε x
  congr! 2 with t
  --> ⊢ meh ε x (x✝ + Real.exp (-ε) * x) * (Polynomial.eval (kap ε * (x✝ + Real.exp (-ε) * x)) (he j) * gs ε (x✝ + Real.exp (-ε) * x)) = Polynomial.eval (kap ε * x✝ + Real.exp (-ε) * (kap ε * x)) (he j) * Real.exp (-(Real.exp ε / 2) * x✝ ^ 2) / √(2 * Real.pi * Real.exp (-ε)) * gs ε x
  rw [mul_add (kap ε), mul_left_comm (kap ε), mul_left_comm, mul_div_assoc, mul_assoc, meh, gs, gs, div_mul_div_comm,
    div_mul_div_comm, ← Real.exp_add, ← Real.exp_add]
  --> ⊢ … * (Real.exp (x * (x✝ + Real.exp (-ε) * x) - Real.cosh ε * (x ^ 2 + (x✝ + Real.exp (-ε) * x) ^ 2) / 2 + -Real.sinh ε * (x✝ + Real.exp (-ε) * x) ^ 2 / 2) / (√(2 * Real.pi * Real.exp (-ε)) * √√(Real.pi / Real.sinh ε))) = Polynomial.eval (kap ε * x✝ + Real.exp (-ε) * (kap ε * x)) (he j) * (Real.exp (-(Real.exp ε / 2) * x✝ ^ 2 + -Real.sinh ε * x ^ 2 / 2) / (√(2 * Real.pi * Real.exp (-ε)) * √√(Real.pi / Real.sinh ε)))
  congr 3
  --> ⊢ … + … = -(Real.exp ε / 2) * x✝ ^ 2 + -Real.sinh ε * x ^ 2 / 2
  rw [Real.sinh_eq, Real.cosh_eq, Real.exp_neg]
  --> ⊢ x * (x✝ + (Real.exp ε)⁻¹ * x) - (Real.exp ε + (Real.exp ε)⁻¹) / 2 * (x ^ 2 + (x✝ + (Real.exp ε)⁻¹ * x) ^ 2) / 2 + -((Real.exp ε - (Real.exp ε)⁻¹) / 2) * (x✝ + (Real.exp ε)⁻¹ * x) ^ 2 / 2 = -(Real.exp ε / 2) * x✝ ^ 2 + -((Real.exp ε - (Real.exp ε)⁻¹) / 2) * x ^ 2 / 2
  field

theorem integrable_gs_exp (c : ℝ) : Integrable fun y => (gs ε y * Real.exp (y * c)) ^ 2 := by
  have hs := Real.sinh_pos_iff.2 hε
  --> hs : 0 < Real.sinh ε
  simp only [mul_pow, gs_sq, div_mul_eq_mul_div]
  --> ⊢ Integrable (fun y => Real.exp (-Real.sinh ε * y ^ 2) * Real.exp (y * c) ^ 2 / √(Real.pi / Real.sinh ε)) volume
  refine Integrable.div_const ?_ _
  --> ⊢ Integrable (fun y => Real.exp (-Real.sinh ε * y ^ 2) * Real.exp (y * c) ^ 2) volume
  convert ((integrable_exp_neg_mul_sq hs).comp_sub_right (c / Real.sinh ε)).mul_const (Real.exp (c ^ 2 / Real.sinh ε)) using 2
  --> ⊢ Real.exp (-Real.sinh ε * x✝ ^ 2) * Real.exp (x✝ * c) ^ 2 = Real.exp (-Real.sinh ε * (x✝ - c / Real.sinh ε) ^ 2) * Real.exp (c ^ 2 / Real.sinh ε)
  simp only [sq, ← Real.exp_add]
  --> ⊢ Real.exp (-Real.sinh ε * (x✝ * x✝) + (x✝ * c + x✝ * c)) = Real.exp (-Real.sinh ε * ((x✝ - c / Real.sinh ε) * (x✝ - c / Real.sinh ε)) + c * c / Real.sinh ε)
  congr 1
  --> ⊢ -Real.sinh ε * (x✝ * x✝) + (x✝ * c + x✝ * c) = … + c * c / Real.sinh ε
  field

end

open MvPolynomial

variable {σ : Type}

@[elab_as_elim] theorem wmul_induct {P : Fock σ → Prop} (p : Fock σ) (C : ∀ a, P (C a))
    (add : ∀ p q, P p → P q → P (p + q)) (X : ∀ i p, P p → P (wmul (X i) p)) : P p := by
  refine MvPolynomial.induction_on' p (fun m => ?_) add
  --> m : σ →₀ ℕ  ⊢ ∀ (a : ℝ), P ((monomial m) a)
  induction m using WellFoundedLT.induction with | _ m ih
  --> ih : ∀ y < m, ∀ (a : ℝ), P ((monomial y) a)
  intro a
  --> a : ℝ
  obtain rfl | h := eq_or_ne m 0
  --> ih : ∀ y < 0, ∀ (a : ℝ), P ((monomial y) a)  ⊢ P ((monomial 0) a)
  · exact C a
  --> h : m ≠ 0
  obtain ⟨i, hi⟩ := Finsupp.ne_iff.1 h
  --> i : σ;  hi : m i ≠ 0 i
  obtain ⟨k, rfl⟩ : ∃ k, k + Finsupp.single i 1 = m := ⟨_, Finsupp.sub_add_single_one_cancel hi⟩
  --> ⊢ P ((monomial (k + fun₀ | i => 1)) a)
  have hk : k < k + Finsupp.single i 1 := by simp [pos_iff_ne_zero]
  simpa [wmul_X_left, monomial_add_single, mul_comm] using
    add _ _ (X i _ (ih k hk a)) (ih (k - Finsupp.single i 1) (tsub_le_self.trans_lt hk) (-(a * k i)))

variable [Fintype σ]

/-- The Wick transform, evaluated at `η`. -/
def wick (η : σ → ℝ) : Fock σ →ₗ[ℝ] ℝ := (basisMonomials σ ℝ).constr ℝ fun m => ∏ i, (he (m i)).eval (η i)

section
variable (η : σ → ℝ) (p q : Fock σ)

theorem wick_monomial (m : σ →₀ ℕ) (a : ℝ) : wick η (monomial m a) = a * ∏ i, (he (m i)).eval (η i) := by
  rw [show monomial m a = a • basisMonomials σ ℝ m by simp [smul_monomial], map_smul, wick, Module.Basis.constr_basis]
  --> ⊢ a • ∏ i, Polynomial.eval (η i) (he (m i)) = a * ∏ i, Polynomial.eval (η i) (he (m i))
  rfl

theorem wick_C (a : ℝ) : wick η (C a) = a := by simpa [he] using wick_monomial η 0 a
theorem wick_one : wick η 1 = 1 := wick_C η 1

theorem wick_wmul_X (i : σ) : wick η (wmul (X i) p) = η i * wick η p := by
  classical
  induction p using MvPolynomial.induction_on' with
  --> p q : MvPolynomial σ ℝ;  hp : (wick η) (wmul (X i) p) = η i * (wick η) p
  --> hq : (wick η) (wmul (X i) q) = η i * (wick η) q
  --> ⊢ (wick η) (wmul (X i) (p + q)) = η i * (wick η) (p + q)
  | add p q hp hq => simp [hp, hq, mul_add]
  | monomial m a =>
    --> m : σ →₀ ℕ;  a : ℝ  ⊢ (wick η) (wmul (X i) ((monomial m) a)) = η i * (wick η) ((monomial m) a)
    rw [wmul_X_left, X, monomial_mul, add_comm _ m, pderiv_monomial, map_add]
    --> ⊢ (wick η) ((monomial (m + fun₀ | i => 1)) (1 * a)) + (wick η) ((monomial (m - fun₀ | i => 1)) (a * ↑(m i))) = η i * (wick η) ((monomial m) a)
    simp only [wick_monomial, Fintype.prod_eq_mul_prod_compl i]
    --> ⊢ 1 * a * (Polynomial.eval (η i) (he ((m + fun₀ | i => 1) i)) * ∏ i_1 ∈ {i}ᶜ, Polynomial.eval (η i_1) (he ((m + fun₀ | i => 1) i_1))) + a * ↑(m i) * (Polynomial.eval (η i) (he ((m - fun₀ | i => 1) i)) * ∏ i_1 ∈ {i}ᶜ, Polynomial.eval (η i_1) (he ((m - fun₀ | i => 1) i_1))) = η i * (a * (Polynomial.eval (η i) (he (m i)) * ∏ i ∈ {i}ᶜ, Polynomial.eval (η i) (he (m i))))
    have h : ∀ j ∈ ({i}ᶜ : Finset σ), Finsupp.single i 1 j = 0 := by simp +contextual
    simp +contextual [eval_he_succ, h, -Finset.mem_compl]
    --> ⊢ a * ((η i * Polynomial.eval (η i) (he (m i)) - ↑(m i) * Polynomial.eval (η i) (he (m i - 1))) * ∏ x ∈ {i}ᶜ, Polynomial.eval (η x) (he (m x))) + a * ↑(m i) * (Polynomial.eval (η i) (he (m i - 1)) * ∏ x ∈ {i}ᶜ, Polynomial.eval (η x) (he (m x))) = …
    ring

theorem wick_wmul : wick η (wmul p q) = wick η p * wick η q := by
  induction p using wmul_induct with
  --> a : ℝ  ⊢ (wick η) (wmul (C a) q) = (wick η) (C a) * (wick η) q
  | C a => simp [wick_C, C_mul']
  --> hp : (wick η) (wmul p q✝) = (wick η) p * (wick η) q✝
  --> hq : (wick η) (wmul q q✝) = (wick η) q * (wick η) q✝
  --> ⊢ (wick η) (wmul (p + q) q✝) = (wick η) (p + q) * (wick η) q✝
  | add p q hp hq => simp [hp, hq, add_mul]
  --> i : σ;  h : (wick η) (wmul p q) = (wick η) p * (wick η) q
  --> ⊢ (wick η) (wmul (wmul (X i) p) q) = (wick η) (wmul (X i) p) * (wick η) q
  | X i p h => rw [wmul_assoc, wick_wmul_X, wick_wmul_X, h, mul_assoc]

theorem wick_neg : wick (-η) p = wick η (scale (-1) p) := by
  induction p using wmul_induct <;> simp [wick_C, scale_neg_one_wmul, wick_wmul_X, *]

theorem wick_lin (f : σ → ℝ) : wick η (lin f) = f ⬝ᵥ η := by
  have this (i) : wick η (X i) = η i := by simpa [wick_one] using wick_wmul_X η 1 i
  simp [lin_apply, this, dotProduct]

theorem wick_lin_pow_four (f : σ → ℝ) : wick η (lin f ^ 4) = wick4 (f ⬝ᵥ f) (f ⬝ᵥ η) := by
  have (k : ℕ) : wick η (lin f ^ (k + 1)) = f ⬝ᵥ η * wick η (lin f ^ k) - k * (f ⬝ᵥ f * wick η (lin f ^ (k - 1))) := by
    have := congrArg (wick η) (wmul_lin_mul_left 1 (lin f ^ k) f)
    --> this : (wick η) (wmul (lin f * 1) (lin f ^ k)) = (wick η) (lin f * wmul 1 (lin f ^ k) + wmul 1 ((ann f) (lin f ^ k)))
    rw [mul_one, wick_wmul, wick_lin, Derivation.leibniz_pow, ← Nat.cast_smul_eq_nsmul ℝ] at this
    --> this : f ⬝ᵥ η * (wick η) (lin f ^ k) = (wick η) (lin f * wmul 1 (lin f ^ k) + wmul 1 (↑k • lin f ^ (k - 1) • (ann f) (lin f)))
    simp [this, pow_succ', mul_comm _ (C _), C_mul']
  rw [this 3, this 2, this 1]
  --> ⊢ f ⬝ᵥ η * (f ⬝ᵥ η * (f ⬝ᵥ η * (wick η) (lin f ^ 1) - ↑1 * (f ⬝ᵥ f * (wick η) (lin f ^ (1 - 1)))) - ↑2 * (f ⬝ᵥ f * (wick η) (lin f ^ (2 - 1)))) - ↑3 * (f ⬝ᵥ f * (f ⬝ᵥ η * (wick η) (lin f ^ 1) - ↑1 * (f ⬝ᵥ f * (wick η) (lin f ^ (1 - 1))))) = wick4 (f ⬝ᵥ f) (f ⬝ᵥ η)
  simp [wick_lin, wick_one, wick4]
  --> ⊢ f ⬝ᵥ η * (f ⬝ᵥ η * (f ⬝ᵥ η * f ⬝ᵥ η - f ⬝ᵥ f) - 2 * (f ⬝ᵥ f * f ⬝ᵥ η)) - 3 * (f ⬝ᵥ f * (f ⬝ᵥ η * f ⬝ᵥ η - f ⬝ᵥ f)) = (f ⬝ᵥ η) ^ 4 - 6 * f ⬝ᵥ f * (f ⬝ᵥ η) ^ 2 + 3 * (f ⬝ᵥ f) ^ 2
  ring

theorem continuous_wick : Continuous fun η => wick η p := by
  induction p using MvPolynomial.induction_on' with
  --> p q : MvPolynomial σ ℝ;  hp : Continuous fun η => (wick η) p;  hq : Continuous fun η => (wick η) q
  --> ⊢ Continuous fun η => (wick η) (p + q)
  | add p q hp hq => simpa using hp.fun_add hq
  --> m : σ →₀ ℕ;  a : ℝ  ⊢ Continuous fun η => (wick η) ((monomial m) a)
  | monomial m a => simp only [wick_monomial]; /-> ⊢ Continuous fun η => a * ∏ i, Polynomial.eval (η i) (he (m i)) -/ fun_prop

end

def Om (ε y : σ → ℝ) : ℝ := ∏ i, gs (ε i) (y i)

def Meh (ε x y : σ → ℝ) : ℝ := ∏ i, meh (ε i) (x i) (y i)

/-- The energy of a monomial. -/
def en (ε : σ → ℝ) (m : σ →₀ ℕ) : ℝ := ∑ i, ε i * m i

/-- The wave function of a Fock vector. -/
def emb (ε : σ → ℝ) : Fock σ →ₗ[ℝ] (σ → ℝ) → ℝ := LinearMap.pi fun y => Om ε y • wick fun i => kap (ε i) * y i

variable {ε : σ → ℝ}

theorem emb_apply (p : Fock σ) (y : σ → ℝ) : emb ε p y = Om ε y * wick (fun i => kap (ε i) * y i) p := rfl

theorem emb_wmul (p q : Fock σ) (y : σ → ℝ) : emb ε (wmul p q) y = wick (fun i => kap (ε i) * y i) p * emb ε q y := by
  rw [emb_apply, emb_apply, wick_wmul, mul_left_comm]

theorem emb_neg (p : Fock σ) (y : σ → ℝ) : emb ε p (-y) = emb ε (scale (-1) p) y := by
  simp [emb_apply, ← wick_neg, Om, gs, Pi.neg_def]

theorem continuous_Om : Continuous (Om ε) := by unfold Om gs; /-> ⊢ Continuous fun y => ∏ i, Real.exp (-Real.sinh (ε i) * y i ^ 2 / 2) / √√(Real.pi / Real.sinh (ε i)) -/ fun_prop

theorem continuous_emb (p : Fock σ) : Continuous (emb ε p) :=
  continuous_Om.mul ((continuous_wick p).comp' (f := fun (y : σ → ℝ) i => kap (ε i) * y i) (by fun_prop))

variable (hε : ∀ i, 0 < ε i)
include hε

theorem integral_emb_aux (p q : Fock σ) :
    Integrable (fun y => emb ε p y * emb ε q y) ∧ ∫ y, emb ε p y * emb ε q y = ip p q := by
  have this (y) : emb ε p y * emb ε q y = wick (fun i => kap (ε i) * y i) (wmul p q) * Om ε y ^ 2 := by
    rw [emb_apply, emb_apply, wick_wmul]; /-> ⊢ Om ε y * (wick fun i => kap (ε i) * y i) p * (Om ε y * (wick fun i => kap (ε i) * y i) q) = (wick fun i => kap (ε i) * y i) p * (wick fun i => kap (ε i) * y i) q * Om ε y ^ 2 -/ ring
  simp only [this, ← coeff_zero_wmul]
  --> ⊢ Integrable (fun y => (wick fun i => kap (ε i) * y i) (wmul p q) * Om ε y ^ 2) volume ∧ ∫ (y : σ → ℝ), (wick fun i => kap (ε i) * y i) (wmul p q) * Om ε y ^ 2 = coeff 0 (wmul p q)
  induction wmul p q using MvPolynomial.induction_on' with
  --> this : ∀ (y : σ → ℝ), (emb ε) p✝ y * (emb ε) q✝ y = (wick fun i => kap (ε i) * y i) (wmul p✝ q✝) * Om ε y ^ 2
  --> p q : MvPolynomial σ ℝ
  --> hp : Integrable (fun y => (wick fun i => kap (ε i) * y i) p * Om ε y ^ 2) volume ∧ ∫ (y : σ → ℝ), (wick fun i => kap (ε i) * y i) p * Om ε y ^ 2 = coeff 0 p
  --> hq : Integrable (fun y => (wick fun i => kap (ε i) * y i) q * Om ε y ^ 2) volume ∧ ∫ (y : σ → ℝ), (wick fun i => kap (ε i) * y i) q * Om ε y ^ 2 = coeff 0 q
  --> ⊢ Integrable (fun y => (wick fun i => kap (ε i) * y i) (p + q) * Om ε y ^ 2) volume ∧ ∫ (y : σ → ℝ), (wick fun i => kap (ε i) * y i) (p + q) * Om ε y ^ 2 = coeff 0 (p + q)
  | add p q hp hq => simp [add_mul, integral_add hp.1 hq.1, hp, hq]
  | monomial m a =>
    --> m : σ →₀ ℕ;  a : ℝ
    --> ⊢ Integrable (fun y => (wick fun i => kap (ε i) * y i) ((monomial m) a) * Om ε y ^ 2) volume ∧ ∫ (y : σ → ℝ), (wick fun i => kap (ε i) * y i) ((monomial m) a) * Om ε y ^ 2 = coeff 0 ((monomial m) a)
    simp only [wick_monomial, Om, mul_assoc, ← Finset.prod_pow, ← Finset.prod_mul_distrib]
    --> ⊢ Integrable (fun y => a * ∏ x, Polynomial.eval (kap (ε x) * y x) (he (m x)) * gs (ε x) (y x) ^ 2) volume ∧ ∫ (y : σ → ℝ), a * ∏ x, Polynomial.eval (kap (ε x) * y x) (he (m x)) * gs (ε x) (y x) ^ 2 = coeff 0 ((monomial m) a)
    refine ⟨(Integrable.fintype_prod fun i => integrable_he_gs (hε i) (m i)).const_mul a, ?_⟩
    --> ⊢ ∫ (y : σ → ℝ), a * ∏ x, Polynomial.eval (kap (ε x) * y x) (he (m x)) * gs (ε x) (y x) ^ 2 = coeff 0 ((monomial m) a)
    rw [integral_const_mul, integral_fintype_prod_volume_eq_prod fun i y => (he (m i)).eval (kap (ε i) * y) * gs (ε i) y ^ 2]
    --> ⊢ a * ∏ i, ∫ (x : ℝ), Polynomial.eval (kap (ε i) * x) (he (m i)) * gs (ε i) x ^ 2 = coeff 0 ((monomial m) a)
    simp only [integral_he_gs (hε _), Finset.prod_pow_eq_pow_sum, ← Finsupp.degree_eq_sum]
    --> ⊢ a * 0 ^ Finsupp.degree m = coeff 0 ((monomial m) a)
    classical simp [zero_pow_eq, Finsupp.degree_eq_zero_iff]

theorem integrable_emb_mul (p q : Fock σ) : Integrable fun y => emb ε p y * emb ε q y := (integral_emb_aux hε p q).1
theorem integral_emb_mul (p q : Fock σ) : ∫ y, emb ε p y * emb ε q y = ip p q := (integral_emb_aux hε p q).2

theorem memLp_emb (p : Fock σ) : MemLp (emb ε p) 2 :=
  (memLp_two_iff_integrable_sq (continuous_emb p).aestronglyMeasurable).2 (by simpa only [sq] using integrable_emb_mul hε p p)

theorem integral_Meh_monomial (m : σ →₀ ℕ) (a : ℝ) (x : σ → ℝ) :
    ∫ y, Meh ε x y * emb ε (monomial m a) y = emb ε (monomial m (Real.exp (-en ε m) * a)) x := by
  have this (a y) : emb ε (monomial m a) y = a * ∏ i, (he (m i)).eval (kap (ε i) * y i) * gs (ε i) (y i) := by
    rw [emb_apply, wick_monomial, Finset.prod_mul_distrib, Om]; /-> ⊢ (∏ i, gs (ε i) (y i)) * (a * ∏ i, …) = a * ((∏ x, Polynomial.eval (kap (ε x) * y x) (he (m x))) * ∏ x, gs (ε x) (y x)) -/ ring
  simp only [this, mul_left_comm _ a, Meh, ← Finset.prod_mul_distrib]
  --> ⊢ ∫ (y : σ → ℝ), a * ∏ x_1, meh (ε x_1) (x x_1) (y x_1) * (Polynomial.eval (kap (ε x_1) * y x_1) (he (m x_1)) * gs (ε x_1) (y x_1)) = Real.exp (-en ε m) * a * ∏ i, Polynomial.eval (kap (ε i) * x i) (he (m i)) * gs (ε i) (x i)
  rw [integral_const_mul,
    integral_fintype_prod_volume_eq_prod fun i y => meh (ε i) (x i) y * ((he (m i)).eval (kap (ε i) * y) * gs (ε i) y)]
  --> ⊢ a * ∏ i, ∫ (x_1 : ℝ), meh (ε i) (x i) x_1 * (Polynomial.eval (kap (ε i) * x_1) (he (m i)) * gs (ε i) x_1) = …
  simp only [integral_meh (hε _), Finset.prod_mul_distrib, ← Real.exp_sum, Finset.sum_neg_distrib, en]
  --> ⊢ a * (Real.exp (-∑ x, ε x * ↑(m x)) * ((∏ x_1, Polynomial.eval (kap (ε x_1) * x x_1) (he (m x_1))) * ∏ x_1, gs (ε x_1) (x x_1))) = Real.exp (-∑ x, ε x * ↑(m x)) * a * ((∏ x_1, Polynomial.eval (kap (ε x_1) * x x_1) (he (m x_1))) * ∏ x_1, gs (ε x_1) (x x_1))
  ring

end
end Phi.Te
end

section -- Phi.Te.Kernel
/-! # Quadratic forms of integral kernels; functions with vanishing moments (owner: helper5) -/

namespace Phi.Te
noncomputable section
open MeasureTheory

variable {α : Type} [MeasureSpace α] {K : α → α → ℝ} {u v w u' v' : α → ℝ}

def kf (K : α → α → ℝ) (u v : α → ℝ) : ℝ := ∫ x, ∫ y, u x * K x y * v y

structure Nice (K : α → α → ℝ) (w : α → ℝ) : Prop where
  meas : Measurable fun z : α × α => K z.1 z.2
  symm : ∀ x y, K x y = K y x
  nonneg : ∀ x y, 0 ≤ K x y
  le : ∀ x y, K x y ≤ w x * w y
  memLp : MemLp w 2

abbrev LTwo (α : Type) [MeasureSpace α] := Lp ℝ 2 (volume : Measure α)

theorem kf_congr (hu : u =ᵐ[volume] u') (hv : v =ᵐ[volume] v') : kf K u v = kf K u' v' :=
  integral_congr_ae (hu.mono fun x hx => integral_congr_ae (hv.mono fun y hy => by simp only [hx, hy]))

theorem kf_eq : kf K u v = ∫ x, u x * ∫ y, K x y * v y := by simp only [kf, mul_assoc, integral_const_mul]

theorem inner_eq_integral {U V : LTwo α} (hu : U =ᵐ[volume] u) (hv : V =ᵐ[volume] v) : inner ℝ U V = ∫ x, u x * v x :=
  integral_congr_ae ((hu.and hv).mono fun x hx => by simp [hx, mul_comm])

theorem integrable_mul (hu : MemLp u 2) (hv : MemLp v 2) : Integrable fun x => u x * v x := hu.integrable_mul hv

theorem Nice.bound (h : Nice K w) (z : α × α) : ‖u z.1 * K z.1 z.2 * v z.2‖ ≤ |u z.1| * w z.1 * (|v z.2| * w z.2) := by
  grw [Real.norm_eq_abs, abs_mul, abs_mul, abs_of_nonneg (h.nonneg ..), h.le]
  --> ⊢ |u z.1| * (w z.1 * w z.2) * |v z.2| ≤ |u z.1| * w z.1 * (|v z.2| * w z.2)
  apply le_of_eq; /-> ⊢ |u z.1| * (w z.1 * w z.2) * |v z.2| = |u z.1| * w z.1 * (|v z.2| * w z.2) -/ ring

variable [SigmaFinite (volume : Measure α)]

omit [SigmaFinite (volume : Measure α)] in
theorem Nice.integrable (h : Nice K w) (hu : MemLp u 2) (hv : MemLp v 2) :
    Integrable (fun z : α × α => u z.1 * K z.1 z.2 * v z.2) (volume.prod volume) :=
  ((integrable_mul hu.abs h.memLp).mul_prod (integrable_mul hv.abs h.memLp)).mono'
    ((hu.1.comp_fst.mul h.meas.aestronglyMeasurable).mul hv.1.comp_snd) (.of_forall h.bound)

theorem Nice.kf_prod (h : Nice K w) (hu : MemLp u 2) (hv : MemLp v 2) :
    kf K u v = ∫ z, u z.1 * K z.1 z.2 * v z.2 ∂volume.prod volume := (integral_prod _ (h.integrable hu hv)).symm

theorem Nice.kf_comm (h : Nice K w) (hu : MemLp u 2) (hv : MemLp v 2) : kf K u v = kf K v u := by
  rw [kf, integral_integral_swap (h.integrable hu hv), kf]
  --> ⊢ ∫ (y : α) (x : α), u x * K x y * v y = ∫ (x : α) (y : α), v x * K x y * u y
  congr! 4
  --> x✝¹ x✝ : α  ⊢ u x✝ * K x✝ x✝¹ * v x✝¹ = v x✝¹ * K x✝¹ x✝ * u x✝
  rw [h.symm]; /-> ⊢ u x✝ * K x✝¹ x✝ * v x✝¹ = v x✝¹ * K x✝¹ x✝ * u x✝ -/ ring

theorem Nice.kf_add (h : Nice K w) (hu : MemLp u 2) (hv : MemLp v 2) (hv' : MemLp v' 2) :
    kf K u (v + v') = kf K u v + kf K u v' := by
  rw [h.kf_prod hu hv, h.kf_prod hu hv', h.kf_prod hu (hv.add hv'), ← integral_add (h.integrable hu hv) (h.integrable hu hv')]
  --> ⊢ ∫ (z : α × α), u z.1 * K z.1 z.2 * (v + v') z.2 ∂volume.prod volume = ∫ (a : α × α), u a.1 * K a.1 a.2 * v a.2 + u a.1 * K a.1 a.2 * v' a.2 ∂volume.prod volume
  simp only [Pi.add_apply, mul_add]

theorem Nice.exists_clm (h : Nice K w) : ∃ B : LTwo α →L[ℝ] LTwo α →L[ℝ] ℝ, ∀ U V, B U V = kf K U V := by
  have hc (U V : LTwo α) := h.kf_comm (Lp.memLp U) (Lp.memLp V)
  --> hc : ∀ (U V : ↥(LTwo α)), kf K ↑↑U ↑↑V = kf K ↑↑V ↑↑U
  have ha (U V V' : LTwo α) := (kf_congr .rfl (Lp.coeFn_add V V')).trans (h.kf_add (Lp.memLp U) (Lp.memLp V) (Lp.memLp V'))
  --> ha : ∀ (U V V' : ↥(LTwo α)), kf K ↑↑U ↑↑(V + V') = kf K ↑↑U ↑↑V + kf K ↑↑U ↑↑V'
  have hs (a : ℝ) (U V : LTwo α) : kf K ⇑(a • U) V = a • kf K U V := by
    rw [kf_congr (Lp.coeFn_smul a U) .rfl]
    --> ⊢ kf K (a • ↑↑U) ↑↑V = a • kf K ↑↑U ↑↑V
    simp [kf, mul_assoc, integral_const_mul]
  have hb (U : LTwo α) := inner_eq_integral (Lp.coeFn_abs U) h.memLp.coeFn_toLp
  --> hb : ∀ (U : ↥(LTwo α)), inner ℝ |U| (MemLp.toLp w ⋯) = ∫ (x : α), |↑↑U x| * w x
  refine ⟨(LinearMap.mk₂ ℝ (fun U V : LTwo α => kf K U V) (fun _ _ V => by simp only [hc _ V, ha]) hs ha
    fun _ U _ => by simp only [hc U, hs]).mkContinuous₂ (‖h.memLp.toLp‖ ^ 2) fun U V => ?_, fun _ _ => rfl⟩
  --> U V : ↥(LTwo α)
  --> ⊢ ‖((LinearMap.mk₂ ℝ (fun U V => kf K ↑↑U ↑↑V) ⋯ hs ha ⋯) U) V‖ ≤ ‖MemLp.toLp w ⋯‖ ^ 2 * ‖U‖ * ‖V‖
  rw [LinearMap.mk₂_apply, h.kf_prod (Lp.memLp U) (Lp.memLp V)]
  --> ⊢ ‖∫ (z : α × α), ↑↑U z.1 * K z.1 z.2 * ↑↑V z.2 ∂volume.prod volume‖ ≤ ‖MemLp.toLp w ⋯‖ ^ 2 * ‖U‖ * ‖V‖
  refine (norm_integral_le_of_norm_le ((integrable_mul (Lp.memLp U).abs h.memLp).mul_prod
    (integrable_mul (Lp.memLp V).abs h.memLp)) (.of_forall h.bound)).trans ?_
  --> ⊢ ∫ (x : α × α), |↑↑U| x.1 * w x.1 * (|↑↑V| x.2 * w x.2) ∂volume.prod volume ≤ ‖MemLp.toLp w ⋯‖ ^ 2 * ‖U‖ * ‖V‖
  refine (integral_prod_mul (fun x => |U x| * w x) fun x => |V x| * w x).trans_le ((le_abs_self _).trans ?_)
  --> ⊢ |(∫ (x : α), |↑↑U x| * w x) * ∫ (y : α), |↑↑V y| * w y| ≤ ‖MemLp.toLp w ⋯‖ ^ 2 * ‖U‖ * ‖V‖
  grw [← hb, ← hb, abs_mul, abs_real_inner_le_norm, abs_real_inner_le_norm, norm_abs_eq_norm, norm_abs_eq_norm]
  --> ⊢ ‖U‖ * ‖MemLp.toLp w ⋯‖ * (‖V‖ * ‖MemLp.toLp w ⋯‖) ≤ ‖MemLp.toLp w ⋯‖ ^ 2 * ‖U‖ * ‖V‖
  apply le_of_eq; /-> ⊢ ‖U‖ * ‖MemLp.toLp w ⋯‖ * (‖V‖ * ‖MemLp.toLp w ⋯‖) = ‖MemLp.toLp w ⋯‖ ^ 2 * ‖U‖ * ‖V‖ -/ ring

/-- A positive form is the supremum of its tangents at the points of a dense subspace. -/
theorem Nice.kf_le_iff (h : Nice K w) {F : Type} [AddCommGroup F] [Module ℝ F] (ι : F →ₗ[ℝ] α → ℝ)
    (hι : ∀ p, MemLp (ι p) 2) (hd : ∀ u : α → ℝ, MemLp u 2 → (∀ p, ∫ x, u x * ι p x = 0) → u =ᵐ[volume] 0)
    (h0 : ∀ p, 0 ≤ kf K (ι p) (ι p)) (hu : MemLp u 2) (M : ℝ) :
    kf K u u ≤ M ↔ ∀ p, 2 * kf K u (ι p) - kf K (ι p) (ι p) ≤ M := by
  obtain ⟨B, hB⟩ := h.exists_clm
  --> B : ↥(LTwo α) →L[ℝ] ↥(LTwo α) →L[ℝ] ℝ;  hB : ∀ (U V : ↥(LTwo α)), (B U) V = kf K ↑↑U ↑↑V
  have e {u v : α → ℝ} (hu : MemLp u 2) (hv : MemLp v 2) : B hu.toLp hv.toLp = kf K u v :=
    (hB ..).trans (kf_congr hu.coeFn_toLp hv.coeFn_toLp)
  let I : F →ₗ[ℝ] LTwo α := ⟨⟨fun p => (hι p).toLp, by simp [← MemLp.toLp_add]⟩, by simp [← MemLp.toLp_const_smul]⟩
  have D : DenseRange fun p => (hι p).toLp := by
    change Dense (I.range : Set (LTwo α))
    rw [Submodule.dense_iff_topologicalClosure_eq_top, Submodule.topologicalClosure_eq_top_iff, Submodule.eq_bot_iff]
    --> ⊢ ∀ x ∈ I.rangeᗮ, x = 0
    refine fun U hU => Lp.eq_zero_iff_ae_eq_zero.2 (hd U (Lp.memLp U) fun p => ?_)
    --> U : ↥(LTwo α);  hU : U ∈ I.rangeᗮ;  p : F  ⊢ ∫ (x : α), ↑↑U x * ι p x = 0
    rw [← inner_eq_integral .rfl (hι p).coeFn_toLp, real_inner_comm]
    --> ⊢ inner ℝ (MemLp.toLp (ι p) ⋯) U = 0
    exact hU _ ⟨p, rfl⟩
  refine ⟨fun H p => ?_, fun H => ?_⟩
  --> H : kf K u u ≤ M;  p : F
  · have := isClosed_property (p := fun V => 0 ≤ B V V) D (isClosed_le (by fun_prop) (by fun_prop))
      (by simpa only [e] using h0) (hu.toLp - (hι p).toLp)
    --> this : 0 ≤ (B (MemLp.toLp u hu - MemLp.toLp (ι p) ⋯)) (MemLp.toLp u hu - MemLp.toLp (ι p) ⋯)
    simp [e, h.kf_comm (hι p) hu] at this
    --> this : kf K u (ι p) ≤ kf K u u - kf K u (ι p) + kf K (ι p) (ι p)
    linarith
  --> H : ∀ (p : F), 2 * kf K u (ι p) - kf K (ι p) (ι p) ≤ M  ⊢ kf K u u ≤ M
  · have := isClosed_property (p := fun V => 2 * B hu.toLp V - B V V ≤ M) D (isClosed_le (by fun_prop) (by fun_prop))
      (by simpa only [e] using H) hu.toLp
    --> this : 2 * (B (MemLp.toLp u hu)) (MemLp.toLp u hu) - (B (MemLp.toLp u hu)) (MemLp.toLp u hu) ≤ M
    linarith [e hu hu]

variable {σ : Type} [Fintype σ]

theorem Nice.kf_le_of_even {K : (σ → ℝ) → (σ → ℝ) → ℝ} {u v w : (σ → ℝ) → ℝ} (h : Nice K w)
    (hK : ∀ x y, K (-x) (-y) = K x y) (hu : MemLp u 2) (hv : MemLp v 2) (h0 : ∀ x, 0 ≤ v x)
    (H : ∀ x, v x ^ 2 = (u x ^ 2 + u (-x) ^ 2) / 2) : kf K u u ≤ kf K v v := by
  have hu' : MemLp (fun x => u (-x)) 2 := hu.comp_measurePreserving (Measure.measurePreserving_neg _)
  have e : kf K (fun x => u (-x)) (fun x => u (-x)) = kf K u u := by
    rw [kf, ← integral_neg_eq_self, kf]
    --> ⊢ ∫ (x : σ → ℝ) (y : σ → ℝ), u (- -x) * K (-x) y * u (-y) = ∫ (x : σ → ℝ) (y : σ → ℝ), u x * K x y * u y
    congr! 2
    --> x✝ : σ → ℝ  ⊢ ∫ (y : σ → ℝ), u (- -x✝) * K (-x✝) y * u (-y) = ∫ (y : σ → ℝ), u x✝ * K x✝ y * u y
    rw [← integral_neg_eq_self]
    --> ⊢ ∫ (x : σ → ℝ), u (- -x✝) * K (-x✝) (-x) * u (- -x) = ∫ (y : σ → ℝ), u x✝ * K x✝ y * u y
    simp only [neg_neg, hK]
  have := integral_mono ((h.integrable hu hu).add (h.integrable hu' hu')) ((h.integrable hv hv).const_mul 2) fun (x, y) => ?_
  --> this : ∫ (x : (σ → ℝ) × (σ → ℝ)), ((fun z => u z.1 * K z.1 z.2 * u z.2) + fun z => u (-z.1) * K z.1 z.2 * u (-z.2)) x ∂volume.prod volume ≤ ∫ (x : (σ → ℝ) × (σ → ℝ)), 2 * (v x.1 * K x.1 x.2 * v x.2) ∂volume.prod volume
  · rw [integral_add' (h.integrable hu hu) (h.integrable hu' hu'), integral_const_mul] at this
    --> this : ∫ (a : (σ → ℝ) × (σ → ℝ)), u a.1 * K a.1 a.2 * u a.2 ∂volume.prod volume + ∫ (a : (σ → ℝ) × (σ → ℝ)), u (-a.1) * K a.1 a.2 * u (-a.2) ∂volume.prod volume ≤ 2 * ∫ (a : (σ → ℝ) × (σ → ℝ)), v a.1 * K a.1 a.2 * v a.2 ∂volume.prod volume
    linarith [h.kf_prod hu hu, h.kf_prod hu' hu', h.kf_prod hv hv]
  --> x✝ : (σ → ℝ) × (σ → ℝ);  x y : σ → ℝ
  --> ⊢ ((fun z => u z.1 * K z.1 z.2 * u z.2) + fun z => u (-z.1) * K z.1 z.2 * u (-z.2)) (x, y) ≤ 2 * (v (x, y).1 * K (x, y).1 (x, y).2 * v (x, y).2)
  have : u x * u y + u (-x) * u (-y) ≤ 2 * v x * v y :=
    le_of_sq_le_sq (by rw [mul_pow, mul_pow, H, H]; /-> ⊢ (u x * u y + u (-x) * u (-y)) ^ 2 ≤ 2 ^ 2 * ((u x ^ 2 + u (-x) ^ 2) / 2) * ((u y ^ 2 + u (-y) ^ 2) / 2) -/ linarith [sq_nonneg (u x * u (-y) - u (-x) * u y)])
      (mul_nonneg (mul_nonneg zero_le_two (h0 x)) (h0 y))
  dsimp
  --> ⊢ u x * K x y * u y + u (-x) * K x y * u (-y) ≤ 2 * (v x * K x y * v y)
  linarith [mul_le_mul_of_nonneg_left this (h.nonneg x y)]

theorem ae_zero_of_fourier {F : (σ → ℝ) → ℝ} (hF : Integrable F)
    (h : ∀ ℓ : (σ → ℝ) →L[ℝ] ℝ, ∫ y, F y • Complex.exp (ℓ y * Complex.I) = 0) : F =ᵐ[volume] 0 := by
  have := isFiniteMeasure_withDensity_ofReal hF.2
  --> this : IsFiniteMeasure (volume.withDensity fun x => ENNReal.ofReal (F x))
  have := isFiniteMeasure_withDensity_ofReal hF.neg.2
  --> this : IsFiniteMeasure (volume.withDensity fun x => ENNReal.ofReal ((-F) x))
  have m1 := hF.aemeasurable.ennreal_ofReal
  --> m1 : AEMeasurable (fun x => ENNReal.ofReal (F x)) volume
  have m2 := hF.neg.aemeasurable.ennreal_ofReal
  --> m2 : AEMeasurable (fun x => ENNReal.ofReal ((-F) x)) volume
  refine ((withDensity_eq_iff_of_sigmaFinite m1 m2).1 (Measure.ext_of_charFunDual (funext fun ℓ => ?_))).mono fun y hy => ?_
  --> ℓ : StrongDual ℝ (σ → ℝ)
  --> ⊢ charFunDual (volume.withDensity fun x => ENNReal.ofReal (F x)) ℓ = charFunDual (volume.withDensity fun x => ENNReal.ofReal ((-F) x)) ℓ
  · have I {F : (σ → ℝ) → ℝ} (hF : Integrable F) : Integrable fun y => max (F y) 0 • Complex.exp (ℓ y * Complex.I) :=
      hF.pos_part.smul_bdd (f := fun y => Complex.exp (ℓ y * Complex.I)) 1 (by fun_prop)
        (.of_forall fun _ => (Complex.norm_exp_ofReal_mul_I _).le)
    rw [charFunDual_apply, charFunDual_apply, integral_withDensity_eq_integral_toReal_smul₀ m1 (by simp),
      integral_withDensity_eq_integral_toReal_smul₀ m2 (by simp), ← sub_eq_zero]
    --> ⊢ (∫ (x : σ → ℝ), (ENNReal.ofReal (F x)).toReal • Complex.exp (↑(ℓ x) * Complex.I)) - ∫ (x : σ → ℝ), (ENNReal.ofReal ((-F) x)).toReal • Complex.exp (↑(ℓ x) * Complex.I) = 0
    refine (integral_sub (I hF) (I hF.neg)).symm.trans ?_
    --> ⊢ ∫ (a : σ → ℝ), max (F a) 0 • Complex.exp (↑(ℓ a) * Complex.I) - max ((-F) a) 0 • Complex.exp (↑(ℓ a) * Complex.I) = 0
    simp only [← sub_smul, Pi.neg_apply, max_zero_sub_max_neg_zero_eq_self, h]
  --> y : σ → ℝ;  hy : (fun x => ENNReal.ofReal (F x)) y = (fun x => ENNReal.ofReal ((-F) x)) y
  --> ⊢ F y = 0 y
  · rw [← max_zero_sub_max_neg_zero_eq_self (F y)]
    --> ⊢ max (F y) 0 - max (-F y) 0 = 0 y
    exact sub_eq_zero.2 (congrArg ENNReal.toReal hy)

theorem ae_zero_of_moments {F : (σ → ℝ) → ℝ} (hF : ∀ ℓ : (σ → ℝ) →L[ℝ] ℝ, Integrable fun y => F y * Real.exp (ℓ y))
    (h : ∀ (ℓ : (σ → ℝ) →L[ℝ] ℝ) (k : ℕ), ∫ y, F y * ℓ y ^ k = 0) : F =ᵐ[volume] 0 := by
  have h0 : Integrable F := by simpa using hF 0
  have hs (a x : ℝ) := (Real.exp_eq_exp_ℝ ▸ NormedSpace.expSeries_div_hasSum_exp x).mul_left a
  --> hs : ∀ (a x : ℝ), HasSum (fun i => a * (x ^ i / ↑i.factorial)) (a * Real.exp x)
  refine ae_zero_of_fourier h0 fun ℓ => (hasSum_integral_of_dominated_convergence
    (fun (k : ℕ) y => |F y| * (|ℓ y| ^ k / k.factorial)) (fun k => h0.1.smul (Continuous.aestronglyMeasurable (by fun_prop)))
    (by simp) (.of_forall fun _ => (hs ..).summable) ?_ (.of_forall fun y =>
      (Complex.exp_eq_exp_ℂ ▸ NormedSpace.expSeries_div_hasSum_exp (ℓ y * Complex.I)).const_smul (F y))).unique ?_
  --> ℓ : (σ → ℝ) →L[ℝ] ℝ  ⊢ Integrable (fun a => ∑' (n : ℕ), |F a| * (|ℓ a| ^ n / ↑n.factorial)) volume
  · refine ((hF ℓ).abs.sup (hF (-ℓ)).abs).congr (.of_forall fun y => ?_)
    --> y : σ → ℝ  ⊢ ((fun a => |F a * Real.exp (ℓ a)|) ⊔ fun a => |F a * Real.exp ((-ℓ) a)|) y = … y
    simp [(hs _ _).tsum_eq, abs_eq_max_neg (a := ℓ y), Real.exp_monotone.map_max, mul_max_of_nonneg]
  --> ℓ : (σ → ℝ) →L[ℝ] ℝ
  --> ⊢ HasSum (fun n => ∫ (a : σ → ℝ), (F • fun y => (↑(ℓ y) * Complex.I) ^ n / ↑n.factorial) a) 0
  · simp only [mul_pow, Pi.smul_apply']
    --> ⊢ HasSum (fun n => ∫ (a : σ → ℝ), F a • (↑(ℓ a) ^ n * Complex.I ^ n / ↑n.factorial)) 0
    simp only [smul_div_assoc, ← Complex.ofReal_pow, ← Complex.real_smul, smul_smul, integral_smul_const, h,
      zero_smul, hasSum_zero]

end
end Phi.Te
end

section -- Phi.Te.Mehler
/-! # `e^(-W/2) e^(-H₀) e^(-W/2) ≤ 1` is equivalent to `e^(H₀) - e^(-W) ≥ 0` on polynomials (owner: helper5) -/

namespace Phi.Te
noncomputable section
open Fk MeasureTheory MvPolynomial

variable {σ : Type}

theorem ip_diagOp (f : (σ →₀ ℕ) → ℝ) (p q : Fock σ) :
    ip p (diagOp f q) = ∑ m ∈ p.support, f m * (mfact m * coeff m p * coeff m q) := by
  simp only [ip, coeff_diagOp, mul_left_comm _ (f _)]

theorem ip_diagOp_sq_le {d f g : (σ →₀ ℕ) → ℝ} (hf : ∀ m, 0 ≤ f m) (hg : ∀ m, 0 ≤ g m) (h : ∀ m, d m ^ 2 ≤ f m * g m)
    (p q : Fock σ) : ip p (diagOp d q) ^ 2 ≤ ip p (diagOp f p) * ip q (diagOp g q) := by
  classical
  simpa [ip_eq_sum (p := p) (Finset.subset_union_left (s₂ := q.support)), ip_monomial_left, mul_left_comm,
    ip_eq_sum (p := q) (Finset.subset_union_right (s₁ := p.support))] using
    sum_ip_sq_le (p.support ∪ q.support) (fun m => monomial m (coeff m p)) (fun m => monomial m (coeff m q)) hf hg h

theorem exp_rem_sq_le {x : ℝ} (hx : 0 ≤ x) : (Real.exp x - 1 - x) ^ 2 ≤ x * (Real.exp x ^ 2 * x ^ 2) := by
  have h := mul_le_mul_of_nonneg_right (Real.add_one_le_exp (-x)) (Real.exp_pos x).le
  --> h : (-x + 1) * Real.exp x ≤ Real.exp (-x) * Real.exp x
  rw [← Real.exp_add, neg_add_cancel, Real.exp_zero] at h
  --> h : (-x + 1) * Real.exp x ≤ 1
  have h1 : Real.exp x - 1 - x ≤ x * Real.exp x := by linarith
  have h2 : Real.exp x - 1 - x ≤ x * x * Real.exp x := by linarith [mul_le_mul_of_nonneg_left h hx]
  linarith [mul_le_mul h1 h2 (by linarith [Real.add_one_le_exp x]) (by positivity)]

theorem abs_exp_rem_le {x : ℝ} (hx : -1 ≤ x) : |Real.exp (-x) - 1 + x| ≤ x ^ 2 := by
  obtain h | h := le_total x 1
  · simpa using Real.abs_exp_sub_one_sub_id_le (x := -x) (abs_neg x ▸ abs_le.2 ⟨hx, h⟩)
  · rw [abs_of_nonneg (by linarith [Real.add_one_le_exp (-x)])]
    linarith [(Real.exp_le_one_iff (x := -x)).2 (by linarith), sq_nonneg (x - 1)]

variable [Fintype σ] {ε : σ → ℝ} {W : Fock σ} {B : ℝ} {u : (σ → ℝ) → ℝ}

/-- The quadratic form of `K` is at most `a`. -/
def TopLE (K : (σ → ℝ) → (σ → ℝ) → ℝ) (a : ℝ) : Prop := ∀ f, MemLp f 2 → kf K f f ≤ a * ∫ x, f x ^ 2

def boltz (ε : σ → ℝ) (W : Fock σ) (y : σ → ℝ) : ℝ := Real.exp (-wick (fun i => kap (ε i) * y i) W / 2)

def tker (ε : σ → ℝ) (W : Fock σ) (x y : σ → ℝ) : ℝ := boltz ε W x * Meh ε x y * boltz ε W y

/-- The form of `e^(H₀) - e^(-W)`. -/
def hform (ε : σ → ℝ) (W p q : Fock σ) : ℝ :=
  ip p (diagOp (fun m => Real.exp (en ε m)) q) - ∫ y, boltz ε W y * emb ε p y * (boltz ε W y * emb ε q y)

theorem kf_tker : kf (tker ε W) u u = kf (Meh ε) (fun y => boltz ε W y * u y) fun y => boltz ε W y * u y := by
  unfold kf tker; congr! 4; /-> ⊢ u x✝¹ * (boltz ε W x✝¹ * Meh ε x✝¹ x✝ * boltz ε W x✝) * u x✝ = (fun y => boltz ε W y * u y) x✝¹ * Meh ε x✝¹ x✝ * (fun y => boltz ε W y * u y) x✝ -/ ring

theorem continuous_boltz : Continuous (boltz ε W) := by
  have := continuous_wick W
  --> this : Continuous fun η => (wick η) W
  unfold boltz; /-> ⊢ Continuous fun y => Real.exp (-(wick fun i => kap (ε i) * y i) W / 2) -/ fun_prop

theorem boltz_neg (y : σ → ℝ) : boltz ε W (-y) = boltz ε (scale (-1) W) y := by
  simp only [boltz, ← wick_neg, Pi.neg_def, mul_neg]

theorem boltz_mul (y : σ → ℝ) (a b : ℝ) :
    boltz ε W y * a * (boltz ε W y * b) = Real.exp (-wick (fun i => kap (ε i) * y i) W) * (a * b) := by
  rw [mul_mul_mul_comm, boltz, ← Real.exp_add, add_halves]

theorem memLp_boltz (hW : ∀ η, B ≤ wick η W) (hu : MemLp u 2) : MemLp (fun y => boltz ε W y * u y) 2 :=
  hu.of_le_mul (c := Real.exp (-B / 2)) (continuous_boltz.aestronglyMeasurable.mul hu.1) <| .of_forall fun y => by
    --> ⊢ ‖boltz ε W y * u y‖ ≤ Real.exp (-B / 2) * ‖u y‖
    grw [norm_mul, boltz, Real.norm_of_nonneg (Real.exp_pos _).le, ← hW]

theorem hform_comm (p q : Fock σ) : hform ε W p q = hform ε W q p := by
  rw [hform, ip_comm, ip_diagOp_left]
  --> ⊢ ip q ((diagOp fun m => Real.exp (en ε m)) p) - ∫ (y : σ → ℝ), boltz ε W y * (emb ε) p y * (boltz ε W y * (emb ε) q y) = hform ε W q p
  simp only [hform, mul_comm]

theorem hform_smul (a : ℝ) (p q : Fock σ) : hform ε W (a • p) q = a * hform ε W p q := by
  simp [hform, mul_left_comm _ a, mul_assoc, integral_const_mul, mul_sub]

theorem en_nonneg (h : ∀ i, 0 ≤ ε i) (m : σ →₀ ℕ) : 0 ≤ en ε m :=
  Finset.sum_nonneg fun i _ => mul_nonneg (h i) (m i).cast_nonneg

theorem en_mono {ε' : σ → ℝ} (h : ∀ i, ε i ≤ ε' i) (m : σ →₀ ℕ) : en ε m ≤ en ε' m :=
  Finset.sum_le_sum fun i _ => mul_le_mul_of_nonneg_right (h i) (m i).cast_nonneg

theorem en_const (a : ℝ) (m : σ →₀ ℕ) : en (fun _ => a) m = a * (m.degree : ℕ) := by
  simp [en, Finsupp.degree_eq_sum, Finset.mul_sum]

variable (hε : ∀ i, 0 < ε i)
include hε

theorem nice_Meh : ∃ w, Nice (Meh ε) w := by
  refine ⟨fun y => ∏ i, Real.exp (-(Real.cosh (ε i) - 1) * y i ^ 2 / 2) / √(√(2 * Real.pi * Real.exp (-ε i))),
    by unfold Meh meh; fun_prop, by simp [Meh, meh, mul_comm, add_comm], fun x y => by unfold Meh meh; /-> x y : σ → ℝ  ⊢ 0 ≤ ∏ i, Real.exp (x i * y i - Real.cosh (ε i) * (x i ^ 2 + y i ^ 2) / 2) / √(2 * Real.pi * Real.exp (-ε i)) -/ positivity,
    fun x y => ?_, (memLp_two_iff_integrable_sq (Continuous.aestronglyMeasurable (by fun_prop))).2 ?_⟩
  --> x y : σ → ℝ
  --> ⊢ Meh ε x y ≤ (∏ i, Real.exp (-(Real.cosh (ε i) - 1) * x i ^ 2 / 2) / √√(2 * Real.pi * Real.exp (-ε i))) * ∏ i, Real.exp (-(Real.cosh (ε i) - 1) * y i ^ 2 / 2) / √√(2 * Real.pi * Real.exp (-ε i))
  · simp only [Meh, meh, ← Finset.prod_mul_distrib, div_mul_div_comm, Real.mul_self_sqrt (Real.sqrt_nonneg _), ← Real.exp_add]
    --> ⊢ ∏ i, Real.exp (x i * y i - Real.cosh (ε i) * (x i ^ 2 + y i ^ 2) / 2) / √(2 * Real.pi * Real.exp (-ε i)) ≤ ∏ x_1, Real.exp (-(Real.cosh (ε x_1) - 1) * x x_1 ^ 2 / 2 + -(Real.cosh (ε x_1) - 1) * y x_1 ^ 2 / 2) / √(2 * Real.pi * Real.exp (-ε x_1))
    gcongr with i
    --> i : σ;  a✝ : i ∈ Finset.univ
    --> ⊢ x i * y i - … ≤ -(Real.cosh (ε i) - 1) * x i ^ 2 / 2 + -(Real.cosh (ε i) - 1) * y i ^ 2 / 2
    linarith [sq_nonneg (x i - y i)]
  --> ⊢ Integrable (fun x => (∏ i, Real.exp (-(Real.cosh (ε i) - 1) * x i ^ 2 / 2) / √√(2 * Real.pi * Real.exp (-ε i))) ^ 2) volume
  · simp only [← Finset.prod_pow, div_pow, sq (Real.exp _), ← Real.exp_add, add_halves]
    --> ⊢ Integrable (fun x => ∏ x_1, Real.exp (-(Real.cosh (ε x_1) - 1) * x x_1 ^ 2) / √√(2 * Real.pi * Real.exp (-ε x_1)) ^ 2) volume
    exact Integrable.fintype_prod fun i => (integrable_exp_neg_mul_sq (sub_pos.2 (Real.one_lt_cosh.2 (hε i).ne'))).div_const _

theorem kf_Meh_emb (p : Fock σ) :
    kf (Meh ε) u (emb ε p) = ∫ x, u x * emb ε (diagOp (fun m => Real.exp (-en ε m)) p) x := by
  obtain ⟨w, h⟩ := nice_Meh hε
  --> w : (σ → ℝ) → ℝ;  h : Nice (Meh ε) w
  rw [kf_eq]
  --> ⊢ ∫ (x : σ → ℝ), u x * ∫ (y : σ → ℝ), Meh ε x y * (emb ε) p y = …
  congr! 3 with x
  --> x : σ → ℝ
  --> ⊢ ∫ (y : σ → ℝ), Meh ε x y * (emb ε) p y = (emb ε) ((diagOp fun m => Real.exp (-en ε m)) p) x
  have : MemLp (Meh ε x) 2 := (h.memLp.const_mul (w x)).mono' (h.meas.comp measurable_prodMk_left).aestronglyMeasurable
    (.of_forall fun y => (Real.norm_of_nonneg (h.nonneg x y)).trans_le (h.le x y))
  induction p using MvPolynomial.induction_on' with
  --> m : σ →₀ ℕ;  a : ℝ
  --> ⊢ ∫ (y : σ → ℝ), Meh ε x y * (emb ε) ((monomial m) a) y = (emb ε) (… ((monomial m) a)) x
  | monomial m a => rw [integral_Meh_monomial hε, diagOp_monomial]
  | add p q hp hq =>
    --> p q : MvPolynomial σ ℝ
    --> hp : ∫ (y : σ → ℝ), Meh ε x y * (emb ε) p y = (emb ε) ((diagOp fun m => Real.exp (-en ε m)) p) x
    --> hq : ∫ (y : σ → ℝ), Meh ε x y * (emb ε) q y = (emb ε) ((diagOp fun m => Real.exp (-en ε m)) q) x
    --> ⊢ ∫ (y : σ → ℝ), Meh ε x y * (emb ε) (p + q) y = (emb ε) ((diagOp fun m => Real.exp (-en ε m)) (p + q)) x
    simp [mul_add, integral_add (integrable_mul this (memLp_emb hε p)) (integrable_mul this (memLp_emb hε q)), hp, hq]

theorem emb_complete (u : (σ → ℝ) → ℝ) (hu : MemLp u 2) (h : ∀ p, ∫ x, u x * emb ε p x = 0) : u =ᵐ[volume] 0 := by
  classical
  have e (ℓ : (σ → ℝ) →L[ℝ] ℝ) : ∃ c : σ → ℝ, ∀ y, ℓ y = ∑ i, y i * c i := ⟨_, ℓ.toLinearMap.pi_apply_eq_sum_univ⟩
  refine (ae_zero_of_moments (F := fun y => u y * Om ε y) (fun ℓ => ?_) fun ℓ k => ?_).mono fun y hy =>
    (mul_eq_zero.1 hy).resolve_right (Finset.prod_ne_zero_iff.2 fun i _ => ?_)
  --> ℓ : (σ → ℝ) →L[ℝ] ℝ  ⊢ Integrable (fun y => u y * Om ε y * Real.exp (ℓ y)) volume
  · obtain ⟨c, hc⟩ := e ℓ
    --> c : σ → ℝ;  hc : ∀ (y : σ → ℝ), ℓ y = ∑ i, y i * c i
    simp only [mul_assoc]
    --> ⊢ Integrable (fun y => u y * (Om ε y * Real.exp (ℓ y))) volume
    refine integrable_mul hu ((memLp_two_iff_integrable_sq (continuous_Om.mul ℓ.continuous.rexp).aestronglyMeasurable).2 ?_)
    --> ⊢ Integrable (fun x => (Om ε * fun y => Real.exp (ℓ y)) x ^ 2) volume
    simp only [Pi.mul_apply, hc, Om, Real.exp_sum, ← Finset.prod_mul_distrib, ← Finset.prod_pow]
    --> ⊢ Integrable (fun x => ∏ x_1, (gs (ε x_1) (x x_1) * Real.exp (x x_1 * c x_1)) ^ 2) volume
    exact Integrable.fintype_prod fun i => integrable_gs_exp (hε i) (c i)
  --> ℓ : (σ → ℝ) →L[ℝ] ℝ;  k : ℕ  ⊢ ∫ (y : σ → ℝ), u y * Om ε y * ℓ y ^ k = 0
  · obtain ⟨c, hc⟩ := e ℓ
    --> c : σ → ℝ;  hc : ∀ (y : σ → ℝ), ℓ y = ∑ i, y i * c i
    rw [← h ((wmul (lin fun i => c i / kap (ε i)))^[k] 1)]
    --> ⊢ … = ∫ (x : σ → ℝ), u x * (emb ε) ((wmul (lin fun i => c i / kap (ε i)))^[k] 1) x
    simp only [mul_assoc, emb_apply]
    --> ⊢ ∫ (y : σ → ℝ), u y * (Om ε y * ℓ y ^ k) = ∫ (x : σ → ℝ), u x * (Om ε x * (wick fun i => kap (ε i) * x i) …)
    congr! 4 with y
    --> y : σ → ℝ  ⊢ ℓ y ^ k = (wick fun i => kap (ε i) * y i) ((wmul (lin fun i => c i / kap (ε i)))^[k] 1)
    induction k with
    --> ⊢ ℓ y ^ 0 = (wick fun i => kap (ε i) * y i) ((wmul (lin fun i => c i / kap (ε i)))^[0] 1)
    | zero => simp [wick_one]
    | succ k ih =>
      --> ih : ℓ y ^ k = (wick fun i => kap (ε i) * y i) ((wmul (lin fun i => c i / kap (ε i)))^[k] 1)
      --> ⊢ ℓ y ^ (k + 1) = (wick fun i => kap (ε i) * y i) ((wmul (lin fun i => c i / kap (ε i)))^[k + 1] 1)
      rw [Function.iterate_succ_apply', wick_wmul, pow_succ', ih, wick_lin, hc, dotProduct]
      --> ⊢ (∑ i, y i * c i) * (wick fun i => kap (ε i) * y i) (…^[k] 1) = (∑ i, c i / kap (ε i) * (kap (ε i) * y i)) * (wick fun i => kap (ε i) * y i) ((wmul (lin fun i => c i / kap (ε i)))^[k] 1)
      congr! 2 with i
      --> i : σ;  a✝ : i ∈ Finset.univ  ⊢ y i * c i = c i / kap (ε i) * (kap (ε i) * y i)
      have := kap_pos (hε i)
      --> this : 0 < kap (ε i)
      field
  --> y : σ → ℝ;  hy : (fun y => u y * Om ε y) y = 0 y;  i : σ;  x✝ : i ∈ Finset.univ  ⊢ gs (ε i) (y i) ≠ 0
  · have := Real.sinh_pos_iff.2 (hε i)
    --> this : 0 < Real.sinh (ε i)
    unfold gs; /-> ⊢ Real.exp (-Real.sinh (ε i) * y i ^ 2 / 2) / √√(Real.pi / Real.sinh (ε i)) ≠ 0 -/ positivity

theorem kf_Meh_le_iff (hu : MemLp u 2) (M : ℝ) : kf (Meh ε) u u ≤ M ↔
    ∀ p, 2 * (∫ x, u x * emb ε p x) - ip p (diagOp (fun m => Real.exp (en ε m)) p) ≤ M := by
  obtain ⟨w, h⟩ := nice_Meh hε
  --> w : (σ → ℝ) → ℝ;  h : Nice (Meh ε) w
  have S : Function.Surjective (diagOp fun m => Real.exp (en ε m)) := fun p =>
    ⟨diagOp (fun m => Real.exp (-en ε m)) p, by simp [diagOp_diagOp, ← Real.exp_add]⟩
  rw [h.kf_le_iff (emb ε) (memLp_emb hε) (emb_complete hε) (fun p => ?_) hu, S.forall]
  --> ⊢ (∀ (x : Fock σ), 2 * kf (Meh ε) u ((emb ε) ((diagOp fun m => Real.exp (en ε m)) x)) - kf (Meh ε) ((emb ε) ((diagOp fun m => Real.exp (en ε m)) x)) ((emb ε) ((diagOp fun m => Real.exp (en ε m)) x)) ≤ M) ↔ …
  · simp [kf_Meh_emb hε, integral_emb_mul hε, diagOp_diagOp, ← Real.exp_add, ip_diagOp_left]
  --> p : Fock σ  ⊢ 0 ≤ kf (Meh ε) ((emb ε) p) ((emb ε) p)
  · rw [kf_Meh_emb hε, integral_emb_mul hε]
    --> ⊢ 0 ≤ ip p ((diagOp fun m => Real.exp (-en ε m)) p)
    exact le_trans (by simp) (ip_diagOp_mono (f := fun _ => 0) fun _ _ => (Real.exp_pos _).le)

theorem integrable_hform (hW : ∀ η, B ≤ wick η W) (p q : Fock σ) :
    Integrable fun y => boltz ε W y * emb ε p y * (boltz ε W y * emb ε q y) :=
  integrable_mul (memLp_boltz hW (memLp_emb hε p)) (memLp_boltz hW (memLp_emb hε q))

theorem hform_add (hW : ∀ η, B ≤ wick η W) (p q r : Fock σ) : hform ε W (p + q) r = hform ε W p r + hform ε W q r := by
  simp only [hform, map_add, Pi.add_apply, mul_add, add_mul, ip_add_left]
  rw [integral_add (integrable_hform hε hW ..) (integrable_hform hε hW ..), add_sub_add_comm]

theorem hform_nonneg (hW : ∀ η, B ≤ wick η W) {p : Fock σ} (hu : u = fun y => boltz ε W y * emb ε p y)
    (h : MemLp u 2 → kf (tker ε W) u u ≤ 1 * ∫ x, u x ^ 2) : 0 ≤ hform ε W p p := by
  subst hu
  --> h : MemLp (fun y => boltz ε W y * (emb ε) p y) 2 volume → (kf (tker ε W) (fun y => boltz ε W y * (emb ε) p y) fun y => boltz ε W y * (emb ε) p y) ≤ 1 * ∫ (x : σ → ℝ), (fun y => boltz ε W y * (emb ε) p y) x ^ 2
  have hf := memLp_boltz (ε := ε) hW (memLp_emb hε p)
  --> hf : MemLp (fun y => boltz ε W y * (emb ε) p y) 2 volume
  have := (kf_Meh_le_iff hε (memLp_boltz hW hf) _).1 (kf_tker.symm.trans_le (h hf)) p
  --> this : (2 * ∫ (x : σ → ℝ), boltz ε W x * (boltz ε W x * (emb ε) p x) * (emb ε) p x) - ip p ((diagOp fun m => Real.exp (en ε m)) p) ≤ 1 * ∫ (x : σ → ℝ), (fun y => boltz ε W y * (emb ε) p y) x ^ 2
  simp only [sq, mul_right_comm _ _ (emb ε p _)] at this
  --> this : (2 * ∫ (x : σ → ℝ), boltz ε W x * (emb ε) p x * (boltz ε W x * (emb ε) p x)) - … ≤ 1 * ∫ (x : σ → ℝ), boltz ε W x * (emb ε) p x * (boltz ε W x * (emb ε) p x)
  rw [hform]
  --> ⊢ 0 ≤ ip p ((diagOp fun m => Real.exp (en ε m)) p) - ∫ (y : σ → ℝ), boltz ε W y * (emb ε) p y * (boltz ε W y * (emb ε) p y)
  linarith

theorem topLE_of_even (hW : ∀ η, B ≤ wick η W) (hE : scale (-1) W = W)
    (H : ∀ p, scale (-1) p = p → 0 ≤ hform ε W p p) : TopLE (tker ε W) 1 := by
  intro f hf
  --> f : (σ → ℝ) → ℝ;  hf : MemLp f 2 volume  ⊢ kf (tker ε W) f f ≤ 1 * ∫ (x : σ → ℝ), f x ^ 2
  obtain ⟨w, h⟩ := nice_Meh hε
  --> w : (σ → ℝ) → ℝ;  h : Nice (Meh ε) w
  have hb (y : σ → ℝ) : boltz ε W (-y) = boltz ε W y := by rw [boltz_neg, hE]
  let g (x : σ → ℝ) := Real.sqrt ((f x ^ 2 + f (-x) ^ 2) / 2)
  have g2 (x : σ → ℝ) : g x ^ 2 = (f x ^ 2 + f (-x) ^ 2) / 2 := Real.sq_sqrt (by positivity)
  have I := (hf.integrable_sq.fun_add hf.integrable_sq.comp_neg).div_const 2
  --> I : Integrable (fun x => (f x ^ 2 + f (-x) ^ 2) / 2) volume
  have hg : MemLp g 2 := (memLp_two_iff_integrable_sq (f := g) (Real.continuous_sqrt.comp_aestronglyMeasurable I.1)).2
    (by simpa only [g2] using I)
  have e : ∫ x, f x ^ 2 = ∫ x, g x ^ 2 := by
    simp only [g2, integral_div, integral_add hf.integrable_sq hf.integrable_sq.comp_neg,
      integral_neg_eq_self (f · ^ 2), add_self_div_two]
  rw [kf_tker, one_mul, e]
  --> ⊢ (kf (Meh ε) (fun y => boltz ε W y * f y) fun y => boltz ε W y * f y) ≤ ∫ (x : σ → ℝ), g x ^ 2
  refine (h.kf_le_of_even (by simp [Meh, meh]) (memLp_boltz hW hf) (memLp_boltz (ε := ε) hW hg)
    (fun x => by unfold boltz; positivity) fun x => by rw [mul_pow, g2, hb]; ring).trans
    ((kf_Meh_le_iff hε (memLp_boltz hW hg) _).2 fun p => ?_)
  --> p : Fock σ
  --> ⊢ (2 * ∫ (x : σ → ℝ), boltz ε W x * g x * (emb ε) p x) - ip p ((diagOp fun m => Real.exp (en ε m)) p) ≤ ∫ (x : σ → ℝ), g x ^ 2
  have I (p : Fock σ) := integrable_mul (memLp_boltz (ε := ε) hW hg) (memLp_emb hε p)
  --> I : ∀ (p : Fock σ), Integrable (fun x => boltz ε W x * g x * (emb ε) p x) volume
  obtain ⟨q, hq⟩ : ∃ q, q = (2⁻¹ : ℝ) • (p + scale (-1) p) := ⟨_, rfl⟩
  have h0 := sub_nonneg.1 (H q (by simp [hq, scale_scale, add_comm]))
  --> h0 : ∫ (y : σ → ℝ), boltz ε W y * (emb ε) q y * (boltz ε W y * (emb ε) q y) ≤ ip q ((diagOp fun m => Real.exp (en ε m)) q)
  have h1 : ∫ x, boltz ε W x * g x * emb ε q x = ∫ x, boltz ε W x * g x * emb ε p x := by
    simp only [hq, map_smul, map_add, Pi.smul_apply, Pi.add_apply, mul_smul_comm, mul_add, integral_smul]
    --> ⊢ 2⁻¹ • ∫ (a : σ → ℝ), boltz ε W a * g a * (emb ε) p a + boltz ε W a * g a * (emb ε) ((scale (-1)) p) a = …
    rw [integral_add (I _) (I _), add_comm, ← integral_neg_eq_self]
    --> ⊢ 2⁻¹ • ((∫ (x : σ → ℝ), boltz ε W (-x) * g (-x) * (emb ε) ((scale (-1)) p) (-x)) + ∫ (a : σ → ℝ), boltz ε W a * g a * (emb ε) p a) = …
    simp [hb, emb_neg, scale_scale, g, add_comm, ← two_mul]
  have h2 : ip q (diagOp (fun m => Real.exp (en ε m)) q) ≤ ip p (diagOp (fun m => Real.exp (en ε m)) p) := by
    rw [show q = diagOp (fun m => (1 + (-1) ^ m.degree) / 2) p by ext; simp [hq, coeff_scale]; /-> m✝ : σ →₀ ℕ  ⊢ 2⁻¹ * coeff m✝ p + 2⁻¹ * ((-1) ^ Finsupp.degree m✝ * coeff m✝ p) = (1 + (-1) ^ Finsupp.degree m✝) / 2 * coeff m✝ p -/ ring,
      ip_diagOp_left, diagOp_diagOp, diagOp_diagOp]
    --> ⊢ ip p ((diagOp fun m => (1 + (-1) ^ Finsupp.degree m) / 2 * Real.exp (en ε m) * ((1 + (-1) ^ Finsupp.degree m) / 2)) p) ≤ …
    exact ip_diagOp_mono fun m _ => by rcases neg_one_pow_eq_or ℝ m.degree with h | h <;> simp [h, Real.exp_nonneg]
  have h3 := integral_mono ((I q).const_mul 2) (hg.integrable_sq.add (integrable_hform hε hW q q)) fun x => by
    --> x : σ → ℝ
    --> ⊢ 2 * (boltz ε W x * g x * (emb ε) q x) ≤ ((fun x => g x ^ 2) + fun y => boltz ε W y * (emb ε) q y * (boltz ε W y * (emb ε) q y)) x
    dsimp; /-> ⊢ 2 * (boltz ε W x * g x * (emb ε) q x) ≤ g x ^ 2 + boltz ε W x * (emb ε) q x * (boltz ε W x * (emb ε) q x) -/ linarith [sq_nonneg (g x - boltz ε W x * emb ε q x)]
  --> h3 : ∫ (x : σ → ℝ), 2 * (boltz ε W x * g x * (emb ε) q x) ≤ ∫ (x : σ → ℝ), ((fun x => g x ^ 2) + fun y => boltz ε W y * (emb ε) q y * (boltz ε W y * (emb ε) q y)) x
  rw [integral_const_mul, integral_add' hg.integrable_sq (integrable_hform hε hW q q)] at h3
  --> h3 : 2 * ∫ (a : σ → ℝ), boltz ε W a * g a * (emb ε) q a ≤ (∫ (a : σ → ℝ), g a ^ 2) + ∫ (a : σ → ℝ), boltz ε W a * (emb ε) q a * (boltz ε W a * (emb ε) q a)
  linarith

theorem hform_ge {W' p : Fock σ} {B' c b : ℝ} (hW : ∀ η, B ≤ wick η W) (hW' : ∀ η, B' ≤ wick η W') (hc : 0 ≤ c)
    (hc1 : c ≤ 1) (h : ∀ η, Real.exp (-wick η W) ≤ (1 - c) * Real.exp (-wick η W') + b) (H : 0 ≤ hform ε W' p p) :
    c * ip p (diagOp (en ε) p) + (c - b) * ip p p ≤ hform ε W p p := by
  have I1 := (integrable_hform hε hW' p p).const_mul (1 - c)
  --> I1 : Integrable (fun x => (1 - c) * (boltz ε W' x * (emb ε) p x * (boltz ε W' x * (emb ε) p x))) volume
  have I2 := (integrable_emb_mul hε p p).const_mul b
  --> I2 : Integrable (fun x => b * ((emb ε) p x * (emb ε) p x)) volume
  have h1 := integral_mono (integrable_hform hε hW p p) (I1.add I2) fun y => by
    --> y : σ → ℝ
    --> ⊢ boltz ε W y * (emb ε) p y * (boltz ε W y * (emb ε) p y) ≤ ((fun x => (1 - c) * (boltz ε W' x * (emb ε) p x * (boltz ε W' x * (emb ε) p x))) + fun x => b * ((emb ε) p x * (emb ε) p x)) y
    simp only [Pi.add_apply, boltz_mul]
    --> ⊢ Real.exp (-(wick fun i => kap (ε i) * y i) W) * ((emb ε) p y * (emb ε) p y) ≤ (1 - c) * (Real.exp (-(wick fun i => kap (ε i) * y i) W') * ((emb ε) p y * (emb ε) p y)) + b * ((emb ε) p y * (emb ε) p y)
    rw [← mul_assoc (1 - c), ← add_mul]
    --> ⊢ … ≤ ((1 - c) * … + b) * ((emb ε) p y * (emb ε) p y)
    exact mul_le_mul_of_nonneg_right (h _) (mul_self_nonneg _)
  --> h1 : ∫ (x : σ → ℝ), boltz ε W x * (emb ε) p x * (boltz ε W x * (emb ε) p x) ≤ ∫ (x : σ → ℝ), ((fun x => (1 - c) * (boltz ε W' x * (emb ε) p x * (boltz ε W' x * (emb ε) p x))) + fun x => b * ((emb ε) p x * (emb ε) p x)) x
  rw [integral_add' I1 I2, integral_const_mul, integral_const_mul, integral_emb_mul hε] at h1
  --> h1 : … ≤ ((1 - c) * ∫ (a : σ → ℝ), boltz ε W' a * (emb ε) p a * (boltz ε W' a * (emb ε) p a)) + b * ip p p
  have h2 := ip_diagOp_mono (p := p) fun m _ => Real.add_one_le_exp (en ε m)
  --> h2 : ip p ((diagOp fun m => en ε m + 1) p) ≤ ip p ((diagOp fun m => Real.exp (en ε m)) p)
  have e : diagOp (fun m => en ε m + 1) p = diagOp (en ε) p + p := by ext; /-> m✝ : σ →₀ ℕ  ⊢ coeff m✝ ((diagOp fun m => en ε m + 1) p) = coeff m✝ ((diagOp (en ε)) p + p) -/ simp only [coeff_add, coeff_diagOp, add_one_mul]
  rw [e, ip_add_right] at h2
  --> h2 : ip p ((diagOp (en ε)) p) + ip p p ≤ ip p ((diagOp fun m => Real.exp (en ε m)) p)
  rw [hform] at H ⊢
  --> H : 0 ≤ ip p ((diagOp fun m => Real.exp (en ε m)) p) - ∫ (y : σ → ℝ), boltz ε W' y * (emb ε) p y * (boltz ε W' y * (emb ε) p y)
  --> ⊢ … ≤ ip p ((diagOp fun m => Real.exp (en ε m)) p) - ∫ (y : σ → ℝ), boltz ε W y * (emb ε) p y * (boltz ε W y * (emb ε) p y)
  linarith [mul_le_mul_of_nonneg_left h2 hc, mul_nonneg (sub_nonneg.2 hc1) H]

theorem kinetic_error (h3 : ∀ i, ε i ≤ 9 / 4) (p q : Fock σ) : ip p (diagOp (fun m => Real.exp (en ε m) - 1 - en ε m) q) ^ 2
    ≤ ip p (diagOp (en ε) p) * ip (scale (Real.exp 3) q) (diagOp (en fun i => ε i ^ 2) (scale (Real.exp 3) q)) := by
  have h1 := en_nonneg fun i => (hε i).le
  --> h1 : ∀ (m : σ →₀ ℕ), 0 ≤ en ε m
  have h2 := en_nonneg fun i => sq_nonneg (ε i)
  --> h2 : ∀ (m : σ →₀ ℕ), 0 ≤ en (fun i => ε i ^ 2) m
  simp only [scale_eq_diagOp, ip_diagOp_left, diagOp_diagOp]
  --> ⊢ … ≤ ip p ((diagOp (en ε)) p) * ip q ((diagOp fun m => Real.exp 3 ^ Finsupp.degree m * (en (fun i => ε i ^ 2) m * Real.exp 3 ^ Finsupp.degree m)) q)
  refine ip_diagOp_sq_le h1 (fun m => by have := h2 m; positivity) (fun m => (exp_rem_sq_le (h1 m)).trans
    (mul_le_mul_of_nonneg_left ?_ (h1 m))) p q
  --> m : σ →₀ ℕ  ⊢ Real.exp (en ε m) ^ 2 * en ε m ^ 2 ≤ …
  have : en ε m ^ 2 ≤ en (fun i => ε i ^ 2) m * en (fun _ => 1) m :=
    Finset.sum_sq_le_sum_mul_sum_of_sq_le_mul _ (fun _ _ => by positivity) (fun _ _ => by positivity)
      fun _ _ => le_of_eq (by ring)
  --> this : en ε m ^ 2 ≤ en (fun i => ε i ^ 2) m * en (fun x => 1) m
  grw [this, mul_left_comm, mul_left_comm (_ ^ m.degree)]
  --> ⊢ en (fun i => ε i ^ 2) m * (Real.exp (en ε m) ^ 2 * en (fun x => 1) m) ≤ en (fun i => ε i ^ 2) m * (Real.exp 3 ^ Finsupp.degree m * Real.exp 3 ^ Finsupp.degree m)
  refine mul_le_mul_of_nonneg_left ?_ (h2 m)
  --> ⊢ Real.exp (en ε m) ^ 2 * en (fun x => 1) m ≤ Real.exp 3 ^ Finsupp.degree m * Real.exp 3 ^ Finsupp.degree m
  grw [(lt_add_one (en (fun _ => 1) m)).le.trans (Real.add_one_le_exp _), en_mono h3]
  --> ⊢ Real.exp (en (fun i => 9 / 4) m) ^ 2 * Real.exp (en (fun x => 1) m) ≤ …
  simp only [← Real.exp_nat_mul, ← Real.exp_add, Real.exp_le_exp, en_const, Nat.cast_two]
  --> ⊢ 2 * (9 / 4 * ↑(Finsupp.degree m)) + 1 * ↑(Finsupp.degree m) ≤ ↑(Finsupp.degree m) * 3 + ↑(Finsupp.degree m) * 3
  linarith [m.degree.cast_nonneg (α := ℝ)]

theorem potential_error (hW : ∀ η, -1 ≤ wick η W) (p q : Fock σ) :
    ((∫ y, boltz ε W y * emb ε p y * (boltz ε W y * emb ε q y)) - ip p (q - wmul W q)) ^ 2
      ≤ ip p p * nrm (wmul W (wmul W q)) ^ 2 := by
  have hp := memLp_emb hε p
  --> hp : MemLp ((emb ε) p) 2 volume
  have hv := (memLp_boltz (ε := ε) hW (memLp_boltz (ε := ε) hW (memLp_emb hε q))).sub (memLp_emb hε (q - wmul W q))
  --> hv : MemLp ((fun y => boltz ε W y * (boltz ε W y * (emb ε) q y)) - (emb ε) (q - wmul W q)) 2 volume
  have H := real_inner_mul_inner_self_le hp.toLp hv.toLp
  simp only [inner_eq_integral (MemLp.coeFn_toLp _) (MemLp.coeFn_toLp _), integral_emb_mul hε] at H
  --> H : (∫ (x : σ → ℝ), (emb ε) p x * ((fun y => boltz ε W y * (boltz ε W y * (emb ε) q y)) - (emb ε) (q - wmul W q)) x) * ∫ (x : σ → ℝ), (emb ε) p x * ((fun y => boltz ε W y * (boltz ε W y * (emb ε) q y)) - (emb ε) (q - wmul W q)) x ≤ ip p p * ∫ (x : σ → ℝ), ((fun y => boltz ε W y * (boltz ε W y * (emb ε) q y)) - (emb ε) (q - wmul W q)) x * ((fun y => boltz ε W y * (boltz ε W y * (emb ε) q y)) - (emb ε) (q - wmul W q)) x
  refine le_of_eq_of_le ?_ (H.trans (mul_le_mul_of_nonneg_left ?_ (ip_self_nonneg p)))
  --> ⊢ … = (∫ (x : σ → ℝ), (emb ε) p x * ((fun y => boltz ε W y * (boltz ε W y * (emb ε) q y)) - (emb ε) (q - wmul W q)) x) * ∫ (x : σ → ℝ), (emb ε) p x * ((fun y => boltz ε W y * (boltz ε W y * (emb ε) q y)) - (emb ε) (q - wmul W q)) x
  · rw [← sq, ← integral_emb_mul hε, ← integral_sub (integrable_hform hε hW p q) (integrable_emb_mul hε ..)]
    --> ⊢ (∫ (a : σ → ℝ), boltz ε W a * (emb ε) p a * (boltz ε W a * (emb ε) q a) - (emb ε) p a * (emb ε) (q - wmul W q) a) ^ 2 = … ^ 2
    congr! 3
    --> ⊢ boltz ε W x✝ * (emb ε) p x✝ * (boltz ε W x✝ * (emb ε) q x✝) - (emb ε) p x✝ * (emb ε) (q - wmul W q) x✝ = (emb ε) p x✝ * … x✝
    dsimp; /-> ⊢ … = (emb ε) p x✝ * (boltz ε W x✝ * (boltz ε W x✝ * (emb ε) q x✝) - (emb ε) (q - wmul W q) x✝) -/ ring
  --> ⊢ ∫ (x : σ → ℝ), ((fun y => boltz ε W y * (boltz ε W y * (emb ε) q y)) - (emb ε) (q - wmul W q)) x * ((fun y => boltz ε W y * (boltz ε W y * (emb ε) q y)) - (emb ε) (q - wmul W q)) x ≤ nrm (wmul W (wmul W q)) ^ 2
  · rw [nrm_sq, ← integral_emb_mul hε]
    --> ⊢ … ≤ ∫ (y : σ → ℝ), (emb ε) (wmul W (wmul W q)) y * (emb ε) (wmul W (wmul W q)) y
    refine integral_mono (integrable_mul hv hv) (integrable_emb_mul hε ..) fun y => ?_
    --> y : σ → ℝ
    --> ⊢ ((fun y => boltz ε W y * (boltz ε W y * (emb ε) q y)) - (emb ε) (q - wmul W q)) y * ((fun y => boltz ε W y * (boltz ε W y * (emb ε) q y)) - (emb ε) (q - wmul W q)) y ≤ (emb ε) (wmul W (wmul W q)) y * (emb ε) (wmul W (wmul W q)) y
    have := sq_le_sq.2 ((abs_exp_rem_le (hW fun i => kap (ε i) * y i)).trans (le_abs_self _))
    --> this : (Real.exp (-(wick fun i => kap (ε i) * y i) W) - 1 + (wick fun i => kap (ε i) * y i) W) ^ 2 ≤ ((wick fun i => kap (ε i) * y i) W ^ 2) ^ 2
    rw [← mul_one (Real.exp _), ← mul_one 1, ← boltz_mul] at this
    --> this : (boltz ε W y * 1 * (boltz ε W y * 1) - 1 * 1 + (wick fun i => kap (ε i) * y i) W) ^ 2 ≤ …
    simp only [Pi.sub_apply, map_sub, emb_wmul]
    --> ⊢ (… - ((emb ε) q y - (wick fun i => kap (ε i) * y i) W * (emb ε) q y)) * (… - ((emb ε) q y - (wick fun i => kap (ε i) * y i) W * (emb ε) q y)) ≤ (wick fun i => kap (ε i) * y i) W * ((wick fun i => kap (ε i) * y i) W * (emb ε) q y) * ((wick fun i => kap (ε i) * y i) W * ((wick fun i => kap (ε i) * y i) W * (emb ε) q y))
    linarith [mul_le_mul_of_nonneg_right this (sq_nonneg (emb ε q y))]

theorem hform_error (h3 : ∀ i, ε i ≤ 9 / 4) (hW : ∀ η, -1 ≤ wick η W) (p q : Fock σ) :
    (hform ε W p q - ip p (diagOp (en ε) q + wmul W q)) ^ 2 ≤ 2 * (ip p p * nrm (wmul W (wmul W q)) ^ 2
      + ip p (diagOp (en ε) p) * ip (scale (Real.exp 3) q) (diagOp (en fun i => ε i ^ 2) (scale (Real.exp 3) q))) := by
  have e : diagOp (fun m => Real.exp (en ε m) - 1 - en ε m) q
      = diagOp (fun m => Real.exp (en ε m)) q - q - diagOp (en ε) q := by ext; /-> m✝ : σ →₀ ℕ  ⊢ coeff m✝ (… q) = coeff m✝ (… - (diagOp (en ε)) q) -/ simp [sub_mul]
  grw [← kinetic_error hε h3, ← potential_error hε hW, ← neg_sq (ip ..), ← add_sq_le]
  --> ⊢ … ≤ ((∫ (y : σ → ℝ), boltz ε W y * (emb ε) p y * (boltz ε W y * (emb ε) q y)) - ip p (q - wmul W q) + -ip p ((diagOp fun m => Real.exp (en ε m) - 1 - en ε m) q)) ^ 2
  simp only [hform, e, ip_sub_right, ip_add_right]
  --> ⊢ ((ip p ((diagOp fun m => Real.exp (en ε m)) q) - ∫ (y : σ → ℝ), …) - (ip p ((diagOp (en ε)) q) + ip p (wmul W q))) ^ 2 ≤ ((∫ (y : σ → ℝ), boltz ε W y * (emb ε) p y * (boltz ε W y * (emb ε) q y)) - (ip p q - ip p (wmul W q)) + -(ip p ((diagOp fun m => Real.exp (en ε m)) q) - ip p q - ip p ((diagOp (en ε)) q))) ^ 2
  apply le_of_eq; /-> ⊢ ((ip p ((diagOp fun m => Real.exp (en ε m)) q) - ∫ (y : σ → ℝ), boltz ε W y * (emb ε) p y * (boltz ε W y * (emb ε) q y)) - (ip p ((diagOp (en ε)) q) + ip p (wmul W q))) ^ 2 = ((∫ (y : σ → ℝ), boltz ε W y * (emb ε) p y * (boltz ε W y * (emb ε) q y)) - (ip p q - ip p (wmul W q)) + -(ip p ((diagOp fun m => Real.exp (en ε m)) q) - ip p q - ip p ((diagOp (en ε)) q))) ^ 2 -/ ring

end
end Phi.Te
end

section -- Phi.Te.NTau
/-! # `N_τ` estimates (owner: helper5) -/

namespace Phi.Te
noncomputable section
open MvPolynomial Fk Finset

variable {σ : Type} {a b a' b' : ℕ → ℝ} {d : ℕ} {z K δ : ℝ}

/-- The expectation of a function of the particle number. -/
def nform (a : ℕ → ℝ) (p : Fock σ) : ℝ := ip p (diagOp (fun m => a m.degree) p)

theorem nform_eq {p : Fock σ} {s} (h : p.support ⊆ s) : nform a p = ∑ m ∈ s, a m.degree * (mfact m * coeff m p ^ 2) :=
  (ip_eq_sum h _).trans (sum_congr rfl fun m _ => by rw [coeff_diagOp]; /-> ⊢ mfact m * coeff m p * (a (Finsupp.degree m) * coeff m p) = a (Finsupp.degree m) * (mfact m * coeff m p ^ 2) -/ ring)

theorem nform_const (c : ℝ) (p : Fock σ) : nform (fun _ => c) p = c * ip p p := by rw [nform, diagOp_const, ip_smul_right]

theorem nform_term (h : ∀ n, 0 ≤ a n) (p : Fock σ) (m : σ →₀ ℕ) : 0 ≤ a m.degree * (mfact m * coeff m p ^ 2) :=
  mul_nonneg (h _) (mul_nonneg (mfact_pos m).le (sq_nonneg _))

theorem nform_nonneg (h : ∀ n, 0 ≤ a n) (p : Fock σ) : 0 ≤ nform a p :=
  (sum_nonneg' (nform_term h p)).trans (nform_eq subset_rfl).ge

theorem nform_le {x y : ℝ} (h : ∀ n, a n ≤ x * b n + y) (p : Fock σ) : nform a p ≤ x * nform b p + y * ip p p := by
  simp only [← nform_const, nform_eq subset_rfl, mul_sum, ← sum_add_distrib, ← mul_assoc x, ← add_mul]
  --> ⊢ ∑ m ∈ support p, a (Finsupp.degree m) * (mfact m * coeff m p ^ 2) ≤ ∑ x_1 ∈ support p, (x * b (Finsupp.degree x_1) + y) * (mfact x_1 * coeff x_1 p ^ 2)
  exact sum_le_sum fun m _ => mul_le_mul_of_nonneg_right (h _) (mul_nonneg (mfact_pos m).le (sq_nonneg _))

theorem nform_le_mul {x : ℝ} (h : ∀ n, a n ≤ x * b n) (p : Fock σ) : nform a p ≤ x * nform b p := by
  simpa only [zero_mul, add_zero] using nform_le (fun n => (h n).trans (add_zero _).ge) p

theorem nform_scale (p : Fock σ) : nform a (scale z p) = nform (fun n => a n * z ^ (2 * n)) p := by
  simp only [nform, scale_eq_diagOp, ip_diagOp_left, diagOp_diagOp]
  --> ⊢ ip p ((diagOp fun m => z ^ Finsupp.degree m * (a (Finsupp.degree m) * z ^ Finsupp.degree m)) p) = ip p ((diagOp fun m => a (Finsupp.degree m) * z ^ (2 * Finsupp.degree m)) p)
  exact congrArg (fun f => ip p (diagOp f p)) (funext fun m => by ring)

theorem ip_homogeneousComponent (p : Fock σ) {v : Fock σ} (hv : v.IsHomogeneous d) :
    ip (homogeneousComponent d p) v = ip v p :=
  (ip_comm ..).trans <| sum_congr rfl fun m hm => by
    --> ⊢ mfact m * coeff m v * coeff m ((homogeneousComponent d) p) = mfact m * coeff m v * coeff m p
    rw [coeff_homogeneousComponent, if_pos (not_not.1 (mt hv.coeff_eq_zero (mem_support_iff.1 hm)))]

theorem ip_wmul_eq {v : Fock σ} (hv : v.IsHomogeneous d) (f g : Fock σ) :
    ip f (wmul v g) = ip (homogeneousComponent d (wmul f g)) v := by
  rw [ip_homogeneousComponent _ hv, ← ip_wmul_left, ← ip_wmul_left, wmul_comm]

theorem ann_homogeneousComponent [Fintype σ] (f : σ → ℝ) (p : Fock σ) :
    ann f (homogeneousComponent (d + 1) p) = homogeneousComponent d (ann f p) := by
  ext
  --> m✝ : σ →₀ ℕ
  --> ⊢ coeff m✝ ((ann f) ((homogeneousComponent (d + 1)) p)) = coeff m✝ ((homogeneousComponent d) ((ann f) p))
  simp only [ann_apply, coeff_homogeneousComponent, coeff_sum, coeff_smul, coeff_pderiv, Finsupp.degree.map_add,
    Finsupp.degree_single, Nat.add_right_cancel_iff, ite_mul, zero_mul, smul_ite, smul_zero, sum_ite_irrel, sum_const_zero]

variable {N : ℕ} [NeZero N] {h : ZMod N → ℝ} {v : Fock (ZMod N)}

def wform (h : ZMod N → ℝ) (a : ℕ → ℝ) (p : Fock (ZMod N)) : ℝ := ∑ k, h k.1 * nform a (ann (wave N k) p)

theorem wform_const (c : ℝ) (p : Fock (ZMod N)) : wform h (fun _ => c) p = c * qform N h p := by
  simp only [wform, nform_const, qform_wave, mul_sum, mul_left_comm c]

theorem wform_one (p : Fock (ZMod N)) : wform (fun _ => 1) (fun n => a (n + 1)) p = nform (fun n => n * a n) p := by
  rw [nform, ← diagOp_diagOp, ← dGamma_one_left, ← Circ.circ_one, ip_dGamma_wave]
  --> ⊢ … = ∑ k, 1 * ip ((ann (wave N k)) p) ((ann (wave N k)) ((diagOp fun m => a (Finsupp.degree m)) p))
  refine sum_congr rfl fun k _ => congrArg _ (congrArg (ip _) (MvPolynomial.ext _ _ fun m => ?_))
  --> k : ZMod N × Bool;  x✝ : k ∈ univ;  m : ZMod N →₀ ℕ
  --> ⊢ coeff m ((diagOp fun m => (fun n => a (n + 1)) (Finsupp.degree m)) ((ann (wave N k)) p)) = coeff m …
  simp only [ann_apply, coeff_diagOp, coeff_sum, coeff_smul, coeff_pderiv, Finsupp.degree.map_add, Finsupp.degree_single,
    mul_sum, mul_smul_comm, mul_assoc]

theorem nform_id (p : Fock (ZMod N)) : nform (↑) p = qform N (fun _ => 1) p := by
  rw [qform, Circ.circ_one, dGamma_one_left, nform]

def NBound (N : ℕ) [NeZero N] (d : ℕ) (a b : ℕ → ℝ) : Prop :=
  ∀ f g : Fock (ZMod N), nrm (homogeneousComponent d (wmul f g)) ^ 2 ≤ nform a f * nform b g

/-- By the Leibniz rule. -/
theorem NBound.step (H : NBound N d a b) (H' : NBound N d a' b') (hh : ∀ k, 0 ≤ h k) (f g : Fock (ZMod N)) :
    qform N h (homogeneousComponent (d + 1) (wmul f g)) ≤ 2 * (wform h a f * nform b g + wform h a' g * nform b' f) := by
  rw [qform_wave, wform, wform, sum_mul, sum_mul, ← sum_add_distrib, mul_sum]
  --> ⊢ ∑ k, h k.1 * ip ((ann (wave N k)) …) ((ann (wave N k)) ((homogeneousComponent (d + 1)) (wmul f g))) ≤ ∑ i, 2 * (h i.1 * nform a ((ann (wave N i)) f) * nform b g + h i.1 * nform a' ((ann (wave N i)) g) * nform b' f)
  refine sum_le_sum fun k _ => ?_
  --> k : ZMod N × Bool;  x✝ : k ∈ univ
  --> ⊢ … ≤ 2 * (h k.1 * nform a ((ann (wave N k)) f) * nform b g + h k.1 * nform a' ((ann (wave N k)) g) * nform b' f)
  rw [mul_assoc, mul_assoc, ← mul_add, mul_left_comm, ← nrm_sq, ann_homogeneousComponent, ann_wmul, wmul_comm f,
    LinearMap.map_add]
  --> ⊢ h k.1 * nrm ((homogeneousComponent d) (wmul ((ann (wave N k)) f) g) + (homogeneousComponent d) (wmul ((ann (wave N k)) g) f)) ^ 2 ≤ h k.1 * (2 * (nform a ((ann (wave N k)) f) * nform b g + nform a' ((ann (wave N k)) g) * nform b' f))
  refine mul_le_mul_of_nonneg_left ((pow_le_pow_left₀ (nrm_nonneg _) (nrm_add_le ..) 2).trans (add_sq_le.trans ?_)) (hh _)
  --> ⊢ 2 * (nrm ((homogeneousComponent d) (wmul ((ann (wave N k)) f) g)) ^ 2 + nrm ((homogeneousComponent d) (wmul ((ann (wave N k)) g) f)) ^ 2) ≤ 2 * …
  exact mul_le_mul_of_nonneg_left (add_le_add (H ..) (H' ..)) zero_le_two

theorem nBound (ha : ∀ n, 0 ≤ a n) (hb : ∀ n, 0 ≤ b n)
    (h : ∀ n j l : ℕ, j + l = d → (4 * (n + d)) ^ d ≤ d.factorial * a (n + j) * b (n + l)) : NBound N d a b := by
  induction d generalizing a b with intro f g
  | zero =>
    --> h : ∀ (n j l : ℕ), j + l = 0 → (4 * (↑n + ↑0)) ^ 0 ≤ ↑(Nat.factorial 0) * a (n + j) * b (n + l)
    --> f g : Fock (ZMod N)  ⊢ nrm ((homogeneousComponent 0) (wmul f g)) ^ 2 ≤ nform a f * nform b g
    rw [nrm_sq, homogeneousComponent_zero, ip_C_left, coeff_zero_C, coeff_zero_wmul, ← sq,
      ip_eq_sum (subset_union_left (s₂ := g.support)), nform_eq (subset_union_left (s₂ := g.support)),
      nform_eq (subset_union_right (s₁ := f.support))]
    --> ⊢ (∑ m ∈ support f ∪ support g, mfact m * coeff m f * coeff m g) ^ 2 ≤ (∑ m ∈ support f ∪ support g, a (Finsupp.degree m) * (mfact m * coeff m f ^ 2)) * ∑ m ∈ support f ∪ support g, b (Finsupp.degree m) * (mfact m * coeff m g ^ 2)
    refine sum_sq_le_sum_mul_sum_of_sq_le_mul _ (fun m _ => nform_term ha f m) (fun m _ => nform_term hb g m) fun m _ => ?_
    --> m : ZMod N →₀ ℕ;  x✝ : m ∈ support f ∪ support g
    --> ⊢ (mfact m * coeff m f * coeff m g) ^ 2 ≤ … * (b (Finsupp.degree m) * (mfact m * coeff m g ^ 2))
    have := h m.degree 0 0 rfl
    --> this : (4 * (↑(Finsupp.degree m) + ↑0)) ^ 0 ≤ ↑(Nat.factorial 0) * a (Finsupp.degree m + 0) * b (Finsupp.degree m + 0)
    rw [Nat.factorial_zero, add_zero] at this
    --> this : (4 * (↑(Finsupp.degree m) + ↑0)) ^ 0 ≤ ↑1 * a (Finsupp.degree m) * b (Finsupp.degree m)
    linear_combination (mfact m * coeff m f * coeff m g) ^ 2 * this
  | succ d ih =>
    --> ih : ∀ {a b : ℕ → ℝ}, (∀ (n : ℕ), 0 ≤ a n) → (∀ (n : ℕ), 0 ≤ b n) → (∀ (n j l : ℕ), j + l = d → (4 * (↑n + ↑d)) ^ d ≤ ↑d.factorial * a (n + j) * b (n + l)) → NBound N d a b
    --> h : ∀ (n j l : ℕ), j + l = d + 1 → (4 * (↑n + ↑(d + 1))) ^ (d + 1) ≤ ↑(d + 1).factorial * a (n + j) * b (n + l)
    --> f g : Fock (ZMod N)  ⊢ nrm ((homogeneousComponent (d + 1)) (wmul f g)) ^ 2 ≤ nform a f * nform b g
    have key {a b : ℕ → ℝ} (ha : ∀ n, 0 ≤ a n) (hb : ∀ n, 0 ≤ b n) (f g : Fock (ZMod N))
        (h : ∀ n j l : ℕ, j + l = d + 1 → (4 * (n + (d + 1 : ℕ))) ^ (d + 1) ≤ (d + 1).factorial * a (n + j) * b (n + l)) :
        ∃ c, NBound N d c b ∧ wform (fun _ => 1) c f * nform b g ≤ (d + 1 : ℕ) / 4 * nform a f * nform b g := by
      refine ⟨_, ih (fun n => ?_) hb fun n j l e => ?_, mul_le_mul_of_nonneg_right
        ((wform_one (a := fun n => (d + 1 : ℕ) / 4 * a n / n) f).trans_le (nform_le_mul (fun n => ?_) f)) (nform_nonneg hb g)⟩
      --> n : ℕ  ⊢ 0 ≤ ↑(d + 1) / 4 * a (n + 1) / ↑(n + 1)
      · have := ha (n + 1); /-> this : 0 ≤ a (n + 1) -/ positivity
      --> n j l : ℕ;  e : j + l = d
      --> ⊢ (4 * (↑n + ↑d)) ^ d ≤ ↑d.factorial * (↑(d + 1) / 4 * a (n + j + 1) / ↑(n + j + 1)) * b (n + l)
      · have := div_le_div_of_nonneg_right (h n (j + 1) l (by omega)) (c := (4 * (n + j + 1 : ℕ) : ℝ)) (by positivity)
        --> this : (4 * (↑n + ↑(d + 1))) ^ (d + 1) / (4 * ↑(n + j + 1)) ≤ ↑(d + 1).factorial * a (n + (j + 1)) * b (n + l) / (4 * ↑(n + j + 1))
        rw [pow_succ, mul_div_assoc, Nat.factorial_succ, Nat.cast_mul, ← add_assoc] at this
        --> this : (4 * (↑n + ↑(d + 1))) ^ d * (4 * (↑n + ↑(d + 1)) / (4 * ↑(n + j + 1))) ≤ ↑(d + 1) * ↑d.factorial * a (n + j + 1) * b (n + l) / (4 * ↑(n + j + 1))
        refine le_trans ?_ (this.trans_eq (by ring))
        --> ⊢ (4 * (↑n + ↑d)) ^ d ≤ (4 * (↑n + ↑(d + 1))) ^ d * (4 * (↑n + ↑(d + 1)) / (4 * ↑(n + j + 1)))
        exact (pow_le_pow_left₀ (by positivity) (by norm_cast; omega) d).trans
          (le_mul_of_one_le_right (by positivity) ((one_le_div (by positivity)).2 (by norm_cast; /-> ⊢ 4 * (n + j + 1) ≤ 4 * (n + (d + 1)) -/ omega)))
      --> n : ℕ  ⊢ ↑n * (↑(d + 1) / 4 * a n / ↑n) ≤ ↑(d + 1) / 4 * a n
      · rw [← mul_comm_div]
        --> ⊢ ↑n / ↑n * (↑(d + 1) / 4 * a n) ≤ ↑(d + 1) / 4 * a n
        exact mul_le_of_le_one_left (mul_nonneg (by positivity) (ha n)) (div_self_le_one _)
    --> key : ∀ {a b : ℕ → ℝ}, (∀ (n : ℕ), 0 ≤ a n) → (∀ (n : ℕ), 0 ≤ b n) → ∀ (f g : Fock (ZMod N)), (∀ (n j l : ℕ), j + l = d + 1 → (4 * (↑n + ↑(d + 1))) ^ (d + 1) ≤ ↑(d + 1).factorial * a (n + j) * b (n + l)) → ∃ c, NBound N d c b ∧ wform (fun x => 1) c f * nform b g ≤ ↑(d + 1) / 4 * nform a f * nform b g
    obtain ⟨_, A, A'⟩ := key ha hb f g h
    --> A : NBound N d w✝ b;  A' : wform (fun x => 1) w✝ f * nform b g ≤ ↑(d + 1) / 4 * nform a f * nform b g
    obtain ⟨_, B, B'⟩ := key hb ha g f fun n j l e => (h n l j (by omega)).trans_eq (mul_right_comm ..)
    --> A : NBound N d w✝¹ b
    --> A' : wform (fun x => 1) w✝¹ f * nform b g ≤ ↑(d + 1) / 4 * nform a f * nform b g;  B : NBound N d w✝ a
    --> B' : wform (fun x => 1) w✝ g * nform a f ≤ ↑(d + 1) / 4 * nform b g * nform a f
    have := A.step B (fun _ => zero_le_one) f g
    --> this : qform N (fun x => 1) ((homogeneousComponent (d + 1)) (wmul f g)) ≤ 2 * (wform (fun x => 1) w✝¹ f * nform b g + wform (fun x => 1) w✝ g * nform a f)
    have e {p : Fock (ZMod N)} {k} (hp : p.IsHomogeneous k) : qform N (fun _ => 1) p = k * nrm p ^ 2 := by
      simp only [qform_one, ← ip_X_mul_right, ← ip_sum_right, hp.sum_X_mul_pderiv, ← Nat.cast_smul_eq_nsmul ℝ,
        ip_smul_right, nrm_sq]
    --> e : ∀ {p : Fock (ZMod N)} {k : ℕ}, IsHomogeneous p k → qform N (fun x => 1) p = ↑k * nrm p ^ 2
    rw [e (homogeneousComponent_isHomogeneous ..)] at this
    --> this : ↑(d + 1) * nrm … ^ 2 ≤ …
    exact le_of_mul_le_mul_left (by linear_combination this + 2 * (A' + B')) (Nat.cast_pos.2 d.add_one_pos)

/-- A crude estimate. -/
theorem nrm_scale_wmul_le (hv : v.IsHomogeneous 4) (hz : 1 ≤ z) (p : Fock (ZMod N)) :
    nrm (scale z (wmul v p)) ≤ 53 * z ^ 4 * nrm v * nrm (scale (2 * z) p) := by
  have z0 := one_pos.trans_le hz
  --> z0 : 0 < z
  have B : NBound N 4 (fun n => 1 * z⁻¹ ^ (2 * n)) fun n => (53 * z ^ 4) ^ 2 * (2 * z) ^ (2 * n) := by
    refine nBound (fun _ => by positivity) (fun _ => by positivity) fun n j l e => ?_
    --> n j l : ℕ;  e : j + l = 4
    --> ⊢ (4 * (↑n + ↑4)) ^ 4 ≤ ↑(Nat.factorial 4) * (1 * z⁻¹ ^ (2 * (n + j))) * ((53 * z ^ 4) ^ 2 * (2 * z) ^ (2 * (n + l)))
    have := one_add_mul_le_pow (a := (1 / 4 : ℝ)) (by norm_num) n
    --> this : 1 + ↑n * (1 / 4) ≤ (1 + 1 / 4) ^ n
    calc _ ≤ (16 * (1 + 1 / 4 : ℝ) ^ n) ^ 4 := pow_le_pow_left₀ (by positivity) (by linear_combination 16 * this) 4
      _ = 16 ^ 4 * ((1 + 1 / 4) ^ 4) ^ n * (z ^ (2 * j) / z ^ (2 * j)) * 1 ^ (2 * l) := by rw [pow_right_comm _ 4]; /-> ⊢ (16 * (1 + 1 / 4) ^ n) ^ 4 = 16 ^ 4 * ((1 + 1 / 4) ^ n) ^ 4 * (z ^ (2 * j) / z ^ (2 * j)) * 1 ^ (2 * l) -/ field
      _ ≤ 24 * 53 ^ 2 * (2 ^ 2) ^ n * (z ^ 8 / z ^ (2 * j)) * (2 * z) ^ (2 * l) := by
        refine mul_le_mul (mul_le_mul (mul_le_mul (by norm_num) (pow_le_pow_left₀ ?_ (by norm_num) n) ?_ ?_)
          (div_le_div_of_nonneg_right (pow_le_pow_right₀ hz (by omega)) ?_) ?_ ?_)
          (pow_le_pow_left₀ ?_ (one_le_mul_of_one_le_of_one_le one_le_two hz) _) ?_ ?_ <;> positivity
      _ = _ := by rw [← pow_mul, show Nat.factorial 4 = 24 from rfl, inv_pow]; /-> ⊢ 24 * 53 ^ 2 * 2 ^ (2 * n) * (z ^ 8 / z ^ (2 * j)) * (2 * z) ^ (2 * l) = ↑24 * (1 * (z ^ (2 * (n + j)))⁻¹) * … -/ field
  have H := ip_sq_le (homogeneousComponent 4 (wmul (scale z (scale z (wmul v p))) p)) v
  --> H : ip ((homogeneousComponent 4) (wmul ((scale z) ((scale z) (wmul v p))) p)) v ^ 2 ≤ ip ((homogeneousComponent 4) (wmul ((scale z) ((scale z) (wmul v p))) p)) ((homogeneousComponent 4) (wmul ((scale z) ((scale z) (wmul v p))) p)) * ip v v
  rw [← ip_wmul_eq hv, ip_scale_left, ← nrm_sq, ← nrm_sq, ← nrm_sq] at H
  --> H : (nrm ((scale z) (wmul v p)) ^ 2) ^ 2 ≤ nrm … ^ 2 * nrm v ^ 2
  grw [B _ _, ← nform_scale, ← nform_scale, scale_scale, inv_mul_cancel₀ z0.ne', scale_one, nform_const, nform_const,
    ← nrm_sq, ← nrm_sq] at H
  --> H : … ≤ 1 * nrm ((scale z) (wmul v p)) ^ 2 * ((53 * z ^ 4) ^ 2 * nrm ((scale (2 * z)) p) ^ 2) * nrm v ^ 2
  have := nrm_nonneg v; have := nrm_nonneg (scale (2 * z) p)
  --> this✝ : 0 ≤ nrm v;  this : 0 ≤ nrm ((scale (2 * z)) p)
  refine le_of_sq_le_sq (not_lt.1 fun h => H.not_gt ?_) (by positivity)
  --> h : (53 * z ^ 4 * nrm v * nrm ((scale (2 * z)) p)) ^ 2 < nrm ((scale z) (wmul v p)) ^ 2
  --> ⊢ 1 * nrm ((scale z) (wmul v p)) ^ 2 * ((53 * z ^ 4) ^ 2 * nrm ((scale (2 * z)) p) ^ 2) * nrm v ^ 2 < (nrm ((scale z) (wmul v p)) ^ 2) ^ 2
  linear_combination mul_lt_mul_of_pos_left h ((sq_nonneg _).trans_lt h)

/-- The constant of the weighted `N_τ` estimate.  It is 61 at `z² = 5/4` and 26 at `z = 3/2`. -/
def ncon (z : ℝ) : ℝ := 3 / 2 * √(z ^ 3 / (z - 1)) ^ 3

theorem ncon_pos (hz : 1 < z) : 0 < ncon z := by have := sub_pos.2 hz; unfold ncon; /-> this : 0 < z - 1  ⊢ 0 < 3 / 2 * √(z ^ 3 / (z - 1)) ^ 3 -/ positivity

theorem pow_le_ncon (hz : 1 < z) (n : ℕ) {p : ℕ} (hp : 0 < p) :
    (13.122 * (n / p + 3) ^ 3) ^ p ≤ (ncon z ^ 2) ^ p * z ^ (2 * n) := by
  have z0 := one_pos.trans hz
  --> z0 : 0 < z
  have z1 := sub_pos.2 hz
  --> z1 : 0 < z - 1
  have h := (mul_le_mul (show 2.7 ≤ Real.exp 1 from le_trans (by norm_num) Real.exp_one_gt_d9.le) (mul_le_mul_of_nonneg_left
    (show (z - 1) / z ≤ z.log by rw [← one_sub_div z0.ne', one_div]; /-> ⊢ 1 - z⁻¹ ≤ Real.log z -/ exact Real.one_sub_inv_le_log_of_pos z0)
    (show (0 : ℝ) ≤ 2 / 3 * (n / p + 3) by positivity)) (by positivity) (Real.exp_nonneg 1)).trans Real.exp_one_mul_le_exp
  --> h : 2.7 * (2 / 3 * (↑n / ↑p + 3) * ((z - 1) / z)) ≤ Real.exp (2 / 3 * (↑n / ↑p + 3) * Real.log z)
  have e : (Real.exp (2 / 3 * (n / p + 3) * z.log) ^ 3) ^ p = (z ^ 6) ^ p * z ^ (2 * n) := by
    conv_rhs => rw [← Real.exp_log z0]
    --> ⊢ … = (Real.exp (Real.log z) ^ 6) ^ p * Real.exp (Real.log z) ^ (2 * n)
    simp only [← Real.exp_nat_mul, ← Real.exp_add]
    --> ⊢ Real.exp (↑p * (↑3 * …)) = Real.exp (↑p * (↑6 * Real.log z) + ↑(2 * n) * Real.log z)
    exact congrArg _ (by push_cast; /-> ⊢ ↑p * (3 * (2 / 3 * (↑n / ↑p + 3) * Real.log z)) = ↑p * (6 * Real.log z) + 2 * ↑n * Real.log z -/ field)
  rw [ncon, mul_pow _ _ 2, pow_right_comm _ 3, Real.sq_sqrt (by positivity),
    show (3 / 2) ^ 2 * (z ^ 3 / (z - 1)) ^ 3 = 9 / 4 * (z / (z - 1)) ^ 3 * z ^ 6 by ring, mul_pow _ (z ^ 6), mul_assoc, ← e, ← mul_pow]
  --> ⊢ (13.122 * (↑n / ↑p + 3) ^ 3) ^ p ≤ (9 / 4 * (z / (z - 1)) ^ 3 * Real.exp (2 / 3 * (↑n / ↑p + 3) * Real.log z) ^ 3) ^ p
  refine pow_le_pow_left₀ (by positivity) (le_of_eq_of_le ?_
    (mul_le_mul_of_nonneg_left (pow_le_pow_left₀ (by positivity) h 3) (by positivity))) p
  --> ⊢ 13.122 * (↑n / ↑p + 3) ^ 3 = 9 / 4 * (z / (z - 1)) ^ 3 * (2.7 * (2 / 3 * (↑n / ↑p + 3) * ((z - 1) / z))) ^ 3
  field

theorem nBound_ncon (hz : 1 < z) : NBound N 3 (fun _ => 1) fun n => 0.814 * ncon z ^ 2 * z ^ (2 * n) := by
  refine nBound (fun _ => zero_le_one) (fun _ => by positivity) fun n j l _ => ?_
  --> n j l : ℕ;  x✝ : j + l = 3
  --> ⊢ (4 * (↑n + ↑3)) ^ 3 ≤ ↑(Nat.factorial 3) * 1 * (0.814 * ncon z ^ 2 * z ^ (2 * (n + l)))
  rw [show Nat.factorial 3 = 6 from rfl]
  --> ⊢ (4 * (↑n + ↑3)) ^ 3 ≤ ↑6 * 1 * (0.814 * ncon z ^ 2 * z ^ (2 * (n + l)))
  linear_combination 4.884 * (pow_le_ncon hz n one_pos + ncon z ^ 2 * pow_le_pow_right₀ hz.le (show 2 * n ≤ 2 * (n + l) by omega))
    + (4.884 * 13.122 - 64) * (n + 3 : ℝ) ^ 3 * zero_le_one' ℝ

variable (hv : v.IsHomogeneous 4) (hh : ∀ k, 0 ≤ h k) (hδ : 0 ≤ δ) (H : ∀ Φ, ip Φ v ^ 2 ≤ δ * qform N h Φ) (hz : 1 < z)
  {ψ : Fock (ZMod N)} {t m : ℝ} (ht : ip (scale z ψ) (scale z ψ) ≤ t)
include hv hh hδ H hz ht

theorem nTau_energy (hm : qform N h ψ ≤ m) : ip ψ (wmul v ψ) ^ 2 ≤ 3.256 * δ * ncon z ^ 2 * t * m := by
  have a := (nBound_ncon hz).step (nBound_ncon hz) hh ψ ψ
  --> a : qform N h ((homogeneousComponent (3 + 1)) (wmul ψ ψ)) ≤ 2 * (wform h (fun x => 1) ψ * nform (fun n => 0.814 * ncon z ^ 2 * z ^ (2 * n)) ψ + wform h (fun x => 1) ψ * nform (fun n => 0.814 * ncon z ^ 2 * z ^ (2 * n)) ψ)
  rw [wform_const, ← nform_scale, nform_const] at a
  --> a : … ≤ 2 * (1 * qform N h ψ * (0.814 * ncon z ^ 2 * ip ((scale z) ψ) ((scale z) ψ)) + 1 * qform N h ψ * (0.814 * ncon z ^ 2 * ip ((scale z) ψ) ((scale z) ψ)))
  rw [ip_wmul_eq hv]
  --> ⊢ ip ((homogeneousComponent 4) (wmul ψ ψ)) v ^ 2 ≤ 3.256 * δ * ncon z ^ 2 * t * m
  refine (H _).trans ?_
  --> ⊢ δ * qform N h ((homogeneousComponent 4) (wmul ψ ψ)) ≤ 3.256 * δ * ncon z ^ 2 * t * m
  linear_combination (δ * a
    + 3.256 * δ * ncon z ^ 2 * mul_le_mul ht hm (qform_nonneg hh ψ) ((ip_self_nonneg _).trans ht))

theorem nTau_flux (hm : qform N (h · ^ 2) ψ ≤ m) (h1 : ∀ k, 1 ≤ 2 * h k) (Φ : Fock (ZMod N)) :
    ip Φ (wmul v ψ) ^ 2 ≤ 4.884 * δ * ncon z ^ 2 * (t + m) * (qform N h Φ + ip Φ Φ) := by
  have A := nBound_ncon (N := N) hz
  --> A : NBound N 3 (fun x => 1) fun n => 0.814 * ncon z ^ 2 * z ^ (2 * n)
  have K0 : 0 < 0.814 * ncon z ^ 2 := by have := ncon_pos hz; /-> this : 0 < ncon z -/ positivity
  have P (n : ℕ) : n * (16 / 3 * (n + 2) ^ 2) ^ 2 ≤ 1 * ((0.814 * ncon z ^ 2) ^ 2 * z ^ (2 * n)) := by
    linear_combination 0.814 ^ 2 * pow_le_ncon hz n two_pos + (16 / 3) ^ 2 / 16 *
      mul_le_mul (show (16 * n : ℝ) ≤ (n + 6) ^ 2 by linarith only [sq_nonneg (n - 2 : ℝ)])
        (show (n + 2 : ℝ) ^ 4 ≤ (n + 6) ^ 4 by gcongr; norm_num) (by positivity) (sq_nonneg _)
      + ((0.814 * 13.122 / 8) ^ 2 - 16 / 9) * sq_nonneg ((n + 6 : ℝ) ^ 3)
  rw [show 4.884 * δ * ncon z ^ 2 = 6 * δ * (0.814 * ncon z ^ 2) by ring]
  --> ⊢ ip Φ (wmul v ψ) ^ 2 ≤ 6 * δ * (0.814 * ncon z ^ 2) * (t + m) * (qform N h Φ + ip Φ Φ)
  generalize 0.814 * ncon z ^ 2 = K at *
  --> K : ℝ;  A : NBound N 3 (fun x => 1) fun n => K * z ^ (2 * n);  K0 : 0 < K
  --> P : ∀ (n : ℕ), ↑n * (16 / 3 * (↑n + 2) ^ 2) ^ 2 ≤ 1 * (K ^ 2 * z ^ (2 * n))
  --> ⊢ ip Φ (wmul v ψ) ^ 2 ≤ 6 * δ * K * (t + m) * (qform N h Φ + ip Φ Φ)
  have B : NBound N 3 (fun n => 32 / 3 * (n + 3) ^ 2) (· + 3) := by
    refine nBound (fun _ => by positivity) (fun _ => by positivity) fun n j l _ => ?_
    --> n j l : ℕ;  x✝ : j + l = 3
    --> ⊢ (4 * (↑n + ↑3)) ^ 3 ≤ ↑(Nat.factorial 3) * (32 / 3 * (↑(n + j) + 3) ^ 2) * (↑(n + l) + 3)
    have e (j : ℕ) : (n + 3 : ℝ) ≤ (n + j : ℕ) + 3 := by norm_cast; /-> ⊢ n + 3 ≤ n + j + 3 -/ omega
    rw [show Nat.factorial 3 = 6 from rfl]
    --> ⊢ (4 * (↑n + ↑3)) ^ 3 ≤ ↑6 * (32 / 3 * (↑(n + j) + 3) ^ 2) * (↑(n + l) + 3)
    linear_combination 64 * mul_le_mul (pow_le_pow_left₀ (by positivity) (e j) 2) (e l) (by positivity) (sq_nonneg _)
  have h2 : wform h (fun n => 32 / 3 * (n + 3) ^ 2) ψ ≤ K * (t + m) := by
    have a := nform_le_mul P ψ
    --> a : nform (fun n => ↑n * (16 / 3 * (↑n + 2) ^ 2) ^ 2) ψ ≤ 1 * nform (fun n => K ^ 2 * z ^ (2 * n)) ψ
    rw [← wform_one, ← nform_scale, nform_const] at a
    --> a : wform (fun x => 1) (fun n => (16 / 3 * (↑(n + 1) + 2) ^ 2) ^ 2) ψ ≤ 1 * (K ^ 2 * ip ((scale z) ψ) ((scale z) ψ))
    refine le_of_mul_le_mul_left (le_trans ?_ ((add_le_add a (mul_le_mul_of_nonneg_left hm (sq_nonneg K))).trans
      (by linear_combination K ^ 2 * ht))) K0
    --> ⊢ K * … ≤ wform (fun x => 1) (fun n => (16 / 3 * (↑(n + 1) + 2) ^ 2) ^ 2) ψ + K ^ 2 * qform N (fun x => h x ^ 2) ψ
    simp only [wform, qform_wave, mul_sum, ← sum_add_distrib, ← nform_const, nform_eq subset_rfl]
    --> ⊢ ∑ x, ∑ i ∈ support ((ann (wave N x)) ψ), K * (h x.1 * (32 / 3 * (↑(Finsupp.degree i) + 3) ^ 2 * (mfact i * coeff i ((ann (wave N x)) ψ) ^ 2))) ≤ ∑ x, ∑ x_1 ∈ support ((ann (wave N x)) ψ), (1 * ((16 / 3 * (↑(Finsupp.degree x_1 + 1) + 2) ^ 2) ^ 2 * (mfact x_1 * coeff x_1 ((ann (wave N x)) ψ) ^ 2)) + K ^ 2 * (h x.1 ^ 2 * (mfact x_1 * coeff x_1 ((ann (wave N x)) ψ) ^ 2)))
    refine sum_le_sum fun k _ => sum_le_sum fun m _ => ?_
    --> hm : qform N (fun x => h x ^ 2) ψ ≤ m✝;  k : ZMod N × Bool;  x✝¹ : k ∈ univ;  m : ZMod N →₀ ℕ
    --> x✝ : m ∈ support ((ann (wave N k)) ψ)
    --> ⊢ K * (h k.1 * (32 / 3 * (↑(Finsupp.degree m) + 3) ^ 2 * (mfact m * coeff m ((ann (wave N k)) ψ) ^ 2))) ≤ 1 * ((16 / 3 * (↑(Finsupp.degree m + 1) + 2) ^ 2) ^ 2 * (mfact m * coeff m ((ann (wave N k)) ψ) ^ 2)) + K ^ 2 * (h k.1 ^ 2 * (mfact m * coeff m ((ann (wave N k)) ψ) ^ 2))
    push_cast
    --> ⊢ … ≤ 1 * ((16 / 3 * (↑(Finsupp.degree m) + 1 + 2) ^ 2) ^ 2 * …) + …
    linear_combination nform_term (fun n => sq_nonneg (K * h k.1 - 16 / 3 * (n + 3) ^ 2)) (ann (wave N k) ψ) m
  have h3 := nform_le (a := (· + 3)) (b := (↑)) (fun n => by rw [one_mul]) Φ
  --> h3 : nform (fun x => ↑x + 3) Φ ≤ 1 * nform Nat.cast Φ + 3 * ip Φ Φ
  have h4 := qform_mono h1 Φ
  --> h4 : qform N (fun k => 1) Φ ≤ qform N (fun k => 2 * h k) Φ
  have a := A.step B hh Φ ψ
  --> a : qform N h ((homogeneousComponent (3 + 1)) (wmul Φ ψ)) ≤ 2 * (wform h (fun x => 1) Φ * nform (fun n => K * z ^ (2 * n)) ψ + wform h (fun n => 32 / 3 * (↑n + 3) ^ 2) ψ * nform (fun x => ↑x + 3) Φ)
  rw [wform_const, ← nform_scale, nform_const] at a
  --> a : … ≤ 2 * (1 * qform N h Φ * (K * ip ((scale z) ψ) ((scale z) ψ)) + …)
  rw [← nform_id, qform_const_mul] at h4
  --> h4 : nform Nat.cast Φ ≤ 2 * qform N h Φ
  have t0 := (ip_self_nonneg _).trans ht
  --> t0 : 0 ≤ t
  have m0 := (qform_nonneg (fun _ => sq_nonneg _) _).trans hm
  --> m0 : 0 ≤ m
  have := qform_nonneg hh Φ
  --> this : 0 ≤ qform N h Φ
  have := nform_nonneg (a := (· + 3)) (fun _ => by positivity) Φ
  --> this : 0 ≤ nform (fun x => ↑x + 3) Φ
  rw [ip_wmul_eq hv]
  --> ⊢ ip ((homogeneousComponent 4) (wmul Φ ψ)) v ^ 2 ≤ 6 * δ * K * (t + m) * (qform N h Φ + ip Φ Φ)
  refine (H _).trans ?_
  --> ⊢ δ * qform N h ((homogeneousComponent 4) (wmul Φ ψ)) ≤ 6 * δ * K * (t + m) * (qform N h Φ + ip Φ Φ)
  linear_combination (δ * (a + 2 * (K * qform N h Φ * (ht + m0) + nform (· + 3) Φ * h2
    + K * (t + m) * (h3 + h4))))

end
end Phi.Te
end

section -- Phi.Defs.Gap
/-! # The spectral gap in the even sector: shared definitions (owner: lead) -/

namespace Phi
noncomputable section
open Filter MeasureTheory

/-- The second even level of the ring is at least `E`. -/
def SecondGE (n N : ℕ) [NeZero N] (g E : ℝ) : Prop :=
  ∃ w : (ZMod N → ℝ) → ℝ, MemLp w 2 volume ∧ ∀ f : (ZMod N → ℝ) → ℝ, MemLp f 2 volume → (∀ φ, f (-φ) = f φ) →
    ∫ φ, w φ * f φ = 0 →
    ∫ φ, ∫ φ', f φ * transfer n N g (ringVar n N) φ φ' * f φ' ≤ freeTop n N * Real.exp (-E / n) * ∫ φ, f φ ^ 2

def GapBound (Δ : ℝ) : Prop :=
  ∀ (L : ℕ) [NeZero L], 56 ≤ L → ∀ᶠ n : ℕ+ in atTop, ∀ E : ℝ,
    GroundGE n (L * n) (9 / 20) E → SecondGE n (L * n) (9 / 20) (E + Δ)

end
end Phi
end

section -- Phi.Te.Frame
/-! # The transfer kernel of the ring in the frame of its normal modes (owner: helper5) -/

namespace Phi.Te
noncomputable section
open Fk MeasureTheory MvPolynomial Matrix Circ

section Gam
variable {σ : Type} [Fintype σ] {A B : Matrix σ σ ℝ}

/-- Second quantisation of a linear map. -/
def Gam (A : Matrix σ σ ℝ) : Fock σ →ₐ[ℝ] Fock σ := aeval fun j => lin (Aᵀ j)

theorem Gam_X (j : σ) : Gam A (X j) = lin (Aᵀ j) := aeval_X ..

theorem Gam_lin (f : σ → ℝ) : Gam A (lin f) = lin (A *ᵥ f) := by
  rw [lin_apply, ← vecMul_transpose, vecMul_eq_sum]
  --> ⊢ (Gam A) (∑ i, f i • X i) = lin (∑ i, f i • Aᵀ i)
  simp [Gam_X]

theorem scale_Gam (z : ℝ) (p : Fock σ) : scale z (Gam A p) = Gam A (scale z p) := by
  induction p using induct <;> simp [Gam_X, scale_of_isHomogeneous (isHomogeneous_lin _), *]

theorem dGamma_Gam {h h' : Matrix σ σ ℝ} (H : h' * A = A * h) (p : Fock σ) : dGamma h' (Gam A p) = Gam A (dGamma h p) := by
  have e (j : σ) : dGamma h' (Gam A (X j)) = Gam A (dGamma h (X j)) := by
    rw [Gam_X, dGamma_lin, dGamma_X, ← lin_apply, Gam_lin]
    --> ⊢ lin (h' *ᵥ Aᵀ j) = lin (A *ᵥ fun i => h i j)
    exact congrArg (fun M => lin (Mᵀ j)) H
  induction p using induct <;> simp [dGamma_mul, *]

variable [DecidableEq σ]

theorem Gam_Gam (h : B * A = 1) (p : Fock σ) : Gam B (Gam A p) = p := by
  have e (j : σ) : Gam B (Gam A (X j)) = X j := by
    rw [Gam_X, Gam_lin]
    --> ⊢ lin (B *ᵥ Aᵀ j) = X j
    exact (congrArg (fun M => lin (Mᵀ j)) h).trans (by simp [lin_apply, Matrix.one_apply])
  induction p using induct <;> simp [*]

theorem ann_Gam (h : Aᵀ * A = 1) (i : σ) (p : Fock σ) : ann (Aᵀ i) (Gam A p) = Gam A (pderiv i p) := by
  have e (j : σ) : ann (Aᵀ i) (Gam A (X j)) = Gam A (pderiv i (X j)) := by
    rw [Gam_X, ann_lin]
    --> ⊢ C (Aᵀ i ⬝ᵥ Aᵀ j) = (Gam A) ((pderiv i) (X j))
    exact (congrArg C (congrFun₂ h i j)).trans (by simp [Matrix.one_apply, Pi.single_apply, eq_comm])
  induction p using induct <;> simp [*]

theorem ip_Gam (h : Aᵀ * A = 1) (p q : Fock σ) : ip (Gam A p) (Gam A q) = ip p q := by
  have e (q : Fock σ) : coeff 0 (Gam A q) = coeff 0 q := by
    induction q using induct <;> simp [coeff_zero_mul, Gam_X, lin_apply, coeff_sum, *]
  induction p using induct generalizing q <;> simp [Gam_X, ip_lin_mul_left, ip_X_mul_left, ann_Gam h, *]

theorem wmul_Gam (h : Aᵀ * A = 1) (p q : Fock σ) : wmul (Gam A p) (Gam A q) = Gam A (wmul p q) := by
  induction p using induct generalizing q <;> simp [Gam_X, wmul_lin_mul_left, wmul_X_mul_left, ann_Gam h, *]

variable {K K' : (σ → ℝ) → (σ → ℝ) → ℝ} {a b : ℝ} (hA : A * A = 1)
include hA

theorem invol_preserving : MeasurePreserving (A *ᵥ ·) := by
  have hd : |A.det| = 1 := by rw [abs_eq zero_le_one, ← mul_self_eq_one_iff, ← det_mul, hA, det_one]
  refine ⟨A.mulVecLin.continuous_on_pi.measurable,
    (Real.map_matrix_volume_pi_eq_smul_volume_pi (M := A) (abs_pos.1 (hd ▸ one_pos))).trans ?_⟩
  --> ⊢ ENNReal.ofReal |A.det⁻¹| • volume = volume
  rw [abs_inv, hd, inv_one, ENNReal.ofReal_one, one_smul]

theorem invol_integral (g : (σ → ℝ) → ℝ) : ∫ x, g (A *ᵥ x) = ∫ x, g x :=
  (invol_preserving hA).integral_comp (MeasurableEquiv.ofInvolutive _ (fun x => by simp only [mulVec_mulVec, hA, one_mulVec])
    (invol_preserving hA).1).measurableEmbedding g

theorem invol_kf (hK : ∀ x y, K (A *ᵥ x) (A *ᵥ y) = a * K' x y) (f : (σ → ℝ) → ℝ) :
    kf K f f = a * kf K' (fun x => f (A *ᵥ x)) fun x => f (A *ᵥ x) := by
  rw [kf, ← invol_integral hA, kf, ← integral_const_mul]
  --> ⊢ ∫ (x : σ → ℝ) (y : σ → ℝ), f (A *ᵥ x) * K (A *ᵥ x) y * f y = ∫ (a_1 : σ → ℝ), a * ∫ (y : σ → ℝ), f (A *ᵥ a_1) * K' a_1 y * f (A *ᵥ y)
  refine congrArg _ (funext fun x => ?_)
  --> x : σ → ℝ
  --> ⊢ ∫ (y : σ → ℝ), f (A *ᵥ x) * K (A *ᵥ x) y * f y = a * ∫ (y : σ → ℝ), f (A *ᵥ x) * K' x y * f (A *ᵥ y)
  rw [← invol_integral hA, ← integral_const_mul]
  --> ⊢ ∫ (x_1 : σ → ℝ), f (A *ᵥ x) * K (A *ᵥ x) (A *ᵥ x_1) * f (A *ᵥ x_1) = ∫ (a_1 : σ → ℝ), a * (f (A *ᵥ x) * K' x a_1 * f (A *ᵥ a_1))
  exact congrArg _ (funext fun y => by rw [hK]; /-> y : σ → ℝ  ⊢ f (A *ᵥ x) * (a * K' x y) * f (A *ᵥ y) = a * (f (A *ᵥ x) * K' x y * f (A *ᵥ y)) -/ ring)

theorem TopLE.transport (H : TopLE K' b) (ha : 0 ≤ a) (hK : ∀ x y, K (A *ᵥ x) (A *ᵥ y) = a * K' x y) : TopLE K (a * b) := by
  intro f hf
  --> f : (σ → ℝ) → ℝ;  hf : MemLp f 2 volume  ⊢ kf K f f ≤ a * b * ∫ (x : σ → ℝ), f x ^ 2
  rw [← invol_integral hA, mul_assoc, invol_kf hA hK]
  --> ⊢ (a * kf K' (fun x => f (A *ᵥ x)) fun x => f (A *ᵥ x)) ≤ a * (b * ∫ (x : σ → ℝ), f (A *ᵥ x) ^ 2)
  exact mul_le_mul_of_nonneg_left (H _ (hf.comp_measurePreserving (invol_preserving hA))) ha

end Gam

variable (n N : ℕ) [NeZero N] (J : ZMod N → ℝ)

/-- The orthogonal map from the white noise to the normal modes. -/
def frame : Matrix (ZMod N) (ZMod N) ℝ := (diagonal fun k => kap (eps n N k)) * hart N * circulant J

/-- `(g V - E) / n`. -/
def pot (g E : ℝ) : Fock (ZMod N) := (n : ℝ)⁻¹ • (g • vpoly n N J - E • 1)

/-- The form of `n (e^(H₀/n) - e^(-(gV - E)/n))`. -/
def ham (g E : ℝ) (p q : Fock (ZMod N)) : ℝ :=
  n * hform (eps n N) (Gam (frame n N J) (pot n N J g E)) (Gam (frame n N J) p) (Gam (frame n N J) q)

variable {n N J} {g E : ℝ}

theorem ham_comm (p q : Fock (ZMod N)) : ham n N J g E p q = ham n N J g E q p := by rw [ham, hform_comm, ham]

theorem ham_smul (a : ℝ) (p q : Fock (ZMod N)) : ham n N J g E (a • p) q = a * ham n N J g E p q := by
  rw [ham, ham, map_smul _ a, hform_smul, mul_left_comm]

theorem diagOp_frame {f : ZMod N → ℝ} (hf : ∀ k, f (-k) = f k) (p : Fock (ZMod N)) :
    diagOp (en f) (Gam (frame n N J) p) = Gam (frame n N J) (dGamma (circ N f) p) := by
  refine (dGamma_diagonal ..).symm.trans (dGamma_Gam ?_ p)
  --> ⊢ diagonal f * frame n N J = frame n N J * circ N f
  have : circ N f = circulant (circ N f · 0) := Matrix.ext (circ_eq_sub_zero f)
  simp only [frame, mul_assoc]
  --> ⊢ diagonal f * ((diagonal fun k => kap (eps n N k)) * (hart N * circulant J)) = (diagonal fun k => kap (eps n N k)) * (hart N * (circulant J * circ N f))
  rw [this, circulant_mul_comm, ← this, ← mul_assoc (hart N), hart_mul_circ hf, mul_assoc, (commute_diagonal ..).left_comm]

theorem scale_pot (z : ℝ) : scale z (pot n N J g E) = pot n N J (g * z ^ 4) E := by
  simp [pot, scale_of_isHomogeneous (isHomogeneous_vpoly ..), mul_smul]

variable (hJ : IsCovRoot n N J)
include hJ

theorem root_dot (x : ZMod N) : circulant J x ⬝ᵥ circulant J x = ringVar n N := (hJ x x).trans (circ_diag_cov x)

theorem nrm_wmul_pot_le {z : ℝ} (h1 : 1 ≤ z) (h2 : z ≤ 2) (p : Fock (ZMod N)) : nrm (scale z (wmul (pot n N J (9 / 20) E) p))
    ≤ (1908 * (N / n * ringVar n N ^ 2) + |E|) / n * nrm (scale (2 * z) p) := by
  have h (x : ZMod N) : nrm ((∑ i, J (x - i) • X i) ^ 4) ≤ 5 * ringVar n N ^ 2 := by
    refine (nrm_le_iff (by positivity)).2 ((ip_lin_pow (circulant J x) (circulant J x) 4).trans_le ?_)
    --> ⊢ ↑(Nat.factorial 4) * (circulant J x ⬝ᵥ circulant J x) ^ 4 ≤ (5 * ringVar n N ^ 2) ^ 2
    norm_num [root_dot hJ, Nat.factorial]
    --> ⊢ 24 * ringVar n N ^ 4 ≤ (5 * ringVar n N ^ 2) ^ 2
    linarith [sq_nonneg (ringVar n N ^ 2)]
  have z0 := zero_le_one.trans h1
  --> z0 : 0 ≤ z
  have v := mul_le_mul_of_nonneg_left ((nrm_sum_le .univ _).trans (Finset.sum_le_sum fun x _ => h x)) (abs_nonneg (1 / n : ℝ))
  --> v : |1 / ↑n| * nrm (∑ i, (∑ i_1, J (i - i_1) • X i_1) ^ 4) ≤ |1 / ↑n| * ∑ i, 5 * ringVar n N ^ 2
  rw [← nrm_smul, ← vpoly, abs_one_div, Nat.abs_cast, Finset.sum_const, Finset.card_univ, ZMod.card, nsmul_eq_mul] at v
  --> v : nrm (vpoly n N J) ≤ 1 / ↑n * (↑N * (5 * ringVar n N ^ 2))
  rw [pot, wmul_smul_left, wmul_sub_left, wmul_smul_left, wmul_smul_left, wmul_one_left, map_smul, map_sub, nrm_smul, abs_inv,
    Nat.abs_cast, div_eq_inv_mul (_ + _), mul_assoc]
  --> ⊢ (↑n)⁻¹ * nrm ((scale z) ((9 / 20) • wmul (vpoly n N J) p) - (scale z) (E • p)) ≤ (↑n)⁻¹ * (… * nrm ((scale (2 * z)) p))
  refine mul_le_mul_of_nonneg_left ((nrm_sub_le ..).trans ?_) (inv_nonneg.2 n.cast_nonneg)
  --> ⊢ nrm ((scale z) ((9 / 20) • wmul (vpoly n N J) p)) + nrm ((scale z) (E • p)) ≤ … * nrm ((scale (2 * z)) p)
  rw [map_smul, map_smul, nrm_smul, nrm_smul, abs_of_pos (by norm_num)]
  --> ⊢ 9 / 20 * nrm ((scale z) (wmul (vpoly n N J) p)) + |E| * nrm ((scale z) p) ≤ …
  have := nrm_nonneg (scale (2 * z) p)
  --> this : 0 ≤ nrm ((scale (2 * z)) p)
  linear_combination |E| * nrm_scale_mono (abs_le_abs_of_nonneg z0 (le_mul_of_one_le_left z0 one_le_two)) p
    + 9 / 20 * (nrm_scale_wmul_le (isHomogeneous_vpoly n N J) h1 p
    + 53 * nrm (scale (2 * z) p) * mul_le_mul (pow_le_pow_left₀ z0 h2 4) v (nrm_nonneg _) (by positivity))

variable [NeZero n]

theorem frame_mul : frame n N J * (circulant J)ᵀ = (diagonal fun k => (kap (eps n N k))⁻¹) * hart N := by
  rw [frame, mul_assoc, show circulant J * (circulant J)ᵀ = _ from Matrix.ext hJ, mul_assoc,
    hart_mul_circ (by simp [eps_neg]), ← mul_assoc, diagonal_mul_diagonal]
  --> ⊢ (diagonal fun i => kap (eps n N i) * (1 / (2 * Real.sinh (eps n N i)))) * hart N = …
  congr! 3 with k
  --> k : ZMod N  ⊢ kap (eps n N k) * (1 / (2 * Real.sinh (eps n N k))) = (kap (eps n N k))⁻¹
  rw [← kap_sq (eps_pos k), sq, mul_one_div, div_self_mul_self']

theorem frame_mul_transpose : frame n N J * (frame n N J)ᵀ = 1 := by
  nth_rw 2 [frame]
  --> ⊢ frame n N J * ((diagonal fun k => kap (eps n N k)) * hart N * circulant J)ᵀ = 1
  rw [transpose_mul, ← mul_assoc, frame_mul hJ, transpose_mul, mul_assoc, ← mul_assoc (hart N)]
  --> ⊢ (diagonal fun k => (kap (eps n N k))⁻¹) * (hart N * (hart N)ᵀ * (diagonal fun k => kap (eps n N k))ᵀ) = 1
  simp [hart_transpose, hart_mul_hart, (kap_pos (eps_pos _)).ne']

theorem frame_orth : (frame n N J)ᵀ * frame n N J = 1 := mul_eq_one_comm.1 (frame_mul_transpose hJ)

theorem wick_pot (η : ZMod N → ℝ) : wick η (Gam (frame n N J) (pot n N J g E))
    = g * ((∑ x, wick4 (ringVar n N) ((hart N *ᵥ fun k => η k / kap (eps n N k)) x)) / (n : ℝ) ^ 2) - E / n := by
  have e (x : ZMod N) : frame n N J *ᵥ circulant J x ⬝ᵥ η = (hart N *ᵥ fun k => η k / kap (eps n N k)) x :=
    Finset.sum_congr rfl fun k _ => (congrArg (· k x * η k) (frame_mul hJ)).trans (by simp [hart_symm k]; /-> x k : ZMod N;  x✝ : k ∈ Finset.univ  ⊢ (kap (eps n N k))⁻¹ * hart N x k * η k = hart N x k * (η k / kap (eps n N k)) -/ ring)
  rw [pot, show vpoly n N J = (1 / n : ℝ) • ∑ x, lin (circulant J x) ^ 4 from rfl]
  --> ⊢ (wick η) ((Gam (frame n N J)) ((↑n)⁻¹ • (g • (1 / ↑n) • ∑ x, lin (circulant J x) ^ 4 - E • 1))) = …
  simp [Gam_lin, wick_lin_pow_four, wick_one, e]
  --> ⊢ (↑n)⁻¹ * (g * ((↑n)⁻¹ * ∑ x, wick4 (frame n N J *ᵥ circulant J x ⬝ᵥ frame n N J *ᵥ circulant J x) …) - E) = g * ((∑ x, wick4 (ringVar n N) ((hart N *ᵥ fun k => η k / kap (eps n N k)) x)) / ↑n ^ 2) - E / ↑n
  simp only [← ip_lin, ← Gam_lin, ip_Gam (frame_orth hJ)]
  --> ⊢ (↑n)⁻¹ * (g * ((↑n)⁻¹ * ∑ x, wick4 (ip (lin (circulant J x)) (lin (circulant J x))) …) - E) = …
  simp only [ip_lin, root_dot hJ]
  --> ⊢ (↑n)⁻¹ * (g * ((↑n)⁻¹ * ∑ x, …) - E) = g * ((∑ x, wick4 (ringVar n N) ((hart N *ᵥ fun k => η k / kap (eps n N k)) x)) / ↑n ^ 2) - E / ↑n
  ring

theorem wick_pot_ge (hg : 0 ≤ g) (η : ZMod N → ℝ) :
    -((6 * g * (N / n * ringVar n N ^ 2) + E) / n) ≤ wick η (Gam (frame n N J) (pot n N J g E)) := by
  have h (C x : ℝ) : -6 * C ^ 2 ≤ wick4 C x := by rw [wick4]; /-> ⊢ -6 * C ^ 2 ≤ x ^ 4 - 6 * C * x ^ 2 + 3 * C ^ 2 -/ linarith [sq_nonneg (x ^ 2 - 3 * C)]
  grw [wick_pot hJ, ← Finset.sum_le_sum fun x _ => h (ringVar n N) _]
  --> ⊢ -((6 * g * (↑N / ↑n * ringVar n N ^ 2) + E) / ↑n) ≤ g * ((∑ i, -6 * ringVar n N ^ 2) / ↑n ^ 2) - E / ↑n
  apply le_of_eq; simp; /-> ⊢ -((6 * g * (↑N / ↑n * ringVar n N ^ 2) + E) / ↑n) = g * (-(↑N * (6 * ringVar n N ^ 2)) / ↑n ^ 2) - E / ↑n -/ ring

theorem transfer_hart (x y : ZMod N → ℝ) : transfer n N g (ringVar n N) (hart N *ᵥ x) (hart N *ᵥ y)
    = freeTop n N * Real.exp (-E / n) * tker (eps n N) (Gam (frame n N J) (pot n N J g E)) x y := by
  have h1 (x : ZMod N → ℝ) : ∑ i, (hart N *ᵥ x) i ^ 2 = ∑ k, x k ^ 2 := by simp only [sq, hart_parseval]
  have h2 : freeTop n N * Meh (eps n N) x y = Real.exp (∑ k, (x k * y k - Real.cosh (eps n N k) * (x k ^ 2 + y k ^ 2) / 2)) := by
    rw [freeTop, Meh, ← Finset.prod_mul_distrib, Real.exp_sum]
    --> ⊢ ∏ x_1, √(2 * Real.pi * Real.exp (-eps n N x_1)) * meh (eps n N x_1) (x x_1) (y x_1) = ∏ x_1, Real.exp (x x_1 * y x_1 - Real.cosh (eps n N x_1) * (x x_1 ^ 2 + y x_1 ^ 2) / 2)
    exact Finset.prod_congr rfl fun k _ => mul_div_cancel₀ _ (by positivity)
  have h3 (k : ZMod N) : x k * y k - Real.cosh (eps n N k) * (x k ^ 2 + y k ^ 2) / 2 = (x - y) k ^ 2 / -2
      - (lap N k * (x k * x k) + lap N k * (y k * y k) + (x k ^ 2 + y k ^ 2) / (n : ℝ) ^ 2) / 4 := by
    rw [cosh_eps, Pi.sub_apply]; /-> ⊢ x k * y k - (1 + (lap N k + 1 / ↑n ^ 2) / 2) * (x k ^ 2 + y k ^ 2) / 2 = (x k - y k) ^ 2 / -2 - … -/ ring
  rw [tker, mul_rotate (boltz ..), mul_assoc (Meh ..), mul_mul_mul_comm, h2]
  --> ⊢ … = Real.exp (∑ k, (x k * y k - Real.cosh (eps n N k) * (x k ^ 2 + y k ^ 2) / 2)) * (Real.exp (-E / ↑n) * (boltz (eps n N) … y * boltz (eps n N) ((Gam (frame n N J)) (pot n N J g E)) x))
  simp only [transfer, boltz, ← Real.exp_add, wick_pot hJ, mul_div_cancel_left₀ _ (kap_pos (eps_pos _)).ne', h3, sliceAction,
    ← Pi.sub_apply (hart N *ᵥ x), ← mulVec_sub]
  simp only [Finset.sum_add_distrib, Finset.sum_sub_distrib, ← Finset.sum_div, h1, ← dot_circ_lap, dot_circ_hart lap_neg,
    hart_mulVec_hart]
  congr 1
  ring

theorem groundGE_iff : GroundGE n N g E ↔ TopLE (tker (eps n N) (Gam (frame n N J) (pot n N J g E))) 1 := by
  have h : 0 < freeTop n N * Real.exp (-E / n) := by unfold freeTop; /-> ⊢ 0 < (∏ k, √(2 * Real.pi * Real.exp (-eps n N k))) * Real.exp (-E / ↑n) -/ positivity
  refine ⟨fun H => inv_mul_cancel₀ h.ne' ▸ TopLE.transport hart_mul_hart H (inv_pos.2 h).le fun x y => ?_, fun H => ?_⟩
  --> H : GroundGE n N g E;  x y : ZMod N → ℝ
  --> ⊢ tker (eps n N) … (hart N *ᵥ x) (hart N *ᵥ y) = (freeTop n N * Real.exp (-E / ↑n))⁻¹ * transfer n N g (ringVar n N) x y
  · rw [eq_inv_mul_iff_mul_eq₀ h.ne', ← transfer_hart hJ, hart_mulVec_hart, hart_mulVec_hart]
  --> H : TopLE (tker (eps n N) ((Gam (frame n N J)) (pot n N J g E))) 1  ⊢ GroundGE n N g E
  · have := H.transport hart_mul_hart h.le (transfer_hart hJ)
    --> this : TopLE (transfer n N g (ringVar n N)) (freeTop n N * Real.exp (-E / ↑n) * 1)
    rwa [mul_one] at this

theorem ham_nonneg (hg : 0 ≤ g) (H : GroundGE n N g E) (p : Fock (ZMod N)) : 0 ≤ ham n N J g E p p :=
  mul_nonneg n.cast_nonneg (hform_nonneg eps_pos (wick_pot_ge hJ hg) rfl ((groundGE_iff hJ).1 H _))

theorem ham_second (hg : 0 ≤ g) (H : SecondGE n N g E) :
    ∃ ℓ : Fock (ZMod N) →ₗ[ℝ] ℝ, ∀ p, scale (-1) p = p → ℓ p = 0 → 0 ≤ ham n N J g E p p := by
  obtain ⟨w, hw, H⟩ := H
  --> w : (ZMod N → ℝ) → ℝ;  hw : MemLp w 2 volume
  --> H : ∀ (f : (ZMod N → ℝ) → ℝ), MemLp f 2 volume → (∀ (φ : ZMod N → ℝ), f (-φ) = f φ) → ∫ (φ : ZMod N → ℝ), w φ * f φ = 0 → ∫ (φ : ZMod N → ℝ) (φ' : ZMod N → ℝ), f φ * transfer n N g (ringVar n N) φ φ' * f φ' ≤ freeTop n N * Real.exp (-E / ↑n) * ∫ (φ : ZMod N → ℝ), f φ ^ 2
  have hW := wick_pot_ge (E := E) hJ hg
  --> hW : ∀ (η : ZMod N → ℝ), -((6 * g * (↑N / ↑n * ringVar n N ^ 2) + E) / ↑n) ≤ (wick η) ((Gam (frame n N J)) (pot n N J g E))
  let f (p : Fock (ZMod N)) (φ : ZMod N → ℝ) := boltz (eps n N) (Gam (frame n N J) (pot n N J g E)) (hart N *ᵥ φ)
    * emb (eps n N) (Gam (frame n N J) p) (hart N *ᵥ φ)
  have hf (p) : MemLp (f p) 2 :=
    (memLp_boltz hW (memLp_emb eps_pos _)).comp_measurePreserving (invol_preserving hart_mul_hart)
  refine ⟨⟨⟨fun p => ∫ φ, w φ * f p φ, fun p q => ?_⟩, fun a p => ?_⟩, fun p he h0 =>
    mul_nonneg n.cast_nonneg (hform_nonneg eps_pos hW rfl fun _ => ?_)⟩
  --> p q : Fock (ZMod N)
  --> ⊢ ∫ (φ : ZMod N → ℝ), w φ * f (p + q) φ = (∫ (φ : ZMod N → ℝ), w φ * f p φ) + ∫ (φ : ZMod N → ℝ), w φ * f q φ
  · rw [← integral_add (integrable_mul hw (hf p)) (integrable_mul hw (hf q))]
    --> ⊢ ∫ (φ : ZMod N → ℝ), w φ * f (p + q) φ = ∫ (a : ZMod N → ℝ), w a * f p a + w a * f q a
    simp only [f, map_add, Pi.add_apply, mul_add]
  --> a : ℝ;  p : Fock (ZMod N)
  --> ⊢ { toFun := fun p => ∫ (φ : ZMod N → ℝ), w φ * f p φ, map_add' := ⋯ }.toFun (a • p) = (RingHom.id ℝ) a • { toFun := fun p => ∫ (φ : ZMod N → ℝ), w φ * f p φ, map_add' := ⋯ }.toFun p
  · simp only [f, map_smul, Pi.smul_apply, mul_smul_comm, integral_smul, RingHom.id_apply]
  --> p : Fock (ZMod N);  he : (scale (-1)) p = p
  --> h0 : { toFun := fun p => ∫ (φ : ZMod N → ℝ), w φ * f p φ, map_add' := ⋯, map_smul' := ⋯ } p = 0
  --> x✝ : MemLp (fun y => boltz (eps n N) ((Gam (frame n N J)) (pot n N J g E)) y * (emb (eps n N)) ((Gam (frame n N J)) p) y) 2 volume
  --> ⊢ (kf (tker (eps n N) ((Gam (frame n N J)) (pot n N J g E))) (fun y => boltz (eps n N) ((Gam (frame n N J)) (pot n N J g E)) y * (emb (eps n N)) ((Gam (frame n N J)) p) y) fun y => boltz (eps n N) ((Gam (frame n N J)) (pot n N J g E)) y * (emb (eps n N)) ((Gam (frame n N J)) p) y) ≤ 1 * ∫ (x : ZMod N → ℝ), (boltz (eps n N) ((Gam (frame n N J)) (pot n N J g E)) x * (emb (eps n N)) ((Gam (frame n N J)) p) x) ^ 2
  have := H _ (hf p) (fun φ => ?_) h0
  --> this : ∫ (φ : ZMod N → ℝ) (φ' : ZMod N → ℝ), f p φ * transfer n N g (ringVar n N) φ φ' * f p φ' ≤ freeTop n N * Real.exp (-E / ↑n) * ∫ (φ : ZMod N → ℝ), f p φ ^ 2
  · rw [invol_kf hart_mul_hart (transfer_hart hJ) (f p) |> (kf.eq_1 ..).symm.trans, ← invol_integral hart_mul_hart] at this
    --> this : (freeTop n N * Real.exp (-?m.258 / ↑n) * kf (tker (eps n N) ((Gam (frame n N J)) (pot n N J g ?m.258))) (fun x => f p (hart N *ᵥ x)) fun x => f p (hart N *ᵥ x)) ≤ freeTop n N * Real.exp (-E / ↑n) * ∫ (x : ZMod N → ℝ), f p (hart N *ᵥ x) ^ 2
    simp only [f, hart_mulVec_hart] at this
    --> this : (… * kf … (fun x => boltz (eps n N) ((Gam (frame n N J)) (pot n N J g E)) x * (emb (eps n N)) ((Gam (frame n N J)) p) x) fun x => boltz (eps n N) ((Gam (frame n N J)) (pot n N J g E)) x * (emb (eps n N)) ((Gam (frame n N J)) p) x) ≤ freeTop n N * Real.exp (-E / ↑n) * ∫ (x : ZMod N → ℝ), (boltz (eps n N) ((Gam (frame n N J)) (pot n N J g E)) x * (emb (eps n N)) ((Gam (frame n N J)) p) x) ^ 2
    exact (le_of_mul_le_mul_left this (by unfold freeTop; positivity)).trans (one_mul _).ge
  --> φ : ZMod N → ℝ  ⊢ f p (-φ) = f p φ
  · simp only [f, mulVec_neg, emb_neg, boltz_neg, scale_Gam, he, scale_pot]
    --> ⊢ boltz (eps n N) ((Gam (frame n N J)) (pot n N J (g * (-1) ^ 4) E)) (hart N *ᵥ φ) * (emb (eps n N)) ((Gam (frame n N J)) p) (hart N *ᵥ φ) = boltz (eps n N) ((Gam (frame n N J)) (pot n N J g E)) (hart N *ᵥ φ) * (emb (eps n N)) ((Gam (frame n N J)) p) (hart N *ᵥ φ)
    norm_num

theorem groundGE_of_even (hg : 0 ≤ g) (H : ∀ p, scale (-1) p = p → 0 ≤ ham n N J g E p p) : GroundGE n N g E := by
  refine (groundGE_iff hJ).2 (topLE_of_even eps_pos (wick_pot_ge hJ hg) (by norm_num [scale_Gam, scale_pot]) fun p hp => ?_)
  --> p : Fock (ZMod N);  hp : (scale (-1)) p = p
  --> ⊢ 0 ≤ hform (eps n N) ((Gam (frame n N J)) (pot n N J g E)) p p
  have := H (Gam (frame n N J)ᵀ p) (by rw [scale_Gam, hp])
  --> this : 0 ≤ ham n N J g E ((Gam (frame n N J)ᵀ) p) ((Gam (frame n N J)ᵀ) p)
  rwa [ham, Gam_Gam (frame_mul_transpose hJ), mul_nonneg_iff_of_pos_left (cast_pos n)] at this

theorem ham_add (hg : 0 ≤ g) (p q r : Fock (ZMod N)) : ham n N J g E (p + q) r = ham n N J g E p r + ham n N J g E q r := by
  simp only [ham, map_add, hform_add eps_pos (wick_pot_ge hJ hg), mul_add]

theorem ham_ge {c b g' E' : ℝ} (hg : 0 ≤ g) (hg' : 0 ≤ g') (hc : 0 ≤ c) (hc1 : c ≤ 1) {p : Fock (ZMod N)}
    (H : 0 ≤ ham n N J g' E' p p) (h : ∀ v, Real.exp (-(g * v - E / n)) ≤ (1 - c) * Real.exp (-(g' * v - E' / n)) + b) :
    c * qform N (omg n N) p + n * (c - b) * ip p p ≤ ham n N J g E p p := by
  refine le_of_eq_of_le ?_ (mul_le_mul_of_nonneg_left (hform_ge (b := b) eps_pos (wick_pot_ge hJ hg) (wick_pot_ge hJ hg') hc hc1
    (fun η => by rw [wick_pot hJ, wick_pot hJ]; exact h _) (nonneg_of_mul_nonneg_right H (cast_pos n))) n.cast_nonneg)
  --> ⊢ … = ↑n * (c * ip ((Gam (frame n N J)) p) ((diagOp (en (eps n N))) ((Gam (frame n N J)) p)) + (c - b) * ip ((Gam (frame n N J)) p) ((Gam (frame n N J)) p))
  unfold omg
  --> ⊢ c * qform N (fun k => ↑n * eps n N k) p + ↑n * (c - b) * ip p p = …
  rw [diagOp_frame eps_neg, ip_Gam (frame_orth hJ), ip_Gam (frame_orth hJ), qform_const_mul, qform]
  --> ⊢ c * (↑n * ip p (dGamma (circ N (eps n N)) p)) + ↑n * (c - b) * ip p p = ↑n * (c * ip p (dGamma (circ N (eps n N)) p) + (c - b) * ip p p)
  ring

omit hJ in
theorem resid_eq (ψ : Fock (ZMod N)) :
    resid n N J E ψ = (n : ℝ) • (dGamma (circ N (eps n N)) ψ + wmul (pot n N J (9 / 20) E) ψ) := by
  unfold resid omg
  --> ⊢ dGamma (circ N fun k => ↑n * eps n N k) ψ + (9 / 20) • wmul (vpoly n N J) ψ - E • ψ = …
  simp [pot, circ_smul, dGamma_smul_left, NeZero.ne, add_sub_assoc]

theorem ham_error {R : ℝ} {ψ : Fock (ZMod N)} (hR : 1908 * (N / n * ringVar n N ^ 2) + |E| ≤ R) (h1 : 1 ≤ R) (hn : R ≤ n)
    (hψ : nrm (scale (Real.exp 3) ψ) ≤ R) (hψ' : qform N (fun k => 1 + ksq n N k) (scale (Real.exp 3) ψ) ≤ R) :
    ip ψ ψ + qform N (omg n N) ψ ≤ 2 * R ^ 3 ∧ ∀ Φ,
      (ham n N J (9 / 20) E Φ ψ - ip Φ (resid n N J E ψ)) ^ 2 ≤ 2 * R ^ 5 / n * (ip Φ Φ + qform N (omg n N) Φ) := by
  have n0 := cast_pos n
  --> n0 : 0 < ↑n
  have h0 : 0 ≤ N / n * ringVar n N ^ 2 := by positivity
  have h4 : 4 ≤ Real.exp 3 := by linarith [Real.add_one_le_exp 3]
  have a1 {z : ℝ} (h : |z| ≤ 4) : nrm (scale z ψ) ≤ R := (nrm_scale_mono (h.trans (h4.trans (le_abs_self _))) ψ).trans hψ
  have a3 {z a : ℝ} {p : Fock (ZMod N)} (h : 1 ≤ z) (h' : z ≤ 2) (H : nrm (scale (2 * z) p) ≤ a) :
      nrm (scale z (wmul (pot n N J (9 / 20) E) p)) ≤ R / n * a :=
    (nrm_wmul_pot_le hJ h h' p).trans (mul_le_mul (div_le_div_of_nonneg_right hR n0.le) H (nrm_nonneg _) (by positivity))
  have a4 : qform N (omg n N) ψ ≤ R := by
    grw [← hψ', ← qform_le_qform_scale (fun k => omh_sq k ▸ sq_nonneg _) (by linarith)]
    --> ⊢ qform N (omg n N) ψ ≤ qform N (fun k => 1 + ksq n N k) ψ
    exact qform_mono (fun k => (omg_le_omh k).trans (omh_sq k ▸ le_self_pow₀ (one_le_omh k) two_ne_zero)) ψ
  have b0 := a1 (z := 1) (by norm_num)
  --> b0 : nrm ((scale 1) ψ) ≤ R
  have b2 := a3 le_rfl one_le_two (a3 (by norm_num) (by norm_num) (a1 (by norm_num)))
  --> b2 : nrm ((scale 1) (wmul (pot n N J (9 / 20) E) (wmul (pot n N J (9 / 20) E) ψ))) ≤ R / ↑n * (R / ↑n * R)
  rw [scale_one] at b0 b2
  --> b0 : nrm ψ ≤ R
  --> b2 : nrm (wmul (pot n N J (9 / 20) E) (wmul (pot n N J (9 / 20) E) ψ)) ≤ R / ↑n * (R / ↑n * R)
  have r1 := le_self_pow₀ h1 three_ne_zero
  --> r1 : R ≤ R ^ 3
  refine ⟨?_, fun Φ => ?_⟩
  --> ⊢ ip ψ ψ + qform N (omg n N) ψ ≤ 2 * R ^ 3
  · linarith [nrm_sq ψ, pow_le_pow_left₀ (nrm_nonneg _) b0 2, pow_le_pow_right₀ h1 (Nat.le_succ 2)]
  --> Φ : Fock (ZMod N)
  have H := hform_error eps_pos (eps_le (n := n)) (fun η => le_trans (neg_le_neg ((div_le_one n0).2
    (by linarith [le_abs_self E]))) (wick_pot_ge (g := 9 / 20) (E := E) hJ (by norm_num) η))
    (Gam (frame n N J) Φ) (Gam (frame n N J) ψ)
  simp only [scale_Gam, wmul_Gam (frame_orth hJ), diagOp_frame eps_neg,
    diagOp_frame (f := (eps n N · ^ 2)) (by simp [eps_neg]), ← map_add, nrm_sq, ip_Gam (frame_orth hJ)] at H
  have c1 : qform N (eps n N · ^ 2) (scale (Real.exp 3) ψ) ≤ R / n ^ 2 := by
    grw [le_div_iff₀' (by positivity), ← qform_const_mul, ← hψ']
    --> ⊢ qform N (fun k => ↑n ^ 2 * eps n N k ^ 2) ((scale (Real.exp 3)) ψ) ≤ qform N (fun k => 1 + ksq n N k) ((scale (Real.exp 3)) ψ)
    exact qform_mono (fun k => (mul_pow ..).symm.trans_le (omg_sq_le k)) _
  have c2 : qform N (eps n N) Φ = qform N (omg n N) Φ / n := by unfold omg; rw [qform_const_mul]; /-> ⊢ qform N (eps n N) Φ = ↑n * qform N (eps n N) Φ / ↑n -/ field
  have p1 := ip_self_nonneg Φ
  --> p1 : 0 ≤ ip Φ Φ
  have p2 := qform_nonneg (fun k => (omg_pos (n := n) k).le) Φ
  --> p2 : 0 ≤ qform N (omg n N) Φ
  grw [← qform, ← qform, c2, c1, ← nrm_sq (wmul ..), pow_le_pow_left₀ (nrm_nonneg _) b2 2] at H
  --> H : (hform (eps n N) ((Gam (frame n N J)) (pot n N J (9 / 20) E)) ((Gam (frame n N J)) Φ) ((Gam (frame n N J)) ψ) - ip Φ (dGamma (circ N (eps n N)) ψ + wmul (pot n N J (9 / 20) E) ψ)) ^ 2 ≤ 2 * (ip Φ Φ * (R / ↑n * (R / ↑n * R)) ^ 2 + qform N (omg n N) Φ / ↑n * (R / ↑n ^ 2))
  grw [resid_eq, ip_smul_right, ham, ← mul_sub, mul_pow, H]
  --> ⊢ ↑n ^ 2 * (2 * (ip Φ Φ * (R / ↑n * (R / ↑n * R)) ^ 2 + qform N (omg n N) Φ / ↑n * (R / ↑n ^ 2))) ≤ …
  calc _ = 2 / n * (R / n * R ^ 5 * ip Φ Φ + R ^ 1 * qform N (omg n N) Φ) := by field
    _ ≤ 2 / n * (n / n * R ^ 5 * ip Φ Φ + R ^ 5 * qform N (omg n N) Φ) := by gcongr; /-> ⊢ 1 ≤ 5 -/ norm_num
    _ = _ := by field

end
end Phi.Te
end

section -- Phi.Te.Main
/-! # The variational principle and the weighted Temple inequality (owner: helper5)

(The Temple inequality without a gap, `TempleStmt`, is proved in commit e9c439a.) -/

namespace Phi.Te
noncomputable section
open Fk MvPolynomial Circ Filter

/-- On a regular trial state, `ham` is close to `H₀ + g V - E`. -/
theorem ham_approx {L : ℕ} [NeZero L] {J : RootSeq L} {ψ : VecSeq L} (hψ : Regular L ψ) (E : ℝ) {η : ℝ} (hη : 0 < η) :
    ∀ᶠ n : ℕ+ in atTop, IsCovRoot n (L * n) (J n) →
      (ham n (L * n) (J n) (9 / 20) E (ψ n) (ψ n) - ip (ψ n) (resid n (L * n) (J n) E (ψ n))) ^ 2 ≤ η ∧
      ∀ Φ, (ham n (L * n) (J n) (9 / 20) E Φ (ψ n) - ip Φ (resid n (L * n) (J n) E (ψ n))) ^ 2
        ≤ η * (ip Φ Φ + qform (L * n) (omg n (L * n)) Φ) := by
  obtain ⟨B, hB⟩ := hψ.bounded (Real.exp 3)
  --> B : ℝ
  --> hB : ∀ᶠ (n : ℕ+) in atTop, nrm ((scale (Real.exp 3)) (ψ n)) ≤ B ∧ qform (L * ↑n) (fun k => 1 + ksq (↑n) (L * ↑n) k) ((scale (Real.exp 3)) (ψ n)) ≤ B
  filter_upwards [hB, eventually_ringVar_le L, tendsto_log.eventually_ge_atTop 1, tendsto_log.eventually_ge_atTop B,
    tendsto_log.eventually_ge_atTop (1908 * L + |E|), (tendsto_log_pow_div 3).eventually_le_const one_pos,
    (tendsto_log_pow_div 24).eventually_le_const (div_pos hη four_pos)] with n hB hC h1 h2 h3 h4 h5 hJ
  --> n : ℕ+
  --> hB : nrm ((scale (Real.exp 3)) (ψ n)) ≤ B ∧ qform (L * ↑n) (fun k => 1 + ksq (↑n) (L * ↑n) k) ((scale (Real.exp 3)) (ψ n)) ≤ B
  --> hC : ringVar (↑n) (L * ↑n) ≤ Real.log ↑↑n;  h1 : 1 ≤ Real.log ↑↑n;  h2 : B ≤ Real.log ↑↑n
  --> h3 : 1908 * ↑L + |E| ≤ Real.log ↑↑n;  h4 : Real.log ↑↑n ^ 3 / ↑↑n ≤ 1
  --> h5 : Real.log ↑↑n ^ 24 / ↑↑n ≤ η / 4;  hJ : IsCovRoot (↑n) (L * ↑n) (J n)
  have n0 := cast_pos n
  --> n0 : 0 < ↑↑n
  have r1 := one_le_pow₀ (n := 3) h1
  --> r1 : 1 ≤ Real.log ↑↑n ^ 3
  have r2 := h2.trans (le_self_pow₀ h1 three_ne_zero)
  --> r2 : B ≤ Real.log ↑↑n ^ 3
  obtain ⟨b, c⟩ := ham_error (E := E) hJ (by
    --> ⊢ 1908 * (↑(L * ↑n) / ↑↑n * ringVar (↑n) (L * ↑n) ^ 2) + |E| ≤ Real.log ↑↑n ^ 3
    grw [pow_le_pow_left₀ ringVar_pos.le hC 2, pow_succ _ 2, ← mul_le_mul_of_nonneg_left h3 (sq_nonneg _), Nat.cast_mul,
      mul_div_cancel_right₀ _ n0.ne']
    --> ⊢ 1908 * (↑L * Real.log ↑↑n ^ 2) + |E| ≤ Real.log ↑↑n ^ 2 * (1908 * ↑L + |E|)
    linarith [le_mul_of_one_le_left (abs_nonneg E) (one_le_pow₀ (n := 2) h1)])
    r1 ((div_le_one n0).1 h4) (hB.1.trans r2) (hB.2.trans r2)
  --> b : ip (ψ n) (ψ n) + qform (L * ↑n) (omg (↑n) (L * ↑n)) (ψ n) ≤ 2 * (Real.log ↑↑n ^ 3) ^ 3
  --> c : ∀ (Φ : Fock (ZMod (L * ↑n))), (ham (↑n) (L * ↑n) (J n) (9 / 20) E Φ (ψ n) - ip Φ (resid (↑n) (L * ↑n) (J n) E (ψ n))) ^ 2 ≤ 2 * (Real.log ↑↑n ^ 3) ^ 5 / ↑↑n * (ip Φ Φ + qform (L * ↑n) (omg (↑n) (L * ↑n)) Φ)
  have e : 2 * (Real.log n ^ 3) ^ 5 / n ≤ η / (2 * (Real.log n ^ 3) ^ 3) := by
    rw [le_div_iff₀ (by positivity)]; /-> ⊢ 2 * (Real.log ↑↑n ^ 3) ^ 5 / ↑↑n * (2 * (Real.log ↑↑n ^ 3) ^ 3) ≤ η -/ linear_combination 4 * h5
  have h0 (Φ) := add_nonneg (ip_self_nonneg Φ) (qform_nonneg (fun k => (omg_pos (n := n) (N := L * n) k).le) Φ)
  --> h0 : ∀ (Φ : Fock (ZMod (L * ↑n))), 0 ≤ ip Φ Φ + qform (L * ↑n) (omg (↑n) (L * ↑n)) Φ
  have d (Φ) := (c Φ).trans (mul_le_mul_of_nonneg_right e (h0 Φ))
  --> d : ∀ (Φ : Fock (ZMod (L * ↑n))), (ham (↑n) (L * ↑n) (J n) (9 / 20) E Φ (ψ n) - ip Φ (resid (↑n) (L * ↑n) (J n) E (ψ n))) ^ 2 ≤ η / (2 * (Real.log ↑↑n ^ 3) ^ 3) * (ip Φ Φ + qform (L * ↑n) (omg (↑n) (L * ↑n)) Φ)
  refine ⟨?_, fun Φ => (d Φ).trans (mul_le_mul_of_nonneg_right (div_le_self hη.le
    (one_le_mul_of_one_le_of_one_le one_le_two (one_le_pow₀ r1))) (h0 Φ))⟩
  --> ⊢ (ham (↑n) (L * ↑n) (J n) (9 / 20) E (ψ n) (ψ n) - ip (ψ n) (resid (↑n) (L * ↑n) (J n) E (ψ n))) ^ 2 ≤ η
  grw [d, b]
  --> ⊢ η / (2 * (Real.log ↑↑n ^ 3) ^ 3) * (2 * (Real.log ↑↑n ^ 3) ^ 3) ≤ η
  apply le_of_eq; /-> ⊢ η / (2 * (Real.log ↑↑n ^ 3) ^ 3) * (2 * (Real.log ↑↑n ^ 3) ^ 3) = η -/ field

theorem ritz : RitzStmt := by
  intro L _ J ψ E δ hδ hψ hJ H
  --> L : ℕ;  J : RootSeq L;  ψ : VecSeq L;  E δ : ℝ;  hδ : 0 < δ;  hψ : Regular L ψ
  --> hJ : ∀ᶠ (n : ℕ+) in atTop, IsCovRoot (↑n) (L * ↑n) (J n)
  --> H : ∀ᶠ (n : ℕ+) in atTop, ip (ψ n) (resid (↑n) (L * ↑n) (J n) E (ψ n)) ≤ -δ
  --> ⊢ ∀ᶠ (n : ℕ+) in atTop, ¬GroundGE (↑n) (L * ↑n) (9 / 20) E
  filter_upwards [hJ, H, ham_approx (J := J) hψ E (pow_pos (half_pos hδ) 2)] with n hJ H A G
  --> n : ℕ+;  hJ : IsCovRoot (↑n) (L * ↑n) (J n);  H : ip (ψ n) (resid (↑n) (L * ↑n) (J n) E (ψ n)) ≤ -δ
  --> A : IsCovRoot (↑n) (L * ↑n) (J n) → (ham (↑n) (L * ↑n) (J n) (9 / 20) E (ψ n) (ψ n) - ip (ψ n) (resid (↑n) (L * ↑n) (J n) E (ψ n))) ^ 2 ≤ (δ / 2) ^ 2 ∧ ∀ (Φ : Fock (ZMod (L * ↑n))), (ham (↑n) (L * ↑n) (J n) (9 / 20) E Φ (ψ n) - ip Φ (resid (↑n) (L * ↑n) (J n) E (ψ n))) ^ 2 ≤ (δ / 2) ^ 2 * (ip Φ Φ + qform (L * ↑n) (omg (↑n) (L * ↑n)) Φ)
  --> G : GroundGE (↑n) (L * ↑n) (9 / 20) E  ⊢ False
  linarith only [H, hδ, le_of_sq_le_sq (A hJ).1 (half_pos hδ).le, ham_nonneg hJ (by norm_num) G (ψ n)]

/-- On a hyperplane of even vectors, `H₀ ≤ α² (H - E)` and `1 ≤ β² (H - E)`. -/
def Coercive (L : ℕ) [NeZero L] (E α β : ℝ) : Prop := 0 < α ∧ 0 < β ∧ ∀ᶠ n : ℕ+ in atTop, ∀ J, IsCovRoot n (L * n) J →
  ∃ ℓ : Fock (ZMod (L * n)) →ₗ[ℝ] ℝ, ∀ p, scale (-1) p = p → ℓ p = 0 →
    qform _ (omg n _) p ≤ α ^ 2 * ham n _ J (9 / 20) E p p ∧ ip p p ≤ β ^ 2 * ham n _ J (9 / 20) E p p

theorem eventually_exp_le {x y : ℝ} (h : x < y) : ∀ᶠ n : ℕ+ in atTop, Real.exp (x / n) ≤ 1 + y / n := by
  filter_upwards [(tendsto_div_cast x).abs.eventually_le_const (abs_zero.trans_lt one_pos),
    (tendsto_div_cast (x ^ 2)).eventually_le_const (sub_pos.2 h)] with n h1 h2
  --> n : ℕ+;  h1 : |x / ↑↑n| ≤ 1;  h2 : x ^ 2 / ↑↑n ≤ y - x
  linear_combination (abs_le.1 (Real.abs_exp_sub_one_sub_id_le h1)).2 + h2 / (n : ℝ)

theorem coercive {L : ℕ} [NeZero L] {E E' E₂ c K α β : ℝ} (c0 : 0 < c) (c1 : c < 1) (α0 : 0 < α) (β0 : 0 < β) (K0 : 0 ≤ K)
    (hK : E - (1 - c) * E' ≤ K) (hα : 1 + K * β ^ 2 < c * α ^ 2) (hβ : 1 < (E₂ - E) * β ^ 2)
    (G : ∀ᶠ n : ℕ+ in atTop, GroundGE n (L * n) (9 / 20 / (1 - c)) E')
    (S : ∀ᶠ n : ℕ+ in atTop, SecondGE n (L * n) (9 / 20) E₂) : Coercive L E α β := by
  have β2 := pow_pos β0 2
  --> β2 : 0 < β ^ 2
  have g0 : (0 : ℝ) ≤ 9 / 20 := by norm_num
  have c2 := sub_pos.2 c1
  --> c2 : 0 < 1 - c
  have g1 := div_nonneg g0 c2.le
  --> g1 : 0 ≤ 9 / 20 / (1 - c)
  rw [← lt_sub_iff_add_lt', ← lt_div_iff₀ β2] at hα
  --> hα : K < (c * α ^ 2 - 1) / β ^ 2
  refine ⟨α0, β0, ?_⟩
  --> ⊢ ∀ᶠ (n : ℕ+) in atTop, ∀ (J : ZMod (L * ↑n) → ℝ), IsCovRoot (↑n) (L * ↑n) J → ∃ ℓ, ∀ (p : Fock (ZMod (L * ↑n))), (scale (-1)) p = p → ℓ p = 0 → qform (L * ↑n) (omg (↑n) (L * ↑n)) p ≤ α ^ 2 * ham (↑n) (L * ↑n) J (9 / 20) E p p ∧ ip p p ≤ β ^ 2 * ham (↑n) (L * ↑n) J (9 / 20) E p p
  filter_upwards [G, S, eventually_exp_le (neg_lt_neg ((div_lt_iff₀ β2).2 hβ)),
    eventually_exp_le (div_lt_div_of_pos_right (hK.trans_lt hα) c0)] with n G S h1 h2 J hJ
  --> n : ℕ+;  G : GroundGE (↑n) (L * ↑n) (9 / 20 / (1 - c)) E';  S : SecondGE (↑n) (L * ↑n) (9 / 20) E₂
  --> h1 : Real.exp (-(E₂ - E) / ↑↑n) ≤ 1 + -(1 / β ^ 2) / ↑↑n
  --> h2 : Real.exp ((E - (1 - c) * E') / c / ↑↑n) ≤ 1 + (c * α ^ 2 - 1) / β ^ 2 / c / ↑↑n
  --> J : ZMod (L * ↑n) → ℝ;  hJ : IsCovRoot (↑n) (L * ↑n) J
  refine (ham_second hJ g0 S).imp fun ℓ H p he h0 => ?_
  --> ℓ : Fock (ZMod (L * ↑n)) →ₗ[ℝ] ℝ
  --> H : ∀ (p : Fock (ZMod (L * ↑n))), (scale (-1)) p = p → ℓ p = 0 → 0 ≤ ham (↑n) (L * ↑n) J (9 / 20) E₂ p p
  --> p : Fock (ZMod (L * ↑n));  he : (scale (-1)) p = p;  h0 : ℓ p = 0
  have n0 := cast_pos n
  --> n0 : 0 < ↑↑n
  rw [neg_div _ (1 / _), ← sub_eq_add_neg] at h1
  --> h1 : Real.exp (-(E₂ - E) / ↑↑n) ≤ 1 - 1 / β ^ 2 / ↑↑n
  have a := ham_ge (E := E) (b := 0) hJ g0 g0 (by positivity) (sub_nonneg.1 ((Real.exp_nonneg _).trans h1)) (H p he h0)
    fun v => by grw [← h1, ← Real.exp_add, add_zero]; /-> v : ℝ  ⊢ Real.exp (-(9 / 20 * v - E / ↑↑n)) ≤ Real.exp (-(E₂ - E) / ↑↑n + -(9 / 20 * v - E₂ / ↑↑n)) -/ exact (congrArg _ (by ring)).le
  --> a : 1 / β ^ 2 / ↑↑n * qform (L * ↑n) (omg (↑n) (L * ↑n)) p + ↑↑n * (1 / β ^ 2 / ↑↑n - 0) * ip p p ≤ ham (↑n) (L * ↑n) J (9 / 20) E p p
  have b := ham_ge (E := E) (b := c * Real.exp ((E - (1 - c) * E') / c / n)) hJ g0 g1 c0.le c1.le (ham_nonneg hJ g1 G p)
    fun v => (congrArg _ (by dsimp; field)).trans_le (convexOn_exp.2 trivial trivial c2.le c0.le (sub_add_cancel 1 c))
  --> b : c * qform (L * ↑n) (omg (↑n) (L * ↑n)) p + ↑↑n * (c - c * Real.exp ((E - (1 - c) * E') / c / ↑↑n)) * ip p p ≤ ham (↑n) (L * ↑n) J (9 / 20) E p p
  have I0 := ip_self_nonneg p
  --> I0 : 0 ≤ ip p p
  have I : ip p p ≤ β ^ 2 * ham n _ J (9 / 20) E p p := by
    grw [← a, ← qform_nonneg fun k => (omg_pos k).le]; apply le_of_eq; /-> ⊢ ip p p = β ^ 2 * (1 / β ^ 2 / ↑↑n * 0 + ↑↑n * (1 / β ^ 2 / ↑↑n - 0) * ip p p) -/ field
  --> I : ip p p ≤ β ^ 2 * ham (↑n) (L * ↑n) J (9 / 20) E p p
  refine ⟨le_of_mul_le_mul_left ?_ c0, I⟩
  --> ⊢ c * qform (L * ↑n) (omg (↑n) (L * ↑n)) p ≤ c * (α ^ 2 * ham (↑n) (L * ↑n) J (9 / 20) E p p)
  grw [h2] at b
  --> b : … + ↑↑n * (c - c * (1 + (c * α ^ 2 - 1) / β ^ 2 / c / ↑↑n)) * ip p p ≤ ham (↑n) (L * ↑n) J (9 / 20) E p p
  linear_combination (norm := (apply le_of_eq; field)) b + mul_le_mul_of_nonneg_left I (K0.trans hα.le)

theorem temple {L : ℕ} [NeZero L] {J : RootSeq L} {ψ : VecSeq L} {E α β f u δ : ℝ} (hC : Coercive L E α β) (hδ : 0 < δ)
    (hf : 0 ≤ f) (hu : 0 ≤ u) (hψ : Regular L ψ) : ∀ᶠ n : ℕ+ in atTop, IsCovRoot n (L * n) (J n) →
    (∀ Φ, |ip Φ (resid n _ (J n) E (ψ n))| ≤ f * √(qform _ (omg n _) Φ) + u * nrm Φ) →
    (α * f + β * u) ^ 2 + δ ≤ ip (ψ n) (resid n _ (J n) E (ψ n)) → GroundGE n (L * n) (9 / 20) E := by
  obtain ⟨α0, β0, hC⟩ := hC
  --> α0 : 0 < α;  β0 : 0 < β
  --> hC : ∀ᶠ (n : ℕ+) in atTop, ∀ (J : ZMod (L * ↑n) → ℝ), IsCovRoot (↑n) (L * ↑n) J → ∃ ℓ, ∀ (p : Fock (ZMod (L * ↑n))), (scale (-1)) p = p → ℓ p = 0 → qform (L * ↑n) (omg (↑n) (L * ↑n)) p ≤ α ^ 2 * ham (↑n) (L * ↑n) J (9 / 20) E p p ∧ ip p p ≤ β ^ 2 * ham (↑n) (L * ↑n) J (9 / 20) E p p
  obtain ⟨θ, θ0, hθ⟩ := exists_pos_add_of_lt' (Real.lt_sqrt_of_sq_lt (lt_add_of_pos_right ((α * f + β * u) ^ 2) (half_pos hδ)))
  --> θ : ℝ;  θ0 : 0 < θ;  hθ : α * f + β * u + θ = √((α * f + β * u) ^ 2 + δ / 2)
  rw [eq_comm, Real.sqrt_eq_iff_mul_self_eq_of_pos (by positivity)] at hθ
  --> hθ : (α * f + β * u + θ) * (α * f + β * u + θ) = (α * f + β * u) ^ 2 + δ / 2
  filter_upwards [hC, ham_approx (J := J) hψ E (pow_pos (div_pos hδ four_pos) 2),
    ham_approx (J := J) hψ E (η := θ ^ 2 / (β ^ 2 + α ^ 2)) (by positivity)] with n hC a b hJ H T
  --> n : ℕ+
  --> hC : ∀ (J : ZMod (L * ↑n) → ℝ), IsCovRoot (↑n) (L * ↑n) J → ∃ ℓ, ∀ (p : Fock (ZMod (L * ↑n))), (scale (-1)) p = p → ℓ p = 0 → qform (L * ↑n) (omg (↑n) (L * ↑n)) p ≤ α ^ 2 * ham (↑n) (L * ↑n) J (9 / 20) E p p ∧ ip p p ≤ β ^ 2 * ham (↑n) (L * ↑n) J (9 / 20) E p p
  --> a : IsCovRoot (↑n) (L * ↑n) (J n) → (ham (↑n) (L * ↑n) (J n) (9 / 20) E (ψ n) (ψ n) - ip (ψ n) (resid (↑n) (L * ↑n) (J n) E (ψ n))) ^ 2 ≤ (δ / 4) ^ 2 ∧ ∀ (Φ : Fock (ZMod (L * ↑n))), (ham (↑n) (L * ↑n) (J n) (9 / 20) E Φ (ψ n) - ip Φ (resid (↑n) (L * ↑n) (J n) E (ψ n))) ^ 2 ≤ (δ / 4) ^ 2 * (ip Φ Φ + qform (L * ↑n) (omg (↑n) (L * ↑n)) Φ)
  --> b : IsCovRoot (↑n) (L * ↑n) (J n) → (ham (↑n) (L * ↑n) (J n) (9 / 20) E (ψ n) (ψ n) - ip (ψ n) (resid (↑n) (L * ↑n) (J n) E (ψ n))) ^ 2 ≤ θ ^ 2 / (β ^ 2 + α ^ 2) ∧ ∀ (Φ : Fock (ZMod (L * ↑n))), (ham (↑n) (L * ↑n) (J n) (9 / 20) E Φ (ψ n) - ip Φ (resid (↑n) (L * ↑n) (J n) E (ψ n))) ^ 2 ≤ θ ^ 2 / (β ^ 2 + α ^ 2) * (ip Φ Φ + qform (L * ↑n) (omg (↑n) (L * ↑n)) Φ)
  --> hJ : IsCovRoot (↑n) (L * ↑n) (J n)
  --> H : ∀ (Φ : Fock (ZMod (L * ↑n))), |ip Φ (resid (↑n) (L * ↑n) (J n) E (ψ n))| ≤ f * √(qform (L * ↑n) (omg (↑n) (L * ↑n)) Φ) + u * nrm Φ
  --> T : (α * f + β * u) ^ 2 + δ ≤ ip (ψ n) (resid (↑n) (L * ↑n) (J n) E (ψ n))
  obtain ⟨ℓ, hℓ⟩ := hC _ hJ
  --> ℓ : Fock (ZMod (L * ↑n)) →ₗ[ℝ] ℝ
  --> hℓ : ∀ (p : Fock (ZMod (L * ↑n))), (scale (-1)) p = p → ℓ p = 0 → qform (L * ↑n) (omg (↑n) (L * ↑n)) p ≤ α ^ 2 * ham (↑n) (L * ↑n) (J n) (9 / 20) E p p ∧ ip p p ≤ β ^ 2 * ham (↑n) (L * ↑n) (J n) (9 / 20) E p p
  have g0 : (0 : ℝ) ≤ 9 / 20 := by norm_num
  have q0 (p he h0) := nonneg_of_mul_nonneg_right ((ip_self_nonneg p).trans (hℓ p he h0).2) (pow_pos β0 2)
  --> q0 : ∀ (p : Fock (ZMod (L * ↑n))), (scale (-1)) p = p → ℓ p = 0 → 0 ≤ ham (↑n) (L * ↑n) (J n) (9 / 20) E p p
  have key (Φ : Fock (ZMod (L * n))) (he : scale (-1) Φ = Φ) (h0 : ℓ Φ = 0) :
      0 < ham n _ (J n) (9 / 20) E (Φ + ψ n) (Φ + ψ n) := by
    obtain ⟨x, x0, hx⟩ : ∃ x, 0 ≤ x ∧ x ^ 2 = _ := ⟨_, Real.sqrt_nonneg _, Real.sq_sqrt (q0 Φ he h0)⟩
    --> x : ℝ;  x0 : 0 ≤ x;  hx : x ^ 2 = ham (↑n) (L * ↑n) (J n) (9 / 20) E Φ Φ
    obtain ⟨h1, h2⟩ := hℓ Φ he h0
    --> h1 : qform (L * ↑n) (omg (↑n) (L * ↑n)) Φ ≤ α ^ 2 * ham (↑n) (L * ↑n) (J n) (9 / 20) E Φ Φ
    --> h2 : ip Φ Φ ≤ β ^ 2 * ham (↑n) (L * ↑n) (J n) (9 / 20) E Φ Φ
    rw [← hx, ← mul_pow] at h1 h2
    --> h1 : qform (L * ↑n) (omg (↑n) (L * ↑n)) Φ ≤ (α * x) ^ 2;  h2 : ip Φ Φ ≤ (β * x) ^ 2
    rw [ham_add hJ g0, ham_comm, ham_comm (ψ n), ham_add hJ g0, ham_add hJ g0, ham_comm (ψ n) Φ, ← hx]
    --> ⊢ 0 < x ^ 2 + ham (↑n) (L * ↑n) (J n) (9 / 20) E Φ (ψ n) + (ham (↑n) (L * ↑n) (J n) (9 / 20) E Φ (ψ n) + ham (↑n) (L * ↑n) (J n) (9 / 20) E (ψ n) (ψ n))
    have e := (abs_le_of_sq_le_sq' (((b hJ).2 Φ).trans (by grw [h1, h2]; apply le_of_eq; field)) (mul_nonneg θ0.le x0)).1
    --> e : -(θ * x) ≤ ham (↑n) (L * ↑n) (J n) (9 / 20) E Φ (ψ n) - ip Φ (resid (↑n) (L * ↑n) (J n) E (ψ n))
    specialize H Φ
    --> H : |ip Φ (resid (↑n) (L * ↑n) (J n) E (ψ n))| ≤ f * √(qform (L * ↑n) (omg (↑n) (L * ↑n)) Φ) + u * nrm Φ
    grw [(Real.sqrt_le_left (mul_nonneg α0.le x0)).2 h1, (nrm_le_iff (mul_nonneg β0.le x0)).2 h2] at H
    --> H : |ip Φ (resid (↑n) (L * ↑n) (J n) E (ψ n))| ≤ f * (α * x) + u * (β * x)
    linarith only [e, T, hθ, hδ, (abs_le.1 H).1, (abs_le_of_sq_le_sq' (a hJ).1 (by positivity)).1,
      sq_nonneg (α * f + β * u + θ - x)]
  --> key : ∀ (Φ : Fock (ZMod (L * ↑n))), (scale (-1)) Φ = Φ → ℓ Φ = 0 → 0 < ham (↑n) (L * ↑n) (J n) (9 / 20) E (Φ + ψ n) (Φ + ψ n)
  refine groundGE_of_even hJ g0 fun p he => (em (ℓ p = 0)).elim (q0 p he) fun h0 => ?_
  --> p : Fock (ZMod (L * ↑n));  he : (scale (-1)) p = p;  h0 : ¬ℓ p = 0
  --> ⊢ 0 ≤ ham (↑n) (L * ↑n) (J n) (9 / 20) E p p
  have := key ((ℓ (ψ n) / ℓ p) • p - ψ n) (by rw [map_sub, map_smul, he, hψ.even])
    (by rw [ℓ.map_sub, ℓ.map_smul, smul_eq_mul, div_mul_cancel₀ _ h0, sub_self])
  --> this : 0 < ham (↑n) (L * ↑n) (J n) (9 / 20) E ((ℓ (ψ n) / ℓ p) • p - ψ n + ψ n) ((ℓ (ψ n) / ℓ p) • p - ψ n + ψ n)
  rw [sub_add_cancel, ham_smul, ham_comm, ham_smul, ← mul_assoc] at this
  --> this : 0 < ℓ (ψ n) / ℓ p * (ℓ (ψ n) / ℓ p) * ham (↑n) (L * ↑n) (J n) (9 / 20) E p p
  exact (pos_of_mul_pos_right this (mul_self_nonneg _)).le

end
end Phi.Te
end

section -- Phi.Tr.Kernel
/-! # Traces of powers of a positive definite kernel (owner: helper4) -/

namespace Phi.Tr
noncomputable section
open MeasureTheory Finset

variable {X : Type} [MeasureSpace X] {K : X → X → ℝ} {w f g : X → ℝ}

/-- The integral operator with kernel `K`. -/
def kop (K : X → X → ℝ) (f : X → ℝ) (x : X) : ℝ := ∫ y, K x y * f y

def mom (K : X → X → ℝ) (j : ℕ) (f g : X → ℝ) : ℝ := ∫ x, f x * (kop K)^[j] g x

/-- The trace of the `M`-th power. -/
def trPow (K : X → X → ℝ) (M : ℕ) : ℝ := ∫ x, (kop K)^[M - 1] (K x) x

/-- The top eigenvalue is at most `exp b`. -/
def FormLE (K : X → X → ℝ) (b : ℝ) : Prop :=
  ∀ f : X → ℝ, MemLp f 2 volume → ∫ x, ∫ y, f x * K x y * f y ≤ Real.exp b * ∫ x, f x ^ 2

structure Nice (K : X → X → ℝ) (w : X → ℝ) : Prop where
  meas : Measurable fun p : X × X => K p.1 p.2
  pos : ∀ x y, 0 < K x y
  le : ∀ x y, K x y ≤ w x * w y
  mem : MemLp w 2
  root : ∃ S : X → X → ℝ, (Measurable fun p : X × X => S p.1 p.2) ∧ (∀ x u, 0 ≤ S x u) ∧
    ∀ x y, K x y = ∫ u, S x u * S y u

theorem int_mul (hf : MemLp f 2) (hg : MemLp g 2) : Integrable fun x => f x * g x := hf.integrable_mul hg

theorem integral_expand {f' g' : X → ℝ} (hf : MemLp f 2) (hg : MemLp g 2) (hf' : MemLp f' 2) (hg' : MemLp g' 2)
    (t : ℝ) : ∫ x, (t * f x - g x) * (t * f' x - g' x)
      = (t ^ 2 * (∫ x, f x * f' x) + ∫ x, g x * g' x) - t * ((∫ x, f x * g' x) + ∫ x, f' x * g x) := by
  have h1 := (int_mul hf hf').const_mul (t ^ 2)
  --> h1 : Integrable (fun x => t ^ 2 * (f x * f' x)) volume
  have h2 := int_mul hg hg'
  --> h2 : Integrable (fun x => g x * g' x) volume
  have h3 := int_mul hf hg'
  --> h3 : Integrable (fun x => f x * g' x) volume
  have h4 := int_mul hf' hg
  --> h4 : Integrable (fun x => f' x * g x) volume
  rw [← integral_add h3 h4, ← integral_const_mul, ← integral_const_mul, ← integral_add h1 h2,
    ← integral_sub (by exact h1.add h2) (by exact (h3.add h4).const_mul t)]
  --> ⊢ … = ∫ (a : X), t ^ 2 * (f a * f' a) + g a * g' a - t * (f a * g' a + f' a * g a)
  congr 1; ext x; /-> x : X  ⊢ (t * f x - g x) * (t * f' x - g' x) = t ^ 2 * (f x * f' x) + g x * g' x - t * (f x * g' x + f' x * g x) -/ ring

theorem formLE_iff {b : ℝ} : FormLE K b ↔ ∀ f, MemLp f 2 → mom K 1 f f ≤ Real.exp b * mom K 0 f f := by
  simp only [FormLE, mom, Function.iterate_one, Function.iterate_zero_apply, kop, mul_assoc, integral_const_mul, sq]

theorem FormLE.of_tendsto {b : ℝ} {c : ℕ → ℝ} (hc : Filter.Tendsto c .atTop (nhds b))
    (h : ∀ᶠ M in .atTop, FormLE K (c M)) : FormLE K b :=
  fun f hf => ge_of_tendsto (hc.rexp.mul_const _) (h.mono fun _ h => h f hf)

theorem Nice.symm (h : Nice K w) (x y : X) : K x y = K y x := by
  obtain ⟨S, -, -, hS⟩ := h.root
  --> S : X → X → ℝ;  hS : ∀ (x y : X), K x y = ∫ (u : X), S x u * S y u
  simp only [hS, mul_comm]

theorem Nice.norm_le (h : Nice K w) (x y : X) : ‖K x y‖ ≤ ‖w x‖ * ‖w y‖ := by
  rw [Real.norm_of_nonneg (h.pos x y).le, ← norm_mul]; /-> ⊢ K x y ≤ ‖w x * w y‖ -/ exact (h.le x y).trans (le_abs_self _)

theorem Nice.memK (h : Nice K w) (x : X) : MemLp (K x) 2 :=
  h.mem.of_le_mul (h.meas.comp measurable_prodMk_left).aestronglyMeasurable (.of_forall (h.norm_le x))

variable [SigmaFinite (volume : Measure X)]

theorem Nice.int_prod (h : Nice K w) (hf : MemLp f 2) (hg : MemLp g 2) :
    Integrable (fun p : X × X => f p.1 * (K p.1 p.2 * g p.2)) (volume.prod volume) := by
  refine ((int_mul hf h.mem).mul_prod (int_mul hg h.mem)).mono
    (hf.1.comp_fst.mul (h.meas.aestronglyMeasurable.mul hg.1.comp_snd)) (.of_forall fun p => ?_)
  --> p : X × X  ⊢ ‖f p.1 * (K p.1 p.2 * g p.2)‖ ≤ ‖f p.1 * w p.1 * (g p.2 * w p.2)‖
  simp only [norm_mul]; grw [h.norm_le]; apply le_of_eq; /-> ⊢ ‖f p.1‖ * (‖w p.1‖ * ‖w p.2‖ * ‖g p.2‖) = ‖f p.1‖ * ‖w p.1‖ * (‖g p.2‖ * ‖w p.2‖) -/ ring

theorem Nice.mem_op (h : Nice K w) (hf : MemLp f 2) : MemLp (kop K f) 2 := by
  refine h.mem.of_le_mul (c := ∫ y, ‖w y * f y‖)
    (h.meas.aestronglyMeasurable.mul hf.1.comp_snd).integral_prod_right' (.of_forall fun x => ?_)
  --> x : X  ⊢ ‖kop K f x‖ ≤ (∫ (y : X), ‖w y * f y‖) * ‖w x‖
  rw [← integral_mul_const]
  --> ⊢ ‖kop K f x‖ ≤ ∫ (a : X), ‖w a * f a‖ * ‖w x‖
  refine norm_integral_le_of_norm_le ((int_mul h.mem hf).norm.mul_const _) (.of_forall fun y => ?_)
  --> y : X  ⊢ ‖K x y * f y‖ ≤ ‖w y * f y‖ * ‖w x‖
  simp only [norm_mul]; grw [h.norm_le]; apply le_of_eq; /-> ⊢ ‖w x‖ * ‖w y‖ * ‖f y‖ = ‖w y‖ * ‖f y‖ * ‖w x‖ -/ ring

theorem Nice.mem_iter (h : Nice K w) (hf : MemLp f 2) (j : ℕ) : MemLp ((kop K)^[j] f) 2 :=
  Function.Iterate.rec (fun f : X → ℝ => MemLp f 2 volume) hf (fun _ => h.mem_op) j

theorem Nice.op_symm (h : Nice K w) (hf : MemLp f 2) (hg : MemLp g 2) :
    ∫ x, f x * kop K g x = ∫ x, kop K f x * g x := by
  simp only [kop, ← integral_const_mul, ← integral_mul_const]
  --> ⊢ ∫ (x : X) (a : X), f x * (K x a * g a) = ∫ (x : X) (a : X), K x a * f a * g x
  rw [integral_integral_swap (h.int_prod hf hg)]
  --> ⊢ ∫ (y : X) (x : X), f x * (K x y * g y) = ∫ (x : X) (a : X), K x a * f a * g x
  congr 1; ext x; congr 1; ext y; rw [h.symm]; /-> x y : X  ⊢ f y * (K x y * g x) = K x y * f y * g x -/ ring

theorem Nice.psd (h : Nice K w) (hf : MemLp f 2) : 0 ≤ ∫ x, f x * kop K f x := by
  obtain ⟨S, hm, h0, hS⟩ := h.root
  --> S : X → X → ℝ;  hm : Measurable fun p => S p.1 p.2;  h0 : ∀ (x u : X), 0 ≤ S x u
  --> hS : ∀ (x y : X), K x y = ∫ (u : X), S x u * S y u
  have hi : Integrable (fun q : (X × X) × X => f q.1.1 * (S q.1.1 q.2 * S q.1.2 q.2 * f q.1.2))
      ((volume.prod volume).prod volume) := by
    have m1 : Measurable fun q : (X × X) × X => S q.1.1 q.2 * S q.1.2 q.2 :=
      (hm.comp (measurable_fst.prodMap measurable_id)).mul (hm.comp (measurable_snd.prodMap measurable_id))
    rw [integrable_prod_iff (by exact hf.1.comp_fst.comp_fst.mul (m1.aestronglyMeasurable.mul hf.1.comp_snd.comp_fst))]
    --> ⊢ (∀ᵐ (x : X × X) ∂volume.prod volume, Integrable (fun y => f (x, y).1.1 * (S (x, y).1.1 (x, y).2 * S (x, y).1.2 (x, y).2 * f (x, y).1.2)) volume) ∧ Integrable (fun x => ∫ (y : X), ‖f (x, y).1.1 * (S (x, y).1.1 (x, y).2 * S (x, y).1.2 (x, y).2 * f (x, y).1.2)‖) (volume.prod volume)
    refine ⟨.of_forall fun p => ?_, ?_⟩
    --> p : X × X
    --> ⊢ Integrable (fun y => f (p, y).1.1 * (S (p, y).1.1 (p, y).2 * S (p, y).1.2 (p, y).2 * f (p, y).1.2)) volume
    · exact ((Integrable.of_integral_ne_zero (hS _ _ ▸ h.pos p.1 p.2).ne').mul_const (f p.2)).const_mul (f p.1)
    --> ⊢ Integrable (fun x => ∫ (y : X), ‖f (x, y).1.1 * (S (x, y).1.1 (x, y).2 * S (x, y).1.2 (x, y).2 * f (x, y).1.2)‖) (volume.prod volume)
    · simpa only [norm_mul, integral_const_mul, integral_mul_const, Real.norm_of_nonneg (h0 _ _), ← hS,
        Real.norm_of_nonneg (h.pos _ _).le] using (h.int_prod hf hf).norm
  simp only [kop, ← integral_const_mul]
  --> ⊢ 0 ≤ ∫ (x : X) (a : X), f x * (K x a * f a)
  rw [integral_integral (h.int_prod hf hf)]
  --> ⊢ 0 ≤ ∫ (z : X × X), f z.1 * (K z.1 z.2 * f z.2) ∂volume.prod volume
  simp only [hS, ← integral_const_mul, ← integral_mul_const]
  --> ⊢ 0 ≤ ∫ (z : X × X), ∫ (a : X), f z.1 * (S z.1 a * S z.2 a * f z.2) ∂volume.prod volume
  rw [integral_integral_swap hi]
  --> ⊢ 0 ≤ ∫ (y : X), ∫ (x : X × X), f x.1 * (S x.1 y * S x.2 y * f x.2) ∂volume.prod volume
  refine integral_nonneg fun u => (mul_self_nonneg (∫ x, f x * S x u)).trans_eq ?_
  --> u : X
  --> ⊢ (∫ (x : X), f x * S x u) * ∫ (x : X), f x * S x u = ∫ (x : X × X), f x.1 * (S x.1 u * S x.2 u * f x.2) ∂volume.prod volume
  rw [← integral_prod_mul]; congr 1; ext p; /-> p : X × X  ⊢ f p.1 * S p.1 u * (f p.2 * S p.2 u) = f p.1 * (S p.1 u * S p.2 u * f p.2) -/ ring

theorem Nice.mom_succ (h : Nice K w) (hf : MemLp f 2) (hg : MemLp g 2) (j : ℕ) :
    mom K (j + 1) f g = mom K j (kop K f) g := by
  rw [mom, Function.iterate_succ_apply', h.op_symm hf (h.mem_iter hg j), mom]

theorem Nice.mom_add (h : Nice K w) (hf : MemLp f 2) (hg : MemLp g 2) (j i : ℕ) :
    mom K (j + i) f g = mom K j ((kop K)^[i] f) g := by
  induction i generalizing f with
  --> ⊢ mom K (j + 0) f g = mom K j ((kop K)^[0] f) g
  | zero => rfl
  --> ih : ∀ {f : X → ℝ}, MemLp f 2 volume → mom K (j + i) f g = mom K j ((kop K)^[i] f) g
  --> ⊢ mom K (j + (i + 1)) f g = mom K j ((kop K)^[i + 1] f) g
  | succ i ih => exact (h.mom_succ hf hg _).trans (ih (h.mem_op hf))

theorem Nice.mom_add_two (h : Nice K w) (hf : MemLp f 2) (hg : MemLp g 2) (j : ℕ) :
    mom K (j + 2) f g = mom K j (kop K f) (kop K g) := h.mom_succ hf hg (j + 1)

/-- Every power is positive semidefinite. -/
theorem Nice.quad (h : Nice K w) (hf : MemLp f 2) (hg : MemLp g 2) (j : ℕ) (t : ℝ) :
    2 * t * mom K j f g ≤ t ^ 2 * mom K j f f + mom K j g g := by
  induction j using Nat.twoStepInduction generalizing f g with
  | zero =>
    --> ⊢ 2 * t * mom K 0 f g ≤ t ^ 2 * mom K 0 f f + mom K 0 g g
    have : 0 ≤ ∫ x, (t * f x - g x) * (t * f x - g x) := integral_nonneg fun _ => mul_self_nonneg _
    rw [integral_expand hf hg hf hg] at this
    --> this : 0 ≤ ((t ^ 2 * ∫ (x : X), f x * f x) + ∫ (x : X), g x * g x) - t * ((∫ (x : X), f x * g x) + ∫ (x : X), f x * g x)
    simp only [mom, Function.iterate_zero_apply]; /-> ⊢ 2 * t * ∫ (x : X), f x * g x ≤ (t ^ 2 * ∫ (x : X), f x * f x) + ∫ (x : X), g x * g x -/ linarith
  | one =>
    --> ⊢ 2 * t * mom K 1 f g ≤ t ^ 2 * mom K 1 f f + mom K 1 g g
    have e (x : X) : kop K (fun x => t * f x - g x) x = t * kop K f x - kop K g x := by
      simp only [kop, mul_sub, mul_left_comm _ t]
      --> ⊢ ∫ (y : X), t * (K x y * f y) - K x y * g y = (t * ∫ (y : X), K x y * f y) - ∫ (y : X), K x y * g y
      rw [integral_sub ((int_mul (h.memK x) hf).const_mul t) (int_mul (h.memK x) hg), integral_const_mul]
    have := h.psd (f := fun x => t * f x - g x) ((hf.const_mul t).sub hg)
    --> this : 0 ≤ ∫ (x : X), (t * f x - g x) * kop K (fun x => t * f x - g x) x
    simp only [e, integral_expand hf hg (h.mem_op hf) (h.mem_op hg), ← h.op_symm hf hg] at this
    --> this : 0 ≤ ((t ^ 2 * ∫ (x : X), f x * kop K f x) + ∫ (x : X), g x * kop K g x) - t * ((∫ (x : X), f x * kop K g x) + ∫ (x : X), f x * kop K g x)
    simp only [mom, Function.iterate_one]; /-> ⊢ 2 * t * ∫ (x : X), f x * kop K g x ≤ (t ^ 2 * ∫ (x : X), f x * kop K f x) + ∫ (x : X), g x * kop K g x -/ linarith
  | more j ih _ =>
    --> ih : ∀ {f g : X → ℝ}, MemLp f 2 volume → MemLp g 2 volume → 2 * t * mom K j f g ≤ t ^ 2 * mom K j f f + mom K j g g
    --> a✝ : ∀ {f g : X → ℝ}, MemLp f 2 volume → MemLp g 2 volume → 2 * t * mom K (j + 1) f g ≤ t ^ 2 * mom K (j + 1) f f + mom K (j + 1) g g
    --> ⊢ 2 * t * mom K (j + 2) f g ≤ t ^ 2 * mom K (j + 2) f f + mom K (j + 2) g g
    rw [h.mom_add_two hf hg, h.mom_add_two hf hf, h.mom_add_two hg hg]
    --> ⊢ 2 * t * mom K j (kop K f) (kop K g) ≤ t ^ 2 * mom K j (kop K f) (kop K f) + mom K j (kop K g) (kop K g)
    exact ih (h.mem_op hf) (h.mem_op hg)

theorem Nice.mom_nonneg (h : Nice K w) (hf : MemLp f 2) (j : ℕ) : 0 ≤ mom K j f f := by
  simpa using h.quad hf hf j 0

theorem Nice.mom_sq_le (h : Nice K w) (hf : MemLp f 2) (hg : MemLp g 2) (j : ℕ) :
    mom K j f g * mom K j f g ≤ mom K j f f * mom K j g g := by
  have := discrim_le_zero (a := mom K j f f) (b := -2 * mom K j f g) (c := mom K j g g)
    fun t => by linarith [h.quad hf hg j t]
  --> this : discrim (mom K j f f) (-2 * mom K j f g) (mom K j g g) ≤ 0
  rw [discrim] at this; /-> this : (-2 * mom K j f g) ^ 2 - 4 * mom K j f f * mom K j g g ≤ 0 -/ linarith

theorem Nice.mom_convex (h : Nice K w) (hf : MemLp f 2) (j : ℕ) (t : ℝ) :
    2 * t * mom K (j + 1) f f ≤ t ^ 2 * mom K j f f + mom K (j + 2) f f := by
  rw [h.mom_add_two hf hf]; /-> ⊢ 2 * t * mom K (j + 1) f f ≤ t ^ 2 * mom K j f f + mom K j (kop K f) (kop K f) -/ exact h.quad hf (h.mem_op hf) j t

theorem Nice.ratio_gt (h : Nice K w) (hf : MemLp f 2) {t : ℝ} (ht : 0 < t) {j : ℕ}
    (hj : t * mom K j f f < mom K (j + 1) f f) : t * mom K (j + 1) f f < mom K (j + 2) f f := by
  linarith [h.mom_convex hf j t, mul_lt_mul_of_pos_left hj ht]

theorem Nice.ratio_le (h : Nice K w) {b : ℝ} (hb : FormLE K b) (hf : MemLp f 2) (j : ℕ) :
    mom K (j + 1) f f ≤ Real.exp b * mom K j f f := by
  rw [formLE_iff] at hb
  --> hb : ∀ (f : X → ℝ), MemLp f 2 volume → mom K 1 f f ≤ Real.exp b * mom K 0 f f
  induction j using Nat.twoStepInduction generalizing f with
  --> ⊢ mom K (0 + 1) f f ≤ Real.exp b * mom K 0 f f
  | zero => exact hb f hf
  | one =>
    --> ⊢ mom K (1 + 1) f f ≤ Real.exp b * mom K 1 f f
    refine not_lt.1 fun hj => (h.ratio_gt hf (Real.exp_pos b) hj).not_ge ?_
    --> hj : Real.exp b * mom K 1 f f < mom K (1 + 1) f f
    --> ⊢ mom K (1 + 2) f f ≤ Real.exp b * mom K (1 + 1) f f
    rw [h.mom_add_two hf hf 1, h.mom_add_two hf hf 0]; /-> ⊢ mom K 1 (kop K f) (kop K f) ≤ Real.exp b * mom K 0 (kop K f) (kop K f) -/ exact hb _ (h.mem_op hf)
  --> ih : ∀ {f : X → ℝ}, MemLp f 2 volume → mom K (j + 1) f f ≤ Real.exp b * mom K j f f
  --> a✝ : ∀ {f : X → ℝ}, MemLp f 2 volume → mom K (j + 1 + 1) f f ≤ Real.exp b * mom K (j + 1) f f
  --> ⊢ mom K (j + 2 + 1) f f ≤ Real.exp b * mom K (j + 2) f f
  | more j ih _ => rw [h.mom_add_two hf hf (j + 1), h.mom_add_two hf hf j]; /-> ⊢ mom K (j + 1) (kop K f) (kop K f) ≤ Real.exp b * mom K j (kop K f) (kop K f) -/ exact ih (h.mem_op hf)

/-! ## Path integrals -/

theorem integral_cons {m : ℕ} {F : (Fin (m + 1) → X) → ℝ} {G : X → ℝ} (hF : Integrable F)
    (hG : ∀ x, (Integrable fun ψ => F (Fin.cons x ψ)) → ∫ ψ, F (Fin.cons x ψ) = G x) :
    Integrable G ∧ ∫ φ, F φ = ∫ x, G x := by
  have hp := (volume_preserving_piFinSuccAbove (fun _ : Fin (m + 1) => X) 0).symm
  --> hp : MeasurePreserving (⇑(MeasurableEquiv.piFinSuccAbove (fun x => X) 0).symm) volume volume
  have he : ⇑(MeasurableEquiv.piFinSuccAbove (fun _ : Fin (m + 1) => X) 0).symm = fun p => Fin.cons p.1 p.2 :=
    funext fun p => Fin.insertNth_zero' p.1 p.2
  --> he : ⇑(MeasurableEquiv.piFinSuccAbove (fun x => X) 0).symm = fun p => Fin.cons p.1 p.2
  rw [← hp.integrable_comp_emb (MeasurableEquiv.measurableEmbedding _), he] at hF
  --> hF : Integrable (F ∘ fun p => Fin.cons p.1 p.2) volume
  rw [← hp.integral_comp', he]
  --> ⊢ Integrable G volume ∧ ∫ (x : X × (Fin m → X)), F ((fun p => Fin.cons p.1 p.2) x) ∂volume = ∫ (x : X), G x
  have := hF.prod_right_ae.mono hG
  --> this : ∀ᵐ (x : X), ∫ (ψ : Fin m → X), F (Fin.cons x ψ) = G x
  exact ⟨hF.integral_prod_left.congr this, (integral_prod _ hF).trans (integral_congr_ae this)⟩

def path (K : X → X → ℝ) (f : X → ℝ) {m : ℕ} (φ : Fin (m + 1) → X) : ℝ :=
  (∏ t : Fin m, K (φ t.castSucc) (φ t.succ)) * f (φ (Fin.last m))

theorem integral_path (m : ℕ) (c : ℝ) (x : X) (h : Integrable fun ψ : Fin m → X => c * path K f (Fin.cons x ψ)) :
    ∫ ψ : Fin m → X, c * path K f (Fin.cons x ψ) = c * (kop K)^[m] f x := by
  induction m generalizing c x with
  --> ⊢ ∫ (ψ : Fin 0 → X), c * path K f (Fin.cons x ψ) = c * (kop K)^[0] f x
  | zero => simp [path, measureReal_def, volume_pi]
  | succ m ih =>
    --> ih : ∀ (c : ℝ) (x : X), Integrable (fun ψ => c * path K f (Fin.cons x ψ)) volume → ∫ (ψ : Fin m → X), c * path K f (Fin.cons x ψ) = c * (kop K)^[m] f x
    --> ⊢ ∫ (ψ : Fin (m + 1) → X), c * path K f (Fin.cons x ψ) = c * (kop K)^[m + 1] f x
    have e (φ : Fin (m + 1) → X) : c * path K f (Fin.cons x φ) = c * K x (φ 0) * path K f φ := by
      simp only [path, Fin.prod_univ_succ, Fin.castSucc_zero, Fin.cons_zero, Fin.cons_succ, ← Fin.succ_castSucc,
        ← Fin.succ_last, mul_assoc]
    rw [Function.iterate_succ_apply', kop, ← integral_const_mul]
    --> ⊢ ∫ (ψ : Fin (m + 1) → X), c * path K f (Fin.cons x ψ) = ∫ (a : X), c * (K x a * (kop K)^[m] f a)
    refine (integral_cons h fun y => ?_).2
    --> y : X
    --> ⊢ Integrable (fun ψ => c * path K f (Fin.cons x (Fin.cons y ψ))) volume → ∫ (ψ : Fin m → X), c * path K f (Fin.cons x (Fin.cons y ψ)) = c * (K x y * (kop K)^[m] f y)
    simp only [e, Fin.cons_zero, ← mul_assoc]
    --> ⊢ Integrable (fun ψ => c * K x y * path K f (Fin.cons y ψ)) volume → ∫ (ψ : Fin m → X), c * K x y * path K f (Fin.cons y ψ) = c * K x y * (kop K)^[m] f y
    exact ih _ _

theorem Nice.int_cyc (h : Nice K w) (M : ℕ) [NeZero M] :
    Integrable fun φ : ZMod M → X => ∏ t, K (φ t) (φ (t + 1)) := by
  refine (Integrable.fintype_prod fun _ : ZMod M => int_mul h.mem h.mem).mono
    (Finset.measurable_prod _ fun t _ => h.meas.comp
      ((measurable_pi_apply t).prodMk (measurable_pi_apply (t + 1)))).aestronglyMeasurable (.of_forall fun φ => ?_)
  --> φ : ZMod M → X  ⊢ ‖∏ t, K (φ t) (φ (t + 1))‖ ≤ ‖∏ i, w (φ i) * w (φ i)‖
  simp only [norm_prod, norm_mul]
  --> ⊢ ∏ b, ‖K (φ b) (φ (b + 1))‖ ≤ ∏ x, ‖w (φ x)‖ * ‖w (φ x)‖
  refine (prod_le_prod (fun _ _ => norm_nonneg _) fun _ _ => h.norm_le _ _).trans_eq ?_
  --> ⊢ ∏ i, ‖w (φ i)‖ * ‖w (φ (i + 1))‖ = ∏ x, ‖w (φ x)‖ * ‖w (φ x)‖
  rw [prod_mul_distrib, prod_mul_distrib]; congr 1
  --> ⊢ ∏ x, ‖w (φ (x + 1))‖ = ∏ x, ‖w (φ x)‖
  exact Equiv.prod_comp (Equiv.addRight 1) fun t => ‖w (φ t)‖

theorem Nice.cyc_aux (h : Nice K w) (m : ℕ) : Integrable (fun x => (kop K)^[m] (K x) x) ∧
    ∫ φ : Fin (m + 1) → X, ∏ t, K (φ t) (φ (t + 1)) = trPow K (m + 1) := by
  have e (φ : Fin (m + 1) → X) : ∏ t, K (φ t) (φ (t + 1)) = path K (K (φ 0)) φ := by
    simp only [Fin.prod_univ_castSucc, Fin.coeSucc_eq_succ, Fin.last_add_one, path, h.symm (φ 0)]
  refine integral_cons (F := fun φ => ∏ t, K (φ t) (φ (t + 1))) (h.int_cyc (m + 1)) fun x => ?_
  --> x : X
  --> ⊢ Integrable (fun ψ => ∏ t, K (Fin.cons x ψ t) (Fin.cons x ψ (t + 1))) volume → ∫ (ψ : Fin m → X), ∏ t, K (Fin.cons x ψ t) (Fin.cons x ψ (t + 1)) = (kop K)^[m] (K x) x
  simpa only [e, Fin.cons_zero, one_mul] using integral_path (K := K) (f := K x) m 1 x

theorem Nice.cyc_eq (h : Nice K w) (M : ℕ) [NeZero M] :
    ∫ φ : ZMod M → X, ∏ t, K (φ t) (φ (t + 1)) = trPow K M := by
  obtain ⟨m, rfl⟩ := Nat.exists_eq_add_one_of_ne_zero (NeZero.ne M)
  --> m : ℕ  ⊢ ∫ (φ : ZMod (m + 1) → X), ∏ t, K (φ t) (φ (t + 1)) = trPow K (m + 1)
  exact (h.cyc_aux m).2

theorem Nice.int_mom (h : Nice K w) (j : ℕ) : Integrable fun x => mom K j (K x) (K x) := by
  have := (h.cyc_aux (j + 1)).1
  --> this : Integrable (fun x => (kop K)^[j + 1] (K x) x) volume
  simp only [Function.iterate_succ_apply'] at this
  --> this : Integrable (fun x => kop K ((kop K)^[j] (K x)) x) volume
  exact this

omit [SigmaFinite (volume : Measure X)] in
theorem trPow_add_two (j : ℕ) : trPow K (j + 2) = ∫ x, mom K j (K x) (K x) := by
  simp only [trPow, show j + 2 - 1 = j + 1 from rfl, Function.iterate_succ_apply']; /-> ⊢ ∫ (x : X), kop K ((kop K)^[j] (K x)) x = ∫ (x : X), mom K j (K x) (K x) -/ rfl

/-! ## Inequalities for the traces -/

theorem Nice.trPow_succ_le (h : Nice K w) {b : ℝ} (hb : FormLE K b) (j : ℕ) :
    trPow K (j + 3) ≤ Real.exp b * trPow K (j + 2) := by
  rw [trPow_add_two, trPow_add_two, ← integral_const_mul]
  --> ⊢ ∫ (x : X), mom K (j + 1) (K x) (K x) ≤ ∫ (a : X), Real.exp b * mom K j (K a) (K a)
  exact integral_mono (h.int_mom _) ((h.int_mom _).const_mul _) fun x => h.ratio_le hb (h.memK x) j

theorem Nice.trPow_convex (h : Nice K w) (j : ℕ) : trPow K (j + 3) ^ 2 ≤ trPow K (j + 2) * trPow K (j + 4) := by
  have h1 (t : ℝ) : 2 * t * trPow K (j + 3) ≤ t ^ 2 * trPow K (j + 2) + trPow K (j + 4) := by
    have i1 := (h.int_mom j).const_mul (t ^ 2)
    --> i1 : Integrable (fun x => t ^ 2 * mom K j (K x) (K x)) volume
    simp only [trPow_add_two, ← integral_const_mul, ← integral_add i1 (h.int_mom _)]
    --> ⊢ ∫ (a : X), 2 * t * mom K (j + 1) (K a) (K a) ≤ ∫ (a : X), t ^ 2 * mom K j (K a) (K a) + mom K (j + 2) (K a) (K a)
    exact integral_mono ((h.int_mom _).const_mul _) (i1.add (h.int_mom _)) fun x => h.mom_convex (h.memK x) j t
  have := discrim_le_zero (a := trPow K (j + 2)) (b := -2 * trPow K (j + 3)) (c := trPow K (j + 4))
    fun t => by linarith [h1 t]
  --> this : discrim (trPow K (j + 2)) (-2 * trPow K (j + 3)) (trPow K (j + 4)) ≤ 0
  rw [discrim] at this; /-> this : (-2 * trPow K (j + 3)) ^ 2 - 4 * trPow K (j + 2) * trPow K (j + 4) ≤ 0 -/ linarith

theorem Nice.formLE (h : Nice K w) {M : ℕ} (hM : 2 ≤ M) {b : ℝ} (hb : Real.log (trPow K M) ≤ M * b) :
    FormLE K b := by
  replace hb := Real.le_exp_of_log_le hb
  --> hb : trPow K M ≤ Real.exp (↑M * b)
  rw [Real.exp_nat_mul] at hb
  --> hb : trPow K M ≤ Real.exp b ^ M
  obtain ⟨j, rfl⟩ := Nat.exists_eq_add_of_le' hM
  --> j : ℕ;  hM : 2 ≤ j + 2;  hb : trPow K (j + 2) ≤ Real.exp b ^ (j + 2)
  refine formLE_iff.2 fun f hf => not_lt.1 fun h0 => ?_
  --> f : X → ℝ;  hf : MemLp f 2 volume;  h0 : Real.exp b * mom K 0 f f < mom K 1 f f  ⊢ False
  have h1 (i : ℕ) : Real.exp b * mom K i f f < mom K (i + 1) f f := by
    induction i with
    --> ⊢ Real.exp b * mom K 0 f f < mom K (0 + 1) f f
    | zero => exact h0
    --> ih : Real.exp b * mom K i f f < mom K (i + 1) f f
    --> ⊢ Real.exp b * mom K (i + 1) f f < mom K (i + 1 + 1) f f
    | succ i ih => exact h.ratio_gt hf (Real.exp_pos b) ih
  have h2 (i : ℕ) : Real.exp b ^ (i + 1) * mom K j f f < mom K (j + 1 + i) f f := by
    induction i with
    --> ⊢ Real.exp b ^ (0 + 1) * mom K j f f < mom K (j + 1 + 0) f f
    | zero => simpa using h1 j
    --> ih : Real.exp b ^ (i + 1) * mom K j f f < mom K (j + 1 + i) f f
    --> ⊢ Real.exp b ^ (i + 1 + 1) * mom K j f f < mom K (j + 1 + (i + 1)) f f
    | succ i ih => rw [pow_succ', mul_assoc]; /-> ⊢ Real.exp b * (Real.exp b ^ (i + 1) * mom K j f f) < mom K (j + 1 + (i + 1)) f f -/ exact (mul_lt_mul_of_pos_left ih (Real.exp_pos b)).trans (h1 _)
  refine (h2 (j + 1)).not_ge (le_trans ?_ (mul_le_mul_of_nonneg_right hb (h.mom_nonneg hf j)))
  --> ⊢ mom K (j + 1 + (j + 1)) f f ≤ trPow K (j + 2) * mom K j f f
  rw [h.mom_add hf hf, trPow_add_two, ← integral_mul_const, mom, Function.iterate_succ_apply']
  --> ⊢ ∫ (x : X), kop K ((kop K)^[j] f) x * kop K ((kop K)^[j] f) x ≤ ∫ (a : X), mom K j (K a) (K a) * mom K j f f
  exact integral_mono_of_nonneg (.of_forall fun _ => mul_self_nonneg _) ((h.int_mom _).mul_const _)
    (.of_forall fun x => h.mom_sq_le (h.memK x) hf j)

theorem Nice.trPow_pos [NeZero (volume : Measure X)] (h : Nice K w) (M : ℕ) [NeZero M] : 0 < trPow K M := by
  have h0 (φ : ZMod M → X) : 0 < ∏ t, K (φ t) (φ (t + 1)) := prod_pos fun _ _ => h.pos _ _
  rw [← h.cyc_eq, integral_pos_iff_support_of_nonneg (fun φ => (h0 φ).le) (h.int_cyc M),
    Function.support_eq_univ fun φ => (h0 φ).ne', volume_pi, Measure.pi_univ, pos_iff_ne_zero, prod_ne_zero_iff]
  --> ⊢ ∀ a ∈ univ, volume Set.univ ≠ 0
  exact fun _ _ => NeZero.ne _

theorem le_of_steps {P : ℕ → ℝ} {s : ℝ} {a b : ℕ} (hab : a ≤ b) (h : ∀ i, a ≤ i → i < b → P (i + 1) - P i ≤ s) :
    P b ≤ P a + (b - a) * s := by
  induction b, hab using Nat.le_induction with
  --> h : ∀ (i : ℕ), a ≤ i → i < a → P (i + 1) - P i ≤ s  ⊢ P a ≤ P a + (↑a - ↑a) * s
  | base => simp
  --> hb : a ≤ b;  ih : (∀ (i : ℕ), a ≤ i → i < b → P (i + 1) - P i ≤ s) → P b ≤ P a + (↑b - ↑a) * s
  --> h : ∀ (i : ℕ), a ≤ i → i < b + 1 → P (i + 1) - P i ≤ s  ⊢ P (b + 1) ≤ P a + (↑(b + 1) - ↑a) * s
  | succ b hb ih => push_cast; /-> ⊢ P (b + 1) ≤ P a + (↑b + 1 - ↑a) * s -/ linarith [h b hb (by omega), ih fun i h1 h2 => h i h1 (by omega)]

theorem Nice.log_le [NeZero (volume : Measure X)] (h : Nice K w) {b : ℝ} (hb : FormLE K b) {M M' : ℕ}
    (hM : 2 ≤ M) (hM' : M ≤ M') : Real.log (trPow K M') ≤ Real.log (trPow K M) + (M' - M) * b := by
  refine le_of_steps (P := fun M => Real.log (trPow K M)) hM' fun i hi _ => ?_
  --> i : ℕ;  hi : M ≤ i;  x✝ : i < M'  ⊢ Real.log (trPow K (i + 1)) - Real.log (trPow K i) ≤ b
  obtain ⟨j, rfl⟩ := Nat.exists_eq_add_of_le' (hM.trans hi)
  --> j : ℕ;  hi : M ≤ j + 2;  x✝ : j + 2 < M'
  --> ⊢ Real.log (trPow K (j + 2 + 1)) - Real.log (trPow K (j + 2)) ≤ b
  have := Real.log_le_log (h.trPow_pos _) (h.trPow_succ_le hb j)
  --> this : Real.log (trPow K (j + 3)) ≤ Real.log (Real.exp b * trPow K (j + 2))
  rwa [Real.log_mul (Real.exp_ne_zero _) (h.trPow_pos _).ne', Real.log_exp, ← sub_le_iff_le_add] at this

/-- `log Tr K^M` is convex in `M`. -/
theorem Nice.support [NeZero (volume : Measure X)] (h : Nice K w) {M : ℕ} (hM : 2 ≤ M) :
    ∃ s : ℝ, ∀ M' : ℕ, 2 ≤ M' → Real.log (trPow K M) + (M' - M) * s ≤ Real.log (trPow K M') := by
  let P := fun M => Real.log (trPow K M)
  have hd : MonotoneOn (fun M => P (M + 1) - P M) {M | 2 ≤ M} := by
    refine monotoneOn_nat_Ici_of_le_succ fun i hi => ?_
    --> i : ℕ;  hi : i ≥ 2  ⊢ P (i + 1) - P i ≤ P (i + 1 + 1) - P (i + 1)
    obtain ⟨j, rfl⟩ := Nat.exists_eq_add_of_le' hi
    --> j : ℕ;  hi : j + 2 ≥ 2  ⊢ P (j + 2 + 1) - P (j + 2) ≤ P (j + 2 + 1 + 1) - P (j + 2 + 1)
    have := Real.log_le_log (pow_pos (h.trPow_pos _) 2) (h.trPow_convex j)
    --> this : Real.log (trPow K (j + 3) ^ 2) ≤ Real.log (trPow K (j + 2) * trPow K (j + 4))
    rw [Real.log_mul (h.trPow_pos _).ne' (h.trPow_pos _).ne', Real.log_pow, Nat.cast_two] at this
    --> this : 2 * Real.log (trPow K (j + 3)) ≤ Real.log (trPow K (j + 2)) + Real.log (trPow K (j + 4))
    simp only [P]; /-> ⊢ Real.log (trPow K (j + 2 + 1)) - Real.log (trPow K (j + 2)) ≤ Real.log (trPow K (j + 2 + 1 + 1)) - Real.log (trPow K (j + 2 + 1)) -/ linarith
  refine ⟨P (M + 1) - P M, fun M' hM' => ?_⟩
  --> M' : ℕ;  hM' : 2 ≤ M'
  --> ⊢ Real.log (trPow K M) + (↑M' - ↑M) * (P (M + 1) - P M) ≤ Real.log (trPow K M')
  change P M + _ ≤ P M'
  --> ⊢ P M + (↑M' - ↑M) * (P (M + 1) - P M) ≤ P M'
  rcases le_total M' M with h1 | h1
  --> h1 : M' ≤ M
  · linarith [le_of_steps (P := P) h1 fun i a b => hd (hM'.trans a) hM b.le]
  --> h1 : M ≤ M'
  · linarith [le_of_steps (P := fun M => -P M) (s := P M - P (M + 1)) h1 fun i a _ => by
      --> i : ℕ;  a : M ≤ i;  x✝ : i < M'  ⊢ -P (i + 1) - -P i ≤ P M - P (M + 1)
      linarith [hd hM (hM.trans a) a]]

end
end Phi.Tr
end

section -- Phi.Tr.Transfer
/-! # The partition function as a trace (owner: helper4) -/

namespace Phi.Tr
noncomputable section
open MeasureTheory Finset Circ

theorem integral_exp_quad {ι : Type} [Fintype ι] (c t d : ι → ℝ) (hd : ∀ i, 0 < d i) :
    ∫ u : ι → ℝ, Real.exp (∑ i, (c i + t i * u i - d i * u i ^ 2 / 2))
      = Real.exp (∑ i, (c i + t i ^ 2 / d i / 2 + Real.log (2 * Real.pi / d i) / 2)) := by
  simp only [Real.exp_sum]
  --> ⊢ ∫ (u : ι → ℝ), ∏ x, Real.exp (c x + t x * u x - d x * u x ^ 2 / 2) = ∏ x, Real.exp (c x + t x ^ 2 / d x / 2 + Real.log (2 * Real.pi / d x) / 2)
  rw [integral_fintype_prod_volume_eq_prod fun i u => Real.exp (c i + t i * u - d i * u ^ 2 / 2)]
  --> ⊢ ∏ i, ∫ (x : ℝ), Real.exp (c i + t i * x - d i * x ^ 2 / 2) = …
  refine prod_congr rfl fun i _ => ?_
  --> i : ι;  x✝ : i ∈ univ  ⊢ … = Real.exp (c i + t i ^ 2 / d i / 2 + Real.log (2 * Real.pi / d i) / 2)
  have := hd i
  --> this : 0 < d i
  rw [← integral_add_right_eq_self _ (t i / d i), Real.exp_add, Real.exp_half, Real.exp_log (by positivity),
    show 2 * Real.pi / d i = Real.pi / (d i / 2) by field, ← integral_gaussian, ← integral_const_mul]
  --> ⊢ ∫ (x : ℝ), Real.exp (c i + t i * (x + t i / d i) - d i * (x + t i / d i) ^ 2 / 2) ∂volume = ∫ (a : ℝ), Real.exp (c i + t i ^ 2 / d i / 2) * Real.exp (-(d i / 2) * a ^ 2)
  congr 1; ext u; rw [← Real.exp_add]; congr 1; /-> u : ℝ  ⊢ c i + t i * (u + t i / d i) - d i * (u + t i / d i) ^ 2 / 2 = c i + t i ^ 2 / d i / 2 + -(d i / 2) * u ^ 2 -/ field

theorem integrable_of_eq_exp {X : Type} [MeasurableSpace X] {μ : Measure X} {f : X → ℝ} {a : ℝ}
    (h : ∫ x, f x ∂μ = Real.exp a) : Integrable f μ := .of_integral_ne_zero (h ▸ Real.exp_ne_zero a)

theorem uncurry_preserving (ι κ : Type) [Fintype ι] [Fintype κ] :
    MeasurePreserving (MeasurableEquiv.curry ι κ ℝ).symm := …  -- left out, as it's much like another proof

variable {n N M M' : ℕ} [NeZero N] [NeZero M] [NeZero M'] {g C d : ℝ}

/-- Minus the action. -/
def act (n N M : ℕ) [NeZero N] [NeZero M] (g C : ℝ) (φ : ZMod N × ZMod M → ℝ) : ℝ :=
  -g * ((∑ x, wick4 C (φ x)) / (n : ℝ) ^ 2) + -(1 / 2) * ∑ x : ZMod N × ZMod M,
    ((φ (x + (1, 0)) - φ x) ^ 2 + (φ (x + (0, 1)) - φ x) ^ 2 + φ x ^ 2 / (n : ℝ) ^ 2)

/-- The logarithm of the unnormalised partition function, per unit area. -/
def dens (n N M : ℕ) [NeZero N] [NeZero M] (g C : ℝ) : ℝ := Real.log (partZ n N M g C) / (N * M / (n : ℝ) ^ 2)

theorem partZ_eq : partZ n N M g C = ∫ φ, Real.exp (act n N M g C φ) := by
  simp only [partZ, act, freeWeight, Real.exp_add]

theorem act_eq (g C : ℝ) (φ : ZMod N × ZMod M → ℝ) :
    act n N M g C φ = act n N M 0 0 φ - (∑ x, g * wick4 C (φ x)) / (n : ℝ) ^ 2 := by
  simp only [act, ← Finset.mul_sum]; /-> ⊢ -g * ((∑ x, wick4 C (φ x)) / ↑n ^ 2) + -(1 / 2) * ∑ x, ((φ (x + (1, 0)) - φ x) ^ 2 + (φ (x + (0, 1)) - φ x) ^ 2 + φ x ^ 2 / ↑n ^ 2) = -0 * ((∑ x, wick4 0 (φ x)) / ↑n ^ 2) + -(1 / 2) * ∑ x, ((φ (x + (1, 0)) - φ x) ^ 2 + (φ (x + (0, 1)) - φ x) ^ 2 + φ x ^ 2 / ↑n ^ 2) - (g * ∑ x, wick4 C (φ x)) / ↑n ^ 2 -/ ring

theorem partZ_comm : partZ n N M g C = partZ n M N g C := by
  rw [partZ_eq, partZ_eq, ← (volume_preserving_arrowCongr' (Equiv.prodComm (ZMod M) (ZMod N)) (.refl ℝ)
    (.id _)).integral_comp']
  --> ⊢ ∫ (x : ZMod M × ZMod N → ℝ), Real.exp (act n N M g C ((MeasurableEquiv.arrowCongr' (Equiv.prodComm (ZMod M) (ZMod N)) (MeasurableEquiv.refl ℝ)) x)) ∂volume = ∫ (φ : ZMod M × ZMod N → ℝ), Real.exp (act n M N g C φ)
  congr 1; ext φ
  --> φ : ZMod M × ZMod N → ℝ  ⊢ Real.exp (act n N M g C (… φ)) = Real.exp (act n M N g C φ)
  simp only [act, ← Equiv.sum_comp (Equiv.prodComm (ZMod M) (ZMod N))]
  congr 4; ext x; congr 1; /-> x : ZMod M × ZMod N  ⊢ (long) -/ exact add_comm _ _

theorem dens_comm : dens n N M g C = dens n M N g C := by rw [dens, dens, partZ_comm, mul_comm]

theorem prod_transfer (Φ : ZMod M → ZMod N → ℝ) :
    Real.exp (act n M N g C ((MeasurableEquiv.curry _ _ ℝ).symm Φ)) = ∏ t, transfer n N g C (Φ t) (Φ (t + 1)) := by
  have h := Equiv.sum_comp (Equiv.addRight 1) fun t => sliceAction n N g C (Φ t)
  --> h : ∑ i, sliceAction n N g C (Φ ((Equiv.addRight 1) i)) = ∑ i, sliceAction n N g C (Φ i)
  have h2 (t x) : (Φ t x - Φ (t + 1) x) ^ 2 = (Φ (t + 1) x - Φ t x) ^ 2 := by ring
  simp only [Equiv.coe_addRight] at h
  --> h : ∑ i, sliceAction n N g C (Φ (i + 1)) = ∑ i, sliceAction n N g C (Φ i)
  simp only [transfer, ← Real.exp_sum, ← sum_div, sum_neg_distrib, sum_add_distrib, h, h2]
  --> ⊢ … = Real.exp (-(∑ x, sliceAction n N g C (Φ x) + ∑ x, ∑ x_1, (Φ (x + 1) x_1 - Φ x x_1) ^ 2 + ∑ x, sliceAction n N g C (Φ x)) / 2)
  simp only [act, sliceAction, MeasurableEquiv.coe_curry_symm, Fintype.sum_prod_type, Prod.mk_add_mk, add_zero,
    Function.uncurry_apply_pair, sum_add_distrib, ← sum_div, ← Finset.mul_sum]
  congr 1; ring

variable [NeZero n]

theorem nice_transfer (n N : ℕ) [NeZero n] [NeZero N] (hg : 0 ≤ g) (C : ℝ) :
    Nice (transfer n N g C) fun φ => Real.exp (-sliceAction n N g C φ / 2) := by
  have hc : Measurable (sliceAction n N g C) := by unfold sliceAction wick4; /-> ⊢ Measurable fun φ => 1 / 2 * ∑ x, ((φ (x + 1) - φ x) ^ 2 + φ x ^ 2 / ↑n ^ 2) + g * ((∑ x, (φ x ^ 4 - 6 * C * φ x ^ 2 + 3 * C ^ 2)) / ↑n ^ 2) -/ fun_prop
  have hn := cast_pos n
  --> hn : 0 < ↑n
  refine ⟨by unfold transfer; fun_prop, fun _ _ => Real.exp_pos _, fun φ ψ => ?_, ?_,
    fun φ u => Real.exp (-sliceAction n N g C φ / 2)
      * Real.exp (∑ x, (-Real.log (2 * Real.pi / 4) / 4 - (φ x - u x) ^ 2)),
    by fun_prop, fun _ _ => by positivity, fun φ ψ => ?_⟩
  --> φ ψ : ZMod N → ℝ
  --> ⊢ transfer n N g C φ ψ ≤ Real.exp (-sliceAction n N g C φ / 2) * Real.exp (-sliceAction n N g C ψ / 2)
  · rw [← Real.exp_add, transfer, Real.exp_le_exp]
    --> ⊢ -(sliceAction n N g C φ + ∑ x, (φ x - ψ x) ^ 2 + sliceAction n N g C ψ) / 2 ≤ -sliceAction n N g C φ / 2 + -sliceAction n N g C ψ / 2
    linarith [show 0 ≤ ∑ x, (φ x - ψ x) ^ 2 by positivity]
  --> ⊢ MemLp (fun φ => Real.exp (-sliceAction n N g C φ / 2)) 2 volume
  · rw [memLp_two_iff_integrable_sq (by fun_prop)]
    --> ⊢ Integrable (fun x => Real.exp (-sliceAction n N g C x / 2) ^ 2) volume
    refine (integrable_of_eq_exp (integral_exp_quad (fun _ => g * (6 * C ^ 2) / (n : ℝ) ^ 2) (fun _ => 0)
      (fun _ => 1 / (n : ℝ) ^ 2) fun _ => by positivity)).mono' (by fun_prop) (.of_forall fun φ => ?_)
    --> φ : ZMod N → ℝ
    --> ⊢ ‖Real.exp (-sliceAction n N g C φ / 2) ^ 2‖ ≤ Real.exp (∑ i, (g * (6 * C ^ 2) / ↑n ^ 2 + 0 * φ i - 1 / ↑n ^ 2 * φ i ^ 2 / 2))
    rw [Real.norm_of_nonneg (sq_nonneg _), sq, ← Real.exp_add, add_halves, Real.exp_le_exp]
    --> ⊢ -sliceAction n N g C φ ≤ ∑ i, (g * (6 * C ^ 2) / ↑n ^ 2 + 0 * φ i - 1 / ↑n ^ 2 * φ i ^ 2 / 2)
    simp only [sliceAction, Finset.mul_sum, sum_div, ← sum_add_distrib, ← sum_neg_distrib, wick4]
    --> ⊢ ∑ x, -(1 / 2 * ((φ (x + 1) - φ x) ^ 2 + φ x ^ 2 / ↑n ^ 2) + g * ((φ x ^ 4 - 6 * C * φ x ^ 2 + 3 * C ^ 2) / ↑n ^ 2)) ≤ …
    refine sum_le_sum fun x _ => ?_
    --> x : ZMod N;  x✝ : x ∈ univ  ⊢ … ≤ g * (6 * C ^ 2) / ↑n ^ 2 + 0 * φ x - 1 / ↑n ^ 2 * φ x ^ 2 / 2
    have : 0 ≤ (φ (x + 1) - φ x) ^ 2 / 2 + g * (φ x ^ 2 - 3 * C) ^ 2 / (n : ℝ) ^ 2 := by positivity
    linear_combination this
  --> φ ψ : ZMod N → ℝ
  --> ⊢ transfer n N g C φ ψ = ∫ (u : ZMod N → ℝ), (fun φ u => … * Real.exp (∑ x, (-Real.log (2 * Real.pi / 4) / 4 - (φ x - u x) ^ 2))) φ u * (fun φ u => Real.exp (-sliceAction n N g C φ / 2) * Real.exp (∑ x, (-Real.log (2 * Real.pi / 4) / 4 - (φ x - u x) ^ 2))) ψ u
  · have := integral_exp_quad (fun x => -Real.log (2 * Real.pi / 4) / 2 - φ x ^ 2 - ψ x ^ 2)
      (fun x => 2 * (φ x + ψ x)) (fun _ => 4) fun _ => four_pos
    --> this : ∫ (u : ZMod N → ℝ), Real.exp (∑ i, (-Real.log (2 * Real.pi / 4) / 2 - φ i ^ 2 - ψ i ^ 2 + 2 * (φ i + ψ i) * u i - 4 * u i ^ 2 / 2)) = Real.exp (∑ i, (-Real.log (2 * Real.pi / 4) / 2 - φ i ^ 2 - ψ i ^ 2 + (2 * (φ i + ψ i)) ^ 2 / 4 / 2 + Real.log (2 * Real.pi / 4) / 2))
    convert congrArg (Real.exp (-(sliceAction n N g C φ + sliceAction n N g C ψ) / 2) * ·) this.symm using 1
    --> ⊢ transfer n N g C φ ψ = Real.exp (-(sliceAction n N g C φ + sliceAction n N g C ψ) / 2) * Real.exp (∑ i, (-Real.log (2 * Real.pi / 4) / 2 - φ i ^ 2 - ψ i ^ 2 + (2 * (φ i + ψ i)) ^ 2 / 4 / 2 + Real.log (2 * Real.pi / 4) / 2))
    · rw [sum_congr (g := fun x => -(φ x - ψ x) ^ 2 / 2) rfl fun _ _ => by ring, ← Real.exp_add, transfer,
        ← sum_div, sum_neg_distrib]
      --> ⊢ Real.exp (-(sliceAction n N g C φ + ∑ x, (φ x - ψ x) ^ 2 + sliceAction n N g C ψ) / 2) = Real.exp (… / 2 + (-∑ x, (φ x - ψ x) ^ 2) / 2)
      congr 1; /-> ⊢ … / 2 = … + (-∑ x, (φ x - ψ x) ^ 2) / 2 -/ ring
    --> ⊢ … = Real.exp (-(sliceAction n N g C φ + sliceAction n N g C ψ) / 2) * ∫ (u : ZMod N → ℝ), Real.exp (∑ i, (-Real.log (2 * Real.pi / 4) / 2 - φ i ^ 2 - ψ i ^ 2 + 2 * (φ i + ψ i) * u i - 4 * u i ^ 2 / 2))
    · rw [← integral_const_mul]; congr 1; ext u
      --> u : ZMod N → ℝ  ⊢ (long)
      rw [mul_mul_mul_comm, ← Real.exp_add, ← Real.exp_add, ← sum_add_distrib]
      --> ⊢ Real.exp (-sliceAction n N g C φ / 2 + -sliceAction n N g C ψ / 2) * Real.exp (∑ x, (-Real.log (2 * Real.pi / 4) / 4 - (φ x - u x) ^ 2 + (-Real.log (2 * Real.pi / 4) / 4 - (ψ x - u x) ^ 2))) = … * …
      congr 2
      --> ⊢ -sliceAction n N g C φ / 2 + -sliceAction n N g C ψ / 2 = -(sliceAction n N g C φ + sliceAction n N g C ψ) / 2
      · ring
      --> ⊢ ∑ x, … = ∑ i, …
      · exact sum_congr rfl fun _ _ => by ring

theorem partZ_eq_trPow (hg : 0 ≤ g) : partZ n N M g C = trPow (transfer n N g C) M := by
  rw [partZ_comm, partZ_eq, ← (uncurry_preserving _ _).integral_comp', ← (nice_transfer n N hg C).cyc_eq]
  --> ⊢ ∫ (x : ZMod M → ZMod N → ℝ), Real.exp (act n M N g C ((MeasurableEquiv.curry (ZMod M) (ZMod N) ℝ).symm x)) ∂volume = ∫ (φ : ZMod M → ZMod N → ℝ), ∏ t, transfer n N g C (φ t) (φ (t + 1))
  simp only [prod_transfer]

theorem partZ_pos (hg : 0 ≤ g) : 0 < partZ n N M g C :=
  ((nice_transfer n N hg C).trPow_pos M).trans_eq (partZ_eq_trPow hg).symm

theorem integrable_act (hg : 0 ≤ g) (C : ℝ) : Integrable fun φ => Real.exp (act n N M g C φ) :=
  .of_integral_ne_zero ((partZ_pos hg).trans_eq partZ_eq).ne'

theorem area_pos (n N M : ℕ) [NeZero n] [NeZero N] [NeZero M] : 0 < N * M / (n : ℝ) ^ 2 :=
  div_pos (mul_pos (cast_pos N) (cast_pos M)) (pow_pos (cast_pos n) 2)

theorem log_partZ : Real.log (partZ n N M g C) = dens n N M g C * (N * M / (n : ℝ) ^ 2) :=
  (div_mul_cancel₀ _ (area_pos n N M).ne').symm

theorem log_trPow (hg : 0 ≤ g) : Real.log (trPow (transfer n N g C) M) = M * (dens n N M g C * (N / (n : ℝ) ^ 2)) := by
  rw [← partZ_eq_trPow hg, log_partZ]; /-> ⊢ dens n N M g C * (↑N * ↑M / ↑n ^ 2) = ↑M * (dens n N M g C * (↑N / ↑n ^ 2)) -/ ring

theorem formLE_of_dens_le (hg : 0 ≤ g) (hM : 2 ≤ M) (h : dens n N M g C ≤ d) :
    FormLE (transfer n N g C) (d * (N / (n : ℝ) ^ 2)) :=
  (nice_transfer n N hg C).formLE hM (by grw [log_trPow hg, h])

theorem dens_le_of_formLE (hg : 0 ≤ g) (hM : 2 ≤ M) (hM' : M ≤ M') (h : FormLE (transfer n N g C) (d * (N / (n : ℝ) ^ 2))) :
    M' * (dens n N M' g C - d) ≤ M * (dens n N M g C - d) := by
  have := (nice_transfer n N hg C).log_le h hM hM'
  --> this : Real.log (trPow (transfer n N g C) M') ≤ Real.log (trPow (transfer n N g C) M) + (↑M' - ↑M) * (d * (↑N / ↑n ^ 2))
  rw [log_trPow hg, log_trPow hg] at this
  --> this : ↑M' * (dens n N M' g C * (↑N / ↑n ^ 2)) ≤ ↑M * (dens n N M g C * (↑N / ↑n ^ 2)) + (↑M' - ↑M) * (d * (↑N / ↑n ^ 2))
  exact le_of_mul_le_mul_right (by linear_combination this) (div_pos (cast_pos N) (pow_pos (cast_pos n) 2))

theorem dens_anti (hg : 0 ≤ g) (hM : 2 ≤ M) (hM' : M ≤ M') : dens n N M' g C ≤ dens n N M g C := by
  have := dens_le_of_formLE hg hM hM' (formLE_of_dens_le hg hM (le_refl (dens n N M g C)))
  --> this : ↑M' * (dens n N M' g C - dens n N M g C) ≤ ↑M * (dens n N M g C - dens n N M g C)
  exact le_of_mul_le_mul_right (by linear_combination this) (cast_pos M')

theorem dens_convex {M₁ : ℕ} [NeZero M₁] (hg : 0 ≤ g) (h1 : 2 ≤ M₁) (h2 : M₁ < M) (h3 : M ≤ M')
    (h : M₁ * (dens n N M₁ g C - d) ≤ M * (dens n N M g C - d)) : d ≤ dens n N M' g C := by
  have ha : dens n N M g C ≤ _ := dens_anti hg h1 h2.le
  --> ha : dens n N M g C ≤ dens n N M₁ g C
  have hd : d ≤ dens n N M g C :=
    le_of_mul_le_mul_right (by linear_combination h + (M₁ : ℝ) * ha) (sub_pos.2 (Nat.cast_lt.2 h2))
  obtain ⟨s, hs⟩ := (nice_transfer n N hg C).support (M := M) (by omega)
  --> s : ℝ
  --> hs : ∀ (M' : ℕ), 2 ≤ M' → Real.log (trPow (transfer n N g C) M) + (↑M' - ↑M) * s ≤ Real.log (trPow (transfer n N g C) M')
  have a := hs M₁ h1
  --> a : Real.log (trPow (transfer n N g C) M) + (↑M₁ - ↑M) * s ≤ Real.log (trPow (transfer n N g C) M₁)
  have b := hs M' (by omega)
  --> b : Real.log (trPow (transfer n N g C) M) + (↑M' - ↑M) * s ≤ Real.log (trPow (transfer n N g C) M')
  rw [log_trPow hg, log_trPow hg] at a b
  --> a : ↑M * (dens n N M g C * (↑N / ↑n ^ 2)) + (↑M₁ - ↑M) * s ≤ ↑M₁ * (dens n N M₁ g C * (↑N / ↑n ^ 2))
  --> b : ↑M * (dens n N M g C * (↑N / ↑n ^ 2)) + (↑M' - ↑M) * s ≤ ↑M' * (dens n N M' g C * (↑N / ↑n ^ 2))
  have hc := div_pos (cast_pos N) (pow_pos (cast_pos n) 2)
  --> hc : 0 < ↑N / ↑n ^ 2
  generalize N / (n : ℝ) ^ 2 = c at *
  --> c : ℝ;  a : ↑M * (dens n N M g C * c) + (↑M₁ - ↑M) * s ≤ ↑M₁ * (dens n N M₁ g C * c)
  --> b : ↑M * (dens n N M g C * c) + (↑M' - ↑M) * s ≤ ↑M' * (dens n N M' g C * c);  hc : 0 < c
  have h4 : d * c ≤ s := le_of_mul_le_mul_right (by linear_combination a + c * h) (sub_pos.2 (Nat.cast_lt.2 h2))
  have h5 := mul_le_mul_of_nonneg_left h4 (sub_nonneg.2 (Nat.cast_le.2 h3))
  --> h5 : (↑M' - ↑M) * (d * c) ≤ (↑M' - ↑M) * s
  exact le_of_mul_le_mul_right (by linear_combination b + h5 + M * c * hd) (mul_pos (cast_pos M') hc)

/-- Hölder's inequality. -/
theorem dens_holder {g₁ g₂ C₁ C₂ θ r : ℝ} (hg : 0 ≤ g) (hg₁ : 0 ≤ g₁) (hg₂ : 0 ≤ g₂) (h0 : 0 ≤ θ) (h1 : θ ≤ 1)
    (h : ∀ x, (1 - θ) * (g₁ * wick4 C₁ x) + θ * (g₂ * wick4 C₂ x) - r ≤ g * wick4 C x) :
    dens n N M g C ≤ (1 - θ) * dens n N M g₁ C₁ + θ * dens n N M g₂ C₂ + r := by
  suffices partZ n N M g C ≤ Real.exp ((1 - θ) * Real.log (partZ n N M g₁ C₁) + θ * Real.log (partZ n N M g₂ C₂)
      + r * (N * M / (n : ℝ) ^ 2)) by
    --> this : partZ n N M g C ≤ Real.exp ((1 - θ) * Real.log (partZ n N M g₁ C₁) + θ * Real.log (partZ n N M g₂ C₂) + r * (↑N * ↑M / ↑n ^ 2))
    simp only [← Real.log_le_iff_le_exp (partZ_pos hg), log_partZ] at this
    --> this : dens n N M g C * (↑N * ↑M / ↑n ^ 2) ≤ (1 - θ) * (dens n N M g₁ C₁ * (↑N * ↑M / ↑n ^ 2)) + θ * (dens n N M g₂ C₂ * (↑N * ↑M / ↑n ^ 2)) + r * (↑N * ↑M / ↑n ^ 2)
    exact le_of_mul_le_mul_right (by linear_combination this) (area_pos n N M)
  generalize hA : (1 - θ) * Real.log _ + _ + _ = A
  --> A : ℝ
  --> hA : (1 - θ) * Real.log (partZ n N M g₁ C₁) + θ * Real.log (partZ n N M g₂ C₂) + r * (↑N * ↑M / ↑n ^ 2) = A
  --> ⊢ partZ n N M g C ≤ Real.exp A
  have p₁ : 0 < partZ n N M g₁ C₁ := partZ_pos hg₁
  have p₂ : 0 < partZ n N M g₂ C₂ := partZ_pos hg₂
  have i₁ := ((integrable_act (n := n) (N := N) (M := M) hg₁ C₁).div_const (partZ n N M g₁ C₁)).const_mul (1 - θ)
  --> i₁ : Integrable (fun x => (1 - θ) * (Real.exp (act n N M g₁ C₁ x) / partZ n N M g₁ C₁)) volume
  have i₂ := ((integrable_act (n := n) (N := N) (M := M) hg₂ C₂).div_const (partZ n N M g₂ C₂)).const_mul θ
  --> i₂ : Integrable (fun x => θ * (Real.exp (act n N M g₂ C₂ x) / partZ n N M g₂ C₂)) volume
  rw [partZ_eq]
  --> ⊢ ∫ (φ : ZMod N × ZMod M → ℝ), Real.exp (act n N M g C φ) ≤ Real.exp A
  refine (integral_mono (integrable_act hg C) ((i₁.add i₂).mul_const (Real.exp A)) fun φ => ?_).trans_eq ?_
  --> φ : ZMod N × ZMod M → ℝ
  --> ⊢ Real.exp (act n N M g C φ) ≤ ((fun x => (1 - θ) * (Real.exp (act n N M g₁ C₁ x) / partZ n N M g₁ C₁)) + fun x => θ * (Real.exp (act n N M g₂ C₂ x) / partZ n N M g₂ C₂)) φ * Real.exp A
  · have := convexOn_exp.2 (Set.mem_univ (act n N M g₁ C₁ φ - Real.log (partZ n N M g₁ C₁)))
      (Set.mem_univ (act n N M g₂ C₂ φ - Real.log (partZ n N M g₂ C₂))) (sub_nonneg.2 h1) h0 (sub_add_cancel _ _)
    --> this : Real.exp ((1 - θ) • (act n N M g₁ C₁ φ - Real.log (partZ n N M g₁ C₁)) + θ • (act n N M g₂ C₂ φ - Real.log (partZ n N M g₂ C₂))) ≤ (1 - θ) • Real.exp (act n N M g₁ C₁ φ - Real.log (partZ n N M g₁ C₁)) + θ • Real.exp (act n N M g₂ C₂ φ - Real.log (partZ n N M g₂ C₂))
    simp only [smul_eq_mul, Real.exp_sub, Real.exp_log p₁, Real.exp_log p₂] at this
    --> this : Real.exp ((1 - θ) * … + θ * …) ≤ (1 - θ) * (Real.exp (act n N M g₁ C₁ φ) / partZ n N M g₁ C₁) + θ * (Real.exp (act n N M g₂ C₂ φ) / partZ n N M g₂ C₂)
    simp only [Pi.add_apply]
    --> ⊢ Real.exp (act n N M g C φ) ≤ ((1 - θ) * (Real.exp (act n N M g₁ C₁ φ) / partZ n N M g₁ C₁) + θ * (Real.exp (act n N M g₂ C₂ φ) / partZ n N M g₂ C₂)) * Real.exp A
    grw [← this, ← Real.exp_add, Real.exp_le_exp, ← hA, act_eq g, act_eq g₁, act_eq g₂, ← sum_le_sum fun x _ => h (φ x)]
    --> ⊢ act n N M 0 0 φ - (∑ i, ((1 - θ) * (g₁ * wick4 C₁ (φ i)) + θ * (g₂ * wick4 C₂ (φ i)) - r)) / ↑n ^ 2 ≤ (1 - θ) * (act n N M 0 0 φ - (∑ x, g₁ * wick4 C₁ (φ x)) / ↑n ^ 2 - Real.log (partZ n N M g₁ C₁)) + θ * (act n N M 0 0 φ - (∑ x, g₂ * wick4 C₂ (φ x)) / ↑n ^ 2 - Real.log (partZ n N M g₂ C₂)) + ((1 - θ) * Real.log (partZ n N M g₁ C₁) + θ * Real.log (partZ n N M g₂ C₂) + r * (↑N * ↑M / ↑n ^ 2))
    simp only [sum_sub_distrib, sum_add_distrib, ← Finset.mul_sum, sum_const, card_univ, Fintype.card_prod, ZMod.card,
      nsmul_eq_mul, Nat.cast_mul]
    --> ⊢ act n N M 0 0 φ - ((1 - θ) * (g₁ * ∑ i, wick4 C₁ (φ i)) + θ * (g₂ * ∑ i, wick4 C₂ (φ i)) - ↑N * ↑M * r) / ↑n ^ 2 ≤ (1 - θ) * (act n N M 0 0 φ - (g₁ * ∑ i, wick4 C₁ (φ i)) / ↑n ^ 2 - Real.log (partZ n N M g₁ C₁)) + θ * (act n N M 0 0 φ - (g₂ * ∑ i, wick4 C₂ (φ i)) / ↑n ^ 2 - Real.log (partZ n N M g₂ C₂)) + …
    apply le_of_eq; /-> ⊢ act n N M 0 0 φ - ((1 - θ) * (g₁ * ∑ i, wick4 C₁ (φ i)) + θ * (g₂ * ∑ i, wick4 C₂ (φ i)) - ↑N * ↑M * r) / ↑n ^ 2 = (1 - θ) * (act n N M 0 0 φ - (g₁ * ∑ i, wick4 C₁ (φ i)) / ↑n ^ 2 - Real.log (partZ n N M g₁ C₁)) + θ * (act n N M 0 0 φ - (g₂ * ∑ i, wick4 C₂ (φ i)) / ↑n ^ 2 - Real.log (partZ n N M g₂ C₂)) + ((1 - θ) * Real.log (partZ n N M g₁ C₁) + θ * Real.log (partZ n N M g₂ C₂) + r * (↑N * ↑M / ↑n ^ 2)) -/ ring
  --> ⊢ ∫ (x : ZMod N × ZMod M → ℝ), ((fun x => (1 - θ) * (Real.exp (act n N M g₁ C₁ x) / partZ n N M g₁ C₁)) + fun x => θ * (Real.exp (act n N M g₂ C₂ x) / partZ n N M g₂ C₂)) x * Real.exp A = Real.exp A
  · rw [integral_mul_const, integral_add' i₁ i₂]
    --> ⊢ ((∫ (a : ZMod N × ZMod M → ℝ), (1 - θ) * (Real.exp (act n N M g₁ C₁ a) / partZ n N M g₁ C₁)) + ∫ (a : ZMod N × ZMod M → ℝ), θ * (Real.exp (act n N M g₂ C₂ a) / partZ n N M g₂ C₂)) * Real.exp A = Real.exp A
    simp only [integral_const_mul, integral_div, ← partZ_eq]; /-> ⊢ ((1 - θ) * (partZ n N M g₁ C₁ / partZ n N M g₁ C₁) + θ * (partZ n N M g₂ C₂ / partZ n N M g₂ C₂)) * Real.exp A = Real.exp A -/ field

end
end Phi.Tr
end

section -- Phi.Tr.Free
/-! # The free field on a torus (owner: helper4) -/

namespace Phi.Tr
noncomputable section
open MeasureTheory ProbabilityTheory Finset Circ Matrix Kronecker

variable {n N M : ℕ} [NeZero N] [NeZero M]

theorem integral_comp_invol {ι : Type} [Fintype ι] [DecidableEq ι] {U : Matrix ι ι ℝ} (hU : U * U = 1)
    {F : (ι → ℝ) → ℝ} (hF : Measurable F) : ∫ φ, F φ = ∫ ψ, F (U *ᵥ ψ) := by
  have h : U.det * U.det = 1 := by rw [← det_mul, hU, det_one]
  have h1 : |U.det⁻¹| = 1 := by rcases mul_self_eq_one_iff.1 h with h | h <;> simp [h]
  have := Real.map_matrix_volume_pi_eq_smul_volume_pi (left_ne_zero_of_mul_eq_one h)
  --> this : Measure.map ⇑(toLin' U) ℙ = ENNReal.ofReal |U.det⁻¹| • ℙ
  rw [h1, ENNReal.ofReal_one, one_smul] at this
  --> this : Measure.map ⇑(toLin' U) ℙ = ℙ
  conv_lhs => rw [← this]
  --> ⊢ ∫ (φ : ι → ℝ), F φ ∂Measure.map ⇑(toLin' U) ℙ = ∫ (ψ : ι → ℝ), F (U *ᵥ ψ)
  exact integral_map (LinearMap.continuous_on_pi _).aemeasurable hF.aestronglyMeasurable

theorem hart_sum_sq (u : ZMod N → ℝ) : ∑ a, (∑ k, hart N a k * u k) ^ 2 = ∑ k, u k ^ 2 := by
  simp only [sq]; /-> ⊢ ∑ x, (∑ k, hart N x k * u k) * ∑ k, hart N x k * u k = ∑ x, u x * u x -/ exact hart_parseval u u

theorem hart_sum_diff_sq (u : ZMod N → ℝ) :
    ∑ a, (∑ k, hart N (a + 1) k * u k - ∑ k, hart N a k * u k) ^ 2 = ∑ k, lap N k * u k ^ 2 := by
  refine (dot_circ_lap (hart N *ᵥ u)).symm.trans ?_
  --> ⊢ hart N *ᵥ u ⬝ᵥ circ N (lap N) *ᵥ hart N *ᵥ u = ∑ k, lap N k * u k ^ 2
  simp only [dot_circ_hart lap_neg, hart_mulVec_hart, sq]

theorem hart_sq_mul {f : ZMod N → ℝ} (hf : ∀ k, f (-k) = f k) (a : ZMod N) :
    ∑ k, hart N a k ^ 2 * f k = (∑ k, f k) / N := by
  simp only [← circ_diag f a, circ_apply_hart hf, hart_symm a, sq, mul_comm]

/-- Eigenvalues of the free action. -/
def eig (n N M : ℕ) (k : ZMod N × ZMod M) : ℝ := lap N k.1 + lap M k.2 + 1 / (n : ℝ) ^ 2

theorem act_hart (ψ : ZMod N × ZMod M → ℝ) :
    act n N M 0 0 ((hart N ⊗ₖ hart M) *ᵥ ψ) = -∑ k, eig n N M k * ψ k ^ 2 / 2 := by
  set φ := (hart N ⊗ₖ hart M) *ᵥ ψ
  --> ⊢ act n N M 0 0 φ = -∑ k, eig n N M k * ψ k ^ 2 / 2
  have e1 (a b) : φ (a, b) = ∑ k, hart N a k * ∑ l, hart M b l * ψ (k, l) := by
    simp only [φ, mulVec, dotProduct, Fintype.sum_prod_type, kronecker_apply, Finset.mul_sum, mul_assoc]
  have e2 (a b) : φ (a, b) = ∑ l, hart M b l * ∑ k, hart N a k * ψ (k, l) := by
    simp only [e1, Finset.mul_sum, mul_left_comm (hart N _ _)]; /-> ⊢ ∑ x, ∑ x_1, hart M b x_1 * (hart N a x * ψ (x, x_1)) = ∑ x, ∑ i, hart M b x * (hart N a i * ψ (i, x)) -/ exact sum_comm
  have h1 : ∑ x, (φ (x + (1, 0)) - φ x) ^ 2 = ∑ k, lap N k.1 * ψ k ^ 2 := by
    rw [Fintype.sum_prod_type_right, Fintype.sum_prod_type]
    --> ⊢ ∑ y, ∑ x, (φ ((x, y) + (1, 0)) - φ (x, y)) ^ 2 = ∑ x, ∑ y, lap N (x, y).1 * ψ (x, y) ^ 2
    simp only [Prod.mk_add_mk, add_zero, e1, hart_sum_diff_sq]
    --> ⊢ ∑ x, ∑ k, lap N k * (∑ l, hart M x l * ψ (k, l)) ^ 2 = ∑ x, ∑ x_1, lap N x * ψ (x, x_1) ^ 2
    rw [sum_comm]; /-> ⊢ ∑ y, ∑ x, lap N y * (∑ l, hart M x l * ψ (y, l)) ^ 2 = ∑ x, ∑ x_1, lap N x * ψ (x, x_1) ^ 2 -/ simp only [← Finset.mul_sum, hart_sum_sq]
  have h2 : ∑ x, ((φ (x + (0, 1)) - φ x) ^ 2 + φ x ^ 2 / (n : ℝ) ^ 2)
      = ∑ k, (lap M k.2 + 1 / (n : ℝ) ^ 2) * ψ k ^ 2 := by
    rw [Fintype.sum_prod_type, Fintype.sum_prod_type_right]
    --> ⊢ ∑ x, ∑ y, ((φ ((x, y) + (0, 1)) - φ (x, y)) ^ 2 + φ (x, y) ^ 2 / ↑n ^ 2) = ∑ y, ∑ x, (lap M (x, y).2 + 1 / ↑n ^ 2) * ψ (x, y) ^ 2
    simp only [Prod.mk_add_mk, add_zero, e2, div_eq_inv_mul, mul_one, sum_add_distrib, ← Finset.mul_sum,
      hart_sum_diff_sq, hart_sum_sq]
    --> ⊢ ∑ x, ∑ k, lap M k * (∑ k_1, hart N x k_1 * ψ (k_1, k)) ^ 2 + (↑n ^ 2)⁻¹ * ∑ i, ∑ k, (∑ k_1, hart N i k_1 * ψ (k_1, k)) ^ 2 = ∑ x, (lap M x + (↑n ^ 2)⁻¹) * ∑ i, ψ (i, x) ^ 2
    simp only [sum_comm (s := (univ : Finset (ZMod N))), ← Finset.mul_sum, hart_sum_sq, add_mul, sum_add_distrib]
  simp only [act, add_assoc, eig, add_mul (lap N _), ← sum_div]
  --> ⊢ -0 * ((∑ x, wick4 0 (φ x)) / ↑n ^ 2) + -(1 / 2) * ∑ x, ((φ (x + (1, 0)) - φ x) ^ 2 + ((φ (x + (0, 1)) - φ x) ^ 2 + φ x ^ 2 / ↑n ^ 2)) = -((∑ i, (lap N i.1 * ψ i ^ 2 + (lap M i.2 + 1 / ↑n ^ 2) * ψ i ^ 2)) / 2)
  rw [sum_add_distrib, h1, h2, sum_add_distrib]; /-> ⊢ … + -(1 / 2) * (∑ k, lap N k.1 * ψ k ^ 2 + ∑ k, (lap M k.2 + 1 / ↑n ^ 2) * ψ k ^ 2) = -((∑ x, lap N x.1 * ψ x ^ 2 + ∑ x, (lap M x.2 + 1 / ↑n ^ 2) * ψ x ^ 2) / 2) -/ ring

theorem sum_hart_sq_div (x : ZMod N × ZMod M) : ∑ k, (hart N ⊗ₖ hart M) x k ^ 2 / eig n N M k = torusVar n N M := by
  have h (k) := hart_sq_mul (f := fun l => 1 / eig n N M (k, l)) (fun _ => by simp only [eig, lap_neg]) x.2
  --> h : ∀ (k : ZMod N), ∑ k_1, hart M x.2 k_1 ^ 2 * (1 / eig n N M (k, k_1)) = (∑ k_1, 1 / eig n N M (k, k_1)) / ↑M
  simp only [Fintype.sum_prod_type, kroneckerMap_apply, mul_pow, div_eq_mul_one_div (_ * _), mul_assoc,
    ← Finset.mul_sum, h]
  --> ⊢ ∑ x_1, hart N x.1 x_1 ^ 2 * ((∑ k, 1 / eig n N M (x_1, k)) / ↑M) = torusVar n N M
  rw [hart_sq_mul fun _ => by simp only [eig, lap_neg], ← sum_div, div_div, mul_comm, torusVar, Fintype.sum_prod_type]
  --> ⊢ (∑ i, ∑ k, 1 / eig n N M (i, k)) / (↑N * ↑M) = (∑ x, ∑ y, 1 / (lap N (x, y).1 + lap M (x, y).2 + 1 / ↑n ^ 2)) / (↑N * ↑M)
  rfl

theorem sum_log_cosh_sub {ε : ℝ} (hε : 0 < ε) :
    ∑ l : ZMod M, Real.log (2 * Real.cosh ε - 2 * cs l) = 2 * Real.log (Real.exp (M * ε) - 1) - M * ε := by
  have h := congrArg (fun p => Complex.normSq (p.eval (Real.exp ε : ℂ)))
    (X_pow_sub_C_eq_prod (Complex.isPrimitiveRoot_exp M (NeZero.ne M)) (NeZero.pos M) (one_pow M))
  --> h : Complex.normSq (Polynomial.eval (↑(Real.exp ε)) (Polynomial.X ^ M - Polynomial.C 1)) = Complex.normSq (Polynomial.eval (↑(Real.exp ε)) (∏ i ∈ range M, (Polynomial.X - Polynomial.C (Complex.exp (2 * ↑Real.pi * Complex.I / ↑M) ^ i * 1))))
  have e (j : ℕ) : Complex.normSq (Real.exp ε - Complex.exp (2 * Real.pi * Complex.I / M) ^ j)
      = Real.exp ε * (2 * Real.cosh ε - 2 * cs (j : ZMod M)) := by
    have : Complex.exp (2 * Real.pi * Complex.I / M) ^ j = ZMod.stdAddChar ((j : ℤ) : ZMod M) := by
      rw [ZMod.stdAddChar_coe, ← Complex.exp_nat_mul]; congr 1; push_cast; /-> ⊢ ↑j * (2 * ↑Real.pi * Complex.I / ↑M) = 2 * ↑Real.pi * Complex.I * ↑j / ↑M -/ ring
    simp only [this, Int.cast_natCast, Complex.normSq_apply, Complex.sub_re, Complex.sub_im, Complex.ofReal_re,
      Complex.ofReal_im, stdAddChar_re, stdAddChar_im, Real.cosh_eq, Real.exp_neg]
    --> ⊢ (Real.exp ε - cs ↑j) * (Real.exp ε - cs ↑j) + (0 - sn ↑j) * (0 - sn ↑j) = Real.exp ε * (2 * ((Real.exp ε + (Real.exp ε)⁻¹) / 2) - 2 * cs ↑j)
    linear_combination cs_sq_add_sn_sq (j : ZMod M) - mul_inv_cancel₀ (Real.exp_ne_zero ε)
  simp only [Polynomial.eval_sub, Polynomial.eval_pow, Polynomial.eval_X, Polynomial.eval_C, Polynomial.eval_prod,
    map_prod, mul_one, e] at h
  --> h : Complex.normSq (↑(Real.exp ε) ^ M - 1) = ∏ x ∈ range M, Real.exp ε * (2 * Real.cosh ε - 2 * cs ↑x)
  rw [← Complex.ofReal_pow, ← Complex.ofReal_one, ← Complex.ofReal_sub, Complex.normSq_ofReal, ← Real.exp_nat_mul] at h
  --> h : (Real.exp (↑M * ε) - 1) * (Real.exp (↑M * ε) - 1) = ∏ x ∈ range M, Real.exp ε * (2 * Real.cosh ε - 2 * cs ↑x)
  have h0 : Real.exp (M * ε) - 1 ≠ 0 := (sub_pos.2 (Real.one_lt_exp_iff.2 (mul_pos (cast_pos M) hε))).ne'
  have h1 := prod_ne_zero_iff.1 (h ▸ mul_ne_zero h0 h0)
  --> h1 : ∀ a ∈ range M, Real.exp ε * (2 * Real.cosh ε - 2 * cs ↑a) ≠ 0
  rw [two_mul (Real.log _), ← Real.log_mul h0 h0, h, Real.log_prod h1, sum_zmod,
    sum_congr rfl fun j hj => Real.log_mul (Real.exp_ne_zero ε) (right_ne_zero_of_mul (h1 j hj))]
  --> ⊢ ∑ j ∈ range M, Real.log (2 * Real.cosh ε - 2 * cs ↑j) = ∑ j ∈ range M, (Real.log (Real.exp ε) + Real.log (2 * Real.cosh ε - 2 * cs ↑j)) - ↑M * ε
  simp [sum_add_distrib]

theorem sum_div_cosh_sub {ε : ℝ} (hε : 0 < ε) : ∑ l : ZMod M, 2 * Real.sinh ε / (2 * Real.cosh ε - 2 * cs l)
    = 2 * (Real.exp (M * ε) * M / (Real.exp (M * ε) - 1)) - M := by
  have h0 : Real.exp (M * ε) - 1 ≠ 0 := (sub_pos.2 (Real.one_lt_exp_iff.2 (mul_pos (cast_pos M) hε))).ne'
  have h1 := hasDerivAt_const_mul (x := ε) (M : ℝ)
  --> h1 : HasDerivAt (fun y => ↑M * y) (↑M) ε
  refine (HasDerivAt.fun_sum fun l _ => (((Real.hasDerivAt_cosh ε).const_mul 2).sub_const _).log ?_).unique
    ((((h1.exp.sub_const 1).log h0).const_mul 2).sub h1 |>.congr_of_eventuallyEq
      ((lt_mem_nhds hε).mono fun _ => sum_log_cosh_sub))
  --> l : ZMod M;  x✝ : l ∈ univ  ⊢ 2 * Real.cosh ε - 2 * cs l ≠ 0
  linarith [Real.one_lt_cosh.2 hε.ne', (abs_le.1 (abs_cs_le l)).2]

theorem torusVar_comm : torusVar n N M = torusVar n M N := by
  rw [torusVar, torusVar, Fintype.sum_prod_type, Fintype.sum_prod_type_right, mul_comm]
  --> ⊢ (∑ x, ∑ y, 1 / (lap N (x, y).1 + lap M (x, y).2 + 1 / ↑n ^ 2)) / (↑M * ↑N) = (∑ y, ∑ x, 1 / (lap M (x, y).1 + lap N (x, y).2 + 1 / ↑n ^ 2)) / (↑M * ↑N)
  simp only [add_comm (lap N _)]

/-- The Bose factor. -/
def bose (n N M : ℕ) (k : ZMod N) : ℝ := 1 / (Real.exp (M * eps n N k) - 1)

/-- `dens` of the free cylinder. -/
def freeD (n N : ℕ) [NeZero N] : ℝ := Real.log (freeTop n N) / (N / (n : ℝ) ^ 2)

theorem freeTop_eq : freeTop n N = Real.exp (∑ k, (Real.log (2 * Real.pi) - eps n N k) / 2) := by
  simp only [freeTop, Real.exp_sum, Real.exp_half, sub_eq_add_neg, Real.exp_add, Real.exp_log Real.two_pi_pos]

variable [NeZero n]

omit [NeZero N] [NeZero M] in
theorem eig_pos (k : ZMod N × ZMod M) : 0 < eig n N M k :=
  add_pos_of_nonneg_of_pos (add_nonneg (lap_nonneg _) (lap_nonneg _)) (one_div_pos.2 (pow_pos (cast_pos n) 2))

omit [NeZero N] [NeZero M] in
theorem eig_eq (k : ZMod N) (l : ZMod M) : eig n N M (k, l) = 2 * Real.cosh (eps n N k) - 2 * cs l := by
  rw [cosh_eps, eig, lap_eq l]; /-> ⊢ lap N (k, l).1 + (2 - 2 * cs l) + 1 / ↑n ^ 2 = 2 * (1 + (lap N k + 1 / ↑n ^ 2) / 2) - 2 * cs l -/ ring

theorem free_mgf (x : ZMod N × ZMod M) (t : ℝ) : ∫ φ, Real.exp (act n N M 0 0 φ + t * φ x)
    = Real.exp (torusVar n N M * t ^ 2 / 2 + ∑ k, Real.log (2 * Real.pi / eig n N M k) / 2) := by
  rw [integral_comp_invol (U := hart N ⊗ₖ hart M) (by rw [← mul_kronecker_mul, hart_mul_hart, hart_mul_hart,
    one_kronecker_one]) (by unfold act wick4; /-> ⊢ Measurable fun φ => Real.exp (-0 * ((∑ x, (φ x ^ 4 - 6 * 0 * φ x ^ 2 + 3 * 0 ^ 2)) / ↑n ^ 2) + -(1 / 2) * ∑ x, ((φ (x + (1, 0)) - φ x) ^ 2 + (φ (x + (0, 1)) - φ x) ^ 2 + φ x ^ 2 / ↑n ^ 2) + t * φ x) -/ fun_prop)]
  --> ⊢ ∫ (ψ : ZMod N × ZMod M → ℝ), Real.exp (act n N M 0 0 (kroneckerMap (fun x1 x2 => x1 * x2) (hart N) (hart M) *ᵥ ψ) + t * (kroneckerMap (fun x1 x2 => x1 * x2) (hart N) (hart M) *ᵥ ψ) x) = …
  convert integral_exp_quad (fun _ => 0) (fun k => t * (hart N ⊗ₖ hart M) x k) (eig n N M) eig_pos using 2
  --> ⊢ (fun ψ => …) = fun u => Real.exp (∑ i, (0 + t * kroneckerMap (fun x1 x2 => x1 * x2) (hart N) (hart M) x i * u i - eig n N M i * u i ^ 2 / 2))
  · simp only [act_hart, zero_add, sum_sub_distrib, mul_assoc, ← Finset.mul_sum, neg_add_eq_sub]; /-> ⊢ (fun ψ => Real.exp (… - ∑ k, eig n N M k * ψ k ^ 2 / 2)) = fun u => Real.exp (t * ∑ i, … * u i - ∑ x, eig n N M x * u x ^ 2 / 2) -/ rfl
  --> ⊢ torusVar n N M * t ^ 2 / 2 + … = ∑ i, (0 + (t * kroneckerMap (fun x1 x2 => x1 * x2) (hart N) (hart M) x i) ^ 2 / eig n N M i / 2 + Real.log (2 * Real.pi / eig n N M i) / 2)
  · rw [← sum_hart_sq_div x, sum_mul, sum_div, ← sum_add_distrib]
    --> ⊢ ∑ x_1, (kroneckerMap (fun x1 x2 => x1 * x2) (hart N) (hart M) x x_1 ^ 2 / eig n N M x_1 * t ^ 2 / 2 + Real.log (2 * Real.pi / eig n N M x_1) / 2) = …
    exact sum_congr rfl fun _ _ => by ring

theorem partZ_free : partZ n N M 0 0 = Real.exp (∑ k, Real.log (2 * Real.pi / eig n N M k) / 2) := by
  simpa [partZ_eq] using free_mgf (n := n) (N := N) (M := M) 0 0

theorem gauss_moments {Ω : Type} [MeasurableSpace Ω] {μ : Measure Ω} {Y : Ω → ℝ} {c : ℝ}
    (h : ∀ t, ∫ ω, Real.exp (t * Y ω) ∂μ = Real.exp (c * t ^ 2 / 2)) :
    ∫ ω, Y ω ^ 2 ∂μ = c ∧ Integrable (fun ω => wick4 c (Y ω)) μ ∧ ∫ ω, wick4 c (Y ω) ∂μ = 0 := by
  have hi (t) : t ∈ interior (integrableExpSet Y μ) := by
    rw [show integrableExpSet Y μ = .univ from Set.eq_univ_of_forall fun t => integrable_of_eq_exp (h t)]; /-> ⊢ t ∈ interior Set.univ -/ simp
  obtain ⟨P, P0, Ps⟩ : ∃ P : ℕ → Polynomial ℝ, P 0 = 1 ∧ ∀ j, P (j + 1) = (P j).derivative + .C c * .X * P j :=
    ⟨fun j => Nat.rec 1 (fun _ p => p.derivative + .C c * .X * p) j, rfl, fun _ => rfl⟩
  have hm (j : ℕ) : (fun t => ∫ ω, Y ω ^ j * Real.exp (t * Y ω) ∂μ) = fun t => (P j).eval t * Real.exp (c * t ^ 2 / 2) := by
    induction j with
    --> ⊢ (fun t => ∫ (ω : Ω), Y ω ^ 0 * Real.exp (t * Y ω) ∂μ) = fun t => Polynomial.eval t (P 0) * Real.exp (c * t ^ 2 / 2)
    | zero => simp [h, P0]
    | succ j ih =>
      --> ih : (fun t => ∫ (ω : Ω), Y ω ^ j * Real.exp (t * Y ω) ∂μ) = fun t => Polynomial.eval t (P j) * Real.exp (c * t ^ 2 / 2)
      --> ⊢ (fun t => ∫ (ω : Ω), Y ω ^ (j + 1) * Real.exp (t * Y ω) ∂μ) = fun t => Polynomial.eval t (P (j + 1)) * Real.exp (c * t ^ 2 / 2)
      ext t
      --> t : ℝ
      --> ⊢ ∫ (ω : Ω), Y ω ^ (j + 1) * Real.exp (t * Y ω) ∂μ = Polynomial.eval t (P (j + 1)) * Real.exp (c * t ^ 2 / 2)
      refine ((ih ▸ hasDerivAt_integral_pow_mul_exp_real (hi t) j).unique
        ((Polynomial.hasDerivAt _ t).mul (((hasDerivAt_pow 2 t).const_mul c).div_const 2).exp)).trans ?_
      --> ⊢ Polynomial.eval t (Polynomial.derivative (P j)) * Real.exp (c * t ^ 2 / 2) + Polynomial.eval t (P j) * (Real.exp (c * t ^ 2 / 2) * (c * (↑2 * t ^ (2 - 1)) / 2)) = …
      simp only [Ps, Polynomial.eval_add, Polynomial.eval_mul, Polynomial.eval_C,
        Polynomial.eval_X]
      --> ⊢ … = (Polynomial.eval t (Polynomial.derivative (P j)) + c * t * Polynomial.eval t (P j)) * Real.exp (c * t ^ 2 / 2)
      ring
  have i := integrable_pow_of_mem_interior_integrableExpSet (hi 0)
  --> i : ∀ (n : ℕ), Integrable (fun ω => Y ω ^ n) μ
  have m0 : ∫ ω, Y ω ^ 0 ∂μ = 1 := by simpa using h 0
  have m2 : ∫ ω, Y ω ^ 2 ∂μ = c := by simpa [P0, Ps] using congrFun (hm 2) 0
  have m4 := congrFun (hm 4) 0
  --> m4 : ∫ (ω : Ω), Y ω ^ 4 * Real.exp (0 * Y ω) ∂μ = Polynomial.eval 0 (P 4) * Real.exp (c * 0 ^ 2 / 2)
  simp [P0, Ps] at m4
  --> m4 : ∫ (ω : Ω), Y ω ^ 4 ∂μ = c * c + c * c + c * c
  have i1 := (i 4).sub' ((i 2).const_mul (6 * c))
  --> i1 : Integrable (fun a => Y a ^ 4 - 6 * c * Y a ^ 2) μ
  have e (y) : wick4 c y = y ^ 4 - 6 * c * y ^ 2 + 3 * c ^ 2 * y ^ 0 := by simp [wick4]
  simp only [e]
  --> ⊢ ∫ (ω : Ω), Y ω ^ 2 ∂μ = c ∧ Integrable (fun ω => Y ω ^ 4 - 6 * c * Y ω ^ 2 + 3 * c ^ 2 * Y ω ^ 0) μ ∧ ∫ (ω : Ω), Y ω ^ 4 - 6 * c * Y ω ^ 2 + 3 * c ^ 2 * Y ω ^ 0 ∂μ = 0
  refine ⟨m2, i1.add ((i 0).const_mul _), ?_⟩
  --> ⊢ ∫ (ω : Ω), Y ω ^ 4 - 6 * c * Y ω ^ 2 + 3 * c ^ 2 * Y ω ^ 0 ∂μ = 0
  rw [integral_add (by exact i1) ((i 0).const_mul _), integral_sub (i 4) ((i 2).const_mul _), integral_const_mul,
    integral_const_mul, m0, m2, m4]
  --> ⊢ c * c + c * c + c * c - 6 * c * c + 3 * c ^ 2 * 1 = 0
  ring

theorem tilted_mgf (x : ZMod N × ZMod M) (t : ℝ) :
    ∫ φ, Real.exp (t * φ x) ∂volume.tilted (act n N M 0 0) = Real.exp (torusVar n N M * t ^ 2 / 2) := by
  simp only [integral_exp_tilted, Pi.add_apply, free_mgf, ← partZ_eq, partZ_free, ← Real.exp_sub, add_sub_cancel_right]

theorem weight_eq (φ : Problem.Site n → ℝ) : Problem.weight n φ = Real.exp (act n (n * n) (n * n) 0 0 φ) := by
  rw [act, neg_zero, zero_mul, zero_add, Problem.weight]

theorem variance_eq : Problem.variance n = torusVar n (n * n) (n * n) := by
  rw [← (gauss_moments (tilted_mgf 0)).1, integral_tilted, Problem.variance, Problem.mean, ← integral_div]
  --> ⊢ ∫ (a : Problem.Site n → ℝ), a 0 ^ 2 * Problem.weight n a / ∫ (φ : Problem.Site n → ℝ), Problem.weight n φ = ∫ (x : ZMod (n * n) × ZMod (n * n) → ℝ), (Real.exp (act n (n * n) (n * n) 0 0 x) / ∫ (x : ZMod (n * n) × ZMod (n * n) → ℝ), Real.exp (act n (n * n) (n * n) 0 0 x)) • x 0 ^ 2
  congr 1; ext φ; simp only [weight_eq, smul_eq_mul]; /-> φ : Problem.Site n → ℝ  ⊢ φ 0 ^ 2 * Real.exp (act n (n * n) (n * n) 0 0 φ) / ∫ (φ : Problem.Site n → ℝ), Real.exp (act n (n * n) (n * n) 0 0 φ) = (Real.exp (act n (n * n) (n * n) 0 0 φ) / …) * φ 0 ^ 2 -/ ring

theorem energyDensity_eq : Problem.energyDensity n
    = dens n (n * n) (n * n) 0 0 - dens n (n * n) (n * n) (9 / 20) (torusVar n (n * n) (n * n)) := by
  change -Real.log (partZ n (n * n) (n * n) (9 / 20) (Problem.variance n) / _) / _ = _
  --> ⊢ -Real.log (partZ n (n * n) (n * n) (9 / 20) (Problem.variance n) / ∫ (φ : Problem.Site n → ℝ), Problem.weight n φ) / ↑n ^ 2 = …
  simp only [weight_eq, ← partZ_eq, variance_eq]
  --> ⊢ -Real.log (partZ n (n * n) (n * n) (9 / 20) (torusVar n (n * n) (n * n)) / partZ n (n * n) (n * n) 0 0) / ↑n ^ 2 = …
  rw [Real.log_div (partZ_pos (by norm_num)).ne' (partZ_pos le_rfl).ne', log_partZ, log_partZ, Nat.cast_mul]
  --> ⊢ -(… * (↑n * ↑n * (↑n * ↑n) / ↑n ^ 2) - dens n (n * n) (n * n) 0 0 * (↑n * ↑n * (↑n * ↑n) / ↑n ^ 2)) / ↑n ^ 2 = dens n (n * n) (n * n) 0 0 - dens n (n * n) (n * n) (9 / 20) (torusVar n (n * n) (n * n))
  have := cast_pos n
  --> this : 0 < ↑n
  field

/-- Jensen's inequality. -/
theorem dens_jensen {g : ℝ} (hg : 0 ≤ g) : dens n N M 0 0 ≤ dens n N M g (torusVar n N M) := by
  have p : 0 < partZ n N M 0 0 := partZ_pos le_rfl
  refine div_le_div_of_nonneg_right (Real.log_le_log p ?_) (area_pos n N M).le
  --> ⊢ partZ n N M 0 0 ≤ partZ n N M g (torusVar n N M)
  have h (x : ZMod N × ZMod M) := (gauss_moments (tilted_mgf (n := n) x)).2
  --> h : ∀ (x : ZMod N × ZMod M), Integrable (fun ω => wick4 (torusVar n N M) (ω x)) (ℙ.tilted (act n N M 0 0)) ∧ ∫ (ω : ZMod N × ZMod M → ℝ), wick4 (torusVar n N M) (ω x) ∂ℙ.tilted (act n N M 0 0) = 0
  simp only [integrable_tilted_iff (integrable_act le_rfl _), integral_tilted, smul_eq_mul, div_mul_eq_mul_div,
    integral_div, ← partZ_eq, div_eq_zero_iff, p.ne', or_false] at h
  --> h : ∀ (x : ZMod N × ZMod M), Integrable (fun x_1 => Real.exp (act n N M 0 0 x_1) * wick4 (torusVar n N M) (x_1 x)) ℙ ∧ ∫ (a : ZMod N × ZMod M → ℝ), Real.exp (act n N M 0 0 a) * wick4 (torusVar n N M) (a x) = 0
  have i := (integrable_finsetSum univ fun x _ => (h x).1).const_mul (g / (n : ℝ) ^ 2)
  --> i : Integrable (fun x => g / ↑n ^ 2 * ∑ i, Real.exp (act n N M 0 0 x) * wick4 (torusVar n N M) (x i)) ℙ
  rw [partZ_eq, partZ_eq]
  --> ⊢ ∫ (φ : ZMod N × ZMod M → ℝ), Real.exp (act n N M 0 0 φ) ≤ ∫ (φ : ZMod N × ZMod M → ℝ), Real.exp (act n N M g (torusVar n N M) φ)
  refine le_of_eq_of_le ?_ (integral_mono ((integrable_act (n := n) le_rfl 0).sub i) (integrable_act hg _) fun φ => ?_)
  --> ⊢ … = ∫ (x : ZMod N × ZMod M → ℝ), ((fun φ => Real.exp (act n N M 0 0 φ)) - fun x => g / ↑n ^ 2 * ∑ i, Real.exp (act n N M 0 0 x) * wick4 (torusVar n N M) (x i)) x
  · rw [integral_sub' (integrable_act le_rfl 0) i, integral_const_mul, integral_finsetSum _ fun x _ => (h x).1]
    --> ⊢ … = (∫ (a : ZMod N × ZMod M → ℝ), Real.exp (act n N M 0 0 a)) - g / ↑n ^ 2 * ∑ i, ∫ (a : ZMod N × ZMod M → ℝ), Real.exp (act n N M 0 0 a) * wick4 (torusVar n N M) (a i)
    simp only [(h _).2, sum_const_zero, mul_zero, sub_zero]
  --> φ : ZMod N × ZMod M → ℝ
  --> ⊢ ((fun φ => Real.exp (act n N M 0 0 φ)) - fun x => g / ↑n ^ 2 * ∑ i, Real.exp (act n N M 0 0 x) * wick4 (torusVar n N M) (x i)) φ ≤ …
  · simp only [Pi.sub_apply, act_eq g, sub_eq_add_neg (act _ _ _ _ _ _), Real.exp_add, ← Finset.mul_sum]
    --> ⊢ Real.exp (act n N M 0 0 φ) - g / ↑n ^ 2 * (Real.exp (act n N M 0 0 φ) * ∑ i, wick4 (torusVar n N M) (φ i)) ≤ Real.exp (act n N M 0 0 φ) * Real.exp (-((g * ∑ i, wick4 (torusVar n N M) (φ i)) / ↑n ^ 2))
    grw [← Real.add_one_le_exp (-_)]
    --> ⊢ … ≤ Real.exp (act n N M 0 0 φ) * (-… + 1)
    apply le_of_eq; /-> ⊢ Real.exp (act n N M 0 0 φ) - g / ↑n ^ 2 * (Real.exp (act n N M 0 0 φ) * ∑ i, wick4 (torusVar n N M) (φ i)) = Real.exp (act n N M 0 0 φ) * (-((g * ∑ i, wick4 (torusVar n N M) (φ i)) / ↑n ^ 2) + 1) -/ ring

omit [NeZero N] in
theorem exp_sub_one_pos (k : ZMod N) : 0 < Real.exp (M * eps n N k) - 1 :=
  sub_pos.2 (Real.one_lt_exp_iff.2 (mul_pos (cast_pos M) (eps_pos k)))

omit [NeZero N] in
theorem bose_pos (k : ZMod N) : 0 < bose n N M k := one_div_pos.2 (exp_sub_one_pos k)

theorem dens_free : dens n N M 0 0 - freeD n N = (∑ k, Real.log (1 + bose n N M k)) / (N * M / (n : ℝ) ^ 2) := by
  have : Real.log (partZ n N M 0 0) = M * Real.log (freeTop n N) + ∑ k, Real.log (1 + bose n N M k) := by
    rw [partZ_free, freeTop_eq, Real.log_exp, Real.log_exp, Fintype.sum_prod_type, Finset.mul_sum, ← sum_add_distrib]
    --> ⊢ ∑ x, ∑ y, Real.log (2 * Real.pi / eig n N M (x, y)) / 2 = ∑ x, (↑M * ((Real.log (2 * Real.pi) - eps n N x) / 2) + Real.log (1 + bose n N M x))
    refine sum_congr rfl fun k _ => ?_
    --> k : ZMod N;  x✝ : k ∈ univ
    --> ⊢ ∑ y, Real.log (2 * Real.pi / eig n N M (k, y)) / 2 = ↑M * ((Real.log (2 * Real.pi) - eps n N k) / 2) + Real.log (1 + bose n N M k)
    have h := exp_sub_one_pos (n := n) (M := M) k
    --> h : 0 < Real.exp (↑M * eps n N k) - 1
    simp only [Real.log_div Real.two_pi_pos.ne' (eig_pos _).ne']
    --> ⊢ ∑ x, (Real.log (2 * Real.pi) - Real.log (eig n N M (k, x))) / 2 = …
    simp only [← sum_div, sum_sub_distrib, eig_eq, sum_log_cosh_sub (eps_pos k), sum_const, card_univ, ZMod.card]
    --> ⊢ (M • Real.log (2 * Real.pi) - (2 * Real.log (Real.exp (↑M * eps n N k) - 1) - ↑M * eps n N k)) / 2 = …
    rw [bose, one_add_div h.ne', sub_add_cancel, Real.log_div (Real.exp_ne_zero _) h.ne', Real.log_exp]
    --> ⊢ … = … + (↑M * eps n N k - Real.log (Real.exp (↑M * eps n N k) - 1))
    ring
  rw [dens, freeD, this]
  --> ⊢ (↑M * Real.log (freeTop n N) + ∑ k, Real.log (1 + bose n N M k)) / (↑N * ↑M / ↑n ^ 2) - Real.log (freeTop n N) / (↑N / ↑n ^ 2) = …
  have := cast_pos n; have := cast_pos N; have := cast_pos M
  --> this✝¹ : 0 < ↑n;  this✝ : 0 < ↑N;  this : 0 < ↑M
  field

theorem torusVar_sub : torusVar n N M - ringVar n N = (∑ k, bose n N M k / Real.sinh (eps n N k)) / N := by
  rw [torusVar, ringVar, mul_comm, ← div_div, ← sub_div, Fintype.sum_prod_type, sum_div, ← sum_sub_distrib]
  --> ⊢ (∑ x, ((∑ y, 1 / (lap N (x, y).1 + lap M (x, y).2 + 1 / ↑n ^ 2)) / ↑M - 1 / (2 * Real.sinh (eps n N x)))) / ↑N = …
  congr 2; ext k
  --> k : ZMod N
  --> ⊢ (∑ y, 1 / (lap N (k, y).1 + lap M (k, y).2 + 1 / ↑n ^ 2)) / ↑M - 1 / (2 * Real.sinh (eps n N k)) = …
  have h := sum_div_cosh_sub (M := M) (eps_pos (n := n) k)
  --> h : ∑ l, 2 * Real.sinh (eps n N k) / (2 * Real.cosh (eps n N k) - 2 * cs l) = 2 * (Real.exp (↑M * eps n N k) * ↑M / (Real.exp (↑M * eps n N k) - 1)) - ↑M
  have h1 := sinh_eps_pos (n := n) k
  --> h1 : 0 < Real.sinh (eps n N k)
  simp only [← eig_eq, div_eq_mul_one_div (2 * Real.sinh _), ← Finset.mul_sum, eig] at h
  --> h : 2 * Real.sinh (eps n N k) * ∑ i, 1 / (lap N k + lap M i + 1 / ↑n ^ 2) = …
  rw [(eq_inv_mul_iff_mul_eq₀ (by positivity)).2 h, bose]
  --> ⊢ (2 * Real.sinh (eps n N k))⁻¹ * (2 * (Real.exp (↑M * eps n N k) * ↑M / (Real.exp (↑M * eps n N k) - 1)) - ↑M) / ↑M - 1 / (2 * Real.sinh (eps n N k)) = 1 / (Real.exp (↑M * eps n N k) - 1) / Real.sinh (eps n N k)
  have := exp_sub_one_pos (n := n) (M := M) k
  --> this : 0 < Real.exp (↑M * eps n N k) - 1
  have := cast_pos M
  --> this : 0 < ↑M
  generalize Real.exp (M * eps n N k) = E at *
  --> E : ℝ
  --> h : 2 * Real.sinh (eps n N k) * ∑ i, 1 / (lap N k + lap M i + 1 / ↑n ^ 2) = 2 * (E * ↑M / (E - 1)) - ↑M
  --> this : 0 < E - 1
  --> ⊢ (2 * Real.sinh (eps n N k))⁻¹ * (2 * (E * ↑M / (E - 1)) - ↑M) / ↑M - 1 / (2 * Real.sinh (eps n N k)) = 1 / (E - 1) / Real.sinh (eps n N k)
  field

theorem sum_bose_le {l : ℕ} (h5 : 5 ≤ l) (hn : l ≤ n) (hN : l * n ≤ N) (hM : l * n ≤ M) :
    ∑ k, bose n N M k ≤ 3 / Real.exp l * (N / n) := by
  rify at h5 hn hN hM
  --> h5 : 5 ≤ ↑l;  hn : ↑l ≤ ↑n;  hN : ↑l * ↑n ≤ ↑N;  hM : ↑l * ↑n ≤ ↑M
  have h0 := cast_pos n
  --> h0 : 0 < ↑n
  have h (k) : bose n N M k ≤ 2 / Real.exp l * (1 / (1 + ksq n N k)) := by
    have h1 : 1 - 1 / (24 * l : ℝ) ≤ omg n N k := by
      grw [← omg_ge, ← le_self_pow₀ (one_le_cast n) two_ne_zero, ← hn]
    have h2 : l + -(1 / 24) + (2 : ℕ) * (omg n N k - 1) ≤ M * eps n N k := by
      have := eps_pos (n := n) k
      --> this : 0 < eps n N k
      grw [← hM, mul_assoc, ← omg]
      --> ⊢ ↑l + -(1 / 24) + ↑2 * (omg n N k - 1) ≤ ↑l * omg n N k
      linarith [mul_le_mul_of_nonneg_left h1 (show (0 : ℝ) ≤ l - 2 by linarith),
        show l * (1 / (24 * l : ℝ)) = 1 / 24 by field, show 0 ≤ 1 / (24 * l : ℝ) by positivity]
    have h3 := one_le_omh (n := n) k
    --> h3 : 1 ≤ omh n N k
    have h4 : Real.exp l * (23 / 24) * (17 / 20 * omh n N k) ^ 2 ≤ Real.exp (M * eps n N k) := by
      grw [← h2, Real.exp_add, Real.exp_add, Real.exp_nat_mul]
      --> ⊢ … ≤ Real.exp ↑l * Real.exp (-(1 / 24)) * Real.exp (omg n N k - 1) ^ 2
      gcongr
      --> ⊢ 23 / 24 ≤ Real.exp (-(1 / 24))
      · linarith [Real.add_one_le_exp (-(1 / 24))]
      --> ⊢ 17 / 20 * omh n N k ≤ Real.exp (omg n N k - 1)
      · linarith [Real.add_one_le_exp (omg n N k - 1), mul_omh_le_omg (n := n) k]
    have h6 : (5 + 1) * 1 ^ 2 ≤ Real.exp l * omh n N k ^ 2 := by grw [← h3, ← Real.add_one_le_exp, ← h5]
    rw [← omh_sq, bose, div_mul_div_comm, div_le_div_iff₀ (exp_sub_one_pos k) (by positivity)]
    --> ⊢ 1 * (Real.exp ↑l * omh n N k ^ 2) ≤ 2 * 1 * (Real.exp (↑M * eps n N k) - 1)
    linarith
  have h1 : 1 ≤ (N / n : ℝ) / 5 := by grw [← hN, ← h5]; apply le_of_eq; /-> ⊢ 1 = 5 * ↑n / ↑n / 5 -/ field
  grw [sum_le_sum fun k _ => h k, ← Finset.mul_sum, sum_inv_one_add_ksq_le, div_mul_eq_mul_div, div_mul_eq_mul_div]
  --> ⊢ 2 * (1 + ↑N / ↑n) / Real.exp ↑l ≤ 3 * (↑N / ↑n) / Real.exp ↑l
  gcongr ?_ / _; /-> ⊢ 2 * (1 + ↑N / ↑n) ≤ 3 * (↑N / ↑n) -/ linarith

theorem torusVar_close {l : ℕ} (h5 : 5 ≤ l) (hn : l ≤ n) (hN : l * n ≤ N) (hM : l * n ≤ M) :
    0 ≤ torusVar n N M - ringVar n N ∧ torusVar n N M - ringVar n N ≤ 3 / Real.exp l := by
  have h0 := cast_pos n; have := cast_pos N
  --> h0 : 0 < ↑n;  this : 0 < ↑N
  rw [torusVar_sub]
  --> ⊢ 0 ≤ (∑ k, bose n N M k / Real.sinh (eps n N k)) / ↑N ∧ (∑ k, bose n N M k / Real.sinh (eps n N k)) / ↑N ≤ 3 / Real.exp ↑l
  refine ⟨div_nonneg (sum_nonneg fun k _ => (div_pos (bose_pos k) (sinh_eps_pos k)).le) this.le, ?_⟩
  --> ⊢ (∑ k, bose n N M k / Real.sinh (eps n N k)) / ↑N ≤ 3 / Real.exp ↑l
  have h (k) : bose n N M k / Real.sinh (eps n N k) ≤ bose n N M k * n := by
    rw [div_le_iff₀ (sinh_eps_pos k), mul_assoc]
    --> ⊢ bose n N M k ≤ bose n N M k * (↑n * Real.sinh (eps n N k))
    exact le_mul_of_one_le_right (bose_pos k).le ((one_le_omh k).trans (omh_le_sinh k))
  grw [sum_le_sum fun k _ => h k, ← sum_mul, sum_bose_le h5 hn hN hM]
  --> ⊢ 3 / Real.exp ↑l * (↑N / ↑n) * ↑n / ↑N ≤ 3 / Real.exp ↑l
  apply le_of_eq; /-> ⊢ 3 / Real.exp ↑l * (↑N / ↑n) * ↑n / ↑N = 3 / Real.exp ↑l -/ field

theorem dens_free_le {l : ℕ} (h5 : 5 ≤ l) (hn : l ≤ n) (hN : l * n ≤ N) (hM : l * n ≤ M) :
    dens n N M 0 0 - freeD n N ≤ 3 / Real.exp l * n / M := by
  have := cast_pos n; have := cast_pos N; have := cast_pos M
  --> this✝¹ : 0 < ↑n;  this✝ : 0 < ↑N;  this : 0 < ↑M
  rw [dens_free]
  --> ⊢ (∑ k, Real.log (1 + bose n N M k)) / (↑N * ↑M / ↑n ^ 2) ≤ 3 / Real.exp ↑l * ↑n / ↑M
  have h (k) : Real.log (1 + bose n N M k) ≤ bose n N M k :=
    (Real.log_le_sub_one_of_pos (add_pos one_pos (bose_pos k))).trans_eq (by ring)
  grw [sum_le_sum fun k _ => h k, sum_bose_le h5 hn hN hM]
  --> ⊢ 3 / Real.exp ↑l * (↑N / ↑n) / (↑N * ↑M / ↑n ^ 2) ≤ 3 / Real.exp ↑l * ↑n / ↑M
  apply le_of_eq; /-> ⊢ 3 / Real.exp ↑l * (↑N / ↑n) / (↑N * ↑M / ↑n ^ 2) = 3 / Real.exp ↑l * ↑n / ↑M -/ field

theorem dens_close {l : ℕ} (h5 : 5 ≤ l) (hn : l ≤ n) (hN : l * n ≤ N) (hM : l * n ≤ M) :
    0 ≤ dens n N M 0 0 - freeD n N ∧ dens n N M 0 0 - freeD n N ≤ 3 / Real.exp l := by
  refine ⟨?_, (dens_free_le h5 hn hN hM).trans ((div_le_iff₀ (cast_pos M)).2 ?_)⟩
  --> ⊢ 0 ≤ dens n N M 0 0 - freeD n N
  · rw [dens_free]
    --> ⊢ 0 ≤ (∑ k, Real.log (1 + bose n N M k)) / (↑N * ↑M / ↑n ^ 2)
    exact div_nonneg (sum_nonneg fun k _ => Real.log_nonneg (le_add_of_nonneg_right (bose_pos k).le)) (by positivity)
  --> ⊢ 3 / Real.exp ↑l * ↑n ≤ 3 / Real.exp ↑l * ↑M
  · gcongr; /-> ⊢ n ≤ M -/ exact (Nat.le_mul_of_pos_left n (by omega)).trans hM

end
end Phi.Tr
end

section -- Phi.Co.Trace
/-! # The LPA bound for the slowed down field gives `dΓ((1 - b) ω) ≤ H - E + K` (owner: helper4) -/

namespace Phi.Co
noncomputable section
open Filter Finset Circ Te Fk MeasureTheory Matrix Topology Numerics

section
variable {σ : Type} [Fintype σ] [DecidableEq σ] {ε ε' : σ → ℝ} {W W' p : Fock σ} {B : ℝ} (hε : ∀ i, 0 < ε i)
include hε

theorem nice_tker (hW : ∀ η, B ≤ wick η W) : ∃ w, Tr.Nice (tker ε W) w := by
  obtain ⟨w, h⟩ := nice_Meh hε
  --> w : (σ → ℝ) → ℝ;  h : Nice (Meh ε) w
  have := (continuous_boltz (ε := ε) (W := W)).measurable
  --> this : Measurable (boltz ε W)
  refine ⟨_, ((this.comp measurable_fst).mul h.meas).mul (this.comp measurable_snd), fun _ _ => by unfold tker boltz Meh meh; /-> ⊢ 0 < (Real.exp (-(wick fun i => kap (ε i) * x✝¹ i) W / 2) * ∏ i, Real.exp (x✝¹ i * x✝ i - Real.cosh (ε i) * (x✝¹ i ^ 2 + x✝ i ^ 2) / 2) / √(2 * Real.pi * Real.exp (-ε i))) * Real.exp (-(wick fun i => kap (ε i) * x✝ i) W / 2) -/ positivity,
    fun x y => ?_, memLp_boltz (ε := ε) hW h.memLp, fun x u => boltz ε W x * Real.exp (∑ i,
      ((ε i / 2 - (2 * Real.pi).log - ((ε i).cosh + 1) * x i ^ 2) / 2 + x i * u i - u i ^ 2 / 4)),
    by fun_prop, fun _ _ => by unfold boltz; positivity, fun x y => ?_⟩ <;> rw [tker, mul_right_comm]
  --> x y : σ → ℝ  ⊢ boltz ε W x * boltz ε W y * Meh ε x y ≤ boltz ε W x * w x * (boltz ε W y * w y)
  · exact (mul_le_mul_of_nonneg_left (h.le x y) (by unfold boltz; positivity)).trans_eq (mul_mul_mul_comm ..)
  --> x y : σ → ℝ
  --> ⊢ boltz ε W x * boltz ε W y * Meh ε x y = ∫ (u : σ → ℝ), (fun x u => boltz ε W x * Real.exp (∑ i, ((ε i / 2 - Real.log (2 * Real.pi) - (Real.cosh (ε i) + 1) * x i ^ 2) / 2 + x i * u i - u i ^ 2 / 4))) x u * (fun x u => boltz ε W x * Real.exp (∑ i, ((ε i / 2 - Real.log (2 * Real.pi) - (Real.cosh (ε i) + 1) * x i ^ 2) / 2 + x i * u i - u i ^ 2 / 4))) y u
  simp only [mul_mul_mul_comm (boltz ε W x), integral_const_mul]
  --> ⊢ … = boltz ε W x * boltz ε W y * ∫ (a : σ → ℝ), Real.exp (∑ i, (… + x i * a i - a i ^ 2 / 4)) * Real.exp (∑ i, ((ε i / 2 - Real.log (2 * Real.pi) - (Real.cosh (ε i) + 1) * y i ^ 2) / 2 + y i * a i - a i ^ 2 / 4))
  convert congrArg (boltz ε W x * boltz ε W y * ·) (Tr.integral_exp_quad (fun i => ε i / 2 - (2 * Real.pi).log - ((ε i).cosh + 1) * (x i ^ 2 + y i ^ 2) / 2)
    (fun i => x i + y i) _ fun _ => one_pos).symm using 2
  --> ⊢ Meh ε x y = Real.exp (∑ i, (ε i / 2 - Real.log (2 * Real.pi) - (Real.cosh (ε i) + 1) * (x i ^ 2 + y i ^ 2) / 2 + (x i + y i) ^ 2 / 1 / 2 + Real.log (2 * Real.pi / 1) / 2))
  · rw [Real.exp_sum, Meh]
    --> ⊢ ∏ i, meh (ε i) (x i) (y i) = ∏ x_1, Real.exp (ε x_1 / 2 - Real.log (2 * Real.pi) - (Real.cosh (ε x_1) + 1) * (x x_1 ^ 2 + y x_1 ^ 2) / 2 + (x x_1 + y x_1) ^ 2 / 1 / 2 + Real.log (2 * Real.pi / 1) / 2)
    refine prod_congr rfl fun i _ => ?_
    --> i : σ;  x✝ : i ∈ univ
    --> ⊢ meh (ε i) (x i) (y i) = Real.exp (ε i / 2 - Real.log (2 * Real.pi) - (Real.cosh (ε i) + 1) * (x i ^ 2 + y i ^ 2) / 2 + (x i + y i) ^ 2 / 1 / 2 + Real.log (2 * Real.pi / 1) / 2)
    rw [meh, ← Real.exp_log Real.two_pi_pos, ← Real.exp_add, ← Real.exp_half, ← Real.exp_sub, div_one, div_one, Real.log_exp]
    --> ⊢ Real.exp (x i * y i - Real.cosh (ε i) * (x i ^ 2 + y i ^ 2) / 2 - (Real.log (2 * Real.pi) + -ε i) / 2) = Real.exp (… + (x i + y i) ^ 2 / 2 + Real.log (2 * Real.pi) / 2)
    congr 1; /-> ⊢ … - (Real.log (2 * Real.pi) + -ε i) / 2 = … + Real.log (2 * Real.pi) / 2 -/ ring
  --> ⊢ … = ∫ (u : σ → ℝ), Real.exp (∑ i, (ε i / 2 - Real.log (2 * Real.pi) - (Real.cosh (ε i) + 1) * (x i ^ 2 + y i ^ 2) / 2 + (x i + y i) * u i - 1 * u i ^ 2 / 2))
  · simp only [← Real.exp_add, ← sum_add_distrib]
    --> ⊢ ∫ (a : σ → ℝ), Real.exp (∑ x_1, ((ε x_1 / 2 - Real.log (2 * Real.pi) - (Real.cosh (ε x_1) + 1) * x x_1 ^ 2) / 2 + x x_1 * a x_1 - a x_1 ^ 2 / 4 + ((ε x_1 / 2 - Real.log (2 * Real.pi) - (Real.cosh (ε x_1) + 1) * y x_1 ^ 2) / 2 + y x_1 * a x_1 - a x_1 ^ 2 / 4))) = …
    exact congrArg _ (funext fun _ => congrArg _ (sum_congr rfl fun _ _ => by ring))

theorem trPow_tker {M : ℕ} [NeZero M] (r : ZMod M × σ → ℝ) (hr : ∀ p k, (lap M p + (2 * (ε k).cosh - 2)) * r (p, k) ^ 2 = 1) :
    ∃ c ≥ 0, ∀ W B, (∀ η, B ≤ wick η W) → Tr.trPow (tker ε W) M = c * ∫ z : ZMod M × σ → ℝ,
      Real.exp (∑ t, -wick (fun k => kap (ε k) * ∑ p, hart M t p * (r (p, k) * z (p, k))) W) * LPA.gw z := by
  have e (z t k) : LPA.fld (fun x p => if x.2 = p.2 then hart M x.1 p.1 else 0) r z (t, k) = ∑ p, hart M t p * (r (p, k) * z (p, k)) := by
    simp [LPA.fld, Fintype.sum_prod_type, mul_assoc]
  obtain ⟨c, c0, h⟩ := LPA.change_vars (fun x p => if x.2 = p.2 then hart M x.1 p.1 else 0) r (W := fun φ =>
      Real.exp (-(1 / 2) * ∑ k, (∑ t, (φ (t + 1, k) - φ (t, k)) ^ 2 + (2 * (ε k).cosh - 2) * ∑ t, φ (t, k) ^ 2))) fun z => by
    --> z : ZMod M × σ → ℝ
    --> ⊢ Real.exp (-(1 / 2) * ∑ k, (∑ t, (LPA.fld (fun x p => if x.2 = p.2 then hart M x.1 p.1 else 0) r z (t + 1, k) - LPA.fld (fun x p => if x.2 = p.2 then hart M x.1 p.1 else 0) r z (t, k)) ^ 2 + (2 * Real.cosh (ε k) - 2) * ∑ t, LPA.fld (fun x p => if x.2 = p.2 then hart M x.1 p.1 else 0) r z (t, k) ^ 2)) = LPA.gw z
    simp only [e, Tr.hart_sum_diff_sq, Tr.hart_sum_sq, LPA.gw, Fintype.sum_prod_type_right]
    --> ⊢ Real.exp (-(1 / 2) * ∑ x, (∑ k, lap M k * (r (k, x) * z (k, x)) ^ 2 + (2 * Real.cosh (ε x) - 2) * ∑ k, (r (k, x) * z (k, x)) ^ 2)) = Real.exp (-(1 / 2) * ∑ y, ∑ x, z (x, y) ^ 2)
    congr! 3 with k
    --> k : σ;  a✝ : k ∈ univ
    --> ⊢ ∑ k_1, lap M k_1 * (r (k_1, k) * z (k_1, k)) ^ 2 + (2 * Real.cosh (ε k) - 2) * ∑ k_1, (r (k_1, k) * z (k_1, k)) ^ 2 = ∑ x, z (x, k) ^ 2
    rw [Finset.mul_sum, ← sum_add_distrib]
    --> ⊢ ∑ x, (lap M x * (r (x, k) * z (x, k)) ^ 2 + (2 * Real.cosh (ε k) - 2) * (r (x, k) * z (x, k)) ^ 2) = ∑ x, z (x, k) ^ 2
    exact sum_congr rfl fun p _ => by linear_combination z (p, k) ^ 2 * hr p k
  --> c : ℝ;  c0 : 0 ≤ c
  --> h : ∀ (F : (ZMod M × σ → ℝ) → ℝ), ∫ (φ : ZMod M × σ → ℝ), F φ * Real.exp (-(1 / 2) * ∑ k, (∑ t, (φ (t + 1, k) - φ (t, k)) ^ 2 + (2 * Real.cosh (ε k) - 2) * ∑ t, φ (t, k) ^ 2)) = c * ∫ (z : ZMod M × σ → ℝ), F (LPA.fld (fun x p => if x.2 = p.2 then hart M x.1 p.1 else 0) r z) * LPA.gw z
  refine ⟨c / ∏ _ : ZMod M, ∏ k, √(2 * Real.pi * Real.exp (-ε k)), by positivity, fun W B hW => ?_⟩
  --> W : Fock σ;  B : ℝ;  hW : ∀ (η : σ → ℝ), B ≤ (wick η) W
  --> ⊢ Tr.trPow (tker ε W) M = (c / ∏ x, ∏ k, √(2 * Real.pi * Real.exp (-ε k))) * …
  obtain ⟨w, hw⟩ := nice_tker hε hW
  --> w : (σ → ℝ) → ℝ;  hw : Tr.Nice (tker ε W) w
  specialize h fun φ => Real.exp (∑ t, -wick (fun k => kap (ε k) * φ (t, k)) W)
  --> h : ∫ (φ : ZMod M × σ → ℝ), Real.exp (∑ t, -(wick fun k => kap (ε k) * φ (t, k)) W) * … = c * ∫ (z : ZMod M × σ → ℝ), Real.exp (∑ t, -(wick fun k => kap (ε k) * LPA.fld … r z (t, k)) W) * LPA.gw z
  simp only [e] at h
  --> h : … = c * ∫ (z : ZMod M × σ → ℝ), Real.exp (∑ x, -(wick fun k => kap (ε k) * ∑ p, hart M x p * (r (p, k) * z (p, k))) W) * LPA.gw z
  rw [div_mul_eq_mul_div, ← h, ← (Tr.uncurry_preserving _ _).integral_comp', ← hw.cyc_eq, ← integral_div]
  refine congrArg _ (funext fun Φ => ?_)
  --> Φ : ZMod M → σ → ℝ
  --> ⊢ ∏ t, tker ε W (Φ t) (Φ (t + 1)) = Real.exp (∑ t, -(wick fun k => kap (ε k) * (MeasurableEquiv.curry (ZMod M) σ ℝ).symm Φ (t, k)) W) * Real.exp (-(1 / 2) * ∑ k, (∑ t, ((MeasurableEquiv.curry (ZMod M) σ ℝ).symm Φ (t + 1, k) - (MeasurableEquiv.curry (ZMod M) σ ℝ).symm Φ (t, k)) ^ 2 + (2 * Real.cosh (ε k) - 2) * ∑ t, (MeasurableEquiv.curry (ZMod M) σ ℝ).symm Φ (t, k) ^ 2)) / …
  have s (f : (σ → ℝ) → ℝ) : ∑ t, f (Φ (t + 1)) = ∑ t, f (Φ t) := Equiv.sum_comp (.addRight 1) (f ∘ Φ)
  simp only [tker, boltz, Meh, meh, prod_div_distrib, ← mul_div_assoc (Real.exp _), div_mul_eq_mul_div (Real.exp _), ← Real.exp_sum, ← Real.exp_add,
    MeasurableEquiv.coe_curry_symm, Function.uncurry]
  --> ⊢ Real.exp (∑ x, (-(wick fun i => kap (ε i) * Φ x i) W / 2 + ∑ x_1, (Φ x x_1 * Φ (x + 1) x_1 - Real.cosh (ε x_1) * (Φ x x_1 ^ 2 + Φ (x + 1) x_1 ^ 2) / 2) + -(wick fun i => kap (ε i) * Φ (x + 1) i) W / 2)) / ∏ x, ∏ x, √(2 * Real.pi * Real.exp (-ε x)) = Real.exp (∑ t, -(wick fun k => kap (ε k) * Φ t k) W + -(1 / 2) * ∑ k, (∑ t, (Φ (t + 1) k - Φ t k) ^ 2 + (2 * Real.cosh (ε k) - 2) * ∑ t, Φ t k ^ 2)) / …
  rw [sum_add_distrib, sum_add_distrib, s fun y => -wick (fun k => kap (ε k) * y k) W / 2, add_right_comm, ← sum_div, add_halves, sum_comm,
    Finset.mul_sum]
  --> ⊢ Real.exp (∑ i, -(wick fun i_1 => kap (ε i_1) * Φ i i_1) W + ∑ y, ∑ x, (Φ x y * Φ (x + 1) y - Real.cosh (ε y) * (Φ x y ^ 2 + Φ (x + 1) y ^ 2) / 2)) / … = Real.exp (… + ∑ i, -(1 / 2) * (∑ t, (Φ (t + 1) i - Φ t i) ^ 2 + (2 * Real.cosh (ε i) - 2) * ∑ t, Φ t i ^ 2)) / …
  congr! 4 with k
  --> k : σ;  a✝ : k ∈ univ
  --> ⊢ ∑ x, (Φ x k * Φ (x + 1) k - Real.cosh (ε k) * (Φ x k ^ 2 + Φ (x + 1) k ^ 2) / 2) = -(1 / 2) * (∑ t, (Φ (t + 1) k - Φ t k) ^ 2 + (2 * Real.cosh (ε k) - 2) * ∑ t, Φ t k ^ 2)
  simp only [sum_add_distrib, sum_sub_distrib, sub_sq, ← sum_div, mul_assoc, ← Finset.mul_sum, s (· k ^ 2), mul_comm (Φ (_ + 1) k)]
  --> ⊢ ∑ x, Φ x k * Φ (x + 1) k - Real.cosh (ε k) * (∑ x, Φ x k ^ 2 + ∑ x, Φ x k ^ 2) / 2 = -(1 / 2) * (∑ x, Φ x k ^ 2 - 2 * ∑ i, Φ i k * Φ (i + 1) k + ∑ x, Φ x k ^ 2 + (2 * Real.cosh (ε k) - 2) * ∑ x, Φ x k ^ 2)
  ring

theorem topLE_of_trace (hW : ∀ η, B ≤ wick η W) (h : ∀ᶠ M : ℕ+ in atTop, Tr.trPow (tker ε W) M ≤ Tr.trPow (tker ε 0) M) :
    TopLE (tker ε W) 1 := by
  have h0 (η : σ → ℝ) := (wick η).map_zero.ge
  --> h0 : ∀ (η : σ → ℝ), 0 ≤ (wick η) 0
  obtain ⟨w, hw⟩ := nice_tker hε hW
  --> w : (σ → ℝ) → ℝ;  hw : Tr.Nice (tker ε W) w
  obtain ⟨v, hv⟩ := nice_tker hε h0
  --> v : (σ → ℝ) → ℝ;  hv : Tr.Nice (tker ε 0) v
  have free := topLE_of_even hε h0 (map_zero _) fun p _ => by
    --> p : Fock σ;  x✝ : (scale (-1)) p = p  ⊢ 0 ≤ hform ε 0 p p
    simpa [hform, boltz, integral_emb_mul hε] using ip_diagOp_mono (p := p) fun m _ => Real.one_le_exp (en_nonneg (fun i => (hε i).le) m)
  --> free : TopLE (tker ε 0) 1
  rw [← Real.exp_zero] at free ⊢
  --> free : TopLE (tker ε 0) (Real.exp 0)  ⊢ TopLE (tker ε W) (Real.exp 0)
  refine fun f hf => ge_of_tendsto ((tendsto_div_cast (Tr.trPow (tker ε 0) 2).log).rexp.mul_const _) ?_
  --> f : (σ → ℝ) → ℝ;  hf : MemLp f 2 volume
  --> ⊢ ∀ᶠ (c : ℕ+) in atTop, kf (tker ε W) f f ≤ Real.exp (Real.log (Tr.trPow (tker ε 0) 2) / ↑↑c) * ∫ (x : σ → ℝ), f x ^ 2
  filter_upwards [h, eventually_pnat (eventually_ge_atTop 2)] with M h hM
  --> M : ℕ+;  h : Tr.trPow (tker ε W) ↑M ≤ Tr.trPow (tker ε 0) ↑M;  hM : 2 ≤ ↑M
  --> ⊢ kf (tker ε W) f f ≤ Real.exp (Real.log (Tr.trPow (tker ε 0) 2) / ↑↑M) * ∫ (x : σ → ℝ), f x ^ 2
  refine hw.formLE hM ((Real.log_le_log (hw.trPow_pos _) h).trans ((hv.log_le free le_rfl hM).trans_eq ?_)) f hf
  --> ⊢ Real.log (Tr.trPow (tker ε 0) 2) + (↑↑M - ↑2) * 0 = ↑↑M * (Real.log (Tr.trPow (tker ε 0) 2) / ↑↑M)
  rw [mul_zero, add_zero, mul_div_cancel₀ _ (cast_pos M).ne']

theorem hform_eq : hform ε W p p = ip p (diagOp (fun m => (en ε m).exp) p)
    - (∫ z, (-wick z W).exp * wick z p ^ 2 * LPA.gw z) / ∫ z : σ → ℝ, LPA.gw z := by
  have e (z k) : kap (ε k) * LPA.fld (fun x p => if x = p then 1 else 0) (fun k => (kap (ε k))⁻¹) z k = z k := by
    simp [LPA.fld, (kap_pos (hε k)).ne']
  obtain ⟨c, -, h⟩ := LPA.change_vars _ _ (W := fun y => LPA.gw fun k => kap (ε k) * y k) fun z => congrArg _ (funext (e z))
  --> c : ℝ
  --> h : ∀ (F : (σ → ℝ) → ℝ), (∫ (φ : σ → ℝ), F φ * LPA.gw fun k => kap (ε k) * φ k) = c * ∫ (z : σ → ℝ), F (LPA.fld (fun x p => if x = p then 1 else 0) (fun k => (kap (ε k))⁻¹) z) * LPA.gw z
  obtain ⟨d, hd⟩ : ∃ d, ∀ y, Om ε y ^ 2 = (LPA.gw fun k => kap (ε k) * y k) / d := ⟨_, fun y => by
    --> y : σ → ℝ  ⊢ Om ε y ^ 2 = (LPA.gw fun k => kap (ε k) * y k) / ?m.184
    simp only [Om, ← prod_pow, gs_sq, prod_div_distrib, ← Real.exp_sum, LPA.gw, mul_pow, kap_sq (hε _), Finset.mul_sum]
    --> ⊢ Real.exp (∑ x, -Real.sinh (ε x) * y x ^ 2) / ∏ x, √(Real.pi / Real.sinh (ε x)) = Real.exp (∑ i, -(1 / 2) * (2 * Real.sinh (ε i) * y i ^ 2)) / ?m.184
    refine congrArg (Real.exp · / ∏ k, √(Real.pi / (ε k).sinh)) (sum_congr rfl fun _ _ => by ring)⟩
  have this W p : ∫ y, boltz ε W y * emb ε p y * (boltz ε W y * emb ε p y) = c / d * ∫ z, (-wick z W).exp * wick z p ^ 2 * LPA.gw z := by
    specialize h fun y => (fun z => (-wick z W).exp * wick z p ^ 2) fun k => kap (ε k) * y k
    --> h : (∫ (φ : σ → ℝ), ((fun z => Real.exp (-(wick z) W) * (wick z) p ^ 2) fun k => kap (ε k) * φ k) * LPA.gw fun k => kap (ε k) * φ k) = c * ∫ (z : σ → ℝ), ((fun z => Real.exp (-(wick z) W) * (wick z) p ^ 2) fun k => kap (ε k) * LPA.fld (fun x p => if x = p then 1 else 0) (fun k => (kap (ε k))⁻¹) z k) * LPA.gw z
    simp only [e] at h
    --> h : (∫ (φ : σ → ℝ), Real.exp (-(wick fun k => kap (ε k) * φ k) W) * (wick fun k => kap (ε k) * φ k) p ^ 2 * LPA.gw fun k => kap (ε k) * φ k) = c * ∫ (z : σ → ℝ), Real.exp (-(wick fun k => z k) W) * (wick fun k => z k) p ^ 2 * LPA.gw z
    rw [div_mul_eq_mul_div, ← h, ← integral_div]
    --> ⊢ … = ∫ (a : σ → ℝ), (Real.exp (-(wick fun k => kap (ε k) * a k) W) * (wick fun k => kap (ε k) * a k) p ^ 2 * LPA.gw fun k => kap (ε k) * a k) / d
    congr! 2
    --> ⊢ boltz ε W x✝ * (emb ε) p x✝ * (boltz ε W x✝ * (emb ε) p x✝) = (Real.exp (-(wick fun k => kap (ε k) * x✝ k) W) * (wick fun k => kap (ε k) * x✝ k) p ^ 2 * LPA.gw fun k => kap (ε k) * x✝ k) / d
    rw [boltz_mul, emb_apply, mul_div_assoc, ← hd]; /-> ⊢ Real.exp (-(wick fun i => kap (ε i) * x✝ i) W) * (Om ε x✝ * (wick fun i => kap (ε i) * x✝ i) p * (Om ε x✝ * (wick fun i => kap (ε i) * x✝ i) p)) = … * Om ε x✝ ^ 2 -/ ring
  have h := this 0 1
  --> h : ∫ (y : σ → ℝ), boltz ε 0 y * (emb ε) 1 y * (boltz ε 0 y * (emb ε) 1 y) = c / d * ∫ (z : σ → ℝ), Real.exp (-(wick z) 0) * (wick z) 1 ^ 2 * LPA.gw z
  simp [boltz, integral_emb_mul hε, wick_one] at h
  --> h : 1 = c / d * ∫ (z : σ → ℝ), LPA.gw z
  rw [hform, this, eq_inv_of_mul_eq_one_left h.symm, inv_mul_eq_div]

theorem hform_slow {κ u K : ℝ} (hε' : ∀ i, 0 < ε' i) (h : ∀ i, ε' i ≤ 0.99 * ε i) (hW : ∀ η, -wick η W = κ + -wick η W') (hκ : κ.exp ≤ 1 + u)
    (u0 : 0 ≤ u) (hK : (99 * u).exp * u ≤ K) (H : 0 ≤ hform ε' W' p p) :
    ip p (diagOp (en fun i => ε i - ε' i) p) ≤ hform ε W p p + K * ip p p := by
  rw [hform_eq hε'] at H
  --> H : 0 ≤ ip p ((diagOp fun m => Real.exp (en ε' m)) p) - (∫ (z : σ → ℝ), Real.exp (-(wick z) W') * (wick z) p ^ 2 * LPA.gw z) / ∫ (z : σ → ℝ), LPA.gw z
  have := ip_diagOp_mono (p := p) (f := en fun i => ε i - ε' i) (g := fun m => (en ε m).exp - κ.exp * (en ε' m).exp + K) fun m _ => ?_
  --> this : ip p ((diagOp (en fun i => ε i - ε' i)) p) ≤ ip p ((diagOp fun m => Real.exp (en ε m) - Real.exp κ * Real.exp (en ε' m) + K) p)
  · simp only [hform_eq hε, hW, Real.exp_add, mul_assoc κ.exp, integral_const_mul, ip_diagOp, add_mul, sub_mul, sum_add_distrib, sum_sub_distrib,
      ← Finset.mul_sum, ip.eq_1 p p] at this H ⊢
    --> H : 0 ≤ ∑ m ∈ MvPolynomial.support p, Real.exp (en ε' m) * (mfact m * MvPolynomial.coeff m p * MvPolynomial.coeff m p) - …
    --> ⊢ (long)
    linear_combination this + κ.exp * H
  --> m : σ →₀ ℕ;  x✝ : MvPolynomial.coeff m p ≠ 0
  --> ⊢ en (fun i => ε i - ε' i) m ≤ Real.exp (en ε m) - Real.exp κ * Real.exp (en ε' m) + K
  have a : (en fun i => ε i - ε' i) m = en ε m - en ε' m := by simp only [en, sub_mul, sum_sub_distrib]
  have b : en ε' m ≤ 0.99 * en ε m := (en_mono h m).trans_eq (by simp only [en, Finset.mul_sum, mul_assoc])
  have c := Real.one_le_exp (en_nonneg (fun i => (hε' i).le) m)
  --> c : 1 ≤ Real.exp (en ε' m)
  rw [a]
  --> ⊢ en ε m - en ε' m ≤ Real.exp (en ε m) - Real.exp κ * Real.exp (en ε' m) + K
  generalize en ε m = y, en ε' m = x at b c
  --> y x : ℝ;  b : x ≤ 0.99 * y;  c : 1 ≤ Real.exp x  ⊢ y - x ≤ Real.exp y - Real.exp κ * Real.exp x + K
  grw [hκ, ← hK, show y.exp = x.exp * (y - x).exp by rw [← Real.exp_add, add_sub_cancel], ← Real.add_one_le_exp (y - x)]
  --> ⊢ y - x ≤ Real.exp x * (y - x + 1) - (1 + u) * Real.exp x + Real.exp (99 * u) * u
  obtain h | h := le_total u (y - x)
  --> h : u ≤ y - x
  · linear_combination mul_le_mul_of_nonneg_left h (sub_nonneg.2 c) + u * Real.one_le_exp (x := 99 * u) (by positivity)
  --> h : y - x ≤ u
  · linear_combination u * Real.exp_monotone (show x ≤ 99 * u by linarith only [b, h]) + mul_nonneg (sub_nonneg.2 c)
      (show 0 ≤ y - x by linarith only [b, Real.one_le_exp_iff.1 c])

end

variable {n N M : ℕ} [NeZero n] [NeZero N] [NeZero M] {b J : ZMod N → ℝ} {β : ℝ} (H : Slow n b β)
include H

def Slow.modes (M : ℕ) [NeZero M] : LPA.Modes (ZMod M × ZMod N) (ZMod M × ZMod N) := by
  have := H.β0; have := cast_pos n; have := cast_pos N; have := cast_pos M
  --> this✝² : 0 < β;  this✝¹ : 0 < ↑n;  this✝ : 0 < ↑N;  this : 0 < ↑M
  refine ⟨β / n ^ 2, n ^ 2 / β / M / N, fun x p => √(n ^ 2 / β) * (hart M x.1 p.1 * hart N x.2 p.2), cov n b β, by positivity, by positivity,
    H.cov_le_one, fun u => ?_, fun G x => ?_⟩ <;>
    simp only [mul_assoc √_, mul_assoc (_ ^ 2), ← Finset.mul_sum, mul_pow] <;> rw [Real.sq_sqrt (by positivity)]
  --> u : ZMod M × ZMod N → ℝ
  --> ⊢ β / ↑n ^ 2 * (↑n ^ 2 / β * ∑ i, (∑ i_1, hart M i_1.1 i.1 * hart N i_1.2 i.2 * u i_1) ^ 2) ≤ ∑ x, u x ^ 2
  · rw [← inv_div, inv_mul_cancel_left₀ (by positivity), ← LPA.hart₂_sq u]
    --> ⊢ ∑ i, (∑ i_1, hart M i_1.1 i.1 * hart N i_1.2 i.2 * u i_1) ^ 2 ≤ ∑ x, LPA.hart₂ u x ^ 2
    simp only [LPA.hart₂, hart_symm, le_rfl]
  --> G : ℝ → ℝ;  x : ZMod M × ZMod N
  --> ⊢ ↑n ^ 2 / β * ∑ i, hart M x.1 i.1 ^ 2 * (hart N x.2 i.2 ^ 2 * G (cov n b β i)) = ↑n ^ 2 / β / ↑M / ↑N * ∑ p, G (cov n b β p)
  simp only [Fintype.sum_prod_type, ← Finset.mul_sum,
    fun p : ZMod M => Tr.hart_sq_mul (f := fun k => G (cov n b β (p, k))) (by simp [cov, H.even, eps_neg])]
  --> ⊢ ↑n ^ 2 / β * ∑ x_1, hart M x.1 x_1 ^ 2 * ((∑ k, G (cov n b β (x_1, k))) / ↑N) = ↑n ^ 2 / β / ↑M / ↑N * ∑ x, ∑ y, G (cov n b β (x, y))
  rw [Tr.hart_sq_mul (by simp [cov, lap_neg]), ← sum_div]; /-> ⊢ ↑n ^ 2 / β * ((∑ i, ∑ k, G (cov n b β (i, k))) / ↑N / ↑M) = … -/ ring

theorem Slow.tendsto : Tendsto (fun M : ℕ+ => level n M b β 0) atTop (𝓝 (ringVar n N)) := by
  have e0 (k) := mul_pos (H.pos k) (eps_pos (n := n) k)
  --> e0 : ∀ (k : ZMod N), 0 < b k * eps n N k
  have t := (tendsto_finsetSum univ fun k _ => (((tendsto_atTop_add_const_right _ (-1) (Real.tendsto_exp_atTop.comp
    (tendsto_cast.atTop_mul_const (e0 k)))).const_div_atTop 2).const_add 1).div_const (2 * (eps n N k).sinh)).div_const N
  --> t : Tendsto (fun a => (∑ c, (1 + 2 / ((Real.exp ∘ fun x => ↑↑x * (b c * eps n N c)) a + -1)) / (2 * Real.sinh (eps n N c))) / ↑N) atTop (𝓝 ((∑ c, (1 + 0) / (2 * Real.sinh (eps n N c))) / ↑N))
  rw [add_zero] at t
  --> t : Tendsto … atTop (𝓝 ((∑ c, 1 / (2 * Real.sinh (eps n N c))) / ↑N))
  refine t.congr fun M => ?_
  --> M : ℕ+
  --> ⊢ (∑ c, (1 + 2 / ((Real.exp ∘ fun x => ↑↑x * (b c * eps n N c)) M + -1)) / (2 * Real.sinh (eps n N c))) / ↑N = level n (↑M) b β 0
  rw [level, Fintype.sum_prod_type_right, Finset.mul_sum, sum_div]
  --> ⊢ ∑ i, (1 + 2 / ((Real.exp ∘ fun x => ↑↑x * (b i * eps n N i)) M + -1)) / (2 * Real.sinh (eps n N i)) / ↑N = ∑ i, ↑n ^ 2 / β / ↑↑M / ↑N * ∑ x, √(cov n b β (x, i) - 0) ^ 2
  refine sum_congr rfl fun k _ => ?_
  --> k : ZMod N;  x✝ : k ∈ univ
  --> ⊢ (1 + 2 / ((Real.exp ∘ fun x => ↑↑x * (b k * eps n N k)) M + -1)) / (2 * Real.sinh (eps n N k)) / ↑N = ↑n ^ 2 / β / ↑↑M / ↑N * ∑ x, √(cov n b β (x, k) - 0) ^ 2
  have := H.β0; have := cast_pos n; have M0 := cast_pos M; have := sinh_eps_pos (n := n) k
  --> this✝¹ : 0 < β;  this✝ : 0 < ↑n;  M0 : 0 < ↑↑M;  this : 0 < Real.sinh (eps n N k)
  specialize e0 k
  --> e0 : 0 < b k * eps n N k
  simp only [cov, Function.comp, ← sub_eq_add_neg, sub_zero]
  --> ⊢ (1 + 2 / (Real.exp (↑↑M * (b k * eps n N k)) - 1)) / (2 * Real.sinh (eps n N k)) / ↑N = ↑n ^ 2 / β / ↑↑M / ↑N * ∑ x, √(β / ↑n ^ 2 * (Real.sinh (b k * eps n N k) / Real.sinh (eps n N k)) / (lap (↑M) x + (2 * Real.cosh (b k * eps n N k) - 2))) ^ 2
  generalize b k * _ = x at e0
  --> x : ℝ;  e0 : 0 < x
  --> ⊢ (1 + 2 / (Real.exp (↑↑M * x) - 1)) / (2 * Real.sinh (eps n N k)) / ↑N = ↑n ^ 2 / β / ↑↑M / ↑N * ∑ x_1, √(β / ↑n ^ 2 * (Real.sinh x / Real.sinh (eps n N k)) / (lap (↑M) x_1 + (2 * Real.cosh x - 2))) ^ 2
  have := sub_pos.2 (Real.one_lt_exp_iff.2 (mul_pos M0 e0)); have := (sq_nonneg x).trans (sq_le_cosh e0.le)
  --> this✝ : 0 < Real.exp (↑↑M * x) - 1;  this : 0 ≤ 2 * Real.cosh x - 2
  rw [sum_congr rfl (g := fun p => 2 * x.sinh / (2 * x.cosh - 2 * cs p) * (β / n ^ 2 / 2 / (eps n N k).sinh)) fun p _ => by
    --> p : ZMod ↑M;  x✝ : p ∈ univ
    --> ⊢ √(… / (lap (↑M) p + (2 * Real.cosh x - 2))) ^ 2 = 2 * Real.sinh x / (2 * Real.cosh x - 2 * cs p) * (β / ↑n ^ 2 / 2 / Real.sinh (eps n N k))
    have := lap_nonneg p; rw [Real.sq_sqrt (by positivity), lap_eq]; ring, ← sum_mul, Tr.sum_div_cosh_sub e0]
  --> ⊢ … = ↑n ^ 2 / β / ↑↑M / ↑N * ((2 * (Real.exp (↑↑M * x) * ↑↑M / (Real.exp (↑↑M * x) - 1)) - ↑↑M) * (β / ↑n ^ 2 / 2 / Real.sinh (eps n N k)))
  generalize Real.exp _ = y at *
  --> y : ℝ;  this : 0 < y - 1
  --> ⊢ (1 + 2 / (y - 1)) / (2 * Real.sinh (eps n N k)) / ↑N = ↑n ^ 2 / β / ↑↑M / ↑N * ((2 * (y * ↑↑M / (y - 1)) - ↑↑M) * …)
  field

theorem Slow.trace_le {g κ : ℝ} (hJ : IsCovRoot n N J) (hg : β * g = 9 / 20) (h : (H.modes M).Z 0 (fun y => g * wick4 (ringVar n N) y) ≤
    Real.exp (κ * (β / n ^ 2 * Fintype.card (ZMod M × ZMod N))) * ∫ z : ZMod M × ZMod N → ℝ, LPA.gw z) :
    Tr.trPow (tker (fun k => b k * eps n N k) (Gam (frame n N J) (pot n N J (9 / 20) (-(N / n * (β * κ)))))) M
      ≤ Tr.trPow (tker (fun k => b k * eps n N k) 0) M := by
  have e0 (k) := mul_pos (H.pos k) (eps_pos (n := n) k)
  --> e0 : ∀ (k : ZMod N), 0 < b k * eps n N k
  have := H.β0; have := cast_pos n
  --> this✝ : 0 < β;  this : 0 < ↑n
  obtain ⟨c, c0, e⟩ := trPow_tker (M := M) e0 (fun p => kap (eps n N p.2) / kap (b p.2 * eps n N p.2) * √(n ^ 2 / β) * √(cov n b β p - 0))
    fun p k => by
      --> p : ZMod M;  k : ZMod N
      --> ⊢ (lap M p + (2 * Real.cosh (b k * eps n N k) - 2)) * (kap (eps n N (p, k).2) / kap (b (p, k).2 * eps n N (p, k).2) * √(↑n ^ 2 / β) * √(cov n b β (p, k) - 0)) ^ 2 = 1
      specialize e0 k
      --> e0 : 0 < b k * eps n N k
      have := lap_nonneg p; have := (pow_pos e0 2).trans_le (sq_le_cosh e0.le); have := sinh_eps_pos (n := n) k
      --> this✝¹ : 0 ≤ lap M p;  this✝ : 0 < 2 * Real.cosh (b k * eps n N k) - 2
      --> this : 0 < Real.sinh (eps n N k)
      simp only [mul_pow, div_pow, kap_sq e0, kap_sq (eps_pos k), cov, sub_zero]
      --> ⊢ … * (2 * Real.sinh (eps n N k) / (2 * Real.sinh (b k * eps n N k)) * √(↑n ^ 2 / β) ^ 2 * √(β / ↑n ^ 2 * (Real.sinh (b k * eps n N k) / Real.sinh (eps n N k)) / (lap M p + (2 * Real.cosh (b k * eps n N k) - 2))) ^ 2) = 1
      generalize b k * eps n N k = x at *
      --> x : ℝ;  e0 : 0 < x;  this : 0 < 2 * Real.cosh x - 2
      --> ⊢ (lap M p + (2 * Real.cosh x - 2)) * (2 * Real.sinh (eps n N k) / (2 * Real.sinh x) * √(↑n ^ 2 / β) ^ 2 * √(β / ↑n ^ 2 * (Real.sinh x / Real.sinh (eps n N k)) / (lap M p + (2 * Real.cosh x - 2))) ^ 2) = 1
      generalize 2 * x.cosh - 2 = y at *
      --> y : ℝ;  this : 0 < y  ⊢ (lap M p + y) * (… * √(… / (lap M p + y)) ^ 2) = 1
      rw [Real.sq_sqrt (by positivity), Real.sq_sqrt (by positivity)]; /-> ⊢ (lap M p + y) * (… * (↑n ^ 2 / β) * …) = 1 -/ field
  --> c : ℝ;  c0 : c ≥ 0
  --> e : ∀ (W : Fock (ZMod N)) (B : ℝ), (∀ (η : ZMod N → ℝ), B ≤ (wick η) W) → Tr.trPow (tker (fun i => b i * eps n N i) W) M = c * ∫ (z : ZMod M × ZMod N → ℝ), Real.exp (∑ t, -(wick fun k => kap (b k * eps n N k) * ∑ p, hart M t p * (kap (eps n N (p, k).2) / kap (b (p, k).2 * eps n N (p, k).2) * √(↑n ^ 2 / β) * √(cov n b β (p, k) - 0) * z (p, k))) W) * LPA.gw z
  rw [← inv_mul_le_iff₀ (Real.exp_pos _), LPA.Modes.Z, LPA.zint, ← integral_const_mul] at h
  --> h : ∫ (a : ZMod M × ZMod N → ℝ), (Real.exp …)⁻¹ * (LPA.bw (H.modes M).a (H.modes M).U (fun p => √((H.modes M).c p - 0)) (fun y => g * wick4 (ringVar n N) y) a * LPA.gw a) ≤ …
  rw [e _ _ (wick_pot_ge hJ (by norm_num)), e 0 0 (by simp)]
  refine mul_le_mul_of_nonneg_left (le_of_eq_of_le (congrArg _ (funext fun z => ?_)) (h.trans_eq (by simp))) c0
  --> z : ZMod M × ZMod N → ℝ
  --> ⊢ Real.exp (∑ t, -(wick fun k => kap (b k * eps n N k) * ∑ p, hart M t p * (kap (eps n N (p, k).2) / kap (b (p, k).2 * eps n N (p, k).2) * √(↑n ^ 2 / β) * √(cov n b β (p, k) - 0) * z (p, k))) …) * LPA.gw z = (Real.exp (κ * (β / ↑n ^ 2 * ↑(Fintype.card (ZMod M × ZMod N)))))⁻¹ * (LPA.bw (H.modes M).a (H.modes M).U (fun p => √((H.modes M).c p - 0)) (fun y => g * wick4 (ringVar n N) y) z * LPA.gw z)
  have this t x : (hart N *ᵥ fun k => kap (b k * eps n N k) * (∑ p, hart M t p * (kap (eps n N k) / kap (b k * eps n N k) * √(n ^ 2 / β)
      * √(cov n b β (p, k) - 0) * z (p, k))) / kap (eps n N k)) x = LPA.fld (H.modes M).U (fun p => √((H.modes M).c p - 0)) z (t, x) := by
    simp only [LPA.fld, Slow.modes, mulVec, dotProduct, Fintype.sum_prod_type_right, Finset.mul_sum, sum_div]
    --> ⊢ ∑ x_1, ∑ i, hart N x x_1 * (kap (b x_1 * eps n N x_1) * (hart M t i * (kap (eps n N x_1) / kap (b x_1 * eps n N x_1) * √(↑n ^ 2 / β) * √(cov n b β (i, x_1) - 0) * z (i, x_1))) / kap (eps n N x_1)) = ∑ x_1, ∑ x_2, √(↑n ^ 2 / β) * (hart M t x_2 * hart N x x_1) * √(cov n b β (x_2, x_1) - 0) * z (x_2, x_1)
    refine sum_congr rfl fun k _ => sum_congr rfl fun p _ => ?_
    --> k : ZMod N;  x✝¹ : k ∈ univ;  p : ZMod M;  x✝ : p ∈ univ
    --> ⊢ hart N x k * (kap (b k * eps n N k) * (hart M t p * (kap (eps n N k) / kap (b k * eps n N k) * √(↑n ^ 2 / β) * √(cov n b β (p, k) - 0) * z (p, k))) / kap (eps n N k)) = √(↑n ^ 2 / β) * (hart M t p * hart N x k) * √(cov n b β (p, k) - 0) * z (p, k)
    have := kap_pos (e0 k); have := kap_pos (eps_pos (n := n) k)
    --> this✝ : 0 < kap (b k * eps n N k);  this : 0 < kap (eps n N k)
    field
  rw [← mul_assoc _⁻¹, LPA.bw, ← Real.exp_neg, ← Real.exp_add, Fintype.sum_prod_type, show (H.modes M).a = β / n ^ 2 from rfl]
  --> ⊢ … = Real.exp (-… + -(β / ↑n ^ 2) * ∑ x, ∑ y, g * wick4 (ringVar n N) (LPA.fld (H.modes M).U (fun p => √((H.modes M).c p - 0)) z (x, y))) * LPA.gw z
  congr 2
  simp only [wick_pot hJ, this, sum_neg_distrib, sum_sub_distrib, sum_const, ← Finset.mul_sum, ← sum_div, card_univ, Fintype.card_prod, ZMod.card,
    Nat.cast_mul, ← hg]
  --> ⊢ -(β * g * ((∑ i, ∑ x, wick4 (ringVar n N) (LPA.fld (H.modes M).U (fun p => √((H.modes M).c p - 0)) z (i, x))) / ↑n ^ 2) - M • (-(↑N / ↑n * (β * κ)) / ↑n)) = -(κ * (β / ↑n ^ 2 * (↑M * ↑N))) + -(β / ↑n ^ 2) * (g * ∑ i, ∑ i_1, wick4 (ringVar n N) (LPA.fld (H.modes M).U (fun p => √((H.modes M).c p - 0)) z (i, i_1)))
  ring

theorem Slow.topLE (f : FactsLPA) (hJ : IsCovRoot n N J) (hg : β * lpa_g = 9 / 20) (hC : 20 ≤ ringVar n N) (h1 : (80 : ℝ) ≤ N / n)
    (h2 : N / n ≤ (300 : ℝ)) (h : ∀ k < lpa_N, 1 ≤ lpa_tau 1 k ∨ Dry n b β (lpa_tau 1 k) (lpa_s k - 1e-6)) :
    TopLE (tker (fun k => b k * eps n N k) (Gam (frame n N J) (pot n N J (9 / 20) (-(N / n * (β * lpa_kappa)))))) 1 := by
  refine topLE_of_trace (fun k => mul_pos (H.pos k) (eps_pos k)) (wick_pot_ge hJ (by norm_num)) ?_
  --> ⊢ ∀ᶠ (M : ℕ+) in atTop, Tr.trPow … ↑M ≤ Tr.trPow (tker (fun k => b k * eps n N k) 0) ↑M
  filter_upwards [(H.tendsto.const_sub (ringVar n N)).abs.eventually_le_const (u := 1e-7) (by norm_num),
    (tendsto_div_cast (n ^ 2 / β)).eventually_le_const (u := 1e-7) (by norm_num)] with M a c
  --> M : ℕ+;  a : |ringVar n N - level n (↑M) b β 0| ≤ 1e-7;  c : ↑n ^ 2 / β / ↑↑M ≤ 1e-7
  have e : _ + (H.modes M).s 0 = _ := sub_add_cancel (ringVar n N) (level n M b β 0)
  --> e : ringVar n N - level n (↑M) b β 0 + (H.modes ↑M).s 0 = ringVar n N
  generalize ringVar n N - level n M b β 0 = δ at a e
  --> δ : ℝ;  a : |δ| ≤ 1e-7;  e : δ + (H.modes ↑M).s 0 = ringVar n N
  have lev {σ₀} {T : ℝ → ℝ} (h : ∀ σ ≥ σ₀, 1 ≤ T σ ∨ ∃ σ' ≤ σ, Dry n b β (T σ) (σ' - 1e-6)) : (H.modes M).Level δ σ₀ T :=
    fun t ht hs => (h _ hs).elim ht.2.trans fun ⟨_, h, d⟩ => le_of_not_ge fun h' => by
      --> σ₀ : ℝ;  T : ℝ → ℝ;  h✝ : ∀ σ ≥ σ₀, 1 ≤ T σ ∨ ∃ σ' ≤ σ, Dry n b β (T σ) (σ' - 1e-6);  t : ℝ
      --> ht : t ∈ Set.Icc 0 1;  hs : σ₀ ≤ δ + (H.modes ↑M).s t
      --> x✝ : ∃ σ' ≤ δ + (H.modes ↑M).s t, Dry n b β (T (δ + (H.modes ↑M).s t)) (σ' - 1e-6)
      --> h : w✝ ≤ δ + (H.modes ↑M).s t;  d : Dry n b β (T (δ + (H.modes ↑M).s t)) (w✝ - 1e-6)
      --> h' : T (δ + (H.modes ↑M).s t) ≤ t  ⊢ False
      linarith only [((H.modes M).s_anti h').trans (d M), h, c, le_of_abs_le a]
  exact H.trace_le hJ hg (e ▸ LPA.num_bound f one_lt_two _ (a.trans (by norm_num)) (fun k hk => lev fun σ hσ => (h k hk).imp_right (⟨_, hσ, ·⟩))
    (lev fun σ hσ => .inr ⟨σ, le_rfl, H.dry_uv h1 h2 hσ⟩) (e ▸ hC))

theorem Slow.ham_ge {E E' u K : ℝ} (hJ : IsCovRoot n N J) (T : TopLE (tker (fun k => b k * eps n N k) (Gam (frame n N J) (pot n N J (9 / 20) E'))) 1)
    (hκ : ((E - E') / n).exp ≤ 1 + u / n) (u0 : 0 ≤ u) (hK : (99 * (u / n)).exp * u ≤ K) (p) :
    qform N (fun k => (1 - b k) * omg n N k) p ≤ ham n N J (9 / 20) E p p + K * ip p p := by
  have e0 (k) := mul_pos (H.pos k) (eps_pos (n := n) k)
  --> e0 : ∀ (k : ZMod N), 0 < b k * eps n N k
  have := cast_pos n
  --> this : 0 < ↑n
  have := hform_slow (W := Gam (frame n N J) (pot n N J (9 / 20) E)) (p := Gam (frame n N J) p) (K := K / n) eps_pos e0
    (fun k => mul_le_mul_of_nonneg_right (H.hi k) (eps_pos k).le) (fun η => by rw [wick_pot hJ, wick_pot hJ]; ring) hκ (by positivity)
    (by linear_combination hK / (n : ℝ)) (hform_nonneg e0 (wick_pot_ge hJ (by norm_num)) rfl (T _))
  --> this : ip ((Gam (frame n N J)) p) ((diagOp (en fun i => eps n N i - b i * eps n N i)) ((Gam (frame n N J)) p)) ≤ hform (eps n N) ((Gam (frame n N J)) (pot n N J (9 / 20) E)) ((Gam (frame n N J)) p) ((Gam (frame n N J)) p) + K / ↑n * ip ((Gam (frame n N J)) p) ((Gam (frame n N J)) p)
  rw [diagOp_frame (by simp [H.even, eps_neg]), ip_Gam (frame_orth hJ), ip_Gam (frame_orth hJ), ← qform] at this
  --> this : qform N (fun i => eps n N i - b i * eps n N i) p ≤ … + K / ↑n * ip p p
  grw [qform_mono (g := fun k => n * (eps n N k - b k * eps n N k)) fun k => le_of_eq (by rw [omg]; ring), qform_const_mul, this, ham]
  --> ⊢ ↑n * (hform (eps n N) ((Gam (frame n N J)) (pot n N J (9 / 20) E)) ((Gam (frame n N J)) p) ((Gam (frame n N J)) p) + K / ↑n * ip p p) ≤ ↑n * hform (eps n N) ((Gam (frame n N J)) (pot n N J (9 / 20) E)) ((Gam (frame n N J)) p) ((Gam (frame n N J)) p) + K * ip p p
  apply le_of_eq; /-> ⊢ ↑n * (hform (eps n N) ((Gam (frame n N J)) (pot n N J (9 / 20) E)) ((Gam (frame n N J)) p) ((Gam (frame n N J)) p) + K / ↑n * ip p p) = ↑n * hform (eps n N) ((Gam (frame n N J)) (pot n N J (9 / 20) E)) ((Gam (frame n N J)) p) ((Gam (frame n N J)) p) + K * ip p p -/ field

end
end Phi.Co
end

section -- Phi.Co.Data
/-! # What the part `Co` proves (owner: helper4) -/

namespace Phi.Co
noncomputable section
open Filter Finset Circ Te Numerics

def blk (j : ℕ) : ℕ := Nat.findGreatest (co_j · ≤ j) co_B

def slow {N : ℕ} (k : ZMod N) : ℝ := co_b (blk (mode k))

theorem blk_le (j : ℕ) : blk j ≤ co_B := Nat.findGreatest_le _

theorem lo_pos (j : ℕ) : 0 < co_lo j := by unfold co_lo; /-> ⊢ 0 < 0.9999 * √(1 + (6.283 / ↑mod_L * ↑j) ^ 2) -/ positivity

variable (fl : FactsLPA) (fw : FactsWt) (fc : FactsCo) {x y e : ℝ} {a : ℕ}

include fw in
theorem eval_anti (x0 : 0 ≤ x) (h : x ≤ y) : 0 < wt_eval y ∧ wt_inf ≤ wt_eval y ∧ wt_eval y ≤ wt_eval x := by
  have := x0.trans h
  --> this : 0 ≤ y
  refine (and_iff_right_of_imp (fw.valid.1.trans_le ·.1)).2 ⟨le_add_of_nonneg_right (sum_nonneg fun j hj => ?_),
    add_le_add le_rfl (sum_le_sum fun j hj => ?_)⟩ <;> obtain ⟨_, _⟩ := fw.valid.2 j (mem_range.1 hj)
  --> j : ℕ;  hj : j ∈ range wt_m;  left✝ : 0 < wt_lam j;  right✝ : 0 ≤ wt_K j
  --> ⊢ 0 ≤ wt_K j / (y + wt_lam j ^ 2)
  exacts [by positivity, by gcongr]

include fc

theorem blk_spec (j : ℕ) : co_j (blk j) ≤ j ∧ (blk j = co_B ∨ blk j < co_B ∧ j < co_j (blk j + 1)) :=
  ⟨Nat.findGreatest_spec (P := (co_j · ≤ j)) co_B.zero_le (fc.ends.1.trans_le j.zero_le),
    (blk_le j).eq_or_lt.imp_right fun h => ⟨h, not_le.1 (Nat.findGreatest_is_greatest (P := (co_j · ≤ j)) (n := co_B) (lt_add_one _) h)⟩⟩

variable [NeZero mod_L]

omit fc in
theorem lo_le : ∀ᶠ n : ℕ+ in atTop, ∀ i ≤ co_B, ∀ j ≤ co_j i, ∀ k, j ≤ mode k → co_lo j ≤ omg n (mod_L * n) k := by
  refine (Set.finite_le_nat _).eventually_all.2 fun i _ => (Set.finite_le_nat _).eventually_all.2 fun j _ =>
    (lattice_near (co_lo j)).mono fun n h k hk => (le_total ..).elim id fun h' => ?_
  --> i : ℕ;  x✝¹ : i ∈ {i | i ≤ co_B};  j : ℕ;  x✝ : j ∈ {i_1 | i_1 ≤ co_j i};  n : ℕ+
  --> h : ∀ (N : ℕ) [NeZero N] (k : ZMod N), omg (↑n) N k ≤ co_lo j → (6.283 * ↑↑n / ↑N * ↑(mode k)) ^ 2 ≤ ksq (↑n) N k ∧ 0.9999 * omh (↑n) N k ≤ omg (↑n) N k
  --> k : ZMod (mod_L * ↑n);  hk : j ≤ mode k;  h' : omg (↑n) (mod_L * ↑n) k ≤ co_lo j
  replace h := h _ k h'
  --> h : (6.283 * ↑↑n / ↑(mod_L * ↑n) * ↑(mode k)) ^ 2 ≤ ksq (↑n) (mod_L * ↑n) k ∧ 0.9999 * omh (↑n) (mod_L * ↑n) k ≤ omg (↑n) (mod_L * ↑n) k
  grw [← h.2, omh, ← h.1, ← hk, Nat.cast_mul, mul_div_mul_right _ _ (cast_pos n).ne', co_lo]

include fl in
theorem stable (he : e ≤ -0.008538) : ∀ᶠ n : ℕ+ in atTop, ∀ J, IsCovRoot n (mod_L * n) J → ∀ p,
    qform _ (fun k => (1 - slow k) * omg n _ k) p ≤ ham n _ J (9 / 20) (e * mod_L) p p + co_K * ip p p := by
  obtain ⟨-, top, L1, L2, -⟩ := fc.ends
  --> top : co_top co_B ≤ 1e-13;  L1 : 80 ≤ mod_L;  L2 : mod_L ≤ 300
  obtain ⟨u, u1, u2⟩ := exists_between (max_lt fc.budget.1 (sub_lt_self co_K (b := 1e-6) (by norm_num)))
  --> u : ℝ;  u1 : max 0 (co_K - 1e-6) < u;  u2 : u < co_K
  rw [max_lt_iff, co_K] at u1
  --> u1 : 0 < u ∧ ↑mod_L * (co_beta * lpa_kappa - 8538e-6) + 1e-6 - 1e-6 < u
  have g0 : 0 < lpa_g := lt_of_lt_of_le (by norm_num) (LPA.g_ge fl)
  have β0 : 0 < co_beta := div_pos (by norm_num) g0
  have ψ0 {i} (hi) := mul_pos (lt_of_lt_of_le (by norm_num) (fc.each i (Nat.lt_succ_of_le hi)).1) (pow_pos (lo_pos (co_j i)) 2)
  --> ψ0 : ∀ {i : ℕ}, i ≤ co_B → 0 < co_b i * co_lo (co_j i) ^ 2
  have each (j) := fc.each _ (Nat.lt_succ_of_le (blk_le j))
  --> each : ∀ (j : ℕ), 1e-6 ≤ co_b (blk j) ∧ co_b (blk j) ≤ 0.99 ∧ co_top (blk j) ≤ 1
  filter_upwards [lo_le, lattice_near 1e7, eventually_pnat (eventually_ge_atTop 5), eventually_pnat (eventually_ge_atTop (2 ^ (50 * mod_L))),
    (((tendsto_div_cast u).const_mul 99).rexp.mul_const u).eventually_le_const (u := co_K) (by simpa),
    eventually_exp_le (x := e * mod_L - -(mod_L * (co_beta * lpa_kappa))) (y := u) (by linear_combination u1.2 + (mod_L : ℝ) * he)]
    with n lo near n1 n2 h1 h2 J hJ
  --> n : ℕ+
  --> lo : ∀ i ≤ co_B, ∀ j ≤ co_j i, ∀ (k : ZMod (mod_L * ↑n)), j ≤ mode k → co_lo j ≤ omg (↑n) (mod_L * ↑n) k
  --> near : ∀ (N : ℕ) [NeZero N] (k : ZMod N), omg (↑n) N k ≤ 1e7 → (6.283 * ↑↑n / ↑N * ↑(mode k)) ^ 2 ≤ ksq (↑n) N k ∧ 0.9999 * omh (↑n) N k ≤ omg (↑n) N k
  --> n1 : 5 ≤ ↑n;  n2 : 2 ^ (50 * mod_L) ≤ ↑n;  h1 : Real.exp (99 * (u / ↑↑n)) * u ≤ co_K
  --> h2 : Real.exp ((e * ↑mod_L - -(↑mod_L * (co_beta * lpa_kappa))) / ↑↑n) ≤ 1 + u / ↑↑n
  --> J : ZMod (mod_L * ↑n) → ℝ;  hJ : IsCovRoot (↑n) (mod_L * ↑n) J
  replace lo (k) := lo _ (blk_le _) _ le_rfl k (blk_spec fc _).1
  --> lo : ∀ (k : ZMod (mod_L * ↑n)), co_lo (co_j (blk (mode k))) ≤ omg (↑n) (mod_L * ↑n) k
  have hL : ((mod_L * n : ℕ) / n : ℝ) = mod_L := by simp
  have H : Slow n (@slow (mod_L * n)) co_beta := ⟨β0, (div_le_one g0).2 (LPA.g_ge fl), fun k => by simp only [slow, mode, ZMod.natAbs_valMinAbs_neg],
    fun _ => (each _).1, fun _ => (each _).2.1, fun k => ((div_le_one (ψ0 (blk_le _))).1 (each _).2.2).trans
      (mul_le_mul_of_nonneg_left (pow_le_pow_left₀ (lo_pos _).le (lo k) 2) (le_trans (by norm_num) (each _).1))⟩
  refine H.ham_ge hJ (H.topLE fl hJ (div_mul_cancel₀ _ g0.ne') ?_ (by rw [hL]; exact mod_cast L1) (by rw [hL]; /-> ⊢ ↑mod_L ≤ 300 -/ exact mod_cast L2)
    fun k hk => (fc.level k hk).imp_right fun ⟨t1, h⟩ => ?_) (by rwa [hL]) u1.1.le h1
  --> ⊢ 20 ≤ ringVar (↑n) (mod_L * ↑n)
  · have a := (Tr.torusVar_close le_rfl n1 (Nat.mul_le_mul_right n (le_trans (by decide) L1)) le_rfl).2
    --> a : torusVar (↑n) (mod_L * ↑n) (5 * ↑n) - ringVar (↑n) (mod_L * ↑n) ≤ 3 / Real.exp ↑5
    grw [← LPA.torusVar_ge n2, ← L1, ← Real.add_one_le_exp] at a
    --> a : ↑(50 * 80) / 108 - ringVar (↑n) (mod_L * ↑n) ≤ 3 / (↑5 + 1)
    linarith only [a, show ((50 * 80 : ℕ) : ℝ) = 4000 from rfl]
  --> k : ℕ;  hk : k < lpa_N
  --> x✝ : 1e-13 ≤ lpa_tau 1 k ∧ ∑ i ∈ range co_B, co_count i * co_cap (lpa_tau 1 k) (co_top i) ≤ 6.283 / 2 * ↑mod_L * (lpa_s k - 1e-6)
  --> t1 : 1e-13 ≤ lpa_tau 1 k
  --> h : ∑ i ∈ range co_B, co_count i * co_cap (lpa_tau 1 k) (co_top i) ≤ 6.283 / 2 * ↑mod_L * (lpa_s k - 1e-6)
  --> ⊢ Dry (↑n) slow co_beta (lpa_tau 1 k) (lpa_s k - 1e-6)
  generalize lpa_tau 1 k = t at t1 h
  --> t : ℝ;  t1 : 1e-13 ≤ t
  --> h : ∑ i ∈ range co_B, co_count i * co_cap t (co_top i) ≤ 6.283 / 2 * ↑mod_L * (lpa_s k - 1e-6)
  --> ⊢ Dry (↑n) slow co_beta t (lpa_s k - 1e-6)
  have t0 : 0 < t := by positivity
  refine H.dry (γ := 6.283) t0 (by norm_num) (fun k => ⟨lo_pos _, lo k⟩) (fun M _ p hp => (near M p (le_of_sq_le_sq ?_ (by norm_num))).1)
    ((sum_blocks co_j co_B (fun i hi => div_nonneg (cap_nonneg t0 (div_pos β0 (ψ0 hi.le))) (lo_pos (co_j i)).le) fun k =>
      (blk_spec fc (mode k)).2.imp (fun h => ?_) fun h => ⟨_, h.1, ⟨(blk_spec fc _).1, h.2⟩, le_rfl⟩).trans ?_)
  --> M : ℕ;  x✝ : NeZero M;  p : ZMod M;  hp : ksq (↑n) M p ≤ 1 / t  ⊢ omg (↑n) M p ^ 2 ≤ 1e7 ^ 2
  · grw [omg_sq_le, hp, ← t1]; /-> ⊢ 1 + 1 / 1e-13 ≤ 1e7 ^ 2 -/ norm_num
  --> hk : k✝ < lpa_N
  --> x✝ : 1e-13 ≤ lpa_tau 1 k✝ ∧ ∑ i ∈ range co_B, co_count i * co_cap (lpa_tau 1 k✝) (co_top i) ≤ 6.283 / 2 * ↑mod_L * (lpa_s k✝ - 1e-6)
  --> h✝ : ∑ i ∈ range co_B, co_count i * co_cap t (co_top i) ≤ 6.283 / 2 * ↑mod_L * (lpa_s k✝ - 1e-6)
  --> k : ZMod (mod_L * ↑n);  h : blk (mode k) = co_B
  --> ⊢ cap t (co_beta / (co_b (blk (mode k)) * co_lo (co_j (blk (mode k))) ^ 2)) / co_lo (co_j (blk (mode k))) = 0
  · rw [h, cap, ← co_top, if_pos (top.trans t1), zero_div]
  --> ⊢ ∑ i ∈ range co_B, ↑(2 * co_j (i + 1) - 1 - (2 * co_j i - 1)) * (cap t (co_beta / (co_b i * co_lo (co_j i) ^ 2)) / co_lo (co_j i)) ≤ 6.283 / 2 * (↑(mod_L * ↑n) / ↑↑n) * (lpa_s k - 1e-6)
  · rw [hL]; /-> ⊢ … ≤ 6.283 / 2 * ↑mod_L * (lpa_s k - 1e-6) -/ exact (sum_congr rfl fun _ _ => (mul_comm_div ..).symm).trans_le h

include fw in
theorem symbol_le (ha : a < 2) : ∀ᶠ n : ℕ+ in atTop, ∀ k, co_t a * (wt_eval (ksq n (mod_L * n) k))⁻¹
    + (mod_theta 1 * omg n _ k + mod_theta 2 * max (omg n _ k - mod_cut) 0) + 1e-6 * omg n _ k ≤ co_share a * ((1 - slow k) * omg n _ k) := by
  filter_upwards [lo_le] with n lo k
  --> n : ℕ+
  --> lo : ∀ i ≤ co_B, ∀ j ≤ co_j i, ∀ (k : ZMod (mod_L * ↑n)), j ≤ mode k → co_lo j ≤ omg (↑n) (mod_L * ↑n) k
  --> k : ZMod (mod_L * ↑n)
  obtain ⟨-, θ0, c0⟩ := fc.sign
  --> θ0 : 0 ≤ mod_theta 2;  c0 : 0 ≤ mod_cut
  have t0 := (fc.budget.2 a ha).2.2.1; have ω0 := omg_pos (n := n) k; have x0 := ksq_nonneg (n := n) k; have := fw.valid.1
  --> t0 : 0 < co_t a;  ω0 : 0 < omg (↑n) (mod_L * ↑n) k;  x0 : 0 ≤ ksq (↑n) (mod_L * ↑n) k
  --> this : 0 < wt_inf
  have key {x y j} (h : x / co_lo j ≤ y) (hj : co_lo j ≤ omg n _ k) (x0) := (div_le_iff₀ ω0).1 ((div_le_div_of_nonneg_left x0 (lo_pos j) hj).trans h)
  --> key : ∀ {x y : ℝ} {j : ℕ}, x / co_lo j ≤ y → co_lo j ≤ omg (↑n) (mod_L * ↑n) k → 0 ≤ x → x ≤ y * omg (↑n) (mod_L * ↑n) k
  have h := blk_spec fc (mode k)
  --> h : co_j (blk (mode k)) ≤ mode k ∧ (blk (mode k) = co_B ∨ blk (mode k) < co_B ∧ mode k < co_j (blk (mode k) + 1))
  rw [slow]
  --> ⊢ … ≤ co_share a * ((1 - co_b (blk (mode k))) * omg (↑n) (mod_L * ↑n) k)
  generalize blk _ = i at h
  --> i : ℕ;  h : co_j i ≤ mode k ∧ (i = co_B ∨ i < co_B ∧ mode k < co_j (i + 1))
  --> ⊢ … ≤ co_share a * ((1 - co_b i) * omg (↑n) (mod_L * ↑n) k)
  obtain ⟨h1, rfl | ⟨hi, h2⟩⟩ := h
  --> h1 : co_j co_B ≤ mode k  ⊢ … ≤ co_share a * ((1 - co_b co_B) * omg (↑n) (mod_L * ↑n) k)
  · grw [← (eval_anti fw le_rfl x0).2.1, max_le (sub_le_self _ c0) ω0.le]
    --> ⊢ co_t a * wt_inf⁻¹ + (… + mod_theta 2 * omg (↑n) (mod_L * ↑n) k) + 1e-6 * omg (↑n) (mod_L * ↑n) k ≤ …
    linear_combination (norm := (rw [co_left]; apply le_of_eq; ring)) key (fc.last a ha) (lo _ le_rfl _ le_rfl k h1) (by positivity)
  --> h1 : co_j i ≤ mode k;  hi : i < co_B;  h2 : mode k < co_j (i + 1)
  have h := fc.cell a ha i hi ((mode k - co_j i) / (co_w i + 1)) (Nat.lt_succ_of_le (Nat.div_le_div_right (by omega)))
  --> h : co_used a (co_hi (co_j i + (co_w i + 1) * ((mode k - co_j i) / (co_w i + 1)) + co_w i)) / co_lo (co_j i + (co_w i + 1) * ((mode k - co_j i) / (co_w i + 1))) ≤ co_left a i
  have h3 := Nat.div_add_mod (mode k - co_j i) (co_w i + 1)
  --> h3 : (co_w i + 1) * ((mode k - co_j i) / (co_w i + 1)) + (mode k - co_j i) % (co_w i + 1) = mode k - co_j i
  have h4 := Nat.mod_lt (mode k - co_j i) (co_w i).add_one_pos
  --> h4 : (mode k - co_j i) % (co_w i + 1) < co_w i + 1
  generalize (co_w i + 1) * _ = m, _ % (co_w i + 1) = r at h h3 h4
  --> m r : ℕ;  h : co_used a (co_hi (co_j i + m + co_w i)) / co_lo (co_j i + m) ≤ co_left a i
  --> h3 : m + r = mode k - co_j i;  h4 : r < co_w i + 1
  have hx : ksq n _ k ≤ co_hi (co_j i + m + co_w i) := by
    grw [ksq_le_mode, Nat.cast_mul, mul_div_mul_right _ _ (cast_pos n).ne', co_hi]; gcongr; /-> ⊢ mode k ≤ co_j i + m + co_w i -/ omega
  --> hx : ksq (↑n) (mod_L * ↑n) k ≤ co_hi (co_j i + m + co_w i)
  obtain ⟨w0, -, hw⟩ := eval_anti fw x0 hx
  --> w0 : 0 < wt_eval (co_hi (co_j i + m + co_w i))
  --> hw : wt_eval (co_hi (co_j i + m + co_w i)) ≤ wt_eval (ksq (↑n) (mod_L * ↑n) k)
  replace h := key h (lo _ hi _ (by rw [Nat.succ_eq_add_one]; omega) k (by omega)) (by unfold co_used; /-> ⊢ 0 ≤ co_t a / wt_eval (co_hi (co_j i + m + co_w i)) + mod_theta 2 * max (√(1 + co_hi (co_j i + m + co_w i)) - mod_cut) 0 -/ positivity)
  --> h : co_used a (co_hi (co_j i + m + co_w i)) ≤ co_left a i * omg (↑n) (mod_L * ↑n) k
  grw [co_used, hw, ← hx, ← omh, ← omg_le_omh, co_left] at h
  --> h : co_t a / wt_eval (ksq (↑n) (mod_L * ↑n) k) + mod_theta 2 * max (omg (↑n) (mod_L * ↑n) k - mod_cut) 0 ≤ (co_share a * (1 - co_b i) - mod_theta 1 - 1e-6) * omg (↑n) (mod_L * ↑n) k
  linear_combination h

end
end Phi.Co
end

section -- Phi.Defs.Sys
/-! # Continuous matrix product states and operators: shared definitions (owner: lead)

Later positions stand to the left in matrix products. -/

namespace Phi
noncomputable section
open Matrix Kronecker

/-- The coefficients of `dx` and of `a†(x) dx`. -/
@[ext] structure Sys (ι κ : Type) where
  Q : Matrix ι κ ℝ
  R : Matrix ι κ ℝ

variable {ι κ : Type} [Fintype ι] [DecidableEq ι] [Fintype κ] [DecidableEq κ]

/-- What `∂a(x)` inserts. -/
def Sys.R' (S : Sys ι ι) : Matrix ι ι ℝ := S.R * S.Q - S.Q * S.R

/-- The effect of `z ^ (number operator)`. -/
def Sys.tilt (S : Sys ι ι) (z : ℝ) : Sys ι ι := ⟨S.Q, z • S.R⟩

/-- `Q` is even and `R` is odd. -/
def Sys.Graded (S : Sys ι ι) : Prop := ∃ Z : Matrix ι ι ℝ, Z * Z = 1 ∧ Z * S.Q = S.Q * Z ∧ Z * S.R = -(S.R * Z)

/-- Generator of the mixed transfer matrix. -/
def gen (S : Sys ι ι) (T : Sys κ κ) : Matrix (ι × κ) (ι × κ) ℝ :=
  S.Q ⊗ₖ (1 : Matrix κ κ ℝ) + (1 : Matrix ι ι ℝ) ⊗ₖ T.Q + S.R ⊗ₖ T.R

/-- Inner product of `Tr [B Ψ_S(L)]` and `Tr [B' Ψ_T(L)]`. -/
def ringIP (L : ℝ) (S : Sys ι ι) (B : Matrix ι ι ℝ) (T : Sys κ κ) (B' : Matrix κ κ ℝ) : ℝ :=
  ((B ⊗ₖ B') * NormedSpace.exp (L • gen S T)).trace

/-- Squared norm of `Tr [B Ψ_S(L)]`. -/
def ringSq (L : ℝ) (S : Sys ι ι) (B : Matrix ι ι ℝ) : ℝ := ringIP L S B S B

/-- Evolve with `P`, insert `C` once, then evolve with `P` damped at rate `lam`. -/
def dbl (P C : Sys ι ι) (lam : ℝ) : Sys (ι ⊕ ι) (ι ⊕ ι) :=
  ⟨fromBlocks P.Q 0 C.Q (P.Q - lam • 1), fromBlocks P.R 0 C.R P.R⟩

/-- Closes the ring of `dbl`. -/
def seam (ι : Type) [DecidableEq ι] : Matrix (ι ⊕ ι) (ι ⊕ ι) ℝ := fromBlocks 0 1 0 0

/-- Inner product per unit length of the tangent vector `∫ dx Tr [C(x) Ψ_P]` with `Tr Ψ_S`. -/
def ringTan (L : ℝ) (P C : Sys κ κ) (S : Sys ι ι) : ℝ :=
  ringIP L P C.Q S 1 + ringIP L P C.R S S.R

/-- `⟨dΓ(1 + k²)⟩` per unit length. -/
def ringMom (L : ℝ) (S : Sys ι ι) : ℝ := ringSq L S S.R + ringSq L S S.R'

/-- A weight `inf + ∑ Kⱼ / (k² + lamⱼ²)` in momentum space. -/
structure Wt where
  m : ℕ
  inf : ℝ
  lam : ℕ → ℝ
  K : ℕ → ℝ

def Wt.Valid (w : Wt) : Prop := 0 < w.inf ∧ ∀ j < w.m, 0 < w.lam j ∧ 0 ≤ w.K j

def Wt.eval (w : Wt) (x : ℝ) : ℝ := w.inf + ∑ j ∈ Finset.range w.m, w.K j / (x + w.lam j ^ 2)

/-- Weighted squared norm, per unit length, of the flux `χ y = Tr [B(y) Ψ_P]`. -/
def ringFlux (L : ℝ) (w : Wt) (P : Sys ι ι) (B : Matrix ι ι ℝ) : ℝ :=
  w.inf * ringSq L P B + ∑ j ∈ Finset.range w.m,
    w.K j * ringSq L (dbl P ⟨B, 0⟩ (w.lam j)) (seam ι) / (1 - Real.exp (-(w.lam j * L))) ^ 2

/-- The rational dispersion `1 + ∑ wⱼ k² / (k² + lamⱼ²)`. -/
structure Kin where
  m : ℕ
  lam : ℕ → ℝ
  w : ℕ → ℝ

def Kin.eval (K : Kin) (x : ℝ) : ℝ := 1 + ∑ j ∈ Finset.range K.m, K.w j * x / (x + K.lam j ^ 2)

/-- `|ω̃ - ω| ≤ η ω ^ (p / 2)`.  We use `p = 3` for the residual and `p = 4` for the energy. -/
def Kin.Approx (K : Kin) (p : ℕ) (η : ℝ) : Prop :=
  0 ≤ η ∧ (∀ j < K.m, 1 ≤ K.lam j ∧ 0 ≤ K.w j) ∧ ∀ ω : ℝ, 1 ≤ ω → (K.eval (ω ^ 2 - 1) - ω) ^ 2 ≤ η ^ 2 * ω ^ p

/-- The quartic kernel `cᵀ e^(-mu u₃) T e^(-mu u₂) T e^(-mu u₁) b`, a function of the gaps between four ordered legs. -/
structure Pot where
  m : ℕ
  lev : ℕ → ℕ
  mu : ℕ → ℝ
  b : ℕ → ℝ
  T : ℕ → ℕ → ℝ
  c : ℕ → ℝ

def Pot.Valid (W : Pot) : Prop :=
  ∀ i < W.m, 1 ≤ W.mu i ∧ (W.lev i ≠ 1 → W.b i = 0) ∧ (W.lev i ≠ 3 → W.c i = 0) ∧
    ∀ j < W.m, W.lev i ≠ W.lev j + 1 → W.T i j = 0

/-- The quartic polynomial is the tangent vector of `W.sys` in the direction `W.out`. -/
def Pot.sys (W : Pot) : Sys (Unit ⊕ Fin W.m) (Unit ⊕ Fin W.m) :=
  ⟨fromBlocks 0 0 0 (diagonal fun i => -W.mu i), fromBlocks 0 0 (of fun i _ => W.b i) (of fun i j => W.T i j)⟩

def Pot.out (W : Pot) : Sys (Unit ⊕ Fin W.m) (Unit ⊕ Fin W.m) := ⟨0, fromBlocks 0 (of fun _ i => W.c i) 0 0⟩

/-- A continuous matrix product operator.  State `i` decays at rate `mu i`.  It is entered with
`bC a† + bA a + bD ∂a` and left with `cC a† + cA a + cD ∂a`.  The transition `j → i` is `T i j (a + a†)`.
There is also the local term `cN a† a`. -/
structure MPO where
  m : ℕ
  mu : ℕ → ℝ
  bC : ℕ → ℝ
  bA : ℕ → ℝ
  bD : ℕ → ℝ
  T : ℕ → ℕ → ℝ
  cC : ℕ → ℝ
  cA : ℕ → ℝ
  cD : ℕ → ℝ
  cN : ℝ

abbrev MPO.Ix (M : MPO) (ι : Type) := ι ⊕ Fin M.m × ι

/-- `(M - e L) Tr Ψ_S` is the tangent vector of `M.sys S` in the direction `M.out S e`. -/
def MPO.sys (M : MPO) (S : Sys ι ι) : Sys (M.Ix ι) (M.Ix ι) where
  Q := fromBlocks S.Q 0 (of fun p β => M.bA p.1 * S.R p.2 β + M.bD p.1 * S.R' p.2 β)
    ((1 : Matrix (Fin M.m) (Fin M.m) ℝ) ⊗ₖ S.Q - (diagonal fun i : Fin M.m => M.mu i) ⊗ₖ (1 : Matrix ι ι ℝ)
      + (of fun i j : Fin M.m => M.T i j) ⊗ₖ S.R)
  R := fromBlocks S.R 0 (of fun p β => M.bC p.1 * (1 : Matrix ι ι ℝ) p.2 β)
    ((1 : Matrix (Fin M.m) (Fin M.m) ℝ) ⊗ₖ S.R + (of fun i j : Fin M.m => M.T i j) ⊗ₖ (1 : Matrix ι ι ℝ))

def MPO.out (M : MPO) (S : Sys ι ι) (e : ℝ) : Sys (M.Ix ι) (M.Ix ι) where
  Q := fromBlocks (-e • 1) (of fun α p => M.cA p.1 * S.R α p.2 + M.cD p.1 * S.R' α p.2) 0 0
  R := fromBlocks (M.cN • S.R) (of fun α p => M.cC p.1 * (1 : Matrix ι ι ℝ) α p.2) 0 0

/-- The approximate Hamiltonian: `K.m` states "annihilate first", `K.m` states "create first", and the states of `W`. -/
def hamMPO (K : Kin) (W : Pot) : MPO where
  m := 2 * K.m + W.m
  mu i := if i < K.m then K.lam i else if i < 2 * K.m then K.lam (i - K.m) else W.mu (i - 2 * K.m)
  bC i := if i < K.m then 0 else if i < 2 * K.m then 1 else W.b (i - 2 * K.m)
  bA i := if i < 2 * K.m then 0 else W.b (i - 2 * K.m)
  bD i := if i < K.m then 1 else 0
  T i j := if i < 2 * K.m ∨ j < 2 * K.m then 0 else W.T (i - 2 * K.m) (j - 2 * K.m)
  cC i := if i < K.m then K.w i / 2 else if i < 2 * K.m then 0 else 9 / 20 * W.c (i - 2 * K.m)
  cA i := if i < 2 * K.m then 0 else 9 / 20 * W.c (i - 2 * K.m)
  cD i := if i < K.m then 0 else if i < 2 * K.m then -K.w (i - K.m) / 2 else 0
  cN := 1

end
end Phi
end

section -- Phi.Defs.MPS
/-! # Lattice matrix product states: shared definitions (owner: lead) -/

namespace Phi
noncomputable section
open Filter MvPolynomial

variable {ι κ : Type} [Fintype ι] [DecidableEq ι] [Fintype κ] [DecidableEq κ]

/-- `Q dx + R a†(x) dx` at site `i`. -/
def siteLin (n N : ℕ) (S : Sys ι κ) (i : ZMod N) : Matrix ι κ (Fock (ZMod N)) :=
  Matrix.of fun α β => C (S.Q α β / n) + (S.R α β / Real.sqrt n) • X i

/-- The ordered product `A (k-1) * ⋯ * A 1 * A 0`. -/
def oprod {R : Type} [Monoid R] (A : ℕ → R) : ℕ → R
  | 0 => 1
  | k + 1 => A k * oprod A k

/-- The multilinear lattice version of `Tr [B Ψ_S]`. -/
def mps (n N : ℕ) (S : Sys ι ι) (B : Matrix ι ι ℝ) : Fock (ZMod N) :=
  (B.map C * oprod (fun i => 1 + siteLin n N S i) N).trace

/-- The tangent vector `∑ᵢ Tr [⋯ (1 + siteLin P (i+1)) (siteLin D i) (1 + siteLin P (i-1)) ⋯]`. -/
def tangent (n N : ℕ) (P D : Sys ι ι) : Fock (ZMod N) := mps n N (dbl P D 0) (seam ι)

def SameTangent (P D : Sys ι ι) (P' D' : Sys κ κ) : Prop := ∀ n N, tangent n N P D = tangent n N P' D'

/-- `W` approximates the quartic kernel to within `δ √L`, in the dual norm of `dΓ(ω ^ s)`. -/
def Pot.Approx (W : Pot) (L : ℕ) [NeZero L] (J : RootSeq L) (s : ℕ) (δ : ℝ) : Prop :=
  0 ≤ δ ∧ W.Valid ∧ ∀ᶠ n : ℕ+ in atTop, ∀ Φ : Fock (ZMod (L * n)),
    ip Φ (vpoly n (L * n) (J n) - tangent n (L * n) W.sys W.out) ^ 2
      ≤ δ ^ 2 * L * qform (L * n) (fun k => omg n (L * n) k ^ s) Φ

/-- A coarse approximation of the Hamiltonian, for the residual, and a fine one, for the energy. -/
structure Model where
  (Kc Kf : Kin)
  (Wc Wf : Pot)
  (ηc ηf δc δf : ℝ)

/-- Proved from numerical facts in `Phi.Ke`. -/
structure Model.Good (A : Model) : Prop where
  kc : A.Kc.Approx 3 A.ηc
  kf : A.Kf.Approx 4 A.ηf
  pot : ∀ (L : ℕ) [NeZero L], 56 ≤ L → ∃ J : RootSeq L, (∀ᶠ n : ℕ+ in atTop, IsCovRoot n (L * n) (J n)) ∧
    A.Wc.Approx L J 1 A.δc ∧ A.Wf.Approx L J 2 A.δf

/-! ## Statements proved in `Phi.Mp` -/

/-- The equilibrated flux bound. -/
def FluxStmt : Prop :=
  ∀ (ι : Type) [Fintype ι] [DecidableEq ι] (L : ℕ) [NeZero L] (w : Wt) (P : Sys ι ι) (B : Matrix ι ι ℝ)
    (c μ F : ℝ) (s : ℕ), w.Valid → 0 ≤ μ → 1 ≤ s → (∀ ω : ℝ, 1 ≤ ω → 1 ≤ (c * ω ^ s - μ) * w.eval (ω ^ 2 - 1)) →
    ringFlux L w P B < F → ∀ᶠ n : ℕ+ in atTop, ∀ Φ : Fock (ZMod (L * n)),
      ip Φ (tangent n (L * n) P ⟨0, B⟩) ^ 2 ≤ L * F * qform (L * n) (fun k => c * omg n (L * n) k ^ s - μ) Φ

/-- Bounds `t` on the norm, and `m √L` on the `dΓ(1 + k²)` norm, of `z ^ (number operator)` times the trial state. -/
structure Moments (L : ℝ) (S : Sys ι ι) (z t m : ℝ) : Prop where
  z_gt : 1 < z
  t_nonneg : 0 ≤ t
  m_nonneg : 0 ≤ m
  sq : ringSq L (S.tilt z) 1 ≤ t ^ 2
  mom : ringMom L (S.tilt z) ≤ m ^ 2

/-- Error of the energy density from using the fine model. -/
def Model.enErr (A : Model) (z t m : ℝ) : ℝ := (A.ηf + 1 / 10 ^ 22) * m ^ 2 + 9 / 10 * A.δf * ntau z * t * m

def UpperStmt : Prop :=
  ∀ (ι : Type) [Fintype ι] [DecidableEq ι] (A : Model) (S : Sys ι ι) (L : ℕ) [NeZero L] (e z t m : ℝ),
    A.Good → A.ηf ≤ 1 → S.Graded → 56 ≤ L → Moments L S z t m →
    ringTan L ((hamMPO A.Kf A.Wf).sys S) ((hamMPO A.Kf A.Wf).out S e) S + A.enErr z t m < 0 →
    ∀ᶠ n : ℕ+ in atTop, ¬ GroundGE n (L * n) (9 / 20) (e * L)

/-- Bound on the dual norm of the residual, divided by `√L`.  Here `f` bounds the flux and `u` the remainder. -/
def Model.resNorm (A : Model) (L c μ z t m f u : ℝ) : ℝ :=
  f + ((11 / 10 * A.ηc + 1 / 10 ^ 22) * m + 9 / 20 * A.δc * ntau z * t
    + Real.sqrt (L / 2) * (u + 9 / 20 * A.δc * ntau z * m)) / Real.sqrt (c - μ)

def LowerStmt : Prop :=
  ∀ (ι κ : Type) [Fintype ι] [DecidableEq ι] [Fintype κ] [DecidableEq κ] (A : Model) (S : Sys ι ι) (P D : Sys κ κ)
    (w : Wt) (L : ℕ) [NeZero L] (e e' c μ z t m f u : ℝ),
    A.Good → A.ηf ≤ 1 → A.ηc ≤ 1 → S.Graded → 56 ≤ L → Moments L S z t m →
    0 ≤ μ → μ < c → c < 1 → (e - (1 - c) * e') * L ≤ 2 * μ →
    (∀ᶠ n : ℕ+ in atTop, GroundGE n (L * n) (9 / 20 / (1 - c)) (e' * L)) →
    SameTangent ((hamMPO A.Kc A.Wc).sys S) ((hamMPO A.Kc A.Wc).out S e) P D →
    w.Valid → (∀ ω : ℝ, 1 ≤ ω → 1 ≤ (c * ω - μ) * w.eval (ω ^ 2 - 1)) →
    0 ≤ f → ringFlux L w P D.R ≤ f ^ 2 → 0 ≤ u → ringSq L P D.Q ≤ u ^ 2 →
    A.resNorm L c μ z t m f u ^ 2 + A.enErr z t m
      < ringTan L ((hamMPO A.Kf A.Wf).sys S) ((hamMPO A.Kf A.Wf).out S e) S →
    ∀ᶠ n : ℕ+ in atTop, GroundGE n (L * n) (9 / 20) (e * L)

end
end Phi
end

section -- Phi.Mp.Tangent
/-! # Algebra of `oprod`, `mps` and `tangent` (owner: helper7) -/

namespace Phi.Mp
noncomputable section
open MvPolynomial Matrix Finset

section Monoid
variable {R R' : Type} [Monoid R] [Monoid R']

theorem oprod_zero (A : ℕ → R) : oprod A 0 = 1 := rfl

theorem oprod_succ (A : ℕ → R) (k : ℕ) : oprod A (k + 1) = A k * oprod A k := rfl

theorem oprod_congr {A B : ℕ → R} {k : ℕ} (h : ∀ i < k, A i = B i) : oprod A k = oprod B k := by
  induction k with
  --> h : ∀ i < 0, A i = B i  ⊢ oprod A 0 = oprod B 0
  | zero => rfl
  --> ih : (∀ i < k, A i = B i) → oprod A k = oprod B k;  h : ∀ i < k + 1, A i = B i
  --> ⊢ oprod A (k + 1) = oprod B (k + 1)
  | succ k ih => rw [oprod, oprod, h k (by omega), ih fun i hi => h i (by omega)]

theorem oprod_add (A : ℕ → R) (j k : ℕ) : oprod A (j + k) = oprod (fun i => A (j + i)) k * oprod A j := by
  induction k with
  --> ⊢ oprod A (j + 0) = oprod (fun i => A (j + i)) 0 * oprod A j
  | zero => simp [oprod]
  --> ih : oprod A (j + k) = oprod (fun i => A (j + i)) k * oprod A j
  --> ⊢ oprod A (j + (k + 1)) = oprod (fun i => A (j + i)) (k + 1) * oprod A j
  | succ k ih => rw [← add_assoc, oprod, oprod, ih, mul_assoc]

theorem oprod_succ' (A : ℕ → R) (k : ℕ) : oprod A (k + 1) = oprod (fun i => A (i + 1)) k * A 0 := by
  rw [add_comm, oprod_add]; /-> ⊢ oprod (fun i => A (1 + i)) k * oprod A 1 = oprod (fun i => A (i + 1)) k * A 0 -/ simp [oprod, add_comm]

theorem oprod_const (A : R) (k : ℕ) : oprod (fun _ => A) k = A ^ k := by
  induction k with
  --> ⊢ oprod (fun x => A) 0 = A ^ 0
  | zero => simp [oprod]
  --> ih : oprod (fun x => A) k = A ^ k  ⊢ oprod (fun x => A) (k + 1) = A ^ (k + 1)
  | succ k ih => rw [oprod, ih, pow_succ']

theorem map_oprod {F : Type} [FunLike F R R'] [MonoidHomClass F R R'] (f : F) (A : ℕ → R) (k : ℕ) :
    f (oprod A k) = oprod (fun i => f (A i)) k := by
  induction k with
  --> ⊢ f (oprod A 0) = oprod (fun i => f (A i)) 0
  | zero => simp [oprod]
  --> ih : f (oprod A k) = oprod (fun i => f (A i)) k
  --> ⊢ f (oprod A (k + 1)) = oprod (fun i => f (A i)) (k + 1)
  | succ k ih => rw [oprod, oprod, map_mul, ih]

/-- The environment `A (i-1) * ⋯ * A (i+2) * A (i+1)` of site `i` on the ring. -/
def env {N : ℕ} (A : ZMod N → R) (i : ZMod N) : R := oprod (fun j => A (i + 1 + j)) (N - 1)

theorem env_eq {N : ℕ} (A : ZMod N → R) {i : ℕ} (hi : i < N) :
    env A i = oprod (fun j => A j) i * oprod (fun j => A ((i + 1 + j : ℕ) : ZMod N)) (N - 1 - i) := by
  rw [env]
  --> ⊢ oprod (fun j => A (↑i + 1 + ↑j)) (N - 1) = …
  conv_lhs => rw [show N - 1 = N - 1 - i + i by omega, oprod_add]
  --> ⊢ oprod (fun i_1 => A (↑i + 1 + ↑(N - 1 - i + i_1))) i * oprod (fun j => A (↑i + 1 + ↑j)) (N - 1 - i) = …
  congr 2 <;> funext j <;> congr 1
  --> j : ℕ  ⊢ ↑i + 1 + ↑(N - 1 - i + j) = ↑j
  · have := congrArg (Nat.cast : ℕ → ZMod N) (show i + 1 + (N - 1 - i + j) = N + j by omega)
    --> this : ↑(i + 1 + (N - 1 - i + j)) = ↑(N + j)
    simpa using this
  --> j : ℕ  ⊢ ↑i + 1 + ↑j = ↑(i + 1 + j)
  · simp

theorem env_mul {N : ℕ} [NeZero N] (A : ZMod N → R) (i : ZMod N) :
    env A i * A i = oprod (fun j => A (i + j)) N := by
  have h := oprod_succ' (fun j => A (i + j)) (N - 1)
  --> h : oprod (fun j => A (i + ↑j)) (N - 1 + 1) = oprod (fun i_1 => A (i + ↑(i_1 + 1))) (N - 1) * A (i + ↑0)
  rw [Nat.sub_add_cancel NeZero.one_le] at h
  --> h : oprod (fun j => A (i + ↑j)) N = oprod (fun i_1 => A (i + ↑(i_1 + 1))) (N - 1) * A (i + ↑0)
  simp [h, env, add_assoc, add_comm (1 : ZMod N)]

theorem mul_env {N : ℕ} [NeZero N] (A : ZMod N → R) (i : ZMod N) :
    A i * env A i = oprod (fun j => A (i + 1 + j)) N := by
  have h := oprod_succ (fun j => A (i + 1 + j)) (N - 1)
  --> h : oprod (fun j => A (i + 1 + ↑j)) (N - 1 + 1) = A (i + 1 + ↑(N - 1)) * oprod (fun j => A (i + 1 + ↑j)) (N - 1)
  rw [Nat.sub_add_cancel NeZero.one_le] at h
  --> h : oprod (fun j => A (i + 1 + ↑j)) N = A (i + 1 + ↑(N - 1)) * oprod (fun j => A (i + 1 + ↑j)) (N - 1)
  simp [h, env, Nat.cast_sub (NeZero.one_le (n := N))]

end Monoid

theorem oprod_smul {R : Type} [Ring R] [Algebra ℝ R] (c : ℝ) (A : ℕ → R) (k : ℕ) :
    oprod (fun i => c • A i) k = c ^ k • oprod A k := by
  induction k with
  --> ⊢ oprod (fun i => c • A i) 0 = c ^ 0 • oprod A 0
  | zero => simp [oprod]
  --> ih : oprod (fun i => c • A i) k = c ^ k • oprod A k
  --> ⊢ oprod (fun i => c • A i) (k + 1) = c ^ (k + 1) • oprod A (k + 1)
  | succ k ih => rw [oprod, oprod, ih, smul_mul_smul_comm, pow_succ']

theorem sum_range_zmod {M : Type} [AddCommMonoid M] {N : ℕ} [NeZero N] (f : ZMod N → M) :
    ∑ i ∈ range N, f i = ∑ i, f i :=
  sum_nbij' (fun i => (i : ZMod N)) ZMod.val (by simp) (by simp [ZMod.val_lt])
    (fun _ h => ZMod.val_cast_of_lt (mem_range.1 h)) (by simp) (by simp)

variable {ι κ ν : Type} [Fintype ι] [DecidableEq ι] [Fintype κ] [DecidableEq κ]

section CommRing
variable {R : Type} [CommRing R]

theorem oprod_intertwine {A : ℕ → Matrix ι ι R} {B : ℕ → Matrix κ κ R} (f : Matrix κ ι R)
    (h : ∀ i, f * A i = B i * f) (k : ℕ) : f * oprod A k = oprod B k * f := by
  induction k with
  --> ⊢ f * oprod A 0 = oprod B 0 * f
  | zero => simp [oprod]
  --> ih : f * oprod A k = oprod B k * f  ⊢ f * oprod A (k + 1) = oprod B (k + 1) * f
  | succ k ih => rw [oprod, oprod, ← Matrix.mul_assoc, h, Matrix.mul_assoc, ih, Matrix.mul_assoc]

theorem oprod_fromBlocks (A : ℕ → Matrix ι ι R) (D : ℕ → Matrix κ ι R) (B : ℕ → Matrix κ κ R) (k : ℕ) :
    oprod (fun i => fromBlocks (A i) 0 (D i) (B i)) k = fromBlocks (oprod A k) 0
      (∑ i ∈ range k, oprod (fun j => B (i + 1 + j)) (k - 1 - i) * D i * oprod A i) (oprod B k) := by
  induction k with
  --> ⊢ oprod … 0 = fromBlocks (oprod A 0) 0 (∑ i ∈ range 0, oprod (fun j => B (i + 1 + j)) (0 - 1 - i) * D i * oprod A i) (oprod B 0)
  | zero => simp [oprod]
  | succ k ih =>
    --> ih : oprod (fun i => fromBlocks (A i) 0 (D i) (B i)) k = fromBlocks (oprod A k) 0 (∑ i ∈ range k, oprod (fun j => B (i + 1 + j)) (k - 1 - i) * D i * oprod A i) (oprod B k)
    --> ⊢ oprod … (k + 1) = fromBlocks (oprod A (k + 1)) 0 (∑ i ∈ range (k + 1), oprod (fun j => B (i + 1 + j)) (k + 1 - 1 - i) * D i * oprod A i) (oprod B (k + 1))
    simp only [oprod_succ, ih, fromBlocks_multiply, Matrix.zero_mul, Matrix.mul_zero, add_zero, zero_add,
      sum_range_succ, Nat.add_sub_cancel, Nat.sub_self, oprod_zero, Matrix.one_mul]
    --> ⊢ fromBlocks (A k * oprod A k) 0 (D k * oprod A k + B k * ∑ i ∈ range k, oprod (fun j => B (i + 1 + j)) (k - 1 - i) * D i * oprod A i) (B k * oprod B k) = fromBlocks (A k * oprod A k) 0 (∑ x ∈ range k, oprod (fun j => B (x + 1 + j)) (k - x) * D x * oprod A x + D k * oprod A k) (B k * oprod B k)
    rw [add_comm, Matrix.mul_sum]
    --> ⊢ fromBlocks (A k * oprod A k) 0 (∑ a ∈ range k, B k * (oprod (fun j => B (a + 1 + j)) (k - 1 - a) * D a * oprod A a) + D k * oprod A k) (B k * oprod B k) = …
    congr 2
    --> ⊢ ∑ a ∈ range k, B k * (oprod (fun j => B (a + 1 + j)) (k - 1 - a) * D a * oprod A a) = ∑ x ∈ range k, oprod (fun j => B (x + 1 + j)) (k - x) * D x * oprod A x
    refine sum_congr rfl fun i hi => ?_
    --> i : ℕ;  hi : i ∈ range k
    --> ⊢ B k * (oprod (fun j => B (i + 1 + j)) (k - 1 - i) * D i * oprod A i) = oprod (fun j => B (i + 1 + j)) (k - i) * D i * oprod A i
    rw [mem_range] at hi
    --> hi : i < k
    rw [show k - i = k - 1 - i + 1 by omega, oprod_succ, show i + 1 + (k - 1 - i) = k by omega]
    --> ⊢ … = B k * oprod (fun j => B (i + 1 + j)) (k - 1 - i) * D i * oprod A i
    simp only [Matrix.mul_assoc]

/-- A ring of block triangular matrices, closed by the seam. -/
theorem trace_seam [Algebra ℝ R] {N : ℕ} (A D : ZMod N → Matrix ι ι R) (ρ : ℝ) :
    (fromBlocks 0 1 0 0 * oprod (fun i => fromBlocks (A i) 0 (D i) (ρ • A i)) N).trace
      = ∑ i ∈ range N, ρ ^ (N - 1 - i) • (D i * env A i).trace := by
  have h (M M' : Matrix ι ι R) : (fromBlocks M M' 0 0).trace = M.trace := by simp [trace]
  simp only [oprod_fromBlocks, fromBlocks_multiply, zero_mul, one_mul, zero_add, h, trace_sum]
  --> ⊢ ∑ i ∈ range N, (oprod (fun j => ρ • A ↑(i + 1 + j)) (N - 1 - i) * D ↑i * oprod (fun i => A ↑i) i).trace = …
  refine sum_congr rfl fun i hi => ?_
  --> i : ℕ;  hi : i ∈ range N
  --> ⊢ (oprod (fun j => ρ • A ↑(i + 1 + j)) (N - 1 - i) * D ↑i * oprod (fun i => A ↑i) i).trace = ρ ^ (N - 1 - i) • (D ↑i * env A ↑i).trace
  rw [env_eq A (mem_range.1 hi), oprod_smul, smul_mul_assoc, smul_mul_assoc, trace_smul, mul_assoc,
    trace_mul_comm, mul_assoc]

end CommRing

theorem mapC_add {σ α β : Type} (B B' : Matrix α β ℝ) :
    (B + B').map (C : ℝ →+* Fock σ) = B.map C + B'.map C := by
  ext : 1; /-> i✝ : α;  j✝ : β  ⊢ (B + B').map (⇑C) i✝ j✝ = (B.map ⇑C + B'.map ⇑C) i✝ j✝ -/ simp

theorem mapC_smul {σ α β : Type} (c : ℝ) (B : Matrix α β ℝ) :
    (c • B).map (C : ℝ →+* Fock σ) = c • B.map C := by
  ext : 1; /-> i✝ : α;  j✝ : β  ⊢ (c • B).map (⇑C) i✝ j✝ = (c • B.map ⇑C) i✝ j✝ -/ simp [smul_eq_C_mul]

theorem mapC_sub {σ α β : Type} (B B' : Matrix α β ℝ) :
    (B - B').map (C : ℝ →+* Fock σ) = B.map C - B'.map C := by
  ext : 1; /-> i✝ : α;  j✝ : β  ⊢ (B - B').map (⇑C) i✝ j✝ = (B.map ⇑C - B'.map ⇑C) i✝ j✝ -/ simp

variable (n N : ℕ)

theorem siteLin_eq {α β : Type} (S : Sys α β) (i : ZMod N) :
    siteLin n N S i = (n : ℝ)⁻¹ • S.Q.map C + (√n)⁻¹ • (X i : Fock (ZMod N)) • S.R.map C := by
  ext : 1
  --> i✝ : α;  j✝ : β  ⊢ siteLin n N S i i✝ j✝ = ((↑n)⁻¹ • S.Q.map ⇑C + (√↑n)⁻¹ • X i • S.R.map ⇑C) i✝ j✝
  simp only [siteLin, of_apply, Matrix.add_apply, Matrix.smul_apply, map_apply, smul_eq_C_mul, div_eq_mul_inv,
    C_mul, smul_eq_mul]
  --> ⊢ C (S.Q i✝ j✝) * C (↑n)⁻¹ + C (S.R i✝ j✝) * C (√↑n)⁻¹ * X i = C (↑n)⁻¹ * C (S.Q i✝ j✝) + C (√↑n)⁻¹ * (X i * C (S.R i✝ j✝))
  ring

theorem siteLin_intertwine {P : Sys ι ι} {P' : Sys κ κ} (f : Matrix κ ι ℝ) (hQ : f * P.Q = P'.Q * f)
    (hR : f * P.R = P'.R * f) (i : ZMod N) :
    f.map (C (σ := ZMod N)) * (1 + siteLin n N P i) = (1 + siteLin n N P' i) * f.map (C (σ := ZMod N)) := by
  simp only [siteLin_eq, Matrix.mul_add, Matrix.add_mul, Matrix.mul_smul, Matrix.smul_mul, ← Matrix.map_mul, hQ, hR,
    Matrix.mul_one, Matrix.one_mul]

/-- `B ↦ Tr [B M]` is linear. -/
def trL {σ : Type} (M : Matrix ι ι (Fock σ)) : Matrix ι ι ℝ →ₗ[ℝ] Fock σ where
  toFun B := (B.map C * M).trace
  map_add' B B' := by rw [mapC_add, add_mul, trace_add]
  map_smul' c B := by rw [mapC_smul, Matrix.smul_mul, trace_smul]; /-> ⊢ c • (B.map ⇑C * M).trace = (RingHom.id ℝ) c • (B.map ⇑C * M).trace -/ rfl

/-! ## `mps` -/

theorem mps_zero (P : Sys ι ι) : mps n N P 0 = 0 := map_zero (trL _)

theorem mps_add (P : Sys ι ι) (B B' : Matrix ι ι ℝ) : mps n N P (B + B') = mps n N P B + mps n N P B' :=
  map_add (trL _) _ _

theorem mps_sub (P : Sys ι ι) (B B' : Matrix ι ι ℝ) : mps n N P (B - B') = mps n N P B - mps n N P B' :=
  map_sub (trL _) _ _

theorem mps_smul (P : Sys ι ι) (c : ℝ) (B : Matrix ι ι ℝ) : mps n N P (c • B) = c • mps n N P B :=
  map_smul (trL _) _ _

theorem mps_sum (P : Sys ι ι) (s : Finset ν) (B : ν → Matrix ι ι ℝ) :
    mps n N P (∑ j ∈ s, B j) = ∑ j ∈ s, mps n N P (B j) := map_sum (trL _) _ _

theorem mps_natural {P : Sys ι ι} {P' : Sys κ κ} (f : Matrix κ ι ℝ) (hQ : f * P.Q = P'.Q * f)
    (hR : f * P.R = P'.R * f) (B : Matrix ι κ ℝ) : mps n N P (B * f) = mps n N P' (f * B) := by
  rw [mps, mps, Matrix.map_mul, Matrix.map_mul, Matrix.mul_assoc,
    oprod_intertwine _ fun i => siteLin_intertwine n N f hQ hR i, ← Matrix.mul_assoc, trace_mul_cycle]

/-! ## `hole` -/

/-- The ring of `P` with the tensor of site `i` replaced by the constant `B`. -/
def hole (P : Sys ι ι) (i : ZMod N) : Matrix ι ι ℝ →ₗ[ℝ] Fock (ZMod N) :=
  trL (env (fun j => 1 + siteLin n N P j) i)

theorem hole_apply (P : Sys ι ι) (i : ZMod N) (B : Matrix ι ι ℝ) :
    hole n N P i B = (B.map C * env (fun j => 1 + siteLin n N P j) i).trace := rfl

theorem hole_natural {P : Sys ι ι} {P' : Sys κ κ} (f : Matrix κ ι ℝ) (hQ : f * P.Q = P'.Q * f)
    (hR : f * P.R = P'.R * f) (i : ZMod N) (B : Matrix ι κ ℝ) : hole n N P i (B * f) = hole n N P' i (f * B) := by
  rw [hole_apply, hole_apply, env, env, Matrix.map_mul, Matrix.map_mul, Matrix.mul_assoc,
    oprod_intertwine _ fun j => siteLin_intertwine n N f hQ hR _, ← Matrix.mul_assoc, trace_mul_cycle]

/-! ## `tangent` -/

theorem seam_map {σ α : Type} [DecidableEq α] : (seam α).map (C : ℝ →+* Fock σ) = fromBlocks 0 1 0 0 := by
  simp [seam, fromBlocks_map, Matrix.map_one _ C_0 C_1]

theorem tangent_eq_trace (P D : Sys ι ι) :
    tangent n N P D = ∑ i ∈ range N, (siteLin n N D i * env (fun j => 1 + siteLin n N P j) i).trace := by
  have h := trace_seam (fun j => 1 + siteLin n N P j) (siteLin n N D) 1
  --> h : (fromBlocks 0 1 0 0 * oprod (fun i => fromBlocks (1 + siteLin n N P ↑i) 0 (siteLin n N D ↑i) (1 • (1 + siteLin n N P ↑i))) N).trace = ∑ i ∈ range N, 1 ^ (N - 1 - i) • (siteLin n N D ↑i * env (fun j => 1 + siteLin n N P j) ↑i).trace
  simp only [one_pow, one_smul] at h
  --> h : (fromBlocks 0 1 0 0 * oprod (fun i => fromBlocks (1 + siteLin n N P ↑i) 0 (siteLin n N D ↑i) (1 + siteLin n N P ↑i)) N).trace = ∑ x ∈ range N, (siteLin n N D ↑x * env (fun j => 1 + siteLin n N P j) ↑x).trace
  rw [← h, tangent, mps, seam_map]
  --> ⊢ (fromBlocks 0 1 0 0 * oprod (fun i => 1 + siteLin n N (dbl P D 0) ↑i) N).trace = (fromBlocks 0 1 0 0 * oprod (fun i => fromBlocks (1 + siteLin n N P ↑i) 0 (siteLin n N D ↑i) (1 + siteLin n N P ↑i)) N).trace
  congr 3
  --> ⊢ … = fun i => …
  ext i (a | a) (b | b) : 3 <;> simp [siteLin, dbl, one_apply]

theorem tangent_eq_range (P D : Sys ι ι) : tangent n N P D =
    ∑ i ∈ range N, ((n : ℝ)⁻¹ • hole n N P i D.Q + (√n)⁻¹ • (X (i : ZMod N) * hole n N P i D.R)) := by
  simp only [tangent_eq_trace, siteLin_eq n N D, hole_apply, add_mul, Matrix.smul_mul, trace_add, trace_smul,
    smul_eq_mul]

theorem tangent_eq_sum [NeZero N] (P D : Sys ι ι) :
    tangent n N P D = ∑ i : ZMod N, ((n : ℝ)⁻¹ • hole n N P i D.Q + (√n)⁻¹ • (X i * hole n N P i D.R)) := by
  rw [tangent_eq_range, ← sum_range_zmod]

theorem tangent_add (P : Sys ι ι) (Q R Q' R' : Matrix ι ι ℝ) :
    tangent n N P ⟨Q + Q', R + R'⟩ = tangent n N P ⟨Q, R⟩ + tangent n N P ⟨Q', R'⟩ := by
  simp only [tangent_eq_range, map_add, mul_add, smul_add, sum_add_distrib]
  --> ⊢ ∑ x ∈ range N, (↑n)⁻¹ • (hole n N P ↑x) Q + ∑ x ∈ range N, (↑n)⁻¹ • (hole n N P ↑x) Q' + (∑ x ∈ range N, (√↑n)⁻¹ • (X ↑x * (hole n N P ↑x) R) + ∑ x ∈ range N, (√↑n)⁻¹ • (X ↑x * (hole n N P ↑x) R')) = ∑ x ∈ range N, (↑n)⁻¹ • (hole n N P ↑x) Q + ∑ x ∈ range N, (√↑n)⁻¹ • (X ↑x * (hole n N P ↑x) R) + (∑ x ∈ range N, (↑n)⁻¹ • (hole n N P ↑x) Q' + ∑ x ∈ range N, (√↑n)⁻¹ • (X ↑x * (hole n N P ↑x) R'))
  abel

theorem tangent_smul (P : Sys ι ι) (c : ℝ) (Q R : Matrix ι ι ℝ) :
    tangent n N P ⟨c • Q, c • R⟩ = c • tangent n N P ⟨Q, R⟩ := by
  simp only [tangent_eq_range, map_smul, mul_smul_comm, smul_add, smul_sum, smul_comm c]

/-- `tangent` as a linear map of `(D.Q, D.R)`. -/
def tangentL (P : Sys ι ι) : Matrix ι ι ℝ × Matrix ι ι ℝ →ₗ[ℝ] Fock (ZMod N) where
  toFun D := tangent n N P ⟨D.1, D.2⟩
  map_add' _ _ := tangent_add ..
  map_smul' _ _ := tangent_smul ..

theorem tangent_zero (P : Sys ι ι) : tangent n N P ⟨0, 0⟩ = 0 := map_zero (tangentL n N P)

theorem tangent_neg (P : Sys ι ι) (Q R : Matrix ι ι ℝ) : tangent n N P ⟨-Q, -R⟩ = -tangent n N P ⟨Q, R⟩ :=
  map_neg (tangentL n N P) (Q, R)

theorem tangent_sub (P : Sys ι ι) (Q R Q' R' : Matrix ι ι ℝ) :
    tangent n N P ⟨Q - Q', R - R'⟩ = tangent n N P ⟨Q, R⟩ - tangent n N P ⟨Q', R'⟩ :=
  map_sub (tangentL n N P) (Q, R) (Q', R')

theorem tangent_sum (P : Sys ι ι) (s : Finset ν) (Q R : ν → Matrix ι ι ℝ) :
    tangent n N P ⟨∑ j ∈ s, Q j, ∑ j ∈ s, R j⟩ = ∑ j ∈ s, tangent n N P ⟨Q j, R j⟩ := by
  have h := map_sum (tangentL n N P) (fun j => (Q j, R j)) s
  --> h : (tangentL n N P) (∑ x ∈ s, (Q x, R x)) = ∑ x ∈ s, (tangentL n N P) (Q x, R x)
  rwa [← prod_mk_sum] at h

theorem tangent_split (P D : Sys ι ι) : tangent n N P D = tangent n N P ⟨D.Q, 0⟩ + tangent n N P ⟨0, D.R⟩ := by
  rw [← tangent_add, add_zero, zero_add]

theorem tangent_natural {P : Sys ι ι} {P' : Sys κ κ} (f : Matrix κ ι ℝ) (hQ : f * P.Q = P'.Q * f)
    (hR : f * P.R = P'.R * f) (Q R : Matrix ι κ ℝ) :
    tangent n N P ⟨Q * f, R * f⟩ = tangent n N P' ⟨f * Q, f * R⟩ := by
  simp only [tangent_eq_range, hole_natural n N f hQ hR]

theorem tangent_gauge (P : Sys ι ι) (F : Matrix ι ι ℝ) :
    tangent n N P ⟨F * P.Q - P.Q * F, F * P.R - P.R * F⟩ = 0 := by
  rw [tangent_eq_trace]
  --> ⊢ ∑ i ∈ range N, (siteLin n N … ↑i * env (fun j => 1 + siteLin n N P j) ↑i).trace = 0
  rcases eq_zero_or_neZero N with rfl | hN
  --> ⊢ ∑ i ∈ range 0, (siteLin n 0 … ↑i * env (fun j => 1 + siteLin n 0 P j) ↑i).trace = 0
  · rfl
  --> hN : NeZero N
  set A := fun j => 1 + siteLin n N P j
  --> ⊢ ∑ i ∈ range N, (siteLin n N { Q := F * P.Q - P.Q * F, R := F * P.R - P.R * F } ↑i * env A ↑i).trace = 0
  have h (i : ZMod N) : siteLin n N ⟨F * P.Q - P.Q * F, F * P.R - P.R * F⟩ i = F.map C * A i - A i * F.map C := by
    simp only [A, siteLin_eq, mapC_sub, Matrix.map_mul, mul_add, add_mul, Matrix.mul_smul, Matrix.smul_mul,
      smul_sub, mul_one, one_mul]
    --> ⊢ (↑n)⁻¹ • (F.map ⇑C * P.Q.map ⇑C) - (↑n)⁻¹ • (P.Q.map ⇑C * F.map ⇑C) + ((√↑n)⁻¹ • X i • (F.map ⇑C * P.R.map ⇑C) - (√↑n)⁻¹ • X i • (P.R.map ⇑C * F.map ⇑C)) = F.map ⇑C + ((↑n)⁻¹ • (F.map ⇑C * P.Q.map ⇑C) + (√↑n)⁻¹ • X i • (F.map ⇑C * P.R.map ⇑C)) - (F.map ⇑C + ((↑n)⁻¹ • (P.Q.map ⇑C * F.map ⇑C) + (√↑n)⁻¹ • X i • (P.R.map ⇑C * F.map ⇑C)))
    abel
  have := sum_range_sub (fun i : ℕ => (F.map C * oprod (fun j => A (i + j)) N).trace) N
  --> this : ∑ i ∈ range N, ((F.map ⇑C * oprod (fun j => A (↑(i + 1) + ↑j)) N).trace - (F.map ⇑C * oprod (fun j => A (↑i + ↑j)) N).trace) = (F.map ⇑C * oprod (fun j => A (↑N + ↑j)) N).trace - (F.map ⇑C * oprod (fun j => A (↑0 + ↑j)) N).trace
  rw [ZMod.natCast_self, Nat.cast_zero, sub_self] at this
  --> this : ∑ i ∈ range N, ((F.map ⇑C * oprod (fun j => A (↑(i + 1) + ↑j)) N).trace - (F.map ⇑C * oprod (fun j => A (↑i + ↑j)) N).trace) = 0
  rw [← this]
  --> ⊢ … = ∑ i ∈ range N, ((F.map ⇑C * oprod (fun j => A (↑(i + 1) + ↑j)) N).trace - (F.map ⇑C * oprod (fun j => A (↑i + ↑j)) N).trace)
  refine sum_congr rfl fun i _ => ?_
  --> i : ℕ;  x✝ : i ∈ range N
  --> ⊢ (siteLin n N { Q := F * P.Q - P.Q * F, R := F * P.R - P.R * F } ↑i * env A ↑i).trace = (F.map ⇑C * oprod (fun j => A (↑(i + 1) + ↑j)) N).trace - (F.map ⇑C * oprod (fun j => A (↑i + ↑j)) N).trace
  rw [h, sub_mul, trace_sub, mul_assoc, mul_env, mul_assoc, trace_mul_comm (A i), mul_assoc, env_mul, Nat.cast_succ]

/-! ## `SameTangent` -/

theorem sameTangent_refl (P D : Sys ι ι) : SameTangent P D P D := fun _ _ => rfl

theorem sameTangent_symm {P D : Sys ι ι} {P' D' : Sys κ κ} (h : SameTangent P D P' D') : SameTangent P' D' P D :=
  fun n N => (h n N).symm

theorem sameTangent_trans [Fintype ν] [DecidableEq ν] {P D : Sys ι ι} {P' D' : Sys κ κ} {P'' D'' : Sys ν ν}
    (h : SameTangent P D P' D') (h' : SameTangent P' D' P'' D'') : SameTangent P D P'' D'' :=
  fun n N => (h n N).trans (h' n N)

theorem sameTangent_gauge {P D D' : Sys ι ι} (F : Matrix ι ι ℝ) (hQ : D'.Q = D.Q + (F * P.Q - P.Q * F))
    (hR : D'.R = D.R + (F * P.R - P.R * F)) : SameTangent P D P D' := fun n N => by
  --> ⊢ tangent n N P D = tangent n N P D'
  rw [show D' = ⟨_, _⟩ from Sys.ext hQ hR, tangent_add, tangent_gauge, add_zero]

/-- `f` intertwines `P` and `P'`, and the outputs are `E * f` and `f * E`. -/
theorem sameTangent_natural {P D : Sys ι ι} {P' D' : Sys κ κ} (f : Matrix κ ι ℝ) (E : Sys ι κ)
    (hQ : f * P.Q = P'.Q * f) (hR : f * P.R = P'.R * f) (h : D = ⟨E.Q * f, E.R * f⟩)
    (h' : D' = ⟨f * E.Q, f * E.R⟩) : SameTangent P D P' D' := fun n N => by
  --> ⊢ tangent n N P D = tangent n N P' D'
  rw [h, h', tangent_natural n N f hQ hR]

end
end Phi.Mp
end

section -- Phi.Mp.Lim
/-! # Site tensors, their products and their limits (owner: helper7) -/

namespace Phi.Mp
noncomputable section
open MvPolynomial Matrix Finset Filter Topology Kronecker Phi.Fk

theorem tendsto_pow_exp {𝔸 : Type} [NormedRing 𝔸] [NormedAlgebra ℝ 𝔸] [CompleteSpace 𝔸] {m : ℕ+ → ℕ}
    {G : ℕ+ → 𝔸} {G₀ : 𝔸} (hm : Tendsto m atTop atTop) (hG : Tendsto G atTop (𝓝 G₀)) :
    Tendsto (fun n => (1 + (m n : ℝ)⁻¹ • G n) ^ m n) atTop (𝓝 (NormedSpace.exp G₀)) := by
  have h (m : ℕ) (c : ℝ) (G : 𝔸) : (1 + c • G) ^ m = ∑' j, (m.choose j * c ^ j) • G ^ j := by
    rw [add_comm, (Commute.one_right _).add_pow, tsum_eq_sum (s := range (m + 1))]
    --> ⊢ ∑ m_1 ∈ range (m + 1), (c • G) ^ m_1 * 1 ^ (m - m_1) * ↑(m.choose m_1) = ∑ b ∈ range (m + 1), (↑(m.choose b) * c ^ b) • G ^ b
    · exact sum_congr rfl fun j _ => by simp [smul_pow, mul_smul, Nat.cast_smul_eq_nsmul, Nat.cast_comm]
    --> ⊢ ∀ b ∉ range (m + 1), (↑(m.choose b) * c ^ b) • G ^ b = 0
    · exact fun j hj => by simp [Nat.choose_eq_zero_of_lt (show m < j by simpa using hj)]
  have hp (G : 𝔸) (j : ℕ) : ‖G ^ j‖ ≤ ‖(1 : 𝔸)‖ * ‖G‖ ^ j := by
    induction j with
    --> ⊢ ‖G ^ 0‖ ≤ ‖1‖ * ‖G‖ ^ 0
    | zero => simp
    --> ih : ‖G ^ j‖ ≤ ‖1‖ * ‖G‖ ^ j  ⊢ ‖G ^ (j + 1)‖ ≤ ‖1‖ * ‖G‖ ^ (j + 1)
    | succ j ih => grw [pow_succ, norm_mul_le, ih, pow_succ, mul_assoc]
  simp only [h, NormedSpace.exp_eq_tsum ℝ]
  --> ⊢ Tendsto (fun n => ∑' (j : ℕ), (↑((m n).choose j) * (↑(m n))⁻¹ ^ j) • G n ^ j) atTop (𝓝 (∑' (n : ℕ), (↑n.factorial)⁻¹ • G₀ ^ n))
  refine tendsto_tsum_of_dominated_convergence ((Real.summable_pow_div_factorial (‖G₀‖ + 1)).mul_left ‖(1 : 𝔸)‖)
    (fun j => .smul ?_ (hG.pow j)) ?_
  --> j : ℕ  ⊢ Tendsto (fun x => ↑((m x).choose j) * (↑(m x))⁻¹ ^ j) atTop (𝓝 (↑j.factorial)⁻¹)
  · have := (ProbabilityTheory.tendsto_choose_mul_pow_atTop (p := fun m => (m : ℝ)⁻¹) (r := 1) j
      (tendsto_const_nhds.congr' ((eventually_ne_atTop 0).mono fun m hm => by simp [hm]))).comp hm
    --> this : Tendsto ((fun n => ↑(n.choose j) * (↑n)⁻¹ ^ j) ∘ m) atTop (𝓝 (1 ^ j / ↑j.factorial))
    rwa [one_pow, one_div] at this
  --> ⊢ ∀ᶠ (n : ℕ+) in atTop, ∀ (k : ℕ), ‖(↑((m n).choose k) * (↑(m n))⁻¹ ^ k) • G n ^ k‖ ≤ ‖1‖ * ((‖G₀‖ + 1) ^ k / ↑k.factorial)
  · filter_upwards [hm.eventually_gt_atTop 0, hG.norm.eventually_le_const (lt_add_one _)] with n h0 h1 j
    --> n : ℕ+;  h0 : 0 < m n;  h1 : ‖G n‖ ≤ ‖G₀‖ + 1;  j : ℕ
    --> ⊢ ‖(↑((m n).choose j) * (↑(m n))⁻¹ ^ j) • G n ^ j‖ ≤ ‖1‖ * ((‖G₀‖ + 1) ^ j / ↑j.factorial)
    grw [norm_smul, Real.norm_of_nonneg (by positivity), Nat.choose_le_pow_div, hp, h1, inv_pow]
    --> ⊢ ↑(m n) ^ j / ↑j.factorial * (↑(m n) ^ j)⁻¹ * (‖1‖ * (‖G₀‖ + 1) ^ j) ≤ ‖1‖ * ((‖G₀‖ + 1) ^ j / ↑j.factorial)
    apply le_of_eq; /-> ⊢ ↑(m n) ^ j / ↑j.factorial * (↑(m n) ^ j)⁻¹ * (‖1‖ * (‖G₀‖ + 1) ^ j) = ‖1‖ * ((‖G₀‖ + 1) ^ j / ↑j.factorial) -/ field

/-- Convergence inside a finite-dimensional subspace. -/
inductive PLim {V : Type} [AddCommGroup V] [Module ℝ V] : (ℕ+ → V) → V → Prop
  | of {c : ℕ+ → ℝ} {c₀ : ℝ} (v : V) : Tendsto c atTop (𝓝 c₀) → PLim (fun n => c n • v) (c₀ • v)
  | add {p q : ℕ+ → V} {p₀ q₀ : V} : PLim p p₀ → PLim q q₀ → PLim (fun n => p n + q n) (p₀ + q₀)

namespace PLim
variable {V W Z : Type} [AddCommGroup V] [Module ℝ V] [AddCommGroup W] [Module ℝ W] [AddCommGroup Z] [Module ℝ Z]
  {p p' : ℕ+ → V} {p₀ p₀' : V} {q : ℕ+ → W} {q₀ : W}

theorem const (v : V) : PLim (fun _ => v) v := by simpa using of v (tendsto_const_nhds (x := 1))

theorem congr (h : PLim p p₀) (e : ∀ n, p n = p' n) (e₀ : p₀ = p₀') : PLim p' p₀' := funext e ▸ e₀ ▸ h

theorem bilin (β : V →ₗ[ℝ] W →ₗ[ℝ] Z) (hp : PLim p p₀) (hq : PLim q q₀) :
    PLim (fun n => β (p n) (q n)) (β p₀ q₀) := by
  induction hp with
  --> a✝¹ : PLim p✝ p₀✝;  a✝ : PLim q✝ q₀✝;  h : PLim (fun n => (β (p✝ n)) (q n)) ((β p₀✝) q₀)
  --> h' : PLim (fun n => (β (q✝ n)) (q n)) ((β q₀✝) q₀)
  --> ⊢ PLim (fun n => (β ((fun n => p✝ n + q✝ n) n)) (q n)) ((β (p₀✝ + q₀✝)) q₀)
  | add _ _ h h' => simpa using h.add h'
  | of v hc =>
    --> c✝ : ℕ+ → ℝ;  c₀✝ : ℝ;  v : V;  hc : Tendsto c✝ atTop (𝓝 c₀✝)
    --> ⊢ PLim (fun n => (β ((fun n => c✝ n • v) n)) (q n)) ((β (c₀✝ • v)) q₀)
    induction hq with
    --> a✝¹ : PLim p✝ p₀✝;  a✝ : PLim q✝ q₀✝
    --> h : PLim (fun n => (β ((fun n => c✝ n • v) n)) (p✝ n)) ((β (c₀✝ • v)) p₀✝)
    --> h' : PLim (fun n => (β ((fun n => c✝ n • v) n)) (q✝ n)) ((β (c₀✝ • v)) q₀✝)
    --> ⊢ PLim (fun n => (β ((fun n => c✝ n • v) n)) ((fun n => p✝ n + q✝ n) n)) ((β (c₀✝ • v)) (p₀✝ + q₀✝))
    | add _ _ h h' => simpa using h.add h'
    --> hc : Tendsto c✝¹ atTop (𝓝 c₀✝¹);  w : W;  hd : Tendsto c✝ atTop (𝓝 c₀✝)
    --> ⊢ PLim (fun n => (β ((fun n => c✝¹ n • v) n)) ((fun n => c✝ n • w) n)) ((β (c₀✝¹ • v)) (c₀✝ • w))
    | of w hd => simpa [mul_smul] using of (β v w) (hd.mul hc)

theorem map (f : V →ₗ[ℝ] W) (hp : PLim p p₀) : PLim (fun n => f (p n)) (f p₀) := bilin .id (const f) hp

theorem smul {c : ℕ+ → ℝ} {c₀ : ℝ} (hc : Tendsto c atTop (𝓝 c₀)) (hp : PLim p p₀) :
    PLim (fun n => c n • p n) (c₀ • p₀) := bilin .id (of LinearMap.id hc) hp

theorem const_smul {R : Type} [Monoid R] [DistribMulAction R V] [SMulCommClass R ℝ V] (c : R) (hp : PLim p p₀) :
    PLim (fun n => c • p n) (c • p₀) := hp.map (DistribSMul.toLinearMap ℝ V c)

theorem sub (h : PLim p p₀) (h' : PLim p' p₀') : PLim (fun n => p n - p' n) (p₀ - p₀') := by
  simpa [sub_eq_add_neg] using h.add (h'.const_smul (-1 : ℝ))

theorem mul {R : Type} [Ring R] [Algebra ℝ R] {p q : ℕ+ → R} {p₀ q₀ : R} (hp : PLim p p₀) (hq : PLim q q₀) :
    PLim (fun n => p n * q n) (p₀ * q₀) := bilin (LinearMap.mul ℝ R) hp hq

theorem tendsto [TopologicalSpace V] [ContinuousAdd V] [ContinuousSMul ℝ V] (hp : PLim p p₀) :
    Tendsto p atTop (𝓝 p₀) := by
  induction hp with
  --> a✝¹ : PLim p✝ p₀✝;  a✝ : PLim q✝ q₀✝;  h : Tendsto p✝ atTop (𝓝 p₀✝);  h' : Tendsto q✝ atTop (𝓝 q₀✝)
  --> ⊢ Tendsto (fun n => p✝ n + q✝ n) atTop (𝓝 (p₀✝ + q₀✝))
  | add _ _ h h' => exact h.add h'
  --> c✝ : ℕ+ → ℝ;  c₀✝ : ℝ;  v : V;  hc : Tendsto c✝ atTop (𝓝 c₀✝)
  --> ⊢ Tendsto (fun n => c✝ n • v) atTop (𝓝 (c₀✝ • v))
  | of v hc => exact hc.smul_const v

end PLim

/-- The square root of the lattice spacing. -/
def hh (n : ℕ) : ℝ := (√n)⁻¹

theorem hh_sq (n : ℕ) : hh n ^ 2 = (n : ℝ)⁻¹ := by simp [hh]

theorem hh_pos (n : ℕ) [NeZero n] : 0 < hh n := inv_pos.2 (Real.sqrt_pos.2 (Circ.cast_pos n))

theorem tendsto_hh : Tendsto (fun n : ℕ+ => hh n) atTop (𝓝 0) := Circ.tendsto_inv_sqrt

theorem cast_mul_hh (L : ℕ) (n : ℕ+) : ((L * n : ℕ) : ℝ) * hh n ^ 2 = L := by simp [hh_sq]

theorem PLim.small {V : Type} [AddCommGroup V] [Module ℝ V] {p : ℕ+ → V} {p₀ : V} (hp : PLim p p₀) (v : V) :
    PLim (fun n => v + hh n • p n) v := by simpa using (PLim.const v).add (hp.smul tendsto_hh)

variable {ι κ σ τ υ : Type} [Fintype ι] [DecidableEq ι] [Fintype κ] [DecidableEq κ]

abbrev PMat (ι σ : Type) := Matrix ι ι (Fock σ)

def cst (σ : Type) : Matrix ι ι ℝ →ₐ[ℝ] PMat ι σ := (Algebra.ofId ℝ _).mapMatrix

def vac : PMat ι σ →ₐ[ℝ] Matrix ι ι ℝ := AlgHom.mapMatrix ⟨constantCoeff, constantCoeff_C σ⟩

def ren (f : σ → τ) : PMat ι σ →ₐ[ℝ] PMat ι τ := (rename f).mapMatrix

/-- Puts a tensor at site `i`. -/
abbrev site (i : σ) : PMat ι Unit →ₐ[ℝ] PMat ι σ := ren fun _ => i

theorem cst_eq (B : Matrix ι ι ℝ) : cst σ B = B.map C := rfl
@[simp] theorem cst_apply (B : Matrix ι ι ℝ) (a b : ι) : cst σ B a b = C (B a b) := rfl
@[simp] theorem vac_apply (M : PMat ι σ) (a b : ι) : vac M a b = coeff 0 (M a b) := rfl
@[simp] theorem ren_apply (f : σ → τ) (M : PMat ι σ) (a b : ι) : ren f M a b = rename f (M a b) := rfl
@[simp] theorem vac_cst (B : Matrix ι ι ℝ) : vac (cst σ B) = B := by ext; /-> i✝ j✝ : ι  ⊢ vac ((cst σ) B) i✝ j✝ = B i✝ j✝ -/ simp
@[simp] theorem vac_ren (f : σ → τ) (M : PMat ι σ) : vac (ren f M) = vac M := by ext; /-> i✝ j✝ : ι  ⊢ vac ((ren f) M) i✝ j✝ = vac M i✝ j✝ -/ simp [← constantCoeff_eq]
@[simp] theorem vac_smul (p : Fock σ) (M : PMat ι σ) : vac (p • M) = constantCoeff p • vac M := by
  ext; /-> i✝ j✝ : ι  ⊢ vac (p • M) i✝ j✝ = (constantCoeff p • vac M) i✝ j✝ -/ simp [← constantCoeff_eq]
@[simp] theorem ren_cst (f : σ → τ) (B : Matrix ι ι ℝ) : ren f (cst σ B) = cst τ B := by ext : 1; /-> i✝ j✝ : ι  ⊢ (ren f) ((cst σ) B) i✝ j✝ = (cst τ) B i✝ j✝ -/ simp
@[simp] theorem ren_smul (f : σ → τ) (p : Fock σ) (M : PMat ι σ) : ren f (p • M) = rename f p • ren f M := by
  ext : 1; /-> i✝ j✝ : ι  ⊢ (ren f) (p • M) i✝ j✝ = ((rename f) p • (ren f) M) i✝ j✝ -/ simp
@[simp] theorem ren_ren (f : σ → τ) (g : τ → υ) (M : PMat ι σ) : ren g (ren f M) = ren (fun i => g (f i)) M := by
  ext : 1; /-> i✝ j✝ : ι  ⊢ (ren g) ((ren f) M) i✝ j✝ = (ren fun i => g (f i)) M i✝ j✝ -/ simp [Function.comp_def]

theorem rename_trace (f : σ → τ) (M : PMat ι σ) : rename f M.trace = (ren f M).trace := map_sum ..

theorem coeff_trace (M : PMat ι σ) : coeff 0 M.trace = (vac M).trace := coeff_sum ..

/-- All entries depend only on the variables in `s`. -/
def Supp (s : Set σ) (M : PMat ι σ) : Prop := ∀ a b, M a b ∈ supported ℝ s

theorem supp_ren {s : Set τ} {f : σ → τ} (h : ∀ i, f i ∈ s) (M : PMat ι σ) : Supp s (ren f M) := fun a b => by
  --> ⊢ (ren f) M a b ∈ supported ℝ s
  refine mem_supported.2 fun j hj => ?_
  --> j : τ;  hj : j ∈ ↑(vars ((ren f) M a b))  ⊢ j ∈ s
  obtain ⟨i, -, rfl⟩ := mem_vars_rename f _ hj
  --> i : σ;  hj : f i ∈ ↑(vars ((ren f) M a b))  ⊢ f i ∈ s
  exact h i

/-- The common properties of the ordinary (`s = 0`) and Wiener (`s = 1`) products. -/
structure LocalProd (s : ℝ) where
  op : ∀ σ : Type, Fock σ →ₗ[ℝ] Fock σ →ₗ[ℝ] Fock σ
  C_left : ∀ σ a p, op σ (C a) p = C a * p
  C_right : ∀ σ a p, op σ p (C a) = C a * p
  X_X : coeff 0 (op Unit (X ()) (X ())) = s
  rename_op : ∀ {σ τ} {f : σ → τ}, f.Injective → ∀ p q, rename f (op σ p q) = op τ (rename f p) (rename f q)
  mul_mul : ∀ {σ} {s t : Set σ}, Disjoint s t → ∀ {v p w q}, v ∈ supported ℝ s → p ∈ supported ℝ s →
    w ∈ supported ℝ t → q ∈ supported ℝ t → op σ (v * w) (p * q) = op σ v p * op σ w q

def localMul : LocalProd 0 where
  op σ := LinearMap.mul ℝ _
  C_left _ _ _ := rfl
  C_right _ _ _ := mul_comm ..
  X_X := by simp [coeff_zero_mul]
  rename_op _ := map_mul _
  mul_mul _ _ _ _ _ _ _ _ _ := mul_mul_mul_comm ..

def localWmul : LocalProd 1 where
  op σ := wmulL
  C_left := by simp
  C_right := by simp
  X_X := by simp [coeff_zero_wmul, ip_X_X]
  rename_op h p q := rename_wmul p q h
  mul_mul := wmul_mul_mul

/-- The system of a product of two states. -/
def tens (s : ℝ) (P : Sys ι ι) (S : Sys κ κ) : Sys (ι × κ) (ι × κ) :=
  ⟨P.Q ⊗ₖ 1 + 1 ⊗ₖ S.Q + s • P.R ⊗ₖ S.R, P.R ⊗ₖ 1 + 1 ⊗ₖ S.R⟩

/-- `A n = 1 + (Q + o(1) + O(X)) / n + R X / √n`. -/
def Jet (A : ℕ+ → PMat ι Unit) (S : Sys ι ι) : Prop :=
  ∃ U U₀, PLim U U₀ ∧ vac U₀ = S.Q ∧ A = fun n : ℕ+ => 1 + hh n • ((X () : Fock Unit) • cst Unit S.R + hh n • U n)

theorem Jet.plim {A : ℕ+ → PMat ι Unit} {S : Sys ι ι} (h : Jet A S) : PLim A 1 := by
  obtain ⟨U, U₀, hU, -, rfl⟩ := h
  --> U : ℕ+ → PMat ι Unit;  U₀ : PMat ι Unit;  hU : PLim U U₀
  --> ⊢ PLim (fun n => 1 + hh ↑n • (X () • (cst Unit) S.R + hh ↑n • U n)) 1
  exact (hU.small _).small _

/-- A tensor `E` on the sites `0, 1`, followed by `k` copies of `A`. -/
def chain (N : ℕ) (A : PMat ι Unit) (E : PMat ι (Fin 2)) (k : ℕ) : PMat ι (ZMod N) :=
  oprod (fun j => site ((j + 2 : ℕ) : ZMod N) A) k * ren (fun i : Fin 2 => ((i : ℕ) : ZMod N)) E

theorem chain_zero (N : ℕ) (A : PMat ι Unit) (E : PMat ι (Fin 2)) :
    chain N A E 0 = ren (fun i : Fin 2 => ((i : ℕ) : ZMod N)) E := one_mul _

theorem chain_succ (N : ℕ) (A : PMat ι Unit) (E : PMat ι (Fin 2)) (k : ℕ) :
    chain N A E (k + 1) = site ((k + 2 : ℕ) : ZMod N) A * chain N A E k := mul_assoc ..

theorem supp_chain (N : ℕ) (A : PMat ι Unit) (E : PMat ι (Fin 2)) {k m : ℕ} (h : k + 2 ≤ m) :
    Supp {i | i.val < m} (chain N A E k) := by
  have hv {j : ℕ} (h : j < m) : (j : ZMod N) ∈ {i : ZMod N | i.val < m} :=
    (ZMod.val_natCast N j).trans_lt ((Nat.mod_le j N).trans_lt h)
  induction k with
  --> h : 0 + 2 ≤ m  ⊢ Supp {i | i.val < m} (chain N A E 0)
  | zero => exact chain_zero N A E ▸ supp_ren (fun i => hv (by omega)) _
  | succ k ih =>
    --> ih : k + 2 ≤ m → Supp {i | i.val < m} (chain N A E k);  h : k + 1 + 2 ≤ m
    --> ⊢ Supp {i | i.val < m} (chain N A E (k + 1))
    rw [chain_succ]
    --> ⊢ Supp {i | i.val < m} ((site ↑(k + 2)) A * chain N A E k)
    exact fun a b => sum_mem fun c _ => mul_mem (supp_ren (fun i => hv (by omega)) _ _ _) (ih (by omega) _ _)

namespace LocalProd
variable {s : ℝ} (β : LocalProd s)

def kron : PMat ι σ →ₗ[ℝ] PMat κ σ →ₗ[ℝ] PMat (ι × κ) σ := kroneckerMapBilinear (β.op σ)

theorem kron_apply (A : PMat ι σ) (B : PMat κ σ) (a b : ι × κ) :
    β.kron A B a b = β.op σ (A a.1 b.1) (B a.2 b.2) := rfl

theorem kron_cst (A : Matrix ι ι ℝ) (B : Matrix κ κ ℝ) : β.kron (cst σ A) (cst σ B) = cst σ (A ⊗ₖ B) := by
  ext : 1; /-> i✝ j✝ : ι × κ  ⊢ (β.kron ((cst σ) A)) ((cst σ) B) i✝ j✝ = (cst σ) (kroneckerMap (fun x1 x2 => x1 * x2) A B) i✝ j✝ -/ simp [kron_apply, C_left]

theorem kron_ren {f : σ → τ} (hf : f.Injective) (A : PMat ι σ) (B : PMat κ σ) :
    β.kron (ren f A) (ren f B) = ren f (β.kron A B) := Matrix.ext fun _ _ => (β.rename_op hf _ _).symm

theorem kron_mul {t u : Set σ} (h : Disjoint t u) {A A' : PMat ι σ} {B B' : PMat κ σ} (hA : Supp t A)
    (hB : Supp t B) (hA' : Supp u A') (hB' : Supp u B') :
    β.kron (A * A') (B * B') = β.kron A B * β.kron A' B' := by
  ext : 1
  --> i✝ j✝ : ι × κ  ⊢ (β.kron (A * A')) (B * B') i✝ j✝ = ((β.kron A) B * (β.kron A') B') i✝ j✝
  simp only [kron_apply, mul_apply, map_sum, LinearMap.sum_apply, Fintype.sum_prod_type_right,
    β.mul_mul h (hA _ _) (hB _ _) (hA' _ _) (hB' _ _)]

theorem op_trace (A : PMat ι σ) (B : PMat κ σ) : β.op σ A.trace B.trace = (β.kron A B).trace := by
  simp only [trace, diag_apply, kron_apply, map_sum, LinearMap.sum_apply, Fintype.sum_prod_type_right]

theorem kron_chain {N k : ℕ} (h : k + 2 ≤ N) (A : PMat ι Unit) (E : PMat ι (Fin 2)) (B : PMat κ Unit)
    (F : PMat κ (Fin 2)) : β.kron (chain N A E k) (chain N B F k) = chain N (β.kron A B) (β.kron E F) k := by
  induction k with
  | zero =>
    --> h : 0 + 2 ≤ N  ⊢ (β.kron (chain N A E 0)) (chain N B F 0) = chain N ((β.kron A) B) ((β.kron E) F) 0
    simp only [chain_zero]
    --> ⊢ (β.kron ((ren fun i => ↑↑i) E)) ((ren fun i => ↑↑i) F) = (ren fun i => ↑↑i) ((β.kron E) F)
    refine β.kron_ren (fun i j e => Fin.ext ?_) _ _
    --> i j : Fin 2;  e : ↑↑i = ↑↑j  ⊢ ↑i = ↑j
    have := congrArg ZMod.val e
    --> this : (↑↑i).val = (↑↑j).val
    rwa [ZMod.val_cast_of_lt (by omega), ZMod.val_cast_of_lt (by omega)] at this
  | succ k ih =>
    --> ih : k + 2 ≤ N → (β.kron (chain N A E k)) (chain N B F k) = chain N ((β.kron A) B) ((β.kron E) F) k
    --> h : k + 1 + 2 ≤ N
    --> ⊢ (β.kron (chain N A E (k + 1))) (chain N B F (k + 1)) = chain N ((β.kron A) B) ((β.kron E) F) (k + 1)
    have hk (_ : Unit) : ((k + 2 : ℕ) : ZMod N) ∈ {i : ZMod N | i.val < k + 2}ᶜ :=
      (ZMod.val_cast_of_lt (by omega)).not_lt
    simp only [chain_succ]
    --> ⊢ (β.kron ((site ↑(k + 2)) A * chain N A E k)) ((site ↑(k + 2)) B * chain N B F k) = (site ↑(k + 2)) ((β.kron A) B) * chain N ((β.kron A) B) ((β.kron E) F) k
    rw [β.kron_mul disjoint_compl_left (supp_ren hk A) (supp_ren hk B) (supp_chain N A E le_rfl)
      (supp_chain N B F le_rfl), ih (by omega), β.kron_ren (Function.injective_of_subsingleton _)]

theorem jet {A : ℕ+ → PMat ι Unit} {P : Sys ι ι} {B : ℕ+ → PMat κ Unit} {S : Sys κ κ} (hA : Jet A P)
    (hB : Jet B S) : Jet (fun n => β.kron (A n) (B n)) (tens s P S) := by
  obtain ⟨U, U₀, hU, hP, rfl⟩ := hA
  --> U : ℕ+ → PMat ι Unit;  U₀ : PMat ι Unit;  hU : PLim U U₀;  hP : vac U₀ = P.Q
  --> ⊢ Jet (fun n => (β.kron ((fun n => 1 + hh ↑n • (X () • (cst Unit) P.R + hh ↑n • U n)) n)) (B n)) (tens s P S)
  obtain ⟨V, V₀, hV, hS, rfl⟩ := hB
  --> V : ℕ+ → PMat κ Unit;  V₀ : PMat κ Unit;  hV : PLim V V₀;  hS : vac V₀ = S.Q
  --> ⊢ Jet (fun n => … ((fun n => 1 + hh ↑n • (X () • (cst Unit) S.R + hh ↑n • V n)) n)) (tens s P S)
  refine ⟨_, _, ((hU.bilin β.kron (.const (cst Unit 1))).add ((PLim.const (cst Unit 1)).bilin β.kron hV)).add
    ((hU.small ((X () : Fock Unit) • cst Unit P.R)).bilin β.kron (hV.small ((X () : Fock Unit) • cst Unit S.R))),
    ?_, funext fun n => ?_⟩
  --> ⊢ vac ((β.kron U₀) ((cst Unit) 1) + (β.kron ((cst Unit) 1)) V₀ + (β.kron (X () • (cst Unit) P.R)) (X () • (cst Unit) S.R)) = (tens s P S).Q
  · ext
    --> i✝ j✝ : ι × κ  ⊢ vac … i✝ j✝ = (tens s P S).Q i✝ j✝
    simp [-map_one, kron_apply, C_left, C_right, tens, ← hP, ← hS, mul_comm (X ()), C_mul', X_X]
    --> ⊢ 1 i✝.2 j✝.2 * coeff 0 (U₀ i✝.1 j✝.1) + 1 i✝.1 j✝.1 * coeff 0 (V₀ i✝.2 j✝.2) + S.R i✝.2 j✝.2 * (P.R i✝.1 j✝.1 * s) = coeff 0 (U₀ i✝.1 j✝.1) * 1 i✝.2 j✝.2 + 1 i✝.1 j✝.1 * coeff 0 (V₀ i✝.2 j✝.2) + s * (P.R i✝.1 j✝.1 * S.R i✝.2 j✝.2)
    ring
  --> n : ℕ+
  --> ⊢ … = 1 + hh ↑n • (X () • (cst Unit) (tens s P S).R + hh ↑n • ((β.kron (U n)) ((cst Unit) 1) + (β.kron ((cst Unit) 1)) (V n) + (β.kron (X () • (cst Unit) P.R + hh ↑n • U n)) (X () • (cst Unit) S.R + hh ↑n • V n)))
  · have h1 : β.kron (1 : PMat ι Unit) (1 : PMat κ Unit) = 1 := by
      simpa using β.kron_cst (σ := Unit) (1 : Matrix ι ι ℝ) (1 : Matrix κ κ ℝ)
    have h2 : (X () : Fock Unit) • cst Unit (tens s P S).R = β.kron ((X () : Fock Unit) • cst Unit P.R) (cst Unit 1)
        + β.kron (cst Unit 1) ((X () : Fock Unit) • cst Unit S.R) := by
      ext : 1
      --> i✝ j✝ : ι × κ  ⊢ (X () • (cst Unit) (tens s P S).R) i✝ j✝ = (… + …) i✝ j✝
      simp [-map_one, kron_apply, C_left, C_right, tens]
      --> ⊢ X () * (C (P.R i✝.1 j✝.1) * C (1 i✝.2 j✝.2) + C (1 i✝.1 j✝.1) * C (S.R i✝.2 j✝.2)) = C (1 i✝.2 j✝.2) * (X () * C (P.R i✝.1 j✝.1)) + C (1 i✝.1 j✝.1) * (X () * C (S.R i✝.2 j✝.2))
      ring
    simp only [h2, map_one, map_add, map_smul, LinearMap.add_apply, LinearMap.smul_apply, h1]
    module

end LocalProd

/-- `χ` is a lattice matrix product state with continuum limit `Tr [B Ψ_P]`.  The sites `0, 1` are exceptional. -/
def IsMPS (L : ℕ) (χ : VecSeq L) (P : Sys ι ι) (B : Matrix ι ι ℝ) : Prop :=
  ∃ A E, Jet A P ∧ PLim E (cst (Fin 2) B) ∧
    ∀ᶠ n : ℕ+ in atTop, χ n = (chain (L * n) (A n) (E n) (L * n - 2)).trace

theorem tendsto_size (L : ℕ) [NeZero L] : Tendsto (fun n : ℕ+ => L * n) atTop atTop :=
  tendsto_atTop_mono (fun _ => Nat.le_mul_of_pos_left _ (NeZero.pos L)) tendsto_PNat_val_atTop_atTop

namespace IsMPS
variable {L : ℕ} [NeZero L] {χ χ' : VecSeq L} {P : Sys ι ι} {S : Sys κ κ} {B : Matrix ι ι ℝ} {B' : Matrix κ κ ℝ}

theorem op {s : ℝ} (β : LocalProd s) (h : IsMPS L χ P B) (h' : IsMPS L χ' S B') :
    IsMPS L (fun n => β.op _ (χ n) (χ' n)) (tens s P S) (B ⊗ₖ B') := by
  obtain ⟨A, E, hA, hE, h⟩ := h
  --> A : ℕ+ → PMat ι Unit;  E : ℕ+ → PMat ι (Fin 2);  hA : Jet A P;  hE : PLim E ((cst (Fin 2)) B)
  --> h : ∀ᶠ (n : ℕ+) in atTop, χ n = trace (chain (L * ↑n) (A n) (E n) (L * ↑n - 2))
  obtain ⟨A', E', hA', hE', h'⟩ := h'
  --> A' : ℕ+ → PMat κ Unit;  E' : ℕ+ → PMat κ (Fin 2);  hA' : Jet A' S;  hE' : PLim E' ((cst (Fin 2)) B')
  --> h' : ∀ᶠ (n : ℕ+) in atTop, χ' n = trace (chain (L * ↑n) (A' n) (E' n) (L * ↑n - 2))
  refine ⟨_, _, β.jet hA hA', β.kron_cst B B' ▸ hE.bilin β.kron hE', ?_⟩
  --> ⊢ ∀ᶠ (n : ℕ+) in atTop, … n = trace (chain (L * ↑n) ((β.kron (A n)) (A' n)) ((β.kron (E n)) (E' n)) (L * ↑n - 2))
  filter_upwards [h, h', (tendsto_size L).eventually_ge_atTop 2] with n h h' hn
  --> n : ℕ+;  h : χ n = trace (chain (L * ↑n) (A n) (E n) (L * ↑n - 2))
  --> h' : χ' n = trace (chain (L * ↑n) (A' n) (E' n) (L * ↑n - 2));  hn : 2 ≤ L * ↑n
  --> ⊢ ((β.op (ZMod (L * ↑n))) (χ n)) (χ' n) = trace (chain (L * ↑n) ((β.kron (A n)) (A' n)) ((β.kron (E n)) (E' n)) (L * ↑n - 2))
  rw [h, h', β.op_trace, β.kron_chain (by omega)]

theorem mul (h : IsMPS L χ P B) (h' : IsMPS L χ' S B') : IsMPS L (fun n => χ n * χ' n) (tens 0 P S) (B ⊗ₖ B') :=
  h.op localMul h'

theorem wmul (h : IsMPS L χ P B) (h' : IsMPS L χ' S B') :
    IsMPS L (fun n => wmul (χ n) (χ' n)) (tens 1 P S) (B ⊗ₖ B') := h.op localWmul h'

theorem tendsto_coeff (h : IsMPS L χ P B) :
    Tendsto (fun n => coeff 0 (χ n)) atTop (𝓝 (B * NormedSpace.exp ((L : ℝ) • P.Q)).trace) := by
  obtain ⟨A, E, ⟨U, U₀, hU, hP, rfl⟩, hE, h⟩ := h
  --> E : ℕ+ → PMat ι (Fin 2);  U : ℕ+ → PMat ι Unit;  U₀ : PMat ι Unit;  hU : PLim U U₀;  hP : vac U₀ = P.Q
  --> hE : PLim E ((cst (Fin 2)) B)
  --> h : ∀ᶠ (n : ℕ+) in atTop, χ n = trace (chain (L * ↑n) ((fun n => 1 + hh ↑n • (X () • (cst Unit) P.R + hh ↑n • U n)) n) (E n) (L * ↑n - 2))
  have h1 : Tendsto (fun n : ℕ+ => (L - 2 * hh n ^ 2) • vac (U n)) atTop (𝓝 ((L : ℝ) • P.Q)) := by
    simpa [hP] using (((tendsto_hh.pow 2).const_mul 2).const_sub (L : ℝ)).smul (hU.map vac.toLinearMap).tendsto
  have h2 : Tendsto (β := Matrix ι ι ℝ) _ _ (𝓝 (NormedSpace.exp ((L : ℝ) • P.Q))) :=
    open scoped Matrix.Norms.Operator in tendsto_pow_exp ((tendsto_sub_atTop_nat 2).comp (tendsto_size L)) h1
  have h3 : Tendsto (fun n => vac (E n)) atTop (𝓝 B) := by simpa using (hE.map vac.toLinearMap).tendsto
  refine ((continuous_id.matrix_trace.tendsto _).comp (h3.mul h2)).congr' ?_
  --> ⊢ ((fun x => (id x).trace) ∘ fun x => vac (E x) * (1 + (↑(((fun a => a - 2) ∘ fun n => L * ↑n) x))⁻¹ • (↑L - 2 * hh ↑x ^ 2) • vac (U x)) ^ ((fun a => a - 2) ∘ fun n => L * ↑n) x) =ᶠ[atTop] fun n => coeff 0 (χ n)
  filter_upwards [h, (tendsto_size L).eventually_gt_atTop 2] with n h hn
  --> n : ℕ+
  --> h : χ n = trace (chain (L * ↑n) (1 + hh ↑n • (X () • (cst Unit) P.R + hh ↑n • U n)) (E n) (L * ↑n - 2))
  --> hn : 2 < L * ↑n  ⊢ … n = coeff 0 (χ n)
  have e : ((L * n - 2 : ℕ) : ℝ)⁻¹ * (L - 2 * hh n ^ 2) = hh n * hh n := by
    rw [inv_mul_eq_iff_eq_mul₀ (Nat.cast_ne_zero.2 (by omega)), Nat.cast_sub hn.le]
    --> ⊢ ↑L - 2 * hh ↑n ^ 2 = (↑(L * ↑n) - ↑2) * (hh ↑n * hh ↑n)
    linear_combination -cast_mul_hh L n
  simp [h, coeff_trace, chain, map_oprod, oprod_const, smul_smul, e, trace_mul_comm (vac (E n))]

theorem tendsto_ip (h : IsMPS L χ P B) (h' : IsMPS L χ' S B') :
    Tendsto (fun n => ip (χ n) (χ' n)) atTop (𝓝 (ringIP L P B S B')) := by
  simpa only [coeff_zero_wmul, tens, one_smul, ringIP, gen] using (h.wmul h').tendsto_coeff

end IsMPS

end
end Phi.Mp
end

section -- Phi.Mp.Basic
/-! # The continuum limit of lattice matrix product states (owner: helper7) -/

namespace Phi.Mp
noncomputable section
open MvPolynomial Matrix Finset Filter Topology Kronecker Phi.Fk

variable {ι κ ν : Type} [Fintype ι] [DecidableEq ι] [Fintype κ] [DecidableEq κ] {N : ℕ}

/-! ## Translations -/

def shift (j : ZMod N) : Fock (ZMod N) →ₐ[ℝ] Fock (ZMod N) := rename (j + ·)

section
variable (i j : ZMod N) (p q : Fock (ZMod N))

@[simp] theorem shift_X : shift j (X i) = X (j + i) := rename_X _ _
@[simp] theorem shift_zero : shift 0 p = p := by simp only [shift, zero_add]; /-> ⊢ (rename fun x => x) p = p -/ exact rename_id_apply p
@[simp] theorem shift_shift : shift j (shift i p) = shift (j + i) p := by simp [shift]
@[simp] theorem ip_shift : ip (shift j p) (shift j q) = ip p q := ip_rename (add_right_injective j) p q
@[simp] theorem nrm_shift : nrm (shift j p) = nrm p := nrm_rename (add_right_injective j) p

theorem shift_pderiv : shift j (pderiv i p) = pderiv (j + i) (shift j p) :=
  (pderiv_rename (add_right_injective j) i p).symm

theorem shift_wmul : shift j (wmul p q) = wmul (shift j p) (shift j q) := rename_wmul p q (add_right_injective j)

end

/-- The sum of all translates. -/
def avg : Fock (ZMod N) →ₗ[ℝ] Fock (ZMod N) := ∑ i ∈ range N, (shift (i : ZMod N)).toLinearMap

theorem avg_apply [NeZero N] (p : Fock (ZMod N)) : avg p = ∑ i, shift i p := by simp [avg, ← sum_range_zmod]

theorem avg_shift [NeZero N] (j : ZMod N) (p : Fock (ZMod N)) : avg (shift j p) = avg p := by
  simpa [avg_apply] using Equiv.sum_comp (Equiv.addRight j) (shift · p)

/-- `∫ χ(y) dy`. -/
def fluxQ (n : ℕ) : Fock (ZMod N) →ₗ[ℝ] Fock (ZMod N) := hh n ^ 2 • avg

/-- `∫ a†(y) χ(y) dy`. -/
def fluxR (n : ℕ) : Fock (ZMod N) →ₗ[ℝ] Fock (ZMod N) := hh n • avg ∘ₗ LinearMap.mulLeft ℝ (X 0)

theorem fluxQ_apply (n : ℕ) (p : Fock (ZMod N)) : fluxQ n p = hh n ^ 2 • avg p := rfl

theorem fluxR_apply (n : ℕ) (p : Fock (ZMod N)) : fluxR n p = hh n • avg (X 0 * p) := rfl

theorem fluxR_eq [NeZero N] (n : ℕ) (p : Fock (ZMod N)) : fluxR n p = hh n • ∑ i, X i * shift i p := by
  simp [fluxR_apply, avg_apply]

/-- The geometrically weighted sum of the translates into the past. -/
def geo (ρ : ℝ) : Fock (ZMod N) →ₗ[ℝ] Fock (ZMod N) := ∑ d ∈ range N, ρ ^ d • (shift (-d : ZMod N)).toLinearMap

theorem geo_apply (ρ : ℝ) (p : Fock (ZMod N)) : geo ρ p = ∑ d ∈ range N, ρ ^ d • shift (-d : ZMod N) p := by
  simp [geo]

theorem geo_sub_shift (ρ : ℝ) (p : Fock (ZMod N)) : geo ρ p - ρ • shift (-1) (geo ρ p) = (1 - ρ ^ N) • p := by
  simpa [geo_apply, smul_sum, sub_smul, pow_succ', mul_smul] using
    sum_range_sub' (fun d : ℕ => ρ ^ d • shift (-d : ZMod N) p) N

theorem nrm_geo_le {ρ : ℝ} (h : |ρ| ≤ 1) (p : Fock (ZMod N)) : nrm (geo ρ p) ≤ N * nrm p := by
  grw [geo_apply, nrm_sum_le, sum_le_card_nsmul _ _ (nrm p), card_range, nsmul_eq_mul]
  --> ⊢ ∀ x ∈ range N, nrm (ρ ^ x • (shift (-↑x)) p) ≤ nrm p
  intro d _
  --> d : ℕ;  a✝ : d ∈ range N  ⊢ nrm (ρ ^ d • (shift (-↑d)) p) ≤ nrm p
  rw [nrm_smul, nrm_shift, abs_pow]
  --> ⊢ |ρ| ^ d * nrm p ≤ nrm p
  exact mul_le_of_le_one_left (nrm_nonneg p) (pow_le_one₀ (abs_nonneg ρ) h)

theorem nrm_avg_le (p : Fock (ZMod N)) : nrm (avg p) ≤ N * nrm p := by
  simpa [avg] using nrm_sum_le (range N) fun i => shift (i : ZMod N) p

/-- Decay per site. -/
def rho (n : ℕ) (lam : ℝ) : ℝ := 1 - hh n ^ 2 * lam

theorem rho_eq (n : ℕ) (lam : ℝ) : rho n lam = 1 - lam / n := by rw [rho, hh_sq, inv_mul_eq_div]

theorem tendsto_rho (lam : ℝ) : Tendsto (fun n : ℕ+ => rho n lam) atTop (𝓝 1) := by
  simpa [rho_eq] using (Circ.tendsto_div_cast lam).const_sub 1

theorem tendsto_rho_pow (lam : ℝ) (L : ℕ) :
    Tendsto (fun n : ℕ+ => rho n lam ^ (L * n : ℕ)) atTop (𝓝 (Real.exp (-(lam * L)))) := by
  simpa only [rho_eq] using Circ.tendsto_one_sub_div_pow lam L

theorem rho_le_one (n : ℕ) {lam : ℝ} (h : 0 ≤ lam) : rho n lam ≤ 1 := sub_le_self _ (by positivity)

/-! ## Rings with one exceptional site -/

/-- The ring with the tensor `B` at site `i` and `A` elsewhere. -/
def ins (A B : PMat ι Unit) (i : ZMod N) : Fock (ZMod N) := (site i B * env (site · A) i).trace

theorem shift_ins (A B : PMat ι Unit) (i j : ZMod N) : shift j (ins A B i) = ins A B (j + i) := by
  simp only [ins, shift, rename_trace, map_mul, env, map_oprod, ren_ren, add_assoc]

theorem ins_mul (A : PMat ι Unit) (B : Matrix ι ι ℝ) [NeZero N] :
    ins A (A * cst Unit B) 0 = (cst _ B * oprod (fun j => site (j : ZMod N) A) N).trace := by
  simp only [ins, map_mul, ren_cst, mul_assoc, trace_mul_comm (site _ A), env_mul (site · A), zero_add]

theorem ins_zero (h : 2 ≤ N) (A B : PMat ι Unit) : ins A B 0 = (chain N A (site 1 A * site 0 B) (N - 2)).trace := by
  rw [ins, trace_mul_comm, env, show N - 1 = N - 2 + 1 by omega, oprod_succ']
  --> ⊢ (oprod (fun i => (site (0 + 1 + ↑(i + 1))) A) (N - 2) * (site (0 + 1 + ↑0)) A * (site 0) B).trace = …
  simp [chain, mul_assoc, add_left_comm (1 : ZMod N), one_add_one_eq_two]

theorem ins_one (h : 2 ≤ N) (A B : PMat ι Unit) : ins A B 1 = (chain N A (site 1 B * site 0 A) (N - 2)).trace := by
  rw [ins, env, show N - 1 = N - 2 + 1 by omega, oprod_succ, ← mul_assoc, trace_mul_comm]
  --> ⊢ (oprod (fun j => (site (1 + 1 + ↑j)) A) (N - 2) * ((site 1) B * (site (1 + 1 + ↑(N - 2))) A)).trace = …
  simp [chain, add_comm (2 : ZMod N), one_add_one_eq_two, Nat.cast_sub h]

def linT (n : ℕ) (S : Sys ι ι) : PMat ι Unit := hh n • ((X () : Fock Unit) • cst Unit S.R + hh n • cst Unit S.Q)

theorem site_linT (n : ℕ) (S : Sys ι ι) (i : ZMod N) : site i (linT n S) = siteLin n N S i := by
  simp [linT, siteLin_eq, ← cst_eq, ← hh_sq, ← hh.eq_1, sq, mul_smul, add_comm]

theorem jet_linT (S : Sys ι ι) : Jet (fun n => 1 + linT n S) S := ⟨_, _, .const _, vac_cst _, rfl⟩

theorem hole_eq_ins (n : ℕ) (P : Sys ι ι) (i : ZMod N) (B : Matrix ι ι ℝ) :
    hole n N P i B = ins (1 + linT n P) (cst Unit B) i := by
  simp [hole_apply, ins, site_linT, ← cst_eq]

theorem mps_eq_ins [NeZero N] (n : ℕ) (P : Sys ι ι) (B : Matrix ι ι ℝ) :
    mps n N P B = ins (1 + linT n P) ((1 + linT n P) * cst Unit B) 0 := by
  simp [ins_mul, mps, site_linT, ← cst_eq]

theorem shift_hole (n : ℕ) (P : Sys ι ι) (i j : ZMod N) (B : Matrix ι ι ℝ) :
    shift j (hole n N P i B) = hole n N P (j + i) B := by simp only [hole_eq_ins, shift_ins]

theorem tangent_eq_flux [NeZero N] (n : ℕ) (P D : Sys ι ι) :
    tangent n N P D = fluxQ n (hole n N P 0 D.Q) + fluxR n (hole n N P 0 D.R) := by
  simp [tangent_eq_sum, fluxQ_apply, fluxR_eq, avg_apply, shift_hole, hh_sq, ← hh.eq_1, sum_add_distrib, smul_sum]

variable {L : ℕ} [NeZero L] {χ χ' : VecSeq L} {P : Sys ι ι} {S : Sys κ κ} {B B₁ : Matrix ι ι ℝ} {B' : Matrix κ κ ℝ}

theorem PLim.ren {σ τ : Type} {E : ℕ+ → PMat ι σ} {E₀ : PMat ι σ} (h : PLim E E₀) (f : σ → τ) :
    PLim (fun n => ren f (E n)) (ren f E₀) := h.map (Mp.ren f).toLinearMap

theorem isMPS_ins {A E : ℕ+ → PMat ι Unit} (hA : Jet A P) (hE : PLim E (cst Unit B)) :
    IsMPS L (fun n => ins (A n) (E n) 0) P B ∧ IsMPS L (fun n => ins (A n) (E n) 1) P B :=
  ⟨⟨A, _, hA, ((hA.plim.ren _).mul (hE.ren _)).congr (fun _ => rfl) (by simp),
    ((tendsto_size L).eventually_ge_atTop 2).mono fun _ h => ins_zero h _ _⟩,
  ⟨A, _, hA, ((hE.ren _).mul (hA.plim.ren _)).congr (fun _ => rfl) (by simp),
    ((tendsto_size L).eventually_ge_atTop 2).mono fun _ h => ins_one h _ _⟩⟩

theorem Jet.plim_mul {A : ℕ+ → PMat ι Unit} (hA : Jet A P) (B : Matrix ι ι ℝ) :
    PLim (fun n => A n * cst Unit B) (cst Unit B) := by simpa using hA.plim.mul (.const (cst Unit B))

theorem isMPS_hole (L : ℕ) [NeZero L] (P : Sys ι ι) (B : Matrix ι ι ℝ) :
    IsMPS L (fun n => hole n (L * n) P 0 B) P B := by
  simpa only [hole_eq_ins] using (isMPS_ins (jet_linT P) (.const (cst Unit B))).1

theorem isMPS_mps (L : ℕ) [NeZero L] (P : Sys ι ι) (B : Matrix ι ι ℝ) : IsMPS L (fun n => mps n (L * n) P B) P B := by
  simpa only [mps_eq_ins] using (isMPS_ins (jet_linT P) ((jet_linT P).plim_mul B)).1

theorem isMPS_shift_mps (L : ℕ) [NeZero L] (P : Sys ι ι) (B : Matrix ι ι ℝ) :
    IsMPS L (fun n => shift 1 (mps n (L * n) P B)) P B := by
  simpa only [mps_eq_ins, shift_ins, add_zero] using (isMPS_ins (jet_linT P) ((jet_linT P).plim_mul B)).2

theorem isMPS_geo (L : ℕ) [NeZero L] (P D : Sys ι ι) (lam : ℝ) : IsMPS L (fun n => geo (rho n lam)
    (hh n ^ 2 • hole n (L * n) P 0 D.Q + hh n • (X 0 * hole n (L * n) P 0 D.R))) (dbl P D lam) (seam ι) := by
  have hA : Jet (fun n => fromBlocks (1 + linT n P) 0 (linT n D) (rho n lam • (1 + linT n P))) (dbl P D lam) := by
    refine ⟨_, _, ((PLim.const (cst Unit (fromBlocks 0 0 0 (-lam • P.Q)))).small
      ((X () : Fock Unit) • cst Unit (fromBlocks 0 0 0 (-lam • P.R)))).small _, vac_cst _, funext fun n => ?_⟩
    --> n : ℕ+
    --> ⊢ … = 1 + hh ↑n • (X () • (cst Unit) (dbl P D lam).R + hh ↑n • ((cst Unit) (dbl P D lam).Q + hh ↑n • (X () • (cst Unit) (fromBlocks 0 0 0 (-lam • P.R)) + hh ↑n • (cst Unit) (fromBlocks 0 0 0 (-lam • P.Q)))))
    refine Matrix.ext ?_
    --> ⊢ ∀ (i j : ι ⊕ ι), fromBlocks (1 + linT (↑n) P) 0 (linT (↑n) D) (rho (↑n) lam • (1 + linT (↑n) P)) i j = (1 + …) i j
    rintro (a | a) (b | b) <;> simp [linT, dbl, one_apply, rho, smul_eq_C_mul, apply_ite C, -mul_ite, -smul_ite]
    --> a b : ι  ⊢ (long)
    ring
  convert (isMPS_ins (L := L) hA (hA.plim_mul (seam ι))).2 using 2 with n
  --> n : ℕ+
  --> ⊢ … = ins (fromBlocks (1 + linT (↑n) P) 0 (linT (↑n) D) (rho (↑n) lam • (1 + linT (↑n) P))) (fromBlocks (1 + linT (↑n) P) 0 (linT (↑n) D) (rho (↑n) lam • (1 + linT (↑n) P)) * (cst Unit) (seam ι)) 1
  rw [← add_zero (1 : ZMod _), ← shift_ins, ins_mul, cst_eq, seam_map]
  --> ⊢ … = (shift 1) (trace (fromBlocks 0 1 0 0 * oprod (fun j => (site ↑j) …) (L * ↑n)))
  have h (j : ZMod (L * n)) : site j (fromBlocks (1 + linT n P) 0 (linT n D) (rho n lam • (1 + linT n P)))
      = fromBlocks (1 + siteLin n _ P j) 0 (siteLin n _ D j) (rho n lam • (1 + siteLin n _ P j)) := by
    refine Matrix.ext ?_
    --> ⊢ ∀ (i j_1 : ι ⊕ ι), (site j) … i j_1 = fromBlocks (1 + siteLin (↑n) (L * ↑n) P j) 0 (siteLin (↑n) (L * ↑n) D j) … i j_1
    rintro (a | a) (b | b) <;> simp [← site_linT, one_apply, -smul_ite]
  --> h : ∀ (j : ZMod (L * ↑n)), (site j) (fromBlocks (1 + linT (↑n) P) 0 (linT (↑n) D) (rho (↑n) lam • (1 + linT (↑n) P))) = fromBlocks (1 + siteLin (↑n) (L * ↑n) P j) 0 (siteLin (↑n) (L * ↑n) D j) (rho (↑n) lam • (1 + siteLin (↑n) (L * ↑n) P j))
  simp only [h]
  --> ⊢ … = (shift 1) (trace (fromBlocks 0 1 0 0 * oprod (fun j => fromBlocks (1 + siteLin (↑n) (L * ↑n) P ↑j) 0 (siteLin (↑n) (L * ↑n) D ↑j) (rho (↑n) lam • (1 + siteLin (↑n) (L * ↑n) P ↑j))) (L * ↑n)))
  rw [trace_seam (1 + siteLin n _ P ·), map_sum, geo_apply, ← sum_range_reflect]
  --> ⊢ ∑ j ∈ range (L * ↑n), rho (↑n) lam ^ (L * ↑n - 1 - j) • (shift (-↑(L * ↑n - 1 - j))) … = ∑ x ∈ range (L * ↑n), (shift 1) (rho (↑n) lam ^ (L * ↑n - 1 - x) • (siteLin (↑n) (L * ↑n) D ↑x * env (fun x => 1 + siteLin (↑n) (L * ↑n) P x) ↑x).trace)
  refine sum_congr rfl fun d hd => ?_
  --> d : ℕ;  hd : d ∈ range (L * ↑n)
  --> ⊢ rho (↑n) lam ^ (L * ↑n - 1 - d) • (shift (-↑(L * ↑n - 1 - d))) … = (shift 1) (rho (↑n) lam ^ (L * ↑n - 1 - d) • (siteLin (↑n) (L * ↑n) D ↑d * env … ↑d).trace)
  have : -((L * n - 1 - d : ℕ) : ZMod (L * n)) = 1 + d := by
    rw [Nat.sub_sub, Nat.cast_sub (by have := mem_range.1 hd; omega), ZMod.natCast_self]; /-> ⊢ -(0 - ↑(1 + d)) = 1 + ↑d -/ simp
  simp [this, siteLin_eq n _ D, add_mul, ← hole_apply, shift_hole, hh_sq, ← hh.eq_1]

/-! ## Convergence in norm -/

def Null (χ : VecSeq L) : Prop := Tendsto (fun n => nrm (χ n)) atTop (𝓝 0)

namespace Null

theorem of_le {f : ℕ+ → ℝ} (hf : Tendsto f atTop (𝓝 0)) (h : ∀ᶠ n in atTop, nrm (χ n) ≤ f n) : Null χ :=
  squeeze_zero' (.of_forall fun _ => nrm_nonneg _) h hf

theorem congr (h : Null χ) (e : ∀ n, χ n = χ' n) : Null χ' := funext e ▸ h

theorem add (h : Null χ) (h' : Null χ') : Null fun n => χ n + χ' n :=
  of_le (add_zero (0 : ℝ) ▸ Tendsto.add h h') (.of_forall fun _ => nrm_add_le _ _)

theorem smul {c : ℕ+ → ℝ} {c₀ : ℝ} (hc : Tendsto c atTop (𝓝 c₀)) (h : Null χ) : Null fun n => c n • χ n := by
  simpa [Null, nrm_smul] using hc.abs.mul h

theorem sub (h : Null χ) (h' : Null χ') : Null fun n => χ n - χ' n :=
  of_le (add_zero (0 : ℝ) ▸ Tendsto.add h h') (.of_forall fun _ => nrm_sub_le _ _)

theorem tendsto_ip {c : ℝ} (h : Null χ) (h' : Tendsto (fun n => nrm (χ' n)) atTop (𝓝 c)) :
    Tendsto (fun n => ip (χ n) (χ' n)) atTop (𝓝 0) :=
  squeeze_zero_norm (fun _ => abs_ip_le _ _) (zero_mul c ▸ Tendsto.mul h h')

end Null

/-- `χ` converges in norm to `Tr [B Ψ_P]`. -/
def Conv (L : ℕ) (χ : VecSeq L) (P : Sys ι ι) (B : Matrix ι ι ℝ) : Prop := Null fun n => χ n - mps n (L * n) P B

theorem IsMPS.conv (h : IsMPS L χ P B) : Conv L χ P B := by
  have m := isMPS_mps L P B
  --> m : IsMPS L (fun n => mps (↑n) (L * ↑n) P B) P B
  simpa [Conv, Null, nrm] using (((h.tendsto_ip h).sub (m.tendsto_ip h)).sub ((h.tendsto_ip m).sub (m.tendsto_ip m))).sqrt

theorem conv_mps (L : ℕ) [NeZero L] (P : Sys ι ι) (B : Matrix ι ι ℝ) : Conv L (fun n => mps n (L * n) P B) P B :=
  (isMPS_mps L P B).conv

theorem conv_hole (L : ℕ) [NeZero L] (P : Sys ι ι) (B : Matrix ι ι ℝ) : Conv L (fun n => hole n (L * n) P 0 B) P B :=
  (isMPS_hole L P B).conv

namespace Conv

theorem tendsto_ip (h : Conv L χ P B) (h' : Conv L χ' S B') :
    Tendsto (fun n => ip (χ n) (χ' n)) atTop (𝓝 (ringIP L P B S B')) := by
  have m := isMPS_mps L P B
  --> m : IsMPS L (fun n => mps (↑n) (L * ↑n) P B) P B
  have m' := isMPS_mps L S B'
  --> m' : IsMPS L (fun n => mps (↑n) (L * ↑n) S B') S B'
  have := (((m.tendsto_ip m').add (Null.tendsto_ip h (m'.tendsto_ip m').sqrt)).add
    (Null.tendsto_ip h' (m.tendsto_ip m).sqrt)).add (Null.tendsto_ip h h')
  --> this : Tendsto (fun x => ip (mps (↑x) (L * ↑x) P B) (mps (↑x) (L * ↑x) S B') + ip (χ x - mps (↑x) (L * ↑x) P B) (mps (↑x) (L * ↑x) S B') + ip (χ' x - mps (↑x) (L * ↑x) S B') (mps (↑x) (L * ↑x) P B) + ip (χ x - mps (↑x) (L * ↑x) P B) (χ' x - mps (↑x) (L * ↑x) S B')) atTop (𝓝 (ringIP (↑L) P B S B' + 0 + 0 + 0))
  simp only [add_zero, ip_comm _ (mps _ _ P B)] at this
  --> this : Tendsto (fun x => … + ip (mps (↑x) (L * ↑x) P B) (χ' x - mps (↑x) (L * ↑x) S B') + …) atTop (𝓝 (ringIP (↑L) P B S B'))
  exact this.congr fun n => by simp only [ip_sub_left, ip_sub_right]; /-> n : ℕ+  ⊢ ip (mps (↑n) (L * ↑n) P B) (mps (↑n) (L * ↑n) S B') + (ip (χ n) (mps (↑n) (L * ↑n) S B') - ip (mps (↑n) (L * ↑n) P B) (mps (↑n) (L * ↑n) S B')) + (ip (mps (↑n) (L * ↑n) P B) (χ' n) - ip (mps (↑n) (L * ↑n) P B) (mps (↑n) (L * ↑n) S B')) + (ip (χ n) (χ' n) - ip (mps (↑n) (L * ↑n) P B) (χ' n) - (ip (χ n) (mps (↑n) (L * ↑n) S B') - ip (mps (↑n) (L * ↑n) P B) (mps (↑n) (L * ↑n) S B'))) = ip (χ n) (χ' n) -/ ring

theorem tendsto_nrm (h : Conv L χ P B) : Tendsto (fun n => nrm (χ n)) atTop (𝓝 √(ringSq L P B)) :=
  (h.tendsto_ip h).sqrt

theorem null_sub (h : Conv L χ P B) (h' : Conv L χ' P B) : Null fun n => χ n - χ' n :=
  (Null.sub h h').congr fun _ => sub_sub_sub_cancel_right ..

theorem congr (h : Conv L χ P B) (e : ∀ n, χ n = χ' n) : Conv L χ' P B := funext e ▸ h

theorem add_null (h : Conv L χ P B) (h' : Null χ') : Conv L (fun n => χ n + χ' n) P B :=
  (Null.add h h').congr fun _ => sub_add_eq_add_sub ..

theorem add (h : Conv L χ P B) (h' : Conv L χ' P B₁) : Conv L (fun n => χ n + χ' n) P (B + B₁) :=
  (Null.add h h').congr fun _ => by rw [mps_add, add_sub_add_comm]

theorem sub (h : Conv L χ P B) (h' : Conv L χ' P B₁) : Conv L (fun n => χ n - χ' n) P (B - B₁) :=
  (Null.sub h h').congr fun _ => by rw [mps_sub, sub_sub_sub_comm]

theorem smul {c : ℕ+ → ℝ} {c₀ : ℝ} (hc : Tendsto c atTop (𝓝 c₀)) (h : Conv L χ P B) :
    Conv L (fun n => c n • χ n) P (c₀ • B) := by
  have : Null fun n => (c n - c₀) • mps n (L * n) P B := by
    simpa [Null, nrm_smul] using (hc.sub_const c₀).abs.mul (conv_mps L P B).tendsto_nrm
  exact ((Null.smul hc h).add this).congr fun n => by rw [mps_smul]; /-> n : ℕ+  ⊢ c n • (χ n - mps (↑n) (L * ↑n) P B) + (c n - c₀) • mps (↑n) (L * ↑n) P B = (fun n => c n • χ n) n - c₀ • mps (↑n) (L * ↑n) P B -/ module

theorem const_smul (c : ℝ) (h : Conv L χ P B) : Conv L (fun n => c • χ n) P (c • B) := h.smul tendsto_const_nhds

theorem sum (s : Finset ν) {χ : ν → VecSeq L} {B : ν → Matrix ι ι ℝ} (h : ∀ j ∈ s, Conv L (χ j) P (B j)) :
    Conv L (fun n => ∑ j ∈ s, χ j n) P (∑ j ∈ s, B j) := by
  induction s using Finset.cons_induction with
  --> h : ∀ j ∈ ∅, Conv L (χ j) P (B j)  ⊢ Conv L (fun n => ∑ j ∈ ∅, χ j n) P (∑ j ∈ ∅, B j)
  | empty => simpa [mps_zero] using conv_mps L P 0
  | cons j s _ ih =>
    --> j : ν;  h✝ : j ∉ s
    --> ih : (∀ j ∈ s, Conv L (χ j) P (B j)) → Conv L (fun n => ∑ j ∈ s, χ j n) P (∑ j ∈ s, B j)
    --> h : ∀ j_1 ∈ cons j s h✝, Conv L (χ j_1) P (B j_1)
    --> ⊢ Conv L (fun n => ∑ j ∈ cons j s h✝, χ j n) P (∑ j ∈ cons j s h✝, B j)
    rw [forall_mem_cons] at h
    --> h : Conv L (χ j) P (B j) ∧ ∀ x ∈ s, Conv L (χ x) P (B x)
    simpa only [sum_cons] using h.1.add (ih h.2)

theorem shift (h : Conv L χ P B) : Conv L (fun n => shift (-1) (χ n)) P B :=
  Tendsto.congr (fun n => by rw [← nrm_shift (-1)]; simp) (h.null_sub (isMPS_shift_mps L P B).conv)

theorem geo (h : Conv L χ P B) {lam : ℝ} (hl : 0 ≤ lam) :
    Conv L (fun n => hh n ^ 2 • geo (rho n lam) (χ n)) (dbl P ⟨B, 0⟩ lam) (seam ι) := by
  have : Null fun n => hh n ^ 2 • Mp.geo (rho n lam) (χ n - hole n (L * n) P 0 B) := by
    refine .of_le (mul_zero (L : ℝ) ▸ Tendsto.const_mul (L : ℝ) (h.null_sub (conv_hole L P B))) ?_
    --> ⊢ ∀ᶠ (n : ℕ+) in atTop, nrm (hh ↑n ^ 2 • …) ≤ ↑L * nrm ((fun n => χ n - (hole (↑n) (L * ↑n) P 0) B) n)
    filter_upwards [(tendsto_rho lam).eventually_const_le (neg_lt_self one_pos)] with n hn
    --> n : ℕ+;  hn : -1 ≤ rho (↑n) lam  ⊢ … ≤ ↑L * nrm (χ n - (hole (↑n) (L * ↑n) P 0) B)
    grw [nrm_smul, nrm_geo_le (abs_le.2 ⟨hn, rho_le_one n hl⟩), abs_sq, mul_left_comm, ← mul_assoc, cast_mul_hh]
  exact ((isMPS_geo L P ⟨B, 0⟩ lam).conv.add_null this).congr fun n => by simp [smul_sub]

end Conv

theorem conv_natural (f : Matrix κ ι ℝ) (hQ : f * P.Q = S.Q * f) (hR : f * P.R = S.R * f) (E : Matrix ι κ ℝ) :
    Conv L χ P (E * f) ↔ Conv L χ S (f * E) := by simp only [Conv, mps_natural _ _ f hQ hR]

theorem ringSq_nonneg (L : ℕ) [NeZero L] (P : Sys ι ι) (B : Matrix ι ι ℝ) : 0 ≤ ringSq L P B :=
  ge_of_tendsto' ((conv_mps L P B).tendsto_ip (conv_mps L P B)) fun _ => ip_self_nonneg _

theorem ringIP_sq_le (L : ℕ) [NeZero L] (P : Sys ι ι) (B : Matrix ι ι ℝ) (S : Sys κ κ) (B' : Matrix κ κ ℝ) :
    ringIP L P B S B' ^ 2 ≤ ringSq L P B * ringSq L S B' :=
  have m := conv_mps L P B
  have m' := conv_mps L S B'
  le_of_tendsto_of_tendsto' ((m.tendsto_ip m').pow 2) ((m.tendsto_ip m).mul (m'.tendsto_ip m')) fun _ => ip_sq_le _ _

theorem nrm_fluxQ_le (n : ℕ+) (p : Fock (ZMod (L * n))) : nrm (fluxQ n p) ≤ L * nrm p := by
  grw [fluxQ_apply, nrm_smul, nrm_avg_le, abs_sq, mul_left_comm, ← mul_assoc, cast_mul_hh]

end
end Phi.Mp
end

section -- Phi.Mp.Flux
/-! # The equilibrated flux bound (owner: helper7) -/

namespace Phi.Mp
noncomputable section
open MvPolynomial Matrix Finset Filter Topology Phi.Fk Phi.Circ

variable {ι : Type} [Fintype ι] [DecidableEq ι]

variable {N : ℕ} [NeZero N]

/-- The weighted squared norm of the family of translates of `χ`. -/
abbrev spec (h : ZMod N → ℝ) (χ : Fock (ZMod N)) : ℝ := cform N h (shift · χ) (shift · χ)

theorem spec_const (c : ℝ) (χ : Fock (ZMod N)) : spec (fun _ => c) χ = c * (N * ip χ χ) := by
  simpa [cform_one] using cform_const_mul c (fun _ => 1) (shift · χ) (shift · χ)

theorem spec_smul (h : ZMod N → ℝ) (c : ℝ) (χ : Fock (ZMod N)) : spec h (c • χ) = c ^ 2 * spec h χ := by
  simp [spec, cform, Finset.mul_sum, sq, mul_assoc, mul_left_comm _ c]

theorem spec_sub_shift (h : ZMod N → ℝ) (ρ : ℝ) (ζ : Fock (ZMod N)) :
    spec h (ζ - ρ • shift (-1) ζ) = spec (fun k => h k * ((1 - ρ) ^ 2 + ρ * lap N k)) ζ := by
  have k (a b : ZMod N) : ∑ i, ∑ j, circ N h i j * ip (shift (i + -a) ζ) (shift (j + -b) ζ)
      = ∑ i, ∑ j, circ N h (i + a) (j + b) * ip (shift i ζ) (shift j ζ) :=
    Fintype.sum_equiv (.addRight (-a)) _ _ fun i => Fintype.sum_equiv (.addRight (-b)) _ _ fun j => by simp
  have e (i j : ZMod N) : circ N (fun k => h k * ((1 - ρ) ^ 2 + ρ * lap N k)) i j
      = (1 + ρ ^ 2) * circ N h i j - ρ * circ N h (i + 1) j - ρ * circ N h i (j + 1) := by
    simp only [circ_apply, sum_div, Finset.mul_sum, ← sum_sub_distrib]
    --> ⊢ ∑ i_1, h i_1 * ((1 - ρ) ^ 2 + ρ * lap N i_1) * cs (i_1 * (i - j)) / ↑N = ∑ x, ((1 + ρ ^ 2) * (h x * cs (x * (i - j)) / ↑N) - ρ * (h x * cs (x * (i + 1 - j)) / ↑N) - ρ * (h x * cs (x * (i - (j + 1))) / ↑N))
    refine sum_congr rfl fun k _ => ?_
    --> k : ZMod N;  x✝ : k ∈ univ
    --> ⊢ h k * ((1 - ρ) ^ 2 + ρ * lap N k) * cs (k * (i - j)) / ↑N = (1 + ρ ^ 2) * (h k * cs (k * (i - j)) / ↑N) - ρ * (h k * cs (k * (i + 1 - j)) / ↑N) - ρ * (h k * cs (k * (i - (j + 1))) / ↑N)
    rw [show k * (i + 1 - j) = k * (i - j) + k by ring, show k * (i - (j + 1)) = k * (i - j) - k by ring, cs_add,
      cs_sub, lap_eq]
    --> ⊢ h k * ((1 - ρ) ^ 2 + ρ * (2 - 2 * cs k)) * cs (k * (i - j)) / ↑N = … - ρ * (h k * (cs (k * (i - j)) * cs k - sn (k * (i - j)) * sn k) / ↑N) - ρ * (h k * (cs (k * (i - j)) * cs k + sn (k * (i - j)) * sn k) / ↑N)
    ring
  have := congr($(k 0 0) - ρ * $(k 1 0) - ρ * $(k 0 1) + ρ ^ 2 * $(k 1 1))
  simp only [Finset.mul_sum, ← sum_sub_distrib, ← sum_add_distrib, circ_shift, neg_zero, add_zero] at this
  simp only [spec, cform, e, map_sub, map_smul, shift_shift, ip_sub_left, ip_sub_right, ip_smul_left, ip_smul_right]
  --> ⊢ ∑ x, ∑ x_1, circ N h x x_1 * (ip ((shift x) ζ) ((shift x_1) ζ) - ρ * ip ((shift (x + -1)) ζ) ((shift x_1) ζ) - ρ * (ip ((shift x) ζ) ((shift (x_1 + -1)) ζ) - ρ * ip ((shift (x + -1)) ζ) ((shift (x_1 + -1)) ζ))) = ∑ x, ∑ x_1, ((1 + ρ ^ 2) * circ N h x x_1 - ρ * circ N h (x + 1) x_1 - ρ * circ N h x (x_1 + 1)) * ip ((shift x) ζ) ((shift x_1) ζ)
  convert this using 3 <;> ring

omit [NeZero N] in
theorem rho_symbol (n : ℕ) [NeZero n] (lam : ℝ) (k : ZMod N) :
    (1 - rho n lam) ^ 2 + rho n lam * lap N k = (hh n ^ 2) ^ 2 * (rho n lam * ksq n N k + lam ^ 2) := by
  have := cast_pos n
  --> this : 0 < ↑n
  rw [rho, hh_sq, ksq]; /-> ⊢ (1 - (1 - (↑n)⁻¹ * lam)) ^ 2 + (1 - (↑n)⁻¹ * lam) * lap N k = (↑n)⁻¹ ^ 2 * ((1 - (↑n)⁻¹ * lam) * (↑n ^ 2 * lap N k) + lam ^ 2) -/ field

theorem spec_lorentz_le (n : ℕ) [NeZero n] {lam : ℝ} (hl : 0 < lam) (hρ : rho n lam ^ N < 1) (χ : Fock (ZMod N)) :
    spec (fun k => (ksq n N k + lam ^ 2)⁻¹) χ
      ≤ N * (ip (hh n ^ 2 • geo (rho n lam) χ) (hh n ^ 2 • geo (rho n lam) χ) / (1 - rho n lam ^ N) ^ 2) := by
  rw [← mul_div_assoc, le_div_iff₀' (pow_pos (sub_pos.2 hρ) 2), ← spec_smul, ← geo_sub_shift, spec_sub_shift]
  --> ⊢ spec (fun k => (ksq n N k + lam ^ 2)⁻¹ * ((1 - rho n lam) ^ 2 + rho n lam * lap N k)) ((geo (rho n lam)) χ) ≤ ↑N * …
  refine (cform_mono (fun k => ?_) _).trans ((spec_const ((hh n ^ 2) ^ 2) _).trans ?_).le
  --> k : ZMod N  ⊢ (ksq n N k + lam ^ 2)⁻¹ * ((1 - rho n lam) ^ 2 + rho n lam * lap N k) ≤ (hh n ^ 2) ^ 2
  · have := ksq_nonneg (n := n) k
    --> this : 0 ≤ ksq n N k
    grw [rho_symbol, rho_le_one n hl.le]
    --> ⊢ (ksq n N k + lam ^ 2)⁻¹ * ((hh n ^ 2) ^ 2 * (1 * ksq n N k + lam ^ 2)) ≤ (hh n ^ 2) ^ 2
    apply le_of_eq; /-> ⊢ (ksq n N k + lam ^ 2)⁻¹ * ((hh n ^ 2) ^ 2 * (1 * ksq n N k + lam ^ 2)) = (hh n ^ 2) ^ 2 -/ field
  --> ⊢ (hh n ^ 2) ^ 2 * (↑N * ip ((geo (rho n lam)) χ) ((geo (rho n lam)) χ)) = …
  · rw [ip_smul_left, ip_smul_right]; /-> ⊢ … = ↑N * (hh n ^ 2 * (hh n ^ 2 * ip ((geo (rho n lam)) χ) ((geo (rho n lam)) χ))) -/ ring

variable {L : ℕ} [NeZero L] {χ : VecSeq L} {P : Sys ι ι} {B : Matrix ι ι ℝ} {w : Wt}

theorem Conv.spec_le (h : Conv L χ P B) (hw : w.Valid) {F : ℝ} (hF : ringFlux L w P B < F) :
    ∀ᶠ n : ℕ+ in atTop, spec (fun k => w.eval (ksq n (L * n) k)) (χ n) ≤ (L * n : ℕ) * F := by
  have hl (j) (hj : j ∈ range w.m) := hw.2 j (mem_range.1 hj)
  --> hl : ∀ j ∈ range w.m, 0 < w.lam j ∧ 0 ≤ w.K j
  have he (j) (hj : j ∈ range w.m) : Real.exp (-(w.lam j * L)) < 1 :=
    Real.exp_lt_one_iff.2 (neg_neg_of_pos (mul_pos (hl j hj).1 (cast_pos L)))
  have t := ((h.tendsto_ip h).const_mul w.inf).add (tendsto_finsetSum (range w.m) fun j hj =>
    (((h.geo (hl j hj).1.le).tendsto_ip (h.geo (hl j hj).1.le)).const_mul (w.K j)).div
      (((tendsto_rho_pow (w.lam j) L).const_sub 1).pow 2) (pow_pos (sub_pos.2 (he j hj)) 2).ne')
  filter_upwards [t.eventually_le_const hF,
    (range w.m).eventually_all.2 fun j hj => (tendsto_rho_pow (w.lam j) L).eventually_lt_const (he j hj)] with n h1 h2
  --> n : ℕ+
  --> h1 : w.inf * ip (χ n) (χ n) + ∑ c ∈ range w.m, ((fun x => w.K c * ip (hh ↑x ^ 2 • (Mp.geo (rho (↑x) (w.lam c))) (χ x)) (hh ↑x ^ 2 • (Mp.geo (rho (↑x) (w.lam c))) (χ x))) / fun x => (1 - rho (↑x) (w.lam c) ^ (L * ↑x)) ^ 2) n ≤ F
  --> h2 : ∀ i ∈ range w.m, rho (↑n) (w.lam i) ^ (L * ↑n) < 1
  grw [← h1]
  --> ⊢ … ≤ ↑(L * ↑n) * (w.inf * ip (χ n) (χ n) + ∑ c ∈ range w.m, ((fun x => w.K c * ip (hh ↑x ^ 2 • (Mp.geo (rho (↑x) (w.lam c))) (χ x)) (hh ↑x ^ 2 • (Mp.geo (rho (↑x) (w.lam c))) (χ x))) / fun x => (1 - rho (↑x) (w.lam c) ^ (L * ↑x)) ^ 2) n)
  simp only [Wt.eval, spec, cform_add, cform_sum, div_eq_mul_inv (w.K _), cform_const_mul, mul_add, Finset.mul_sum]
  refine add_le_add ((spec_const _ _).trans (mul_left_comm ..)).le (sum_le_sum fun j hj => ?_)
  --> j : ℕ;  hj : j ∈ range w.m
  --> ⊢ (w.K j * cform (L * ↑n) (fun k => (ksq (↑n) (L * ↑n) k + w.lam j ^ 2)⁻¹) (fun x => (Mp.shift x) (χ n)) fun x => (Mp.shift x) (χ n)) ≤ ↑(L * ↑n) * ((fun x => w.K j * ip (hh ↑x ^ 2 • (Mp.geo (rho (↑x) (w.lam j))) (χ x)) (hh ↑x ^ 2 • (Mp.geo (rho (↑x) (w.lam j))) (χ x))) / fun x => (1 - rho (↑x) (w.lam j) ^ (L * ↑x)) ^ 2) n
  rw [Pi.div_apply, mul_div_assoc, mul_left_comm]
  --> ⊢ … ≤ w.K j * (↑(L * ↑n) * (ip (hh ↑n ^ 2 • (Mp.geo (rho (↑n) (w.lam j))) (χ n)) (hh ↑n ^ 2 • (Mp.geo (rho (↑n) (w.lam j))) (χ n)) / (1 - rho (↑n) (w.lam j) ^ (L * ↑n)) ^ 2))
  exact mul_le_mul_of_nonneg_left (spec_lorentz_le n (hl j hj).1 (h2 j hj) _) (hl j hj).2

theorem inf_le_eval (hw : w.Valid) {x : ℝ} (hx : 0 ≤ x) : w.inf ≤ w.eval x :=
  le_add_of_nonneg_right (sum_nonneg fun j hj => div_nonneg (hw.2 j (mem_range.1 hj)).2 (by positivity))

/-- The lattice dispersion is almost as good as the continuum one. -/
theorem eventually_weight {c μ θ : ℝ} {s : ℕ} (hw : w.Valid) (hμ : 0 ≤ μ) (hs : 1 ≤ s)
    (H : ∀ ω : ℝ, 1 ≤ ω → 1 ≤ (c * ω ^ s - μ) * w.eval (ω ^ 2 - 1)) (hθ : 1 < θ) :
    ∀ᶠ n : ℕ+ in atTop, ∀ N k, 1 ≤ (c * omg n N k ^ s - μ) * (θ * w.eval (ksq n N k)) := by
  have hi := hw.1
  --> hi : 0 < w.inf
  have hcμ : 0 < c - μ := pos_of_mul_pos_left (one_pos.trans_le (by simpa using H 1 le_rfl))
    (hi.le.trans (inf_le_eval hw le_rfl))
  have hc : 0 < c := by linarith
  obtain ⟨M, hM, hM'⟩ := exists_ge_ge 1 ((w.inf⁻¹ + μ) / c)
  --> M : ℝ;  hM : 1 ≤ M;  hM' : (w.inf⁻¹ + μ) / c ≤ M
  have t := (tendsto_div_sq (M ^ 2)).const_sub 1
  --> t : Tendsto (fun x => 1 - M ^ 2 / ↑↑x ^ 2) atTop (𝓝 (1 - 0))
  filter_upwards [t.eventually_const_le (u := 0) (by simp),
    ((((t.pow s).const_mul θ).sub_const 1).mul_const c).eventually_const_le (u := (θ - 1) * μ)
      (by simpa [hθ] using hcμ)] with n h0 h1 N k
  --> n : ℕ+;  h0 : 0 ≤ 1 - M ^ 2 / ↑↑n ^ 2;  h1 : (θ - 1) * μ ≤ (θ * (1 - M ^ 2 / ↑↑n ^ 2) ^ s - 1) * c
  --> N : ℕ;  k : ZMod N
  have h2 := inf_le_eval hw (ksq_nonneg (n := n) k)
  --> h2 : w.inf ≤ w.eval (ksq (↑n) N k)
  have h3 := one_le_omh (n := n) k
  --> h3 : 1 ≤ omh (↑n) N k
  rcases le_total M (omg n N k) with h | h
  --> h : M ≤ omg (↑n) N k
  · have : w.inf⁻¹ ≤ c * omg n N k ^ s - μ := by
      grw [← le_self_pow₀ (hM.trans h) (by omega), ← h, ← hM', mul_div_cancel₀ _ hc.ne', add_sub_cancel_right]
    have h4 := hi.trans_le h2
    --> h4 : 0 < w.eval (ksq (↑n) N k)
    grw [← this, ← h2, ← hθ, one_mul, inv_mul_cancel₀ hi.ne']
  --> h : omg (↑n) N k ≤ M
  · have h4 : (1 - M ^ 2 / (n : ℝ) ^ 2) * omh n N k ≤ omg n N k := by
      have h5 : omh n N k / 2 ≤ M := by linarith [mul_omh_le_omg (n := n) k]
      have h6 : 0 ≤ omh n N k ^ 3 / (n : ℝ) ^ 2 := by positivity
      grw [← h5]
      --> ⊢ (1 - (omh (↑n) N k / 2) ^ 2 / ↑↑n ^ 2) * omh (↑n) N k ≤ omg (↑n) N k
      linear_combination omh_sub_omg_le (n := n) k + 5 / 24 * h6
    refine (H _ h3).trans ?_
    --> ⊢ (c * omh (↑n) N k ^ s - μ) * w.eval (omh (↑n) N k ^ 2 - 1) ≤ …
    rw [omh_sq_sub_one, ← mul_assoc]
    --> ⊢ (c * omh (↑n) N k ^ s - μ) * w.eval (ksq (↑n) N k) ≤ (c * omg (↑n) N k ^ s - μ) * θ * w.eval (ksq (↑n) N k)
    refine mul_le_mul_of_nonneg_right ?_ (hi.le.trans h2)
    --> ⊢ c * omh (↑n) N k ^ s - μ ≤ (c * omg (↑n) N k ^ s - μ) * θ
    grw [← h4, mul_pow]
    --> ⊢ c * omh (↑n) N k ^ s - μ ≤ (c * ((1 - M ^ 2 / ↑↑n ^ 2) ^ s * omh (↑n) N k ^ s) - μ) * θ
    linarith [le_mul_of_one_le_right ((mul_nonneg (sub_pos.2 hθ).le hμ).trans h1) (one_le_pow₀ (n := s) h3)]

/-- The weight dominates `1 / ω`. -/
def WtOK (w : Wt) : Prop := w.Valid ∧ ∀ ω : ℝ, 1 ≤ ω → 1 ≤ ω * w.eval (ω ^ 2 - 1)

/-- It is enough to check the weight on a grid, such as `x i = 1.002 ^ i`. -/
theorem wtOK_of_grid {w : Wt} (hw : w.Valid) (x : ℕ → ℝ) (N : ℕ) (h0 : x 0 ≤ 1) (hN : 1 ≤ x N * w.inf)
    (h : ∀ i < N, 1 ≤ x i * w.eval (x (i + 1) ^ 2 - 1)) : WtOK w := by
  refine ⟨hw, fun ω hω => by_contra fun H => H ?_⟩
  --> ω : ℝ;  hω : 1 ≤ ω;  H : ¬1 ≤ ω * w.eval (ω ^ 2 - 1)  ⊢ 1 ≤ ω * w.eval (ω ^ 2 - 1)
  have ω0 := sub_nonneg.2 (one_le_pow₀ (n := 2) hω)
  --> ω0 : 0 ≤ ω ^ 2 - 1
  suffices ∀ i ≤ N, x i ≤ ω from hN.trans (mul_le_mul (this N le_rfl) (inf_le_eval hw ω0) hw.1.le (by positivity))
  intro i hi
  --> i : ℕ;  hi : i ≤ N
  induction i with
  --> hi : 0 ≤ N  ⊢ x 0 ≤ ω
  | zero => exact h0.trans hω
  | succ i ih =>
    --> ih : i ≤ N → x i ≤ ω;  hi : i + 1 ≤ N  ⊢ x (i + 1) ≤ ω
    refine le_of_not_ge fun hx => H ((h i hi).trans (mul_le_mul (ih (Nat.le_of_lt hi)) ?_
      (hw.1.le.trans (inf_le_eval hw (by grw [← hx, ← ω0]))) (by positivity)))
    --> hx : ω ≤ x (i + 1)  ⊢ w.eval (x (i + 1) ^ 2 - 1) ≤ w.eval (ω ^ 2 - 1)
    refine add_le_add le_rfl (sum_le_sum fun j hj => ?_)
    --> j : ℕ;  hj : j ∈ range w.m
    --> ⊢ w.K j / (x (i + 1) ^ 2 - 1 + w.lam j ^ 2) ≤ w.K j / (ω ^ 2 - 1 + w.lam j ^ 2)
    obtain ⟨a, b⟩ := hw.2 j (mem_range.1 hj)
    --> a : 0 < w.lam j;  b : 0 ≤ w.K j
    gcongr

theorem WtOK.eventually (h : WtOK w) {θ : ℝ} (hθ : 1 < θ) : ∀ᶠ n : ℕ+ in atTop, ∀ N k, 1 ≤ omg n N k * (θ * w.eval (ksq n N k)) := by
  simpa only [pow_one, one_mul, sub_zero] using eventually_weight (c := 1) h.1 le_rfl le_rfl
    (by simpa only [pow_one, one_mul, sub_zero] using h.2) hθ

end
end Phi.Mp
end

section -- Phi.Mp.Kin
/-! # The rational kinetic energy on the lattice (owner: helper7) -/

namespace Phi.Mp
noncomputable section
open MvPolynomial Finset Filter Topology Phi.Fk Phi.Circ

/-- Lattice version of `k² / (k² + lam²)`, with the kernel cut off after one turn. -/
def kinSym (n N : ℕ) (lam : ℝ) : ZMod N → ℝ := fun k =>
  ∑ d ∈ range N, rho n lam ^ d * (cs (k * d : ZMod N) - cs (k * (d + 1) : ZMod N))

/-- The same, without derivatives. -/
def lorSym (n N : ℕ) (lam : ℝ) : ZMod N → ℝ := fun k => 1 - hh n ^ 2 * lam * ∑ d ∈ range N, rho n lam ^ d * cs (k * d : ZMod N)

section
variable {N : ℕ} [NeZero N] (n : ℕ) [NeZero n] {ψ : Fock (ZMod N)}

theorem dGamma_circ_eq (hψ : ∀ j, shift j ψ = ψ) (h : ZMod N → ℝ) :
    dGamma (circ N h) ψ = ∑ j, circ N h 0 j • avg (X 0 * pderiv j ψ) := by
  simp only [avg_apply, smul_sum]
  --> ⊢ dGamma (circ N h) ψ = ∑ x, ∑ x_1, circ N h 0 x • (shift x_1) (X 0 * (pderiv x) ψ)
  rw [sum_comm]
  --> ⊢ dGamma (circ N h) ψ = ∑ y, ∑ x, circ N h 0 x • (shift y) (X 0 * (pderiv x) ψ)
  refine sum_congr rfl fun i _ => (Fintype.sum_equiv (.addRight i) _ _ fun j => ?_).symm
  --> i : ZMod N;  x✝ : i ∈ univ;  j : ZMod N
  --> ⊢ circ N h 0 j • (shift i) (X 0 * (pderiv j) ψ) = circ N h i ((Equiv.addRight i) j) • (X i * (pderiv ((Equiv.addRight i) j)) ψ)
  simp [shift_pderiv, hψ, ← circ_shift h 0 j i, add_comm i]

theorem dGamma_circ_cs (hψ : ∀ j, shift j ψ = ψ) (d : ZMod N) :
    dGamma (circ N fun k => cs (k * d)) ψ = (2⁻¹ : ℝ) • (avg (X 0 * pderiv (-d) ψ) + avg (X 0 * pderiv d ψ)) := by
  simp only [dGamma_circ_eq hψ, circ_cs, ← sub_eq_iff_eq_add (a := (0 : ZMod N)), div_eq_inv_mul, mul_smul, ← smul_sum,
    add_smul, sum_add_distrib]
  --> ⊢ 2⁻¹ • (∑ x, (if 0 - d = x then 1 else 0) • avg (X 0 * (pderiv x) ψ) + ∑ x, (if x = 0 + d then 1 else 0) • avg (X 0 * (pderiv x) ψ)) = …
  simp

theorem dGamma_lorSym (hψ : ∀ j, shift j ψ = ψ) (lam : ℝ) : dGamma (circ N (lorSym n N lam)) ψ = dGamma 1 ψ - (lam / 2) •
    (fluxR n (hh n ^ 2 • geo (rho n lam) ((hh n)⁻¹ • pderiv 0 ψ))
      + fluxQ n (geo (rho n lam) (hh n • X 0) * (hh n)⁻¹ • pderiv 0 ψ)) := by
  have h0 := hh_pos n
  --> h0 : 0 < hh n
  have h (d b : ZMod N) : avg (X (-d) * pderiv b ψ) = avg (X 0 * pderiv (d + b) ψ) := by
    rw [← avg_shift d]; /-> ⊢ avg ((shift d) (X (-d) * (pderiv b) ψ)) = avg (X 0 * (pderiv (d + b)) ψ) -/ simp [shift_pderiv, hψ]
  unfold lorSym
  --> ⊢ dGamma (circ N fun k => 1 - hh n ^ 2 * lam * ∑ d ∈ range N, rho n lam ^ d * cs (k * ↑d)) ψ = …
  simp only [circ_sum, circ_smul, circ_sub, circ_one, dGamma_sum_left, dGamma_smul_left, dGamma_sub_left, dGamma_circ_cs hψ,
    geo_apply, smul_sum, map_sum, sum_mul, ← sum_add_distrib]
  --> ⊢ dGamma 1 ψ - ∑ x ∈ range N, (hh n ^ 2 * lam) • rho n lam ^ x • 2⁻¹ • (avg (X 0 * (pderiv (-↑x)) ψ) + avg (X 0 * (pderiv ↑x) ψ)) = dGamma 1 ψ - ∑ x ∈ range N, (lam / 2) • ((fluxR n) (hh n ^ 2 • rho n lam ^ x • (shift (-↑x)) ((hh n)⁻¹ • (pderiv 0) ψ)) + (fluxQ n) (rho n lam ^ x • (shift (-↑x)) (hh n • X 0) * (hh n)⁻¹ • (pderiv 0) ψ))
  refine congrArg _ (sum_congr rfl fun d _ => ?_)
  --> d : ℕ;  x✝ : d ∈ range N
  --> ⊢ (hh n ^ 2 * lam) • rho n lam ^ d • 2⁻¹ • (avg (X 0 * (pderiv (-↑d)) ψ) + avg (X 0 * (pderiv ↑d) ψ)) = (lam / 2) • ((fluxR n) (hh n ^ 2 • rho n lam ^ d • (shift (-↑d)) ((hh n)⁻¹ • (pderiv 0) ψ)) + (fluxQ n) (rho n lam ^ d • (shift (-↑d)) (hh n • X 0) * (hh n)⁻¹ • (pderiv 0) ψ))
  simp only [fluxR_apply, fluxQ_apply, map_smul, map_sub, shift_pderiv, hψ, shift_X, add_zero, mul_smul_comm,
    smul_mul_assoc, mul_sub, h, neg_add_rev, neg_add_cancel_comm_assoc]
  --> ⊢ … = (lam / 2) • (hh n ^ 2 • rho n lam ^ d • (hh n)⁻¹ • hh n • avg (X 0 * (pderiv (-↑d)) ψ) + (hh n)⁻¹ • rho n lam ^ d • hh n • hh n ^ 2 • avg (X 0 * (pderiv ↑d) ψ))
  match_scalars <;> field

theorem dGamma_one_eq (hψ : ∀ j, shift j ψ = ψ) : dGamma 1 ψ = fluxR n ((hh n)⁻¹ • pderiv 0 ψ) := by
  rw [← circ_one, dGamma_circ_eq hψ]
  --> ⊢ ∑ j, circ N (fun x => 1) 0 j • avg (X 0 * (pderiv j) ψ) = (fluxR n) ((hh n)⁻¹ • (pderiv 0) ψ)
  simp [circ_one, Matrix.one_apply, fluxR_apply, (hh_pos n).ne']

theorem wmul_fluxR (hψ : ∀ j, shift j ψ = ψ) (v : Fock (ZMod N)) :
    wmul (fluxR n v) ψ = fluxQ n (wmul v ((hh n)⁻¹ • pderiv 0 ψ)) + fluxR n (wmul v ψ) := by
  have h0 := hh_pos n
  --> h0 : 0 < hh n
  have h (v : Fock (ZMod N)) : wmul (avg v) ψ = avg (wmul v ψ) := by simp only [avg_apply, wmul_sum_left, shift_wmul, hψ]
  simp only [fluxR_apply, fluxQ_apply, wmul_smul_left, wmul_smul_right, h, wmul_X_mul_left, map_add, map_smul]
  --> ⊢ hh n • (avg (X 0 * wmul v ψ) + avg (wmul v ((pderiv 0) ψ))) = (hh n)⁻¹ • hh n ^ 2 • avg (wmul v ((pderiv 0) ψ)) + hh n • avg (X 0 * wmul v ψ)
  match_scalars <;> field

theorem kinSym_mul (lam : ℝ) (k : ZMod N) : kinSym n N lam k * (rho n lam * ksq n N k + lam ^ 2)
    = (1 - rho n lam ^ N) * (1 + rho n lam) / 2 * ksq n N k := by
  have h : kinSym n N lam k * ((1 - rho n lam) ^ 2 + rho n lam * lap N k)
      = (1 - rho n lam ^ N) * (1 + rho n lam) / 2 * lap N k := by
    rw [kinSym, sum_mul, lap_eq]
    --> ⊢ ∑ i ∈ range N, rho n lam ^ i * (cs (k * ↑i) - cs (k * (↑i + 1))) * ((1 - rho n lam) ^ 2 + rho n lam * (2 - 2 * cs k)) = … * (2 - 2 * cs k)
    generalize rho n lam = ρ
    --> ρ : ℝ
    --> ⊢ ∑ i ∈ range N, ρ ^ i * (cs (k * ↑i) - cs (k * (↑i + 1))) * ((1 - ρ) ^ 2 + ρ * (2 - 2 * cs k)) = (1 - ρ ^ N) * (1 + ρ) / 2 * (2 - 2 * cs k)
    refine (sum_congr rfl fun d _ => ?_).trans ((sum_range_sub' (fun d : ℕ =>
      ρ ^ d * ((1 + ρ - 2 * ρ * cs k) * cs (k * d : ZMod N) - (1 - ρ) * cs (k * (d + 1) : ZMod N))) N).trans ?_)
    --> d : ℕ;  x✝ : d ∈ range N
    --> ⊢ ρ ^ d * (cs (k * ↑d) - cs (k * (↑d + 1))) * ((1 - ρ) ^ 2 + ρ * (2 - 2 * cs k)) = ρ ^ d * ((1 + ρ - 2 * ρ * cs k) * cs (k * ↑d) - (1 - ρ) * cs (k * (↑d + 1))) - ρ ^ (d + 1) * ((1 + ρ - 2 * ρ * cs k) * cs (k * ↑(d + 1)) - (1 - ρ) * cs (k * (↑(d + 1) + 1)))
    · have := cs_mul_cs (k * (d + 1) : ZMod N) k
      --> this : cs (k * (↑d + 1)) * cs k = (cs (k * (↑d + 1) - k) + cs (k * (↑d + 1) + k)) / 2
      rw [← mul_sub_one, ← mul_add_one, add_sub_cancel_right] at this
      --> this : cs (k * (↑d + 1)) * cs k = (cs (k * ↑d) + cs (k * (↑d + 1 + 1))) / 2
      push_cast
      --> ⊢ … = … - ρ ^ (d + 1) * ((1 + ρ - 2 * ρ * cs k) * cs (k * (↑d + 1)) - (1 - ρ) * cs (k * (↑d + 1 + 1)))
      linear_combination 2 * ρ ^ (d + 1) * (1 - ρ) * this
    --> ⊢ ρ ^ 0 * ((1 + ρ - 2 * ρ * cs k) * cs (k * ↑0) - (1 - ρ) * cs (k * (↑0 + 1))) - ρ ^ N * ((1 + ρ - 2 * ρ * cs k) * cs (k * ↑N) - (1 - ρ) * cs (k * (↑N + 1))) = …
    · simp; /-> ⊢ 1 + ρ - 2 * ρ * cs k - (1 - ρ) * cs k - ρ ^ N * (1 + ρ - 2 * ρ * cs k - (1 - ρ) * cs k) = … -/ ring
  have := cast_pos n
  --> this : 0 < ↑n
  rw [rho_symbol, hh_sq] at h
  --> h : kinSym n N lam k * ((↑n)⁻¹ ^ 2 * (rho n lam * ksq n N k + lam ^ 2)) = …
  simp only [ksq] at h ⊢
  --> h : kinSym n N lam k * ((↑n)⁻¹ ^ 2 * (rho n lam * (↑n ^ 2 * lap N k) + lam ^ 2)) = …
  --> ⊢ kinSym n N lam k * (rho n lam * (↑n ^ 2 * lap N k) + lam ^ 2) = … * (↑n ^ 2 * lap N k)
  linear_combination (norm := field) (n : ℝ) ^ 2 * h

end

variable {L : ℕ} [NeZero L]

theorem kinSym_approx {lam τ : ℝ} (hτ : Real.exp (-L) < τ) (τ1 : τ < 1) (hl : 1 ≤ lam) : ∀ᶠ n : ℕ+ in atTop, ∀ k,
    |ksq n (L * n) k / (ksq n (L * n) k + lam ^ 2) - kinSym n (L * n) lam k|
      ≤ τ * (ksq n (L * n) k / (ksq n (L * n) k + lam ^ 2)) := by
  have he : Real.exp (-(lam * L)) < τ := by grw [← hl, one_mul]; /-> ⊢ Real.exp (-↑L) < τ -/ exact hτ
  have t := (((tendsto_rho_pow lam L).const_sub 1).mul ((tendsto_rho lam).const_add 1)).div_const 2
  --> t : Tendsto (fun a => (1 - rho (↑a) lam ^ (L * ↑a)) * (1 + rho (↑a) lam) / 2) atTop (𝓝 ((1 - Real.exp (-(lam * ↑L))) * (1 + 1) / 2))
  filter_upwards [t.eventually_const_le (u := 1 - τ) (by linarith),
    t.eventually_lt (tendsto_rho lam) (by linarith [Real.exp_pos (-(lam * L))])] with n h1 h2 k
  --> n : ℕ+;  h1 : 1 - τ ≤ (1 - rho (↑n) lam ^ (L * ↑n)) * (1 + rho (↑n) lam) / 2
  --> h2 : (1 - rho (↑n) lam ^ (L * ↑n)) * (1 + rho (↑n) lam) / 2 < rho (↑n) lam;  k : ZMod (L * ↑n)
  have h3 := rho_le_one n (zero_le_one.trans hl)
  --> h3 : rho (↑n) lam ≤ 1
  have h4 : 0 < rho n lam := by linarith
  have hx := ksq_nonneg (n := n) k
  --> hx : 0 ≤ ksq (↑n) (L * ↑n) k
  rw [eq_div_of_mul_eq (by positivity) (kinSym_mul n lam k)]
  --> ⊢ |… - (1 - rho (↑n) lam ^ (L * ↑n)) * (1 + rho (↑n) lam) / 2 * ksq (↑n) (L * ↑n) k / (rho (↑n) lam * ksq (↑n) (L * ↑n) k + lam ^ 2)| ≤ …
  generalize (1 - rho n lam ^ (L * n : ℕ)) * (1 + rho n lam) / 2 = a at *
  --> a : ℝ;  h1 : 1 - τ ≤ a;  h2 : a < rho (↑n) lam  ⊢ |… - a * ksq (↑n) (L * ↑n) k / …| ≤ …
  generalize rho n lam = ρ, ksq n (L * n) k = x at *
  --> ρ x : ℝ;  h3 : ρ ≤ 1;  h4 : 0 < ρ;  hx : 0 ≤ x;  h2 : a < ρ
  --> ⊢ |x / (x + lam ^ 2) - a * x / (ρ * x + lam ^ 2)| ≤ τ * (x / (x + lam ^ 2))
  have ha : 0 < a := by linarith
  have h5 : (1 - τ) * (x / (x + lam ^ 2)) ≤ a * x / (ρ * x + lam ^ 2) := by
    grw [h1, h3, one_mul, mul_div_assoc]
  have h6 : a * x / (ρ * x + lam ^ 2) ≤ x / (x + lam ^ 2) :=
    calc _ ≤ ρ * x / (ρ * x + ρ * lam ^ 2) := by gcongr; /-> ⊢ ρ * lam ^ 2 ≤ lam ^ 2 -/ exact mul_le_of_le_one_left (sq_nonneg _) h3
      _ = _ := by field
  rw [abs_of_nonneg (sub_nonneg.2 h6)]
  --> ⊢ x / (x + lam ^ 2) - a * x / (ρ * x + lam ^ 2) ≤ τ * (x / (x + lam ^ 2))
  linarith

theorem lorSym_approx {lam : ℝ} (hL : 100 ≤ L) (hl : 1 ≤ lam) : ∀ᶠ n : ℕ+ in atTop, ∀ k,
    |ksq n (L * n) k / (ksq n (L * n) k + lam ^ 2) - lorSym n (L * n) lam k| ≤ 2e-43 := by
  have hτ : Real.exp (-L) < 4e-44 := by
    grw [show -(L : ℝ) ≤ (100 : ℕ) * -1 by grw [← hL, mul_neg_one], Real.exp_nat_mul, Real.exp_neg_one_lt_d9]
    --> ⊢ 0.3678794412 ^ 100 ≤ 4e-44
    norm_num
  filter_upwards [kinSym_approx hτ (by norm_num) hl, (tendsto_rho lam).eventually_const_le (u := 1 - 4e-44) (by norm_num),
    (tendsto_rho_pow lam L).eventually_le_const (hτ.trans_le' (by grw [← hl, one_mul]))] with n h1 h2 h3 k
  --> n : ℕ+
  --> h1 : ∀ (k : ZMod (L * ↑n)), |ksq (↑n) (L * ↑n) k / (ksq (↑n) (L * ↑n) k + lam ^ 2) - kinSym (↑n) (L * ↑n) lam k| ≤ 4e-44 * (ksq (↑n) (L * ↑n) k / (ksq (↑n) (L * ↑n) k + lam ^ 2))
  --> h2 : 1 - 4e-44 ≤ rho (↑n) lam;  h3 : rho (↑n) lam ^ (L * ↑n) ≤ 4e-44;  k : ZMod (L * ↑n)
  have e : lorSym n (L * n) lam k = rho n lam ^ (L * n : ℕ) + rho n lam * kinSym n _ lam k := by
    have := sum_range_sub' (fun d : ℕ => rho n lam ^ d * cs (k * d : ZMod (L * n))) (L * n)
    --> this : ∑ i ∈ range (L * ↑n), (rho (↑n) lam ^ i * cs (k * ↑i) - rho (↑n) lam ^ (i + 1) * cs (k * ↑(i + 1))) = rho (↑n) lam ^ 0 * cs (k * ↑0) - rho (↑n) lam ^ (L * ↑n) * cs (k * ↑(L * ↑n))
    simp only [lorSym, kinSym, mul_sub, sum_sub_distrib, pow_succ' (rho _ _), mul_assoc, ← mul_sum, ZMod.natCast_self, Nat.cast_succ,
      Nat.cast_zero, mul_zero, cs_zero] at this ⊢
    --> this : ∑ x ∈ range (L * ↑n), rho (↑n) lam ^ x * cs (k * ↑x) - rho (↑n) lam * ∑ i ∈ range (L * ↑n), rho (↑n) lam ^ i * cs (k * (↑i + 1)) = rho (↑n) lam ^ 0 * 1 - rho (↑n) lam ^ (L * ↑n) * 1
    --> ⊢ 1 - hh ↑n ^ 2 * (lam * ∑ d ∈ range (L * ↑n), rho (↑n) lam ^ d * cs (k * ↑d)) = rho (↑n) lam ^ (L * ↑n) + (rho (↑n) lam * ∑ x ∈ range (L * ↑n), rho (↑n) lam ^ x * cs (k * ↑x) - rho (↑n) lam * ∑ x ∈ range (L * ↑n), rho (↑n) lam ^ x * cs (k * (↑x + 1)))
    unfold rho at *
    --> h2 : 1 - 4e-44 ≤ 1 - hh ↑n ^ 2 * lam;  h3 : (1 - hh ↑n ^ 2 * lam) ^ (L * ↑n) ≤ 4e-44
    --> this : ∑ x ∈ range (L * ↑n), (1 - hh ↑n ^ 2 * lam) ^ x * cs (k * ↑x) - (1 - hh ↑n ^ 2 * lam) * ∑ i ∈ range (L * ↑n), (1 - hh ↑n ^ 2 * lam) ^ i * cs (k * (↑i + 1)) = (1 - hh ↑n ^ 2 * lam) ^ 0 * 1 - (1 - hh ↑n ^ 2 * lam) ^ (L * ↑n) * 1
    --> ⊢ 1 - hh ↑n ^ 2 * (lam * ∑ d ∈ range (L * ↑n), (1 - hh ↑n ^ 2 * lam) ^ d * cs (k * ↑d)) = (1 - hh ↑n ^ 2 * lam) ^ (L * ↑n) + ((1 - hh ↑n ^ 2 * lam) * ∑ x ∈ range (L * ↑n), (1 - hh ↑n ^ 2 * lam) ^ x * cs (k * ↑x) - (1 - hh ↑n ^ 2 * lam) * ∑ x ∈ range (L * ↑n), (1 - hh ↑n ^ 2 * lam) ^ x * cs (k * (↑x + 1)))
    linear_combination -this
  --> e : lorSym (↑n) (L * ↑n) lam k = rho (↑n) lam ^ (L * ↑n) + rho (↑n) lam * kinSym (↑n) (L * ↑n) lam k
  have := ksq_nonneg (n := n) k
  --> this : 0 ≤ ksq (↑n) (L * ↑n) k
  have h4 : _ / (ksq n _ k + lam ^ 2) ∈ Set.Icc 0 1 := unitInterval.div_mem this (by positivity) (le_add_of_nonneg_right (sq_nonneg _))
  --> h4 : ksq (↑n) (L * ↑n) k / (ksq (↑n) (L * ↑n) k + lam ^ 2) ∈ Set.Icc 0 1
  have h5 := rho_le_one n (zero_le_one.trans hl)
  --> h5 : rho (↑n) lam ≤ 1
  have := sub_nonneg.2 h5
  --> this : 0 ≤ 1 - rho (↑n) lam
  have h6 : 0 ≤ rho n lam := le_trans (by norm_num) h2
  grw [e, show ∀ x a ρ κ : ℝ, x - (a + ρ * κ) = ρ * (x - κ) + (1 - ρ) * x + -a by intros; ring, abs_add_three, abs_mul, abs_mul, abs_neg,
    abs_pow, h1, abs_of_nonneg h6, abs_of_nonneg h4.1, abs_of_nonneg (sub_nonneg.2 h5), h3, h4.2, h5]
  --> ⊢ 1 * (4e-44 * 1) + (1 - rho (↑n) lam) * 1 + 4e-44 ≤ 2e-43
  linear_combination h2

end
end Phi.Mp
end

section -- Phi.Mp.Trial
/-! # The lattice trial state (owner: helper7) -/

namespace Phi.Mp
noncomputable section
open MvPolynomial Matrix Finset Filter Topology Phi.Fk Phi.Circ

variable {ι σ τ : Type} [Fintype ι] [DecidableEq ι]

def der (i : σ) (M : PMat ι σ) : PMat ι σ := M.map (pderiv i)

theorem der_mul (i : σ) (A B : PMat ι σ) : der i (A * B) = A * der i B + der i A * B := by
  ext : 1; /-> i✝ j✝ : ι  ⊢ der i (A * B) i✝ j✝ = (A * der i B + der i A * B) i✝ j✝ -/ simp [der, mul_apply, sum_add_distrib, mul_comm]

theorem der_ren {f : σ → τ} (hf : f.Injective) (i : σ) (M : PMat ι σ) : der (f i) (ren f M) = ren f (der i M) :=
  Matrix.ext fun _ _ => pderiv_rename hf i _

theorem der_site [DecidableEq σ] (i j : σ) (M : PMat ι Unit) :
    der i (site j M) = if i = j then site j (der () M) else 0 := by
  split_ifs with h
  --> h : i = j  ⊢ der i ((site j) M) = (site j) (der () M)
  · exact h ▸ der_ren (f := fun _ => i) (Function.injective_of_subsingleton _) () M
  --> h : ¬i = j  ⊢ der i ((site j) M) = 0
  · exact Matrix.ext fun a b => pderiv_eq_zero (supp_ren (s := {j}) (fun _ => rfl) M a b) h

theorem pderiv_chain {N k : ℕ} (h : k + 2 ≤ N) (A : PMat ι Unit) (E : PMat ι (Fin 2)) (i : Fin 2) :
    pderiv ((i : ℕ) : ZMod N) (chain N A E k).trace = (chain N A (der i E) k).trace := by
  have inj {i j : ℕ} (hi : i < N) (hj : j < N) (e : (i : ZMod N) = j) : i = j := by
    rw [← ZMod.val_cast_of_lt hi, e, ZMod.val_cast_of_lt hj]
  suffices der ((i : ℕ) : ZMod N) (chain N A E k) = chain N A (der i E) k from this ▸ map_sum ..
  induction k with
  | zero =>
    --> h : 0 + 2 ≤ N  ⊢ der (↑↑i) (chain N A E 0) = chain N A (der i E) 0
    rw [chain_zero, chain_zero, ← der_ren fun i j e => Fin.ext (inj (by omega) (by omega) e)]
  | succ k ih =>
    --> ih : k + 2 ≤ N → der (↑↑i) (chain N A E k) = chain N A (der i E) k;  h : k + 1 + 2 ≤ N
    --> ⊢ der (↑↑i) (chain N A E (k + 1)) = chain N A (der i E) (k + 1)
    rw [chain_succ, chain_succ, der_mul, ih (by omega), der_site,
      if_neg fun e => absurd (inj (by omega) (by omega) e) (by omega), zero_mul, add_zero]

theorem ins_self {N : ℕ} [NeZero N] (A : PMat ι Unit) (i : ZMod N) : ins A A i = ins A A 0 := by
  obtain ⟨i, rfl⟩ := ZMod.natCast_zmod_surjective i
  --> i : ℕ  ⊢ ins A A ↑i = ins A A 0
  induction i with
  --> ⊢ ins A A ↑0 = ins A A 0
  | zero => simp
  --> ih : ins A A ↑i = ins A A 0  ⊢ ins A A ↑(i + 1) = ins A A 0
  | succ i ih => rw [← ih, ins, trace_mul_comm, ins, env_mul (site · A), mul_env (site · A), Nat.cast_succ]

variable (n N : ℕ) (S : Sys ι ι)

/-- `Q / n + ∑_{j ≤ 3} (X R / √n) ^ j / j!`. -/
def trialT : PMat ι Unit := 1 + hh n • ((X () : Fock Unit) • cst Unit S.R + hh n • (cst Unit S.Q
  + (2⁻¹ : ℝ) • (X () ^ 2 : Fock Unit) • cst Unit (S.R ^ 2) + hh n • (6⁻¹ : ℝ) • (X () ^ 3 : Fock Unit) • cst Unit (S.R ^ 3)))

def trialD : PMat ι Unit := cst Unit S.R + hh n • ((X () : Fock Unit) • cst Unit (S.R ^ 2)
  + hh n • (2⁻¹ : ℝ) • (X () ^ 2 : Fock Unit) • cst Unit (S.R ^ 3))

theorem jet_trialT : Jet (trialT · S) S := ⟨_, _, (PLim.const _).small _, by simp, rfl⟩

theorem plim_trialD : PLim (trialD · S) (cst Unit S.R) := ((PLim.const _).small _).small _

theorem der_trialT : der () (trialT n S) = hh n • trialD n S := by
  have h (k : ℕ) (a : ℝ) : pderiv () (X () ^ (k + 1) * C a) = ((k + 1 : ℕ) : ℝ) • (X () ^ k * C a) := by
    simp [smul_eq_C_mul]; /-> ⊢ C a * ((↑k + 1) * X () ^ k) = (↑k + 1) * (X () ^ k * C a) -/ ring
  ext : 1
  --> i✝ j✝ : ι  ⊢ der () (trialT n S) i✝ j✝ = (hh n • trialD n S) i✝ j✝
  simp only [der, trialT, trialD, map_apply, Matrix.add_apply, Matrix.smul_apply, ← map_one (cst Unit), cst_apply,
    smul_eq_mul, map_add, Derivation.map_smul, h, pderiv_C, pderiv_X_mul, if_true, mul_zero, pow_one]
  --> ⊢ 0 + hh n • (0 + C (S.R i✝ j✝) + hh n • (0 + 2⁻¹ • ↑(1 + 1) • (X () * C ((S.R ^ 2) i✝ j✝)) + hh n • 6⁻¹ • ↑(2 + 1) • (X () ^ 2 * C ((S.R ^ 3) i✝ j✝)))) = hh n • (C (S.R i✝ j✝) + hh n • (X () * C ((S.R ^ 2) i✝ j✝) + hh n • 2⁻¹ • (X () ^ 2 * C ((S.R ^ 3) i✝ j✝))))
  module

def trial : Fock (ZMod N) := ins (trialT n S) (trialT n S) 0

/-- `a(0) ψ`. -/
def trialA : Fock (ZMod N) := (hh n)⁻¹ • pderiv 0 (trial n N S)

/-- `∂a(0) ψ`. -/
def trialG : Fock (ZMod N) := (hh n ^ 3)⁻¹ • (pderiv 1 (trial n N S) - pderiv 0 (trial n N S))

theorem shift_trial [NeZero N] (j : ZMod N) : shift j (trial n N S) = trial n N S := by
  rw [trial, shift_ins, ins_self]

theorem pderiv_trial (h : 2 ≤ N) :
    pderiv 0 (trial n N S) = hh n • (chain N (trialT n S) (site 1 (trialT n S) * site 0 (trialD n S)) (N - 2)).trace ∧
    pderiv 1 (trial n N S) = hh n • (chain N (trialT n S) (site 1 (trialD n S) * site 0 (trialT n S)) (N - 2)).trace := by
  have := pderiv_chain (Nat.sub_add_cancel h).le (trialT n S) (site 1 (trialT n S) * site 0 (trialT n S))
  --> this : ∀ (i : Fin 2), (pderiv ↑↑i) (trace (chain N (trialT n S) ((site 1) (trialT n S) * (site 0) (trialT n S)) (N - 2))) = trace (chain N (trialT n S) (der i ((site 1) (trialT n S) * (site 0) (trialT n S))) (N - 2))
  rw [← ins_zero h] at this
  --> this : ∀ (i : Fin 2), (pderiv ↑↑i) (ins (trialT n S) (trialT n S) 0) = …
  simpa [Fin.forall_fin_two, der_mul, der_site, der_trialT, chain, trial] using this

theorem scale_trial (z : ℝ) : scale z (trial n N S) = trial n N (S.tilt z) := by
  have h (i : ZMod N) : (scale z).mapMatrix (site i (trialT n S)) = site i (trialT n (S.tilt z)) := by
    ext : 1
    --> i✝ j✝ : ι  ⊢ (scale z).mapMatrix ((site i) (trialT n S)) i✝ j✝ = (site i) (trialT n (S.tilt z)) i✝ j✝
    simp only [trialT, ← map_one (cst Unit), AlgHom.mapMatrix_apply, map_apply, ren_apply, Matrix.add_apply,
      Matrix.smul_apply, cst_apply, Sys.tilt, smul_pow]
    --> ⊢ (scale z) ((rename fun x => i) (C (1 i✝ j✝) + hh n • (X () • C (S.R i✝ j✝) + hh n • (C (S.Q i✝ j✝) + 2⁻¹ • X () ^ 2 • C ((S.R ^ 2) i✝ j✝) + hh n • 6⁻¹ • X () ^ 3 • C ((S.R ^ 3) i✝ j✝))))) = (rename fun x => i) (C (1 i✝ j✝) + hh n • (X () • C (z • S.R i✝ j✝) + hh n • (C (S.Q i✝ j✝) + 2⁻¹ • X () ^ 2 • C (z ^ 2 • (S.R ^ 2) i✝ j✝) + hh n • 6⁻¹ • X () ^ 3 • C (z ^ 3 • (S.R ^ 3) i✝ j✝))))
    simp [smul_eq_C_mul, -mul_eq_mul_left_iff]
    ring
  simp only [trial, ins, env, ← h, ← map_oprod (scale z).mapMatrix, ← map_mul]
  --> ⊢ (scale z) ((site 0) (trialT n S) * oprod (fun j => (site (0 + 1 + ↑j)) (trialT n S)) (N - 1)).trace = trace ((scale z).mapMatrix ((site 0) (trialT n S) * oprod (fun j => (site (0 + 1 + ↑j)) (trialT n S)) (N - 1)))
  exact map_sum ..

theorem trial_even (h : S.Graded) : scale (-1) (trial n N S) = trial n N S := by
  obtain ⟨Z, hZ, hQ, hR⟩ := h
  --> Z : Matrix ι ι ℝ;  hZ : Z * Z = 1;  hQ : Z * S.Q = S.Q * Z;  hR : Z * S.R = -(S.R * Z)
  have hR : Z * S.R = (S.tilt (-1)).R * Z := by simpa [Sys.tilt] using hR
  have hQ : Z * S.Q = (S.tilt (-1)).Q * Z := hQ
  have h : cst Unit Z * trialT n S = trialT n (S.tilt (-1)) * cst Unit Z := by
    simp only [trialT, mul_add, add_mul, Matrix.mul_smul, Matrix.smul_mul, ← map_mul, hQ, hR,
      (SemiconjBy.pow_right hR _).eq, mul_one, one_mul]
  have h (i : ZMod N) : cst _ Z * site i (trialT n S) = site i (trialT n (S.tilt (-1))) * cst _ Z := by
    simpa using congrArg (site i) h
  --> h : ∀ (i : ZMod N), (cst (ZMod N)) Z * (site i) (trialT n S) = (site i) (trialT n (S.tilt (-1))) * (cst (ZMod N)) Z
  have e (M : PMat ι (ZMod N)) : M.trace = (M * cst _ Z * cst _ Z).trace := by
    rw [mul_assoc, ← map_mul, hZ, map_one, mul_one]
  --> e : ∀ (M : PMat ι (ZMod N)), trace M = trace (M * (cst (ZMod N)) Z * (cst (ZMod N)) Z)
  rw [scale_trial, trial, ins, e, mul_assoc (site _ _), env, ← oprod_intertwine _ fun _ => h _, ← mul_assoc, ← h,
    mul_assoc (cst _ Z), mul_assoc (cst _ Z), trace_mul_comm, ← e]
  --> ⊢ trace ((site 0) (trialT n S) * oprod (fun x => (site (0 + 1 + ↑x)) (trialT n S)) (N - 1)) = trial n N S
  rfl

variable (L : ℕ) [NeZero L]

theorem isMPS_trial : IsMPS L (fun n => trial n (L * n) S) S 1 :=
  (isMPS_ins (jet_trialT S) (by simpa using (jet_trialT S).plim)).1

theorem isMPS_trialA : IsMPS L (fun n => trialA n (L * n) S) S S.R :=
  ⟨_, _, jet_trialT S, (((jet_trialT S).plim.ren fun _ => 1).mul ((plim_trialD S).ren fun _ => 0)).congr (fun _ => rfl) (by simp),
    ((tendsto_size L).eventually_ge_atTop 2).mono fun n h => (inv_smul_eq_iff₀ (hh_pos n).ne').2 (pderiv_trial n _ S h).1⟩

theorem isMPS_trialG : IsMPS L (fun n => trialG n (L * n) S) S S.R' := by
  have d (i : Fin 2) := (plim_trialD S).ren fun _ => i
  --> d : ∀ (i : Fin 2), PLim (fun n => (ren fun x => i) (trialD (↑n) S)) ((ren fun x => i) ((cst Unit) S.R))
  have q := PLim.const (cst (Fin 2) S.Q)
  --> q : PLim (fun x => (cst (Fin 2)) S.Q) ((cst (Fin 2)) S.Q)
  have r (i : Fin 2) := PLim.const ((6⁻¹ : ℝ) • (X i ^ 3 : Fock (Fin 2)) • cst (Fin 2) (S.R ^ 3))
  --> r : ∀ (i : Fin 2), PLim (fun x => 6⁻¹ • X i ^ 3 • (cst (Fin 2)) (S.R ^ 3)) (6⁻¹ • X i ^ 3 • (cst (Fin 2)) (S.R ^ 3))
  obtain ⟨E, hE, e⟩ : ∃ E, PLim E (cst (Fin 2) S.R') ∧ ∀ n : ℕ+,
      site 1 (trialD n S) * site 0 (trialT n S) = site 1 (trialT n S) * site 0 (trialD n S) + hh n ^ 2 • E n := by
    refine ⟨_, ((((d 1).mul q).sub (q.mul (d 0))).add ((((d 1).mul (r 0)).sub ((r 1).mul (d 0))).smul
      tendsto_hh)).congr (fun _ => rfl) (by simp [Sys.R']), fun n => ?_⟩
    --> n : ℕ+
    --> ⊢ … = … + hh ↑n ^ 2 • ((ren fun x => 1) (trialD (↑n) S) * (cst (Fin 2)) S.Q - (cst (Fin 2)) S.Q * (ren fun x => 0) (trialD (↑n) S) + hh ↑n • ((ren fun x => 1) (trialD (↑n) S) * 6⁻¹ • X 0 ^ 3 • (cst (Fin 2)) (S.R ^ 3) - 6⁻¹ • X 1 ^ 3 • (cst (Fin 2)) (S.R ^ 3) * (ren fun x => 0) (trialD (↑n) S)))
    simp only [trialT, trialD, map_add, map_smul, ren_smul, ren_cst, map_one, map_pow, rename_X]
    generalize cst (Fin 2) S.Q = q, cst (Fin 2) S.R = r
    --> q r : PMat ι (Fin 2)  ⊢ (long)
    simp only [pow_succ r, pow_zero, mul_add, add_mul, Matrix.mul_smul, Matrix.smul_mul, one_mul, mul_one, mul_assoc]
    module
  refine ⟨_, E, jet_trialT S, hE, ((tendsto_size L).eventually_ge_atTop 2).mono fun n h =>
    (inv_smul_eq_iff₀ (pow_pos (hh_pos n) 3).ne').2 ?_⟩
  --> n : ℕ+;  h : 2 ≤ L * ↑n
  --> ⊢ (pderiv 1) (trial (↑n) (L * ↑n) S) - (pderiv 0) (trial (↑n) (L * ↑n) S) = hh ↑n ^ 3 • trace (chain (L * ↑n) (trialT (↑n) S) (E n) (L * ↑n - 2))
  simp only [pderiv_trial n _ S h, e, chain, map_add, map_smul, mul_add, Matrix.mul_smul, trace_add, trace_smul]
  module

theorem tendsto_qform_trial : Tendsto (fun n : ℕ+ => qform (L * n) (fun k => 1 + ksq n (L * n) k) (trial n (L * n) S))
    atTop (𝓝 (L * ringMom L S)) := by
  have a := isMPS_trialA S L
  --> a : IsMPS L (fun n => trialA (↑n) (L * ↑n) S) S S.R
  have g := isMPS_trialG S L
  --> g : IsMPS L (fun n => trialG (↑n) (L * ↑n) S) S S.R'
  refine (((a.tendsto_ip a).add (g.tendsto_ip g)).const_mul (L : ℝ)).congr fun n => ?_
  --> n : ℕ+
  --> ⊢ ↑L * (ip (trialA (↑n) (L * ↑n) S) (trialA (↑n) (L * ↑n) S) + ip (trialG (↑n) (L * ↑n) S) (trialG (↑n) (L * ↑n) S)) = …
  have h0 := (hh_pos n).ne'
  --> h0 : hh ↑n ≠ 0
  have hg (i) : pderiv (i + 1) (trial n (L * n) S) - pderiv i (trial n (L * n) S)
      = hh n ^ 3 • shift i (trialG n (L * n) S) := by simp [trialG, shift_pderiv, shift_trial, h0]
  have ha (i) : pderiv i (trial n (L * n) S) = hh n • shift i (trialA n (L * n) S) := by
    simp [trialA, shift_pderiv, shift_trial, h0]
  simp only [qform_add, qform_one, qform_ksq, hg]
  --> ⊢ … = ∑ i, ip ((pderiv i) (trial (↑n) (L * ↑n) S)) ((pderiv i) (trial (↑n) (L * ↑n) S)) + ↑↑n ^ 2 * ∑ x, ip (hh ↑n ^ 3 • (shift x) (trialG (↑n) (L * ↑n) S)) (hh ↑n ^ 3 • (shift x) (trialG (↑n) (L * ↑n) S))
  simp only [ha, ip_smul_left, ip_smul_right, ip_shift, sum_const, card_univ, ZMod.card, nsmul_eq_mul, Nat.cast_mul]
  --> ⊢ … = ↑L * ↑↑n * (hh ↑n * (hh ↑n * ip (trialA (↑n) (L * ↑n) S) (trialA (↑n) (L * ↑n) S))) + ↑↑n ^ 2 * (↑L * ↑↑n * (hh ↑n ^ 3 * (hh ↑n ^ 3 * ip (trialG (↑n) (L * ↑n) S) (trialG (↑n) (L * ↑n) S))))
  rw [← inv_inv ((n : ℕ) : ℝ), ← hh_sq]
  --> ⊢ … = ↑L * (hh ↑n ^ 2)⁻¹ * … + (hh ↑n ^ 2)⁻¹ ^ 2 * (↑L * (hh ↑n ^ 2)⁻¹ * …)
  field

theorem regular_trial (h : S.Graded) : Regular L fun n => trial n (L * n) S := by
  refine ⟨fun n => trial_even _ _ S h, fun z => ?_⟩
  --> z : ℝ
  --> ⊢ ∃ B, ∀ᶠ (n : ℕ+) in atTop, nrm ((scale z) (trial (↑n) (L * ↑n) S)) ≤ B ∧ qform (L * ↑n) (fun k => 1 + ksq (↑n) (L * ↑n) k) ((scale z) (trial (↑n) (L * ↑n) S)) ≤ B
  obtain ⟨a, ha⟩ := (isMPS_trial (S.tilt z) L).conv.tendsto_nrm.isBoundedUnder_le.eventually_le
  --> a : ℝ;  ha : ∀ᶠ (x : ℕ+) in atTop, nrm (trial (↑x) (L * ↑x) (S.tilt z)) ≤ a
  obtain ⟨b, hb⟩ := (tendsto_qform_trial (S.tilt z) L).isBoundedUnder_le.eventually_le
  --> b : ℝ
  --> hb : ∀ᶠ (x : ℕ+) in atTop, qform (L * ↑x) (fun k => 1 + ksq (↑x) (L * ↑x) k) (trial (↑x) (L * ↑x) (S.tilt z)) ≤ b
  simp only [scale_trial]
  --> ⊢ ∃ B, ∀ᶠ (n : ℕ+) in atTop, nrm (trial (↑n) (L * ↑n) (S.tilt z)) ≤ B ∧ qform (L * ↑n) (fun k => 1 + ksq (↑n) (L * ↑n) k) (trial (↑n) (L * ↑n) (S.tilt z)) ≤ B
  exact ⟨max a b, (ha.and hb).mono fun n h => ⟨le_max_of_le_left h.1, le_max_of_le_right h.2⟩⟩

end
end Phi.Mp
end

section -- Phi.Mp.Main
/-! # The residual of the trial state (owner: helper7).  The conclusions are in `Phi.Te.Final`. -/

namespace Phi.Mp
noncomputable section
open MvPolynomial Finset Filter Topology Phi.Fk Phi.Circ

variable {ι κ : Type} [Fintype ι] [DecidableEq ι] [Fintype κ] [DecidableEq κ] {L : ℕ} [NeZero L]

/-- `r` is asymptotically the tangent vector of `P` in the direction `D`. -/
def IsTan (L : ℕ) (r : VecSeq L) (P D : Sys ι ι) : Prop :=
  ∃ χQ χR, Conv L χQ P D.Q ∧ Conv L χR P D.R ∧ ∀ n : ℕ+, r n = fluxQ n (χQ n) + fluxR n (χR n)

theorem IsTan.same {r : VecSeq L} {P D : Sys ι ι} {P' D' : Sys κ κ} (h : IsTan L r P D) (e : SameTangent P D P' D') :
    IsTan L r P' D' := by
  obtain ⟨χQ, χR, hQ, hR, h⟩ := h
  --> χQ χR : VecSeq L;  hQ : Conv L χQ P D.Q;  hR : Conv L χR P D.R
  --> h : ∀ (n : ℕ+), r n = (fluxQ ↑n) (χQ n) + (fluxR ↑n) (χR n)
  refine ⟨_, _, (conv_hole L P' _).add_null (hQ.null_sub (conv_hole ..)),
    (conv_hole L P' _).add_null (hR.null_sub (conv_hole ..)), fun n => ?_⟩
  --> n : ℕ+
  --> ⊢ r n = (fluxQ ↑n) ((hole (↑n) (L * ↑n) P' 0) D'.Q + (χQ n - (hole (↑n) (L * ↑n) P 0) D.Q)) + (fluxR ↑n) ((hole (↑n) (L * ↑n) P' 0) D'.R + (χR n - (hole (↑n) (L * ↑n) P 0) D.R))
  have := e n (L * n)
  --> this : tangent (↑n) (L * ↑n) P D = tangent (↑n) (L * ↑n) P' D'
  simp only [tangent_eq_flux, h, map_add, map_sub] at this ⊢
  --> this : (fluxQ ↑n) ((hole (↑n) (L * ↑n) P 0) D.Q) + (fluxR ↑n) ((hole (↑n) (L * ↑n) P 0) D.R) = (fluxQ ↑n) ((hole (↑n) (L * ↑n) P' 0) D'.Q) + (fluxR ↑n) ((hole (↑n) (L * ↑n) P' 0) D'.R)
  --> ⊢ (fluxQ ↑n) (χQ n) + (fluxR ↑n) (χR n) = (fluxQ ↑n) ((hole (↑n) (L * ↑n) P' 0) D'.Q) + ((fluxQ ↑n) (χQ n) - (fluxQ ↑n) ((hole (↑n) (L * ↑n) P 0) D.Q)) + ((fluxR ↑n) ((hole (↑n) (L * ↑n) P' 0) D'.R) + ((fluxR ↑n) (χR n) - (fluxR ↑n) ((hole (↑n) (L * ↑n) P 0) D.R)))
  linear_combination this

theorem IsTan.tendsto_ip {r : VecSeq L} {P D : Sys κ κ} (h : IsTan L r P D) (S : Sys ι ι) :
    Tendsto (fun n : ℕ+ => ip (trial n (L * n) S) (r n)) atTop (𝓝 (L * ringTan L P D S)) := by
  obtain ⟨χQ, χR, hQ, hR, h⟩ := h
  --> χQ χR : VecSeq L;  hQ : Conv L χQ P D.Q;  hR : Conv L χR P D.R
  --> h : ∀ (n : ℕ+), r n = (fluxQ ↑n) (χQ n) + (fluxR ↑n) (χR n)
  refine (((hQ.tendsto_ip (isMPS_trial S L).conv).add (hR.tendsto_ip (isMPS_trialA S L).conv)).const_mul _).congr
    fun n => ?_
  --> n : ℕ+
  --> ⊢ ↑L * (ip (χQ n) (trial (↑n) (L * ↑n) S) + ip (χR n) (trialA (↑n) (L * ↑n) S)) = ip (trial (↑n) (L * ↑n) S) (r n)
  have a (p) : ip (trial n (L * n) S) (avg p) = (L * n : ℕ) * ip p (trial n (L * n) S) := by
    have this (i) : ip (trial n (L * n) S) (shift i p) = ip p (trial n (L * n) S) := by
      rw [← ip_shift i p, shift_trial, ip_comm]
    simp [avg_apply, ip_sum_right, this]
  simp only [h, fluxQ_apply, fluxR_apply, ip_add_right, ip_smul_right, a, ip_X_mul_left, trialA, ← cast_mul_hh L n]
  --> ⊢ ↑(L * ↑n) * hh ↑n ^ 2 * (ip (χQ n) (trial (↑n) (L * ↑n) S) + (hh ↑n)⁻¹ * ip (χR n) ((pderiv 0) (trial (↑n) (L * ↑n) S))) = hh ↑n ^ 2 * (↑(L * ↑n) * ip (χQ n) (trial (↑n) (L * ↑n) S)) + hh ↑n * (↑(L * ↑n) * ip (χR n) ((pderiv 0) (trial (↑n) (L * ↑n) S)))
  have := hh_pos n
  --> this : 0 < hh ↑n
  field

end
end Phi.Mp
end

section -- Phi.Ke.Iter
/-! # Iterated causal sums on the lattice (owner: helper6)

A process is a function of the memory `K`, and depends on the sites `-1, …, -K` only. -/

namespace Phi.Ke
noncomputable section
open MvPolynomial Finset Filter Topology Phi.Fk Phi.Mp Phi.Circ

variable {n N K K' : ℕ} {p q p' q' : Fock (ZMod N)} {F F' : ℕ → Fock (ZMod N)} {f : ℕ → ℝ} {x y z : ℝ} {ι : Type}

/-- The sum of two decay rates on the lattice. -/
def radd (n : ℕ) (x y : ℝ) : ℝ := x + y - hh n ^ 2 * (x * y)

theorem rho_radd (n : ℕ) (x y : ℝ) : rho n (radd n x y) = rho n x * rho n y := by
  unfold rho radd; /-> ⊢ 1 - hh n ^ 2 * (x + y - hh n ^ 2 * (x * y)) = (1 - hh n ^ 2 * x) * (1 - hh n ^ 2 * y) -/ ring

def Past (K : ℕ) (p : Fock (ZMod N)) : Prop := ∀ j : ℕ, j + K < N → pderiv (j : ZMod N) p = 0

def step (p q : Fock (ZMod N)) : Fock (ZMod N) := shift (-1) (p + X 0 * q)

theorem past_zero : Past K (0 : Fock (ZMod N)) := fun _ _ => map_zero _

theorem past_one : Past K (1 : Fock (ZMod N)) := fun _ _ => pderiv_one

theorem Past.smul (h : Past K p) (a : ℝ) : Past K (a • p) := fun j hj => by
  --> ⊢ (pderiv ↑j) (a • p) = 0
  rw [Derivation.map_smul, h j hj, smul_zero]

theorem Past.step (hp : Past K p) (hq : Past K q) : Past (K + 1) (step p q) := fun j hj => by
  --> ⊢ (pderiv ↑j) (Ke.step p q) = 0
  have h : (0 : ZMod N) ≠ (j + 1 : ℕ) := fun h =>
    Nat.not_dvd_of_pos_of_lt j.succ_pos (by omega) ((ZMod.natCast_eq_zero_iff _ _).1 h.symm)
  rw [show (j : ZMod N) = -1 + (j + 1 : ℕ) by push_cast; ring, Ke.step, ← shift_pderiv]
  --> ⊢ (shift (-1)) ((pderiv ↑(j + 1)) (p + X 0 * q)) = 0
  simp only [map_add, pderiv_mul, hp (j + 1) (by omega), hq (j + 1) (by omega), pderiv_X_of_ne h, zero_mul, mul_zero,
    add_zero, map_zero]

theorem Past.origin (h : Past K p) (hK : K < N) : pderiv 0 p = 0 := by
  simpa only [Nat.cast_zero] using h 0 (by omega)

theorem ip_step (hp : pderiv 0 p = 0) (hp' : pderiv 0 p' = 0) (hq : pderiv 0 q = 0) :
    ip (step p q) (step p' q') = ip p p' + ip q q' := by
  rw [step, step, ip_shift, ip_add_right, ip_X_mul_right, ip_add_left, ip_X_mul_left, map_add, pderiv_mul, hp, hp', hq,
    pderiv_X_self]
  --> ⊢ ip p p' + ip q 0 + ip (0 + (1 * q + X 0 * 0)) q' = ip p p' + ip q q'
  simp only [ip_zero_right, add_zero, one_mul, mul_zero, zero_add]

/-- The exponential filter. -/
def filt (ρ : ℝ) : (ℕ → Fock (ZMod N)) →ₗ[ℝ] ℕ → Fock (ZMod N) :=
  .pi fun K => ∑ u ∈ range K, ρ ^ u • (shift (-1 - u : ZMod N)).toLinearMap ∘ₗ .proj (K - 1 - u)

theorem filt_apply (ρ : ℝ) : filt ρ F K = ∑ u ∈ range K, ρ ^ u • shift (-1 - u : ZMod N) (F (K - 1 - u)) :=
  LinearMap.sum_apply ..

theorem filt_zero (ρ : ℝ) : filt ρ F 0 = 0 := rfl

theorem filt_succ (ρ : ℝ) : filt ρ F (K + 1) = shift (-1) (ρ • filt ρ F K + F K) := by
  simp only [filt_apply, sum_range_succ', map_add, smul_sum, map_sum, map_smul, shift_shift, pow_zero, one_smul,
    Nat.cast_zero, sub_zero, pow_succ', mul_smul]
  --> ⊢ ∑ x ∈ range K, ρ • ρ ^ x • (shift (-1 - ↑(x + 1))) (F (K + 1 - 1 - (x + 1))) + (shift (-1)) (F (K + 1 - 1 - 0)) = ∑ x ∈ range K, ρ • ρ ^ x • (shift (-1 + (-1 - ↑x))) (F (K - 1 - x)) + (shift (-1)) (F K)
  refine congrArg (· + _) (sum_congr rfl fun u _ => ?_)
  --> u : ℕ;  x✝ : u ∈ range K
  --> ⊢ ρ • ρ ^ u • (shift (-1 - ↑(u + 1))) (F (K + 1 - 1 - (u + 1))) = ρ • ρ ^ u • (shift (-1 + (-1 - ↑u))) (F (K - 1 - u))
  rw [show K + 1 - 1 - (u + 1) = K - 1 - u by omega, show -1 - (u + 1 : ℕ) = -1 + (-1 - u : ZMod N) by push_cast; /-> ⊢ -1 - (↑u + 1) = -1 + (-1 - ↑u) -/ ring]

theorem filt_filt (ρ ρ' : ℝ) : (ρ - ρ') • filt ρ (filt ρ' F) K = filt ρ F K - filt ρ' F K := by
  induction K with
  --> ⊢ (ρ - ρ') • (filt ρ) ((filt ρ') F) 0 = (filt ρ) F 0 - (filt ρ') F 0
  | zero => simp only [filt_zero, smul_zero, sub_self]
  | succ K ih =>
    --> ih : (ρ - ρ') • (filt ρ) ((filt ρ') F) K = (filt ρ) F K - (filt ρ') F K
    --> ⊢ (ρ - ρ') • (filt ρ) ((filt ρ') F) (K + 1) = (filt ρ) F (K + 1) - (filt ρ') F (K + 1)
    simp only [filt_succ, ← map_smul (shift _), ← map_sub]
    --> ⊢ (shift (-1)) ((ρ - ρ') • (ρ • (filt ρ) ((filt ρ') F) K + (filt ρ') F K)) = (shift (-1)) (ρ • (filt ρ) F K + F K - (ρ' • (filt ρ') F K + F K))
    congr 1
    --> ⊢ (ρ - ρ') • … = ρ • (filt ρ) F K + F K - (ρ' • (filt ρ') F K + F K)
    linear_combination (norm := module) ρ • ih

/-- Adds a last leg, after which the state decays at rate `x`. -/
def nest (n : ℕ) (x : ℝ) : (ℕ → Fock (ZMod N)) →ₗ[ℝ] ℕ → Fock (ZMod N) :=
  filt (rho n x) ∘ₗ .pi fun K => LinearMap.mulLeft ℝ (X 0) ∘ₗ (hh n • .proj K)

theorem nest_eq : nest n x F = filt (rho n x) fun K => X 0 * hh n • F K := rfl

theorem nest_zero : nest n x F 0 = 0 := rfl

theorem nest_succ : nest n x F (K + 1) = step (rho n x • nest n x F K) (hh n • F K) := filt_succ _

theorem past_nest (h : ∀ K, Past K (F K)) : ∀ K, Past K (nest n x F K)
  | 0 => past_zero
  | K + 1 => by rw [nest_succ]; /-> ⊢ Past (K + 1) (step (rho n x • (nest n x) F K) (hh n • F K)) -/ exact ((past_nest h K).smul _).step ((h K).smul _)

/-- The scalar version of `nest`. -/
def acc (n : ℕ) (x : ℝ) (f : ℕ → ℝ) : ℕ → ℝ
  | 0 => 0
  | K + 1 => rho n x * acc n x f K + hh n ^ 2 * f K

structure Gram (F F' : ℕ → Fock (ZMod N)) (f : ℕ → ℝ) : Prop where
  left : ∀ K, Past K (F K)
  right : ∀ K, Past K (F' K)
  eq : ∀ {K K'}, K ≤ K' → K' ≤ N → ip (F K) (F' K') = f K

theorem Gram.nest (h : Gram F F' f) : Gram (nest n x F) (nest n y F') (acc n (radd n x y) f) := by
  refine ⟨past_nest h.1, past_nest h.2, @fun K => ?_⟩
  --> K : ℕ
  --> ⊢ ∀ {K' : ℕ}, K ≤ K' → K' ≤ N → ip ((Ke.nest n x) F K) ((Ke.nest n y) F' K') = acc n (radd n x y) f K
  induction K with
  --> ⊢ ∀ {K' : ℕ}, 0 ≤ K' → K' ≤ N → ip ((Ke.nest n x) F 0) ((Ke.nest n y) F' K') = acc n (radd n x y) f 0
  | zero => exact fun _ _ => ip_zero_left _
  | succ K ih =>
    --> ih : ∀ {K' : ℕ}, K ≤ K' → K' ≤ N → ip ((Ke.nest n x) F K) ((Ke.nest n y) F' K') = acc n (radd n x y) f K
    --> ⊢ ∀ {K' : ℕ}, K + 1 ≤ K' → K' ≤ N → ip ((Ke.nest n x) F (K + 1)) ((Ke.nest n y) F' K') = acc n (radd n x y) f (K + 1)
    rintro (_ | K') h1 h2
    --> h1 : K + 1 ≤ 0;  h2 : 0 ≤ N
    --> ⊢ ip ((Ke.nest n x) F (K + 1)) ((Ke.nest n y) F' 0) = acc n (radd n x y) f (K + 1)
    · omega
    --> K' : ℕ;  h1 : K + 1 ≤ K' + 1;  h2 : K' + 1 ≤ N
    --> ⊢ ip ((Ke.nest n x) F (K + 1)) ((Ke.nest n y) F' (K' + 1)) = acc n (radd n x y) f (K + 1)
    rw [nest_succ, nest_succ, ip_step (((past_nest h.1 K).smul _).origin (by omega))
      (((past_nest h.2 K').smul _).origin h2) (((h.1 K).smul _).origin (by omega))]
    --> ⊢ ip (rho n x • (Ke.nest n x) F K) (rho n y • (Ke.nest n y) F' K') + ip (hh n • F K) (hh n • F' K') = acc n (radd n x y) f (K + 1)
    simp only [ip_smul_left, ip_smul_right, acc, rho_radd]
    --> ⊢ rho n y * (rho n x * ip ((Ke.nest n x) F K) ((Ke.nest n y) F' K')) + hh n * (hh n * ip (F K) (F' K')) = rho n x * rho n y * acc n (radd n x y) f K + hh n ^ 2 * f K
    rw [ih (by omega) (by omega), h.eq (by omega) (by omega)]
    --> ⊢ rho n y * (rho n x * acc n (radd n x y) f K) + hh n * (hh n * f K) = …
    ring

/-- Three ordered legs.  The rates `z`, `y`, `x` follow the first, second and third. -/
def it3 (n N : ℕ) (x y z : ℝ) : ℕ → Fock (ZMod N) := nest n x (nest n y (nest n z 1))

theorem gram_it3 {x' y' z' : ℝ} : Gram (it3 n N x y z) (it3 n N x' y' z')
    (acc n (radd n x x') (acc n (radd n y y') (acc n (radd n z z') 1))) :=
  .nest (.nest (.nest ⟨fun _ => past_one, fun _ => past_one, fun _ _ => (ip_one_left 1).trans coeff_zero_one⟩))

def Ok (n : ℕ) (x : ℝ) : Prop := 0.6 < x ∧ 0 ≤ rho n x

def Tail (n : ℕ) (f : ℕ → ℝ) (a c : ℝ) : Prop :=
  0 ≤ a ∧ a ≤ c ∧ ∀ K, 0 ≤ a - f K ∧ a - f K ≤ c * (rho n 0.6 ^ 2) ^ K

theorem tail_one : Tail n 1 1 1 := ⟨zero_le_one, le_rfl, fun K => by
  --> ⊢ 0 ≤ 1 - 1 K ∧ 1 - 1 K ≤ 1 * (rho n 0.6 ^ 2) ^ K
  rw [Pi.one_apply, sub_self]; /-> ⊢ 0 ≤ 0 ∧ 0 ≤ 1 * (rho n 0.6 ^ 2) ^ K -/ exact ⟨le_rfl, by positivity⟩⟩

def gap (n : ℕ) (x y : ℝ) : ℝ := radd n x y - radd n 0.6 0.6

variable [NeZero n]

theorem rho_lt (h : x < y) : rho n y < rho n x :=
  sub_lt_sub_left (mul_lt_mul_of_pos_left h (pow_pos (hh_pos n) 2)) 1

theorem Ok.pos (h : Ok n x) : 0 < rho n 0.6 := h.2.trans_lt (rho_lt h.1)

theorem Ok.sq_lt (h : Ok n x) : rho n 0.6 ^ 2 < 1 :=
  pow_lt_one₀ h.pos.le ((rho_lt (by norm_num)).trans_le (rho_le_one n le_rfl)) two_ne_zero

theorem Tail.acc {a c : ℝ} (h : Tail n f a c) (hx : Ok n x) (hy : Ok n y) :
    Tail n (acc n (radd n x y) f) (a / radd n x y) (c / gap n x y) := by
  obtain ⟨ha, hc, h⟩ := h
  --> ha : 0 ≤ a;  hc : a ≤ c;  h : ∀ (K : ℕ), 0 ≤ a - f K ∧ a - f K ≤ c * (rho n 0.6 ^ 2) ^ K
  have e : hh n ^ 2 * gap n x y = rho n 0.6 ^ 2 - rho n (radd n x y) := by unfold gap rho radd; /-> ⊢ hh n ^ 2 * (x + y - hh n ^ 2 * (x * y) - (0.6 + 0.6 - hh n ^ 2 * (0.6 * 0.6))) = (1 - hh n ^ 2 * 0.6) ^ 2 - (1 - hh n ^ 2 * (x + y - hh n ^ 2 * (x * y))) -/ ring
  have h0 : 0 ≤ rho n (radd n x y) := rho_radd .. ▸ mul_nonneg hx.2 hy.2
  have h1 : 0 < gap n x y := pos_of_mul_pos_right (by
    --> ⊢ 0 < hh n ^ 2 * gap n x y
    rw [e, rho_radd, sq, sub_pos]; exact mul_lt_mul'' (rho_lt hx.1) (rho_lt hy.1) hx.2 hy.2) (sq_nonneg (hh n))
  have h2 : gap n x y ≤ radd n x y := by have := hx.pos; unfold gap rho radd at *; linarith
  have h3 := h1.trans_le h2
  --> h3 : 0 < radd n x y
  have h4 := div_nonneg ha h3.le
  --> h4 : 0 ≤ a / radd n x y
  have h5 := div_le_div₀ (ha.trans hc) hc h1 h2
  --> h5 : a / radd n x y ≤ c / gap n x y
  refine ⟨h4, h5, fun K => ?_⟩
  --> K : ℕ
  --> ⊢ 0 ≤ a / radd n x y - Ke.acc n (radd n x y) f K ∧ a / radd n x y - Ke.acc n (radd n x y) f K ≤ c / gap n x y * (rho n 0.6 ^ 2) ^ K
  induction K with
  --> ⊢ 0 ≤ a / radd n x y - Ke.acc n (radd n x y) f 0 ∧ a / radd n x y - Ke.acc n (radd n x y) f 0 ≤ c / gap n x y * (rho n 0.6 ^ 2) ^ 0
  | zero => simpa only [Ke.acc, sub_zero, pow_zero, mul_one] using ⟨h4, h5⟩
  | succ K ih =>
    --> ih : 0 ≤ a / radd n x y - Ke.acc n (radd n x y) f K ∧ a / radd n x y - Ke.acc n (radd n x y) f K ≤ c / gap n x y * (rho n 0.6 ^ 2) ^ K
    --> ⊢ 0 ≤ a / radd n x y - Ke.acc n (radd n x y) f (K + 1) ∧ a / radd n x y - Ke.acc n (radd n x y) f (K + 1) ≤ c / gap n x y * (rho n 0.6 ^ 2) ^ (K + 1)
    rw [show a / radd n x y - Ke.acc n (radd n x y) f (K + 1)
      = rho n (radd n x y) * (a / radd n x y - Ke.acc n (radd n x y) f K) + hh n ^ 2 * (a - f K) by
        rw [Ke.acc, rho]; /-> ⊢ a / radd n x y - ((1 - hh n ^ 2 * radd n x y) * Ke.acc n (radd n x y) f K + hh n ^ 2 * f K) = (1 - hh n ^ 2 * radd n x y) * … + hh n ^ 2 * (a - f K) -/ field]
    --> ⊢ 0 ≤ rho n (radd n x y) * (a / radd n x y - Ke.acc n (radd n x y) f K) + hh n ^ 2 * (a - f K) ∧ rho n (radd n x y) * (a / radd n x y - Ke.acc n (radd n x y) f K) + hh n ^ 2 * (a - f K) ≤ …
    refine ⟨add_nonneg (mul_nonneg h0 ih.1) (mul_nonneg (sq_nonneg _) (h K).1), ?_⟩
    --> ⊢ rho n (radd n x y) * (a / radd n x y - Ke.acc n (radd n x y) f K) + hh n ^ 2 * (a - f K) ≤ c / gap n x y * (rho n 0.6 ^ 2) ^ (K + 1)
    grw [ih.2, (h K).2]
    --> ⊢ rho n (radd n x y) * (c / gap n x y * (rho n 0.6 ^ 2) ^ K) + hh n ^ 2 * (c * (rho n 0.6 ^ 2) ^ K) ≤ …
    rw [pow_succ _ K, eq_div_of_mul_eq h1.ne' e]
    --> ⊢ … + (rho n 0.6 ^ 2 - rho n (radd n x y)) / gap n x y * (c * (rho n 0.6 ^ 2) ^ K) ≤ c / gap n x y * ((rho n 0.6 ^ 2) ^ K * rho n 0.6 ^ 2)
    apply le_of_eq; /-> ⊢ rho n (radd n x y) * (c / gap n x y * (rho n 0.6 ^ 2) ^ K) + (rho n 0.6 ^ 2 - rho n (radd n x y)) / gap n x y * (c * (rho n 0.6 ^ 2) ^ K) = c / gap n x y * ((rho n 0.6 ^ 2) ^ K * rho n 0.6 ^ 2) -/ field

theorem ip_sub_self (h : ip q p = ip q q) : ip (p - q) (p - q) = ip p p - ip q q := by
  simp only [ip_sub_left, ip_sub_right, ip_comm p q, h, sub_self, sub_zero]

/-- The distant past is forgotten. -/
theorem nrm_it3_sub (hx : Ok n x) (hy : Ok n y) (hz : Ok n z) (h : K ≤ K') (h' : K' ≤ N) :
    nrm (it3 n N x y z K' - it3 n N x y z K) ≤ √(1 / gap n z z / gap n y y / gap n x x) * rho n 0.6 ^ K := by
  have t := (((tail_one.acc hz hz).acc hy hy).acc hx hx).2.2
  --> t : ∀ (K : ℕ), 0 ≤ 1 / radd n z z / radd n y y / radd n x x - acc n (radd n x x) (acc n (radd n y y) (acc n (radd n z z) 1)) K ∧ 1 / radd n z z / radd n y y / radd n x x - acc n (radd n x x) (acc n (radd n y y) (acc n (radd n z z) 1)) K ≤ 1 / gap n z z / gap n y y / gap n x x * (rho n 0.6 ^ 2) ^ K
  rw [← Real.sqrt_sq (pow_pos hx.pos K).le, ← Real.sqrt_mul' _ (sq_nonneg _), pow_right_comm, nrm,
    ip_sub_self (by rw [gram_it3.eq h h', gram_it3.eq le_rfl (h.trans h')]), gram_it3.eq le_rfl h',
    gram_it3.eq le_rfl (h.trans h')]
  --> ⊢ √(acc n (radd n x x) (acc n (radd n y y) (acc n (radd n z z) 1)) K' - acc n (radd n x x) (acc n (radd n y y) (acc n (radd n z z) 1)) K) ≤ √(1 / gap n z z / gap n y y / gap n x x * (rho n 0.6 ^ 2) ^ K)
  exact Real.sqrt_le_sqrt (by linarith [(t K).2, (t K').1])

/-- The Gram matrix is at most the stationary one. -/
theorem ip_sum_it3 (s : Finset ι) (a : ι → ℝ) {x y z : ι → ℝ} (H : ∀ i ∈ s, Ok n (x i) ∧ Ok n (y i) ∧ Ok n (z i))
    (h : K ≤ N) : ip (∑ i ∈ s, a i • it3 n N (x i) (y i) (z i) K) (∑ i ∈ s, a i • it3 n N (x i) (y i) (z i) K)
      ≤ ∑ i ∈ s, ∑ j ∈ s, a i * a j * (1 / radd n (z i) (z j) / radd n (y i) (y j) / radd n (x i) (x j)) := by
  let v (N K) := ∑ i ∈ s, a i • it3 n N (x i) (y i) (z i) K
  let g (K) := ∑ i ∈ s, ∑ j ∈ s, a i * a j *
    acc n (radd n (x i) (x j)) (acc n (radd n (y i) (y j)) (acc n (radd n (z i) (z j)) 1)) K
  have e {N K K'} (h : K ≤ K') (h' : K' ≤ N) : ip (v N K) (v N K') = g K := by
    rw [ip_sum_left]
    --> ⊢ ∑ i ∈ s, ip (a i • it3 n N (x i) (y i) (z i) K) (v N K') = g K
    simp only [v, g, ip_sum_right, ip_smul_left, ip_smul_right, gram_it3.eq h h', mul_assoc]
    --> ⊢ ∑ x_1 ∈ s, ∑ x_2 ∈ s, a x_2 * (a x_1 * acc n (radd n (x x_1) (x x_2)) (acc n (radd n (y x_1) (y x_2)) (acc n (radd n (z x_1) (z x_2)) 1)) K) = ∑ x_1 ∈ s, ∑ x_2 ∈ s, a x_1 * (a x_2 * acc n (radd n (x x_1) (x x_2)) (acc n (radd n (y x_1) (y x_2)) (acc n (radd n (z x_1) (z x_2)) 1)) K)
    exact sum_congr rfl fun _ _ => sum_congr rfl fun _ _ => mul_left_comm ..
  have m : Monotone g := fun K K' h => by
    --> h✝ : K✝ ≤ N;  K' : ℕ;  h : K ≤ K'  ⊢ g K ≤ g K'
    rw [← sub_nonneg, ← e le_rfl h, ← e le_rfl le_rfl, ← ip_sub_self (by rw [e h le_rfl, e le_rfl h])]
    --> ⊢ 0 ≤ ip (v K' K' - v K' K) (v K' K' - v K' K)
    exact ip_self_nonneg _
  refine (e le_rfl h).trans_le (m.ge_of_tendsto (tendsto_finsetSum _ fun i hi => tendsto_finsetSum _ fun j hj =>
    .const_mul _ ?_) K)
  --> i : ι;  hi : i ∈ s;  j : ι;  hj : j ∈ s
  --> ⊢ Tendsto (acc n (radd n (x i) (x j)) (acc n (radd n (y i) (y j)) (acc n (radd n (z i) (z j)) 1))) atTop (𝓝 …)
  obtain ⟨a1, a2, a3⟩ := H i hi
  --> a1 : Ok n (x i);  a2 : Ok n (y i);  a3 : Ok n (z i)
  obtain ⟨b1, b2, b3⟩ := H j hj
  --> b1 : Ok n (x j);  b2 : Ok n (y j);  b3 : Ok n (z j)
  have t := (((tail_one.acc a3 b3).acc a2 b2).acc a1 b1).2.2
  --> t : ∀ (K : ℕ), 0 ≤ 1 / radd n (z i) (z j) / radd n (y i) (y j) / radd n (x i) (x j) - acc n (radd n (x i) (x j)) (acc n (radd n (y i) (y j)) (acc n (radd n (z i) (z j)) 1)) K ∧ 1 / radd n (z i) (z j) / radd n (y i) (y j) / radd n (x i) (x j) - acc n (radd n (x i) (x j)) (acc n (radd n (y i) (y j)) (acc n (radd n (z i) (z j)) 1)) K ≤ 1 / gap n (z i) (z j) / gap n (y i) (y j) / gap n (x i) (x j) * (rho n 0.6 ^ 2) ^ K
  refine tendsto_iff_dist_tendsto_zero.2 (squeeze_zero (fun _ => dist_nonneg) (fun K => le_of_eq_of_le ?_ (t K).2) ?_)
  --> h : K✝ ≤ N
  --> ⊢ dist (acc n (radd n (x i) (x j)) … K) … = 1 / radd n (z i) (z j) / radd n (y i) (y j) / radd n (x i) (x j) - acc n (radd n (x i) (x j)) (acc n (radd n (y i) (y j)) (acc n (radd n (z i) (z j)) 1)) K
  · rw [dist_comm]; /-> ⊢ dist … (acc n (radd n (x i) (x j)) … K) = 1 / radd n (z i) (z j) / radd n (y i) (y j) / radd n (x i) (x j) - acc n (radd n (x i) (x j)) (acc n (radd n (y i) (y j)) (acc n (radd n (z i) (z j)) 1)) K -/ exact abs_of_nonneg (t K).1
  --> ⊢ Tendsto (fun K => 1 / gap n (z i) (z j) / gap n (y i) (y j) / gap n (x i) (x j) * (rho n 0.6 ^ 2) ^ K) atTop (𝓝 0)
  · simpa only [mul_zero] using (tendsto_pow_atTop_nhds_zero_of_lt_one (sq_nonneg _) a1.sq_lt).const_mul _

end
end Phi.Ke
end

section -- Phi.Ke.Bose
/-! # A local `N_τ` estimate: a cubic polynomial only sees the particles near it (owner: helper6) -/

namespace Phi.Ke
noncomputable section
open MvPolynomial Finset Phi.Fk Phi.Mp Phi.Te

variable {σ : Type} {φ φ' : (σ →₀ ℕ) → ℝ} {V V' w : σ → ℝ} {a b c : ℕ → ℝ} {m : σ →₀ ℕ} {x : σ}

def dform (φ : (σ →₀ ℕ) → ℝ) (p : Fock σ) : ℝ := ip p (diagOp φ p)

theorem dform_eq {p : Fock σ} {s} (h : p.support ⊆ s) : dform φ p = ∑ m ∈ s, φ m * (mfact m * coeff m p ^ 2) :=
  (ip_eq_sum h _).trans (sum_congr rfl fun m _ => by rw [coeff_diagOp]; /-> ⊢ mfact m * coeff m p * (φ m * coeff m p) = φ m * (mfact m * coeff m p ^ 2) -/ ring)

theorem dform_mono (h : ∀ m, φ m ≤ φ' m) (p : Fock σ) : dform φ p ≤ dform φ' p := ip_diagOp_mono fun m _ => h m

theorem dform_nonneg (h : ∀ m, 0 ≤ φ m) (p : Fock σ) : 0 ≤ dform φ p :=
  (nform_nonneg (a := 0) (fun _ => le_rfl) p).trans (dform_mono h p)

theorem dform_add (p : Fock σ) : dform (fun m => φ m + φ' m) p = dform φ p + dform φ' p := by
  simp only [dform_eq subset_rfl, add_mul, sum_add_distrib]

theorem ip_sq_le_dform (h : ∀ m, 0 < φ m) (f g : Fock σ) : ip f g ^ 2 ≤ dform φ f * dform φ⁻¹ g := by
  classical
  rw [ip_eq_sum (subset_union_left (s₂ := g.support)), dform_eq (subset_union_left (s₂ := g.support)),
    dform_eq (subset_union_right (s₁ := f.support))]
  --> ⊢ (∑ m ∈ support f ∪ support g, mfact m * coeff m f * coeff m g) ^ 2 ≤ (∑ m ∈ support f ∪ support g, φ m * (mfact m * coeff m f ^ 2)) * ∑ m ∈ support f ∪ support g, φ⁻¹ m * (mfact m * coeff m g ^ 2)
  refine sum_sq_le_sum_mul_sum_of_sq_le_mul _ ?_ ?_ ?_ <;> intro m _ <;> have := h m <;> have := mfact_pos m
  --> m : σ →₀ ℕ;  a✝ : m ∈ support f ∪ support g;  this✝ : 0 < φ m;  this : 0 < mfact m
  --> ⊢ 0 ≤ φ m * (mfact m * coeff m f ^ 2)
  · positivity
  --> m : σ →₀ ℕ;  a✝ : m ∈ support f ∪ support g;  this✝ : 0 < φ m;  this : 0 < mfact m
  --> ⊢ 0 ≤ φ⁻¹ m * (mfact m * coeff m g ^ 2)
  all_goals rw [Pi.inv_apply]
  --> ⊢ 0 ≤ (φ m)⁻¹ * (mfact m * coeff m g ^ 2)
  exacts [by positivity, le_of_eq (by field)]

theorem dform_pderiv (p : Fock σ) : dform φ (pderiv x p) = dform (fun m => m x * φ (m - .single x 1)) p := by
  rw [dform, ← ip_X_mul_right]
  --> ⊢ ip p (X x * (diagOp φ) ((pderiv x) p)) = dform (fun m => ↑(m x) * φ (m - fun₀ | x => 1)) p
  refine congrArg _ (p.induction_on' (fun m a => ?_) fun p q h h' => by simp only [map_add, mul_add, h, h'])
  --> m : σ →₀ ℕ;  a : ℝ
  --> ⊢ X x * (diagOp φ) ((pderiv x) ((monomial m) a)) = (diagOp fun m => ↑(m x) * φ (m - fun₀ | x => 1)) ((monomial m) a)
  have := X_mul_pderiv_monomial (i := x) (m := m) (r := φ (m - .single x 1) * a)
  --> this : X x * (pderiv x) ((monomial m) (φ (m - fun₀ | x => 1) * a)) = m x • (monomial m) (φ (m - fun₀ | x => 1) * a)
  simpa only [pderiv_monomial, diagOp_monomial, mul_assoc, smul_monomial, nsmul_eq_mul] using this

def gam (V : σ → ℝ) : Fock σ →ₐ[ℝ] Fock σ := aeval fun i => V i • X i

theorem gam_X : gam V (X x) = V x • X x := aeval_X ..

theorem gam_eq (p : Fock σ) : gam V p = diagOp (·.prod (V · ^ ·)) p :=
  p.induction_on' (fun m a => by
    --> ⊢ (gam V) ((monomial m) a) = (diagOp fun x => x.prod fun x1 x2 => V x1 ^ x2) ((monomial m) a)
    rw [diagOp_monomial, gam, aeval_monomial, monomial_eq]
    --> ⊢ ((algebraMap ℝ (Fock σ)) a * m.prod fun i k => (V i • X i) ^ k) = C ((m.prod fun x1 x2 => V x1 ^ x2) * a) * m.prod fun n e => X n ^ e
    simp only [smul_eq_C_mul, mul_pow, Finsupp.prod_mul, map_mul, map_finsuppProd, map_pow, algebraMap_eq]
    --> ⊢ C a * ((m.prod fun a => HPow.hPow (C (V a))) * m.prod fun a => HPow.hPow (X a)) = (m.prod fun a b => C (V a) ^ b) * C a * m.prod fun n e => X n ^ e
    ring) fun p q h h' => by simp only [map_add, h, h']

theorem nrm_gam_mono (h0 : ∀ i, 0 ≤ V i) (h : ∀ i, V i ≤ V' i) (p : Fock σ) : nrm (gam V p) ≤ nrm (gam V' p) :=
  Real.sqrt_le_sqrt <| ip_self_mono fun m => by
    --> ⊢ |coeff m ((gam V) p)| ≤ |coeff m ((gam V') p)|
    simp only [gam_eq, coeff_diagOp, abs_mul]
    --> ⊢ |m.prod fun x1 x2 => V x1 ^ x2| * |coeff m p| ≤ |m.prod fun x1 x2 => V' x1 ^ x2| * |coeff m p|
    exact mul_le_mul_of_nonneg_right (abs_le_abs_of_nonneg (prod_nonneg fun i _ => pow_nonneg (h0 i) _)
      (prod_le_prod (fun i _ => pow_nonneg (h0 i) _) fun i _ => pow_le_pow_left₀ (h0 i) (h i) _)) (abs_nonneg _)

theorem pderiv_gam (p : Fock σ) : pderiv x (gam V p) = V x • gam V (pderiv x p) := by
  classical
  induction p using Fk.induct with
  --> a : ℝ  ⊢ (pderiv x) ((gam V) (C a)) = V x • (gam V) ((pderiv x) (C a))
  | C a => simp only [algHom_C, algebraMap_eq, pderiv_C, map_zero, smul_zero]
  --> q : Fock σ;  h : (pderiv x) ((gam V) p) = V x • (gam V) ((pderiv x) p)
  --> h' : (pderiv x) ((gam V) q) = V x • (gam V) ((pderiv x) q)
  --> ⊢ (pderiv x) ((gam V) (p + q)) = V x • (gam V) ((pderiv x) (p + q))
  | add p q h h' => simp only [map_add, h, h', smul_add]
  | X_mul i p h =>
    --> i : σ;  h : (pderiv x) ((gam V) p) = V x • (gam V) ((pderiv x) p)
    --> ⊢ (pderiv x) ((gam V) (X i * p)) = V x • (gam V) ((pderiv x) (X i * p))
    simp only [map_mul, gam_X, smul_mul_assoc, Derivation.map_smul, pderiv_X_mul, map_add, h, mul_smul_comm, apply_ite (gam V),
      map_zero]
    --> ⊢ V i • (V x • (X i * (gam V) ((pderiv x) p)) + if i = x then (gam V) p else 0) = V x • (V i • (X i * (gam V) ((pderiv x) p)) + if i = x then (gam V) p else 0)
    split_ifs with e
    --> e : i = x  ⊢ V i • (… + (gam V) p) = V x • (… + (gam V) p)
    exacts [by subst e; module, by module]

variable [Fintype σ]

theorem sum_dform (φ : σ → (σ →₀ ℕ) → ℝ) (p : Fock σ) : ∑ x, w x * dform (φ x) p = dform (∑ x, w x * φ x ·) p := by
  simp only [dform_eq subset_rfl, mul_sum, sum_mul, mul_assoc]
  --> ⊢ ∑ x, ∑ i ∈ support p, w x * (φ x i * (mfact i * coeff i p ^ 2)) = ∑ x ∈ support p, ∑ x_1, w x_1 * (φ x_1 x * (mfact x * coeff x p ^ 2))
  exact sum_comm

/-- `K` bounds the part of degree `d` of `p`, with the weight `V⁻²` on each leg. -/
def Dom (V : σ → ℝ) (d : ℕ) (p : Fock σ) (K : ℝ) : Prop :=
  0 ≤ K ∧ ∀ c : Fock σ, c.IsHomogeneous d → ip p c ^ 2 ≤ K * (ip (gam V c) (gam V c) / d.factorial)

theorem Dom.zero (V : σ → ℝ) (p : Fock σ) : Dom V 0 p (coeff 0 p ^ 2) := ⟨sq_nonneg _, fun c h => by
  --> ⊢ ip p c ^ 2 ≤ coeff 0 p ^ 2 * (ip ((gam V) c) ((gam V) c) / ↑(Nat.factorial 0))
  rw [totalDegree_eq_zero_iff_eq_C.1 (Nat.le_zero.1 h.totalDegree_le), algHom_C, algebraMap_eq, ip_C_left, ip_C_right,
    coeff_zero_C, Nat.factorial_zero]
  --> ⊢ (coeff 0 c * coeff 0 p) ^ 2 ≤ coeff 0 p ^ 2 * (coeff 0 c * coeff 0 c / ↑1)
  apply le_of_eq; /-> ⊢ (coeff 0 c * coeff 0 p) ^ 2 = coeff 0 p ^ 2 * (coeff 0 c * coeff 0 c / ↑1) -/ ring⟩

theorem Dom.succ {d : ℕ} {p : Fock σ} {K : σ → ℝ} (hV : ∀ x, 0 < V x) (H : ∀ x, Dom V d (pderiv x p) (K x)) :
    Dom V (d + 1) p (∑ x, (V x ^ 2)⁻¹ * K x) := by
  have h0 (x) (_ : x ∈ univ) : 0 ≤ (V x ^ 2)⁻¹ * K x := mul_nonneg (by positivity) (H x).1
  have e {c : Fock σ} (h : c.IsHomogeneous (d + 1)) (p) : ∑ x, ip (pderiv x p) (pderiv x c) = (d + 1 : ℕ) * ip p c := by
    simp only [← ip_X_mul_right, ← ip_sum_right, h.sum_X_mul_pderiv, ← Nat.cast_smul_eq_nsmul ℝ, ip_smul_right]
  refine ⟨sum_nonneg h0, fun c h => ?_⟩
  --> c : Fock σ;  h : IsHomogeneous c (d + 1)
  --> ⊢ ip p c ^ 2 ≤ (∑ x, (V x ^ 2)⁻¹ * K x) * (ip ((gam V) c) ((gam V) c) / ↑(d + 1).factorial)
  have := sum_sq_le_sum_mul_sum_of_sq_le_mul _ h0 (fun x _ => div_nonneg (ip_self_nonneg (pderiv x (gam V c)))
    d.factorial.cast_nonneg) fun x _ => ((H x).2 _ (h.pderiv (i := x))).trans_eq (by
      --> x : σ;  x✝ : x ∈ univ
      --> ⊢ K x * (ip ((gam V) ((pderiv x) c)) ((gam V) ((pderiv x) c)) / ↑d.factorial) = (V x ^ 2)⁻¹ * K x * (ip ((pderiv x) ((gam V) c)) ((pderiv x) ((gam V) c)) / ↑d.factorial)
      have := hV x
      --> this : 0 < V x
      rw [pderiv_gam, ip_smul_left, ip_smul_right]; /-> ⊢ … = (V x ^ 2)⁻¹ * K x * (V x * (V x * ip ((gam V) ((pderiv x) c)) ((gam V) ((pderiv x) c))) / ↑d.factorial) -/ field)
  --> this : (∑ i, ip ((pderiv i) p) ((pderiv i) c)) ^ 2 ≤ (∑ i, (V i ^ 2)⁻¹ * K i) * ∑ i, ip ((pderiv i) ((gam V) c)) ((pderiv i) ((gam V) c)) / ↑d.factorial
  rw [← sum_div, e h, e (c := gam V c) fun m hm => h (right_ne_zero_of_mul (by rwa [gam_eq, coeff_diagOp] at hm)), mul_pow,
    ← le_div_iff₀' (by positivity)] at this
  --> this : ip p c ^ 2 ≤ (∑ i, (V i ^ 2)⁻¹ * K i) * (↑(d + 1) * ip ((gam V) c) ((gam V) c) / ↑d.factorial) / ↑(d + 1) ^ 2
  exact this.trans_eq (by rw [Nat.factorial_succ, Nat.cast_mul]; /-> ⊢ (∑ i, (V i ^ 2)⁻¹ * K i) * (↑(d + 1) * ip ((gam V) c) ((gam V) c) / ↑d.factorial) / ↑(d + 1) ^ 2 = (∑ x, (V x ^ 2)⁻¹ * K x) * (ip ((gam V) c) ((gam V) c) / (↑(d + 1) * ↑d.factorial)) -/ field)

/-- Weighted numbers of particles. -/
def pw (w : σ → ℝ) (l : ℕ) (m : σ →₀ ℕ) : ℝ := ∑ x, w x ^ l * m x

theorem pw_zero : pw w 0 m = m.degree := by simp only [pw, pow_zero, one_mul, Finsupp.degree_eq_sum, Nat.cast_sum]

theorem pw_sub (h : m x ≠ 0) : (m - .single x 1).degree = m.degree - 1 ∧ ∀ w l, pw w l (m - .single x 1) = pw w l m - w x ^ l := by
  classical
  have e := Finsupp.sub_add_single_one_cancel h
  --> e : ((m - fun₀ | x => 1) + fun₀ | x => 1) = m
  generalize m - .single x 1 = k at e
  --> k : σ →₀ ℕ;  e : (k + fun₀ | x => 1) = m
  --> ⊢ Finsupp.degree k = Finsupp.degree m - 1 ∧ ∀ (w : σ → ℝ) (l : ℕ), pw w l k = pw w l m - w x ^ l
  simp [← e, pw, mul_add, sum_add_distrib, Finsupp.single_apply]

def Step (w : σ → ℝ) (φ φ' : (σ →₀ ℕ) → ℝ) : Prop := ∀ p, ∑ x, w x * dform φ (pderiv x p) ≤ dform φ' p

/-- The sum over `i` annihilators. -/
def anns (w : σ → ℝ) : ℕ → (Fock σ → ℝ) → Fock σ → ℝ
  | 0, F, p => F p
  | i + 1, F, p => anns w i (fun q => ∑ x, w x * F (pderiv x q)) p

def cubic (w : σ → ℝ) (A : ℕ → ℝ) (a b c e : ℕ → ℕ) (m : σ →₀ ℕ) : ℝ :=
  (a m.degree + b m.degree * pw w 1 m + c m.degree * pw w 2 m + e m.degree * pw w 3 m) / A m.degree

/-- The Bose factor of `j` annihilators and `3 - j` creators on `n` particles, of which the fraction `p` is near. -/
def bose (p : ℝ) (j n : ℕ) : ℝ :=
  if j = 0 then 6 + p * n * (11 + n * (3 + (n : ℝ) / 3)) else p * n *
    if j = 1 then 2 + (n - 1 : ℕ) * (1.5 + ((n - 1 : ℕ) : ℝ) / 3) else (n - 1 : ℕ) * (((3 - j : ℕ) : ℝ) / 2 + ((n - 2 : ℕ) : ℝ) / 3)

section
variable (h0 : ∀ x, 0 ≤ w x)
include h0

theorem pw_nonneg (l : ℕ) (m : σ →₀ ℕ) : 0 ≤ pw w l m := sum_nonneg fun x _ => by have := h0 x; /-> this : 0 ≤ w x  ⊢ 0 ≤ w x ^ l * ↑(m x) -/ positivity

theorem pw_cheb (l : ℕ) (m : σ →₀ ℕ) : pw w 1 m * pw w l m ≤ m.degree * pw w (l + 1) m := by
  have h : 0 ≤ pw w (l + 1) m * pw w 0 m + pw w 0 m * pw w (l + 1) m - pw w 1 m * pw w l m - pw w l m * pw w 1 m := by
    simp only [pw, sum_mul_sum, ← sum_add_distrib, ← sum_sub_distrib]
    --> ⊢ 0 ≤ ∑ x, ∑ x_1, (w x ^ (l + 1) * ↑(m x) * (w x_1 ^ 0 * ↑(m x_1)) + w x ^ 0 * ↑(m x) * (w x_1 ^ (l + 1) * ↑(m x_1)) - w x ^ 1 * ↑(m x) * (w x_1 ^ l * ↑(m x_1)) - w x ^ l * ↑(m x) * (w x_1 ^ 1 * ↑(m x_1)))
    refine sum_nonneg fun x _ => sum_nonneg fun y _ => ?_
    --> x : σ;  x✝¹ : x ∈ univ;  y : σ;  x✝ : y ∈ univ
    --> ⊢ 0 ≤ w x ^ (l + 1) * ↑(m x) * (w y ^ 0 * ↑(m y)) + w x ^ 0 * ↑(m x) * (w y ^ (l + 1) * ↑(m y)) - w x ^ 1 * ↑(m x) * (w y ^ l * ↑(m y)) - w x ^ l * ↑(m x) * (w y ^ 1 * ↑(m y))
    have : 0 ≤ (w y ^ l - w x ^ l) * (w y - w x) := (pow_left_monotoneOn.monovaryOn monotoneOn_id).sub_mul_sub_nonneg (h0 x) (h0 y)
    linear_combination (m x * m y : ℝ) * this
  rw [pw_zero] at h
  --> h : 0 ≤ pw w (l + 1) m * ↑(Finsupp.degree m) + ↑(Finsupp.degree m) * pw w (l + 1) m - pw w 1 m * pw w l m - pw w l m * pw w 1 m
  linear_combination h / 2

theorem pw_mul_le (l : ℕ) (m : σ →₀ ℕ) : ∑ x, w x * m x * (pw w l m - w x ^ l) ≤ (m.degree - 1 : ℕ) * pw w (l + 1) m := by
  have := pw_nonneg h0 (l + 1) m
  --> this : 0 ≤ pw w (l + 1) m
  have e : (m.degree : ℝ) ≤ (m.degree - 1 : ℕ) + 1 := mod_cast le_tsub_add
  refine le_of_eq_of_le (b := pw w 1 m * pw w l m - pw w (l + 1) m) ?_ (by linear_combination pw_cheb h0 l m + pw w (l + 1) m * e)
  --> ⊢ ∑ x, w x * ↑(m x) * (pw w l m - w x ^ l) = pw w 1 m * pw w l m - pw w (l + 1) m
  rw [pw.eq_1 w 1, pw.eq_1 w (l + 1), sum_mul, ← sum_sub_distrib]
  --> ⊢ ∑ x, w x * ↑(m x) * (pw w l m - w x ^ l) = ∑ x, (w x ^ 1 * ↑(m x) * pw w l m - w x ^ (l + 1) * ↑(m x))
  exact sum_congr rfl fun _ _ => by ring

theorem Step.of (u : (σ →₀ ℕ) → σ → ℝ) (h : ∀ m x, m x ≠ 0 → φ (m - .single x 1) ≤ u m x)
    (h' : ∀ m, ∑ x, w x * m x * u m x ≤ φ' m) : Step w φ φ' := fun p => by
  --> ⊢ ∑ x, w x * dform φ ((pderiv x) p) ≤ dform φ' p
  simp only [dform_pderiv, sum_dform, ← mul_assoc]
  --> ⊢ dform (fun x => ∑ x_1, w x_1 * ↑(x x_1) * φ (x - fun₀ | x_1 => 1)) p ≤ dform φ' p
  refine dform_mono (fun m => (sum_le_sum fun x _ => ?_).trans (h' m)) p
  --> m : σ →₀ ℕ;  x : σ;  x✝ : x ∈ univ  ⊢ w x * ↑(m x) * φ (m - fun₀ | x => 1) ≤ w x * ↑(m x) * u m x
  by_cases e : m x = 0
  --> e : m x = 0
  · simp only [e, Nat.cast_zero, mul_zero, zero_mul, le_refl]
  --> e : ¬m x = 0
  · exact mul_le_mul_of_nonneg_left (h m x e) (mul_nonneg (h0 x) (m x).cast_nonneg)

theorem step_cubic {A : ℕ → ℝ} {a b c e : ℕ → ℕ} (hA : ∀ n, 0 ≤ A n) (h : e = fun _ => 0) : Step w (cubic w A a b c e)
    (cubic w (fun n => A (n - 1)) (fun _ => 0) (fun n => a (n - 1)) (fun n => (n - 1) * b (n - 1)) fun n => (n - 1) * c (n - 1)) := by
  refine .of h0 (fun m x => (a (m.degree - 1) * 1 + b (m.degree - 1) * (pw w 1 m - w x ^ 1)
    + c (m.degree - 1) * (pw w 2 m - w x ^ 2)) / A (m.degree - 1))
    (fun m x e => le_of_eq (by simp only [h, cubic, pw_sub e]; ring)) fun m => ?_
  --> m : σ →₀ ℕ
  --> ⊢ ∑ x, w x * ↑(m x) * ((↑(a (Finsupp.degree m - 1)) * 1 + ↑(b (Finsupp.degree m - 1)) * (pw w 1 m - w x ^ 1) + ↑(c (Finsupp.degree m - 1)) * (pw w 2 m - w x ^ 2)) / A (Finsupp.degree m - 1)) ≤ cubic w (fun n => A (n - 1)) (fun x => 0) (fun n => a (n - 1)) (fun n => (n - 1) * b (n - 1)) (fun n => (n - 1) * c (n - 1)) m
  simp only [← mul_div_assoc, ← sum_div, mul_add, sum_add_distrib, mul_left_comm (w _ * _), ← mul_sum, cubic]
  have := hA (m.degree - 1)
  --> this : 0 ≤ A (Finsupp.degree m - 1)  ⊢ (long)
  grw [pw_mul_le h0, pw_mul_le h0]
  simp only [pw.eq_1 w 1, pow_one, mul_one, Nat.cast_mul]
  apply le_of_eq; ring

theorem anns_le {F G : Fock σ → ℝ} {K : ℝ} (h : ∀ p, F p ≤ K * G p) (i : ℕ) (p : Fock σ) : anns w i F p ≤ K * anns w i G p := by
  induction i generalizing F G with
  --> ⊢ anns w 0 F p ≤ K * anns w 0 G p
  | zero => exact h p
  --> ih : ∀ {F G : Fock σ → ℝ}, (∀ (p : Fock σ), F p ≤ K * G p) → anns w i F p ≤ K * anns w i G p
  --> ⊢ anns w (i + 1) F p ≤ K * anns w (i + 1) G p
  | succ i ih => exact ih fun q => by rw [mul_sum]; /-> q : Fock σ  ⊢ ∑ x, w x * F ((pderiv x) q) ≤ ∑ i, K * (w i * G ((pderiv i) q)) -/ exact sum_le_sum fun x _ => by have := h0 x; /-> x : σ;  x✝ : x ∈ univ;  this : 0 ≤ w x  ⊢ w x * F ((pderiv x) q) ≤ K * (w x * G ((pderiv x) q)) -/ grw [h, mul_left_comm]

theorem Step.anns (h : Step w φ φ') (i : ℕ) (p : Fock σ) : anns w (i + 1) (dform φ) p ≤ anns w i (dform φ') p :=
  (anns_le h0 (fun p => (h p).trans (one_mul _).ge) i p).trans_eq (one_mul _)

theorem anns_left (h1 : ∀ x, w x ≤ 1) (ha : ∀ n, 0 ≤ a n) (i : ℕ) (p : Fock σ) :
    anns w i (dform fun m => a (m.degree + i) / ∏ t ∈ range i, (pw w 1 m + t + 1)) p ≤ nform a p := by
  induction i with
  --> ⊢ anns w 0 (dform fun m => a (Finsupp.degree m + 0) / ∏ t ∈ range 0, (pw w 1 m + ↑t + 1)) p ≤ nform a p
  | zero => exact dform_mono (fun _ => (div_one _).le) p
  | succ i ih =>
    --> ih : anns w i (dform fun m => a (Finsupp.degree m + i) / ∏ t ∈ range i, (pw w 1 m + ↑t + 1)) p ≤ nform a p
    --> ⊢ anns w (i + 1) (dform fun m => a (Finsupp.degree m + (i + 1)) / ∏ t ∈ range (i + 1), (pw w 1 m + ↑t + 1)) p ≤ nform a p
    refine (Step.anns h0 (.of h0 (fun m _ => (a (m.degree + i) / ∏ t ∈ range i, (pw w 1 m + t + 1)) / max (pw w 1 m) 1)
      (fun m x e => ?_) fun m => ?_) i p).trans ih <;> have := pw_nonneg h0 1 m <;> have := ha (m.degree + i)
    --> m : σ →₀ ℕ;  x : σ;  e : m x ≠ 0;  this✝ : 0 ≤ pw w 1 m;  this : 0 ≤ a (Finsupp.degree m + i)
    --> ⊢ a (Finsupp.degree (m - fun₀ | x => 1) + (i + 1)) / ∏ t ∈ range (i + 1), (pw w 1 (m - fun₀ | x => 1) + ↑t + 1) ≤ (a (Finsupp.degree m + i) / ∏ t ∈ range i, (pw w 1 m + ↑t + 1)) / max (pw w 1 m) 1
    · have h := pw_nonneg h0 1 (m - .single x 1)
      --> h : 0 ≤ pw w 1 (m - fun₀ | x => 1)
      simp only [pw_sub e, pow_one] at h ⊢
      --> h : 0 ≤ pw w 1 m - w x
      --> ⊢ a (Finsupp.degree m - 1 + (i + 1)) / ∏ x_1 ∈ range (i + 1), (pw w 1 m - w x + ↑x_1 + 1) ≤ …
      rw [prod_range_succ', div_div, show m.degree - 1 + (i + 1) = m.degree + i by have := m.le_degree x; /-> this : m x ≤ Finsupp.degree m -/ omega]
      --> ⊢ a (Finsupp.degree m + i) / ((∏ k ∈ range i, (pw w 1 m - w x + ↑(k + 1) + 1)) * (pw w 1 m - w x + ↑0 + 1)) ≤ a (Finsupp.degree m + i) / ((∏ t ∈ range i, (pw w 1 m + ↑t + 1)) * max (pw w 1 m) 1)
      push_cast
      --> ⊢ a (Finsupp.degree m + i) / ((∏ x_1 ∈ range i, (pw w 1 m - w x + (↑x_1 + 1) + 1)) * (pw w 1 m - w x + 0 + 1)) ≤ …
      gcongr _ / ((∏ _ ∈ _, ?_) * ?_)
      --> t : ℕ;  a✝ : t ∈ range i  ⊢ pw w 1 m + ↑t + 1 ≤ pw w 1 m - w x + (↑t + 1) + 1
      exacts [by linarith only [h1 x], max_le (by linarith only [h1 x]) (by linarith only [h])]
    --> m : σ →₀ ℕ;  this✝ : 0 ≤ pw w 1 m;  this : 0 ≤ a (Finsupp.degree m + i)
    --> ⊢ ∑ x, w x * ↑(m x) * ((a (Finsupp.degree m + i) / ∏ t ∈ range i, (pw w 1 m + ↑t + 1)) / max (pw w 1 m) 1) ≤ a (Finsupp.degree m + i) / ∏ t ∈ range i, (pw w 1 m + ↑t + 1)
    · rw [← sum_mul, mul_div_left_comm]
      --> ⊢ … * ((∑ i, w i * ↑(m i)) / max (pw w 1 m) 1) ≤ …
      exact mul_le_of_le_one_right (by positivity) (div_le_one_of_le₀ (le_max_of_le_left (by simp only [pw, pow_one, le_refl]))
        (by positivity))

end

def Split (k : ℕ → ℝ) : Prop := (∀ j < 4, 0 < k j) ∧ 1 / k 0 + 9 / k 1 + 9 / k 2 + 1 / k 3 ≤ 6

theorem Split.sq_le {k : ℕ → ℝ} (h : Split k) (a b c d e f g i : ℝ) : (a + b + (c + e) + (d + f + (g + i))) ^ 2
    ≤ k 0 * 6 * a ^ 2 + k 1 * 2 * (b ^ 2 + c ^ 2 + d ^ 2) + k 2 * 2 * (e ^ 2 + f ^ 2 + g ^ 2) + k 3 * 6 * i ^ 2 := by
  generalize hs : a + b + (c + e) + (d + f + (g + i)) = s
  --> s : ℝ;  hs : a + b + (c + e) + (d + f + (g + i)) = s
  --> ⊢ s ^ 2 ≤ k 0 * 6 * a ^ 2 + k 1 * 2 * (b ^ 2 + c ^ 2 + d ^ 2) + k 2 * 2 * (e ^ 2 + f ^ 2 + g ^ 2) + k 3 * 6 * i ^ 2
  have t (j : ℕ) (hj : j < 4) (x : ℝ) : 2 * s * x ≤ k j * x ^ 2 + s ^ 2 / k j := by
    have := h.1 j hj
    --> this : 0 < k j
    linear_combination (norm := (apply le_of_eq; field)) sq_nonneg (k j * x - s) / k j
  have u := t 1 (by decide)
  --> u : ∀ (x : ℝ), 2 * s * x ≤ k 1 * x ^ 2 + s ^ 2 / k 1
  have v := t 2 (by decide)
  --> v : ∀ (x : ℝ), 2 * s * x ≤ k 2 * x ^ 2 + s ^ 2 / k 2
  linear_combination (t 0 four_pos (6 * a) + t 3 (by decide) (6 * i) + s ^ 2 * h.2) / 6
    + (u (2 * b) + u (2 * c) + u (2 * d) + v (2 * e) + v (2 * f) + v (2 * g)) / 2 - 2 * s * hs

variable {N : ℕ} [NeZero N] {w V : ZMod N → ℝ} {g : Fock (ZMod N)} {p : ℝ}

omit [NeZero N] in
theorem diagOp_shift (a : ℕ → ℝ) (i : ZMod N) (g : Fock (ZMod N)) :
    diagOp (a ·.degree) (shift i g) = shift i (diagOp (a ·.degree) g) :=
  g.induction_on' (fun m a => by simp only [Mp.shift, rename_monomial, diagOp_monomial, Finsupp.degree_mapDomain])
    fun p q h h' => by simp only [map_add, h, h']

section
variable (hg : ∀ i, shift i g = g)
include hg

theorem dform_pw (l : ℕ) : dform (fun m => a m.degree * pw w l m) g = (∑ x, w x ^ l) * nform (fun n => a (n + 1)) (pderiv 0 g) := by
  rw [sum_mul, sum_congr rfl fun x _ => by rw [nform, ← ip_shift x, ← diagOp_shift fun n => a (n + 1), shift_pderiv, hg, ← dform]]
  --> ⊢ … = ∑ x, w x ^ l * dform (fun x => a (Finsupp.degree x + 1)) ((pderiv (x + 0)) g)
  simp only [add_zero, dform_pderiv, sum_dform, pw, mul_sum]
  --> ⊢ dform (fun m => ∑ i, a (Finsupp.degree m) * (w i ^ l * ↑(m i))) g = dform (fun x => ∑ x_1, w x_1 ^ l * (↑(x x_1) * a (Finsupp.degree (x - fun₀ | x_1 => 1) + 1))) g
  refine congrArg (dform · g) (funext fun m => sum_congr rfl fun x _ => ?_)
  --> m : ZMod N →₀ ℕ;  x : ZMod N;  x✝ : x ∈ univ
  --> ⊢ a (Finsupp.degree m) * (w x ^ l * ↑(m x)) = w x ^ l * (↑(m x) * a (Finsupp.degree (m - fun₀ | x => 1) + 1))
  by_cases e : m x = 0
  --> e : m x = 0
  · rw [e]; /-> ⊢ a (Finsupp.degree m) * (w x ^ l * ↑0) = w x ^ l * (↑0 * a (Finsupp.degree (m - fun₀ | x => 1) + 1)) -/ ring
  --> e : ¬m x = 0
  · rw [(pw_sub e).1, Nat.sub_add_cancel (by have := m.le_degree x; omega)]; /-> ⊢ a (Finsupp.degree m) * (w x ^ l * ↑(m x)) = w x ^ l * (↑(m x) * a (Finsupp.degree m)) -/ ring

theorem dform_cubic {A B : ℕ → ℝ} {a b c e : ℕ → ℕ} (hp : ∀ l : ℕ, 0 < l → l ≤ 3 → ∑ x, w x ^ l ≤ p / l * N) (hA : ∀ n, 0 ≤ A n)
    (h : ∀ n, (a n + p * n * (b n + c n / 2 + e n / 3)) / A n = B n) : dform (cubic w A a b c e) g ≤ nform B g := by
  have k (a : ℕ → ℕ) (l : ℕ) (h : 0 < l ∧ l ≤ 3) : dform (fun m => a m.degree / A m.degree * pw w l m) g
      ≤ p / l * dform (fun m => a m.degree / A m.degree * pw w 0 m) g := by
    simp only [dform_pw (a := fun n => a n / A n) hg, pow_zero, sum_const, card_univ, ZMod.card, nsmul_one, ← mul_assoc]
    --> ⊢ (∑ x, w x ^ l) * nform (fun n => ↑(a (n + 1)) / A (n + 1)) ((pderiv 0) g) ≤ p / ↑l * ↑N * nform (fun n => ↑(a (n + 1)) / A (n + 1)) ((pderiv 0) g)
    exact mul_le_mul_of_nonneg_right (hp l h.1 h.2) (nform_nonneg (fun _ => div_nonneg (a _).cast_nonneg (hA _)) _)
  unfold cubic
  --> ⊢ dform (fun m => (↑(a (Finsupp.degree m)) + ↑(b (Finsupp.degree m)) * pw w 1 m + ↑(c (Finsupp.degree m)) * pw w 2 m + ↑(e (Finsupp.degree m)) * pw w 3 m) / A (Finsupp.degree m)) g ≤ nform B g
  simp only [add_div, mul_div_right_comm, dform_add]
  --> ⊢ dform (fun m => ↑(a (Finsupp.degree m)) / A (Finsupp.degree m)) g + dform (fun m => ↑(b (Finsupp.degree m)) / A (Finsupp.degree m) * pw w 1 m) g + dform (fun m => ↑(c (Finsupp.degree m)) / A (Finsupp.degree m) * pw w 2 m) g + dform (fun m => ↑(e (Finsupp.degree m)) / A (Finsupp.degree m) * pw w 3 m) g ≤ nform B g
  grw [k b 1 (by decide), k c 2 (by decide), k e 3 (by decide)]
  --> ⊢ … + p / ↑1 * dform (fun m => … * pw w 0 m) g + p / ↑2 * dform (fun m => … * pw w 0 m) g + p / ↑3 * dform (fun m => … * pw w 0 m) g ≤ nform B g
  simp only [pw_zero, dform_eq subset_rfl, nform_eq subset_rfl, mul_sum, ← sum_add_distrib, ← h]
  exact (sum_congr rfl fun _ _ => by ring).le

theorem anns_ip (h0 : ∀ x, 0 ≤ w x) (h1 : ∀ x, w x ≤ 1) (hp : ∀ l : ℕ, 0 < l → l ≤ 3 → ∑ x, w x ^ l ≤ p / l * N) {j : ℕ} (hj : j < 4)
    (ha : ∀ n, 0 ≤ a n) (ha' : ∀ n, 0 < a (n + (3 - j))) (hb : ∀ n, 0 ≤ b n) (h : ∀ n, bose p j n ≤ b n * a (n - j + (3 - j)))
    (f : Fock (ZMod N)) : anns w (3 - j) (fun f => anns w j (ip f · ^ 2) g) f ≤ nform b g * nform a f := by
  have φ0 (m : ZMod N →₀ ℕ) : 0 < a (m.degree + (3 - j)) / ∏ t ∈ range (3 - j), (pw w 1 m + t + 1) :=
    div_pos (ha' _) (by have := pw_nonneg h0 1 m; /-> m : ZMod N →₀ ℕ;  this : 0 ≤ pw w 1 m  ⊢ 0 < ∏ t ∈ range (3 - j), (pw w 1 m + ↑t + 1) -/ positivity)
  refine (anns_le h0 (fun f => (anns_le h0 (ip_sq_le_dform φ0 f) j g).trans ((mul_comm ..).trans_le
    (mul_le_mul_of_nonneg_right (le_trans ?_ (show nform (fun n => bose p j n / a (n - j + (3 - j))) g ≤ nform b g from
      dform_mono (fun m => (div_le_iff₀ (ha' _)).2 (h _)) g)) (dform_nonneg (φ0 · |>.le) f)))) _ f).trans
    (mul_le_mul_of_nonneg_left (anns_left h0 h1 ha _ f) (nform_nonneg hb g))
  --> ⊢ anns w j (dform (fun m => a (Finsupp.degree m + (3 - j)) / ∏ t ∈ range (3 - j), (pw w 1 m + ↑t + 1))⁻¹) g ≤ nform (fun n => bose p j n / a (n - j + (3 - j))) g
  have s {A a b c e i K} (hA h) := ((step_cubic (A := A) (a := a) (b := b) (c := c) (e := e) h0 hA h).anns h0 i g).trans (c := K)
  --> s : ∀ {A : ℕ → ℝ} {a b c e : ℕ → ℕ} {i : ℕ} {K : ℝ}, (∀ (n : ℕ), 0 ≤ A n) → (e = fun x => 0) → anns w i (dform (cubic w (fun n => A (n - 1)) (fun x => 0) (fun n => a (n - 1)) (fun n => (n - 1) * b (n - 1)) fun n => (n - 1) * c (n - 1))) g ≤ K → anns w (i + 1) (dform (cubic w A a b c e)) g ≤ K
  have t (a' b c e : ℕ) {K} (h : ∀ x : ℝ, ∏ t ∈ range (3 - j), (x + t + 1) = a' + b * x + c * (x * x) + e * (x * (x * x))) :=
    ((anns_le h0 (fun q => (dform_mono (φ := (fun m => a (m.degree + (3 - j)) / ∏ t ∈ range (3 - j), (pw w 1 m + t + 1))⁻¹)
      (φ' := cubic w (fun n => a (n + (3 - j))) (fun _ => a') (fun _ => b) (· * c) fun n => n * n * e) (fun m => by
        --> hb : ∀ (n : ℕ), 0 ≤ b✝ n;  h✝ : ∀ (n : ℕ), bose p j n ≤ b✝ n * a (n - j + (3 - j));  a' b c e : ℕ
        --> K : ℝ
        --> h : ∀ (x : ℝ), ∏ t ∈ range (3 - j), (x + ↑t + 1) = ↑a' + ↑b * x + ↑c * (x * x) + ↑e * (x * (x * x))
        --> q : Fock (ZMod N);  m : ZMod N →₀ ℕ
        --> ⊢ … m ≤ cubic w (fun n => a (n + (3 - j))) (fun x => a') (fun x => b) (fun x => x * c) (fun n => n * n * e) m
        have := ha' m.degree; have := pw_nonneg h0 1 m
        --> this✝ : 0 < a (Finsupp.degree m + (3 - j));  this : 0 ≤ pw w 1 m
        grw [Pi.inv_apply, inv_div, h, pw_cheb h0 1, mul_left_comm (pw ..), pw_cheb h0, cubic]
        --> ⊢ (↑a' + ↑b * pw w 1 m + ↑c * (↑(Finsupp.degree m) * pw w (1 + 1) m) + ↑e * (↑(Finsupp.degree m) * (↑(Finsupp.degree m) * pw w (1 + 1 + 1) m))) / a (Finsupp.degree m + (3 - j)) ≤ (↑a' + ↑b * pw w 1 m + ↑(Finsupp.degree m * c) * pw w 2 m + ↑(Finsupp.degree m * Finsupp.degree m * e) * pw w 3 m) / a (Finsupp.degree m + (3 - j))
        apply le_of_eq; push_cast; ring) q).trans (one_mul _).ge) j g).trans_eq (one_mul _)).trans (c := K)
  --> t : ∀ (a' b c e : ℕ) {K : ℝ}, (∀ (x : ℝ), ∏ t ∈ range (3 - j), (x + ↑t + 1) = ↑a' + ↑b * x + ↑c * (x * x) + ↑e * (x * (x * x))) → anns w j (dform (cubic w (fun n => a (n + (3 - j))) (fun x => a') (fun x => b) (fun x => x * c) fun n => n * n * e)) g ≤ K → anns w j (dform (fun m => a (Finsupp.degree m + (3 - j)) / ∏ t ∈ range (3 - j), (pw w 1 m + ↑t + 1))⁻¹) g ≤ K
  interval_cases j
  on_goal 4 => refine t 1 0 0 0 ?_ (s ?_ rfl (s ?_ rfl (s ?_ rfl (dform_cubic hg hp ?_ ?_))))
  on_goal 3 => refine t 1 1 0 0 ?_ (s ?_ rfl (s ?_ rfl (dform_cubic hg hp ?_ ?_)))
  on_goal 2 => refine t 2 3 1 0 ?_ (s ?_ rfl (dform_cubic hg hp ?_ ?_))
  --> hj : 0 < 4;  ha' : ∀ (n : ℕ), 0 < a (n + (3 - 0))
  --> h : ∀ (n : ℕ), bose p 0 n ≤ b n * a (n - 0 + (3 - 0))
  --> φ0 : ∀ (m : ZMod N →₀ ℕ), 0 < a (Finsupp.degree m + (3 - 0)) / ∏ t ∈ range (3 - 0), (pw w 1 m + ↑t + 1)
  --> t : ∀ (a' b c e : ℕ) {K : ℝ}, (∀ (x : ℝ), ∏ t ∈ range (3 - 0), (x + ↑t + 1) = …) → anns w 0 (dform (cubic w (fun n => a (n + (3 - 0))) (fun x => a') (fun x => b) (fun x => x * c) fun n => n * n * e)) g ≤ K → anns w 0 (dform (fun m => a (Finsupp.degree m + (3 - 0)) / ∏ t ∈ range (3 - 0), (pw w 1 m + ↑t + 1))⁻¹) g ≤ K
  --> ⊢ anns w 0 (dform (fun m => a (Finsupp.degree m + (3 - 0)) / ∏ t ∈ range (3 - 0), (pw w 1 m + ↑t + 1))⁻¹) g ≤ nform (fun n => bose p 0 n / a (n - 0 + (3 - 0))) g
  refine t 6 11 6 1 ?_ (dform_cubic hg hp ?_ ?_)
  --> ⊢ ∀ (x : ℝ), ∏ t ∈ range (3 - 0), (x + ↑t + 1) = ↑6 + ↑11 * x + ↑6 * (x * x) + ↑1 * (x * (x * x))
  all_goals
    intro x
    first | with_reducible exact ha _ | simp only [prod_range_succ, prod_range_zero, bose, Nat.sub_sub, Nat.sub_self, Nat.sub_zero]; push_cast; ring

theorem ip_wmul_sq_le (hV : ∀ x, 1 ≤ V x) (hp : ∀ l : ℕ, 0 < l → l ≤ 3 → ∑ x, (V x ^ 2)⁻¹ ^ l ≤ p / l * N) {k : ℕ → ℝ} (hk : Split k)
    (a b : ℕ → ℕ → ℝ) (h : ∀ j < 4, ∀ n, 0 ≤ a j n ∧ 0 < a j (n + (3 - j)) ∧ 0 ≤ b j n ∧ bose p j n ≤ b j n * a j (n - j + (3 - j)))
    (f : Fock (ZMod N)) {c : Fock (ZMod N)} (hc : c.IsHomogeneous 3) :
    ip f (wmul c g) ^ 2 ≤ (∑ j ∈ range 4, k j * (nform (b j) g * nform (a j) f)) * ip (gam V c) (gam V c) := by
  have V0 (x) := one_pos.trans_le (hV x)
  --> V0 : ∀ (x : ZMod N), 0 < V x
  have A (j) (hj : j ∈ range 4) := have hj := mem_range.1 hj
    mul_le_mul_of_nonneg_left (anns_ip hg (fun _ => by positivity) (fun x => inv_le_one_of_one_le₀ (one_le_pow₀ (hV x))) hp hj
      (h j hj · |>.1) (h j hj · |>.2.1) (h j hj · |>.2.2.1) (h j hj · |>.2.2.2) f) (hk.1 j hj).le
  --> A : ∀ j ∈ range 4, k j * anns (fun x => (V x ^ 2)⁻¹) (3 - j) (fun f => anns (fun x => (V x ^ 2)⁻¹) j (fun x => ip f x ^ 2) g) f ≤ k j * (nform (b j) g * nform (a j) f)
  have := ip_self_nonneg (gam V c)
  --> this : 0 ≤ ip ((gam V) c) ((gam V) c)
  rw [wmul_comm, ← ip_wmul_left, wmul_comm]
  --> ⊢ ip (wmul f g) c ^ 2 ≤ (∑ j ∈ range 4, k j * (nform (b j) g * nform (a j) f)) * ip ((gam V) c) ((gam V) c)
  refine ((Dom.succ V0 fun _ => .succ V0 fun _ => .succ V0 fun _ => .zero V _).2 c hc).trans ?_
  --> ⊢ (∑ x, (V x ^ 2)⁻¹ * ∑ x_1, (V x_1 ^ 2)⁻¹ * ∑ x_2, (V x_2 ^ 2)⁻¹ * coeff 0 ((pderiv x_2) ((pderiv x_1) ((pderiv x) (wmul f g)))) ^ 2) * (ip ((gam V) c) ((gam V) c) / ↑(0 + 1 + 1 + 1).factorial) ≤ …
  rw [← mul_comm_div, show ((0 + 1 + 1 + 1 : ℕ).factorial : ℝ) = 6 from rfl]
  --> ⊢ … / 6 * ip ((gam V) c) ((gam V) c) ≤ …
  refine mul_le_mul_of_nonneg_right (le_trans ((div_le_iff₀' (by norm_num)).2 ?_) (sum_le_sum A)) this
  --> ⊢ ∑ x, … ≤ 6 * ∑ i ∈ range 4, k i * anns (fun x => (V x ^ 2)⁻¹) (3 - i) (fun f => anns (fun x => (V x ^ 2)⁻¹) i (fun x => ip f x ^ 2) g) f
  obtain ⟨w, hw, w0⟩ : ∃ w : ZMod N → NNReal, (∀ x, (V x ^ 2)⁻¹ = w x) ∧ True := ⟨fun x => ⟨(V x ^ 2)⁻¹, by positivity⟩, fun _ => rfl, trivial⟩
  simp only [hw, sum_range_succ, sum_range_zero, anns, Nat.sub_self, pderiv_wmul, map_add, coeff_add, coeff_zero_wmul]
  grw [hk.sq_le]
  have e (F : ZMod N → ZMod N → ℝ) : ∑ x, w x * ∑ y, w y * F x y = ∑ y, w y * ∑ x, w x * F x y := by
    simp only [mul_sum]
    --> ⊢ ∑ x, ∑ i, ↑(w x) * (↑(w i) * F x i) = ∑ x, ∑ i, ↑(w x) * (↑(w i) * F i x)
    exact sum_comm.trans (sum_congr rfl fun _ _ => sum_congr rfl fun _ _ => mul_left_comm ..)
  simp only [mul_add, sum_add_distrib, mul_left_comm (w _ : ℝ) (k _ * _), ← mul_sum]
  have e1 := e fun x y => ∑ z, w z * ip (pderiv z (pderiv y f)) (pderiv x g) ^ 2
  --> e1 : ∑ x, ↑(w x) * ∑ y, ↑(w y) * ∑ z, ↑(w z) * ip ((pderiv z) ((pderiv y) f)) ((pderiv x) g) ^ 2 = ∑ y, ↑(w y) * ∑ x, ↑(w x) * ∑ z, ↑(w z) * ip ((pderiv z) ((pderiv y) f)) ((pderiv x) g) ^ 2
  --> ⊢ (long)
  have e2 := e fun x y => ∑ z, w z * ip (pderiv y f) (pderiv z (pderiv x g)) ^ 2
  --> e2 : ∑ x, ↑(w x) * ∑ y, ↑(w y) * ∑ z, ↑(w z) * ip ((pderiv y) f) ((pderiv z) ((pderiv x) g)) ^ 2 = ∑ y, ↑(w y) * ∑ x, ↑(w x) * ∑ z, ↑(w z) * ip ((pderiv y) f) ((pderiv z) ((pderiv x) g)) ^ 2
  --> ⊢ (long)
  have e3 (f g) := e fun y z => ip (pderiv z f) (pderiv y g) ^ 2
  --> e3 : ∀ (f g : MvPolynomial (ZMod N) ℝ), ∑ x, ↑(w x) * ∑ y, ↑(w y) * ip ((pderiv y) f) ((pderiv x) g) ^ 2 = ∑ y, ↑(w y) * ∑ x, ↑(w x) * ip ((pderiv y) f) ((pderiv x) g) ^ 2
  --> ⊢ (long)
  rw [e1]
  simp only [e3]
  rw [e2]
  apply le_of_eq; ring

end
end
end Phi.Ke
end

section -- Phi.Ke.Bd
/-! # Bounds on norms and dual norms in the continuum limit (owner: helper6) -/

namespace Phi.Ke
noncomputable section
open MvPolynomial Finset Filter Topology Phi.Fk Phi.Mp Phi.Circ

section
variable {n N K j : ℕ} {V : ZMod N → ℝ} {W x y z : ℝ} {F F' : ℕ → Fock (ZMod N)} {c : Fock (ZMod N)}

theorem gam_shift (i : ZMod N) : gam V (shift i c) = shift i (gam (fun x => V (i + x)) c) :=
  congr($(algHom_ext (f := (gam V).comp (shift i)) (g := (shift i).comp (gam fun x => V (i + x))) fun _ => by simp [gam_X]) c)

def Cov (W : ℝ) (j : ℕ) (F F' : ℕ → Fock (ZMod N)) : Prop :=
  ∀ K, (F K).IsHomogeneous j ∧ ∀ V d, (∀ u < K, V (-1 - u : ZMod N) = d * W ^ u) → gam V (F K) = d ^ j • F' K

theorem Cov.nest (h : Cov W j F F') (e : rho n y = rho n x * W ^ (j + 1)) :
    Cov W (j + 1) (nest n x F) (nest n y (W ^ j • F')) := fun K => by
  --> ⊢ IsHomogeneous ((Ke.nest n x) F K) (j + 1) ∧ ∀ (V : ZMod N → ℝ) (d : ℝ), (∀ u < K, V (-1 - ↑u) = d * W ^ u) → (gam V) ((Ke.nest n x) F K) = d ^ (j + 1) • (Ke.nest n y) (W ^ j • F') K
  induction K with
  --> ⊢ IsHomogeneous ((Ke.nest n x) F 0) (j + 1) ∧ ∀ (V : ZMod N → ℝ) (d : ℝ), (∀ u < 0, V (-1 - ↑u) = d * W ^ u) → (gam V) ((Ke.nest n x) F 0) = d ^ (j + 1) • (Ke.nest n y) (W ^ j • F') 0
  | zero => exact ⟨isHomogeneous_zero _ _ _, fun _ _ _ => by simp only [nest_zero, map_zero, smul_zero]⟩
  | succ K ih =>
    --> ih : IsHomogeneous ((Ke.nest n x) F K) (j + 1) ∧ ∀ (V : ZMod N → ℝ) (d : ℝ), (∀ u < K, V (-1 - ↑u) = d * W ^ u) → (gam V) ((Ke.nest n x) F K) = d ^ (j + 1) • (Ke.nest n y) (W ^ j • F') K
    --> ⊢ IsHomogeneous ((Ke.nest n x) F (K + 1)) (j + 1) ∧ ∀ (V : ZMod N → ℝ) (d : ℝ), (∀ u < K + 1, V (-1 - ↑u) = d * W ^ u) → (gam V) ((Ke.nest n x) F (K + 1)) = d ^ (j + 1) • (Ke.nest n y) (W ^ j • F') (K + 1)
    simp only [nest_succ, step, mul_comm (X _)]
    --> ⊢ IsHomogeneous ((shift (-1)) (rho n x • (Ke.nest n x) F K + hh n • F K * X 0)) (j + 1) ∧ ∀ (V : ZMod N → ℝ) (d : ℝ), … → (gam V) ((shift (-1)) (rho n x • (Ke.nest n x) F K + hh n • F K * X 0)) = d ^ (j + 1) • (shift (-1)) (rho n y • (Ke.nest n y) (W ^ j • F') K + hh n • (W ^ j • F') K * X 0)
    refine ⟨((isHomogeneous_smul ih.1 _).add ((isHomogeneous_smul (h K).1 _).mul (isHomogeneous_X _ _))).rename_isHomogeneous,
      fun V d H => ?_⟩
    --> V : ZMod N → ℝ;  d : ℝ;  H : ∀ u < K + 1, V (-1 - ↑u) = d * W ^ u
    have H' (u) (hu : u < K) : V (-1 + (-1 - u)) = d * W * W ^ u := by convert H (u + 1) (by omega) using 1 <;> push_cast <;> ring_nf
    rw [gam_shift, ← map_smul (shift _)]
    --> ⊢ (shift (-1)) ((gam fun x => V (-1 + x)) …) = (shift (-1)) (d ^ (j + 1) • …)
    congr 1
    --> ⊢ (gam fun x => V (-1 + x)) … = d ^ (j + 1) • …
    simp only [map_add, map_smul, map_mul, gam_X, ih.2 (V <| -1 + ·) _ H', (h K).2 (V <| -1 + ·) _ H', e, Pi.smul_apply, smul_mul_assoc,
      mul_smul_comm, show V (-1 + 0) = d by simpa using H 0]
    --> ⊢ rho n x • (d * W) ^ (j + 1) • W ^ j • (Ke.nest n y) F' K + hh n • d • (d * W) ^ j • (F' K * X 0) = d ^ (j + 1) • ((rho n x * W ^ (j + 1)) • W ^ j • (Ke.nest n y) F' K + hh n • W ^ j • (F' K * X 0))
    module

/-- The weight `exp (t / 4)` at distance `t`. -/
def far (n : ℕ) (i : ZMod N) : ℝ := rho n (-1 / 4) ^ (-1 - i).val

theorem one_le_rho (n : ℕ) : 1 ≤ rho n (-1 / 4) := by rw [rho]; /-> ⊢ 1 ≤ 1 - hh n ^ 2 * (-1 / 4) -/ linear_combination sq_nonneg (hh n) / 4

def low (n : ℕ) (x : ℝ) : ℕ → ℝ
  | 0 => x
  | j + 1 => radd n (low n x j) (-1 / 4)

theorem rho_low (n : ℕ) (x : ℝ) : ∀ j, rho n (low n x j) = rho n x * rho n (-1 / 4) ^ j
  | 0 => (mul_one _).symm
  | j + 1 => by rw [low, rho_radd, rho_low, mul_assoc, pow_succ]

theorem far_it3 (d : ℕ) : (it3 n N x y z (N - d)).IsHomogeneous 3 ∧
    gam (far n) (it3 n N x y z (N - d)) = rho n (-1 / 4) ^ 3 • it3 n N (low n x 3) (low n y 2) (low n z 1) (N - d) := by
  have : Cov (N := N) (rho n (-1 / 4)) 0 1 1 := fun _ => ⟨isHomogeneous_one _ _, by simp⟩
  refine (((this.nest (rho_low ..)).nest (rho_low ..)).nest (rho_low ..) _).imp_right fun h => (h _ 1 fun u hu => ?_).trans ?_
  --> h : ∀ (V : ZMod N → ℝ) (d_1 : ℝ), (∀ u < N - d, V (-1 - ↑u) = d_1 * rho n (-1 / 4) ^ u) → (gam V) ((nest n x) ((nest n y) ((nest n z) 1)) (N - d)) = d_1 ^ (0 + 1 + 1 + 1) • (nest n (low n x (0 + 1 + 1 + 1))) (rho n (-1 / 4) ^ (0 + 1 + 1) • (nest n (low n y (0 + 1 + 1))) (rho n (-1 / 4) ^ (0 + 1) • (nest n (low n z (0 + 1))) (rho n (-1 / 4) ^ 0 • 1))) (N - d)
  --> u : ℕ;  hu : u < N - d  ⊢ far n (-1 - ↑u) = 1 * rho n (-1 / 4) ^ u
  · rw [far, sub_sub_cancel, ZMod.val_cast_of_lt (by omega), one_mul]
  --> h : ∀ (V : ZMod N → ℝ) (d_1 : ℝ), (∀ u < N - d, V (-1 - ↑u) = d_1 * rho n (-1 / 4) ^ u) → (gam V) ((nest n x) ((nest n y) ((nest n z) 1)) (N - d)) = d_1 ^ (0 + 1 + 1 + 1) • (nest n (low n x (0 + 1 + 1 + 1))) (rho n (-1 / 4) ^ (0 + 1 + 1) • (nest n (low n y (0 + 1 + 1))) (rho n (-1 / 4) ^ (0 + 1) • (nest n (low n z (0 + 1))) (rho n (-1 / 4) ^ 0 • 1))) (N - d)
  --> ⊢ 1 ^ (0 + 1 + 1 + 1) • (nest n (low n x (0 + 1 + 1 + 1))) (rho n (-1 / 4) ^ (0 + 1 + 1) • (nest n (low n y (0 + 1 + 1))) (rho n (-1 / 4) ^ (0 + 1) • (nest n (low n z (0 + 1))) (rho n (-1 / 4) ^ 0 • 1))) (N - d) = …
  · simp only [map_smul, Pi.smul_apply, it3]; /-> ⊢ 1 ^ (0 + 1 + 1 + 1) • rho n (-1 / 4) ^ (0 + 1 + 1) • rho n (-1 / 4) ^ (0 + 1) • rho n (-1 / 4) ^ 0 • (nest n (low n x (0 + 1 + 1 + 1))) ((nest n (low n y (0 + 1 + 1))) ((nest n (low n z (0 + 1))) 1)) (N - d) = rho n (-1 / 4) ^ 3 • (nest n (low n x 3)) ((nest n (low n y 2)) ((nest n (low n z 1)) 1)) (N - d) -/ module

theorem nrm_far_shift (t : ℕ) (h : c.IsHomogeneous 3) :
    nrm (gam (far n) (shift (-t : ZMod N) c)) ≤ (rho n (-1 / 4) ^ t) ^ 3 * nrm (gam (far n) c) := by
  have W1 := one_le_rho n
  --> W1 : 1 ≤ rho n (-1 / 4)
  rw [gam_shift, nrm_shift, ← abs_of_nonneg (a := _ ^ 3) (by positivity), ← nrm_smul, ← map_smul, ← scale_of_isHomogeneous h,
    ← AlgHom.comp_apply, show (gam (far (N := N) n)).comp (scale (rho n (-1 / 4) ^ t)) = gam (rho n (-1 / 4) ^ t * far n ·) from
      algHom_ext fun _ => by simp [gam_X, mul_smul]]
  --> ⊢ nrm ((gam fun x => far n (-↑t + x)) c) ≤ nrm ((gam fun x => rho n (-1 / 4) ^ t * far n x) c)
  refine nrm_gam_mono (fun _ => pow_nonneg (zero_le_one.trans W1) _) (fun i => (pow_le_pow_right₀ W1 ?_).trans_eq (pow_add ..)) _
  --> i : ZMod N  ⊢ (-1 - (-↑t + i)).val ≤ t + (-1 - i).val
  grw [show -1 - (-t + i) = t + (-1 - i) by ring, ZMod.val_add_le, ZMod.val_natCast, Nat.mod_le]

/-- `T` is translation invariant, and bounded on cubics in the weighted norm. -/
def Tame (n : ℕ) (T : Fock (ZMod N) →ₗ[ℝ] Fock (ZMod N)) (K : ℝ) : Prop := 0 ≤ K ∧ (∀ i p, T (shift i p) = shift i (T p)) ∧
  ∀ c, c.IsHomogeneous 3 → ip (T c) (T c) ≤ K * nrm (gam (far n) c) ^ 2

end

variable {L s : ℕ} {χ χ' : VecSeq L} {B B' δ δ' : ℝ} {ι : Type}

/-- `χ` is cubic, and the limsup of its weighted norm is at most `B`. -/
def Bd (χ : VecSeq L) (B : ℝ) : Prop :=
  ∃ b : ℕ+ → ℝ, Tendsto b atTop (𝓝 B) ∧ ∀ᶠ n in atTop, (χ n).IsHomogeneous 3 ∧ nrm (gam (far n) (χ n)) ≤ b n

namespace Bd

theorem nonneg (h : Bd χ B) : 0 ≤ B :=
  let ⟨_, t, h⟩ := h
  ge_of_tendsto t (h.mono fun _ h => (nrm_nonneg _).trans h.2)

theorem mono (h : Bd χ B) (e : B ≤ B') : Bd χ B' :=
  let ⟨_, t, h⟩ := h
  ⟨_, by simpa only [max_eq_right e] using t.max (tendsto_const_nhds (x := B')),
    h.mono fun _ h => h.imp_right (le_max_of_le_left (c := B'))⟩

theorem congr (h : Bd χ B) (e : ∀ n, χ n = χ' n) : Bd χ' B := funext e ▸ h

theorem add (h : Bd χ B) (h' : Bd χ' B') : Bd (χ + χ') (B + B') :=
  let ⟨_, t, h⟩ := h
  let ⟨_, t', h'⟩ := h'
  ⟨_, t.add t', (h.and h').mono fun _ h => ⟨h.1.1.add h.2.1, by grw [Pi.add_apply, map_add, nrm_add_le, h.1.2, h.2.2]⟩⟩

theorem smul' {a : ℕ+ → ℝ} {a₀ : ℝ} (h : Bd χ B) (ha : Tendsto a atTop (𝓝 a₀)) : Bd (fun n => a n • χ n) (|a₀| * B) :=
  let ⟨_, t, h⟩ := h
  ⟨_, ha.abs.mul t, h.mono fun _ h => ⟨isHomogeneous_smul h.1 _, by grw [map_smul, nrm_smul, h.2]⟩⟩

theorem smul (h : Bd χ B) (a : ℝ) : Bd (a • χ) (|a| * B) := h.smul' tendsto_const_nhds

theorem sum {s : Finset ι} {χ : ι → VecSeq L} {B : ι → ℝ} (h : ∀ i ∈ s, Bd (χ i) (B i)) :
    Bd (∑ i ∈ s, χ i) (∑ i ∈ s, B i) := by
  induction s using Finset.cons_induction with
  --> h : ∀ i ∈ ∅, Bd (χ i) (B i)  ⊢ Bd (∑ i ∈ ∅, χ i) (∑ i ∈ ∅, B i)
  | empty => exact ⟨_, tendsto_const_nhds, .of_forall fun _ => ⟨isHomogeneous_zero _ _ _, by simp⟩⟩
  | cons j s _ ih =>
    --> j : ι;  h✝ : j ∉ s;  ih : (∀ i ∈ s, Bd (χ i) (B i)) → Bd (∑ i ∈ s, χ i) (∑ i ∈ s, B i)
    --> h : ∀ i ∈ cons j s h✝, Bd (χ i) (B i)  ⊢ Bd (∑ i ∈ cons j s h✝, χ i) (∑ i ∈ cons j s h✝, B i)
    rw [forall_mem_cons] at h
    --> h : Bd (χ j) (B j) ∧ ∀ x ∈ s, Bd (χ x) (B x)
    simpa only [sum_cons] using h.1.add (ih h.2)

end Bd

variable [NeZero L] {w : Wt} {ω : RootSeq L}

/-- The dual norm, per unit length, is eventually at most `δ`. -/
def Dual (s : ℕ) (v : VecSeq L) (δ : ℝ) : Prop :=
  ∀ᶠ n : ℕ+ in atTop, ∀ Φ, |ip Φ (v n)| ≤ δ * √(L * qform (L * n) (fun k => omg n (L * n) k ^ s) Φ)

theorem Dual.add (h : Dual s χ δ) (h' : Dual s χ' δ') : Dual s (χ + χ') (δ + δ') :=
  (h.and h').mono fun n h Φ => by grw [Pi.add_apply, ip_add_right, abs_add_le, h.1, h.2, add_mul]

theorem qform_omg_nonneg (n : ℕ+) (Φ : Fock (ZMod (L * n))) : 0 ≤ qform (L * n) (fun k => omg n (L * n) k ^ s) Φ :=
  qform_nonneg (fun k => (pow_pos (omg_pos k) s).le) Φ

def Loc (ω : RootSeq L) (χ : VecSeq L) (δ : ℝ) : Prop := ∀ᶠ n : ℕ+ in atTop, (χ n).IsHomogeneous 3 ∧
  ∀ T K, Tame n T K → ∀ u, |hh n * ∑ x, ip (u x) (shift x (T (χ n)))| ≤ δ * √(L * K * cform (L * n) (ω n) u u)

theorem Loc.add (h : Loc ω χ δ) (h' : Loc ω χ' δ') : Loc ω (χ + χ') (δ + δ') :=
  (h.and h').mono fun n h => ⟨h.1.1.add h.2.1, fun T K H u => by
    --> ⊢ |hh ↑n * ∑ x, ip (u x) ((shift x) (T ((χ + χ') n)))| ≤ (δ + δ') * √(↑L * K * cform (L * ↑n) (ω n) u u)
    simp only [Pi.add_apply, map_add, ip_add_right, sum_add_distrib]
    --> ⊢ |hh ↑n * (∑ x, ip (u x) ((shift x) (T (χ n))) + ∑ x, ip (u x) ((shift x) (T (χ' n))))| ≤ …
    grw [mul_add, abs_add_le, h.1.2 T K H, h.2.2 T K H, add_mul]⟩

def Dominates (w : Wt) (ω : RootSeq L) : Prop := w.Valid ∧ ∀ᶠ n : ℕ+ in atTop, ∀ k, 1 ≤ ω n k * (1.001 * w.eval (ksq n _ k))

theorem Bd.flux {G : ℕ → ℝ} (h : Bd χ B) (H : Dominates w ω)
    (hG : ∀ j < w.m, Bd (fun n => shift (-1) (hh n ^ 2 • geo (rho n (w.lam j)) (χ n))) (G j))
    (hF : √(1.001 * (w.inf * B ^ 2 + ∑ j ∈ range w.m, w.K j * (G j ^ 2 / (1 - Real.exp (-(w.lam j * L))) ^ 2))) < δ) :
    Loc ω χ δ := by
  obtain ⟨b, t, h⟩ := h
  --> b : ℕ+ → ℝ;  t : Tendsto b atTop (𝓝 B)
  --> h : ∀ᶠ (n : ℕ+) in atTop, IsHomogeneous (χ n) 3 ∧ nrm ((gam (far ↑n)) (χ n)) ≤ b n
  obtain ⟨hw, H⟩ := H
  --> hw : w.Valid
  --> H : ∀ᶠ (n : ℕ+) in atTop, ∀ (k : ZMod (L * ↑n)), 1 ≤ ω n k * (1.001 * w.eval (ksq (↑n) (L * ↑n) k))
  simp only [← mem_range] at hG
  --> hG : ∀ j ∈ range w.m, Bd (fun n => (shift (-1)) (hh ↑n ^ 2 • (geo (rho (↑n) (w.lam j))) (χ n))) (G j)
  choose! g tg hg using hG
  --> g : ℕ → ℕ+ → ℝ;  tg : ∀ j ∈ range w.m, Tendsto (g j) atTop (𝓝 (G j))
  --> hg : ∀ j ∈ range w.m, ∀ᶠ (n : ℕ+) in atTop, IsHomogeneous ((fun n => (shift (-1)) (hh ↑n ^ 2 • (geo (rho (↑n) (w.lam j))) (χ n))) n) 3 ∧ nrm ((gam (far ↑n)) ((fun n => (shift (-1)) (hh ↑n ^ 2 • (geo (rho (↑n) (w.lam j))) (χ n))) n)) ≤ g j n
  have hδ := (Real.sqrt_nonneg _).trans_lt hF
  --> hδ : 0 < δ
  rw [Real.sqrt_lt' hδ] at hF
  --> hF : 1.001 * (w.inf * B ^ 2 + ∑ j ∈ range w.m, w.K j * (G j ^ 2 / (1 - Real.exp (-(w.lam j * ↑L))) ^ 2)) < δ ^ 2
  have hl (j) (hj : j ∈ range w.m) := hw.2 j (mem_range.1 hj)
  --> hl : ∀ j ∈ range w.m, 0 < w.lam j ∧ 0 ≤ w.K j
  have he (j) (hj : j ∈ range w.m) : Real.exp (-(w.lam j * L)) < 1 :=
    Real.exp_lt_one_iff.2 (neg_neg_of_pos (mul_pos (hl j hj).1 (cast_pos L)))
  have t := (((t.pow 2).const_mul w.inf).add (tendsto_finsetSum (range w.m) fun j hj => (((tg j hj).pow 2).div
    (((tendsto_rho_pow (w.lam j) L).const_sub 1).pow 2) (pow_pos (sub_pos.2 (he j hj)) 2).ne').const_mul (w.K j))).const_mul 1.001
  --> t : Tendsto (fun x => 1.001 * (w.inf * b x ^ 2 + ∑ c ∈ range w.m, w.K c * ((fun x => g c x ^ 2) / fun x => (1 - rho (↑x) (w.lam c) ^ (L * ↑x)) ^ 2) x)) atTop (𝓝 (1.001 * (w.inf * B ^ 2 + ∑ c ∈ range w.m, w.K c * (G c ^ 2 / (1 - Real.exp (-(w.lam c * ↑L))) ^ 2))))
  filter_upwards [H, t.eventually_le_const hF, h,
    (range w.m).eventually_all.2 fun j hj => ((tendsto_rho_pow (w.lam j) L).eventually_lt_const (he j hj)).and (hg j hj)]
    with n h1 h2 h3 h4
  --> n : ℕ+;  h1 : ∀ (k : ZMod (L * ↑n)), 1 ≤ ω n k * (1.001 * w.eval (ksq (↑n) (L * ↑n) k))
  --> h2 : 1.001 * (w.inf * b n ^ 2 + ∑ c ∈ range w.m, w.K c * ((fun x => g c x ^ 2) / fun x => (1 - rho (↑x) (w.lam c) ^ (L * ↑x)) ^ 2) n) ≤ δ ^ 2
  --> h3 : IsHomogeneous (χ n) 3 ∧ nrm ((gam (far ↑n)) (χ n)) ≤ b n
  --> h4 : ∀ i ∈ range w.m, rho (↑n) (w.lam i) ^ (L * ↑n) < 1 ∧ IsHomogeneous ((shift (-1)) (hh ↑n ^ 2 • (geo (rho (↑n) (w.lam i))) (χ n))) 3 ∧ nrm ((gam (far ↑n)) ((shift (-1)) (hh ↑n ^ 2 • (geo (rho (↑n) (w.lam i))) (χ n)))) ≤ g i n
  --> ⊢ IsHomogeneous (χ n) 3 ∧ ∀ (T : Fock (ZMod (L * ↑n)) →ₗ[ℝ] Fock (ZMod (L * ↑n))) (K : ℝ), Tame (↑n) T K → ∀ (u : ZMod (L * ↑n) → Fock (ZMod (L * ↑n))), |hh ↑n * ∑ x, ip (u x) ((shift x) (T (χ n)))| ≤ δ * √(↑L * K * cform (L * ↑n) (ω n) u u)
  refine ⟨h3.1, fun T K ⟨K0, hs, hT⟩ u => ?_⟩
  --> T : Fock (ZMod (L * ↑n)) →ₗ[ℝ] Fock (ZMod (L * ↑n));  K : ℝ;  x✝ : Tame (↑n) T K
  --> u : ZMod (L * ↑n) → Fock (ZMod (L * ↑n));  K0 : 0 ≤ K
  --> hs : ∀ (i : ZMod (L * ↑n)) (p : Fock (ZMod (L * ↑n))), T ((shift i) p) = (shift i) (T p)
  --> hT : ∀ (c : Fock (ZMod (L * ↑n))), IsHomogeneous c 3 → ip (T c) (T c) ≤ K * nrm ((gam (far ↑n)) c) ^ 2
  replace hT {c b} (h : _ ∧ _ ≤ b) := (hT c h.1).trans (mul_le_mul_of_nonneg_left (pow_le_pow_left₀ (nrm_nonneg _) h.2 2) K0)
  --> hT : ∀ {c : Fock (ZMod (L * ↑n))} {b : ℝ}, IsHomogeneous c 3 ∧ nrm ((gam (far ↑n)) c) ≤ b → ip (T c) (T c) ≤ K * b ^ 2
  have h5 : spec (fun k => w.eval (ksq n (L * n) k)) (T (χ n)) ≤ (L * n : ℕ) * K *
      (w.inf * b n ^ 2 + ∑ j ∈ range w.m, w.K j * (g j n ^ 2 / (1 - rho n (w.lam j) ^ (L * n : ℕ)) ^ 2)) := by
    simp only [Wt.eval, spec, cform_add, cform_sum, div_eq_mul_inv (w.K _), cform_const_mul, mul_add, Finset.mul_sum]
    --> ⊢ ((cform (L * ↑n) (fun k => w.inf) (fun x => (shift x) (T (χ n))) fun x => (shift x) (T (χ n))) + ∑ x ∈ range w.m, w.K x * cform (L * ↑n) (fun k => (ksq (↑n) (L * ↑n) k + w.lam x ^ 2)⁻¹) (fun x => (shift x) (T (χ n))) fun x => (shift x) (T (χ n))) ≤ ↑(L * ↑n) * K * (w.inf * b n ^ 2) + ∑ i ∈ range w.m, ↑(L * ↑n) * K * (w.K i * (g i n ^ 2 / (1 - rho (↑n) (w.lam i) ^ (L * ↑n)) ^ 2))
    refine add_le_add ?_ (sum_le_sum fun j hj => ?_)
    --> ⊢ … ≤ ↑(L * ↑n) * K * (w.inf * b n ^ 2)
    · have := hw.1
      --> this : 0 < w.inf
      grw [← spec.eq_1, spec_const, hT h3]
      --> ⊢ w.inf * (↑(L * ↑n) * (K * b n ^ 2)) ≤ ↑(L * ↑n) * K * (w.inf * b n ^ 2)
      apply le_of_eq; /-> ⊢ w.inf * (↑(L * ↑n) * (K * b n ^ 2)) = ↑(L * ↑n) * K * (w.inf * b n ^ 2) -/ ring
    --> j : ℕ;  hj : j ∈ range w.m
    --> ⊢ (w.K j * cform (L * ↑n) (fun k => (ksq (↑n) (L * ↑n) k + w.lam j ^ 2)⁻¹) (fun x => (shift x) (T (χ n))) fun x => (shift x) (T (χ n))) ≤ ↑(L * ↑n) * K * (w.K j * (g j n ^ 2 / (1 - rho (↑n) (w.lam j) ^ (L * ↑n)) ^ 2))
    · have := (hl j hj).2
      --> this : 0 ≤ w.K j
      grw [← spec.eq_1, spec_lorentz_le n (hl j hj).1 (h4 j hj).1, ← ip_shift (-1), le_of_eq_of_le (a := ip _ _) ?_ (hT (h4 j hj).2)]
      --> ⊢ w.K j * (↑(L * ↑n) * (K * g j n ^ 2 / …)) ≤ ↑(L * ↑n) * K * (w.K j * (g j n ^ 2 / (1 - rho (↑n) (w.lam j) ^ (L * ↑n)) ^ 2))
      exacts [le_of_eq (by ring), by simp only [geo_apply, T.map_smul, map_sum T, hs]]
  have w0 (k) : 0 ≤ 1.001 * w.eval (ksq n (L * n) k) := mul_nonneg (by norm_num) (hw.1.le.trans (inf_le_eval hw (ksq_nonneg k)))
  have ω0 (k) := (pos_of_mul_pos_left (one_pos.trans_le (h1 k)) (w0 k)).le
  --> ω0 : ∀ (k : ZMod (L * ↑n)), 0 ≤ ω n k
  have h6 := cform_nonneg ω0 u
  --> h6 : 0 ≤ cform (L * ↑n) (ω n) u u
  refine abs_le_of_sq_le_sq ?_ (by positivity)
  --> ⊢ (hh ↑n * ∑ x, ip (u x) ((shift x) (T (χ n)))) ^ 2 ≤ (δ * √(↑L * K * cform (L * ↑n) (ω n) u u)) ^ 2
  grw [mul_pow, mul_pow, Real.sq_sqrt (by positivity), ← cform_one, cform_sq_le ω0 w0 fun k => (one_pow 2).trans_le (h1 k),
    cform_const_mul, ← spec.eq_1, h5, ← cast_mul_hh L n, ← h2]
  --> ⊢ hh ↑n ^ 2 * (cform (L * ↑n) (ω n) u u * (1.001 * (↑(L * ↑n) * K * (w.inf * b n ^ 2 + ∑ j ∈ range w.m, w.K j * (g j n ^ 2 / (1 - rho (↑n) (w.lam j) ^ (L * ↑n)) ^ 2))))) ≤ 1.001 * (w.inf * b n ^ 2 + ∑ c ∈ range w.m, w.K c * ((fun x => g c x ^ 2) / fun x => (1 - rho (↑x) (w.lam c) ^ (L * ↑x)) ^ 2) n) * (↑(L * ↑n) * hh ↑n ^ 2 * K * cform (L * ↑n) (ω n) u u)
  simp only [Pi.div_apply]
  --> ⊢ … ≤ 1.001 * (w.inf * b n ^ 2 + ∑ x ∈ range w.m, w.K x * (g x n ^ 2 / (1 - rho (↑n) (w.lam x) ^ (L * ↑n)) ^ 2)) * …
  apply le_of_eq; /-> ⊢ hh ↑n ^ 2 * (cform (L * ↑n) (ω n) u u * (1.001 * (↑(L * ↑n) * K * (w.inf * b n ^ 2 + ∑ j ∈ range w.m, w.K j * (g j n ^ 2 / (1 - rho (↑n) (w.lam j) ^ (L * ↑n)) ^ 2))))) = 1.001 * (w.inf * b n ^ 2 + ∑ x ∈ range w.m, w.K x * (g x n ^ 2 / (1 - rho (↑n) (w.lam x) ^ (L * ↑n)) ^ 2)) * (↑(L * ↑n) * hh ↑n ^ 2 * K * cform (L * ↑n) (ω n) u u) -/ ring

theorem Bd.loc {c : ℝ} (h : Bd χ B) (c0 : 0 < c) (hc : ∀ n k, c ^ 2 ≤ ω n k) (hδ : B / c < δ) : Loc ω χ δ := by
  refine h.flux (w := ⟨0, 1 / 1.001 / c ^ 2, 0, 0⟩) (G := 0) ⟨⟨by dsimp only; positivity, nofun⟩, .of_forall fun n k => ?_⟩ nofun
    (((Real.sqrt_le_left (div_nonneg h.nonneg c0.le)).2 ?_).trans_lt hδ) <;> simp only [Wt.eval, sum_range_zero]
  --> n : ℕ+;  k : ZMod (L * ↑n)  ⊢ 1 ≤ ω n k * (1.001 * (1 / 1.001 / c ^ 2 + 0))
  grw [← hc]
  --> ⊢ 1 ≤ c ^ 2 * (1.001 * (1 / 1.001 / c ^ 2 + 0))
  all_goals apply le_of_eq; field

theorem abs_ip_le_qform {N : ℕ} [NeZero N] {v : Fock (ZMod N)} (h : coeff 0 v = 0) (Φ : Fock (ZMod N)) :
    |ip Φ v| ≤ nrm v * √(qform N (fun _ => 1) Φ) := by
  have h1 := abs_ip_le (Φ - C (coeff 0 Φ)) v
  --> h1 : |ip (Φ - C (coeff 0 Φ)) v| ≤ nrm (Φ - C (coeff 0 Φ)) * nrm v
  rw [ip_sub_left, ip_C_left, h, mul_zero, sub_zero, mul_comm] at h1
  --> h1 : |ip Φ v| ≤ nrm v * nrm (Φ - C (coeff 0 Φ))
  refine h1.trans (mul_le_mul_of_nonneg_left (Real.sqrt_le_sqrt ?_) (nrm_nonneg v))
  --> ⊢ ip (Φ - C (coeff 0 Φ)) (Φ - C (coeff 0 Φ)) ≤ qform N (fun x => 1) Φ
  have := ip_diagOp_mono (p := Φ - C (coeff 0 Φ)) (f := fun _ => 1) (g := fun m => (m.degree : ℕ)) fun m hm =>
    Nat.one_le_cast.2 (Nat.pos_of_ne_zero fun h => hm (by
      --> m : ZMod N →₀ ℕ;  hm : coeff m (Φ - C (coeff 0 Φ)) ≠ 0;  h : Finsupp.degree m = 0
      --> ⊢ coeff m (Φ - C (coeff 0 Φ)) = 0
      rw [(Finsupp.degree_eq_zero_iff m).1 h, coeff_sub, coeff_zero_C, sub_self]))
  --> this : ip (Φ - C (coeff 0 Φ)) ((diagOp fun x => 1) (Φ - C (coeff 0 Φ))) ≤ ip (Φ - C (coeff 0 Φ)) ((diagOp fun m => ↑(Finsupp.degree m)) (Φ - C (coeff 0 Φ)))
  rw [diagOp_const, one_smul, ← dGamma_one_left, ← circ_one, ← qform] at this
  --> this : ip (Φ - C (coeff 0 Φ)) (Φ - C (coeff 0 Φ)) ≤ qform N (fun x => 1) (Φ - C (coeff 0 Φ))
  simpa only [qform_one, map_sub, pderiv_C, sub_zero] using this

theorem dual_null (h : Null χ) (h0 : ∀ n, constantCoeff (χ n) = 0) (hδ : 0 < δ) : Dual s (fun n => fluxQ n (χ n)) δ := by
  have hL := cast_pos L
  --> hL : 0 < ↑L
  filter_upwards [(Tendsto.const_mul (L : ℝ) h).eventually_le_const (u := δ * √(L * (17 / 20) ^ s))
    (by rw [mul_zero]; positivity)] with n hn Φ
  --> n : ℕ+;  hn : ↑L * nrm (χ n) ≤ δ * √(↑L * (17 / 20) ^ s);  Φ : Fock (ZMod (L * ↑n))
  --> ⊢ |ip Φ ((fluxQ ↑n) (χ n))| ≤ δ * √(↑L * qform (L * ↑n) (fun k => omg (↑n) (L * ↑n) k ^ s) Φ)
  have e : coeff 0 (fluxQ n (χ n)) = 0 := by
    simp only [← constantCoeff_eq, fluxQ_apply, avg_apply, constantCoeff_smul, map_sum, Mp.shift, constantCoeff_rename,
      h0, sum_const_zero, smul_zero]
  grw [abs_ip_le_qform e, nrm_fluxQ_le, hn, mul_assoc, ← Real.sqrt_mul (by positivity), mul_assoc, ← qform_const]
  --> ⊢ δ * √(↑L * qform (L * ↑n) (fun x => (17 / 20) ^ s) Φ) ≤ …
  gcongr
  --> ⊢ qform (L * ↑n) (fun x => (17 / 20) ^ s) Φ ≤ qform (L * ↑n) (fun k => omg (↑n) (L * ↑n) k ^ s) Φ
  exact qform_mono (fun k => pow_le_pow_left₀ (by norm_num) (by grw [← mul_omh_le_omg, ← one_le_omh, mul_one]) s) Φ

end
end Phi.Ke
end

section -- Phi.Ke.Loc
/-! # The action of a small local vertex on a translation invariant state (owner: helper6) -/

namespace Phi.Ke
noncomputable section
open MvPolynomial Finset Filter Phi.Fk Phi.Mp Phi.Circ Phi.Te

variable {n N L : ℕ} [NeZero N] [NeZero L] {h : ZMod N → ℝ} {f g χ : Fock (ZMod N)} {A k : ℕ → ℝ} {p x δ η t K : ℝ}

theorem sq_le_of_abs_le (h : |x| ≤ δ * √K) (K0 : 0 ≤ K) : x ^ 2 ≤ δ ^ 2 * K := by
  grw [← sq_abs, h, mul_pow, Real.sq_sqrt K0]

theorem amgm {a b s : ℝ} (h : x ^ 2 ≤ K * (a * b)) (ha : 0 ≤ a) (hb : 0 ≤ b) (H : 0 < t ∧ 0 < s ∧ K ≤ t * s) :
    2 * |x| ≤ t * a + s * b :=
  two_mul_le_add_of_sq_le_mul (mul_nonneg H.1.le ha) (mul_nonneg H.2.1.le hb) (by rw [sq_abs]; /-> ⊢ x ^ 2 ≤ t * a * (s * b) -/ linear_combination h + a * b * H.2.2)

theorem shift_avg (i) (p : Fock (ZMod N)) : shift i (avg p) = avg p := .trans (by simp [avg_apply, add_comm i]) (avg_shift i p)

/-- It is enough to test an invariant vector against invariant vectors. -/
theorem of_invariant (h0 : ∀ k, 0 ≤ h k) (t0 : 0 ≤ t) (hg : ∀ i, shift i g = g)
    (H : ∀ f, (∀ i, shift i f = f) → 2 * |ip f g| ≤ qform N h f + t * ip f f + K) (f) : 2 * |ip f g| ≤ qform N h f + t * ip f f + K := by
  obtain ⟨u, hu, e⟩ : ∃ u, (∀ i, shift i u = u) ∧ ∀ {g}, (∀ i, shift i g = g) → ip u g = -ip f g :=
    ⟨-(N : ℝ)⁻¹ • avg f, fun i => by rw [map_smul, shift_avg], @fun g hg => by
      --> hg✝ : ∀ (i : ZMod N), (shift i) g✝ = g✝
      --> H : ∀ (f : Fock (ZMod N)), (∀ (i : ZMod N), (shift i) f = f) → 2 * |ip f g✝| ≤ qform N h f + t * ip f f + K
      --> ⊢ ip (-(↑N)⁻¹ • avg f) g = -ip f g
      have this (i) : ip (shift i f) g = ip f g := by rw [← ip_shift i f, hg]
      simp [avg_apply, ip_sum_left, this, NeZero.ne N]⟩
  have a : qform N h u = _ := e fun i => by simp only [dGamma_circ_eq hu, map_sum, map_smul, shift_avg]
  --> a : qform N h u = -ip f (dGamma (circ N h) u)
  have b := ip_self_nonneg (f + u)
  --> b : 0 ≤ ip (f + u) (f + u)
  simp only [ip_add_left, ip_add_right, ip_comm u f] at b
  --> b : 0 ≤ ip f f + ip f u + (ip f u + ip u u)
  rw [← abs_neg, ← e hg]
  --> ⊢ 2 * |ip u g| ≤ qform N h f + t * ip f f + K
  linear_combination H u hu + (qform_nonneg h0 (f + u)).trans_eq (qform_add_right ..) + 2 * a + t * (b + 2 * e hu)

theorem sum_far (L : ℕ) [NeZero L] {n : ℕ+} (hn : (150 : ℝ) ≤ n) (l : ℕ) (l0 : 0 < l) (l3 : l ≤ 3) :
    ∑ x : ZMod (L * n), (far n x ^ 2)⁻¹ ^ l ≤ 2.02 / L / l * (L * n : ℕ) := by
  have W := one_le_rho n; have := cast_pos L
  --> W : 1 ≤ rho (↑n) (-1 / 4);  this : 0 < ↑L
  have h : 1 + (l : ℝ) / (2 * n) ≤ rho n (-1 / 4) ^ (2 * l) := le_of_eq_of_le (by rw [rho_eq]; push_cast; /-> ⊢ 1 + ↑l / (2 * ↑↑n) = 1 + 2 * ↑l * (1 - -1 / 4 / ↑↑n - 1) -/ ring)
    (one_add_mul_sub_le_pow (by linarith) _)
  have q := inv_lt_one_of_one_lt₀ (lt_add_of_pos_right 1 (show 0 < (l : ℝ) / (2 * n) by positivity))
  --> q : (1 + ↑l / (2 * ↑↑n))⁻¹ < 1
  refine le_trans ?_ ((sum_le_hasSum (range (L * n)) (fun _ _ => by positivity) (hasSum_geometric_of_lt_one (by positivity) q)).trans ?_)
  --> ⊢ ∑ x, (far (↑n) x ^ 2)⁻¹ ^ l ≤ ∑ i ∈ range (L * ↑n), (1 + ↑l / (2 * ↑↑n))⁻¹ ^ i
  · rw [← Circ.sum_val, ← (Equiv.subLeft (-1)).sum_comp]
    --> ⊢ ∑ i, (far (↑n) ((Equiv.subLeft (-1)) i) ^ 2)⁻¹ ^ l ≤ ∑ k, (1 + ↑l / (2 * ↑↑n))⁻¹ ^ k.val
    refine sum_le_sum fun x _ => ?_
    --> x : ZMod (L * ↑n);  x✝ : x ∈ univ
    --> ⊢ (far (↑n) ((Equiv.subLeft (-1)) x) ^ 2)⁻¹ ^ l ≤ (1 + ↑l / (2 * ↑↑n))⁻¹ ^ x.val
    grw [h, far, Equiv.subLeft_apply, sub_sub_cancel]
    --> ⊢ ((rho (↑n) (-1 / 4) ^ x.val) ^ 2)⁻¹ ^ l ≤ (rho (↑n) (-1 / 4) ^ (2 * l))⁻¹ ^ x.val
    apply le_of_eq; /-> ⊢ ((rho (↑n) (-1 / 4) ^ x.val) ^ 2)⁻¹ ^ l = (rho (↑n) (-1 / 4) ^ (2 * l))⁻¹ ^ x.val -/ ring
  --> ⊢ (1 - (1 + ↑l / (2 * ↑↑n))⁻¹)⁻¹ ≤ 2.02 / ↑L / ↑l * ↑(L * ↑n)
  · rw [← one_div (1 + _), one_sub_div (by positivity), add_sub_cancel_left, Nat.cast_mul]
    --> ⊢ (↑l / (2 * ↑↑n) / (1 + ↑l / (2 * ↑↑n)))⁻¹ ≤ 2.02 / ↑L / ↑l * (↑L * ↑↑n)
    linear_combination (norm := (apply le_of_eq; field)) ((mod_cast l3 : (l : ℝ) ≤ 3) + hn / 50) / (l : ℝ)

theorem bose_le (p0 : 0 ≤ p) (j n : ℕ) : 0 ≤ bose p j n ∧ (n < min j 3 → bose p j n = 0) ∧ (p ≤ 1 → bose p j n ≤ (n + 2) ^ 3) := by
  unfold bose
  refine ⟨by positivity, fun h => ?_, fun h => ?_⟩
  --> h : n < min j 3
  --> ⊢ (if j = 0 then 6 + p * ↑n * (11 + ↑n * (3 + ↑n / 3)) else p * ↑n * if j = 1 then 2 + ↑(n - 1) * (1.5 + ↑(n - 1) / 3) else ↑(n - 1) * (↑(3 - j) / 2 + ↑(n - 2) / 3)) = 0
  · rcases j with _ | _ | _ | j <;> rcases n with _ | _ | _ | n <;> first | omega | simp
  --> h : p ≤ 1
  --> ⊢ (if j = 0 then 6 + p * ↑n * (11 + ↑n * (3 + ↑n / 3)) else p * ↑n * if j = 1 then 2 + ↑(n - 1) * (1.5 + ↑(n - 1) / 3) else ↑(n - 1) * (↑(3 - j) / 2 + ↑(n - 2) / 3)) ≤ (↑n + 2) ^ 3
  · split_ifs <;> grw [h] <;> (repeat grw [Nat.sub_le]) <;> rw [← sub_nonneg] <;> push_cast <;> ring_nf <;> positivity

theorem sum_nform (a : ℕ → ℕ → ℝ) : ∑ j ∈ range 4, k j * nform (a j) f = nform (∑ j ∈ range 4, k j * a j ·) f := by
  simp only [nform_eq subset_rfl, mul_sum, sum_mul, mul_assoc]
  --> ⊢ ∑ x ∈ range 4, ∑ i ∈ support f, k x * (a x (Finsupp.degree i) * (mfact i * coeff i f ^ 2)) = ∑ x ∈ support f, ∑ x_1 ∈ range 4, k x_1 * (a x_1 (Finsupp.degree x) * (mfact x * coeff x f ^ 2))
  exact sum_comm

theorem wform_le (t0 : 0 < t) : x * wform h A f ≤ t * qform N (h · ^ 2) f + nform (fun n => n * ((x * A (n - 1)) ^ 2 / (4 * t))) f := by
  rw [← wform_one]
  --> ⊢ x * wform h A f ≤ t * qform N (fun x => h x ^ 2) f + wform (fun x => 1) (fun n => (x * A (n + 1 - 1)) ^ 2 / (4 * t)) f
  simp only [wform, qform_wave, mul_sum, ← sum_add_distrib, ← nform_const, nform_eq subset_rfl, Nat.add_sub_cancel]
  --> ⊢ ∑ x_1, ∑ i ∈ support ((ann (wave N x_1)) f), x * (h x_1.1 * (A (Finsupp.degree i) * (mfact i * coeff i ((ann (wave N x_1)) f) ^ 2))) ≤ ∑ x_1, ∑ x_2 ∈ support ((ann (wave N x_1)) f), (t * (h x_1.1 ^ 2 * (mfact x_2 * coeff x_2 ((ann (wave N x_1)) f) ^ 2)) + 1 * ((x * A (Finsupp.degree x_2)) ^ 2 / (4 * t) * (mfact x_2 * coeff x_2 ((ann (wave N x_1)) f) ^ 2)))
  refine sum_le_sum fun k _ => sum_le_sum fun m _ => ?_
  --> k : ZMod N × Bool;  x✝¹ : k ∈ univ;  m : ZMod N →₀ ℕ;  x✝ : m ∈ support ((ann (wave N k)) f)
  --> ⊢ x * (h k.1 * (A (Finsupp.degree m) * (mfact m * coeff m ((ann (wave N k)) f) ^ 2))) ≤ t * (h k.1 ^ 2 * (mfact m * coeff m ((ann (wave N k)) f) ^ 2)) + 1 * ((x * A (Finsupp.degree m)) ^ 2 / (4 * t) * (mfact m * coeff m ((ann (wave N k)) f) ^ 2))
  linear_combination (norm := (apply le_of_eq; field)) nform_term (fun n => sq_nonneg (t * h k.1 - x * A n / 2)) (ann (wave N k) f) m / t

def against (n : ℕ) (u : ZMod N → Fock (ZMod N)) (χ : Fock (ZMod N)) : ℝ := hh n * ∑ x, ip (u x) (shift x χ)

theorem ip_wmul_fluxR (hf : ∀ i, shift i f = f) (hg : ∀ i, shift i g = g) :
    ip f (wmul (fluxR n χ) g) = against n (pderiv · f) (wmul χ g) + against n (pderiv · g) (wmul χ f) := by
  simp only [against, fluxR_eq, wmul_smul_left, wmul_sum_left, wmul_X_mul_left, shift_wmul, hf, hg, ip_smul_right, ip_sum_right,
    ip_add_right, ip_X_mul_right, ip_comm (pderiv _ g), ip_wmul_left, sum_add_distrib, mul_add]

def first (p : ℝ) (k : ℕ → ℝ) (n : ℕ) : ℝ := ∑ j ∈ range 4, k j * bose p j n

def part (p η : ℝ) (j n : ℕ) : ℝ := 1e-9 + if 3 ≤ n + j then bose p j (n + 2 * j - 3) / (η + (n + 2 * j - 3 : ℕ)) else 0

def second (p η : ℝ) (k : ℕ → ℝ) (n : ℕ) : ℝ := ∑ j ∈ range 4, k j * part p η j n

variable (H : χ.IsHomogeneous 3 ∧ ∀ T K, Tame n T K → ∀ u, |against n u (T χ)| ≤ δ * √(L * K * cform N h u u))
  (h0 : ∀ k, 0 ≤ h k) (hg : ∀ i, shift i g = g)
include H h0 hg

theorem against_le {s : ℝ} (A0 : ∀ n, 0 < A n) (K0 : 0 ≤ K) (hts : 0 < t ∧ 0 < s ∧ δ ^ 2 * L ≤ t * s)
    (B : ∀ f c, c.IsHomogeneous 3 → ip f (wmul c g) ^ 2 ≤ K * nform A f * ip (gam (far n) c) (gam (far n) c)) :
    2 * |against n (pderiv · f) (wmul χ g)| ≤ t * wform h A f + s * K := by
  obtain ⟨D, E, hD, e1, e2, e3, e4⟩ : ∃ D E : Fock (ZMod N) →ₗ[ℝ] Fock (ZMod N), (∀ i p, D (shift i p) = shift i (D p)) ∧
      (∀ p q, ip (D p) q = ip p (D q)) ∧ (∀ p, D (E p) = p) ∧ (∀ p, E (D p) = p) ∧ ∀ p, nform A p = ip (E p) (E p) := by
    refine ⟨_, diagOp fun m => √(A m.degree), diagOp_shift fun n => (√(A n))⁻¹, ip_diagOp_left _, ?_⟩
    --> ⊢ (∀ (p : Fock (ZMod N)), (diagOp fun x => (√(A (Finsupp.degree x)))⁻¹) ((diagOp fun m => √(A (Finsupp.degree m))) p) = p) ∧ (∀ (p : Fock (ZMod N)), (diagOp fun m => √(A (Finsupp.degree m))) ((diagOp fun x => (√(A (Finsupp.degree x)))⁻¹) p) = p) ∧ ∀ (p : Fock (ZMod N)), nform A p = ip ((diagOp fun m => √(A (Finsupp.degree m))) p) ((diagOp fun m => √(A (Finsupp.degree m))) p)
    simp [nform, ip_diagOp_left, diagOp_diagOp, (A0 _).le, (A0 _).ne']
  have e : wform h A f = cform N h (fun x => E (pderiv x f)) fun x => E (pderiv x f) := by
    simp only [cform_wave, wform, e4, ann_apply, map_sum, map_smul]
  have W0 := (cform_nonneg h0 _).trans e.ge
  --> W0 : 0 ≤ wform h A f
  suffices Tame n (D ∘ₗ wmulL.flip g) K by
    --> this : Tame n (D ∘ₗ wmulL.flip g) K
    have := sq_le_of_abs_le (e ▸ H.2 _ K this fun x => E (pderiv x f) :) (by positivity)
    --> this : against n (fun x => E ((pderiv x) f)) ((D ∘ₗ wmulL.flip g) χ) ^ 2 ≤ δ ^ 2 * (↑L * K * wform h A f)
    refine amgm (le_of_eq_of_le ?_ (this.trans_eq (by ring))) W0 K0 hts
    --> ⊢ … ^ 2 = against n (fun x => E ((pderiv x) f)) ((D ∘ₗ wmulL.flip g) χ) ^ 2
    simp only [against, LinearMap.comp_apply, ← hD, ← e1, e2]; /-> ⊢ (hh n * ∑ x, ip ((pderiv x) f) ((shift x) (wmul χ g))) ^ 2 = (hh n * ∑ x, ip ((pderiv x) f) ((shift x) ((wmulL.flip g) χ))) ^ 2 -/ rfl
  refine ⟨K0, fun i p => .trans (congrArg D ((shift_wmul ..).trans (congrArg _ (hg i))).symm) (hD ..), fun c hc => ?_⟩
  --> c : Fock (ZMod N);  hc : IsHomogeneous c 3
  --> ⊢ ip ((D ∘ₗ wmulL.flip g) c) ((D ∘ₗ wmulL.flip g) c) ≤ K * nrm ((gam (far n)) c) ^ 2
  have := B (D (D (wmul c g))) c hc
  --> this : ip (D (D (wmul c g))) (wmul c g) ^ 2 ≤ K * nform A (D (D (wmul c g))) * ip ((gam (far n)) c) ((gam (far n)) c)
  rw [e1, e4, e3, mul_right_comm, sq, ← nrm_sq (gam _ c)] at this
  --> this : ip (D (wmul c g)) (D (wmul c g)) * ip (D (wmul c g)) (D (wmul c g)) ≤ K * nrm ((gam (far n)) c) ^ 2 * ip (D (wmul c g)) (D (wmul c g))
  exact (ip_self_nonneg _).eq_or_lt'.elim (·.trans_le (by positivity)) (le_of_mul_le_mul_right this)

variable (p0 : 0 ≤ p) (hp : ∀ l : ℕ, 0 < l → l ≤ 3 → ∑ x : ZMod N, (far n x ^ 2)⁻¹ ^ l ≤ p / l * N) (hk : Split k) {s : ℝ}
  (hts : 0 < t ∧ 0 < s ∧ δ ^ 2 * L ≤ t * s)
include p0 hp hk hts

theorem term_first (f) : 2 * |against n (pderiv · f) (wmul χ g)| ≤ t * qform N h f + s * nform (first p k) g := by
  rw [← one_mul (qform ..), ← wform_const]
  --> ⊢ 2 * |against n (fun x => (pderiv x) f) (wmul χ g)| ≤ t * wform h (fun x => 1) f + s * nform (first p k) g
  refine against_le H h0 hg (fun _ => one_pos) (nform_nonneg (fun n => sum_nonneg fun j hj =>
    mul_nonneg (hk.1 j (mem_range.1 hj)).le (bose_le p0 j n).1) g) hts fun f c hc => ?_
  --> f c : Fock (ZMod N);  hc : IsHomogeneous c 3
  --> ⊢ ip f (wmul c g) ^ 2 ≤ nform (first p k) g * nform (fun x => 1) f * ip ((gam (far n)) c) ((gam (far n)) c)
  refine (ip_wmul_sq_le hg (fun _ => one_le_pow₀ (one_le_rho n)) hp hk (fun _ _ => 1) (bose p)
    (fun j _ n => ⟨zero_le_one, one_pos, (bose_le p0 j n).1, (mul_one _).ge⟩) f hc).trans_eq ?_
  --> ⊢ (∑ j ∈ range 4, k j * (nform (bose p j) g * nform (fun x => 1) f)) * ip ((gam fun x => rho n (-1 / 4) ^ (-1 - x).val) c) ((gam fun x => rho n (-1 / 4) ^ (-1 - x).val) c) = …
  simp only [← mul_assoc, ← sum_mul, sum_nform]; /-> ⊢ nform (fun x => ∑ j ∈ range 4, k j * bose p j x) g * nform (fun x => 1) f * … = … -/ rfl

theorem term_second (η0 : 0 < η) (f) : 2 * |against n (pderiv · f) (wmul χ g)|
    ≤ s * wform h (second p η k) f + t * (η * ip g g + qform N (fun _ => 1) g) := by
  have a0 (j n) : 0 < part p η j n := by unfold part bose; /-> ⊢ 0 < 1e-9 + if 3 ≤ n + j then (if j = 0 then 6 + p * ↑(n + 2 * j - 3) * (11 + ↑(n + 2 * j - 3) * (3 + ↑(n + 2 * j - 3) / 3)) else p * ↑(n + 2 * j - 3) * if j = 1 then 2 + ↑(n + 2 * j - 3 - 1) * (1.5 + ↑(n + 2 * j - 3 - 1) / 3) else ↑(n + 2 * j - 3 - 1) * (↑(3 - j) / 2 + ↑(n + 2 * j - 3 - 2) / 3)) / (η + ↑(n + 2 * j - 3)) else 0 -/ positivity
  rw [← nform_const, ← nform_id, nform, nform, ← dform, ← dform, ← dform_add, dform, ← nform.eq_1 (η + ·)]
  --> ⊢ … ≤ s * wform h (second p η k) f + t * nform (fun x => η + ↑x) g
  refine against_le H h0 hg (fun n => sum_pos (fun j hj => mul_pos (hk.1 j (mem_range.1 hj)) (a0 j n)) nonempty_range_add_one)
    (nform_nonneg (fun _ => by positivity) g) (by rwa [and_left_comm, mul_comm s]) fun f c hc => ?_
  --> f c : Fock (ZMod N);  hc : IsHomogeneous c 3
  --> ⊢ ip f (wmul c g) ^ 2 ≤ nform (fun x => η + ↑x) g * nform (second p η k) f * ip ((gam (far n)) c) ((gam (far n)) c)
  refine (ip_wmul_sq_le hg (fun _ => one_le_pow₀ (one_le_rho n)) hp hk (part p η) (fun _ => (η + ·))
    (fun j _ n => ⟨(a0 j n).le, a0 .., by positivity, ?_⟩) f hc).trans_eq ?_
  --> H : IsHomogeneous χ 3 ∧ ∀ (T : Fock (ZMod N) →ₗ[ℝ] Fock (ZMod N)) (K : ℝ), Tame n✝ T K → ∀ (u : ZMod N → Fock (ZMod N)), |against n✝ u (T χ)| ≤ δ * √(↑L * K * cform N h u u)
  --> hp : ∀ (l : ℕ), 0 < l → l ≤ 3 → ∑ x, (far n✝ x ^ 2)⁻¹ ^ l ≤ p / ↑l * ↑N;  j : ℕ;  x✝ : j < 4
  --> ⊢ bose p j n ≤ (η + ↑n) * part p η j (n - j + (3 - j))
  · obtain h | h := lt_or_ge n j
    --> H : IsHomogeneous χ 3 ∧ ∀ (T : Fock (ZMod N) →ₗ[ℝ] Fock (ZMod N)) (K : ℝ), Tame n✝ T K → ∀ (u : ZMod N → Fock (ZMod N)), |against n✝ u (T χ)| ≤ δ * √(↑L * K * cform N h✝ u u)
    --> h0 : ∀ (k : ZMod N), 0 ≤ h✝ k;  h : n < j
    · exact ((bose_le p0 j n).2.1 (by omega)).trans_le (mul_nonneg (by positivity) (a0 ..).le)
    --> H : IsHomogeneous χ 3 ∧ ∀ (T : Fock (ZMod N) →ₗ[ℝ] Fock (ZMod N)) (K : ℝ), Tame n✝ T K → ∀ (u : ZMod N → Fock (ZMod N)), |against n✝ u (T χ)| ≤ δ * √(↑L * K * cform N h✝ u u)
    --> h0 : ∀ (k : ZMod N), 0 ≤ h✝ k;  h : j ≤ n
    rw [part, if_pos (by omega), show n - j + (3 - j) + 2 * j - 3 = n by omega, mul_add, mul_div_cancel₀ _ (by positivity)]
    --> ⊢ bose p j n ≤ (η + ↑n) * 1e-9 + bose p j n
    exact le_add_of_nonneg_left (by positivity)
  --> ⊢ (∑ j ∈ range 4, k j * (nform (fun x => η + ↑x) g * nform (part p η j) f)) * ip ((gam fun x => rho n (-1 / 4) ^ (-1 - x).val) c) ((gam fun x => rho n (-1 / 4) ^ (-1 - x).val) c) = …
  · simp only [mul_left_comm (k _), ← mul_sum, sum_nform]; /-> ⊢ nform (fun x => η + ↑x) g * nform (fun x => ∑ j ∈ range 4, k j * part p η j x) f * … = … -/ rfl

end
end Phi.Ke
end

section -- Phi.Co.Dual
/-! # Bounds on tangent vectors in the dual norm (owner: helper4) -/

namespace Phi.Co
noncomputable section
open Filter Circ Fk Mp Numerics

/-- By `rfl`, this is `Fx.Filt.wt ⟨wt_m, wt_lam, wt_c, wt_theta⟩`. -/
def wt : Wt := ⟨wt_m, wt_inf, wt_lam, wt_K⟩

def size (L n : ℕ) {N : ℕ} [NeZero N] (Φ : Fock (ZMod N)) : ℝ := qform N (fun k => (wt_eval (ksq n N k))⁻¹) Φ + L / wt_cu * ip Φ Φ

def Dual (L : ℕ) [NeZero L] (r : VecSeq L) (f : ℝ) : Prop :=
  ∀ F > f, 0 < F ∧ ∀ᶠ n : ℕ+ in atTop, ∀ Φ, ∀ t > 0, 2 * |ip Φ (r n)| ≤ F * (t * size L n Φ + L / t)

variable {ι κ ν : Type} [Fintype ι] [DecidableEq ι] [Fintype κ] [DecidableEq κ] [Fintype ν] [DecidableEq ν] {L : ℕ} [NeZero L]
  {r r' : VecSeq L} {f f' U V : ℝ} {P D : Sys ι ι} {P' D' : Sys κ κ} {P'' D'' : Sys ν ν}

def FluxLE (L : ℕ) [NeZero L] (P D : Sys ι ι) (f : ℝ) : Prop := Dual L (fun n => tangent n (L * n) P D) f

theorem Dual.congr (h : Dual L r f) (e : ∀ n, r' n = r n) : Dual L r' f := funext e ▸ h

theorem Dual.add (h : Dual L r f) (h' : Dual L r' f') : Dual L (fun n => r n + r' n) (f + f') := by
  intro F hF
  --> F : ℝ;  hF : F > f + f'
  --> ⊢ 0 < F ∧ ∀ᶠ (n : ℕ+) in atTop, ∀ (Φ : Fock (ZMod (L * ↑n))), ∀ t > 0, 2 * |ip Φ ((fun n => r n + r' n) n)| ≤ F * (t * size L (↑n) Φ + ↑L / t)
  obtain ⟨x, a, b⟩ := exists_between (lt_sub_iff_add_lt.2 hF)
  --> x : ℝ;  a : f < x;  b : x < F - f'
  specialize h x a; specialize h' _ (lt_sub_comm.1 b)
  --> h' : 0 < F - x ∧ ∀ᶠ (n : ℕ+) in atTop, ∀ (Φ : Fock (ZMod (L * ↑n))), ∀ t > 0, 2 * |ip Φ (r' n)| ≤ (F - x) * (t * size L (↑n) Φ + ↑L / t)
  --> h : 0 < x ∧ ∀ᶠ (n : ℕ+) in atTop, ∀ (Φ : Fock (ZMod (L * ↑n))), ∀ t > 0, 2 * |ip Φ (r n)| ≤ x * (t * size L (↑n) Φ + ↑L / t)
  refine ⟨by linear_combination h.1 + h'.1, (h.2.and h'.2).mono fun n H Φ t t0 => ?_⟩
  --> n : ℕ+
  --> H : (∀ (Φ : Fock (ZMod (L * ↑n))), ∀ t > 0, 2 * |ip Φ (r n)| ≤ x * (t * size L (↑n) Φ + ↑L / t)) ∧ ∀ (Φ : Fock (ZMod (L * ↑n))), ∀ t > 0, 2 * |ip Φ (r' n)| ≤ (F - x) * (t * size L (↑n) Φ + ↑L / t)
  --> Φ : Fock (ZMod (L * ↑n));  t : ℝ;  t0 : t > 0
  grw [ip_add_right, abs_add_le]
  --> ⊢ 2 * (|ip Φ (r n)| + |ip Φ (r' n)|) ≤ F * (t * size L (↑n) Φ + ↑L / t)
  linear_combination H.1 Φ t t0 + H.2 Φ t t0

theorem FluxLE.mono (h : FluxLE L P D f) (hf : f ≤ f') : FluxLE L P D f' := fun F hF => h F (hf.trans_lt hF)

theorem FluxLE.same (h : FluxLE L P' D' f) (e : SameTangent P D P' D') : FluxLE L P D f := Dual.congr h fun _ => e ..

theorem FluxLE.add (h : FluxLE L P' D' f) (h' : FluxLE L P'' D'' f')
    (e : ∀ n N, tangent n N P D = tangent n N P' D' + tangent n N P'' D'') : FluxLE L P D (f + f') := (Dual.add h h').congr fun _ => e ..

variable (fw : FactsWt)
include fw

theorem dual_flux (f0 : 0 ≤ f) (h : V + wt_cu * U ≤ f ^ 2) (hQ : Tendsto (fun n => ip (r n) (r n)) atTop (nhds U))
    (hR : ∀ F > V, ∀ᶠ n : ℕ+ in atTop, spec (fun k => wt_eval (ksq n (L * n) k)) (r' n) ≤ (L * n : ℕ) * F) :
    Dual L (fun n => fluxQ n (r n) + fluxR n (r' n)) f := by
  intro F hF
  --> F : ℝ;  hF : F > f
  --> ⊢ 0 < F ∧ ∀ᶠ (n : ℕ+) in atTop, ∀ (Φ : Fock (ZMod (L * ↑n))), ∀ t > 0, 2 * |ip Φ (… n)| ≤ F * (t * size L (↑n) Φ + ↑L / t)
  have F0 := f0.trans_lt hF; have L0 := cast_pos L; have c0 := fw.cu
  --> F0 : 0 < F;  L0 : 0 < ↑L;  c0 : 0 < wt_cu
  obtain ⟨V', a, b⟩ := exists_between (lt_sub_iff_add_lt.2 (h.trans_lt (pow_lt_pow_left₀ hF f0 two_ne_zero)))
  --> V' : ℝ;  a : V < V';  b : V' < F ^ 2 - wt_cu * U
  refine ⟨F0, ?_⟩
  --> ⊢ ∀ᶠ (n : ℕ+) in atTop, ∀ (Φ : Fock (ZMod (L * ↑n))), ∀ t > 0, 2 * |ip Φ ((fun n => (fluxQ ↑n) (r n) + (fluxR ↑n) (r' n)) n)| ≤ F * (t * size L (↑n) Φ + ↑L / t)
  obtain ⟨V'', a, a'⟩ := exists_between a
  --> V'' : ℝ;  a : V < V'';  a' : V'' < V'
  have U0 := (lt_div_iff₀' c0).2 (lt_sub_comm.1 b)
  --> U0 : U < (F ^ 2 - V') / wt_cu
  filter_upwards [hR _ a, hQ.eventually_lt_const U0] with n h1 h2 Φ t t0
  --> n : ℕ+;  h1 : spec (fun k => wt_eval (ksq (↑n) (L * ↑n) k)) (r' n) ≤ ↑(L * ↑n) * V''
  --> h2 : ip (r n) (r n) < (F ^ 2 - V') / wt_cu;  Φ : Fock (ZMod (L * ↑n));  t : ℝ;  t0 : t > 0
  --> ⊢ 2 * |ip Φ ((fluxQ ↑n) (r n) + (fluxR ↑n) (r' n))| ≤ F * (t * size L (↑n) Φ + ↑L / t)
  have w0 (k) := (eval_anti fw le_rfl (ksq_nonneg (n := n) (N := L * n) k)).1
  --> w0 : ∀ (k : ZMod (L * ↑n)), 0 < wt_eval (ksq (↑n) (L * ↑n) k)
  have q0 := qform_nonneg (fun k => (inv_pos.2 (w0 k)).le) Φ
  --> q0 : 0 ≤ qform (L * ↑n) (fun k => (wt_eval (ksq (↑n) (L * ↑n) k))⁻¹) Φ
  have := (nonneg_of_mul_nonneg_right ((cform_nonneg (fun k => (w0 k).le) _).trans h1) (cast_pos _)).trans_lt a'
  --> this : 0 < V'
  have := (ip_self_nonneg _).trans_lt h2; have := ip_self_nonneg Φ; have := nrm_nonneg Φ; have := nrm_nonneg (fluxQ n (r n))
  --> this✝² : 0 < (F ^ 2 - V') / wt_cu;  this✝¹ : 0 ≤ ip Φ Φ;  this✝ : 0 ≤ nrm Φ
  --> this : 0 ≤ nrm ((fluxQ ↑n) (r n))
  have x := Ke.amgm (x := ip Φ (fluxR n (r' n))) (K := L * V') (t := F * t) (s := L * V' / (F * t)) ?_ q0 zero_le_one
    ⟨by positivity, by positivity, le_of_eq (by field)⟩
  --> x : 2 * |ip Φ ((fluxR ↑n) (r' n))| ≤ F * t * qform (L * ↑n) (fun k => (wt_eval (ksq (↑n) (L * ↑n) k))⁻¹) Φ + ↑L * V' / (F * t) * 1
  have y := Ke.amgm (x := ip Φ (fluxQ n (r n))) (K := L ^ 2) (t := F * t * L / wt_cu) (s := L * wt_cu / (F * t)) ?_ (ip_self_nonneg Φ)
    (ip_self_nonneg (r n)) ⟨by positivity, by positivity, le_of_eq (by field)⟩
  --> y : 2 * |ip Φ ((fluxQ ↑n) (r n))| ≤ F * t * ↑L / wt_cu * ip Φ Φ + ↑L * wt_cu / (F * t) * ip (r n) (r n)
  · grw [ip_add_right, abs_add_le, mul_add, x, y, h2, size]; apply le_of_eq; /-> ⊢ F * t * ↑L / wt_cu * ip Φ Φ + ↑L * wt_cu / (F * t) * ((F ^ 2 - V') / wt_cu) + (F * t * qform (L * ↑n) (fun k => (wt_eval (ksq (↑n) (L * ↑n) k))⁻¹) Φ + ↑L * V' / (F * t) * 1) = F * (t * (qform (L * ↑n) (fun k => (wt_eval (ksq (↑n) (L * ↑n) k))⁻¹) Φ + ↑L / wt_cu * ip Φ Φ) + ↑L / t) -/ field
  --> ⊢ ip Φ ((fluxQ ↑n) (r n)) ^ 2 ≤ ↑L ^ 2 * (ip Φ Φ * ip (r n) (r n))
  · grw [ip_sq_le, ← nrm_sq (fluxQ n (r n)), nrm_fluxQ_le, mul_pow, nrm_sq, mul_left_comm]
  --> ⊢ ip Φ ((fluxR ↑n) (r' n)) ^ 2 ≤ ↑L * V' * (qform (L * ↑n) (fun k => (wt_eval (ksq (↑n) (L * ↑n) k))⁻¹) Φ * 1)
  · grw [fluxR_eq, ip_smul_right, mul_pow, ip_flux_sq_le (fun k => (inv_pos.2 (w0 k)).le) (fun k => (w0 k).le)
      fun k => (inv_mul_cancel₀ (w0 k).ne').ge, ← spec.eq_1, h1, a', ← cast_mul_hh L n]
    --> ⊢ hh ↑n ^ 2 * (… * (↑(L * ↑n) * V')) ≤ ↑(L * ↑n) * hh ↑n ^ 2 * V' * (qform (L * ↑n) (fun k => (wt_eval (ksq (↑n) (L * ↑n) k))⁻¹) Φ * 1)
    apply le_of_eq; /-> ⊢ hh ↑n ^ 2 * (qform (L * ↑n) (fun k => (wt_eval (ksq (↑n) (L * ↑n) k))⁻¹) Φ * (↑(L * ↑n) * V')) = ↑(L * ↑n) * hh ↑n ^ 2 * V' * (qform (L * ↑n) (fun k => (wt_eval (ksq (↑n) (L * ↑n) k))⁻¹) Φ * 1) -/ ring

theorem dual_sq (f0 : 0 ≤ f) (h : wt_eval 0 * V + wt_cu * U ≤ f ^ 2) (hQ : Tendsto (fun n => ip (r n) (r n)) atTop (nhds U))
    (hR : Tendsto (fun n => ip (r' n) (r' n)) atTop (nhds V)) : Dual L (fun n => fluxQ n (r n) + fluxR n (r' n)) f :=
  dual_flux fw f0 h hQ fun _ hF => ((hR.const_mul _).eventually_le_const hF).mono fun n h => by
    --> ⊢ spec (fun k => wt_eval (ksq (↑n) (L * ↑n) k)) (r' n) ≤ ↑(L * ↑n) * x✝
    grw [← h, mul_left_comm, ← spec_const]
    --> ⊢ spec (fun k => wt_eval (ksq (↑n) (L * ↑n) k)) (r' n) ≤ spec (fun x => wt_eval 0) (r' n)
    exact cform_mono (fun k => (eval_anti fw le_rfl (ksq_nonneg k)).2.2) _

theorem FluxLE.of_ring (f0 : 0 ≤ f) (h : ringFlux L wt P D.R + wt_cu * ringSq L P D.Q ≤ f ^ 2) : FluxLE L P D f :=
  (dual_flux fw f0 h ((conv_hole ..).tendsto_ip (conv_hole ..)) fun _ => (conv_hole L P D.R).spec_le (w := wt) fw.valid).congr fun _ => tangent_eq_flux ..

theorem FluxLE.of_sq (f0 : 0 ≤ f) (h : wt_eval 0 * ringSq L P D.R + wt_cu * ringSq L P D.Q ≤ f ^ 2) : FluxLE L P D f :=
  have c (B) := (conv_hole L P B).tendsto_ip (conv_hole L P B)
  (dual_sq fw f0 h (c _) (c _)).congr fun _ => tangent_eq_flux ..

theorem FluxLE.dual (h : FluxLE L P D f) (H : IsTan L r P D) : Dual L r f := by
  obtain ⟨χQ, χR, hQ, hR, e⟩ := H
  --> χQ χR : VecSeq L;  hQ : Conv L χQ P D.Q;  hR : Conv L χR P D.R
  --> e : ∀ (n : ℕ+), r n = (fluxQ ↑n) (χQ n) + (fluxR ↑n) (χR n)
  have c {r : VecSeq L} (h : Null r) := (Tendsto.pow h 2).congr fun _ => nrm_sq _
  --> c : ∀ {r : VecSeq L}, Null r → Tendsto (fun x => ip (r x) (r x)) atTop (nhds (0 ^ 2))
  refine add_zero f ▸ (Dual.add h (dual_sq fw le_rfl (by simp) (c (hQ.null_sub (conv_hole ..))) (c (hR.null_sub (conv_hole ..))))).congr fun n => ?_
  --> n : ℕ+
  --> ⊢ r n = tangent (↑n) (L * ↑n) P D + ((fluxQ ↑n) (χQ n - (hole (↑n) (L * ↑n) P 0) D.Q) + (fluxR ↑n) (χR n - (hole (↑n) (L * ↑n) P 0) D.R))
  rw [e, tangent_eq_flux, LinearMap.map_sub, LinearMap.map_sub]; /-> ⊢ (fluxQ ↑n) (χQ n) + (fluxR ↑n) (χR n) = (fluxQ ↑n) ((hole (↑n) (L * ↑n) P 0) D.Q) + (fluxR ↑n) ((hole (↑n) (L * ↑n) P 0) D.R) + ((fluxQ ↑n) (χQ n) - (fluxQ ↑n) ((hole (↑n) (L * ↑n) P 0) D.Q) + ((fluxR ↑n) (χR n) - (fluxR ↑n) ((hole (↑n) (L * ↑n) P 0) D.R))) -/ abel

end
end Phi.Co
end

section -- Phi.Defs.Op
/-! # The systems that the numerics works with: shared definitions (owner: lead)

Balanced gauge: both fixed points of `S` are `diagonal s`, and `s o = 1` at the hub `o`. -/

namespace Phi
noncomputable section
open Matrix Kronecker

variable {ι κ ν K : Type} [Fintype ι] [DecidableEq ι] [Fintype κ] [DecidableEq κ] [Fintype ν] [DecidableEq ν]

def wq (n x : κ → ℝ) : ℝ := ∑ p, n p * x p ^ 2

/-- Squared Frobenius norm with column weights `n`. -/
def frob (n : κ → ℝ) (B : Matrix ι κ ℝ) : ℝ := ∑ α, wq n (B α)

/-- The block row `(c i • X)ᵢ`. -/
def brow (c : K → ℝ) (X : Matrix ι κ ℝ) : Matrix ι (K × κ) ℝ := of fun α p => c p.1 * X α p.2

/-- `P` feeds `W` through `C`. -/
def tri (P : Sys κ κ) (C : Sys ν κ) (W : Sys ν ν) : Sys (κ ⊕ ν) (κ ⊕ ν) :=
  ⟨fromBlocks P.Q 0 C.Q W.Q, fromBlocks P.R 0 C.R W.R⟩

/-- An output with values in the block onto which `π` projects. -/
def lift (π : Matrix ι κ ℝ) (C : Sys ι κ) : Sys κ κ := ⟨πᵀ * C.Q, πᵀ * C.R⟩

/-- A matrix product operator with nodes `0, ..., m`.  Node `0` is "before", and node `i` decays at rate `mu i`.
The transition `j → i` is `A i j a + C i j a†`, the exit from `i` is `cA i a + cC i a†`.  Local term: `cN a† a`. -/
structure Op where
  m : ℕ
  (mu cA cC : ℕ → ℝ)
  (A C : ℕ → ℕ → ℝ)
  cN : ℝ

namespace Op
variable (M : Op) (S : Sys ι ι)

structure Valid : Prop where
  zero : M.mu 0 = 0
  mu : ∀ i ≤ M.m, 0 < i → 1 ≤ M.mu i
  tri : ∀ j ≤ M.m, ∀ i ≤ j, M.A i j = 0 ∧ M.C i j = 0

abbrev Ix (ι : Type) := Fin (M.m + 1) × ι

def mat (A : ℕ → ℕ → ℝ) : Matrix (Fin (M.m + 1)) (Fin (M.m + 1)) ℝ := of fun i j => A i j

def proj (ι : Type) [DecidableEq ι] : Matrix ι (M.Ix ι) ℝ := brow (Pi.single 0 1) 1

def sys : Sys (M.Ix ι) (M.Ix ι) :=
  ⟨1 ⊗ₖ S.Q - (diagonal fun i : Fin (M.m + 1) => M.mu i) ⊗ₖ 1 + M.mat M.A ⊗ₖ S.R, 1 ⊗ₖ S.R + M.mat M.C ⊗ₖ 1⟩

/-- `(M - e L) Tr Ψ_S` is the tangent vector of `M.sys S` in the direction `lift (M.proj ι) (M.exit S e)`. -/
def exit (e : ℝ) : Sys ι (M.Ix ι) :=
  ⟨brow (fun i => M.cA i.1) S.R - e • M.proj ι, brow (fun i => M.cC i.1) 1 + M.cN • (S.R * M.proj ι)⟩

end Op

/-- The output `C` in the exit gauge `f`. -/
def exitGauge (S : Sys ι ι) (P : Sys κ κ) (C : Sys ι κ) (f : Matrix ι κ ℝ) : Sys ι κ :=
  ⟨C.Q + (f * P.Q - S.Q * f), C.R + (f * P.R - S.R * f)⟩

/-- The free parameters of the flux. -/
structure Gauge (ι κ : Type) where
  f : Matrix ι κ ℝ
  (Vu Vd Vp : Matrix ι ι ℝ)
  kap : ℝ

namespace Gauge
variable {M : Op} (g : Gauge ι (M.Ix ι)) (S : Sys ι ι) (o : ι) (e : ℝ)

def X : Sys ι (M.Ix ι) := exitGauge S (M.sys S) (M.exit S e) g.f

def feed : Sys ι (M.Ix ι) := ⟨(g.X S e).Q, g.Vd * (g.X S e).R + g.Vp * M.proj ι⟩

def aux : Sys ι ι := ⟨S.Q - single o o g.kap, g.Vu⟩

/-- Rows: before and mid, then the waiting block `u`. -/
def sys : Sys (M.Ix ι ⊕ ι) (M.Ix ι ⊕ ι) := tri (M.sys S) (g.feed S e) (g.aux S o)

/-- The flux `DR`.  The remainder `DQ` is `kap * u o`. -/
def flux : Matrix ι (M.Ix ι ⊕ ι) ℝ := fromCols ((g.X S e).R - (g.feed S e).R) (S.R - g.Vu)

end Gauge

namespace Wt
variable (w : Wt) (S : Sys ι ι)

/-- Blocks `j < w.m` are the Lorentzians, and block `w.m` carries the constant term. -/
def pick (f : ℕ → ℝ) (c : ℝ) (j : Fin (w.m + 1)) : ℝ := if j.1 < w.m then f j else c

def aux : Sys (Fin (w.m + 1) × ι) (Fin (w.m + 1) × ι) :=
  ⟨diagonal (w.pick 1 0) ⊗ₖ S.Q - diagonal (w.pick w.lam 1) ⊗ₖ 1, diagonal (w.pick 1 0) ⊗ₖ S.R⟩

/-- Appends the blocks `ζ j`. -/
def sys (P : Sys κ κ) (B : Matrix ι κ ℝ) : Sys (κ ⊕ Fin (w.m + 1) × ι) (κ ⊕ Fin (w.m + 1) × ι) :=
  tri P ⟨(brow (w.pick 1 0) Bᵀ)ᵀ, (brow (w.pick 0 1) Bᵀ)ᵀ⟩ (w.aux S)

/-- The output form is `wq (w.out s)` on the `ζ` rows. -/
def out (s : ι → ℝ) (p : Fin (w.m + 1) × ι) : ℝ := w.pick w.K (2 * w.inf) p.1 * s p.2

/-- The known block of the adjoint Gram matrix. -/
def known (s : ι → ℝ) (p : Fin (w.m + 1) × ι) : ℝ := w.out s p / (2 * w.pick w.lam 1 p.1)

end Wt

/-- The first defect in the entry gauge `Z`. -/
def entryGauge (S : Sys ι ι) (E : Sys κ κ) (Z : Matrix κ ι ℝ) : Sys κ ι := ⟨E.Q * Z - Z * S.Q, E.R * Z - Z * S.R⟩

/-- The source `[Y r̃^½, n C]` of the sketch, where `r̃ = diagonal (h ^ 2)`. -/
def source (S : Sys ι ι) (E : Sys κ κ) (Z : Matrix κ ι ℝ) (h : ι → ℝ) (C : Matrix ι ι ℝ) : Matrix κ (ι ⊕ ι) ℝ :=
  fromCols ((entryGauge S E Z).R * diagonal h)
    (((entryGauge S E Z).Q * diagonal (h ^ 2) + (entryGauge S E Z).R * diagonal (h ^ 2) * S.Rᵀ) * C)

/-- `F` is an adjoint subsolution for the output form `wq O`. -/
structure Subsol (E : Sys κ κ) (O : κ → ℝ) (F : Matrix κ κ ℝ) : Prop where
  psd : F.PosSemidef
  sub : ∀ x, 0 ≤ 2 * (x ⬝ᵥ F *ᵥ E.Q *ᵥ x) + E.R *ᵥ x ⬝ᵥ F *ᵥ E.R *ᵥ x + wq O x

end
end Phi
end

section -- Phi.Ke.Model
/-! # The model that is read from the data (owner: helper6) -/

namespace Phi.Ke
noncomputable section
open Numerics

abbrev op (a : ℕ) : Op := ⟨mod_m a, mod_mu a, mod_cA a, mod_cC a, mod_A a, mod_C a, mod_cN a⟩

/-- The potential is the tangent vector of `potSys a` in the direction `⟨0, potOut a⟩`. -/
def potSys (a : ℕ) : Sys (Fin (mod_m a + 1)) (Fin (mod_m a + 1)) := ⟨.diagonal fun i => -mod_mu a i, (op a).mat (mod_C a)⟩

def potOut (a : ℕ) : Matrix (Fin (mod_m a + 1)) (Fin (mod_m a + 1)) ℝ := .vecMulVec (Pi.single 0 1) fun i => mod_pot a i

theorem lev_cases (a i : ℕ) : i = 0 ∧ mod_lev a i = 0 ∨ 0 < i ∧ i ≤ mod_end a 0 ∧ mod_lev a i = 5 ∨ mod_end a 0 < i ∧
    (i ≤ mod_end a 1 ∧ mod_lev a i = 1 ∨ mod_end a 1 < i ∧
      (i ≤ mod_end a 2 ∧ mod_lev a i = 2 ∨ mod_end a 2 < i ∧ mod_lev a i = 3)) := by
  unfold mod_lev; split_ifs <;> omega

theorem twin_cases (a i : ℕ) : mod_lev a i = 5 ∧ mod_twin a i = i + mod_end a 0 ∨ mod_lev a i ≠ 5 ∧ mod_twin a i = i :=
  (em _).imp (fun h => ⟨h, if_pos h⟩) fun h => ⟨h, if_neg h⟩

theorem op_valid (h : FactsMod) {a : ℕ} (ha : a < 3 := by decide) : (op a).Valid :=
  ⟨rfl, fun i hi h0 => by obtain ⟨i, rfl⟩ := Nat.exists_eq_add_one.2 h0; /-> hi : i + 1 ≤ (op a).m;  h0 : 0 < i + 1  ⊢ 1 ≤ (op a).mu (i + 1) -/ exact ((h.shape a ha).2.2.2 i hi).le,
    fun j _ i hi => by
      --> ⊢ (op a).A i j = 0 ∧ (op a).C i j = 0
      have := lev_cases a i; have := lev_cases a j
      --> this✝ : i = 0 ∧ mod_lev a i = 0 ∨ 0 < i ∧ i ≤ mod_end a 0 ∧ mod_lev a i = 5 ∨ mod_end a 0 < i ∧ (i ≤ mod_end a 1 ∧ mod_lev a i = 1 ∨ mod_end a 1 < i ∧ (i ≤ mod_end a 2 ∧ mod_lev a i = 2 ∨ mod_end a 2 < i ∧ mod_lev a i = 3))
      --> this : j = 0 ∧ mod_lev a j = 0 ∨ 0 < j ∧ j ≤ mod_end a 0 ∧ mod_lev a j = 5 ∨ mod_end a 0 < j ∧ (j ≤ mod_end a 1 ∧ mod_lev a j = 1 ∨ mod_end a 1 < j ∧ (j ≤ mod_end a 2 ∧ mod_lev a j = 2 ∨ mod_end a 2 < j ∧ mod_lev a j = 3))
      have e : mod_C a i j = 0 := if_neg (by omega)
      refine ⟨?_, e⟩
      --> ⊢ (op a).A i j = 0
      obtain ⟨_, t⟩ | ⟨_, t⟩ := twin_cases a i <;> refine (congrArg (mod_C a · j) t).trans ?_
      --> left✝ : mod_lev a i = 5;  t : mod_twin a i = i + mod_end a 0  ⊢ mod_C a (i + mod_end a 0) j = 0
      exacts [if_neg (by have := lev_cases a (i + mod_end a 0); have := (h.shape a ha).1; omega), e]⟩

end
end Phi.Ke
end

section -- Phi.Ke.Tan
/-! # `op a` acts on the trial state as a lattice Hamiltonian (owner: helper6) -/

namespace Phi.Ke
noncomputable section
open Matrix Finset Kronecker Numerics Phi.Fk Phi.Mp Phi.Circ

variable {ι K : Type} [Fintype ι] [DecidableEq ι] [Fintype K] [DecidableEq K] {L a : ℕ} [NeZero L] {S : Sys ι ι} {χ : VecSeq L}
  {D A C : Matrix K K ℝ} {o v : K → ℝ} {X Y : Matrix ι ι ℝ} {l p q : ℝ}

def mpo (D A C : Matrix K K ℝ) (S : Sys ι ι) : Sys (K × ι) (K × ι) := ⟨1 ⊗ₖ S.Q - D ⊗ₖ 1 + A ⊗ₖ S.R, 1 ⊗ₖ S.R + C ⊗ₖ 1⟩

theorem tens_eq (W : Sys K K) : tens l W S = mpo ((-1 : ℝ) • W.Q) (l • W.R) W.R S :=
  Sys.ext (by simp only [tens, mpo, smul_kronecker]; module) (add_comm ..)

theorem brow_mul : brow v X * A ⊗ₖ Y = brow (v ᵥ* A) (X * Y) := by
  ext; /-> i✝ : ι;  j✝ : K × ι  ⊢ (brow v X * kroneckerMap (fun x1 x2 => x1 * x2) A Y) i✝ j✝ = brow (v ᵥ* A) (X * Y) i✝ j✝ -/ simp only [brow, mul_apply, of_apply, kroneckerMap_apply, Fintype.sum_prod_type, vecMul, dotProduct, sum_mul_sum, mul_mul_mul_comm]

theorem mul_brow : Y * brow v X = brow v (Y * X) := by ext; /-> i✝ : ι;  j✝ : K × ι  ⊢ (Y * brow v X) i✝ j✝ = brow v (Y * X) i✝ j✝ -/ simp only [brow, mul_apply, of_apply, Finset.mul_sum, mul_left_comm]

theorem brow_smul : brow (l • v) X = l • brow v X := Matrix.ext fun _ _ => mul_assoc ..

theorem brow_zero : brow (0 : K → ℝ) X = 0 := Matrix.ext fun _ _ => zero_mul _

theorem brow_dot : brow v X * (brow o (1 : Matrix ι ι ℝ))ᵀ = (v ⬝ᵥ o) • X := by
  ext; /-> i✝ j✝ : ι  ⊢ (brow v X * (brow o 1)ᵀ) i✝ j✝ = ((v ⬝ᵥ o) • X) i✝ j✝ -/ simp [brow, mul_apply, Fintype.sum_prod_type, one_apply, dotProduct, Finset.sum_mul, mul_right_comm]

theorem brow_outer : (brow o (1 : Matrix ι ι ℝ))ᵀ * brow v X = vecMulVec o v ⊗ₖ X := by
  ext; /-> i✝ j✝ : K × ι  ⊢ ((brow o 1)ᵀ * brow v X) i✝ j✝ = kroneckerMap (fun x1 x2 => x1 * x2) (vecMulVec o v) X i✝ j✝ -/ simp [brow, mul_apply, one_apply, vecMulVec_apply, mul_assoc]

/-- The combination `v` of nodes decays at rate `l`, and is entered from `o` by `p a + q a†`. -/
def Line (D A C : Matrix K K ℝ) (o v : K → ℝ) (l p q d : ℝ) : Prop := v ᵥ* D = l • v ∧ v ᵥ* A = p • o ∧ v ᵥ* C = q • o ∧ v ⬝ᵥ o = d

section
attribute [local simp] brow_mul mul_brow brow_smul brow_zero brow_dot brow_outer mpo Matrix.mul_add Matrix.mul_sub Matrix.sub_mul

theorem Line.before (h : Line D A C o o 0 0 0 1) (H : Conv L χ S X) : Conv L χ (mpo D A C S) (vecMulVec o o ⊗ₖ X) := by
  unfold Line at h
  --> h : o ᵥ* D = 0 • o ∧ o ᵥ* A = 0 • o ∧ o ᵥ* C = 0 • o ∧ o ⬝ᵥ o = 1
  simpa [Matrix.mul_assoc] using (conv_natural (χ := χ) (P := mpo D A C S) (S := S) (brow o 1) (by simp [h]) (by simp [h])
    ((brow o (1 : Matrix ι ι ℝ))ᵀ * X)).2 (by simpa [← Matrix.mul_assoc, h])

theorem Line.conv (h : Line D A C o o 0 0 0 1) (h' : Line D A C o v l p q 0) :
    Conv L χ (mpo D A C S) (vecMulVec o v ⊗ₖ X) ↔ Conv L χ (dbl S ⟨p • S.R, q • 1⟩ l) (fromBlocks 0 X 0 0) := by
  unfold Line at h h'
  --> h : o ᵥ* D = 0 • o ∧ o ᵥ* A = 0 • o ∧ o ᵥ* C = 0 • o ∧ o ⬝ᵥ o = 1
  --> h' : v ᵥ* D = l • v ∧ v ᵥ* A = p • o ∧ v ᵥ* C = q • o ∧ v ⬝ᵥ o = 0
  convert conv_natural (fromRows (brow o 1) (brow v 1)) ?_ ?_ ((brow o (1 : Matrix ι ι ℝ))ᵀ * fromCols (0 : Matrix ι ι ℝ) X) using 2
  --> ⊢ kroneckerMap (fun x1 x2 => x1 * x2) (vecMulVec o v) X = (brow o 1)ᵀ * fromCols 0 X * (brow o 1).fromRows (brow v 1)
  · rw [Matrix.mul_assoc]; /-> ⊢ … = (brow o 1)ᵀ * (fromCols 0 X * (brow o 1).fromRows (brow v 1)) -/ simp [fromCols_mul_fromRows]
  --> ⊢ fromBlocks 0 X 0 0 = (brow o 1).fromRows (brow v 1) * ((brow o 1)ᵀ * fromCols 0 X)
  · simp [← Matrix.mul_assoc, h, h', -mul_fromCols, fromRows_mul_fromCols, ← fromRows_fromCols_eq_fromBlocks]
  --> ⊢ NeZero L
  all_goals simp [*, dbl, fromBlocks_mul_fromRows, ← Matrix.ext_iff, add_comm]

end

def unit (a i : ℕ) (j : Fin (mod_m a + 1)) : ℝ := if j = i then 1 else 0

theorem unit_eq {i : ℕ} (h : i ≤ mod_m a) : unit a i = Pi.single ⟨i, Nat.lt_succ_of_le h⟩ 1 := by
  ext; /-> x✝ : Fin (mod_m a + 1)  ⊢ unit a i x✝ = Pi.single ⟨i, ⋯⟩ 1 x✝ -/ simp only [unit, Pi.single_apply, Fin.ext_iff]

abbrev OpLine (a : ℕ) := Line (diagonal fun i => mod_mu a i.1) ((op a).mat (mod_A a)) ((op a).mat (mod_C a)) (Pi.single 0 1)

theorem line_zero (a : ℕ) : OpLine a (Pi.single 0 1) 0 0 0 1 := by
  simp [Line, funext_iff, Op.mat, mod_mu, mod_A, mod_twin, mod_C, show mod_lev a 0 = 0 from rfl]

theorem line_kin (h : FactsMod) (ha : a < 3) {j : ℕ} (hj : j ∈ range (mod_end a 0)) : 1 < mod_mu a (j + 1) ∧
    OpLine a (unit a (j + 1)) (mod_mu a (j + 1)) (mod_A a (j + 1) 0) 0 0 ∧
    OpLine a (unit a (j + 1 + mod_end a 0) - unit a (j + 1)) (mod_mu a (j + 1)) 0 (mod_A a (j + 1) 0) 0 := by
  obtain ⟨_, _, _, h⟩ := h.shape a ha
  --> left✝² : 2 * mod_end a 0 ≤ mod_end a 1;  left✝¹ : mod_end a 1 ≤ mod_end a 2
  --> left✝ : mod_end a 2 ≤ mod_m a;  h : ∀ i < mod_m a, 1 < mod_mu a (i + 1)
  rw [mem_range] at hj
  --> hj : j < mod_end a 0
  have h1 : mod_lev a (j + 1) = 5 := by have := lev_cases a (j + 1); /-> this : j + 1 = 0 ∧ mod_lev a (j + 1) = 0 ∨ 0 < j + 1 ∧ j + 1 ≤ mod_end a 0 ∧ mod_lev a (j + 1) = 5 ∨ mod_end a 0 < j + 1 ∧ (j + 1 ≤ mod_end a 1 ∧ mod_lev a (j + 1) = 1 ∨ mod_end a 1 < j + 1 ∧ (j + 1 ≤ mod_end a 2 ∧ mod_lev a (j + 1) = 2 ∨ mod_end a 2 < j + 1 ∧ mod_lev a (j + 1) = 3)) -/ omega
  have h2 : mod_lev a (j + 1 + mod_end a 0) = 1 := by have := lev_cases a (j + 1 + mod_end a 0); omega
  have h3 (i) : 5 ≠ mod_lev a i + 1 ∧ (1 = mod_lev a i + 1 ↔ i = 0) := by have := lev_cases a i; /-> this : i = 0 ∧ mod_lev a i = 0 ∨ 0 < i ∧ i ≤ mod_end a 0 ∧ mod_lev a i = 5 ∨ mod_end a 0 < i ∧ (i ≤ mod_end a 1 ∧ mod_lev a i = 1 ∨ mod_end a 1 < i ∧ (i ≤ mod_end a 2 ∧ mod_lev a i = 2 ∨ mod_end a 2 < i ∧ mod_lev a i = 3)) -/ omega
  refine ⟨h j (by omega), ?_⟩
  --> ⊢ OpLine a (unit a (j + 1)) (mod_mu a (j + 1)) (mod_A a (j + 1) 0) 0 0 ∧ OpLine a (unit a (j + 1 + mod_end a 0) - unit a (j + 1)) (mod_mu a (j + 1)) 0 (mod_A a (j + 1) 0) 0
  rw [unit_eq (by omega), unit_eq (by omega)]
  --> ⊢ OpLine a (Pi.single ⟨j + 1, ⋯⟩ 1) (mod_mu a (j + 1)) (mod_A a (j + 1) 0) 0 0 ∧ OpLine a (Pi.single ⟨j + 1 + mod_end a 0, ⋯⟩ 1 - Pi.single ⟨j + 1, ⋯⟩ 1) (mod_mu a (j + 1)) 0 (mod_A a (j + 1) 0) 0
  simp only [Line, sub_vecMul, single_vecMul_diagonal]
  simp +contextual [funext_iff, Op.mat, mod_mu, mod_A, mod_twin, mod_C, h1, h2, ↓h3, h3, Pi.single_apply, mul_sub, show ∀ i, mod_lev a i = 0 ↔ i = 0 by
    intro i; have := h3 i; /-> i : ℕ;  this : 5 ≠ mod_lev a i + 1 ∧ (1 = mod_lev a i + 1 ↔ i = 0) -/ omega]

theorem conv_pot (H : Conv L χ (tens 1 (potSys a) S) (potOut a ⊗ₖ X)) : Conv L χ ((op a).sys S) (potOut a ⊗ₖ X) := by
  let F := diagonal fun i : Fin (mod_m a + 1) => if mod_lev a i = 5 then 0 else (1 : ℝ)
  have h : F * potOut a = potOut a ∧ potOut a * F = potOut a ∧ F * diagonal (mod_mu a ·.1) = (-1 : ℝ) • (potSys a).Q * F ∧
      F * (op a).mat (mod_A a) = (potSys a).R * F ∧ F * (op a).mat (mod_C a) = (potSys a).R * F := by
    simp only [← Matrix.ext_iff, ← forall_and]
    --> ⊢ ∀ (x x_1 : Fin (mod_m a + 1)), (F * potOut a) x x_1 = potOut a x x_1 ∧ (potOut a * F) x x_1 = potOut a x x_1 ∧ (F * diagonal fun x => mod_mu a ↑x) x x_1 = (-1 • (potSys a).Q * F) x x_1 ∧ (F * (op a).mat (mod_A a)) x x_1 = ((potSys a).R * F) x x_1 ∧ (F * (op a).mat (mod_C a)) x x_1 = ((potSys a).R * F) x x_1
    intro i j
    --> i j : Fin (mod_m a + 1)
    --> ⊢ (F * potOut a) i j = potOut a i j ∧ (potOut a * F) i j = potOut a i j ∧ (F * diagonal fun x => mod_mu a ↑x) i j = (-1 • (potSys a).Q * F) i j ∧ (F * (op a).mat (mod_A a)) i j = ((potSys a).R * F) i j ∧ (F * (op a).mat (mod_C a)) i j = ((potSys a).R * F) i j
    have := lev_cases a i; have := lev_cases a j
    --> this✝ : ↑i = 0 ∧ mod_lev a ↑i = 0 ∨ 0 < ↑i ∧ ↑i ≤ mod_end a 0 ∧ mod_lev a ↑i = 5 ∨ mod_end a 0 < ↑i ∧ (↑i ≤ mod_end a 1 ∧ mod_lev a ↑i = 1 ∨ mod_end a 1 < ↑i ∧ (↑i ≤ mod_end a 2 ∧ mod_lev a ↑i = 2 ∨ mod_end a 2 < ↑i ∧ mod_lev a ↑i = 3))
    --> this : ↑j = 0 ∧ mod_lev a ↑j = 0 ∨ 0 < ↑j ∧ ↑j ≤ mod_end a 0 ∧ mod_lev a ↑j = 5 ∨ mod_end a 0 < ↑j ∧ (↑j ≤ mod_end a 1 ∧ mod_lev a ↑j = 1 ∨ mod_end a 1 < ↑j ∧ (↑j ≤ mod_end a 2 ∧ mod_lev a ↑j = 2 ∨ mod_end a 2 < ↑j ∧ mod_lev a ↑j = 3))
    simp only [F, diagonal_mul, mul_diagonal, potOut, potSys, Op.mat, of_apply, vecMulVec_apply, Pi.single_apply, Matrix.smul_apply,
      diagonal_apply, mod_pot, mod_A, mod_twin, mod_C, ← Fin.val_eq_zero_iff, smul_eq_mul]
    and_intros <;> split_ifs <;> first | ring1 | omega | subst_vars; ring
  have := conv_natural (χ := χ) (P := (op a).sys S) (S := tens 1 (potSys a) S) (F ⊗ₖ 1) ?_ ?_ (potOut a ⊗ₖ X)
  --> this : Conv L χ ((op a).sys S) (kroneckerMap (fun x1 x2 => x1 * x2) (potOut a) X * kroneckerMap (fun x1 x2 => x1 * x2) F 1) ↔ Conv L χ (tens 1 (potSys a) S) (kroneckerMap (fun x1 x2 => x1 * x2) F 1 * kroneckerMap (fun x1 x2 => x1 * x2) (potOut a) X)
  · simpa only [← mul_kronecker_mul, h, mul_one, one_mul, H, iff_true] using this
  --> ⊢ kroneckerMap (fun x1 x2 => x1 * x2) F 1 * ((op a).sys S).Q = (tens 1 (potSys a) S).Q * kroneckerMap (fun x1 x2 => x1 * x2) F 1
  all_goals simp only [tens_eq, mpo, Op.sys, mul_add, add_mul, mul_sub, sub_mul, ← mul_kronecker_mul, h, mul_one, one_mul, one_smul]

theorem conv_create (H : IsMPS L χ S X) (l q : ℝ) :
    Conv L (fun n => q • (geo (rho n l) (hh n • .X 0) * χ n)) (dbl S ⟨(0 : ℝ) • S.R, q • 1⟩ l) (fromBlocks 0 X 0 0) := by
  have := ((isMPS_geo (ι := Unit) L ⟨0, 0⟩ ⟨0, q • 1⟩ l).mul H).conv
  --> this : Conv L (fun n => (geo (rho (↑n) l)) (hh ↑n ^ 2 • (hole (↑n) (L * ↑n) { Q := 0, R := 0 } 0) { Q := 0, R := q • 1 }.Q + hh ↑n • (MvPolynomial.X 0 * (hole (↑n) (L * ↑n) { Q := 0, R := 0 } 0) { Q := 0, R := q • 1 }.R)) * χ n) (tens 0 (dbl { Q := 0, R := 0 } { Q := 0, R := q • 1 } l) S) (kroneckerMap (fun x1 x2 => x1 * x2) (seam Unit) X)
  rw [tens_eq, show seam Unit = vecMulVec (Sum.elim 1 0) (Sum.elim 0 1) by ext (_ | _) (_ | _) <;> simp [seam, vecMulVec_apply]] at this
  --> this : Conv L … (mpo (-1 • ….Q) (0 • (dbl { Q := 0, R := 0 } { Q := 0, R := q • 1 } l).R) (dbl { Q := 0, R := 0 } { Q := 0, R := q • 1 } l).R S) (kroneckerMap (fun x1 x2 => x1 * x2) (vecMulVec (1 ⊕ᵥ 0) (0 ⊕ᵥ 1)) X)
  refine ((Line.conv ?_ ?_).1 this).congr ?_
  --> ⊢ Line (-1 • (dbl { Q := 0, R := 0 } { Q := 0, R := q • 1 } l).Q) (0 • (dbl { Q := 0, R := 0 } { Q := 0, R := q • 1 } l).R) (dbl { Q := 0, R := 0 } { Q := 0, R := q • 1 } l).R (1 ⊕ᵥ 0) (1 ⊕ᵥ 0) 0 0 0 1
  iterate 2 simp [Line, dbl, funext_iff, vecMul, dotProduct]
  --> ⊢ ∀ (n : ℕ+), (geo (rho (↑n) l)) (hh ↑n ^ 2 • (hole (↑n) (L * ↑n) { Q := 0, R := 0 } 0) { Q := 0, R := q • 1 }.Q + hh ↑n • (MvPolynomial.X 0 * (hole (↑n) (L * ↑n) { Q := 0, R := 0 } 0) { Q := 0, R := q • 1 }.R)) * χ n = …
  simp [hole_apply, env, siteLin_eq, oprod_const, ← cst_eq, smul_comm q]

def symbol (a n N : ℕ) : ZMod N → ℝ := fun k => mod_c a 0 + ∑ j ∈ range (mod_end a 0), mod_w a j * lorSym n N (mod_mu a (j + 1)) k

def potErr (a n : ℕ) {N : ℕ} [NeZero N] (J : ZMod N → ℝ) : Fock (ZMod N) :=
  (9 / 20 : ℝ) • vpoly n N J - fluxR n (hole n N (potSys a) 0 (potOut a))

/-- The difference between the Hamiltonian and the model, applied to `ψ`. -/
def modErr (a n : ℕ) {N : ℕ} [NeZero N] (J : ZMod N → ℝ) (ψ : Fock (ZMod N)) : Fock (ZMod N) :=
  dGamma (circ N fun k => omg n N k - symbol a n N k) ψ + wmul (potErr a n J) ψ

theorem isTan_resid (h : FactsMod) (ha : a < 3) (J : RootSeq L) (S : Sys ι ι) (e : ℝ) :
    IsTan L (fun n => resid n (L * n) (J n) (e * L) (trial n _ S) - modErr a n (J n) (trial n _ S))
      ((op a).sys S) (lift ((op a).proj ι) ((op a).exit S e)) := by
  have ψ := isMPS_trial S L
  --> ψ : IsMPS L (fun n => trial (↑n) (L * ↑n) S) S 1
  have A := isMPS_trialA S L
  --> A : IsMPS L (fun n => trialA (↑n) (L * ↑n) S) S S.R
  have v := isMPS_hole L (potSys a) (potOut a)
  --> v : IsMPS L (fun n => (hole (↑n) (L * ↑n) (potSys a) 0) (potOut a)) (potSys a) (potOut a)
  have z := line_zero a
  --> z : OpLine a (Pi.single 0 1) 0 0 0 1
  have k := @line_kin a h ha
  --> k : ∀ {j : ℕ}, j ∈ range (mod_end a 0) → 1 < mod_mu a (j + 1) ∧ OpLine a (unit a (j + 1)) (mod_mu a (j + 1)) (mod_A a (j + 1) 0) 0 0 ∧ OpLine a (unit a (j + 1 + mod_end a 0) - unit a (j + 1)) (mod_mu a (j + 1)) 0 (mod_A a (j + 1) 0) 0
  have hQ := (((z.before ψ.conv).const_smul (-e)).add (.sum _ fun j hj =>
    ((z.conv (k hj).2.2).2 (conv_create A _ _)).const_smul (mod_c a (j + 1)))).add (conv_pot (v.wmul A).conv)
  have hR := (((z.before A.conv).const_smul (mod_cN a)).add (.sum _ fun j hj =>
    ((z.conv (k hj).2.1).2 ((zero_smul ℝ (1 : Matrix ι ι ℝ)).symm.subst (motive := fun B => Conv L _ (dbl S ⟨_, B⟩ _) _)
      ((A.conv.const_smul _).geo (zero_le_one.trans (k hj).1.le)))).const_smul (mod_c a (j + 1)))).add (conv_pot (v.wmul ψ).conv)
  have s (i) : mod_kin a i = ∑ j ∈ range (mod_end a 0), mod_c a (j + 1) * if i = j + 1 then 1 else 0 := by
    have : mod_lev a i = 5 ↔ 0 < i ∧ i ≤ mod_end a 0 := by have := lev_cases a i; omega
    cases i <;> simp [mod_kin, this]
  refine ⟨_, _, (congrArg (Conv L _ _) ?_).mp hQ, (congrArg (Conv L _ _) ?_).mp hR, fun n => ?_⟩ <;> clear hQ hR
  --> ⊢ -e • kroneckerMap (fun x1 x2 => x1 * x2) (vecMulVec (Pi.single 0 1) (Pi.single 0 1)) 1 + ∑ j ∈ range (mod_end a 0), mod_c a (j + 1) • kroneckerMap (fun x1 x2 => x1 * x2) (vecMulVec (Pi.single 0 1) (unit a (j + 1 + mod_end a 0) - unit a (j + 1))) S.R + kroneckerMap (fun x1 x2 => x1 * x2) (potOut a) S.R = ….Q
  iterate 2
    simp only [lift, Op.exit, Op.proj, Matrix.mul_add, Matrix.mul_sub, Matrix.mul_smul, mul_brow, brow_outer, mul_one, potOut]
    ext i j
    simp only [Matrix.add_apply, Matrix.sub_apply, Matrix.smul_apply, Matrix.sum_apply, kroneckerMap_apply, vecMulVec_apply, mod_cA, mod_cC,
      s, unit, Pi.sub_apply, smul_eq_mul, show ∀ i j k : ℕ, i - k = j + 1 ↔ i = j + 1 + k by omega,
      show ∀ j x y z, mod_c a j * (x * y * z) = x * z * (mod_c a j * y) by intros; ring,
      ← Finset.mul_sum, mul_sub (mod_c ..), sum_sub_distrib]
    ring1
  --> n : ℕ+  ⊢ (long)
  have hψ := shift_trial n (L * n) S
  --> hψ : ∀ (j : ZMod (L * ↑n)), (shift j) (trial (↑n) (L * ↑n) S) = trial (↑n) (L * ↑n) S  ⊢ (long)
  have h : fluxQ n (trial n (L * n) S) = (L : ℝ) • trial n (L * n) S := by
    simp only [fluxQ_apply, avg_apply, hψ, sum_const, card_univ, ZMod.card, ← cast_mul_hh L n]
    --> ⊢ hh ↑n ^ 2 • (L * ↑n) • trial (↑n) (L * ↑n) S = (↑(L * ↑n) * hh ↑n ^ 2) • trial (↑n) (L * ↑n) S
    module
  simp only [resid, modErr, symbol, potErr, circ_sub, circ_add, circ_sum, circ_smul, circ_const, dGamma_sub_left, dGamma_add_left,
    dGamma_sum_left, dGamma_smul_left, wmul_sub_left, wmul_smul_left, wmul_fluxR n hψ, dGamma_lorSym n hψ, dGamma_one_eq n hψ,
    ← trialA.eq_1]
  have w (j) (hj : j ∈ range (mod_end a 0)) : mod_w a j * (mod_mu a (j + 1) / 2) = -(mod_c a (j + 1) * mod_A a (j + 1) 0) := by
    have := (k hj).1
    --> this : 1 < mod_mu a (j + 1)
    rw [mod_w]; /-> ⊢ -2 * mod_c a (j + 1) * mod_A a (j + 1) 0 / mod_mu a (j + 1) * (mod_mu a (j + 1) / 2) = … -/ field
  simp +contextual only [smul_sub, smul_smul (mod_w ..), w]
  simp only [map_add, map_sum, map_neg, LinearMap.map_smul, h, smul_add, sum_sub_distrib, sum_add_distrib, mul_smul, neg_smul,
    sum_neg_distrib, ← sum_smul, mod_cN, smul_comm (hh n ^ 2) (mod_A ..)]
  module

end
end Phi.Ke
end

section -- Phi.Ke.Flux
/-! # The flux bound for sums of products of exponentials (owner: helper6) -/

namespace Phi.Ke
noncomputable section
open MvPolynomial Finset Filter Topology Phi.Fk Phi.Mp Phi.Circ

variable {L : ℕ} {ι : Type} {x y z κ α : ℕ+ → ℝ} {x₀ y₀ z₀ κ₀ α₀ : ℝ}

/-- A decay rate after `j` legs, in terms of the rate `x` that is left when they are weighted. -/
def rate (j : ℕ) (x : ℝ) : ℝ := x + j / 4

/-- The cubic polynomial with weighted kernel `exp (-x u₃ - y u₂ - z u₁)`. -/
def cub (L : ℕ) (x y z : ℝ) : VecSeq L := fun n => it3 n (L * n) (rate 3 x) (rate 2 y) (rate 1 z) (L * n - 1)

def Rate (x : ℕ+ → ℝ) (x₀ : ℝ) : Prop := Tendsto x atTop (𝓝 x₀) ∧ 3 / 4 ≤ x₀

theorem Rate.const (h : 3 / 4 ≤ x₀) : Rate (fun _ => x₀) x₀ := ⟨tendsto_const_nhds, h⟩

theorem tendsto_rho' (h : Tendsto x atTop (𝓝 x₀)) : Tendsto (fun n : ℕ+ => rho n (x n)) atTop (𝓝 1) := by
  convert ((tendsto_hh.pow 2).mul h).const_sub 1 using 2 <;> [rfl; ring]

theorem tendsto_radd (h : Tendsto x atTop (𝓝 x₀)) (h' : Tendsto y atTop (𝓝 y₀)) :
    Tendsto (fun n : ℕ+ => radd n (x n) (y n)) atTop (𝓝 (x₀ + y₀)) := by
  convert (h.add h').sub ((tendsto_hh.pow 2).mul (h.mul h')) using 2 <;> [rfl; ring]

theorem Rate.ok (h : Rate x x₀) : ∀ᶠ n : ℕ+ in atTop, Ok n (x n) :=
  (h.1.eventually_const_lt (lt_of_lt_of_le (by norm_num) h.2)).and ((tendsto_rho' h.1).eventually_const_le one_pos)

theorem Rate.div (h : Rate x x₀) (h' : Rate y y₀) (a : Tendsto α atTop (𝓝 α₀)) :
    Tendsto (fun n : ℕ+ => α n / radd n (x n) (y n)) atTop (𝓝 (α₀ / (x₀ + y₀))) :=
  a.div (tendsto_radd h.1 h'.1) (by linarith [h.2, h'.2])

theorem Rate.gap (h : Rate x x₀) (a : Tendsto α atTop (𝓝 α₀)) :
    Tendsto (fun n : ℕ+ => α n / gap n (x n) (x n)) atTop (𝓝 (α₀ / (x₀ + x₀ - 1.2))) :=
  a.div ((tendsto_radd h.1 h.1).sub (by
    --> ⊢ Tendsto (fun n => radd (↑n) 0.6 0.6) atTop (𝓝 1.2)
    rw [show (1.2 : ℝ) = 0.6 + 0.6 by norm_num]; /-> ⊢ Tendsto (fun n => radd (↑n) 0.6 0.6) atTop (𝓝 (0.6 + 0.6)) -/ exact tendsto_radd tendsto_const_nhds tendsto_const_nhds))
    (by linarith [h.2])

def Lev (j : ℕ) (x : ℕ+ → ℝ) (x₀ : ℝ) : Prop := Tendsto x atTop (𝓝 (rate j x₀)) ∧ 3 / 4 ≤ x₀

theorem Lev.const {j : ℕ} (h : 3 / 4 ≤ x₀) : Lev j (fun _ => rate j x₀) x₀ := ⟨tendsto_const_nhds, h⟩

theorem Lev.low {j : ℕ} (h : Lev j x x₀) : Rate (fun n => low n (x n) j) x₀ := by
  refine And.imp_left ?_ h
  --> ⊢ Tendsto x atTop (𝓝 (rate j x₀)) → Tendsto (fun n => Ke.low (↑n) (x n) j) atTop (𝓝 x₀)
  clear h
  induction j generalizing x₀ with
  --> ⊢ Tendsto x atTop (𝓝 (rate 0 x₀)) → Tendsto (fun n => Ke.low (↑n) (x n) 0) atTop (𝓝 x₀)
  | zero => simp [rate, Ke.low]
  | succ j ih =>
    --> ih : ∀ {x₀ : ℝ}, Tendsto x atTop (𝓝 (rate j x₀)) → Tendsto (fun n => Ke.low (↑n) (x n) j) atTop (𝓝 x₀)
    --> ⊢ Tendsto x atTop (𝓝 (rate (j + 1) x₀)) → Tendsto (fun n => Ke.low (↑n) (x n) (j + 1)) atTop (𝓝 x₀)
    intro h
    --> h : Tendsto x atTop (𝓝 (rate (j + 1) x₀))
    convert tendsto_radd (@ih (x₀ + 1 / 4) (h.trans_eq (congrArg _ ?_))) (tendsto_const_nhds (x := -1 / 4)) using 2
    --> x✝ : ℕ+  ⊢ Ke.low (↑x✝) (x x✝) (j + 1) = radd (↑x✝) (Ke.low (↑x✝) (x x✝) j) (-1 / 4)
    exacts [rfl, by ring, by unfold rate; push_cast; /-> ⊢ x₀ + (↑j + 1) / 4 = x₀ + 1 / 4 + ↑j / 4 -/ ring]

/-- The Gram form, with the kernel `κ` in the last gap. -/
def gram (s : Finset ι) (a x y z : ι → ℝ) (κ : ℝ → ℝ → ℝ) : ℝ :=
  ∑ i ∈ s, ∑ j ∈ s, a i * a j / (z i + z j) / (y i + y j) * κ (x i) (x j)

theorem bd_it3 (s : Finset ι) {a x y z : ι → ℕ+ → ℝ} {a₀ x₀ y₀ z₀ : ι → ℝ} (d : ℕ)
    (H : ∀ i ∈ s, Tendsto (a i) atTop (𝓝 (a₀ i)) ∧ Lev 3 (x i) (x₀ i) ∧ Lev 2 (y i) (y₀ i) ∧ Lev 1 (z i) (z₀ i)) :
    (0 ≤ gram s a₀ x₀ y₀ z₀ fun u v => 1 / (u + v)) ∧
    Bd (L := L) (fun n => ∑ i ∈ s, a i n • it3 n (L * n) (x i n) (y i n) (z i n) (L * n - d))
      √(gram s a₀ x₀ y₀ z₀ fun u v => 1 / (u + v)) := by
  replace H (i hi) := (H i hi).imp_right (And.imp Lev.low (And.imp Lev.low Lev.low))
  --> H : ∀ i ∈ s, Tendsto (a i) atTop (𝓝 (a₀ i)) ∧ Rate (fun n => low (↑n) (x i n) 3) (x₀ i) ∧ Rate (fun n => low (↑n) (y i n) 2) (y₀ i) ∧ Rate (fun n => low (↑n) (z i n) 1) (z₀ i)
  have t := tendsto_finsetSum s fun i hi => tendsto_finsetSum s fun j hj => ((H i hi).1.mul (H j hj).1).mul
    ((H i hi).2.1.div (H j hj).2.1 ((H i hi).2.2.1.div (H j hj).2.2.1 ((H i hi).2.2.2.div (H j hj).2.2.2
      (tendsto_const_nhds (x := 1)))))
  --> t : Tendsto (fun b => ∑ c ∈ s, ∑ c_1 ∈ s, a c b * a c_1 b * (1 / radd (↑b) (low (↑b) (z c b) 1) (low (↑b) (z c_1 b) 1) / radd (↑b) (low (↑b) (y c b) 2) (low (↑b) (y c_1 b) 2) / radd (↑b) (low (↑b) (x c b) 3) (low (↑b) (x c_1 b) 3))) atTop (𝓝 (∑ c ∈ s, ∑ c_1 ∈ s, a₀ c * a₀ c_1 * (1 / (z₀ c + z₀ c_1) / (y₀ c + y₀ c_1) / (x₀ c + x₀ c_1))))
  have e := (s.eventually_all.2 fun i hi => (H i hi).2.1.ok.and ((H i hi).2.2.1.ok.and (H i hi).2.2.2.ok)).mono
    fun n h => ip_sum_it3 s (a · n) h (Nat.sub_le (L * n) d)
  simp only [gram, show ∀ a x y z : ℝ, a / z / y * (1 / x) = a * (1 / z / y / x) from fun _ _ _ _ => by ring]
  --> ⊢ 0 ≤ ∑ x ∈ s, ∑ x_1 ∈ s, a₀ x * a₀ x_1 * (1 / (z₀ x + z₀ x_1) / (y₀ x + y₀ x_1) / (x₀ x + x₀ x_1)) ∧ Bd … √(∑ x ∈ s, ∑ x_1 ∈ s, a₀ x * a₀ x_1 * (1 / (z₀ x + z₀ x_1) / (y₀ x + y₀ x_1) / (x₀ x + x₀ x_1)))
  refine ⟨ge_of_tendsto t (e.mono fun _ => (ip_self_nonneg _).trans), .mono ⟨_, ((tendsto_rho (-1 / 4)).pow 3).abs.mul t.sqrt,
    e.mono fun n h => ⟨.sum _ _ _ fun _ _ => isHomogeneous_smul (far_it3 d).1 _, ?_⟩⟩ (by rw [one_pow, abs_one, one_mul])⟩
  --> n : ℕ+
  --> ⊢ nrm ((gam (far ↑n)) (… n)) ≤ |rho (↑n) (-1 / 4) ^ 3| * √(∑ c ∈ s, ∑ c_1 ∈ s, a c n * a c_1 n * (1 / radd (↑n) (low (↑n) (z c n) 1) (low (↑n) (z c_1 n) 1) / radd (↑n) (low (↑n) (y c n) 2) (low (↑n) (y c_1 n) 2) / radd (↑n) (low (↑n) (x c n) 3) (low (↑n) (x c_1 n) 3)))
  simp only [map_sum, map_smul, far_it3, smul_comm (a _ n), ← smul_sum]
  --> ⊢ nrm (rho (↑n) (-1 / 4) ^ 3 • ∑ x_1 ∈ s, a x_1 n • it3 (↑n) (L * ↑n) (low (↑n) (x x_1 n) 3) (low (↑n) (y x_1 n) 2) (low (↑n) (z x_1 n) 1) (L * ↑n - d)) ≤ …
  grw [nrm_smul, nrm, h]

/-- The norm of `cub`, with the weight `exp (0.6 (u₁ + u₂ + u₃))`. -/
def wt (x y z : ℝ) : ℝ := √(1 / (z + z - 1.2) / (y + y - 1.2) / (x + x - 1.2))

theorem exp_le_tiny (hL : 100 ≤ L) (h : 0.6 ≤ x₀) : Real.exp (-(x₀ * L)) ≤ 9e-27 := by
  grw [show -(x₀ * L) ≤ (60 : ℕ) * -1 by grw [← h, ← hL]; norm_num, Real.exp_nat_mul, Real.exp_neg_one_lt_d9]
  --> ⊢ 0.3678794412 ^ 60 ≤ 9e-27
  norm_num

theorem bd_forget (hL : 100 ≤ L) (hκ : Lev 3 κ κ₀) (hx : Lev 3 x x₀) (hy : Lev 2 y y₀) (hz : Lev 1 z z₀)
    {i : ℕ → ℕ} (hi : ∀ t, i t ≤ t + 1) :
    Bd (fun n => hh n ^ 2 • ∑ t ∈ range (L * n), rho n (κ n) ^ t • shift (-i t : ZMod (L * n))
      (it3 n _ (x n) (y n) (z n) (L * n - 1) - it3 n _ (x n) (y n) (z n) (L * n - 1 - t)))
      (9e-27 / (κ₀ - 0.6) * wt x₀ y₀ z₀) := by
  have h0 : 0 < κ₀ - 0.6 := by linarith [hκ.2]
  refine .mono ⟨_, ((tendsto_rho_pow 0.6 L).div (hκ.low.1.sub_const _) h0.ne').mul (((tendsto_rho (-1 / 4)).pow 6).mul
    (hx.low.gap (hy.low.gap (hz.low.gap (tendsto_const_nhds (x := 1))))).sqrt), ?_⟩ (by grw [exp_le_tiny hL le_rfl, wt, one_pow, one_mul])
  filter_upwards [hκ.low.ok, hx.low.ok, hy.low.ok, hz.low.ok] with n hκ hx hy hz
  --> n : ℕ+;  hκ : Ok (↑n) (low (↑n) (κ n) 3);  hx : Ok (↑n) (low (↑n) (x n) 3)
  --> hy : Ok (↑n) (low (↑n) (y n) 2);  hz : Ok (↑n) (low (↑n) (z n) 1)  ⊢ (long)
  have H (t) := (@far_it3 n (L * n) (x n) (y n) (z n) 1).1.sub (@far_it3 n _ (x n) (y n) (z n) (1 + t)).1
  --> H : ∀ (t : ℕ), (it3 (↑n) (L * ↑n) (x n) (y n) (z n) (L * ↑n - 1) - it3 (↑n) (L * ↑n) (x n) (y n) (z n) (L * ↑n - (1 + t))).IsHomogeneous 3
  --> ⊢ (long)
  simp only [Nat.sub_sub, Pi.div_apply]
  refine ⟨isHomogeneous_smul (.sum _ _ _ fun t _ => isHomogeneous_smul (H t).rename_isHomogeneous _) _, ?_⟩
  --> ⊢ nrm ((gam (far ↑n)) (hh ↑n ^ 2 • ∑ x_1 ∈ range (L * ↑n), rho (↑n) (κ n) ^ x_1 • (shift (-↑(i x_1))) (… - it3 (↑n) (L * ↑n) (x n) (y n) (z n) (L * ↑n - (1 + x_1))))) ≤ rho (↑n) 0.6 ^ (L * ↑n) / (low (↑n) (κ n) 3 - 0.6) * (rho (↑n) (-1 / 4) ^ 6 * √(1 / gap (↑n) (low (↑n) (z n) 1) (low (↑n) (z n) 1) / gap (↑n) (low (↑n) (y n) 2) (low (↑n) (y n) 2) / gap (↑n) (low (↑n) (x n) 3) (low (↑n) (x n) 3)))
  grw [map_smul, map_sum, nrm_smul, nrm_sum_le, abs_sq, ← (le_div_iff₀ (sub_pos.2 hκ.1)).2 (?_ :
    hh n ^ 2 * (∑ t ∈ range (L * n), rho n (low n (κ n) 3) ^ t * rho n 0.6 ^ (L * n - 1 - t)) * _ ≤ _), mul_assoc, sum_mul]
  --> ⊢ hh ↑n ^ 2 * ∑ i_1 ∈ range (L * ↑n), nrm ((gam (far ↑n)) (rho (↑n) (κ n) ^ i_1 • (shift (-↑(i i_1))) (… - it3 (↑n) (L * ↑n) (x n) (y n) (z n) (L * ↑n - (1 + i_1))))) ≤ hh ↑n ^ 2 * ∑ i ∈ range (L * ↑n), rho (↑n) (low (↑n) (κ n) 3) ^ i * rho (↑n) 0.6 ^ (L * ↑n - 1 - i) * …
  · gcongr _ * ∑ t ∈ _, ?_ with t
    --> t : ℕ;  a✝ : t ∈ range (L * ↑n)
    --> ⊢ nrm ((gam (far ↑n)) (rho (↑n) (κ n) ^ t • (shift (-↑(i t))) (… - it3 (↑n) (L * ↑n) (x n) (y n) (z n) (L * ↑n - (1 + t))))) ≤ rho (↑n) (low (↑n) (κ n) 3) ^ t * rho (↑n) 0.6 ^ (L * ↑n - 1 - t) * …
    have W := one_le_rho n; have := hx.pos
    --> W : 1 ≤ rho (↑n) (-1 / 4);  this : 0 < rho (↑n) 0.6
    grw [map_smul, nrm_smul, nrm_far_shift _ (H t), map_sub, (far_it3 _).2, (far_it3 _).2, ← smul_sub, nrm_smul, ← Nat.sub_sub,
      nrm_it3_sub hx hy hz (Nat.sub_le ..) (Nat.sub_le ..), pow_le_pow_right₀ W (hi t), ← abs_of_nonneg hκ.2, rho_low]
    --> ⊢ |rho (↑n) (κ n) ^ t| * ((rho (↑n) (-1 / 4) ^ (t + 1)) ^ 3 * (|rho (↑n) (-1 / 4) ^ 3| * (… * rho (↑n) 0.6 ^ (L * ↑n - 1 - t)))) ≤ |rho (↑n) (κ n) * rho (↑n) (-1 / 4) ^ 3| ^ t * rho (↑n) 0.6 ^ (L * ↑n - 1 - t) * (rho (↑n) (-1 / 4) ^ 6 * √(1 / gap (↑n) (low (↑n) (z n) 1) (low (↑n) (z n) 1) / gap (↑n) (low (↑n) (y n) 2) (low (↑n) (y n) 2) / gap (↑n) (low (↑n) (x n) 3) (low (↑n) (x n) 3)))
    simp only [abs_mul, abs_pow, abs_of_nonneg (zero_le_one.trans W)]
    --> ⊢ |rho (↑n) (κ n)| ^ t * ((rho (↑n) (-1 / 4) ^ (t + 1)) ^ 3 * (rho (↑n) (-1 / 4) ^ 3 * …)) ≤ (|rho (↑n) (κ n)| * rho (↑n) (-1 / 4) ^ 3) ^ t * rho (↑n) 0.6 ^ (L * ↑n - 1 - t) * …
    apply le_of_eq; ring
  --> ⊢ (hh ↑n ^ 2 * ∑ t ∈ range (L * ↑n), rho (↑n) (low (↑n) (κ n) 3) ^ t * rho (↑n) 0.6 ^ (L * ↑n - 1 - t)) * (low (↑n) (κ n) 3 - 0.6) ≤ rho (↑n) 0.6 ^ (L * ↑n)
  · have := geom_sum₂_mul (rho n (low n (κ n) 3)) (rho n 0.6) (L * n)
    --> this : (∑ i ∈ range (L * ↑n), rho (↑n) (low (↑n) (κ n) 3) ^ i * rho (↑n) 0.6 ^ (L * ↑n - 1 - i)) * (rho (↑n) (low (↑n) (κ n) 3) - rho (↑n) 0.6) = rho (↑n) (low (↑n) (κ n) 3) ^ (L * ↑n) - rho (↑n) 0.6 ^ (L * ↑n)
    rw [show ∀ x, rho n x - rho n 0.6 = hh n ^ 2 * (0.6 - x) by intro; unfold rho; ring] at this
    --> this : … * (hh ↑n ^ 2 * (0.6 - low (↑n) (κ n) 3)) = …
    linear_combination pow_nonneg hκ.2 (L * n) - this

theorem bd_exit (hL : 100 ≤ L) (hα : Tendsto α atTop (𝓝 α₀)) (hκ : Lev 3 κ κ₀) (hx : Lev 3 x x₀) (hy : Lev 2 y y₀)
    (hz : Lev 1 z z₀) {k : ℝ} (e : rate 3 κ₀ = k) : Bd (fun n => α n • hh n ^ 2 • ∑ t ∈ range (L * n),
      rho n (κ n) ^ t • it3 n _ (x n) (y n) (z n) (L * n - 1 - t) - (α₀ / k) • cub L x₀ y₀ z₀ n)
      (|α₀| * (18e-27 / (κ₀ - 0.6) * wt x₀ y₀ z₀)) := by
  have h0 : 0 < κ₀ - 0.6 := by linarith [hκ.2]
  have h2 : κ₀ ≤ k := e ▸ le_add_of_nonneg_right (by positivity)
  have h1 : 0 < k := by linarith
  have h3 := e ▸ hκ.1
  --> h3 : Tendsto κ atTop (𝓝 k)
  have t : Tendsto (fun n : ℕ+ => hh n ^ 2 * ∑ t ∈ range (L * n), rho n (κ n) ^ t) atTop
      (𝓝 ((1 - Real.exp (-k * L)) / k)) := by
    refine (((tendsto_one_add_pow (g := fun n => -(hh n ^ 2 * κ n)) (h3.neg.congr fun n => ?_) L).const_sub 1).div
      h3 h1.ne').congr' ((h3.eventually_ne h1.ne').mono fun n h => ?_)
    --> n : ℕ+  ⊢ -κ n = ↑↑n * -(hh ↑n ^ 2 * κ n)
    · have := cast_pos n
      --> this : 0 < ↑↑n
      rw [hh_sq]; /-> ⊢ -κ n = ↑↑n * -((↑↑n)⁻¹ * κ n) -/ field
    --> n : ℕ+;  h : κ n ≠ 0  ⊢ ((fun x => 1 - (1 + -(hh ↑x ^ 2 * κ x)) ^ (L * ↑x)) / κ) n = … n
    · rw [Pi.div_apply, ← mul_neg_geom_sum, ← sub_eq_add_neg]; unfold rho; /-> ⊢ ((1 - (1 - hh ↑n ^ 2 * κ n)) * ∑ i ∈ range (L * ↑n), (1 - hh ↑n ^ 2 * κ n) ^ i) / κ n = (fun n => hh ↑n ^ 2 * ∑ t ∈ range (L * ↑n), (1 - hh ↑n ^ 2 * κ n) ^ t) n -/ field
  have b := (bd_it3 (L := L) univ (a₀ := (cond · (α₀ * ((1 - Real.exp (-k * L)) / k)) (-(α₀ / k))))
    (a := (cond · (fun n => α n * (hh n ^ 2 * ∑ t ∈ range (L * n), rho n (κ n) ^ t)) fun _ => -(α₀ / k)))
    (x := (cond · x fun _ => rate 3 x₀)) (y := (cond · y fun _ => rate 2 y₀)) (z := (cond · z fun _ => rate 1 z₀))
    (x₀ := fun _ => x₀) (y₀ := fun _ => y₀) (z₀ := fun _ => z₀) 1 (Bool.forall_bool.2
    ⟨fun _ => ⟨tendsto_const_nhds, .const hx.2, .const hy.2, .const hz.2⟩, fun _ => ⟨hα.mul t, hx, hy, hz⟩⟩)).2
  refine ((((bd_forget hL hκ hx hy hz fun _ => Nat.zero_le _).smul' hα.neg).add
    (b.mono (B' := |α₀| * (9e-27 / (κ₀ - 0.6)) * wt x₀ y₀ z₀) ?_)).congr fun n => ?_).mono (by rw [abs_neg]; apply le_of_eq; /-> ⊢ |α₀| * (9e-27 / (κ₀ - 0.6) * wt x₀ y₀ z₀) + |α₀| * (9e-27 / (κ₀ - 0.6)) * wt x₀ y₀ z₀ = |α₀| * (18e-27 / (κ₀ - 0.6) * wt x₀ y₀ z₀) -/ ring)
  --> ⊢ √(gram univ (fun x => bif x then α₀ * ((1 - Real.exp (-k * ↑L)) / k) else -(α₀ / k)) (fun x => x₀) (fun x => y₀) (fun x => z₀) fun u v => 1 / (u + v)) ≤ |α₀| * (9e-27 / (κ₀ - 0.6)) * wt x₀ y₀ z₀
  · have := hx.2; have := hy.2; have := hz.2
    --> this✝¹ : 3 / 4 ≤ x₀;  this✝ : 3 / 4 ≤ y₀;  this : 3 / 4 ≤ z₀
    have : 0 < x₀ + x₀ - 1.2 := by linarith
    have : 0 < y₀ + y₀ - 1.2 := by linarith
    have : 0 < z₀ + z₀ - 1.2 := by linarith
    calc _ = √((|α₀| * (Real.exp (-(k * L)) / k)) ^ 2 * (1 / (z₀ + z₀) / (y₀ + y₀) / (x₀ + x₀))) := by
          simp only [gram, Fintype.sum_bool, cond_true, cond_false, mul_pow, sq_abs, neg_mul]; congr 1; ring
      _ ≤ _ := by
          grw [Real.sqrt_mul (sq_nonneg _), Real.sqrt_sq (by positivity), wt, exp_le_tiny hL ((sub_pos.1 h0).le.trans h2)]
          --> ⊢ |α₀| * (9e-27 / k) * √… ≤ |α₀| * (9e-27 / (κ₀ - 0.6)) * √(1 / (z₀ + z₀ - 1.2) / (y₀ + y₀ - 1.2) / (x₀ + x₀ - 1.2))
          gcongr <;> linarith
  --> n : ℕ+  ⊢ (long)
  · simp only [Pi.add_apply, Fintype.sum_bool, cond_true, cond_false, shift_zero, smul_sub, sum_sub_distrib, ← sum_smul,
      cub, Nat.cast_zero, neg_zero]
    module

variable {s : Finset ι} {a x y z : ι → ℝ}

theorem bd_cub (L : ℕ) (a : ι → ℝ) (H : ∀ i ∈ s, 3 / 4 ≤ x i ∧ 3 / 4 ≤ y i ∧ 3 / 4 ≤ z i) :
    (0 ≤ gram s a x y z fun u v => 1 / (u + v)) ∧
    Bd (∑ i ∈ s, a i • cub L (x i) (y i) (z i)) √(gram s a x y z fun u v => 1 / (u + v)) :=
  (bd_it3 (L := L) s (a₀ := a) 1 fun i hi =>
    ⟨tendsto_const_nhds, .const (H i hi).1, .const (H i hi).2.1, .const (H i hi).2.2⟩).imp_right
    fun h => h.congr fun n => by rw [Finset.sum_apply]; /-> ⊢ ∑ i ∈ s, a i • it3 (↑n) (L * ↑n) (rate 3 (x i)) (rate 2 (y i)) (rate 1 (z i)) (L * ↑n - 1) = ∑ c ∈ s, (a c • cub L (x c) (y c) (z c)) n -/ rfl

def lor (l u v : ℝ) : ℝ := (1 / (l + u) + 1 / (l + v)) / (2 * l) / (u + v)

theorem bd_geo (hL : 100 ≤ L) (a : ι → ℝ) (H : ∀ i ∈ s, 3 / 4 ≤ x i ∧ 3 / 4 ≤ y i ∧ 3 / 4 ≤ z i) {l : ℝ} (hl : 3 / 4 ≤ l)
    (hx : ∀ i ∈ s, x i ≠ l) : 0 ≤ gram s a x y z (lor l) ∧
    Bd (fun n => shift (-1) (hh n ^ 2 • geo (rho n (rate 3 l)) ((∑ i ∈ s, a i • cub L (x i) (y i) (z i)) n)))
      (√(gram s a x y z (lor l)) + 9e-27 / (l - 0.6) * ∑ i ∈ s, |a i| * wt (x i) (y i) (z i)) := by
  have b := bd_it3 (L := L) (s ×ˢ univ) (a₀ := fun p => cond p.2 1 (-1) * (a p.1 / (x p.1 - l)))
    (x₀ := fun p => cond p.2 l (x p.1)) 0 fun p hp => have h := H _ (mem_product.1 hp).1
    ⟨tendsto_const_nhds, .const (by cases p.2; exacts [h.1, hl]), .const h.2.1, .const h.2.2⟩
  rw [show gram (s ×ˢ univ) _ _ _ _ _ = gram s a x y z (lor l) from ?_] at b
  --> b : 0 ≤ gram s a x y z (lor l) ∧ Bd (fun n => ∑ i ∈ s ×ˢ univ, ((bif i.2 then 1 else -1) * (a i.1 / (x i.1 - l))) • it3 (↑n) (L * ↑n) (rate 3 (bif i.2 then l else x i.1)) (rate 2 (y i.1)) (rate 1 (z i.1)) (L * ↑n - 0)) √(gram s a x y z (lor l))
  · refine ⟨b.1, ((b.2.add (.sum fun i hi => (bd_forget hL (.const hl) (.const (H i hi).1) (.const (H i hi).2.1)
      (.const (H i hi).2.2) fun _ => le_rfl).smul (a i))).congr fun n => ?_).mono ?_⟩
    --> n : ℕ+  ⊢ (long)
    · simp only [Pi.add_apply, Finset.sum_apply, Pi.smul_apply, sum_product, Fintype.sum_bool, cond_true, cond_false]
      rw [map_sum, smul_sum, map_sum, ← sum_add_distrib]
      refine sum_congr rfl fun i hi => ?_
      --> i : ι;  hi : i ∈ s  ⊢ (long)
      have := sub_ne_zero.2 (hx i hi)
      --> this : x i - l ≠ 0  ⊢ (long)
      rw [one_mul, neg_one_mul, neg_smul, ← sub_eq_add_neg, ← smul_sub, it3, it3, nest_eq, nest_eq (x := rate 3 (x i)),
        ← filt_filt, ← nest_eq, ← it3, smul_smul, show a i / (x i - l) * (rho n (rate 3 l) - rho n (rate 3 (x i))) = a i * hh n ^ 2 by
          unfold rho rate; field, filt_apply]
      simp only [map_smul, map_sum, map_sub, shift_shift, geo_apply, cub, Nat.sub_zero, smul_sub, sum_sub_distrib,
        Nat.cast_succ, neg_add_rev, ← sub_eq_add_neg]
      module
    --> ⊢ √(gram s a x y z (lor l)) + ∑ i ∈ s, |a i| * (9e-27 / (l - 0.6) * wt (x i) (y i) (z i)) ≤ √(gram s a x y z (lor l)) + …
    · simp only [Finset.mul_sum, mul_left_comm |a _|, le_refl]
  --> ⊢ (gram (s ×ˢ univ) (fun p => (bif p.2 then 1 else -1) * (a p.1 / (x p.1 - l))) (fun p => bif p.2 then l else x p.1) (fun p => y p.1) (fun p => z p.1) fun u v => 1 / (u + v)) = gram s a x y z (lor l)
  · simp only [gram, sum_product, Fintype.sum_bool, cond_true, cond_false, ← sum_add_distrib, lor]
    refine sum_congr rfl fun i hi => sum_congr rfl fun j hj => ?_
    --> i : ι;  hi : i ∈ s;  j : ι;  hj : j ∈ s  ⊢ (long)
    have := sub_ne_zero.2 (hx i hi); have := sub_ne_zero.2 (hx j hj); have := (H i hi).1; have := (H j hj).1
    --> this✝² : x i - l ≠ 0;  this✝¹ : x j - l ≠ 0;  this✝ : 3 / 4 ≤ x i;  this : 3 / 4 ≤ x j  ⊢ (long)
    generalize z i + z j = u, y i + y j = v
    --> u v : ℝ
    --> ⊢ 1 * (a i / (x i - l)) * (1 * (a j / (x j - l))) / u / v * (1 / (l + l)) + 1 * (a i / (x i - l)) * (-1 * (a j / (x j - l))) / u / v * (1 / (l + x j)) + (-1 * (a i / (x i - l)) * (1 * (a j / (x j - l))) / u / v * (1 / (x i + l)) + -1 * (a i / (x i - l)) * (-1 * (a j / (x j - l))) / u / v * (1 / (x i + x j))) = a i * a j / u / v * ((1 / (l + x i) + 1 / (l + x j)) / (2 * l) / (x i + x j))
    field

/-- The Laplace transform of the kernel of `w`. -/
def lapl (w : Wt) (x : ℝ) : ℝ := w.inf / 2 + ∑ j ∈ range w.m, w.K j / (2 * w.lam j) / (w.lam j + x)

theorem dual_cub [NeZero L] (hL : 100 ≤ L) (H : ∀ i ∈ s, 3 / 4 ≤ x i ∧ 3 / 4 ≤ y i ∧ 3 / 4 ≤ z i) {w : Wt} {ω : RootSeq L} {δ : ℝ}
    (hw : Dominates {w with lam j := rate 3 (w.lam j)} ω) (hl : ∀ j < w.m, 3 / 4 ≤ w.lam j ∧ ∀ i ∈ s, x i ≠ w.lam j)
    (hδ : √(1.001 * (1.01 * gram s a x y z (fun u v => (lapl w u + lapl w v) / (u + v))
      + 455625e-54 * (∑ i ∈ s, |a i| * wt (x i) (y i) (z i)) ^ 2 * lapl w 0)) < δ) :
    Loc ω (∑ i ∈ s, a i • cub L (x i) (y i) (z i)) δ := by
  have b := bd_cub L a H
  --> b : (0 ≤ gram s a x y z fun u v => 1 / (u + v)) ∧ Bd (∑ i ∈ s, a i • cub L (x i) (y i) (z i)) √(gram s a x y z fun u v => 1 / (u + v))
  have g (j) (hj : j < w.m) := bd_geo hL a H (hl j hj).1 (hl j hj).2
  --> g : ∀ j < w.m, 0 ≤ gram s a x y z (lor (w.lam j)) ∧ Bd (fun n => (shift (-1)) (hh ↑n ^ 2 • (geo (rho (↑n) (rate 3 (w.lam j)))) ((∑ i ∈ s, a i • cub L (x i) (y i) (z i)) n))) (√(gram s a x y z (lor (w.lam j))) + 9e-27 / (w.lam j - 0.6) * ∑ i ∈ s, |a i| * wt (x i) (y i) (z i))
  refine b.2.flux hw (fun j hj => (g j hj).2) (lt_of_le_of_lt ?_ hδ)
  gcongr √(_ * ?_)
  have ⟨w0, w1⟩ := hw.1
  --> w0 : 0 < { m := w.m, inf := w.inf, lam := fun j => rate 3 (w.lam j), K := w.K }.inf
  --> w1 : ∀ j < { m := w.m, inf := w.inf, lam := fun j => rate 3 (w.lam j), K := w.K }.m, 0 < { m := w.m, inf := w.inf, lam := fun j => rate 3 (w.lam j), K := w.K }.lam j ∧ 0 ≤ { m := w.m, inf := w.inf, lam := fun j => rate 3 (w.lam j), K := w.K }.K j
  --> ⊢ (long)
  dsimp only at w0 w1 ⊢
  --> w0 : 0 < w.inf;  w1 : ∀ j < w.m, 0 < rate 3 (w.lam j) ∧ 0 ≤ w.K j
  --> ⊢ w.inf * √(gram s a x y z fun u v => 1 / (u + v)) ^ 2 + ∑ j ∈ range w.m, w.K j * ((√(gram s a x y z (lor (w.lam j))) + 9e-27 / (w.lam j - 0.6) * ∑ i ∈ s, |a i| * wt (x i) (y i) (z i)) ^ 2 / (1 - Real.exp (-(rate 3 (w.lam j) * ↑L))) ^ 2) ≤ (1.01 * gram s a x y z fun u v => (lapl w u + lapl w v) / (u + v)) + 455625e-54 * (∑ i ∈ s, |a i| * wt (x i) (y i) (z i)) ^ 2 * lapl w 0
  have e : gram s a x y z (fun u v => (lapl w u + lapl w v) / (u + v))
      = w.inf * gram s a x y z (fun u v => 1 / (u + v)) + ∑ j ∈ range w.m, w.K j * gram s a x y z (lor (w.lam j)) := by
    simp only [gram, Finset.mul_sum, sum_comm (s := range _), ← sum_add_distrib]
    --> ⊢ ∑ x_1 ∈ s, ∑ x_2 ∈ s, a x_1 * a x_2 / (z x_1 + z x_2) / (y x_1 + y x_2) * ((lapl w (x x_1) + lapl w (x x_2)) / (x x_1 + x x_2)) = ∑ x_1 ∈ s, ∑ x_2 ∈ s, (w.inf * (a x_1 * a x_2 / (z x_1 + z x_2) / (y x_1 + y x_2) * (1 / (x x_1 + x x_2))) + ∑ x_3 ∈ range w.m, w.K x_3 * (a x_1 * a x_2 / (z x_1 + z x_2) / (y x_1 + y x_2) * lor (w.lam x_3) (x x_1) (x x_2)))
    refine sum_congr rfl fun i _ => sum_congr rfl fun j _ => ?_
    --> i : ι;  x✝¹ : i ∈ s;  j : ι;  x✝ : j ∈ s
    --> ⊢ a i * a j / (z i + z j) / (y i + y j) * ((lapl w (x i) + lapl w (x j)) / (x i + x j)) = w.inf * (a i * a j / (z i + z j) / (y i + y j) * (1 / (x i + x j))) + ∑ x_1 ∈ range w.m, w.K x_1 * (a i * a j / (z i + z j) / (y i + y j) * lor (w.lam x_1) (x i) (x j))
    rw [lapl, lapl, add_add_add_comm, ← sum_add_distrib, add_div, mul_add, sum_div, Finset.mul_sum]
    --> ⊢ … * ((w.inf / 2 + w.inf / 2) / (x i + x j)) + ∑ i_1 ∈ range w.m, … * ((w.K i_1 / (2 * w.lam i_1) / (w.lam i_1 + x i) + w.K i_1 / (2 * w.lam i_1) / (w.lam i_1 + x j)) / (x i + x j)) = w.inf * (… * (1 / (x i + x j))) + ∑ x_1 ∈ range w.m, w.K x_1 * (a i * a j / (z i + z j) / (y i + y j) * lor (w.lam x_1) (x i) (x j))
    exact congr($(by ring) + $(sum_congr rfl fun _ _ => by unfold lor; ring))
  have hA : 0 ≤ ∑ i ∈ s, |a i| * wt (x i) (y i) (z i) := by unfold wt; /-> ⊢ 0 ≤ ∑ i ∈ s, |a i| * √(1 / (z i + z i - 1.2) / (y i + y i - 1.2) / (x i + x i - 1.2)) -/ positivity
  generalize ∑ i ∈ s, |a i| * wt (x i) (y i) (z i) = A at hA
  --> A : ℝ;  hA : 0 ≤ A
  --> ⊢ … + ∑ j ∈ range w.m, w.K j * ((√(gram s a x y z (lor (w.lam j))) + 9e-27 / (w.lam j - 0.6) * A) ^ 2 / …) ≤ … + 455625e-54 * A ^ 2 * lapl w 0
  rw [e, Real.sq_sqrt b.1, lapl, mul_add, mul_add, add_add_add_comm, Finset.mul_sum, Finset.mul_sum, ← sum_add_distrib]
  --> ⊢ (w.inf * gram s a x y z fun u v => 1 / (u + v)) + … ≤ 1.01 * (w.inf * gram s a x y z fun u v => 1 / (u + v)) + 455625e-54 * A ^ 2 * (w.inf / 2) + ∑ x_1 ∈ range w.m, (1.01 * (w.K x_1 * gram s a x y z (lor (w.lam x_1))) + 455625e-54 * A ^ 2 * (w.K x_1 / (2 * w.lam x_1) / (w.lam x_1 + 0)))
  refine add_le_add (by linarith [mul_nonneg w0.le b.1, mul_nonneg w0.le (sq_nonneg A)]) (sum_le_sum fun j hj => ?_)
  --> j : ℕ;  hj : j ∈ range w.m
  --> ⊢ … ≤ 1.01 * (w.K j * gram s a x y z (lor (w.lam j))) + 455625e-54 * A ^ 2 * (w.K j / (2 * w.lam j) / (w.lam j + 0))
  rw [mem_range] at hj
  --> hj : j < w.m
  have h1 := (hl j hj).1
  --> h1 : 3 / 4 ≤ w.lam j
  have h2 := (w1 j hj).2
  --> h2 : 0 ≤ w.K j
  have h3 (u v : ℝ) : (u + v) ^ 2 / (1 - 9e-27) ^ 2 ≤ 1.01 * u ^ 2 + 112.5 * v ^ 2 := by
    rw [div_le_iff₀ (by norm_num)]; /-> ⊢ (u + v) ^ 2 ≤ (1.01 * u ^ 2 + 112.5 * v ^ 2) * (1 - 9e-27) ^ 2 -/ linarith [sq_nonneg (u - 105 * v), sq_nonneg u, sq_nonneg v]
  have h4 : 0.2 * w.lam j ≤ w.lam j - 0.6 := by linarith
  have h5 : 0 < w.lam j - 0.6 := by linarith
  grw [exp_le_tiny (x₀ := rate 3 _) hL (le_add_of_le_of_nonneg (sub_pos.1 h5).le (by positivity)), h3, ← h4, Real.sq_sqrt (g j hj).1]
  --> ⊢ w.K j * (1.01 * gram s a x y z (lor (w.lam j)) + 112.5 * (9e-27 / (0.2 * w.lam j) * A) ^ 2) ≤ …
  apply le_of_eq; /-> ⊢ w.K j * (1.01 * gram s a x y z (lor (w.lam j)) + 112.5 * (9e-27 / (0.2 * w.lam j) * A) ^ 2) = 1.01 * (w.K j * gram s a x y z (lor (w.lam j))) + 455625e-54 * A ^ 2 * (w.K j / (2 * w.lam j) / (w.lam j + 0)) -/ field

end
end Phi.Ke
end

section -- Phi.Ke.Pow
/-! # The vertex of a sum of exponentials as a sum of ordered kernels (owner: helper6) -/

namespace Phi.Ke
noncomputable section
open MvPolynomial Finset Filter Topology Phi.Fk Phi.Mp Phi.Circ

variable {n N L : ℕ} {ι : Type}

/-- The `j`-th elementary symmetric polynomial of `a (d + u) • X (-1 - u)`, `u < K`. -/
def es (N : ℕ) (a : ℕ → ℝ) : (j d K : ℕ) → Fock (ZMod N)
  | 0, _, _ => 1
  | _ + 1, _, 0 => 0
  | j + 1, d, K + 1 => step (es N a (j + 1) (d + 1) K) (a d • es N a j (d + 1) K)

def sy (a : ℕ → ℝ) : (j d K : ℕ) → ℝ
  | 0, _, _ => 1
  | _ + 1, _, 0 => 0
  | j + 1, d, K + 1 => sy a (j + 1) (d + 1) K + a d ^ 2 * sy a j (d + 1) K

section
variable (a : ℕ → ℝ) (j d K : ℕ) {β : ℝ}

theorem past_es : Past K (es N a j d K) := by
  fun_induction es with
  --> ⊢ Past t✝ 1
  | case1 => exact past_one
  --> ⊢ Past 0 0
  | case2 => exact past_zero
  --> h : Past K✝ (es N a (j✝ + 1) (d✝ + 1) K✝);  h' : Past K✝ (es N a j✝ (d✝ + 1) K✝)
  --> ⊢ Past K✝.succ (step (es N a (j✝ + 1) (d✝ + 1) K✝) (a d✝ • es N a j✝ (d✝ + 1) K✝))
  | case3 _ _ _ h h' => exact h.step (h'.smul _)

theorem constantCoeff_es : constantCoeff (es N a (j + 1) d K) = 0 := by
  induction K generalizing d with
  --> ⊢ constantCoeff (es N a (j + 1) d 0) = 0
  | zero => rfl
  --> ih : ∀ (d : ℕ), constantCoeff (es N a (j + 1) d K) = 0
  --> ⊢ constantCoeff (es N a (j + 1) d (K + 1)) = 0
  | succ K ih => rw [es, step, Mp.shift, constantCoeff_rename, map_add, ih, map_mul, constantCoeff_X, zero_mul, add_zero]

theorem es_one : es N a 1 d K = ∑ u ∈ range K, a (d + u) • X (-1 - u : ZMod N) := by
  induction K generalizing d with
  --> ⊢ es N a 1 d 0 = ∑ u ∈ range 0, a (d + u) • X (-1 - ↑u)
  | zero => rfl
  | succ K ih =>
    --> ih : ∀ (d : ℕ), es N a 1 d K = ∑ u ∈ range K, a (d + u) • X (-1 - ↑u)
    --> ⊢ es N a 1 d (K + 1) = ∑ u ∈ range (K + 1), a (d + u) • X (-1 - ↑u)
    simp only [es, ih, step, sum_range_succ', map_add, map_sum, map_smul, shift_X, mul_smul_one, Nat.cast_succ,
      Nat.cast_zero]
    --> ⊢ ∑ x ∈ range K, a (d + 1 + x) • X (-1 + (-1 - ↑x)) + a d • X (-1 + 0) = ∑ x ∈ range K, a (d + (x + 1)) • X (-1 - (↑x + 1)) + a (d + 0) • X (-1 - 0)
    ring_nf

theorem es_eq_lin [NeZero N] : es N a 1 0 N = lin fun i => a (-1 - i).val := by
  rw [es_one, lin_apply, ← Circ.sum_val]
  --> ⊢ ∑ k, a (0 + k.val) • X (-1 - ↑k.val) = ∑ i, a (-1 - i).val • X i
  exact Fintype.sum_equiv (.subLeft (-1)) _ _ fun i => by
    --> i : ZMod N
    --> ⊢ a (0 + i.val) • X (-1 - ↑i.val) = a (-1 - (Equiv.subLeft (-1)) i).val • X ((Equiv.subLeft (-1)) i)
    rw [Equiv.subLeft_apply, sub_sub_cancel, zero_add, ZMod.natCast_zmod_val]

theorem ip_es (h : K ≤ N) : ip (es N a j d K) (es N a j d K) = sy a j d K ∧
    ip (es N a j d K) (es N a 1 d K ^ j) = j.factorial * sy a j d K := by
  fun_induction sy with
  --> h : t✝ ≤ N
  --> ⊢ ip (es N a 0 d✝ t✝) (es N a 0 d✝ t✝) = 1 ∧ ip (es N a 0 d✝ t✝) (es N a 1 d✝ t✝ ^ 0) = ↑(Nat.factorial 0) * 1
  | case1 => simp [es]
  --> h : 0 ≤ N
  --> ⊢ ip (es N a n✝.succ d✝ 0) (es N a n✝.succ d✝ 0) = 0 ∧ ip (es N a n✝.succ d✝ 0) (es N a 1 d✝ 0 ^ n✝.succ) = ↑n✝.succ.factorial * 0
  | case2 => simp [es]
  | case3 j d K h1 h2 =>
    --> h1 : K ≤ N → ip (es N a (j + 1) (d + 1) K) (es N a (j + 1) (d + 1) K) = sy a (j + 1) (d + 1) K ∧ ip (es N a (j + 1) (d + 1) K) (es N a 1 (d + 1) K ^ (j + 1)) = ↑(j + 1).factorial * sy a (j + 1) (d + 1) K
    --> h2 : K ≤ N → ip (es N a j (d + 1) K) (es N a j (d + 1) K) = sy a j (d + 1) K ∧ ip (es N a j (d + 1) K) (es N a 1 (d + 1) K ^ j) = ↑j.factorial * sy a j (d + 1) K
    --> h : K.succ ≤ N
    --> ⊢ ip (es N a j.succ d K.succ) (es N a j.succ d K.succ) = sy a (j + 1) (d + 1) K + a d ^ 2 * sy a j (d + 1) K ∧ ip (es N a j.succ d K.succ) (es N a 1 d K.succ ^ j.succ) = ↑j.succ.factorial * (sy a (j + 1) (d + 1) K + a d ^ 2 * sy a j (d + 1) K)
    have z (j) : pderiv 0 (es N a j (d + 1) K) = 0 := (past_es a _ _ _).origin h
    have e (j) (q) : ip (es N a j (d + 1) K) ((es N a 1 (d + 1) K + X 0 * q) ^ j)
        = ip (es N a j (d + 1) K) (es N a 1 (d + 1) K ^ j) := by
      obtain ⟨r, hr⟩ := sub_dvd_pow_sub_pow (es N a 1 (d + 1) K + X 0 * q) (es N a 1 (d + 1) K) j
      --> r : Fock (ZMod N)
      --> hr : (es N a 1 (d + 1) K + X 0 * q) ^ j - es N a 1 (d + 1) K ^ j = (es N a 1 (d + 1) K + X 0 * q - es N a 1 (d + 1) K) * r
      rw [← sub_eq_zero, ← ip_sub_right, hr, add_sub_cancel_left, mul_assoc, ip_X_mul_right, z, ip_zero_left]
    specialize h1 (by omega)
    --> h1 : ip (es N a (j + 1) (d + 1) K) (es N a (j + 1) (d + 1) K) = sy a (j + 1) (d + 1) K ∧ ip (es N a (j + 1) (d + 1) K) (es N a 1 (d + 1) K ^ (j + 1)) = ↑(j + 1).factorial * sy a (j + 1) (d + 1) K
    specialize h2 (by omega)
    --> h2 : ip (es N a j (d + 1) K) (es N a j (d + 1) K) = sy a j (d + 1) K ∧ ip (es N a j (d + 1) K) (es N a 1 (d + 1) K ^ j) = ↑j.factorial * sy a j (d + 1) K
    rw [es, ip_step (z _) (z _) (((past_es a _ _ _).smul _).origin h), es, step, step, ← map_pow, ip_shift, ip_add_left,
      ip_X_mul_left, Derivation.leibniz_pow, ← Nat.cast_smul_eq_nsmul ℝ, map_add, z,
      show pderiv 0 (X 0 * a d • es N a 0 (d + 1) K) = a d • 1 by rw [es, mul_smul_one, Derivation.map_smul, pderiv_X_self]]
    --> ⊢ ip (es N a (j + 1) (d + 1) K) (es N a (j + 1) (d + 1) K) + ip (a d • es N a j (d + 1) K) (a d • es N a j (d + 1) K) = … ∧ ip (es N a (j + 1) (d + 1) K) ((es N a (0 + 1) (d + 1) K + X 0 * a d • es N a 0 (d + 1) K) ^ j.succ) + ip (a d • es N a j (d + 1) K) (↑j.succ • (es N a (0 + 1) (d + 1) K + X 0 * a d • es N a 0 (d + 1) K) ^ (j.succ - 1) • (0 + a d • 1)) = …
    simp only [zero_add, smul_eq_mul, mul_smul_one, ip_smul_left, ip_smul_right, Nat.succ_sub_one, e, h1, h2,
      Nat.factorial_succ, Nat.cast_mul, Nat.succ_eq_add_one]
    --> ⊢ sy a (j + 1) (d + 1) K + a d * (a d * sy a j (d + 1) K) = … ∧ ↑(j + 1) * ↑j.factorial * sy a (j + 1) (d + 1) K + ↑(j + 1) * (a d * (a d * (↑j.factorial * sy a j (d + 1) K))) = ↑(j + 1) * ↑j.factorial * …
    constructor <;> ring

theorem sy_nonneg : 0 ≤ sy a j d K := (ip_es a j d K le_rfl).1 ▸ ip_self_nonneg _

theorem sy_one_le (h : ∀ d, a d ^ 2 ≤ β) : sy a 1 d K ≤ K * β := by
  induction K generalizing d with
  --> ⊢ sy a 1 d 0 ≤ ↑0 * β
  | zero => simp [sy]
  --> ih : ∀ (d : ℕ), sy a 1 d K ≤ ↑K * β  ⊢ sy a 1 d (K + 1) ≤ ↑(K + 1) * β
  | succ K ih => grw [sy, ih, sy, h, Nat.cast_succ]; /-> ⊢ ↑K * β + β * 1 ≤ (↑K + 1) * β -/ linarith

theorem sy_newton (h : ∀ d, a d ^ 2 ≤ β) : (sy a 1 d K - j * β) * sy a j d K ≤ (j + 1) * sy a (j + 1) d K := by
  fun_induction sy a j d K with
  --> ⊢ (sy a 1 d✝ t✝ - ↑0 * β) * 1 ≤ (↑0 + 1) * sy a (0 + 1) d✝ t✝
  | case1 => simp
  --> ⊢ (sy a 1 d✝ 0 - ↑n✝.succ * β) * 0 ≤ (↑n✝.succ + 1) * sy a (n✝.succ + 1) d✝ 0
  | case2 => simp [sy]
  | case3 j d K h1 h2 =>
    --> h1 : (sy a 1 (d + 1) K - ↑(j + 1) * β) * sy a (j + 1) (d + 1) K ≤ (↑(j + 1) + 1) * sy a (j + 1 + 1) (d + 1) K
    --> h2 : (sy a 1 (d + 1) K - ↑j * β) * sy a j (d + 1) K ≤ (↑j + 1) * sy a (j + 1) (d + 1) K
    --> ⊢ (sy a 1 d K.succ - ↑j.succ * β) * (sy a (j + 1) (d + 1) K + a d ^ 2 * sy a j (d + 1) K) ≤ (↑j.succ + 1) * sy a (j.succ + 1) d K.succ
    simp only [sy, Nat.cast_succ, Nat.succ_eq_add_one, zero_add] at h1 ⊢
    --> h1 : (sy a 1 (d + 1) K - (↑j + 1) * β) * sy a (j + 1) (d + 1) K ≤ (↑j + 1 + 1) * sy a (j + 1 + 1) (d + 1) K
    --> ⊢ (sy a 1 (d + 1) K + a d ^ 2 * 1 - (↑j + 1) * β) * … ≤ (↑j + 1 + 1) * (sy a (j + 1 + 1) (d + 1) K + a d ^ 2 * sy a (j + 1) (d + 1) K)
    have := sy_nonneg a j (d + 1) K
    --> this : 0 ≤ sy a j (d + 1) K
    linear_combination h1 + a d ^ 2 * h2 + a d ^ 2 * sy a j (d + 1) K * h d

theorem ip_pow_sub_es [NeZero N] :
    ip (es N a 1 0 N ^ j - (j.factorial : ℝ) • es N a j 0 N) (es N a 1 0 N ^ j - (j.factorial : ℝ) • es N a j 0 N)
      = j.factorial * (sy a 1 0 N ^ j - j.factorial * sy a j 0 N) := by
  simp only [ip_sub_left, ip_sub_right, ip_smul_left, ip_smul_right, ip_comm (_ ^ _) (es ..), ip_es a j 0 N le_rfl]
  --> ⊢ ip (es N a 1 0 N ^ j) (es N a 1 0 N ^ j) - ↑j.factorial * (↑j.factorial * sy a j 0 N) - ↑j.factorial * (↑j.factorial * sy a j 0 N - ↑j.factorial * sy a j 0 N) = …
  rw [← (ip_es a 1 0 N le_rfl).1, es_eq_lin, ip_lin_pow, ip_lin]
  --> ⊢ ↑j.factorial * ((fun i => a (-1 - i).val) ⬝ᵥ fun i => a (-1 - i).val) ^ j - … - … = ↑j.factorial * (((fun i => a (-1 - i).val) ⬝ᵥ fun i => a (-1 - i).val) ^ j - ↑j.factorial * sy a j 0 N)
  ring

end

theorem null_pow_sub_es [NeZero L] {a : ℕ+ → ℕ → ℝ} {c : ℝ} (h : ∀ᶠ n in atTop, ∀ d, a n d ^ 2 ≤ hh n ^ 2 * c) (j : ℕ) :
    Null fun n => es (L * n) (a n) 1 0 (L * n) ^ j - (j.factorial : ℝ) • es _ (a n) j 0 (L * n) := by
  have h0 (j : ℕ) (n : ℕ+) := nonneg_of_mul_nonneg_right
    ((ip_self_nonneg _).trans_eq (ip_pow_sub_es (N := L * n) (a n) j)) (by positivity)
  --> h0 : ∀ (j : ℕ) (n : ℕ+), 0 ≤ sy (a n) 1 0 (L * ↑n) ^ j - ↑j.factorial * sy (a n) j 0 (L * ↑n)
  suffices Tendsto (fun n => sy (a n) 1 0 (L * n) ^ j - j.factorial * sy (a n) j 0 (L * n)) atTop (𝓝 0) by
    --> this : Tendsto (fun n => sy (a n) 1 0 (L * ↑n) ^ j - ↑j.factorial * sy (a n) j 0 (L * ↑n)) atTop (𝓝 0)
    simpa only [Null, nrm, ip_pow_sub_es, mul_zero, Real.sqrt_zero] using (this.const_mul (j.factorial : ℝ)).sqrt
  induction j with
  --> ⊢ Tendsto (fun n => sy (a n) 1 0 (L * ↑n) ^ 0 - ↑(Nat.factorial 0) * sy (a n) 0 0 (L * ↑n)) atTop (𝓝 0)
  | zero => simp [sy]
  | succ j ih =>
    --> ih : Tendsto (fun n => sy (a n) 1 0 (L * ↑n) ^ j - ↑j.factorial * sy (a n) j 0 (L * ↑n)) atTop (𝓝 0)
    --> ⊢ Tendsto (fun n => sy (a n) 1 0 (L * ↑n) ^ (j + 1) - ↑(j + 1).factorial * sy (a n) (j + 1) 0 (L * ↑n)) atTop (𝓝 0)
    have t := (ih.const_mul (L * c)).add ((tendsto_hh.pow 2).const_mul (j * c * (L * c) ^ j))
    --> t : Tendsto (fun x => ↑L * c * (sy (a x) 1 0 (L * ↑x) ^ j - ↑j.factorial * sy (a x) j 0 (L * ↑x)) + ↑j * c * (↑L * c) ^ j * hh ↑x ^ 2) atTop (𝓝 (↑L * c * 0 + ↑j * c * (↑L * c) ^ j * 0 ^ 2))
    simp only [sq (0 : ℝ), mul_zero, add_zero] at t
    --> t : Tendsto … atTop (𝓝 0)
    refine squeeze_zero' (.of_forall (h0 _)) (h.mono fun n h => ?_) t
    --> n : ℕ+;  h : ∀ (d : ℕ), a n d ^ 2 ≤ hh ↑n ^ 2 * c
    --> ⊢ … ≤ ↑L * c * (sy (a n) 1 0 (L * ↑n) ^ j - ↑j.factorial * sy (a n) j 0 (L * ↑n)) + ↑j * c * (↑L * c) ^ j * hh ↑n ^ 2
    have h1 := sy_one_le (a n) 0 (L * n) h
    --> h1 : sy (a n) 1 0 (L * ↑n) ≤ ↑(L * ↑n) * (hh ↑n ^ 2 * c)
    rw [← mul_assoc, cast_mul_hh] at h1
    --> h1 : sy (a n) 1 0 (L * ↑n) ≤ ↑L * c
    have h2 := mul_le_mul_of_nonneg_left ((sub_nonneg.1 (h0 j n)).trans (pow_le_pow_left₀ (sy_nonneg ..) h1 j))
      ((sq_nonneg _).trans (h 0))
    --> h2 : hh ↑n ^ 2 * c * (↑j.factorial * sy (a n) j 0 (L * ↑n)) ≤ hh ↑n ^ 2 * c * (↑L * c) ^ j
    push_cast [Nat.factorial_succ]
    --> ⊢ sy (a n) 1 0 (L * ↑n) ^ (j + 1) - (↑j + 1) * ↑j.factorial * sy (a n) (j + 1) 0 (L * ↑n) ≤ …
    linear_combination (j.factorial : ℝ) * sy_newton (a n) j 0 (L * n) h + mul_le_mul_of_nonneg_right h1 (h0 j n)
      + (j : ℝ) * h2

theorem fluxQ_nest [NeZero N] (x : ℝ) (F : ℕ → Fock (ZMod N)) (K : ℕ) :
    fluxQ n (nest n x F K) = fluxR n (hh n ^ 2 • ∑ t ∈ range K, rho n x ^ t • F (K - 1 - t)) := by
  simp only [nest_eq, filt_apply, map_smul, map_sum, smul_sum]
  --> ⊢ ∑ x_1 ∈ range K, rho n x ^ x_1 • (fluxQ n) ((shift (-1 - ↑x_1)) (X 0 * hh n • F (K - 1 - x_1))) = ∑ x_1 ∈ range K, hh n ^ 2 • rho n x ^ x_1 • (fluxR n) (F (K - 1 - x_1))
  refine sum_congr rfl fun t _ => ?_
  --> t : ℕ;  x✝ : t ∈ range K
  --> ⊢ rho n x ^ t • (fluxQ n) ((shift (-1 - ↑t)) (X 0 * hh n • F (K - 1 - t))) = hh n ^ 2 • rho n x ^ t • (fluxR n) (F (K - 1 - t))
  rw [fluxQ_apply, fluxR_apply, avg_shift, mul_smul_comm, map_smul]
  --> ⊢ rho n x ^ t • hh n ^ 2 • hh n • avg (X 0 * F (K - 1 - t)) = hh n ^ 2 • rho n x ^ t • hh n • avg (X 0 * F (K - 1 - t))
  module

theorem vpoly_eq_fluxQ [NeZero N] (a : ℕ → ℝ) : vpoly n N (a ·.val) = fluxQ n (es N a 1 0 N ^ 4) := by
  rw [fluxQ_apply, avg_apply, hh_sq, vpoly, one_div, es_eq_lin, lin_apply]
  --> ⊢ (↑n)⁻¹ • ∑ x, (∑ i, a (x - i).val • X i) ^ 4 = (↑n)⁻¹ • ∑ i, (shift i) ((∑ i, a (-1 - i).val • X i) ^ 4)
  refine congrArg _ (Fintype.sum_equiv (.addRight 1) _ _ fun x => ?_)
  --> x : ZMod N
  --> ⊢ (∑ i, a (x - i).val • X i) ^ 4 = (shift ((Equiv.addRight 1) x)) ((∑ i, a (-1 - i).val • X i) ^ 4)
  rw [map_pow, map_sum, ← Equiv.sum_comp (.addLeft (x + 1))]
  --> ⊢ (∑ i, a (x - (Equiv.addLeft (x + 1)) i).val • X ((Equiv.addLeft (x + 1)) i)) ^ 4 = (∑ x_1, (shift ((Equiv.addRight 1) x)) (a (-1 - x_1).val • X x_1)) ^ 4
  simp only [map_smul, shift_X, Equiv.coe_addRight, Equiv.coe_addLeft, sub_add_eq_sub_sub, sub_self, zero_sub]

/-- The causal kernel `∑ c exp (-ν t)`. -/
structure Root where
  M : ℕ
  (ν c : ℕ → ℝ)
  pos : 0 < M
  hν : ∀ {m}, m ∈ range M → 1 ≤ ν m
  hc : ∀ {m}, m ∈ range M → 0 < c m

namespace Root
variable (R : Root)

def J (n d : ℕ) : ℝ := hh n * ∑ m ∈ range R.M, R.c m * rho n (R.ν m) ^ d

theorem es_succ {s : Finset ι} {α κ : ι → ℝ} {F : ι → ℕ → Fock (ZMod N)} {j : ℕ}
    (h : ∀ d K, es N (R.J n) j d K = ∑ p ∈ s, (α p * rho n (κ p) ^ d) • F p K) (d K : ℕ) :
    es N (R.J n) (j + 1) d K = ∑ p ∈ s ×ˢ range R.M, (α p.1 * rho n (κ p.1) * R.c p.2 *
      rho n (radd n (κ p.1) (R.ν p.2)) ^ d) • nest n (radd n (κ p.1) (R.ν p.2)) (F p.1) K := by
  induction K generalizing d with
  --> ⊢ es N (R.J n) (j + 1) d 0 = ∑ p ∈ s ×ˢ range R.M, … • (nest n (radd n (κ p.1) (R.ν p.2))) (F p.1) 0
  | zero => simp only [es, nest_zero, smul_zero, sum_const_zero]
  | succ K ih =>
    --> ih : ∀ (d : ℕ), es N (R.J n) (j + 1) d K = ∑ p ∈ s ×ˢ range R.M, (α p.1 * rho n (κ p.1) * R.c p.2 * rho n (radd n (κ p.1) (R.ν p.2)) ^ d) • (nest n (radd n (κ p.1) (R.ν p.2))) (F p.1) K
    --> ⊢ es N (R.J n) (j + 1) d (K + 1) = ∑ p ∈ s ×ˢ range R.M, … • (nest n (radd n (κ p.1) (R.ν p.2))) (F p.1) (K + 1)
    rw [es, ih, h, smul_sum, J]
    --> ⊢ step (∑ p ∈ s ×ˢ range R.M, (α p.1 * rho n (κ p.1) * R.c p.2 * rho n (radd n (κ p.1) (R.ν p.2)) ^ (d + 1)) • (nest n (radd n (κ p.1) (R.ν p.2))) (F p.1) K) (∑ x ∈ s, (hh n * ∑ m ∈ range R.M, R.c m * rho n (R.ν m) ^ d) • (α x * rho n (κ x) ^ (d + 1)) • F x K) = …
    simp only [nest_succ, step, ← map_smul (shift _), ← map_sum, sum_product, Finset.mul_sum, sum_smul, ← sum_add_distrib,
      rho_radd, mul_smul_comm]
    exact congrArg _ (sum_congr rfl fun _ _ => sum_congr rfl fun _ _ => by module)

def μ (m : ℕ) : ℝ := R.ν m - 1 / 4

theorem hμ {m : ℕ} (h : m ∈ range R.M) : 3 / 4 ≤ R.μ m := by rw [μ]; /-> ⊢ 3 / 4 ≤ R.ν m - 1 / 4 -/ linear_combination R.hν h

/-- The flux of the vertex. -/
def eval {E : Type} [AddCommMonoid E] [Module ℝ E] (g : ℝ → ℝ → ℝ → E) : E :=
  ∑ l ∈ range R.M, ∑ m ∈ range R.M, ∑ u ∈ range R.M, ∑ v ∈ range R.M, (24 * (R.c l * R.c m * R.c u * R.c v)) •
    (R.μ l + R.μ m + R.μ u + (R.μ v + 1))⁻¹ • g (R.μ l + R.μ m + R.μ u) (R.μ l + R.μ m) (R.μ l)

/-- The error from winding around the ring. -/
def wrap : ℝ := 432e-27 * (∑ m ∈ range R.M, R.c m / √(R.μ m + R.μ m - 1.2)) ^ 3 * ∑ m ∈ range R.M, R.c m / R.μ m

theorem wrap_le {l m u v : ℕ} {k : ℝ} (hl : l ∈ range R.M) (hm : m ∈ range R.M) (hu : u ∈ range R.M) (hv : v ∈ range R.M) (hk : R.μ v ≤ k) :
    |24 * (R.c l * R.c m * R.c u * R.c v)| * (18e-27 / k * wt (R.μ l + R.μ m + R.μ u) (R.μ l + R.μ m) (R.μ l)) ≤ 432e-27 *
      (R.c l / √(R.μ l + R.μ l - 1.2) * (R.c m / √(R.μ m + R.μ m - 1.2)) * (R.c u / √(R.μ u + R.μ u - 1.2))) * (R.c v / R.μ v) := by
  have p {m} (hm : m ∈ range R.M) : 3 / 4 ≤ R.μ m ∧ 0 < R.c m ∧ 0 < R.μ m + R.μ m - 1.2 := ⟨R.hμ hm, R.hc hm, by linarith [R.hμ hm]⟩
  obtain ⟨⟨_, _, _⟩, ⟨_, _, _⟩, ⟨_, _, _⟩, ⟨_, _, _⟩⟩ := p hl, p hm, p hu, p hv
  --> left✝⁷ : 3 / 4 ≤ R.μ l;  left✝⁶ : 0 < R.c l;  right✝³ : 0 < R.μ l + R.μ l - 1.2
  --> left✝⁵ : 3 / 4 ≤ R.μ m;  left✝⁴ : 0 < R.c m;  right✝² : 0 < R.μ m + R.μ m - 1.2
  --> left✝³ : 3 / 4 ≤ R.μ u;  left✝² : 0 < R.c u;  right✝¹ : 0 < R.μ u + R.μ u - 1.2
  --> left✝¹ : 3 / 4 ≤ R.μ v;  left✝ : 0 < R.c v;  right✝ : 0 < R.μ v + R.μ v - 1.2
  have : 0 < R.μ l + R.μ m + (R.μ l + R.μ m) - 1.2 := by linarith
  grw [abs_of_pos (by positivity), wt, ← hk, ← show R.μ u ≤ R.μ l + R.μ m + R.μ u by linarith, ← show R.μ m ≤ R.μ l + R.μ m by linarith]
  --> ⊢ … * (18e-27 / R.μ v * √(1 / (R.μ l + R.μ l - 1.2) / (R.μ m + R.μ m - 1.2) / (R.μ u + R.μ u - 1.2))) ≤ …
  simp (disch := positivity) only [Real.sqrt_div', Real.sqrt_one]
  --> ⊢ … * (18e-27 / R.μ v * (1 / √(R.μ l + R.μ l - 1.2) / √(R.μ m + R.μ m - 1.2) / √(R.μ u + R.μ u - 1.2))) ≤ …
  apply le_of_eq; /-> ⊢ 24 * (R.c l * R.c m * R.c u * R.c v) * (18e-27 / R.μ v * (1 / √(R.μ l + R.μ l - 1.2) / √(R.μ m + R.μ m - 1.2) / √(R.μ u + R.μ u - 1.2))) = 432e-27 * (R.c l / √(R.μ l + R.μ l - 1.2) * (R.c m / √(R.μ m + R.μ m - 1.2)) * (R.c u / √(R.μ u + R.μ u - 1.2))) * (R.c v / R.μ v) -/ ring

theorem exists_flux [NeZero L] (hL : 100 ≤ L) : ∃ χ : VecSeq L, Bd (χ - R.eval (cub L)) R.wrap ∧
    ∀ n : ℕ+, fluxR n (χ n) = fluxQ n ((24 : ℝ) • es (L * n) (R.J n) 4 0 (L * n)) := by
  have lev {j κ x y} (h : Tendsto κ atTop (𝓝 x)) (e : x = rate j y) (hy : 3 / 4 ≤ y) : Lev j κ y :=
    ⟨h.trans_eq (congrArg _ e), hy⟩
  have up {α κ : ℕ+ → ℝ} {α₀ κ₀ m j} (hm : m ∈ range R.M) (h : Tendsto α atTop (𝓝 α₀) ∧ Lev j κ κ₀) :
      Tendsto (fun n => α n * rho n (κ n) * R.c m) atTop (𝓝 (α₀ * R.c m)) ∧
        Lev (j + 1) (fun n => radd n (κ n) (R.ν m)) (κ₀ + R.μ m) :=
    ⟨(mul_one α₀ ▸ h.1.mul (tendsto_rho' h.2.1) :).mul_const _, lev (tendsto_radd h.2.1 tendsto_const_nhds)
      (by unfold rate μ; push_cast; ring) (by linarith [h.2.2, R.hμ hm])⟩
  have b := Bd.sum fun l hl => Bd.sum fun m hm => Bd.sum fun u hu => Bd.sum fun v hv =>
    have h1 := lev (j := 1) (x := R.ν l) tendsto_const_nhds (by simp [rate, μ]) (R.hμ hl)
    have h2 := up hm ⟨tendsto_const_nhds (x := R.c l), h1⟩
    have h3 := up hu h2
    have h4 := up hv h3
    (bd_exit hL (h4.1.const_mul 24) (lev (y := R.μ l + R.μ m + R.μ u + R.μ v + 1 / 4) h4.2.1 (by unfold rate; ring)
      (by linear_combination h4.2.2)) h3.2 h2.2 h1 (k := R.μ l + R.μ m + R.μ u + (R.μ v + 1)) (by unfold rate; ring)).mono
      (R.wrap_le hl hm hu hv (by linear_combination h3.2.2))
  refine ⟨_, (congrArg (Bd · _) (add_sub_cancel_right _ _)).mpr (b.mono ?_), fun n => ?_⟩ <;> clear b
  --> ⊢ ∑ i ∈ range R.M, ∑ i_1 ∈ range R.M, ∑ i_2 ∈ range R.M, ∑ i_3 ∈ range R.M, 432e-27 * (R.c i / √(R.μ i + R.μ i - 1.2) * (R.c i_1 / √(R.μ i_1 + R.μ i_1 - 1.2)) * (R.c i_2 / √(R.μ i_2 + R.μ i_2 - 1.2))) * (R.c i_3 / R.μ i_3) ≤ R.wrap
  · simp only [← Finset.mul_sum, ← sum_mul, wrap, pow_three', le_refl]
  --> n : ℕ+  ⊢ (long)
  rw [R.es_succ (R.es_succ (R.es_succ (R.es_succ (s := {()}) (α := fun _ => 1) (κ := fun _ => 0) (F := fun _ => 1)
    fun _ _ => by simp [es, rho])))]
  simp only [eval, Pi.add_apply, Finset.sum_apply, Pi.smul_apply, ← sum_add_distrib, smul_smul _ _ (cub ..), div_eq_mul_inv,
    sub_add_cancel, sum_product, sum_singleton, show ∀ x, radd n 0 x = x by simp [radd], show rho n 0 = 1 by simp [rho],
    one_mul, pow_zero, mul_one, smul_sum (r := (24 : ℝ)), map_sum, map_smul (fluxQ _), fluxQ_nest]
  simp only [mul_smul (24 : ℝ), map_smul, it3]

theorem dual [NeZero L] (hL : 100 ≤ L) : ∃ χ : VecSeq L, Bd (χ - R.eval (cub L)) R.wrap ∧
    ∀ s, ∀ δ > 0, Dual s (fun n => vpoly n _ (R.J n ·.val) - fluxR n (χ n)) δ := by
  refine (R.exists_flux hL).imp fun χ => .imp_right fun e s δ hδ => ?_
  --> χ : VecSeq L;  e : ∀ (n : ℕ+), (fluxR ↑n) (χ n) = (fluxQ ↑n) (24 • es (L * ↑n) (R.J ↑n) 4 0 (L * ↑n))
  --> s : ℕ;  δ : ℝ;  hδ : δ > 0
  have := null_pow_sub_es (L := L) (a := (R.J ·)) (c := (∑ m ∈ range R.M, |R.c m|) ^ 2) ?_ 4
  --> this : Null fun n => es (L * ↑n) (R.J ↑n) 1 0 (L * ↑n) ^ 4 - ↑(Nat.factorial 4) • es (L * ↑n) (R.J ↑n) 4 0 (L * ↑n)
  · simpa only [map_sub, e, vpoly_eq_fluxQ, show (Nat.factorial 4 : ℝ) = 24 from rfl] using
      dual_null (s := s) this (by simp [constantCoeff_es]) hδ
  --> ⊢ ∀ᶠ (n : ℕ+) in atTop, ∀ (d : ℕ), R.J (↑n) d ^ 2 ≤ hh ↑n ^ 2 * (∑ m ∈ range R.M, |R.c m|) ^ 2
  · filter_upwards [(range R.M).eventually_all.2 fun m hm => (Rate.const (le_trans (by norm_num) (R.hν hm))).ok] with n hn d
    --> n : ℕ+;  hn : ∀ i ∈ range R.M, Ok (↑n) (R.ν i);  d : ℕ
    grw [J, mul_pow, ← sq_abs (∑ _ ∈ _, _ * _), abs_sum_le_sum_abs]
    --> ⊢ hh ↑n ^ 2 * (∑ i ∈ range R.M, |R.c i * rho (↑n) (R.ν i) ^ d|) ^ 2 ≤ hh ↑n ^ 2 * (∑ m ∈ range R.M, |R.c m|) ^ 2
    gcongr _ * (∑ m ∈ _, ?_) ^ 2 with m hm
    --> m : ℕ;  hm : m ∈ range R.M  ⊢ |R.c m * rho (↑n) (R.ν m) ^ d| ≤ |R.c m|
    have := (hn m hm).2
    --> this : 0 ≤ rho (↑n) (R.ν m)
    grw [abs_mul, abs_pow, abs_of_nonneg this, rho_le_one n (zero_le_one.trans (R.hν hm)), one_pow, mul_one]

end Root

end
end Phi.Ke
end

section -- Phi.Ke.Chain
/-! # Kernels in matrix product form, and the kernel of the model (owner: helper6) -/

namespace Phi.Ke
noncomputable section
open MvPolynomial Finset Numerics Phi.Fk Phi.Mp

/-- The kernel `∑ A k j * B k l * exp (-x j u₃ - y k u₂ - z l u₁)`. -/
structure Chain where
  (nx ny nz : ℕ)
  (x y z : ℕ → ℝ)
  (A B : ℕ → ℕ → ℝ)

variable {E : Type} [AddCommMonoid E] [Module ℝ E]

def Chain.eval (c : Chain) (g : ℝ → ℝ → ℝ → E) : E :=
  ∑ k ∈ range c.ny, ∑ l ∈ range c.nz, ∑ j ∈ range c.nx, (c.B k l * c.A k j) • g (c.x j) (c.y k) (c.z l)

def Chain.sub (c d : Chain) : Chain where
  nx := c.nx + d.nx
  ny := c.ny + d.ny
  nz := c.nz + d.nz
  x j := if j < c.nx then c.x j else d.x (j - c.nx)
  y k := if k < c.ny then c.y k else d.y (k - c.ny)
  z l := if l < c.nz then c.z l else d.z (l - c.nz)
  A k j := if k < c.ny then if j < c.nx then c.A k j else 0 else if j < c.nx then 0 else -d.A (k - c.ny) (j - c.nx)
  B k l := if k < c.ny then if l < c.nz then c.B k l else 0 else if l < c.nz then 0 else d.B (k - c.ny) (l - c.nz)

theorem Chain.eval_sub {E} [AddCommGroup E] [Module ℝ E] (c d : Chain) (g : ℝ → ℝ → ℝ → E) : (c.sub d).eval g = c.eval g - d.eval g := by
  have h (a b : ℕ) : a ∈ range b → a < b := mem_range.1
  simp +contextual only [eval, sub, sum_range_add, h, add_lt_iff_neg_left, Nat.not_lt_zero, if_true, if_false,
    Nat.add_sub_cancel_left, mul_zero, zero_mul, zero_smul, sum_const_zero, add_zero, zero_add, mul_neg, neg_smul,
    sum_neg_distrib, sub_eq_add_neg, neg_zero]

theorem Chain.isHomogeneous (c : Chain) (L : ℕ) (n : ℕ+) : (c.eval (cub L) n).IsHomogeneous 3 := by
  simp only [eval, ← sum_product', Finset.sum_apply]
  --> ⊢ IsHomogeneous (∑ x ∈ range c.ny ×ˢ range c.nz ×ˢ range c.nx, ((c.B x.1 x.2.1 * c.A x.1 x.2.2) • cub L (c.x x.2.2) (c.y x.1) (c.z x.2.1)) n) 3
  exact .sum _ _ _ fun _ _ => isHomogeneous_smul (far_it3 1).1 _

variable {n N a : ℕ}

def col (n N a : ℕ) (i : Fin (mod_m a + 1)) (K : ℕ) : Fock (ZMod N) := oprod (fun j => 1 + siteLin n N (potSys a) (j - K)) K i 0

theorem col_succ (i : Fin (mod_m a + 1)) (K : ℕ) : col n N a i (K + 1)
    = step (rho n (mod_mu a i) • col n N a i K) (hh n • (∑ j : Fin _, mod_C a i j • col n N a j) K) := by
  have h (i : ZMod N) : (shift (-1)).mapMatrix (siteLin n N (potSys a) i) = siteLin n N (potSys a) (-1 + i) := by
    ext : 1; /-> ⊢ (shift (-1)).mapMatrix (siteLin n N (potSys a) i) i✝ j✝ = siteLin n N (potSys a) (-1 + i) i✝ j✝ -/ simp [siteLin]
  have : oprod (fun j => 1 + siteLin n N (potSys a) (j - (K + 1 : ℕ))) (K + 1)
      = (shift (-1)).mapMatrix (oprod (fun j => 1 + siteLin n N (potSys a) (j - K)) (K + 1)) := by
    simp only [map_oprod, map_add, map_one, h, Nat.cast_succ, neg_add_eq_sub, sub_sub]
  rw [col, this, oprod_succ, sub_self, add_mul, one_mul]
  --> ⊢ (shift (-1)).mapMatrix (oprod (fun j => 1 + siteLin n N (potSys a) (↑j - ↑K)) K + siteLin n N (potSys a) 0 * oprod (fun j => 1 + siteLin n N (potSys a) (↑j - ↑K)) K) i 0 = …
  refine congrArg (shift _) (?_ : col n N a i K + ∑ j, (C (Matrix.diagonal _ i j / _) + (mod_C a i j / _) • X 0) * col n N a j K = _)
  --> ⊢ col n N a i K + ∑ j, (C (Matrix.diagonal (fun i => -mod_mu a ↑i) i j / ↑n) + (mod_C a ↑i ↑j / √↑n) • X 0) * col n N a j K = rho n (mod_mu a ↑i) • col n N a i K + X 0 * hh n • …
  simp only [add_mul, C_mul', sum_add_distrib, Matrix.diagonal_apply, div_eq_inv_mul, mul_smul, ite_smul, zero_smul, ← smul_sum,
    Fintype.sum_ite_eq, smul_mul_assoc, Pi.smul_apply, Finset.sum_apply, mul_smul_comm, Finset.mul_sum, ← hh.eq_1, rho_eq]
  --> ⊢ col n N a i K + ((↑n)⁻¹ • -mod_mu a ↑i • col n N a i K + hh n • ∑ x, mod_C a ↑i ↑x • (X 0 * col n N a x K)) = (1 - (↑n)⁻¹ * mod_mu a ↑i) • col n N a i K + hh n • ∑ x, mod_C a ↑i ↑x • (X 0 * col n N a x K)
  module

theorem col_zero : col n N a 0 = 1 := by
  funext K
  --> K : ℕ  ⊢ col n N a 0 K = 1 K
  induction K with
  --> ⊢ col n N a 0 0 = 1 0
  | zero => rfl
  --> ih : col n N a 0 K = 1 K  ⊢ col n N a 0 (K + 1) = 1 (K + 1)
  | succ K ih => simp [col_succ, ih, step, rho, show mod_mu a 0 = 0 from rfl, mod_C, show mod_lev a 0 = 0 from rfl]

theorem col_eq {i : Fin (mod_m a + 1)} {l : ℕ} (h : mod_lev a i = l + 1) :
    col n N a i = nest n (mod_mu a i) (∑ j : Fin _, (if mod_lev a j = l then mod_T a i j else 0) • col n N a j) := by
  funext K
  --> K : ℕ
  --> ⊢ col n N a i K = (nest n (mod_mu a ↑i)) (∑ j, (if mod_lev a ↑j = l then mod_T a ↑i ↑j else 0) • col n N a j) K
  induction K with
  --> ⊢ col n N a i 0 = (nest n (mod_mu a ↑i)) (∑ j, (if mod_lev a ↑j = l then mod_T a ↑i ↑j else 0) • col n N a j) 0
  | zero => exact Matrix.one_apply_ne (by rintro rfl; /-> h : mod_lev a ↑0 = l + 1  ⊢ False -/ exact l.succ_ne_zero h.symm)
  --> ih : col n N a i K = (nest n (mod_mu a ↑i)) (∑ j, (if mod_lev a ↑j = l then mod_T a ↑i ↑j else 0) • col n N a j) K
  --> ⊢ col n N a i (K + 1) = (nest n (mod_mu a ↑i)) … (K + 1)
  | succ K ih => simp only [col_succ, nest_succ, ih, mod_C, h, add_left_inj, eq_comm (a := l)]

def node (a l i : ℕ) : ℕ := mod_end a l + 1 + i

def potChain (a : ℕ) : Chain :=
  let n (l : ℕ) := mod_end a (l + 1) - mod_end a l
  let e (l i : ℕ) := mod_mu a (node a l i) - (l + 1 : ℕ) / 4
  ⟨n 2, n 1, n 0, e 2, e 1, e 0, fun k j => mod_c (min a 1) (node a 2 j) * mod_T a (node a 2 j) (node a 1 k) / 0.45,
    fun k l => mod_T a (node a 1 k) (node a 0 l) * mod_T a (node a 0 l) 0⟩

theorem hole_eq_chain (h : FactsMod) (ha : a < 3) (L : ℕ) [NeZero L] (n : ℕ+) :
    hole n (L * n) (potSys a) 0 (potOut a) = (9 / 20 : ℝ) • (potChain a).eval (cub L) n := by
  simp +instances only [Chain.eval, Finset.sum_apply, Pi.smul_apply, cub]
  --> ⊢ … = (9 / 20) • ∑ x ∈ range (potChain a).ny, ∑ c ∈ range (potChain a).nz, ∑ c_1 ∈ range (potChain a).nx, ((potChain a).B x c * (potChain a).A x c_1) • it3 (↑n) (L * ↑n) (rate 3 ((potChain a).x c_1)) (rate 2 ((potChain a).y x)) (rate 1 ((potChain a).z c)) (L * ↑n - 1)
  have hN := NeZero.pos (L * n)
  --> hN : 0 < L * ↑n
  generalize L * n = N at hN
  --> N : ℕ;  hN : 0 < N
  --> ⊢ (hole (↑n) N (potSys a) 0) (potOut a) = (9 / 20) • ∑ x ∈ range (potChain a).ny, ∑ c ∈ range (potChain a).nz, ∑ c_1 ∈ range (potChain a).nx, … • it3 (↑n) N (rate 3 ((potChain a).x c_1)) (rate 2 ((potChain a).y x)) (rate 1 ((potChain a).z c)) (N - 1)
  have S {A : Type} [AddCommMonoid A] [Module ℝ A] {f : Fin (mod_m a + 1) → A} (g : ℕ → A) (l : ℕ) (hl : l < 3)
      (H : ∀ i : Fin _, mod_lev a i = l + 1 → f i = g i) (c : ℕ → ℝ) : ∑ i : Fin _, (if mod_lev a i = l + 1 then c i else 0) • f i
        = ∑ i ∈ range (mod_end a (l + 1) - mod_end a l), c (node a l i) • g (node a l i) := by
    unfold node
    --> ⊢ … = ∑ i ∈ …, c (mod_end a l + 1 + i) • g (mod_end a l + 1 + i)
    rw [← Nat.add_sub_add_right _ 1, ← sum_Ico_eq_sum_range fun i => c i • g i,
      show Ico (mod_end a l + 1) (mod_end a (l + 1) + 1) = {i ∈ range (mod_m a + 1) | mod_lev a i = l + 1} from ?_, sum_filter, sum_range]
    --> ⊢ ∑ i, (if mod_lev a ↑i = l + 1 then c ↑i else 0) • f i = ∑ i, if mod_lev a ↑i = l + 1 then c ↑i • g ↑i else 0
    · simp +contextual only [ite_smul, zero_smul, H]
    --> ⊢ Ico (mod_end a l + 1) (mod_end a (l + 1) + 1) = {i ∈ range (mod_m a + 1) | mod_lev a i = l + 1}
    ext i
    --> i : ℕ
    --> ⊢ i ∈ Ico (mod_end a l + 1) (mod_end a (l + 1) + 1) ↔ i ∈ {i ∈ range (mod_m a + 1) | mod_lev a i = l + 1}
    obtain ⟨_, _, _, -⟩ := h.shape a ha
    --> left✝² : 2 * mod_end a 0 ≤ mod_end a 1;  left✝¹ : mod_end a 1 ≤ mod_end a 2
    --> left✝ : mod_end a 2 ≤ mod_m a
    have := lev_cases a i; have := mod_m.eq_1 a
    --> this✝ : i = 0 ∧ mod_lev a i = 0 ∨ 0 < i ∧ i ≤ mod_end a 0 ∧ mod_lev a i = 5 ∨ mod_end a 0 < i ∧ (i ≤ mod_end a 1 ∧ mod_lev a i = 1 ∨ mod_end a 1 < i ∧ (i ≤ mod_end a 2 ∧ mod_lev a i = 2 ∨ mod_end a 2 < i ∧ mod_lev a i = 3))
    --> this : mod_m a = mod_end a 3
    interval_cases l <;> simp only [mem_Ico, mem_filter, mem_range, Nat.reduceAdd] <;> omega
  --> S : ∀ {A : Type} [inst : AddCommMonoid A] [inst_1 : Module ℝ A] {f : Fin (mod_m a + 1) → A} (g : ℕ → A), ∀ l < 3, (∀ (i : Fin (mod_m a + 1)), mod_lev a ↑i = l + 1 → f i = g ↑i) → ∀ (c : ℕ → ℝ), ∑ i, (if mod_lev a ↑i = l + 1 then c ↑i else 0) • f i = ∑ i ∈ range (mod_end a (l + 1) - mod_end a l), c (node a l i) • g (node a l i)
  have h1 := S (f := col n N a) (fun i => nest n (mod_mu a i) (mod_T a i 0 • 1)) 0 (by decide) fun i e => by
    --> i : Fin (mod_m a + 1);  e : mod_lev a ↑i = 0 + 1
    --> ⊢ col (↑n) N a i = (nest (↑n) (mod_mu a ↑i)) (mod_T a (↑i) 0 • 1)
    rw [col_eq e, Fintype.sum_eq_single 0 fun j hj => by rw [if_neg (by have := lev_cases a j; have := Fin.val_ne_zero_iff.2 hj; omega), zero_smul], col_zero]; /-> ⊢ (nest (↑n) (mod_mu a ↑i)) ((if mod_lev a ↑0 = 0 then mod_T a ↑i ↑0 else 0) • 1) = … -/ rfl
  --> h1 : ∀ (c : ℕ → ℝ), ∑ i, (if mod_lev a ↑i = 0 + 1 then c ↑i else 0) • col (↑n) N a i = ∑ i ∈ range (mod_end a (0 + 1) - mod_end a 0), c (node a 0 i) • (nest (↑n) (mod_mu a (node a 0 i))) (mod_T a (node a 0 i) 0 • 1)
  have next {l} (hl) {F : (ℕ → ℝ) → _} (H : ∀ c : ℕ → ℝ, ∑ j : Fin _, (if mod_lev a j = l then c j else 0) • col n N a j = F c) :=
    S (fun i => nest (N := N) n (mod_mu a i) (F (mod_T a i))) l hl fun i e => (col_eq e).trans (congrArg _ (H (mod_T a i)))
  --> next : ∀ {l : ℕ}, l < 3 → ∀ {F : (ℕ → ℝ) → ℕ → Fock (ZMod N)}, (∀ (c : ℕ → ℝ), ∑ j, (if mod_lev a ↑j = l then c ↑j else 0) • col (↑n) N a j = F c) → ∀ (c : ℕ → ℝ), ∑ i, (if mod_lev a ↑i = l + 1 then c ↑i else 0) • col (↑n) N a i = ∑ i ∈ range (mod_end a (l + 1) - mod_end a l), c (node a l i) • (nest (↑n) (mod_mu a (node a l i))) (F (mod_T a (node a l i)))
  calc _ = ∑ j : Fin _, mod_pot a j • col n N a j (N - 1) := by
        simp [hole_apply, env, col, Matrix.trace, Matrix.mul_apply, potOut, Matrix.vecMulVec_apply, Pi.single_apply, Nat.cast_pred hN,
          add_comm (1 : ZMod N), C_mul']
    _ = _ := (Finset.sum_apply ..).symm.trans (congrFun (next (l := 2) (by decide) (next (l := 1) (by decide) h1) (mod_c (min a 1))) _)
    _ = _ := by
        rw [sum_comm_cycle]
        --> ⊢ … = (9 / 20) • ∑ z ∈ range (potChain a).nx, ∑ x ∈ range (potChain a).ny, ∑ y ∈ range (potChain a).nz, ((potChain a).B x y * (potChain a).A x z) • it3 (↑n) N (rate 3 ((potChain a).x z)) (rate 2 ((potChain a).y x)) (rate 1 ((potChain a).z y)) (N - 1)
        simp only [potChain, rate, Nat.reduceAdd, sub_add_cancel, it3, map_sum, map_smul, Finset.sum_apply, Pi.smul_apply, smul_sum]
        exact sum_congr rfl fun _ _ => sum_congr rfl fun _ _ => sum_congr rfl fun _ _ => by module

end
end Phi.Ke
end

section -- Phi.Ke.Test
/-! # The norm of a kernel for the weight `η + 1 / (k² + 4.75²)`, by duality (owner: helper6) -/

namespace Phi.Ke
noncomputable section
open Finset

variable {ι : Type} {s : Finset ι} {x y z : ι → ℝ} {η u c w : ℝ}

def Rates (s : Finset ι) (x y z : ι → ℝ) : Prop := ∀ i ∈ s, 3 / 4 ≤ x i ∧ 3 / 4 ≤ y i ∧ 3 / 4 ≤ z i

def lap (η x : ℝ) : ℝ := 1 / 8 / (4 + x) + η / 2

def weak (η : ℝ) (s : Finset ι) (a x y z : ι → ℝ) : ℝ := gram s a x y z fun u v => (lap η u + lap η v) / (u + v)

def plain (s : Finset ι) (a x y z : ι → ℝ) : ℝ := gram s a x y z fun u v => 1 / (u + v)

def Test (η : ℝ) (g : ℝ → ℝ → ℝ → ℝ) : Prop :=
  ∀ ⦃ι : Type⦄ {s : Finset ι} {a x y z}, Rates s x y z → ‖∑ i ∈ s, a i • g (x i) (y i) (z i)‖ ≤ √(weak η s a x y z)

variable (H : Rates s x y z) (a : ι → ℝ)
include H

theorem plain_nonneg : 0 ≤ plain s a x y z := (bd_cub 0 a H).1

theorem weak_eq : weak η s a x y z = plain s (fun i => a i / (x i + 4)) x y z + plain s (fun i => a i / (x i + 4)) (fun _ => 4) y z
    + η * plain s a x y z := by
  simp only [weak, plain, gram, lap, mul_sum, ← sum_add_distrib]
  refine sum_congr rfl fun i hi => sum_congr rfl fun j hj => ?_
  --> i : ι;  hi : i ∈ s;  j : ι;  hj : j ∈ s
  --> ⊢ a i * a j / (z i + z j) / (y i + y j) * ((1 / 8 / (4 + x i) + η / 2 + (1 / 8 / (4 + x j) + η / 2)) / (x i + x j)) = a i / (x i + 4) * (a j / (x j + 4)) / (z i + z j) / (y i + y j) * (1 / (x i + x j)) + a i / (x i + 4) * (a j / (x j + 4)) / (z i + z j) / (y i + y j) * (1 / (4 + 4)) + η * (a i * a j / (z i + z j) / (y i + y j) * (1 / (x i + x j)))
  have := (H i hi).1; have := (H j hj).1
  --> this✝ : 3 / 4 ≤ x i;  this : 3 / 4 ≤ x j
  generalize z i + z j = u, y i + y j = v
  --> u v : ℝ
  --> ⊢ a i * a j / u / v * … = a i / (x i + 4) * (a j / (x j + 4)) / u / v * (1 / (x i + x j)) + a i / (x i + 4) * (a j / (x j + 4)) / u / v * (1 / (4 + 4)) + η * (a i * a j / u / v * (1 / (x i + x j)))
  field

theorem weak_nonneg (hη : 0 ≤ η) : 0 ≤ weak η s a x y z := weak_eq H a ▸ add_nonneg (add_nonneg (plain_nonneg H _)
  (plain_nonneg (fun i hi => ⟨by norm_num, (H i hi).2⟩) _)) (mul_nonneg hη (plain_nonneg H _))

theorem exists_test (hη : 0 ≤ η) : ∃ g, Test η g ∧ ∑ i ∈ s, a i • g (x i) (y i) (z i) = √(weak η s a x y z) := by
  let g (u v w : ℝ) := ∑ j ∈ s, a j / (w + z j) / (v + y j) * ((lap η u + lap η (x j)) / (u + x j))
  refine ⟨(g · · · / √(weak η s a x y z)), fun _ s' b u v w H' => ?_, ?_⟩ <;> simp only [smul_eq_mul, mul_div, ← sum_div]
  --> s' : Finset x✝;  b u v w : x✝ → ℝ;  H' : Rates s' u v w
  --> ⊢ ‖(∑ i ∈ s', b i * g (u i) (v i) (w i)) / √(weak η s a x y z)‖ ≤ √(weak η s' b u v w)
  · rw [norm_div, Real.norm_of_nonneg (Real.sqrt_nonneg _)]
    --> ⊢ ‖∑ i ∈ s', b i * g (u i) (v i) (w i)‖ / √(weak η s a x y z) ≤ √(weak η s' b u v w)
    refine div_le_of_le_mul₀ (by positivity) (by positivity) ((Real.abs_le_sqrt ?_).trans_eq (Real.sqrt_mul' _ (weak_nonneg H a hη)))
    --> ⊢ (∑ i ∈ s', b i * g (u i) (v i) (w i)) ^ 2 ≤ weak η s' b u v w * weak η s a x y z
    suffices discrim (weak η s a x y z) (2 * ∑ i ∈ s', b i * g (u i) (v i) (w i)) (weak η s' b u v w) ≤ 0 by
      --> this : discrim (weak η s a x y z) (2 * ∑ i ∈ s', b i * g (u i) (v i) (w i)) (weak η s' b u v w) ≤ 0
      rw [discrim] at this; /-> this : (2 * ∑ i ∈ s', b i * g (u i) (v i) (w i)) ^ 2 - 4 * weak η s a x y z * weak η s' b u v w ≤ 0 -/ linear_combination this / 4
    refine discrim_le_zero fun t => (weak_nonneg (s := s.disjSum s') (x := Sum.elim x u) (y := Sum.elim y v) (z := Sum.elim z w)
      (by simpa [Rates] using And.intro H H') (Sum.elim (t * a ·) b) hη).trans_eq ?_
    --> t : ℝ
    --> ⊢ weak η (s.disjSum s') (Sum.elim (fun x => t * a x) b) (Sum.elim x u) (Sum.elim y v) (Sum.elim z w) = weak η s a x y z * (t * t) + … * t + weak η s' b u v w
    simp only [weak, gram, sum_disjSum, sum_add_distrib, two_mul, add_mul _ _ t, Sum.elim_inl, Sum.elim_inr, g, sum_mul, mul_sum,
      sum_comm (s := s) (t := s'), add_assoc]
    iterate 3 refine congrArg₂ _ (sum_congr rfl fun _ _ => sum_congr rfl fun _ _ => by ring) ?_
    --> ⊢ ∑ x ∈ s', ∑ x_1 ∈ s', b x * b x_1 / (w x + w x_1) / (v x + v x_1) * ((lap η (u x) + lap η (u x_1)) / (u x + u x_1)) = ∑ x ∈ s', ∑ x_1 ∈ s', b x * b x_1 / (w x + w x_1) / (v x + v x_1) * ((lap η (u x) + lap η (u x_1)) / (u x + u x_1))
    rfl
  --> ⊢ (∑ i ∈ s, a i * g (x i) (y i) (z i)) / √(weak η s a x y z) = √(weak η s a x y z)
  · refine .trans (congrArg (· / _) ?_) Real.div_sqrt
    --> ⊢ ∑ i ∈ s, a i * g (x i) (y i) (z i) = weak η s a x y z
    simp only [weak, gram, g, mul_sum, mul_div, ← mul_assoc]

theorem plain_filter (hc : 0 ≤ c) : plain s (fun i => a i / (y i + c) * y i) (fun _ => 4) y (fun _ => 4)
    + c ^ 2 * plain s (fun i => a i / (y i + c)) (fun _ => 4) y (fun _ => 4) ≤ plain s a (fun _ => 4) y fun _ => 4 := by
  refine (le_add_of_nonneg_right (b := c / 64 * (∑ i ∈ s, a i / (y i + c)) ^ 2) (by positivity)).trans_eq ?_
  --> ⊢ … + c / 64 * (∑ i ∈ s, a i / (y i + c)) ^ 2 = plain s a (fun x => 4) y fun x => 4
  rw [sq (∑ _ ∈ _, _), sum_mul_sum]
  --> ⊢ … + c / 64 * ∑ i ∈ s, ∑ j ∈ s, a i / (y i + c) * (a j / (y j + c)) = plain s a (fun x => 4) y fun x => 4
  simp only [plain, gram, mul_sum, ← sum_add_distrib]
  --> ⊢ ∑ x ∈ s, ∑ x_1 ∈ s, (a x / (y x + c) * y x * (a x_1 / (y x_1 + c) * y x_1) / (4 + 4) / (y x + y x_1) * (1 / (4 + 4)) + c ^ 2 * (a x / (y x + c) * (a x_1 / (y x_1 + c)) / (4 + 4) / (y x + y x_1) * (1 / (4 + 4))) + c / 64 * (a x / (y x + c) * (a x_1 / (y x_1 + c)))) = ∑ x ∈ s, ∑ x_1 ∈ s, a x * a x_1 / (4 + 4) / (y x + y x_1) * (1 / (4 + 4))
  refine sum_congr rfl fun i hi => sum_congr rfl fun j hj => ?_
  --> i : ι;  hi : i ∈ s;  j : ι;  hj : j ∈ s
  --> ⊢ a i / (y i + c) * y i * (a j / (y j + c) * y j) / (4 + 4) / (y i + y j) * (1 / (4 + 4)) + c ^ 2 * (a i / (y i + c) * (a j / (y j + c)) / (4 + 4) / (y i + y j) * (1 / (4 + 4))) + c / 64 * (a i / (y i + c) * (a j / (y j + c))) = a i * a j / (4 + 4) / (y i + y j) * (1 / (4 + 4))
  have := (H i hi).2.1; have := (H j hj).2.1
  --> this✝ : 3 / 4 ≤ y i;  this : 3 / 4 ≤ y j
  field

theorem weak_hankel (hη : 0 ≤ η) (hu : 3 / 4 ≤ u) (hc : 0 < c) (hw : 3 / 4 ≤ w) :
    weak η s (fun i => a i / (y i + c) * y i) (y · + u) y (fun _ => w)
      ≤ 16 / u / w * ((1 + u / 4) / c ^ 2 + η) * plain s a (fun _ => 4) y fun _ => 4 := by
  have hy (i hi) := (H i hi).2.1
  --> hy : ∀ i ∈ s, 3 / 4 ≤ y i
  have H' : Rates s (y · + u) y fun _ => w := fun i hi => ⟨by linear_combination hy i hi + hu, hy i hi, hw⟩
  --> H' : Rates s (fun x => y x + u) y fun x => w
  have e (a u) : plain s a (fun _ => u) y (fun _ => w) = 16 / u / w * plain s a (fun _ => 4) y fun _ => 4 := by
    simp only [plain, gram, mul_sum]
    --> ⊢ ∑ x ∈ s, ∑ x_1 ∈ s, a x * a x_1 / (w + w) / (y x + y x_1) * (1 / (u + u)) = ∑ x ∈ s, ∑ i ∈ s, 16 / u / w * (a x * a i / (4 + 4) / (y x + y i) * (1 / (4 + 4)))
    exact sum_congr rfl fun _ _ => sum_congr rfl fun _ _ => by ring
  --> e : ∀ (a : ι → ℝ) (u : ℝ), (plain s a (fun x => u) y fun x => w) = 16 / u / w * plain s a (fun x => 4) y fun x => 4
  have h (a) : plain s a (y · + u) y (fun _ => w) ≤ plain s a (fun _ => u) y fun _ => w := by
    refine (le_add_of_nonneg_right (plain_nonneg (fun i hi => ⟨(H' i hi).1, hu, hw⟩) a)).trans_eq ?_
    --> ⊢ (… + plain s a (fun x => y x + u) (fun i => u) fun i => w) = plain s a (fun x => u) y fun x => w
    simp only [plain, gram, ← sum_add_distrib]
    --> ⊢ ∑ x ∈ s, ∑ x_1 ∈ s, (a x * a x_1 / (w + w) / (y x + y x_1) * (1 / (y x + u + (y x_1 + u))) + a x * a x_1 / (w + w) / (u + u) * (1 / (y x + u + (y x_1 + u)))) = ∑ x ∈ s, ∑ x_1 ∈ s, a x * a x_1 / (w + w) / (y x + y x_1) * (1 / (u + u))
    refine sum_congr rfl fun i hi => sum_congr rfl fun j hj => ?_
    --> i : ι;  hi : i ∈ s;  j : ι;  hj : j ∈ s
    --> ⊢ a i * a j / (w + w) / (y i + y j) * (1 / (y i + u + (y j + u))) + a i * a j / (w + w) / (u + u) * (1 / (y i + u + (y j + u))) = a i * a j / (w + w) / (y i + y j) * (1 / (u + u))
    have := hy i hi; have := hy j hj
    --> this✝ : 3 / 4 ≤ y i;  this : 3 / 4 ≤ y j
    field
  --> h : ∀ (a : ι → ℝ), (plain s a (fun x => y x + u) y fun x => w) ≤ plain s a (fun x => u) y fun x => w
  have p := plain_nonneg (x := fun _ => 4) (z := fun _ => 4) fun i hi => ⟨by norm_num, hy i hi, by norm_num⟩
  --> p : ∀ (a : ι → ℝ), 0 ≤ plain s a (fun x => 4) y fun x => 4
  have h1 (a c) (hc : 0 ≤ c) := le_of_add_le_of_nonneg_left (plain_filter H a hc) (mul_nonneg (sq_nonneg _) (p _))
  --> h1 : ∀ (a : ι → ℝ) (c : ℝ), 0 ≤ c → (plain s (fun i => a i / (y i + c) * y i) (fun x => 4) y fun x => 4) ≤ plain s a (fun x => 4) y fun x => 4
  have h2 := (h1 _ (u + 4) (by positivity)).trans ((le_div_iff₀' (by positivity)).2 (le_of_add_le_of_nonneg_right (plain_filter H a hc.le) (p _)))
  --> h2 : (plain s (fun i => a i / (y i + c) / (y i + (u + 4)) * y i) (fun x => 4) y fun x => 4) ≤ (plain s a (fun x => 4) y fun x => 4) / c ^ 2
  simp only [div_mul_eq_mul_div _ (_ + 4 : ℝ), ← add_assoc] at h2
  --> h2 : (plain s (fun i => a i / (y i + c) * y i / (y i + u + 4)) (fun x => 4) y fun x => 4) ≤ …
  grw [weak_eq H', h, h, e, e _ u, h2, h1 a c hc.le, e (fun _ => _ / _), h2]
  --> ⊢ 16 / u / w * ((plain s a (fun x => 4) y fun x => 4) / c ^ 2) + 16 / 4 / w * ((plain s a (fun x => 4) y fun x => 4) / c ^ 2) + η * (16 / u / w * plain s a (fun x => 4) y fun x => 4) ≤ …
  apply le_of_eq; /-> ⊢ 16 / u / w * ((plain s a (fun x => 4) y fun x => 4) / c ^ 2) + 16 / 4 / w * ((plain s a (fun x => 4) y fun x => 4) / c ^ 2) + η * (16 / u / w * plain s a (fun x => 4) y fun x => 4) = 16 / u / w * ((1 + u / 4) / c ^ 2 + η) * plain s a (fun x => 4) y fun x => 4 -/ field

end
end Phi.Ke
end

section -- Phi.Ke.Interp
/-! # Compressing the vertex by projecting each exponential on fixed exponents (owner: helper6) -/

namespace Phi.Ke
noncomputable section
open Finset

variable {z : ℕ → ℝ} {Z : ℕ} {κ u v w η : ℝ} {g : ℝ → ℝ → ℝ → ℝ}

/-- The Blaschke product. -/
def bl (z : ℕ → ℝ) (Z : ℕ) (x : ℝ) : ℝ := (∏ i ∈ range Z, (x - z i)) / ∏ i ∈ range Z, (x + z i)

def res (z : ℕ → ℝ) (Z j : ℕ) : ℝ := ∏ i ∈ range Z, (z j + z i) / if i = j then 1 else z j - z i

theorem partial_fractions (h : ∀ i < Z, ∀ j < i, z i ≠ z j) {t : ℝ} (ht : ∀ i < Z, t ≠ z i) :
    ∏ i ∈ range Z, (t + z i) / (t - z i) = 1 + ∑ j ∈ range Z, res z Z j / (t - z j) := by
  induction Z generalizing t with
  --> h : ∀ i < 0, ∀ j < i, z i ≠ z j;  ht : ∀ i < 0, t ≠ z i
  --> ⊢ ∏ i ∈ range 0, (t + z i) / (t - z i) = 1 + ∑ j ∈ range 0, res z 0 j / (t - z j)
  | zero => simp
  | succ Z ih =>
    --> ih : (∀ i < Z, ∀ j < i, z i ≠ z j) → ∀ {t : ℝ}, (∀ i < Z, t ≠ z i) → ∏ i ∈ range Z, (t + z i) / (t - z i) = 1 + ∑ j ∈ range Z, res z Z j / (t - z j)
    --> h : ∀ i < Z + 1, ∀ j < i, z i ≠ z j;  ht : ∀ i < Z + 1, t ≠ z i
    --> ⊢ ∏ i ∈ range (Z + 1), (t + z i) / (t - z i) = 1 + ∑ j ∈ range (Z + 1), res z (Z + 1) j / (t - z j)
    rw [Nat.forall_lt_succ_right] at h ht
    --> h : (∀ m < Z, ∀ j < m, z m ≠ z j) ∧ ∀ j < Z, z Z ≠ z j;  ht : (∀ m < Z, t ≠ z m) ∧ t ≠ z Z
    have := sub_ne_zero.2 ht.2
    --> this : t - z Z ≠ 0
    rw [sum_range_succ, res, prod_range_succ, ih h.1 ht.1, prod_range_succ, if_pos rfl,
      prod_congr rfl fun i hi => by rw [if_neg (mem_range.1 hi).ne], ih h.1 h.2]
    --> ⊢ (1 + ∑ j ∈ range Z, res z Z j / (t - z j)) * ((t + z Z) / (t - z Z)) = 1 + (∑ x ∈ range Z, res z (Z + 1) x / (t - z x) + (1 + ∑ j ∈ range Z, res z Z j / (z Z - z j)) * ((z Z + z Z) / 1) / (t - z Z))
    simp only [one_add_mul, add_div _ _ (t - z Z), sum_mul, sum_div]
    --> ⊢ t / (t - z Z) + z Z / (t - z Z) + ∑ i ∈ range Z, res z Z i / (t - z i) * (t / (t - z Z) + z Z / (t - z Z)) = 1 + (… + ((z Z + z Z) / 1 / (t - z Z) + ∑ i ∈ range Z, res z Z i / (z Z - z i) * ((z Z + z Z) / 1) / (t - z Z)))
    rw [add_left_comm (∑ _ ∈ _, _), ← add_assoc, ← sum_add_distrib]
    --> ⊢ … = 1 + (z Z + z Z) / 1 / (t - z Z) + ∑ x ∈ range Z, (res z (Z + 1) x / (t - z x) + res z Z x / (z Z - z x) * ((z Z + z Z) / 1) / (t - z Z))
    refine congr($(by field) + $(sum_congr rfl fun j hj => ?_))
    --> j : ℕ;  hj : j ∈ range Z
    --> ⊢ res z Z j / (t - z j) * (t / (t - z Z) + z Z / (t - z Z)) = res z (Z + 1) j / (t - z j) + res z Z j / (z Z - z j) * ((z Z + z Z) / 1) / (t - z Z)
    rw [mem_range] at hj
    --> hj : j < Z
    have := sub_ne_zero.2 (ht.1 j hj); have := sub_ne_zero.2 (h.2 j hj); have := sub_ne_zero.2 (h.2 j hj).symm
    --> this✝¹ : t - z j ≠ 0;  this✝ : z Z - z j ≠ 0;  this : z j - z Z ≠ 0
    rw [res.eq_1 z (Z + 1), prod_range_succ, ← res, if_neg hj.ne']
    --> ⊢ … = res z Z j * ((z j + z Z) / (z j - z Z)) / (t - z j) + …
    field

def Nodes (z : ℕ → ℝ) (Z : ℕ) : Prop := ∀ i < Z, 3 / 4 ≤ z i ∧ ∀ j < i, z i ≠ z j

def interp (z : ℕ → ℝ) (Z : ℕ) (f : ℝ → ℝ) (κ : ℝ) : ℝ :=
  ∑ j ∈ range Z, (res z Z j * (bl z Z κ / (κ - z j))) • f (z j)

theorem Nodes.error (h : Nodes z Z) (hκ : 3 / 4 ≤ κ) (hb : bl z Z κ ≠ 0) :
    ∃ (s : Finset ℕ) (e y : ℕ → ℝ), (∀ p ∈ s, 3 / 4 ≤ y p) ∧
      (∀ f : ℝ → ℝ, f κ - interp z Z f κ = ∑ p ∈ s, e p • f (y p)) ∧
      ∀ k : ℝ → ℝ, ∑ p ∈ s, ∑ q ∈ s, e p * k (y p) * (e q / (y p + y q)) = k κ * (bl z Z κ ^ 2 / (κ + κ)) := by
  have h0 (j) (hj : j ∈ range Z) : κ - z j ≠ 0 := prod_ne_zero_iff.1 (div_ne_zero_iff.1 hb).1 j hj
  have h1 (j) (hj : j ∈ range Z) := (h j (mem_range.1 hj)).1
  --> h1 : ∀ j ∈ range Z, 3 / 4 ≤ z j
  have key {s : ℝ} (hs : 3 / 4 ≤ s) : ∑ j ∈ range Z, -(res z Z j * (bl z Z κ / (κ - z j))) / (s + z j) + 1 / (s + κ)
      = bl z Z κ * bl z Z s / (s + κ) := by
    have a := partial_fractions (fun i hi => (h i hi).2) fun i hi => sub_ne_zero.1 (h0 i (mem_range.2 hi))
    --> a : ∏ i ∈ range Z, (κ + z i) / (κ - z i) = 1 + ∑ j ∈ range Z, res z Z j / (κ - z j)
    have b := partial_fractions (fun i hi => (h i hi).2) (t := -s) fun i hi => by linarith [(h i hi).1]
    --> b : ∏ i ∈ range Z, (-s + z i) / (-s - z i) = 1 + ∑ j ∈ range Z, res z Z j / (-s - z j)
    rw [prod_div_distrib, ← inv_div, ← bl] at a
    --> a : (bl z Z κ)⁻¹ = 1 + ∑ j ∈ range Z, res z Z j / (κ - z j)
    rw [prod_congr rfl fun i _ => by rw [← neg_add', neg_add_eq_sub, ← neg_sub, neg_div_neg_eq], prod_div_distrib,
      ← bl] at b
    --> b : bl z Z s = 1 + ∑ j ∈ range Z, res z Z j / (-s - z j)
    rw [sum_congr rfl (g := fun j => (res z Z j / (-s - z j) - res z Z j / (κ - z j)) * (bl z Z κ / (s + κ))), ← sum_mul,
      sum_sub_distrib, ← add_sub_add_left_eq_sub _ _ 1, ← a, ← b]
    --> ⊢ (bl z Z s - (bl z Z κ)⁻¹) * (bl z Z κ / (s + κ)) + 1 / (s + κ) = bl z Z κ * bl z Z s / (s + κ)
    · field
    --> ⊢ ∀ x ∈ range Z, -(res z Z x * (bl z Z κ / (κ - z x))) / (s + z x) = (res z Z x / (-s - z x) - res z Z x / (κ - z x)) * (bl z Z κ / (s + κ))
    · intro j hj
      --> j : ℕ;  hj : j ∈ range Z
      --> ⊢ -(res z Z j * (bl z Z κ / (κ - z j))) / (s + z j) = (res z Z j / (-s - z j) - res z Z j / (κ - z j)) * (bl z Z κ / (s + κ))
      have := h0 j hj; have := h1 j hj
      --> this✝ : κ - z j ≠ 0;  this : 3 / 4 ≤ z j
      rw [← neg_add']; /-> ⊢ … = (res z Z j / -(s + z j) - res z Z j / (κ - z j)) * (bl z Z κ / (s + κ)) -/ field
  have hm (j : ℕ) : j ∈ range Z → j < Z := mem_range.1
  refine ⟨range (Z + 1), fun j => if j < Z then -(res z Z j * (bl z Z κ / (κ - z j))) else 1,
    fun j => if j < Z then z j else κ, fun j _ => ?_, fun f => ?_, fun k => ?_⟩
  --> j : ℕ;  x✝ : j ∈ range (Z + 1)  ⊢ 3 / 4 ≤ (fun j => if j < Z then z j else κ) j
  · dsimp only; split_ifs with hj; /-> hj : j < Z  ⊢ 3 / 4 ≤ z j -/ exacts [(h j hj).1, hκ]
  --> f : ℝ → ℝ
  --> ⊢ f κ - interp z Z f κ = ∑ p ∈ range (Z + 1), (fun j => if j < Z then -(res z Z j * (bl z Z κ / (κ - z j))) else 1) p • f ((fun j => if j < Z then z j else κ) p)
  all_goals simp +contextual only [← Finset.mul_sum, sum_range_succ, hm, if_true, lt_irrefl, if_false, one_smul, neg_smul,
    sum_neg_distrib, interp, neg_add_eq_sub]
  --> k : ℝ → ℝ
  --> ⊢ ∑ x ∈ range Z, -(res z Z x * (bl z Z κ / (κ - z x))) * k (z x) * (∑ x_1 ∈ range Z, -(res z Z x_1 * (bl z Z κ / (κ - z x_1))) / (z x + z x_1) + 1 / (z x + κ)) + 1 * k κ * (∑ x ∈ range Z, -(res z Z x * (bl z Z κ / (κ - z x))) / (κ + z x) + 1 / (κ + κ)) = k κ * (bl z Z κ ^ 2 / (κ + κ))
  rw [key hκ, sum_eq_zero fun j hj => ?_]
  --> ⊢ 0 + 1 * k κ * (bl z Z κ * bl z Z κ / (κ + κ)) = k κ * (bl z Z κ ^ 2 / (κ + κ))
  · ring
  --> j : ℕ;  hj : j ∈ range Z
  --> ⊢ -(res z Z j * (bl z Z κ / (κ - z j))) * k (z j) * (∑ x ∈ range Z, … / (z j + z x) + 1 / (z j + κ)) = 0
  · rw [key (h1 j hj), bl.eq_1 z Z (z j), prod_eq_zero hj (sub_self _)]; /-> ⊢ … * (bl z Z κ * (0 / ∏ i ∈ range Z, (z j + z i)) / (z j + κ)) = 0 -/ ring

theorem sqrt_le_three (hu : 0 ≤ u) (hv : 0 ≤ v) (hw : 0 ≤ w) {x : ℝ} (h : x ≤ κ ^ 2 / (u + u) / (v + v) / (w + w) * η) :
    √x ≤ |κ| / √(u + u) / √(v + v) / √(w + w) * √η := by
  grw [h]
  --> ⊢ √(κ ^ 2 / (u + u) / (v + v) / (w + w) * η) ≤ |κ| / √(u + u) / √(v + v) / √(w + w) * √η
  simp (disch := positivity) only [Real.sqrt_mul, Real.sqrt_div', Real.sqrt_sq_eq_abs, le_refl]

theorem Test.last (T : Test η g) (h : Nodes z Z) (hκ : 3 / 4 ≤ κ) (hb : bl z Z κ ≠ 0) (hu : 3 / 4 ≤ u) (hv : 3 / 4 ≤ v) :
    ‖g κ u v - interp z Z (g · u v) κ‖ ≤ |bl z Z κ| / √(u + u) / √(v + v) / √(1 / 2 + 1 / 2) * √(lap η κ / κ) := by
  obtain ⟨s, e, y, h1, h2, h3⟩ := h.error hκ hb
  --> s : Finset ℕ;  e y : ℕ → ℝ;  h1 : ∀ p ∈ s, 3 / 4 ≤ y p
  --> h2 : ∀ (f : ℝ → ℝ), f κ - interp z Z f κ = ∑ p ∈ s, e p • f (y p)
  --> h3 : ∀ (k : ℝ → ℝ), ∑ p ∈ s, ∑ q ∈ s, e p * k (y p) * (e q / (y p + y q)) = k κ * (bl z Z κ ^ 2 / (κ + κ))
  rw [h2 (g · u v)]
  --> ⊢ ‖∑ p ∈ s, e p • g (y p) u v‖ ≤ |bl z Z κ| / √(u + u) / √(v + v) / √(1 / 2 + 1 / 2) * √(lap η κ / κ)
  have c := h3 (lap η · / (u + u) / (v + v))
  --> c : ∑ p ∈ s, ∑ q ∈ s, e p * (lap η (y p) / (u + u) / (v + v)) * (e q / (y p + y q)) = lap η κ / (u + u) / (v + v) * (bl z Z κ ^ 2 / (κ + κ))
  refine (T fun p hp => ⟨h1 p hp, hu, hv⟩).trans (sqrt_le_three (by positivity) (by positivity) (by positivity)
    (Eq.trans ?_ (congr($c + $(sum_comm.trans c)).trans (by ring))).le)
  --> ⊢ (weak η s e y (fun p => u) fun p => v) = ∑ p ∈ s, ∑ q ∈ s, e p * (lap η (y p) / (u + u) / (v + v)) * (e q / (y p + y q)) + ∑ x ∈ s, ∑ y_1 ∈ s, e y_1 * (lap η (y y_1) / (u + u) / (v + v)) * (e x / (y y_1 + y x))
  simp only [← sum_add_distrib]
  --> ⊢ … = ∑ x ∈ s, ∑ x_1 ∈ s, (e x * (lap η (y x) / (u + u) / (v + v)) * (e x_1 / (y x + y x_1)) + e x_1 * (lap η (y x_1) / (u + u) / (v + v)) * (e x / (y x_1 + y x)))
  exact sum_congr rfl fun _ _ => sum_congr rfl fun _ _ => by ring

theorem Test.mid (T : Test η g) (hη : 0 ≤ η) (h : Nodes z Z) (hκ : 3 / 4 ≤ κ) (hb : bl z Z κ ≠ 0) (hu : 3 / 4 ≤ u) (hv : 3 / 4 ≤ v)
    (hw : 3 / 4 ≤ w) : ‖(κ + u + v)⁻¹ • g (κ + u) κ w - interp z Z (fun y => (y / κ / (y + u + v)) • g (y + u) y w) κ‖
      ≤ |bl z Z κ / κ| / √(κ + κ) / √(u + u) / √(w + w) * √((1 + u / 4) / (u + v) ^ 2 + η) := by
  obtain ⟨s, e, y, h1, h2, h3⟩ := h.error hκ hb
  --> s : Finset ℕ;  e y : ℕ → ℝ;  h1 : ∀ p ∈ s, 3 / 4 ≤ y p
  --> h2 : ∀ (f : ℝ → ℝ), f κ - interp z Z f κ = ∑ p ∈ s, e p • f (y p)
  --> h3 : ∀ (k : ℝ → ℝ), ∑ p ∈ s, ∑ q ∈ s, e p * k (y p) * (e q / (y p + y q)) = k κ * (bl z Z κ ^ 2 / (κ + κ))
  rw [show (κ + u + v)⁻¹ = κ / κ / (κ + u + v) by field, h2 fun y => (y / κ / (y + u + v)) • g (y + u) y w]
  --> ⊢ ‖∑ p ∈ s, e p • (y p / κ / (y p + u + v)) • g (y p + u) (y p) w‖ ≤ …
  simp only [smul_smul, show ∀ e y, e * (y / κ / (y + u + v)) = e / κ / (y + (u + v)) * y from fun _ _ => by ring]
  --> ⊢ ‖∑ x ∈ s, (e x / κ / (y x + (u + v)) * y x) • g (y x + u) (y x) w‖ ≤ …
  have H : Rates s (y · + u) y fun _ => w := fun i hi => ⟨by linear_combination h1 i hi + hu, h1 i hi, hw⟩
  --> H : Rates s (fun x => y x + u) y fun x => w
  refine (T H).trans (sqrt_le_three (by positivity) (by positivity) (by positivity) ((weak_hankel H _ hη hu (by positivity) hw).trans_eq
    ((congrArg _ (.trans ?_ (h3 fun _ => 1 / κ ^ 2 / 64))).trans (by ring))))
  --> ⊢ (plain s (fun x => e x / κ) (fun x => 4) y fun x => 4) = ∑ p ∈ s, ∑ q ∈ s, e p * (1 / κ ^ 2 / 64) * (e q / (y p + y q))
  exact sum_congr rfl fun _ _ => sum_congr rfl fun _ _ => by ring

namespace Root
variable (R : Root) (z : ℕ → ℝ) (Z : ℕ)

def ex (x : ℝ) : ℝ := ∑ v ∈ range R.M, R.c v / (x + (R.μ v + 1))

def p (l m : ℕ) : ℝ := R.c l * R.c m / (R.μ l + R.μ m) * bl z Z (R.μ l + R.μ m)

def q (k u : ℕ) : ℝ := 24 * R.c u * R.ex (z k + R.μ u) * bl z Z (z k + R.μ u)

def B (k l : ℕ) : ℝ := z k * res z Z k * ∑ m ∈ range R.M, R.p z Z l m / (R.μ l - z k + R.μ m)

def chain : Chain :=
  ⟨Z, Z, R.M, z, z, R.μ, fun k j => res z Z j * ∑ u ∈ range R.M, R.q z Z k u / (z k - z j + R.μ u), R.B z Z⟩

def loss (η : ℝ) : ℝ :=
  (∑ l ∈ range R.M, ∑ m ∈ range R.M, |R.p z Z l m| / √(R.μ l + R.μ m + (R.μ l + R.μ m)) / √(R.μ l + R.μ l)) * 24 *
    ∑ u ∈ range R.M, ∑ v ∈ range R.M, |R.c u * R.c v| / √(R.μ u + R.μ u) * √((1 + R.μ u / 4) / (R.μ u + (R.μ v + 1)) ^ 2 + η) +
  ∑ k ∈ range Z, (∑ l ∈ range R.M, |R.B z Z k l| / √(R.μ l + R.μ l)) *
    (∑ u ∈ range R.M, |R.q z Z k u| * √(lap η (z k + R.μ u) / (z k + R.μ u))) / √(z k + z k)

variable {z Z}

theorem bd_chain (T : Test η g) (hη : 0 ≤ η) (h : Nodes z Z) (hp : ∀ l < R.M, ∀ m < R.M, R.p z Z l m ≠ 0)
    (hq : ∀ k < Z, ∀ u < R.M, R.q z Z k u ≠ 0) : ‖R.eval g - (R.chain z Z).eval g‖ ≤ R.loss z Z η := by
  simp only [← mem_range] at hp hq
  --> hp : ∀ l ∈ range R.M, ∀ m ∈ range R.M, R.p z Z l m ≠ 0
  --> hq : ∀ k ∈ range Z, ∀ u ∈ range R.M, R.q z Z k u ≠ 0
  have hz {j} (hj : j ∈ range Z) := (h j (mem_range.1 hj)).1
  --> hz : ∀ {j : ℕ}, j ∈ range Z → 3 / 4 ≤ z j
  have add {x m} (hx : 3 / 4 ≤ x) (hm : m ∈ range R.M) : 3 / 4 ≤ x + R.μ m := by linarith [R.hμ hm]
  have S {n} := @norm_sum_le_of_le ℕ ℝ _ (range n)
  --> S : ∀ {n : ℕ} {f n_1 : ℕ → ℝ}, (∀ b ∈ range n, ‖f b‖ ≤ n_1 b) → ‖∑ b ∈ range n, f b‖ ≤ ∑ b ∈ range n, n_1 b
  have mul (a : ℝ) {x B : ℝ} (h : ‖x‖ ≤ B) : ‖a • x‖ ≤ |a| * B := norm_mul_le_of_le le_rfl h
  have b1 := S fun l hl => S fun m hm => S fun u hu => S fun v hv => mul (24 * (R.c l * R.c m * R.c u * R.c v))
    (T.mid hη h (add (R.hμ hl) hm) (right_ne_zero_of_mul (hp l hl m hm)) (R.hμ hu) (le_add_of_le_of_nonneg (R.hμ hv) zero_le_one) (R.hμ hl))
  have b2 := S fun k hk => S fun l hl => S fun u hu => mul (R.B z Z k l * (24 * R.c u * R.ex (z k + R.μ u)))
    (T.last h (add (hz hk) hu) (right_ne_zero_of_mul (hq k hk u hu)) (hz hk) (R.hμ hl))
  refine le_of_eq_of_le (congrArg _ ?_) ((norm_add_le_of_le b1 b2).trans_eq (.symm ?_)) <;> clear b1 b2
  · simp only [smul_sub, sum_sub_distrib]
    refine (show ∀ a b b' c c' : ℝ, b = b' → c = c' → a - c = a - b + (b' - c') by
      rintro _ _ _ _ _ rfl rfl; exact (sub_add_sub_cancel ..).symm) _ _ _ _ _ ?_ ?_
    --> ⊢ ∑ x ∈ range R.M, ∑ x_1 ∈ range R.M, ∑ x_2 ∈ range R.M, ∑ x_3 ∈ range R.M, (24 * (R.c x * R.c x_1 * R.c x_2 * R.c x_3)) • interp z Z (fun y => (y / (R.μ x + R.μ x_1) / (y + R.μ x_2 + (R.μ x_3 + 1))) • g (y + R.μ x_2) y (R.μ x)) (R.μ x + R.μ x_1) = ∑ x ∈ range Z, ∑ x_1 ∈ range R.M, ∑ x_2 ∈ range R.M, (R.B z Z x x_1 * (24 * R.c x_2 * R.ex (z x + R.μ x_2))) • g (z x + R.μ x_2) (z x) (R.μ x_1)
    · simp only [interp, smul_sum, sum_comm (s := range R.M) (t := range Z)]
      --> ⊢ ∑ y ∈ range Z, ∑ x ∈ range R.M, ∑ x_1 ∈ range R.M, ∑ x_2 ∈ range R.M, ∑ x_3 ∈ range R.M, … • (res z Z y * (bl z Z (R.μ x + R.μ x_1) / (R.μ x + R.μ x_1 - z y))) • (z y / (R.μ x + R.μ x_1) / (z y + R.μ x_2 + (R.μ x_3 + 1))) • g (z y + R.μ x_2) (z y) (R.μ x) = …
      refine sum_congr rfl fun k _ => sum_congr rfl fun l _ => sum_comm.trans (sum_congr rfl fun u _ => ?_)
      --> k : ℕ;  x✝² : k ∈ range Z;  l : ℕ;  x✝¹ : l ∈ range R.M;  u : ℕ;  x✝ : u ∈ range R.M
      --> ⊢ ∑ x ∈ range R.M, ∑ x_1 ∈ range R.M, (24 * (R.c l * R.c x * R.c u * R.c x_1)) • (res z Z k * (bl z Z (R.μ l + R.μ x) / (R.μ l + R.μ x - z k))) • (z k / (R.μ l + R.μ x) / (z k + R.μ u + (R.μ x_1 + 1))) • g (z k + R.μ u) (z k) (R.μ l) = (R.B z Z k l * (24 * R.c u * R.ex (z k + R.μ u))) • g (z k + R.μ u) (z k) (R.μ l)
      rw [B, ex, Finset.mul_sum, Finset.mul_sum, sum_mul_sum]
      --> ⊢ … = (∑ i ∈ range R.M, ∑ j ∈ range R.M, z k * res z Z k * (R.p z Z l i / (R.μ l - z k + R.μ i)) * (24 * R.c u * (R.c j / (z k + R.μ u + (R.μ j + 1))))) • g (z k + R.μ u) (z k) (R.μ l)
      simp only [sum_smul, smul_smul, p]
      --> ⊢ ∑ x ∈ range R.M, ∑ x_1 ∈ range R.M, (24 * (R.c l * R.c x * R.c u * R.c x_1) * (res z Z k * … * …)) • g (z k + R.μ u) (z k) (R.μ l) = ∑ x ∈ range R.M, ∑ i ∈ range R.M, (z k * res z Z k * (R.c l * R.c x / (R.μ l + R.μ x) * bl z Z (R.μ l + R.μ x) / (R.μ l - z k + R.μ x)) * (24 * R.c u * (R.c i / (z k + R.μ u + (R.μ i + 1))))) • g (z k + R.μ u) (z k) (R.μ l)
      exact sum_congr rfl fun _ _ => sum_congr rfl fun _ _ => congrArg₂ _ (by ring) rfl
    --> ⊢ (R.chain z Z).eval g = ∑ x ∈ range Z, ∑ x_1 ∈ range R.M, ∑ x_2 ∈ range R.M, (R.B z Z x x_1 * (24 * R.c x_2 * R.ex (z x + R.μ x_2))) • interp z Z (fun x_3 => g x_3 (z x) (R.μ x_1)) (z x + R.μ x_2)
    · refine sum_congr rfl fun k _ => sum_congr rfl fun l _ => ?_
      --> k : ℕ;  x✝¹ : k ∈ range Z;  l : ℕ;  x✝ : l ∈ range R.M
      --> ⊢ ∑ j ∈ range (R.chain z Z).nx, ((R.chain z Z).B k l * (R.chain z Z).A k j) • g ((R.chain z Z).x j) ((R.chain z Z).y k) ((R.chain z Z).z l) = ∑ x ∈ range R.M, (R.B z Z k l * (24 * R.c x * R.ex (z k + R.μ x))) • interp z Z (fun x => g x (z k) (R.μ l)) (z k + R.μ x)
      simp only [chain, interp, smul_sum, Finset.mul_sum, sum_smul, smul_smul, q]
      --> ⊢ ∑ x ∈ range Z, ∑ i ∈ range R.M, (R.B z Z k l * (res z Z x * (24 * R.c i * R.ex (z k + R.μ i) * bl z Z (z k + R.μ i) / (z k - z x + R.μ i)))) • g (z x) (z k) (R.μ l) = ∑ x ∈ range R.M, ∑ x_1 ∈ range Z, (R.B z Z k l * (24 * R.c x * R.ex (z k + R.μ x)) * (res z Z x_1 * (bl z Z (z k + R.μ x) / (z k + R.μ x - z x_1)))) • g (z x_1) (z k) (R.μ l)
      exact sum_comm.trans (sum_congr rfl fun _ _ => sum_congr rfl fun _ _ => congrArg₂ _ (by ring) rfl)
  · simp only [loss, sum_mul, add_halves, Real.sqrt_one]
    simp only [Finset.mul_sum, sum_div, p, q, abs_mul, abs_div, Nat.abs_ofNat]
    refine congrArg₂ _ (sum_congr rfl fun _ _ => ?_) ?_ <;>
      exact sum_congr rfl fun _ _ => sum_congr rfl fun _ _ => sum_congr rfl fun _ _ => by ring

end Root

end
end Phi.Ke
end

section -- Phi.Ke.Stable
/-! # The Gram form of a chain, arranged so that the big cancellation happens before squaring (owner: helper6) -/

namespace Phi.Ke
noncomputable section
open Finset Phi.Mp

variable {d : ℕ → ℝ} {n r : ℕ} {A C C' u : ℕ → ℕ → ℝ}

/-- The orthonormal Takenaka-Malmquist functions. -/
def tm (d : ℕ → ℝ) (i : ℕ) (x : ℝ) : ℝ := √(2 * d i) * bl d i x / (x + d i)

theorem cauchy_eq (h : ∀ i < r, 3 / 4 ≤ d i) {x y : ℝ} (hx : 3 / 4 ≤ x) (hy : 3 / 4 ≤ y) :
    ∑ i ∈ range r, tm d i x * tm d i y = (1 - bl d r x * bl d r y) / (x + y) := by
  induction r with
  --> h : ∀ i < 0, 3 / 4 ≤ d i  ⊢ ∑ i ∈ range 0, tm d i x * tm d i y = (1 - bl d 0 x * bl d 0 y) / (x + y)
  | zero => simp [bl]
  | succ r ih =>
    --> ih : (∀ i < r, 3 / 4 ≤ d i) → ∑ i ∈ range r, tm d i x * tm d i y = (1 - bl d r x * bl d r y) / (x + y)
    --> h : ∀ i < r + 1, 3 / 4 ≤ d i
    --> ⊢ ∑ i ∈ range (r + 1), tm d i x * tm d i y = (1 - bl d (r + 1) x * bl d (r + 1) y) / (x + y)
    obtain ⟨h, _⟩ := Nat.forall_lt_succ_right.1 h
    --> h : ∀ m < r, 3 / 4 ≤ d m;  right✝ : 3 / 4 ≤ d r
    have e (x) : bl d (r + 1) x = bl d r x * ((x - d r) / (x + d r)) := by simp only [bl, prod_range_succ, div_mul_div_comm]
    rw [sum_range_succ, ih h, e, e, tm, tm, div_mul_div_comm, mul_mul_mul_comm, Real.mul_self_sqrt (by positivity)]
    --> ⊢ (1 - bl d r x * bl d r y) / (x + y) + 2 * d r * (bl d r x * bl d r y) / ((x + d r) * (y + d r)) = (1 - bl d r x * ((x - d r) / (x + d r)) * (bl d r y * ((y - d r) / (y + d r)))) / (x + y)
    field

def quad (n : ℕ) (A C : ℕ → ℕ → ℝ) (k m : ℕ) : ℝ := ∑ j ∈ range n, A k j * ∑ i ∈ range n, A m i * C j i

theorem quad_symm (h : ∀ i j, C i j = C j i) (k m : ℕ) : quad n A C k m = quad n A C m k := by
  simp only [quad, mul_sum]
  --> ⊢ ∑ x ∈ range n, ∑ i ∈ range n, A k x * (A m i * C x i) = ∑ x ∈ range n, ∑ i ∈ range n, A m x * (A k i * C x i)
  exact sum_comm.trans (sum_congr rfl fun i _ => sum_congr rfl fun j _ => by rw [h, mul_left_comm])

theorem quad_split (h : ∀ j < n, ∀ i < n, C' j i = C j i - ∑ t ∈ range r, u t j * u t i) (k m : ℕ) : quad n A C' k m
    = quad n A C k m - ∑ t ∈ range r, (∑ j ∈ range n, A k j * u t j) * ∑ j ∈ range n, A m j * u t j := by
  simp only [quad, sum_mul_sum, sum_comm (s := range r), ← sum_sub_distrib, mul_sum _ _ (A k _)]
  --> ⊢ ∑ x ∈ range n, ∑ i ∈ range n, A k x * (A m i * C' x i) = ∑ x ∈ range n, ∑ x_1 ∈ range n, (A k x * (A m x_1 * C x x_1) - ∑ x_2 ∈ range r, A k x * u x_2 x * (A m x_1 * u x_2 x_1))
  refine sum_congr rfl fun j hj => sum_congr rfl fun i hi => ?_
  --> j : ℕ;  hj : j ∈ range n;  i : ℕ;  hi : i ∈ range n
  --> ⊢ A k j * (A m i * C' j i) = A k j * (A m i * C j i) - ∑ x ∈ range r, A k j * u x j * (A m i * u x i)
  simp only [h j (mem_range.1 hj) i (mem_range.1 hi), mul_mul_mul_comm (A k j) (u _ j), ← mul_sum]
  --> ⊢ A k j * (A m i * (C j i - ∑ t ∈ range r, u t j * u t i)) = A k j * (A m i * C j i) - A k j * A m i * ∑ i_1 ∈ range r, u i_1 j * u i_1 i
  ring

theorem sum_symm (h : ∀ i j, C i j = C j i) :
    ∑ k ∈ range n, (C k k + 2 * ∑ m ∈ range k, C k m) = ∑ k ∈ range n, ∑ m ∈ range n, C k m := by
  induction n with
  --> ⊢ ∑ k ∈ range 0, (C k k + 2 * ∑ m ∈ range k, C k m) = ∑ k ∈ range 0, ∑ m ∈ range 0, C k m
  | zero => rfl
  --> ih : ∑ k ∈ range n, (C k k + 2 * ∑ m ∈ range k, C k m) = ∑ k ∈ range n, ∑ m ∈ range n, C k m
  --> ⊢ ∑ k ∈ range (n + 1), (C k k + 2 * ∑ m ∈ range k, C k m) = ∑ k ∈ range (n + 1), ∑ m ∈ range (n + 1), C k m
  | succ n ih => rw [sum_range_succ, ih]; simp only [sum_range_succ, sum_add_distrib, h _ n]; /-> ⊢ ∑ k ∈ range n, ∑ m ∈ range n, C k m + (C n n + 2 * ∑ m ∈ range n, C n m) = ∑ k ∈ range n, ∑ m ∈ range n, C k m + ∑ m ∈ range n, C n m + (∑ m ∈ range n, C n m + C n n) -/ ring

def deflate (n r : ℕ) (P Q R P' Q' R' : ℕ → ℕ → ℝ) : ℝ :=
  let f (k m : ℕ) :=
    let q := ∑ i ∈ range r, Q i k * Q i m
    let s := ∑ i ∈ range r, R i k * R i m + R' k m
    P' k m * (q + Q' k m) * s + (∑ i ∈ range (r + 1), P i k * P i m) * (Q' k m * s + q * R' k m)
  ∑ l ∈ range r, ∑ j ∈ range r, ∑ i ∈ range (r + 1), (∑ k ∈ range n, P i k * Q j k * R l k) ^ 2
    + ∑ k ∈ range n, (f k k + 2 * ∑ m ∈ range k, f k m)

theorem deflate_eq {P Q R P' Q' R' X Y Z : ℕ → ℕ → ℝ} (sP : ∀ k m, P' k m = P' m k) (sQ : ∀ k m, Q' k m = Q' m k)
    (sR : ∀ k m, R' k m = R' m k) (hP : ∀ k m, P' k m = X k m - ∑ i ∈ range (r + 1), P i k * P i m)
    (hQ : ∀ k < n, ∀ m < n, Q' k m = Y k m - ∑ i ∈ range r, Q i k * Q i m)
    (hR : ∀ k m, R' k m = Z k m - ∑ i ∈ range r, R i k * R i m) :
    deflate n r P Q R P' Q' R' = ∑ k ∈ range n, ∑ m ∈ range n, X k m * Z k m * Y k m := by
  have e (P Q R : ℕ → ℝ) : (∑ k ∈ range n, P k * Q k * R k) ^ 2
      = ∑ k ∈ range n ×ˢ range n, P k.1 * P k.2 * (Q k.1 * Q k.2) * (R k.1 * R k.2) := by
    rw [sq, sum_mul_sum, ← sum_product']; /-> ⊢ ∑ x ∈ range n ×ˢ range n, P x.1 * Q x.1 * R x.1 * (P x.2 * Q x.2 * R x.2) = … -/ exact sum_congr rfl fun _ _ => by ring
  unfold deflate
  --> ⊢ (have f := fun k m => have q := ∑ i ∈ range r, Q i k * Q i m; have s := ∑ i ∈ range r, R i k * R i m + R' k m; P' k m * (q + Q' k m) * s + (∑ i ∈ range (r + 1), P i k * P i m) * (Q' k m * s + q * R' k m); ∑ l ∈ range r, ∑ j ∈ range r, ∑ i ∈ range (r + 1), (∑ k ∈ range n, P i k * Q j k * R l k) ^ 2 + ∑ k ∈ range n, (f k k + 2 * ∑ m ∈ range k, f k m)) = …
  extract_lets f
  --> f : ℕ → ℕ → ℝ
  --> ⊢ ∑ l ∈ range r, ∑ j ∈ range r, ∑ i ∈ range (r + 1), (∑ k ∈ range n, P i k * Q j k * R l k) ^ 2 + ∑ k ∈ range n, (f k k + 2 * ∑ m ∈ range k, f k m) = ∑ k ∈ range n, ∑ m ∈ range n, X k m * Z k m * Y k m
  rw [sum_symm fun k m => by simp only [f, sP k m, sQ k m, sR k m, mul_comm (P _ k), mul_comm (Q _ k), mul_comm (R _ k)],
    ← sum_product' (range n), ← sum_product' (range n)]
  --> ⊢ … + ∑ x ∈ range n ×ˢ range n, f x.1 x.2 = ∑ x ∈ range n ×ˢ range n, X x.1 x.2 * Z x.1 x.2 * Y x.1 x.2
  simp only [e, sum_comm (t := _ ×ˢ _), ← sum_add_distrib]
  --> ⊢ ∑ x ∈ range n ×ˢ range n, (∑ x_1 ∈ range r, ∑ x_2 ∈ range r, ∑ x_3 ∈ range (r + 1), P x_3 x.1 * P x_3 x.2 * (Q x_2 x.1 * Q x_2 x.2) * (R x_1 x.1 * R x_1 x.2) + f x.1 x.2) = …
  refine sum_congr rfl fun k hk => ?_
  --> k : ℕ × ℕ;  hk : k ∈ range n ×ˢ range n
  --> ⊢ ∑ x ∈ range r, ∑ x_1 ∈ range r, ∑ x_2 ∈ range (r + 1), P x_2 k.1 * P x_2 k.2 * (Q x_1 k.1 * Q x_1 k.2) * (R x k.1 * R x k.2) + f k.1 k.2 = X k.1 k.2 * Z k.1 k.2 * Y k.1 k.2
  simp only [mem_product, mem_range] at hk
  --> hk : k.1 < n ∧ k.2 < n
  simp only [← sum_mul, ← mul_sum, f, hP, hQ _ hk.1 _ hk.2, hR]
  ring

namespace Chain
variable (c : Chain)

def stable (d : ℕ → ℝ) (r : ℕ) (a : ℝ) (f : ℝ → ℝ) : ℝ :=
  deflate c.ny r
    (fun i k => ∑ j ∈ range c.nx, c.A k j * (a / (4 + c.x j) * if i < r then tm d i (c.x j) else √(1 / 8)))
    (fun i k => tm d i (c.y k)) (fun i k => ∑ l ∈ range c.nz, c.B k l * tm d i (c.z l))
    (quad c.nx c.A fun j i => (a / (4 + c.x j) * bl d r (c.x j) * (a / (4 + c.x i) * bl d r (c.x i))
      + f (c.x j) + f (c.x i)) / (c.x j + c.x i))
    (fun k m => bl d r (c.y k) * bl d r (c.y m) / (c.y k + c.y m))
    (quad c.nz c.B fun l i => bl d r (c.z l) * bl d r (c.z i) / (c.z l + c.z i))

def size : ℝ := ∑ k ∈ range c.ny, (∑ l ∈ range c.nz, |c.B k l| / √(c.z l + c.z l - 1.2)) *
  (∑ j ∈ range c.nx, |c.A k j| / √(c.x j + c.x j - 1.2)) / √(c.y k + c.y k - 1.2)

theorem size_sub (c' : Chain) : (c.sub c').size = c.size + c'.size := by
  have h (a b : ℕ) : a ∈ range b → a < b := mem_range.1
  simp +contextual only [size, sub, sum_range_add, h, add_lt_iff_neg_left, Nat.not_lt_zero, if_true, if_false, Nat.add_sub_cancel_left,
    abs_zero, abs_neg, zero_div, sum_const_zero, add_zero, zero_add]

def Valid : Prop := (∀ j < c.nx, 3 / 4 ≤ c.x j) ∧ (∀ k < c.ny, 3 / 4 ≤ c.y k) ∧ ∀ l < c.nz, 3 / 4 ≤ c.z l

def supp : Finset (ℕ × ℕ × ℕ) := range c.ny ×ˢ range c.nz ×ˢ range c.nx

variable {c} {L : ℕ} [NeZero L] {ω : RootSeq L} {w : Wt} {a δ η G : ℝ} {f F : ℝ → ℝ} (H : c.Valid)

theorem mem_supp {p} (h : p ∈ c.supp) : p.1 < c.ny ∧ p.2.1 < c.nz ∧ p.2.2 < c.nx := by simpa only [supp, mem_product, mem_range] using h

include H

theorem rates : Rates c.supp (c.x ·.2.2) (c.y ·.1) (c.z ·.2.1) := fun _ h =>
  ⟨H.1 _ (mem_supp h).2.2, H.2.1 _ (mem_supp h).1, H.2.2 _ (mem_supp h).2.1⟩

theorem gram_eq (hd : ∀ i < r, 3 / 4 ≤ d i) (hf : ∀ x, F x = a ^ 2 / 8 / (4 + x) + f x) : gram c.supp
    (fun p => c.B p.1 p.2.1 * c.A p.1 p.2.2) (c.x ·.2.2) (c.y ·.1) (c.z ·.2.1) (fun u v => (F u + F v) / (u + v)) = c.stable d r a f := by
  obtain ⟨hx, hy, hz⟩ := H
  --> hx : ∀ j < c.nx, 3 / 4 ≤ c.x j;  hy : ∀ k < c.ny, 3 / 4 ≤ c.y k;  hz : ∀ l < c.nz, 3 / 4 ≤ c.z l
  · rw [stable, deflate_eq (Y := fun k m => 1 / (c.y k + c.y m)) (quad_symm fun _ _ => by ring) (fun _ _ => by ring)
      (quad_symm fun _ _ => by ring)
      (quad_split (C := fun j i => (F (c.x j) + F (c.x i)) / (c.x j + c.x i)) fun j hj i hi => ?_)
      (fun j hj i hi => by rw [cauchy_eq hd (hy j hj) (hy i hi)]; /-> j : ℕ;  hj : j < c.ny;  i : ℕ;  hi : i < c.ny  ⊢ bl d r (c.y j) * bl d r (c.y i) / (c.y j + c.y i) = 1 / (c.y j + c.y i) - (1 - bl d r (c.y j) * bl d r (c.y i)) / (c.y j + c.y i) -/ ring)
      (quad_split (C := fun j i => 1 / (c.z j + c.z i)) fun j hj i hi => by rw [cauchy_eq hd (hz j hj) (hz i hi)]; /-> j : ℕ;  hj : j < c.nz;  i : ℕ;  hi : i < c.nz  ⊢ bl d r (c.z j) * bl d r (c.z i) / (c.z j + c.z i) = 1 / (c.z j + c.z i) - (1 - bl d r (c.z j) * bl d r (c.z i)) / (c.z j + c.z i) -/ ring)]
    --> ⊢ … = ∑ k ∈ range c.ny, ∑ m ∈ range c.ny, quad c.nx c.A (fun j i => (F (c.x j) + F (c.x i)) / (c.x j + c.x i)) k m * quad c.nz c.B (fun j i => 1 / (c.z j + c.z i)) k m * (1 / (c.y k + c.y m))
    · simp only [gram, supp, sum_product (range c.ny)]
      --> ⊢ ∑ x ∈ range c.ny, ∑ x_1 ∈ range c.nz ×ˢ range c.nx, ∑ x_2 ∈ range c.ny, ∑ x_3 ∈ range c.nz ×ˢ range c.nx, c.B x x_1.1 * c.A x x_1.2 * (c.B x_2 x_3.1 * c.A x_2 x_3.2) / (c.z x_1.1 + c.z x_3.1) / (c.y x + c.y x_2) * ((F (c.x x_1.2) + F (c.x x_3.2)) / (c.x x_1.2 + c.x x_3.2)) = …
      refine sum_congr rfl fun k _ => sum_comm.trans (sum_congr rfl fun m _ => ?_)
      --> k : ℕ;  x✝¹ : k ∈ range c.ny;  m : ℕ;  x✝ : m ∈ range c.ny
      --> ⊢ ∑ x ∈ range c.nz ×ˢ range c.nx, ∑ x_1 ∈ range c.nz ×ˢ range c.nx, c.B k x.1 * c.A k x.2 * (c.B m x_1.1 * c.A m x_1.2) / (c.z x.1 + c.z x_1.1) / (c.y k + c.y m) * ((F (c.x x.2) + F (c.x x_1.2)) / (c.x x.2 + c.x x_1.2)) = …
      symm
      --> ⊢ … = ∑ x ∈ range c.nz ×ˢ range c.nx, ∑ x_1 ∈ range c.nz ×ˢ range c.nx, c.B k x.1 * c.A k x.2 * (c.B m x_1.1 * c.A m x_1.2) / (c.z x.1 + c.z x_1.1) / (c.y k + c.y m) * ((F (c.x x.2) + F (c.x x_1.2)) / (c.x x.2 + c.x x_1.2))
      rw [quad, quad, sum_mul_sum, ← sum_product_right', sum_mul]
      --> ⊢ ∑ i ∈ range c.nz ×ˢ range c.nx, (c.A k i.2 * ∑ i_1 ∈ range c.nx, c.A m i_1 * ((F (c.x i.2) + F (c.x i_1)) / (c.x i.2 + c.x i_1))) * (c.B k i.1 * ∑ i_1 ∈ range c.nz, c.B m i_1 * (1 / (c.z i.1 + c.z i_1))) * (1 / (c.y k + c.y m)) = …
      refine sum_congr rfl fun p _ => ?_
      --> p : ℕ × ℕ;  x✝ : p ∈ range c.nz ×ˢ range c.nx
      --> ⊢ (c.A k p.2 * ∑ i ∈ range c.nx, c.A m i * ((F (c.x p.2) + F (c.x i)) / (c.x p.2 + c.x i))) * (c.B k p.1 * ∑ i ∈ range c.nz, c.B m i * (1 / (c.z p.1 + c.z i))) * (1 / (c.y k + c.y m)) = ∑ x ∈ range c.nz ×ˢ range c.nx, c.B k p.1 * c.A k p.2 * (c.B m x.1 * c.A m x.2) / (c.z p.1 + c.z x.1) / (c.y k + c.y m) * ((F (c.x p.2) + F (c.x x.2)) / (c.x p.2 + c.x x.2))
      rw [mul_mul_mul_comm, sum_mul_sum, ← sum_product_right', mul_sum, sum_mul]
      --> ⊢ ∑ i ∈ range c.nz ×ˢ range c.nx, c.A k p.2 * c.B k p.1 * (c.A m i.2 * ((F (c.x p.2) + F (c.x i.2)) / (c.x p.2 + c.x i.2)) * (c.B m i.1 * (1 / (c.z p.1 + c.z i.1)))) * (1 / (c.y k + c.y m)) = …
      exact sum_congr rfl fun q _ => by ring
    --> j : ℕ;  hj : j < c.nx;  i : ℕ;  hi : i < c.nx
    --> ⊢ (a / (4 + c.x j) * bl d r (c.x j) * (a / (4 + c.x i) * bl d r (c.x i)) + f (c.x j) + f (c.x i)) / (c.x j + c.x i) = (F (c.x j) + F (c.x i)) / (c.x j + c.x i) - ∑ t ∈ range (r + 1), (a / (4 + c.x j) * if t < r then tm d t (c.x j) else √(1 / 8)) * (a / (4 + c.x i) * if t < r then tm d t (c.x i) else √(1 / 8))
    · have := hx j hj; have := hx i hi
      --> this✝ : 3 / 4 ≤ c.x j;  this : 3 / 4 ≤ c.x i
      simp only [mul_mul_mul_comm (a / _) (ite _ _ _), ← mul_sum]
      --> ⊢ … = … - a / (4 + c.x j) * (a / (4 + c.x i)) * ∑ i_1 ∈ range (r + 1), (if i_1 < r then tm d i_1 (c.x j) else √(1 / 8)) * if i_1 < r then tm d i_1 (c.x i) else √(1 / 8)
      rw [sum_range_succ, sum_congr rfl fun t ht => by rw [if_pos (mem_range.1 ht), if_pos (mem_range.1 ht)],
        cauchy_eq hd ‹_› ‹_›, if_neg r.lt_irrefl, if_neg r.lt_irrefl, Real.mul_self_sqrt (by norm_num), hf, hf]
      --> ⊢ … = (a ^ 2 / 8 / (4 + c.x j) + f (c.x j) + (a ^ 2 / 8 / (4 + c.x i) + f (c.x i))) / (c.x j + c.x i) - a / (4 + c.x j) * (a / (4 + c.x i)) * ((1 - bl d r (c.x j) * bl d r (c.x i)) / (c.x j + c.x i) + 1 / 8)
      field

theorem size_eq : ∑ p ∈ c.supp, |c.B p.1 p.2.1 * c.A p.1 p.2.2| * wt (c.x p.2.2) (c.y p.1) (c.z p.2.1) = c.size := by
  obtain ⟨hx, hy, -⟩ := H
  --> hx : ∀ j < c.nx, 3 / 4 ≤ c.x j;  hy : ∀ k < c.ny, 3 / 4 ≤ c.y k
  · simp only [size, supp, sum_product, sum_mul_sum, sum_div]
    --> ⊢ ∑ x ∈ range c.ny, ∑ x_1 ∈ range c.nz, ∑ x_2 ∈ range c.nx, |c.B x x_1 * c.A x x_2| * wt (c.x x_2) (c.y x) (c.z x_1) = ∑ x ∈ range c.ny, ∑ x_1 ∈ range c.nz, ∑ i ∈ range c.nx, |c.B x x_1| / √(c.z x_1 + c.z x_1 - 1.2) * (|c.A x i| / √(c.x i + c.x i - 1.2)) / √(c.y x + c.y x - 1.2)
    refine sum_congr rfl fun k hk => sum_congr rfl fun l _ => sum_congr rfl fun j hj => ?_
    --> k : ℕ;  hk : k ∈ range c.ny;  l : ℕ;  x✝ : l ∈ range c.nz;  j : ℕ;  hj : j ∈ range c.nx
    --> ⊢ |c.B k l * c.A k j| * wt (c.x j) (c.y k) (c.z l) = |c.B k l| / √(c.z l + c.z l - 1.2) * (|c.A k j| / √(c.x j + c.x j - 1.2)) / √(c.y k + c.y k - 1.2)
    rw [wt, Real.sqrt_div' _ (by linarith [hx j (mem_range.1 hj)]), Real.sqrt_div' _ (by linarith [hy k (mem_range.1 hk)]),
      one_div, Real.sqrt_inv, abs_mul]
    --> ⊢ |c.B k l| * |c.A k j| * ((√(c.z l + c.z l - 1.2))⁻¹ / √(c.y k + c.y k - 1.2) / √(c.x j + c.x j - 1.2)) = …
    ring

theorem dual (hL : 100 ≤ L) (hd : ∀ i < r, 3 / 4 ≤ d i) (hw : Dominates {w with lam j := rate 3 (w.lam j)} ω)
    (hl : ∀ i < w.m, 3 / 4 ≤ w.lam i ∧ ∀ j < c.nx, c.x j ≠ w.lam i)
    (hδ : √(1.001 * (1.01 * c.stable d r (0 : ℕ) (lapl w) + 455625e-54 * c.size ^ 2 * lapl w 0)) < δ) : Loc ω (c.eval (cub L)) δ := by
  simp only [eval, ← sum_product']
  --> ⊢ Loc ω (∑ x ∈ range c.ny ×ˢ range c.nz ×ˢ range c.nx, (c.B x.1 x.2.1 * c.A x.1 x.2.2) • cub L (c.x x.2.2) (c.y x.1) (c.z x.2.1)) δ
  rw [← size_eq H, ← gram_eq (F := lapl w) H hd (by simp)] at hδ
  --> hδ : √(1.001 * ((1.01 * gram c.supp (fun p => c.B p.1 p.2.1 * c.A p.1 p.2.2) (fun x => c.x x.2.2) (fun x => c.y x.1) (fun x => c.z x.2.1) fun u v => (lapl w u + lapl w v) / (u + v)) + 455625e-54 * (∑ p ∈ c.supp, |c.B p.1 p.2.1 * c.A p.1 p.2.2| * wt (c.x p.2.2) (c.y p.1) (c.z p.2.1)) ^ 2 * lapl w 0)) < δ
  exact dual_cub hL (rates H) hw (fun i hi => (hl i hi).imp_right fun h' p h => h' _ (mem_supp h).2.2) hδ

theorem eval_le {g} (T : Test η g) (hd : ∀ i < r, 3 / 4 ≤ d i) : ‖c.eval g‖ ≤ √(c.stable d r (1 : ℕ) fun _ => η / 2) := by
  simp only [eval, ← sum_product']
  --> ⊢ ‖∑ x ∈ range c.ny ×ˢ range c.nz ×ˢ range c.nx, (c.B x.1 x.2.1 * c.A x.1 x.2.2) • g (c.x x.2.2) (c.y x.1) (c.z x.2.1)‖ ≤ √(c.stable d r ↑1 fun x => η / 2)
  exact (T (rates H)).trans_eq (congrArg _ (gram_eq H hd (by simp [lap])))

theorem loc (R : Root) (hL : 100 ≤ L) (η0 : 0 < η) (η1 : η ≤ 0.01) (hω : ∀ n k, 1 ≤ ω n k * (1.001 * (η + 1 / (ksq n _ k + 4.75 ^ 2))))
    (hc : ∀ j < c.nx, c.x j ≠ 4) (hR : ∀ l < R.M, ∀ m < R.M, ∀ u < R.M, R.μ l + R.μ m + R.μ u ≠ 4)
    (hG : ∀ g, Test η g → ‖R.eval g - c.eval g‖ ≤ G) (hδ : √(1.001 * (1.01 * G ^ 2 + 455625e-54 * (R.wrap / 18e-27 + c.size) ^ 2 * 0.04)) < δ) :
    Loc ω (R.eval (cub L) - c.eval (cub L)) δ := by
  obtain ⟨ι, s, a, x, y, z, r, e1, e2, e3⟩ : ∃ (ι : Type) (s : Finset ι) (a x y z : ι → ℝ),
      (∀ i ∈ s, x i ≠ 4 ∧ 3 / 4 ≤ x i ∧ 3 / 4 ≤ y i ∧ 3 / 4 ≤ z i) ∧ R.eval (cub L) - c.eval (cub L) = ∑ i ∈ s, a i • cub L (x i) (y i) (z i) ∧
      (∀ g, R.eval g - c.eval g = (∑ i ∈ s, a i • g (x i) (y i) (z i) : ℝ)) ∧ ∑ i ∈ s, |a i| * wt (x i) (y i) (z i) ≤ R.wrap / 18e-27 + c.size := by
    refine ⟨_, (range R.M ×ˢ range R.M ×ˢ range R.M ×ˢ range R.M).disjSum c.supp, Sum.elim (fun (l, m, u, v) =>
      24 * (R.c l * R.c m * R.c u * R.c v) * (R.μ l + R.μ m + R.μ u + (R.μ v + 1))⁻¹) fun p => -(c.B p.1 p.2.1 * c.A p.1 p.2.2),
      Sum.elim (fun (l, m, u, _) => R.μ l + R.μ m + R.μ u) (c.x ·.2.2), Sum.elim (fun (l, m, _) => R.μ l + R.μ m) (c.y ·.1),
      Sum.elim (R.μ ·.1) (c.z ·.2.1), ?_, ?_, fun g => ?_, ?_⟩
    rintro (⟨l, m, u, v⟩ | p) h
    --> l m u v : ℕ
    --> h : Sum.inl (l, m, u, v) ∈ (range R.M ×ˢ range R.M ×ˢ range R.M ×ˢ range R.M).disjSum c.supp
    --> ⊢ (long)
    · simp only [inl_mem_disjSum, mem_product, ← mem_range] at h hR
      --> h : l ∈ range R.M ∧ m ∈ range R.M ∧ u ∈ range R.M ∧ v ∈ range R.M
      --> hR : ∀ l ∈ range R.M, ∀ m ∈ range R.M, ∀ u ∈ range R.M, R.μ l + R.μ m + R.μ u ≠ 4  ⊢ (long)
      have := R.hμ h.1; have := R.hμ h.2.1; have := R.hμ h.2.2.1
      --> this✝¹ : 3 / 4 ≤ R.μ l;  this✝ : 3 / 4 ≤ R.μ m;  this : 3 / 4 ≤ R.μ u  ⊢ (long)
      refine ⟨hR l h.1 m h.2.1 u h.2.2.1, ?_, ?_, ‹_›⟩ <;> dsimp <;> linarith
    --> p : ℕ × ℕ × ℕ;  h : Sum.inr p ∈ (range R.M ×ˢ range R.M ×ˢ range R.M ×ˢ range R.M).disjSum c.supp
    --> ⊢ Sum.elim (fun x => match x with | (l, m, u, snd) => R.μ l + R.μ m + R.μ u) (fun x => c.x x.2.2) (Sum.inr p) ≠ 4 ∧ 3 / 4 ≤ Sum.elim (fun x => match x with | (l, m, u, snd) => R.μ l + R.μ m + R.μ u) (fun x => c.x x.2.2) (Sum.inr p) ∧ 3 / 4 ≤ Sum.elim (fun x => match x with | (l, m, snd) => R.μ l + R.μ m) (fun x => c.y x.1) (Sum.inr p) ∧ 3 / 4 ≤ Sum.elim (fun x => R.μ x.1) (fun x => c.z x.2.1) (Sum.inr p)
    · rw [inr_mem_disjSum] at h
      --> h : p ∈ c.supp
      exact ⟨hc _ (mem_supp h).2.2, rates H p h⟩
    iterate 2 simp only [Root.eval, eval, supp, sum_disjSum, sum_product, Sum.elim_inl, Sum.elim_inr, neg_smul, smul_smul, sum_neg_distrib,
      sub_eq_add_neg]
    simp only [sum_disjSum, Sum.elim_inl, Sum.elim_inr, abs_neg, size_eq H, sum_product]
    --> ⊢ ∑ x ∈ range R.M, ∑ x_1 ∈ range R.M, ∑ x_2 ∈ range R.M, ∑ x_3 ∈ range R.M, |24 * (R.c x * R.c x_1 * R.c x_2 * R.c x_3) * (R.μ x + R.μ x_1 + R.μ x_2 + (R.μ x_3 + 1))⁻¹| * wt (R.μ x + R.μ x_1 + R.μ x_2) (R.μ x + R.μ x_1) (R.μ x) + c.size ≤ R.wrap / 18e-27 + c.size
    refine add_le_add (le_trans (sum_le_sum fun l hl => sum_le_sum fun m hm => sum_le_sum fun u hu => sum_le_sum fun v hv => le_of_eq_of_le ?_
      (mul_le_mul_of_nonneg_right (R.wrap_le (k := R.μ l + R.μ m + R.μ u + (R.μ v + 1)) hl hm hu hv
      (by linear_combination R.hμ hl + R.hμ hm + R.hμ hu)) (show (0 : ℝ) ≤ 18e-27⁻¹ by norm_num))) ?_) le_rfl
    --> l : ℕ;  hl : l ∈ range R.M;  m : ℕ;  hm : m ∈ range R.M;  u : ℕ;  hu : u ∈ range R.M;  v : ℕ
    --> hv : v ∈ range R.M
    --> ⊢ |24 * (R.c l * R.c m * R.c u * R.c v) * (R.μ l + R.μ m + R.μ u + (R.μ v + 1))⁻¹| * wt (R.μ l + R.μ m + R.μ u) (R.μ l + R.μ m) (R.μ l) = |24 * (R.c l * R.c m * R.c u * R.c v)| * (18e-27 / (R.μ l + R.μ m + R.μ u + (R.μ v + 1)) * wt (R.μ l + R.μ m + R.μ u) (R.μ l + R.μ m) (R.μ l)) * 18e-27⁻¹
    · have := R.hμ hl; have := R.hμ hm; have := R.hμ hu; have := R.hμ hv
      --> this✝² : 3 / 4 ≤ R.μ l;  this✝¹ : 3 / 4 ≤ R.μ m;  this✝ : 3 / 4 ≤ R.μ u;  this : 3 / 4 ≤ R.μ v
      rw [abs_mul, abs_of_pos (a := _⁻¹) (by positivity)]; /-> ⊢ … * …⁻¹ * … = |24 * (R.c l * R.c m * R.c u * R.c v)| * (18e-27 / (R.μ l + R.μ m + R.μ u + (R.μ v + 1)) * wt (R.μ l + R.μ m + R.μ u) (R.μ l + R.μ m) (R.μ l)) * 18e-27⁻¹ -/ ring
    --> ⊢ ∑ i ∈ range R.M, ∑ i_1 ∈ range R.M, ∑ i_2 ∈ range R.M, ∑ i_3 ∈ range R.M, 432e-27 * (R.c i / √(R.μ i + R.μ i - 1.2) * (R.c i_1 / √(R.μ i_1 + R.μ i_1 - 1.2)) * (R.c i_2 / √(R.μ i_2 + R.μ i_2 - 1.2))) * (R.c i_3 / R.μ i_3) * 18e-27⁻¹ ≤ R.wrap / 18e-27
    · simp only [← mul_sum, ← sum_mul, Root.wrap, pow_three', ← div_eq_mul_inv, ← sum_div, le_refl]
  have hr : Rates s x y z := fun i hi => (r i hi).2
  obtain ⟨g, T, e⟩ := exists_test hr a η0.le
  --> g : ℝ → ℝ → ℝ → ℝ;  T : Test η g;  e : ∑ i ∈ s, a i • g (x i) (y i) (z i) = √(weak η s a x y z)
  refine e1 ▸ dual_cub (w := ⟨1, η, 4, 1⟩) hL hr ⟨by norm_num [Wt.Valid, rate, η0], .of_forall fun n k => (hω n k).trans_eq ?_⟩
    (fun _ _ => ⟨by norm_num, fun i hi => (r i hi).1⟩) (lt_of_le_of_lt ?_ hδ)
  --> n : ℕ+;  k : ZMod (L * ↑n)
  --> ⊢ ω n k * (1.001 * (η + 1 / (ksq (↑n) (L * ↑n) k + 4.75 ^ 2))) = ω n k * (1.001 * { m := { m := 1, inf := η, lam := 4, K := 1 }.m, inf := { m := 1, inf := η, lam := 4, K := 1 }.inf, lam := fun j => rate 3 ({ m := 1, inf := η, lam := 4, K := 1 }.lam j), K := { m := 1, inf := η, lam := 4, K := 1 }.K }.eval (ksq (↑n) (L * ↑n) k))
  · norm_num [Wt.eval, rate]
  --> ⊢ √(1.001 * ((1.01 * gram s a x y z fun u v => (lapl { m := 1, inf := η, lam := 4, K := 1 } u + lapl { m := 1, inf := η, lam := 4, K := 1 } v) / (u + v)) + 455625e-54 * (∑ i ∈ s, |a i| * wt (x i) (y i) (z i)) ^ 2 * lapl { m := 1, inf := η, lam := 4, K := 1 } 0)) ≤ √(1.001 * (1.01 * G ^ 2 + 455625e-54 * (R.wrap / 18e-27 + c.size) ^ 2 * 4e-2))
  have : 0 ≤ ∑ i ∈ s, |a i| * wt (x i) (y i) (z i) := by unfold wt; positivity
  grw [show lapl _ = lap η by ext; norm_num [lapl, lap, add_comm], show lap η 0 ≤ 0.04 by rw [lap]; linarith, e3, ← weak,
    (Real.sqrt_le_iff.1 (((e2 g).trans e).ge.trans (le_of_abs_le (hG g T)))).2]

end Chain

theorem Loc.mono {L : ℕ} [NeZero L] {ω ω' : RootSeq L} {χ δ} {c : ℝ} (h : Loc ω χ δ) (δ0 : 0 ≤ δ) (c0 : 0 ≤ c) (H : ∀ n k, ω n k ≤ c * ω' n k) :
    Loc ω' χ (√c * δ) := Filter.Eventually.mono h fun n => .imp_right fun h T K hT u => by
  --> ⊢ |hh ↑n * ∑ x, ip (u x) ((shift x) (T (χ n)))| ≤ √c * δ * √(↑L * K * Fk.cform (L * ↑n) (ω' n) u u)
  have := hT.1
  --> this : 0 ≤ K
  grw [h T K hT, Fk.cform_mono (H n), Fk.cform_const_mul, mul_left_comm _ c, Real.sqrt_mul c0, mul_left_comm, mul_assoc √c]

end
end Phi.Ke
end

section -- Phi.Ke.Cov
/-! # Changing the modulus of the Fourier transform of `J` (owner: helper6) -/

namespace Phi.Ke
noncomputable section
open MvPolynomial Finset Phi.Fk Phi.Circ ComplexConjugate

variable {n N : ℕ} [NeZero N]

def ft (J : ZMod N → ℝ) : ZMod N → ℂ := ZMod.dft fun i => (J i : ℂ)

theorem ft_apply (J : ZMod N → ℝ) (k : ZMod N) : ft J k = ∑ i, ZMod.stdAddChar (-(i * k)) * J i := ZMod.dft_apply ..

theorem ft_neg (J : ZMod N → ℝ) (k : ZMod N) : ft J (-k) = conj (ft J k) := by
  simp only [ft_apply, map_sum, map_mul, Complex.conj_ofReal, ← stdAddChar_neg, mul_neg]

theorem ft_lin (a b : ℝ) (A B : ZMod N → ℝ) (k : ZMod N) : ft (a • A + b • B) k = a * ft A k + b * ft B k := by
  simp only [ft_apply, Finset.mul_sum, ← sum_add_distrib, Pi.add_apply, Pi.smul_apply, smul_eq_mul]
  --> ⊢ ∑ x, ZMod.stdAddChar (-(x * k)) * ↑(a * A x + b * B x) = ∑ x, (↑a * (ZMod.stdAddChar (-(x * k)) * ↑(A x)) + ↑b * (ZMod.stdAddChar (-(x * k)) * ↑(B x)))
  exact sum_congr rfl fun _ _ => by push_cast; /-> x✝ : x✝¹ ∈ univ  ⊢ ZMod.stdAddChar (-(x✝¹ * k)) * (↑a * ↑(A x✝¹) + ↑b * ↑(B x✝¹)) = ↑a * (ZMod.stdAddChar (-(x✝¹ * k)) * ↑(A x✝¹)) + ↑b * (ZMod.stdAddChar (-(x✝¹ * k)) * ↑(B x✝¹)) -/ ring

theorem exists_ft {F : ZMod N → ℂ} (h : ∀ k, F (-k) = conj (F k)) : ∃ J, ft J = F := by
  refine ⟨fun i => (ZMod.dft.symm F i).re, (LinearEquiv.eq_symm_apply _).1 (funext fun i => Complex.conj_eq_iff_re.1 ?_)⟩
  --> i : ZMod N  ⊢ (starRingEnd ℂ) (ZMod.dft.symm F i) = ZMod.dft.symm F i
  simp only [ZMod.invDFT_apply, smul_eq_mul, map_mul, map_inv₀, map_natCast, map_sum, ← h, ← stdAddChar_neg, ← neg_mul]
  --> ⊢ (↑N)⁻¹ * ∑ x, ZMod.stdAddChar (-x * i) * F (-x) = (↑N)⁻¹ * ∑ x, ZMod.stdAddChar (x * i) * F x
  exact congrArg _ (Fintype.sum_equiv (.neg _) _ _ fun _ => rfl)

theorem conv_char (A : ZMod N → ℝ) (k x : ZMod N) :
    ∑ i, A (x - i) * ZMod.stdAddChar (k * i) = ft A k * ZMod.stdAddChar (k * x) := by
  rw [ft_apply, sum_mul]
  --> ⊢ … = ∑ i, ZMod.stdAddChar (-(i * k)) * ↑(A i) * ZMod.stdAddChar (k * x)
  refine Fintype.sum_equiv (.subLeft x) _ _ fun i => ?_
  --> i : ZMod N
  --> ⊢ … = ZMod.stdAddChar (-((Equiv.subLeft x) i * k)) * ↑(A ((Equiv.subLeft x) i)) * ZMod.stdAddChar (k * x)
  rw [mul_right_comm, ← AddChar.map_add_eq_mul, Equiv.subLeft_apply]
  --> ⊢ ↑(A (x - i)) * ZMod.stdAddChar (k * i) = ZMod.stdAddChar (-((x - i) * k) + k * x) * ↑(A (x - i))
  ring_nf

theorem sandwich (g A : ZMod N → ℝ) (x y : ZMod N) :
    circ N (fun k => g k * ‖ft A k‖ ^ 2) x y = ∑ i, ∑ j, circ N g i j * (A (x - i) * A (y - j)) := by
  simp only [circ_apply, sum_div, sum_mul]
  --> ⊢ ∑ i, g i * ‖ft A i‖ ^ 2 * cs (i * (x - y)) / ↑N = ∑ x_1, ∑ x_2, ∑ i, g i * cs (i * (x_1 - x_2)) / ↑N * (A (x - x_1) * A (y - x_2))
  rw [sum_comm_cycle]
  --> ⊢ … = ∑ z, ∑ x_1, ∑ y_1, g z * cs (z * (x_1 - y_1)) / ↑N * (A (x - x_1) * A (y - y_1))
  refine sum_congr rfl fun k _ => ?_
  --> k : ZMod N;  x✝ : k ∈ univ
  --> ⊢ g k * ‖ft A k‖ ^ 2 * cs (k * (x - y)) / ↑N = ∑ x_1, ∑ y_1, g k * cs (k * (x_1 - y_1)) / ↑N * (A (x - x_1) * A (y - y_1))
  have := congr(g k / N * ($(conv_char A k x) * conj $(conv_char A k y)).re)
  --> this : g k / ↑N * ((∑ i, ↑(A (x - i)) * ZMod.stdAddChar (k * i)) * (starRingEnd ℂ) (∑ i, ↑(A (y - i)) * ZMod.stdAddChar (k * i))).re = g k / ↑N * (ft A k * ZMod.stdAddChar (k * x) * (starRingEnd ℂ) (ft A k * ZMod.stdAddChar (k * y))).re
  simp only [map_sum, map_mul, sum_mul_sum, mul_mul_mul_comm _ (ZMod.stdAddChar (k * _)), Complex.conj_ofReal,
    ← stdAddChar_neg, ← AddChar.map_add_eq_mul, Complex.mul_conj, ← Complex.ofReal_mul, Complex.re_sum,
    Complex.re_ofReal_mul, stdAddChar_re, ← sub_eq_add_neg, ← mul_sub, ← Complex.sq_norm] at this
  --> this : g k / ↑N * ∑ x_1, ∑ x_2, A (x - x_1) * A (y - x_2) * cs (k * (x_1 - x_2)) = g k / ↑N * (‖ft A k‖ ^ 2 * cs (k * (x - y)))
  simp only [Finset.mul_sum] at this
  --> this : ∑ x_1, ∑ i, g k / ↑N * (A (x - x_1) * A (y - i) * cs (k * (x_1 - i))) = …
  exact Eq.trans (by ring) (this.symm.trans (sum_congr rfl fun _ _ => sum_congr rfl fun _ _ => by ring))

theorem circ_hadamard (f : ZMod N → ℝ) {g : ZMod N → ℝ} (hg : ∀ k, g (-k) = g k) (x y : ZMod N) :
    circ N f x y * circ N g x y = circ N (fun k => ∑ l, f (k - l) * g l / N) x y := by
  have h (l) : ∑ k, f (k - l) * g l / N * cs (k * (x - y)) = ∑ k, (f k * cs (k * (x - y)) / N * (g l * cs (l * (x - y)))
      - f k * sn (k * (x - y)) / N * (g l * sn (l * (x - y)))) :=
    (Fintype.sum_equiv (.addRight l) _ _ fun k => by
      --> l k : ZMod N
      --> ⊢ f k * cs (k * (x - y)) / ↑N * (g l * cs (l * (x - y))) - f k * sn (k * (x - y)) / ↑N * (g l * sn (l * (x - y))) = f ((Equiv.addRight l) k - l) * g l / ↑N * cs ((Equiv.addRight l) k * (x - y))
      simp only [Equiv.coe_addRight, add_sub_cancel_right, add_mul, cs_add]; ring).symm
  rw [circ_sum, Matrix.sum_apply]
  --> ⊢ circ N f x y * circ N g x y = ∑ c, circ N (fun k => f (k - c) * g c / ↑N) x y
  simp only [circ_apply, h, sum_sub_distrib, ← sum_mul, ← sum_div, ← Finset.mul_sum, sum_even_mul_sn hg]
  --> ⊢ (∑ k, f k * cs (k * (x - y))) / ↑N * ((∑ k, g k * cs (k * (x - y))) / ↑N) = ((∑ k, f k * cs (k * (x - y))) / ↑N * ∑ k, g k * cs (k * (x - y)) - (∑ i, f i * sn (i * (x - y))) / ↑N * 0) / ↑N
  ring

theorem sum_circ (f : ZMod N → ℝ) (x : ZMod N) : ∑ y, circ N f x y = f 0 := by
  rw [← (Equiv.subLeft x).sum_comp]
  --> ⊢ ∑ i, circ N f x ((Equiv.subLeft x) i) = f 0
  simp only [circ_apply, Equiv.subLeft_apply, sub_sub_cancel, ← sum_div]
  --> ⊢ (∑ i, ∑ x, f x * cs (x * i)) / ↑N = f 0
  rw [sum_comm, div_eq_iff (cast_pos N).ne']
  --> ⊢ ∑ y, ∑ x, f y * cs (y * x) = f 0 * ↑N
  have (k : ZMod N) : ∑ y, cs (k * y) = _ := (sum_congr rfl fun _ _ => by rw [mul_comm]).trans (sum_cs_mul k)
  --> this : ∀ (k : ZMod N), ∑ y, cs (k * y) = if k = 0 then ↑N else 0
  simp only [← Finset.mul_sum, this, mul_ite, mul_zero, Fintype.sum_ite_eq']

theorem young {b : ZMod N → ℝ} (hb : ∀ k, 0 ≤ b k) :
    ∑ i, ∑ j, ∑ k, b (0 - i - j - k) ^ 3 * (b i * b j * b k) ^ 10 ≤ (∑ k, b k ^ 11) ^ 3 := by
  have h {u x y z : ℝ} (_ : 0 ≤ u) (_ : 0 ≤ x) (_ : 0 ≤ y) (_ : 0 ≤ z) : u ^ 3 * (x * y * z) ^ 10
      ≤ (x ^ 11 * y ^ 11 * z ^ 11 * 8 + x ^ 11 * y ^ 11 * u ^ 11 + x ^ 11 * z ^ 11 * u ^ 11 + y ^ 11 * z ^ 11 * u ^ 11) / 11 := by
    have := Real.geom_mean_le_arith_mean4_weighted (w₁ := 8 / 11) (w₂ := 1 / 11) (w₃ := 1 / 11) (w₄ := 1 / 11)
      (p₁ := (x * y * z) ^ 11) (p₂ := (x * y * u) ^ 11) (p₃ := (x * z * u) ^ 11) (p₄ := (y * z * u) ^ 11)
    iterate 8 specialize this (by positivity)
    --> this : 8 / 11 + 1 / 11 + 1 / 11 + 1 / 11 = 1 → ((x * y * z) ^ 11) ^ (8 / 11) * ((x * y * u) ^ 11) ^ (1 / 11) * ((x * z * u) ^ 11) ^ (1 / 11) * ((y * z * u) ^ 11) ^ (1 / 11) ≤ 8 / 11 * (x * y * z) ^ 11 + 1 / 11 * (x * y * u) ^ 11 + 1 / 11 * (x * z * u) ^ 11 + 1 / 11 * (y * z * u) ^ 11
    iterate 4 rw [← Real.rpow_natCast_mul (by positivity)] at this
    --> this : … → (x * y * z) ^ (↑11 * (8 / 11)) * (x * y * u) ^ (↑11 * (1 / 11)) * (x * z * u) ^ (↑11 * (1 / 11)) * (y * z * u) ^ (↑11 * (1 / 11)) ≤ …
    norm_num at this
    --> this : (x * y * z) ^ 8 * (x * y * u) * (x * z * u) * (y * z * u) ≤ …
    linarith
  have e (x : ZMod N) : ∑ k, b (x - k) ^ 11 = ∑ k, b k ^ 11 := (Equiv.subLeft x).sum_comp (b · ^ 11)
  have e1 (x : ZMod N) (c : ℝ) : ∑ j, ∑ k, c * b k ^ 11 * b (x - j - k) ^ 11 = c * (∑ k, b k ^ 11) * ∑ k, b k ^ 11 := by
    rw [sum_comm]
    --> ⊢ ∑ y, ∑ x_1, c * b y ^ 11 * b (x - x_1 - y) ^ 11 = (c * ∑ k, b k ^ 11) * ∑ k, b k ^ 11
    simp only [fun j k => sub_right_comm x j k |>.trans (sub_eq_neg_add x k ▸ rfl : _ = -k + x - j), ← Finset.mul_sum, e, ← sum_mul]
  refine (sum_le_sum fun i _ => sum_le_sum fun j _ => sum_le_sum fun k _ => h (hb _) (hb i) (hb j) (hb k)).trans_eq ?_
  --> ⊢ ∑ i, ∑ i_1, ∑ i_2, (b i ^ 11 * b i_1 ^ 11 * b i_2 ^ 11 * 8 + b i ^ 11 * b i_1 ^ 11 * b (0 - i - i_1 - i_2) ^ 11 + b i ^ 11 * b i_2 ^ 11 * b (0 - i - i_1 - i_2) ^ 11 + b i_1 ^ 11 * b i_2 ^ 11 * b (0 - i - i_1 - i_2) ^ 11) / 11 = (∑ k, b k ^ 11) ^ 3
  simp only [← sum_div, sum_add_distrib]
  --> ⊢ (∑ x, ∑ x_1, ∑ x_2, b x ^ 11 * b x_1 ^ 11 * b x_2 ^ 11 * 8 + ∑ x, ∑ x_1, ∑ x_2, b x ^ 11 * b x_1 ^ 11 * b (0 - x - x_1 - x_2) ^ 11 + ∑ x, ∑ x_1, ∑ x_2, b x ^ 11 * b x_2 ^ 11 * b (0 - x - x_1 - x_2) ^ 11 + ∑ x, ∑ x_1, ∑ x_2, b x_1 ^ 11 * b x_2 ^ 11 * b (0 - x - x_1 - x_2) ^ 11) / 11 = (∑ k, b k ^ 11) ^ 3
  rw [sum_comm (f := fun i j => ∑ k, b j ^ 11 * b k ^ 11 * b (0 - i - j - k) ^ 11)]
  --> ⊢ (… + ∑ y, ∑ x, ∑ k, b y ^ 11 * b k ^ 11 * b (0 - x - y - k) ^ 11) / 11 = (∑ k, b k ^ 11) ^ 3
  conv => enter [1, 1, 2, 2, j, 2, i]; rw [sub_right_comm 0]
  --> ⊢ (… + ∑ j, ∑ i, ∑ k, b j ^ 11 * b k ^ 11 * b (0 - j - i - k) ^ 11) / 11 = (∑ k, b k ^ 11) ^ 3
  simp only [e1, ← Finset.mul_sum, e, ← sum_mul]
  --> ⊢ ((((∑ i, b i ^ 11) * ∑ i, b i ^ 11) * ∑ i, b i ^ 11) * 8 + ((∑ i, b i ^ 11) * ∑ i, b i ^ 11) * ∑ i, b i ^ 11 + ((∑ i, b i ^ 11) * ∑ i, b i ^ 11) * ∑ i, b i ^ 11 + ((∑ i, b i ^ 11) * ∑ i, b i ^ 11) * ∑ i, b i ^ 11) / 11 = (∑ i, b i ^ 11) ^ 3
  ring

def fld (J : ZMod N → ℝ) (x : ZMod N) : Fock (ZMod N) := lin fun i => J (x - i)

theorem ip_vertex_le {A B h b : ZMod N → ℝ} {a c : ℝ} (hh : ∀ k, 0 < h k) (hb : ∀ k, 0 ≤ b k) (ha : 0 ≤ a) (hc : 0 ≤ c)
    (hA : ∀ k, (h k)⁻¹ * ‖ft A k‖ ^ 2 ≤ a * b k ^ 3) (hB : ∀ k, ‖ft B k‖ ^ 2 ≤ c * b k ^ 10) (Φ : Fock (ZMod N)) :
    ip Φ (∑ x, fld A x * fld B x ^ 3) ^ 2 ≤ qform N h Φ * (6 * N * (a * (c / N) ^ 3 * (∑ k, b k ^ 11) ^ 3)) := by
  have e : ∑ x, fld A x * fld B x ^ 3 = ∑ i, X i * ∑ x, A (x - i) • fld B x ^ 3 := by
    simp only [fld.eq_1 A, lin_apply, sum_mul, Finset.mul_sum, smul_mul_assoc, mul_smul_comm]
    --> ⊢ ∑ x, ∑ x_1, A (x - x_1) • (X x_1 * fld B x ^ 3) = ∑ x, ∑ x_1, A (x_1 - x) • (X x * fld B x_1 ^ 3)
    exact sum_comm
  rw [e]
  --> ⊢ ip Φ (∑ i, X i * ∑ x, A (x - i) • fld B x ^ 3) ^ 2 ≤ …
  refine (ip_flux_sq_le (fun k => (hh k).le) (fun k => inv_nonneg.2 (hh k).le) (fun k => (mul_inv_cancel₀ (hh k).ne').ge)
    Φ _).trans (mul_le_mul_of_nonneg_left ?_ (qform_nonneg (fun k => (hh k).le) Φ))
  --> ⊢ (cform N (fun k => (h k)⁻¹) (fun i => ∑ x, A (x - i) • fld B x ^ 3) fun i => ∑ x, A (x - i) • fld B x ^ 3) ≤ 6 * ↑N * …
  have e (x y) : ip (fld B x ^ 3) (fld B y ^ 3) = 6 * circ N (‖ft B ·‖ ^ 2) x y ^ 3 :=
    (ip_lin_pow ..).trans congr(6 * $(autocorr_eq_circ B x y) ^ 3)
  calc _ = 6 * ∑ x, ∑ y, circ N (fun k => (h k)⁻¹ * ‖ft A k‖ ^ 2) x y * circ N (‖ft B ·‖ ^ 2) x y ^ 3 := by
        simp only [cform, ip_sum_left]
        --> ⊢ ∑ x, ∑ x_1, circ N (fun k => (h k)⁻¹) x x_1 * ∑ i, ip (A (i - x) • fld B i ^ 3) (∑ x, A (x - x_1) • fld B x ^ 3) = …
        simp only [ip_sum_right, ip_smul_left, ip_smul_right, e, sandwich, sum_mul, Finset.mul_sum]
        --> ⊢ ∑ x, ∑ x_1, ∑ x_2, ∑ i, circ N (fun k => (h k)⁻¹) x x_1 * (A (i - x_1) * (A (x_2 - x) * (6 * circ N (fun x => ‖ft B x‖ ^ 2) x_2 i ^ 3))) = ∑ x, ∑ x_1, ∑ x_2, ∑ i, 6 * (circ N (fun k => (h k)⁻¹) x_2 i * (A (x - x_2) * A (x_1 - i)) * circ N (fun x => ‖ft B x‖ ^ 2) x x_1 ^ 3)
        refine sum_comm_cycle.trans (sum_congr rfl fun _ _ => sum_comm_cycle.trans ?_)
        --> x✝¹ : ZMod N;  x✝ : x✝¹ ∈ univ
        --> ⊢ ∑ z, ∑ x, ∑ y, circ N (fun k => (h k)⁻¹) x y * (A (z - y) * (A (x✝¹ - x) * (6 * circ N (fun x => ‖ft B x‖ ^ 2) x✝¹ z ^ 3))) = ∑ x, ∑ x_1, ∑ i, 6 * (circ N (fun k => (h k)⁻¹) x_1 i * (A (x✝¹ - x_1) * A (x - i)) * circ N (fun x => ‖ft B x‖ ^ 2) x✝¹ x ^ 3)
        exact sum_congr rfl fun _ _ => sum_congr rfl fun _ _ => sum_congr rfl fun _ _ => by ring
    _ ≤ _ := by
        grw [← young hb]
        --> ⊢ … ≤ 6 * ↑N * (a * (c / ↑N) ^ 3 * ∑ i, ∑ j, ∑ k, b (0 - i - j - k) ^ 3 * (b i * b j * b k) ^ 10)
        simp only [pow_three' (circ ..), ← mul_assoc (circ ..)]
        --> ⊢ 6 * ∑ x, ∑ x_1, circ N (fun k => (h k)⁻¹ * ‖ft A k‖ ^ 2) x x_1 * circ N (fun x => ‖ft B x‖ ^ 2) x x_1 * circ N (fun x => ‖ft B x‖ ^ 2) x x_1 * circ N (fun x => ‖ft B x‖ ^ 2) x x_1 ≤ …
        simp only [sum_circ, sum_const, card_univ, ZMod.card, nsmul_eq_mul,
          circ_hadamard _ (g := (‖ft B ·‖ ^ 2)) fun k => by rw [ft_neg, Complex.norm_conj]]
        --> ⊢ 6 * (↑N * ∑ l, (∑ l_1, (∑ l_2, (h (0 - l - l_1 - l_2))⁻¹ * ‖ft A (0 - l - l_1 - l_2)‖ ^ 2 * ‖ft B l_2‖ ^ 2 / ↑N) * ‖ft B l_1‖ ^ 2 / ↑N) * ‖ft B l‖ ^ 2 / ↑N) ≤ …
        rw [mul_assoc 6]
        --> ⊢ … ≤ 6 * (↑N * …)
        gcongr _ * (_ * ?_)
        --> ⊢ … ≤ a * (c / ↑N) ^ 3 * …
        simp only [sum_mul, sum_div, Finset.mul_sum]
        --> ⊢ ∑ x, ∑ x_1, ∑ i, (h (0 - x - x_1 - i))⁻¹ * ‖ft A (0 - x - x_1 - i)‖ ^ 2 * ‖ft B i‖ ^ 2 / ↑N * ‖ft B x_1‖ ^ 2 / ↑N * ‖ft B x‖ ^ 2 / ↑N ≤ ∑ x, ∑ x_1, ∑ i, a * (c / ↑N) ^ 3 * (b (0 - x - x_1 - i) ^ 3 * (b x * b x_1 * b i) ^ 10)
        refine sum_le_sum fun i _ => sum_le_sum fun j _ => sum_le_sum fun k _ => ?_
        --> i : ZMod N;  x✝² : i ∈ univ;  j : ZMod N;  x✝¹ : j ∈ univ;  k : ZMod N;  x✝ : k ∈ univ
        --> ⊢ (h (0 - i - j - k))⁻¹ * ‖ft A (0 - i - j - k)‖ ^ 2 * ‖ft B k‖ ^ 2 / ↑N * ‖ft B j‖ ^ 2 / ↑N * ‖ft B i‖ ^ 2 / ↑N ≤ a * (c / ↑N) ^ 3 * (b (0 - i - j - k) ^ 3 * (b i * b j * b k) ^ 10)
        have := hb (0 - i - j - k)
        --> this : 0 ≤ b (0 - i - j - k)
        grw [hA, hB i, hB j, hB k]
        --> ⊢ a * b (0 - i - j - k) ^ 3 * (c * b k ^ 10) / ↑N * (c * b j ^ 10) / ↑N * (c * b i ^ 10) / ↑N ≤ …
        apply le_of_eq; /-> ⊢ a * b (0 - i - j - k) ^ 3 * (c * b k ^ 10) / ↑N * (c * b j ^ 10) / ↑N * (c * b i ^ 10) / ↑N = a * (c / ↑N) ^ 3 * (b (0 - i - j - k) ^ 3 * (b i * b j * b k) ^ 10) -/ ring

theorem tenth_pow {x : ℝ} (h : 0 ≤ x) : (x ^ (0.1 : ℝ)) ^ 10 = x := by
  rw [← Real.rpow_mul_natCast h]; /-> ⊢ x ^ (0.1 * ↑10) = x -/ norm_num

theorem sum_omh_le [NeZero n] : ∑ k, (1 / omh n N k ^ (0.1 : ℝ)) ^ 11 ≤ (1 + 10 * N / n : ℝ) := by
  have hn := cast_pos n
  --> hn : 0 < ↑n
  have hN := cast_pos N
  --> hN : 0 < ↑N
  refine (sum_ksq_le (F := fun x => (1 / √(1 + x) ^ (0.1 : ℝ)) ^ 11)
    (fun x (hx : 0 ≤ x) y _ h => by dsimp only; gcongr) fun x hx => by positivity).trans ?_
  --> ⊢ (1 / √(1 + 0) ^ 0.1) ^ 11 + 2 * ∑ j ∈ range N, (1 / √(1 + (4 * ↑n / ↑N * (↑j + 1)) ^ 2) ^ 0.1) ^ 11 ≤ 1 + 10 * ↑N / ↑n
  rw [show (10 * N / n : ℝ) = 2 * (20 / (4 * n / N)) by field]
  --> ⊢ … ≤ 1 + 2 * (20 / (4 * ↑n / ↑N))
  have hc : (0 : ℝ) < 4 * n / N := by positivity
  generalize (4 * n / N : ℝ) = c at hc
  --> c : ℝ;  hc : 0 < c
  --> ⊢ (1 / √(1 + 0) ^ 0.1) ^ 11 + 2 * ∑ j ∈ range N, (1 / √(1 + (c * (↑j + 1)) ^ 2) ^ 0.1) ^ 11 ≤ 1 + 2 * (20 / c)
  have key {u v w : ℝ} (hu : 0 < u) (hv : 0 < v) (hw : 0 < w) (e : v ^ 10 = w ^ 10 + c)
      (h : (v ^ 10) ^ 2 ≤ 2 * (u ^ 10) ^ 2) : (1 / u) ^ 11 ≤ 20 / c / w - 20 / c / v := by
    have h1 : 0.95 * v ≤ u := le_of_pow_le_pow_left₀ (n := 20) (by norm_num) hu.le (by linarith [pow_pos hv 20])
    have h2 : w ≤ v := le_of_pow_le_pow_left₀ (n := 10) (by norm_num) hv.le (by linarith)
    have h3 : c / (10 * v ^ 9) ≤ v - w := by
      have := pow_add_mul_le_add_pow (b := w - v) hv.le (by linarith) 10
      --> this : v ^ 10 + ↑10 * v ^ (10 - 1) * (w - v) ≤ (v + (w - v)) ^ 10
      rw [add_sub_cancel] at this; push_cast at this
      --> this : v ^ 10 + 10 * v ^ 9 * (w - v) ≤ w ^ 10
      rw [div_le_iff₀ (by positivity)]; /-> ⊢ c ≤ (v - w) * (10 * v ^ 9) -/ linarith
    grw [show 20 / c / w - 20 / c / v = 20 / c * (v - w) / (v * w) by field, ← h3, h2, ← h1, div_pow, mul_pow,
      ← show (1 / 2 : ℝ) ≤ 0.95 ^ 11 by norm_num]
    --> ⊢ 1 ^ 11 / (1 / 2 * v ^ 11) ≤ 20 / c * (c / (10 * v ^ 9)) / (v * v)
    apply le_of_eq; /-> ⊢ 1 ^ 11 / (1 / 2 * v ^ 11) = 20 / c * (c / (10 * v ^ 9)) / (v * v) -/ field
  have h (j : ℕ) := @key (√(1 + (c * (j + 1)) ^ 2) ^ (0.1 : ℝ)) ((1 + c * (j + 1 : ℕ)) ^ (0.1 : ℝ)) ((1 + c * j) ^ (0.1 : ℝ))
    (by positivity) (by positivity) (by positivity) (by simp (disch := positivity) only [tenth_pow]; push_cast; /-> j : ℕ  ⊢ 1 + c * (↑j + 1) = 1 + c * ↑j + c -/ ring)
    (by simp (disch := positivity) only [tenth_pow, Real.sq_sqrt]; push_cast; /-> j : ℕ  ⊢ (1 + c * (↑j + 1)) ^ 2 ≤ 2 * (1 + (c * (↑j + 1)) ^ 2) -/ linarith [sq_nonneg (1 - c * (j + 1))])
  --> h : ∀ (j : ℕ), (1 / √(1 + (c * (↑j + 1)) ^ 2) ^ 0.1) ^ 11 ≤ 20 / c / (1 + c * ↑j) ^ 0.1 - 20 / c / (1 + c * ↑(j + 1)) ^ 0.1
  grw [sum_le_sum fun j _ => h j, sum_range_sub' fun j : ℕ => 20 / c / (1 + c * j) ^ (0.1 : ℝ), sub_le_self _ (by positivity)]
  --> ⊢ (1 / √(1 + 0) ^ 0.1) ^ 11 + 2 * (20 / c / (1 + c * ↑0) ^ 0.1) ≤ 1 + 2 * (20 / c)
  simp

theorem cov_le [NeZero n] (k : ZMod N) : 1 / (2 * Real.sinh (eps n N k)) ≤ n / 2 / omh n N k := by
  have := omh_pos (n := n) k; have := sinh_eps_pos (n := n) k
  --> this✝ : 0 < omh n N k;  this : 0 < Real.sinh (eps n N k)
  grw [le_div_iff₀ ‹_›, omh_le_sinh]
  --> ⊢ 1 / (2 * Real.sinh (eps n N k)) * (↑n * Real.sinh (eps n N k)) ≤ ↑n / 2
  apply le_of_eq; /-> ⊢ 1 / (2 * Real.sinh (eps n N k)) * (↑n * Real.sinh (eps n N k)) = ↑n / 2 -/ field

theorem exists_root {L : ℕ} [NeZero L] [NeZero n] {J' : ZMod (L * n) → ℝ} {q : ZMod (L * n) → ℝ}
    (hq : ∀ k, q k = ‖ft J' k‖ ^ 2 * (2 * Real.sinh (eps n _ k))) (h0 : ∀ k, 0 < q k) (h1 : ∀ k, q k ≤ 9 / 4) :
    ∃ J, IsCovRoot n (L * n) J ∧ ∀ s ≤ 2, ∀ ε : ℝ, 0 ≤ ε → (∀ k, |q k - 1| ≤ ε * omh n _ k ^ (((s : ℕ) + 0.7 : ℝ) / 2)) →
      ∀ Φ, |ip Φ (vpoly n _ J - vpoly n _ J')| ≤ 360 * ε * √(L * qform (L * n) (fun k => omg n _ k ^ s) Φ) := by
  obtain ⟨J, hJ⟩ := exists_ft (F := fun k => ft J' k / √(q k)) fun k => by
    --> k : ZMod (L * n)  ⊢ ft J' (-k) / ↑√(q (-k)) = (starRingEnd ℂ) (ft J' k / ↑√(q k))
    simp only [hq, ft_neg, eps_neg, Complex.norm_conj, map_div₀, Complex.conj_ofReal]
  --> J : ZMod (L * n) → ℝ;  hJ : ft J = fun k => ft J' k / ↑√(q k)
  have e (a b : ℝ) (k) : ‖ft (a • J + b • J') k‖ ^ 2 = (a + b * √(q k)) ^ 2 * (1 / (2 * Real.sinh (eps n _ k))) := by
    have h2 := Real.sqrt_pos.2 (h0 k)
    --> h2 : 0 < √(q k)
    have := Complex.ofReal_ne_zero.2 h2.ne'; have := sinh_eps_pos (n := n) k; have := h0 k
    --> this✝¹ : ↑√(q k) ≠ 0;  this✝ : 0 < Real.sinh (eps n (L * n) k);  this : 0 < q k
    rw [show ft (a • J + b • J') k = ((a + b * √(q k)) / √(q k) : ℝ) * ft J' k by rw [ft_lin, hJ]; push_cast; /-> ⊢ ↑a * (ft J' k / ↑√(q k)) + ↑b * ft J' k = (↑a + ↑b * ↑√(q k)) / ↑√(q k) * ft J' k -/ field,
      norm_mul, Complex.norm_real, mul_pow, Real.norm_eq_abs, sq_abs, div_pow, Real.sq_sqrt this.le,
      eq_div_of_mul_eq (by positivity) (hq k).symm]
    --> ⊢ (a + b * √(q k)) ^ 2 / q k * (q k / (2 * Real.sinh (eps n (L * n) k))) = …
    field
  --> e : ∀ (a b : ℝ) (k : ZMod (L * n)), ‖ft (a • J + b • J') k‖ ^ 2 = (a + b * √(q k)) ^ 2 * (1 / (2 * Real.sinh (eps n (L * n) k)))
  refine ⟨J, fun x y => (autocorr_eq_circ J x y).trans congr(circ _ $(funext fun k => ?_) x y), fun s hs ε hε h Φ => ?_⟩
  --> x y k : ZMod (L * n)  ⊢ ‖ZMod.dft (fun i => ↑(J i)) k‖ ^ 2 = 1 / (2 * Real.sinh (eps n (L * n) k))
  · simpa only [one_smul, zero_smul, add_zero, zero_mul, one_pow, one_mul, ft] using e 1 0 k
  --> s : ℕ;  hs : s ≤ 2;  ε : ℝ;  hε : 0 ≤ ε
  --> h : ∀ (k : ZMod (L * n)), |q k - 1| ≤ ε * omh n (L * n) k ^ ((↑s + 0.7) / 2);  Φ : Fock (ZMod (L * n))
  have hn := cast_pos n
  --> hn : 0 < ↑n
  have hL := one_le_cast L
  --> hL : 1 ≤ ↑L
  have hh (k : ZMod (L * n)) := pow_pos (omg_pos (n := n) k) s
  --> hh : ∀ (k : ZMod (L * n)), 0 < omg n (L * n) k ^ s
  have hQ := qform_nonneg (fun k => (hh k).le) Φ
  --> hQ : 0 ≤ qform (L * n) (fun k => omg n (L * n) k ^ s) Φ
  have key (t : ℝ) (ht : 0 ≤ t ∧ t ≤ 1) : |ip Φ (∑ x, fld ((1 : ℝ) • J + (-1 : ℝ) • J') x * fld ((1 - t) • J + t • J') x ^ 3)|
      ≤ 90 * n * ε * √(L * qform (L * n) (fun k => omg n _ k ^ s) Φ) := by
    refine abs_le_of_sq_le_sq ((ip_vertex_le (a := 0.7 * n * ε ^ 2) (c := 9 / 8 * n) (b := fun k => 1 / omh n _ k ^ (0.1 : ℝ))
      hh (fun k => by unfold omh; positivity) (by positivity) (by positivity) (fun k => ?_) (fun k => ?_) Φ).trans ?_)
      (by positivity)
    --> k : ZMod (L * n)
    --> ⊢ (omg n (L * n) k ^ s)⁻¹ * ‖ft (1 • J + -1 • J') k‖ ^ 2 ≤ 0.7 * ↑n * ε ^ 2 * (1 / omh n (L * n) k ^ 0.1) ^ 3
    · have hω := omh_pos (n := n) k
      --> hω : 0 < omh n (L * n) k
      have h2 : (1 + -1 * √(q k)) ^ 2 ≤ |q k - 1| ^ 2 := by
        conv_rhs => rw [sq_abs, ← Real.sq_sqrt (h0 k).le]
        --> ⊢ (1 + -1 * √(q k)) ^ 2 ≤ (√(q k) ^ 2 - 1) ^ 2
        linarith [show 0 ≤ (1 - √(q k)) ^ 2 * √(q k) * (2 + √(q k)) by positivity]
      have h3 : (omh n _ k ^ ((s + 0.7 : ℝ) / 2)) ^ 2 = omh n _ k ^ (s + 1) / (omh n _ k ^ (0.1 : ℝ)) ^ 3 := by
        simp only [← Real.rpow_natCast, ← Real.rpow_mul hω.le, ← Real.rpow_sub hω]; congr 1; push_cast; /-> ⊢ (↑s + 0.7) / 2 * 2 = ↑s + 1 - 0.1 * 3 -/ ring
      --> h3 : (omh n (L * n) k ^ ((↑s + 0.7) / 2)) ^ 2 = omh n (L * n) k ^ (s + 1) / (omh n (L * n) k ^ 0.1) ^ 3
      have := hh k; have := sinh_eps_pos (n := n) k
      --> this✝ : 0 < omg n (L * n) k ^ s;  this : 0 < Real.sinh (eps n (L * n) k)
      grw [e, cov_le, h2, h, ← mul_omh_le_omg, mul_pow, mul_pow, h3,
        ← show (5 / 7 : ℝ) ≤ (17 / 20) ^ s by interval_cases s <;> norm_num]
      --> ⊢ (5 / 7 * omh n (L * n) k ^ s)⁻¹ * (ε ^ 2 * (omh n (L * n) k ^ (s + 1) / (omh n (L * n) k ^ 0.1) ^ 3) * (↑n / 2 / omh n (L * n) k)) ≤ …
      apply le_of_eq; /-> ⊢ (5 / 7 * omh n (L * n) k ^ s)⁻¹ * (ε ^ 2 * (omh n (L * n) k ^ (s + 1) / (omh n (L * n) k ^ 0.1) ^ 3) * (↑n / 2 / omh n (L * n) k)) = 0.7 * ↑n * ε ^ 2 * (1 / omh n (L * n) k ^ 0.1) ^ 3 -/ field
    --> k : ZMod (L * n)  ⊢ ‖ft ((1 - t) • J + t • J') k‖ ^ 2 ≤ 9 / 8 * ↑n * (1 / omh n (L * n) k ^ 0.1) ^ 10
    · have hω := omh_pos (n := n) k
      --> hω : 0 < omh n (L * n) k
      have := sub_nonneg.2 ht.2; have := ht.1
      --> this✝ : 0 ≤ 1 - t;  this : 0 ≤ t
      have h2 : 1 - t + t * √(q k) ≤ 3 / 2 := by grw [h1, show √(9 / 4) = 3 / 2 by norm_num]; /-> ⊢ 1 - t + t * (3 / 2) ≤ 3 / 2 -/ linarith
      grw [e, cov_le, h2, one_div_pow, tenth_pow hω.le]
      --> ⊢ (3 / 2) ^ 2 * (↑n / 2 / omh n (L * n) k) ≤ 9 / 8 * ↑n * (1 / omh n (L * n) k)
      apply le_of_eq; /-> ⊢ (3 / 2) ^ 2 * (↑n / 2 / omh n (L * n) k) = 9 / 8 * ↑n * (1 / omh n (L * n) k) -/ ring
    --> ⊢ … * (6 * ↑(L * n) * (0.7 * ↑n * ε ^ 2 * (9 / 8 * ↑n / ↑(L * n)) ^ 3 * (∑ k, (1 / omh n (L * n) k ^ 0.1) ^ 11) ^ 3)) ≤ (90 * ↑n * ε * √(↑L * qform (L * n) (fun k => omg n (L * n) k ^ s) Φ)) ^ 2
    · have : (0 : ℝ) ≤ ∑ k, (1 / omh n (L * n) k ^ (0.1 : ℝ)) ^ 11 := by unfold omh; /-> ⊢ 0 ≤ ∑ k, (1 / √(1 + ksq n (L * n) k) ^ 0.1) ^ 11 -/ positivity
      grw [sum_omh_le, mul_pow _ √_, Real.sq_sqrt (by positivity), hL, show (0.7 : ℝ) ≤ 1350 / (99 / 8) ^ 3 by norm_num]
      --> ⊢ … * (6 * ↑(L * n) * (1350 / (99 / 8) ^ 3 * ↑n * ε ^ 2 * (9 / 8 * ↑n / ↑(L * n)) ^ 3 * (↑L + 10 * ↑(L * n) / ↑n) ^ 3)) ≤ (90 * ↑n * ε) ^ 2 * …
      apply le_of_eq; push_cast; /-> ⊢ … * (6 * (↑L * ↑n) * (1350 / (99 / 8) ^ 3 * ↑n * ε ^ 2 * (9 / 8 * ↑n / (↑L * ↑n)) ^ 3 * (↑L + 10 * (↑L * ↑n) / ↑n) ^ 3)) = … -/ field
  --> key : ∀ (t : ℝ), 0 ≤ t ∧ t ≤ 1 → |ip Φ (∑ x, fld (1 • J + -1 • J') x * fld ((1 - t) • J + t • J') x ^ 3)| ≤ 90 * ↑n * ε * √(↑L * qform (L * n) (fun k => omg n (L * n) k ^ s) Φ)
  have f (a b : ℝ) (x) : fld (a • J + b • J') x = a • fld J x + b • fld J' x := by
    simp only [fld, ← map_smul, ← map_add]; /-> ⊢ (lin fun i => (a • J + b • J') (x - i)) = lin ((a • fun i => J (x - i)) + b • fun i => J' (x - i)) -/ rfl
  let v (t : ℝ) := ∑ x, fld ((1 : ℝ) • J + (-1 : ℝ) • J') x * fld ((1 - t) • J + t • J') x ^ 3
  have : vpoly n _ J - vpoly n _ J' = (1 / n : ℝ) • ((2 / 3 : ℝ) • v 0 + (8 / 3 : ℝ) • v (1 / 2) + (2 / 3 : ℝ) • v 1) := by
    rw [vpoly, vpoly, ← smul_sub, ← sum_sub_distrib]
    --> ⊢ (1 / ↑n) • ∑ x, ((∑ i, J (x - i) • X i) ^ 4 - (∑ i, J' (x - i) • X i) ^ 4) = …
    congr 1
    --> ⊢ … = (2 / 3) • v 0 + (8 / 3) • v (1 / 2) + (2 / 3) • v 1
    simp only [v, smul_sum, ← sum_add_distrib, f, ← lin_apply, ← fld.eq_1]
    --> ⊢ ∑ x, (fld J x ^ 4 - fld J' x ^ 4) = ∑ x, ((2 / 3) • ((1 • fld J x + -1 • fld J' x) * ((1 - 0) • fld J x + 0 • fld J' x) ^ 3) + (8 / 3) • ((1 • fld J x + -1 • fld J' x) * ((1 - 1 / 2) • fld J x + (1 / 2) • fld J' x) ^ 3) + (2 / 3) • ((1 • fld J x + -1 • fld J' x) * ((1 - 1) • fld J x + 1 • fld J' x) ^ 3))
    exact sum_congr rfl fun x _ => by algebra
  --> this : vpoly n (L * n) J - vpoly n (L * n) J' = (1 / ↑n) • ((2 / 3) • v 0 + (8 / 3) • v (1 / 2) + (2 / 3) • v 1)
  simp only [this, ip_smul_right, ip_add_right, v]
  --> ⊢ |1 / ↑n * (2 / 3 * ip Φ (∑ x, fld (1 • J + -1 • J') x * fld ((1 - 0) • J + 0 • J') x ^ 3) + 8 / 3 * ip Φ (∑ x, fld (1 • J + -1 • J') x * fld ((1 - 1 / 2) • J + (1 / 2) • J') x ^ 3) + 2 / 3 * ip Φ (∑ x, fld (1 • J + -1 • J') x * fld ((1 - 1) • J + 1 • J') x ^ 3))| ≤ …
  grw [abs_mul, abs_add_three, abs_mul, abs_mul, abs_mul, key 0 (by norm_num), key 1 (by norm_num), key _ (by norm_num)]
  --> ⊢ |1 / ↑n| * (|2 / 3| * (90 * ↑n * ε * …) + |8 / 3| * (90 * ↑n * ε * √(↑L * qform (L * n) (fun k => omg n (L * n) k ^ s) Φ)) + |2 / 3| * (90 * ↑n * ε * √(↑L * qform (L * n) (fun k => omg n (L * n) k ^ s) Φ))) ≤ 360 * ε * √(↑L * qform (L * n) (fun k => omg n (L * n) k ^ s) Φ)
  simp (disch := positivity) only [abs_of_pos]
  --> ⊢ 1 / ↑n * (2 / 3 * … + 8 / 3 * … + 2 / 3 * …) ≤ …
  apply le_of_eq; /-> ⊢ 1 / ↑n * (2 / 3 * (90 * ↑n * ε * √(↑L * qform (L * n) (fun k => omg n (L * n) k ^ s) Φ)) + 8 / 3 * (90 * ↑n * ε * √(↑L * qform (L * n) (fun k => omg n (L * n) k ^ s) Φ)) + 2 / 3 * (90 * ↑n * ε * √(↑L * qform (L * n) (fun k => omg n (L * n) k ^ s) Φ))) = 360 * ε * √(↑L * qform (L * n) (fun k => omg n (L * n) k ^ s) Φ) -/ field

end
end Phi.Ke
end

section -- Phi.Ke.Rat
/-! # Checking a rational approximation of `1 / ω` by Taylor expansion on a grid (owner: helper6) -/

namespace Phi.Ke
noncomputable section
open Finset

/-- The Taylor coefficients of `1 / √(1 - y)`. -/
def binom (k : ℕ) : ℝ := ∏ i ∈ range k, ((i : ℝ) + 1 / 2) / (i + 1)

theorem binom_nonneg (k : ℕ) : 0 ≤ binom k := by unfold binom; /-> ⊢ 0 ≤ ∏ i ∈ range k, (↑i + 1 / 2) / (↑i + 1) -/ positivity

theorem hasDerivAt_binom (K : ℕ) {y : ℝ} (h : y < 1) : HasDerivAt (fun y => √(1 - y) * ∑ k ∈ range K, y ^ k * binom k)
    (-(K * y ^ (K - 1) * binom K / √(1 - y))) y := by
  have h0 := sub_pos.2 h
  --> h0 : 0 < 1 - y
  induction K with
  --> ⊢ HasDerivAt (fun y => √(1 - y) * ∑ k ∈ range 0, y ^ k * binom k) (-(↑0 * y ^ (0 - 1) * binom 0 / √(1 - y))) y
  | zero => simpa using hasDerivAt_const y (0 : ℝ)
  | succ K ih =>
    --> ih : HasDerivAt (fun y => √(1 - y) * ∑ k ∈ range K, y ^ k * binom k) (-(↑K * y ^ (K - 1) * binom K / √(1 - y))) y
    --> ⊢ HasDerivAt (fun y => √(1 - y) * ∑ k ∈ range (K + 1), y ^ k * binom k) (-(↑(K + 1) * y ^ (K + 1 - 1) * binom (K + 1) / √(1 - y))) y
    simp only [sum_range_succ, mul_add]
    --> ⊢ HasDerivAt (fun y => √(1 - y) * ∑ k ∈ range K, y ^ k * binom k + √(1 - y) * (y ^ K * binom K)) … y
    refine (ih.add ((((hasDerivAt_id' y).const_sub 1).sqrt h0.ne').mul ((hasDerivAt_pow K y).mul_const _))).congr_deriv ?_
    --> ⊢ -(↑K * y ^ (K - 1) * binom K / √(1 - y)) + (-1 / (2 * √(1 - y)) * (y ^ K * binom K) + √(1 - y) * (↑K * y ^ (K - 1) * binom K)) = -…
    have e : K * y ^ (K - 1) * y = K * y ^ K := by cases K <;> simp [pow_succ, mul_assoc]
    rw [binom.eq_1 (K + 1), prod_range_succ, ← binom, Nat.add_sub_cancel, Nat.cast_succ]
    --> ⊢ … = -((↑K + 1) * y ^ K * (binom K * ((↑K + 1 / 2) / (↑K + 1))) / √(1 - y))
    linear_combination (norm := field) binom K / √(1 - y) * (K * y ^ (K - 1) * Real.sq_sqrt h0.le - e)

theorem binom_error (K : ℕ) {y h : ℝ} (h0 : 0 ≤ y) (h1 : y ≤ h) (h2 : h < 1) :
    |√(1 - y) * ∑ k ∈ range (K + 1), y ^ k * binom k - 1| ≤ (K + 1) * h ^ K * binom (K + 1) / √(1 - h) * h := by
  have := sub_pos.2 h2; have := binom_nonneg (K + 1); have := h0.trans h1
  --> this✝¹ : 0 < 1 - h;  this✝ : 0 ≤ binom (K + 1);  this : 0 ≤ h
  have := norm_image_sub_le_of_norm_deriv_le_segment' (C := (K + 1) * h ^ K * binom (K + 1) / √(1 - h))
    (fun x hx => (hasDerivAt_binom (K + 1) (hx.2.trans_lt h2)).hasDerivWithinAt) (fun x ⟨_, _⟩ => by
      --> x : ℝ;  x✝ : x ∈ Set.Ico 0 h;  left✝ : 0 ≤ x;  right✝ : x < h
      --> ⊢ ‖-(↑(K + 1) * x ^ (K + 1 - 1) * binom (K + 1) / √(1 - x))‖ ≤ (↑K + 1) * h ^ K * binom (K + 1) / √(1 - h)
      rw [norm_neg, Real.norm_of_nonneg (by positivity), Nat.add_sub_cancel, Nat.cast_succ]; gcongr) y ⟨h0, h1⟩
  --> this : ‖√(1 - y) * ∑ k ∈ range (K + 1), y ^ k * binom k - √(1 - 0) * ∑ k ∈ range (K + 1), 0 ^ k * binom k‖ ≤ (↑K + 1) * h ^ K * binom (K + 1) / √(1 - h) * (y - 0)
  rw [show √(1 - 0) * ∑ k ∈ range (K + 1), 0 ^ k * binom k = 1 by simp [sum_range_succ', binom]] at this
  --> this : ‖√(1 - y) * ∑ k ∈ range (K + 1), y ^ k * binom k - 1‖ ≤ (↑K + 1) * h ^ K * binom (K + 1) / √(1 - h) * (y - 0)
  exact this.trans (by grw [sub_zero, h1])

/-- A bound on `|ω ∑ a / (ω² + b) - u ∑ a / (u² + b)|` for `(1 - h) u² ≤ ω² ≤ u²`. -/
def ratErr (m : ℕ) (a b : ℕ → ℝ) (K : ℕ) (h u : ℝ) : ℝ :=
  let M (k : ℕ) := ∑ j ∈ range m, u * (a j / (u ^ 2 + b j)) * (u ^ 2 / (u ^ 2 + b j)) ^ k
  ∑ k ∈ range (K + 1), h ^ max k 1 * |M k - binom k|
    + h ^ (K + 1) / (1 - h) * ∑ j ∈ range m, u * (|a j| / (u ^ 2 + b j))
    + (K + 1) * h ^ K * binom (K + 1) / √(1 - h) * h

variable {m : ℕ} {a b : ℕ → ℝ} {η γ : ℝ}

theorem le_ratErr (H : ∀ j < m, 0 ≤ b j) (K : ℕ) {h u ω y : ℝ} (hu : 0 < u) (hω : 0 < ω) (h0 : 0 ≤ y)
    (h1 : y ≤ h) (h2 : h < 1) (e : y = 1 - (ω / u) ^ 2) :
    |ω * ∑ j ∈ range m, a j / (ω ^ 2 + b j) - u * ∑ j ∈ range m, a j / (u ^ 2 + b j)| ≤ ratErr m a b K h u := by
  simp only [← mem_range] at H
  --> H : ∀ j ∈ range m, 0 ≤ b j
  have h3 := sub_pos.2 h2
  --> h3 : 0 < 1 - h
  have e1 : u * ∑ j ∈ range m, a j / (ω ^ 2 + b j)
      = ∑ k ∈ range (K + 1), y ^ k * ∑ j ∈ range m, u * (a j / (u ^ 2 + b j)) * (u ^ 2 / (u ^ 2 + b j)) ^ k
        + ∑ j ∈ range m, y ^ (K + 1) * (u * (a j / (ω ^ 2 + b j)) * (u ^ 2 / (u ^ 2 + b j)) ^ (K + 1)) := by
    induction K + 1 with
    --> ⊢ … = ∑ k ∈ range 0, … + ∑ j ∈ range m, y ^ 0 * (u * (a j / (ω ^ 2 + b j)) * (u ^ 2 / (u ^ 2 + b j)) ^ 0)
    | zero => simp [mul_sum]
    | succ K ih =>
      --> ih : u * ∑ j ∈ range m, a j / (ω ^ 2 + b j) = ∑ k ∈ range K, y ^ k * ∑ j ∈ range m, u * (a j / (u ^ 2 + b j)) * (u ^ 2 / (u ^ 2 + b j)) ^ k + ∑ j ∈ range m, y ^ K * (u * (a j / (ω ^ 2 + b j)) * (u ^ 2 / (u ^ 2 + b j)) ^ K)
      rw [ih, sum_range_succ, add_assoc, add_right_inj, mul_sum, ← sum_add_distrib]
      --> ⊢ ∑ j ∈ range m, y ^ K * (u * (a j / (ω ^ 2 + b j)) * (u ^ 2 / (u ^ 2 + b j)) ^ K) = ∑ x ∈ range m, (y ^ K * (u * (a x / (u ^ 2 + b x)) * (u ^ 2 / (u ^ 2 + b x)) ^ K) + y ^ (K + 1) * (u * (a x / (ω ^ 2 + b x)) * (u ^ 2 / (u ^ 2 + b x)) ^ (K + 1)))
      refine sum_congr rfl fun j hj => ?_
      --> j : ℕ;  hj : j ∈ range m
      --> ⊢ … = y ^ K * (u * (a j / (u ^ 2 + b j)) * (u ^ 2 / (u ^ 2 + b j)) ^ K) + y ^ (K + 1) * (u * (a j / (ω ^ 2 + b j)) * (u ^ 2 / (u ^ 2 + b j)) ^ (K + 1))
      have := H j hj
      --> this : 0 ≤ b j
      simp only [pow_succ _ K]
      --> ⊢ … = … + y ^ K * y * (u * (a j / (ω ^ 2 + b j)) * ((u ^ 2 / (u ^ 2 + b j)) ^ K * (u ^ 2 / (u ^ 2 + b j))))
      generalize y ^ K = p, (u ^ 2 / (u ^ 2 + b j)) ^ K = q
      --> p q : ℝ
      --> ⊢ p * (u * (a j / (ω ^ 2 + b j)) * q) = p * (u * (a j / (u ^ 2 + b j)) * q) + p * y * (u * (a j / (ω ^ 2 + b j)) * (q * (u ^ 2 / (u ^ 2 + b j))))
      rw [e]; /-> ⊢ p * (u * (a j / (ω ^ 2 + b j)) * q) = p * (u * (a j / (u ^ 2 + b j)) * q) + p * (1 - (ω / u) ^ 2) * … -/ field
  have e2 : √(1 - y) * u = ω := by rw [e, sub_sub_cancel, Real.sqrt_sq (by positivity)]; /-> ⊢ ω / u * u = ω -/ field
  have e3 (M : ℕ → ℝ) (R s : ℝ) : s * (∑ k ∈ range (K + 1), y ^ k * M k + R) - M 0
      = ∑ k ∈ range (K + 1), (s * y ^ k - 0 ^ k) * (M k - binom k) + s * R + (s * ∑ k ∈ range (K + 1), y ^ k * binom k - 1) := by
    simp only [sum_range_succ', zero_pow (Nat.succ_ne_zero _), sub_zero, mul_sub, sum_sub_distrib, mul_assoc, ← mul_sum,
      show binom 0 = 1 from rfl]
    --> ⊢ s * (∑ k ∈ range K, y ^ (k + 1) * M (k + 1) + y ^ 0 * M 0 + R) - M 0 = s * ∑ i ∈ range K, y ^ (i + 1) * M (i + 1) + (s * y ^ 0 - 0 ^ 0) * M 0 - (s * ∑ i ∈ range K, y ^ (i + 1) * binom (i + 1) + (s * y ^ 0 - 0 ^ 0) * 1) + s * R + (s * (∑ k ∈ range K, y ^ (k + 1) * binom (k + 1) + y ^ 0 * 1) - 1)
    ring
  have s1 := Real.sqrt_le_one.2 (sub_le_self 1 h0)
  --> s1 : √(1 - y) ≤ 1
  nth_rw 1 [← e2]
  --> ⊢ |√(1 - y) * u * ∑ j ∈ range m, a j / (ω ^ 2 + b j) - …| ≤ ratErr m a b K h u
  grw [mul_assoc, e1, mul_sum _ _ u, sum_congr rfl fun j _ => show u * (a j / (u ^ 2 + b j)) = _ * (u ^ 2 / (u ^ 2 + b j)) ^ 0 from
    (mul_one _).symm, e3 fun k => ∑ j ∈ range m, u * (a j / (u ^ 2 + b j)) * (u ^ 2 / (u ^ 2 + b j)) ^ k, abs_add_three, abs_mul,
    abs_of_nonneg (Real.sqrt_nonneg _)]
  --> ⊢ |∑ k ∈ range (K + 1), (√(1 - y) * y ^ k - 0 ^ k) * (∑ j ∈ range m, u * (a j / (u ^ 2 + b j)) * (u ^ 2 / (u ^ 2 + b j)) ^ k - binom k)| + √(1 - y) * |∑ j ∈ range m, y ^ (K + 1) * (u * (a j / (ω ^ 2 + b j)) * (u ^ 2 / (u ^ 2 + b j)) ^ (K + 1))| + |√(1 - y) * ∑ k ∈ range (K + 1), y ^ k * binom k - 1| ≤ ratErr m a b K h u
  refine add_le_add ?_ (binom_error K h0 h1 h2)
  --> ⊢ … ≤ ∑ k ∈ range (K + 1), h ^ max k 1 * |(fun k => ∑ j ∈ range m, u * (a j / (u ^ 2 + b j)) * (u ^ 2 / (u ^ 2 + b j)) ^ k) k - binom k| + h ^ (K + 1) / (1 - h) * ∑ j ∈ range m, u * (|a j| / (u ^ 2 + b j))
  grw [mul_le_of_le_one_left (abs_nonneg _) s1, abs_sum_le_sum_abs, abs_sum_le_sum_abs, mul_sum]
  --> ⊢ ∑ i ∈ range (K + 1), |(√(1 - y) * y ^ i - 0 ^ i) * (∑ j ∈ range m, u * (a j / (u ^ 2 + b j)) * (u ^ 2 / (u ^ 2 + b j)) ^ i - binom i)| + ∑ i ∈ range m, |y ^ (K + 1) * (u * (a i / (ω ^ 2 + b i)) * (u ^ 2 / (u ^ 2 + b i)) ^ (K + 1))| ≤ … + ∑ i ∈ range m, h ^ (K + 1) / (1 - h) * (u * (|a i| / (u ^ 2 + b i)))
  refine add_le_add (sum_le_sum fun k _ => (abs_mul ..).trans_le (mul_le_mul_of_nonneg_right ?_ (abs_nonneg _))) (sum_le_sum fun j hj => ?_)
  --> k : ℕ;  x✝ : k ∈ range (K + 1)  ⊢ |√(1 - y) * y ^ k - 0 ^ k| ≤ h ^ max k 1
  · cases k
    --> x✝ : 0 ∈ range (K + 1)  ⊢ |√(1 - y) * y ^ 0 - 0 ^ 0| ≤ h ^ max 0 1
    · have := Real.le_sqrt_of_sq_le (pow_le_of_le_one (by linarith) (sub_le_self 1 h0) two_ne_zero)
      --> this : 1 - y ≤ √(1 - y)
      rw [abs_le, Nat.zero_max]; /-> ⊢ -h ^ 1 ≤ √(1 - y) * y ^ 0 - 0 ^ 0 ∧ √(1 - y) * y ^ 0 - 0 ^ 0 ≤ h ^ 1 -/ constructor <;> linarith
    --> x✝ : n✝ + 1 ∈ range (K + 1)  ⊢ |√(1 - y) * y ^ (n✝ + 1) - 0 ^ (n✝ + 1)| ≤ h ^ max (n✝ + 1) 1
    · grw [zero_pow (by omega), sub_zero, abs_of_nonneg (by positivity), s1, h1, one_mul, max_eq_left (by omega)]
  --> j : ℕ;  hj : j ∈ range m
  --> ⊢ |y ^ (K + 1) * (u * (a j / (ω ^ 2 + b j)) * (u ^ 2 / (u ^ 2 + b j)) ^ (K + 1))| ≤ h ^ (K + 1) / (1 - h) * (u * (|a j| / (u ^ 2 + b j)))
  · have hb := H j hj
    --> hb : 0 ≤ b j
    have := h0.trans h1
    --> this : 0 ≤ h
    have : (1 - h) * (u ^ 2 + b j) ≤ ω ^ 2 + b j := by
      grw [← h1, ← e2, mul_pow, Real.sq_sqrt (by linarith)]; /-> ⊢ (1 - y) * (u ^ 2 + b j) ≤ (1 - y) * u ^ 2 + b j -/ linarith [mul_nonneg h0 hb]
    simp (disch := positivity) only [abs_mul, abs_div, abs_of_nonneg]
    --> ⊢ y ^ (K + 1) * (u * (|a j| / (ω ^ 2 + b j)) * (u ^ 2 / (u ^ 2 + b j)) ^ (K + 1)) ≤ …
    grw [div_le_one_of_le₀ (le_add_of_nonneg_right (a := u ^ 2) hb) (by positivity), one_pow, ← this, h1]
    --> ⊢ h ^ (K + 1) * (u * (|a j| / ((1 - h) * (u ^ 2 + b j))) * 1) ≤ …
    apply le_of_eq; /-> ⊢ h ^ (K + 1) * (u * (|a j| / ((1 - h) * (u ^ 2 + b j))) * 1) = h ^ (K + 1) / (1 - h) * (u * (|a j| / (u ^ 2 + b j))) -/ field

def Near (m : ℕ) (a b : ℕ → ℝ) (η γ : ℝ) : Prop :=
  ∀ ω : ℝ, 1 ≤ ω → |ω * ∑ j ∈ range m, a j / (ω ^ 2 + b j) - 1| ≤ η * ω ^ γ

theorem exists_cell {u : ℕ → ℝ} {ω : ℝ} (h : u 0 ≤ ω) (I : ℕ) : ∃ i < I + 1, u i ≤ ω ∧ (i < I → ω ≤ u (i + 1)) :=
  ⟨_, Nat.lt_succ_of_le (Nat.findGreatest_le I), Nat.findGreatest_spec (P := (u · ≤ ω)) I.zero_le h,
    fun h => le_of_not_ge (Nat.findGreatest_is_greatest (P := (u · ≤ ω)) (Nat.lt_succ_self _) h)⟩

/-- An enclosure on the cell from `u` to `v`, or to infinity. -/
theorem enclose (H : ∀ j < m, 0 ≤ b j) (K : ℕ) {u v ω : ℝ} {P : Prop} [Decidable P] (hu : 0 < u) (h : u ≤ ω ∧ (P → ω ≤ v)) :
    |ω * ∑ j ∈ range m, a j / (ω ^ 2 + b j) - if P then v * ∑ j ∈ range m, a j / (v ^ 2 + b j) else 0|
      ≤ if P then ratErr m a b K (1 - (u / v) ^ 2) v else ∑ j ∈ range m, |a j| / u := by
  have ω0 := hu.trans_le h.1
  --> ω0 : 0 < ω
  split_ifs with p
  --> p : P  ⊢ |… - …| ≤ ratErr m a b K (1 - (u / v) ^ 2) v
  · have v0 := ω0.trans_le (h.2 p)
    --> v0 : 0 < v
    exact le_ratErr H K v0 ω0 (by grw [h.2 p, div_self v0.ne', one_pow, sub_self]) (by grw [h.1]) (sub_lt_self _ (by positivity)) rfl
  --> p : ¬P  ⊢ |ω * ∑ j ∈ range m, a j / (ω ^ 2 + b j) - 0| ≤ ∑ j ∈ range m, |a j| / u
  grw [sub_zero, mul_sum, abs_sum_le_sum_abs]
  --> ⊢ ∑ i ∈ range m, |ω * (a i / (ω ^ 2 + b i))| ≤ ∑ j ∈ range m, |a j| / u
  refine sum_le_sum fun j hj => ?_
  --> j : ℕ;  hj : j ∈ range m  ⊢ |ω * (a j / (ω ^ 2 + b j))| ≤ |a j| / u
  have := H j (mem_range.1 hj)
  --> this : 0 ≤ b j
  simp (disch := positivity) only [abs_mul, abs_div, abs_of_nonneg]
  --> ⊢ ω * (|a j| / (ω ^ 2 + b j)) ≤ |a j| / u
  grw [← this, h.1]
  --> ⊢ ω * (|a j| / (ω ^ 2 + 0)) ≤ |a j| / ω
  apply le_of_eq; /-> ⊢ ω * (|a j| / (ω ^ 2 + 0)) = |a j| / ω -/ field

theorem Near.nonneg (h : Near m a b η γ) : 0 ≤ η := by
  simpa only [Real.one_rpow, mul_one] using (abs_nonneg _).trans (h 1 le_rfl)

theorem kin_eq {w l : ℕ → ℝ} {ω : ℝ} (c : ℝ) (H : ∀ j < m, 1 < l j) (hω : 0 < ω) :
    ω * (ω * ∑ j ∈ range (m + 1), (if j < m then w j + w j / (l j ^ 2 - 1) else c - ∑ i ∈ range m, w i / (l i ^ 2 - 1))
      / (ω ^ 2 + if j < m then l j ^ 2 - 1 else 0)) = c + ∑ j ∈ range m, w j * ((ω ^ 2 - 1) / (ω ^ 2 - 1 + l j ^ 2)) := by
  rw [sum_range_succ, sum_congr rfl (g := fun j => (w j * ((ω ^ 2 - 1) / (ω ^ 2 - 1 + l j ^ 2)) + w j / (l j ^ 2 - 1)) / ω ^ 2)]
  --> ⊢ ω * (ω * (∑ j ∈ range m, (… + w j / (l j ^ 2 - 1)) / ω ^ 2 + (if m < m then w m + w m / (l m ^ 2 - 1) else c - ∑ i ∈ range m, w i / (l i ^ 2 - 1)) / (ω ^ 2 + if m < m then l m ^ 2 - 1 else 0))) = c + ∑ j ∈ range m, w j * ((ω ^ 2 - 1) / (ω ^ 2 - 1 + l j ^ 2))
  · simp only [← sum_div, sum_add_distrib, lt_irrefl, if_false, add_zero]
    --> ⊢ ω * (ω * ((∑ x ∈ range m, w x * ((ω ^ 2 - 1) / (ω ^ 2 - 1 + l x ^ 2)) + ∑ x ∈ range m, w x / (l x ^ 2 - 1)) / ω ^ 2 + (c - ∑ x ∈ range m, w x / (l x ^ 2 - 1)) / ω ^ 2)) = c + ∑ x ∈ range m, w x * ((ω ^ 2 - 1) / (ω ^ 2 - 1 + l x ^ 2))
    field
  --> ⊢ ∀ x ∈ range m, (if x < m then w x + w x / (l x ^ 2 - 1) else …) / (ω ^ 2 + if x < m then l x ^ 2 - 1 else 0) = (w x * ((ω ^ 2 - 1) / (ω ^ 2 - 1 + l x ^ 2)) + w x / (l x ^ 2 - 1)) / ω ^ 2
  · intro j hj
    --> j : ℕ;  hj : j ∈ range m
    --> ⊢ (if j < m then w j + w j / (l j ^ 2 - 1) else …) / (ω ^ 2 + if j < m then l j ^ 2 - 1 else 0) = (w j * ((ω ^ 2 - 1) / (ω ^ 2 - 1 + l j ^ 2)) + w j / (l j ^ 2 - 1)) / ω ^ 2
    rw [mem_range] at hj
    --> hj : j < m
    have := sub_pos.2 (one_lt_pow₀ (H j hj) two_ne_zero)
    --> this : 0 < l j ^ 2 - 1
    simp only [hj, if_true, sub_add_eq_add_sub, add_sub_assoc]
    --> ⊢ (w j + w j / (l j ^ 2 - 1)) / (ω ^ 2 + (l j ^ 2 - 1)) = (w j * ((ω ^ 2 - 1) / (ω ^ 2 + (l j ^ 2 - 1))) + w j / (l j ^ 2 - 1)) / ω ^ 2
    generalize l j ^ 2 - 1 = b at this
    --> b : ℝ;  this : 0 < b
    --> ⊢ (w j + w j / b) / (ω ^ 2 + b) = (w j * ((ω ^ 2 - 1) / (ω ^ 2 + b)) + w j / b) / ω ^ 2
    field

end
end Phi.Ke
end

section -- Phi.Ke.Spec
/-! # The spectrum of a sum of exponentials, and the choice of `J` (owner: helper6) -/

namespace Phi.Ke
noncomputable section
open Finset Filter Topology Phi.Mp Phi.Circ

variable {n N L : ℕ} [NeZero n] [NeZero N] [NeZero L]

theorem norm_sum_sq {s : Finset ℕ} (c : ℕ → ℝ) {ρ : ℕ → ℝ} {z : ℂ} (hz : z.re ^ 2 + z.im ^ 2 = 1)
    (h : ∀ m ∈ s, 1 - ρ m * z ≠ 0) (h' : ∀ m ∈ s, ∀ l ∈ s, 1 - ρ m * ρ l ≠ 0) : ‖∑ m ∈ s, c m / (1 - ρ m * z)‖ ^ 2
      = ∑ m ∈ s, ∑ l ∈ s, c m * c l * (1 - ρ m * ρ m) / (1 - ρ m * ρ l) / (1 - ρ m * z).normSq := by
  rw [← add_self_div_two (∑ _ ∈ s, ∑ _ ∈ s, _)]
  --> ⊢ … = (∑ x ∈ s, ∑ x_1 ∈ s, c x * c x_1 * (1 - ρ x * ρ x) / (1 - ρ x * ρ x_1) / Complex.normSq (1 - ↑(ρ x) * z) + ∑ x ∈ s, ∑ x_1 ∈ s, c x * c x_1 * (1 - ρ x * ρ x) / (1 - ρ x * ρ x_1) / Complex.normSq (1 - ↑(ρ x) * z)) / 2
  nth_rw 1 [sum_comm]
  --> ⊢ … = (∑ y ∈ s, ∑ x ∈ s, c x * c y * (1 - ρ x * ρ x) / (1 - ρ x * ρ y) / Complex.normSq (1 - ↑(ρ x) * z) + …) / 2
  simp only [Complex.sq_norm, Complex.normSq_apply (∑ _ ∈ _, _), Complex.re_sum, Complex.im_sum, sum_mul_sum,
    ← sum_add_distrib, sum_div, Complex.div_re, Complex.div_im]
  refine sum_congr rfl fun m hm => sum_congr rfl fun l hl => ?_
  --> m : ℕ;  hm : m ∈ s;  l : ℕ;  hl : l ∈ s  ⊢ (long)
  have e (r : ℝ) : (1 - r * z).normSq = 1 - 2 * r * z.re + r ^ 2 := by
    simp [Complex.normSq_apply]; /-> ⊢ (1 - r * z.re) * (1 - r * z.re) + r * z.im * (r * z.im) = 1 - 2 * r * z.re + r ^ 2 -/ linear_combination r ^ 2 * hz
  have := Complex.normSq_pos.2 (h m hm); have := Complex.normSq_pos.2 (h l hl); have := h' m hm l hl
  --> this✝¹ : 0 < Complex.normSq (1 - ↑(ρ m) * z);  this✝ : 0 < Complex.normSq (1 - ↑(ρ l) * z)
  --> this : 1 - ρ m * ρ l ≠ 0  ⊢ (long)
  simp only [Complex.sub_re, Complex.sub_im, Complex.re_ofReal_mul, Complex.im_ofReal_mul, Complex.ofReal_re,
    Complex.ofReal_im, Complex.one_re, Complex.one_im]
  have em := e (ρ m); have el := e (ρ l)
  --> em : Complex.normSq (1 - ↑(ρ m) * z) = 1 - 2 * ρ m * z.re + ρ m ^ 2
  --> el : Complex.normSq (1 - ↑(ρ l) * z) = 1 - 2 * ρ l * z.re + ρ l ^ 2  ⊢ (long)
  generalize (1 - ρ m * z).normSq = x, (1 - ρ l * z).normSq = y at *
  --> x y : ℝ;  this✝ : 0 < x;  this : 0 < y;  em : x = 1 - 2 * ρ m * z.re + ρ m ^ 2
  --> el : y = 1 - 2 * ρ l * z.re + ρ l ^ 2
  --> ⊢ (c m * (1 - ρ m * z.re) / x + 0 * (0 - ρ m * z.im) / x) * (c l * (1 - ρ l * z.re) / y + 0 * (0 - ρ l * z.im) / y) + (0 * (1 - ρ m * z.re) / x - c m * (0 - ρ m * z.im) / x) * (0 * (1 - ρ l * z.re) / y - c l * (0 - ρ l * z.im) / y) = (c l * c m * (1 - ρ l * ρ l) / (1 - ρ l * ρ m) / y + c m * c l * (1 - ρ m * ρ m) / (1 - ρ m * ρ l) / x) / 2
  field_simp
  --> ⊢ ((c m * (1 - ρ m * z.re) + 0 * (0 - ρ m * z.im)) * (c l * (1 - z.re * ρ l) + 0 * (0 - z.im * ρ l)) + ((1 - ρ m * z.re) * 0 - c m * (0 - ρ m * z.im)) * (0 * (1 - z.re * ρ l) - c l * (0 - z.im * ρ l))) * (1 - ρ m * ρ l) * 2 = c m * c l * (x * (1 - ρ l ^ 2) + y * (1 - ρ m ^ 2))
  rw [em, el]
  --> ⊢ … = c m * c l * ((1 - 2 * ρ m * z.re + ρ m ^ 2) * (1 - ρ l ^ 2) + (1 - 2 * ρ l * z.re + ρ l ^ 2) * (1 - ρ m ^ 2))
  linear_combination 2 * c m * c l * ρ m * ρ l * (1 - ρ m * ρ l) * hz

namespace Root
variable (R : Root)

/-- `2 |Ĵ|² = ∑ a / (k² + ν²)`. -/
def a (m : ℕ) : ℝ := ∑ l ∈ range R.M, 2 * R.c m * R.c l * (R.ν m + R.ν m) / (R.ν m + R.ν l)

theorem a_pos {m : ℕ} (hm : m ∈ range R.M) : 0 < R.a m :=
  sum_pos (fun l hl => by have := R.hc hm; have := R.hc hl; have := R.hν hm; have := R.hν hl; positivity) ⟨m, hm⟩

def an (n N m : ℕ) : ℝ := ∑ l ∈ range R.M, 2 * (R.c m * (1 - rho n (R.ν m) ^ N)) * (R.c l * (1 - rho n (R.ν l) ^ N)) *
  radd n (R.ν m) (R.ν m) / radd n (R.ν m) (R.ν l)

theorem norm_ft_sq (h : ∀ m ∈ range R.M, Ok n (R.ν m)) (k : ZMod N) :
    ‖ft (R.J n ·.val) k‖ ^ 2 = n / 2 * ∑ m ∈ range R.M, R.an n N m / (rho n (R.ν m) * ksq n N k + R.ν m ^ 2) := by
  have e (x) : (1 - rho n x * ZMod.stdAddChar (-k)).normSq = (hh n ^ 2) ^ 2 * (rho n x * ksq n N k + x ^ 2) := by
    simp [← rho_symbol, Complex.normSq_apply, stdAddChar_re, stdAddChar_im, lap_eq]
    --> ⊢ (1 - rho n x * cs k) * (1 - rho n x * cs k) + rho n x * sn k * (rho n x * sn k) = (1 - rho n x) ^ 2 + rho n x * (2 - 2 * cs k)
    linear_combination rho n x ^ 2 * cs_sq_add_sn_sq k
  have := hh_pos n; have := ksq_nonneg (n := n) k
  --> this✝ : 0 < hh n;  this : 0 ≤ ksq n N k
  have h1 (m) (hm : m ∈ range R.M) : 1 - rho n (R.ν m) * ZMod.stdAddChar (-k) ≠ 0 := by
    have := (h m hm).2; have := R.hν hm
    --> this✝ : 0 ≤ rho n (R.ν m);  this : 1 ≤ R.ν m
    rw [← Complex.normSq_pos, e]; /-> ⊢ 0 < (hh n ^ 2) ^ 2 * (rho n (R.ν m) * ksq n N k + R.ν m ^ 2) -/ positivity
  have h2 (m) (hm : m ∈ range R.M) := (rho_lt (one_pos.trans_le (R.hν hm))).trans_le (rho_le_one n le_rfl)
  --> h2 : ∀ m ∈ range R.M, rho n (R.ν m) < 1
  have : ft (R.J n ·.val) k
      = ∑ m ∈ range R.M, (hh n * R.c m * (1 - rho n (R.ν m) ^ N) : ℝ) / (1 - rho n (R.ν m) * ZMod.stdAddChar (-k)) := by
    simp only [ft_apply, J, Finset.mul_sum, Complex.ofReal_sum]
    --> ⊢ ∑ x, ∑ i ∈ range R.M, ZMod.stdAddChar (-(x * k)) * ↑(hh n * (R.c i * rho n (R.ν i) ^ x.val)) = …
    refine sum_comm.trans (sum_congr rfl fun m hm => eq_div_of_mul_eq (h1 m hm) ?_)
    --> m : ℕ;  hm : m ∈ range R.M
    --> ⊢ (∑ x, ZMod.stdAddChar (-(x * k)) * ↑(hh n * (R.c m * rho n (R.ν m) ^ x.val))) * … = ↑(hh n * R.c m * (1 - rho n (R.ν m) ^ N))
    have := geom_sum_mul_neg (rho n (R.ν m) * ZMod.stdAddChar (-k)) N
    --> this : (∑ i ∈ range N, (↑(rho n (R.ν m)) * ZMod.stdAddChar (-k)) ^ i) * (1 - ↑(rho n (R.ν m)) * ZMod.stdAddChar (-k)) = 1 - (↑(rho n (R.ν m)) * ZMod.stdAddChar (-k)) ^ N
    simp only [← Circ.sum_val, mul_pow, ← AddChar.map_nsmul_eq_pow, nsmul_eq_mul, ZMod.natCast_zmod_val, ZMod.natCast_self,
      zero_mul, AddChar.map_zero_eq_one, mul_one] at this
    --> this : (∑ x, ↑(rho n (R.ν m)) ^ x.val * ZMod.stdAddChar (x * -k)) * … = 1 - ↑(rho n (R.ν m)) ^ N
    push_cast
    --> ⊢ (∑ x, ZMod.stdAddChar (-(x * k)) * (↑(hh n) * (↑(R.c m) * ↑(rho n (R.ν m)) ^ x.val))) * … = ↑(hh n) * ↑(R.c m) * (1 - ↑(rho n (R.ν m)) ^ N)
    simp only [← this, sum_mul, Finset.mul_sum, mul_neg]
    --> ⊢ ∑ i, ZMod.stdAddChar (-(i * k)) * (↑(hh n) * (↑(R.c m) * ↑(rho n (R.ν m)) ^ i.val)) * … = ∑ i, ↑(hh n) * ↑(R.c m) * (↑(rho n (R.ν m)) ^ i.val * ZMod.stdAddChar (-(i * k)) * (1 - ↑(rho n (R.ν m)) * ZMod.stdAddChar (-k)))
    exact sum_congr rfl fun _ _ => by ring
  rw [this, norm_sum_sq _ (by rw [stdAddChar_re, stdAddChar_im, cs_sq_add_sn_sq]) h1 fun m hm l hl =>
    (sub_pos.2 (mul_lt_one_of_nonneg_of_lt_one_left (h m hm).2 (h2 m hm) (h2 l hl).le)).ne']
  --> ⊢ ∑ m ∈ range R.M, ∑ l ∈ range R.M, hh n * R.c m * (1 - rho n (R.ν m) ^ N) * (hh n * R.c l * (1 - rho n (R.ν l) ^ N)) * (1 - rho n (R.ν m) * rho n (R.ν m)) / (1 - rho n (R.ν m) * rho n (R.ν l)) / Complex.normSq (1 - ↑(rho n (R.ν m)) * ZMod.stdAddChar (-k)) = …
  simp only [an, sum_div, Finset.mul_sum, e, ← rho_radd, rho.eq_1 n (radd _ _ _), sub_sub_cancel]
  refine sum_congr rfl fun m _ => sum_congr rfl fun l _ => ?_
  --> m : ℕ;  x✝¹ : m ∈ range R.M;  l : ℕ;  x✝ : l ∈ range R.M
  --> ⊢ … * (hh n ^ 2 * radd n (R.ν m) (R.ν m)) / (hh n ^ 2 * radd n (R.ν m) (R.ν l)) / ((hh n ^ 2) ^ 2 * …) = ↑n / 2 * (2 * (R.c m * (1 - rho n (R.ν m) ^ N)) * (R.c l * (1 - rho n (R.ν l) ^ N)) * radd n (R.ν m) (R.ν m) / radd n (R.ν m) (R.ν l) / (rho n (R.ν m) * ksq n N k + R.ν m ^ 2))
  rw [← inv_inv (n : ℝ), ← hh_sq]
  --> ⊢ … = (hh n ^ 2)⁻¹ / 2 * …
  generalize rho n (R.ν m) * ksq n N k + R.ν m ^ 2 = x
  --> x : ℝ  ⊢ … / ((hh n ^ 2) ^ 2 * x) = (hh n ^ 2)⁻¹ / 2 * (… / x)
  field

abbrev Near := Ke.Near R.M R.a fun m => R.ν m ^ 2 - 1

theorem spectrum (hL : 100 ≤ L) (h : R.Near 1.2 0) : ∀ᶠ n : ℕ+ in atTop, ∀ (k : ZMod (L * n)) (q : ℝ),
    q = ‖ft (R.J n ·.val) k‖ ^ 2 * (2 * Real.sinh (eps n _ k)) → 0 < q ∧ q ≤ 9 / 4 ∧
      |q - omh n _ k * ∑ m ∈ range R.M, R.a m / (omh n _ k ^ 2 + (R.ν m ^ 2 - 1))| ≤ 6e-26 := by
  have key (m) (hm : m ∈ range R.M) : ∀ᶠ n : ℕ+ in atTop, Ok n (R.ν m) ∧ (1 - 2e-26) * R.a m ≤ R.an n (L * n) m ∧
      R.an n (L * n) m < (1 + 2e-26) * R.a m * rho n (R.ν m) := by
    have c (m) := ((tendsto_rho_pow (R.ν m) L).const_sub 1).const_mul (R.c m)
    --> c : ∀ (m : ℕ), Tendsto (fun x => R.c m * (1 - rho (↑x) (R.ν m) ^ (L * ↑x))) atTop (𝓝 (R.c m * (1 - Real.exp (-(R.ν m * ↑L)))))
    have r := Rate.const (le_trans (by norm_num) (R.hν hm))
    --> r : Rate (fun x => R.ν m) (R.ν m)
    have t := tendsto_finsetSum (range R.M) fun l hl => r.div (.const (le_trans (by norm_num) (R.hν hl)))
      ((((c m).const_mul 2).mul (c l)).mul (tendsto_radd r.1 r.1))
    --> t : Tendsto (fun b => ∑ c ∈ range R.M, 2 * (R.c m * (1 - rho (↑b) (R.ν m) ^ (L * ↑b))) * (R.c c * (1 - rho (↑b) (R.ν c) ^ (L * ↑b))) * radd (↑b) (R.ν m) (R.ν m) / radd (↑b) (R.ν m) (R.ν c)) atTop (𝓝 (∑ c ∈ range R.M, 2 * (R.c m * (1 - Real.exp (-(R.ν m * ↑L)))) * (R.c c * (1 - Real.exp (-(R.ν c * ↑L)))) * (R.ν m + R.ν m) / (R.ν m + R.ν c)))
    have p {m} (hm : m ∈ range R.M) := And.intro (R.hν hm) (And.intro (R.hc hm) (exp_le_tiny hL (le_trans (by norm_num) (R.hν hm))))
    --> p : ∀ {m : ℕ}, m ∈ range R.M → 1 ≤ R.ν m ∧ 0 < R.c m ∧ Real.exp (-(R.ν m * ↑L)) ≤ 9e-27
    have := R.a_pos hm
    --> this : 0 < R.a m
    obtain ⟨_, _, h1⟩ := p hm
    --> left✝¹ : 1 ≤ R.ν m;  left✝ : 0 < R.c m;  h1 : Real.exp (-(R.ν m * ↑L)) ≤ 9e-27
    refine r.ok.and ((t.eventually_const_le ((?_ : _ < (1 - 9e-27) ^ 2 * R.a m).trans_le ?_)).and
      (t.eventually_lt ((tendsto_rho _).const_mul _) ((?_ : _ ≤ 1 * R.a m).trans_lt (by linarith))))
    --> ⊢ (1 - 2e-26) * R.a m < (1 - 9e-27) ^ 2 * R.a m
    · linarith
    --> ⊢ (1 - 9e-27) ^ 2 * R.a m ≤ ∑ c ∈ range R.M, 2 * (R.c m * (1 - Real.exp (-(R.ν m * ↑L)))) * (R.c c * (1 - Real.exp (-(R.ν c * ↑L)))) * (R.ν m + R.ν m) / (R.ν m + R.ν c)
    all_goals
      rw [a, Finset.mul_sum]
      refine sum_le_sum fun l hl => ?_
      obtain ⟨_, _, h2⟩ := p hl
      have : 0 ≤ 1 - Real.exp (-(R.ν l * L)) := by linarith
    --> l : ℕ;  hl : l ∈ range R.M;  left✝¹ : 1 ≤ R.ν l;  left✝ : 0 < R.c l
    --> h2 : Real.exp (-(R.ν l * ↑L)) ≤ 9e-27;  this : 0 ≤ 1 - Real.exp (-(R.ν l * ↑L))
    --> ⊢ (1 - 9e-27) ^ 2 * (2 * R.c m * R.c l * (R.ν m + R.ν m) / (R.ν m + R.ν l)) ≤ … * (R.c l * (1 - Real.exp (-(R.ν l * ↑L)))) * (R.ν m + R.ν m) / (R.ν m + R.ν l)
    · grw [h1, h2]; apply le_of_eq; /-> ⊢ … = 2 * (R.c m * (1 - 9e-27)) * (R.c l * (1 - 9e-27)) * (R.ν m + R.ν m) / (R.ν m + R.ν l) -/ ring
    --> l : ℕ;  hl : l ∈ range R.M;  left✝¹ : 1 ≤ R.ν l;  left✝ : 0 < R.c l
    --> h2 : Real.exp (-(R.ν l * ↑L)) ≤ 9e-27;  this : 0 ≤ 1 - Real.exp (-(R.ν l * ↑L))
    --> ⊢ … * (R.c l * (1 - Real.exp (-(R.ν l * ↑L)))) * (R.ν m + R.ν m) / (R.ν m + R.ν l) ≤ 1 * (2 * R.c m * R.c l * (R.ν m + R.ν m) / (R.ν m + R.ν l))
    · grw [← Real.exp_nonneg, ← Real.exp_nonneg]; apply le_of_eq; /-> ⊢ 2 * (R.c m * (1 - 0)) * (R.c l * (1 - 0)) * (R.ν m + R.ν m) / (R.ν m + R.ν l) = … -/ ring
  filter_upwards [(range R.M).eventually_all.2 key,
    (tendsto_div_cast (∑ m ∈ range R.M, R.a m)).eventually_le_const (u := 1e-32) (by norm_num)] with n key hn k q hq
  --> n : ℕ+
  --> key : ∀ i ∈ range R.M, Ok (↑n) (R.ν i) ∧ (1 - 2e-26) * R.a i ≤ R.an (↑n) (L * ↑n) i ∧ R.an (↑n) (L * ↑n) i < (1 + 2e-26) * R.a i * rho (↑n) (R.ν i)
  --> hn : (∑ m ∈ range R.M, R.a m) / ↑↑n ≤ 1e-32;  k : ZMod (L * ↑n);  q : ℝ
  --> hq : q = ‖ft (fun x => R.J (↑n) x.val) k‖ ^ 2 * (2 * Real.sinh (eps (↑n) (L * ↑n) k))
  have h1 := (abs_le.1 (h _ (one_le_omh (n := n) k))).2
  --> h1 : omh (↑n) (L * ↑n) k * ∑ j ∈ range R.M, R.a j / (omh (↑n) (L * ↑n) k ^ 2 + (fun m => R.ν m ^ 2 - 1) j) - 1 ≤ 1.2 * omh (↑n) (L * ↑n) k ^ 0
  simp only [Real.rpow_zero, omh_sq, show ∀ x y : ℝ, 1 + x + (y - 1) = x + y from fun _ _ => by ring] at h1 ⊢
  --> h1 : omh (↑n) (L * ↑n) k * ∑ x ∈ range R.M, R.a x / (ksq (↑n) (L * ↑n) k + R.ν x ^ 2) - 1 ≤ 1.2 * 1
  --> ⊢ 0 < q ∧ q ≤ 9 / 4 ∧ |q - omh (↑n) (L * ↑n) k * ∑ x ∈ range R.M, R.a x / (ksq (↑n) (L * ↑n) k + R.ν x ^ 2)| ≤ 6e-26
  rw [R.norm_ft_sq fun m hm => (key m hm).1] at hq
  --> hq : q = (↑↑n / 2 * ∑ m ∈ range R.M, R.an (↑n) (L * ↑n) m / (rho (↑n) (R.ν m) * ksq (↑n) (L * ↑n) k + R.ν m ^ 2)) * …
  have := ksq_nonneg (n := n) k; have hω := omh_pos (n := n) k; have := cast_pos n
  --> this✝ : 0 ≤ ksq (↑n) (L * ↑n) k;  hω : 0 < omh (↑n) (L * ↑n) k;  this : 0 < ↑↑n
  set S := ∑ m ∈ range R.M, R.a m / (ksq n _ k + R.ν m ^ 2)
  --> ⊢ 0 < q ∧ q ≤ 9 / 4 ∧ |q - omh (↑n) (L * ↑n) k * S| ≤ 6e-26
  set T := ∑ m ∈ range R.M, R.an n (L * n) m / (rho n (R.ν m) * ksq n _ k + R.ν m ^ 2)
  have ⟨h2, h3, h4, h5⟩ : 0 < S ∧ (1 - 2e-26) * S ≤ T ∧ T ≤ (1 + 2e-26) * S ∧ omh n _ k ^ 2 * S ≤ ∑ m ∈ range R.M, R.a m := by
    simp only [S, T, Finset.mul_sum]
    refine ⟨sum_pos ?_ ⟨0, mem_range.2 R.pos⟩, sum_le_sum ?_, sum_le_sum ?_, sum_le_sum ?_⟩
    --> ⊢ ∀ i ∈ range R.M, 0 < R.a i / (ksq (↑n) (L * ↑n) k + R.ν i ^ 2)
    all_goals
      intro m hm
      obtain ⟨⟨_, _⟩, h2, h3⟩ := key m hm
      have := R.a_pos hm; have h4 := R.hν hm; have h5 := rho_le_one n (zero_le_one.trans h4)
    --> m : ℕ;  hm : m ∈ range R.M;  left✝ : 0.6 < R.ν m;  right✝ : 0 ≤ rho (↑n) (R.ν m)
    --> h2 : (1 - 2e-26) * R.a m ≤ R.an (↑n) (L * ↑n) m
    --> h3 : R.an (↑n) (L * ↑n) m < (1 + 2e-26) * R.a m * rho (↑n) (R.ν m);  this : 0 < R.a m;  h4 : 1 ≤ R.ν m
    --> h5 : rho (↑n) (R.ν m) ≤ 1  ⊢ 0 < R.a m / (ksq (↑n) (L * ↑n) k + R.ν m ^ 2)
    · positivity
    --> m : ℕ;  hm : m ∈ range R.M;  left✝ : 0.6 < R.ν m;  right✝ : 0 ≤ rho (↑n) (R.ν m)
    --> h2 : (1 - 2e-26) * R.a m ≤ R.an (↑n) (L * ↑n) m
    --> h3 : R.an (↑n) (L * ↑n) m < (1 + 2e-26) * R.a m * rho (↑n) (R.ν m);  this : 0 < R.a m;  h4 : 1 ≤ R.ν m
    --> h5 : rho (↑n) (R.ν m) ≤ 1
    --> ⊢ (1 - 2e-26) * (R.a m / (ksq (↑n) (L * ↑n) k + R.ν m ^ 2)) ≤ R.an (↑n) (L * ↑n) m / (rho (↑n) (R.ν m) * ksq (↑n) (L * ↑n) k + R.ν m ^ 2)
    · grw [← h2, h5, one_mul, mul_div_assoc]
    --> m : ℕ;  hm : m ∈ range R.M;  left✝ : 0.6 < R.ν m;  right✝ : 0 ≤ rho (↑n) (R.ν m)
    --> h2 : (1 - 2e-26) * R.a m ≤ R.an (↑n) (L * ↑n) m
    --> h3 : R.an (↑n) (L * ↑n) m < (1 + 2e-26) * R.a m * rho (↑n) (R.ν m);  this : 0 < R.a m;  h4 : 1 ≤ R.ν m
    --> h5 : rho (↑n) (R.ν m) ≤ 1
    --> ⊢ R.an (↑n) (L * ↑n) m / (rho (↑n) (R.ν m) * ksq (↑n) (L * ↑n) k + R.ν m ^ 2) ≤ (1 + 2e-26) * (R.a m / (ksq (↑n) (L * ↑n) k + R.ν m ^ 2))
    · grw [h3, div_le_iff₀ (by positivity), ← show rho n (R.ν m) * (ksq n _ k + R.ν m ^ 2) ≤ rho n (R.ν m) * ksq n _ k + R.ν m ^ 2 by
        linear_combination R.ν m ^ 2 * h5]
      --> ⊢ (1 + 2e-26) * R.a m * rho (↑n) (R.ν m) ≤ … * (rho (↑n) (R.ν m) * (ksq (↑n) (L * ↑n) k + R.ν m ^ 2))
      apply le_of_eq; /-> ⊢ (1 + 2e-26) * R.a m * rho (↑n) (R.ν m) = (1 + 2e-26) * (R.a m / (ksq (↑n) (L * ↑n) k + R.ν m ^ 2)) * (rho (↑n) (R.ν m) * (ksq (↑n) (L * ↑n) k + R.ν m ^ 2)) -/ field
    --> m : ℕ;  hm : m ∈ range R.M;  left✝ : 0.6 < R.ν m;  right✝ : 0 ≤ rho (↑n) (R.ν m)
    --> h2 : (1 - 2e-26) * R.a m ≤ R.an (↑n) (L * ↑n) m
    --> h3 : R.an (↑n) (L * ↑n) m < (1 + 2e-26) * R.a m * rho (↑n) (R.ν m);  this : 0 < R.a m;  h4 : 1 ≤ R.ν m
    --> h5 : rho (↑n) (R.ν m) ≤ 1
    --> ⊢ omh (↑n) (L * ↑n) k ^ 2 * (R.a m / (ksq (↑n) (L * ↑n) k + R.ν m ^ 2)) ≤ R.a m
    · grw [← h4, omh_sq]; apply le_of_eq; /-> ⊢ (1 + ksq (↑n) (L * ↑n) k) * (R.a m / (ksq (↑n) (L * ↑n) k + 1 ^ 2)) = R.a m -/ field
  --> h2 : 0 < S;  h3 : (1 - 2e-26) * S ≤ T;  h4 : T ≤ (1 + 2e-26) * S
  --> h5 : omh (↑n) (L * ↑n) k ^ 2 * S ≤ ∑ m ∈ range R.M, R.a m
  replace hq : q = T * (n * Real.sinh (eps n _ k)) := by rw [hq]; /-> ⊢ ↑↑n / 2 * T * (2 * Real.sinh (eps (↑n) (L * ↑n) k)) = T * (↑↑n * Real.sinh (eps (↑n) (L * ↑n) k)) -/ ring
  --> hq : q = T * (↑↑n * Real.sinh (eps (↑n) (L * ↑n) k))
  clear_value S T
  have := sinh_eps_pos (n := n) k
  --> this : 0 < Real.sinh (eps (↑n) (L * ↑n) k)
  have h6 : (1 - 2e-26) * S * omh n _ k ≤ q := by grw [hq, ← h3, omh_le_sinh]
  --> h6 : (1 - 2e-26) * S * omh (↑n) (L * ↑n) k ≤ q
  have h7 : q ≤ (1 + 2e-26) * (omh n _ k * S + omh n _ k ^ 2 * S / n * (omh n _ k / n) / 8) := by
    grw [hq, h4, sinh_le_omh]; apply le_of_eq; /-> ⊢ (1 + 2e-26) * S * (omh (↑n) (L * ↑n) k * (1 + omh (↑n) (L * ↑n) k ^ 2 / (8 * ↑↑n ^ 2))) = … -/ field
  --> h7 : q ≤ (1 + 2e-26) * (omh (↑n) (L * ↑n) k * S + omh (↑n) (L * ↑n) k ^ 2 * S / ↑↑n * (omh (↑n) (L * ↑n) k / ↑↑n) / 8)
  grw [h5, hn, (div_le_iff₀ (cast_pos n)).2 (omh_le k)] at h7
  --> h7 : q ≤ (1 + 2e-26) * (omh (↑n) (L * ↑n) k * S + 1e-32 * (9 / 4) / 8)
  have := mul_pos hω h2
  --> this : 0 < omh (↑n) (L * ↑n) k * S
  refine ⟨?_, ?_, abs_le.2 ⟨?_, ?_⟩⟩ <;> linarith only [h1, h6, h7, this]

theorem exists_J (hL : 100 ≤ L) (h : R.Near 1.2 0) : ∃ J : RootSeq L, (∀ᶠ n : ℕ+ in atTop, IsCovRoot n (L * n) (J n)) ∧
    ∀ s ≤ 2, ∀ ε, R.Near ε (((s : ℕ) + 0.7) / 2) →
      Dual s (fun n => vpoly n _ (J n) - vpoly n _ (R.J n ·.val)) (360 * (ε + 6e-26)) := by
  have H := (R.spectrum hL h).mono fun n h k => h k _ rfl
  --> H : ∀ᶠ (x : ℕ+) in atTop, ∀ (k : ZMod (L * ↑x)), 0 < ‖ft (fun x_1 => R.J (↑x) x_1.val) k‖ ^ 2 * (2 * Real.sinh (eps (↑x) (L * ↑x) k)) ∧ ‖ft (fun x_1 => R.J (↑x) x_1.val) k‖ ^ 2 * (2 * Real.sinh (eps (↑x) (L * ↑x) k)) ≤ 9 / 4 ∧ |‖ft (fun x_1 => R.J (↑x) x_1.val) k‖ ^ 2 * (2 * Real.sinh (eps (↑x) (L * ↑x) k)) - omh (↑x) (L * ↑x) k * ∑ m ∈ range R.M, R.a m / (omh (↑x) (L * ↑x) k ^ 2 + (R.ν m ^ 2 - 1))| ≤ 6e-26
  obtain ⟨J, hJ⟩ := skolem.1 (H.mono fun n h => exists_root (fun _ => rfl) (fun k => (h k).1) fun k => (h k).2.1)
  --> J : (i : ℕ+) → ZMod (L * ↑i) → ℝ
  --> hJ : ∀ᶠ (i : ℕ+) in atTop, IsCovRoot (↑i) (L * ↑i) (J i) ∧ ∀ s ≤ 2, ∀ (ε : ℝ), 0 ≤ ε → (∀ (k : ZMod (L * ↑i)), |‖ft (fun x => R.J (↑i) x.val) k‖ ^ 2 * (2 * Real.sinh (eps (↑i) (L * ↑i) k)) - 1| ≤ ε * omh (↑i) (L * ↑i) k ^ ((↑s + 0.7) / 2)) → ∀ (Φ : Fock (ZMod (L * ↑i))), |ip Φ (vpoly (↑i) (L * ↑i) (J i) - vpoly (↑i) (L * ↑i) fun x => R.J (↑i) x.val)| ≤ 360 * ε * √(↑L * qform (L * ↑i) (fun k => omg (↑i) (L * ↑i) k ^ s) Φ)
  refine ⟨J, hJ.mono fun _ => And.left, fun s hs ε hε => (hJ.and H).mono fun n h =>
    h.1.2 s hs _ (by linarith [hε.nonneg]) fun k => (abs_sub_le _ _ _).trans
      ((add_le_add (h.2 k).2.2 (hε _ (one_le_omh k))).trans ?_)⟩
  --> s : ℕ;  hs : s ≤ 2;  ε : ℝ;  hε : R.Near ε ((↑s + 0.7) / 2);  n : ℕ+;  k : ZMod (L * ↑n)
  --> ⊢ 6e-26 + ε * omh (↑n) (L * ↑n) k ^ ((↑s + 0.7) / 2) ≤ (ε + 6e-26) * omh (↑n) (L * ↑n) k ^ ((↑s + 0.7) / 2)
  linarith [Real.one_le_rpow (one_le_omh (n := n) k) (z := (s + 0.7) / 2) (by positivity)]

end Root

end
end Phi.Ke
end

section -- Phi.Ke.Check
/-! # What the numerical facts say (owner: helper6) -/

namespace Phi.Ke
noncomputable section
open Finset Filter Numerics Phi.Fk Phi.Mp Phi.Circ

variable (h : FactsKe) (hm : FactsMod) {a u : ℕ} {ω : ℝ}

def root : Root := ⟨ke_M, ke_nu, ke_c, h.root.1, fun m => (h.root.2 _ (mem_range.1 m)).1, fun m => (h.root.2 _ (mem_range.1 m)).2⟩

def chain (a : ℕ) : Chain := ⟨ke_n a 2, ke_n a 1, ke_n a 0, ke_e a 2, ke_e a 1, ke_e a 0, ke_out a, ke_in a⟩

def diff (a : ℕ) : Chain := (chain (a + 1)).sub (chain a)

theorem gram_eq (a : ℕ) : ke_gram a = (diff a).stable (ke_z a) (ke_Z a) a (ke_lapl a) := (rfl)

theorem loss_eq : ke_loss = (root h).loss (ke_z 2) (ke_Z 2) (ke_inf ^ 2) := (rfl)

theorem chain_eq : (root h).chain (ke_z 2) (ke_Z 2) = chain 2 := (rfl)

def rel (t : ℕ) (ω : ℝ) : ℝ := ω * ∑ j ∈ range (ke_rm t), ke_ra t j / (ω ^ 2 + ke_rb t j) - 1

theorem one_le_grid (g i : ℕ) : 1 ≤ ke_u g i := (Real.one_le_cosh _).trans_eq (Real.cosh_eq _)

def wgt (L a : ℕ) : RootSeq L := fun n => if a = 0 then omg n _ else fun k => ksq n _ k + 4.75 ^ 2

def Vertex [NeZero mod_L] (a : ℕ) (n : ℕ+) (v : Fock (ZMod (mod_L * n))) : Prop :=
  ∃ r χ, v = (9 / 20 : ℝ) • (r + fluxR n χ) ∧ r.IsHomogeneous 4 ∧
    (∀ Φ, ip Φ r ^ 2 ≤ (360 * (ke_eps a + 1e-25)) ^ 2 * mod_L * qform _ (omg n _ · ^ (a + 1)) Φ) ∧ χ.IsHomogeneous 3 ∧
    ∀ T K, Tame n T K → ∀ u, |against n u (T χ)| ≤ ke_delta a * √(mod_L * K * cform _ (wgt _ a n) u u)

include h

theorem ts_pos (i : ℕ) (hi : i < 6 := by decide) : 0 < ke_t i ∧ 0 < ke_s i :=
  ⟨by linear_combination 0.45 * (h.amgm i hi).1, by linear_combination 0.45 * (h.amgm i hi).2.1⟩

theorem den_pos (x : ℝ) : 0 < ke_den x := by have := (ts_pos h 5).1; have := h.pos.2.2.1; unfold ke_den; /-> this✝ : 0 < ke_t 5;  this : 0 ≤ mod_theta 2  ⊢ 0 < 0.85 * ke_t 5 + mod_theta 2 * max (0.85 - mod_cut * x) 0 -/ positivity

theorem diff_valid (ha : a < 2) : (diff a).Valid :=
  have r (l hl i hi) := (h.rates a ha l hl i hi).1
  ⟨r 2 (by decide), r 1 (by decide), r 0 (by decide)⟩

theorem loc_diff {L : ℕ} [NeZero L] (hL : 100 ≤ L) {χ} (b : Bd (χ - (root h).eval (cub L)) (root h).wrap) :
    Loc (wgt L 0) (χ - (chain 0).eval (cub L)) (ke_delta 0) ∧ Loc (wgt L 1) (χ - (chain 1).eval (cub L)) (ke_delta 1) := by
  obtain ⟨t0, t1, d1, d0⟩ := h.delta
  --> t0 : 0 < ke_inf;  t1 : ke_inf ≤ 1e-3;  d1 : ke_wrap / 4.75 < ke_delta 1 - ke_fine
  --> d0 : ke_flux (ke_gram 0) (ke_size 1 + ke_size 0) (ke_lapl 0 0) < ke_delta 0 - √(0.6 / ke_inf) * ke_delta 1
  obtain ⟨δ, h1, h2⟩ := exists_between d1
  --> δ : ℝ;  h1 : ke_wrap / 4.75 < δ;  h2 : δ < ke_delta 1 - ke_fine
  obtain ⟨w0, w1, w3, w4⟩ := h.weight
  --> w0 : 0 < ke_winf
  --> w1 : ∀ m < ke_wm, 0 ≤ ke_wK m ∧ 3 / 4 ≤ ke_wlam m ∧ ∀ j < ke_dn 0 2, ke_de 0 2 j ≠ ke_wlam m
  --> w3 : 1 ≤ 1.004 ^ ke_wN * ke_winf
  --> w4 : ∀ i < ke_wN, 1 ≤ 1.004 ^ i * ke_weight ((1.004 ^ (i + 1)) ^ 2 - 1)
  have r (l hl i) (hi : i < ke_n (0 + 1) l) := (congrArg (fun x => 3 / 4 ≤ x ∧ x ≠ (4 : ℝ)) (if_pos hi)).mp
    (h.rates 0 two_pos l hl i (Nat.lt_add_right _ hi))
  --> r : ∀ l < 3, ∀ i < ke_n (0 + 1) l, 3 / 4 ≤ ke_e (0 + 1) l i ∧ ke_e (0 + 1) l i ≠ 4
  have l := (b.loc (ω := fun n k => min (wgt L 1 n k) (0.6 / ke_inf * omg n _ k)) (by norm_num) (fun n k => ?_) h1).add
    (Chain.loc (c := chain 1) (G := ke_loss + √(ke_gram 1)) ⟨(r 2 (by decide) · · |>.1), (r 1 (by decide) · · |>.1), (r 0 (by decide) · · |>.1)⟩
    (root h) hL (pow_pos t0 2) (by grw [t1]; norm_num) (fun n k => ?_) (r 2 (by decide) · · |>.2) (h.p · · · · |>.2) (fun g T => ?_) (lt_sub_comm.1 h2))
  --> l : Loc (fun n k => min (wgt L 1 n k) (0.6 / ke_inf * omg (↑n) (L * ↑n) k)) (χ - (root h).eval (cub L) + ((root h).eval (cub L) - (chain 1).eval (cub L))) (δ + (ke_delta 1 - δ))
  · rw [add_sub_cancel, sub_add_sub_cancel] at l
    --> l : Loc … (χ - (chain 1).eval (cub L)) (ke_delta 1)
    have : WtOK ⟨ke_wm, ke_winf, (rate 3 <| ke_wlam ·), ke_wK⟩ := wtOK_of_grid ⟨w0, fun j hj =>
      ⟨by have := (w1 j hj).2.1; dsimp only [rate]; positivity, (w1 j hj).1⟩⟩ (1.004 ^ ·) ke_wN (pow_zero _).le w3 w4
    have δ0 := (Real.sqrt_nonneg _).trans (sub_nonneg.1 ((div_nonneg b.nonneg (by norm_num)).trans d1.le))
    --> δ0 : 0 ≤ ke_delta 1
    have m := (l.mono δ0 (by positivity) fun _ _ => min_le_right ..).add (Chain.dual (w := ⟨ke_wm, ke_winf, ke_wlam, ke_wK⟩) (diff_valid h two_pos)
      hL (h.nodes 0 three_pos · · |>.1) ⟨this.1, (this.eventually (by norm_num)).mono fun _ h => h _⟩ (w1 · · |>.2) (by rwa [diff, Chain.size_sub]))
    --> m : Loc (fun x => omg (↑x) (L * ↑x)) (χ - (chain 1).eval (cub L) + (diff 0).eval (cub L)) (√(0.6 / ke_inf) * ke_delta 1 + (ke_delta 0 - √(0.6 / ke_inf) * ke_delta 1))
    rw [add_sub_cancel, diff, Chain.eval_sub, sub_add_sub_cancel] at m
    --> m : Loc (fun x => omg (↑x) (L * ↑x)) (χ - (chain 0).eval (cub L)) (ke_delta 0)
    exact ⟨m, by simpa using l.mono δ0 zero_le_one fun _ _ => (min_le_left ..).trans (one_mul _).ge⟩
  --> n : ℕ+;  k : ZMod (L * ↑n)  ⊢ 4.75 ^ 2 ≤ min (wgt L 1 n k) (0.6 / ke_inf * omg (↑n) (L * ↑n) k)
  · exact le_min (le_add_of_nonneg_left (ksq_nonneg k)) (by grw [← mul_omh_le_omg, ← one_le_omh, t1]; /-> ⊢ 4.75 ^ 2 ≤ 0.6 / 1e-3 * (17 / 20 * 1) -/ norm_num)
  --> n : ℕ+;  k : ZMod (L * ↑n)
  --> ⊢ 1 ≤ min (wgt L 1 n k) (0.6 / ke_inf * omg (↑n) (L * ↑n) k) * (1.001 * (ke_inf ^ 2 + 1 / (ksq (↑n) (L * ↑n) k + 4.75 ^ 2)))
  · have := ksq_nonneg (n := n) k; have o := one_le_omh (n := n) k
    --> this : 0 ≤ ksq (↑n) (L * ↑n) k;  o : 1 ≤ omh (↑n) (L * ↑n) k
    rw [min_mul_of_nonneg _ _ (by positivity), wgt, if_neg one_ne_zero]
    --> ⊢ 1 ≤ min ((ksq (↑n) (L * ↑n) k + 4.75 ^ 2) * …) (0.6 / ke_inf * omg (↑n) (L * ↑n) k * (1.001 * (ke_inf ^ 2 + 1 / (ksq (↑n) (L * ↑n) k + 4.75 ^ 2))))
    refine le_min (by grw [← sq_nonneg ke_inf]; field_simp; norm_num) ?_
    --> ⊢ 1 ≤ 0.6 / ke_inf * omg (↑n) (L * ↑n) k * (1.001 * (ke_inf ^ 2 + 1 / (ksq (↑n) (L * ↑n) k + 4.75 ^ 2)))
    grw [← mul_omh_le_omg, show ksq n _ k + 4.75 ^ 2 ≤ omh n _ k * (omh n _ k + 22) by linear_combination 22 * o - omh_sq_sub_one (n := n) k]
    --> ⊢ 1 ≤ 0.6 / ke_inf * (17 / 20 * omh (↑n) (L * ↑n) k) * (1.001 * (ke_inf ^ 2 + 1 / (omh (↑n) (L * ↑n) k * (omh (↑n) (L * ↑n) k + 22))))
    have : 0 ≤ (1 - ke_inf * (omh n _ k + 22)) ^ 2 / (ke_inf * (omh n _ k + 22)) := by positivity
    --> this : 0 ≤ (1 - ke_inf * (omh (↑n) (L * ↑n) k + 22)) ^ 2 / (ke_inf * (omh (↑n) (L * ↑n) k + 22))
    linear_combination (norm := (refine le_of_eq_of_le (b := -0.00978878) (by field) (by norm_num))) 0.51051 * (this + 22 * t1)
  --> g : ℝ → ℝ → ℝ → ℝ;  T : Test (ke_inf ^ 2) g
  --> ⊢ ‖(root h).eval g - (chain 1).eval g‖ ≤ ke_loss + √(ke_gram 1)
  · rw [gram_eq, loss_eq h]
    --> ⊢ … ≤ (root h).loss (ke_z 2) (ke_Z 2) (ke_inf ^ 2) + √((diff 1).stable (ke_z 1) (ke_Z 1) (↑1) (ke_lapl 1))
    refine (norm_sub_le_norm_sub_add_norm_sub ..).trans (add_le_add ((root h).bd_chain T (sq_nonneg _) (h.nodes 2 (by decide)) (h.p · · · · |>.1) h.q) ?_)
    --> ⊢ ‖((root h).chain (ke_z 2) (ke_Z 2)).eval g - (chain 1).eval g‖ ≤ …
    rw [chain_eq, ← Chain.eval_sub]
    --> ⊢ ‖((chain 2).sub (chain 1)).eval g‖ ≤ √((diff 1).stable (ke_z 1) (ke_Z 1) (↑1) (ke_lapl 1))
    exact Chain.eval_le (diff_valid h one_lt_two) T (h.nodes 1 (by decide) · · |>.1)

include hm

theorem len : 100 ≤ mod_L := le_trans (by decide) hm.len.1

theorem pole (ha : a < 3) (j : ℕ) (hj : j < mod_end a 0) : 1 < mod_mu a (j + 1) := (line_kin hm ha (mem_range.2 hj)).1

theorem cell (g : ℕ) (hω : 1 ≤ ω) : ∃ i < ke_I g + 1, (ke_u g i ≤ ω ∧ (i < ke_I g → ω ≤ ke_u g (i + 1))) ∧
    ∀ t, t / 3 = g → |rel t ω - ke_mid t i| ≤ ke_rad t i := by
  refine (exists_cell (u := ke_u g) (by simpa [ke_u]) _).imp fun i => .imp_right fun H => ⟨H, ?_⟩
  --> i : ℕ;  H : ke_u g i ≤ ω ∧ (i < ke_I g → ω ≤ ke_u g (i + 1))
  --> ⊢ ∀ (t : ℕ), t / 3 = g → |rel t ω - ke_mid t i| ≤ ke_rad t i
  rintro t rfl
  --> t : ℕ;  H : ke_u (t / 3) i ≤ ω ∧ (i < ke_I (t / 3) → ω ≤ ke_u (t / 3) (i + 1))
  refine le_of_eq_of_le (congrArg _ (sub_sub_sub_cancel_right ..)) (enclose (fun j _ => ?_) _ (one_pos.trans_le (one_le_grid ..)) H)
  --> j : ℕ;  x✝ : j < ke_rm t  ⊢ 0 ≤ ke_rb t j
  unfold ke_rb
  --> ⊢ 0 ≤ if t < 3 then if j < mod_end t 0 then mod_mu t (j + 1) ^ 2 - 1 else 0 else if j < ke_M then ke_nu j ^ 2 - 1 else 0
  split_ifs with a b b
  --> a : t < 3;  b : j < mod_end t 0  ⊢ 0 ≤ mod_mu t (j + 1) ^ 2 - 1
  exacts [sub_nonneg.2 (one_le_pow₀ (pole h hm a j b).le), le_rfl, sub_nonneg.2 (one_le_pow₀ (h.root.2 j b).1), le_rfl]

theorem near {η γ : ℝ} (hγ : 0 ≤ γ) (H : ∀ i, min 1.2 (min (ke_tol 0 i) (ke_tol 1 i)) ≤ η * Real.exp ((ke_u 1 i).log * γ)) :
    (root h).Near η γ := fun ω hω => by
  --> ⊢ |ω * ∑ j ∈ range (root h).M, (root h).a j / (ω ^ 2 + (fun m => (root h).ν m ^ 2 - 1) j) - 1| ≤ η * ω ^ γ
  obtain ⟨i, hi, c, e⟩ := cell h hm 1 hω
  --> i : ℕ;  hi : i < ke_I 1 + 1;  c : ke_u 1 i ≤ ω ∧ (i < ke_I 1 → ω ≤ ke_u 1 (i + 1))
  --> e : ∀ (t : ℕ), t / 3 = 1 → |rel t ω - ke_mid t i| ≤ ke_rad t i
  replace e := (norm_le_norm_add_norm_sub' (rel 3 ω) (ke_mid 3 i)).trans (add_le_of_add_le_left ((h.rat i hi).trans (H i)) (e 3 rfl))
  --> e : ‖rel 3 ω‖ ≤ η * Real.exp (Real.log (ke_u 1 i) * γ)
  have := nonneg_of_mul_nonneg_left ((norm_nonneg _).trans e) (Real.exp_pos _)
  --> this : 0 ≤ η
  have u0 := one_pos.trans_le (one_le_grid 1 i)
  --> u0 : 0 < ke_u 1 i
  grw [← Real.rpow_def_of_pos u0, c.1] at e
  --> e : ‖rel 3 ω‖ ≤ η * ω ^ γ
  refine le_of_eq_of_le congr(|ω * $(sum_congr rfl fun j (hj : j ∈ range ke_M) => ?_) - 1|) e
  --> j : ℕ;  hj : j ∈ range ke_M
  --> ⊢ (root h).a j / (ω ^ 2 + (fun m => (root h).ν m ^ 2 - 1) j) = ke_ra 3 j / (ω ^ 2 + ke_rb 3 j)
  all_goals simp only [ke_ra, ke_rb, lt_irrefl, if_false, if_pos (mem_range.1 hj)]; rfl

theorem momentum (hu : u < 2) (hω : 1 ≤ ω) : u * (1.01 * rel 0 ω ^ 2 * (1 / ω) / ke_den (1 / ω) + ke_A + ke_s 5)
    + (2 * u - 1) * rel (2 - u) ω * (1 / ω) + (ke_y u 1 + 21.5625 * ke_t 2) * (1 / ω) ^ 2 + ke_t 2 + 2e-26
    - ke_y u 3 * (1 - (1 / ω) ^ 2) ^ 2 / (1 + (ke_top ^ 2 - 1) * (1 / ω) ^ 2) ≤ 0 := by
  obtain ⟨i, hi, c, e⟩ := cell h hm 0 hω
  --> i : ℕ;  hi : i < ke_I 0 + 1;  c : ke_u 0 i ≤ ω ∧ (i < ke_I 0 → ω ≤ ke_u 0 (i + 1))
  --> e : ∀ (t : ℕ), t / 3 = 0 → |rel t ω - ke_mid t i| ≤ ke_rad t i
  have u1 := one_le_grid 0 i; have := one_le_grid 0 (i + 1)
  --> u1 : 1 ≤ ke_u 0 i;  this : 1 ≤ ke_u 0 (i + 1)
  have h1 := one_div_le_one_div_of_le (by positivity) c.1
  --> h1 : 1 / ω ≤ 1 / ke_u 0 i
  have h2 : 0 ≤ 1 - (1 / ke_u 0 i) ^ 2 := by grw [← u1]; /-> ⊢ 0 ≤ 1 - (1 / 1) ^ 2 -/ norm_num
  refine le_trans ?_ (h.momentum u hu i hi)
  --> ⊢ … ≤ ke_mom u (|ke_mid 0 i| + ke_rad 0 i) ((2 * ↑u - 1) * ke_mid (2 - u) i + ke_rad (2 - u) i) (if i < ke_I 0 then 1 / ke_u 0 (i + 1) else 0) (1 / ke_u 0 i)
  generalize hx : (if i < ke_I 0 then _ else _ : ℝ) = x
  --> x : ℝ;  hx : (if i < ke_I 0 then 1 / ke_u 0 (i + 1) else 0) = x
  --> ⊢ … ≤ ke_mom u (|ke_mid 0 i| + ke_rad 0 i) … x (1 / ke_u 0 i)
  have ⟨x0, x1⟩ : 0 ≤ x ∧ x ≤ 1 / ω := by subst x; split_ifs with p; /-> p : i < ke_I 0  ⊢ 0 ≤ 1 / ke_u 0 (i + 1) ∧ 1 / ke_u 0 (i + 1) ≤ 1 / ω -/ exacts [⟨by positivity, by grw [← c.2 p]⟩, ⟨le_rfl, by positivity⟩]
  have m {a b c : ℝ} (f) (h : a ≤ b) (h' : b ≤ c) : f * b ≤ max (f * a) (f * c) :=
    le_max_iff.2 ((le_total f 0).imp (mul_le_mul_of_nonpos_left h) (mul_le_mul_of_nonneg_left h'))
  have e0 : |rel 0 ω| ≤ |ke_mid 0 i| + _ := le_add_of_sub_left_le ((abs_sub_abs_le_abs_sub ..).trans (e 0 rfl))
  --> e0 : |rel 0 ω| ≤ |ke_mid 0 i| + ke_rad 0 i
  have e1 : (2 * u - 1) * rel (2 - u) ω ≤ (2 * u - 1) * ke_mid (2 - u) i + ke_rad (2 - u) i := by
    have := abs_le.1 (e (2 - u) (by omega))
    --> this : -ke_rad (2 - u) i ≤ rel (2 - u) ω - ke_mid (2 - u) i ∧ rel (2 - u) ω - ke_mid (2 - u) i ≤ ke_rad (2 - u) i
    interval_cases u; /-> hu : 0 < 2;  this : -ke_rad (2 - 0) i ≤ rel (2 - 0) ω - ke_mid (2 - 0) i ∧ rel (2 - 0) ω - ke_mid (2 - 0) i ≤ ke_rad (2 - 0) i  ⊢ (2 * ↑0 - 1) * rel (2 - 0) ω ≤ (2 * ↑0 - 1) * ke_mid (2 - 0) i + ke_rad (2 - 0) i -/ exacts [by linear_combination this.1, by linear_combination this.2]
  obtain ⟨-, -, _, _, -⟩ := h.pos
  --> left✝¹ : 0 ≤ mod_theta 2;  left✝ : 0 ≤ mod_cut
  have := den_pos h (1 / ke_u 0 i); have := den_pos h (1 / ω); have := (h.slack u hu).2.1
  --> this✝¹ : 0 < ke_den (1 / ke_u 0 i);  this✝ : 0 < ke_den (1 / ω);  this : 0 ≤ ke_y u 3
  have : 0 ≤ ke_top ^ 2 - 1 := by grw [← h.top.1]; /-> ⊢ 0 ≤ 10 ^ 2 - 1 -/ norm_num
  grw [e1, m (_ + ke_rad ..) x1 h1, m (ke_y .. + _) (pow_le_pow_left₀ x0 x1 2) (pow_le_pow_left₀ (x0.trans x1) h1 2), ← sq_abs, e0]
  dsimp only [ke_mom]
  gcongr
  --> ⊢ ke_den (1 / ke_u 0 i) ≤ ke_den (1 / ω)
  unfold ke_den
  --> ⊢ 0.85 * ke_t 5 + mod_theta 2 * max (0.85 - mod_cut * (1 / ke_u 0 i)) 0 ≤ 0.85 * ke_t 5 + mod_theta 2 * max (0.85 - mod_cut * (1 / ω)) 0
  gcongr

theorem number (hu : u < 2) (n : ℕ) : ke_num u n (first (2.02 / mod_L) (ke_k 0) n) (second (2.02 / mod_L) ke_eta (ke_k 1) (n - 1))
    - ke_y u 0 - ke_y u 1 * n ≤ ke_y u 2 * mod_z ^ (2 * n) := by
  refine (lt_or_ge n ke_N).elim ((h.number u hu).1 n) fun hn => ?_
  --> hn : ke_N ≤ n
  have := (h.slack u hu).1
  --> this : 0 ≤ ke_y u 2
  obtain ⟨_, _, -, -, _, -⟩ := h.pos
  --> left✝² : 0 < ke_eta;  left✝¹ : 0 < ke_A;  left✝ : 1 < mod_z
  refine le_trans ?_ ((mul_le_mul_of_nonneg_right (h.number u hu).2 (show (0 : ℝ) ≤ ((n + 5) / (ke_N + 5)) ^ 7 by positivity)).trans ?_)
  swap
  --> ⊢ ke_y u 2 * mod_z ^ (2 * ke_N) * ((↑n + 5) / (↑ke_N + 5)) ^ 7 ≤ ke_y u 2 * mod_z ^ (2 * n)
  · obtain ⟨d, rfl⟩ := exists_add_of_le hn
    --> d : ℕ;  hn : ke_N ≤ ke_N + d
    --> ⊢ ke_y u 2 * mod_z ^ (2 * ke_N) * ((↑(ke_N + d) + 5) / (↑ke_N + 5)) ^ 7 ≤ ke_y u 2 * mod_z ^ (2 * (ke_N + d))
    grw [mul_add 2, pow_add _ (2 * _), pow_mul _ 2 d, ← h.top.2.2, pow_right_comm _ 7, ← one_add_mul_le_pow (le_trans (b := 0) (by norm_num)
      (by positivity)) d]
    --> ⊢ … ≤ ke_y u 2 * (mod_z ^ (2 * ke_N) * (1 + ↑d * (1 / (↑ke_N + 5))) ^ 7)
    apply le_of_eq; push_cast; /-> ⊢ ke_y u 2 * mod_z ^ (2 * ke_N) * ((↑ke_N + ↑d + 5) / (↑ke_N + 5)) ^ 7 = … -/ field
  --> ⊢ … ≤ (ke_num u 1 (∑ j ∈ range 4, ke_k 0 j) ((∑ j ∈ range 4, ke_k 1 j) * (1 + 1 / ke_eta)) + |ke_y u 0| + |ke_y u 1|) * (↑ke_N + 5) ^ 7 * ((↑n + 5) / (↑ke_N + 5)) ^ 7
  have p0 : (0 : ℝ) ≤ 2.02 / mod_L := by positivity
  have y1 : (1 : ℝ) ≤ n + 5 := mod_cast Nat.succ_pos _
  have b (j m) (e : m ≤ n + 3) : bose (2.02 / mod_L) j m ≤ (n + 5) ^ 3 :=
    ((bose_le p0 j m).2.2 (by grw [← len h hm]; norm_num)).trans (by norm_cast; gcongr 1; /-> j m : ℕ;  e : m ≤ n + 3  ⊢ m + 2 ≤ n + 5 -/ omega)
  have s (i) (hi : i < 2) {f : ℕ → ℝ} (c) (H : ∀ j < 4, 0 ≤ f j ∧ f j ≤ c) : 0 ≤ ∑ j ∈ range 4, ke_k i j ∧
      0 ≤ ∑ j ∈ range 4, ke_k i j * f j ∧ ∑ j ∈ range 4, ke_k i j * f j ≤ (∑ j ∈ range 4, ke_k i j) * c := by
    rw [sum_mul]
    --> ⊢ 0 ≤ ∑ j ∈ range 4, ke_k i j ∧ 0 ≤ ∑ j ∈ range 4, ke_k i j * f j ∧ ∑ j ∈ range 4, ke_k i j * f j ≤ ∑ i_1 ∈ range 4, ke_k i i_1 * c
    refine ⟨sum_nonneg ?_, sum_nonneg ?_, sum_le_sum ?_⟩ <;> simp +contextual [(h.split i hi).1, H, le_of_lt]
  obtain ⟨_, -, s0⟩ := s 0 two_pos _ fun j _ => ⟨(bose_le p0 j n).1, b j n le_self_add⟩
  --> left✝ : 0 ≤ ∑ j ∈ range 4, ke_k 0 j
  --> s0 : ∑ j ∈ range 4, ke_k 0 j * bose (2.02 / ↑mod_L) j n ≤ (∑ j ∈ range 4, ke_k 0 j) * (↑n + 5) ^ 3
  obtain ⟨-, _, s1⟩ := s 1 one_lt_two (f := (part (2.02 / mod_L) ke_eta · (n - 1))) ((n + 5) ^ 3 + (n + 5) ^ 3 / ke_eta) fun j _ =>
    ⟨by unfold part bose; positivity, add_le_add (by grw [← y1]; /-> j : ℕ;  x✝ : j < 4  ⊢ 1e-9 ≤ 1 ^ 3 -/ norm_num)
      (by split_ifs; /-> j : ℕ;  x✝ : j < 4;  h✝ : 3 ≤ n - 1 + j  ⊢ bose (2.02 / ↑mod_L) j (n - 1 + 2 * j - 3) / (ke_eta + ↑(n - 1 + 2 * j - 3)) ≤ (↑n + 5) ^ 3 / ke_eta -/ exacts [by grw [b _ _ (by omega), ← Nat.cast_nonneg (_ - 3), add_zero], by positivity])⟩
  --> left✝ : 0 ≤ ∑ j ∈ range 4, ke_k 1 j * part (2.02 / ↑mod_L) ke_eta j (n - 1)
  --> s1 : ∑ j ∈ range 4, ke_k 1 j * part (2.02 / ↑mod_L) ke_eta j (n - 1) ≤ (∑ j ∈ range 4, ke_k 1 j) * ((↑n + 5) ^ 3 + (↑n + 5) ^ 3 / ke_eta)
  have := (ts_pos h 0).2; have := (ts_pos h 1).2; have := (ts_pos h 2).2
  --> this✝¹ : 0 < ke_s 0;  this✝ : 0 < ke_s 1;  this : 0 < ke_s 2
  have y2 : (n : ℝ) ≤ n + 5 := by norm_num
  grw [ke_num, first, second, s0, s1, sub_sub, ← neg_abs_le (ke_y u 0 + _), sub_neg_eq_add, abs_add_le, abs_mul, Nat.abs_cast, ke_num]
  --> ⊢ (↑u * ke_s 0 + ke_s 2) * ((∑ j ∈ range 4, ke_k 0 j) * (↑n + 5) ^ 3) + ↑u * (↑n * ((ke_s 1 * ((∑ j ∈ range 4, ke_k 1 j) * ((↑n + 5) ^ 3 + (↑n + 5) ^ 3 / ke_eta))) ^ 2 / (4 * ke_A))) + (|ke_y u 0| + |ke_y u 1| * ↑n) ≤ ((↑u * ke_s 0 + ke_s 2) * ∑ j ∈ range 4, ke_k 0 j + ↑u * (1 * ((ke_s 1 * …) ^ 2 / (4 * ke_A))) + |ke_y u 0| + |ke_y u 1|) * (↑ke_N + 5) ^ 7 * ((↑n + 5) / (↑ke_N + 5)) ^ 7
  generalize (n : ℝ) + 5 = y at y1 y2
  --> y : ℝ;  y1 : 1 ≤ y;  y2 : ↑n ≤ y
  --> ⊢ (↑u * ke_s 0 + ke_s 2) * ((∑ j ∈ range 4, ke_k 0 j) * y ^ 3) + ↑u * (↑n * ((ke_s 1 * ((∑ j ∈ range 4, ke_k 1 j) * (y ^ 3 + y ^ 3 / ke_eta))) ^ 2 / (4 * ke_A))) + (|ke_y u 0| + |ke_y u 1| * ↑n) ≤ … * (y / (↑ke_N + 5)) ^ 7
  grw [y2]
  --> ⊢ … + ↑u * (y * …) + (|ke_y u 0| + |ke_y u 1| * y) ≤ …
  linear_combination (norm := (apply le_of_eq; field)) (u * ke_s 0 + ke_s 2) * (∑ j ∈ range 4, ke_k 0 j) * pow_le_pow_right₀ y1
    (show 3 ≤ 7 by decide) + |ke_y u 0| * one_le_pow₀ (n := 7) y1 + |ke_y u 1| * le_self_pow₀ y1 (n := 7) (by decide)

variable [NeZero mod_L]

theorem symbol_approx (ha : a < 3) : ∀ᶠ n : ℕ+ in atTop, ∀ k : ZMod (mod_L * n),
    |omg n _ k - symbol a n _ k + omh n _ k * rel a (omh n _ k)| ≤ 1e-26 * (omh n _ k * √(omh n _ k)) := by
  filter_upwards [(range _).eventually_all.2 fun j hj => lorSym_approx (len h hm) (pole h hm ha j (mem_range.1 hj)).le,
    tendsto_hh.eventually_le_const (u := 1e-26) (by norm_num)] with n H hn k
  --> n : ℕ+
  --> H : ∀ i ∈ range (mod_end a 0), ∀ (k : ZMod (mod_L * ↑n)), |ksq (↑n) (mod_L * ↑n) k / (ksq (↑n) (mod_L * ↑n) k + mod_mu a (i + 1) ^ 2) - lorSym (↑n) (mod_L * ↑n) (mod_mu a (i + 1)) k| ≤ 2e-43
  --> hn : hh ↑n ≤ 1e-26;  k : ZMod (mod_L * ↑n)
  have ω1 := one_le_omh (n := n) k; have := cast_pos n
  --> ω1 : 1 ≤ omh (↑n) (mod_L * ↑n) k;  this : 0 < ↑↑n
  have e : omh n _ k * (rel a (omh n _ k) + 1) = _ :=
    .trans (by simp only [rel, ke_rm, ke_ra, ke_rb, if_pos ha, sub_add_cancel]) (kin_eq (w := mod_w a) (mod_c a 0) (pole h hm ha) (omh_pos (n := n) k))
  --> e : omh (↑n) (mod_L * ↑n) k * (rel a (omh (↑n) (mod_L * ↑n) k) + 1) = mod_c a 0 + ∑ j ∈ range (mod_end a 0), mod_w a j * ((omh (↑n) (mod_L * ↑n) k ^ 2 - 1) / (omh (↑n) (mod_L * ↑n) k ^ 2 - 1 + mod_mu a (j + 1) ^ 2))
  have h1 : |omh n _ k * (rel a (omh n _ k) + 1) - symbol a n _ k| ≤ 1e16 * 2e-43 := by
    grw [e, omh_sq_sub_one, symbol, add_sub_add_left_eq_sub, ← sum_sub_distrib, abs_sum_le_sum_abs, sum_le_sum fun j hj => by
      --> j : ℕ;  hj : j ∈ range (mod_end a 0)
      --> ⊢ |mod_w a j * (ksq (↑n) (mod_L * ↑n) k / (ksq (↑n) (mod_L * ↑n) k + mod_mu a (j + 1) ^ 2)) - mod_w a j * lorSym (↑n) (mod_L * ↑n) (mod_mu a (j + 1)) k| ≤ ?m.244 j
      grw [← mul_sub, abs_mul, H j hj], ← sum_mul, h.kin a ha]
    --> ⊢ 10000000000000000 * 2e-43 ≤ 1e16 * 2e-43
    norm_num
  --> h1 : |omh (↑n) (mod_L * ↑n) k * (rel a (omh (↑n) (mod_L * ↑n) k) + 1) - symbol a (↑n) (mod_L * ↑n) k| ≤ 1e16 * 2e-43
  have h2 : |omh n _ k - omg n _ k| ≤ 9 / 4 * n * √(9 / 4 * n) / (24 * n ^ 2) * (omh n _ k * √(omh n _ k)) := by
    grw [abs_of_nonneg (sub_nonneg.2 (omg_le_omh k)), omh_sub_omg_le, ← omh_le k, ← omh_le k, div_mul_eq_mul_div, mul_mul_mul_comm,
      Real.mul_self_sqrt (omh_pos k).le, pow_three']
  --> h2 : |omh (↑n) (mod_L * ↑n) k - omg (↑n) (mod_L * ↑n) k| ≤ 9 / 4 * ↑↑n * √(9 / 4 * ↑↑n) / (24 * ↑↑n ^ 2) * (omh (↑n) (mod_L * ↑n) k * √(omh (↑n) (mod_L * ↑n) k))
  refine le_of_eq_of_le (congrArg _ (by ring)) ((abs_sub _ _).trans ((add_le_add h1 h2).trans ?_))
  --> ⊢ 1e16 * 2e-43 + 9 / 4 * ↑↑n * √(9 / 4 * ↑↑n) / (24 * ↑↑n ^ 2) * … ≤ 1e-26 * (omh (↑n) (mod_L * ↑n) k * √(omh (↑n) (mod_L * ↑n) k))
  rw [hh, ← Real.sqrt_div_self] at hn
  --> hn : √↑↑n / ↑↑n ≤ 1e-26
  rw [Real.sqrt_mul' _ this.le, show √(9 / 4) = 3 / 2 by norm_num]
  --> ⊢ 1e16 * 2e-43 + 9 / 4 * ↑↑n * (3 / 2 * √↑↑n) / (24 * ↑↑n ^ 2) * … ≤ …
  have := one_le_mul_of_one_le_of_one_le ω1 (Real.one_le_sqrt.2 ω1)
  --> this : 1 ≤ omh (↑n) (mod_L * ↑n) k * √(omh (↑n) (mod_L * ↑n) k)
  linear_combination (norm := (apply le_of_eq; field)) 2e-27 * this
    + omh n _ k * √(omh n _ k) * (9 / 64 * hn + (by norm_num : (9 / 64 * 1e-26 : ℝ) ≤ 8e-27))

theorem vertex : ∃ J : RootSeq mod_L, (∀ᶠ n : ℕ+ in atTop, IsCovRoot n _ (J n)) ∧
    ∀ a < 3, ∀ᶠ n : ℕ+ in atTop, Vertex (min a 1) n (potErr a n (J n)) := by
  have hL := len h hm
  --> hL : 100 ≤ mod_L
  obtain ⟨J, h0, hJ⟩ := (root h).exists_J hL (near h hm le_rfl (by simp))
  --> J : RootSeq mod_L;  h0 : ∀ᶠ (n : ℕ+) in atTop, IsCovRoot (↑n) (mod_L * ↑n) (J n)
  --> hJ : ∀ s ≤ 2, ∀ (ε : ℝ), (root h).Near ε ((↑s + 0.7) / 2) → Dual s (fun n => vpoly (↑n) (mod_L * ↑n) (J n) - vpoly (↑n) (mod_L * ↑n) fun x => (root h).J (↑n) x.val) (360 * (ε + 6e-26))
  obtain ⟨χ, b, d⟩ := (root h).dual hL
  --> χ : VecSeq mod_L;  b : Bd (χ - (root h).eval (cub mod_L)) (root h).wrap
  --> d : ∀ (s : ℕ), ∀ δ > 0, Dual s (fun n => (vpoly (↑n) (mod_L * ↑n) fun x => (root h).J (↑n) x.val) - (fluxR ↑n) (χ n)) δ
  refine ⟨J, h0, fun a ha => ?_⟩
  --> a : ℕ;  ha : a < 3
  simp only [potErr, hole_eq_chain hm ha, show potChain a = chain (min a 1) by interval_cases a <;> rfl]
  --> ⊢ ∀ᶠ (n : ℕ+) in atTop, Vertex (min a 1) n ((9 / 20) • vpoly (↑n) (mod_L * ↑n) (J n) - (fluxR ↑n) ((9 / 20) • (chain (min a 1)).eval (cub mod_L) n))
  replace ha : min a 1 < 2 := by omega
  generalize min a 1 = a at ha
  --> ha : a < 2
  --> ⊢ ∀ᶠ (n : ℕ+) in atTop, Vertex a n (… - (fluxR ↑n) ((9 / 20) • (chain a).eval (cub mod_L) n))
  have l : Loc (wgt _ a) (χ - (chain a).eval (cub _)) (ke_delta a) := by interval_cases a <;> simp only [loc_diff h hL b]
  --> l : Loc (wgt mod_L a) (χ - (chain a).eval (cub mod_L)) (ke_delta a)
  filter_upwards [l, (hJ (a + 1) ha (ke_eps a) (near h hm (by positivity) fun i => show _ ≤ ke_tol a i by
    interval_cases a <;> simp)).add (d _ (360 * 4e-26) (by norm_num))] with n l d
  --> n : ℕ+
  --> l : MvPolynomial.IsHomogeneous ((χ - (chain a).eval (cub mod_L)) n) 3 ∧ ∀ (T : Fock (ZMod (mod_L * ↑n)) →ₗ[ℝ] Fock (ZMod (mod_L * ↑n))) (K : ℝ), Tame (↑n) T K → ∀ (u : ZMod (mod_L * ↑n) → Fock (ZMod (mod_L * ↑n))), |hh ↑n * ∑ x, ip (u x) ((shift x) (T ((χ - (chain a).eval (cub mod_L)) n)))| ≤ ke_delta a * √(↑mod_L * K * cform (mod_L * ↑n) (wgt mod_L a n) u u)
  --> d : ∀ (Φ : Fock (ZMod (mod_L * ↑n))), |ip Φ (((fun n => vpoly (↑n) (mod_L * ↑n) (J n) - vpoly (↑n) (mod_L * ↑n) fun x => (root h).J (↑n) x.val) + fun n => …) n)| ≤ (360 * (ke_eps a + 6e-26) + 360 * 4e-26) * √(↑mod_L * qform (mod_L * ↑n) (fun k => omg (↑n) (mod_L * ↑n) k ^ (a + 1)) Φ)
  refine ⟨vpoly n _ (J n) - fluxR n (χ n), _, by simp only [Pi.sub_apply, map_sub, map_smul]; /-> ⊢ … - (9 / 20) • (fluxR ↑n) ((chain a).eval (cub mod_L) n) = (9 / 20) • (vpoly (↑n) (mod_L * ↑n) (J n) - (fluxR ↑n) (χ n) + ((fluxR ↑n) (χ n) - (fluxR ↑n) ((chain a).eval (cub mod_L) n))) -/ module,
    (isHomogeneous_vpoly ..).sub ?_, fun Φ => ?_, l⟩
  --> ⊢ MvPolynomial.IsHomogeneous ((fluxR ↑n) (χ n)) 4
  · have := sub_add_cancel (χ n) _ ▸ l.1.add (Chain.isHomogeneous (chain a) _ n)
    --> this : MvPolynomial.IsHomogeneous (χ n) 3
    exact fluxR_eq n (χ n) ▸ isHomogeneous_smul (.sum _ _ _ fun i _ => (MvPolynomial.isHomogeneous_X ℝ i).mul this.rename_isHomogeneous) _
  --> Φ : Fock (ZMod (mod_L * ↑n))
  --> ⊢ ip Φ (vpoly (↑n) (mod_L * ↑n) (J n) - (fluxR ↑n) (χ n)) ^ 2 ≤ (360 * (ke_eps a + 1e-25)) ^ 2 * ↑mod_L * qform (mod_L * ↑n) (fun x => omg (↑n) (mod_L * ↑n) x ^ (a + 1)) Φ
  have := sq_le_of_abs_le (d Φ) (mul_nonneg (cast_pos _).le (qform_omg_nonneg n Φ))
  --> this : ip Φ (((fun n => vpoly (↑n) (mod_L * ↑n) (J n) - vpoly (↑n) (mod_L * ↑n) fun x => (root h).J (↑n) x.val) + fun n => (vpoly (↑n) (mod_L * ↑n) fun x => (root h).J (↑n) x.val) - (fluxR ↑n) (χ n)) n) ^ 2 ≤ (360 * (ke_eps a + 6e-26) + 360 * 4e-26) ^ 2 * (↑mod_L * qform (mod_L * ↑n) (fun k => omg (↑n) (mod_L * ↑n) k ^ (a + 1)) Φ)
  rw [Pi.add_apply, sub_add_sub_cancel] at this
  --> this : ip Φ (vpoly (↑n) (mod_L * ↑n) (J n) - (fluxR ↑n) (χ n)) ^ 2 ≤ …
  linear_combination this

end
end Phi.Ke
end

section -- Phi.Ke.Tail
/-! # The momentum distribution of the trial state falls like `k⁻⁴` (owner: helper6) -/

namespace Phi.Ke
noncomputable section
open MvPolynomial Finset Filter Phi.Fk Phi.Mp Phi.Circ Phi.Te

variable {ι : Type} [Fintype ι] [DecidableEq ι] {n N L M : ℕ} [NeZero n] [NeZero N] [NeZero L] {g : ZMod N → ℝ} {l z : ℝ}

theorem spec_add_le (hg : ∀ k, 0 ≤ g k) (p q : Fock (ZMod N)) : spec g (p + q) ≤ 3 * spec g p + 3 / 2 * spec g q := by
  refine (le_add_of_nonneg_right (mul_nonneg one_half_pos.le (cform_nonneg hg (shift · (p + p - q))))).trans_eq ?_
  --> ⊢ (spec g (p + q) + 1 / 2 * cform N g (fun x => (shift x) (p + p - q)) fun x => (shift x) (p + p - q)) = 3 * spec g p + 3 / 2 * spec g q
  simp only [spec, cform, mul_sum, ← sum_add_distrib, map_add, map_sub, ip_add_left, ip_add_right, ip_sub_left, ip_sub_right]
  exact sum_congr rfl fun _ _ => sum_congr rfl fun _ _ => by ring

theorem spec_ksq (p : Fock (ZMod N)) : spec (fun k => ksq n N k * g k) p = (hh n ^ 4)⁻¹ * spec g (p - shift (-1) p) := by
  rw [← one_smul ℝ (shift _ p), spec_sub_shift, ← cform_const_mul, pow_mul _ 2 2, hh_sq, inv_pow, inv_inv]
  --> ⊢ spec (fun k => ksq n N k * g k) p = cform N (fun k => ↑n ^ 2 * (g k * ((1 - 1) ^ 2 + 1 * lap N k))) (fun x => (shift x) p) fun x => (shift x) p
  exact congrArg (spec · p) (funext fun k => by rw [ksq]; /-> k : ZMod N  ⊢ ↑n ^ 2 * lap N k * g k = ↑n ^ 2 * (g k * ((1 - 1) ^ 2 + 1 * lap N k)) -/ ring)

theorem spec_X_mul (hg : ∀ k, 0 ≤ g k) (p : Fock (ZMod N)) : spec g (X 0 * p) ≤ (∑ k, g k) * (nform (↑) p + ip p p) := by
  let F (i j) := ip (pderiv j (shift i p)) (pderiv j (shift i p)) + if j = i then ip p p else 0
  have e (i) : ∑ j, F i j = nform (↑) p + ip p p := by
    rw [sum_add_distrib, Fintype.sum_ite_eq', ← qform_one, ← nform_id, nform, diagOp_shift, ip_shift, nform]
  have := cast_pos N; have := sum_nonneg fun k (_ : k ∈ univ) => hg k
  --> this✝ : 0 < ↑N;  this : 0 ≤ ∑ i, g i
  calc _ ≤ ∑ i, ∑ j, (∑ k, g k) / N * ((F i j + F j i) / 2) := sum_le_sum fun i _ => sum_le_sum fun j _ =>
        (le_abs_self _).trans ((abs_mul ..).trans_le (mul_le_mul ?_ ?_ (abs_nonneg _) (by positivity)))
    _ = _ := by simp only [← mul_sum, ← sum_div, sum_add_distrib]; rw [← sum_comm (f := F)]; simp [e]; /-> ⊢ (∑ k, g k) / ↑N * (↑N * nform Nat.cast p + ↑N * ip p p) = (∑ k, g k) * (nform Nat.cast p + ip p p) -/ field
  --> i : ZMod N;  x✝¹ : i ∈ univ;  j : ZMod N;  x✝ : j ∈ univ  ⊢ |circ N g i j| ≤ (∑ k, g k) / ↑N
  · grw [circ_apply, abs_div, Nat.abs_cast, abs_sum_le_sum_abs]
    --> ⊢ (∑ i_1, |g i_1 * cs (i_1 * (i - j))|) / ↑N ≤ (∑ k, g k) / ↑N
    gcongr with k
    --> k : ZMod N;  a✝ : k ∈ univ  ⊢ |g k * cs (k * (i - j))| ≤ g k
    grw [abs_mul, abs_cs_le, mul_one, abs_of_nonneg (hg k)]
  --> i : ZMod N;  x✝¹ : i ∈ univ;  j : ZMod N;  x✝ : j ∈ univ
  --> ⊢ |ip ((fun x => (shift x) (X 0 * p)) i) ((fun x => (shift x) (X 0 * p)) j)| ≤ (F i j + F j i) / 2
  simp only [map_mul, shift_X, add_zero, F, eq_comm (a := i)]
  --> ⊢ |ip (X i * (shift i) p) (X j * (shift j) p)| ≤ ((ip ((pderiv j) ((shift i) p)) ((pderiv j) ((shift i) p)) + if j = i then ip p p else 0) + (ip ((pderiv i) ((shift j) p)) ((pderiv i) ((shift j) p)) + if j = i then ip p p else 0)) / 2
  grw [ip_X_mul_left, pderiv_X_mul, ip_add_right, ip_X_mul_right, abs_add_le, abs_ip_le, abs_ip_le]
  --> ⊢ nrm ((pderiv j) ((shift i) p)) * nrm ((pderiv i) ((shift j) p)) + nrm ((shift i) p) * nrm (if j = i then (shift j) p else 0) ≤ …
  split_ifs <;> simp only [← nrm_sq, nrm_shift, nrm_zero] <;>
    linear_combination sq_nonneg (nrm (pderiv j (shift i p)) - nrm (pderiv i (shift j p))) / 2

theorem sum_lorentz (hl : 10 ≤ l) (hn : 10 * l ≤ n) : ∑ k, (ksq n (L * n) k + l ^ 2)⁻¹ ≤ 4 / 3 * L / l := by
  have h : 0.9 * (n / l) ≤ ⌊n / l⌋₊ := by
    linear_combination (Nat.lt_floor_add_one (n / l)).le + 0.1 * (le_div_iff₀ (by positivity)).2 hn
  have := cast_pos n
  --> this : 0 < ↑n
  have := NeZero.of_pos (Nat.cast_pos.1 (h.trans_lt' (by positivity)))
  --> this : NeZero ⌊↑n / l⌋₊
  calc _ ≤ (∑ k, 1 / (1 + ksq ⌊n / l⌋₊ (L * n) k)) / l ^ 2 := by
        rw [sum_div]
        --> ⊢ ∑ k, (ksq n (L * n) k + l ^ 2)⁻¹ ≤ ∑ i, 1 / (1 + ksq ⌊↑n / l⌋₊ (L * n) i) / l ^ 2
        refine sum_le_sum fun k _ => ?_
        --> k : ZMod (L * n);  x✝ : k ∈ univ
        --> ⊢ (ksq n (L * n) k + l ^ 2)⁻¹ ≤ 1 / (1 + ksq ⌊↑n / l⌋₊ (L * n) k) / l ^ 2
        have := lap_nonneg k
        --> this : 0 ≤ lap (L * n) k
        grw [ksq, ksq, Nat.floor_le (by positivity)]
        --> ⊢ (↑n ^ 2 * lap (L * n) k + l ^ 2)⁻¹ ≤ 1 / (1 + (↑n / l) ^ 2 * lap (L * n) k) / l ^ 2
        apply le_of_eq; /-> ⊢ (↑n ^ 2 * lap (L * n) k + l ^ 2)⁻¹ = 1 / (1 + (↑n / l) ^ 2 * lap (L * n) k) / l ^ 2 -/ field
    _ ≤ (2 / 9 * L * l + L * n / (0.9 * (n / l))) / l ^ 2 := by
        grw [sum_inv_one_add_ksq_le, Nat.cast_mul]; gcongr; grw [← hl, ← one_le_cast]; /-> ⊢ 1 ≤ 2 / 9 * 1 * 10 -/ norm_num
    _ = _ := by field

theorem ip_scale_eq (p : Fock (ZMod N)) : nform (fun n => z ^ (2 * n)) p = ip (scale z p) (scale z p) := by
  simpa only [nform_const, one_mul] using (nform_scale (a := fun _ => 1) (z := z) p).symm

theorem number_le (hM : 1 ≤ M * (z ^ 2 - 1)) (n : ℕ) : (n : ℝ) ≤ M / z ^ (2 * M) * z ^ (2 * n) + (M - 1) := by
  have h := pos_of_mul_pos_right (one_pos.trans_le hM) M.cast_nonneg
  --> h : 0 < z ^ 2 - 1
  have z0 : 0 < z ^ 2 := by linarith
  rw [pow_mul, pow_mul]
  --> ⊢ ↑n ≤ ↑M / (z ^ 2) ^ M * (z ^ 2) ^ n + (↑M - 1)
  obtain h | ⟨d, rfl⟩ := (lt_or_ge n M).imp_right exists_add_of_le
  --> h : n < M
  · exact le_add_of_nonneg_of_le (by positivity) (le_sub_iff_add_le.2 (mod_cast h))
  --> d : ℕ  ⊢ ↑(M + d) ≤ ↑M / (z ^ 2) ^ M * (z ^ 2) ^ (M + d) + (↑M - 1)
  have : (1 : ℝ) ≤ M := Nat.one_le_cast.2 (Nat.cast_pos.1 (pos_of_mul_pos_left (one_pos.trans_le hM) h.le))
  grw [pow_add, ← mul_assoc, div_mul_cancel₀ _ (by positivity), ← one_add_mul_sub_le_pow (by linarith) d, Nat.cast_add]
  --> ⊢ ↑M + ↑d ≤ ↑M * (1 + ↑d * (z ^ 2 - 1)) + (↑M - 1)
  linear_combination this + (d : ℝ) * hM

variable (S : Sys ι ι) (B : Matrix ι ι ℝ)

theorem scale_hole : scale z (hole n N S 0 B) = hole n N (S.tilt z) 0 B := by
  have h (i : ZMod N) : (scale z).mapMatrix (1 + siteLin n N S i) = 1 + siteLin n N (S.tilt z) i := by
    rw [map_add, map_one, add_right_inj]; ext : 1; simp [siteLin, Sys.tilt]; /-> i✝ j✝ : ι  ⊢ (S.R i✝ j✝ / √↑n) • z • X i = (z * S.R i✝ j✝ / √↑n) • X i -/ module
  simp only [hole_apply, env, ← h, ← map_oprod (scale z).mapMatrix]
  --> ⊢ (scale z) (B.map ⇑C * oprod (fun j => 1 + siteLin n N S (0 + 1 + ↑j)) (N - 1)).trace = (B.map ⇑C * (scale z).mapMatrix (oprod (fun j => 1 + siteLin n N S (0 + 1 + ↑j)) (N - 1))).trace
  simp [Matrix.trace, Matrix.mul_apply]

/-- Itô's formula. -/
theorem shift_mps_sub : shift 1 (mps n N S B) - mps n N S B
    = hh n ^ 2 • hole n N S 0 (B * S.Q - S.Q * B) + hh n • (X 0 * hole n N S 0 (B * S.R - S.R * B)) := by
  have (A : PMat ι Unit) : ins A (A * cst _ B) (1 + 0 : ZMod N) = ins A (cst _ B * A) 0 := by
    simp only [ins, map_mul, ren_cst, mul_assoc, Matrix.trace_mul_comm (site _ A), env_mul (site · A), mul_env (site · A), zero_add, add_zero]
  --> this : ∀ (A : PMat ι Unit), ins A (A * (cst Unit) B) (1 + 0) = ins A ((cst Unit) B * A) 0
  rw [mps_eq_ins, shift_ins, this]
  --> ⊢ ins (1 + linT n S) ((cst Unit) B * (1 + linT n S)) 0 - ins (1 + linT n S) ((1 + linT n S) * (cst Unit) B) 0 = …
  simp [hole_eq_ins, ins, site_linT, siteLin_eq n N S 0, ← cst_eq, mul_add, add_mul, sub_mul, mul_sub, hh_sq, ← hh.eq_1]
  module

theorem tail {F : ℝ} (hl : 10 ≤ l) (hM : 1 ≤ M * (z ^ 2 - 1)) (h : 5 * ringSq L S (S.R' * S.Q - S.Q * S.R') / l ^ 2 + 3 * M / l *
    (ringSq L S (S.R' * S.R - S.R * S.R') + ringSq L (S.tilt z) (S.R' * S.R - S.R * S.R') / z ^ (2 * M)) < F) :
    ∀ᶠ n : ℕ+ in atTop, qform (L * n) (fun k => ksq n _ k * (ksq n _ k * (ksq n _ k + l ^ 2)⁻¹)) (trial n _ S) ≤ L * F := by
  have c (S : Sys ι ι) (B) := (conv_hole L S B).tendsto_ip (conv_hole L S B)
  --> c : ∀ (S : Sys ι ι) (B : Matrix ι ι ℝ), Tendsto (fun n => ip ((hole (↑n) (L * ↑n) S 0) B) ((hole (↑n) (L * ↑n) S 0) B)) atTop (nhds (ringIP (↑L) S B S B))
  have t := (Tendsto.pow ((isMPS_trialG S L).conv.shift.null_sub (isMPS_shift_mps ..).conv) 2).const_mul 3
  --> t : Tendsto (fun x => 3 * nrm ((fun n => (shift (-1)) (trialG (↑n) (L * ↑n) S) - (shift 1) (mps (↑n) (L * ↑n) S S.R')) x) ^ 2) atTop (nhds (3 * 0 ^ 2))
  rw [sq, mul_zero, mul_zero] at t
  --> t : Tendsto … atTop (nhds 0)
  filter_upwards [eventually_ge (10 * l), (t.add ((((c _ _).const_mul _).div_const _).add
    (((c _ _).add ((c _ _).div_const _)).const_mul _))).eventually_le_const ((zero_add _).trans_lt h)] with n hn h
  --> n : ℕ+;  hn : 10 * l ≤ ↑↑n
  have g0 (k) : 0 ≤ (ksq n (L * n) k + l ^ 2)⁻¹ := by have := ksq_nonneg (n := n) k; /-> this : 0 ≤ ksq (↑n) (L * ↑n) k -/ positivity
  have h0 := hh_pos n
  --> h0 : 0 < hh ↑n
  have e : pderiv 0 (trial n (L * n) S) - shift (-1) (pderiv 0 (trial n _ S))
      = hh n ^ 3 • (shift (-1) (trialG n _ S) - shift 1 (mps n _ S S.R') + shift 1 (mps n _ S S.R')) := by
    simp [trialG, shift_pderiv, shift_trial, h0.ne']
  --> e : (pderiv 0) (trial (↑n) (L * ↑n) S) - (shift (-1)) ((pderiv 0) (trial (↑n) (L * ↑n) S)) = hh ↑n ^ 3 • ((shift (-1)) (trialG (↑n) (L * ↑n) S) - (shift 1) (mps (↑n) (L * ↑n) S S.R') + (shift 1) (mps (↑n) (L * ↑n) S S.R'))
  have a (p) := (spec_X_mul g0 p).trans (mul_le_mul (sum_lorentz hl hn) (add_le_add_left (nform_le (number_le hM) p) _)
    (add_nonneg (nform_nonneg Nat.cast_nonneg p) (ip_self_nonneg p)) (by positivity))
  --> a : ∀ (p : Fock (ZMod (L * ↑n))), spec (fun k => (ksq (↑n) (L * ↑n) k + l ^ 2)⁻¹) (X 0 * p) ≤ 4 / 3 * ↑L / l * (↑M / z ^ (2 * M) * nform (fun n => z ^ (2 * n)) p + (↑M - 1) * ip p p + ip p p)
  have b {g c} (h) (p) : spec (N := L * n) g p ≤ c * _ := (cform_mono h _).trans_eq (spec_const c p)
  rw [show ∀ h, qform (L * n) h (trial n _ S) = spec h (pderiv 0 (trial n _ S)) by simp [qform_eq_cform, spec, shift_pderiv, shift_trial]]
  --> ⊢ spec … ((pderiv 0) (trial (↑n) (L * ↑n) S)) ≤ ↑L * F
  grw [spec_ksq, e, spec_smul, spec_add_le fun k => mul_nonneg (ksq_nonneg k) (g0 k), spec_ksq (shift 1 _), shift_shift, neg_add_cancel,
    shift_zero, shift_mps_sub, spec_add_le g0, spec_smul, spec_smul, a, ip_scale_eq, scale_hole,
    b fun k => mul_inv_le_one_of_le₀ (le_add_of_nonneg_right (sq_nonneg l)) (inv_nonneg.1 (g0 k)),
    b fun k => inv_anti₀ (b := l ^ 2) (by positivity) (le_add_of_nonneg_left (ksq_nonneg k)), ← h, ← cast_mul_hh L n]
  simp only [← nrm_sq]
  grw [← show (4.5 : ℝ) ≤ 5 by norm_num]
  generalize z ^ (2 * M) = y
  --> y : ℝ  ⊢ (long)
  apply le_of_eq; field

end
end Phi.Ke
end

section -- Phi.Ke.Main
/-! # The errors of the models cost at most `mod_theta` and `mod_slack` (owner: helper6) -/

namespace Phi.Ke
noncomputable section
open Finset Numerics Phi.Fk Phi.Mp Phi.Circ Phi.Te

variable [NeZero mod_L] {a u : ℕ} {n : ℕ+} {J : ZMod (mod_L * n) → ℝ} {ψ : Fock (ZMod (mod_L * n))}

abbrev price (n N : ℕ) (k : ZMod N) : ℝ := mod_theta 1 * omg n N k + mod_theta 2 * max (omg n N k - mod_cut) 0

def Disp (a n N : ℕ) : Prop := ∀ k, |omg n N k - symbol a n N k + omh n N k * rel a (omh n N k)| ≤ 1e-26 * (omh n N k * √(omh n N k))

def kinErr (ω : ℝ) : ℝ := ω ^ 2 * (1.01 * rel 0 ω ^ 2 * (1 / ω) / ke_den (1 / ω) + ke_s 5)

variable (h : FactsKe) (hm : FactsMod) (d0 : Disp 0 n (mod_L * n))
include h

include d0 in
theorem coarse_kin (Φ) : 2 * |ip Φ (dGamma (circ _ fun k => omg n _ k - symbol 0 n _ k) ψ)|
    ≤ qform _ (fun k => omh n _ k * ke_den (1 / omh n _ k)) Φ + qform _ (kinErr <| omh n _ ·) ψ := by
  have f0 (k : ZMod (mod_L * n)) := (mul_pos (omh_pos (n := n) k) (den_pos h (1 / omh n _ k))).le
  --> f0 : ∀ (k : ZMod (mod_L * ↑n)), 0 ≤ omh (↑n) (mod_L * ↑n) k * ke_den (1 / omh (↑n) (mod_L * ↑n) k)
  refine two_mul_le_add_of_sq_le_mul (qform_nonneg f0 Φ) (qform_nonneg ?g0 ψ) ((sq_abs _).trans_le (ip_dGamma_sq_le f0 ?g0 ?_ Φ ψ))
  --> ⊢ ∀ (k : ZMod (mod_L * ↑n)), 0 ≤ kinErr (omh (↑n) (mod_L * ↑n) k)
  all_goals intro k; have ω0 := omh_pos (n := n) k; have := den_pos h (1 / omh n _ k); have := (ts_pos h 5).2; rw [kinErr]
  --> k : ZMod (mod_L * ↑n);  ω0 : 0 < omh (↑n) (mod_L * ↑n) k
  --> this✝ : 0 < ke_den (1 / omh (↑n) (mod_L * ↑n) k);  this : 0 < ke_s 5
  --> ⊢ 0 ≤ omh (↑n) (mod_L * ↑n) k ^ 2 * (1.01 * rel 0 (omh (↑n) (mod_L * ↑n) k) ^ 2 * (1 / omh (↑n) (mod_L * ↑n) k) / ke_den (1 / omh (↑n) (mod_L * ↑n) k) + ke_s 5)
  · positivity
  --> k : ZMod (mod_L * ↑n);  ω0 : 0 < omh (↑n) (mod_L * ↑n) k
  --> this✝ : 0 < ke_den (1 / omh (↑n) (mod_L * ↑n) k);  this : 0 < ke_s 5
  --> ⊢ (omg (↑n) (mod_L * ↑n) k - symbol 0 (↑n) (mod_L * ↑n) k) ^ 2 ≤ omh (↑n) (mod_L * ↑n) k * ke_den (1 / omh (↑n) (mod_L * ↑n) k) * (omh (↑n) (mod_L * ↑n) k ^ 2 * (1.01 * rel 0 (omh (↑n) (mod_L * ↑n) k) ^ 2 * (1 / omh (↑n) (mod_L * ↑n) k) / ke_den (1 / omh (↑n) (mod_L * ↑n) k) + ke_s 5))
  have a := sq_le_of_abs_le ((d0 k).trans_eq (mul_assoc ..).symm) ω0.le
  --> a : (omg (↑n) (mod_L * ↑n) k - symbol 0 (↑n) (mod_L * ↑n) k + omh (↑n) (mod_L * ↑n) k * rel 0 (omh (↑n) (mod_L * ↑n) k)) ^ 2 ≤ (1e-26 * omh (↑n) (mod_L * ↑n) k) ^ 2 * omh (↑n) (mod_L * ↑n) k
  have b : 0.85 * ke_t 5 ≤ ke_den (1 / omh n _ k) := le_add_of_nonneg_right (mul_nonneg h.pos.2.2.1 le_sup_right)
  --> b : 0.85 * ke_t 5 ≤ ke_den (1 / omh (↑n) (mod_L * ↑n) k)
  have c : (1e-48 : ℝ) ≤ _ := (h.amgm 5 (by decide)).2.2
  --> c : 1e-48 ≤ ke_t 5 / 0.45 * (ke_s 5 / 0.45)
  replace b : 101e-52 ≤ ke_den (1 / omh n _ k) * ke_s 5 := by linear_combination ke_s 5 * b + 0.172125 * c
  --> b : 101e-52 ≤ ke_den (1 / omh (↑n) (mod_L * ↑n) k) * ke_s 5
  linear_combination (norm := (apply le_of_eq; field)) 101 * a + omh n _ k ^ 3 * b
    + 100 * sq_nonneg (omg n _ k - symbol 0 n _ k + 1.01 * omh n _ k * rel 0 (omh n _ k))

variable (hn : (150 : ℝ) ≤ n) (hψ : ∀ i, shift i ψ = ψ) (hT : ip (scale mod_z ψ) (scale mod_z ψ) ≤ ke_T)
  (hq : qform _ (fun k => 1 + ksq n _ k) ψ ≤ mod_L * ke_m)
include hn hψ hT hq

local notation "B₁" => first (2.02 / mod_L) (ke_k 0)
local notation "B₂" => fun n : ℕ => n * ((ke_s 1 * second (2.02 / mod_L) ke_eta (ke_k 1) (n - 1)) ^ 2 / (4 * ke_A))

theorem fine {v} (V : Vertex 1 n v) :
    |ip ψ (wmul v ψ)| ≤ ke_t 2 * qform _ (wgt _ 1 n) ψ + ke_s 2 * nform B₁ ψ + mod_L * (ke_t 4 + ke_s 4) := by
  obtain ⟨r, χ, rfl, r4, hr, H⟩ := V
  --> r χ : Fock (ZMod (mod_L * ↑n));  r4 : MvPolynomial.IsHomogeneous r 4
  --> hr : ∀ (Φ : Fock (ZMod (mod_L * ↑n))), ip Φ r ^ 2 ≤ (360 * (ke_eps 1 + 1e-25)) ^ 2 * ↑mod_L * qform (mod_L * ↑n) (fun x => omg (↑n) (mod_L * ↑n) x ^ (1 + 1)) Φ
  --> H : MvPolynomial.IsHomogeneous χ 3 ∧ ∀ (T : Fock (ZMod (mod_L * ↑n)) →ₗ[ℝ] Fock (ZMod (mod_L * ↑n))) (K : ℝ), Tame (↑n) T K → ∀ (u : ZMod (mod_L * ↑n) → Fock (ZMod (mod_L * ↑n))), |against (↑n) u (T χ)| ≤ ke_delta 1 * √(↑mod_L * K * cform (mod_L * ↑n) (wgt mod_L 1 n) u u)
  --> ⊢ |ip ψ (wmul ((9 / 20) • (r + (fluxR ↑n) χ)) ψ)| ≤ …
  have a := term_first H (fun k => add_nonneg (ksq_nonneg k) (sq_nonneg _)) hψ (by positivity) (sum_far _ hn) (h.split 0 two_pos)
    (h.amgm 2 (by decide)) ψ
  --> a : 2 * |against (↑n) (fun x => (MvPolynomial.pderiv x) ψ) (wmul χ ψ)| ≤ ke_t 2 / 0.45 * qform (mod_L * ↑n) (wgt mod_L 1 n) ψ + ke_s 2 / 0.45 * nform (first (2.02 / ↑mod_L) (ke_k 0)) ψ
  have b := amgm (x := ip ψ (wmul r ψ) / 2) ?_ (cast_pos mod_L).le (cast_pos mod_L).le (h.amgm 4 (by decide))
  --> b : 2 * |ip ψ (wmul r ψ) / 2| ≤ ke_t 4 / 0.45 * ↑mod_L + ke_s 4 / 0.45 * ↑mod_L
  · grw [wmul_smul_left, wmul_add_left, ip_smul_right, ip_add_right, ip_wmul_fluxR hψ hψ, abs_mul, abs_add_le, abs_add_le,
      abs_of_pos (by norm_num)]
    --> ⊢ 9 / 20 * (|ip ψ (wmul r ψ)| + (|against (↑n) (fun x => (MvPolynomial.pderiv x) ψ) (wmul χ ψ)| + |against (↑n) (fun x => (MvPolynomial.pderiv x) ψ) (wmul χ ψ)|)) ≤ …
    rw [abs_div, abs_two] at b
    --> b : 2 * (|ip ψ (wmul r ψ)| / 2) ≤ ke_t 4 / 0.45 * ↑mod_L + ke_s 4 / 0.45 * ↑mod_L
    linear_combination 0.45 * (a + b)
  --> ⊢ (ip ψ (wmul r ψ) / 2) ^ 2 ≤ ke_d2 4 * (↑mod_L * ↑mod_L)
  change _ ≤ _ * (_ * ncon _ ^ 2) * _ * _ * _
  --> ⊢ (ip ψ (wmul r ψ) / 2) ^ 2 ≤ 0.814 * ((360 * (ke_eps 1 + 1e-25)) ^ 2 * ncon mod_z ^ 2) * ke_T * ke_m * (↑mod_L * ↑mod_L)
  linear_combination nTau_energy r4 (fun _ => sq_nonneg _) (by positivity) hr h.pos.2.2.2.2.1 hT ((qform_mono omg_sq_le _).trans hq) / 4

include d0

theorem coarse (V : Vertex 0 n (potErr 0 n J)) : ∀ Φ, 2 * |ip Φ (modErr 0 n J ψ)| ≤ qform _ (price n _) Φ + mod_theta 0 * ip Φ Φ
    + (qform _ (fun k => kinErr (omh n _ k) + ke_A * omg n _ k ^ 2) ψ + ke_s 0 * nform B₁ ψ + nform B₂ ψ + mod_L * ke_s 3) := by
  obtain ⟨r, χ, e, r4, hr, H⟩ := V
  --> r χ : Fock (ZMod (mod_L * ↑n));  e : potErr 0 (↑n) J = (9 / 20) • (r + (fluxR ↑n) χ)
  --> r4 : MvPolynomial.IsHomogeneous r 4
  --> hr : ∀ (Φ : Fock (ZMod (mod_L * ↑n))), ip Φ r ^ 2 ≤ (360 * (ke_eps 0 + 1e-25)) ^ 2 * ↑mod_L * qform (mod_L * ↑n) (fun x => omg (↑n) (mod_L * ↑n) x ^ (0 + 1)) Φ
  --> H : MvPolynomial.IsHomogeneous χ 3 ∧ ∀ (T : Fock (ZMod (mod_L * ↑n)) →ₗ[ℝ] Fock (ZMod (mod_L * ↑n))) (K : ℝ), Tame (↑n) T K → ∀ (u : ZMod (mod_L * ↑n) → Fock (ZMod (mod_L * ↑n))), |against (↑n) u (T χ)| ≤ ke_delta 0 * √(↑mod_L * K * cform (mod_L * ↑n) (wgt mod_L 0 n) u u)
  obtain ⟨η0, A0, θ0, -, z1, -⟩ := h.pos
  --> η0 : 0 < ke_eta;  A0 : 0 < ke_A;  θ0 : 0 ≤ mod_theta 2;  z1 : 1 < mod_z
  obtain ⟨⟨_, _⟩, ⟨_, _⟩, ⟨_, _⟩, ⟨_, _⟩⟩ := ts_pos h 0, ts_pos h 1, ts_pos h 3, ts_pos h 5
  --> left✝³ : 0 < ke_t 0;  right✝³ : 0 < ke_s 0;  left✝² : 0 < ke_t 1;  right✝² : 0 < ke_s 1
  --> left✝¹ : 0 < ke_t 3;  right✝¹ : 0 < ke_s 3;  left✝ : 0 < ke_t 5;  right✝ : 0 < ke_s 5
  have ω0 (k) := (omg_pos (n := n) (N := mod_L * n) k).le
  --> ω0 : ∀ (k : ZMod (mod_L * ↑n)), 0 ≤ omg (↑n) (mod_L * ↑n) k
  have θ (k : ZMod (mod_L * n)) : omh n _ k * ke_den (1 / omh n _ k) + (ke_t 0 + ke_t 3) * omg n _ k + ke_t 1 * 1 ≤ price n _ k := by
    have := omh_pos (n := n) k; have := ω0 k
    --> this✝ : 0 < omh (↑n) (mod_L * ↑n) k;  this : 0 ≤ omg (↑n) (mod_L * ↑n) k
    have a := omg_ge (n := n) k
    --> a : 1 - 1 / (24 * ↑↑n ^ 2) ≤ omg (↑n) (mod_L * ↑n) k
    grw [← hn] at a
    --> a : 1 - 1 / (24 * 150 ^ 2) ≤ omg (↑n) (mod_L * ↑n) k
    rw [ke_den, mul_add, mul_left_comm _ (mod_theta 2), mul_max_of_nonneg _ _ (omh_pos k).le, mul_zero,
      show omh n _ k * (0.85 - mod_cut * (1 / omh n _ k)) = 17 / 20 * omh n _ k - mod_cut by field]
    --> ⊢ omh (↑n) (mod_L * ↑n) k * (0.85 * ke_t 5) + mod_theta 2 * max (17 / 20 * omh (↑n) (mod_L * ↑n) k - mod_cut) 0 + … + ke_t 1 * 1 ≤ price (↑n) (mod_L * ↑n) k
    grw [mul_omh_le_omg]
    --> ⊢ … + mod_theta 2 * max (omg (↑n) (mod_L * ↑n) k - mod_cut) 0 + … + ke_t 1 * 1 ≤ price (↑n) (mod_L * ↑n) k
    linear_combination omg n _ k * h.theta.2 + ke_t 5 * mul_omh_le_omg (n := n) k
      + ke_t 1 * (by linear_combination 1.02 * a : 1 ≤ 1.02 * omg n _ k)
  --> θ : ∀ (k : ZMod (mod_L * ↑n)), omh (↑n) (mod_L * ↑n) k * ke_den (1 / omh (↑n) (mod_L * ↑n) k) + (ke_t 0 + ke_t 3) * omg (↑n) (mod_L * ↑n) k + ke_t 1 * 1 ≤ price (↑n) (mod_L * ↑n) k
  refine of_invariant (fun k => le_trans ?_ (θ k)) (le_trans (by positivity) h.theta.1) (fun i => ?_) fun Φ hΦ => ?_
  --> k : ZMod (mod_L * ↑n)
  --> ⊢ 0 ≤ omh (↑n) (mod_L * ↑n) k * ke_den (1 / omh (↑n) (mod_L * ↑n) k) + (ke_t 0 + ke_t 3) * omg (↑n) (mod_L * ↑n) k + ke_t 1 * 1
  · have := omh_pos (n := n) k; have := ω0 k; have := den_pos h (1 / omh n _ k)
    --> this✝¹ : 0 < omh (↑n) (mod_L * ↑n) k;  this✝ : 0 ≤ omg (↑n) (mod_L * ↑n) k
    --> this : 0 < ke_den (1 / omh (↑n) (mod_L * ↑n) k)
    positivity
  --> i : ZMod (mod_L * ↑n)  ⊢ (shift i) (modErr 0 (↑n) J ψ) = modErr 0 (↑n) J ψ
  · rw [modErr, potErr, show J = fun i => J i.val by simp, vpoly_eq_fluxQ (J ·)]
    simp only [dGamma_circ_eq hψ, fluxQ_apply, fluxR_apply, map_add, map_sub, map_sum, map_smul, shift_wmul, shift_avg, hψ]
  --> Φ : Fock (ZMod (mod_L * ↑n));  hΦ : ∀ (i : ZMod (mod_L * ↑n)), (shift i) Φ = Φ
  simp only [zero_add, pow_one, wgt, if_true] at hr H
  --> hr : ∀ (Φ : Fock (ZMod (mod_L * ↑n))), ip Φ r ^ 2 ≤ … * qform (mod_L * ↑n) (fun x => omg (↑n) (mod_L * ↑n) x) Φ
  --> H : MvPolynomial.IsHomogeneous χ 3 ∧ ∀ (T : …) (K : ℝ), Tame (↑n) T K → ∀ (u : …), |against (↑n) u (T χ)| ≤ ke_delta 0 * √(↑mod_L * K * cform (mod_L * ↑n) (omg (↑n) (mod_L * ↑n)) u u)
  have a := term_first H ω0 hψ (by positivity) (sum_far _ hn) (h.split 0 two_pos) (h.amgm 0 (by decide)) Φ
  --> a : 2 * |against (↑n) (fun x => (MvPolynomial.pderiv x) Φ) (wmul χ ψ)| ≤ ke_t 0 / 0.45 * qform (mod_L * ↑n) (omg (↑n) (mod_L * ↑n)) Φ + ke_s 0 / 0.45 * nform (first (2.02 / ↑mod_L) (ke_k 0)) ψ
  have b := term_second H ω0 hΦ (by positivity) (sum_far _ hn) (h.split 1 one_lt_two) (h.amgm 1 (by decide)) η0 ψ
  --> b : 2 * |against (↑n) (fun x => (MvPolynomial.pderiv x) ψ) (wmul χ Φ)| ≤ ke_s 1 / 0.45 * wform (omg (↑n) (mod_L * ↑n)) (second (2.02 / ↑mod_L) ke_eta (ke_k 1)) ψ + ke_t 1 / 0.45 * (ke_eta * ip Φ Φ + qform (mod_L * ↑n) (fun x => 1) Φ)
  have c := amgm (x := ip Φ (wmul r ψ)) ?_ (add_nonneg (qform_nonneg ω0 Φ) (ip_self_nonneg Φ)) (cast_pos mod_L).le (h.amgm 3 (by decide))
  --> c : 2 * |ip Φ (wmul r ψ)| ≤ ke_t 3 / 0.45 * (qform (mod_L * ↑n) (omg (↑n) (mod_L * ↑n)) Φ + ip Φ Φ) + ke_s 3 / 0.45 * ↑mod_L
  · grw [modErr, e, wmul_smul_left, wmul_add_left, ip_add_right, ip_smul_right, ip_add_right, ip_wmul_fluxR hΦ hψ, abs_add_le, abs_mul,
      abs_add_le, abs_add_le, abs_of_pos (a := 9 / 20) (by norm_num), ← qform_mono θ]
    simp only [qform_add, qform_const_mul]
    have := ip_self_nonneg Φ
    --> this : 0 ≤ ip Φ Φ  ⊢ (long)
    linear_combination 0.45 * (a + b + c) + coarse_kin (ψ := ψ) h d0 Φ + ip Φ Φ * h.theta.1
      + wform_le (h := omg n _) (f := ψ) (A := second (2.02 / mod_L) ke_eta (ke_k 1)) (x := ke_s 1) A0
  --> ⊢ ip Φ (wmul r ψ) ^ 2 ≤ ke_d2 3 * ((qform (mod_L * ↑n) (omg (↑n) (mod_L * ↑n)) Φ + ip Φ Φ) * ↑mod_L)
  change _ ≤ _ * (_ * ncon _ ^ 2) * _ * _
  --> ⊢ ip Φ (wmul r ψ) ^ 2 ≤ 4.884 * ((360 * (ke_eps 0 + 1e-25)) ^ 2 * ncon mod_z ^ 2) * (ke_T + ↑mod_L * ke_m) * …
  linear_combination nTau_flux r4 ω0 (by positivity) hr z1 hT ((qform_mono omg_sq_le _).trans hq)
    (fun k => by linear_combination 2 * mul_omh_le_omg (n := n) k + 1.7 * one_le_omh (n := n) k) Φ

include hm

theorem errors (hu : u < 2) (d : Disp (2 - u) n (mod_L * n)) (V0 : Vertex 0 n (potErr 0 n J)) (V : Vertex 1 n (potErr (2 - u) n J)) (Φ) :
    u * (2 * |ip Φ (modErr 0 n J ψ)| - qform _ (price n _) Φ - mod_theta 0 * ip Φ Φ) - (2 * u - 1) * ip ψ (modErr (2 - u) n J ψ)
      ≤ ke_y u 0 * ip ψ ψ + ke_y u 2 * ke_T + ke_y u 3 * qform _ (fun k => ksq n _ k * (ksq n _ k * (ksq n _ k + ke_top ^ 2)⁻¹)) ψ
        + mod_L * (ke_t 4 + ke_s 4 + u * ke_s 3) := by
  have a : (u * ke_s 0 + ke_s 2) * nform B₁ ψ + u * nform B₂ ψ - ke_y u 0 * ip ψ ψ - ke_y u 1 * qform _ (fun _ => 1) ψ ≤ ke_y u 2 * ke_T := by
    refine le_trans ?_ (mul_le_mul_of_nonneg_left hT (h.slack u hu).1)
    --> ⊢ … ≤ ke_y u 2 * ip ((scale mod_z) ψ) ((scale mod_z) ψ)
    rw [← nform_const, ← nform_id, ← ip_scale_eq]
    --> ⊢ … - nform (fun x => ke_y u 0) ψ - ke_y u 1 * nform Nat.cast ψ ≤ ke_y u 2 * nform (fun n => mod_z ^ (2 * n)) ψ
    refine le_of_eq_of_le ?_ (nform_le_mul (number h hm hu) ψ)
    --> ⊢ … = nform (fun n => ke_num u (↑n) (first (2.02 / ↑mod_L) (ke_k 0) n) (second (2.02 / ↑mod_L) ke_eta (ke_k 1) (n - 1)) - ke_y u 0 - ke_y u 1 * ↑n) ψ
    simp only [nform_eq subset_rfl, ke_num, mul_sum, ← sum_add_distrib, ← sum_sub_distrib]
    exact sum_congr rfl fun _ _ => by ring
  --> a : (↑u * ke_s 0 + ke_s 2) * nform (first (2.02 / ↑mod_L) (ke_k 0)) ψ + ↑u * nform (fun n => ↑n * ((ke_s 1 * second (2.02 / ↑mod_L) ke_eta (ke_k 1) (n - 1)) ^ 2 / (4 * ke_A))) ψ - ke_y u 0 * ip ψ ψ - ke_y u 1 * qform (mod_L * ↑n) (fun x => 1) ψ ≤ ke_y u 2 * ke_T
  have b := le_trans (a := (1 - 2 * u) * ip ψ (wmul (potErr (2 - u) n J) ψ)) (by interval_cases u <;> norm_num [le_abs_self, neg_le_abs])
    (fine h hn hψ hT hq V)
  --> b : (1 - 2 * ↑u) * ip ψ (wmul (potErr (2 - u) (↑n) J) ψ) ≤ ke_t 2 * qform (mod_L * ↑n) (wgt mod_L 1 n) ψ + ke_s 2 * nform (first (2.02 / ↑mod_L) (ke_k 0)) ψ + ↑mod_L * (ke_t 4 + ke_s 4)
  grw [← qform_const_mul, ← qform_mono (g := fun k => ke_y u 3 * _) (f := fun k => u * (kinErr (omh n _ k) + ke_A * omg n _ k ^ 2)
    + (1 - 2 * u) * (omg n _ k - symbol (2 - u) n _ k) + ke_t 2 * wgt _ 1 n k + ke_y u 1 * 1) fun k => ?_]
  --> ⊢ … ≤ ke_y u 0 * ip ψ ψ + ke_y u 2 * ke_T + qform (mod_L * ↑n) (fun k => ↑u * (kinErr (omh (↑n) (mod_L * ↑n) k) + ke_A * omg (↑n) (mod_L * ↑n) k ^ 2) + (1 - 2 * ↑u) * (omg (↑n) (mod_L * ↑n) k - symbol (2 - u) (↑n) (mod_L * ↑n) k) + ke_t 2 * wgt mod_L 1 n k + ke_y u 1 * 1) ψ + …
  · have c := coarse h d0 hn hψ hT hq V0 Φ
    --> c : 2 * |ip Φ (modErr 0 (↑n) J ψ)| ≤ qform (mod_L * ↑n) (price (↑n) (mod_L * ↑n)) Φ + mod_theta 0 * ip Φ Φ + (qform (mod_L * ↑n) (fun k => kinErr (omh (↑n) (mod_L * ↑n) k) + ke_A * omg (↑n) (mod_L * ↑n) k ^ 2) ψ + ke_s 0 * nform (first (2.02 / ↑mod_L) (ke_k 0)) ψ + nform (fun n => ↑n * ((ke_s 1 * second (2.02 / ↑mod_L) ke_eta (ke_k 1) (n - 1)) ^ 2 / (4 * ke_A))) ψ + ↑mod_L * ke_s 3)
    rw [modErr.eq_1 (2 - u), ip_add_right, ← qform]
    --> ⊢ … - (2 * ↑u - 1) * (qform (mod_L * ↑n) (fun k => omg (↑n) (mod_L * ↑n) k - symbol (2 - u) (↑n) (mod_L * ↑n) k) ψ + ip ψ (wmul (potErr (2 - u) (↑n) J) ψ)) ≤ …
    simp only [qform_add, qform_const_mul] at c ⊢
    --> c : 2 * |ip Φ (modErr 0 (↑n) J ψ)| ≤ mod_theta 1 * qform (mod_L * ↑n) (omg (↑n) (mod_L * ↑n)) Φ + mod_theta 2 * qform (mod_L * ↑n) (fun k => max (omg (↑n) (mod_L * ↑n) k - mod_cut) 0) Φ + mod_theta 0 * ip Φ Φ + (qform (mod_L * ↑n) (fun k => kinErr (omh (↑n) (mod_L * ↑n) k)) ψ + ke_A * qform (mod_L * ↑n) (fun k => omg (↑n) (mod_L * ↑n) k ^ 2) ψ + … + … + ↑mod_L * ke_s 3)
    --> ⊢ (long)
    linear_combination a + b + (u : ℝ) * c
  --> k : ZMod (mod_L * ↑n)
  --> ⊢ ↑u * (kinErr (omh (↑n) (mod_L * ↑n) k) + ke_A * omg (↑n) (mod_L * ↑n) k ^ 2) + (1 - 2 * ↑u) * (omg (↑n) (mod_L * ↑n) k - symbol (2 - u) (↑n) (mod_L * ↑n) k) + ke_t 2 * wgt mod_L 1 n k + ke_y u 1 * 1 ≤ ke_y u 3 * (ksq (↑n) (mod_L * ↑n) k * …)
  have ω1 := one_le_omh (n := n) k
  --> ω1 : 1 ≤ omh (↑n) (mod_L * ↑n) k
  have t0 : 0 ≤ ke_top ^ 2 - 1 := by grw [← h.top.1]; norm_num
  have c := (le_abs_self _).trans ((abs_mul ..).trans_le (mul_le_mul (b := 1) (a := |1 - 2 * (u : ℝ)|) (by interval_cases u <;> norm_num)
    (d k) (abs_nonneg _) zero_le_one))
  --> c : (1 - 2 * ↑u) * (omg (↑n) (mod_L * ↑n) k - symbol (2 - u) (↑n) (mod_L * ↑n) k + omh (↑n) (mod_L * ↑n) k * rel (2 - u) (omh (↑n) (mod_L * ↑n) k)) ≤ 1 * (1e-26 * (omh (↑n) (mod_L * ↑n) k * √(omh (↑n) (mod_L * ↑n) k)))
  have m := momentum h hm hu ω1; have := h.pos.2.1
  --> this : 0 < ke_A
  grw [Real.sqrt_le_self_iff.2 (.inr ω1)] at c
  --> c : … ≤ 1 * (1e-26 * (omh (↑n) (mod_L * ↑n) k * omh (↑n) (mod_L * ↑n) k))
  grw [omg_sq_le, kinErr, wgt, if_neg one_ne_zero, ← omh_sq_sub_one, sub_add_comm _ 1 (ke_top ^ 2), add_comm (ke_top ^ 2 - 1)]
  generalize ke_top ^ 2 - 1 = t at m t0
  --> t : ℝ
  --> m : ↑u * (1.01 * rel 0 (omh (↑n) (mod_L * ↑n) k) ^ 2 * (1 / omh (↑n) (mod_L * ↑n) k) / ke_den (1 / omh (↑n) (mod_L * ↑n) k) + ke_A + ke_s 5) + (2 * ↑u - 1) * rel (2 - u) (omh (↑n) (mod_L * ↑n) k) * (1 / omh (↑n) (mod_L * ↑n) k) + (ke_y u 1 + 21.5625 * ke_t 2) * (1 / omh (↑n) (mod_L * ↑n) k) ^ 2 + ke_t 2 + 2e-26 - ke_y u 3 * (1 - (1 / omh (↑n) (mod_L * ↑n) k) ^ 2) ^ 2 / (1 + t * (1 / omh (↑n) (mod_L * ↑n) k) ^ 2) ≤ 0
  --> t0 : 0 ≤ t
  --> ⊢ ↑u * (omh (↑n) (mod_L * ↑n) k ^ 2 * (1.01 * rel 0 (omh (↑n) (mod_L * ↑n) k) ^ 2 * (1 / omh (↑n) (mod_L * ↑n) k) / ke_den (1 / omh (↑n) (mod_L * ↑n) k) + ke_s 5) + ke_A * (1 + (omh (↑n) (mod_L * ↑n) k ^ 2 - 1))) + … + ke_t 2 * (omh (↑n) (mod_L * ↑n) k ^ 2 - 1 + 4.75 ^ 2) + ke_y u 1 * 1 ≤ ke_y u 3 * ((omh (↑n) (mod_L * ↑n) k ^ 2 - 1) * ((omh (↑n) (mod_L * ↑n) k ^ 2 - 1) * (omh (↑n) (mod_L * ↑n) k ^ 2 + t)⁻¹))
  linear_combination (norm := (apply le_of_eq; field)) c + omh n _ k ^ 2 * m + 1e-26 * sq_nonneg (omh n _ k)

end
end Phi.Ke
end

section -- Phi.Gap.Loop
/-! # The bubble and sunset diagrams on a large lattice torus (owner: helper4) -/

namespace Phi.Gap
noncomputable section
open MeasureTheory Finset Circ
open Complex (normSq normSq_apply normSq_nonneg)

theorem sum_gauss_le (S : Finset ℤ) (θ : ℝ) {s : ℝ} (hs : 0 < s) :
    ∑ j ∈ S, Real.exp (-s * (θ + j) ^ 2) ≤ Real.exp (s / 12) * Real.sqrt (Real.pi / s) := by
  rw [← integral_gaussian]
  --> ⊢ ∑ j ∈ S, Real.exp (-s * (θ + ↑j) ^ 2) ≤ Real.exp (s / 12) * ∫ (x : ℝ), Real.exp (-s * x ^ 2)
  refine (sum_le_sum fun j _ => ?_).trans (sum_le_hasSum S (fun j _ => mul_nonneg (Real.exp_pos _).le
    (intervalIntegral.integral_nonneg (by simp) fun _ _ => (Real.exp_pos _).le))
    (((integrable_exp_neg_mul_sq hs).hasSum_intervalIntegral (θ - 1 / 2)).mul_left _))
  --> j : ℤ;  x✝ : j ∈ S
  --> ⊢ Real.exp (-s * (θ + ↑j) ^ 2) ≤ Real.exp (s / 12) * ∫ (u : ℝ) in θ - 1 / 2 + ↑j..θ - 1 / 2 + ↑j + 1, Real.exp (-s * u ^ 2)
  rw [← intervalIntegral.integral_const_mul]
  --> ⊢ Real.exp (-s * (θ + ↑j) ^ 2) ≤ ∫ (x : ℝ) in θ - 1 / 2 + ↑j..θ - 1 / 2 + ↑j + 1, Real.exp (s / 12) * Real.exp (-s * x ^ 2)
  refine le_trans ?_ (intervalIntegral.integral_mono (by simp) (Continuous.intervalIntegrable (by fun_prop) _ _)
    (f := fun x => Real.exp (-s * (θ + j) ^ 2) * (s / 12 + s * (θ + j) ^ 2 + 1 - s * x ^ 2))
    (Continuous.intervalIntegrable (by fun_prop) _ _) fun x => ?_)
  --> ⊢ Real.exp (-s * (θ + ↑j) ^ 2) ≤ ∫ (u : ℝ) in θ - 1 / 2 + ↑j..θ - 1 / 2 + ↑j + 1, Real.exp (-s * (θ + ↑j) ^ 2) * (s / 12 + s * (θ + ↑j) ^ 2 + 1 - s * u ^ 2)
  · rw [intervalIntegral.integral_const_mul, intervalIntegral.integral_sub (by simp) (by simp),
      intervalIntegral.integral_const_mul, integral_pow, intervalIntegral.integral_const, smul_eq_mul]
    --> ⊢ Real.exp (-s * (θ + ↑j) ^ 2) ≤ Real.exp (-s * (θ + ↑j) ^ 2) * ((θ - 1 / 2 + ↑j + 1 - (θ - 1 / 2 + ↑j)) * (s / 12 + s * (θ + ↑j) ^ 2 + 1) - s * (((θ - 1 / 2 + ↑j + 1) ^ (2 + 1) - (θ - 1 / 2 + ↑j) ^ (2 + 1)) / (↑2 + 1)))
    apply le_of_eq; /-> ⊢ Real.exp (-s * (θ + ↑j) ^ 2) = … -/ ring
  --> x : ℝ  ⊢ (fun x => Real.exp (-s * (θ + ↑j) ^ 2) * (s / 12 + s * (θ + ↑j) ^ 2 + 1 - s * x ^ 2)) x ≤ …
  · dsimp only
    --> ⊢ Real.exp (-s * (θ + ↑j) ^ 2) * (s / 12 + s * (θ + ↑j) ^ 2 + 1 - s * x ^ 2) ≤ Real.exp (s / 12) * Real.exp (-s * x ^ 2)
    grw [add_sub_right_comm, Real.add_one_le_exp, ← Real.exp_add, ← Real.exp_add, Real.exp_le_exp]; /-> ⊢ -s * (θ + ↑j) ^ 2 + (s / 12 + s * (θ + ↑j) ^ 2 - s * x ^ 2) ≤ s / 12 + -s * x ^ 2 -/ linarith

theorem feynman {α : Type} [Fintype α] (c A B : α → ℝ) (hA : ∀ i, 0 < A i) (hB : ∀ i, 0 < B i) {H H' : ℝ → ℝ}
    (hc : ContinuousOn H (Set.Icc 0 1)) (hd : ∀ x ∈ Set.Ioo 0 1, HasDerivAt H (H' x) x)
    (h : ∀ x ∈ Set.Ioo 0 1, ∑ i, c i / (A i + x * (B i - A i)) ^ 2 ≤ H' x) : ∑ i, c i / (A i * B i) ≤ H 1 - H 0 := by
  have d (x) (hx : x ∈ Set.Icc 0 1) : HasDerivAt (fun x => ∑ i, c i / A i * (x / (A i + x * (B i - A i))))
      (∑ i, c i / (A i + x * (B i - A i)) ^ 2) x := .fun_sum fun i _ => by
    --> x : ℝ;  hx : x ∈ Set.Icc 0 1;  i : α;  x✝ : i ∈ univ
    --> ⊢ HasDerivAt (fun x => c i / A i * (x / (A i + x * (B i - A i)))) (c i / (A i + x * (B i - A i)) ^ 2) x
    have h : 0 < A i + x * (B i - A i) := (convex_Ioi (0 : ℝ)).add_smul_sub_mem (hA i) (hB i) hx
    refine (((hasDerivAt_id' x).fun_div ((hasDerivAt_mul_const _).const_add _) h.ne').const_mul _).congr_deriv ?_
    --> ⊢ c i / A i * ((1 * (A i + x * (B i - A i)) - x * (B i - A i)) / (A i + x * (B i - A i)) ^ 2) = c i / (A i + x * (B i - A i)) ^ 2
    have := hA i
    --> this : 0 < A i
    field
  obtain ⟨x, hx, e⟩ := exists_hasDerivAt_eq_slope _ _ one_pos (hc.sub (HasDerivAt.continuousOn d))
    fun x hx => (hd x hx).sub (d x (Set.Ioo_subset_Icc_self hx))
  --> x : ℝ;  hx : x ∈ Set.Ioo 0 1
  --> e : H' x - ∑ i, c i / (A i + x * (B i - A i)) ^ 2 = ((H - fun x => ∑ i, c i / A i * (x / (A i + x * (B i - A i)))) 1 - (H - fun x => ∑ i, c i / A i * (x / (A i + x * (B i - A i)))) 0) / (1 - 0)
  simp [← div_eq_mul_inv, div_div] at e
  --> e : H' x - ∑ i, c i / (A i + x * (B i - A i)) ^ 2 = H 1 - ∑ x, c x / (A x * B x) - H 0
  linarith [h x hx]

theorem sunset_le {α : Type} [Fintype α] {P : α → ℂ} {B b : ℝ} (hb : 0 < b) (hB : 0 ≤ B)
    (h : ∀ θ, ∀ b' ≥ b, ∑ p, 1 / (b' + normSq (P p + θ)) ^ 2 ≤ B / b') :
    ∑ q, ∑ p, 1 / (b + normSq (P q)) / ((b + normSq (P p)) * (b + normSq (P p + P q))) ≤ B ^ 2 / b * (3169 / 1350) := by
  have pos (z) : 0 < b + normSq z := add_pos_of_pos_of_nonneg hb (normSq_nonneg z)
  have h2 (y : ℝ) (y0 : 0 < y) (y1 : 0 < 1 - y) :
      ∑ q, 1 / ((b + y * normSq (P q)) * (b + normSq (P q))) ≤ B / b * -Real.log y * (1 / (1 - y)) := by
    have p (z) (hz : z ∈ Set.Icc 0 1) : 0 < y + z * (1 - y) := by have := hz.1; /-> this : 0 ≤ z -/ positivity
    have d (z hz) := (((hasDerivAt_mul_const (1 - y)).const_add y).log (p z hz).ne').const_mul (B / b / (1 - y))
    --> d : ∀ z ∈ Set.Icc 0 1, HasDerivAt (fun y_1 => B / b / (1 - y) * Real.log (y + y_1 * (1 - y))) (B / b / (1 - y) * ((1 - y) / (y + z * (1 - y)))) z
    refine (feynman _ _ _ (fun q => by have := normSq_nonneg (P q); positivity) (fun _ => pos _)
      (HasDerivAt.continuousOn d) (fun z hz => d z (Set.Ioo_subset_Icc_self hz)) fun z hz => ?_).trans_eq (by simp; /-> ⊢ B / b / (1 - y) * Real.log y = B / b * Real.log y * (1 - y)⁻¹ -/ ring)
    --> z : ℝ;  hz : z ∈ Set.Ioo 0 1
    --> ⊢ ∑ i, 1 / (b + y * normSq (P i) + z * (b + normSq (P i) - (b + y * normSq (P i)))) ^ 2 ≤ B / b / (1 - y) * ((1 - y) / (y + z * (1 - y)))
    have p := p z (Set.Ioo_subset_Icc_self hz)
    --> p : 0 < y + z * (1 - y)
    convert! div_le_div_of_nonneg_right (h 0 _ (le_div_self hb.le p (by grw [hz.2]; simp))) (sq_nonneg (y + z * (1 - y))) using 1
    --> ⊢ … = (∑ p, 1 / (b / (y + z * (1 - y)) + normSq (P p + 0)) ^ 2) / (y + z * (1 - y)) ^ 2
    · rw [sum_div]; congr! 1; rw [div_div, ← mul_pow, add_zero]; congr 2; /-> x✝ : α;  a✝ : x✝ ∈ univ  ⊢ b + y * normSq (P x✝) + z * (b + normSq (P x✝) - (b + y * normSq (P x✝))) = (b / (y + z * (1 - y)) + normSq (P x✝)) * (y + z * (1 - y)) -/ field
    --> ⊢ B / b / (1 - y) * ((1 - y) / (y + z * (1 - y))) = B / (b / (y + z * (1 - y))) / (y + z * (1 - y)) ^ 2
    · field
  let H (x : ℝ) := x + x ^ 2 / 4 + x ^ 3 / 27 - x ^ 4 / 6 + 4 / 75 * x ^ 5
    - x * Real.log x * (1 + x / 2 + x ^ 2 / 9 - 2 / 3 * x ^ 3 + 4 / 15 * x ^ 4)
  have hc : Continuous H := .sub (by fun_prop) (Real.continuous_mul_log.mul (by fun_prop))
  have hd (x) (hx : 0 < x) : HasDerivAt H (-Real.log x * (1 + x * (1 - x) + 4 / 3 * (x * (1 - x)) ^ 2)) x := by
    have d (k) := hasDerivAt_pow k x
    --> d : ∀ (k : ℕ), HasDerivAt (fun x => x ^ k) (↑k * x ^ (k - 1)) x
    have i := hasDerivAt_id' x
    --> i : HasDerivAt (fun x => x) 1 x
    refine (((((i.add ((d 2).div_const _)).add ((d 3).div_const _)).sub ((d 4).div_const _)).add ((d 5).const_mul _)).sub
      ((Real.hasDerivAt_mul_log hx.ne').mul (((((i.div_const _).const_add _).fun_add ((d 2).div_const _)).fun_sub
      ((d 3).const_mul _)).fun_add ((d 4).const_mul _)))).congr_deriv ?_
    --> ⊢ 1 + ↑2 * x ^ (2 - 1) / 4 + ↑3 * x ^ (3 - 1) / 27 - ↑4 * x ^ (4 - 1) / 6 + 4 / 75 * (↑5 * x ^ (5 - 1)) - ((Real.log x + 1) * (1 + x / 2 + x ^ 2 / 9 - 2 / 3 * x ^ 3 + 4 / 15 * x ^ 4) + x * Real.log x * (1 / 2 + ↑2 * x ^ (2 - 1) / 9 - 2 / 3 * (↑3 * x ^ (3 - 1)) + 4 / 15 * (↑4 * x ^ (4 - 1)))) = -Real.log x * …
    ring
  rw [← Fintype.sum_prod_type']
  --> ⊢ ∑ x, 1 / (b + normSq (P x.1)) / ((b + normSq (P x.2)) * (b + normSq (P x.2 + P x.1))) ≤ B ^ 2 / b * (3169 / 1350)
  refine (feynman _ _ _ (fun _ => pos _) (fun _ => pos _) (H := fun x => B ^ 2 / b * (H x - H (1 - x))) (by fun_prop)
    (fun x hx => ((hd x hx.1).sub ((hd _ (sub_pos.2 hx.2)).comp_const_sub 1 x)).const_mul _) fun x ⟨x0, x1⟩ => ?_).trans_eq
    (by simp [H]; /-> ⊢ B ^ 2 / b * (1 + 4⁻¹ + 27⁻¹ - 6⁻¹ + 4 / 75) - B ^ 2 / b * (-(4 / 75) + (6⁻¹ - (1 + 4⁻¹ + 27⁻¹))) = B ^ 2 / b * (3169 / 1350) -/ ring)
  --> x : ℝ;  x✝ : x ∈ Set.Ioo 0 1;  x0 : 0 < x;  x1 : x < 1
  --> ⊢ ∑ i, 1 / (b + normSq (P i.1)) / (b + normSq (P i.2) + x * (b + normSq (P i.2 + P i.1) - (b + normSq (P i.2)))) ^ 2 ≤ B ^ 2 / b * (-Real.log x * (1 + x * (1 - x) + 4 / 3 * (x * (1 - x)) ^ 2) - -(-Real.log (1 - x) * (1 + (1 - x) * (1 - (1 - x)) + 4 / 3 * ((1 - x) * (1 - (1 - x))) ^ 2)))
  rw [← sub_pos] at x1
  --> x1 : 0 < 1 - x
  have y0 := mul_pos x0 x1
  --> y0 : 0 < x * (1 - x)
  have y1 : x * (1 - x) ≤ 1 / 4 := by linarith [sq_nonneg (x - 1 / 2)]
  trans B * ∑ q, 1 / ((b + x * (1 - x) * normSq (P q)) * (b + normSq (P q)))
  --> ⊢ … ≤ B * ∑ q, 1 / ((b + x * (1 - x) * normSq (P q)) * (b + normSq (P q)))
  · rw [Fintype.sum_prod_type, Finset.mul_sum]
    --> ⊢ ∑ x_1, ∑ y, 1 / (b + normSq (P (x_1, y).1)) / (b + normSq (P (x_1, y).2) + x * (b + normSq (P (x_1, y).2 + P (x_1, y).1) - (b + normSq (P (x_1, y).2)))) ^ 2 ≤ ∑ i, B * (1 / ((b + x * (1 - x) * normSq (P i)) * (b + normSq (P i))))
    refine sum_le_sum fun q _ => ?_
    --> q : α;  x✝ : q ∈ univ
    --> ⊢ ∑ y, 1 / (b + normSq (P (q, y).1)) / (b + normSq (P (q, y).2) + x * (b + normSq (P (q, y).2 + P (q, y).1) - (b + normSq (P (q, y).2)))) ^ 2 ≤ B * (1 / ((b + x * (1 - x) * normSq (P q)) * (b + normSq (P q))))
    convert div_le_div_of_nonneg_right (h (x * P q) _ (le_add_of_nonneg_right (mul_nonneg y0.le (normSq_nonneg (P q)))))
      (pos (P q)).le using 1
    --> ⊢ … = (∑ p, 1 / (b + x * (1 - x) * normSq (P q) + normSq (P p + ↑x * P q)) ^ 2) / (b + normSq (P q))
    · rw [sum_div]; congr! 1; rw [div_right_comm]; congr 3; simp [normSq_apply]; /-> a✝ : x✝ ∈ univ  ⊢ b + ((P x✝).re * (P x✝).re + (P x✝).im * (P x✝).im) + x * (((P x✝).re + (P q).re) * ((P x✝).re + (P q).re) + ((P x✝).im + (P q).im) * ((P x✝).im + (P q).im) - ((P x✝).re * (P x✝).re + (P x✝).im * (P x✝).im)) = b + x * (1 - x) * ((P q).re * (P q).re + (P q).im * (P q).im) + (((P x✝).re + x * (P q).re) * ((P x✝).re + x * (P q).re) + ((P x✝).im + x * (P q).im) * ((P x✝).im + x * (P q).im)) -/ ring
    --> ⊢ … = B / (b + x * (1 - x) * normSq (P q)) / (b + normSq (P q))
    · rw [mul_one_div, div_div]
  --> ⊢ B * ∑ q, 1 / ((b + x * (1 - x) * normSq (P q)) * (b + normSq (P q))) ≤ …
  have h3 : 1 / (1 - x * (1 - x)) ≤ 1 + x * (1 - x) + 4 / 3 * (x * (1 - x)) ^ 2 :=
    (div_le_iff₀ (by linarith)).2 (by linear_combination 4 / 3 * (x * (1 - x)) ^ 2 * y1)
  have h4 := neg_nonneg.2 (Real.log_nonpos y0.le (by linarith))
  --> h4 : 0 ≤ -Real.log (x * (1 - x))
  grw [h2 _ y0 (by linarith), h3, Real.log_mul x0.ne' x1.ne']
  --> ⊢ B * (B / b * -(Real.log x + Real.log (1 - x)) * …) ≤ B ^ 2 / b * (-Real.log x * (1 + x * (1 - x) + 4 / 3 * (x * (1 - x)) ^ 2) - …)
  apply le_of_eq; /-> ⊢ B * (B / b * -(Real.log x + Real.log (1 - x)) * (1 + x * (1 - x) + 4 / 3 * (x * (1 - x)) ^ 2)) = B ^ 2 / b * (-Real.log x * (1 + x * (1 - x) + 4 / 3 * (x * (1 - x)) ^ 2) - -(-Real.log (1 - x) * (1 + (1 - x) * (1 - (1 - x)) + 4 / 3 * ((1 - x) * (1 - (1 - x))) ^ 2))) -/ ring

abbrev Tor (N M : ℕ) := ZMod N × ZMod M

variable {N M : ℕ}

def lap2 (k : Tor N M) : ℝ := lap N k.1 + lap M k.2

theorem lap2_nonneg (k : Tor N M) : 0 ≤ lap2 k := add_nonneg (lap_nonneg _) (lap_nonneg _)

/-- The momentum in `(-π, π]`. -/
def angle (k : ZMod N) : ℝ := 2 * Real.pi / N * k.valMinAbs

def angle2 (k : Tor N M) : ℂ := ⟨angle k.1, angle k.2⟩

variable [NeZero N] [NeZero M] {b : ℝ}

theorem sum_angle_le (θ : ℝ) {s : ℝ} (hs : 0 < s) : ∑ k : ZMod N, Real.exp (-s * (angle k + θ) ^ 2)
    ≤ Real.exp (s * (2 * Real.pi / N) ^ 2 / 12) * (Real.sqrt (Real.pi / s) / (2 * Real.pi / N)) := by
  have := div_pos Real.two_pi_pos (cast_pos N)
  --> this : 0 < 2 * Real.pi / ↑N
  unfold angle
  --> ⊢ ∑ k, Real.exp (-s * (2 * Real.pi / ↑N * ↑k.valMinAbs + θ) ^ 2) ≤ …
  generalize 2 * Real.pi / N = h at *
  --> h : ℝ;  this : 0 < h
  --> ⊢ ∑ k, Real.exp (-s * (h * ↑k.valMinAbs + θ) ^ 2) ≤ Real.exp (s * h ^ 2 / 12) * (√(Real.pi / s) / h)
  convert sum_gauss_le (univ.map ⟨_, ZMod.injective_valMinAbs (n := N)⟩) (θ / h) (s := s * h ^ 2) (by positivity) using 1
  --> ⊢ … = ∑ j ∈ map { toFun := ZMod.valMinAbs, inj' := ⋯ } univ, Real.exp (-(s * h ^ 2) * (θ / h + ↑j) ^ 2)
  · rw [sum_map]; congr! 2; simp only [Function.Embedding.coeFn_mk]; /-> x✝ : ZMod N;  a✝ : x✝ ∈ univ  ⊢ -s * (h * ↑x✝.valMinAbs + θ) ^ 2 = -(s * h ^ 2) * (θ / h + ↑x✝.valMinAbs) ^ 2 -/ field
  --> ⊢ Real.exp (s * h ^ 2 / 12) * (√(Real.pi / s) / h) = Real.exp (s * h ^ 2 / 12) * √(Real.pi / (s * h ^ 2))
  · rw [← div_div, Real.sqrt_div' _ (sq_nonneg h), Real.sqrt_sq (by positivity)]

theorem sum_angle2_le (θ : ℂ) (hb : 0 < b) (h : (2 * Real.pi / N) ^ 2 + (2 * Real.pi / M) ^ 2 ≤ 3 / 125 * b) :
    ∑ k : Tor N M, 1 / (b + normSq (angle2 k + θ)) ^ 2 ≤ 7974 / 10 ^ 5 * (N * M) / b := by
  have pos (z) : 0 < b + normSq z := add_pos_of_pos_of_nonneg hb (normSq_nonneg z)
  have e1 (z) : 1 / (b + normSq z) ^ 2 = ∫ s in Set.Ioi 0, s * Real.exp (-((b + normSq z) * s)) := by
    simpa [show (2 : ℝ) - 1 = 1 by norm_num] using (Real.integral_rpow_mul_exp_neg_mul_Ioi two_pos (pos z)).symm
  have i (z) := Integrable.of_integral_ne_zero (e1 z ▸ one_div_pos.2 (pow_pos (pos z) 2)).ne'
  --> i : ∀ (z : ℂ), Integrable (fun a => a * Real.exp (-((b + normSq z) * a))) (volume.restrict (Set.Ioi 0))
  have hb' : -(499 / 500 * b) < 0 := by linarith
  have := cast_pos N; have := cast_pos M
  --> this✝ : 0 < ↑N;  this : 0 < ↑M
  simp only [e1]
  --> ⊢ ∑ x, ∫ (s : ℝ) in Set.Ioi 0, s * Real.exp (-((b + normSq (angle2 x + θ)) * s)) ≤ 7974 / 10 ^ 5 * (↑N * ↑M) / b
  rw [← integral_finsetSum _ fun _ _ => i _]
  --> ⊢ ∫ (a : ℝ) in Set.Ioi 0, ∑ i, a * Real.exp (-((b + normSq (angle2 i + θ)) * a)) ∂volume ≤ 7974 / 10 ^ 5 * (↑N * ↑M) / b
  refine (setIntegral_mono_on (integrable_finsetSum _ fun _ _ => i _)
    ((integrableOn_exp_mul_Ioi hb' 0).const_mul (N * M / 4 / Real.pi)) measurableSet_Ioi fun s (hs : 0 < s) => ?_).trans ?_
  --> s : ℝ;  hs : 0 < s
  --> ⊢ ∑ i, s * Real.exp (-((b + normSq (angle2 i + θ)) * s)) ≤ ↑N * ↑M / 4 / Real.pi * Real.exp (-(499 / 500 * b) * s)
  · calc _ = s * Real.exp (-b * s) * ((∑ k : ZMod N, Real.exp (-s * (angle k + θ.re) ^ 2))
          * ∑ k : ZMod M, Real.exp (-s * (angle k + θ.im) ^ 2)) := by
          rw [sum_mul_sum, ← Fintype.sum_prod_type', Finset.mul_sum]
          --> ⊢ … = ∑ i, s * Real.exp (-b * s) * (Real.exp (-s * (angle i.1 + θ.re) ^ 2) * Real.exp (-s * (angle i.2 + θ.im) ^ 2))
          simp only [mul_assoc, ← Real.exp_add, normSq_apply, angle2, Complex.add_re, Complex.add_im]
          --> ⊢ ∑ i, s * Real.exp (-((b + ((angle i.1 + θ.re) * (angle i.1 + θ.re) + (angle i.2 + θ.im) * (angle i.2 + θ.im))) * s)) = ∑ x, s * Real.exp (-b * s + (-s * (angle x.1 + θ.re) ^ 2 + -s * (angle x.2 + θ.im) ^ 2))
          congr! 3; /-> x✝ : Tor N M;  a✝ : x✝ ∈ univ  ⊢ -((b + ((angle x✝.1 + θ.re) * (angle x✝.1 + θ.re) + (angle x✝.2 + θ.im) * (angle x✝.2 + θ.im))) * s) = -b * s + (-s * (angle x✝.1 + θ.re) ^ 2 + -s * (angle x✝.2 + θ.im) ^ 2) -/ ring
      _ ≤ N * M / 4 / Real.pi * (Real.exp (-b * s) * Real.exp (s * (2 * Real.pi / N) ^ 2 / 12)
          * Real.exp (s * (2 * Real.pi / M) ^ 2 / 12)) := by
          grw [sum_angle_le _ hs, sum_angle_le _ hs, mul_mul_mul_comm (Real.exp _), div_mul_div_comm,
            Real.mul_self_sqrt (by positivity)]
          --> ⊢ s * Real.exp (-b * s) * (… * … * (Real.pi / s / (2 * Real.pi / ↑N * (2 * Real.pi / ↑M)))) ≤ ↑N * ↑M / 4 / Real.pi * (Real.exp (-b * s) * Real.exp (s * (2 * Real.pi / ↑N) ^ 2 / 12) * Real.exp (s * (2 * Real.pi / ↑M) ^ 2 / 12))
          apply le_of_eq; /-> ⊢ s * Real.exp (-b * s) * (Real.exp (s * (2 * Real.pi / ↑N) ^ 2 / 12) * Real.exp (s * (2 * Real.pi / ↑M) ^ 2 / 12) * (Real.pi / s / (2 * Real.pi / ↑N * (2 * Real.pi / ↑M)))) = ↑N * ↑M / 4 / Real.pi * (Real.exp (-b * s) * Real.exp (s * (2 * Real.pi / ↑N) ^ 2 / 12) * Real.exp (s * (2 * Real.pi / ↑M) ^ 2 / 12)) -/ field
      _ ≤ _ := by simp only [← Real.exp_add]; gcongr; /-> ⊢ -b * s + s * (2 * Real.pi / ↑N) ^ 2 / 12 + s * (2 * Real.pi / ↑M) ^ 2 / 12 ≤ -(499 / 500 * b) * s -/ linear_combination s / 12 * h
  --> ⊢ ∫ (x : ℝ) in Set.Ioi 0, ↑N * ↑M / 4 / Real.pi * Real.exp (-(499 / 500 * b) * x) ∂volume ≤ 7974 / 10 ^ 5 * (↑N * ↑M) / b
  · rw [integral_const_mul, integral_exp_mul_Ioi hb', mul_zero, Real.exp_zero, neg_div_neg_eq]
    --> ⊢ ↑N * ↑M / 4 / Real.pi * (1 / (499 / 500 * b)) ≤ 7974 / 10 ^ 5 * (↑N * ↑M) / b
    grw [← show (500 / 499 / 4 / (7974 / 10 ^ 5) : ℝ) ≤ Real.pi by linarith [Real.pi_gt_d4]]
    --> ⊢ ↑N * ↑M / 4 / (500 / 499 / 4 / (7974 / 10 ^ 5)) * (1 / (499 / 500 * b)) ≤ 7974 / 10 ^ 5 * (↑N * ↑M) / b
    apply le_of_eq; /-> ⊢ ↑N * ↑M / 4 / (500 / 499 / 4 / (7974 / 10 ^ 5)) * (1 / (499 / 500 * b)) = 7974 / 10 ^ 5 * (↑N * ↑M) / b -/ ring

theorem lap_add_le (x y : ZMod N) : lap N (x + y) ≤ 2 * lap N x + 2 * lap N y := by
  simp only [lap_eq, cs_add]
  --> ⊢ 2 - 2 * (cs x * cs y - sn x * sn y) ≤ 2 * (2 - 2 * cs x) + 2 * (2 - 2 * cs y)
  linarith [sq_nonneg (2 - cs x - cs y), sq_nonneg (sn x - sn y), cs_sq_add_sn_sq x, cs_sq_add_sn_sq y]

theorem lap2_neg (k : Tor N M) : lap2 (-k) = lap2 k := by simp [lap2, lap_neg]

theorem lap2_le (p q : Tor N M) : lap2 p ≤ 2 * lap2 (p + q) + 2 * lap2 q := by
  have h1 := lap_add_le (p.1 + q.1) (-q.1)
  --> h1 : lap N (p.1 + q.1 + -q.1) ≤ 2 * lap N (p.1 + q.1) + 2 * lap N (-q.1)
  have h2 := lap_add_le (p.2 + q.2) (-q.2)
  --> h2 : lap M (p.2 + q.2 + -q.2) ≤ 2 * lap M (p.2 + q.2) + 2 * lap M (-q.2)
  simp only [add_neg_cancel_right, lap_neg, lap2, Prod.fst_add, Prod.snd_add] at *
  --> h1 : lap N p.1 ≤ 2 * lap N (p.1 + q.1) + 2 * lap N q.1
  --> h2 : lap M p.2 ≤ 2 * lap M (p.2 + q.2) + 2 * lap M q.2
  --> ⊢ lap N p.1 + lap M p.2 ≤ 2 * (lap N (p.1 + q.1) + lap M (p.2 + q.2)) + 2 * (lap N q.1 + lap M q.2)
  linarith

theorem angle_sq_le (k : ZMod N) : angle k ^ 2 ≤ 4 * lap N k := by
  grw [← mode_le_lap, mode, Nat.cast_natAbs, Int.cast_abs, angle, mul_pow, Real.pi_le_four, ← sq_abs (k.valMinAbs : ℝ)]
  --> ⊢ (2 * 4 / ↑N) ^ 2 * |↑k.valMinAbs| ^ 2 ≤ 4 * (4 * |↑k.valMinAbs| / ↑N) ^ 2
  apply le_of_eq; /-> ⊢ (2 * 4 / ↑N) ^ 2 * |↑k.valMinAbs| ^ 2 = 4 * (4 * |↑k.valMinAbs| / ↑N) ^ 2 -/ ring

theorem angle_add_sq_le {p q : ZMod N} (hp : lap N p ≤ 1 / 10 ^ 5) (hq : lap N q ≤ 1 / 10 ^ 5) :
    (angle p + angle q) ^ 2 ≤ 10001 / 10 ^ 4 * lap N (p + q) := by
  have e := lap_intCast (N := N) (p.valMinAbs + q.valMinAbs)
  --> e : lap N ↑(p.valMinAbs + q.valMinAbs) = 2 - 2 * Real.cos (2 * Real.pi * ↑(p.valMinAbs + q.valMinAbs) / ↑N)
  simp only [Int.cast_add, ZMod.coe_valMinAbs] at e
  --> e : lap N (p + q) = 2 - 2 * Real.cos (2 * Real.pi * (↑p.valMinAbs + ↑q.valMinAbs) / ↑N)
  rw [e, mul_div_right_comm, mul_add, ← angle, ← angle]
  --> ⊢ (angle p + angle q) ^ 2 ≤ 10001 / 10 ^ 4 * (2 - 2 * Real.cos (angle p + angle q))
  have h : (angle p + angle q) ^ 2 ≤ 16 / 10 ^ 5 := by
    linarith [angle_sq_le p, angle_sq_le q, sq_nonneg (angle p - angle q)]
  generalize angle p + angle q = x at h
  --> x : ℝ;  h : x ^ 2 ≤ 16 / 10 ^ 5  ⊢ x ^ 2 ≤ 10001 / 10 ^ 4 * (2 - 2 * Real.cos x)
  have := (abs_le.1 (Real.cos_bound ((sq_le_one_iff_abs_le_one x).1 (by linarith)))).2
  --> this : Real.cos x - (1 - x ^ 2 / 2) ≤ |x| ^ 4 * (5 / 96)
  rw [Even.pow_abs (by decide)] at this
  --> this : Real.cos x - (1 - x ^ 2 / 2) ≤ x ^ 4 * (5 / 96)
  linarith [mul_le_mul_of_nonneg_left h (sq_nonneg x), sq_nonneg x]

/-- The free propagator. -/
def prop (b : ℝ) (k : Tor N M) : ℝ := 1 / (b + lap2 k)

omit [NeZero N] [NeZero M] in
theorem add_lap2_pos (hb : 0 < b) (k : Tor N M) : 0 < b + lap2 k := add_pos_of_pos_of_nonneg hb (lap2_nonneg k)

omit [NeZero N] [NeZero M] in
theorem prop_pos (hb : 0 < b) (k : Tor N M) : 0 < prop b k := one_div_pos.2 (add_lap2_pos hb k)

theorem prop_add_le (hb : 0 < b) {p q : Tor N M} (hp : lap2 p ≤ 1 / 10 ^ 5) (hq : lap2 q ≤ 1 / 10 ^ 5) :
    prop b (p + q) ≤ 10001 / 10 ^ 4 / (b + normSq (angle2 p + angle2 q)) := by
  rw [prop, div_le_div_iff₀ (add_lap2_pos hb _) (add_pos_of_pos_of_nonneg hb (normSq_nonneg _))]
  --> ⊢ 1 * (b + normSq (angle2 p + angle2 q)) ≤ 10001 / 10 ^ 4 * (b + lap2 (p + q))
  simp only [lap2, normSq_apply, angle2, Complex.add_re, Complex.add_im, Prod.fst_add, Prod.snd_add] at *
  --> hp : lap N p.1 + lap M p.2 ≤ 1 / 10 ^ 5;  hq : lap N q.1 + lap M q.2 ≤ 1 / 10 ^ 5
  --> ⊢ 1 * (b + ((angle p.1 + angle q.1) * (angle p.1 + angle q.1) + (angle p.2 + angle q.2) * (angle p.2 + angle q.2))) ≤ 10001 / 10 ^ 4 * (b + (lap N (p.1 + q.1) + lap M (p.2 + q.2)))
  linarith [angle_add_sq_le (le_of_add_le_of_nonneg_left hp (lap_nonneg _)) (le_of_add_le_of_nonneg_left hq (lap_nonneg _)),
    angle_add_sq_le (le_of_add_le_of_nonneg_right hp (lap_nonneg _)) (le_of_add_le_of_nonneg_right hq (lap_nonneg _))]

theorem prop_le (hb : 0 < b) {p : Tor N M} (hp : lap2 p ≤ 1 / 10 ^ 5) :
    prop b p ≤ 10001 / 10 ^ 4 / (b + normSq (angle2 p)) := by
  simpa [angle2, angle, normSq_apply] using prop_add_le hb hp (q := 0) (by simp [lap2, lap_zero])

omit [NeZero N] [NeZero M] in
theorem prop_le_const (hb : 0 < b) {p : Tor N M} (hp : 1 / 10 ^ 6 ≤ lap2 p) : prop b p ≤ 10 ^ 6 :=
  (div_le_iff₀ (add_lap2_pos hb p)).2 (by linarith)

/-- The correlation length is much larger than the lattice spacing and much smaller than the torus. -/
structure Window (N M : ℕ) (b : ℝ) : Prop where
  pos : 0 < b
  le : b ≤ 1 / 10 ^ 40
  ge : (2 * Real.pi / N) ^ 2 + (2 * Real.pi / M) ^ 2 ≤ 3 / 125 * b

theorem sum_tor_const (c : ℝ) : ∑ _ : Tor N M, c = N * M * c := by simp

theorem bubble_le (h : Window N M b) : ∑ k : Tor N M, prop b k ^ 2 ≤ 798 / 10 ^ 4 / b * (N * M) := by
  have hb := h.pos
  --> hb : 0 < b
  have h1 (k : Tor N M) : prop b k ^ 2 ≤ (10001 / 10 ^ 4) ^ 2 * (1 / (b + normSq (angle2 k + 0)) ^ 2) + (10 ^ 6) ^ 2 := by
    have := prop_pos hb k
    --> this : 0 < prop b k
    rcases le_total (lap2 k) (1 / 10 ^ 5) with hk | hk
    --> hk : lap2 k ≤ 1 / 10 ^ 5
    · grw [prop_le hb hk, add_zero, mul_one_div, div_pow]; /-> ⊢ (10001 / 10 ^ 4) ^ 2 / (b + normSq (angle2 k)) ^ 2 ≤ (10001 / 10 ^ 4) ^ 2 / (b + normSq (angle2 k)) ^ 2 + (10 ^ 6) ^ 2 -/ simp
    --> hk : 1 / 10 ^ 5 ≤ lap2 k
    · grw [prop_le_const hb (by linarith)]; /-> ⊢ (10 ^ 6) ^ 2 ≤ (10001 / 10 ^ 4) ^ 2 * (1 / (b + normSq (angle2 k + 0)) ^ 2) + (10 ^ 6) ^ 2 -/ exact le_add_of_nonneg_left (by positivity)
  grw [sum_le_sum fun k _ => h1 k, sum_add_distrib, ← Finset.mul_sum, sum_angle2_le 0 hb h.ge, sum_tor_const]
  --> ⊢ (10001 / 10 ^ 4) ^ 2 * (7974 / 10 ^ 5 * (↑N * ↑M) / b) + ↑N * ↑M * (10 ^ 6) ^ 2 ≤ 798 / 10 ^ 4 / b * (↑N * ↑M)
  have h2 : (0 : ℝ) ≤ N * M := by positivity
  linear_combination (798 / 10 ^ 4 - (10001 / 10 ^ 4) ^ 2 * (7974 / 10 ^ 5) - 1 / 10 ^ 28) / b * h2
    + (10 ^ 12 * N * M : ℝ) * (one_le_div hb).2 h.le

theorem sunset_lattice (h : Window N M b) :
    ∑ q : Tor N M, ∑ p, prop b q * (prop b p * prop b (p + q)) ≤ 1494 / 10 ^ 5 / b * (N * M) ^ 2 := by
  have hb := h.pos
  --> hb : 0 < b
  let r (k : Tor N M) := prop b k ^ 2 / 10 ^ 8 + 10 ^ 32
  have hr (k) : 10 ^ 12 * prop b k ≤ r k := by simp only [r]; /-> ⊢ 10 ^ 12 * prop b k ≤ prop b k ^ 2 / 10 ^ 8 + 10 ^ 32 -/ linarith [sq_nonneg (prop b k - 10 ^ 20), prop_pos hb k]
  have r0 (k) : 0 ≤ r k := by positivity
  have h0 (p q) (hp : 1 / 10 ^ 5 ≤ lap2 p) : prop b q * (prop b p * prop b (p + q)) ≤ r q + r (p + q) := by
    have := prop_pos hb q; have := prop_pos hb (p + q)
    --> this✝ : 0 < prop b q;  this : 0 < prop b (p + q)
    grw [prop_le_const hb (p := p) (by linarith)]
    --> ⊢ prop b q * (10 ^ 6 * prop b (p + q)) ≤ r q + r (p + q)
    rcases le_total (1 / 10 ^ 6) (lap2 q) with hq | hq
    --> hq : 1 / 10 ^ 6 ≤ lap2 q
    · grw [prop_le_const hb hq]; /-> ⊢ 10 ^ 6 * (10 ^ 6 * prop b (p + q)) ≤ r q + r (p + q) -/ linarith [hr (p + q), r0 q]
    --> hq : lap2 q ≤ 1 / 10 ^ 6
    · grw [prop_le_const hb (p := p + q) (by linarith [lap2_le p q])]; /-> ⊢ prop b q * (10 ^ 6 * 10 ^ 6) ≤ r q + r (p + q) -/ linarith [hr q, r0 (p + q)]
  have h1 (p q) : prop b q * (prop b p * prop b (p + q)) ≤ (10001 / 10 ^ 4) ^ 3 * (1 / (b + normSq (angle2 q))
      / ((b + normSq (angle2 p)) * (b + normSq (angle2 p + angle2 q)))) + (r p + r q + r (p + q)) := by
    have := normSq_nonneg (angle2 p); have := normSq_nonneg (angle2 q); have := normSq_nonneg (angle2 p + angle2 q)
    --> this✝¹ : 0 ≤ normSq (angle2 p);  this✝ : 0 ≤ normSq (angle2 q)
    --> this : 0 ≤ normSq (angle2 p + angle2 q)
    rcases le_total (1 / 10 ^ 5) (lap2 p) with hp | hp
    --> hp : 1 / 10 ^ 5 ≤ lap2 p
    · exact le_add_of_nonneg_of_le (by positivity) (by linarith [h0 p q hp, r0 p])
    --> hp : lap2 p ≤ 1 / 10 ^ 5
    rcases le_total (1 / 10 ^ 5) (lap2 q) with hq | hq
    --> hq : 1 / 10 ^ 5 ≤ lap2 q
    · exact le_add_of_nonneg_of_le (by positivity) (by rw [add_comm p]; /-> ⊢ prop b q * (prop b p * prop b (q + p)) ≤ r p + r q + r (q + p) -/ linarith [h0 q p hq, r0 q])
    --> hq : lap2 q ≤ 1 / 10 ^ 5
    refine le_add_of_le_of_nonneg ?_ (by positivity)
    --> ⊢ prop b q * (prop b p * prop b (p + q)) ≤ (10001 / 10 ^ 4) ^ 3 * (1 / (b + normSq (angle2 q)) / ((b + normSq (angle2 p)) * (b + normSq (angle2 p + angle2 q))))
    have := prop_pos hb p; have := prop_pos hb (p + q)
    --> this✝ : 0 < prop b p;  this : 0 < prop b (p + q)
    grw [prop_le hb hq, prop_le hb hp, prop_add_le hb hp hq]
    --> ⊢ 10001 / 10 ^ 4 / (b + normSq (angle2 q)) * (10001 / 10 ^ 4 / (b + normSq (angle2 p)) * (10001 / 10 ^ 4 / (b + normSq (angle2 p + angle2 q)))) ≤ …
    apply le_of_eq; /-> ⊢ 10001 / 10 ^ 4 / (b + normSq (angle2 q)) * (10001 / 10 ^ 4 / (b + normSq (angle2 p)) * (10001 / 10 ^ 4 / (b + normSq (angle2 p + angle2 q)))) = (10001 / 10 ^ 4) ^ 3 * (1 / (b + normSq (angle2 q)) / ((b + normSq (angle2 p)) * (b + normSq (angle2 p + angle2 q)))) -/ field
  have e (q) : ∑ p, r (p + q) = ∑ p, r p := Equiv.sum_comp (.addRight q) r
  grw [sum_le_sum fun q _ => sum_le_sum fun p _ => h1 p q]
  --> ⊢ ∑ i, ∑ i_1, ((10001 / 10 ^ 4) ^ 3 * (1 / (b + normSq (angle2 i)) / ((b + normSq (angle2 i_1)) * (b + normSq (angle2 i_1 + angle2 i)))) + (r i_1 + r i + r (i_1 + i))) ≤ 1494 / 10 ^ 5 / b * (↑N * ↑M) ^ 2
  simp only [sum_add_distrib, e, ← Finset.mul_sum, sum_tor_const]
  --> ⊢ (10001 / 10 ^ 4) ^ 3 * ∑ i, ∑ i_1, 1 / (b + normSq (angle2 i)) / … + (↑N * ↑M * ∑ x, r x + ↑N * ↑M * ∑ x, r x + ↑N * ↑M * ∑ x, r x) ≤ 1494 / 10 ^ 5 / b * (↑N * ↑M) ^ 2
  simp only [r, sum_add_distrib, ← sum_div, sum_tor_const]
  --> ⊢ … + (↑N * ↑M * ((∑ i, prop b i ^ 2) / 10 ^ 8 + ↑N * ↑M * 10 ^ 32) + ↑N * ↑M * ((∑ i, prop b i ^ 2) / 10 ^ 8 + ↑N * ↑M * 10 ^ 32) + ↑N * ↑M * ((∑ i, prop b i ^ 2) / 10 ^ 8 + ↑N * ↑M * 10 ^ 32)) ≤ 1494 / 10 ^ 5 / b * (↑N * ↑M) ^ 2
  grw [sunset_le hb (by positivity) fun θ b' hb' => sum_angle2_le θ (hb.trans_le hb') (by linarith [h.ge]), bubble_le h]
  --> ⊢ (10001 / 10 ^ 4) ^ 3 * ((7974 / 10 ^ 5 * (↑N * ↑M)) ^ 2 / b * (3169 / 1350)) + (↑N * ↑M * (798 / 10 ^ 4 / b * (↑N * ↑M) / 10 ^ 8 + ↑N * ↑M * 10 ^ 32) + ↑N * ↑M * (798 / 10 ^ 4 / b * (↑N * ↑M) / 10 ^ 8 + ↑N * ↑M * 10 ^ 32) + ↑N * ↑M * (798 / 10 ^ 4 / b * (↑N * ↑M) / 10 ^ 8 + ↑N * ↑M * 10 ^ 32)) ≤ 1494 / 10 ^ 5 / b * (↑N * ↑M) ^ 2
  linear_combination (1494 / 10 ^ 5 - (10001 / 10 ^ 4) ^ 3 * (7974 / 10 ^ 5) ^ 2 * (3169 / 1350) - 3 * 10798 / 10 ^ 12) / b
    * sq_nonneg (N * M : ℝ) + 3 * 10 ^ 32 * (N * M : ℝ) ^ 2 * (one_le_div hb).2 h.le

end
end Phi.Gap
end

section -- Phi.Gap.Ferro
/-! # Finite φ⁴ ferromagnets: integration by parts and Griffiths' inequalities (owner: helper4) -/

namespace Phi.Gap
noncomputable section
open Filter Topology MeasureTheory Finset MvPolynomial

variable {ι : Type}

/-- The monomial of a multiset of sites. -/
def mon (A : Multiset ι) : MvPolynomial ι ℝ := (A.map X).prod

theorem mon_zero : mon (0 : Multiset ι) = 1 := by simp [mon]
theorem mon_cons (x : ι) (A : Multiset ι) : mon (x ::ₘ A) = X x * mon A := by simp [mon]
theorem mon_add (A B : Multiset ι) : mon (A + B) = mon A * mon B := by simp [mon]
theorem mon_pair (x y : ι) : mon {x, y} = X x * X y := by simp [mon]

variable [Fintype ι]

theorem integrable_eval_gauss {ε : ℝ} (hε : 0 < ε) (p : MvPolynomial ι ℝ) :
    Integrable fun φ => eval φ p * Real.exp (-ε * ∑ x, φ x ^ 2) := by
  induction p using MvPolynomial.induction_on' with
  --> q : MvPolynomial ι ℝ;  hp : Integrable (fun φ => (eval φ) p * Real.exp (-ε * ∑ x, φ x ^ 2)) volume
  --> hq : Integrable (fun φ => (eval φ) q * Real.exp (-ε * ∑ x, φ x ^ 2)) volume
  --> ⊢ Integrable (fun φ => (eval φ) (p + q) * Real.exp (-ε * ∑ x, φ x ^ 2)) volume
  | add p q hp hq => simpa only [map_add, add_mul] using hp.fun_add hq
  | monomial m a =>
    --> m : ι →₀ ℕ;  a : ℝ
    --> ⊢ Integrable (fun φ => (eval φ) ((monomial m) a) * Real.exp (-ε * ∑ x, φ x ^ 2)) volume
    simp only [eval_monomial, Finsupp.prod_pow, Finset.mul_sum, Real.exp_sum, mul_assoc, ← prod_mul_distrib]
    --> ⊢ Integrable (fun φ => a * ∏ x, φ x ^ m x * Real.exp (-ε * φ x ^ 2)) volume
    simpa only [Real.rpow_natCast] using! (Integrable.fintype_prod fun i =>
      integrable_rpow_mul_exp_neg_mul_sq hε (neg_one_lt_zero.trans_le (m i).cast_nonneg)).const_mul a

theorem integrable_eval_mul {W : (ι → ℝ) → ℝ} {ε B : ℝ} (hε : 0 < ε) (hW : AEStronglyMeasurable W)
    (h : ∀ φ, |W φ| ≤ B * Real.exp (-ε * ∑ x, φ x ^ 2)) (p : MvPolynomial ι ℝ) :
    Integrable fun φ => eval φ p * W φ := by
  refine ((integrable_eval_gauss hε p).norm.const_mul B).mono' (p.continuous_eval.aestronglyMeasurable.mul hW)
    (.of_forall fun φ => ?_)
  --> φ : ι → ℝ  ⊢ ‖(eval φ) p * W φ‖ ≤ B * ‖(eval φ) p * Real.exp (-ε * ∑ x, φ x ^ 2)‖
  simp only [norm_mul, Real.norm_eq_abs, Real.abs_exp]
  --> ⊢ |(eval φ) p| * |W φ| ≤ B * (|(eval φ) p| * Real.exp (-ε * ∑ x, φ x ^ 2))
  grw [h, mul_left_comm]

/-- The couplings of a ferromagnet. -/
structure Mag (ι : Type) where
  J : ι → ι → ℝ
  lam : ℝ
  symm : ∀ x y, J x y = J y x
  nonneg : ∀ x y, 0 ≤ J x y
  pos : 0 < lam

namespace Mag
variable (m : Mag ι) (t : ι → ℝ)

/-- The Boltzmann weight with local masses `t`. -/
def W (φ : ι → ℝ) : ℝ := Real.exp (∑ x, ∑ y, m.J x y / 2 * (φ x * φ y) - ∑ x, m.lam * (φ x ^ 2 + 2 * t x) ^ 2)

theorem W_pos (φ : ι → ℝ) : 0 < m.W t φ := Real.exp_pos _

theorem W_le : ∀ᶠ κ : ℝ in atTop, ∃ B, ∀ t φ,
    |m.W t φ| ≤ Real.exp (B - 2 * κ * ∑ x, t x) * Real.exp (-1 * ∑ x, φ x ^ 2) := by
  filter_upwards [eventually_ge_atTop (∑ x, ∑ y, m.J x y / 2 + 1)] with κ hκ
  --> κ : ℝ;  hκ : ∑ x, ∑ y, m.J x y / 2 + 1 ≤ κ
  refine ⟨∑ _ : ι, κ ^ 2 / 4 / m.lam, fun t φ => ?_⟩
  --> t φ : ι → ℝ
  --> ⊢ |m.W t φ| ≤ Real.exp (∑ x, κ ^ 2 / 4 / m.lam - 2 * κ * ∑ x, t x) * Real.exp (-1 * ∑ x, φ x ^ 2)
  rw [W, Real.abs_exp, ← Real.exp_add, Real.exp_le_exp]
  --> ⊢ ∑ x, ∑ y, m.J x y / 2 * (φ x * φ y) - ∑ x, m.lam * (φ x ^ 2 + 2 * t x) ^ 2 ≤ ∑ x, κ ^ 2 / 4 / m.lam - 2 * κ * ∑ x, t x + -1 * ∑ x, φ x ^ 2
  have h (x) := single_le_sum (fun x _ => sq_nonneg (φ x)) (mem_univ x)
  --> h : ∀ (x : ι), φ x ^ 2 ≤ ∑ x, φ x ^ 2
  have h1 : ∑ x, ∑ y, m.J x y / 2 * (φ x * φ y) ≤ (∑ x, ∑ y, m.J x y / 2) * ∑ x, φ x ^ 2 := by
    simp only [sum_mul]
    --> ⊢ ∑ x, ∑ y, m.J x y / 2 * (φ x * φ y) ≤ ∑ x, ∑ i, m.J x i / 2 * ∑ x, φ x ^ 2
    gcongr with x _ y
    --> x : ι;  a✝¹ : x ∈ univ;  y : ι;  a✝ : y ∈ univ  ⊢ 0 ≤ m.J x y / 2
    · linarith [m.nonneg x y]
    --> x : ι;  a✝¹ : x ∈ univ;  y : ι;  a✝ : y ∈ univ  ⊢ φ x * φ y ≤ ∑ x, φ x ^ 2
    · linarith [h x, h y, sq_nonneg (φ x - φ y)]
  have h2 : ∑ x, (κ * φ x ^ 2 + 2 * κ * t x - m.lam * (φ x ^ 2 + 2 * t x) ^ 2) ≤ ∑ _ : ι, κ ^ 2 / 4 / m.lam :=
    sum_le_sum fun x _ => (le_div_iff₀ m.pos).2 (by linarith [sq_nonneg (κ / 2 - m.lam * (φ x ^ 2 + 2 * t x))])
  --> h2 : ∑ x, (κ * φ x ^ 2 + 2 * κ * t x - m.lam * (φ x ^ 2 + 2 * t x) ^ 2) ≤ ∑ x, κ ^ 2 / 4 / m.lam
  rw [sum_sub_distrib, sum_add_distrib, ← Finset.mul_sum, ← Finset.mul_sum] at h2
  --> h2 : κ * ∑ i, φ i ^ 2 + 2 * κ * ∑ i, t i - ∑ x, m.lam * (φ x ^ 2 + 2 * t x) ^ 2 ≤ ∑ x, κ ^ 2 / 4 / m.lam
  linear_combination h1 + h2 + (∑ x, φ x ^ 2) * hκ

theorem integrable (p : MvPolynomial ι ℝ) : Integrable fun φ => eval φ p * m.W t φ := by
  obtain ⟨κ, B, h⟩ := m.W_le.exists
  --> κ B : ℝ
  --> h : ∀ (t φ : ι → ℝ), |m.W t φ| ≤ Real.exp (B - 2 * κ * ∑ x, t x) * Real.exp (-1 * ∑ x, φ x ^ 2)
  exact integrable_eval_mul one_pos (by unfold W; fun_prop) (h t) p

/-- The unnormalised expectation. -/
def E : MvPolynomial ι ℝ →ₗ[ℝ] ℝ where
  toFun p := ∫ φ, eval φ p * m.W t φ
  map_add' p q := by simp only [map_add, add_mul, integral_add (m.integrable t p) (m.integrable t q)]
  map_smul' c p := by simp [mul_assoc, integral_const_mul]

theorem E_apply (p : MvPolynomial ι ℝ) : m.E t p = ∫ φ, eval φ p * m.W t φ := rfl

theorem E_pos : 0 < m.E t 1 := by
  have := m.integrable t 1
  --> this : Integrable (fun φ => (eval φ) 1 * m.W t φ) volume
  simp only [E_apply, map_one, one_mul] at this ⊢
  --> this : Integrable (fun φ => m.W t φ) volume  ⊢ 0 < ∫ (φ : ι → ℝ), m.W t φ
  exact integral_exp_pos this

theorem E_le : ∀ᶠ κ : ℝ in atTop, ∀ p, ∃ A, ∀ t, |m.E t p| ≤ A * Real.exp (-(2 * κ * ∑ x, t x)) := by
  filter_upwards [m.W_le] with κ ⟨B, h⟩ p
  --> κ B : ℝ
  --> h : ∀ (t φ : ι → ℝ), |m.W t φ| ≤ Real.exp (B - 2 * κ * ∑ x, t x) * Real.exp (-1 * ∑ x, φ x ^ 2)
  --> p : MvPolynomial ι ℝ
  refine ⟨(∫ φ, ‖eval φ p * Real.exp (-1 * ∑ x, φ x ^ 2)‖) * Real.exp B, fun t => ?_⟩
  --> t : ι → ℝ
  --> ⊢ |(m.E t) p| ≤ (∫ (φ : ι → ℝ), ‖(eval φ) p * Real.exp (-1 * ∑ x, φ x ^ 2)‖) * Real.exp B * Real.exp (-(2 * κ * ∑ x, t x))
  rw [mul_assoc, ← Real.exp_add, ← integral_mul_const, ← sub_eq_add_neg, E_apply, ← Real.norm_eq_abs]
  --> ⊢ ‖∫ (φ : ι → ℝ), (eval φ) p * m.W t φ‖ ≤ ∫ (a : ι → ℝ), ‖(eval a) p * Real.exp (-1 * ∑ x, a x ^ 2)‖ * Real.exp (B - 2 * κ * ∑ x, t x)
  refine norm_integral_le_of_norm_le ((integrable_eval_gauss one_pos p).norm.mul_const _) (.of_forall fun φ => ?_)
  --> φ : ι → ℝ
  --> ⊢ ‖(eval φ) p * m.W t φ‖ ≤ ‖(eval φ) p * Real.exp (-1 * ∑ x, φ x ^ 2)‖ * Real.exp (B - 2 * κ * ∑ x, t x)
  simp only [norm_mul, Real.norm_eq_abs, Real.abs_exp]
  --> ⊢ |(eval φ) p| * |m.W t φ| ≤ |(eval φ) p| * Real.exp (-1 * ∑ x, φ x ^ 2) * Real.exp (B - 2 * κ * ∑ x, t x)
  grw [h]; apply le_of_eq; /-> ⊢ |(eval φ) p| * (Real.exp (B - 2 * κ * ∑ x, t x) * Real.exp (-1 * ∑ x, φ x ^ 2)) = … -/ ring

theorem E_deriv (v : ι → ℝ) (p : MvPolynomial ι ℝ) (s : ℝ) : HasDerivAt (fun s : ℝ => m.E (t + s • v) p)
    (-4 * m.lam * ∑ x, v x * (m.E (t + s • v) (X x * X x * p) + 2 * (t x + s * v x) * m.E (t + s • v) p)) s := by
  obtain ⟨κ, B, h⟩ := m.W_le.exists
  --> κ B : ℝ
  --> h : ∀ (t φ : ι → ℝ), |m.W t φ| ≤ Real.exp (B - 2 * κ * ∑ x, t x) * Real.exp (-1 * ∑ x, φ x ^ 2)
  let q := ∑ x, (-4 * m.lam * v x) • (X x * X x * p)
  let c := fun s : ℝ => ∑ x, -8 * m.lam * v x * (t x + s * v x)
  have bd {f : ℝ → ℝ} (hf : Continuous f) : ∃ b, ∀ᶠ s in 𝓝 s, f s ≤ b := (hf.tendsto s).isBoundedUnder_le
  obtain ⟨b₁, h₁⟩ := bd (f := fun s => |c s|) (by fun_prop)
  --> b₁ : ℝ;  h₁ : ∀ᶠ (s : ℝ) in 𝓝 s, |c s| ≤ b₁
  obtain ⟨b₂, h₂⟩ := bd (f := fun s => Real.exp (B - 2 * κ * ∑ x, (t + s • v) x)) (by fun_prop)
  --> b₂ : ℝ;  h₂ : ∀ᶠ (s : ℝ) in 𝓝 s, Real.exp (B - 2 * κ * ∑ x, (t + s • v) x) ≤ b₂
  have i (p : MvPolynomial ι ℝ) := (integrable_eval_gauss one_pos p).norm
  --> i : ∀ (p : MvPolynomial ι ℝ), Integrable (fun a => ‖(eval a) p * Real.exp (-1 * ∑ x, a x ^ 2)‖) volume
  refine (hasDerivAt_integral_of_dominated_loc_of_deriv_le (F' := fun s φ => eval φ (q + c s • p) * m.W (t + s • v) φ)
    (h₁.and h₂) (.of_forall fun s => (m.integrable (t + s • v) p).1) (m.integrable _ _) (m.integrable _ _).1
    (.of_forall fun φ s hs => ?_) (((i q).fun_add ((i p).const_mul b₁)).const_mul b₂)
    (.of_forall fun φ s _ => ?_)).2.congr_deriv ?_
  --> bd : ∀ {f : ℝ → ℝ}, Continuous f → ∃ b, ∀ᶠ (s : ℝ) in 𝓝 s✝, f s ≤ b
  --> h₁ : ∀ᶠ (s : ℝ) in 𝓝 s✝, |c s| ≤ b₁
  --> h₂ : ∀ᶠ (s : ℝ) in 𝓝 s✝, Real.exp (B - 2 * κ * ∑ x, (t + s • v) x) ≤ b₂;  φ : ι → ℝ
  --> hs : s ∈ {x | (fun x => |c x| ≤ b₁ ∧ Real.exp (B - 2 * κ * ∑ x_1, (t + x • v) x_1) ≤ b₂) x}
  --> ⊢ ‖(eval φ) (q + c s • p) * m.W (t + s • v) φ‖ ≤ b₂ * (‖(eval φ) q * Real.exp (-1 * ∑ x, φ x ^ 2)‖ + b₁ * ‖(eval φ) p * Real.exp (-1 * ∑ x, φ x ^ 2)‖)
  · have := (abs_nonneg _).trans hs.1
    --> this : 0 ≤ b₁
    grw [← hs.2, ← hs.1]
    --> ⊢ … ≤ Real.exp (B - 2 * κ * ∑ x, (t + s • v) x) * (… + |c s| * …)
    simp only [norm_mul, Real.norm_eq_abs, Real.abs_exp, map_add, smul_eval]
    --> ⊢ |(eval φ) q + c s * (eval φ) p| * |m.W (t + s • v) φ| ≤ … * (|(eval φ) q| * Real.exp (-1 * ∑ x, φ x ^ 2) + |c s| * (|(eval φ) p| * Real.exp (-1 * ∑ x, φ x ^ 2)))
    grw [h, abs_add_le, abs_mul]; apply le_of_eq; /-> ⊢ (|(eval φ) q| + |c s| * |(eval φ) p|) * (… * Real.exp (-1 * ∑ x, φ x ^ 2)) = Real.exp (B - 2 * κ * ∑ x, (t + s • v) x) * … -/ ring
  --> bd : ∀ {f : ℝ → ℝ}, Continuous f → ∃ b, ∀ᶠ (s : ℝ) in 𝓝 s✝, f s ≤ b
  --> h₁ : ∀ᶠ (s : ℝ) in 𝓝 s✝, |c s| ≤ b₁
  --> h₂ : ∀ᶠ (s : ℝ) in 𝓝 s✝, Real.exp (B - 2 * κ * ∑ x, (t + s • v) x) ≤ b₂;  φ : ι → ℝ
  --> x✝ : s ∈ {x | (fun x => |c x| ≤ b₁ ∧ Real.exp (B - 2 * κ * ∑ x_1, (t + x • v) x_1) ≤ b₂) x}
  --> ⊢ HasDerivAt (fun x => (eval φ) p * m.W (t + x • v) φ) ((eval φ) (q + c s • p) * m.W (t + s • v) φ) s
  · refine ((((HasDerivAt.fun_sum fun x _ => (((((hasDerivAt_mul_const (v x)).const_add (t x)).const_mul 2).const_add
      (φ x ^ 2)).fun_pow 2).const_mul m.lam).const_sub _).exp).const_mul _).congr_deriv ?_
    --> ⊢ (eval φ) p * (Real.exp (∑ x, ∑ y, m.J x y / 2 * (φ x * φ y) - ∑ i, m.lam * (φ i ^ 2 + 2 * (t i + s * v i)) ^ 2) * -∑ i, m.lam * (↑2 * (φ i ^ 2 + 2 * (t i + s * v i)) ^ (2 - 1) * (2 * v i))) = (eval φ) (q + c s • p) * m.W (t + s • v) φ
    rw [mul_left_comm, mul_comm]; congr 1
    --> ⊢ (eval φ) p * … = (eval φ) (q + c s • p)
    simp only [q, c, map_add, map_sum, smul_eval, map_mul, eval_X, sum_mul, ← sum_add_distrib, ← sum_neg_distrib,
      Finset.mul_sum]
    --> ⊢ ∑ i, (eval φ) p * -(m.lam * …) = ∑ x, (-4 * m.lam * v x * (φ x * φ x * (eval φ) p) + -8 * m.lam * v x * (t x + s * v x) * (eval φ) p)
    congr! 1; /-> x✝ : ι;  a✝ : x✝ ∈ univ  ⊢ (eval φ) p * -(m.lam * (↑2 * (φ x✝ ^ 2 + 2 * (t x✝ + s * v x✝)) ^ (2 - 1) * (2 * v x✝))) = -4 * m.lam * v x✝ * (φ x✝ * φ x✝ * (eval φ) p) + -8 * m.lam * v x✝ * (t x✝ + s * v x✝) * (eval φ) p -/ ring
  --> ⊢ ∫ (a : ι → ℝ), (eval a) (q + c s • p) * m.W (t + s • v) a = -4 * m.lam * …
  · simp only [← E_apply]
    --> ⊢ (m.E (t + s • v)) (q + c s • p) = …
    simp only [q, c, map_add, map_sum, map_smul, smul_eq_mul, sum_mul, ← sum_add_distrib, Finset.mul_sum]
    --> ⊢ ∑ x, (-4 * m.lam * v x * (m.E (t + s • v)) (X x * X x * p) + -8 * m.lam * v x * (t x + s * v x) * (m.E (t + s • v)) p) = ∑ i, -4 * m.lam * (v i * ((m.E (t + s • v)) (X i * X i * p) + 2 * (t i + s * v i) * (m.E (t + s • v)) p))
    congr! 1; /-> x✝ : ι;  a✝ : x✝ ∈ univ  ⊢ -4 * m.lam * v x✝ * (m.E (t + s • v)) (X x✝ * X x✝ * p) + -8 * m.lam * v x✝ * (t x✝ + s * v x✝) * (m.E (t + s • v)) p = -4 * m.lam * (v x✝ * ((m.E (t + s • v)) (X x✝ * X x✝ * p) + 2 * (t x✝ + s * v x✝) * (m.E (t + s • v)) p)) -/ ring

/-- The expectation. -/
def av : MvPolynomial ι ℝ →ₗ[ℝ] ℝ := (m.E t 1)⁻¹ • m.E t

theorem av_apply (p : MvPolynomial ι ℝ) : m.av t p = m.E t p / m.E t 1 := inv_mul_eq_div _ _

theorem av_one : m.av t 1 = 1 := by rw [av_apply, div_self (m.E_pos t).ne']

theorem av_mul_self (p : MvPolynomial ι ℝ) : 0 ≤ m.av t (p * p) := by
  rw [av_apply, E_apply]
  --> ⊢ 0 ≤ (∫ (φ : ι → ℝ), (eval φ) (p * p) * m.W t φ) / (m.E t) 1
  exact div_nonneg (integral_nonneg fun φ => mul_nonneg (by rw [map_mul]; exact mul_self_nonneg _) (m.W_pos t φ).le)
    (m.E_pos t).le

/-- The two-point function. -/
def G (x y : ι) : ℝ := m.av t (X x * X y)

theorem G_symm (x y : ι) : m.G t x y = m.G t y x := by rw [G, G, mul_comm]

theorem av_deriv (v : ι → ℝ) (p : MvPolynomial ι ℝ) (s : ℝ) : HasDerivAt (fun s : ℝ => m.av (t + s • v) p)
    (-4 * m.lam * ∑ x, v x * (m.av (t + s • v) (X x * X x * p) - m.G (t + s • v) x x * m.av (t + s • v) p)) s := by
  simp only [G, av_apply]
  --> ⊢ HasDerivAt (fun s => (m.E (t + s • v)) p / (m.E (t + s • v)) 1) (-4 * m.lam * ∑ x, v x * ((m.E (t + s • v)) (X x * X x * p) / (m.E (t + s • v)) 1 - (m.E (t + s • v)) (X x * X x) / (m.E (t + s • v)) 1 * ((m.E (t + s • v)) p / (m.E (t + s • v)) 1))) s
  have := m.E_pos (t + s • v)
  --> this : 0 < (m.E (t + s • v)) 1
  refine ((m.E_deriv t v p s).div (m.E_deriv t v 1 s) this.ne').congr_deriv ?_
  --> ⊢ ((-4 * m.lam * ∑ x, v x * ((m.E (t + s • v)) (X x * X x * p) + 2 * (t x + s * v x) * (m.E (t + s • v)) p)) * (m.E (t + s • v)) 1 - (m.E (t + s • v)) p * (-4 * m.lam * ∑ x, v x * ((m.E (t + s • v)) (X x * X x * 1) + 2 * (t x + s * v x) * (m.E (t + s • v)) 1))) / (m.E (t + s • v)) 1 ^ 2 = -4 * m.lam * …
  simp only [Finset.mul_sum, sum_mul, ← sum_sub_distrib, sum_div, mul_one]
  congr! 1; /-> x✝ : ι;  a✝ : x✝ ∈ univ  ⊢ (long) -/ field

theorem av_continuous (p : MvPolynomial ι ℝ) : Continuous fun s : ℝ => m.av (fun _ => s) p := by
  convert continuous_iff_continuousAt.2 fun s => (m.av_deriv 0 1 p s).continuousAt
  --> x✝¹ : ℝ;  x✝ : ι  ⊢ x✝¹ = (0 + x✝¹ • 1) x✝
  simp

theorem av_mvt {t₀ t : ι → ℝ} (h : t₀ ≤ t) (p : MvPolynomial ι ℝ) : ∃ t' ≥ t₀, m.av t₀ p - m.av t p
    = 4 * m.lam * ∑ x, (t x - t₀ x) * (m.av t' (X x * X x * p) - m.G t' x x * m.av t' p) := by
  have d := m.av_deriv t₀ (t - t₀) p
  --> d : ∀ (s : ℝ), HasDerivAt (fun s => (m.av (t₀ + s • (t - t₀))) p) (-4 * m.lam * ∑ x, (t - t₀) x * ((m.av (t₀ + s • (t - t₀))) (X x * X x * p) - m.G (t₀ + s • (t - t₀)) x x * (m.av (t₀ + s • (t - t₀))) p)) s
  obtain ⟨s, hs, e⟩ := exists_hasDerivAt_eq_slope _ _ one_pos (HasDerivAt.continuousOn fun s _ => d s) fun s _ => d s
  --> s : ℝ;  hs : s ∈ Set.Ioo 0 1
  --> e : -4 * m.lam * ∑ x, (t - t₀) x * ((m.av (t₀ + s • (t - t₀))) (X x * X x * p) - m.G (t₀ + s • (t - t₀)) x x * (m.av (t₀ + s • (t - t₀))) p) = ((m.av (t₀ + 1 • (t - t₀))) p - (m.av (t₀ + 0 • (t - t₀))) p) / (1 - 0)
  refine ⟨t₀ + s • (t - t₀), le_add_of_nonneg_right (smul_nonneg hs.1.le (sub_nonneg.2 h)), ?_⟩
  --> ⊢ (m.av t₀) p - (m.av t) p = 4 * m.lam * ∑ x, (t x - t₀ x) * ((m.av (t₀ + s • (t - t₀))) (X x * X x * p) - m.G (t₀ + s • (t - t₀)) x x * (m.av (t₀ + s • (t - t₀))) p)
  simp only [one_smul, zero_smul, add_zero, add_sub_cancel, Pi.sub_apply] at e
  --> e : -4 * m.lam * ∑ x, (t x - t₀ x) * … = ((m.av t) p - (m.av t₀) p) / (1 - 0)
  linear_combination e

theorem av_rename (e : ι ≃ ι) (he : ∀ x y, m.J (e x) (e y) = m.J x y) (s : ℝ) (p : MvPolynomial ι ℝ) :
    m.av (fun _ => s) (rename e p) = m.av (fun _ => s) p := by
  rw [av_apply, av_apply, E_apply, E_apply _ _ p,
    ← (volume_preserving_arrowCongr' e.symm (.refl ℝ) (.id _)).integral_comp' fun φ => eval φ p * _]
  --> ⊢ (∫ (φ : ι → ℝ), (eval φ) ((rename ⇑e) p) * m.W (fun x => s) φ) / (m.E fun x => s) 1 = (∫ (x : ι → ℝ), (eval ((MeasurableEquiv.arrowCongr' e.symm (MeasurableEquiv.refl ℝ)) x)) p * m.W (fun x => s) ((MeasurableEquiv.arrowCongr' e.symm (MeasurableEquiv.refl ℝ)) x) ∂volume) / (m.E fun x => s) 1
  congr 2; ext φ
  --> φ : ι → ℝ  ⊢ … = (eval (… φ)) p * m.W (fun x => s) (… φ)
  rw [eval_rename, W, W]; congr 3
  --> ⊢ ∑ x, ∑ y, m.J x y / 2 * (φ x * φ y) = ∑ x, ∑ y, m.J x y / 2 * (… φ x * … φ y)
  · rw [← e.sum_comp]; congr! 1 with x
    --> x : ι;  a✝ : x ∈ univ  ⊢ ∑ y, m.J (e x) y / 2 * (φ (e x) * φ y) = …
    rw [← e.sum_comp]; simp only [he]; /-> ⊢ ∑ x_1, m.J x x_1 / 2 * (φ (e x) * φ (e x_1)) = … -/ rfl
  --> ⊢ ∑ x, m.lam * (φ x ^ 2 + 2 * s) ^ 2 = ∑ x, m.lam * (… φ x ^ 2 + 2 * s) ^ 2
  · exact (e.sum_comp _).symm

end Mag

variable [DecidableEq ι]

omit [Fintype ι] in
theorem hasDerivAt_coord (φ : ι → ℝ) (x y : ι) :
    HasDerivAt (fun s : ℝ => (φ + s • Pi.single x 1 : ι → ℝ) y) (if y = x then 1 else 0) 0 :=
  ((hasDerivAt_mul_const _).const_add _).congr_deriv (Pi.single_apply _ _ _)

omit [Fintype ι] in
theorem lineDeriv_eval (p : MvPolynomial ι ℝ) (φ : ι → ℝ) (x : ι) :
    HasLineDerivAt ℝ (fun φ => eval φ p) (eval φ (pderiv x p)) φ (Pi.single x 1) := by
  unfold HasLineDerivAt
  --> ⊢ HasDerivAt (fun t => (fun φ => (eval φ) p) (φ + t • Pi.single x 1)) ((eval φ) ((pderiv x) p)) 0
  induction p using MvPolynomial.induction_on with
  --> a : ℝ
  --> ⊢ HasDerivAt (fun t => (fun φ => (eval φ) (C a)) (φ + t • Pi.single x 1)) ((eval φ) ((pderiv x) (C a))) 0
  | C a => simpa using hasDerivAt_const _ _
  --> q : MvPolynomial ι ℝ
  --> hp : HasDerivAt (fun t => (fun φ => (eval φ) p) (φ + t • Pi.single x 1)) ((eval φ) ((pderiv x) p)) 0
  --> hq : HasDerivAt (fun t => (fun φ => (eval φ) q) (φ + t • Pi.single x 1)) ((eval φ) ((pderiv x) q)) 0
  --> ⊢ HasDerivAt (fun t => (fun φ => (eval φ) (p + q)) (φ + t • Pi.single x 1)) ((eval φ) ((pderiv x) (p + q))) 0
  | add p q hp hq => simpa only [map_add] using hp.fun_add hq
  | mul_X p y hp =>
    --> y : ι
    --> hp : HasDerivAt (fun t => (fun φ => (eval φ) p) (φ + t • Pi.single x 1)) ((eval φ) ((pderiv x) p)) 0
    --> ⊢ HasDerivAt (fun t => (fun φ => (eval φ) (p * X y)) (φ + t • Pi.single x 1)) ((eval φ) ((pderiv x) (p * X y))) 0
    simp only [map_mul, eval_X]
    --> ⊢ HasDerivAt (fun t => (eval (φ + t • Pi.single x 1)) p * (φ + t • Pi.single x 1) y) ((eval φ) ((pderiv x) (p * X y))) 0
    refine (hp.fun_mul (hasDerivAt_coord φ x y)).congr_deriv ?_
    --> ⊢ ((eval φ) ((pderiv x) p) * (φ + 0 • Pi.single x 1) y + (fun φ => (eval φ) p) (φ + 0 • Pi.single x 1) * if y = x then 1 else 0) = (eval φ) ((pderiv x) (p * X y))
    by_cases h : y = x <;> simp [h] <;> ring

theorem Mag.E_ibp (m : Mag ι) (t : ι → ℝ) (x : ι) (p : MvPolynomial ι ℝ) : m.E t (pderiv x p)
    = 4 * m.lam * m.E t (X x * X x * (X x * p)) + 8 * m.lam * t x * m.E t (X x * p) - ∑ z, m.J x z * m.E t (X z * p) := by
  let q : MvPolynomial ι ℝ := ∑ z, m.J x z • X z - (4 * m.lam) • (X x * X x * X x) - (8 * m.lam * t x) • X x
  have := integral_bilinear_hasLineDerivAt_right_eq_neg_left_of_integrable (B := .mul ℝ ℝ) (g := m.W t)
    (g' := fun φ => eval φ q * m.W t φ) (m.integrable t (pderiv x p))
    (by simpa [mul_assoc] using m.integrable t (p * q)) (m.integrable t p) (fun φ _ => lineDeriv_eval p φ x) fun φ _ => ?_
  --> this : ∫ (x : ι → ℝ), ((ContinuousLinearMap.mul ℝ ℝ) ((eval x) p)) ((eval x) q * m.W t x) ∂volume = -∫ (x_1 : ι → ℝ), ((ContinuousLinearMap.mul ℝ ℝ) ((eval x_1) ((pderiv x) p))) (m.W t x_1) ∂volume
  · simp only [ContinuousLinearMap.mul_apply', ← mul_assoc, ← map_mul, ← E_apply, mul_comm p] at this
    --> this : (m.E t) (q * p) = -(m.E t) ((pderiv x) p)
    simp only [q, sub_mul, sum_mul, smul_mul_assoc, map_sub, map_sum, map_smul, smul_eq_mul, mul_assoc] at this ⊢
    --> this : ∑ x_1, m.J x x_1 * (m.E t) (X x_1 * p) - 4 * (m.lam * (m.E t) (X x * (X x * (X x * p)))) - 8 * (m.lam * (t x * (m.E t) (X x * p))) = -(m.E t) ((pderiv x) p)
    --> ⊢ (m.E t) ((pderiv x) p) = 4 * (m.lam * (m.E t) (X x * (X x * (X x * p)))) + 8 * (m.lam * (t x * (m.E t) (X x * p))) - ∑ z, m.J x z * (m.E t) (X z * p)
    linarith
  --> φ : ι → ℝ;  x✝ : φ ∈ tsupport fun x => (eval x) p
  --> ⊢ HasLineDerivAt ℝ (m.W t) ((eval φ) q * m.W t φ) φ (Pi.single x 1)
  have d := hasDerivAt_coord φ x
  --> d : ∀ (y : ι), HasDerivAt (fun s => (φ + s • Pi.single x 1) y) (if y = x then 1 else 0) 0
  refine ((HasDerivAt.fun_sum fun a _ => .fun_sum fun b _ => ((d a).fun_mul (d b)).const_mul _).fun_sub
    (.fun_sum fun a _ => ((((d a).fun_pow 2).add_const _).fun_pow 2).const_mul _)).exp.congr_deriv ?_
  rw [zero_smul, add_zero, mul_comm]; congr 1
  --> ⊢ ∑ i, ∑ i_1, m.J i i_1 / 2 * ((if i = x then 1 else 0) * φ i_1 + φ i * if i_1 = x then 1 else 0) - ∑ i, m.lam * (↑2 * (φ i ^ 2 + 2 * t i) ^ (2 - 1) * (↑2 * φ i ^ (2 - 1) * if i = x then 1 else 0)) = (eval φ) q
  simp [q, mul_add, sum_add_distrib, m.symm _ x, div_mul_eq_mul_div, ← sum_div]
  --> ⊢ ∑ i, m.J x i * φ i - m.lam * ((2 * φ x ^ 2 + 2 * (2 * t x)) * (2 * φ x)) = ∑ x_1, m.J x x_1 * φ x_1 - 4 * m.lam * (φ x * φ x * φ x) - 8 * m.lam * t x * φ x
  ring

/-! ## Ginibre's argument -/

def sflip (σ : ι → ℤˣ) (r : ι → ℝ) (k : ι) : ℝ := (σ k : ℤ) * r k

def PosSum (f : (ι → ℝ) → ℝ) : Prop := ∀ (χ : (ι → ℤˣ) →* ℝ) (r : ι → ℝ), 0 ≤ r → 0 ≤ ∑ σ, χ σ * f (sflip σ r)

/-- As a function of the signs, `f` has nonnegative Fourier coefficients. -/
def Ferro (f : (ι → ℝ) → ℝ) : Prop := ∀ h, PosSum h → PosSum fun y => f y * h y

section
variable {f g : (ι → ℝ) → ℝ}

theorem sign_sq (u : ℤˣ) : ((u : ℤ) : ℝ) ^ 2 = 1 := by rcases Int.units_eq_one_or u with rfl | rfl <;> simp

theorem Ferro.even (f : (ι → ℝ) → ℝ) (h0 : ∀ y, 0 ≤ f y) : Ferro fun y => f fun k => y k ^ 2 := fun h hh χ r hr => by
  --> ⊢ 0 ≤ ∑ σ, χ σ * (fun y => (fun y => f fun k => y k ^ 2) y * h y) (sflip σ r)
  simp only [sflip, mul_pow, sign_sq, mul_left_comm _ (f _), ← Finset.mul_sum]
  --> ⊢ 0 ≤ (f fun k => 1 * r k ^ 2) * ∑ i, χ i * h (sflip i r)
  exact mul_nonneg (h0 _) (hh χ r hr)

theorem Ferro.const {c : ℝ} (hc : 0 ≤ c) : Ferro fun _ : ι → ℝ => c := .even (fun _ => c) fun _ => hc

theorem Ferro.coord (k : ι) : Ferro fun y => y k := fun h hh χ r hr => by
  --> ⊢ 0 ≤ ∑ σ, χ σ * (fun y => (fun y => y k) y * h y) (sflip σ r)
  refine (mul_nonneg (hr k) (hh ⟨⟨fun σ => χ σ * (σ k : ℤ), by simp⟩, by simp [mul_mul_mul_comm]⟩ r hr)).trans_eq ?_
  --> ⊢ r k * ∑ σ, { toFun := fun σ => χ σ * ↑↑(σ k), map_one' := ⋯, map_mul' := ⋯ } σ * h (sflip σ r) = …
  rw [Finset.mul_sum]; congr! 1; simp [sflip]; /-> x✝ : ι → ℤˣ;  a✝ : x✝ ∈ univ  ⊢ r k * (χ x✝ * ↑↑(x✝ k) * h (sflip x✝ r)) = χ x✝ * (↑↑(x✝ k) * r k * h (sflip x✝ r)) -/ ring

theorem Ferro.add (hf : Ferro f) (hg : Ferro g) : Ferro fun y => f y + g y := fun h hh χ r hr => by
  --> ⊢ 0 ≤ ∑ σ, χ σ * (fun y => (fun y => f y + g y) y * h y) (sflip σ r)
  simpa only [add_mul, mul_add, sum_add_distrib] using add_nonneg (hf h hh χ r hr) (hg h hh χ r hr)

theorem Ferro.mul (hf : Ferro f) (hg : Ferro g) : Ferro fun y => f y * g y := fun h hh => by
  --> ⊢ PosSum fun y => (fun y => f y * g y) y * h y
  simpa only [mul_assoc] using hf _ (hg h hh)

theorem Ferro.congr (hf : Ferro f) (h : ∀ y, f y = g y) : Ferro g := funext h ▸ hf

theorem Ferro.sum {α : Type} (s : Finset α) {f : α → (ι → ℝ) → ℝ} (h : ∀ a, Ferro (f a)) :
    Ferro fun y => ∑ a ∈ s, f a y := by
  induction s using Finset.cons_induction with
  --> ⊢ Ferro fun y => ∑ a ∈ ∅, f a y
  | empty => exact .const le_rfl
  --> a : α;  h✝ : a ∉ s;  ih : Ferro fun y => ∑ a ∈ s, f a y  ⊢ Ferro fun y => ∑ a ∈ cons a s h✝, f a y
  | cons a s _ ih => simpa only [sum_cons] using (h a).add ih

theorem Ferro.exp (hf : Ferro f) : Ferro fun y => Real.exp (f y) := fun h hh χ r hr => by
  --> ⊢ 0 ≤ ∑ σ, χ σ * (fun y => (fun y => Real.exp (f y)) y * h y) (sflip σ r)
  have hp (k : ℕ) : Ferro fun y => f y ^ k := by
    induction k with
    --> ⊢ Ferro fun y => f y ^ 0
    | zero => simpa using Ferro.const zero_le_one
    --> ih : Ferro fun y => f y ^ k  ⊢ Ferro fun y => f y ^ (k + 1)
    | succ k ih => simpa only [pow_succ] using ih.mul hf
  rw [Real.exp_eq_exp_ℝ]
  --> ⊢ 0 ≤ ∑ σ, χ σ * (fun y => (fun y => NormedSpace.exp (f y)) y * h y) (sflip σ r)
  exact ge_of_tendsto' (tendsto_finsetSum _ fun σ _ =>
    ((NormedSpace.expSeries_div_hasSum_exp _).tendsto_sum_nat.mul_const _).const_mul _) fun n =>
    Ferro.sum (range n) (fun k => (hp k).mul (.const (by positivity))) h hh χ r hr

theorem Ferro.sum_nonneg (hf : Ferro f) (y : ι → ℝ) : 0 ≤ ∑ σ, f (sflip σ y) := by
  classical
  let τ : ι → ℤˣ := fun k => if 0 ≤ y k then 1 else -1
  refine (hf (fun _ => 1) (fun χ _ _ => ?_) 1 (sflip τ y) fun k => ?_).trans_eq
    (Fintype.sum_equiv (.mulRight τ) _ _ fun σ => ?_)
  --> χ : (ι → ℤˣ) →* ℝ;  x✝ : 0 ≤ x✝¹  ⊢ 0 ≤ ∑ σ, χ σ * (fun x => 1) (sflip σ x✝¹)
  · simp only [mul_one, sum_hom_units]; /-> ⊢ 0 ≤ ↑(if χ = 1 then Fintype.card (ι → ℤˣ) else 0) -/ positivity
  --> k : ι  ⊢ 0 k ≤ sflip τ y k
  · simp only [sflip, τ]; /-> ⊢ 0 k ≤ ↑↑(if 0 ≤ y k then 1 else -1) * y k -/ split_ifs <;> simp <;> linarith
  --> σ : ι → ℤˣ  ⊢ 1 σ * (fun y => f y * 1) (sflip σ (sflip τ y)) = f (sflip ((Equiv.mulRight τ) σ) y)
  · unfold sflip; /-> ⊢ (1 σ * (fun y => f y * 1) fun k => ↑↑(σ k) * (↑↑(τ k) * y k)) = f fun k => ↑↑((Equiv.mulRight τ) σ k) * y k -/ simp [mul_assoc]

theorem integral_sflip (σ : ι → ℤˣ) (hf : Integrable f) :
    Integrable (fun y => f (sflip σ y)) ∧ ∫ y, f (sflip σ y) = ∫ y, f y := by
  have h : MeasurePreserving (sflip σ) := volume_preserving_pi (f := fun k (x : ℝ) => (σ k : ℤ) * x) fun k => by
    --> k : ι  ⊢ MeasurePreserving (fun x => ↑↑(σ k) * x) volume volume
    rcases Int.units_eq_one_or (σ k) with h | h <;> simp [h]
    --> h : σ k = 1  ⊢ MeasurePreserving (fun x => x) volume volume
    exacts [.id _, Measure.measurePreserving_neg _]
  refine ⟨h.integrable_comp_of_integrable hf, ?_⟩
  --> ⊢ ∫ (y : ι → ℝ), f (sflip σ y) = ∫ (y : ι → ℝ), f y
  rw [← integral_map h.aemeasurable (by rw [h.map_eq]; exact hf.1), h.map_eq]

theorem Ferro.integral_nonneg (hf : Ferro f) : 0 ≤ ∫ y, f y := by
  by_cases hi : Integrable f
  --> hi : Integrable f volume
  · have := MeasureTheory.integral_nonneg (μ := volume) (f := fun y => ∑ σ, f (sflip σ y)) hf.sum_nonneg
    --> this : 0 ≤ ∫ (x : ι → ℝ), ∑ σ, f (sflip σ x)
    rw [integral_finsetSum _ fun σ _ => (integral_sflip σ hi).1] at this
    --> this : 0 ≤ ∑ i, ∫ (a : ι → ℝ), f (sflip i a)
    simpa [(integral_sflip _ hi).2] using this
  --> hi : ¬Integrable f volume
  · exact (integral_undef hi).ge

end

attribute [irreducible] Ferro

/-- The two copies of the field in terms of their half sum and half difference. -/
def dup (ι : Type) : (ι ⊕ ι → ℝ) ≃ₗ[ℝ] (ι → ℝ) × (ι → ℝ) where
  toFun y := (fun x => y (.inl x) + y (.inr x), fun x => y (.inl x) - y (.inr x))
  invFun p := Sum.elim (fun x => (p.1 x + p.2 x) / 2) fun x => (p.1 x - p.2 x) / 2
  map_add' _ _ := by ext <;> simp <;> ring
  map_smul' _ _ := by ext <;> simp <;> ring
  left_inv _ := by ext (_ | _) <;> simp
  right_inv _ := by ext <;> simp <;> ring

theorem Ferro.integral_dup {F : (ι → ℝ) × (ι → ℝ) → ℝ} (h : Ferro fun y => F (dup ι y)) :
    0 ≤ ∫ p, F p ∂volume.prod volume := by
  let e := (dup ι).toContinuousLinearEquiv
  rw [Measure.isAddLeftInvariant_eq_smul (volume.prod volume) (volume.map e), integral_smul_nnreal_measure]
  --> ⊢ 0 ≤ (volume.prod volume).addHaarScalarFactor (Measure.map (⇑e) volume) • ∫ (x : (ι → ℝ) × (ι → ℝ)), F x ∂Measure.map (⇑e) volume
  exact mul_nonneg (NNReal.coe_nonneg _)
    (h.integral_nonneg.trans_eq (e.toHomeomorph.measurableEmbedding.integral_map F).symm)

theorem ferro_mon (A : Multiset ι) : (Ferro fun y => eval (dup ι y).1 (mon A) + eval (dup ι y).2 (mon A)) ∧
    Ferro fun y => eval (dup ι y).1 (mon A) - eval (dup ι y).2 (mon A) := by
  induction A using Multiset.induction with
  --> ⊢ (Ferro fun y => (eval ((dup ι) y).1) (mon 0) + (eval ((dup ι) y).2) (mon 0)) ∧ Ferro fun y => (eval ((dup ι) y).1) (mon 0) - (eval ((dup ι) y).2) (mon 0)
  | empty => simp only [mon_zero, map_one]; /-> ⊢ (Ferro fun y => 1 + 1) ∧ Ferro fun y => 1 - 1 -/ exact ⟨.const (by norm_num), .const (by norm_num)⟩
  | cons x A ih =>
    --> x : ι
    --> ih : (Ferro fun y => (eval ((dup ι) y).1) (mon A) + (eval ((dup ι) y).2) (mon A)) ∧ Ferro fun y => (eval ((dup ι) y).1) (mon A) - (eval ((dup ι) y).2) (mon A)
    --> ⊢ (Ferro fun y => (eval ((dup ι) y).1) (mon (x ::ₘ A)) + (eval ((dup ι) y).2) (mon (x ::ₘ A))) ∧ Ferro fun y => (eval ((dup ι) y).1) (mon (x ::ₘ A)) - (eval ((dup ι) y).2) (mon (x ::ₘ A))
    refine ⟨(((Ferro.coord (.inl x)).mul ih.1).add ((Ferro.coord (.inr x)).mul ih.2)).congr fun y => ?_,
      (((Ferro.coord (.inl x)).mul ih.2).add ((Ferro.coord (.inr x)).mul ih.1)).congr fun y => ?_⟩ <;>
    simp [mon_cons, dup] <;> ring

namespace Mag
variable (m : Mag ι) (t : ι → ℝ)

theorem ferro_W : Ferro fun y => m.W t (dup ι y).1 * m.W t (dup ι y).2 := by
  have c (k : ι ⊕ ι) := Ferro.coord k
  --> c : ∀ (k : ι ⊕ ι), Ferro fun y => y k
  have h1 := Ferro.sum univ fun a => Ferro.sum univ fun b => (Ferro.const (m.nonneg a b)).mul
    (((c (.inl a)).mul (c (.inl b))).add ((c (.inr a)).mul (c (.inr b))))
  --> h1 : Ferro fun y => ∑ a, ∑ a_1, m.J a a_1 * (y (Sum.inl a) * y (Sum.inl a_1) + y (Sum.inr a) * y (Sum.inr a_1))
  have h2 := Ferro.even (fun s : ι ⊕ ι → ℝ => Real.exp (-∑ x, m.lam *
    (2 * (s (.inl x) + s (.inr x) + 2 * t x) ^ 2 + 8 * s (.inl x) * s (.inr x)))) (fun _ => by positivity)
  --> h2 : Ferro fun y => Real.exp (-∑ x, m.lam * (2 * ((fun k => y k ^ 2) (Sum.inl x) + (fun k => y k ^ 2) (Sum.inr x) + 2 * t x) ^ 2 + 8 * (fun k => y k ^ 2) (Sum.inl x) * (fun k => y k ^ 2) (Sum.inr x)))
  refine (h1.exp.mul h2).congr fun y => ?_
  --> y : ι ⊕ ι → ℝ
  --> ⊢ Real.exp (∑ a, ∑ a_1, m.J a a_1 * (y (Sum.inl a) * y (Sum.inl a_1) + y (Sum.inr a) * y (Sum.inr a_1))) * Real.exp (-∑ x, m.lam * (2 * ((fun k => y k ^ 2) (Sum.inl x) + (fun k => y k ^ 2) (Sum.inr x) + 2 * t x) ^ 2 + 8 * (fun k => y k ^ 2) (Sum.inl x) * (fun k => y k ^ 2) (Sum.inr x))) = …
  simp only [W, ← Real.exp_add, sub_add_sub_comm, ← sum_add_distrib, ← sub_eq_add_neg]
  --> ⊢ Real.exp (∑ a, … - ∑ x, m.lam * (2 * (y (Sum.inl x) ^ 2 + y (Sum.inr x) ^ 2 + 2 * t x) ^ 2 + 8 * y (Sum.inl x) ^ 2 * y (Sum.inr x) ^ 2)) = Real.exp (∑ x, ∑ x_1, (m.J x x_1 / 2 * (((dup ι) y).1 x * ((dup ι) y).1 x_1) + m.J x x_1 / 2 * (((dup ι) y).2 x * ((dup ι) y).2 x_1)) - ∑ x, (m.lam * (((dup ι) y).1 x ^ 2 + 2 * t x) ^ 2 + m.lam * (((dup ι) y).2 x ^ 2 + 2 * t x) ^ 2))
  congr! 3
  --> x✝ : ι;  a✝ : x✝ ∈ univ
  --> ⊢ ∑ a, m.J x✝ a * (y (Sum.inl x✝) * y (Sum.inl a) + y (Sum.inr x✝) * y (Sum.inr a)) = ∑ x, (m.J x✝ x / 2 * (((dup ι) y).1 x✝ * ((dup ι) y).1 x) + m.J x✝ x / 2 * (((dup ι) y).2 x✝ * ((dup ι) y).2 x))
  · congr! 1; simp [dup]; /-> a✝¹ : x✝¹ ∈ univ  ⊢ m.J x✝¹ x✝ * (y (Sum.inl x✝¹) * y (Sum.inl x✝) + y (Sum.inr x✝¹) * y (Sum.inr x✝)) = m.J x✝¹ x✝ / 2 * ((y (Sum.inl x✝¹) + y (Sum.inr x✝¹)) * (y (Sum.inl x✝) + y (Sum.inr x✝))) + m.J x✝¹ x✝ / 2 * ((y (Sum.inl x✝¹) - y (Sum.inr x✝¹)) * (y (Sum.inl x✝) - y (Sum.inr x✝))) -/ ring
  --> x✝ : ι;  a✝ : x✝ ∈ univ
  --> ⊢ m.lam * (2 * (y (Sum.inl x✝) ^ 2 + y (Sum.inr x✝) ^ 2 + 2 * t x✝) ^ 2 + 8 * y (Sum.inl x✝) ^ 2 * y (Sum.inr x✝) ^ 2) = m.lam * (((dup ι) y).1 x✝ ^ 2 + 2 * t x✝) ^ 2 + m.lam * (((dup ι) y).2 x✝ ^ 2 + 2 * t x✝) ^ 2
  · simp [dup]; /-> ⊢ … = m.lam * ((y (Sum.inl x✝) + y (Sum.inr x✝)) ^ 2 + 2 * t x✝) ^ 2 + m.lam * ((y (Sum.inl x✝) - y (Sum.inr x✝)) ^ 2 + 2 * t x✝) ^ 2 -/ ring

omit [DecidableEq ι] in
theorem E_two (p q p' q' : MvPolynomial ι ℝ) :
    Integrable (fun z : (ι → ℝ) × (ι → ℝ) => (eval z.1 p * eval z.2 q + eval z.1 p' * eval z.2 q') * (m.W t z.1 * m.W t z.2))
      (volume.prod volume) ∧ m.E t p * m.E t q + m.E t p' * m.E t q' =
    ∫ z, (eval z.1 p * eval z.2 q + eval z.1 p' * eval z.2 q') * (m.W t z.1 * m.W t z.2) ∂volume.prod volume := by
  have i (p q) := (m.integrable t p).mul_prod (m.integrable t q)
  --> i : ∀ (p q : MvPolynomial ι ℝ), Integrable (fun z => (eval z.1) p * m.W t z.1 * ((eval z.2) q * m.W t z.2)) (volume.prod volume)
  simp only [add_mul, mul_mul_mul_comm _ (eval _ _), E_apply, ← integral_prod_mul]
  exact ⟨(i p q).add (i p' q'), (integral_add (i p q) (i p' q')).symm⟩

/-- Griffiths' first inequality. -/
theorem av_nonneg (A : Multiset ι) : 0 ≤ m.av t (mon A) := by
  have := (m.E_two t (mon A) 1 1 (mon A)).2.ge.trans' <| Ferro.integral_dup <|
    ((ferro_mon A).1.mul (m.ferro_W t)).congr fun y => by simp
  --> this : 0 ≤ (m.E t) (mon A) * (m.E t) 1 + (m.E t) 1 * (m.E t) (mon A)
  rw [av_apply]
  --> ⊢ 0 ≤ (m.E t) (mon A) / (m.E t) 1
  exact div_nonneg (nonneg_of_mul_nonneg_left (by linarith) (m.E_pos t)) (m.E_pos t).le

/-- Griffiths' second inequality. -/
theorem av_mul_le (A B : Multiset ι) : m.av t (mon A) * m.av t (mon B) ≤ m.av t (mon A * mon B) := by
  have a := m.E_two t (mon A * mon B) 1 1 (mon A * mon B)
  --> a : Integrable (fun z => ((eval z.1) (mon A * mon B) * (eval z.2) 1 + (eval z.1) 1 * (eval z.2) (mon A * mon B)) * (m.W t z.1 * m.W t z.2)) (volume.prod volume) ∧ (m.E t) (mon A * mon B) * (m.E t) 1 + (m.E t) 1 * (m.E t) (mon A * mon B) = ∫ (z : (ι → ℝ) × (ι → ℝ)), ((eval z.1) (mon A * mon B) * (eval z.2) 1 + (eval z.1) 1 * (eval z.2) (mon A * mon B)) * (m.W t z.1 * m.W t z.2) ∂volume.prod volume
  have b := m.E_two t (mon A) (mon B) (mon B) (mon A)
  --> b : Integrable (fun z => ((eval z.1) (mon A) * (eval z.2) (mon B) + (eval z.1) (mon B) * (eval z.2) (mon A)) * (m.W t z.1 * m.W t z.2)) (volume.prod volume) ∧ (m.E t) (mon A) * (m.E t) (mon B) + (m.E t) (mon B) * (m.E t) (mon A) = ∫ (z : (ι → ℝ) × (ι → ℝ)), ((eval z.1) (mon A) * (eval z.2) (mon B) + (eval z.1) (mon B) * (eval z.2) (mon A)) * (m.W t z.1 * m.W t z.2) ∂volume.prod volume
  have := (integral_sub a.1 b.1).le.trans' <| Ferro.integral_dup <|
    (((ferro_mon A).2.mul (ferro_mon B).2).mul (m.ferro_W t)).congr fun y => by simp only [map_mul, map_one]; /-> y : ι ⊕ ι → ℝ  ⊢ (long) -/ ring
  --> this : 0 ≤ ∫ (a : (ι → ℝ) × (ι → ℝ)), ((eval a.1) (mon A * mon B) * (eval a.2) 1 + (eval a.1) 1 * (eval a.2) (mon A * mon B)) * (m.W t a.1 * m.W t a.2) ∂volume.prod volume - ∫ (a : (ι → ℝ) × (ι → ℝ)), ((eval a.1) (mon A) * (eval a.2) (mon B) + (eval a.1) (mon B) * (eval a.2) (mon A)) * (m.W t a.1 * m.W t a.2) ∂volume.prod volume
  rw [← a.2, ← b.2] at this
  --> this : 0 ≤ (m.E t) (mon A * mon B) * (m.E t) 1 + (m.E t) 1 * (m.E t) (mon A * mon B) - ((m.E t) (mon A) * (m.E t) (mon B) + (m.E t) (mon B) * (m.E t) (mon A))
  have h := m.E_pos t
  --> h : 0 < (m.E t) 1
  simp only [av_apply]; field_simp; /-> ⊢ (m.E t) (mon A) * (m.E t) (mon B) ≤ (m.E t) 1 * (m.E t) (mon A * mon B) -/ linarith

theorem av_anti {t₀ t : ι → ℝ} (h : t₀ ≤ t) (A : Multiset ι) : m.av t (mon A) ≤ m.av t₀ (mon A) := by
  obtain ⟨t', -, e⟩ := m.av_mvt h (mon A)
  --> t' : ι → ℝ
  --> e : (m.av t₀) (mon A) - (m.av t) (mon A) = 4 * m.lam * ∑ x, (t x - t₀ x) * ((m.av t') (X x * X x * mon A) - m.G t' x x * (m.av t') (mon A))
  rw [← sub_nonneg, e]
  --> ⊢ 0 ≤ 4 * m.lam * ∑ x, (t x - t₀ x) * ((m.av t') (X x * X x * mon A) - m.G t' x x * (m.av t') (mon A))
  refine mul_nonneg (by linarith [m.pos]) (sum_nonneg fun x _ => mul_nonneg (sub_nonneg.2 (h x)) (sub_nonneg.2 ?_))
  --> x : ι;  x✝ : x ∈ univ  ⊢ m.G t' x x * (m.av t') (mon A) ≤ (m.av t') (X x * X x * mon A)
  simpa only [mon_pair, G] using m.av_mul_le t' {x, x} A

theorem G_nonneg (x y : ι) : 0 ≤ m.G t x y := by simpa only [mon_pair, G] using m.av_nonneg t {x, y}

theorem G_anti {t₀ t : ι → ℝ} (h : t₀ ≤ t) (x y : ι) : m.G t x y ≤ m.G t₀ x y := by
  simpa only [mon_pair, G] using m.av_anti h {x, y}

end Mag

end
end Phi.Gap
end

section -- Phi.Gap.Walk
/-! # The random walk representation as a maximum principle; skeleton inequalities (owner: helper4) -/

namespace Phi.Gap
noncomputable section
open Filter Topology Finset MvPolynomial

variable {ι : Type} [Fintype ι] [DecidableEq ι]

omit [Fintype ι] in
theorem pderiv_mon (x : ι) (A : Multiset ι) : pderiv x (mon A) = (A.count x : ℝ) • mon (A.erase x) := by
  induction A using Multiset.induction with
  --> ⊢ (pderiv x) (mon 0) = ↑(Multiset.count x 0) • mon (Multiset.erase 0 x)
  | empty => simp [mon_zero]
  | cons y A ih =>
    --> y : ι;  ih : (pderiv x) (mon A) = ↑(Multiset.count x A) • mon (A.erase x)
    --> ⊢ (pderiv x) (mon (y ::ₘ A)) = ↑(Multiset.count x (y ::ₘ A)) • mon ((y ::ₘ A).erase x)
    obtain rfl | h := eq_or_ne y x
    --> ih : (pderiv y) (mon A) = ↑(Multiset.count y A) • mon (A.erase y)
    --> ⊢ (pderiv y) (mon (y ::ₘ A)) = ↑(Multiset.count y (y ::ₘ A)) • mon ((y ::ₘ A).erase y)
    · by_cases hy : y ∈ A
      --> hy : y ∈ A
      · obtain ⟨A, rfl⟩ := Multiset.exists_cons_of_mem hy
        --> ih : (pderiv y) (mon (y ::ₘ A)) = ↑(Multiset.count y (y ::ₘ A)) • mon ((y ::ₘ A).erase y)
        --> hy : y ∈ y ::ₘ A
        --> ⊢ (pderiv y) (mon (y ::ₘ y ::ₘ A)) = ↑(Multiset.count y (y ::ₘ y ::ₘ A)) • mon ((y ::ₘ y ::ₘ A).erase y)
        rw [mon_cons, pderiv_mul, ih]; simp [mon_cons, add_smul, mul_add]; /-> ⊢ X y * mon A + (↑(Multiset.count y A) • (X y * mon A) + X y * mon A) = ↑(Multiset.count y A) • (X y * mon A) + X y * mon A + X y * mon A -/ abel
      --> hy : y ∉ A
      · simp [mon_cons, ih, hy]
    --> h : y ≠ x
    · simp [mon_cons, ih, h, h.symm]

namespace Mag
variable (m : Mag ι) {t₀ t : ι → ℝ}

theorem maxPrinciple (f : ι → (ι → ℝ) → ℝ)
    (hd : ∀ x t (s : ℝ), ∃ d, HasDerivAt (fun s : ℝ => f x (t + s • Pi.single x 1)) d s ∧
      (t₀ ≤ t + s • Pi.single x 1 → d + ∑ z, m.J x z * f z (t + s • Pi.single x 1) ≤ 0))
    (hb : ∀ᶠ κ : ℝ in atTop, ∀ x, ∃ A, ∀ t ≥ t₀, -(A * Real.exp (-κ * ∑ x, t x)) ≤ f x t) (x : ι) : 0 ≤ f x t₀ := by
  obtain ⟨κ, hb, h0, hκ⟩ := (hb.and ((eventually_gt_atTop 0).and
    (eventually_all.2 fun x => eventually_ge_atTop (2 * ∑ z, m.J x z)))).exists
  --> κ : ℝ;  hb : ∀ (x : ι), ∃ A, ∀ t ≥ t₀, -(A * Real.exp (-κ * ∑ x, t x)) ≤ f x t;  h0 : 0 < κ
  --> hκ : ∀ (i : ι), 2 * ∑ z, m.J i z ≤ κ
  let P (A : ℝ) := 0 ≤ A ∧ ∀ x, ∀ t ≥ t₀, -(A * Real.exp (-κ * ∑ x, t x)) ≤ f x t
  obtain ⟨A, hA⟩ : ∃ A, P A := ((eventually_ge_atTop 0).and (eventually_all.2 fun x => (hb x).elim fun A hA =>
    (eventually_ge_atTop A).mono fun B hB t ht => by grw [← hB]; exact hA t ht)).exists
  have step (A) (hA : P (2 * A)) : P A := by
    have A0 : 0 ≤ A := by linarith [hA.1]
    refine ⟨A0, fun x t ht => ?_⟩
    --> t : ι → ℝ;  ht : t ≥ t₀  ⊢ -(A * Real.exp (-κ * ∑ x, t x)) ≤ f x t
    choose d d1 d2 using hd x t
    --> d : ℝ → ℝ;  d1 : ∀ (s : ℝ), HasDerivAt (fun s => f x (t + s • Pi.single x 1)) (d s) s
    --> d2 : ∀ (s : ℝ), t₀ ≤ t + s • Pi.single x 1 → d s + ∑ z, m.J x z * f z (t + s • Pi.single x 1) ≤ 0
    let e (s : ℝ) := A * Real.exp (-κ * (∑ x, t x + s))
    have h1 (s : ℝ) (hs : 0 ≤ s) : t₀ ≤ t + s • Pi.single x 1 := le_add_of_le_of_nonneg ht (smul_nonneg hs (by simp))
    have h2 (s : ℝ) (hs : 0 ≤ s) (z) : -(2 * e s) ≤ f z (t + s • Pi.single x 1) := by
      simpa [e, sum_add_distrib, ← Finset.mul_sum, mul_assoc] using hA.2 z _ (h1 s hs)
    have d3 (s) := (d1 s).fun_add ((((hasDerivAt_id' s).const_add (∑ x, t x)).const_mul (-κ)).exp.const_mul A)
    --> d3 : ∀ (s : ℝ), HasDerivAt (fun i => f x (t + i • Pi.single x 1) + A * Real.exp (-κ * (∑ x, t x + i))) (d s + A * (Real.exp (-κ * (∑ x, t x + s)) * (-κ * 1))) s
    have h3 := antitoneOn_of_hasDerivWithinAt_nonpos (convex_Ici 0) (HasDerivAt.continuousOn fun s _ => d3 s)
      (fun s _ => (d3 s).hasDerivWithinAt) fun s hs => by
        --> s : ℝ;  hs : s ∈ interior (Set.Ici 0)  ⊢ d s + A * (Real.exp (-κ * (∑ x, t x + s)) * (-κ * 1)) ≤ 0
        have := d2 s (h1 s (interior_subset hs))
        --> this : d s + ∑ z, m.J x z * f z (t + s • Pi.single x 1) ≤ 0
        grw [← sum_le_sum fun z _ => mul_le_mul_of_nonneg_left (h2 s (interior_subset hs) z) (m.nonneg x z),
          ← sum_mul] at this
        --> this : d s + (∑ i, m.J x i) * -(2 * e s) ≤ 0
        simp only [e] at this
        --> this : d s + (∑ i, m.J x i) * -(2 * (A * Real.exp (-κ * (∑ x, t x + s)))) ≤ 0
        linear_combination this + A * Real.exp (-κ * (∑ x, t x + s)) * hκ x
    --> h3 : AntitoneOn (fun i => f x (t + i • Pi.single x 1) + A * Real.exp (-κ * (∑ x, t x + i))) (Set.Ici 0)
    have h4 : Tendsto (fun s => -e s) atTop (𝓝 (-(A * 0))) := ((Real.tendsto_exp_atBot.comp
      ((tendsto_atTop_add_const_left _ _ tendsto_id).const_mul_atTop_of_neg (neg_neg_of_pos h0))).const_mul A).neg
    have := le_of_tendsto h4 ((eventually_ge_atTop 0).mono fun s hs =>
      le_trans (show _ ≤ _ + e s by linarith [h2 s hs x]) (h3 Set.self_mem_Ici hs hs))
    --> this : -(A * 0) ≤ (fun i => f x (t + i • Pi.single x 1) + A * Real.exp (-κ * (∑ x, t x + i))) 0
    simp only [zero_smul, add_zero] at this
    --> this : -(A * 0) ≤ f x t + A * Real.exp (-κ * ∑ x, t x)
    linarith
  have hk (k : ℕ) : P (A * (1 / 2) ^ k) := by
    induction k with
    --> ⊢ P (A * (1 / 2) ^ 0)
    | zero => simpa
    --> ih : P (A * (1 / 2) ^ k)  ⊢ P (A * (1 / 2) ^ (k + 1))
    | succ k ih => exact step _ (by convert ih using 1; /-> ⊢ 2 * (A * (1 / 2) ^ (k + 1)) = A * (1 / 2) ^ k -/ ring)
  simpa using le_of_tendsto' (((tendsto_pow_atTop_nhds_zero_of_lt_one one_half_pos.le one_half_lt_one).const_mul
    A).mul_const _).neg fun k => (hk k).2 x t₀ le_rfl

theorem E_step (t : ι → ℝ) (x : ι) (p : MvPolynomial ι ℝ) (s : ℝ) :
    HasDerivAt (fun s : ℝ => m.E (t + s • Pi.single x 1) (X x * p))
      (-(m.E (t + s • Pi.single x 1) (pderiv x p) + ∑ z, m.J x z * m.E (t + s • Pi.single x 1) (X z * p))) s := by
  refine (m.E_deriv t _ _ s).congr_deriv ?_
  --> ⊢ -4 * m.lam * ∑ x_1, Pi.single x 1 x_1 * ((m.E (t + s • Pi.single x 1)) (X x_1 * X x_1 * (X x * p)) + 2 * (t x_1 + s * Pi.single x 1 x_1) * …) = -…
  simp [E_ibp, Pi.single_apply]; /-> ⊢ -(4 * m.lam * ((m.E (t + s • Pi.single x 1)) (X x * X x * (X x * p)) + 2 * (t x + s) * …)) = -(8 * m.lam * (t x + s) * (m.E (t + s • Pi.single x 1)) (X x * p)) + -(4 * m.lam * (m.E (t + s • Pi.single x 1)) (X x * X x * (X x * p))) -/ ring

theorem walk (F : MvPolynomial ι ℝ) (F₁ : ι → MvPolynomial ι ℝ)
    (h : ∀ t ≥ t₀, ∀ x, m.av t (X x * F₁ x) ≤ m.av t (pderiv x F) + ∑ w, (t w - t₀ w) * m.av t (pderiv x (F₁ w))) (x : ι) :
    0 ≤ m.av t₀ (X x * F) := by
  simp only [av_apply, ← mul_div_assoc, ← sum_div, ← add_div, div_le_div_iff_of_pos_right (m.E_pos _)] at h ⊢
  --> h : ∀ t ≥ t₀, ∀ (x : ι), (m.E t) (X x * F₁ x) ≤ (m.E t) ((pderiv x) F) + ∑ i, (t i - t₀ i) * (m.E t) ((pderiv x) (F₁ i))
  --> ⊢ 0 ≤ (m.E t₀) (X x * F) / (m.E t₀) 1
  refine div_nonneg ((m.maxPrinciple (t₀ := t₀) (fun x t => m.E t (X x * F) + ∑ w, (t w - t₀ w) * m.E t (X x * F₁ w))
    (fun x t s => ⟨_, (m.E_step t x F s).fun_add (.fun_sum fun w _ => (((hasDerivAt_mul_const _).const_add
      (t w)).sub_const _).fun_mul (m.E_step t x (F₁ w) s)), fun ht => ?_⟩) ?_ x).trans_eq (by simp)) (m.E_pos _).le
  --> t : ι → ℝ;  s : ℝ;  ht : t₀ ≤ t + s • Pi.single x 1  ⊢ (long)
  · simp only [show ∀ w, t w + s * (Pi.single x 1 : ι → ℝ) w = (t + s • Pi.single x 1 : ι → ℝ) w from fun _ => rfl]
    generalize t + s • Pi.single x 1 = t at ht
    --> ht : t₀ ≤ t
    --> ⊢ -((m.E t) ((pderiv x) F) + ∑ z, m.J x z * (m.E t) (X z * F)) + ∑ x_1, (Pi.single x 1 x_1 * (m.E t) (X x * F₁ x_1) + (t x_1 - t₀ x_1) * -((m.E t) ((pderiv x) (F₁ x_1)) + ∑ z, m.J x z * (m.E t) (X z * F₁ x_1))) + ∑ z, m.J x z * ((m.E t) (X z * F) + ∑ w, (t w - t₀ w) * (m.E t) (X z * F₁ w)) ≤ 0
    simp only [mul_add, mul_neg, sum_neg_distrib, sum_add_distrib, Pi.single_apply, boole_mul, Fintype.sum_ite_eq',
      Finset.mul_sum, mul_left_comm (m.J _ _)]
    --> ⊢ … + ((m.E t) (X x * F₁ x) + -(∑ x_1, (t x_1 - t₀ x_1) * (m.E t) ((pderiv x) (F₁ x_1)) + ∑ x_1, ∑ i, (t x_1 - t₀ x_1) * (m.J x i * (m.E t) (X i * F₁ x_1)))) + (∑ z, m.J x z * (m.E t) (X z * F) + ∑ x_1, ∑ x_2, (t x_2 - t₀ x_2) * (m.J x x_1 * (m.E t) (X x_1 * F₁ x_2))) ≤ 0
    rw [sum_comm]; /-> ⊢ … + ((m.E t) (X x * F₁ x) + -(… + ∑ y, ∑ x_1, (t x_1 - t₀ x_1) * (m.J x y * (m.E t) (X y * F₁ x_1)))) + … ≤ 0 -/ linarith [h t ht x]
  --> ⊢ ∀ᶠ (κ : ℝ) in atTop, ∀ (x : ι), ∃ A, ∀ t ≥ t₀, -(A * Real.exp (-κ * ∑ x, t x)) ≤ (m.E t) (X x * F) + ∑ w, (t w - t₀ w) * (m.E t) (X x * F₁ w)
  filter_upwards [m.E_le, eventually_ge_atTop 1] with κ hκ h1 x
  --> κ : ℝ
  --> hκ : ∀ (p : MvPolynomial ι ℝ), ∃ A, ∀ (t : ι → ℝ), |(m.E t) p| ≤ A * Real.exp (-(2 * κ * ∑ x, t x))
  --> h1 : 1 ≤ κ
  choose A hA using hκ
  --> A : MvPolynomial ι ℝ → ℝ
  --> hA : ∀ (p : MvPolynomial ι ℝ) (t : ι → ℝ), |(m.E t) p| ≤ A p * Real.exp (-(2 * κ * ∑ x, t x))
  refine ⟨(A (X x * F) + ∑ w, A (X x * F₁ w)) * Real.exp (-κ * ∑ x, t₀ x), fun t ht => (abs_le.1 ?_).1⟩
  --> t : ι → ℝ;  ht : t ≥ t₀
  --> ⊢ |…| ≤ (A (X x * F) + ∑ w, A (X x * F₁ w)) * Real.exp (-κ * ∑ x, t₀ x) * Real.exp (-κ * ∑ x, t x)
  have h0 (w) := sub_nonneg.2 (ht w)
  --> h0 : ∀ (w : ι), 0 ≤ t w - t₀ w
  have h2 (w) : t w - t₀ w + 1 ≤ Real.exp (κ * ∑ w, (t w - t₀ w)) := by
    have := h0 w
    --> this : 0 ≤ t w - t₀ w
    grw [← Real.add_one_le_exp, ← single_le_sum (fun w _ => h0 w) (mem_univ w), ← h1, one_mul]
  have h3 (c p) (h0 : 0 ≤ c) (hc : c ≤ Real.exp (κ * ∑ w, (t w - t₀ w))) :
      |c * m.E t p| ≤ A p * (Real.exp (-κ * ∑ x, t₀ x) * Real.exp (-κ * ∑ x, t x)) := by
    grw [abs_mul, abs_of_nonneg h0, hc, hA, mul_left_comm, ← Real.exp_add, ← Real.exp_add, sum_sub_distrib]
    --> ⊢ A p * Real.exp (κ * (∑ x, t x - ∑ x, t₀ x) + -(2 * κ * ∑ x, t x)) ≤ A p * Real.exp (-κ * ∑ x, t₀ x + -κ * ∑ x, t x)
    apply le_of_eq; congr 2; /-> ⊢ κ * (∑ x, t x - ∑ x, t₀ x) + -(2 * κ * ∑ x, t x) = -κ * ∑ x, t₀ x + -κ * ∑ x, t x -/ ring
  grw [abs_add_le, abs_sum_le_sum_abs, mul_assoc, add_mul, sum_mul]
  --> ⊢ |(m.E t) (X x * F)| + ∑ i, |(t i - t₀ i) * (m.E t) (X x * F₁ i)| ≤ A (X x * F) * (Real.exp (-κ * ∑ x, t₀ x) * Real.exp (-κ * ∑ x, t x)) + ∑ i, A (X x * F₁ i) * (Real.exp (-κ * ∑ x, t₀ x) * Real.exp (-κ * ∑ x, t x))
  gcongr with w
  --> ⊢ |(m.E t) (X x * F)| ≤ A (X x * F) * (Real.exp (-κ * ∑ x, t₀ x) * Real.exp (-κ * ∑ x, t x))
  · simpa only [one_mul] using h3 1 _ zero_le_one (by linarith [h0 x, h2 x])
  --> w : ι;  a✝ : w ∈ univ  ⊢ |(t w - t₀ w) * (m.E t) (X x * F₁ w)| ≤ A (X x * F₁ w) * …
  · exact h3 _ _ (h0 w) (by linarith [h2 w])

/-- The Gaussian inequality. -/
theorem walk_le (F : MvPolynomial ι ℝ) (c : ι → ℝ) (h : ∀ t ≥ t₀, ∀ y, m.av t (pderiv y F) ≤ c y) (x : ι) :
    m.av t₀ (X x * F) ≤ ∑ y, c y * m.G t₀ x y := by
  have := m.walk (t₀ := t₀) (∑ y, c y • X y - F) 0 (fun t ht y => by simpa [Pi.single_apply, av_one] using h t ht y) x
  --> this : 0 ≤ (m.av t₀) (X x * (∑ y, c y • X y - F))
  rw [mul_sub, Finset.mul_sum] at this
  --> this : 0 ≤ (m.av t₀) (∑ i, X x * c i • X i - X x * F)
  simpa [G] using this

theorem av_pderiv_X (t : ι → ℝ) (x y : ι) : m.av t (pderiv x (X y)) = if y = x then 1 else 0 := by
  split_ifs with h <;> simp [h, av_one]

theorem av_pderiv_three (t : ι → ℝ) (y b c d : ι) : m.av t (pderiv y (X b * (X c * X d)))
    = (if b = y then 1 else 0) * m.G t c d + (if c = y then 1 else 0) * m.G t b d + (if d = y then 1 else 0) * m.G t b c := by
  simp only [pderiv_mul, pderiv_X, Pi.single_apply, G]
  --> ⊢ (m.av t) ((if b = y then 1 else 0) * (X c * X d) + X b * ((if c = y then 1 else 0) * X d + X c * if d = y then 1 else 0)) = (if b = y then 1 else 0) * (m.av t) (X c * X d) + (if c = y then 1 else 0) * (m.av t) (X b * X d) + (if d = y then 1 else 0) * (m.av t) (X b * X c)
  split_ifs <;> simp [mul_add, add_assoc]

theorem lebowitz (t : ι → ℝ) (a b c d : ι) :
    m.av t (X a * X b * (X c * X d)) ≤ m.G t c d * m.G t a b + m.G t b d * m.G t a c + m.G t b c * m.G t a d := by
  rw [mul_assoc]
  --> ⊢ (m.av t) (X a * (X b * (X c * X d))) ≤ m.G t c d * m.G t a b + m.G t b d * m.G t a c + m.G t b c * m.G t a d
  refine (m.walk_le _ (fun y => m.av t (pderiv y (X b * (X c * X d)))) (fun t' ht y => ?_) a).trans_eq ?_
  --> t' : ι → ℝ;  ht : t' ≥ t;  y : ι
  --> ⊢ (m.av t') ((pderiv y) (X b * (X c * X d))) ≤ (m.av t) ((pderiv y) (X b * (X c * X d)))
  · simp only [av_pderiv_three]; /-> ⊢ (if b = y then 1 else 0) * m.G t' c d + (if c = y then 1 else 0) * m.G t' b d + (if d = y then 1 else 0) * m.G t' b c ≤ (if b = y then 1 else 0) * m.G t c d + (if c = y then 1 else 0) * m.G t b d + (if d = y then 1 else 0) * m.G t b c -/ gcongr <;> exact m.G_anti ht _ _
  --> ⊢ ∑ y, (m.av t) ((pderiv y) (X b * (X c * X d))) * m.G t a y = …
  · simp only [av_pderiv_three]; /-> ⊢ ∑ x, ((if b = x then 1 else 0) * m.G t c d + (if c = x then 1 else 0) * m.G t b d + (if d = x then 1 else 0) * m.G t b c) * m.G t a x = … -/ simp [add_mul, sum_add_distrib]

theorem G_sub_le (h : t₀ ≤ t) (b : ι) : m.G t₀ b b - m.G t b b ≤ 8 * m.lam * ∑ w, (t w - t₀ w) * m.G t₀ w b ^ 2 := by
  obtain ⟨t', ht, e⟩ := m.av_mvt h (X b * X b)
  --> t' : ι → ℝ;  ht : t' ≥ t₀
  --> e : (m.av t₀) (X b * X b) - (m.av t) (X b * X b) = 4 * m.lam * ∑ x, (t x - t₀ x) * ((m.av t') (X x * X x * (X b * X b)) - m.G t' x x * (m.av t') (X b * X b))
  rw [G, G, e, Finset.mul_sum, Finset.mul_sum]
  --> ⊢ ∑ i, 4 * m.lam * ((t i - t₀ i) * ((m.av t') (X i * X i * (X b * X b)) - m.G t' i i * (m.av t') (X b * X b))) ≤ ∑ i, 8 * m.lam * ((t i - t₀ i) * m.G t₀ i b ^ 2)
  refine sum_le_sum fun w _ => ?_
  --> w : ι;  x✝ : w ∈ univ
  --> ⊢ 4 * m.lam * ((t w - t₀ w) * ((m.av t') (X w * X w * (X b * X b)) - m.G t' w w * (m.av t') (X b * X b))) ≤ 8 * m.lam * ((t w - t₀ w) * m.G t₀ w b ^ 2)
  have := m.pos; have := sub_nonneg.2 (h w)
  --> this✝ : 0 < m.lam;  this : 0 ≤ t w - t₀ w
  rw [← G]
  --> ⊢ 4 * m.lam * ((t w - t₀ w) * ((m.av t') (X w * X w * (X b * X b)) - m.G t' w w * m.G t' b b)) ≤ …
  linear_combination 4 * m.lam * (t w - t₀ w) *
    (m.lebowitz t' w w b b + 2 * pow_le_pow_left₀ (m.G_nonneg t' w b) (m.G_anti ht w b) 2)

/-- Minus the Wick cube. -/
def psi (t : ι → ℝ) (x : ι) : MvPolynomial ι ℝ := (3 * m.G t x x) • X x - X x * (X x * X x)

theorem av_X_psi (t : ι → ℝ) (x b : ι) :
    m.av t (X x * m.psi t b) = 3 * m.G t b b * m.G t x b - m.av t (X x * X b * (X b * X b)) := by
  simp only [psi, mul_sub, mul_smul_comm, map_sub, map_smul, smul_eq_mul, G, mul_assoc]

theorem av_psi_nonneg (t : ι → ℝ) (x b : ι) : 0 ≤ m.av t (X x * m.psi t b) := by
  linarith [m.av_X_psi t x b, m.lebowitz t x b b b]

theorem av_pderiv_psi (t t₀ : ι → ℝ) (x b : ι) :
    m.av t (pderiv x (m.psi t₀ b)) = (if b = x then 1 else 0) * (3 * (m.G t₀ b b - m.G t b b)) := by
  simp only [psi, map_sub, Derivation.map_smul, map_smul, av_pderiv_X, av_pderiv_three, smul_eq_mul]; /-> ⊢ (3 * m.G t₀ b b * if b = x then 1 else 0) - ((if b = x then 1 else 0) * m.G t b b + (if b = x then 1 else 0) * m.G t b b + (if b = x then 1 else 0) * m.G t b b) = … -/ ring

/-- The skeleton inequality of Brydges, Fröhlich and Sokal. -/
theorem skeleton (t₀ : ι → ℝ) (x b : ι) : m.av t₀ (X x * m.psi t₀ b) ≤ 24 * m.lam * ∑ w, m.G t₀ w b ^ 3 * m.G t₀ x w := by
  have := m.walk (t₀ := t₀) ((24 * m.lam) • ∑ w, m.G t₀ w b ^ 3 • X w - m.psi t₀ b)
    (fun w => (24 * m.lam) • m.G t₀ w b ^ 2 • X b) (fun t ht x => ?_) x
  --> this : 0 ≤ (m.av t₀) (X x * ((24 * m.lam) • ∑ w, m.G t₀ w b ^ 3 • X w - m.psi t₀ b))
  · rw [mul_sub, mul_smul_comm, Finset.mul_sum] at this
    --> this : 0 ≤ (m.av t₀) ((24 * m.lam) • ∑ i, X x * m.G t₀ i b ^ 3 • X i - X x * m.psi t₀ b)
    simpa [G] using this
  --> t : ι → ℝ;  ht : t ≥ t₀
  --> ⊢ (m.av t) (X x * (24 * m.lam) • m.G t₀ x b ^ 2 • X b) ≤ (m.av t) ((pderiv x) ((24 * m.lam) • ∑ w, m.G t₀ w b ^ 3 • X w - m.psi t₀ b)) + ∑ w, (t w - t₀ w) * (m.av t) ((pderiv x) ((24 * m.lam) • m.G t₀ w b ^ 2 • X b))
  simp only [map_sub, map_sum, Derivation.map_smul, map_smul, av_pderiv_X, av_pderiv_psi, smul_eq_mul, mul_smul_comm,
    mul_boole, boole_mul, Fintype.sum_ite_eq', mul_left_comm _ (24 * m.lam), ← Finset.mul_sum]
  --> ⊢ 24 * m.lam * (m.G t₀ x b ^ 2 * (m.av t) (X x * X b)) ≤ (24 * m.lam * m.G t₀ x b ^ 3 - if b = x then 3 * (m.G t₀ b b - m.G t b b) else 0) + 24 * m.lam * ∑ i, (t i - t₀ i) * if b = x then m.G t₀ i b ^ 2 else 0
  have := m.pos
  --> this : 0 < m.lam
  grw [← G, m.G_anti ht x b]
  --> ⊢ 24 * m.lam * (m.G t₀ x b ^ 2 * m.G t₀ x b) ≤ …
  split_ifs
  --> h✝ : b = x
  --> ⊢ … ≤ 24 * m.lam * m.G t₀ x b ^ 3 - 3 * (m.G t₀ b b - m.G t b b) + 24 * m.lam * ∑ x, (t x - t₀ x) * m.G t₀ x b ^ 2
  · linarith [m.G_sub_le ht b]
  --> h✝ : ¬b = x  ⊢ … ≤ 24 * m.lam * m.G t₀ x b ^ 3 - 0 + 24 * m.lam * ∑ x, (t x - t₀ x) * 0
  · simp [pow_succ]

/-- The Schwinger-Dyson equation. -/
theorem dyson (t : ι → ℝ) (x : ι) (p : MvPolynomial ι ℝ) :
    (8 * m.lam * t x + 12 * m.lam * m.G t x x) * m.av t (X x * p) - ∑ z, m.J x z * m.av t (X z * p)
      = m.av t (pderiv x p) + 4 * m.lam * m.av t (m.psi t x * p) := by
  simp only [av_apply, E_ibp, psi, sub_mul, smul_mul_assoc, map_sub, map_smul, smul_eq_mul, ← mul_div_assoc, ← sum_div,
    mul_assoc]
  --> ⊢ (8 * (m.lam * t x) + 12 * (m.lam * m.G t x x)) * (m.E t) (X x * p) / (m.E t) 1 - (∑ i, m.J x i * (m.E t) (X i * p)) / (m.E t) 1 = (4 * (m.lam * (m.E t) (X x * (X x * (X x * p)))) + 8 * (m.lam * (t x * (m.E t) (X x * p))) - ∑ z, m.J x z * (m.E t) (X z * p)) / (m.E t) 1 + 4 * (m.lam * (3 * (m.G t x x * (m.E t) (X x * p)) / (m.E t) 1 - (m.E t) (X x * (X x * (X x * p))) / (m.E t) 1))
  ring

/-! ## Clustering of all correlations -/

variable {Γ ε : ℝ}

theorem walk_step {A B : Multiset ι} {x : ι} {z c₁ c₂ : ℝ} (h₁ : 0 ≤ c₁) (h₂ : 0 ≤ c₂) (hΓ : ∀ y, m.G t₀ x y ≤ Γ)
    (hε : ∀ y ∈ B, m.G t₀ x y ≤ ε)
    (hA : ∀ t ≥ t₀, ∀ y A', A = y ::ₘ A' → m.av t (mon A' * mon B) - z * m.av t (mon A') ≤ c₁)
    (hB : ∀ t ≥ t₀, ∀ y B', B = y ::ₘ B' → m.av t (mon A * mon B') ≤ c₂) :
    m.av t₀ (mon (x ::ₘ A) * mon B) - z * m.av t₀ (mon (x ::ₘ A)) ≤ A.card * (c₁ * Γ) + B.card * (c₂ * ε) := by
  have aux {A : Multiset ι} {y : ι} {a b : ℝ} (h : y ∈ A → a ≤ b) : A.count y * a ≤ A.count y * b := by
    by_cases hy : y ∈ A
    --> hy : y ∈ A
    · grw [h hy]
    --> hy : y ∉ A
    · simp [hy]
  have e (A : Multiset ι) : (A.card : ℝ) = ∑ y, (A.count y : ℝ) := by
    rw [← Nat.cast_sum, Multiset.sum_count_eq_card fun _ _ => mem_univ _]
  have := m.walk_le (t₀ := t₀) (mon A * mon B - z • mon A) (fun y => A.count y * c₁ + B.count y * c₂) (fun t ht y => ?_) x
  --> this : (m.av t₀) (X x * (mon A * mon B - z • mon A)) ≤ ∑ y, (↑(Multiset.count y A) * c₁ + ↑(Multiset.count y B) * c₂) * m.G t₀ x y
  · simp only [mul_sub, map_sub, mul_smul_comm, map_smul, ← mul_assoc, ← mon_cons] at this
    --> this : (m.av t₀) (mon (x ::ₘ A) * mon B) - z • (m.av t₀) (mon (x ::ₘ A)) ≤ …
    refine this.trans ?_
    --> ⊢ ∑ y, (↑(Multiset.count y A) * c₁ + ↑(Multiset.count y B) * c₂) * m.G t₀ x y ≤ …
    simp only [e, sum_mul, ← sum_add_distrib]
    --> ⊢ … ≤ ∑ x, (↑(Multiset.count x A) * (c₁ * Γ) + ↑(Multiset.count x B) * (c₂ * ε))
    refine sum_le_sum fun y _ => ?_
    --> y : ι;  x✝ : y ∈ univ  ⊢ … ≤ ↑(Multiset.count y A) * (c₁ * Γ) + ↑(Multiset.count y B) * (c₂ * ε)
    linear_combination c₁ * aux (A := A) (y := y) (fun _ => hΓ y) + c₂ * aux (hε y)
  --> t : ι → ℝ;  ht : t ≥ t₀;  y : ι
  --> ⊢ (m.av t) ((pderiv y) (mon A * mon B - z • mon A)) ≤ ↑(Multiset.count y A) * c₁ + ↑(Multiset.count y B) * c₂
  · simp only [map_sub, pderiv_mul, Derivation.map_smul, pderiv_mon, mul_smul_comm, smul_mul_assoc, map_add, map_smul,
      smul_eq_mul]
    --> ⊢ ↑(Multiset.count y A) * (m.av t) (mon (A.erase y) * mon B) + ↑(Multiset.count y B) * (m.av t) (mon A * mon (B.erase y)) - z * (↑(Multiset.count y A) * (m.av t) (mon (A.erase y))) ≤ …
    linear_combination aux (fun hy => hA t ht y _ (Multiset.cons_erase hy).symm)
      + aux (fun hy => hB t ht y _ (Multiset.cons_erase hy).symm)

theorem av_mon_le (h1 : 1 ≤ Γ) (hΓ : ∀ x y, m.G t₀ x y ≤ Γ) (k : ℕ) (A : Multiset ι) (hk : A.card ≤ k) :
    m.av t₀ (mon A) ≤ k.factorial * Γ ^ k := by
  induction k generalizing A with
  --> hk : A.card ≤ 0  ⊢ (m.av t₀) (mon A) ≤ ↑(Nat.factorial 0) * Γ ^ 0
  | zero => simp_all [mon_zero, av_one]
  | succ k ih =>
    --> ih : ∀ (A : Multiset ι), A.card ≤ k → (m.av t₀) (mon A) ≤ ↑k.factorial * Γ ^ k;  hk : A.card ≤ k + 1
    --> ⊢ (m.av t₀) (mon A) ≤ ↑(k + 1).factorial * Γ ^ (k + 1)
    induction A using Multiset.induction with
    --> hk : Multiset.card 0 ≤ k + 1  ⊢ (m.av t₀) (mon 0) ≤ ↑(k + 1).factorial * Γ ^ (k + 1)
    | empty => grw [mon_zero, av_one, ← h1, ← Nat.self_le_factorial]; /-> ⊢ 1 ≤ ↑(k + 1) * 1 ^ (k + 1) -/ simp
    | cons x A =>
      --> x : ι;  a✝ : A.card ≤ k + 1 → (m.av t₀) (mon A) ≤ ↑(k + 1).factorial * Γ ^ (k + 1)
      --> hk : (x ::ₘ A).card ≤ k + 1  ⊢ (m.av t₀) (mon (x ::ₘ A)) ≤ ↑(k + 1).factorial * Γ ^ (k + 1)
      simp only [Multiset.card_cons, add_le_add_iff_right] at hk
      --> hk : A.card ≤ k
      have := m.walk_step (A := A) (B := 0) (z := 0) (ε := 0) (c₁ := k.factorial * Γ ^ k) (by positivity) le_rfl (hΓ x)
        (by simp) (fun t ht y A' e => by
          --> t : ι → ℝ;  ht : t ≥ t₀;  y : ι;  A' : Multiset ι;  e : A = y ::ₘ A'
          --> ⊢ (m.av t) (mon A' * mon 0) - 0 * (m.av t) (mon A') ≤ ↑k.factorial * Γ ^ k
          simpa [mon_zero] using (m.av_anti ht A').trans (ih A' (by simp [e] at hk; omega))) (by simp)
      --> this : (m.av t₀) (mon (x ::ₘ A) * mon 0) - 0 * (m.av t₀) (mon (x ::ₘ A)) ≤ ↑A.card * (↑k.factorial * Γ ^ k * Γ) + ↑(Multiset.card 0) * (0 * 0)
      simp only [mon_zero, mul_one, zero_mul, mul_zero, add_zero, sub_zero] at this
      --> this : (m.av t₀) (mon (x ::ₘ A)) ≤ ↑A.card * (↑k.factorial * Γ ^ k * Γ)
      grw [this, Nat.le_succ_of_le hk, Nat.factorial_succ]
      --> ⊢ ↑k.succ * (↑k.factorial * Γ ^ k * Γ) ≤ ↑((k + 1) * k.factorial) * Γ ^ (k + 1)
      apply le_of_eq; push_cast; /-> ⊢ (↑k + 1) * (↑k.factorial * Γ ^ k * Γ) = (↑k + 1) * ↑k.factorial * Γ ^ (k + 1) -/ ring

theorem cluster (h1 : 1 ≤ Γ) (e0 : 0 ≤ ε) (hΓ : ∀ x y, m.G t₀ x y ≤ Γ) (k : ℕ) (A B : Multiset ι)
    (hk : A.card + B.card ≤ k) (hε : ∀ x ∈ A, ∀ y ∈ B, m.G t₀ x y ≤ Γ * ε) :
    (Odd A.card → m.av t₀ (mon A * mon B) ≤ k.factorial * Γ ^ k * ε) ∧ (Even A.card → ∀ t ≥ t₀,
      m.av t (mon A * mon B) - m.av t₀ (mon B) * m.av t (mon A) ≤ k.factorial * Γ ^ k * ε ^ 2) := by
  induction k using Nat.strong_induction_on generalizing A B with | _ k ih
  --> ih : ∀ m_1 < k, ∀ (A B : Multiset ι), A.card + B.card ≤ m_1 → (∀ x ∈ A, ∀ y ∈ B, m.G t₀ x y ≤ Γ * ε) → (Odd A.card → (m.av t₀) (mon A * mon B) ≤ ↑m_1.factorial * Γ ^ m_1 * ε) ∧ (Even A.card → ∀ t ≥ t₀, (m.av t) (mon A * mon B) - (m.av t₀) (mon B) * (m.av t) (mon A) ≤ ↑m_1.factorial * Γ ^ m_1 * ε ^ 2)
  obtain rfl | ⟨x, hx⟩ := A.empty_or_exists_mem
  --> hk : Multiset.card 0 + B.card ≤ k;  hε : ∀ x ∈ 0, ∀ y ∈ B, m.G t₀ x y ≤ Γ * ε
  --> ⊢ (Odd (Multiset.card 0) → (m.av t₀) (mon 0 * mon B) ≤ ↑k.factorial * Γ ^ k * ε) ∧ (Even (Multiset.card 0) → ∀ t ≥ t₀, (m.av t) (mon 0 * mon B) - (m.av t₀) (mon B) * (m.av t) (mon 0) ≤ ↑k.factorial * Γ ^ k * ε ^ 2)
  · refine ⟨by simp, fun _ t ht => ?_⟩
    --> x✝ : Even (Multiset.card 0);  t : ι → ℝ;  ht : t ≥ t₀
    --> ⊢ (m.av t) (mon 0 * mon B) - (m.av t₀) (mon B) * (m.av t) (mon 0) ≤ ↑k.factorial * Γ ^ k * ε ^ 2
    grw [mon_zero, av_one, one_mul, mul_one, m.av_anti ht, sub_self]; /-> ⊢ 0 ≤ ↑k.factorial * Γ ^ k * ε ^ 2 -/ positivity
  --> x : ι;  hx : x ∈ A
  obtain ⟨A, rfl⟩ := Multiset.exists_cons_of_mem hx
  --> hk : (x ::ₘ A).card + B.card ≤ k;  hε : ∀ x_1 ∈ x ::ₘ A, ∀ y ∈ B, m.G t₀ x_1 y ≤ Γ * ε
  --> hx : x ∈ x ::ₘ A
  --> ⊢ (Odd (x ::ₘ A).card → (m.av t₀) (mon (x ::ₘ A) * mon B) ≤ ↑k.factorial * Γ ^ k * ε) ∧ (Even (x ::ₘ A).card → ∀ t ≥ t₀, (m.av t) (mon (x ::ₘ A) * mon B) - (m.av t₀) (mon B) * (m.av t) (mon (x ::ₘ A)) ≤ ↑k.factorial * Γ ^ k * ε ^ 2)
  simp only [Multiset.card_cons, Multiset.forall_mem_cons] at hk hε ⊢
  --> hk : A.card + 1 + B.card ≤ k
  --> hε : (∀ y ∈ B, m.G t₀ x y ≤ Γ * ε) ∧ ∀ x ∈ A, ∀ y ∈ B, m.G t₀ x y ≤ Γ * ε
  --> ⊢ (Odd (A.card + 1) → …) ∧ (Even (A.card + 1) → …)
  obtain ⟨k, rfl⟩ := Nat.exists_eq_add_one_of_ne_zero (n := k) (by omega)
  --> ih : ∀ m_1 < k + 1, …;  hk : A.card + 1 + B.card ≤ k + 1
  --> ⊢ (Odd (A.card + 1) → (m.av t₀) (mon (x ::ₘ A) * mon B) ≤ ↑(k + 1).factorial * Γ ^ (k + 1) * ε) ∧ (Even (A.card + 1) → ∀ t ≥ t₀, … ≤ ↑(k + 1).factorial * Γ ^ (k + 1) * ε ^ 2)
  specialize ih k k.lt_succ_self
  --> ih : ∀ (A B : Multiset ι), A.card + B.card ≤ k → … → (Odd A.card → (m.av t₀) (mon A * mon B) ≤ ↑k.factorial * Γ ^ k * ε) ∧ (Even A.card → ∀ t ≥ t₀, … ≤ ↑k.factorial * Γ ^ k * ε ^ 2)
  have hk' : (A.card + B.card : ℝ) ≤ k + 1 := by norm_cast; /-> ⊢ A.card + B.card ≤ k + 1 -/ omega
  rw [Nat.factorial_succ]; push_cast
  --> ⊢ (Odd (A.card + 1) → (m.av t₀) (mon (x ::ₘ A) * mon B) ≤ (↑k + 1) * ↑k.factorial * Γ ^ (k + 1) * ε) ∧ (Even (A.card + 1) → ∀ t ≥ t₀, … ≤ (↑k + 1) * ↑k.factorial * Γ ^ (k + 1) * ε ^ 2)
  refine ⟨fun hA => ?_, fun hA t ht => ?_⟩
  --> hA : Odd (A.card + 1)
  --> ⊢ (m.av t₀) (mon (x ::ₘ A) * mon B) ≤ (↑k + 1) * ↑k.factorial * Γ ^ (k + 1) * ε
  · have := m.walk_step (A := A) (z := 0) (c₁ := k.factorial * Γ ^ k * ε) (c₂ := k.factorial * Γ ^ k) (by positivity)
      (by positivity) (hΓ x) hε.1 ?_ ?_
    --> this : (m.av t₀) (mon (x ::ₘ A) * mon B) - 0 * (m.av t₀) (mon (x ::ₘ A)) ≤ ↑A.card * (↑k.factorial * Γ ^ k * ε * Γ) + ↑B.card * (↑k.factorial * Γ ^ k * (Γ * ε))
    · linear_combination this + k.factorial * Γ ^ (k + 1) * ε * hk'
    --> ⊢ ∀ t ≥ t₀, ∀ (y : ι) (A' : Multiset ι), A = y ::ₘ A' → (m.av t) (mon A' * mon B) - 0 * (m.av t) (mon A') ≤ ↑k.factorial * Γ ^ k * ε
    · rintro t ht y A rfl
      --> t : ι → ℝ;  ht : t ≥ t₀;  y : ι;  hx : x ∈ x ::ₘ y ::ₘ A
      --> hε : (∀ y ∈ B, m.G t₀ x y ≤ Γ * ε) ∧ ∀ x ∈ y ::ₘ A, ∀ y ∈ B, m.G t₀ x y ≤ Γ * ε
      --> hk : (y ::ₘ A).card + 1 + B.card ≤ k + 1;  hk' : ↑(y ::ₘ A).card + ↑B.card ≤ ↑k + 1
      --> hA : Odd ((y ::ₘ A).card + 1)
      --> ⊢ (m.av t) (mon A * mon B) - 0 * (m.av t) (mon A) ≤ ↑k.factorial * Γ ^ k * ε
      simp only [Multiset.card_cons, Multiset.forall_mem_cons] at hk hε hA
      --> hk : A.card + 1 + 1 + B.card ≤ k + 1
      --> hε : (∀ y ∈ B, m.G t₀ x y ≤ Γ * ε) ∧ (∀ y_1 ∈ B, m.G t₀ y y_1 ≤ Γ * ε) ∧ ∀ x ∈ A, ∀ y ∈ B, m.G t₀ x y ≤ Γ * ε
      --> hA : Odd (A.card + 1 + 1)
      grw [zero_mul, sub_zero, ← mon_add, m.av_anti ht, mon_add]
      --> ⊢ (m.av t₀) (mon A * mon B) ≤ ↑k.factorial * Γ ^ k * ε
      exact (ih A B (by omega) hε.2.2).1 (by simpa [Nat.odd_add_one] using hA)
    --> ⊢ ∀ t ≥ t₀, ∀ (y : ι) (B' : Multiset ι), B = y ::ₘ B' → (m.av t) (mon A * mon B') ≤ ↑k.factorial * Γ ^ k
    · rintro t ht y B rfl
      --> t : ι → ℝ;  ht : t ≥ t₀;  y : ι
      --> hε : (∀ y_1 ∈ y ::ₘ B, m.G t₀ x y_1 ≤ Γ * ε) ∧ ∀ x ∈ A, ∀ y_1 ∈ y ::ₘ B, m.G t₀ x y_1 ≤ Γ * ε
      --> hk : A.card + 1 + (y ::ₘ B).card ≤ k + 1;  hk' : ↑A.card + ↑(y ::ₘ B).card ≤ ↑k + 1
      --> ⊢ (m.av t) (mon A * mon B) ≤ ↑k.factorial * Γ ^ k
      grw [← mon_add, m.av_anti ht]
      --> ⊢ (m.av t₀) (mon (A + B)) ≤ ↑k.factorial * Γ ^ k
      exact m.av_mon_le h1 hΓ k _ (by simp at hk ⊢; /-> hk : A.card + 1 + (B.card + 1) ≤ k + 1  ⊢ A.card + B.card ≤ k -/ omega)
  --> hA : Even (A.card + 1);  t : ι → ℝ;  ht : t ≥ t₀
  --> ⊢ (m.av t) (mon (x ::ₘ A) * mon B) - (m.av t₀) (mon B) * (m.av t) (mon (x ::ₘ A)) ≤ (↑k + 1) * ↑k.factorial * Γ ^ (k + 1) * ε ^ 2
  · have := m.walk_step (A := A) (z := m.av t₀ (mon B)) (c₁ := k.factorial * Γ ^ k * ε ^ 2) (c₂ := k.factorial * Γ ^ k * ε)
      (by positivity) (by positivity) (fun y => (m.G_anti ht x y).trans (hΓ x y))
      (fun y hy => (m.G_anti ht x y).trans (hε.1 y hy)) ?_ ?_
    --> this : (m.av t) (mon (x ::ₘ A) * mon B) - (m.av t₀) (mon B) * (m.av t) (mon (x ::ₘ A)) ≤ ↑A.card * (↑k.factorial * Γ ^ k * ε ^ 2 * Γ) + ↑B.card * (↑k.factorial * Γ ^ k * ε * (Γ * ε))
    · linear_combination this + k.factorial * Γ ^ (k + 1) * ε ^ 2 * hk'
    --> ⊢ ∀ t_1 ≥ t, ∀ (y : ι) (A' : Multiset ι), A = y ::ₘ A' → (m.av t_1) (mon A' * mon B) - (m.av t₀) (mon B) * (m.av t_1) (mon A') ≤ ↑k.factorial * Γ ^ k * ε ^ 2
    · rintro t' ht' y A rfl
      --> t' : ι → ℝ;  ht' : t' ≥ t;  y : ι;  hx : x ∈ x ::ₘ y ::ₘ A
      --> hε : (∀ y ∈ B, m.G t₀ x y ≤ Γ * ε) ∧ ∀ x ∈ y ::ₘ A, ∀ y ∈ B, m.G t₀ x y ≤ Γ * ε
      --> hk : (y ::ₘ A).card + 1 + B.card ≤ k + 1;  hk' : ↑(y ::ₘ A).card + ↑B.card ≤ ↑k + 1
      --> hA : Even ((y ::ₘ A).card + 1)
      --> ⊢ (m.av t') (mon A * mon B) - (m.av t₀) (mon B) * (m.av t') (mon A) ≤ ↑k.factorial * Γ ^ k * ε ^ 2
      simp only [Multiset.card_cons, Multiset.forall_mem_cons] at hk hε hA
      --> hk : A.card + 1 + 1 + B.card ≤ k + 1
      --> hε : (∀ y ∈ B, m.G t₀ x y ≤ Γ * ε) ∧ (∀ y_1 ∈ B, m.G t₀ y y_1 ≤ Γ * ε) ∧ ∀ x ∈ A, ∀ y ∈ B, m.G t₀ x y ≤ Γ * ε
      --> hA : Even (A.card + 1 + 1)
      exact (ih A B (by omega) hε.2.2).2 (by simpa [Nat.even_add_one] using hA) t' (le_trans ht ht')
    --> ⊢ ∀ t_1 ≥ t, ∀ (y : ι) (B' : Multiset ι), B = y ::ₘ B' → (m.av t_1) (mon A * mon B') ≤ ↑k.factorial * Γ ^ k * ε
    · rintro t' ht' y B rfl
      --> t' : ι → ℝ;  ht' : t' ≥ t;  y : ι
      --> hε : (∀ y_1 ∈ y ::ₘ B, m.G t₀ x y_1 ≤ Γ * ε) ∧ ∀ x ∈ A, ∀ y_1 ∈ y ::ₘ B, m.G t₀ x y_1 ≤ Γ * ε
      --> hk : A.card + 1 + (y ::ₘ B).card ≤ k + 1;  hk' : ↑A.card + ↑(y ::ₘ B).card ≤ ↑k + 1
      --> ⊢ (m.av t') (mon A * mon B) ≤ ↑k.factorial * Γ ^ k * ε
      grw [← mon_add, m.av_anti (le_trans ht ht'), mon_add]
      --> ⊢ (m.av t₀) (mon A * mon B) ≤ ↑k.factorial * Γ ^ k * ε
      exact (ih A B (by simp at hk; omega) fun a ha b hb => hε.2 a ha b (by simp [hb])).1
        (by simpa [Nat.even_add_one] using hA)

end Mag

end
end Phi.Gap
end

section -- Phi.Gap.Boot
/-! # The bootstrap for the two-point function on the torus (owner: helper4) -/

namespace Phi.Gap
noncomputable section
open Finset Circ MvPolynomial

variable {N M : ℕ} {f g : Tor N M → ℝ} {a b : ℝ}

/-! ## The cosine transform -/

def cc (k x : Tor N M) : ℝ := cs (k.1 * x.1) * cs (k.2 * x.2) - sn (k.1 * x.1) * sn (k.2 * x.2)

def nb (f : Tor N M → ℝ) (x : Tor N M) : ℝ := f (x + (1, 0)) + f (x - (1, 0)) + (f (x + (0, 1)) + f (x - (0, 1)))

/-- `-Δ + b`. -/
def helm (b : ℝ) (f : Tor N M → ℝ) (x : Tor N M) : ℝ := (4 + b) * f x - nb f x

def dlt (x : Tor N M) : ℝ := if x = 0 then 1 else 0

theorem cc_comm (k x : Tor N M) : cc k x = cc x k := by simp only [cc, mul_comm k.1, mul_comm k.2]
theorem cc_zero (k : Tor N M) : cc k 0 = 1 := by simp [cc]

theorem helm_even (hf : ∀ x, f (-x) = f x) (x : Tor N M) : helm b f (-x) = helm b f x := by
  simp only [helm, nb, neg_add_eq_sub, ← neg_sub x, ← neg_add', hf]; /-> ⊢ (4 + b) * f x - (f (x - (1, 0)) + f (x + (1, 0)) + (f (x - (0, 1)) + f (x + (0, 1)))) = (4 + b) * f x - (f (x + (1, 0)) + f (x - (1, 0)) + (f (x + (0, 1)) + f (x - (0, 1)))) -/ ring

variable [NeZero N] [NeZero M]

def ft (f : Tor N M → ℝ) (k : Tor N M) : ℝ := ∑ x, f x * cc k x

theorem vol_pos (N M : ℕ) [NeZero N] [NeZero M] : (0 : ℝ) < N * M := mul_pos (cast_pos N) (cast_pos M)

theorem cc_neg (k x : Tor N M) : cc k (-x) = cc k x := by simp [cc]

theorem cc_add_cc (k x y : Tor N M) : cc k (x + y) + cc k (x - y) = 2 * cc k x * cc k y := by
  simp only [cc, Prod.fst_add, Prod.snd_add, Prod.fst_sub, Prod.snd_sub, mul_add, mul_sub, cs_add, cs_sub, sn_add, sn_sub]
  ring

theorem cc_sub (k : Tor N M) : ∃ s : Tor N M → ℝ, ∀ x y, cc k (x - y) = cc k x * cc k y + s x * s y := by
  refine ⟨fun x => sn (k.1 * x.1) * cs (k.2 * x.2) + cs (k.1 * x.1) * sn (k.2 * x.2), fun x y => ?_⟩
  --> x y : Tor N M
  --> ⊢ cc k (x - y) = cc k x * cc k y + (fun x => sn (k.1 * x.1) * cs (k.2 * x.2) + cs (k.1 * x.1) * sn (k.2 * x.2)) x * (fun x => sn (k.1 * x.1) * cs (k.2 * x.2) + cs (k.1 * x.1) * sn (k.2 * x.2)) y
  simp only [cc, Prod.fst_sub, Prod.snd_sub, mul_sub, cs_sub, sn_sub]; ring

theorem cc_le_one (k x : Tor N M) : cc k x ≤ 1 := by
  obtain ⟨s, h⟩ := cc_sub k
  --> s : Tor N M → ℝ;  h : ∀ (x y : Tor N M), cc k (x - y) = cc k x * cc k y + s x * s y
  specialize h x x
  --> h : cc k (x - x) = cc k x * cc k x + s x * s x
  rw [sub_self, cc_zero] at h
  --> h : 1 = cc k x * cc k x + s x * s x
  linarith [sq_nonneg (s x), sq_nonneg (cc k x - 1)]

theorem sum_cc (x : Tor N M) : ∑ k, cc k x = N * M * dlt x := by
  simp only [cc, sum_sub_distrib, Fintype.sum_prod_type, ← sum_mul_sum, sum_cs_mul, sum_sn_mul, ite_zero_mul_ite_zero]
  --> ⊢ (if x.1 = 0 ∧ x.2 = 0 then ↑N * ↑M else 0) - 0 * 0 = ↑N * ↑M * dlt x
  simp [dlt, Prod.ext_iff]

theorem helm_cc (k x : Tor N M) : helm b (cc k) x = (b + lap2 k) * cc k x := by
  rw [helm, nb, cc_add_cc, cc_add_cc]; simp [cc, lap2, lap_eq]; /-> ⊢ (4 + b) * (cs (k.1 * x.1) * cs (k.2 * x.2) - sn (k.1 * x.1) * sn (k.2 * x.2)) - (2 * (cs (k.1 * x.1) * cs (k.2 * x.2) - sn (k.1 * x.1) * sn (k.2 * x.2)) * cs k.1 + 2 * (cs (k.1 * x.1) * cs (k.2 * x.2) - sn (k.1 * x.1) * sn (k.2 * x.2)) * cs k.2) = (b + (2 - 2 * cs k.1 + (2 - 2 * cs k.2))) * (cs (k.1 * x.1) * cs (k.2 * x.2) - sn (k.1 * x.1) * sn (k.2 * x.2)) -/ ring

theorem ft_even (k : Tor N M) : ft f (-k) = ft f k := by simp only [ft, cc_comm k, cc_comm (-k), cc_neg]

theorem sum_shift (hf : ∀ x, f (-x) = f x) (k y : Tor N M) : ∑ x, f x * cc k (x - y) = ft f k * cc k y := by
  have h1 := Equiv.sum_comp (.neg _) fun x => f x * cc k (x - y)
  --> h1 : ∑ i, f ((Equiv.neg (Tor N M)) i) * cc k ((Equiv.neg (Tor N M)) i - y) = ∑ i, f i * cc k (i - y)
  have h2 : ∑ x, f x * cc k (x + y) + ∑ x, f x * cc k (x - y) = ft f k * (2 * cc k y) := by
    simp only [← sum_add_distrib, ← mul_add, cc_add_cc, ft, sum_mul]; congr! 1; /-> a✝ : x✝ ∈ univ  ⊢ f x✝ * (2 * cc k x✝ * cc k y) = f x✝ * cc k x✝ * (2 * cc k y) -/ ring
  simp only [Equiv.neg_apply, hf, ← neg_add', cc_neg] at h1
  --> h1 : ∑ x, f x * cc k (x + y) = ∑ i, f i * cc k (i - y)
  linarith

theorem ft_translate (hf : ∀ x, f (-x) = f x) (k y : Tor N M) : ∑ x, f (x + y) * cc k x = ft f k * cc k y :=
  (Fintype.sum_equiv (.addRight y) _ _ fun _ => by simp).trans (sum_shift hf k y)

theorem ft_ft (hf : ∀ x, f (-x) = f x) (y : Tor N M) : ft (ft f) y = N * M * f y := by
  simp only [ft.eq_1 (ft f), cc_comm y, ← sum_shift hf]
  --> ⊢ ∑ x, ∑ x_1, f x_1 * cc x (x_1 - y) = ↑N * ↑M * f y
  rw [sum_comm]; /-> ⊢ ∑ y_1, ∑ x, f y_1 * cc x (y_1 - y) = ↑N * ↑M * f y -/ simp [← Finset.mul_sum, sum_cc, dlt, sub_eq_zero, mul_comm (f y)]

theorem ft_adj (f g : Tor N M → ℝ) : ∑ x, f x * ft g x = ∑ k, g k * ft f k := by
  simp only [ft, Finset.mul_sum]; rw [sum_comm]; congr! 2; rw [cc_comm]; /-> x✝¹ : Tor N M;  a✝¹ : x✝¹ ∈ univ;  x✝ : Tor N M;  a✝ : x✝ ∈ univ  ⊢ f x✝ * (g x✝¹ * cc x✝¹ x✝) = g x✝¹ * (f x✝ * cc x✝¹ x✝) -/ ring

theorem ft_mul (hf : ∀ x, f (-x) = f x) (q : Tor N M) :
    ft (fun x => g x * f x) q = (∑ p, ft g p * ft f (p + q)) / (N * M) := by
  simp only [mul_comm (ft g _)]
  --> ⊢ ft (fun x => g x * f x) q = (∑ x, ft f (x + q) * ft g x) / (↑N * ↑M)
  rw [ft_adj, eq_div_iff (vol_pos N M).ne', ft, sum_mul]; congr! 1
  --> a✝ : x✝ ∈ univ  ⊢ g x✝ * f x✝ * cc q x✝ * (↑N * ↑M) = g x✝ * ft (fun x => ft f (x + q)) x✝
  rw [ft, ft_translate ft_even, ft_ft hf, cc_comm]; /-> ⊢ g x✝ * f x✝ * cc x✝ q * (↑N * ↑M) = g x✝ * (↑N * ↑M * f x✝ * cc x✝ q) -/ ring

theorem parseval (hf : ∀ x, f (-x) = f x) (g : Tor N M → ℝ) : ∑ x, g x * f x = (∑ p, ft g p * ft f p) / (N * M) := by
  simpa [ft.eq_1 _ 0, cc_comm 0, cc_zero] using ft_mul (g := g) hf 0

theorem ft_helm (hf : ∀ x, f (-x) = f x) (k : Tor N M) : ft (helm b f) k = (b + lap2 k) * ft f k := by
  rw [ft]
  --> ⊢ ∑ x, helm b f x * cc k x = (b + lap2 k) * ft f k
  simp only [helm, nb, sub_mul, add_mul, sum_sub_distrib, sum_add_distrib, mul_assoc, ← Finset.mul_sum]
  --> ⊢ 4 * ∑ i, f i * cc k i + b * ∑ i, f i * cc k i - (∑ x, f (x + (1, 0)) * cc k x + ∑ x, f (x - (1, 0)) * cc k x + (∑ x, f (x + (0, 1)) * cc k x + ∑ x, f (x - (0, 1)) * cc k x)) = b * ft f k + lap2 k * ft f k
  simp only [sub_eq_add_neg, ft_translate hf, cc_neg, ← ft.eq_1]
  --> ⊢ 4 * ft f k + b * ft f k + -(ft f k * cc k (1, 0) + ft f k * cc k (1, 0) + (ft f k * cc k (0, 1) + ft f k * cc k (0, 1))) = b * ft f k + lap2 k * ft f k
  simp [cc, lap2, lap_eq]; /-> ⊢ 4 * ft f k + b * ft f k + (-(ft f k * cs k.2) + -(ft f k * cs k.2) + (-(ft f k * cs k.1) + -(ft f k * cs k.1))) = b * ft f k + (2 - 2 * cs k.1 + (2 - 2 * cs k.2)) * ft f k -/ ring

theorem ft_dlt (k : Tor N M) : ft dlt k = 1 := by simp [ft, dlt, cc_zero]

theorem ft_add (k : Tor N M) : ft (fun x => f x + g x) k = ft f k + ft g k := by simp only [ft, add_mul, sum_add_distrib]

theorem ft_sub (k : Tor N M) : ft (fun x => f x - g x) k = ft f k - ft g k := by simp only [ft, sub_mul, sum_sub_distrib]

theorem le_apply_zero (hf : ∀ x, f (-x) = f x) (h : ∀ k, 0 ≤ ft f k) (x : Tor N M) : f x ≤ f 0 := by
  refine le_of_mul_le_mul_left ?_ (vol_pos N M)
  --> ⊢ ↑N * ↑M * f x ≤ ↑N * ↑M * f 0
  rw [← ft_ft hf, ← ft_ft hf]
  --> ⊢ ft (ft f) x ≤ ft (ft f) 0
  exact sum_le_sum fun k _ => mul_le_mul_of_nonneg_left (by rw [cc_comm 0, cc_zero]; exact cc_le_one _ _) (h k)

/-- `(-Δ + b)⁻¹`. -/
def sol (b : ℝ) (f : Tor N M → ℝ) : Tor N M → ℝ := ft fun k => prop b k * ft f k / (N * M)

theorem sol_even (x : Tor N M) : sol b f (-x) = sol b f x := ft_even x

theorem ft_sol (k : Tor N M) : ft (sol b f) k = prop b k * ft f k := by
  rw [sol, ft_ft fun _ => by simp only [prop, lap2_neg, ft_even], mul_div_cancel₀ _ (vol_pos N M).ne']

theorem helm_ft (x : Tor N M) : helm b (ft f) x = ft (fun k => (b + lap2 k) * f k) x := by
  trans ∑ k, f k * helm b (cc k) x
  --> ⊢ helm b (ft f) x = ∑ k, f k * helm b (cc k) x
  · simp only [helm, nb, ft, Finset.mul_sum, ← sum_add_distrib, ← sum_sub_distrib]
    --> ⊢ ∑ x_1, ((4 + b) * (f x_1 * cc x x_1) - (f x_1 * cc (x + (1, 0)) x_1 + f x_1 * cc (x - (1, 0)) x_1 + (f x_1 * cc (x + (0, 1)) x_1 + f x_1 * cc (x - (0, 1)) x_1))) = ∑ k, f k * ((4 + b) * cc k x - (cc k (x + (1, 0)) + cc k (x - (1, 0)) + (cc k (x + (0, 1)) + cc k (x - (0, 1)))))
    congr! 1 with k; simp only [cc_comm k]; /-> k : Tor N M;  a✝ : k ∈ univ  ⊢ (4 + b) * (f k * cc x k) - (f k * cc (x + (1, 0)) k + f k * cc (x - (1, 0)) k + (f k * cc (x + (0, 1)) k + f k * cc (x - (0, 1)) k)) = f k * ((4 + b) * cc x k - (cc (x + (1, 0)) k + cc (x - (1, 0)) k + (cc (x + (0, 1)) k + cc (x - (0, 1)) k))) -/ ring
  --> ⊢ ∑ k, f k * helm b (cc k) x = ft (fun k => (b + lap2 k) * f k) x
  · simp only [helm_cc, ft, cc_comm x]; congr! 1; /-> a✝ : x✝ ∈ univ  ⊢ f x✝ * ((b + lap2 x✝) * cc x✝ x) = (b + lap2 x✝) * f x✝ * cc x✝ x -/ ring

theorem helm_sol (hb : 0 < b) (hf : ∀ x, f (-x) = f x) (x : Tor N M) : helm b (sol b f) x = f x := by
  apply mul_left_cancel₀ (vol_pos N M).ne'
  --> ⊢ ↑N * ↑M * helm b (sol b f) x = ↑N * ↑M * f x
  rw [← ft_ft hf, sol, helm_ft, ft, ft, Finset.mul_sum]; congr! 1 with k
  --> k : Tor N M;  a✝ : k ∈ univ
  --> ⊢ ↑N * ↑M * ((b + lap2 k) * (prop b k * ft f k / (↑N * ↑M)) * cc x k) = ft f k * cc x k
  have := add_lap2_pos hb k; have := cast_pos N; have := cast_pos M
  --> this✝¹ : 0 < b + lap2 k;  this✝ : 0 < ↑N;  this : 0 < ↑M
  rw [prop]; /-> ⊢ ↑N * ↑M * ((b + lap2 k) * (1 / (b + lap2 k) * ft f k / (↑N * ↑M)) * cc x k) = ft f k * cc x k -/ field

theorem le_of_helm_le (hb : 0 < b) (h : ∀ x, helm b f x ≤ helm b g x) (x : Tor N M) : f x ≤ g x := by
  obtain ⟨y, hy⟩ := Finite.exists_max fun x => f x - g x
  --> y : Tor N M;  hy : ∀ (x : Tor N M), f x - g x ≤ f y - g y
  specialize h y
  --> h : helm b f y ≤ helm b g y
  simp only [helm, nb] at h
  --> h : (4 + b) * f y - (f (y + (1, 0)) + f (y - (1, 0)) + (f (y + (0, 1)) + f (y - (0, 1)))) ≤ (4 + b) * g y - (g (y + (1, 0)) + g (y - (1, 0)) + (g (y + (0, 1)) + g (y - (0, 1))))
  exact le_of_mul_le_mul_left (by linear_combination h + hy (y + (1, 0)) + hy (y - (1, 0)) + hy (y + (0, 1)) + hy (y - (0, 1)) + b * hy x) hb

theorem dlt_even (x : Tor N M) : dlt (-x) = dlt x := by simp [dlt]

def green (N M : ℕ) [NeZero N] [NeZero M] (b : ℝ) : Tor N M → ℝ := sol b dlt

theorem green_even (x : Tor N M) : green N M b (-x) = green N M b x := ft_even x

theorem ft_green (k : Tor N M) : ft (green N M b) k = prop b k := by rw [green, ft_sol, ft_dlt, mul_one]

theorem helm_green (hb : 0 < b) (x : Tor N M) : helm b (green N M b) x = dlt x := helm_sol hb dlt_even x

theorem green_nonneg (hb : 0 < b) : ∀ x, 0 ≤ green N M b x :=
  le_of_helm_le hb fun x => by rw [helm_green hb]; simp [helm, nb, dlt]; /-> ⊢ 0 ≤ if x = 0 then 1 else 0 -/ positivity

theorem green_zero : green N M b 0 = (∑ k : Tor N M, prop b k) / (N * M) := by
  simp only [green, sol, ft_dlt]; /-> ⊢ ft (fun k => prop b k * 1 / (↑N * ↑M)) 0 = (∑ k, prop b k) / (↑N * ↑M) -/ simp [ft, cc_comm 0, cc_zero, sum_div]

theorem green_sq_le (h : Window N M b) : ∑ x, green N M b x ^ 2 ≤ 798 / 10 ^ 4 / b := by
  simpa only [sq, parseval green_even, ft_green, div_le_iff₀ (vol_pos N M)] using bubble_le h

theorem green_cube_le (h : Window N M b) : ∑ x, green N M b x ^ 3 ≤ 1494 / 10 ^ 5 / b := by
  simp only [pow_three', parseval green_even, ft_mul green_even, ft_green, div_mul_eq_mul_div, ← sum_div]
  --> ⊢ (∑ i, (∑ x, prop b x * prop b (x + i)) * prop b i) / (↑N * ↑M) / (↑N * ↑M) ≤ 1494 / 10 ^ 5 / b
  rw [div_div, ← sq, div_le_iff₀ (pow_pos (vol_pos N M) 2)]
  --> ⊢ ∑ i, (∑ x, prop b x * prop b (x + i)) * prop b i ≤ 1494 / 10 ^ 5 / b * (↑N * ↑M) ^ 2
  exact le_of_eq_of_le (sum_congr rfl fun _ _ => by rw [mul_comm, Finset.mul_sum]) (sunset_lattice h)

theorem green_zero_sub (ha : Window N M a) (hb : Window N M b) :
    ∃ c, 0 ≤ c ∧ c ≤ (798 / 10 ^ 4 / a + 798 / 10 ^ 4 / b) / 2 ∧ green N M a 0 = green N M b 0 + (b - a) * c := by
  refine ⟨∑ x, green N M a x * green N M b x, sum_nonneg fun x _ => mul_nonneg (green_nonneg ha.pos x)
    (green_nonneg hb.pos x), ?_, ?_⟩
  --> ⊢ ∑ x, green N M a x * green N M b x ≤ (798 / 10 ^ 4 / a + 798 / 10 ^ 4 / b) / 2
  · grw [← green_sq_le ha, ← green_sq_le hb, ← sum_add_distrib, sum_div]
    --> ⊢ ∑ x, green N M a x * green N M b x ≤ ∑ i, (green N M a i ^ 2 + green N M b i ^ 2) / 2
    exact sum_le_sum fun x _ => by linarith [sq_nonneg (green N M a x - green N M b x)]
  --> ⊢ green N M a 0 = green N M b 0 + (b - a) * ∑ x, green N M a x * green N M b x
  · simp only [parseval green_even, ft_green, green_zero, ← mul_div_assoc, ← add_div, Finset.mul_sum, ← sum_add_distrib, prop]
    --> ⊢ (∑ k, 1 / (a + lap2 k)) / (↑N * ↑M) = (∑ x, (1 + (b - a) * (1 / (a + lap2 x) * 1)) / (b + lap2 x)) / (↑N * ↑M)
    congr! 2 with k
    --> k : Tor N M;  a✝ : k ∈ univ
    --> ⊢ 1 / (a + lap2 k) = (1 + (b - a) * (1 / (a + lap2 k) * 1)) / (b + lap2 k)
    have := add_lap2_pos ha.pos k; have := add_lap2_pos hb.pos k
    --> this✝ : 0 < a + lap2 k;  this : 0 < b + lap2 k
    field

/-! ## The barrier -/

/-- Even, nonnegative and positive definite. -/
structure DPos (f : Tor N M → ℝ) : Prop where
  even : ∀ x, f (-x) = f x
  nonneg : ∀ x, 0 ≤ f x
  pd : ∀ k, 0 ≤ ft f k

theorem DPos.mul (hf : DPos f) (hg : DPos g) : DPos fun x => f x * g x :=
  ⟨fun _ => by rw [hf.even, hg.even], fun x => mul_nonneg (hf.nonneg x) (hg.nonneg x), fun k => by
    --> ⊢ 0 ≤ ft (fun x => f x * g x) k
    rw [ft_mul hg.even]; /-> ⊢ 0 ≤ (∑ p, ft f p * ft g (p + k)) / (↑N * ↑M) -/ exact div_nonneg (sum_nonneg fun _ _ => mul_nonneg (hf.pd _) (hg.pd _)) (vol_pos N M).le⟩

variable {G S : Tor N M → ℝ}

/-- The skeleton inequality with self-energy `S` and inverse susceptibility at least `b`. -/
def Skel (b : ℝ) (S G : Tor N M → ℝ) : Prop := ∀ x, helm b G x ≤ dlt x + ∑ w, S w * (G (x - w) - G x)

theorem Skel.pair_le (h : Skel b S G) (hb : 0 < b) (hS : DPos S) (hG : DPos G) (hf : DPos f) :
    ∑ x, f x * G x ≤ ∑ x, f x * green N M b x := by
  have := le_of_helm_le hb fun x => (h x).trans_eq (helm_sol (f := fun x => dlt x + ∑ w, S w * (G (x - w) - G x)) hb
    (fun x => by rw [dlt_even, ← Equiv.sum_comp (.neg _)]; simp only [Equiv.neg_apply, ← neg_sub', hS.even, hG.even]) x).symm
  --> this : ∀ (x : Tor N M), G x ≤ sol b (fun x => dlt x + ∑ w, S w * (G (x - w) - G x)) x
  refine (sum_le_sum fun x _ => mul_le_mul_of_nonneg_left (this x) (hf.nonneg x)).trans ?_
  --> ⊢ ∑ i, f i * sol b (fun x => dlt x + ∑ w, S w * (G (x - w) - G x)) i ≤ ∑ x, f x * green N M b x
  simp only [green, parseval sol_even, ft_sol, ft_add]
  --> ⊢ (∑ x, ft f x * (prop b x * (ft dlt x + ft (fun x => ∑ w, S w * (G (x - w) - G x)) x))) / (↑N * ↑M) ≤ (∑ x, ft f x * (prop b x * ft dlt x)) / (↑N * ↑M)
  gcongr with k
  --> k : Tor N M;  a✝ : k ∈ univ  ⊢ 0 ≤ ft f k
  · exact hf.pd k
  --> k : Tor N M;  a✝ : k ∈ univ  ⊢ 0 ≤ prop b k
  · exact (prop_pos hb k).le
  --> k : Tor N M;  a✝ : k ∈ univ  ⊢ ft dlt k + ft (fun x => ∑ w, S w * (G (x - w) - G x)) k ≤ ft dlt k
  simp only [add_le_iff_nonpos_right, ft, sum_mul, mul_assoc]
  --> ⊢ ∑ x, ∑ x_1, S x_1 * ((G (x - x_1) - G x) * cc k x) ≤ 0
  rw [sum_comm]
  --> ⊢ ∑ y, ∑ x, S y * ((G (x - y) - G x) * cc k x) ≤ 0
  refine sum_nonpos fun w _ => ?_
  --> w : Tor N M;  x✝ : w ∈ univ  ⊢ ∑ x, S w * ((G (x - w) - G x) * cc k x) ≤ 0
  simp only [← Finset.mul_sum, sub_mul, sum_sub_distrib, sub_eq_add_neg _ w, ft_translate hG.even]
  --> ⊢ S w * (ft G k * cc k (-w) - ∑ x, G x * cc k x) ≤ 0
  exact mul_nonpos_of_nonneg_of_nonpos (hS.nonneg w) (sub_nonpos.2 (mul_le_of_le_one_right (hG.pd k) (cc_le_one _ _)))

theorem Skel.sq_le (h : Skel b S G) (hb : Window N M b) (hS : DPos S) (hG : DPos G) : ∑ x, G x ^ 2 ≤ 798 / 10 ^ 4 / b := by
  have := sum_le_sum (s := univ) fun x _ => two_mul_le_add_sq (G x) (green N M b x)
  --> this : ∑ i, 2 * G i * green N M b i ≤ ∑ i, (G i ^ 2 + green N M b i ^ 2)
  simp only [mul_assoc, sum_add_distrib, ← Finset.mul_sum] at this
  --> this : 2 * ∑ i, G i * green N M b i ≤ ∑ x, G x ^ 2 + ∑ x, green N M b x ^ 2
  have h1 := h.pair_le hb.pos hS hG hG
  --> h1 : ∑ x, G x * G x ≤ ∑ x, G x * green N M b x
  simp only [← sq] at h1
  --> h1 : ∑ x, G x ^ 2 ≤ ∑ x, G x * green N M b x
  linarith [green_sq_le hb]

theorem Skel.cube_le (h : Skel b S G) (hb : Window N M b) (hS : DPos S) (hG : DPos G) :
    ∑ x, G x ^ 3 ≤ 1494 / 10 ^ 5 / b := by
  have : ∑ x, 3 * (G x * G x * green N M b x) ≤ ∑ x, (2 * G x ^ 3 + green N M b x ^ 3) := sum_le_sum fun x _ => by
    --> x : Tor N M;  x✝ : x ∈ univ  ⊢ 3 * (G x * G x * green N M b x) ≤ 2 * G x ^ 3 + green N M b x ^ 3
    linear_combination (G x - green N M b x) ^ 2 * (2 * hG.nonneg x + green_nonneg hb.pos x)
  simp only [sum_add_distrib, ← Finset.mul_sum] at this
  --> this : 3 * ∑ i, G i * G i * green N M b i ≤ 2 * ∑ i, G i ^ 3 + ∑ x, green N M b x ^ 3
  have h1 := h.pair_le hb.pos hS hG (hG.mul hG)
  --> h1 : ∑ x, G x * G x * G x ≤ ∑ x, G x * G x * green N M b x
  simp only [← pow_three'] at h1
  --> h1 : ∑ x, G x ^ 3 ≤ ∑ x, G x * G x * green N M b x
  linarith [green_cube_le hb]

theorem cube_le_shift (hb : Window N M b) (hG : DPos G) (e : helm b G = fun x => dlt x + f x) (f0 : ∀ x, 0 ≤ f x)
    (f1 : ∀ k, 0 ≤ ft f k) : green N M b 0 ≤ G 0 ∧
    ∑ x, G x ^ 3 ≤ 1494 / 10 ^ 5 / b + (G 0 - green N M b 0) * (7 / 5 * ∑ x, G x ^ 2 + 13 / 8 * (798 / 10 ^ 4 / b)) := by
  have h0 : ∀ x, green N M b x ≤ G x := le_of_helm_le hb.pos fun x => by simp [helm_green hb.pos, e, f0]
  have h1 := le_apply_zero (f := fun x => G x - green N M b x) (fun _ => by rw [hG.even, green_even]) fun k => by
    --> k : Tor N M  ⊢ 0 ≤ ft (fun x => G x - green N M b x) k
    rw [ft_sub, ft_green, sub_nonneg, prop, div_le_iff₀' (add_lap2_pos hb.pos k), ← ft_helm hG.even, e, ft_add, ft_dlt]
    --> ⊢ 1 ≤ 1 + ft f k
    simp [f1]
  --> h1 : ∀ (x : Tor N M), G x - green N M b x ≤ G 0 - green N M b 0
  have h2 := sub_nonneg.2 (h0 0)
  --> h2 : 0 ≤ G 0 - green N M b 0
  refine ⟨h0 0, ?_⟩
  --> ⊢ ∑ x, G x ^ 3 ≤ 1494 / 10 ^ 5 / b + (G 0 - green N M b 0) * (7 / 5 * ∑ x, G x ^ 2 + 13 / 8 * (798 / 10 ^ 4 / b))
  grw [← green_sq_le hb, ← green_cube_le hb]
  --> ⊢ ∑ x, G x ^ 3 ≤ ∑ x, green N M b x ^ 3 + (G 0 - green N M b 0) * (7 / 5 * ∑ x, G x ^ 2 + 13 / 8 * ∑ x, green N M b x ^ 2)
  simp only [Finset.mul_sum, ← sum_add_distrib]
  --> ⊢ ∑ x, G x ^ 3 ≤ ∑ x, (green N M b x ^ 3 + (G 0 - green N M b 0) * (7 / 5 * G x ^ 2 + 13 / 8 * green N M b x ^ 2))
  refine sum_le_sum fun x _ => ?_
  --> x : Tor N M;  x✝ : x ∈ univ
  --> ⊢ G x ^ 3 ≤ green N M b x ^ 3 + (G 0 - green N M b 0) * (7 / 5 * G x ^ 2 + 13 / 8 * green N M b x ^ 2)
  linear_combination (7 / 5 * G x ^ 2 + 13 / 8 * green N M b x ^ 2) * h1 x + 2 / 5 * (G x - 5 / 4 * green N M b x) ^ 2 * h0 x

theorem barrier_num {u : ℝ} (h1 : 1 ≤ u) (h2 : u ≤ 139 / 125) : 486 / 25 * (1494 / 10 ^ 5 * u⁻¹ +
    (u - 1) * (5 / 27 + 399 / 10 ^ 4 * (1 + u⁻¹)) * (798 / 10 ^ 4 * (560 / 277 + 13 / 8 * u⁻¹))) < u - 277 / 400 := by
  have h0 := sub_nonneg.2 h1
  --> h0 : 0 ≤ u - 1
  have h : u⁻¹ ≤ 1 - (u - 1) * (125 / 139) := (inv_le_iff_one_le_mul₀ (by linarith)).2 (by
    --> ⊢ 1 ≤ (1 - (u - 1) * (125 / 139)) * u
    linear_combination 125 / 139 * (u - 1) * h2)
  have : 0 ≤ 1 - (u - 1) * (125 / 139) := by linarith
  grw [h, h]
  --> ⊢ 486 / 25 * (1494 / 10 ^ 5 * (1 - (u - 1) * (125 / 139)) + (u - 1) * (5 / 27 + 399 / 10 ^ 4 * (1 + (1 - (u - 1) * (125 / 139)))) * (798 / 10 ^ 4 * (560 / 277 + 13 / 8 * (1 - (u - 1) * (125 / 139))))) < u - 277 / 400
  linarith [sq_nonneg (u - 139 / 125), mul_le_mul_of_nonneg_left h2 (sq_nonneg (u - 1))]

/-- The hypothesis on the torus; `a` is the squared lattice spacing. -/
def Large (N M : ℕ) (a : ℝ) : Prop := ∀ u : ℝ, 277 / 400 ≤ u → u ≤ 2 → Window N M (u * a)

theorem barrier {u : ℝ} (ha : 0 < a) (hw : Large N M a) (hG : DPos G) (hS : DPos S) (h : Skel (277 / 400 * a) S G)
    (e : helm (u * a) G = fun x => dlt x + f x) (f0 : ∀ x, 0 ≤ f x) (f1 : ∀ k, 0 ≤ (u * a + lap2 k) * ft f k)
    (hart : 1 + 27 / 5 * (G 0 - green N M a 0) ≤ u) : u - 486 / 25 * a * ∑ x, G x ^ 3 ≠ 277 / 400 := by
  intro hu
  --> hu : u - 486 / 25 * a * ∑ x, G x ^ 3 = 277 / 400  ⊢ False
  have w0 := hw _ le_rfl (by norm_num)
  --> w0 : Window N M (277 / 400 * a)
  have x0 : 0 ≤ a * ∑ x, G x ^ 3 := mul_nonneg ha.le (sum_nonneg fun x _ => pow_nonneg (hG.nonneg x) 3)
  have x1 := (le_div_iff₀ w0.pos).1 (h.cube_le w0 hS hG)
  --> x1 : (∑ x, G x ^ 3) * (277 / 400 * a) ≤ 1494 / 10 ^ 5
  have wu := hw u (by linarith) (by linarith)
  --> wu : Window N M (u * a)
  obtain ⟨d0, x2⟩ := cube_le_shift wu hG e f0 fun k => nonneg_of_mul_nonneg_right (f1 k) (add_lap2_pos wu.pos k)
  --> d0 : green N M (u * a) 0 ≤ G 0
  --> x2 : ∑ x, G x ^ 3 ≤ 1494 / 10 ^ 5 / (u * a) + (G 0 - green N M (u * a) 0) * (7 / 5 * ∑ x, G x ^ 2 + 13 / 8 * (798 / 10 ^ 4 / (u * a)))
  obtain ⟨c, c0, c1, c2⟩ := green_zero_sub (one_mul a ▸ hw 1 (by norm_num) (by norm_num)) wu
  --> c : ℝ;  c0 : 0 ≤ c;  c1 : c ≤ (798 / 10 ^ 4 / a + 798 / 10 ^ 4 / (u * a)) / 2
  --> c2 : green N M a 0 = green N M (u * a) 0 + (u * a - a) * c
  have d1 : G 0 - green N M (u * a) 0 ≤ (u - 1) * (5 / 27 + a * c) := by linarith
  have u0 : 0 ≤ u - 1 := nonneg_of_mul_nonneg_left ((sub_nonneg.2 d0).trans d1) (by positivity)
  have u1 := sub_nonneg.1 u0
  --> u1 : 1 ≤ u
  refine (barrier_num u1 (by linarith)).not_ge ?_
  --> ⊢ u - 277 / 400 ≤ 486 / 25 * (1494 / 10 ^ 5 * u⁻¹ + (u - 1) * (5 / 27 + 399 / 10 ^ 4 * (1 + u⁻¹)) * (798 / 10 ^ 4 * (560 / 277 + 13 / 8 * u⁻¹)))
  grw [← hu, sub_sub_cancel, x2, d1, h.sq_le w0 hS hG, c1]
  --> ⊢ 486 / 25 * a * (1494 / 10 ^ 5 / (u * a) + (u - 1) * (5 / 27 + a * ((798 / 10 ^ 4 / a + 798 / 10 ^ 4 / (u * a)) / 2)) * (7 / 5 * (798 / 10 ^ 4 / (277 / 400 * a)) + 13 / 8 * (798 / 10 ^ 4 / (u * a)))) ≤ …
  apply le_of_eq; /-> ⊢ 486 / 25 * a * (1494 / 10 ^ 5 / (u * a) + (u - 1) * (5 / 27 + a * ((798 / 10 ^ 4 / a + 798 / 10 ^ 4 / (u * a)) / 2)) * (7 / 5 * (798 / 10 ^ 4 / (277 / 400 * a)) + 13 / 8 * (798 / 10 ^ 4 / (u * a)))) = 486 / 25 * (1494 / 10 ^ 5 * u⁻¹ + (u - 1) * (5 / 27 + 399 / 10 ^ 4 * (1 + u⁻¹)) * (798 / 10 ^ 4 * (560 / 277 + 13 / 8 * u⁻¹))) -/ field

/-! ## The torus as a ferromagnet -/

def torus (N M : ℕ) (ha : 0 < a) : Mag (Tor N M) where
  J x y := nb dlt (x - y)
  lam := 9 / 20 * a
  symm x y := by
    --> ⊢ nb dlt (x - y) = nb dlt (y - x)
    have := helm_even (b := 0) (f := dlt) (by simp [dlt]) (x - y)
    --> this : helm 0 dlt (-(x - y)) = helm 0 dlt (x - y)
    simpa [helm, dlt, sub_eq_zero, eq_comm] using this
  nonneg x y := by unfold nb dlt; /-> ⊢ 0 ≤ ((if x - y + (1, 0) = 0 then 1 else 0) + if x - y - (1, 0) = 0 then 1 else 0) + ((if x - y + (0, 1) = 0 then 1 else 0) + if x - y - (0, 1) = 0 then 1 else 0) -/ positivity
  pos := by positivity

variable (ha : 0 < a) (s : ℝ)

theorem torus_J (f : Tor N M → ℝ) (x : Tor N M) : ∑ z, (torus N M ha).J x z * f z = nb f x := by
  have h (z i j) : x - z = (i, j) ↔ z = x - (i, j) := by rw [sub_eq_iff_eq_add', eq_sub_iff_add_eq, eq_comm]
  simp [torus, nb, sub_add_eq_add_sub, dlt, add_mul, sum_add_distrib, sub_eq_zero, h]

theorem torus_shift (y : Tor N M) (p : MvPolynomial (Tor N M) ℝ) :
    (torus N M ha).av (fun _ => s) (rename (· + y) p) = (torus N M ha).av (fun _ => s) p :=
  Mag.av_rename _ (.addRight y) (by simp [torus]) s p

/-- The two-point function with mass parameter `s`. -/
def twoPt (N M : ℕ) [NeZero N] [NeZero M] (ha : 0 < a) (s : ℝ) (x : Tor N M) : ℝ := (torus N M ha).G (fun _ => s) x 0

theorem torus_G (x y : Tor N M) : (torus N M ha).G (fun _ => s) x y = twoPt N M ha s (x - y) := by
  rw [twoPt, Mag.G, Mag.G, ← torus_shift ha s y (X (x - y) * X 0), map_mul (rename _), rename_X, rename_X, sub_add_cancel, zero_add]

theorem pd_of_av {m : Mag (Tor N M)} {t : Tor N M → ℝ} (F : Tor N M → MvPolynomial (Tor N M) ℝ)
    (h : ∀ x y, m.av t (F x * F y) = f (x - y)) (k : Tor N M) : 0 ≤ ft f k := by
  have h1 (c : Tor N M → ℝ) : 0 ≤ ∑ x, ∑ y, f (x - y) * (c x * c y) := by
    refine (m.av_mul_self t (∑ x, c x • F x)).trans_eq ?_
    --> ⊢ (m.av t) ((∑ x, c x • F x) * ∑ x, c x • F x) = ∑ x, ∑ y, f (x - y) * (c x * c y)
    simp only [sum_mul_sum, smul_mul_smul_comm, map_sum, map_smul, h, smul_eq_mul, mul_comm (f _)]
  obtain ⟨s, hs⟩ := cc_sub k
  --> s : Tor N M → ℝ;  hs : ∀ (x y : Tor N M), cc k (x - y) = cc k x * cc k y + s x * s y
  have h2 := add_nonneg (h1 (cc k)) (h1 s)
  --> h2 : 0 ≤ ∑ x, ∑ y, f (x - y) * (cc k x * cc k y) + ∑ x, ∑ y, f (x - y) * (s x * s y)
  have e (x) : ∑ y, f (x - y) * cc k (x - y) = ft f k := Equiv.sum_comp (.subLeft x) fun x => f x * cc k x
  simp only [← sum_add_distrib, ← mul_add, ← hs, e, sum_tor_const] at h2
  --> h2 : 0 ≤ ↑N * ↑M * ft f k
  exact nonneg_of_mul_nonneg_right h2 (vol_pos N M)

theorem dpos_twoPt : DPos (twoPt N M ha s) :=
  ⟨fun x => by rw [← zero_sub, ← torus_G, Mag.G_symm, twoPt], fun _ => Mag.G_nonneg .., pd_of_av X (torus_G ha s)⟩

/-- The bound on the self-energy. -/
def selfE (N M : ℕ) [NeZero N] [NeZero M] (ha : 0 < a) (s : ℝ) (x : Tor N M) : ℝ := 486 / 25 * a ^ 2 * twoPt N M ha s x ^ 3

theorem dpos_selfE : DPos (selfE N M ha s) := by
  have h : DPos (twoPt N M ha s) := dpos_twoPt ha s
  unfold selfE; simp only [pow_three']
  --> ⊢ DPos fun x => 486 / 25 * a ^ 2 * (twoPt N M ha s x * twoPt N M ha s x * twoPt N M ha s x)
  refine DPos.mul ⟨fun _ => rfl, fun _ => by positivity, fun k => ?_⟩ ((h.mul h).mul h)
  --> k : Tor N M  ⊢ 0 ≤ ft (fun x => 486 / 25 * a ^ 2) k
  simp only [ft, ← Finset.mul_sum, cc_comm k, sum_cc, dlt]; /-> ⊢ 0 ≤ 486 / 25 * a ^ 2 * (↑N * ↑M * if k = 0 then 1 else 0) -/ positivity

theorem torus_dyson (hb : 4 + b = 18 / 5 * a * s + 27 / 5 * a * twoPt N M ha s 0) : ∃ f : Tor N M → ℝ,
    (helm b (twoPt N M ha s) = fun x => dlt x + f x) ∧ (∀ x, 0 ≤ f x) ∧ (∀ k, 0 ≤ (b + lap2 k) * ft f k) ∧
    ∀ x, f x ≤ ∑ w, selfE N M ha s w * twoPt N M ha s (x - w) := by
  have hl : (torus N M ha).lam = 9 / 20 * a := rfl
  let F (x) := (4 * (9 / 20 * a)) • (torus N M ha).psi (fun _ => s) x
  let A := (torus N M ha).av fun _ => s
  have d (x p) : helm b (fun x => A (X x * p)) x = A (pderiv x p) + A (F x * p) := by
    have := (torus N M ha).dyson (fun _ => s) x p
    --> this : (8 * (torus N M ha).lam * s + 12 * (torus N M ha).lam * (torus N M ha).G (fun x => s) x x) * ((torus N M ha).av fun x => s) (X x * p) - ∑ z, (torus N M ha).J x z * ((torus N M ha).av fun x => s) (X z * p) = ((torus N M ha).av fun x => s) ((pderiv x) p) + 4 * (torus N M ha).lam * ((torus N M ha).av fun x => s) ((torus N M ha).psi (fun x => s) x * p)
    rw [torus_J, torus_G, sub_self, hl] at this
    --> this : (8 * (9 / 20 * a) * s + 12 * (9 / 20 * a) * twoPt N M ha s 0) * … - nb (fun z => …) x = … + 4 * (9 / 20 * a) * …
    rw [helm, hb, smul_mul_assoc, map_smul, smul_eq_mul]; /-> ⊢ (18 / 5 * a * s + 27 / 5 * a * twoPt N M ha s 0) * A (X x * p) - nb (fun x => A (X x * p)) x = A ((pderiv x) p) + 4 * (9 / 20 * a) * A ((torus N M ha).psi (fun x => s) x * p) -/ linear_combination this
  have r (x y) : rename (· + y) (F x) = F (x + y) := by simp [F, Mag.psi, torus_G]
  have e (x) : helm b (twoPt N M ha s) x = dlt x + A (X x * F 0) := by
    rw [← helm_even (dpos_twoPt ha s).even]
    --> ⊢ helm b (twoPt N M ha s) (-x) = dlt x + A (X x * F 0)
    refine (d _ _).trans ?_
    --> ⊢ A ((pderiv (-x)) (X 0)) + A (F (-x) * X 0) = dlt x + A (X x * F 0)
    rw [Mag.av_pderiv_X, ← torus_shift ha s x]; /-> ⊢ (if 0 = -x then 1 else 0) + ((torus N M ha).av fun x => s) ((rename fun x_1 => x_1 + x) (F (-x) * X 0)) = dlt x + A (X x * F 0) -/ simp [r, dlt, A, mul_comm]
  refine ⟨_, funext e, fun x => ?_, fun k => ?_, fun x => ?_⟩
  --> x : Tor N M  ⊢ 0 ≤ A (X x * F 0)
  · rw [mul_smul_comm, map_smul]; /-> ⊢ 0 ≤ (4 * (9 / 20 * a)) • A (X x * (torus N M ha).psi (fun x => s) 0) -/ exact mul_nonneg (by positivity) (Mag.av_psi_nonneg ..)
  --> k : Tor N M  ⊢ 0 ≤ (b + lap2 k) * ft (fun x => A (X x * F 0)) k
  · rw [← ft_helm fun x => by linarith [e x, e (-x), dlt_even x, helm_even (b := b) (dpos_twoPt ha s).even x]]
    --> ⊢ 0 ≤ ft (helm b fun x => A (X x * F 0)) k
    refine pd_of_av (m := torus N M ha) (t := fun _ => s) F (fun x y => ?_) k
    --> x y : Tor N M  ⊢ ((torus N M ha).av fun x => s) (F x * F y) = helm b (fun x => A (X x * F 0)) (x - y)
    rw [d, Derivation.map_smul, map_smul, Mag.av_pderiv_psi, ← torus_shift ha s y (F (x - y) * _)]; /-> ⊢ … = (4 * (9 / 20 * a)) • ((if 0 = x - y then 1 else 0) * (3 * ((torus N M ha).G (fun x => s) 0 0 - (torus N M ha).G (fun x => s) 0 0))) + ((torus N M ha).av fun x => s) ((rename fun x => x + y) (F (x - y) * F 0)) -/ simp [r]
  --> x : Tor N M  ⊢ A (X x * F 0) ≤ ∑ w, selfE N M ha s w * twoPt N M ha s (x - w)
  · grw [mul_smul_comm, map_smul, smul_eq_mul, Mag.skeleton]
    --> ⊢ 4 * (9 / 20 * a) * (24 * (torus N M ha).lam * ∑ w, (torus N M ha).G (fun x => s) w 0 ^ 3 * (torus N M ha).G (fun x => s) x w) ≤ …
    simp only [torus_G, hl, selfE, sub_zero, mul_assoc, ← Finset.mul_sum]
    --> ⊢ 4 * (9 / 20 * (a * (24 * (9 / 20 * (a * ∑ x_1, twoPt N M ha s x_1 ^ 3 * twoPt N M ha s (x - x_1)))))) ≤ 486 / 25 * (a ^ 2 * ∑ i, twoPt N M ha s i ^ 3 * twoPt N M ha s (x - i))
    apply le_of_eq; /-> ⊢ 4 * (9 / 20 * (a * (24 * (9 / 20 * (a * ∑ x_1, twoPt N M ha s x_1 ^ 3 * twoPt N M ha s (x - x_1)))))) = 486 / 25 * (a ^ 2 * ∑ i, twoPt N M ha s i ^ 3 * twoPt N M ha s (x - i)) -/ ring

/-- The outcome of the bootstrap. -/
theorem torus_skel (hw : Large N M a) (hs : 4 + a - 27 / 5 * a * green N M a 0 ≤ 18 / 5 * a * s) :
    Skel (277 / 400 * a) (selfE N M ha s) (twoPt N M ha s) := by
  let u (s) := 18 / 5 * s + 27 / 5 * twoPt N M ha s 0 - 4 / a
  let μ (s) := u s - 486 / 25 * a * ∑ x, twoPt N M ha s x ^ 3
  choose f e f0 f1 f2 using fun s => torus_dyson (N := N) (M := M) (b := u s * a) ha s (by simp only [u]; /-> hs : 4 + a - 27 / 5 * a * green N M a 0 ≤ 18 / 5 * a * s✝  ⊢ 4 + (18 / 5 * s + 27 / 5 * twoPt N M ha s 0 - 4 / a) * a = 18 / 5 * a * s + 27 / 5 * a * twoPt N M ha s 0 -/ field)
  --> f : ℝ → Tor N M → ℝ;  e : ∀ (s : ℝ), helm (u s * a) (twoPt N M ha s) = fun x => dlt x + f s x
  --> f0 : ∀ (s : ℝ) (x : Tor N M), 0 ≤ f s x
  --> f1 : ∀ (s : ℝ) (k : Tor N M), 0 ≤ (u s * a + lap2 k) * ft (f s) k
  --> f2 : ∀ (s : ℝ) (x : Tor N M), f s x ≤ ∑ w, selfE N M ha s w * twoPt N M ha s (x - w)
  have sk (s) (h : 277 / 400 ≤ μ s) : Skel (277 / 400 * a) (selfE N M ha s) (twoPt N M ha s) := fun x => by
    --> hs : 4 + a - 27 / 5 * a * green N M a 0 ≤ 18 / 5 * a * s✝;  h : 277 / 400 ≤ μ s;  x : Tor N M
    --> ⊢ helm (277 / 400 * a) (twoPt N M ha s) x ≤ dlt x + ∑ w, selfE N M ha s w * (twoPt N M ha s (x - w) - twoPt N M ha s x)
    have h1 := congrFun (e s) x
    --> h1 : helm (u s * a) (twoPt N M ha s) x = dlt x + f s x
    have h2 := f2 s x
    --> h2 : f s x ≤ ∑ w, selfE N M ha s w * twoPt N M ha s (x - w)
    have := (dpos_twoPt ha s).nonneg x
    --> this : 0 ≤ twoPt N M ha s x
    simp only [helm, μ, mul_sub, sum_sub_distrib, ← sum_mul, selfE, ← Finset.mul_sum] at h h1 h2 ⊢
    --> h : 277 / 400 ≤ u s - 486 / 25 * a * ∑ x, twoPt N M ha s x ^ 3
    --> h1 : (4 + u s * a) * twoPt N M ha s x - nb (twoPt N M ha s) x = dlt x + f s x
    --> h2 : f s x ≤ ∑ w, 486 / 25 * a ^ 2 * twoPt N M ha s w ^ 3 * twoPt N M ha s (x - w)
    --> ⊢ (4 + 277 / 400 * a) * twoPt N M ha s x - nb (twoPt N M ha s) x ≤ dlt x + (∑ x_1, 486 / 25 * a ^ 2 * twoPt N M ha s x_1 ^ 3 * twoPt N M ha s (x - x_1) - (486 / 25 * a ^ 2 * ∑ i, twoPt N M ha s i ^ 3) * twoPt N M ha s x)
    linear_combination h1 + h2 + a * twoPt N M ha s x * h
  refine sk s (not_lt.1 fun h => ?_)
  --> h : μ s < 277 / 400  ⊢ False
  have hc (x) : Continuous fun s => twoPt N M ha s x := Mag.av_continuous _ _
  obtain ⟨s', h1, h2⟩ := exists_ge_ge s (s + (277 / 400 - μ s + 27 / 5 * twoPt N M ha s 0) * (5 / 18))
  --> s' : ℝ;  h1 : s ≤ s';  h2 : s + (277 / 400 - μ s + 27 / 5 * twoPt N M ha s 0) * (5 / 18) ≤ s'
  have h3 : ∑ x, twoPt N M ha s' x ^ 3 ≤ ∑ x, twoPt N M ha s x ^ 3 :=
    sum_le_sum fun x _ => pow_le_pow_left₀ (Mag.G_nonneg ..) (Mag.G_anti _ (fun _ => h1) _ _) 3
  obtain ⟨t, ht, hμ⟩ := intermediate_value_Icc (f := μ) h1 (by fun_prop) ⟨h.le, by
    --> ⊢ 277 / 400 ≤ μ s'
    simp only [μ, u] at h2 ⊢
    --> h2 : s + (277 / 400 - (18 / 5 * s + 27 / 5 * twoPt N M ha s 0 - 4 / a - 486 / 25 * a * ∑ x, twoPt N M ha s x ^ 3) + 27 / 5 * twoPt N M ha s 0) * (5 / 18) ≤ s'
    --> ⊢ 277 / 400 ≤ 18 / 5 * s' + 27 / 5 * twoPt N M ha s' 0 - 4 / a - 486 / 25 * a * ∑ x, twoPt N M ha s' x ^ 3
    linear_combination 18 / 5 * h2 + 486 / 25 * a * h3 + 27 / 5 * (dpos_twoPt ha s').nonneg (0 : Tor N M)⟩
  --> t : ℝ;  ht : t ∈ Set.Icc s s';  hμ : μ t = 277 / 400
  refine barrier ha hw (dpos_twoPt ha t) (dpos_selfE ha t) (sk t hμ.ge) (e t) (f0 t) (f1 t) ?_ hμ
  --> ⊢ 1 + 27 / 5 * (twoPt N M ha t 0 - green N M a 0) ≤ u t
  exact le_of_mul_le_mul_left (by simp only [u]; linear_combination hs + 18 / 5 * a * ht.1 + 4 * mul_inv_cancel₀ ha.ne') ha

end
end Phi.Gap
end

section -- Phi.Gap.Spec
/-! # Perron-Frobenius theory of the transfer kernel and the limit of long tori (owner: helper4) -/

namespace Phi.Tr
noncomputable section
open Filter Topology MeasureTheory RealInnerProductSpace
open Te (LTwo inner_eq_integral)

theorem top_eigen {H : Type} [NormedAddCommGroup H] [InnerProductSpace ℝ H] [CompleteSpace H] {T : H →L[ℝ] H}
    (hc : IsCompactOperator T) (hs : T.IsSymmetric) (hp : ∀ x, 0 ≤ ⟪T x, x⟫) (h0 : 0 < ‖T‖) :
    ∃ v, ‖v‖ = 1 ∧ T v = ‖T‖ • v := by
  rcases hc.hasEigenvalue_or_mem_resolventSet h0.ne' with h | h
  --> h : Module.End.HasEigenvalue ↑T ‖T‖
  · obtain ⟨v, hv⟩ := h.exists_hasEigenvector
    --> v : H;  hv : Module.End.HasEigenvector ↑T ‖T‖ v
    exact ⟨‖v‖⁻¹ • v, norm_smul_inv_norm hv.2, by rw [map_smul, smul_comm]; /-> ⊢ ‖v‖⁻¹ • T v = ‖v‖⁻¹ • ‖T‖ • v -/ exact congrArg _ hv.apply_eq_smul⟩
  --> h : ‖T‖ ∈ resolventSet ℝ T
  rcases subsingleton_or_nontrivial H with _ | _
  --> h✝ : Subsingleton H
  · simp at h0
  --> h✝ : Nontrivial H
  obtain ⟨ε, hε, h⟩ := T.rayleighQuotient_le_of_norm_mem_resolventSet h
  --> ε : ℝ;  hε : ε > 0;  h : ∀ (x : H), T.rayleighQuotient x ≤ ‖T‖ - ε
  linarith [(T.norm_eq_iSup_rayleighQuotient hs).trans_le
    (ciSup_le fun x => (abs_of_nonneg (div_nonneg (hp x) (sq_nonneg _))).trans_le (h x))]

variable {σ : Type} [Fintype σ] {K : (σ → ℝ) → (σ → ℝ) → ℝ} {w f g : (σ → ℝ) → ℝ} {U V : LTwo (σ → ℝ)}

theorem kop_congr (e : f =ᵐ[volume] g) : kop K f = kop K g :=
  funext fun _ => integral_congr_ae (e.mono fun _ e => congrArg _ e)

theorem norm_le_of_le {d : ℝ} (hw : MemLp w 2) (e : U =ᵐ[volume] f) (h : ∀ y, ‖f y‖ ≤ d * ‖w y‖) : ‖U‖ ≤ d * ‖hw.toLp‖ :=
  Lp.norm_le_mul_norm_of_ae_le_mul ((e.and hw.coeFn_toLp).mono fun y e => by rw [e.1, e.2]; /-> ⊢ ‖f y‖ ≤ d * ‖w y‖ -/ exact h y)

theorem integral_mul_pos (hf : MemLp f 2) (f0 : ∀ x, 0 < f x) (h0 : 0 ≤ U) (h : U ≠ 0) : 0 < ∫ x, f x * U x := by
  have p : 0 ≤ᵐ[volume] fun x => f x * U x := ((Lp.coeFn_nonneg U).2 h0).mono fun x => mul_nonneg (f0 x).le
  refine (integral_nonneg_of_ae p).lt_of_ne' fun e => h (Lp.eq_zero_iff_ae_eq_zero.2 ?_)
  --> e : ∫ (x : σ → ℝ), f x * ↑↑U x = 0  ⊢ ↑↑U =ᵐ[volume] 0
  exact ((integral_eq_zero_iff_of_nonneg_ae p (int_mul hf (Lp.memLp U))).1 e).mono fun x => by simp [(f0 x).ne']

namespace Nice
variable (h : Nice K w)

theorem kop_eq (e : U =ᵐ[volume] f) (x : σ → ℝ) : kop K f x = ⟪(h.memK x).toLp, U⟫ :=
  (inner_eq_integral (MemLp.coeFn_toLp _) e).symm

theorem norm_row (x : σ → ℝ) : ‖(h.memK x).toLp‖ ≤ ‖w x‖ * ‖h.mem.toLp‖ := norm_le_of_le _ (MemLp.coeFn_toLp _) (h.norm_le x)

theorem inner_row_le (U : LTwo (σ → ℝ)) (x : σ → ℝ) : ‖⟪(h.memK x).toLp, U⟫‖ ≤ ‖h.mem.toLp‖ * ‖U‖ * ‖w x‖ := by
  grw [norm_inner_le_norm, h.norm_row, mul_rotate]

/-- The kernel as a bounded operator. -/
@[irreducible] def op : LTwo (σ → ℝ) →L[ℝ] LTwo (σ → ℝ) :=
  LinearMap.mkContinuous
    { toFun U := (h.mem_op (Lp.memLp U)).toLp
      map_add' U V := by rw [← MemLp.toLp_add]; congr 1; ext; /-> x✝ : σ → ℝ  ⊢ kop K (↑↑(U + V)) x✝ = (kop K ↑↑U + kop K ↑↑V) x✝ -/ simp only [Pi.add_apply, h.kop_eq .rfl, inner_add_right]
      map_smul' c U := by
        --> ⊢ MemLp.toLp (kop K ↑↑(c • U)) ⋯ = (RingHom.id ℝ) c • MemLp.toLp (kop K ↑↑U) ⋯
        rw [← MemLp.toLp_const_smul]; congr 1; ext; simp only [Pi.smul_apply, h.kop_eq .rfl, inner_smul_right]; rfl }
    (‖h.mem.toLp‖ * ‖h.mem.toLp‖) fun U => (norm_le_of_le h.mem (MemLp.coeFn_toLp (h.mem_op (Lp.memLp U)))
      fun x => h.kop_eq .rfl x ▸ h.inner_row_le U x).trans_eq (mul_right_comm _ _ _)

theorem op_ae (e : U =ᵐ[volume] f) : h.op U =ᵐ[volume] kop K f := by
  rw [← kop_congr e, op]; /-> ⊢ ↑↑(({ toFun := fun U => MemLp.toLp (kop K ↑↑U) ⋯, map_add' := ⋯, map_smul' := ⋯ }.mkContinuous (‖MemLp.toLp w ⋯‖ * ‖MemLp.toLp w ⋯‖) ⋯) U) =ᵐ[volume] kop K ↑↑U -/ exact MemLp.coeFn_toLp (h.mem_op (Lp.memLp U))

theorem pow_ae (e : U =ᵐ[volume] f) (j : ℕ) : (h.op ^ j) U =ᵐ[volume] (kop K)^[j] f := by
  induction j generalizing U f with
  --> ⊢ ↑↑((h.op ^ 0) U) =ᵐ[volume] (kop K)^[0] f
  | zero => exact e
  --> ih : ∀ {f : (σ → ℝ) → ℝ} {U : ↥(LTwo (σ → ℝ))}, ↑↑U =ᵐ[volume] f → ↑↑((h.op ^ j) U) =ᵐ[volume] (kop K)^[j] f
  --> ⊢ ↑↑((h.op ^ (j + 1)) U) =ᵐ[volume] (kop K)^[j + 1] f
  | succ j ih => exact ih (h.op_ae e)

theorem mom_eq (e : U =ᵐ[volume] f) (e' : V =ᵐ[volume] g) (j : ℕ) : ⟪U, (h.op ^ j) V⟫ = mom K j f g :=
  inner_eq_integral e (h.pow_ae e' j)

theorem inner_op (U V : LTwo (σ → ℝ)) : ⟪h.op U, V⟫ = ⟪U, h.op V⟫ := by
  rw [inner_eq_integral (h.op_ae .rfl) .rfl, inner_eq_integral .rfl (h.op_ae .rfl), h.op_symm (Lp.memLp U) (Lp.memLp V)]

theorem op_pos (U : LTwo (σ → ℝ)) : 0 ≤ ⟪h.op U, U⟫ := by
  rw [h.inner_op, inner_eq_integral .rfl (h.op_ae .rfl)]; /-> ⊢ 0 ≤ ∫ (x : σ → ℝ), ↑↑U x * kop K (↑↑U) x -/ exact h.psd (Lp.memLp U)

theorem op_compact : IsCompactOperator h.op := by
  have : Fact ((2 : ENNReal) ≠ ⊤) := ⟨by simp⟩
  refine (isCompactOperator_iff_exists_mem_nhds_image_subset_compact _).2
    ⟨_, Metric.closedBall_mem_nhds 0 one_pos, _, IsSeqCompact.isCompact fun v hv => ?_, le_rfl⟩
  --> v : ℕ → ↥(LTwo (σ → ℝ));  hv : ∀ (n : ℕ), v n ∈ ⇑h.op '' Metric.closedBall 0 1
  --> ⊢ ∃ a ∈ ⇑h.op '' Metric.closedBall 0 1, ∃ φ, StrictMono φ ∧ Tendsto (v ∘ φ) atTop (𝓝 a)
  choose u hu e using hv
  --> u : ℕ → ↥(LTwo (σ → ℝ));  hu : ∀ (n : ℕ), u n ∈ Metric.closedBall 0 1
  --> e : ∀ (n : ℕ), h.op (u n) = v n
  obtain ⟨l, hl, φ, hφ, ht⟩ := WeakDual.isSeqCompact_closedBall ℝ (LTwo (σ → ℝ)) 0 1
    (x := fun n => StrongDual.toWeakDual (InnerProductSpace.toDual ℝ _ (u n))) (by simpa using hu)
  --> l : WeakDual ℝ ↥(LTwo (σ → ℝ));  hl : l ∈ ⇑WeakDual.toStrongDual ⁻¹' Metric.closedBall 0 1;  φ : ℕ → ℕ
  --> hφ : StrictMono φ
  --> ht : Tendsto ((fun n => StrongDual.toWeakDual ((InnerProductSpace.toDual ℝ ↥(LTwo (σ → ℝ))) (u n))) ∘ φ) atTop (𝓝 l)
  obtain ⟨V, rfl⟩ := (StrongDual.toWeakDual.surjective.comp (InnerProductSpace.toDual ℝ _).surjective) l
  --> V : ↥(LTwo (σ → ℝ))
  --> hl : (⇑StrongDual.toWeakDual ∘ ⇑(InnerProductSpace.toDual ℝ ↥(LTwo (σ → ℝ)))) V ∈ …
  --> ht : Tendsto … atTop (𝓝 ((⇑StrongDual.toWeakDual ∘ ⇑(InnerProductSpace.toDual ℝ ↥(LTwo (σ → ℝ)))) V))
  replace hl : ‖V‖ ≤ 1 := by simpa using hl
  refine ⟨_, ⟨V, mem_closedBall_zero_iff.2 hl, rfl⟩, φ, hφ, tendsto_iff_norm_sub_tendsto_zero.2 ?_⟩
  --> ⊢ Tendsto (fun e => ‖(v ∘ φ) e - h.op V‖) atTop (𝓝 0)
  have m (U) := h.mem_op (Lp.memLp U)
  --> m : ∀ (U : ↥(Lp ℝ 2 volume)), MemLp (kop K ↑↑U) 2 volume
  have t (x) : Tendsto (fun n => kop K ⇑(u (φ n) - V) x) atTop (𝓝 0) := by
    simp only [h.kop_eq .rfl, inner_sub_right, tendsto_sub_nhds_zero_iff]
    --> ⊢ Tendsto (fun x_1 => ⟪MemLp.toLp (K x) ⋯, u (φ x_1)⟫) atTop (𝓝 ⟪MemLp.toLp (K x) ⋯, V⟫)
    simp only [real_inner_comm _ (h.memK x).toLp]
    --> ⊢ Tendsto (fun x_1 => ⟪u (φ x_1), MemLp.toLp (K x) ⋯⟫) atTop (𝓝 ⟪V, MemLp.toLp (K x) ⋯⟫)
    exact ((WeakDual.eval_continuous (h.memK x).toLp).tendsto _).comp ht
  have := (tendsto_integral_of_dominated_convergence _ (fun n => (int_mul (m _) (m _)).1)
    (int_mul (h.mem.norm.const_mul (‖h.mem.toLp‖ * (1 + 1))) (h.mem.norm.const_mul (‖h.mem.toLp‖ * (1 + 1))))
    (fun n => .of_forall fun x => ?_) (.of_forall fun x => (t x).mul (t x))).sqrt
  --> this : Tendsto (fun x => √(∫ (a : σ → ℝ), kop K (↑↑(u (φ x) - V)) a * kop K (↑↑(u (φ x) - V)) a)) atTop (𝓝 √(∫ (a : σ → ℝ), 0 * 0))
  · simpa only [Function.comp, ← e, ← map_sub, norm_eq_sqrt_real_inner, inner_eq_integral (h.op_ae .rfl) (h.op_ae .rfl),
      mul_zero, integral_zero, Real.sqrt_zero] using this
  --> n : ℕ;  x : σ → ℝ
  --> ⊢ ‖kop K (↑↑(u (φ n) - V)) x * kop K (↑↑(u (φ n) - V)) x‖ ≤ ‖MemLp.toLp w ⋯‖ * (1 + 1) * ‖w x‖ * (‖MemLp.toLp w ⋯‖ * (1 + 1) * ‖w x‖)
  · grw [norm_mul, ← sq, ← sq, h.kop_eq .rfl, h.inner_row_le, norm_sub_le, hl, mem_closedBall_zero_iff.1 (hu _)]

theorem op_ne_zero : h.op ≠ 0 := fun e => by
  --> ⊢ False
  obtain ⟨x, hx⟩ := ((Lp.eq_zero_iff_ae_eq_zero.1 (by rw [e]; rfl)).symm.trans (h.op_ae (h.memK 0).coeFn_toLp)).exists
  --> x : σ → ℝ;  hx : 0 x = kop K (K 0) x
  obtain ⟨y, hy⟩ := ((integral_eq_zero_iff_of_nonneg (fun y => (mul_pos (h.pos x y) (h.pos 0 y)).le)
    (int_mul (h.memK x) (h.memK 0))).1 hx.symm).exists
  --> y : σ → ℝ;  hy : (fun y => K x y * K 0 y) y = 0 y
  exact (mul_pos (h.pos x y) (h.pos 0 y)).ne' hy

theorem eigen_ae {c : ℝ} (e : h.op U = c • U) : ∀ᵐ x, c * U x = kop K U x :=
  (Lp.coeFn_smul c U).symm.trans (e ▸ h.op_ae .rfl)

theorem eigen_abs (e : h.op U = ‖h.op‖ • U) : h.op |U| = ‖h.op‖ • |U| := by
  have h1 : ‖h.op‖ * ⟪|U|, |U|⟫ ≤ ⟪h.op |U|, |U|⟫ := by
    have m := (Lp.memLp U).abs
    --> m : MemLp |↑↑U| 2 volume
    rw [inner_eq_integral (Lp.coeFn_abs U) (Lp.coeFn_abs U), inner_eq_integral (h.op_ae (Lp.coeFn_abs U)) (Lp.coeFn_abs U),
      ← integral_const_mul]
    --> ⊢ ∫ (a : σ → ℝ), ‖h.op‖ * (|↑↑U a| * |↑↑U a|) ≤ ∫ (x : σ → ℝ), kop K (fun x => |↑↑U x|) x * |↑↑U x|
    refine integral_mono_ae ((int_mul m m).const_mul _) (int_mul (h.mem_op m) m) ((h.eigen_ae e).mono fun x e => ?_)
    --> x : σ → ℝ;  e : ‖h.op‖ * ↑↑U x = kop K (↑↑U) x
    --> ⊢ (fun a => ‖h.op‖ * (|↑↑U a| * |↑↑U a|)) x ≤ (fun x => kop K (fun x => |↑↑U x|) x * |↑↑U x|) x
    simp only [← mul_assoc]; gcongr ?_ * _
    --> ⊢ ‖h.op‖ * |↑↑U x| ≤ kop K (fun x => |↑↑U x|) x
    rw [← abs_norm, ← abs_mul, e]
    --> ⊢ |kop K (↑↑U) x| ≤ kop K (fun x => |↑↑U x|) x
    exact abs_integral_le_integral_abs.trans_eq (by simp only [abs_mul, abs_of_pos (h.pos _ _), kop])
  rw [← sub_eq_zero, ← norm_eq_zero, ← sq_nonpos_iff]
  --> ⊢ ‖h.op |U| - ‖h.op‖ • |U|‖ ^ 2 ≤ 0
  grw [norm_sub_sq_real, inner_smul_right, ← h1, h.op.le_opNorm, norm_smul, norm_norm, real_inner_self_eq_norm_sq]
  --> ⊢ (‖h.op‖ * ‖|U|‖) ^ 2 - 2 * (‖h.op‖ * (‖h.op‖ * ‖|U|‖ ^ 2)) + (‖h.op‖ * ‖|U|‖) ^ 2 ≤ 0
  linarith

theorem eigen_unique (e : h.op U = ‖h.op‖ • U) (hf : MemLp f 2) (f0 : ∀ x, 0 < f x) (eV : V =ᵐ[volume] f)
    (h0 : ⟪V, U⟫ = 0) : U = 0 := by
  have key (U) (e : h.op U = ‖h.op‖ • U) (h0 : ⟪V, U⟫ = 0) (hU : U ≠ 0) : ∀ᵐ x, 0 < U x := by
    have p := integral_mul_pos hf f0 (abs_nonneg U) (by rwa [← norm_ne_zero_iff, norm_abs_eq_norm, norm_ne_zero_iff])
    --> p : 0 < ∫ (x : σ → ℝ), f x * ↑↑|U| x
    rw [← inner_eq_integral eV .rfl, ← add_zero ⟪_, _⟫] at p
    --> p : 0 < ⟪V, |U|⟫ + 0
    have p (x) : 0 < kop K ⇑(|U| + U) x := integral_mul_pos (h.memK x) (h.pos x) (neg_le_iff_add_nonneg.1 (neg_le_abs U))
      fun e => p.ne' (by rw [← h0, ← inner_add_right, e, h0, inner_zero_right])
    filter_upwards [h.eigen_ae (U := |U| + U) (by rw [map_add, h.eigen_abs e, e, smul_add]), Lp.coeFn_add |U| U,
      Lp.coeFn_abs U] with x e1 e2 e3
    --> x : σ → ℝ;  e1 : ‖h.op‖ * ↑↑(|U| + U) x = kop K (↑↑(|U| + U)) x;  e2 : ↑↑(|U| + U) x = (↑↑|U| + ↑↑U) x
    --> e3 : ↑↑|U| x = |↑↑U x|
    exact not_le.1 fun hx => (p x).ne' (by rw [← e1, e2, Pi.add_apply, e3, abs_of_nonpos hx]; /-> hx : ↑↑U x ≤ 0  ⊢ ‖h.op‖ * (-↑↑U x + ↑↑U x) = 0 -/ simp)
  by_contra hU
  --> hU : ¬U = 0  ⊢ False
  obtain ⟨x, a, b, c⟩ := ((key U e h0 hU).and ((key (-U) (by simpa) (by simpa) (by simpa)).and (Lp.coeFn_neg U))).exists
  --> x : σ → ℝ;  a : 0 < ↑↑U x;  b : 0 < ↑↑(-U) x;  c : ↑↑(-U) x = (-↑↑U) x
  rw [c, Pi.neg_apply] at b; /-> b : 0 < -↑↑U x -/ linarith

theorem perron : ∃ (O : LTwo (σ → ℝ)) (Ω : (σ → ℝ) → ℝ) (r : ℝ), O =ᵐ[volume] Ω ∧ (∀ x, 0 < Ω x) ∧ ‖O‖ = 1 ∧
    (∀ x, ‖h.op‖⁻¹ * kop K Ω x = Ω x) ∧ r < ‖h.op‖ ∧ ∀ U, ⟪O, U⟫ = 0 → ‖h.op U‖ ≤ r * ‖U‖ := by
  have h0 := norm_pos_iff.2 h.op_ne_zero
  --> h0 : 0 < ‖h.op‖
  obtain ⟨O, O0, O1, e⟩ : ∃ O, 0 ≤ O ∧ ‖O‖ = 1 ∧ h.op O = ‖h.op‖ • O := by
    obtain ⟨U, U1, e⟩ := top_eigen h.op_compact h.inner_op h.op_pos h0
    --> U : ↥(LTwo (σ → ℝ));  U1 : ‖U‖ = 1;  e : h.op U = ‖h.op‖ • U
    exact ⟨|U|, abs_nonneg U, by rwa [norm_abs_eq_norm], h.eigen_abs e⟩
  have eO : O =ᵐ[volume] fun x => ‖h.op‖⁻¹ * kop K O x := (h.eigen_ae e).mono fun _ => (eq_inv_mul_iff_mul_eq₀ h0.ne').2
  have p (x) : 0 < ‖h.op‖⁻¹ * kop K O x :=
    mul_pos (inv_pos.2 h0) (integral_mul_pos (h.memK x) (h.pos x) O0 fun e => by simp [e] at O1)
  have i : ∀ U ∈ (ℝ ∙ O)ᗮ, h.op U ∈ (ℝ ∙ O)ᗮ := by
    simp +contextual [Submodule.mem_orthogonal_singleton_iff_inner_right, ← h.inner_op, e, inner_smul_left]
  refine ⟨O, _, ‖h.op.restrict i‖, eO, p, O1, fun x => by rw [← kop_congr eO], not_le.1 fun h1 => ?_,
    fun U hU => (h.op.restrict i).le_opNorm ⟨U, Submodule.mem_orthogonal_singleton_iff_inner_right.2 hU⟩⟩
  --> h1 : ‖h.op‖ ≤ ‖h.op.restrict i‖  ⊢ False
  obtain ⟨U, U1, e⟩ := top_eigen (T := h.op.restrict i) (h.op_compact.restrict' i) (fun _ _ => h.inner_op _ _)
    (fun _ => h.op_pos _) (h0.trans_le h1)
  --> U : ↥(ℝ ∙ O)ᗮ;  U1 : ‖U‖ = 1;  e : (h.op.restrict i) U = ‖h.op.restrict i‖ • U
  rw [← h1.antisymm (ContinuousLinearMap.opNorm_le_bound _ h0.le fun U => h.op.le_opNorm U)] at e
  --> e : (h.op.restrict i) U = ‖h.op‖ • U
  simp [h.eigen_unique (U := U.1) (congrArg Subtype.val e) ((Lp.memLp O).ae_eq eO) p eO
    (Submodule.mem_orthogonal_singleton_iff_inner_right.1 U.2)] at U1

include h in
theorem smul {c : ℝ} (hc : 0 < c) : Nice (fun x y => c * K x y) fun x => Real.sqrt c * w x := by
  obtain ⟨S, m, S0, e⟩ := h.root
  --> S : (σ → ℝ) → (σ → ℝ) → ℝ;  m : Measurable fun p => S p.1 p.2;  S0 : ∀ (x u : σ → ℝ), 0 ≤ S x u
  --> e : ∀ (x y : σ → ℝ), K x y = ∫ (u : σ → ℝ), S x u * S y u
  have r (a b) : Real.sqrt c * a * (Real.sqrt c * b) = c * (a * b) := by rw [mul_mul_mul_comm, Real.mul_self_sqrt hc.le]
  exact ⟨h.meas.const_mul c, fun x y => mul_pos hc (h.pos x y), fun x y => by grw [r, h.le], h.mem.const_mul _,
    fun x u => Real.sqrt c * S x u, m.const_mul _, fun x u => mul_nonneg c.sqrt_nonneg (S0 x u),
    fun x y => by simp only [r, integral_const_mul, e]⟩

end Nice

theorem integral_path_insert {m : ℕ} (t : Fin (m + 1)) (c : ℝ) (x : σ → ℝ)
    (h : Integrable fun ψ : Fin m → σ → ℝ => c * g (Fin.cons (α := fun _ => σ → ℝ) x ψ t) * path K f (Fin.cons x ψ)) :
    ∫ ψ : Fin m → σ → ℝ, c * g (Fin.cons (α := fun _ => σ → ℝ) x ψ t) * path K f (Fin.cons x ψ)
      = c * (kop K)^[t] (fun y => g y * (kop K)^[m - t] f y) x := by
  induction m generalizing c x with
  --> t : Fin (0 + 1)
  --> ⊢ ∫ (ψ : Fin 0 → σ → ℝ), … = c * (kop K)^[↑t] (fun y => g y * (kop K)^[0 - ↑t] f y) x
  | zero => obtain rfl := t.fin_one_eq_zero; /-> h : Integrable (fun ψ => c * g (Fin.cons x ψ 0) * path K f (Fin.cons x ψ)) volume  ⊢ ∫ (ψ : Fin 0 → σ → ℝ), c * g (Fin.cons x ψ 0) * path K f (Fin.cons x ψ) = c * (kop K)^[↑0] (fun y => g y * (kop K)^[0 - ↑0] f y) x -/ exact (integral_path 0 (c * g x) x h).trans (mul_assoc _ _ _)
  | succ m ih =>
    --> ih : ∀ (t : Fin (m + 1)) (c : ℝ) (x : σ → ℝ), Integrable (fun ψ => c * g (Fin.cons x ψ t) * path K f (Fin.cons x ψ)) volume → ∫ (ψ : Fin m → σ → ℝ), c * g (Fin.cons x ψ t) * path K f (Fin.cons x ψ) = c * (kop K)^[↑t] (fun y => g y * (kop K)^[m - ↑t] f y) x
    --> t : Fin (m + 1 + 1)
    --> ⊢ ∫ (ψ : Fin (m + 1) → σ → ℝ), … = c * (kop K)^[↑t] (fun y => g y * (kop K)^[m + 1 - ↑t] f y) x
    cases t using Fin.cases with
    --> h : Integrable (fun ψ => c * g (Fin.cons x ψ 0) * path K f (Fin.cons x ψ)) volume
    --> ⊢ ∫ (ψ : Fin (m + 1) → σ → ℝ), c * g (Fin.cons x ψ 0) * path K f (Fin.cons x ψ) = c * (kop K)^[↑0] (fun y => g y * (kop K)^[m + 1 - ↑0] f y) x
    | zero => exact (integral_path _ (c * g x) x h).trans (mul_assoc _ _ _)
    | succ t =>
      --> t : Fin (m + 1)
      --> h : Integrable (fun ψ => c * g (Fin.cons x ψ t.succ) * path K f (Fin.cons x ψ)) volume
      --> ⊢ ∫ (ψ : Fin (m + 1) → σ → ℝ), c * g (Fin.cons x ψ t.succ) * path K f (Fin.cons x ψ) = c * (kop K)^[↑t.succ] (fun y => g y * (kop K)^[m + 1 - ↑t.succ] f y) x
      have e (a) (φ : Fin (m + 1) → σ → ℝ) : c * a * path K f (Fin.cons x φ) = c * K x (φ 0) * a * path K f φ := by
        simp only [path, Fin.prod_univ_succ, Fin.castSucc_zero, Fin.cons_zero, Fin.cons_succ, ← Fin.succ_castSucc,
          ← Fin.succ_last]
        --> ⊢ c * a * ((K x (φ 0) * ∏ x, K (φ x.castSucc) (φ x.succ)) * f (φ (Fin.last m))) = c * K x (φ 0) * a * ((∏ x, K (φ x.castSucc) (φ x.succ)) * f (φ (Fin.last m)))
        ring
      rw [Fin.val_succ, Nat.add_sub_add_right, Function.iterate_succ_apply', kop, ← integral_const_mul]
      --> ⊢ … = ∫ (a : σ → ℝ), c * (K x a * (kop K)^[↑t] (fun y => g y * (kop K)^[m - ↑t] f y) a)
      refine (integral_cons h fun y => ?_).2
      --> y : σ → ℝ
      --> ⊢ Integrable (fun ψ => c * g (Fin.cons x (Fin.cons y ψ) t.succ) * path K f (Fin.cons x (Fin.cons y ψ))) volume → ∫ (ψ : Fin m → σ → ℝ), c * g (Fin.cons x (Fin.cons y ψ) t.succ) * path K f (Fin.cons x (Fin.cons y ψ)) = c * (K x y * (kop K)^[↑t] … y)
      simp only [e, Fin.cons_zero, Fin.cons_succ, ← mul_assoc]
      --> ⊢ Integrable (fun ψ => c * K x y * g (Fin.cons y ψ t) * path K f (Fin.cons y ψ)) volume → ∫ (ψ : Fin m → σ → ℝ), c * K x y * g (Fin.cons y ψ t) * path K f (Fin.cons y ψ) = c * K x y * …
      exact ih _ _ _

theorem Nice.cyc_insert (h : Nice K w) {m : ℕ} (t : Fin (m + 1))
    (i : Integrable fun Φ : Fin (m + 1) → σ → ℝ => f (Φ 0) * g (Φ t) * ∏ s, K (Φ s) (Φ (s + 1))) :
    Integrable (fun x => f x * (kop K)^[t] (fun y => g y * (kop K)^[m - t] (K x) y) x) ∧
    ∫ Φ : Fin (m + 1) → σ → ℝ, f (Φ 0) * g (Φ t) * ∏ s, K (Φ s) (Φ (s + 1))
      = ∫ x, f x * (kop K)^[t] (fun y => g y * (kop K)^[m - t] (K x) y) x := by
  have e (φ : Fin (m + 1) → σ → ℝ) : ∏ t, K (φ t) (φ (t + 1)) = path K (K (φ 0)) φ := by
    simp only [Fin.prod_univ_castSucc, Fin.coeSucc_eq_succ, Fin.last_add_one, path, h.symm (φ 0)]
  refine integral_cons i fun x => ?_
  --> x : σ → ℝ
  --> ⊢ Integrable (fun ψ => f (Fin.cons x ψ 0) * g (Fin.cons x ψ t) * ∏ s, K (Fin.cons x ψ s) (Fin.cons x ψ (s + 1))) volume → ∫ (ψ : Fin m → σ → ℝ), f (Fin.cons x ψ 0) * g (Fin.cons x ψ t) * ∏ s, K (Fin.cons x ψ s) (Fin.cons x ψ (s + 1)) = …
  simpa only [e, Fin.cons_zero] using integral_path_insert t (f x) x

end
end Phi.Tr
end

section -- Phi.Light
/-! # Elementary proofs of Mathlib theorems whose own proofs are slow to replay (owner: helper3) -/

namespace Phi.Light
open Finset Matrix

variable {ι : Type} [Fintype ι] {M N : Matrix ι ι ℝ}

theorem psd_sq_le (hN : N.PosSemidef) (x y : ι → ℝ) : (x ⬝ᵥ N *ᵥ y) ^ 2 ≤ (x ⬝ᵥ N *ᵥ x) * (y ⬝ᵥ N *ᵥ y) := …  -- left out, as it's proved elsewhere

/-- The Cholesky factorisation. -/
theorem psd_factor (hN : N.PosSemidef) : ∃ A : Matrix ι ι ℝ, N = Aᵀ * A := …  -- left out, as it's proved elsewhere

/-- The Schur product theorem. -/
theorem psd_hadamard (hM : M.PosSemidef) (hN : N.PosSemidef) : (M ⊙ N).PosSemidef := by
  refine .of_dotProduct_mulVec_nonneg (Matrix.ext fun i j => congrArg₂ (· * ·) (hM.1.apply i j) (hN.1.apply i j)) fun x => ?_
  --> x : ι → ℝ  ⊢ 0 ≤ star x ⬝ᵥ M ⊙ N *ᵥ x
  obtain ⟨A, rfl⟩ := psd_factor hM
  --> A : Matrix ι ι ℝ;  hM : (Aᵀ * A).PosSemidef  ⊢ 0 ≤ star x ⬝ᵥ (Aᵀ * A) ⊙ N *ᵥ x
  refine (sum_nonneg (s := univ) fun k _ => hN.dotProduct_mulVec_nonneg (A k * x)).trans_eq ?_
  --> ⊢ ∑ i, star (A i * x) ⬝ᵥ N *ᵥ (A i * x) = star x ⬝ᵥ (Aᵀ * A) ⊙ N *ᵥ x
  simp only [star_trivial, dotProduct, mulVec, hadamard_apply, Matrix.mul_apply, Finset.mul_sum, Finset.sum_mul,
    Pi.mul_apply, transpose_apply]
  --> ⊢ ∑ i, ∑ x_1, ∑ i_1, A i x_1 * x x_1 * (N x_1 i_1 * (A i i_1 * x i_1)) = ∑ x_1, ∑ x_2, ∑ i, x x_1 * (A i x_1 * A i x_2 * N x_1 x_2 * x x_2)
  rw [← sum_comm_cycle]
  --> ⊢ ∑ x_1, ∑ y, ∑ z, A z x_1 * x x_1 * (N x_1 y * (A z y * x y)) = …
  congr! 3; /-> x✝² : ι;  a✝² : x✝² ∈ univ;  x✝¹ : ι;  a✝¹ : x✝¹ ∈ univ;  x✝ : ι;  a✝ : x✝ ∈ univ  ⊢ A x✝ x✝² * x x✝² * (N x✝² x✝¹ * (A x✝ x✝¹ * x x✝¹)) = x x✝² * (A x✝ x✝² * A x✝ x✝¹ * N x✝² x✝¹ * x x✝¹) -/ ring

/-- The least eigenvalue of a symmetric matrix. -/
theorem exists_least_eigen [Nonempty ι] (h : Nᵀ = N) :
    ∃ (c : ℝ) (v : ι → ℝ), v ⬝ᵥ v = 1 ∧ N *ᵥ v = c • v ∧ ∀ x, c * (x ⬝ᵥ x) ≤ x ⬝ᵥ N *ᵥ x := by
  classical
  have hK : IsCompact {x : ι → ℝ | x ⬝ᵥ x = 1} :=
    (isCompact_univ_pi fun _ => isCompact_Icc).of_isClosed_subset (isClosed_eq (by fun_prop) continuous_const)
      fun x hx i _ => abs_le.1 <| abs_le_one_iff_mul_self_le_one.2 <|
        (single_le_sum (fun j _ => mul_self_nonneg (x j)) (mem_univ i)).trans_eq hx
  obtain ⟨v, hv : _ = _, hm⟩ := hK.exists_isMinOn (f := fun x => x ⬝ᵥ N *ᵥ x)
    ⟨Pi.single (Classical.arbitrary ι) 1, by simp⟩ (Continuous.continuousOn (by fun_prop))
  --> v : ι → ℝ;  hv : v ⬝ᵥ v = 1;  hm : IsMinOn (fun x => x ⬝ᵥ N *ᵥ x) {x | x ⬝ᵥ x = 1} v
  set c := v ⬝ᵥ N *ᵥ v with hc
  have le x : c * (x ⬝ᵥ x) ≤ x ⬝ᵥ N *ᵥ x := by
    obtain ⟨t, ht⟩ : ∃ t, x ⬝ᵥ x = t ^ 2 := ⟨_, (Real.sq_sqrt (sum_nonneg fun _ _ => mul_self_nonneg _)).symm⟩
    by_cases h0 : t = 0
    --> h0 : t = 0
    · simp [show x = 0 by simpa [h0] using ht]
    --> h0 : ¬t = 0
    have := isMinOn_iff.1 hm (t⁻¹ • x) (by simp [ht, sq, h0])
    --> this : v ⬝ᵥ N *ᵥ v ≤ t⁻¹ • x ⬝ᵥ N *ᵥ t⁻¹ • x
    grw [hc, ht, this]
    --> ⊢ t⁻¹ • x ⬝ᵥ N *ᵥ t⁻¹ • x * t ^ 2 ≤ x ⬝ᵥ N *ᵥ x
    simp only [mulVec_smul, smul_dotProduct, dotProduct_smul, smul_eq_mul]
    --> ⊢ t⁻¹ * (t⁻¹ * x ⬝ᵥ N *ᵥ x) * t ^ 2 ≤ x ⬝ᵥ N *ᵥ x
    apply le_of_eq; /-> ⊢ t⁻¹ * (t⁻¹ * x ⬝ᵥ N *ᵥ x) * t ^ 2 = x ⬝ᵥ N *ᵥ x -/ field
  have e x : (N - c • 1) *ᵥ x = N *ᵥ x - c • x := by rw [sub_mulVec, smul_mulVec, one_mulVec]
  have := psd_sq_le (N := N - c • 1) (.of_dotProduct_mulVec_nonneg (by simp [IsHermitian, h])
    fun x => by simpa [e] using le x) (N *ᵥ v - c • v) v
  --> this : ((N *ᵥ v - c • v) ⬝ᵥ (N - c • 1) *ᵥ v) ^ 2 ≤ (N *ᵥ v - c • v) ⬝ᵥ (N - c • 1) *ᵥ (N *ᵥ v - c • v) * v ⬝ᵥ (N - c • 1) *ᵥ v
  rw [e v, dotProduct_sub v, dotProduct_smul, hv, smul_eq_mul, mul_one, ← hc, sub_self, mul_zero, sq_nonpos_iff,
    dotProduct_self_eq_zero, sub_eq_zero] at this
  --> this : N *ᵥ v = c • v
  exact ⟨c, v, hv, this, le⟩

theorem sq_sum_le {α : Type} {s : Finset α} {f : α → ℝ} : (∑ i ∈ s, f i) ^ 2 ≤ #s * ∑ i ∈ s, f i ^ 2 := by
  simpa using sum_mul_sq_le_sq_mul_sq s 1 f

end Phi.Light
end

section -- Phi.Gap.Chain
/-! # Correlations on the infinite cylinder (owner: helper4) -/

namespace Phi.Gap
noncomputable section
open Filter Topology MeasureTheory RealInnerProductSpace MvPolynomial Finset Tr
open Te (LTwo inner_eq_integral)

variable {σ : Type} [Fintype σ] {r : ℝ} {f F : (σ → ℝ) → ℝ}

theorem ratio_le_of_bound {m : ℕ → ℝ} {A : ℝ} (hr : 0 < r) (hc : ∀ j, 2 * r * m (j + 1) ≤ r ^ 2 * m j + m (j + 2))
    (hb : ∀ j, m j ≤ A * r ^ j) (j : ℕ) : m (j + 1) ≤ r * m j := by
  obtain ⟨e, rfl⟩ : ∃ e : ℕ → ℝ, m = fun j => e j * r ^ j := ⟨fun j => m j / r ^ j, by ext; /-> ⊢ m x✝ = (fun j => m j / r ^ j) x✝ * r ^ x✝ -/ field⟩
  --> ⊢ (fun j => e j * r ^ j) (j + 1) ≤ r * (fun j => e j * r ^ j) j
  have hd : Antitone fun j => -e (j + 1) - -e j :=
    antitone_nat_of_succ_le fun j => le_of_mul_le_mul_right (by linear_combination hc j) (pow_pos hr (j + 2))
  suffices e (j + 1) - e j ≤ 0 by linear_combination r ^ (j + 1) * this
  by_contra! h
  --> h : 0 < e (j + 1) - e j  ⊢ False
  obtain ⟨k, hk⟩ := exists_lt_nsmul h (A - e j)
  --> k : ℕ;  hk : A - e j < k • (e (j + 1) - e j)
  have := le_of_steps (P := fun j => -e j) (j.le_add_right k) fun i hi _ => hd hi
  --> this : -e (j + k) ≤ -e j + (↑(j + k) - ↑j) * (fun j => -e (j + 1) - -e j) j
  rw [nsmul_eq_mul] at hk; push_cast at this
  --> hk : A - e j < ↑k * (e (j + 1) - e j)
  --> this : -e (j + k) ≤ -e j + (↑j + ↑k - ↑j) * (-e (j + 1) - -e j)
  linarith [le_of_mul_le_mul_right (hb (j + k)) (pow_pos hr _)]

theorem sum_cube_le {P Q : σ → σ → ℝ} (sP : ∀ x y, P x y = P y x) (sQ : ∀ x y, Q x y = Q y x)
    (hP : ∀ c : σ → ℝ, 0 ≤ ∑ x, c x * ∑ y, P x y * c y)
    (hQ : ∀ c : σ → ℝ, ∑ x, c x * ∑ y, P x y * c y ≤ ∑ x, c x * ∑ y, Q x y * c y) :
    ∑ x, ∑ y, P x y ^ 3 ≤ ∑ x, ∑ y, Q x y ^ 3 := by
  have k {P : σ → σ → ℝ} (s : ∀ x y, P x y = P y x) (h : ∀ c : σ → ℝ, 0 ≤ ∑ x, c x * ∑ y, P x y * c y) :
      (Matrix.of P).PosSemidef := .of_dotProduct_mulVec_nonneg (Matrix.ext fun _ _ => s _ _) h
  have p := k sP hP
  --> p : (Matrix.of P).PosSemidef
  have q := k sQ fun c => (hP c).trans (hQ c)
  --> q : (Matrix.of Q).PosSemidef
  have d := k (P := fun x y => Q x y - P x y) (fun _ _ => by rw [sP, sQ]) (by simpa [sub_mul, mul_sub] using hQ)
  --> d : (Matrix.of fun x y => Q x y - P x y).PosSemidef
  simp only [← sub_nonneg (b := ∑ _, _), ← sum_sub_distrib]
  --> ⊢ 0 ≤ ∑ x, ∑ x_1, (Q x x_1 ^ 3 - P x x_1 ^ 3)
  refine ((Light.psd_hadamard d (((Light.psd_hadamard p p).add (Light.psd_hadamard p q)).add
    (Light.psd_hadamard q q))).dotProduct_mulVec_nonneg 1).trans_eq ?_
  --> ⊢ star 1 ⬝ᵥ ((Matrix.of fun x y => Q x y - P x y).hadamard ((Matrix.of P).hadamard (Matrix.of P) + (Matrix.of P).hadamard (Matrix.of Q) + (Matrix.of Q).hadamard (Matrix.of Q))).mulVec 1 = …
  simp only [dotProduct, Matrix.mulVec, star_one, Pi.one_apply, one_mul]
  --> ⊢ ∑ x, ∑ x_1, … … x x_1 * 1 = …
  congr! 2; simp; /-> x✝¹ : σ;  a✝¹ : x✝¹ ∈ univ;  x✝ : σ;  a✝ : x✝ ∈ univ  ⊢ (Q x✝¹ x✝ - P x✝¹ x✝) * (P x✝¹ x✝ * P x✝¹ x✝ + P x✝¹ x✝ * Q x✝¹ x✝ + Q x✝¹ x✝ * Q x✝¹ x✝) = Q x✝¹ x✝ ^ 3 - P x✝¹ x✝ ^ 3 -/ ring

/-- A transfer kernel with top eigenvalue one, and its ground state. -/
structure Chain (σ : Type) [Fintype σ] where
  K : (σ → ℝ) → (σ → ℝ) → ℝ
  (w Ω : (σ → ℝ) → ℝ)
  O : LTwo (σ → ℝ)
  ρ : ℝ
  nice : Nice K w
  gauss : ∃ ε > 0, ∃ B, ∀ φ, w φ ^ 2 ≤ B * Real.exp (-ε * ∑ x, φ x ^ 2)
  ae : O =ᵐ[volume] Ω
  pos : ∀ x, 0 < Ω x
  norm : ‖O‖ = 1
  eig : kop K Ω = Ω
  ρ0 : 0 < ρ
  ρ1 : ρ < 1
  gap : ∀ U, ⟪O, U⟫ = 0 → ‖nice.op U‖ ≤ ρ * ‖U‖
  even : ∀ x y, K (-x) (-y) = K x y

theorem exists_chain {K : (σ → ℝ) → (σ → ℝ) → ℝ} {w : (σ → ℝ) → ℝ} (h : Nice K w) {ε B : ℝ} (hε : 0 < ε)
    (hw : ∀ φ, w φ ^ 2 ≤ B * Real.exp (-ε * ∑ x, φ x ^ 2)) (he : ∀ x y, K (-x) (-y) = K x y) :
    ∃ c > 0, ∃ C : Chain σ, ∀ x y, K x y = c * C.K x y := by
  obtain ⟨O, Ω, r, ae, pos, norm, eig, hr, gap⟩ := h.perron
  --> O : ↥(LTwo (σ → ℝ));  Ω : (σ → ℝ) → ℝ;  r : ℝ;  ae : ↑↑O =ᵐ[volume] Ω;  pos : ∀ (x : σ → ℝ), 0 < Ω x
  --> norm : ‖O‖ = 1;  eig : ∀ (x : σ → ℝ), ‖h.op‖⁻¹ * kop K Ω x = Ω x;  hr : r < ‖h.op‖
  --> gap : ∀ (U : ↥(LTwo (σ → ℝ))), ⟪O, U⟫ = 0 → ‖h.op U‖ ≤ r * ‖U‖
  have h0 := norm_pos_iff.2 h.op_ne_zero
  --> h0 : 0 < ‖h.op‖
  have e (f x) : kop (fun x y => ‖h.op‖⁻¹ * K x y) f x = ‖h.op‖⁻¹ * kop K f x := by
    simp only [kop, mul_assoc, integral_const_mul]
  have h' := h.smul (inv_pos.2 h0)
  --> h' : Nice (fun x y => ‖h.op‖⁻¹ * K x y) fun x => √‖h.op‖⁻¹ * w x
  refine ⟨_, h0, ⟨_, _, Ω, O, max (1 / 2) (r / ‖h.op‖), h', ⟨ε, hε, Real.sqrt ‖h.op‖⁻¹ ^ 2 * B, fun φ => ?_⟩, ae, pos, norm,
    funext fun x => by rw [e, eig], by positivity, max_lt one_half_lt_one ((div_lt_one h0).2 hr), fun U hU => ?_,
    fun _ _ => by rw [he]⟩, fun _ _ => (mul_inv_cancel_left₀ h0.ne' _).symm⟩
  --> φ : σ → ℝ  ⊢ (√‖h.op‖⁻¹ * w φ) ^ 2 ≤ √‖h.op‖⁻¹ ^ 2 * B * Real.exp (-ε * ∑ x, φ x ^ 2)
  · grw [mul_pow, hw, mul_assoc]
  --> U : ↥(LTwo (σ → ℝ));  hU : ⟪O, U⟫ = 0  ⊢ ‖h'.op U‖ ≤ max (1 / 2) (r / ‖h.op‖) * ‖U‖
  have : h'.op U = ‖h.op‖⁻¹ • h.op U := Lp.ext <| (h'.op_ae .rfl).trans <|
    .trans ((h.op_ae (U := U) .rfl).mono fun x hx => by rw [e, ← hx]; rfl) (Lp.coeFn_smul _ _).symm
  grw [this, norm_smul, gap U hU, ← le_max_right, norm_inv, norm_norm, div_eq_inv_mul, mul_assoc]

namespace Chain
variable (C : Chain σ) (t : ℕ) (U V : LTwo (σ → ℝ)) (p q : MvPolynomial σ ℝ)

theorem mem : MemLp C.Ω 2 := (Lp.memLp C.O).ae_eq C.ae

theorem inner_O : ⟪C.O, C.O⟫ = 1 := by simp [C.norm]

theorem pow_O : (C.nice.op ^ t) C.O = C.O :=
  Lp.ext ((C.nice.pow_ae C.ae t).trans (by rw [Function.iterate_fixed C.eig]; /-> ⊢ C.Ω =ᵐ[volume] ↑↑C.O -/ exact C.ae.symm))

theorem inner_pow : ⟪U, (C.nice.op ^ t) V⟫ = ⟪V, (C.nice.op ^ t) U⟫ :=
  (real_inner_comm _ _).trans (((ContinuousLinearMap.isSelfAdjoint_iff_isSymmetric.2 C.nice.inner_op).pow t).isSymmetric V U)

theorem mix : ‖(C.nice.op ^ t) U - ⟪C.O, U⟫ • C.O‖ ≤ C.ρ ^ t * (2 * ‖U‖) := by
  induction t with
  --> ⊢ ‖(⋯.op ^ 0) U - ⟪C.O, U⟫ • C.O‖ ≤ C.ρ ^ 0 * (2 * ‖U‖)
  | zero => grw [norm_sub_le, norm_smul, norm_inner_le_norm]; /-> ⊢ ‖(⋯.op ^ 0) U‖ + ‖C.O‖ * ‖U‖ * ‖C.O‖ ≤ C.ρ ^ 0 * (2 * ‖U‖) -/ simp [C.norm, two_mul]
  | succ t ih =>
    --> ih : ‖(⋯.op ^ t) U - ⟪C.O, U⟫ • C.O‖ ≤ C.ρ ^ t * (2 * ‖U‖)
    --> ⊢ ‖(⋯.op ^ (t + 1)) U - ⟪C.O, U⟫ • C.O‖ ≤ C.ρ ^ (t + 1) * (2 * ‖U‖)
    have := C.ρ0
    --> this : 0 < C.ρ
    grw [pow_succ' C.ρ, mul_assoc, ← ih, ← C.gap _ (by
      --> ⊢ ⟪C.O, (⋯.op ^ t) U - ⟪C.O, U⟫ • C.O⟫ = 0
      rw [inner_sub_right, inner_pow, pow_O, inner_smul_right, inner_O, real_inner_comm]; /-> ⊢ ⟪C.O, U⟫ - ⟪C.O, U⟫ * 1 = 0 -/ ring)]
    --> ⊢ ‖(⋯.op ^ (t + 1)) U - ⟪C.O, U⟫ • C.O‖ ≤ ‖⋯.op ((⋯.op ^ t) U - ⟪C.O, U⟫ • C.O)‖
    simp [pow_succ', show C.nice.op C.O = C.O from C.pow_O 1]

theorem norm_pow_le : ‖(C.nice.op ^ t) U‖ ≤ 3 * ‖U‖ := by
  grw [norm_le_norm_sub_add _ (⟪C.O, U⟫ • C.O), C.mix, pow_le_one₀ C.ρ0.le C.ρ1.le, norm_smul, norm_inner_le_norm, C.norm]
  --> ⊢ 1 * (2 * ‖U‖) + 1 * ‖U‖ * 1 ≤ 3 * ‖U‖
  linarith

theorem mem_mul (hF : Continuous F) (h : ∀ ε > 0, Integrable fun φ => F φ ^ 2 * Real.exp (-ε * ∑ x, φ x ^ 2)) :
    MemLp (fun φ => F φ * C.w φ) 2 := by
  obtain ⟨ε, hε, B, hB⟩ := C.gauss
  --> ε : ℝ;  hε : ε > 0;  B : ℝ;  hB : ∀ (φ : σ → ℝ), C.w φ ^ 2 ≤ B * Real.exp (-ε * ∑ x, φ x ^ 2)
  have m := hF.aestronglyMeasurable.fun_mul C.nice.mem.1
  --> m : AEStronglyMeasurable (fun i => F i * C.w i) volume
  refine (memLp_two_iff_integrable_sq m).2 (((h ε hε).const_mul B).mono' (m.pow 2) (.of_forall fun φ => ?_))
  --> φ : σ → ℝ  ⊢ ‖(F φ * C.w φ) ^ 2‖ ≤ B * (F φ ^ 2 * Real.exp (-ε * ∑ x, φ x ^ 2))
  grw [Real.norm_of_nonneg (sq_nonneg _), mul_pow, hB, mul_left_comm]

theorem mem_kop (hF : Continuous F) (h : MemLp (fun φ => F φ * C.w φ) 2) (hf : MemLp f 2) :
    MemLp (fun φ => F φ * kop C.K f φ) 2 :=
  h.of_le_mul (c := ‖C.nice.mem.toLp‖ * ‖hf.toLp‖) (hF.aestronglyMeasurable.mul (C.nice.mem_op hf).1) (.of_forall fun φ => by
    --> ⊢ ‖F φ * kop C.K f φ‖ ≤ ‖MemLp.toLp C.w ⋯‖ * ‖MemLp.toLp f hf‖ * ‖F φ * C.w φ‖
    grw [norm_mul, norm_mul, C.nice.kop_eq hf.coeFn_toLp, C.nice.inner_row_le, mul_left_comm])

theorem mem_poly_w : MemLp (fun φ => eval φ p * C.w φ) 2 :=
  C.mem_mul p.continuous_eval fun _ h => by simpa only [eval_pow] using integrable_eval_gauss (ι := σ) h (p ^ (2 : ℕ))

theorem mem_poly : MemLp (fun φ => eval φ p * C.Ω φ) 2 := C.eig ▸ C.mem_kop p.continuous_eval (C.mem_poly_w p) C.mem

theorem mem_exp (c : σ → ℝ) : MemLp (fun φ => Real.exp (∑ x, φ x * c x) * C.Ω φ) 2 := by
  refine C.eig ▸ C.mem_kop (by fun_prop) (C.mem_mul (by fun_prop) fun ε hε => ?_) C.mem
  --> ε : ℝ;  hε : ε > 0
  --> ⊢ Integrable (fun φ => Real.exp (∑ x, φ x * c x) ^ 2 * Real.exp (-ε * ∑ x, φ x ^ 2)) volume
  convert! integrable_of_eq_exp (integral_exp_quad (fun _ => 0) (fun x => 2 * c x) (fun _ => 2 * ε) fun _ => by positivity)
    using 1
  --> ⊢ … = fun x => Real.exp (∑ i, (0 + 2 * c i * x i - 2 * ε * x i ^ 2 / 2))
  ext φ
  --> φ : σ → ℝ  ⊢ … = Real.exp (∑ i, (0 + 2 * c i * φ i - 2 * ε * φ i ^ 2 / 2))
  simp only [sq, ← Real.exp_add, Finset.mul_sum, ← sum_add_distrib]; congr! 2; /-> x✝ : σ;  a✝ : x✝ ∈ univ  ⊢ φ x✝ * c x✝ + φ x✝ * c x✝ + -ε * (φ x✝ * φ x✝) = 0 + 2 * c x✝ * φ x✝ - 2 * ε * (φ x✝ * φ x✝) / 2 -/ ring

/-- The vector `p Ω`. -/
@[irreducible] def vec : MvPolynomial σ ℝ →ₗ[ℝ] LTwo (σ → ℝ) where
  toFun p := (C.mem_poly p).toLp
  map_add' p q := by rw [← MemLp.toLp_add]; congr 1; ext; /-> x✝ : σ → ℝ  ⊢ (eval x✝) (p + q) * C.Ω x✝ = ((fun φ => (eval φ) p * C.Ω φ) + fun φ => (eval φ) q * C.Ω φ) x✝ -/ simp [add_mul]
  map_smul' c p := by rw [← MemLp.toLp_const_smul]; congr 1; ext; /-> x✝ : σ → ℝ  ⊢ (eval x✝) (c • p) * C.Ω x✝ = ((RingHom.id ℝ) c • fun φ => (eval φ) p * C.Ω φ) x✝ -/ simp [mul_assoc]

theorem vec_ae : C.vec p =ᵐ[volume] fun φ => eval φ p * C.Ω φ := by rw [vec]; /-> ⊢ ↑↑({ toFun := fun p => MemLp.toLp (fun φ => (eval φ) p * C.Ω φ) ⋯, map_add' := ⋯, map_smul' := ⋯ } p) =ᵐ[volume] fun φ => (eval φ) p * C.Ω φ -/ exact (C.mem_poly p).coeFn_toLp

theorem vec_one : C.vec 1 = C.O := Lp.ext ((C.vec_ae 1).trans (by simpa using C.ae.symm))

theorem iter_sub_le {U : LTwo (σ → ℝ)} (e : U =ᵐ[volume] f) (x : σ → ℝ) :
    ‖(kop C.K)^[t + 1] f x - ⟪C.O, U⟫ * C.Ω x‖ ≤ ‖C.nice.mem.toLp‖ * (C.ρ ^ t * (2 * ‖U‖)) * ‖C.w x‖ := by
  grw [Function.iterate_succ_apply', ← C.eig, C.nice.kop_eq C.ae, C.nice.kop_eq (C.nice.pow_ae e t),
    ← real_inner_smul_right, ← inner_sub_right, C.nice.inner_row_le, C.mix]

theorem tendsto_ρ : Tendsto (fun t : ℕ => C.ρ ^ t) atTop (𝓝 0) := tendsto_pow_atTop_nhds_zero_of_lt_one C.ρ0.le C.ρ1

theorem Ω_even (x : σ → ℝ) : C.Ω (-x) = C.Ω x := by
  have m : MemLp (fun x => C.Ω (-x)) 2 := C.mem.comp_measurePreserving (Measure.measurePreserving_neg _)
  have e : kop C.K (fun x => C.Ω (-x)) = fun x => C.Ω (-x) := funext fun x => by
    --> ⊢ kop C.K (fun x => C.Ω (-x)) x = C.Ω (-x)
    rw [← congrFun C.eig, kop, kop, ← integral_neg_eq_self]; /-> ⊢ ∫ (x_1 : σ → ℝ), C.K x (-x_1) * C.Ω (- -x_1) = ∫ (y : σ → ℝ), C.K (-x) y * C.Ω y -/ simp only [← C.even x, neg_neg]
  have h (x) : C.Ω (-x) = ⟪C.O, m.toLp⟫ * C.Ω x := by
    have := fun t => C.iter_sub_le t m.coeFn_toLp x
    --> this : ∀ (t : ℕ), ‖(kop C.K)^[t + 1] (fun x => C.Ω (-x)) x - ⟪C.O, MemLp.toLp (fun x => C.Ω (-x)) m⟫ * C.Ω x‖ ≤ ‖MemLp.toLp C.w ⋯‖ * (C.ρ ^ t * (2 * ‖MemLp.toLp (fun x => C.Ω (-x)) m‖)) * ‖C.w x‖
    simp only [Function.iterate_fixed e] at this
    --> this : ∀ (t : ℕ), ‖C.Ω (-x) - …‖ ≤ …
    simpa [sub_eq_zero] using ge_of_tendsto' (((C.tendsto_ρ.mul_const _).const_mul _).mul_const _) this
  rw [h, (mul_eq_right₀ (C.pos 0).ne').1 ((h 0).symm.trans (by rw [neg_zero])), one_mul]

/-- The mean in the ground state. -/
def ex : ℝ := ⟪C.O, C.vec p⟫

/-- The truncated correlation at time distance `t`. -/
def B : ℝ := ⟪C.vec p, (C.nice.op ^ t) (C.vec q)⟫ - C.ex p * C.ex q

theorem ex_X (x : σ) : C.ex (X x) = 0 := by
  rw [ex, inner_eq_integral C.ae (C.vec_ae _), ← neg_eq_self, ← integral_neg, ← integral_neg_eq_self]
  --> ⊢ ∫ (x_1 : σ → ℝ), -(C.Ω (-x_1) * ((eval (-x_1)) (X x) * C.Ω (-x_1))) = ∫ (x_1 : σ → ℝ), C.Ω x_1 * ((eval x_1) (X x) * C.Ω x_1)
  simp [Ω_even]

theorem B_symm : C.B t p q = C.B t q p := by rw [B, B, inner_pow, mul_comm]

theorem B_eq_mom : ∃ U : LTwo (σ → ℝ), ∀ t, C.B t p p = mom C.K t U U := by
  refine ⟨C.vec p - C.ex p • C.O, fun t => ?_⟩
  --> t : ℕ  ⊢ C.B t p p = mom C.K t ↑↑(C.vec p - C.ex p • C.O) ↑↑(C.vec p - C.ex p • C.O)
  simp only [← C.nice.mom_eq .rfl .rfl, map_sub, map_smul, pow_O, inner_sub_left, inner_sub_right, real_inner_smul_left,
    real_inner_smul_right, C.inner_pow t C.O (C.vec p), inner_O, B, ex, real_inner_comm C.O]
  --> ⊢ ⟪C.vec p, (⋯.op ^ t) (C.vec p)⟫ - ⟪C.O, C.vec p⟫ * ⟪C.O, C.vec p⟫ = ⟪C.vec p, (⋯.op ^ t) (C.vec p)⟫ - ⟪C.O, C.vec p⟫ * ⟪C.O, C.vec p⟫ - (⟪C.O, C.vec p⟫ * ⟪C.O, C.vec p⟫ - ⟪C.O, C.vec p⟫ * (⟪C.O, C.vec p⟫ * 1))
  ring

theorem B_nonneg : 0 ≤ C.B t p p := by
  obtain ⟨U, h⟩ := C.B_eq_mom p
  --> U : ↥(LTwo (σ → ℝ));  h : ∀ (t : ℕ), C.B t p p = mom C.K t ↑↑U ↑↑U
  exact h t ▸ C.nice.mom_nonneg (Lp.memLp U) t

def Decays (r : ℝ) (p : MvPolynomial σ ℝ) : Prop := ∃ A, ∀ t, C.B t p p ≤ A * r ^ t

theorem B_succ_le {p : MvPolynomial σ ℝ} (hr : 0 < r) (h : C.Decays r p) : C.B (t + 1) p p ≤ r * C.B t p p := by
  obtain ⟨U, e⟩ := C.B_eq_mom p
  --> U : ↥(LTwo (σ → ℝ));  e : ∀ (t : ℕ), C.B t p p = mom C.K t ↑↑U ↑↑U
  exact ratio_le_of_bound hr (fun j => by simpa only [e] using C.nice.mom_convex (Lp.memLp U) j r) h.choose_spec t

theorem decays_span {S : Set (MvPolynomial σ ℝ)} (h : ∀ p ∈ S, C.Decays r p) (hp : p ∈ Submodule.span ℝ S) :
    C.Decays r p := by
  refine Submodule.span_induction h ⟨0, by simp [B, ex]⟩ (fun p q _ _ ⟨A, a⟩ ⟨A', b⟩ => ⟨2 * A + 2 * A', fun t => ?_⟩)
    (fun c p _ ⟨A, a⟩ => ⟨c ^ 2 * A, fun t => ?_⟩) hp
  --> hp : p✝ ∈ Submodule.span ℝ S;  q : MvPolynomial σ ℝ;  x✝² : q ∈ Submodule.span ℝ S
  --> x✝¹ : C.Decays r p;  x✝ : C.Decays r q;  A : ℝ;  a : ∀ (t : ℕ), C.B t p p ≤ A * r ^ t;  A' : ℝ
  --> b : ∀ (t : ℕ), C.B t q q ≤ A' * r ^ t;  t : ℕ  ⊢ C.B t (p + q) (p + q) ≤ (2 * A + 2 * A') * r ^ t
  · have := C.B_nonneg t (p - q)
    --> this : 0 ≤ C.B t (p - q) (p - q)
    simp only [B, ex, map_add, map_sub, inner_add_left, inner_add_right, inner_sub_left, inner_sub_right] at this a b ⊢
    --> a : ∀ (t : ℕ), ⟪C.vec p, (⋯.op ^ t) (C.vec p)⟫ - ⟪C.O, C.vec p⟫ * ⟪C.O, C.vec p⟫ ≤ A * r ^ t
    --> b : ∀ (t : ℕ), ⟪C.vec q, (⋯.op ^ t) (C.vec q)⟫ - ⟪C.O, C.vec q⟫ * ⟪C.O, C.vec q⟫ ≤ A' * r ^ t
    --> this : 0 ≤ ⟪C.vec p, (⋯.op ^ t) (C.vec p)⟫ - ⟪C.vec q, (⋯.op ^ t) (C.vec p)⟫ - (⟪C.vec p, (⋯.op ^ t) (C.vec q)⟫ - ⟪C.vec q, (⋯.op ^ t) (C.vec q)⟫) - (⟪C.O, C.vec p⟫ - ⟪C.O, C.vec q⟫) * (⟪C.O, C.vec p⟫ - ⟪C.O, C.vec q⟫)
    --> ⊢ ⟪C.vec p, (⋯.op ^ t) (C.vec p)⟫ + ⟪C.vec q, (⋯.op ^ t) (C.vec p)⟫ + (⟪C.vec p, (⋯.op ^ t) (C.vec q)⟫ + ⟪C.vec q, (⋯.op ^ t) (C.vec q)⟫) - (⟪C.O, C.vec p⟫ + ⟪C.O, C.vec q⟫) * (⟪C.O, C.vec p⟫ + ⟪C.O, C.vec q⟫) ≤ (2 * A + 2 * A') * r ^ t
    linarith [a t, b t]
  --> hp : p✝ ∈ Submodule.span ℝ S;  c : ℝ;  x✝ : C.Decays r p;  A : ℝ
  --> a : ∀ (t : ℕ), C.B t p p ≤ A * r ^ t;  t : ℕ  ⊢ C.B t (c • p) (c • p) ≤ c ^ 2 * A * r ^ t
  · simp only [B, ex, map_smul, real_inner_smul_left, real_inner_smul_right] at a ⊢
    --> a : ∀ (t : ℕ), ⟪C.vec p, (⋯.op ^ t) (C.vec p)⟫ - ⟪C.O, C.vec p⟫ * ⟪C.O, C.vec p⟫ ≤ A * r ^ t
    --> ⊢ c * (c * ⟪C.vec p, (⋯.op ^ t) (C.vec p)⟫) - c * ⟪C.O, C.vec p⟫ * (c * ⟪C.O, C.vec p⟫) ≤ c ^ 2 * A * r ^ t
    linear_combination c ^ 2 * a t

/-- The cube of the two-point function decays three times as fast, at every step. -/
theorem cube_le (hr : 0 < r) (h : ∀ x, C.Decays r (X x)) :
    ∑ x, ∑ y, C.B (t + 1) (X x) (X y) ^ 3 ≤ r ^ 3 * ∑ x, ∑ y, C.B t (X x) (X y) ^ 3 := by
  have e (t) (c : σ → ℝ) : ∑ x, c x * ∑ y, C.B t (X x) (X y) * c y = C.B t (∑ x, c x • X x) (∑ x, c x • X x) := by
    simp only [B, ex, map_sum, map_smul, sum_inner, real_inner_smul_left]
    --> ⊢ ∑ x, c x * ∑ y, (⟪C.vec (X x), (⋯.op ^ t) (C.vec (X y))⟫ - ⟪C.O, C.vec (X x)⟫ * ⟪C.O, C.vec (X y)⟫) * c y = ∑ x, c x * ⟪C.vec (X x), ∑ x, c x • (⋯.op ^ t) (C.vec (X x))⟫ - ⟪C.O, ∑ x, c x • C.vec (X x)⟫ * ⟪C.O, ∑ x, c x • C.vec (X x)⟫
    simp [inner_sum, real_inner_smul_right, ← ex.eq_1, ex_X, mul_comm _ (c _)]
  simp only [Finset.mul_sum, ← mul_pow]
  --> ⊢ ∑ x, ∑ y, C.B (t + 1) (X x) (X y) ^ 3 ≤ ∑ x, ∑ x_1, (r * C.B t (X x) (X x_1)) ^ 3
  refine sum_cube_le (fun _ _ => C.B_symm ..) (fun _ _ => by rw [B_symm]) (fun c => e _ c ▸ C.B_nonneg ..) fun c => ?_
  --> c : σ → ℝ
  --> ⊢ ∑ x, c x * ∑ y, C.B (t + 1) (X x) (X y) * c y ≤ ∑ x, c x * ∑ y, r * C.B t (X x) (X y) * c y
  simp only [mul_assoc, ← Finset.mul_sum, mul_left_comm _ r, e]
  --> ⊢ C.B (t + 1) (∑ x, c x • X x) (∑ x, c x • X x) ≤ r * C.B t (∑ x, c x • X x) (∑ x, c x • X x)
  exact C.B_succ_le t hr (C.decays_span _ (Set.forall_mem_range.2 h) ((Submodule.mem_span_range_iff_exists_fun ℝ).2 ⟨c, rfl⟩))

omit [Fintype σ] in
theorem eval_neg_mon (φ : σ → ℝ) (A : Multiset σ) : eval (-φ) (mon A) = (-1) ^ A.card * eval φ (mon A) := by
  induction A using Multiset.induction with
  --> ⊢ (eval (-φ)) (mon 0) = (-1) ^ Multiset.card 0 * (eval φ) (mon 0)
  | empty => simp [mon_zero]
  --> x : σ;  ih : (eval (-φ)) (mon A) = (-1) ^ A.card * (eval φ) (mon A)
  --> ⊢ (eval (-φ)) (mon (x ::ₘ A)) = (-1) ^ (x ::ₘ A).card * (eval φ) (mon (x ::ₘ A))
  | cons x A ih => simp [mon_cons, ih]; /-> ⊢ -(φ x * ((-1) ^ A.card * (eval φ) (mon A))) = (-1) ^ (A.card + 1) * (φ x * (eval φ) (mon A)) -/ ring

theorem total (hf : MemLp f 2) (h : ∀ A, ∫ φ, f φ * (eval φ (mon A) * C.Ω φ) = 0) : f =ᵐ[volume] 0 := by
  classical
  have h1 (p : MvPolynomial σ ℝ) (A) : ⟪hf.toLp, C.vec (p * mon A)⟫ = 0 := by
    induction p using MvPolynomial.induction_on generalizing A with
    --> a : ℝ  ⊢ ⟪MemLp.toLp f hf, C.vec (MvPolynomial.C a * mon A)⟫ = 0
    | C a => rw [C_mul', map_smul, inner_smul_right, inner_eq_integral hf.coeFn_toLp (C.vec_ae _), h, mul_zero]
    --> q : MvPolynomial σ ℝ;  hp : ∀ (A : Multiset σ), ⟪MemLp.toLp f hf, C.vec (p * mon A)⟫ = 0
    --> hq : ∀ (A : Multiset σ), ⟪MemLp.toLp f hf, C.vec (q * mon A)⟫ = 0
    --> ⊢ ⟪MemLp.toLp f hf, C.vec ((p + q) * mon A)⟫ = 0
    | add p q hp hq => rw [add_mul, map_add, inner_add_right, hp, hq, add_zero]
    --> x : σ;  hp : ∀ (A : Multiset σ), ⟪MemLp.toLp f hf, C.vec (p * mon A)⟫ = 0
    --> ⊢ ⟪MemLp.toLp f hf, C.vec (p * X x * mon A)⟫ = 0
    | mul_X p x hp => rw [mul_assoc, ← mon_cons, hp]
  have e (ℓ : (σ → ℝ) →L[ℝ] ℝ) : ∃ c : σ → ℝ, ∀ φ, ℓ φ = ∑ x, φ x * c x := ⟨_, ℓ.toLinearMap.pi_apply_eq_sum_univ⟩
  refine (Te.ae_zero_of_moments (F := fun φ => f φ * C.Ω φ) (fun ℓ => ?_) fun ℓ k => ?_).mono fun φ => by simp [(C.pos φ).ne']
  --> ℓ : (σ → ℝ) →L[ℝ] ℝ  ⊢ Integrable (fun y => f y * C.Ω y * Real.exp (ℓ y)) volume
  all_goals obtain ⟨c, hc⟩ := e ℓ; simp only [hc, mul_assoc, mul_comm (C.Ω _)]
  --> c : σ → ℝ;  hc : ∀ (φ : σ → ℝ), ℓ φ = ∑ x, φ x * c x
  --> ⊢ Integrable (fun y => f y * (Real.exp (∑ x, y x * c x) * C.Ω y)) volume
  · exact int_mul hf (C.mem_exp c)
  --> k : ℕ;  c : σ → ℝ;  hc : ∀ (φ : σ → ℝ), ℓ φ = ∑ x, φ x * c x
  --> ⊢ ∫ (y : σ → ℝ), f y * ((∑ x, y x * c x) ^ k * C.Ω y) = 0
  · simpa [inner_eq_integral hf.coeFn_toLp (C.vec_ae _), mon_zero, mul_comm (c _)] using h1 ((∑ x, c x • X x) ^ k) 0

theorem second (hr : 0 < r) (h : ∀ A : Multiset σ, Even A.card → C.Decays r (mon A)) (hf : MemLp f 2)
    (he : ∀ φ, f (-φ) = f φ) (h0 : ∫ φ, C.Ω φ * f φ = 0) : mom C.K 1 f f ≤ r * mom C.K 0 f f := by
  let S := (Submodule.span ℝ (mon '' {A | Even A.card})).map C.vec
  have e := hf.coeFn_toLp
  --> e : ↑↑(MemLp.toLp f hf) =ᵐ[volume] f
  have h1 : hf.toLp ∈ Sᗮᗮ := fun U hU => by
    --> U : ↥(LTwo (σ → ℝ));  hU : U ∈ Sᗮ  ⊢ ⟪U, MemLp.toLp f hf⟫ = 0
    have m : MemLp (fun x => U (-x)) 2 := (Lp.memLp U).comp_measurePreserving (Measure.measurePreserving_neg _)
    rw [inner_eq_integral .rfl e, ← neg_eq_self, ← integral_neg, ← integral_neg_eq_self]
    --> ⊢ ∫ (x : σ → ℝ), -(↑↑U (-x) * f (-x)) = ∫ (x : σ → ℝ), ↑↑U x * f x
    refine integral_congr_ae ((C.total (m.add (Lp.memLp U)) fun A => ?_).mono fun φ hφ => ?_)
    --> A : Multiset σ  ⊢ ∫ (φ : σ → ℝ), ((fun x => ↑↑U (-x)) + ↑↑U) φ * ((eval φ) (mon A) * C.Ω φ) = 0
    · simp only [Pi.add_apply, add_mul]
      --> ⊢ ∫ (φ : σ → ℝ), ↑↑U (-φ) * ((eval φ) (mon A) * C.Ω φ) + ↑↑U φ * ((eval φ) (mon A) * C.Ω φ) = 0
      rw [integral_add (int_mul m (C.mem_poly _)) (int_mul (Lp.memLp U) (C.mem_poly _)), ← integral_neg_eq_self]
      --> ⊢ (∫ (x : σ → ℝ), ↑↑U (- -x) * ((eval (-x)) (mon A) * C.Ω (-x))) + ∫ (a : σ → ℝ), ↑↑U a * ((eval a) (mon A) * C.Ω a) = 0
      rcases Nat.even_or_odd A.card with hA | hA <;> simp [eval_neg_mon, hA.neg_one_pow, Ω_even, integral_neg]
      --> hA : Even A.card  ⊢ ∫ (x : σ → ℝ), ↑↑U x * ((eval x) (mon A) * C.Ω x) = 0
      rw [← inner_eq_integral .rfl (C.vec_ae _), real_inner_comm]
      --> ⊢ ⟪C.vec (mon A), U⟫ = 0
      exact hU _ ⟨_, Submodule.subset_span ⟨A, hA, rfl⟩, rfl⟩
    --> φ : σ → ℝ;  hφ : ((fun x => ↑↑U (-x)) + ↑↑U) φ = 0 φ
    --> ⊢ (fun x => -(↑↑U (-x) * f (-x))) φ = (fun x => ↑↑U x * f x) φ
    · simp [he, eq_neg_of_add_eq_zero_left (a := U (-φ)) hφ]
  rw [Submodule.orthogonal_orthogonal_eq_closure] at h1
  --> h1 : MemLp.toLp f hf ∈ S.topologicalClosure
  have := closure_minimal (t := {U | ⟪U, (C.nice.op ^ 1) U⟫ - ⟪C.O, U⟫ * ⟪C.O, U⟫
    ≤ r * (⟪U, (C.nice.op ^ 0) U⟫ - ⟪C.O, U⟫ * ⟪C.O, U⟫)}) ?_ (isClosed_le (by fun_prop) (by fun_prop)) h1
  --> this : MemLp.toLp f hf ∈ {U | ⟪U, (⋯.op ^ 1) U⟫ - ⟪C.O, U⟫ * ⟪C.O, U⟫ ≤ r * (⟪U, (⋯.op ^ 0) U⟫ - ⟪C.O, U⟫ * ⟪C.O, U⟫)}
  · simpa only [Set.mem_ofPred_eq, C.nice.mom_eq e e, inner_eq_integral C.ae e, h0, mul_zero, sub_zero] using this
  --> ⊢ ↑S.toAddSubmonoid ⊆ {U | ⟪U, (⋯.op ^ 1) U⟫ - ⟪C.O, U⟫ * ⟪C.O, U⟫ ≤ r * (⟪U, (⋯.op ^ 0) U⟫ - ⟪C.O, U⟫ * ⟪C.O, U⟫)}
  · rintro _ ⟨p, hp, rfl⟩
    --> p : MvPolynomial σ ℝ;  hp : p ∈ ↑(Submodule.span ℝ (mon '' {A | Even A.card}))
    --> ⊢ C.vec p ∈ {U | ⟪U, (⋯.op ^ 1) U⟫ - ⟪C.O, U⟫ * ⟪C.O, U⟫ ≤ r * (⟪U, (⋯.op ^ 0) U⟫ - ⟪C.O, U⟫ * ⟪C.O, U⟫)}
    exact C.B_succ_le 0 hr (C.decays_span p (Set.forall_mem_image.2 h) hp)

/-! ## Long tori -/

def Zc (M : ℕ) [NeZero M] (t : ℕ) (p q : MvPolynomial σ ℝ) : ℝ :=
  ∫ Φ : ZMod M → σ → ℝ, eval (Φ 0) p * eval (Φ t) q * ∏ s, C.K (Φ s) (Φ (s + 1))

theorem integrable_cyc (M : ℕ) [NeZero M] (t : ZMod M) :
    Integrable fun Φ : ZMod M → σ → ℝ => eval (Φ 0) p * eval (Φ t) q * ∏ s, C.K (Φ s) (Φ (s + 1)) := by
  have m := C.mem_poly_w (1 + p ^ 2 + q ^ 2)
  --> m : MemLp (fun φ => (eval φ) (1 + p ^ 2 + q ^ 2) * C.w φ) 2 volume
  refine (Integrable.fintype_prod fun _ : ZMod M => int_mul m m).mono' (((p.continuous_eval.comp (continuous_apply 0)).mul
    (q.continuous_eval.comp (continuous_apply t))).aestronglyMeasurable.mul (C.nice.int_cyc M).1) (.of_forall fun Φ => ?_)
  --> Φ : ZMod M → σ → ℝ
  --> ⊢ ‖…‖ ≤ ∏ i, (eval (Φ i)) (1 + p ^ 2 + q ^ 2) * C.w (Φ i) * ((eval (Φ i)) (1 + p ^ 2 + q ^ 2) * C.w (Φ i))
  have h (s) : eval (Φ s) (1 + p ^ 2 + q ^ 2) ≤ ∏ s, eval (Φ s) (1 + p ^ 2 + q ^ 2) :=
    (prod_singleton (fun s => eval (Φ s) _) s).ge.trans (prod_le_prod_of_subset_of_one_le (subset_univ _)
      (fun _ _ => by simp; positivity) fun _ _ _ => by simp [add_assoc]; /-> s : ZMod M;  x✝¹ : x✝² ∈ univ;  x✝ : x✝² ∉ {s}  ⊢ 0 ≤ (eval (Φ x✝²)) p ^ 2 + (eval (Φ x✝²)) q ^ 2 -/ positivity)
  have a := h 0; have b := h t
  --> a : (eval (Φ 0)) (1 + p ^ 2 + q ^ 2) ≤ ∏ s, (eval (Φ s)) (1 + p ^ 2 + q ^ 2)
  --> b : (eval (Φ t)) (1 + p ^ 2 + q ^ 2) ≤ ∏ s, (eval (Φ s)) (1 + p ^ 2 + q ^ 2)
  simp only [prod_mul_distrib, norm_mul]
  --> ⊢ ‖(eval (Φ 0)) p‖ * ‖(eval (Φ t)) q‖ * ‖∏ s, C.K (Φ s) (Φ (s + 1))‖ ≤ ((∏ x, (eval (Φ x)) (1 + p ^ 2 + q ^ 2)) * ∏ x, C.w (Φ x)) * ((∏ x, (eval (Φ x)) (1 + p ^ 2 + q ^ 2)) * ∏ x, C.w (Φ x))
  generalize ∏ s, eval (Φ s) (1 + p ^ 2 + q ^ 2) = P at a b ⊢
  --> P : ℝ;  a : (eval (Φ 0)) (1 + p ^ 2 + q ^ 2) ≤ P;  b : (eval (Φ t)) (1 + p ^ 2 + q ^ 2) ≤ P
  --> ⊢ … ≤ (P * ∏ x, C.w (Φ x)) * (P * ∏ x, C.w (Φ x))
  simp only [map_add, map_pow, map_one] at a b
  --> a : 1 + (eval (Φ 0)) p ^ 2 + (eval (Φ 0)) q ^ 2 ≤ P
  --> b : 1 + (eval (Φ t)) p ^ 2 + (eval (Φ t)) q ^ 2 ≤ P
  have k (x : ℝ) : ‖x‖ ≤ 1 + x ^ 2 := abs_le.2 (by constructor <;> linarith [sq_nonneg (x - 1 / 2), sq_nonneg (x + 1 / 2)])
  have P0 : 0 ≤ P := le_trans (by positivity) a
  rw [mul_mul_mul_comm P]
  --> ⊢ … ≤ P * P * ((∏ x, C.w (Φ x)) * ∏ x, C.w (Φ x))
  gcongr ?_ * ?_ * ?_
  --> ⊢ ‖(eval (Φ 0)) p‖ ≤ P
  · linarith [k (eval (Φ 0) p), sq_nonneg (eval (Φ 0) q)]
  --> ⊢ ‖(eval (Φ t)) q‖ ≤ P
  · linarith [k (eval (Φ t) q), sq_nonneg (eval (Φ t) p)]
  --> ⊢ ‖∏ s, C.K (Φ s) (Φ (s + 1))‖ ≤ (∏ x, C.w (Φ x)) * ∏ x, C.w (Φ x)
  rw [Real.norm_of_nonneg (prod_nonneg fun _ _ => (C.nice.pos _ _).le)]
  --> ⊢ ∏ i, C.K (Φ i) (Φ (i + 1)) ≤ (∏ x, C.w (Φ x)) * ∏ x, C.w (Φ x)
  refine (prod_le_prod (fun _ _ => (C.nice.pos _ _).le) fun _ _ => C.nice.le _ _).trans_eq ?_
  --> ⊢ ∏ i, C.w (Φ i) * C.w (Φ (i + 1)) = (∏ x, C.w (Φ x)) * ∏ x, C.w (Φ x)
  rw [prod_mul_distrib]; congr 1
  --> ⊢ ∏ x, C.w (Φ (x + 1)) = ∏ x, C.w (Φ x)
  exact Equiv.prod_comp (.addRight 1) fun t => C.w (Φ t)

theorem Zc_sub_le : ∃ A, ∀ (M : ℕ) [NeZero M] (t j : ℕ), M = t + j + 2 →
    ‖C.Zc M t p q - ⟪C.vec p, (C.nice.op ^ t) (C.vec q)⟫‖ ≤ C.ρ ^ j * A := by
  let W := ‖C.nice.mem.toLp‖
  have mq := C.mem_poly_w q
  --> mq : MemLp (fun φ => (eval φ) q * C.w φ) 2 volume
  have i := int_mul (C.mem_poly_w p).norm (mq.norm.add (C.nice.mem.norm.const_mul (3 * W * ‖mq.toLp‖)))
  --> i : Integrable (fun x => ‖(eval x) p * C.w x‖ * ((fun x => ‖(eval x) q * C.w x‖) + fun x => 3 * W * ‖MemLp.toLp (fun φ => (eval φ) q * C.w φ) mq‖ * ‖C.w x‖) x) volume
  refine ⟨∫ x, 2 * W ^ 2 * (‖eval x p * C.w x‖ * (‖eval x q * C.w x‖ + 3 * W * ‖mq.toLp‖ * ‖C.w x‖)), ?_⟩
  --> ⊢ ∀ (M : ℕ) [inst : NeZero M] (t j : ℕ), M = t + j + 2 → … ≤ C.ρ ^ j * ∫ (x : σ → ℝ), 2 * W ^ 2 * (‖(eval x) p * C.w x‖ * (‖(eval x) q * C.w x‖ + 3 * W * ‖MemLp.toLp (fun φ => (eval φ) q * C.w φ) mq‖ * ‖C.w x‖))
  rintro _ _ t j rfl
  --> t j : ℕ  ⊢ ‖C.Zc (t + j + 2) t p q - ⟪C.vec p, (⋯.op ^ t) (C.vec q)⟫‖ ≤ …
  obtain ⟨i1, e⟩ := C.nice.cyc_insert (m := t + j + 1) (f := (eval · p)) (g := (eval · q)) (Fin.ofNat _ t)
    (C.integrable_cyc p q (t + j + 2) t)
  --> i1 : Integrable (fun x => (eval x) p * (kop C.K)^[↑(Fin.ofNat (t + j + 1 + 1) t)] (fun y => (eval y) q * (kop C.K)^[t + j + 1 - ↑(Fin.ofNat (t + j + 1 + 1) t)] (C.K x) y) x) volume
  --> e : ∫ (Φ : Fin (t + j + 1 + 1) → σ → ℝ), (eval (Φ 0)) p * (eval (Φ (Fin.ofNat (t + j + 1 + 1) t))) q * ∏ s, C.K (Φ s) (Φ (s + 1)) = ∫ (x : σ → ℝ), (eval x) p * (kop C.K)^[↑(Fin.ofNat (t + j + 1 + 1) t)] (fun y => (eval y) q * (kop C.K)^[t + j + 1 - ↑(Fin.ofNat (t + j + 1 + 1) t)] (C.K x) y) x
  simp only [Fin.val_ofNat, Nat.mod_eq_of_lt (show t < t + j + 1 + 1 by omega), show t + j + 1 - t = j + 1 by omega] at i1 e
  --> i1 : Integrable (fun x => (eval x) p * (kop C.K)^[t] (fun y => (eval y) q * (kop C.K)^[j + 1] (C.K x) y) x) volume
  --> e : … = ∫ (x : σ → ℝ), (eval x) p * (kop C.K)^[t] (fun y => (eval y) q * (kop C.K)^[j + 1] (C.K x) y) x
  rw [show C.Zc (t + j + 2) t p q = _ from e, C.nice.mom_eq (C.vec_ae p) (C.vec_ae q), mom,
    ← integral_sub i1 (int_mul (C.mem_poly p) (C.nice.mem_iter (C.mem_poly q) t)), ← integral_const_mul]
  --> ⊢ ‖∫ (a : σ → ℝ), (eval a) p * (kop C.K)^[t] (fun y => (eval y) q * (kop C.K)^[j + 1] (C.K a) y) a - (eval a) p * C.Ω a * (kop C.K)^[t] (fun φ => (eval φ) q * C.Ω φ) a‖ ≤ ∫ (a : σ → ℝ), C.ρ ^ j * (2 * W ^ 2 * (‖(eval a) p * C.w a‖ * (‖(eval a) q * C.w a‖ + … * ‖C.w a‖)))
  refine norm_integral_le_of_norm_le ((i.const_mul _).const_mul _) (.of_forall fun x => ?_)
  --> x : σ → ℝ
  --> ⊢ ‖(eval x) p * (kop C.K)^[t] (fun y => (eval y) q * (kop C.K)^[j + 1] (C.K x) y) x - (eval x) p * C.Ω x * (kop C.K)^[t] (fun φ => (eval φ) q * C.Ω φ) x‖ ≤ C.ρ ^ j * (2 * W ^ 2 * (‖(eval x) p * C.w x‖ * (‖(eval x) q * C.w x‖ + … * ‖C.w x‖)))
  clear i1 e i
  have m := C.mem_kop q.continuous_eval mq (C.nice.mem_iter (C.nice.memK x) j)
  --> m : MemLp (fun φ => (eval φ) q * kop C.K ((kop C.K)^[j] (C.K x)) φ) 2 volume
  simp only [← Function.iterate_succ_apply' (kop C.K)] at m
  --> m : MemLp (fun φ => (eval φ) q * (kop C.K)^[j.succ] (C.K x) φ) 2 volume
  have := C.ρ0
  --> this : 0 < C.ρ
  have h (y) : ‖eval y q * (kop C.K)^[j + 1] (C.K x) y - C.Ω x * (eval y q * C.Ω y)‖
      ≤ C.ρ ^ j * 2 * W ^ 2 * ‖C.w x‖ * ‖eval y q * C.w y‖ := by
    have h := C.iter_sub_le j (C.nice.memK x).coeFn_toLp y
    --> h : ‖(kop C.K)^[j + 1] (C.K x) y - ⟪C.O, MemLp.toLp (C.K x) ⋯⟫ * C.Ω y‖ ≤ ‖MemLp.toLp C.w ⋯‖ * (C.ρ ^ j * (2 * ‖MemLp.toLp (C.K x) ⋯‖)) * ‖C.w y‖
    rw [real_inner_comm, ← C.nice.kop_eq C.ae, C.eig] at h
    --> h : ‖(kop C.K)^[j + 1] (C.K x) y - C.Ω x * C.Ω y‖ ≤ …
    grw [mul_left_comm, ← mul_sub, norm_mul, norm_mul, h, C.nice.norm_row]
    --> ⊢ ‖(eval y) q‖ * (‖MemLp.toLp C.w ⋯‖ * (C.ρ ^ j * (2 * (‖C.w x‖ * ‖MemLp.toLp C.w ⋯‖))) * ‖C.w y‖) ≤ C.ρ ^ j * 2 * W ^ 2 * ‖C.w x‖ * (‖(eval y) q‖ * ‖C.w y‖)
    apply le_of_eq; /-> ⊢ ‖(eval y) q‖ * (‖MemLp.toLp C.w ⋯‖ * (C.ρ ^ j * (2 * (‖C.w x‖ * ‖MemLp.toLp C.w ⋯‖))) * ‖C.w y‖) = C.ρ ^ j * 2 * W ^ 2 * ‖C.w x‖ * (‖(eval y) q‖ * ‖C.w y‖) -/ ring
  rw [mul_assoc, ← mul_sub, norm_mul, norm_mul (eval x p)]
  --> ⊢ ‖(eval x) p‖ * ‖… - C.Ω x * …‖ ≤ C.ρ ^ j * (2 * W ^ 2 * (‖(eval x) p‖ * ‖C.w x‖ * …))
  cases t with
  | zero =>
    --> ⊢ ‖(eval x) p‖ * ‖(kop C.K)^[0] … x - C.Ω x * (kop C.K)^[0] (fun φ => (eval φ) q * C.Ω φ) x‖ ≤ …
    grw [Function.iterate_zero_apply, Function.iterate_zero_apply, h, ← show 0 ≤ 3 * W by positivity]
    --> ⊢ ‖(eval x) p‖ * (C.ρ ^ j * 2 * W ^ 2 * ‖C.w x‖ * ‖(eval x) q * C.w x‖) ≤ C.ρ ^ j * (2 * W ^ 2 * (‖(eval x) p‖ * ‖C.w x‖ * (‖(eval x) q * C.w x‖ + 0 * … * ‖C.w x‖)))
    apply le_of_eq; /-> ⊢ ‖(eval x) p‖ * (C.ρ ^ j * 2 * W ^ 2 * ‖C.w x‖ * ‖(eval x) q * C.w x‖) = C.ρ ^ j * (2 * W ^ 2 * (‖(eval x) p‖ * ‖C.w x‖ * (‖(eval x) q * C.w x‖ + 0 * ‖MemLp.toLp (fun φ => (eval φ) q * C.w φ) mq‖ * ‖C.w x‖))) -/ ring
  | succ t =>
    --> ⊢ ‖(eval x) p‖ * ‖(kop C.K)^[t + 1] … x - C.Ω x * (kop C.K)^[t + 1] (fun φ => (eval φ) q * C.Ω φ) x‖ ≤ …
    have h1 := norm_le_of_le (U := m.toLp - C.Ω x • (C.mem_poly q).toLp) mq
      (m.sub ((C.mem_poly q).const_smul (C.Ω x))).coeFn_toLp h
    --> h1 : ‖MemLp.toLp (fun φ => (eval φ) q * (kop C.K)^[j.succ] (C.K x) φ) m - C.Ω x • MemLp.toLp (fun φ => (eval φ) q * C.Ω φ) ⋯‖ ≤ C.ρ ^ j * 2 * W ^ 2 * ‖C.w x‖ * ‖MemLp.toLp (fun φ => (eval φ) q * C.w φ) mq‖
    simp only [Function.iterate_succ_apply' _ t, C.nice.kop_eq (C.nice.pow_ae m.coeFn_toLp t),
      C.nice.kop_eq (C.nice.pow_ae (C.mem_poly q).coeFn_toLp t)]
    --> ⊢ ‖(eval x) p‖ * ‖⟪MemLp.toLp (C.K x) ⋯, (⋯.op ^ t) (MemLp.toLp (fun φ => (eval φ) q * (kop C.K)^[j.succ] (C.K x) φ) m)⟫ - C.Ω x * ⟪MemLp.toLp (C.K x) ⋯, (⋯.op ^ t) (MemLp.toLp (fun φ => (eval φ) q * C.Ω φ) ⋯)⟫‖ ≤ …
    grw [← real_inner_smul_right, ← inner_sub_right, ← map_smul, ← map_sub, C.nice.inner_row_le, C.norm_pow_le, h1,
      ← norm_nonneg (eval x q * C.w x)]
    --> ⊢ ‖(eval x) p‖ * (‖MemLp.toLp C.w ⋯‖ * (3 * (C.ρ ^ j * 2 * W ^ 2 * ‖C.w x‖ * …)) * ‖C.w x‖) ≤ C.ρ ^ j * (2 * W ^ 2 * (‖(eval x) p‖ * ‖C.w x‖ * (0 + 3 * W * ‖MemLp.toLp (fun φ => (eval φ) q * C.w φ) mq‖ * ‖C.w x‖)))
    apply le_of_eq; /-> ⊢ ‖(eval x) p‖ * (‖MemLp.toLp C.w ⋯‖ * (3 * (C.ρ ^ j * 2 * W ^ 2 * ‖C.w x‖ * ‖MemLp.toLp (fun φ => (eval φ) q * C.w φ) mq‖)) * ‖C.w x‖) = C.ρ ^ j * (2 * W ^ 2 * (‖(eval x) p‖ * ‖C.w x‖ * (0 + 3 * W * ‖MemLp.toLp (fun φ => (eval φ) q * C.w φ) mq‖ * ‖C.w x‖))) -/ ring

def corr (M : ℕ) [NeZero M] (t : ℕ) (p q : MvPolynomial σ ℝ) : ℝ := C.Zc M t p q / C.Zc M 0 1 1

theorem tendsto_Zc : Tendsto (fun M : ℕ+ => C.Zc M t p q) atTop (𝓝 ⟪C.vec p, (C.nice.op ^ t) (C.vec q)⟫) := by
  obtain ⟨A, h⟩ := C.Zc_sub_le p q
  --> A : ℝ
  --> h : ∀ (M : ℕ) [inst : NeZero M] (t j : ℕ), M = t + j + 2 → ‖C.Zc M t p q - ⟪C.vec p, (⋯.op ^ t) (C.vec q)⟫‖ ≤ C.ρ ^ j * A
  rw [← tendsto_sub_nhds_zero_iff]
  --> ⊢ Tendsto (fun x => C.Zc (↑x) t p q - ⟪C.vec p, (⋯.op ^ t) (C.vec q)⟫) atTop (𝓝 0)
  refine squeeze_zero_norm' ((Circ.eventually_pnat (eventually_ge_atTop (t + 2))).mono fun M hM =>
    h M t (M - (t + 2)) (by omega)) ?_
  --> ⊢ Tendsto (fun M => C.ρ ^ (↑M - (t + 2)) * A) atTop (𝓝 0)
  simpa using ((C.tendsto_ρ.comp (tendsto_sub_atTop_nat (t + 2))).comp tendsto_PNat_val_atTop_atTop).mul_const A

theorem tendsto_Zc_one : Tendsto (fun M : ℕ+ => C.Zc M 0 1 1) atTop (𝓝 1) := by
  simpa [vec_one, C.norm] using C.tendsto_Zc 0 1 1

theorem tendsto_corr : Tendsto (fun M : ℕ+ => C.corr M t p q) atTop (𝓝 ⟪C.vec p, (C.nice.op ^ t) (C.vec q)⟫) := by
  simpa only [div_one] using! (C.tendsto_Zc t p q).div C.tendsto_Zc_one one_ne_zero

theorem tendsto_corr_X (x : σ) : Tendsto (fun M : ℕ+ => C.corr M t (X x) q) atTop (𝓝 (C.B t (X x) q)) := by
  simpa only [B, ex_X, zero_mul, sub_zero] using C.tendsto_corr t (X x) q

theorem tendsto_trunc : Tendsto (fun M : ℕ+ => C.corr M t p q - C.corr M t 1 q * C.corr M t p 1) atTop (𝓝 (C.B t p q)) := by
  convert (C.tendsto_corr t p q).sub ((C.tendsto_corr t 1 q).mul (C.tendsto_corr t p 1))
  --> ⊢ C.B t p q = ⟪C.vec p, (⋯.op ^ t) (C.vec q)⟫ - ⟪C.vec 1, (⋯.op ^ t) (C.vec q)⟫ * ⟪C.vec p, (⋯.op ^ t) (C.vec 1)⟫
  rw [vec_one, C.inner_pow t C.O, pow_O, B, mul_comm]; /-> ⊢ ⟪C.vec p, (⋯.op ^ t) (C.vec q)⟫ - C.ex q * C.ex p = ⟪C.vec p, (⋯.op ^ t) (C.vec q)⟫ - ⟪C.vec q, C.O⟫ * ⟪C.vec p, C.O⟫ -/ simp only [ex, real_inner_comm C.O]

theorem corr_le (x : σ) : ∃ A, ∀ᶠ M : ℕ+ in atTop, ∀ t : ℕ, 2 * t ≤ M → C.corr M t (X x) q ≤ A * C.ρ ^ t := by
  obtain ⟨A, h⟩ := C.Zc_sub_le (X x) q
  --> A : ℝ
  --> h : ∀ (M : ℕ) [inst : NeZero M] (t j : ℕ), M = t + j + 2 → ‖C.Zc M t (X x) q - ⟪C.vec (X x), (⋯.op ^ t) (C.vec q)⟫‖ ≤ C.ρ ^ j * A
  use (|A| / C.ρ ^ 2 + ‖C.vec q‖ * (2 * ‖C.vec (X x)‖)) * 2
  --> ⊢ ∀ᶠ (M : ℕ+) in atTop, ∀ (t : ℕ), 2 * t ≤ ↑M → C.corr (↑M) t (X x) q ≤ (|A| / C.ρ ^ 2 + ‖C.vec q‖ * (2 * ‖C.vec (X x)‖)) * 2 * C.ρ ^ t
  filter_upwards [Circ.eventually_pnat (eventually_ge_atTop 4), C.tendsto_Zc_one.eventually_const_le one_half_lt_one]
    with M hM h1 t ht
  --> M : ℕ+;  hM : 4 ≤ ↑M;  h1 : 1 / 2 ≤ C.Zc (↑M) 0 1 1;  t : ℕ;  ht : 2 * t ≤ ↑M
  have := C.ρ0
  --> this : 0 < C.ρ
  have a := (le_abs_self _).trans (h M t (M - (t + 2)) (by omega))
  --> a : C.Zc (↑M) t (X x) q - ⟪C.vec (X x), (⋯.op ^ t) (C.vec q)⟫ ≤ C.ρ ^ (↑M - (t + 2)) * A
  have b := C.mix t (C.vec (X x))
  --> b : ‖(⋯.op ^ t) (C.vec (X x)) - ⟪C.O, C.vec (X x)⟫ • C.O‖ ≤ C.ρ ^ t * (2 * ‖C.vec (X x)‖)
  have c : C.ρ ^ (M - (t + 2)) ≤ C.ρ ^ t / C.ρ ^ 2 := by
    rw [le_div_iff₀ (by positivity), ← pow_add]; /-> ⊢ C.ρ ^ (↑M - (t + 2) + 2) ≤ C.ρ ^ t -/ exact pow_le_pow_of_le_one C.ρ0.le C.ρ1.le (by omega)
  rw [← ex, ex_X, zero_smul, sub_zero] at b
  --> b : ‖(⋯.op ^ t) (C.vec (X x))‖ ≤ C.ρ ^ t * (2 * ‖C.vec (X x)‖)
  grw [corr, div_le_iff₀ (by linarith), ← h1, sub_le_iff_le_add.1 a, inner_pow, real_inner_le_norm, b]
  --> ⊢ C.ρ ^ (↑M - (t + 2)) * A + ‖C.vec q‖ * (C.ρ ^ t * (2 * ‖C.vec (X x)‖)) ≤ … * (1 / 2)
  linear_combination C.ρ ^ (M - (t + 2)) * le_abs_self A + |A| * c

end Chain

end
end Phi.Gap
end

section -- Phi.Gap.Main
/-! # The spectral gap of the ring (owner: helper4) -/

namespace Phi.Gap
noncomputable section
open Filter Topology MeasureTheory MvPolynomial Finset Circ Tr

section OneDim
variable {M : ℕ} [NeZero M] {γ ς : ZMod M → ℝ} {b m : ℝ}

/-- A periodic supersolution. -/
def hang (m : ℝ) (t : ZMod M) : ℝ := Real.cosh (m * ((t.val : ℝ) - M / 2))

theorem hang_intCast_le (m : ℝ) (j : ℤ) : hang m (j : ZMod M) ≤ Real.cosh (m * (j - M / 2)) := by
  rw [hang, Real.cosh_le_cosh, abs_mul, abs_mul]
  --> ⊢ |m| * |↑(↑j).val - ↑M / 2| ≤ |m| * |↑j - ↑M / 2|
  gcongr _ * ?_
  --> ⊢ |↑(↑j).val - ↑M / 2| ≤ |↑j - ↑M / 2|
  by_cases h : 0 ≤ j ∧ j < M
  --> h : 0 ≤ j ∧ j < ↑M
  · rw [← Int.cast_natCast, ZMod.val_intCast, Int.emod_eq_of_lt h.1 h.2]
  --> h : ¬(0 ≤ j ∧ j < ↑M)
  have h0 := Nat.cast_nonneg (α := ℝ) (j : ZMod M).val
  --> h0 : 0 ≤ ↑(↑j).val
  have h1 := (Nat.cast_lt (α := ℝ)).2 (j : ZMod M).val_lt
  --> h1 : ↑(↑j).val < ↑M
  refine (abs_le (b := (M / 2 : ℝ)) |>.2 ⟨by linarith, by linarith⟩).trans (not_lt.1 fun h2 => h ?_)
  --> h2 : |↑j - ↑M / 2| < ↑M / 2  ⊢ 0 ≤ j ∧ j < ↑M
  rw [abs_lt] at h2; rify; /-> h2 : -(↑M / 2) < ↑j - ↑M / 2 ∧ ↑j - ↑M / 2 < ↑M / 2  ⊢ 0 ≤ ↑j ∧ ↑j < ↑M -/ constructor <;> linarith

theorem hang_add (m : ℝ) (t : ZMod M) (j : ℤ) :
    hang m (t + j : ZMod M) + hang m (t - j : ZMod M) ≤ 2 * Real.cosh (m * j) * hang m t := by
  have := add_le_add (hang_intCast_le (M := M) m (t.val + j)) (hang_intCast_le (M := M) m (t.val - j))
  --> this : hang m ↑(↑t.val + j) + hang m ↑(↑t.val - j) ≤ Real.cosh (m * (↑(↑t.val + j) - ↑M / 2)) + Real.cosh (m * (↑(↑t.val - j) - ↑M / 2))
  simp only [Int.cast_add, Int.cast_sub, Int.cast_natCast, ZMod.natCast_zmod_val] at this
  --> this : hang m (t + ↑j) + hang m (t - ↑j) ≤ Real.cosh (m * (↑t.val + ↑j - ↑M / 2)) + Real.cosh (m * (↑t.val - ↑j - ↑M / 2))
  grw [this, add_sub_right_comm, sub_right_comm _ (j : ℝ), mul_add, mul_sub _ _ (j : ℝ), Real.cosh_add, Real.cosh_sub, hang]
  --> ⊢ Real.cosh (m * (↑t.val - ↑M / 2)) * Real.cosh (m * ↑j) + Real.sinh (m * (↑t.val - ↑M / 2)) * Real.sinh (m * ↑j) + (Real.cosh (m * (↑t.val - ↑M / 2)) * Real.cosh (m * ↑j) - Real.sinh (m * (↑t.val - ↑M / 2)) * Real.sinh (m * ↑j)) ≤ 2 * Real.cosh (m * ↑j) * Real.cosh (m * (↑t.val - ↑M / 2))
  linarith

/-- The skeleton inequality, summed over a time slice. -/
structure Slice (b : ℝ) (ς γ : ZMod M → ℝ) : Prop where
  γ0 : ∀ t, 0 ≤ γ t
  ς0 : ∀ t, 0 ≤ ς t
  even : ∀ t, ς (-t) = ς t
  le : ∀ t, (2 + b) * γ t - (γ (t + 1) + γ (t - 1)) ≤ (if t = 0 then 1 else 0) + ∑ s, ς s * (γ (t - s) - γ t)

theorem Slice.touch (h : Slice b ς γ) (m : ℝ) : ∃ u, (∀ t, γ t ≤ γ u / hang m u * hang m t) ∧
    (b - (2 * Real.cosh m - 2 + ∑ s, ς s * (Real.cosh (m * mode s) - 1))) * γ u ≤ if u = 0 then 1 else 0 := by
  have p (t : ZMod M) : 0 < hang m t := Real.cosh_pos _
  obtain ⟨u, hu⟩ := Finite.exists_max fun t => γ t / hang m t
  --> u : ZMod M;  hu : ∀ (x : ZMod M), γ x / hang m x ≤ γ u / hang m u
  simp only [div_le_iff₀ (p _)] at hu
  --> hu : ∀ (x : ZMod M), γ x ≤ γ u / hang m u * hang m x
  have k (j : ℤ) : γ (u + j) + γ (u - j) ≤ 2 * Real.cosh (m * j) * γ u := by
    have := p u; have := h.γ0 u
    --> this✝ : 0 < hang m u;  this : 0 ≤ γ u
    grw [hu (u + j), hu (u - j), ← mul_add, hang_add]; apply le_of_eq; /-> ⊢ γ u / hang m u * (2 * Real.cosh (m * ↑j) * hang m u) = 2 * Real.cosh (m * ↑j) * γ u -/ field
  have a := Equiv.sum_comp (.neg _) fun s => ς s * (γ (u - s) - γ u)
  --> a : ∑ i, ς ((Equiv.neg (ZMod M)) i) * (γ (u - (Equiv.neg (ZMod M)) i) - γ u) = ∑ i, ς i * (γ (u - i) - γ u)
  have c : ∑ s, (ς s * (γ (u + s) - γ u) + ς s * (γ (u - s) - γ u)) ≤ ∑ s, ς s * (Real.cosh (m * mode s) - 1) * (2 * γ u) :=
    sum_le_sum fun s _ => by
      --> s : ZMod M;  x✝ : s ∈ univ
      --> ⊢ ς s * (γ (u + s) - γ u) + ς s * (γ (u - s) - γ u) ≤ ς s * (Real.cosh (m * ↑(mode s)) - 1) * (2 * γ u)
      have := mul_le_mul_of_nonneg_left (k s.valMinAbs) (h.ς0 s)
      --> this : ς s * (γ (u + ↑s.valMinAbs) + γ (u - ↑s.valMinAbs)) ≤ ς s * (2 * Real.cosh (m * ↑s.valMinAbs) * γ u)
      rw [ZMod.coe_valMinAbs] at this
      --> this : ς s * (γ (u + s) + γ (u - s)) ≤ ς s * (2 * Real.cosh (m * ↑s.valMinAbs) * γ u)
      rw [mode, Nat.cast_natAbs, Int.cast_abs, ← Real.cosh_abs, abs_mul, abs_abs, ← abs_mul, Real.cosh_abs]
      --> ⊢ ς s * (γ (u + s) - γ u) + ς s * (γ (u - s) - γ u) ≤ ς s * (Real.cosh (m * ↑s.valMinAbs) - 1) * (2 * γ u)
      linarith
  specialize k 1
  --> k : γ (u + ↑1) + γ (u - ↑1) ≤ 2 * Real.cosh (m * ↑1) * γ u
  simp only [Equiv.neg_apply, h.even, sub_neg_eq_add, sum_add_distrib, ← sum_mul, Int.cast_one, mul_one] at a c k
  --> a : ∑ x, ς x * (γ (u + x) - γ u) = ∑ i, ς i * (γ (u - i) - γ u)
  --> c : ∑ x, ς x * (γ (u + x) - γ u) + ∑ x, ς x * (γ (u - x) - γ u) ≤ (∑ i, ς i * (Real.cosh (m * ↑(mode i)) - 1)) * (2 * γ u)
  --> k : γ (u + 1) + γ (u - 1) ≤ 2 * Real.cosh m * γ u
  exact ⟨u, hu, by linarith [h.le u]⟩

theorem Slice.le_inv (h : Slice b ς γ) (hb : 0 < b) (t : ZMod M) : γ t ≤ 1 / b := by
  obtain ⟨u, h1, h2⟩ := h.touch 0
  --> u : ZMod M;  h1 : ∀ (t : ZMod M), γ t ≤ γ u / hang 0 u * hang 0 t
  --> h2 : (b - (2 * Real.cosh 0 - 2 + ∑ s, ς s * (Real.cosh (0 * ↑(mode s)) - 1))) * γ u ≤ if u = 0 then 1 else 0
  simp [hang] at h1 h2
  --> h1 : ∀ (t : ZMod M), γ t ≤ γ u;  h2 : b * γ u ≤ if u = 0 then 1 else 0
  grw [h1, le_div_iff₀' hb, h2]; /-> ⊢ (if u = 0 then 1 else 0) ≤ 1 -/ split_ifs <;> simp

theorem Slice.decay (h : Slice b ς γ) (hb : 0 < b) (hm : 0 ≤ m)
    (hX : 2 * Real.cosh m - 2 + ∑ s, ς s * (Real.cosh (m * mode s) - 1) < b) {t : ℕ} (ht : 2 * t ≤ M) :
    γ t ≤ 2 / b * Real.exp (-m) ^ t := by
  obtain ⟨u, h1, h2⟩ := h.touch m
  --> u : ZMod M;  h1 : ∀ (t : ZMod M), γ t ≤ γ u / hang m u * hang m t
  --> h2 : (b - (2 * Real.cosh m - 2 + ∑ s, ς s * (Real.cosh (m * ↑(mode s)) - 1))) * γ u ≤ if u = 0 then 1 else 0
  grw [h1]
  --> ⊢ γ u / hang m u * hang m ↑t ≤ 2 / b * Real.exp (-m) ^ t
  split_ifs at h2 with hu
  --> hu : u = 0;  h2 : (b - (2 * Real.cosh m - 2 + ∑ s, ς s * (Real.cosh (m * ↑(mode s)) - 1))) * γ u ≤ 1
  · have p (t : ZMod M) : 0 < hang m t := Real.cosh_pos _
    have h3 : hang m (t : ZMod M) ≤ 2 * hang m u * Real.exp (-m) ^ t := by
      rw [hu, hang, hang, ZMod.val_zero, ZMod.val_cast_of_lt (by have := NeZero.pos M; omega), Real.cosh_eq, Real.cosh_eq,
        mul_div_cancel₀ _ two_ne_zero, add_mul]
      --> ⊢ (Real.exp (m * (↑t - ↑M / 2)) + Real.exp (-(m * (↑t - ↑M / 2)))) / 2 ≤ Real.exp (m * (↑0 - ↑M / 2)) * Real.exp (-m) ^ t + Real.exp (-(m * (↑0 - ↑M / 2))) * Real.exp (-m) ^ t
      refine le_add_of_nonneg_of_le (by positivity) ?_
      --> ⊢ (Real.exp (m * (↑t - ↑M / 2)) + Real.exp (-(m * (↑t - ↑M / 2)))) / 2 ≤ Real.exp (-(m * (↑0 - ↑M / 2))) * Real.exp (-m) ^ t
      rw [← Real.exp_nat_mul, ← Real.exp_add, div_le_iff₀ two_pos, mul_two, Nat.cast_zero]
      --> ⊢ Real.exp (m * (↑t - ↑M / 2)) + Real.exp (-(m * (↑t - ↑M / 2))) ≤ Real.exp (-(m * (0 - ↑M / 2)) + ↑t * -m) + Real.exp (-(m * (0 - ↑M / 2)) + ↑t * -m)
      rify at ht
      --> ht : 2 * ↑t ≤ ↑M
      gcongr Real.exp ?_ + Real.exp ?_
      --> ⊢ m * (↑t - ↑M / 2) ≤ -(m * (0 - ↑M / 2)) + ↑t * -m
      · linear_combination m * ht
      --> ⊢ -(m * (↑t - ↑M / 2)) ≤ -(m * (0 - ↑M / 2)) + ↑t * -m
      · linarith
    have := p u; have := p t
    --> this✝ : 0 < hang m u;  this : 0 < hang m ↑t
    grw [h.le_inv hb, h3]; apply le_of_eq; /-> ⊢ 1 / b / hang m u * (2 * hang m u * Real.exp (-m) ^ t) = 2 / b * Real.exp (-m) ^ t -/ field
  --> hu : ¬u = 0;  h2 : (b - (2 * Real.cosh m - 2 + ∑ s, ς s * (Real.cosh (m * ↑(mode s)) - 1))) * γ u ≤ 0
  · rw [(nonpos_of_mul_nonpos_right h2 (sub_pos.2 hX)).antisymm (h.γ0 u), zero_div, zero_mul]; /-> ⊢ 0 ≤ 2 / b * Real.exp (-m) ^ t -/ positivity

theorem tsum_le_of_eventually (f : ℕ → ℝ) (h : ∀ k, ∑ j ∈ range (k + 1), f j ≤ 0) : ∑' j, f j ≤ 0 := by
  by_cases hf : Summable f
  --> hf : Summable f
  · exact hf.tsum_le_of_sum_range_le fun k => by cases k; /-> ⊢ ∑ i ∈ range 0, f i ≤ 0 -/ exacts [le_rfl, h _]
  --> hf : ¬Summable f
  · exact (tsum_eq_zero_of_not_summable hf).le

theorem series_le {ς : ℕ → ℝ} (m0 : 0 < m) (m1 : m ≤ 1 / 10 ^ 5) (h0 : ∀ j, 0 ≤ ς j)
    (h : ∀ j, Real.exp (2999 / 1000 * m) * ς (j + 1) ≤ ς j) :
    ∑' j : ℕ, (if j = 0 then 1 else 2) * (ς j * (Real.cosh (m * j) - 112515 / 10 ^ 5)) ≤ 0 := by
  have e (x : ℝ) : x ≤ Real.exp x - 1 := le_sub_iff_add_le.2 (Real.add_one_le_exp x)
  obtain ⟨α, β, β0, hβ, eα, eβ, hκ⟩ : ∃ α β : ℝ, 0 ≤ β ∧ β ≤ α ∧ α * (Real.exp (2999 / 1000 * m) - Real.exp m) = Real.exp m ∧
      β * (Real.exp (2999 / 1000 * m) - Real.exp (-m)) = Real.exp (-m) ∧
      (Real.exp (2999 / 1000 * m) - 1) * (α + β) ≤ 2 * (112515 / 10 ^ 5) := by
    have p1 := (e (1999 / 1000 * m)).trans_lt' (c := 0) (by linarith)
    --> p1 : 0 < Real.exp (1999 / 1000 * m) - 1
    have p2 := (e (3999 / 1000 * m)).trans_lt' (c := 0) (by linarith)
    --> p2 : 0 < Real.exp (3999 / 1000 * m) - 1
    refine ⟨(Real.exp (1999 / 1000 * m) - 1)⁻¹, (Real.exp (3999 / 1000 * m) - 1)⁻¹, by positivity, by gcongr; norm_num, ?_, ?_, ?_⟩
    --> ⊢ (Real.exp (1999 / 1000 * m) - 1)⁻¹ * (Real.exp (2999 / 1000 * m) - Real.exp m) = Real.exp m
    · rw [inv_mul_eq_iff_eq_mul₀ p1.ne', sub_mul, ← Real.exp_add]; /-> ⊢ Real.exp (2999 / 1000 * m) - Real.exp m = Real.exp (1999 / 1000 * m + m) - 1 * Real.exp m -/ ring_nf
    --> ⊢ (Real.exp (3999 / 1000 * m) - 1)⁻¹ * (Real.exp (2999 / 1000 * m) - Real.exp (-m)) = Real.exp (-m)
    · rw [inv_mul_eq_iff_eq_mul₀ p2.ne', sub_mul, ← Real.exp_add]; /-> ⊢ Real.exp (2999 / 1000 * m) - Real.exp (-m) = Real.exp (3999 / 1000 * m + -m) - 1 * Real.exp (-m) -/ ring_nf
    --> ⊢ (Real.exp (2999 / 1000 * m) - 1) * ((Real.exp (1999 / 1000 * m) - 1)⁻¹ + (Real.exp (3999 / 1000 * m) - 1)⁻¹) ≤ 2 * (112515 / 10 ^ 5)
    grw [sub_le_iff_le_add.1 (abs_le.1 (Real.abs_exp_sub_one_sub_id_le (x := 2999 / 1000 * m)
      (abs_le.2 ⟨by linarith, by linarith⟩))).2, ← e, ← e]
    --> ⊢ ((2999 / 1000 * m) ^ 2 + 2999 / 1000 * m) * ((1999 / 1000 * m)⁻¹ + (3999 / 1000 * m)⁻¹) ≤ 2 * (112515 / 10 ^ 5)
    field_simp; /-> ⊢ 2999 * (2999 * m + 1000) * (3999 + 1999) * 10 ^ 5 ≤ 1000 * 1999 * 3999 * 2 * 112515 -/ linarith
  have key (k : ℕ) : ∑ j ∈ range (k + 1), (if j = 0 then 1 else 2) * (ς j * (Real.cosh (m * j) - 112515 / 10 ^ 5))
      ≤ -(ς k * (α * (Real.exp (m * k) - 1) + β * (Real.exp (-(m * k)) - 1))) ∧
      0 ≤ α * (Real.exp (m * k) - 1) + β * (Real.exp (-(m * k)) - 1) := by
    have := β0.trans hβ
    --> this : 0 ≤ α
    induction k with
    --> ⊢ ∑ j ∈ range (0 + 1), … ≤ -(ς 0 * (α * (Real.exp (m * ↑0) - 1) + β * (Real.exp (-(m * ↑0)) - 1))) ∧ 0 ≤ α * (Real.exp (m * ↑0) - 1) + β * (Real.exp (-(m * ↑0)) - 1)
    | zero => simp; /-> ⊢ ς 0 * (1 - 112515 / 10 ^ 5) ≤ 0 -/ linarith [h0 0]
    | succ k ih =>
      --> ih : ∑ j ∈ range (k + 1), (if j = 0 then 1 else 2) * (ς j * (Real.cosh (m * ↑j) - 112515 / 10 ^ 5)) ≤ -(ς k * (α * (Real.exp (m * ↑k) - 1) + β * (Real.exp (-(m * ↑k)) - 1))) ∧ 0 ≤ α * (Real.exp (m * ↑k) - 1) + β * (Real.exp (-(m * ↑k)) - 1)
      --> ⊢ ∑ j ∈ range (k + 1 + 1), … ≤ -(ς (k + 1) * (α * (Real.exp (m * ↑(k + 1)) - 1) + β * (Real.exp (-(m * ↑(k + 1))) - 1))) ∧ 0 ≤ α * (Real.exp (m * ↑(k + 1)) - 1) + β * (Real.exp (-(m * ↑(k + 1))) - 1)
      refine ⟨?_, by grw [← e, ← e, ← hβ]; /-> ⊢ 0 ≤ β * (m * ↑(k + 1)) + β * -(m * ↑(k + 1)) -/ simp⟩
      --> ⊢ ∑ j ∈ range (k + 1 + 1), (if j = 0 then 1 else 2) * (ς j * (Real.cosh (m * ↑j) - 112515 / 10 ^ 5)) ≤ -(ς (k + 1) * (α * (Real.exp (m * ↑(k + 1)) - 1) + β * (Real.exp (-(m * ↑(k + 1))) - 1)))
      rw [sum_range_succ, if_neg k.succ_ne_zero, Real.cosh_eq, Nat.cast_succ, mul_add_one, neg_add, Real.exp_add, Real.exp_add]
      --> ⊢ ∑ x ∈ range (k + 1), (if x = 0 then 1 else 2) * (ς x * (Real.cosh (m * ↑x) - 112515 / 10 ^ 5)) + 2 * (ς (k + 1) * ((Real.exp (m * ↑k) * Real.exp m + Real.exp (-(m * ↑k)) * Real.exp (-m)) / 2 - 112515 / 10 ^ 5)) ≤ -(ς (k + 1) * (α * (Real.exp (m * ↑k) * Real.exp m - 1) + β * (Real.exp (-(m * ↑k)) * Real.exp (-m) - 1)))
      have := h0 (k + 1)
      --> this : 0 ≤ ς (k + 1)
      linear_combination ih.1 + mul_le_mul_of_nonneg_left (h k) ih.2
        + ς (k + 1) * (hκ - Real.exp (m * k) * eα - Real.exp (-(m * k)) * eβ)
  refine tsum_le_of_eventually _ fun k => (key k).1.trans (neg_nonpos.2 (mul_nonneg (h0 k) (key k).2))

theorem mode_fiber {j : ℕ} (hj : 2 * j ≤ M) : ({s | mode s = j} : Finset (ZMod M)) = {(j : ZMod M), -(j : ZMod M)} := by
  ext s
  --> s : ZMod M  ⊢ s ∈ {s | mode s = j} ↔ s ∈ {↑j, -↑j}
  rw [mem_filter_univ]
  --> ⊢ mode s = j ↔ s ∈ {↑j, -↑j}
  have := ZMod.natAbs_valMinAbs_eq_natAbs_valMinAbs (a := s) (b := j)
  --> this : s.valMinAbs.natAbs = (↑j).valMinAbs.natAbs ↔ s = ↑j ∨ s = -↑j
  simpa [ZMod.valMinAbs_natCast_of_le_half (show j ≤ M / 2 by omega), mode] using this

theorem sum_eq_tsum_mode (he : ∀ t, ς (-t) = ς t) (F : ℕ → ℝ) : ∑ s, ς s * F (mode s)
    = ∑' j : ℕ, (if 2 * j ≤ M then (#{(j : ZMod M), -(j : ZMod M)} : ℝ) else 0) * (ς j * F j) := by
  rw [← (hasSum_sum fun s _ => hasSum_ite_eq (mode s) (ς s * F (mode s))).tsum_eq]
  --> ⊢ (∑' (b : ℕ), ∑ i, if b = mode i then ς i * F (mode i) else 0) = …
  congr! 2 with j
  --> j : ℕ
  --> ⊢ (∑ i, if j = mode i then ς i * F (mode i) else 0) = (if 2 * j ≤ M then ↑(#{↑j, -↑j}) else 0) * (ς ↑j * F j)
  split_ifs with hj
  --> hj : 2 * j ≤ M  ⊢ (∑ i, if j = mode i then ς i * F (mode i) else 0) = ↑(#{↑j, -↑j}) * (ς ↑j * F j)
  · rw [← mode_fiber hj, natCast_card_filter, sum_mul]; congr! 1 with s
    --> s : ZMod M;  a✝ : s ∈ univ
    --> ⊢ (if j = mode s then ς s * F (mode s) else 0) = (if mode s = j then 1 else 0) * (ς ↑j * F j)
    by_cases h : mode s = j
    --> h : mode s = j
    · have := (Finset.ext_iff.1 (mode_fiber hj) s).1 (by simpa)
      --> this : s ∈ {↑j, -↑j}
      simp only [mem_insert, mem_singleton] at this
      --> this : s = ↑j ∨ s = -↑j
      rw [h]; /-> ⊢ (if j = j then ς s * F j else 0) = (if j = j then 1 else 0) * (ς ↑j * F j) -/ rcases this with rfl | rfl <;> simp [he]
    --> h : ¬mode s = j
    · simp [h, Ne.symm h]
  --> hj : ¬2 * j ≤ M  ⊢ (∑ i, if j = mode i then ς i * F (mode i) else 0) = 0 * (ς ↑j * F j)
  · rw [zero_mul]; /-> ⊢ (∑ i, if j = mode i then ς i * F (mode i) else 0) = 0 -/ exact sum_eq_zero fun s _ => if_neg (by have := two_mul_mode_le s; /-> s : ZMod M;  x✝ : s ∈ univ;  this : 2 * mode s ≤ M  ⊢ ¬j = mode s -/ omega)

theorem eventually_series_le {ς : (M : ℕ+) → ZMod M → ℝ} {l : ℕ → ℝ} {A η : ℝ} (m0 : 0 < m) (m1 : m ≤ 1 / 10 ^ 5)
    (h0 : ∀ M t, 0 ≤ ς M t) (he : ∀ M t, ς M (-t) = ς M t) (hl : ∀ j : ℕ, Tendsto (fun M => ς M j) atTop (𝓝 (l j)))
    (h : ∀ j, Real.exp (2999 / 1000 * m) * l (j + 1) ≤ l j)
    (hA : ∀ᶠ M : ℕ+ in atTop, ∀ j : ℕ, 2 * j ≤ M → ς M j ≤ A * Real.exp (-2 * m) ^ j) (hη : 0 < η) :
    ∀ᶠ M in atTop, ∑ s, ς M s * (Real.cosh (m * mode s) - 112515 / 10 ^ 5) ≤ η := by
  refine Tendsto.eventually_le_const ((series_le m0 m1 (fun j => ge_of_tendsto' (hl j) fun _ => h0 _ _) h).trans_lt hη) ?_
  --> ⊢ Tendsto (fun M => …) atTop (𝓝 (∑' (j : ℕ), (if j = 0 then 1 else 2) * (l j * (Real.cosh (m * ↑j) - 112515 / 10 ^ 5))))
  simp only [sum_eq_tsum_mode (he _) fun j => Real.cosh (m * j) - 112515 / 10 ^ 5]
  --> ⊢ Tendsto (fun M => ∑' (j : ℕ), (if 2 * j ≤ ↑M then ↑(#{↑j, -↑j}) else 0) * (ς M ↑j * …)) atTop (𝓝 (∑' (j : ℕ), (if j = 0 then 1 else 2) * (l j * (Real.cosh (m * ↑j) - 112515 / 10 ^ 5))))
  refine tendsto_tsum_of_dominated_convergence ((summable_geometric_of_lt_one (Real.exp_pos (-2 * m + m)).le
    (Real.exp_lt_one_iff.2 (by linarith))).mul_left (4 * |A|)) (fun j => .mul (tendsto_nhds_of_eventually_eq ?_)
    ((hl j).mul_const _)) (hA.mono fun M hA j => ?_)
  --> j : ℕ  ⊢ ∀ᶠ (x' : ℕ+) in atTop, (if 2 * j ≤ ↑x' then ↑(#{↑j, -↑j}) else 0) = if j = 0 then 1 else 2
  · filter_upwards [eventually_pnat (eventually_gt_atTop (2 * j))] with M hM
    --> M : ℕ+;  hM : 2 * j < ↑M  ⊢ (if 2 * j ≤ ↑M then ↑(#{↑j, -↑j}) else 0) = if j = 0 then 1 else 2
    rw [if_pos hM.le]
    --> ⊢ ↑(#{↑j, -↑j}) = if j = 0 then 1 else 2
    split_ifs with hj
    --> hj : j = 0  ⊢ ↑(#{↑j, -↑j}) = 1
    · simp [hj]
    --> hj : ¬j = 0  ⊢ ↑(#{↑j, -↑j}) = 2
    rw [card_pair, Nat.cast_two]
    --> ⊢ ↑j ≠ -↑j
    rw [Ne, eq_neg_iff_add_eq_zero, ← Nat.cast_add, ZMod.natCast_eq_zero_iff]
    --> ⊢ ¬↑M ∣ j + j
    exact Nat.not_dvd_of_pos_of_lt (by omega) (by omega)
  --> M : ℕ+;  hA : ∀ (j : ℕ), 2 * j ≤ ↑M → ς M ↑j ≤ A * Real.exp (-2 * m) ^ j;  j : ℕ
  --> ⊢ ‖…‖ ≤ 4 * |A| * Real.exp (-2 * m + m) ^ j
  split_ifs with hj
  --> hj : 2 * j ≤ ↑M
  --> ⊢ ‖↑(#{↑j, -↑j}) * (ς M ↑j * (Real.cosh (m * ↑j) - 112515 / 10 ^ 5))‖ ≤ 4 * |A| * Real.exp (-2 * m + m) ^ j
  · have p : 0 ≤ m * j := by positivity
    have : ‖Real.cosh (m * j) - 112515 / 10 ^ 5‖ ≤ 2 * Real.exp (m * j) := abs_le.2 <| by
      --> ⊢ -(2 * Real.exp (m * ↑j)) ≤ Real.cosh (m * ↑j) - 112515 / 10 ^ 5 ∧ Real.cosh (m * ↑j) - 112515 / 10 ^ 5 ≤ 2 * Real.exp (m * ↑j)
      constructor <;> linarith [Real.cosh_eq (m * j), Real.one_le_exp p, Real.exp_pos (-(m * j)),
        Real.exp_le_one_iff.2 (neg_nonpos.2 p)]
    grw [norm_mul, norm_mul, this, Real.norm_natCast, card_le_two, Real.norm_of_nonneg (h0 _ _), hA j hj, mul_comm m,
      Real.exp_nat_mul, ← le_abs_self A, Real.exp_add]
    --> ⊢ ↑2 * (A * Real.exp (-2 * m) ^ j * (2 * Real.exp m ^ j)) ≤ 4 * A * (Real.exp (-2 * m) * Real.exp m) ^ j
    apply le_of_eq; /-> ⊢ ↑2 * (A * Real.exp (-2 * m) ^ j * (2 * Real.exp m ^ j)) = 4 * A * (Real.exp (-2 * m) * Real.exp m) ^ j -/ ring
  --> hj : ¬2 * j ≤ ↑M
  --> ⊢ ‖0 * (ς M ↑j * (Real.cosh (m * ↑j) - 112515 / 10 ^ 5))‖ ≤ 4 * |A| * Real.exp (-2 * m + m) ^ j
  · rw [zero_mul, norm_zero]; /-> ⊢ 0 ≤ 4 * |A| * Real.exp (-2 * m + m) ^ j -/ positivity

end OneDim

variable {N M : ℕ} [NeZero N] [NeZero M] {a b s m m' : ℝ}

theorem Skel.slice {S G : Tor N M → ℝ} (h : Skel b S G) (hS : DPos S) (hG : DPos G) :
    Slice b (fun t => ∑ x, S (x, t)) fun t => ∑ x, G (x, t) := by
  refine ⟨fun _ => sum_nonneg fun _ _ => hG.nonneg _, fun _ => sum_nonneg fun _ _ => hS.nonneg _,
    fun t => Fintype.sum_equiv (.neg _) _ _ fun x => by rw [← hS.even]; simp, fun t => ?_⟩
  --> t : ZMod M
  --> ⊢ (2 + b) * ∑ x, G (x, t) - (∑ x, G (x, t + 1) + ∑ x, G (x, t - 1)) ≤ (if t = 0 then 1 else 0) + ∑ s, (∑ x, S (x, s)) * (∑ x, G (x, t - s) - ∑ x, G (x, t))
  have e1 (y t) : ∑ x, G (x + y, t) = ∑ x, G (x, t) := Equiv.sum_comp (.addRight y) fun x => G (x, t)
  have e2 (y t) : ∑ x, G (x - y, t) = ∑ x, G (x, t) := Equiv.sum_comp (.subRight y) fun x => G (x, t)
  have := sum_le_sum (s := univ) fun x _ => h (x, t)
  --> this : ∑ i, helm b G (i, t) ≤ ∑ i, (dlt (i, t) + ∑ w, S w * (G ((i, t) - w) - G (i, t)))
  rw [sum_add_distrib, sum_comm, show ∑ x : ZMod N, dlt (x, t) = if t = 0 then 1 else 0 by simp [dlt, ite_and]] at this
  --> this : ∑ i, helm b G (i, t) ≤ (if t = 0 then 1 else 0) + ∑ y, ∑ x, S y * (G ((x, t) - y) - G (x, t))
  simp only [helm, nb, Fintype.sum_prod_type_right, Prod.mk_add_mk, Prod.mk_sub_mk, sum_add_distrib, sum_sub_distrib,
    ← Finset.mul_sum, e1, e2, add_zero, sub_zero, ← sum_mul] at this
  --> this : (4 + b) * ∑ i, G (i, t) - (∑ i, G (i, t) + ∑ i, G (i, t) + (∑ x, G (x, t + 1) + ∑ x, G (x, t - 1))) ≤ (if t = 0 then 1 else 0) + ∑ x, (∑ i, S (i, x)) * (∑ x_1, G (x_1, t - x) - ∑ i, G (i, t))
  linarith

/-- The time slice correlation decays at rate `m`, uniformly on long tori. -/
def Dec (N : ℕ) [NeZero N] (ha : 0 < a) (s m : ℝ) : Prop :=
  ∃ A, ∀ᶠ M : ℕ+ in atTop, ∀ t : ℕ, 2 * t ≤ M → ∑ x, twoPt N M ha s (x, t) ≤ A * Real.exp (-m) ^ t

variable {ha : 0 < a} {C : Chain (ZMod N)}

theorem twoPt_le_sum (x : ZMod N) (t : ZMod M) : twoPt N M ha s (x, t) ≤ ∑ x, twoPt N M ha s (x, t) :=
  single_le_sum (fun x _ => (dpos_twoPt ha s).nonneg (x, t)) (mem_univ x)

/-- `C` is the transfer kernel of the tori, on which the bootstrap holds. -/
structure Linked (C : Chain (ZMod N)) (ha : 0 < a) (s : ℝ) : Prop where
  corr : ∀ (M : ℕ) [NeZero M] (t : ℕ) p q,
    C.corr M t p q = (torus N M ha).av (fun _ => s) (rename (·, 0) p * rename (·, (t : ZMod M)) q)
  skel : ∀ᶠ M : ℕ+ in atTop, Large N M a ∧ Skel (277 / 400 * a) (selfE N M ha s) (twoPt N M ha s)

namespace Linked
variable (h : Linked C ha s)
include h

theorem corr_X (t : ℕ) (x y : ZMod N) : C.corr M t (X x) (X y) = twoPt N M ha s (y - x, t) := by
  rw [h.corr, rename_X, rename_X, mul_comm, ← Mag.G, torus_G, Prod.mk_sub_mk, sub_zero]

theorem base : ∃ m > 0, Dec N ha s m := by
  choose A hA using fun x => C.corr_le (X x) 0
  --> A : ZMod N → ℝ
  --> hA : ∀ (x : ZMod N), ∀ᶠ (M : ℕ+) in atTop, ∀ (t : ℕ), 2 * t ≤ ↑M → C.corr (↑M) t (X 0) (X x) ≤ A x * C.ρ ^ t
  refine ⟨_, neg_pos.2 (Real.log_neg C.ρ0 C.ρ1), ∑ x, A x, (eventually_all.2 hA).mono fun M hM t ht => ?_⟩
  --> M : ℕ+;  hM : ∀ (i : ZMod N) (t : ℕ), 2 * t ≤ ↑M → C.corr (↑M) t (X 0) (X i) ≤ A i * C.ρ ^ t;  t : ℕ
  --> ht : 2 * t ≤ ↑M  ⊢ ∑ x, twoPt N (↑M) ha s (x, ↑t) ≤ (∑ x, A x) * Real.exp (- -Real.log C.ρ) ^ t
  rw [neg_neg, Real.exp_log C.ρ0, sum_mul]
  --> ⊢ ∑ x, twoPt N (↑M) ha s (x, ↑t) ≤ ∑ i, A i * C.ρ ^ t
  exact sum_le_sum fun x _ => by simpa only [h.corr_X, sub_zero] using hM x t ht

theorem step (d : Dec N ha s m') (m0 : 0 < m) (m1 : m ≤ 1 / 10 ^ 5) (m2 : m ^ 2 ≤ 16 / 25 * a)
    (hm : m ≤ 3000 / 2999 * m') : Dec N ha s m := by
  obtain ⟨A, hA⟩ := d
  --> A : ℝ
  --> hA : ∀ᶠ (M : ℕ+) in atTop, ∀ (t : ℕ), 2 * t ≤ ↑M → ∑ x, twoPt N (↑M) ha s (x, ↑t) ≤ A * Real.exp (-m') ^ t
  have hN := cast_pos N
  --> hN : 0 < ↑N
  have cube (j) := C.cube_le j (Real.exp_pos (-m')) fun x => ⟨A, fun t => le_of_tendsto (C.tendsto_corr_X t _ x) <| by
    --> j : ℕ;  x : ZMod N;  t : ℕ
    --> ⊢ ∀ᶠ (c : ℕ+) in atTop, C.corr (↑c) t (X x) (X x) ≤ A * Real.exp (-m') ^ t
    filter_upwards [hA, eventually_pnat (eventually_ge_atTop (2 * t))] with M hA hM
    --> M : ℕ+;  hA : ∀ (t : ℕ), 2 * t ≤ ↑M → ∑ x, twoPt N (↑M) ha s (x, ↑t) ≤ A * Real.exp (-m') ^ t
    --> hM : 2 * t ≤ ↑M  ⊢ C.corr (↑M) t (X x) (X x) ≤ A * Real.exp (-m') ^ t
    grw [h.corr_X, twoPt_le_sum, hA t hM]⟩
  --> cube : ∀ (j : ℕ), ∑ x, ∑ y, C.B (j + 1) (X x) (X y) ^ 3 ≤ Real.exp (-m') ^ 3 * ∑ x, ∑ y, C.B j (X x) (X y) ^ 3
  have := eventually_series_le (ς := fun M t => ∑ x, selfE N M ha s (x, t)) (η := a / 10 ^ 6)
    (l := fun t => 486 / 25 * a ^ 2 / N * ∑ x, ∑ y, C.B t (X x) (X y) ^ 3) (A := N * (486 / 25 * a ^ 2 * |A| ^ 3)) m0 m1
    (fun _ _ => sum_nonneg fun _ _ => (dpos_selfE ha s).nonneg _)
    (fun _ t => Fintype.sum_equiv (.neg _) _ _ fun x => by rw [← (dpos_selfE ha s).even]; /-> x✝ : ℕ+;  t : ZMod ↑x✝;  x : ZMod N  ⊢ selfE N (↑x✝) ha s (-(x, -t)) = selfE N (↑x✝) ha s ((Equiv.neg (ZMod N)) x, t) -/ simp)
    (fun j => ?_) (fun j => ?_) (hA.mono fun M hA j hj => ?_) (by positivity)
  --> this : ∀ᶠ (M : ℕ+) in atTop, ∑ s_1, (∑ x, selfE N (↑M) ha s (x, s_1)) * (Real.cosh (m * ↑(mode s_1)) - 112515 / 10 ^ 5) ≤ a / 10 ^ 6
  · refine ⟨_, (this.and h.skel).mono fun M ⟨h1, hw, sk⟩ t =>
      (sk.slice (dpos_selfE ha s) (dpos_twoPt ha s)).decay (by positivity) m0.le ?_⟩
    --> M : ℕ+
    --> x✝ : ∑ s_1, (∑ x, selfE N (↑M) ha s (x, s_1)) * (Real.cosh (m * ↑(mode s_1)) - 112515 / 10 ^ 5) ≤ a / 10 ^ 6 ∧ Large N (↑M) a ∧ Skel (277 / 400 * a) (selfE N (↑M) ha s) (twoPt N (↑M) ha s)
    --> t : ℕ
    --> h1 : ∑ s_1, (∑ x, selfE N (↑M) ha s (x, s_1)) * (Real.cosh (m * ↑(mode s_1)) - 112515 / 10 ^ 5) ≤ a / 10 ^ 6
    --> hw : Large N (↑M) a;  sk : Skel (277 / 400 * a) (selfE N (↑M) ha s) (twoPt N (↑M) ha s)
    --> ⊢ 2 * Real.cosh m - 2 + ∑ s_1, (∑ x, selfE N (↑M) ha s (x, s_1)) * (Real.cosh (m * ↑(mode s_1)) - 1) < 277 / 400 * a
    have w := hw _ le_rfl (by norm_num)
    --> w : Window N (↑M) (277 / 400 * a)
    have h2 := (le_div_iff₀ w.pos).1 (sk.cube_le w (dpos_selfE ha s) (dpos_twoPt ha s))
    --> h2 : (∑ x, twoPt N (↑M) ha s x ^ 3) * (277 / 400 * a) ≤ 1494 / 10 ^ 5
    have h3 : ∑ t, ∑ x, selfE N M ha s (x, t) = 486 / 25 * a ^ 2 * ∑ x, twoPt N M ha s x ^ 3 := by
      rw [Finset.mul_sum, Fintype.sum_prod_type_right]; /-> ⊢ ∑ t, ∑ x, selfE N (↑M) ha s (x, t) = ∑ y, ∑ x, 486 / 25 * a ^ 2 * twoPt N (↑M) ha s (x, y) ^ 3 -/ rfl
    have m3 := pow_le_pow_left₀ m0.le m1 2
    --> m3 : m ^ 2 ≤ (1 / 10 ^ 5) ^ 2
    have h4 := (abs_le.1 (Real.abs_exp_sub_one_sub_id_le (x := m ^ 2 / 2) (by rw [abs_of_pos (by positivity)]; linarith))).2
    --> h4 : Real.exp (m ^ 2 / 2) - 1 - m ^ 2 / 2 ≤ (m ^ 2 / 2) ^ 2
    simp only [mul_sub, sum_sub_distrib, ← sum_mul, h3] at h1 ⊢
    --> h1 : ∑ x, (∑ x_1, selfE N (↑M) ha s (x_1, x)) * Real.cosh (m * ↑(mode x)) - (486 / 25 * a ^ 2 * ∑ x, twoPt N (↑M) ha s x ^ 3) * (112515 / 10 ^ 5) ≤ a / 10 ^ 6
    --> ⊢ 2 * Real.cosh m - 2 + (∑ x, (∑ x_1, selfE N (↑M) ha s (x_1, x)) * Real.cosh (m * ↑(mode x)) - (486 / 25 * a ^ 2 * ∑ x, twoPt N (↑M) ha s x ^ 3) * 1) < 277 / 400 * a
    linarith [Real.cosh_le_exp_half_sq m, mul_le_mul_of_nonneg_left m3 (sq_nonneg m), mul_le_mul_of_nonneg_left h2 ha.le]
  --> j : ℕ
  --> ⊢ Tendsto (fun M => ∑ x, selfE N (↑M) ha s (x, ↑j)) atTop (𝓝 (486 / 25 * a ^ 2 / ↑N * ∑ x, ∑ y, C.B j (X x) (X y) ^ 3))
  · refine ((tendsto_finsetSum _ fun x _ => tendsto_finsetSum _ fun y _ =>
      (C.tendsto_corr_X j (X y) x).pow 3).const_mul _).congr fun M => ?_
    --> M : ℕ+
    --> ⊢ 486 / 25 * a ^ 2 / ↑N * ∑ c, ∑ c_1, C.corr (↑M) j (X c) (X c_1) ^ 3 = ∑ x, selfE N (↑M) ha s (x, ↑j)
    have e (x) : ∑ y, twoPt N M ha s (y - x, j) ^ 3 = _ := Equiv.sum_comp (.subRight x) fun y => twoPt N M ha s (y, j) ^ 3
    --> e : ∀ (x : ZMod N), ∑ y, twoPt N (↑M) ha s (y - x, ↑j) ^ 3 = ∑ i, twoPt N (↑M) ha s (i, ↑j) ^ 3
    simp only [h.corr_X, e, selfE, ← Finset.mul_sum, sum_const, card_univ, ZMod.card, nsmul_eq_mul]; /-> ⊢ 486 / 25 * a ^ 2 / ↑N * (↑N * ∑ i, twoPt N (↑M) ha s (i, ↑j) ^ 3) = 486 / 25 * a ^ 2 * ∑ i, twoPt N (↑M) ha s (i, ↑j) ^ 3 -/ field
  --> j : ℕ
  --> ⊢ Real.exp (2999 / 1000 * m) * (486 / 25 * a ^ 2 / ↑N * ∑ x, ∑ y, C.B (j + 1) (X x) (X y) ^ 3) ≤ 486 / 25 * a ^ 2 / ↑N * ∑ x, ∑ y, C.B j (X x) (X y) ^ 3
  · have p : 0 ≤ ∑ x, ∑ y, C.B j (X x) (X y) ^ 3 := sum_nonneg fun x _ => sum_nonneg fun y _ => pow_nonneg
      (ge_of_tendsto' (C.tendsto_corr_X j _ x) fun M => by rw [h.corr_X]; exact Mag.G_nonneg ..) 3
    have q : Real.exp (2999 / 1000 * m) * Real.exp (-m') ^ 3 ≤ 1 := by
      rw [← Real.exp_nat_mul, ← Real.exp_add, Real.exp_le_one_iff]; push_cast; /-> ⊢ 2999 / 1000 * m + 3 * -m' ≤ 0 -/ linarith
    grw [cube]
    --> ⊢ Real.exp (2999 / 1000 * m) * (486 / 25 * a ^ 2 / ↑N * (Real.exp (-m') ^ 3 * ∑ x, ∑ y, C.B j (X x) (X y) ^ 3)) ≤ …
    linear_combination 486 / 25 * a ^ 2 / N * mul_le_mul_of_nonneg_left q p
  --> M : ℕ+;  hA : ∀ (t : ℕ), 2 * t ≤ ↑M → ∑ x, twoPt N (↑M) ha s (x, ↑t) ≤ A * Real.exp (-m') ^ t;  j : ℕ
  --> hj : 2 * j ≤ ↑M
  --> ⊢ ∑ x, selfE N (↑M) ha s (x, ↑j) ≤ ↑N * (486 / 25 * a ^ 2 * |A| ^ 3) * Real.exp (-2 * m) ^ j
  · refine (sum_le_card_nsmul _ _ (486 / 25 * a ^ 2 * (|A| ^ 3 * Real.exp (-2 * m) ^ j)) fun x _ => ?_).trans_eq
      (by simp; /-> ⊢ ↑N * (486 / 25 * a ^ 2 * (|A| ^ 3 * Real.exp (-(2 * m)) ^ j)) = ↑N * (486 / 25 * a ^ 2 * |A| ^ 3) * Real.exp (-(2 * m)) ^ j -/ ring)
    --> x : ZMod N;  x✝ : x ∈ univ
    --> ⊢ selfE N (↑M) ha s (x, ↑j) ≤ 486 / 25 * a ^ 2 * (|A| ^ 3 * Real.exp (-2 * m) ^ j)
    have := (dpos_twoPt ha s).nonneg (x, (j : ZMod M))
    --> this : 0 ≤ twoPt N (↑M) ha s (x, ↑j)
    grw [selfE, (twoPt_le_sum x _).trans ((hA j hj).trans (le_abs_self _)), abs_mul, abs_pow, Real.abs_exp, mul_pow,
      pow_right_comm, ← Real.exp_nat_mul]
    --> ⊢ 486 / 25 * a ^ 2 * (|A| ^ 3 * Real.exp (↑3 * -m') ^ j) ≤ 486 / 25 * a ^ 2 * (|A| ^ 3 * Real.exp (-2 * m) ^ j)
    gcongr _ * (_ * Real.exp ?_ ^ _); push_cast; /-> ⊢ 3 * -m' ≤ -2 * m -/ linarith

theorem dec (m0 : 0 < m) (m1 : m ≤ 1 / 10 ^ 5) (m2 : m ^ 2 ≤ 16 / 25 * a) : Dec N ha s m := by
  obtain ⟨m', p, d⟩ := h.base
  --> m' : ℝ;  p : m' > 0;  d : Dec N ha s m'
  obtain ⟨k, hk⟩ := pow_unbounded_of_one_lt (m / m') (y := 3000 / 2999) (by norm_num)
  --> k : ℕ;  hk : m / m' < (3000 / 2999) ^ k
  rw [div_lt_iff₀ p] at hk
  --> hk : m < (3000 / 2999) ^ k * m'
  induction k generalizing m with
  --> hk : m < (3000 / 2999) ^ 0 * m'
  | zero => exact h.step d m0 m1 m2 (by linarith)
  | succ k ih =>
    --> ih : ∀ {m : ℝ}, 0 < m → m ≤ 1 / 10 ^ 5 → m ^ 2 ≤ 16 / 25 * a → m < (3000 / 2999) ^ k * m' → Dec N ha s m
    --> hk : m < (3000 / 2999) ^ (k + 1) * m'
    exact h.step (ih (m := 2999 / 3000 * m) (by linarith) (by linarith) (by linarith) (by linear_combination 2999 / 3000 * hk))
      m0 m1 m2 (by linarith)

theorem decays (d : Dec N ha s m) (A : Multiset (ZMod N)) :
    (Odd A.card → C.Decays (Real.exp (-m)) (mon A)) ∧ (Even A.card → C.Decays (Real.exp (-m) ^ 2) (mon A)) := by
  obtain ⟨c, hc⟩ := d
  --> c : ℝ
  --> hc : ∀ᶠ (M : ℕ+) in atTop, ∀ (t : ℕ), 2 * t ≤ ↑M → ∑ x, twoPt N (↑M) ha s (x, ↑t) ≤ c * Real.exp (-m) ^ t
  obtain ⟨Γ, h1, h2, h3⟩ := ((eventually_ge_atTop 1).and ((eventually_ge_atTop c).and
    (eventually_ge_atTop (1 / (277 / 400 * a))))).exists
  --> Γ : ℝ;  h1 : 1 ≤ Γ;  h2 : c ≤ Γ;  h3 : 1 / (277 / 400 * a) ≤ Γ
  obtain ⟨k, hk⟩ : ∃ k : ℝ, ∀ t : ℕ, ∀ᶠ M : ℕ+ in atTop,
      let T := C.corr M t (mon A) (mon A) - C.corr M t 1 (mon A) * C.corr M t (mon A) 1
      (Odd A.card → T ≤ k * Real.exp (-m) ^ t) ∧ (Even A.card → T ≤ k * (Real.exp (-m) ^ 2) ^ t) := by
    refine ⟨(A.card + A.card).factorial * Γ ^ (A.card + A.card), fun t => ?_⟩
    --> t : ℕ
    --> ⊢ ∀ᶠ (M : ℕ+) in atTop, let T := …; (Odd A.card → T ≤ ↑(A.card + A.card).factorial * Γ ^ (A.card + A.card) * Real.exp (-m) ^ t) ∧ (Even A.card → T ≤ ↑(A.card + A.card).factorial * Γ ^ (A.card + A.card) * (Real.exp (-m) ^ 2) ^ t)
    filter_upwards [hc, h.skel, eventually_pnat (eventually_ge_atTop (2 * t))] with M hc sk hM
    --> M : ℕ+;  hc : ∀ (t : ℕ), 2 * t ≤ ↑M → ∑ x, twoPt N (↑M) ha s (x, ↑t) ≤ c * Real.exp (-m) ^ t
    --> sk : Large N (↑M) a ∧ Skel (277 / 400 * a) (selfE N (↑M) ha s) (twoPt N (↑M) ha s);  hM : 2 * t ≤ ↑M
    have e (f : ZMod N → Tor N M) : rename f (mon A) = mon (A.map f) := by simp [mon, map_multiset_prod]
    have := (torus N M ha).cluster (t₀ := fun _ => s) (ε := Real.exp (-m) ^ t) h1 (by positivity) (fun x y => ?_)
      (A.card + A.card) (A.map (·, 0)) (A.map (·, t)) (by simp) ?_
    · simp only [Multiset.card_map] at this
      simp only [h.corr, e, map_one, one_mul, mul_one, pow_right_comm _ 2]
      exact ⟨fun hA => (sub_le_self _ (mul_nonneg (Mag.av_nonneg ..) (Mag.av_nonneg ..))).trans (this.1 hA),
        fun hA => this.2 hA _ le_rfl⟩
    --> x y : Tor N ↑M  ⊢ (torus N (↑M) ha).G (fun x => s) x y ≤ Γ
    · grw [torus_G, ← h3, ← (sk.2.slice (dpos_selfE ha s) (dpos_twoPt ha s)).le_inv (by positivity) (x - y).2]
      --> ⊢ twoPt N (↑M) ha s (x - y) ≤ ∑ x_1, twoPt N (↑M) ha s (x_1, (x - y).2)
      exact twoPt_le_sum _ _
    --> ⊢ ∀ x ∈ Multiset.map (fun x => (x, 0)) A, ∀ y ∈ Multiset.map (fun x => (x, ↑t)) A, (torus N (↑M) ha).G (fun x => s) x y ≤ Γ * Real.exp (-m) ^ t
    · simp only [Multiset.forall_mem_map_iff]
      --> ⊢ ∀ x ∈ A, ∀ x_1 ∈ A, (torus N (↑M) ha).G (fun x => s) (x, 0) (x_1, ↑t) ≤ Γ * Real.exp (-m) ^ t
      intro x _ y _
      --> x : ZMod N;  a✝¹ : x ∈ A;  y : ZMod N;  a✝ : y ∈ A
      --> ⊢ (torus N (↑M) ha).G (fun x => s) (x, 0) (y, ↑t) ≤ Γ * Real.exp (-m) ^ t
      grw [Mag.G_symm, torus_G, Prod.mk_sub_mk, sub_zero, twoPt_le_sum, hc t hM, h2]
  exact ⟨fun hA => ⟨k, fun t => le_of_tendsto (C.tendsto_trunc ..) ((hk t).mono fun _ h => h.1 hA)⟩,
    fun hA => ⟨k, fun t => le_of_tendsto (C.tendsto_trunc ..) ((hk t).mono fun _ h => h.2 hA)⟩⟩

end Linked

theorem integral_slices (F : (Tor N M → ℝ) → ℝ) : ∫ φ, F φ = ∫ Φ : ZMod M → ZMod N → ℝ, F fun x => Φ x.2 x.1 := by
  rw [← (volume_preserving_arrowCongr' (Equiv.prodComm (ZMod M) (ZMod N)) (.refl ℝ) (.id _)).integral_comp',
    ← (uncurry_preserving _ _).integral_comp']
  --> ⊢ ∫ (x : ZMod M → ZMod N → ℝ), F ((MeasurableEquiv.arrowCongr' (Equiv.prodComm (ZMod M) (ZMod N)) (MeasurableEquiv.refl ℝ)) ((MeasurableEquiv.curry (ZMod M) (ZMod N) ℝ).symm x)) ∂volume = …
  rfl

variable {n : ℕ} [NeZero n] {V : ℝ}

theorem spacing_pos (n : ℕ) [NeZero n] : 0 < 1 / (n : ℝ) ^ 2 := one_div_pos.2 (pow_pos (cast_pos n) 2)

/-- The mass parameter for the Wick constant `V`. -/
def bare (n : ℕ) (V : ℝ) : ℝ := 5 / 18 * (4 * (n : ℝ) ^ 2 + 1 - 27 / 5 * V)

theorem torus_W (V : ℝ) : ∃ c ≠ 0, ∀ Φ : ZMod M → ZMod N → ℝ,
    (torus N M (spacing_pos n)).W (fun _ => bare n V) (fun x => Φ x.2 x.1)
      = c * ∏ t, transfer n N (9 / 20) V (Φ t) (Φ (t + 1)) := by
  refine ⟨_, Real.exp_ne_zero (∑ _ : Tor N M, 9 / 20 / (n : ℝ) ^ 2 * (3 * V ^ 2 - 4 * bare n V ^ 2)), fun Φ => ?_⟩
  --> Φ : ZMod M → ZMod N → ℝ  ⊢ … = Real.exp (∑ x, 9 / 20 / ↑n ^ 2 * (3 * V ^ 2 - 4 * bare n V ^ 2)) * …
  have e : act n M N (9 / 20) V ((MeasurableEquiv.curry _ _ ℝ).symm Φ) = act n N M (9 / 20) V fun x => Φ x.2 x.1 := by
    simp only [act, ← Equiv.sum_comp (Equiv.prodComm (ZMod M) (ZMod N))]
    congr 3; ext x; congr 1; exact add_comm _ _
  --> e : act n M N (9 / 20) V ((MeasurableEquiv.curry (ZMod M) (ZMod N) ℝ).symm Φ) = act n N M (9 / 20) V fun x => Φ x.2 x.1
  rw [← prod_transfer, e]
  --> ⊢ … = … * Real.exp (act n N M (9 / 20) V fun x => Φ x.2 x.1)
  generalize (fun x : Tor N M => Φ x.2 x.1) = φ
  --> φ : Tor N M → ℝ  ⊢ (torus N M ⋯).W (fun x => bare n V) φ = … * Real.exp (act n N M (9 / 20) V φ)
  have k (e) : ∑ x, (φ (x + e) - φ x) ^ 2 = ∑ x, φ x * (2 * φ x - φ (x + e) - φ (x - e)) := by
    have := Equiv.sum_comp (.addRight e) fun x => φ x * (φ x - φ (x - e))
    --> this : ∑ i, φ ((Equiv.addRight e) i) * (φ ((Equiv.addRight e) i) - φ ((Equiv.addRight e) i - e)) = ∑ i, φ i * (φ i - φ (i - e))
    rw [← sub_eq_zero, ← sum_sub_distrib] at this ⊢
    --> this : ∑ x, (φ ((Equiv.addRight e) x) * (φ ((Equiv.addRight e) x) - φ ((Equiv.addRight e) x - e)) - φ x * (φ x - φ (x - e))) = 0
    --> ⊢ ∑ x, ((φ (x + e) - φ x) ^ 2 - φ x * (2 * φ x - φ (x + e) - φ (x - e))) = 0
    rw [← this]; congr! 1; simp; /-> a✝ : x✝ ∈ univ  ⊢ (φ (x✝ + e) - φ x✝) ^ 2 - φ x✝ * (2 * φ x✝ - φ (x✝ + e) - φ (x✝ - e)) = φ (x✝ + e) * (φ (x✝ + e) - φ x✝) - φ x✝ * (φ x✝ - φ (x✝ - e)) -/ ring
  simp only [Mag.W, ← Real.exp_add, act, sum_add_distrib, k, div_mul_eq_mul_div _ (2 : ℝ), mul_left_comm _ (φ _) (φ _),
    ← sum_div _ _ (2 : ℝ), ← Finset.mul_sum _ _ (φ _), torus_J]
  --> ⊢ Real.exp ((∑ i, φ i * nb φ i) / 2 - ∑ x, (torus N M ⋯).lam * (φ x ^ 2 + 2 * bare n V) ^ 2) = Real.exp (∑ x, … + (-(9 / 20) * ((∑ x, wick4 V (φ x)) / ↑n ^ 2) + -(1 / 2) * (∑ x, φ x * (2 * φ x - φ (x + (1, 0)) - φ (x - (1, 0))) + ∑ x, φ x * (2 * φ x - φ (x + (0, 1)) - φ (x - (0, 1))) + ∑ x, φ x ^ 2 / ↑n ^ 2)))
  simp only [← sum_add_distrib, Finset.mul_sum, sum_div, ← sum_sub_distrib, nb, wick4, torus, bare]
  --> ⊢ Real.exp (∑ x, (φ x * (φ (x + (1, 0)) + φ (x - (1, 0)) + (φ (x + (0, 1)) + φ (x - (0, 1)))) / 2 - 9 / 20 * (1 / ↑n ^ 2) * (φ x ^ 2 + 2 * (5 / 18 * (4 * ↑n ^ 2 + 1 - 27 / 5 * V))) ^ 2)) = Real.exp (∑ x, (9 / 20 / ↑n ^ 2 * (3 * V ^ 2 - 4 * (5 / 18 * (4 * ↑n ^ 2 + 1 - 27 / 5 * V)) ^ 2) + (-(9 / 20) * ((φ x ^ 4 - 6 * V * φ x ^ 2 + 3 * V ^ 2) / ↑n ^ 2) + -(1 / 2) * (… + … + φ x ^ 2 / ↑n ^ 2))))
  have := cast_pos n
  --> this : 0 < ↑n
  congr! 2; /-> x✝ : Tor N M;  a✝ : x✝ ∈ univ  ⊢ φ x✝ * (φ (x✝ + (1, 0)) + φ (x✝ - (1, 0)) + (φ (x✝ + (0, 1)) + φ (x✝ - (0, 1)))) / 2 - 9 / 20 * (1 / ↑n ^ 2) * (φ x✝ ^ 2 + …) ^ 2 = … + (-(9 / 20) * ((φ x✝ ^ 4 - 6 * V * φ x✝ ^ 2 + 3 * V ^ 2) / ↑n ^ 2) + -(1 / 2) * (φ x✝ * (2 * φ x✝ - φ (x✝ + (1, 0)) - φ (x✝ - (1, 0))) + φ x✝ * (2 * φ x✝ - φ (x✝ + (0, 1)) - φ (x✝ - (0, 1))) + φ x✝ ^ 2 / ↑n ^ 2)) -/ field

theorem exists_linked (hn : 10 ^ 21 ≤ n) (hN : 56 * n ≤ N) (hV : V ≤ ringVar n N) : ∃ c > 0, ∃ C : Chain (ZMod N),
    (∀ x y, transfer n N (9 / 20) V x y = c * C.K x y) ∧ Linked C (spacing_pos n) (bare n V) := by
  have n0 := cast_pos n
  --> n0 : 0 < ↑n
  obtain ⟨c, c0, C, e⟩ := exists_chain (nice_transfer n N (g := 9 / 20) (by norm_num) V) (half_pos (spacing_pos n))
    (B := Real.exp (∑ _ : ZMod N, 27 / 10 * V ^ 2 / (n : ℝ) ^ 2)) (fun φ => by
      --> φ : ZMod N → ℝ
      --> ⊢ Real.exp (-sliceAction n N (9 / 20) V φ / 2) ^ 2 ≤ Real.exp (∑ x, 27 / 10 * V ^ 2 / ↑n ^ 2) * Real.exp (-(1 / ↑n ^ 2 / 2) * ∑ x, φ x ^ 2)
      rw [sq, ← Real.exp_add, ← Real.exp_add, add_halves, Real.exp_le_exp]
      --> ⊢ -sliceAction n N (9 / 20) V φ ≤ ∑ x, 27 / 10 * V ^ 2 / ↑n ^ 2 + -(1 / ↑n ^ 2 / 2) * ∑ x, φ x ^ 2
      simp only [sliceAction, Finset.mul_sum, sum_div, ← sum_add_distrib, ← sum_neg_distrib, wick4]
      --> ⊢ ∑ x, -(1 / 2 * ((φ (x + 1) - φ x) ^ 2 + φ x ^ 2 / ↑n ^ 2) + 9 / 20 * ((φ x ^ 4 - 6 * V * φ x ^ 2 + 3 * V ^ 2) / ↑n ^ 2)) ≤ ∑ x, (27 / 10 * V ^ 2 / ↑n ^ 2 + -(1 / ↑n ^ 2 / 2) * φ x ^ 2)
      refine sum_le_sum fun x _ => ?_
      --> x : ZMod N;  x✝ : x ∈ univ  ⊢ … ≤ 27 / 10 * V ^ 2 / ↑n ^ 2 + -(1 / ↑n ^ 2 / 2) * φ x ^ 2
      linear_combination 1 / 2 * sq_nonneg (φ (x + 1) - φ x) + 9 / 20 / (n : ℝ) ^ 2 * sq_nonneg (φ x ^ 2 - 3 * V))
    (fun _ _ => by simp only [transfer, sliceAction, wick4, Pi.neg_apply, ← neg_sub', neg_sq, Even.neg_pow (n := 4) (by decide)])
  --> c : ℝ;  c0 : c > 0;  C : Chain (ZMod N)
  --> e : ∀ (x y : ZMod N → ℝ), transfer n N (9 / 20) V x y = c * C.K x y
  refine ⟨c, c0, C, e, fun M _ t p q => ?_, ?_⟩
  --> M : ℕ;  x✝ : NeZero M;  t : ℕ;  p q : MvPolynomial (ZMod N) ℝ
  --> ⊢ C.corr M t p q = ((torus N M ⋯).av fun x => bare n V) ((rename fun x => (x, 0)) p * (rename fun x => (x, ↑t)) q)
  · obtain ⟨c', c1, e'⟩ := torus_W (n := n) (N := N) (M := M) V
    --> c' : ℝ;  c1 : c' ≠ 0
    --> e' : ∀ (Φ : ZMod M → ZMod N → ℝ), ((torus N M ⋯).W (fun x => bare n V) fun x => Φ x.2 x.1) = c' * ∏ t, transfer n N (9 / 20) V (Φ t) (Φ (t + 1))
    have k (t : ℕ) (p q) : (torus N M (spacing_pos n)).E (fun _ => bare n V)
        (rename (·, 0) p * rename (·, (t : ZMod M)) q) = c' * c ^ M * C.Zc M t p q := by
      rw [Mag.E_apply, integral_slices, Chain.Zc, ← integral_const_mul]
      --> ⊢ (∫ (Φ : ZMod M → ZMod N → ℝ), (eval fun x => Φ x.2 x.1) … * (torus N M ⋯).W (fun x => bare n V) fun x => Φ x.2 x.1) = ∫ (a : ZMod M → ZMod N → ℝ), c' * c ^ M * ((eval (a 0)) p * (eval (a ↑t)) q * ∏ s, C.K (a s) (a (s + 1)))
      simp only [e', e, map_mul, eval_rename, prod_mul_distrib, prod_const, card_univ, ZMod.card, Function.comp_def]
      --> ⊢ ∫ (Φ : ZMod M → ZMod N → ℝ), (eval fun x => Φ 0 x) p * (eval fun x => Φ (↑t) x) q * (c' * (c ^ M * ∏ x, C.K (Φ x) (Φ (x + 1)))) = …
      congr! 2; /-> x✝ : ZMod M → ZMod N → ℝ  ⊢ (eval fun x => x✝ 0 x) p * (eval fun x => x✝ (↑t) x) q * (c' * (c ^ M * ∏ x, C.K (x✝ x) (x✝ (x + 1)))) = c' * c ^ M * ((eval (x✝ 0)) p * (eval (x✝ ↑t)) q * ∏ s, C.K (x✝ s) (x✝ (s + 1))) -/ ring
    --> k : ∀ (t : ℕ) (p q : MvPolynomial (ZMod N) ℝ), ((torus N M ⋯).E fun x => bare n V) ((rename fun x => (x, 0)) p * (rename fun x => (x, ↑t)) q) = c' * c ^ M * C.Zc M t p q
    rw [Chain.corr, ← mul_div_mul_left _ _ (c := c' * c ^ M) (by positivity), ← k, ← k, Mag.av_apply]
    --> ⊢ ((torus N M ⋯).E fun x => bare n V) … / ((torus N M ⋯).E fun x => bare n V) ((rename fun x => (x, 0)) 1 * (rename fun x => (x, ↑0)) 1) = ((torus N M ⋯).E fun x => bare n V) ((rename fun x => (x, 0)) p * (rename fun x => (x, ↑t)) q) / ((torus N M ⋯).E fun x => bare n V) 1
    simp only [map_one, mul_one]
  --> ⊢ ∀ᶠ (M : ℕ+) in atTop, Large N (↑M) (1 / ↑n ^ 2) ∧ Skel (277 / 400 * (1 / ↑n ^ 2)) (selfE N ↑M ⋯ (bare n V)) (twoPt N ↑M ⋯ (bare n V))
  filter_upwards [eventually_ge (112 * n)] with M hM
  --> M : ℕ+;  hM : 112 * ↑n ≤ ↑↑M
  rify at hn hN
  --> hn : 10 ^ 21 ≤ ↑n;  hN : 56 * ↑n ≤ ↑N
  have w : Large N M (1 / (n : ℝ) ^ 2) := fun u u0 u1 => by
    --> u : ℝ;  u0 : 277 / 400 ≤ u;  u1 : u ≤ 2  ⊢ Window N (↑M) (u * (1 / ↑n ^ 2))
    refine ⟨by positivity, by grw [u1, ← hn]; norm_num, ?_⟩
    --> ⊢ (2 * Real.pi / ↑N) ^ 2 + (2 * Real.pi / ↑↑M) ^ 2 ≤ 3 / 125 * (u * (1 / ↑n ^ 2))
    grw [← hN, ← hM, ← u0, Real.pi_lt_d2.le]
    --> ⊢ (2 * 3.15 / (56 * ↑n)) ^ 2 + (2 * 3.15 / (112 * ↑n)) ^ 2 ≤ 3 / 125 * (277 / 400 * (1 / ↑n ^ 2))
    field_simp; /-> ⊢ 2 ^ 2 * 3.15 ^ 2 * (112 ^ 2 + 56 ^ 2) * 125 * 400 ≤ 56 ^ 2 * 112 ^ 2 * 3 * 277 -/ norm_num
  refine ⟨w, torus_skel _ _ w ?_⟩
  --> ⊢ 4 + 1 / ↑n ^ 2 - 27 / 5 * (1 / ↑n ^ 2) * green N (↑M) (1 / ↑n ^ 2) 0 ≤ 18 / 5 * (1 / ↑n ^ 2) * bare n V
  have : ringVar n N ≤ green N M (1 / (n : ℝ) ^ 2) 0 := by
    simp only [green_zero, prop, add_comm _ (lap2 _)]
    --> ⊢ ringVar n N ≤ (∑ k, 1 / (lap2 k + 1 / ↑n ^ 2)) / (↑N * ↑↑M)
    exact sub_nonneg.1 (torusVar_sub.ge.trans' (div_nonneg (sum_nonneg fun k _ => (div_pos (bose_pos k) (sinh_eps_pos k)).le)
      N.cast_nonneg))
  grw [← this, ← hV, bare]; apply le_of_eq; /-> ⊢ 4 + 1 / ↑n ^ 2 - 27 / 5 * (1 / ↑n ^ 2) * V = 18 / 5 * (1 / ↑n ^ 2) * (5 / 18 * (4 * ↑n ^ 2 + 1 - 27 / 5 * V)) -/ field

/-- Odd monomials have mass at least `4/5`, and even ones at least `8/5`. -/
theorem exists_decays (hn : 10 ^ 21 ≤ n) (hN : 56 * n ≤ N) (hV : V ≤ ringVar n N) : ∃ c > 0, ∃ C : Chain (ZMod N),
    (∀ x y, transfer n N (9 / 20) V x y = c * C.K x y) ∧ ∀ A : Multiset (ZMod N),
    (Odd A.card → C.Decays (Real.exp (-(4 / 5 / n))) (mon A)) ∧ (Even A.card → C.Decays (Real.exp (-(4 / 5 / n)) ^ 2) (mon A)) := by
  obtain ⟨c, c0, C, e, h⟩ := exists_linked hn hN hV
  --> c : ℝ;  c0 : c > 0;  C : Chain (ZMod N)
  --> e : ∀ (x y : ZMod N → ℝ), transfer n N (9 / 20) V x y = c * C.K x y;  h : Linked C ⋯ (bare n V)
  rify at hn
  --> hn : 10 ^ 21 ≤ ↑n
  exact ⟨c, c0, C, e, h.decays (h.dec (by positivity) (by grw [← hn]; norm_num) (le_of_eq (by ring)))⟩

theorem gapBound : GapBound (8 / 5) := by
  intro L _ hL
  --> L : ℕ;  hL : 56 ≤ L
  --> ⊢ ∀ᶠ (n : ℕ+) in atTop, ∀ (E : ℝ), GroundGE (↑n) (L * ↑n) (9 / 20) E → SecondGE (↑n) (L * ↑n) (9 / 20) (E + 8 / 5)
  filter_upwards [eventually_pnat (eventually_ge_atTop (10 ^ 21))] with n hn E hE
  --> n : ℕ+;  hn : 10 ^ 21 ≤ ↑n;  E : ℝ;  hE : GroundGE (↑n) (L * ↑n) (9 / 20) E
  obtain ⟨c, c0, C, e, h⟩ := exists_decays hn (Nat.mul_le_mul_right n hL) le_rfl
  --> c : ℝ;  c0 : c > 0;  C : Chain (ZMod (L * ↑n))
  --> e : ∀ (x y : ZMod (L * ↑n) → ℝ), transfer (↑n) (L * ↑n) (9 / 20) (ringVar (↑n) (L * ↑n)) x y = c * C.K x y
  --> h : ∀ (A : Multiset (ZMod (L * ↑n))), (Odd A.card → C.Decays (Real.exp (-(4 / 5 / ↑↑n))) (mon A)) ∧ (Even A.card → C.Decays (Real.exp (-(4 / 5 / ↑↑n)) ^ 2) (mon A))
  have k (f) : ∫ φ, ∫ φ', f φ * transfer n (L * n) (9 / 20) (ringVar n (L * n)) φ φ' * f φ' = c * mom C.K 1 f f := by
    simp only [e, mom, Function.iterate_one, kop, mul_left_comm _ c, mul_assoc, integral_const_mul]
  specialize hE C.Ω C.mem
  --> hE : ∫ (φ : ZMod (L * ↑n) → ℝ) (φ' : ZMod (L * ↑n) → ℝ), C.Ω φ * transfer (↑n) (L * ↑n) (9 / 20) (ringVar (↑n) (L * ↑n)) φ φ' * C.Ω φ' ≤ freeTop (↑n) (L * ↑n) * Real.exp (-E / ↑↑n) * ∫ (φ : ZMod (L * ↑n) → ℝ), C.Ω φ ^ 2
  simp only [k, sq, ← C.nice.mom_eq C.ae C.ae, ← Te.inner_eq_integral C.ae C.ae, C.pow_O, C.inner_O, mul_one] at hE
  --> hE : c ≤ freeTop (↑n) (L * ↑n) * Real.exp (-E / ↑↑n)
  refine ⟨C.Ω, C.mem, fun f hf he h0 => ?_⟩
  --> f : (ZMod (L * ↑n) → ℝ) → ℝ;  hf : MemLp f 2 volume;  he : ∀ (φ : ZMod (L * ↑n) → ℝ), f (-φ) = f φ
  --> h0 : ∫ (φ : ZMod (L * ↑n) → ℝ), C.Ω φ * f φ = 0
  --> ⊢ ∫ (φ : ZMod (L * ↑n) → ℝ) (φ' : ZMod (L * ↑n) → ℝ), f φ * transfer (↑n) (L * ↑n) (9 / 20) (ringVar (↑n) (L * ↑n)) φ φ' * f φ' ≤ freeTop (↑n) (L * ↑n) * Real.exp (-(E + 8 / 5) / ↑↑n) * ∫ (φ : ZMod (L * ↑n) → ℝ), f φ ^ 2
  grw [k, C.second (by positivity) (fun A => (h A).2) hf he h0, neg_add, add_div, Real.exp_add, ← mul_assoc, ← mul_assoc, ← hE]
  --> ⊢ c * Real.exp (-(4 / 5 / ↑↑n)) ^ 2 * mom C.K 0 f f ≤ c * Real.exp (-(8 / 5) / ↑↑n) * ∫ (φ : ZMod (L * ↑n) → ℝ), f φ ^ 2
  simp only [mom, sq, ← Real.exp_add, Function.iterate_zero_apply]
  --> ⊢ c * Real.exp (-(4 / 5 / ↑↑n) + -(4 / 5 / ↑↑n)) * ∫ (x : ZMod (L * ↑n) → ℝ), f x * f x ≤ c * Real.exp (-(8 / 5) / ↑↑n) * ∫ (φ : ZMod (L * ↑n) → ℝ), f φ * f φ
  apply le_of_eq; congr 3; /-> ⊢ -(4 / 5 / ↑↑n) + -(4 / 5 / ↑↑n) = -(8 / 5) / ↑↑n -/ ring

end
end Phi.Gap
end

section -- Phi.Tr.Main
/-! # From the ground state energy of finite rings to the vacuum energy density (owner: helper4) -/

namespace Phi.Tr
noncomputable section
open Filter Topology Circ

/-- `CrudeBound g κ` is by definition `∀ᶠ n in atTop, Crude n 56 (1 / 10 ^ 6) g κ`. -/
def Crude (n l : ℕ) (τ g κ : ℝ) : Prop :=
  ∀ (N M : ℕ) [NeZero N] [NeZero M], l * n ≤ N → l * n ≤ M → ∀ C : ℝ, |C - torusVar n N M| ≤ τ →
    partZ n N M g C ≤ Real.exp (κ * (N * M / (n : ℝ) ^ 2)) * partZ n N M 0 0

/-- The finite size error for rings of length at least `l`. -/
def fsErr (l : ℕ) (τ κ : ℝ) : ℝ := 3 / Real.exp l * (3 + 4 * (κ + 27 / 20 * τ ^ 2) / τ)

variable {l : ℕ} {τ g g' κ C e : ℝ}

section Fixed
variable {n N M : ℕ} [NeZero n] [NeZero N] [NeZero M]

theorem Crude.dens_le (h : Crude n l τ g κ) (hg : 0 ≤ g) (hN : l * n ≤ N) (hM : l * n ≤ M)
    (hC : |C - torusVar n N M| ≤ τ) : dens n N M g C ≤ dens n N M 0 0 + κ := by
  have := Real.log_le_log (partZ_pos hg) (h N M hN hM C hC)
  --> this : Real.log (partZ n N M g C) ≤ Real.log (Real.exp (κ * (↑N * ↑M / ↑n ^ 2)) * partZ n N M 0 0)
  rw [Real.log_mul (Real.exp_ne_zero _) (partZ_pos le_rfl).ne', Real.log_exp, log_partZ, log_partZ] at this
  --> this : dens n N M g C * (↑N * ↑M / ↑n ^ 2) ≤ κ * (↑N * ↑M / ↑n ^ 2) + dens n N M 0 0 * (↑N * ↑M / ↑n ^ 2)
  exact le_of_mul_le_mul_right (by linear_combination this) (area_pos n N M)

theorem Crude.dens_le' (h : Crude n l τ g' κ) (hg : 0 < g) (hg' : g ≤ g') (hN : l * n ≤ N) (hM : l * n ≤ M)
    (hC : |C - torusVar n N M| ≤ τ) : dens n N M g C ≤ dens n N M 0 0 + κ := by
  have h0 := hg.trans_le hg'
  --> h0 : 0 < g'
  have h1 := (div_le_one h0).2 hg'
  --> h1 : g / g' ≤ 1
  have hκ : 0 ≤ κ := by
    simpa using (dens_jensen h0.le).trans (h.dens_le h0.le hN hM (by simpa using (abs_nonneg _).trans hC))
  grw [dens_holder (C₁ := 0) (C₂ := C) (r := 0) hg.le le_rfl h0.le (by positivity) h1 fun x => le_of_eq (by field),
    h.dens_le h0.le hN hM hC]
  --> ⊢ (1 - g / g') * dens n N M 0 0 + g / g' * (dens n N M 0 0 + κ) + 0 ≤ dens n N M 0 0 + κ
  linear_combination κ * h1

/-- Changing the Wick constant. -/
theorem dens_wick {θ : ℝ} (hg : 0 ≤ g) (h0 : 0 < θ) (h1 : θ ≤ 1 / 2)
    (h : ∀ C, |C - torusVar n N M| ≤ τ → dens n N M g C ≤ dens n N M 0 0 + κ) (hC : |C - torusVar n N M| ≤ θ * τ) :
    |dens n N M g C - dens n N M g (torusVar n N M)| ≤ 2 * θ * (κ + 3 * g * τ ^ 2) := by
  have hJ : dens n N M 0 0 ≤ _ := dens_jensen hg
  --> hJ : dens n N M 0 0 ≤ dens n N M g (torusVar n N M)
  generalize torusVar n N M = T at *
  --> T : ℝ;  h : ∀ (C : ℝ), |C - T| ≤ τ → dens n N M g C ≤ dens n N M 0 0 + κ;  hC : |C - T| ≤ θ * τ
  --> hJ : dens n N M 0 0 ≤ dens n N M g T
  --> ⊢ |dens n N M g C - dens n N M g T| ≤ 2 * θ * (κ + 3 * g * τ ^ 2)
  obtain ⟨u, rfl⟩ : ∃ u, C = T + θ * u := ⟨(C - T) / θ, by field⟩
  --> ⊢ |dens n N M g (T + θ * u) - dens n N M g T| ≤ 2 * θ * (κ + 3 * g * τ ^ 2)
  rw [add_sub_cancel_left, abs_mul, abs_of_pos h0, mul_le_mul_iff_of_pos_left h0] at hC
  --> hC : |u| ≤ τ
  have hu : u ^ 2 ≤ τ ^ 2 := by grw [← sq_abs, hC]
  have key (A) (hA : |A - T| ≤ τ) (B D) (e1 : (A - B) ^ 2 = u ^ 2) (e2 : D = B + θ * (A - B)) :
      dens n N M g D ≤ (1 - θ) * dens n N M g B + θ * (dens n N M g T + κ) + 3 * g * θ * τ ^ 2 := by
    grw [← hJ, ← h A hA, ← hu, ← e1, e2]
    --> ⊢ dens n N M g (B + θ * (A - B)) ≤ (1 - θ) * dens n N M g B + θ * dens n N M g A + 3 * g * θ * (A - B) ^ 2
    refine dens_holder hg hg hg h0.le (by linarith) fun x => ?_
    --> x : ℝ
    --> ⊢ (1 - θ) * (g * wick4 B x) + θ * (g * wick4 A x) - 3 * g * θ * (A - B) ^ 2 ≤ g * wick4 (B + θ * (A - B)) x
    unfold wick4
    --> ⊢ (1 - θ) * (g * (x ^ 4 - 6 * B * x ^ 2 + 3 * B ^ 2)) + θ * (g * (x ^ 4 - 6 * A * x ^ 2 + 3 * A ^ 2)) - 3 * g * θ * (A - B) ^ 2 ≤ g * (x ^ 4 - 6 * (B + θ * (A - B)) * x ^ 2 + 3 * (B + θ * (A - B)) ^ 2)
    linear_combination 3 * g * sq_nonneg (θ * (A - B))
  have a := key (T + u) (by simpa) T (T + θ * u) (by ring) (by ring)
  --> a : dens n N M g (T + θ * u) ≤ (1 - θ) * dens n N M g T + θ * (dens n N M g T + κ) + 3 * g * θ * τ ^ 2
  have b := key (T + (θ - 1) * u) (by
    --> ⊢ |T + (θ - 1) * u - T| ≤ τ
    rw [add_sub_cancel_left, abs_mul]
    --> ⊢ |θ - 1| * |u| ≤ τ
    exact (mul_le_of_le_one_left (abs_nonneg _) (abs_le.2 ⟨by linarith, by linarith⟩)).trans hC)
    (T + θ * u) T (by ring) (by ring)
  --> b : dens n N M g T ≤ (1 - θ) * dens n N M g (T + θ * u) + θ * (dens n N M g T + κ) + 3 * g * θ * τ ^ 2
  have hκ : 0 ≤ κ := by simpa using hJ.trans (h T (by simpa using (abs_nonneg _).trans hC))
  have c : 0 ≤ θ * (κ + 3 * g * τ ^ 2) := by positivity
  rcases abs_cases (dens n N M g (T + θ * u) - dens n N M g T) with ⟨e, -⟩ | ⟨e, d⟩ <;> rw [e]
  --> e : |dens n N M g (T + θ * u) - dens n N M g T| = dens n N M g (T + θ * u) - dens n N M g T
  --> ⊢ dens n N M g (T + θ * u) - dens n N M g T ≤ 2 * θ * (κ + 3 * g * τ ^ 2)
  · linarith
  --> e : |dens n N M g (T + θ * u) - dens n N M g T| = -(dens n N M g (T + θ * u) - dens n N M g T)
  --> d : dens n N M g (T + θ * u) - dens n N M g T < 0
  --> ⊢ -(dens n N M g (T + θ * u) - dens n N M g T) ≤ 2 * θ * (κ + 3 * g * τ ^ 2)
  · linarith [mul_le_mul_of_nonpos_right h1 d.le]

theorem groundGE_iff (L : ℕ) [NeZero L] : GroundGE n (L * n) g (e * L) ↔
    FormLE (transfer n (L * n) g (ringVar n (L * n))) ((freeD n (L * n) - e) * ((L * n : ℕ) / (n : ℝ) ^ 2)) := by
  have : freeTop n (L * n) * Real.exp (-(e * L) / n)
      = Real.exp ((freeD n (L * n) - e) * ((L * n : ℕ) / (n : ℝ) ^ 2)) := by
    rw [freeD, freeTop_eq, Real.log_exp, ← Real.exp_add, Nat.cast_mul]
    --> ⊢ Real.exp (∑ k, (Real.log (2 * Real.pi) - eps n (L * n) k) / 2 + -(e * ↑L) / ↑n) = Real.exp (((∑ k, (Real.log (2 * Real.pi) - eps n (L * n) k) / 2) / (↑L * ↑n / ↑n ^ 2) - e) * (↑L * ↑n / ↑n ^ 2))
    have := cast_pos n; have := cast_pos L
    --> this✝ : 0 < ↑n;  this : 0 < ↑L
    congr 1; /-> ⊢ … + -(e * ↑L) / ↑n = … * (↑L * ↑n / ↑n ^ 2) -/ field
  rw [GroundGE, this, FormLE]

theorem ringVar_close (h5 : 5 ≤ l) (hn : l ≤ n) (hN : l * n ≤ N) (hM : l * n ≤ M) :
    |ringVar n N - torusVar n N M| ≤ 3 / Real.exp l := by
  have := torusVar_close h5 hn hN hM
  --> this : 0 ≤ torusVar n N M - ringVar n N ∧ torusVar n N M - ringVar n N ≤ 3 / Real.exp ↑l
  rw [abs_sub_comm, abs_of_nonneg this.1]; /-> ⊢ torusVar n N M - ringVar n N ≤ 3 / Real.exp ↑l -/ exact this.2

theorem two_le_mul (h5 : 5 ≤ l) : 2 ≤ l * n := le_trans (by omega) (Nat.le_mul_of_pos_right l (NeZero.pos n))

theorem Crude.formLE (h : Crude n l τ g κ) (hg : 0 ≤ g) (h5 : 5 ≤ l) (hn : l ≤ n) (hN : l * n ≤ N)
    (hτ : 3 / Real.exp l ≤ τ) : FormLE (transfer n N g (ringVar n N)) ((freeD n N + κ) * (N / (n : ℝ) ^ 2)) := by
  have ht := ((tendsto_const_div_atTop_nhds_zero_nat (3 / Real.exp l * n)).const_add (freeD n N + κ)).mul_const
    (N / (n : ℝ) ^ 2)
  --> ht : Tendsto (fun x => (freeD n N + κ + 3 / Real.exp ↑l * ↑n / ↑x) * (↑N / ↑n ^ 2)) atTop (𝓝 ((freeD n N + κ + 0) * (↑N / ↑n ^ 2)))
  rw [add_zero] at ht
  --> ht : Tendsto … atTop (𝓝 ((freeD n N + κ) * (↑N / ↑n ^ 2)))
  refine .of_tendsto ht ((eventually_ge_atTop (l * n)).mono fun M hM => ?_)
  --> M : ℕ;  hM : l * n ≤ M
  --> ⊢ FormLE (transfer n N g (ringVar n N)) ((freeD n N + κ + 3 / Real.exp ↑l * ↑n / ↑M) * (↑N / ↑n ^ 2))
  have h2 := (two_le_mul h5).trans hM
  --> h2 : 2 ≤ M
  have : NeZero M := ⟨by omega⟩
  refine formLE_of_dens_le hg h2 ?_
  --> ⊢ dens n N M g (ringVar n N) ≤ freeD n N + κ + 3 / Real.exp ↑l * ↑n / ↑M
  linarith [h.dens_le hg hN hM ((ringVar_close h5 hn hN hM).trans hτ), dens_free_le h5 hn hN hM]

theorem Crude.compare (h : Crude n l τ g κ) (hg : 9 / 20 ≤ g) (h5 : 5 ≤ l) (hn : l ≤ n) (hN : l * n ≤ N)
    (hτ : 3 / Real.exp l ≤ τ / 2) :
    |dens n (n * n) N (9 / 20) (torusVar n (n * n) (n * n)) - dens n (n * n) (n * n) 0 0
      - (dens n N (n * n) (9 / 20) (ringVar n N) - freeD n N)| ≤ fsErr l τ κ - 3 / Real.exp l := by
  have hM := Nat.mul_le_mul_right n hn
  --> hM : l * n ≤ n * n
  have h0 : 0 < τ := by linarith [show 0 < 3 / Real.exp l by positivity]
  have w (C) (hC : |C - torusVar n N (n * n)| ≤ 3 / Real.exp l) := abs_le.1 <|
    dens_wick (θ := 3 / Real.exp l / τ) (by norm_num) (by positivity) ((div_le_iff₀ h0).2 (by linarith))
      (fun _ => h.dens_le' (by norm_num) hg hN hM) (hC.trans_eq (by field))
  --> w : ∀ (C : ℝ), |C - torusVar n N (n * n)| ≤ 3 / Real.exp ↑l → -(2 * (3 / Real.exp ↑l / τ) * (κ + 3 * (9 / 20) * τ ^ 2)) ≤ dens n N (n * n) (9 / 20) C - dens n N (n * n) (9 / 20) (torusVar n N (n * n)) ∧ dens n N (n * n) (9 / 20) C - dens n N (n * n) (9 / 20) (torusVar n N (n * n)) ≤ 2 * (3 / Real.exp ↑l / τ) * (κ + 3 * (9 / 20) * τ ^ 2)
  have v1 := torusVar_close h5 hn hM hM
  --> v1 : 0 ≤ torusVar n (n * n) (n * n) - ringVar n (n * n) ∧ torusVar n (n * n) (n * n) - ringVar n (n * n) ≤ 3 / Real.exp ↑l
  have v2 := torusVar_close h5 hn hM hN
  --> v2 : 0 ≤ torusVar n (n * n) N - ringVar n (n * n) ∧ torusVar n (n * n) N - ringVar n (n * n) ≤ 3 / Real.exp ↑l
  rw [torusVar_comm] at v2
  --> v2 : 0 ≤ torusVar n N (n * n) - ringVar n (n * n) ∧ torusVar n N (n * n) - ringVar n (n * n) ≤ 3 / Real.exp ↑l
  have a := w _ (ringVar_close h5 hn hN hM)
  --> a : -(2 * (3 / Real.exp ↑l / τ) * (κ + 3 * (9 / 20) * τ ^ 2)) ≤ dens n N (n * n) (9 / 20) (ringVar n N) - dens n N (n * n) (9 / 20) (torusVar n N (n * n)) ∧ dens n N (n * n) (9 / 20) (ringVar n N) - dens n N (n * n) (9 / 20) (torusVar n N (n * n)) ≤ 2 * (3 / Real.exp ↑l / τ) * (κ + 3 * (9 / 20) * τ ^ 2)
  have b := w (torusVar n (n * n) (n * n)) (abs_le.2 ⟨by linarith, by linarith⟩)
  --> b : -(2 * (3 / Real.exp ↑l / τ) * (κ + 3 * (9 / 20) * τ ^ 2)) ≤ dens n N (n * n) (9 / 20) (torusVar n (n * n) (n * n)) - dens n N (n * n) (9 / 20) (torusVar n N (n * n)) ∧ dens n N (n * n) (9 / 20) (torusVar n (n * n) (n * n)) - dens n N (n * n) (9 / 20) (torusVar n N (n * n)) ≤ 2 * (3 / Real.exp ↑l / τ) * (κ + 3 * (9 / 20) * τ ^ 2)
  have d1 := dens_close h5 hn hM hM
  --> d1 : 0 ≤ dens n (n * n) (n * n) 0 0 - freeD n (n * n) ∧ dens n (n * n) (n * n) 0 0 - freeD n (n * n) ≤ 3 / Real.exp ↑l
  have d2 := dens_close h5 hn hM hN
  --> d2 : 0 ≤ dens n (n * n) N 0 0 - freeD n (n * n) ∧ dens n (n * n) N 0 0 - freeD n (n * n) ≤ 3 / Real.exp ↑l
  have d3 := dens_close h5 hn hN hM
  --> d3 : 0 ≤ dens n N (n * n) 0 0 - freeD n N ∧ dens n N (n * n) 0 0 - freeD n N ≤ 3 / Real.exp ↑l
  rw [dens_comm] at d2 ⊢
  --> d2 : 0 ≤ dens n N (n * n) 0 0 - freeD n (n * n) ∧ dens n N (n * n) 0 0 - freeD n (n * n) ≤ 3 / Real.exp ↑l
  --> ⊢ |dens n N (n * n) (9 / 20) (torusVar n (n * n) (n * n)) - dens n (n * n) (n * n) 0 0 - …| ≤ fsErr l τ κ - 3 / Real.exp ↑l
  rw [show fsErr l τ κ = 3 * (3 / Real.exp l) + 4 * (3 / Real.exp l / τ) * (κ + 3 * (9 / 20) * τ ^ 2) by
    unfold fsErr; /-> ⊢ 3 / Real.exp ↑l * (3 + 4 * (κ + 27 / 20 * τ ^ 2) / τ) = … -/ ring]
  --> ⊢ … ≤ 3 * (3 / Real.exp ↑l) + 4 * (3 / Real.exp ↑l / τ) * (κ + 3 * (9 / 20) * τ ^ 2) - 3 / Real.exp ↑l
  exact abs_le.2 ⟨by linarith, by linarith⟩

theorem energyDensity_nonpos : Problem.energyDensity n ≤ 0 := by
  rw [energyDensity_eq, sub_nonpos]; /-> ⊢ dens n (n * n) (n * n) 0 0 ≤ dens n (n * n) (n * n) (9 / 20) (torusVar n (n * n) (n * n)) -/ exact dens_jensen (by norm_num)

end Fixed

theorem value_bdd : IsBoundedUnder (· ≤ ·) atTop fun n : ℕ => Problem.energyDensity (n + 1) :=
  isBoundedUnder_of ⟨0, fun _ => energyDensity_nonpos⟩

theorem lower_of_eventually (h : ∀ᶠ n : ℕ+ in atTop, e ≤ Problem.energyDensity n) : Lower e :=
  le_limsup_of_frequently_le (tendsto_succPNat.eventually h).frequently value_bdd

section General
variable (h : ∀ᶠ n in atTop, Crude n l τ g κ)
include h

theorem crude_eventually (hg : 9 / 20 ≤ g) (hτ : 0 ≤ τ) : ∀ᶠ n : ℕ+ in atTop, -κ ≤ Problem.energyDensity n := by
  filter_upwards [eventually_pnat (h.and (eventually_ge_atTop l))] with n ⟨h, hn⟩
  --> n : ℕ+;  h : Crude (↑n) l τ g κ;  hn : l ≤ ↑n
  have hM := Nat.mul_le_mul_right n hn
  --> hM : l * ↑n ≤ ↑n * ↑n
  rw [energyDensity_eq]
  --> ⊢ -κ ≤ dens (↑n) (↑n * ↑n) (↑n * ↑n) 0 0 - dens (↑n) (↑n * ↑n) (↑n * ↑n) (9 / 20) (torusVar (↑n) (↑n * ↑n) (↑n * ↑n))
  linarith [h.dens_le' (C := torusVar n (n * n) (n * n)) (by norm_num) hg hM hM (by simpa)]

theorem upper_of_eventually (hg : 9 / 20 ≤ g) (hτ : 0 ≤ τ) (he : ∀ᶠ n : ℕ+ in atTop, Problem.energyDensity n ≤ e) :
    Upper e :=
  limsup_le_of_le (isCoboundedUnder_le_of_eventually_le _ (tendsto_succPNat.eventually (crude_eventually h hg hτ)))
    (tendsto_succPNat.eventually he)

theorem crudeRing_general (hg : 0 ≤ g) (h5 : 5 ≤ l) (hτ : 3 / Real.exp l ≤ τ) {L : ℕ} [NeZero L] (hL : l ≤ L) :
    ∀ᶠ n : ℕ+ in atTop, GroundGE n (L * n) g (-κ * L) := by
  filter_upwards [eventually_pnat (h.and (eventually_ge_atTop l))] with n ⟨h, hn⟩
  --> n : ℕ+;  h : Crude (↑n) l τ g κ;  hn : l ≤ ↑n
  rw [groundGE_iff, sub_neg_eq_add]
  --> ⊢ FormLE (transfer (↑n) (L * ↑n) g (ringVar (↑n) (L * ↑n))) ((freeD (↑n) (L * ↑n) + κ) * (↑(L * ↑n) / ↑↑n ^ 2))
  exact h.formLE hg h5 hn (Nat.mul_le_mul_right n hL) hτ

variable (hg : 9 / 20 ≤ g) (h5 : 5 ≤ l) (hτ : 3 / Real.exp l ≤ τ / 2) {L : ℕ} [NeZero L] (hL : l ≤ L)
  (he : ∀ᶠ n : ℕ+ in atTop, GroundGE n (L * n) (9 / 20) (e * L))
include hg h5 hτ hL he

theorem dens_le_of_groundGE : ∀ᶠ n : ℕ+ in atTop,
    dens n (n * n) (L * n) (9 / 20) (torusVar n (n * n) (n * n)) ≤ dens n (n * n) (n * n) 0 0 - e + fsErr l τ κ := by
  have h0 : 0 < 3 / Real.exp l := by positivity
  filter_upwards [eventually_pnat (h.and (eventually_ge_atTop l)), he,
    eventually_ge (l * (κ + e + 3 / Real.exp l) / (3 / Real.exp l))] with n ⟨h, hn⟩ he hb
  --> n : ℕ+;  h : Crude (↑n) l τ g κ;  hn : l ≤ ↑n;  he : GroundGE (↑n) (L * ↑n) (9 / 20) (e * ↑L)
  --> hb : ↑l * (κ + e + 3 / Real.exp ↑l) / (3 / Real.exp ↑l) ≤ ↑↑n
  rw [div_le_iff₀ h0] at hb
  --> hb : ↑l * (κ + e + 3 / Real.exp ↑l) ≤ ↑↑n * (3 / Real.exp ↑l)
  have : NeZero l := ⟨by omega⟩
  have hN := Nat.mul_le_mul_right n hL
  --> hN : l * ↑n ≤ L * ↑n
  have a := dens_le_of_formLE (by norm_num) (two_le_mul h5) (Nat.mul_le_mul_right n hn) ((groundGE_iff L).1 he)
  --> a : ↑(↑n * ↑n) * (dens (↑n) (L * ↑n) (↑n * ↑n) (9 / 20) (ringVar (↑n) (L * ↑n)) - (freeD (↑n) (L * ↑n) - e)) ≤ ↑(l * ↑n) * (dens (↑n) (L * ↑n) (l * ↑n) (9 / 20) (ringVar (↑n) (L * ↑n)) - (freeD (↑n) (L * ↑n) - e))
  have b := h.dens_le' (by norm_num) hg hN le_rfl ((ringVar_close h5 hn hN le_rfl).trans (by linarith))
  --> b : dens (↑n) (L * ↑n) (l * ↑n) (9 / 20) (ringVar (↑n) (L * ↑n)) ≤ dens (↑n) (L * ↑n) (l * ↑n) 0 0 + κ
  have c := (dens_close h5 hn hN le_rfl).2
  --> c : dens (↑n) (L * ↑n) (l * ↑n) 0 0 - freeD (↑n) (L * ↑n) ≤ 3 / Real.exp ↑l
  have d : dens n (L * n) (n * n) (9 / 20) (ringVar n (L * n)) ≤ freeD n (L * n) - e + 3 / Real.exp l := by
    push_cast at a
    --> a : ↑↑n * ↑↑n * … ≤ ↑l * ↑↑n * …
    exact le_of_mul_le_mul_right (by linear_combination a + (l * n : ℝ) * (b + c) + (n : ℝ) * hb) (pow_pos (cast_pos n) 2)
  linarith [(abs_le.1 (h.compare hg h5 hn hN hτ)).2]

theorem lower_general : Lower (e - fsErr l τ κ) := by
  apply lower_of_eventually
  --> ⊢ ∀ᶠ (n : ℕ+) in atTop, e - fsErr l τ κ ≤ Problem.energyDensity ↑n
  filter_upwards [dens_le_of_groundGE h hg h5 hτ hL he, eventually_pnat (eventually_ge_atTop L)] with n a hn
  --> n : ℕ+
  --> a : dens (↑n) (↑n * ↑n) (L * ↑n) (9 / 20) (torusVar (↑n) (↑n * ↑n) (↑n * ↑n)) ≤ dens (↑n) (↑n * ↑n) (↑n * ↑n) 0 0 - e + fsErr l τ κ
  --> hn : L ≤ ↑n
  have := (dens_anti (by norm_num) (two_le_mul (h5.trans hL)) (Nat.mul_le_mul_right n hn)).trans a
  --> this : dens (↑n) (↑n * ↑n) (↑n * ↑n) (9 / 20) (torusVar (↑n) (↑n * ↑n) (↑n * ↑n)) ≤ dens (↑n) (↑n * ↑n) (↑n * ↑n) 0 0 - e + fsErr l τ κ
  rw [energyDensity_eq]; /-> ⊢ e - fsErr l τ κ ≤ dens (↑n) (↑n * ↑n) (↑n * ↑n) 0 0 - dens (↑n) (↑n * ↑n) (↑n * ↑n) (9 / 20) (torusVar (↑n) (↑n * ↑n) (↑n * ↑n)) -/ linarith

theorem upper_general {e₂ u : ℝ} {L₂ : ℕ} [NeZero L₂] (hL₂ : L < L₂)
    (he₂ : ∀ᶠ n : ℕ+ in atTop, ¬ GroundGE n (L₂ * n) (9 / 20) (e₂ * L₂))
    (hu : L * (u - e + fsErr l τ κ) ≤ L₂ * (u - e₂ - fsErr l τ κ)) : Upper u := by
  have h0 : 0 < 3 / Real.exp l := by positivity
  apply upper_of_eventually h hg (by linarith)
  --> ⊢ ∀ᶠ (n : ℕ+) in atTop, Problem.energyDensity ↑n ≤ u
  filter_upwards [dens_le_of_groundGE h hg h5 hτ hL he, eventually_pnat (h.and (eventually_ge_atTop L₂)), he₂]
    with n a ⟨h, hn⟩ he₂
  --> n : ℕ+
  --> a : dens (↑n) (↑n * ↑n) (L * ↑n) (9 / 20) (torusVar (↑n) (↑n * ↑n) (↑n * ↑n)) ≤ dens (↑n) (↑n * ↑n) (↑n * ↑n) 0 0 - e + fsErr l τ κ
  --> h : Crude (↑n) l τ g κ;  hn : L₂ ≤ ↑n;  he₂ : ¬GroundGE (↑n) (L₂ * ↑n) (9 / 20) (e₂ * ↑L₂)
  have hl := hL.trans hL₂.le
  --> hl : l ≤ L₂
  rw [groundGE_iff] at he₂
  --> he₂ : ¬FormLE (transfer (↑n) (L₂ * ↑n) (9 / 20) (ringVar (↑n) (L₂ * ↑n))) ((freeD (↑n) (L₂ * ↑n) - e₂) * (↑(L₂ * ↑n) / ↑↑n ^ 2))
  have b := not_le.1 (mt (formLE_of_dens_le (M := n * n) (by norm_num) (two_le_mul (by omega))) he₂)
  --> b : freeD (↑n) (L₂ * ↑n) - e₂ < dens (↑n) (L₂ * ↑n) (↑n * ↑n) (9 / 20) (ringVar (↑n) (L₂ * ↑n))
  have c := (abs_le.1 (h.compare hg h5 (hl.trans hn) (Nat.mul_le_mul_right n hl) hτ)).1
  --> c : -(fsErr l τ κ - 3 / Real.exp ↑l) ≤ dens (↑n) (↑n * ↑n) (L₂ * ↑n) (9 / 20) (torusVar (↑n) (↑n * ↑n) (↑n * ↑n)) - dens (↑n) (↑n * ↑n) (↑n * ↑n) 0 0 - (dens (↑n) (L₂ * ↑n) (↑n * ↑n) (9 / 20) (ringVar (↑n) (L₂ * ↑n)) - freeD (↑n) (L₂ * ↑n))
  rw [energyDensity_eq, sub_le_comm]
  --> ⊢ dens (↑n) (↑n * ↑n) (↑n * ↑n) 0 0 - u ≤ dens (↑n) (↑n * ↑n) (↑n * ↑n) (9 / 20) (torusVar (↑n) (↑n * ↑n) (↑n * ↑n))
  refine dens_convex (by norm_num) (two_le_mul (h5.trans hL)) (Nat.mul_lt_mul_of_pos_right hL₂ n.pos)
    (Nat.mul_le_mul_right n hn) ?_
  --> ⊢ ↑(L * ↑n) * (dens (↑n) (↑n * ↑n) (L * ↑n) (9 / 20) (torusVar (↑n) (↑n * ↑n) (↑n * ↑n)) - (dens (↑n) (↑n * ↑n) (↑n * ↑n) 0 0 - u)) ≤ ↑(L₂ * ↑n) * (dens (↑n) (↑n * ↑n) (L₂ * ↑n) (9 / 20) (torusVar (↑n) (↑n * ↑n) (↑n * ↑n)) - (dens (↑n) (↑n * ↑n) (↑n * ↑n) 0 0 - u))
  push_cast
  --> ⊢ ↑L * ↑↑n * … ≤ ↑L₂ * ↑↑n * …
  linear_combination (L * n : ℝ) * a + (L₂ * n : ℝ) * (b.le + c + h0.le) + (n : ℝ) * hu

end General

theorem eta_le : 3 / Real.exp (56 : ℕ) ≤ 2 / 10 ^ 24 := by
  grw [← Real.exp_one_pow, ← Real.exp_one_gt_d9.le]; /-> ⊢ 3 / 2.7182818283 ^ 56 ≤ 2 / 10 ^ 24 -/ norm_num

theorem fsErr_le (hκ : κ ≤ 1 / 10) : fsErr 56 (1 / 10 ^ 6) κ ≤ 1 / 10 ^ 18 := by
  grw [fsErr, hκ, eta_le]; /-> ⊢ 2 / 10 ^ 24 * (3 + 4 * (1 / 10 + 27 / 20 * (1 / 10 ^ 6) ^ 2) / (1 / 10 ^ 6)) ≤ 1 / 10 ^ 18 -/ norm_num

/-- The fallback. -/
theorem lower_of_crude (hg : 9 / 20 ≤ g) (h : CrudeBound g κ) : Lower (-κ) :=
  lower_of_eventually (crude_eventually (l := 56) (τ := 1 / 10 ^ 6) h hg (by norm_num))

theorem lower_of_ring (hg : 9 / 20 ≤ g) (hκ : κ ≤ 1 / 10) (h : CrudeBound g κ) {L : ℕ} [NeZero L] (hL : 56 ≤ L)
    (he : ∀ᶠ n : ℕ+ in atTop, GroundGE n (L * n) (9 / 20) (e * L)) : Lower (e - 1 / 10 ^ 18) :=
  (sub_le_sub_left (fsErr_le hκ) e).trans (lower_general h hg (by norm_num) (eta_le.trans (by norm_num)) hL he)

theorem upper_of_ring (hg : 9 / 20 ≤ g) (hκ : κ ≤ 1 / 10) (h : CrudeBound g κ) {L₁ L₂ : ℕ} [NeZero L₁] [NeZero L₂]
    {e₁ e₂ u : ℝ} (hL₁ : 56 ≤ L₁) (hL₂ : L₁ < L₂)
    (he₁ : ∀ᶠ n : ℕ+ in atTop, GroundGE n (L₁ * n) (9 / 20) (e₁ * L₁))
    (he₂ : ∀ᶠ n : ℕ+ in atTop, ¬ GroundGE n (L₂ * n) (9 / 20) (e₂ * L₂))
    (hu : L₁ * (u - e₁ + 1 / 10 ^ 18) ≤ L₂ * (u - e₂ - 1 / 10 ^ 18)) : Upper u :=
  upper_general (τ := 1 / 10 ^ 6) h hg (by norm_num) (eta_le.trans (by norm_num)) hL₁ he₁ hL₂ he₂
    (by linear_combination hu + (L₁ + L₂ : ℝ) * fsErr_le hκ)

theorem crudeRing : CrudeRingStmt := fun _ _ hg h _ _ hL =>
  crudeRing_general (τ := 1 / 10 ^ 6) h hg (by norm_num) (eta_le.trans (by norm_num)) hL

theorem finiteSize : FiniteSizeStmt := by
  intro g κ e₁ e₂ L₁ L₂ _ _ hg _ hκ h hL₁ hL₂ _ _ _ he₁ he₂
  --> g κ e₁ e₂ : ℝ;  L₁ L₂ : ℕ;  hg : 9 / 20 ≤ g;  a✝³ : 0 ≤ κ;  hκ : κ ≤ 1 / 10;  h : CrudeBound g κ
  --> hL₁ : 56 ≤ L₁;  hL₂ : 2 * L₁ ≤ L₂;  a✝² : -1 / 100 ≤ e₁;  a✝¹ : e₁ ≤ e₂;  a✝ : e₂ ≤ 0
  --> he₁ : ∀ᶠ (n : ℕ+) in atTop, GroundGE (↑n) (L₁ * ↑n) (9 / 20) (e₁ * ↑L₁)
  --> he₂ : ∀ᶠ (n : ℕ+) in atTop, ¬GroundGE (↑n) (L₂ * ↑n) (9 / 20) (e₂ * ↑L₂)
  --> ⊢ Lower (e₁ - 1 / 10 ^ 17) ∧ Upper (e₂ + (e₂ - e₁) * ↑L₁ / (↑L₂ - ↑L₁) + 1 / 10 ^ 17)
  refine ⟨le_trans (by linarith) (lower_of_ring hg hκ h hL₁ he₁), upper_of_ring hg hκ h hL₁ (by omega) he₁ he₂ ?_⟩
  --> ⊢ ↑L₁ * (e₂ + (e₂ - e₁) * ↑L₁ / (↑L₂ - ↑L₁) + 1 / 10 ^ 17 - e₁ + 1 / 10 ^ 18) ≤ ↑L₂ * (e₂ + (e₂ - e₁) * ↑L₁ / (↑L₂ - ↑L₁) + 1 / 10 ^ 17 - e₂ - 1 / 10 ^ 18)
  rify at hL₁ hL₂
  --> hL₁ : 56 ≤ ↑L₁;  hL₂ : 2 * ↑L₁ ≤ ↑L₂
  linarith [div_mul_cancel₀ ((e₂ - e₁) * L₁) (b := (L₂ - L₁ : ℝ)) (by linarith)]

end
end Phi.Tr
end

section -- Phi.Gap.Upper
/-! # The upper bound from a single ring, by the mass gap (owner: helper4) -/

namespace Phi.Gap
noncomputable section
open Filter Topology MeasureTheory RealInnerProductSpace Circ Tr
open Te (inner_eq_integral)

section
variable {σ : Type} [Fintype σ] (C : Chain σ) {r : ℝ} (hr : 0 < r) (h : ∀ A, C.Decays r (mon A))
include hr h

theorem Chain.mom_gap (t : ℕ) (V : Te.LTwo (σ → ℝ)) : ⟪V, (C.nice.op ^ (t + 1)) V⟫ - ⟪C.O, V⟫ * ⟪C.O, V⟫
    ≤ r * (⟪V, (C.nice.op ^ t) V⟫ - ⟪C.O, V⟫ * ⟪C.O, V⟫) := by
  have d : Dense ((Submodule.span ℝ (Set.range mon)).map C.vec : Set (Te.LTwo (σ → ℝ))) := by
    rw [Submodule.dense_iff_topologicalClosure_eq_top, Submodule.topologicalClosure_eq_top_iff, Submodule.eq_bot_iff]
    --> ⊢ ∀ x ∈ (Submodule.map C.vec (Submodule.span ℝ (Set.range mon)))ᗮ, x = 0
    refine fun U hU => Lp.eq_zero_iff_ae_eq_zero.2 (C.total (Lp.memLp U) fun A => ?_)
    --> U : ↥(Te.LTwo (σ → ℝ));  hU : U ∈ (Submodule.map C.vec (Submodule.span ℝ (Set.range mon)))ᗮ
    --> A : Multiset σ  ⊢ ∫ (φ : σ → ℝ), ↑↑U φ * ((MvPolynomial.eval φ) (mon A) * C.Ω φ) = 0
    rw [← inner_eq_integral .rfl (C.vec_ae _), real_inner_comm]
    --> ⊢ ⟪C.vec (mon A), U⟫ = 0
    exact hU _ ⟨_, Submodule.subset_span ⟨A, rfl⟩, rfl⟩
  induction V using d.induction with
  --> ⊢ IsClosed {x | ⟪x, (⋯.op ^ (t + 1)) x⟫ - ⟪C.O, x⟫ * ⟪C.O, x⟫ ≤ r * (⟪x, (⋯.op ^ t) x⟫ - ⟪C.O, x⟫ * ⟪C.O, x⟫)}
  | isClosed => exact isClosed_le (by fun_prop) (by fun_prop)
  | mem V hV =>
    --> hV : V ∈ ↑(Submodule.map C.vec (Submodule.span ℝ (Set.range mon)))
    obtain ⟨p, hp, rfl⟩ := hV
    --> p : MvPolynomial σ ℝ;  hp : p ∈ ↑(Submodule.span ℝ (Set.range mon))
    --> ⊢ ⟪C.vec p, (⋯.op ^ (t + 1)) (C.vec p)⟫ - ⟪C.O, C.vec p⟫ * ⟪C.O, C.vec p⟫ ≤ r * (⟪C.vec p, (⋯.op ^ t) (C.vec p)⟫ - ⟪C.O, C.vec p⟫ * ⟪C.O, C.vec p⟫)
    exact C.B_succ_le t hr (C.decays_span p (Set.forall_mem_range.2 h) hp)

theorem Chain.trPow_le {M : ℕ} (hM : 2 ≤ M) (k : ℕ) : trPow C.K (M + k) ≤ r ^ k * trPow C.K M + 1 := by
  induction k with
  --> ⊢ trPow C.K (M + 0) ≤ r ^ 0 * trPow C.K M + 1
  | zero => simp
  | succ k ih =>
    --> ih : trPow C.K (M + k) ≤ r ^ k * trPow C.K M + 1
    --> ⊢ trPow C.K (M + (k + 1)) ≤ r ^ (k + 1) * trPow C.K M + 1
    obtain ⟨j, hj⟩ := Nat.exists_eq_add_of_le' (hM.trans (M.le_add_right k))
    --> j : ℕ;  hj : M + k = j + 2
    have i := int_mul C.mem C.mem
    --> i : Integrable (fun x => C.Ω x * C.Ω x) volume
    have := integral_mono ((C.nice.int_mom (j + 1)).sub i) (((C.nice.int_mom j).sub i).const_mul r) fun x => by
      --> x : σ → ℝ
      --> ⊢ ((fun x => mom C.K (j + 1) (C.K x) (C.K x)) - fun x => C.Ω x * C.Ω x) x ≤ r * ((fun x => mom C.K j (C.K x) (C.K x)) - fun x => C.Ω x * C.Ω x) x
      have e := (C.nice.memK x).coeFn_toLp
      --> e : ↑↑(MemLp.toLp (C.K x) ⋯) =ᵐ[volume] C.K x
      simpa only [C.nice.mom_eq e e, real_inner_comm _ C.O, ← C.nice.kop_eq C.ae, C.eig, Pi.sub_apply]
        using C.mom_gap hr h j (C.nice.memK x).toLp
    --> this : ∫ (x : σ → ℝ), ((fun x => mom C.K (j + 1) (C.K x) (C.K x)) - fun x => C.Ω x * C.Ω x) x ≤ ∫ (x : σ → ℝ), r * ((fun x => mom C.K j (C.K x) (C.K x)) - fun x => C.Ω x * C.Ω x) x
    simp only [integral_const_mul, integral_sub' (C.nice.int_mom _) i, ← trPow_add_two, ← inner_eq_integral C.ae C.ae,
      C.inner_O] at this
    --> this : trPow C.K (j + 1 + 2) - 1 ≤ r * (trPow C.K (j + 2) - 1)
    rw [hj] at ih
    --> ih : trPow C.K (j + 2) ≤ r ^ k * trPow C.K M + 1
    rw [show M + (k + 1) = j + 1 + 2 by omega]
    --> ⊢ trPow C.K (j + 1 + 2) ≤ r ^ (k + 1) * trPow C.K M + 1
    linear_combination this + r * ih

end

variable {n N M M' M₀ l : ℕ} [NeZero n] [NeZero N] [NeZero M] [NeZero M'] [NeZero M₀] {V d τ κ e x δ : ℝ}

/-- The excited states contribute little to a torus that is much longer than `M₀`. -/
theorem dens_gap (hn : 10 ^ 21 ≤ n) (hN : 56 * n ≤ N) (hV : V ≤ ringVar n N) (h0 : 2 ≤ M₀) (hM : M₀ ≤ M) (hM' : 2 ≤ M')
    (hd : dens n N M' (9 / 20) V ≤ d) : M * (dens n N M (9 / 20) V - d) * (N / (n : ℝ) ^ 2)
      ≤ Real.exp (M₀ * (dens n N M₀ (9 / 20) V - d) * (N / (n : ℝ) ^ 2) - (M - M₀) * (4 / 5 / n)) := by
  obtain ⟨c, c0, C, e, h⟩ := exists_decays hn hN hV
  --> c : ℝ;  c0 : c > 0;  C : Chain (ZMod N)
  --> e : ∀ (x y : ZMod N → ℝ), transfer n N (9 / 20) V x y = c * C.K x y
  --> h : ∀ (A : Multiset (ZMod N)), (Odd A.card → C.Decays (Real.exp (-(4 / 5 / ↑n))) (mon A)) ∧ (Even A.card → C.Decays (Real.exp (-(4 / 5 / ↑n)) ^ 2) (mon A))
  have g0 : (0 : ℝ) ≤ 9 / 20 := by norm_num
  have hc := formLE_of_dens_le g0 hM' hd C.Ω C.mem
  --> hc : ∫ (x : ZMod N → ℝ) (y : ZMod N → ℝ), C.Ω x * transfer n N (9 / 20) V x y * C.Ω y ≤ Real.exp (d * (↑N / ↑n ^ 2)) * ∫ (x : ZMod N → ℝ), C.Ω x ^ 2
  simp only [e, mul_left_comm _ c, mul_assoc, integral_const_mul, ← kop.eq_1, C.eig, sq (C.Ω _),
    ← inner_eq_integral C.ae C.ae, C.inner_O, mul_one] at hc
  --> hc : c ≤ Real.exp (d * (↑N / ↑n ^ 2))
  have z (M : ℕ) [NeZero M] : Real.exp (M * (dens n N M (9 / 20) V * (N / (n : ℝ) ^ 2))) = c ^ M * trPow C.K M := by
    rw [← log_trPow g0, Real.exp_log ((nice_transfer n N g0 V).trPow_pos M), ← (nice_transfer n N g0 V).cyc_eq, ← C.nice.cyc_eq]
    --> ⊢ ∫ (φ : ZMod M → ZMod N → ℝ), ∏ t, transfer n N (9 / 20) V (φ t) (φ (t + 1)) = c ^ M * ∫ (φ : ZMod M → ZMod N → ℝ), ∏ t, C.K (φ t) (φ (t + 1))
    simp [e, Finset.prod_mul_distrib, integral_const_mul]
  obtain ⟨k, rfl⟩ := Nat.exists_eq_add_of_le hM
  --> k : ℕ;  hM : M₀ ≤ M₀ + k
  --> ⊢ ↑(M₀ + k) * (dens n N (M₀ + k) (9 / 20) V - d) * (↑N / ↑n ^ 2) ≤ Real.exp (… - (↑(M₀ + k) - ↑M₀) * (4 / 5 / ↑n))
  have t := C.trPow_le (Real.exp_pos (-(4 / 5 / n))) (fun A => (Nat.even_or_odd A.card).elim (fun hA => ?_) (h A).1) h0 k
  --> t : trPow C.K (M₀ + k) ≤ Real.exp (-(4 / 5 / ↑n)) ^ k * trPow C.K M₀ + 1
  · have := (z (M₀ + k)).le
    --> this : Real.exp (↑(M₀ + k) * (dens n N (M₀ + k) (9 / 20) V * (↑N / ↑n ^ 2))) ≤ c ^ (M₀ + k) * trPow C.K (M₀ + k)
    grw [t, mul_add_one, pow_add, mul_comm (c ^ M₀), mul_mul_mul_comm, ← z, hc, hc, ← Real.le_log_iff_exp_le (by positivity)] at this
    --> this : ↑(M₀ + k) * … ≤ Real.log (Real.exp (d * (↑N / ↑n ^ 2)) ^ k * Real.exp (-(4 / 5 / ↑n)) ^ k * Real.exp (↑M₀ * (dens n N M₀ (9 / 20) V * (↑N / ↑n ^ 2))) + Real.exp (d * (↑N / ↑n ^ 2)) ^ k * Real.exp (d * (↑N / ↑n ^ 2)) ^ M₀)
    grw [mul_assoc, sub_mul, mul_sub, this, sub_le_iff_le_add, Real.log_le_iff_le_exp (by positivity), Real.exp_add,
      ← Real.add_one_le_exp (Real.exp _), add_one_mul]
    --> ⊢ Real.exp (d * (↑N / ↑n ^ 2)) ^ k * Real.exp (-(4 / 5 / ↑n)) ^ k * Real.exp (↑M₀ * (dens n N M₀ (9 / 20) V * (↑N / ↑n ^ 2))) + Real.exp (d * (↑N / ↑n ^ 2)) ^ k * Real.exp (d * (↑N / ↑n ^ 2)) ^ M₀ ≤ … * Real.exp (↑(M₀ + k) * (d * (↑N / ↑n ^ 2))) + Real.exp (↑(M₀ + k) * (d * (↑N / ↑n ^ 2)))
    simp only [← Real.exp_nat_mul, ← Real.exp_add, Nat.cast_add]
    --> ⊢ Real.exp (↑k * (d * (↑N / ↑n ^ 2)) + ↑k * -(4 / 5 / ↑n) + ↑M₀ * …) + Real.exp (↑k * (d * (↑N / ↑n ^ 2)) + ↑M₀ * (d * (↑N / ↑n ^ 2))) ≤ Real.exp (… - (↑M₀ + ↑k - ↑M₀) * (4 / 5 / ↑n) + (↑M₀ + ↑k) * (d * (↑N / ↑n ^ 2))) + Real.exp ((↑M₀ + ↑k) * (d * (↑N / ↑n ^ 2)))
    apply le_of_eq; /-> ⊢ Real.exp (↑k * (d * (↑N / ↑n ^ 2)) + ↑k * -(4 / 5 / ↑n) + ↑M₀ * (dens n N M₀ (9 / 20) V * (↑N / ↑n ^ 2))) + Real.exp (↑k * (d * (↑N / ↑n ^ 2)) + ↑M₀ * (d * (↑N / ↑n ^ 2))) = Real.exp (↑M₀ * (dens n N M₀ (9 / 20) V - d) * (↑N / ↑n ^ 2) - (↑M₀ + ↑k - ↑M₀) * (4 / 5 / ↑n) + (↑M₀ + ↑k) * (d * (↑N / ↑n ^ 2))) + Real.exp ((↑M₀ + ↑k) * (d * (↑N / ↑n ^ 2))) -/ congr 2 <;> ring
  --> A : Multiset (ZMod N);  hA : Even A.card  ⊢ C.Decays (Real.exp (-(4 / 5 / ↑n))) (mon A)
  · obtain ⟨a, ha⟩ := (h A).2 hA
    --> a : ℝ;  ha : ∀ (t : ℕ), C.B t (mon A) (mon A) ≤ a * (Real.exp (-(4 / 5 / ↑n)) ^ 2) ^ t
    refine ⟨|a|, fun t => ?_⟩
    --> t : ℕ  ⊢ C.B t (mon A) (mon A) ≤ |a| * Real.exp (-(4 / 5 / ↑n)) ^ t
    grw [ha, le_abs_self a, pow_le_of_le_one (Real.exp_pos _).le (Real.exp_le_one_iff.2 (neg_nonpos.2 (by positivity))) two_ne_zero]

/-- One step of the induction on the length `j` of the ring. -/
theorem dens_step {j : ℕ} [NeZero l] [NeZero j] (hn : 10 ^ 21 ≤ n) (h5 : 5 ≤ l) (hl : l ≤ j) (hj : 56 ≤ j) (hjn : j < n)
    (hV : V ≤ ringVar n ((j + 1) * n)) (hx : dens n ((j + 1) * n) (l * n) (9 / 20) V - d ≤ x)
    (hδ : Real.exp (l * (j + 1) * x - 4 / 5 * (j - l)) ≤ j * (j + 1) * δ) (hd : d + δ < dens n (j * n) (n * n) (9 / 20) V) :
    d < dens n ((j + 1) * n) (n * n) (9 / 20) V := by
  have := cast_pos n; have := cast_pos j
  --> this✝ : 0 < ↑n;  this : 0 < ↑j
  refine not_le.1 fun h => hd.not_ge ?_
  --> h : dens n ((j + 1) * n) (n * n) (9 / 20) V ≤ d  ⊢ dens n (j * n) (n * n) (9 / 20) V ≤ d + δ
  have k := dens_gap hn (Nat.mul_le_mul_right n (by omega)) hV (two_le_mul h5) (Nat.mul_le_mul_right n hl) (two_le_mul (by omega)) h
  --> k : ↑(j * n) * (dens n ((j + 1) * n) (j * n) (9 / 20) V - d) * (↑((j + 1) * n) / ↑n ^ 2) ≤ Real.exp (↑(l * n) * (dens n ((j + 1) * n) (l * n) (9 / 20) V - d) * (↑((j + 1) * n) / ↑n ^ 2) - (↑(j * n) - ↑(l * n)) * (4 / 5 / ↑n))
  grw [dens_anti (by norm_num) (two_le_mul (by omega)) (Nat.mul_le_mul_right n hjn), dens_comm, ← sub_le_iff_le_add']
  --> ⊢ dens n (j.succ * n) (j * n) (9 / 20) V - d ≤ δ
  grw [hx] at k
  --> k : … ≤ Real.exp (↑(l * n) * x * (↑((j + 1) * n) / ↑n ^ 2) - …)
  refine le_of_mul_le_mul_left (le_trans ?_ hδ) (by positivity)
  --> ⊢ ↑j * (↑j + 1) * (… - d) ≤ Real.exp (↑l * (↑j + 1) * x - 4 / 5 * (↑j - ↑l))
  push_cast at k
  --> k : ↑j * ↑n * … * ((↑j + 1) * ↑n / ↑n ^ 2) ≤ Real.exp (↑l * ↑n * x * ((↑j + 1) * ↑n / ↑n ^ 2) - (↑j * ↑n - ↑l * ↑n) * (4 / 5 / ↑n))
  exact (le_of_eq (by field)).trans (k.trans_eq (congrArg _ (by field)))

theorem tiny_le {L : ℕ} (hL : 75 ≤ L) : 3 / Real.exp L ≤ 1 / 10 ^ 32 := by
  grw [← hL, ← Real.exp_one_pow, ← Real.exp_one_gt_d9.le]; /-> ⊢ 3 / 2.7182818283 ^ 75 ≤ 1 / 10 ^ 32 -/ norm_num

theorem upper_one_general {L : ℕ} [NeZero L] (h : ∀ᶠ n in atTop, Crude n l τ (9 / 20) κ) (h5 : 5 ≤ l) (hl : l ≤ L) (hL : 75 ≤ L)
    (τ0 : 1 / 10 ^ 6 ≤ τ) (τ1 : 3 / Real.exp l ≤ τ / 2) (hκ : κ ≤ 1) (δ0 : 0 ≤ δ)
    (hx : κ + e + δ + 3 / Real.exp l + 1 / 10 ^ 23 ≤ x) (x1 : l * x ≤ 1 / 10)
    (hδ : Real.exp (l * (L + 1) * x - 4 / 5 * (L - l)) ≤ L * (L + 1) * (δ / 2))
    (he : ∀ᶠ n : ℕ+ in atTop, ¬ GroundGE n (L * n) (9 / 20) (e * L)) : Upper (e + δ + 1 / 10 ^ 24) := by
  apply upper_of_eventually h le_rfl (by linarith only [τ0])
  --> ⊢ ∀ᶠ (n : ℕ+) in atTop, Problem.energyDensity ↑n ≤ e + δ + 1 / 10 ^ 24
  filter_upwards [eventually_pnat (h.and ((eventually_ge_atTop L).and (eventually_ge_atTop (10 ^ 21)))), he]
    with n ⟨h, hn, big⟩ he
  --> n : ℕ+;  h : Crude (↑n) l τ (9 / 20) κ;  hn : L ≤ ↑n;  big : 10 ^ 21 ≤ ↑n
  --> he : ¬GroundGE (↑n) (L * ↑n) (9 / 20) (e * ↑L)
  have : NeZero l := ⟨by omega⟩
  have g0 : (0 : ℝ) ≤ 9 / 20 := by norm_num
  have η := tiny_le hL
  --> η : 3 / Real.exp ↑L ≤ 1 / 10 ^ 32
  have L5 := h5.trans hl
  --> L5 : 5 ≤ L
  have hM := Nat.mul_le_mul_right n hn
  --> hM : L * ↑n ≤ ↑n * ↑n
  have hl' := Nat.mul_le_mul_right n hl
  --> hl' : l * ↑n ≤ L * ↑n
  obtain ⟨V, D, k⟩ : ∃ V D, ∀ (N : ℕ) [NeZero N], L * n ≤ N →
      (V ≤ ringVar n N ∧ ringVar n N ≤ V + 2 / 10 ^ 32) ∧ D ≤ freeD n N ∧ freeD n N ≤ D + 2 / 10 ^ 32 := by
    refine ⟨ringVar n (n * n) - 1 / 10 ^ 32, freeD n (n * n) - 1 / 10 ^ 32, fun N _ hN => ?_⟩
    --> N : ℕ;  x✝ : NeZero N;  hN : L * ↑n ≤ N
    --> ⊢ (ringVar (↑n) (↑n * ↑n) - 1 / 10 ^ 32 ≤ ringVar (↑n) N ∧ ringVar (↑n) N ≤ ringVar (↑n) (↑n * ↑n) - 1 / 10 ^ 32 + 2 / 10 ^ 32) ∧ freeD (↑n) (↑n * ↑n) - 1 / 10 ^ 32 ≤ freeD (↑n) N ∧ freeD (↑n) N ≤ freeD (↑n) (↑n * ↑n) - 1 / 10 ^ 32 + 2 / 10 ^ 32
    have a := And.intro (torusVar_close L5 hn hN hM) (dens_close L5 hn hN hM)
    --> a : (0 ≤ torusVar (↑n) N (↑n * ↑n) - ringVar (↑n) N ∧ torusVar (↑n) N (↑n * ↑n) - ringVar (↑n) N ≤ 3 / Real.exp ↑L) ∧ 0 ≤ dens (↑n) N (↑n * ↑n) 0 0 - freeD (↑n) N ∧ dens (↑n) N (↑n * ↑n) 0 0 - freeD (↑n) N ≤ 3 / Real.exp ↑L
    rw [torusVar_comm, dens_comm] at a
    --> a : (0 ≤ torusVar (↑n) (↑n * ↑n) N - ringVar (↑n) N ∧ torusVar (↑n) (↑n * ↑n) N - ringVar (↑n) N ≤ 3 / Real.exp ↑L) ∧ 0 ≤ dens (↑n) (↑n * ↑n) N 0 0 - freeD (↑n) N ∧ dens (↑n) (↑n * ↑n) N 0 0 - freeD (↑n) N ≤ 3 / Real.exp ↑L
    and_intros <;> linarith only [a, η, torusVar_close L5 hn hM hN, dens_close L5 hn hM hN]
  have w (N : ℕ) [NeZero N] (hN : L * n ≤ N) (C) (hC : V ≤ C ∧ C ≤ V + 2 / 10 ^ 32) :
      |dens n N (n * n) (9 / 20) C - dens n N (n * n) (9 / 20) (torusVar n N (n * n))| ≤ 1 / 10 ^ 25 :=
    (dens_wick (θ := 3 / 10 ^ 26) g0 (by norm_num) (by norm_num) (fun _ hC => h.dens_le g0 (hl'.trans hN) (hl'.trans hM)
      (hC.trans τ0)) (abs_le.2 (by constructor <;> linarith only [hC, (k N hN).1, η, torusVar_close L5 hn hN hM]))).trans
      (by linarith only [hκ])
  have key (i : ℕ) (hi : L + i ≤ n) : ∃ ε, 0 ≤ ε ∧ D - e - δ - 1 / 10 ^ 24 / 2 + ε < dens n ((L + i) * n) (n * n) (9 / 20) V ∧
      Real.exp (l * ((L + i : ℕ) + 1) * x - 4 / 5 * ((L + i : ℕ) - l)) ≤ L * (L + 1) * (ε / 2) := by
    induction i with
    | zero =>
      --> hi : L + 0 ≤ ↑n
      --> ⊢ ∃ ε, 0 ≤ ε ∧ D - e - δ - 1 / 10 ^ 24 / 2 + ε < dens (↑n) ((L + 0) * ↑n) (↑n * ↑n) (9 / 20) V ∧ Real.exp (↑l * (↑(L + 0) + 1) * x - 4 / 5 * (↑(L + 0) - ↑l)) ≤ ↑L * (↑L + 1) * (ε / 2)
      rw [groundGE_iff] at he
      --> he : ¬FormLE (transfer (↑n) (L * ↑n) (9 / 20) (ringVar (↑n) (L * ↑n))) ((freeD (↑n) (L * ↑n) - e) * (↑(L * ↑n) / ↑↑n ^ 2))
      refine ⟨δ, δ0, show _ < dens n (L * n) _ _ _ from ?_, hδ⟩
      --> ⊢ D - e - δ - 1 / 10 ^ 24 / 2 + δ < dens (↑n) (L * ↑n) (↑n * ↑n) (9 / 20) V
      linarith only [not_le.1 (mt (formLE_of_dens_le (M := n * n) g0 (two_le_mul (by omega))) he), (k (L * n) le_rfl).2,
        abs_le.1 (w _ le_rfl _ (k _ le_rfl).1), abs_le.1 (w _ le_rfl V (by norm_num))]
    | succ i ih =>
      --> ih : L + i ≤ ↑n → ∃ ε, 0 ≤ ε ∧ D - e - δ - 1 / 10 ^ 24 / 2 + ε < dens (↑n) ((L + i) * ↑n) (↑n * ↑n) (9 / 20) V ∧ Real.exp (↑l * (↑(L + i) + 1) * x - 4 / 5 * (↑(L + i) - ↑l)) ≤ ↑L * (↑L + 1) * (ε / 2)
      --> hi : L + (i + 1) ≤ ↑n
      --> ⊢ ∃ ε, 0 ≤ ε ∧ D - e - δ - 1 / 10 ^ 24 / 2 + ε < dens (↑n) ((L + (i + 1)) * ↑n) (↑n * ↑n) (9 / 20) V ∧ Real.exp (↑l * (↑(L + (i + 1)) + 1) * x - 4 / 5 * (↑(L + (i + 1)) - ↑l)) ≤ ↑L * (↑L + 1) * (ε / 2)
      obtain ⟨ε, ε0, h1, h2⟩ := ih (by omega)
      --> ε : ℝ;  ε0 : 0 ≤ ε
      --> h1 : D - e - δ - 1 / 10 ^ 24 / 2 + ε < dens (↑n) ((L + i) * ↑n) (↑n * ↑n) (9 / 20) V
      --> h2 : Real.exp (↑l * (↑(L + i) + 1) * x - 4 / 5 * (↑(L + i) - ↑l)) ≤ ↑L * (↑L + 1) * (ε / 2)
      have hN : L * n ≤ (L + i + 1) * n := Nat.mul_le_mul_right n (by omega)
      have a := k _ hN
      --> a : (V ≤ ringVar (↑n) ((L + i + 1) * ↑n) ∧ ringVar (↑n) ((L + i + 1) * ↑n) ≤ V + 2 / 10 ^ 32) ∧ D ≤ freeD (↑n) ((L + i + 1) * ↑n) ∧ freeD (↑n) ((L + i + 1) * ↑n) ≤ D + 2 / 10 ^ 32
      refine ⟨ε / 2, by positivity, dens_step (j := L + i) (x := x) (δ := ε / 2) big h5 (by omega) (by omega) hi a.1.1 ?_
        (by grw [h2]; gcongr <;> omega) (by linarith only [h1]), ?_⟩
      --> ⊢ dens (↑n) ((L + i + 1) * ↑n) (l * ↑n) (9 / 20) V - (D - e - δ - 1 / 10 ^ 24 / 2 + ε / 2) ≤ x
      · linarith only [a.2, hx, ε0, dens_close h5 (hl.trans hn) (hl'.trans hN) le_rfl, h.dens_le (C := V) g0 (hl'.trans hN) le_rfl
          (abs_le.2 (by constructor <;> linarith only [a.1, τ0, τ1, torusVar_close h5 (hl.trans hn) (hl'.trans hN) le_rfl]))]
      --> ⊢ Real.exp (↑l * (↑(L + (i + 1)) + 1) * x - 4 / 5 * (↑(L + (i + 1)) - ↑l)) ≤ ↑L * (↑L + 1) * (ε / 2 / 2)
      · grw [← mul_div_assoc, ← h2, ← Real.exp_log two_pos, ← Real.exp_sub, Real.exp_le_exp]
        --> ⊢ ↑l * (↑(L + (i + 1)) + 1) * x - 4 / 5 * (↑(L + (i + 1)) - ↑l) ≤ ↑l * (↑(L + i) + 1) * x - 4 / 5 * (↑(L + i) - ↑l) - Real.log 2
        push_cast; /-> ⊢ ↑l * (↑L + (↑i + 1) + 1) * x - 4 / 5 * (↑L + (↑i + 1) - ↑l) ≤ ↑l * (↑L + ↑i + 1) * x - 4 / 5 * (↑L + ↑i - ↑l) - Real.log 2 -/ linarith only [x1, Real.log_two_lt_d9]
  obtain ⟨ε, ε0, h1, -⟩ := key (n - L) (by omega)
  --> ε : ℝ;  ε0 : 0 ≤ ε
  --> h1 : D - e - δ - 1 / 10 ^ 24 / 2 + ε < dens (↑n) ((L + (↑n - L)) * ↑n) (↑n * ↑n) (9 / 20) V
  simp only [Nat.add_sub_cancel' hn] at h1
  --> h1 : D - e - δ - 1 / 10 ^ 24 / 2 + ε < dens (↑n) (↑n * ↑n) (↑n * ↑n) (9 / 20) V
  rw [energyDensity_eq]
  --> ⊢ dens (↑n) (↑n * ↑n) (↑n * ↑n) 0 0 - dens (↑n) (↑n * ↑n) (↑n * ↑n) (9 / 20) (torusVar (↑n) (↑n * ↑n) (↑n * ↑n)) ≤ e + δ + 1 / 10 ^ 24
  linarith only [ε0, h1, η, abs_le.1 (w _ hM V (by norm_num)), (k _ hM).2, dens_close L5 hn hM hM]

/-- The upper bound from one ring. -/
theorem upper_one {L : ℕ} [NeZero L] (h : CrudeBound (9 / 20) κ) (hκ : κ ≤ 1 / 100) (hL : 122 ≤ L) (he0 : e ≤ -85 / 10 ^ 4)
    (he : ∀ᶠ n : ℕ+ in atTop, ¬ GroundGE n (L * n) (9 / 20) (e * L)) : Upper (e + 1 / 10 ^ 22) := by
  refine le_trans (upper_one_general (l := 56) (x := 151 / 10 ^ 5) (δ := 9 / 10 ^ 23) h (by omega) (by omega) (by omega) le_rfl
    (eta_le.trans (by norm_num)) (by linarith) (by norm_num) (by linarith [eta_le]) (by norm_num) ?_ he) (by linarith)
  --> ⊢ Real.exp (↑56 * (↑L + 1) * (151 / 10 ^ 5) - 4 / 5 * (↑L - ↑56)) ≤ ↑L * (↑L + 1) * (9 / 10 ^ 23 / 2)
  rify at hL
  --> hL : 122 ≤ ↑L
  trans Real.exp (-(42 : ℕ))
  --> ⊢ Real.exp (↑56 * (↑L + 1) * (151 / 10 ^ 5) - 4 / 5 * (↑L - ↑56)) ≤ Real.exp (-↑42)
  · gcongr; push_cast; /-> ⊢ 56 * (↑L + 1) * (151 / 10 ^ 5) - 4 / 5 * (↑L - 56) ≤ -42 -/ linarith
  --> ⊢ Real.exp (-↑42) ≤ ↑L * (↑L + 1) * (9 / 10 ^ 23 / 2)
  · grw [← hL, ← hL, Real.exp_neg, ← Real.exp_one_pow, ← Real.exp_one_gt_d9.le]; /-> ⊢ (2.7182818283 ^ 42)⁻¹ ≤ 122 * (122 + 1) * (9 / 10 ^ 23 / 2) -/ norm_num

end
end Phi.Gap
end

section -- Phi.Te.Final
/-! # From bounds on ring traces to the true Hamiltonian, and to `Upper` (owner: helper6) -/

namespace Phi.Tf
noncomputable section
open Fk Circ Mp Ke Numerics Filter

variable {ι : Type} [Fintype ι] [DecidableEq ι] {S : Sys ι ι} {e E : ℝ}

/-- The expectation of the model of `H - e L`, per unit length. -/
abbrev ringEn (a : ℕ) (S : Sys ι ι) (e : ℝ) : ℝ := ringTan mod_L ((op a).sys S) (lift ((op a).proj ι) ((op a).exit S e)) S

/-- The hypotheses that the lower and the upper bound share. -/
structure Setup (S : Sys ι ι) : Prop where
  facts : FactsKe
  model : FactsMod
  graded : S.Graded
  crude : ∃ κ ≤ 1 / 100, CrudeBound (9 / 20) κ
  sq : ringSq mod_L (S.tilt mod_z) 1 ≤ mod_mom 0
  mom : ringMom mod_L S ≤ mod_mom 1
  momR : ringSq mod_L S (S.R' * S.R - S.R * S.R') ≤ mod_mom 2
  momQ : ringSq mod_L S (S.R' * S.Q - S.Q * S.R') ≤ mod_mom 3
  tilt : ringSq mod_L (S.tilt mod_z) (S.R' * S.R - S.R * S.R') ≤ mod_mom 4

variable (H : Setup S)
include H

theorem Setup.neZero : NeZero mod_L := .of_pos (lt_of_lt_of_le (by decide) H.model.len.1)

variable [NeZero mod_L]

theorem Setup.side {u : ℕ} (hu : u < 2) (he : |e| ≤ 1 / 2) (hE : ∀ e, |e| ≤ 1 → (2 * u - 1) * (E - e - ringEn (2 - u) S e) ≤ 0) :
    ∃ J : RootSeq mod_L, ∀ᶠ n : ℕ+ in atTop, IsCovRoot n _ (J n) ∧ ip (trial n (mod_L * n) S) (trial n _ S) ≤ 1.004 * mod_mom 0 ∧ ∀ Φ,
      u * (2 * |ip Φ (modErr 0 n (J n) (trial n _ S))| - qform _ (price n _) Φ - mod_theta 0 * ip Φ Φ)
        + (2 * u - 1) * (mod_L * (E - e) - ip (trial n _ S) (resid n _ (J n) (e * mod_L) (trial n _ S))) ≤ mod_L * mod_slack (2 - u) := by
  have h := H.facts; have hm := H.model; have L0 := cast_pos mod_L; have t0 := h.top.1
  --> h : FactsKe;  hm : FactsMod;  L0 : 0 < ↑mod_L;  t0 : 10 ≤ ke_top
  obtain ⟨J, hJ, V⟩ := vertex h hm
  --> J : RootSeq mod_L;  hJ : ∀ᶠ (n : ℕ+) in atTop, IsCovRoot (↑n) (mod_L * ↑n) (J n)
  --> V : ∀ a < 3, ∀ᶠ (n : ℕ+) in atTop, Vertex (min a 1) n (potErr a (↑n) (J n))
  obtain ⟨-, y0, y1, sl⟩ := h.slack u hu
  --> y0 : 0 ≤ ke_y u 3;  y1 : |ke_y u 0 / ↑mod_L| ≤ 1 / 2
  --> sl : (ke_y u 0 + ke_y u 2 * ke_T) / ↑mod_L + ke_y u 3 * ke_tail + ke_t 4 + ke_s 4 + ↑u * ke_s 3 < mod_slack (2 - u)
  obtain ⟨-, -, -, -, z1, T0, m0⟩ := h.pos
  --> z1 : 1 < mod_z;  T0 : 0 < mod_mom 0;  m0 : 0 < mod_mom 1
  obtain ⟨e', e1, e2⟩ : ∃ e', |e'| ≤ 1 ∧ (2 * u - 1) * (e' - e) = ke_y u 0 / mod_L := by
    interval_cases u
    --> hu : 0 < 2;  hE : ∀ (e : ℝ), |e| ≤ 1 → (2 * ↑0 - 1) * (E - e - ringEn (2 - 0) S e) ≤ 0
    --> y0 : 0 ≤ ke_y 0 3;  y1 : |ke_y 0 0 / ↑mod_L| ≤ 1 / 2
    --> sl : (ke_y 0 0 + ke_y 0 2 * ke_T) / ↑mod_L + ke_y 0 3 * ke_tail + ke_t 4 + ke_s 4 + ↑0 * ke_s 3 < mod_slack (2 - 0)
    --> ⊢ ∃ e', |e'| ≤ 1 ∧ (2 * ↑0 - 1) * (e' - e) = ke_y 0 0 / ↑mod_L
    exacts [⟨_, (abs_sub ..).trans ((add_le_add he y1).trans_eq (add_halves 1)), by ring⟩,
      ⟨_, (abs_add_le ..).trans ((add_le_add he y1).trans_eq (add_halves 1)), by ring⟩]
  have lt {x y : ℝ} (h0 : 0 < y) (h : x ≤ y) : x < 1.004 * y := h.trans_lt (lt_mul_left h0 (by norm_num))
  have ha := Nat.sub_lt_succ 2 u
  --> ha : 2 - u < Nat.succ 2
  have ψ := isMPS_trial (S.tilt mod_z) mod_L
  --> ψ : IsMPS mod_L (fun n => trial (↑n) (mod_L * ↑n) (S.tilt mod_z)) (S.tilt mod_z) 1
  refine ⟨J, ?_⟩
  filter_upwards [hJ, V 0 three_pos, V _ ha, symbol_approx h hm three_pos, symbol_approx h hm ha, eventually_ge 150,
    (ψ.tendsto_ip ψ).eventually_le_const (lt T0 H.sq), (tendsto_qform_trial S _).eventually_le_const (mul_lt_mul_of_pos_left (lt m0 H.mom) L0),
    tail (L := mod_L) (F := ke_tail) S t0 h.top.2.1 (lt_add_of_le_of_pos (by grw [H.momR, H.momQ, H.tilt]) (by norm_num)),
    (((isTan_resid hm ha J S e').tendsto_ip S).const_mul (2 * u - 1 : ℝ)).eventually_const_le (sub_lt_self _ (mul_pos L0 (sub_pos.2 sl)))]
    with n hJ V0 V d0 d hn hT hq ht en
  --> n : ℕ+;  hJ : IsCovRoot (↑n) (mod_L * ↑n) (J n);  V0 : Vertex (min 0 1) n (potErr 0 (↑n) (J n))
  --> V : Vertex (min (2 - u) 1) n (potErr (2 - u) (↑n) (J n))
  --> d0 : ∀ (k : ZMod (mod_L * ↑n)), |omg (↑n) (mod_L * ↑n) k - symbol 0 (↑n) (mod_L * ↑n) k + omh (↑n) (mod_L * ↑n) k * rel 0 (omh (↑n) (mod_L * ↑n) k)| ≤ 1e-26 * (omh (↑n) (mod_L * ↑n) k * √(omh (↑n) (mod_L * ↑n) k))
  --> d : ∀ (k : ZMod (mod_L * ↑n)), |omg (↑n) (mod_L * ↑n) k - symbol (2 - u) (↑n) (mod_L * ↑n) k + omh (↑n) (mod_L * ↑n) k * rel (2 - u) (omh (↑n) (mod_L * ↑n) k)| ≤ 1e-26 * (omh (↑n) (mod_L * ↑n) k * √(omh (↑n) (mod_L * ↑n) k))
  --> hn : 150 ≤ ↑↑n
  --> hT : ip (trial (↑n) (mod_L * ↑n) (S.tilt mod_z)) (trial (↑n) (mod_L * ↑n) (S.tilt mod_z)) ≤ 1.004 * mod_mom 0
  --> hq : qform (mod_L * ↑n) (fun k => 1 + ksq (↑n) (mod_L * ↑n) k) (trial (↑n) (mod_L * ↑n) S) ≤ ↑mod_L * (1.004 * mod_mom 1)
  --> ht : qform (mod_L * ↑n) (fun k => ksq (↑n) (mod_L * ↑n) k * (ksq (↑n) (mod_L * ↑n) k * (ksq (↑n) (mod_L * ↑n) k + ke_top ^ 2)⁻¹)) (trial (↑n) (mod_L * ↑n) S) ≤ ↑mod_L * ke_tail
  rw [← scale_trial] at hT
  --> hT : ip ((scale mod_z) (trial (↑n) (mod_L * ↑n) S)) ((scale mod_z) (trial (↑n) (mod_L * ↑n) S)) ≤ 1.004 * mod_mom 0
  rw [min_eq_right (Nat.sub_pos_of_lt hu)] at V
  --> V : Vertex 1 n (potErr (2 - u) (↑n) (J n))
  refine ⟨hJ, le_trans (by simpa only [scale_one] using ip_scale_mono (abs_le_abs_of_nonneg zero_le_one z1.le) _) hT, fun Φ => ?_⟩
  --> Φ : Fock (ZMod (mod_L * ↑n))
  simp only [resid, ip_sub_right, ip_smul_right] at en ⊢
  --> ⊢ … + (2 * ↑u - 1) * (↑mod_L * (E - e) - (ip (trial (↑n) (mod_L * ↑n) S) (dGamma (circ (mod_L * ↑n) (omg (↑n) (mod_L * ↑n))) (trial (↑n) (mod_L * ↑n) S) + (9 / 20) • wmul (vpoly (↑n) (mod_L * ↑n) (J n)) (trial (↑n) (mod_L * ↑n) S)) - e * ↑mod_L * ip (trial (↑n) (mod_L * ↑n) S) (trial (↑n) (mod_L * ↑n) S))) ≤ ↑mod_L * mod_slack (2 - u)
  linear_combination (norm := (apply le_of_eq; field)) errors h hm d0 hn (shift_trial _ _ S) hT hq hu d V0 V Φ + ke_y u 3 * ht + en
    + (mod_L : ℝ) * (hE e' e1 + e2) - ip (trial n (mod_L * n) S) (trial n _ S) * (eq_div_iff L0.ne').1 e2

theorem Setup.form (he : |e| ≤ 1 / 2) (hE : ∀ e, |e| ≤ 1 → E - e ≤ ringEn 1 S e) :
    ∃ J : RootSeq mod_L, ∀ᶠ n : ℕ+ in atTop, IsCovRoot n _ (J n) ∧ ip (trial n (mod_L * n) S) (trial n _ S) ≤ 1.004 * mod_mom 0 ∧ ∀ Φ,
      mod_L * (E - e - mod_slack 1) + 2 * |ip Φ (modErr 0 n (J n) (trial n _ S))| ≤ ip (trial n _ S) (resid n _ (J n) (e * mod_L) (trial n _ S))
        + qform _ (fun k => mod_theta 1 * omg n _ k + mod_theta 2 * max (omg n _ k - mod_cut) 0) Φ + mod_theta 0 * ip Φ Φ :=
  (H.side (E := E) one_lt_two he fun e h => by linear_combination (hE e h : _ ≤ ringEn (2 - 1) S e)).imp fun J h =>
    h.mono fun n h => ⟨h.1, h.2.1, fun Φ => by linear_combination h.2.2 Φ⟩

theorem upper (he : -1 / 2 ≤ e ∧ e ≤ -85 / 10 ^ 4) (hE : ∀ e, |e| ≤ 1 → ringEn 2 S e ≤ E - e) (h : E + mod_slack 2 < e) :
    Upper (e + 1 / 10 ^ 22) := by
  obtain ⟨J, hJ⟩ := H.side (e := e) (E := E) two_pos (abs_le.2 ⟨by linear_combination he.1, by linear_combination he.2⟩)
    fun e h => by linear_combination hE e h
  --> J : RootSeq mod_L
  obtain ⟨κ, hκ, C⟩ := H.crude
  --> κ : ℝ;  hκ : κ ≤ 1 / 100;  C : CrudeBound (9 / 20) κ
  refine Gap.upper_one C hκ H.model.len.1 he.2 (Te.ritz _ J _ _ _ (mul_pos (cast_pos mod_L) (sub_pos.2 h)) (regular_trial S _ H.graded)
    (hJ.mono fun _ => And.left) (hJ.mono fun n hn => ?_))
  --> n : ℕ+
  --> ⊢ ip (trial (↑n) (mod_L * ↑n) S) (resid (↑n) (mod_L * ↑n) (J n) (e * ↑mod_L) (trial (↑n) (mod_L * ↑n) S)) ≤ -(↑mod_L * (e - (E + mod_slack 2)))
  linear_combination hn.2.2 0

end
end Phi.Tf
end

section -- Phi.Co.Lower
/-! # Temple's inequality and the lower bound (owner: helper4) -/

namespace Phi.Co
open Filter Circ Fk Mp Te Ke Numerics

theorem temple {L : ℕ} [NeZero L] (J : RootSeq L) {ψ : VecSeq L} (E : ℝ) {δ : ℝ} (δ0 : 0 < δ) (hψ : Regular L ψ) :
    ∀ᶠ n : ℕ+ in atTop, IsCovRoot n (L * n) (J n) → ∀ ℓ : Fock (ZMod (L * n)) →ₗ[ℝ] ℝ, (∀ Φ, scale (-1) Φ = Φ → ℓ Φ = 0 →
      0 ≤ ham n _ (J n) (9 / 20) E Φ Φ ∧ δ + 1e-6 * (ip Φ Φ + qform _ (omg n _) Φ)
        ≤ ham n _ (J n) (9 / 20) E Φ Φ + 2 * ip Φ (resid n _ (J n) E (ψ n)) + ip (ψ n) (resid n _ (J n) E (ψ n))) →
    GroundGE n (L * n) (9 / 20) E := by
  filter_upwards [ham_approx (J := J) hψ E (pow_pos (half_pos δ0) 2), ham_approx (J := J) hψ E (η := δ / 1e7) (by positivity)] with n a b hJ ℓ H
  --> n : ℕ+
  --> a : IsCovRoot (↑n) (L * ↑n) (J n) → (ham (↑n) (L * ↑n) (J n) (9 / 20) E (ψ n) (ψ n) - ip (ψ n) (resid (↑n) (L * ↑n) (J n) E (ψ n))) ^ 2 ≤ (δ / 2) ^ 2 ∧ ∀ (Φ : Fock (ZMod (L * ↑n))), (ham (↑n) (L * ↑n) (J n) (9 / 20) E Φ (ψ n) - ip Φ (resid (↑n) (L * ↑n) (J n) E (ψ n))) ^ 2 ≤ (δ / 2) ^ 2 * (ip Φ Φ + qform (L * ↑n) (omg (↑n) (L * ↑n)) Φ)
  --> b : IsCovRoot (↑n) (L * ↑n) (J n) → (ham (↑n) (L * ↑n) (J n) (9 / 20) E (ψ n) (ψ n) - ip (ψ n) (resid (↑n) (L * ↑n) (J n) E (ψ n))) ^ 2 ≤ δ / 1e7 ∧ ∀ (Φ : Fock (ZMod (L * ↑n))), (ham (↑n) (L * ↑n) (J n) (9 / 20) E Φ (ψ n) - ip Φ (resid (↑n) (L * ↑n) (J n) E (ψ n))) ^ 2 ≤ δ / 1e7 * (ip Φ Φ + qform (L * ↑n) (omg (↑n) (L * ↑n)) Φ)
  --> hJ : IsCovRoot (↑n) (L * ↑n) (J n);  ℓ : Fock (ZMod (L * ↑n)) →ₗ[ℝ] ℝ
  --> H : ∀ (Φ : Fock (ZMod (L * ↑n))), (scale (-1)) Φ = Φ → ℓ Φ = 0 → 0 ≤ ham (↑n) (L * ↑n) (J n) (9 / 20) E Φ Φ ∧ δ + 1e-6 * (ip Φ Φ + qform (L * ↑n) (omg (↑n) (L * ↑n)) Φ) ≤ ham (↑n) (L * ↑n) (J n) (9 / 20) E Φ Φ + 2 * ip Φ (resid (↑n) (L * ↑n) (J n) E (ψ n)) + ip (ψ n) (resid (↑n) (L * ↑n) (J n) E (ψ n))
  have g0 : (0 : ℝ) ≤ 9 / 20 := by norm_num
  have key (Φ) (he : scale (-1) Φ = Φ) (h0 : ℓ Φ = 0) : 0 < ham n _ (J n) (9 / 20) E (Φ + ψ n) (Φ + ψ n) := by
    rw [ham_add hJ g0, ham_comm, ham_comm (ψ n), ham_add hJ g0, ham_add hJ g0, ham_comm (ψ n) Φ]
    --> ⊢ 0 < ham (↑n) (L * ↑n) (J n) (9 / 20) E Φ Φ + ham (↑n) (L * ↑n) (J n) (9 / 20) E Φ (ψ n) + (ham (↑n) (L * ↑n) (J n) (9 / 20) E Φ (ψ n) + ham (↑n) (L * ↑n) (J n) (9 / 20) E (ψ n) (ψ n))
    have e := amgm (t := 0.1 * δ) (s := 1e-6) (((b hJ).2 Φ).trans_eq (congrArg _ (one_mul _).symm)) zero_le_one
      (add_nonneg (ip_self_nonneg _) (qform_nonneg (fun k => (omg_pos k).le) _)) ⟨by positivity, by positivity, le_of_eq (by ring)⟩
    --> e : 2 * |ham (↑n) (L * ↑n) (J n) (9 / 20) E Φ (ψ n) - ip Φ (resid (↑n) (L * ↑n) (J n) E (ψ n))| ≤ 0.1 * δ * 1 + 1e-6 * (ip Φ Φ + qform (L * ↑n) (omg (↑n) (L * ↑n)) Φ)
    grw [← neg_le_abs] at e
    --> e : 2 * -(ham (↑n) (L * ↑n) (J n) (9 / 20) E Φ (ψ n) - ip Φ (resid (↑n) (L * ↑n) (J n) E (ψ n))) ≤ 0.1 * δ * 1 + 1e-6 * (ip Φ Φ + qform (L * ↑n) (omg (↑n) (L * ↑n)) Φ)
    linear_combination e + (H Φ he h0).2 + (abs_le_of_sq_le_sq' (a hJ).1 (half_pos δ0).le).1 + 0.4 * δ0
  --> key : ∀ (Φ : Fock (ZMod (L * ↑n))), (scale (-1)) Φ = Φ → ℓ Φ = 0 → 0 < ham (↑n) (L * ↑n) (J n) (9 / 20) E (Φ + ψ n) (Φ + ψ n)
  refine groundGE_of_even hJ g0 fun p he => (em (ℓ p = 0)).elim (H p he · |>.1) fun h0 => ?_
  --> p : Fock (ZMod (L * ↑n));  he : (scale (-1)) p = p;  h0 : ¬ℓ p = 0
  --> ⊢ 0 ≤ ham (↑n) (L * ↑n) (J n) (9 / 20) E p p
  have := key ((ℓ (ψ n) / ℓ p) • p - ψ n) (by rw [map_sub, map_smul, he, hψ.even])
    (by rw [ℓ.map_sub, ℓ.map_smul, smul_eq_mul, div_mul_cancel₀ _ h0, sub_self])
  --> this : 0 < ham (↑n) (L * ↑n) (J n) (9 / 20) E ((ℓ (ψ n) / ℓ p) • p - ψ n + ψ n) ((ℓ (ψ n) / ℓ p) • p - ψ n + ψ n)
  rw [sub_add_cancel, ham_smul, ham_comm, ham_smul, ← mul_assoc] at this
  --> this : 0 < ℓ (ψ n) / ℓ p * (ℓ (ψ n) / ℓ p) * ham (↑n) (L * ↑n) (J n) (9 / 20) E p p
  exact (pos_of_mul_pos_right this (mul_self_nonneg _)).le

variable {ι : Type} [Fintype ι] [DecidableEq ι] {S : Sys ι ι} {e e₁ E E₁ f : ℝ} [NeZero mod_L] (fl : FactsLPA) (fw : FactsWt) (fc : FactsCo)
  (H : Tf.Setup S) (hF : FluxLE mod_L ((op 0).sys S) (lift ((op 0).proj ι) ((op 0).exit S e₁)) f) (hE : ∀ e, |e| ≤ 1 → E - e ≤ Tf.ringEn 1 S e)
include fl fw fc H hF hE

theorem stage {a : ℕ} (ha : a < 2) (h0 : -(1 / 2) ≤ e) (he : e ≤ -0.008538) (h : co_cost a (f ^ 2) e₁ e < E)
    (G : ∀ᶠ n : ℕ+ in atTop, GroundGE n (mod_L * n) (9 / 20) E₁) (hg : e * mod_L - (E₁ + 8 / 5) < -co_gap a) :
    ∀ᶠ n : ℕ+ in atTop, GroundGE n (mod_L * n) (9 / 20) (e * mod_L) := by
  obtain ⟨J, hJ⟩ := H.form (abs_le.2 ⟨h0, he.trans (by norm_num)⟩) hE
  --> J : RootSeq mod_L
  obtain ⟨F, hf, h⟩ := ((Continuous.tendsto (f := fun f => co_cost a (f ^ 2) e₁ e) (by unfold co_cost; fun_prop) f).eventually_lt_const h).exists_gt
  --> F : ℝ;  hf : f < F;  h : co_cost a (F ^ 2) e₁ e < E
  obtain ⟨F0, R⟩ := hF.dual fw (isTan_resid H.model three_pos J S e₁) F hf
  --> F0 : 0 < F
  --> R : ∀ᶠ (n : ℕ+) in atTop, ∀ (Φ : Fock (ZMod (mod_L * ↑n))), ∀ t > 0, 2 * |ip Φ ((fun n => resid (↑n) (mod_L * ↑n) (J n) (e₁ * ↑mod_L) (trial (↑n) (mod_L * ↑n) S) - modErr 0 (↑n) (J n) (trial (↑n) (mod_L * ↑n) S)) n)| ≤ F * (t * size mod_L (↑n) Φ + ↑mod_L / t)
  obtain ⟨Δ0, σ0, t0, μ0, B⟩ := fc.budget.2 a ha
  --> Δ0 : 0 < co_gap a;  σ0 : 0 < co_share a;  t0 : 0 < co_t a;  μ0 : 0 < co_mu a
  --> B : co_share a * co_K + (mod_theta 0 + co_t a * (↑mod_L / wt_cu) + co_mu a + 1e-6) ≤ (1 - co_share a) * co_gap a
  have L0 := cast_pos mod_L; have := fc.budget.1; have := fc.sign.1; have := fw.cu
  --> L0 : 0 < ↑mod_L;  this✝¹ : 0 < co_K;  this✝ : 0 ≤ mod_theta 0;  this : 0 < wt_cu
  have σ1 := nonneg_of_mul_nonneg_left (B.trans' (by positivity)) Δ0
  --> σ1 : 0 ≤ 1 - co_share a
  have g0 : (0 : ℝ) ≤ 9 / 20 := by norm_num
  filter_upwards [hJ, R, G, Gap.gapBound mod_L (le_trans (by decide) fc.ends.2.2.1), eventually_exp_le hg, stable fl fc he, symbol_le fw fc ha,
    temple J (e * mod_L) (mul_pos L0 (sub_pos.2 h)) (regular_trial S _ H.graded)] with n ⟨hJ, hψ, M⟩ R G gap h1 K W T
  --> n : ℕ+;  hJ : IsCovRoot (↑n) (mod_L * ↑n) (J n)
  --> hψ : ip (trial (↑n) (mod_L * ↑n) S) (trial (↑n) (mod_L * ↑n) S) ≤ 1.004 * mod_mom 0
  --> M : ∀ (Φ : Fock (ZMod (mod_L * ↑n))), ↑mod_L * (E - e - mod_slack 1) + 2 * |ip Φ (modErr 0 (↑n) (J n) (trial (↑n) (mod_L * ↑n) S))| ≤ ip (trial (↑n) (mod_L * ↑n) S) (resid (↑n) (mod_L * ↑n) (J n) (e * ↑mod_L) (trial (↑n) (mod_L * ↑n) S)) + qform (mod_L * ↑n) (fun k => mod_theta 1 * omg (↑n) (mod_L * ↑n) k + mod_theta 2 * max (omg (↑n) (mod_L * ↑n) k - mod_cut) 0) Φ + mod_theta 0 * ip Φ Φ
  --> R : ∀ (Φ : Fock (ZMod (mod_L * ↑n))), ∀ t > 0, 2 * |ip Φ (… - …)| ≤ …
  --> G : GroundGE (↑n) (mod_L * ↑n) (9 / 20) E₁
  --> gap : ∀ (E : ℝ), GroundGE (↑n) (mod_L * ↑n) (9 / 20) E → SecondGE (↑n) (mod_L * ↑n) (9 / 20) (E + 8 / 5)
  --> h1 : Real.exp ((e * ↑mod_L - (E₁ + 8 / 5)) / ↑↑n) ≤ 1 + -co_gap a / ↑↑n
  --> K : ∀ (J : ZMod (mod_L * ↑n) → ℝ), IsCovRoot (↑n) (mod_L * ↑n) J → ∀ (p : Fock (ZMod (mod_L * ↑n))), qform (mod_L * ↑n) (fun k => (1 - slow k) * omg (↑n) (mod_L * ↑n) k) p ≤ ham (↑n) (mod_L * ↑n) J (9 / 20) (e * ↑mod_L) p p + co_K * ip p p
  --> W : ∀ (k : ZMod (mod_L * ↑n)), co_t a * (wt_eval (ksq (↑n) (mod_L * ↑n) k))⁻¹ + (mod_theta 1 * omg (↑n) (mod_L * ↑n) k + mod_theta 2 * max (omg (↑n) (mod_L * ↑n) k - mod_cut) 0) + 1e-6 * omg (↑n) (mod_L * ↑n) k ≤ co_share a * ((1 - slow k) * omg (↑n) (mod_L * ↑n) k)
  obtain ⟨ℓ, hℓ⟩ := ham_second hJ g0 (gap _ G)
  --> ℓ : Fock (ZMod (mod_L * ↑n)) →ₗ[ℝ] ℝ
  --> hℓ : ∀ (p : Fock (ZMod (mod_L * ↑n))), (scale (-1)) p = p → ℓ p = 0 → 0 ≤ ham (↑n) (mod_L * ↑n) (J n) (9 / 20) (E₁ + 8 / 5) p p
  refine T hJ ℓ fun Φ he h0 => ?_
  --> Φ : Fock (ZMod (mod_L * ↑n));  he : (scale (-1)) Φ = Φ;  h0 : ℓ Φ = 0
  --> ⊢ 0 ≤ ham (↑n) (mod_L * ↑n) (J n) (9 / 20) (e * ↑mod_L) Φ Φ ∧ ↑mod_L * (E - co_cost a (F ^ 2) e₁ e) + 1e-6 * (ip Φ Φ + qform (mod_L * ↑n) (omg (↑n) (mod_L * ↑n)) Φ) ≤ ham (↑n) (mod_L * ↑n) (J n) (9 / 20) (e * ↑mod_L) Φ Φ + 2 * ip Φ (resid (↑n) (mod_L * ↑n) (J n) (e * ↑mod_L) (trial (↑n) (mod_L * ↑n) S)) + ip (trial (↑n) (mod_L * ↑n) S) (resid (↑n) (mod_L * ↑n) (J n) (e * ↑mod_L) (trial (↑n) (mod_L * ↑n) S))
  have := cast_pos n; have I0 := ip_self_nonneg Φ
  --> this : 0 < ↑↑n;  I0 : 0 ≤ ip Φ Φ
  rw [neg_div, ← sub_eq_add_neg] at h1
  --> h1 : Real.exp ((e * ↑mod_L - (E₁ + 8 / 5)) / ↑↑n) ≤ 1 - co_gap a / ↑↑n
  have I : co_gap a * ip Φ Φ ≤ ham n _ (J n) (9 / 20) (e * mod_L) Φ Φ := by
    grw [← ham_ge (b := 0) hJ g0 g0 (by positivity) (sub_nonneg.1 ((Real.exp_nonneg _).trans h1)) (hℓ Φ he h0)
      (E := e * mod_L) fun v => by grw [← h1, ← Real.exp_add, add_zero]; exact (congrArg _ (by ring)).le, ← qform_nonneg fun k => (omg_pos k).le]
    --> ⊢ co_gap a * ip Φ Φ ≤ co_gap a / ↑↑n * 0 + ↑↑n * (co_gap a / ↑↑n - 0) * ip Φ Φ
    apply le_of_eq; /-> ⊢ co_gap a * ip Φ Φ = co_gap a / ↑↑n * 0 + ↑↑n * (co_gap a / ↑↑n - 0) * ip Φ Φ -/ field
  --> I : co_gap a * ip Φ Φ ≤ ham (↑n) (mod_L * ↑n) (J n) (9 / 20) (e * ↑mod_L) Φ Φ
  refine ⟨I.trans' (by positivity), ?_⟩
  --> ⊢ ↑mod_L * (E - co_cost a (F ^ 2) e₁ e) + 1e-6 * (ip Φ Φ + qform (mod_L * ↑n) (omg (↑n) (mod_L * ↑n)) Φ) ≤ ham (↑n) (mod_L * ↑n) (J n) (9 / 20) (e * ↑mod_L) Φ Φ + 2 * ip Φ (resid (↑n) (mod_L * ↑n) (J n) (e * ↑mod_L) (trial (↑n) (mod_L * ↑n) S)) + ip (trial (↑n) (mod_L * ↑n) S) (resid (↑n) (mod_L * ↑n) (J n) (e * ↑mod_L) (trial (↑n) (mod_L * ↑n) S))
  replace W := qform_mono W Φ
  --> W : qform (mod_L * ↑n) (fun k => …) Φ ≤ qform (mod_L * ↑n) (fun k => …) Φ
  rw [qform_add, qform_add] at W
  --> W : qform (mod_L * ↑n) (fun k => …) Φ + qform (mod_L * ↑n) (fun k => … + …) Φ + qform (mod_L * ↑n) (fun k => 1e-6 * omg (↑n) (mod_L * ↑n) k) Φ ≤ …
  specialize R Φ _ (div_pos t0 F0)
  --> R : … ≤ F * (co_t a / F * size mod_L (↑n) Φ + ↑mod_L / (co_t a / F))
  specialize M Φ
  --> M : ↑mod_L * (E - e - mod_slack 1) + 2 * |ip Φ (modErr 0 (↑n) (J n) (trial (↑n) (mod_L * ↑n) S))| ≤ ip (trial (↑n) (mod_L * ↑n) S) (resid (↑n) (mod_L * ↑n) (J n) (e * ↑mod_L) (trial (↑n) (mod_L * ↑n) S)) + qform (mod_L * ↑n) (fun k => mod_theta 1 * omg (↑n) (mod_L * ↑n) k + mod_theta 2 * max (omg (↑n) (mod_L * ↑n) k - mod_cut) 0) Φ + mod_theta 0 * ip Φ Φ
  grw [← neg_le_abs] at R M
  --> M : ↑mod_L * (E - e - mod_slack 1) + 2 * -… ≤ …
  --> R : 2 * -ip Φ (resid (↑n) (mod_L * ↑n) (J n) (e₁ * ↑mod_L) (trial (↑n) (mod_L * ↑n) S) - modErr 0 (↑n) (J n) (trial (↑n) (mod_L * ↑n) S)) ≤ F * (co_t a / F * size mod_L (↑n) Φ + ↑mod_L / (co_t a / F))
  have s := ip_self_nonneg (co_mu a • Φ + (mod_L * (e₁ - e)) • trial n _ S)
  --> s : 0 ≤ ip (co_mu a • Φ + (↑mod_L * (e₁ - e)) • trial (↑n) (mod_L * ↑n) S) (co_mu a • Φ + (↑mod_L * (e₁ - e)) • trial (↑n) (mod_L * ↑n) S)
  simp only [qform_const_mul, resid, size, ip_sub_right, ip_add_right, ip_add_left, ip_smul_right, ip_smul_left, ip_comm _ Φ] at W R M s ⊢
  --> W : co_t a * qform (mod_L * ↑n) (fun k => …) Φ + … + 1e-6 * qform (mod_L * ↑n) (omg (↑n) (mod_L * ↑n)) Φ ≤ co_share a * qform (mod_L * ↑n) (fun k => (1 - slow k) * omg (↑n) (mod_L * ↑n) k) Φ
  --> M : … ≤ ip (trial (↑n) (mod_L * ↑n) S) (dGamma (circ (mod_L * ↑n) (omg (↑n) (mod_L * ↑n))) (trial (↑n) (mod_L * ↑n) S)) + 9 / 20 * ip (trial (↑n) (mod_L * ↑n) S) (wmul (vpoly (↑n) (mod_L * ↑n) (J n)) (trial (↑n) (mod_L * ↑n) S)) - e * ↑mod_L * ip (trial (↑n) (mod_L * ↑n) S) (trial (↑n) (mod_L * ↑n) S) + … + mod_theta 0 * ip Φ Φ
  --> s : 0 ≤ co_mu a * (co_mu a * ip Φ Φ + ↑mod_L * (e₁ - e) * ip Φ (trial (↑n) (mod_L * ↑n) S)) + ↑mod_L * (e₁ - e) * (co_mu a * ip Φ (trial (↑n) (mod_L * ↑n) S) + ↑mod_L * (e₁ - e) * ip (trial (↑n) (mod_L * ↑n) S) (trial (↑n) (mod_L * ↑n) S))
  --> ⊢ (long)
  linear_combination (norm := (rw [co_cost]; apply le_of_eq; field)) R + M + W + co_share a * K _ hJ Φ + ip Φ Φ * B + (1 - co_share a) * I
    + (s + (mod_L * (e₁ - e)) ^ 2 * hψ) / co_mu a

theorem lower (he : -0.4 ≤ e ∧ e ≤ -0.008538) (h : co_need (f ^ 2) e₁ e < E) : Lower (e - 1e-26) := by
  obtain ⟨-, -, L1, -, s0, s1⟩ := fc.ends
  --> L1 : 80 ≤ mod_L;  s0 : 0 ≤ co_step;  s1 : co_step ≤ 0.1
  have C := LPA.crudeBound₀ fl
  --> C : CrudeBound (9 / 20) lpa_kappa0
  have L2 : 56 ≤ mod_L := le_trans (by decide) L1
  have τ : 3 / Real.exp mod_L ≤ 1e-34 := by grw [← L1, ← Real.exp_one_pow, ← Real.exp_one_gt_d9]; /-> ⊢ 3 / 2.7182818283 ^ 80 ≤ 1e-34 -/ norm_num
  have κ : lpa_kappa0 - 0.008538 ≤ 1 := le_of_not_ge fun h => (fc.budget.2 0 two_pos).1.not_ge (by grw [co_gap, if_pos rfl, ← h, ← L1]; /-> h : 1 ≤ lpa_kappa0 - 8538e-6  ⊢ 1.599999 - ↑80 * 1 ≤ 0 -/ norm_num)
  replace h := max_lt_iff.1 h
  --> h : co_cost 0 (f ^ 2) e₁ (e - co_step) < E ∧ co_cost 1 (f ^ 2) e₁ e < E
  refine le_trans (sub_le_sub_left ?_ e) <| Tr.lower_general (τ := 1 / 10 ^ 6) (Eventually.mono C fun n h N M _ _ hN hM =>
    h N M ((Nat.mul_le_mul_right n L2).trans hN) ((Nat.mul_le_mul_right n L2).trans hM)) le_rfl (le_trans (by decide) L1) (τ.trans (by norm_num)) le_rfl <|
    stage fl fw fc H hF hE one_lt_two (he.1.trans' (by norm_num)) he.2 h.2 (stage fl fw fc H hF hE two_pos (by linear_combination he.1 + s1)
      ((sub_le_self e s0).trans he.2) h.1 (Tr.crudeRing _ _ (by norm_num) C _ L2) ?_) ?_
  --> ⊢ Tr.fsErr mod_L (1 / 10 ^ 6) lpa_kappa0 ≤ 1e-26
  · grw [Tr.fsErr, sub_le_iff_le_add.1 κ, τ]; /-> ⊢ 1e-34 * (3 + 4 * (1 + 8538e-6 + 27 / 20 * (1 / 10 ^ 6) ^ 2) / (1 / 10 ^ 6)) ≤ 1e-26 -/ norm_num
  --> ⊢ (e - co_step) * ↑mod_L - (-lpa_kappa0 * ↑mod_L + 8 / 5) < -co_gap 0
  all_goals simp only [co_gap, one_ne_zero, if_true, if_false]; linarith only [mul_le_mul_of_nonneg_left (add_le_add he.2 s0) (cast_pos mod_L).le]

end Phi.Co
end

section -- Phi.Defs.Flux
/-! # The system whose output the sketch measures (owner: lead).  Its rows are `(mid ⊕ u) ⊕ ζ`. -/

namespace Phi.Fx
noncomputable section
open Matrix Kronecker

variable {ι κ K : Type} [Fintype ι] [DecidableEq ι] [Fintype κ] [DecidableEq κ]

/-- The block column `(c i • X)ᵢ`. -/
def bcol (c : K → ℝ) (X : Matrix ι κ ℝ) : Matrix (K × ι) κ ℝ := of fun p β => c p.1 * X p.2 β

/-- Two outputs: `∑ j < m, c j / (ik + lam j)` applied to the flux, and block `m`, which carries the constant term. -/
structure Filt where
  m : ℕ
  (lam c : ℕ → ℝ)
  θ : ℝ

namespace Filt
variable (w : Filt) (S : Sys ι ι)

def lor (j : Fin (w.m + 1)) : ℝ := if j.1 < w.m then 1 else 0

def aux : Sys (Fin (w.m + 1) × ι) (Fin (w.m + 1) × ι) :=
  ⟨diagonal w.lor ⊗ₖ S.Q - (diagonal fun j : Fin (w.m + 1) => w.lam j) ⊗ₖ 1, diagonal w.lor ⊗ₖ S.R⟩

def feed (B : Matrix ι κ ℝ) : Sys (Fin (w.m + 1) × ι) κ := ⟨bcol w.lor B, bcol (1 - w.lor) B⟩

def out : Matrix (Fin (w.m + 1)) (Fin (w.m + 1)) ℝ := of fun i j => if i.1 < w.m ↔ j.1 < w.m then w.c i * w.c j else 0

def known : Matrix (Fin (w.m + 1)) (Fin (w.m + 1)) ℝ := of fun i j => w.out i j / (w.lam i + w.lam j - 2 * w.θ)

/-- The weight in momentum space that this pays for. -/
def wt : Wt := ⟨w.m, w.c w.m ^ 2 / (2 * w.lam w.m), w.lam,
  fun j => 2 * (w.lam j - w.θ) * ∑ i ∈ .range w.m, w.c j * w.c i / (w.lam j + w.lam i - 2 * w.θ)⟩

end Filt

/-- Row `i` is node `i + 1`. -/
abbrev Mid (M : Op) (ι : Type) := Fin M.m × ι

def link (M : Op) (A : ℕ → ℕ → ℝ) : Matrix (Fin M.m) (Fin M.m) ℝ := of fun i j => A (i + 1) (j + 1)

def mid (M : Op) (S : Sys ι ι) : Sys (Mid M ι) (Mid M ι) :=
  ⟨1 ⊗ₖ S.Q - (diagonal fun i : Fin M.m => M.mu (i + 1)) ⊗ₖ 1 + link M M.A ⊗ₖ S.R, 1 ⊗ₖ S.R + link M M.C ⊗ₖ 1⟩

/-- The free parameters: `Z = ρ / s`, `f = Fᵀ / s`, and `cu` is the weight of the squared remainder `kap * u o`. -/
structure Flux (M : Op) (ι : Type) extends Filt where
  Z : Matrix (Mid M ι) ι ℝ
  f : Matrix ι (Mid M ι) ℝ
  (Za D₀ Vu Vd C : Matrix ι ι ℝ)
  h : ι → ℝ
  (e kap cu : ℝ)

namespace Flux
variable {M : Op} (g : Flux M ι) (S : Sys ι ι) (o : ι) (s : ι → ℝ)

def Y : Sys (Mid M ι) ι := ⟨bcol (fun i => M.A (i.1 + 1) 0) S.R + ((mid M S).Q * g.Z - g.Z * S.Q),
  bcol (fun i => M.C (i.1 + 1) 0) 1 + ((mid M S).R * g.Z - g.Z * S.R)⟩

def leave (M : Op) (S : Sys ι ι) : Sys ι (Mid M ι) := ⟨brow (fun i => M.cA (i.1 + 1)) S.R, brow (fun i => M.cC (i.1 + 1)) 1⟩

def X : Sys ι (Mid M ι) := ⟨(leave M S).Q + (g.f * (mid M S).Q - S.Q * g.f), (leave M S).R + (g.f * (mid M S).R - S.R * g.f)⟩

def G : Sys ι ι := ⟨-g.e • 1 + (leave M S).Q * g.Z + g.f * (g.Y S).Q + (S.Q * g.Za - g.Za * S.Q),
  M.cN • S.R + (leave M S).R * g.Z + g.f * (g.Y S).R + (S.R * g.Za - g.Za * S.R)⟩

def inner : Sys (Mid M ι ⊕ ι) (Mid M ι ⊕ ι) := tri (mid M S) ⟨(g.X S).Q, g.Vd * (g.X S).R⟩ ⟨S.Q - single o o g.kap, g.Vu⟩

def flux : Matrix ι (Mid M ι ⊕ ι) ℝ := fromCols ((g.X S).R - g.Vd * (g.X S).R) (S.R - g.Vu)

abbrev Row := (Mid M ι ⊕ ι) ⊕ Fin (g.m + 1) × ι

def sys : Sys g.Row g.Row := tri (g.inner S o) (g.feed (g.flux S)) (g.aux S)

def entry : Sys g.Row ι :=
  ⟨fromRows (fromRows (g.Y S).Q (g.G S).Q) (g.feed g.D₀).Q, fromRows (fromRows (g.Y S).R ((g.G S).R - g.D₀)) (g.feed g.D₀).R⟩

def source : Matrix g.Row (ι ⊕ ι) ℝ :=
  fromCols ((g.entry S).R * diagonal g.h) (((g.entry S).Q * diagonal (g.h ^ 2) + (g.entry S).R * diagonal (g.h ^ 2) * S.Rᵀ) * g.C)

/-- `F` is an adjoint subsolution for the system whose rates are all lowered by `θ`. -/
structure Subsol (F : Matrix g.Row g.Row ℝ) : Prop where
  psd : F.PosSemidef
  sub : ∀ x, 0 ≤ 2 * (x ⬝ᵥ F *ᵥ ((g.sys S o).Q *ᵥ x + g.θ • x)) + (g.sys S o).R *ᵥ x ⬝ᵥ F *ᵥ (g.sys S o).R *ᵥ x
    + (g.cu * (g.kap * x (.inl (.inr o))) ^ 2 + x ∘ .inr ⬝ᵥ g.out ⊗ₖ diagonal s *ᵥ x ∘ .inr)
  known : ∀ z, Sum.elim 0 z ⬝ᵥ F *ᵥ Sum.elim 0 z ≤ z ⬝ᵥ g.known ⊗ₖ diagonal s *ᵥ z

/-- What the sketch proves. -/
def Bound (τ : ℝ) : Prop := ∀ F, g.Subsol S o s F → ((g.source S)ᵀ * F * g.source S).trace ≤ τ

end Flux

end
end Phi.Fx
end

section -- Phi.Num.Draw
-- BEGIN TRANSLATION

-- END TRANSLATION

structure Numerics.FactsDraw : Prop where
end

section -- Phi.Defs.Reg
/-! # What the generated interfaces in `Phi/Test` share (owner: helper2).  See docs/TESTS.md. -/

namespace Phi

/-- `f` depends only on finitely many entries of the noise of the stages before `s`. -/
def Before {α : Type} (s : ℕ) (f : Chance.Draw → α) : Prop :=
  ∀ d d', (∀ r < s, ∀ j < 2 ^ 48, Numerics.noise d r j = Numerics.noise d' r j) → f d = f d'

end Phi
end

section -- Phi.Ev.Defs
/-! # What the evaluator guarantees (statements: helper2; proofs: helper4).  See docs/EVAL.md. -/

namespace Phi.Ev
noncomputable section
open Numerics

set_option allowUnsafeReducibility true in
attribute [irreducible] ev_reg ev_via ev_job ev_arg ev_start ev_words ev_size ev_n ev_op ev_L ev_La ev_Lb ev_flag ev_axis ev_len ev_sig ev_base ev_ptr0 ev_step ev_stride ev_mul ev_lo ev_ext ev_logs ev_sums ev_pow

abbrev Pos := Fin 5 → ℕ

abbrev app {α : Type} (f : ℕ → ℕ → ℕ → ℕ → ℕ → α) (p : Pos) : α := f (p 0) (p 1) (p 2) (p 3) (p 4)

/-- Axis `5` is the summed one, and later axes are `0`. -/
def view (v : ℕ) (p : Pos) (j : ℕ) : Pos := fun y =>
  (if ev_vmap v y = 5 then j else app (ev_pick (ev_vmap v y)) p) + ev_voff v y

/-- `X` is a possible exact value of register `r`.  `ext` is the untrusted memory. -/
inductive Den (ext : ℕ → ℕ) (d : Chance.Draw) : ℕ → (Pos → ℝ) → Prop
  | static {r X} : ev_kind r = 0 → ev_terms r = 1 →
    (∀ p : Pos, (∀ x, p x < ev_voff (2 * r) x) → |X p - app (arr_mid r) p| ≤ app (arr_rad r) p) → Den ext d r X
  | given {r} : ev_kind r = 1 → ev_terms r = 1 → Den ext d r (app (mid ext r))
  | random {r} : ev_kind r = 2 → ev_terms r = 1 →
    Den ext d r fun p => noise d (ev_vreg (2 * r)) (ev_vreg (2 * r + 1) + ∑ x, p x * ev_voff (2 * r) x)
  | plus {r X Y} : ev_kind r = 3 → ev_terms r = 1 → Den ext d (ev_vreg (2 * r)) X → Den ext d (ev_vreg (2 * r + 1)) Y →
    Den ext d r fun p => X (view (2 * r) p 0) + Y (view (2 * r + 1) p 0)
  | minus {r X Y} : ev_kind r = 4 → ev_terms r = 1 → Den ext d (ev_vreg (2 * r)) X → Den ext d (ev_vreg (2 * r + 1)) Y →
    Den ext d r fun p => X (view (2 * r) p 0) - Y (view (2 * r + 1) p 0)
  | times {r X Y} : ev_kind r = 5 → Den ext d (ev_vreg (2 * r)) X → Den ext d (ev_vreg (2 * r + 1)) Y →
    Den ext d r fun p => ∑ j ∈ Finset.range (ev_terms r), X (view (2 * r) p j) * Y (view (2 * r + 1) p j)
  | look {r X} : ev_kind r = 7 → ev_terms r = 1 → Den ext d (ev_vreg (2 * r)) X → Den ext d r fun p => X fun y => app (ev_source (2 * r) y) p

def past (m : ℕ → ℕ) (t i : ℕ) : ℕ := if i < t then m i else 2 ^ 63 * 3

def mem (ext own : ℕ → ℕ) (i : ℕ) : ℕ := if i < 1073741824 then own i else ext i

def kernel (g : ℕ → ℕ) (p q n : ℕ) : ℕ := ∑ i ∈ Finset.range n, ev_f (g (p + i) + g (q + i))

structure Ran (ext : ℕ → ℕ) (d : Chance.Draw) (job : ℕ) (m : ℕ → ℕ) : Prop where
  mat : ∀ i, 2147483648 ≤ i → ext i = ev_mat i
  eq : ∀ t, m t = step (past m t) (mem ext (past m t)) (kernel (mem ext (past m t))) d (ev_pages job) t
  tiles : ∀ k < ev_count (ev_given job), ∀ lane < 16, tile ext (ev_node0 (ev_given job) + k) lane = 1
  given : ev_total (ev_given job) = 0
  total : ev_total job < 1073741824
  last : m (ev_total job) ≤ 18446744073709551615

def SoundStmt : Prop := ∀ {ext d job m k r X} {n : Pos}, Ran ext d job m → app (ev_output job k r) n = 1 → Den ext d r X →
  ∀ p : Pos, (∀ x, p x < n x) → |X p - omid m (app (ev_addr k) p)| ≤ orad m (app (ev_addr k) p)

def BeforeStmt : Prop := ∀ {job r i s} {ext : Chance.Draw → ℕ → ℕ}, ev_before job r i s = 1 →
  (∀ d d' a, 1073741824 ≤ a → (∀ x < ev_stages, 1073741824 + ev_time job x ≤ a → ∀ j < 2 ^ 48, noise_raw d x j = noise_raw d' x j) →
    ext d a = ext d' a) → Before s fun d => mid (ext d) r i

end
end Phi.Ev
end

section -- Phi.Ev.Word
/-! # Words and numbers -/

namespace Phi.Ev
noncomputable section
open Numerics Finset

lemma q_ge : 1 ≤ ev_q := Real.one_le_exp (div_nonneg (Real.log_nonneg one_le_two) (by norm_num))

lemma q_pow (e : ℕ) : ev_q ^ (64 * e) = 2 ^ e := by
  rw [pow_mul, ev_q, ← Real.exp_nat_mul, Nat.cast_ofNat, mul_div_cancel₀ _ (by norm_num), Real.exp_log two_pos]

lemma unit_pos : 0 < ev_unit := one_div_pos.2 (pow_pos two_pos _)

lemma bound_eq (r : ℕ) : ev_bound r = ev_q ^ r * ev_unit := by
  rw [ev_bound, ev_scale, ev_frac, ← q_pow, mul_right_comm, ← pow_add, Nat.div_add_mod]

lemma scale_eq (e : ℕ) : ev_scale e = ev_bound (64 * e) := by rw [bound_eq, q_pow, ev_scale]

lemma scale_add (e s : ℕ) : ev_scale (e + s) = 2 ^ s * ev_scale e := by unfold ev_scale; /-> ⊢ 2 ^ (e + s) * ev_unit = 2 ^ s * (2 ^ e * ev_unit) -/ ring

lemma bound_shift (r s : ℕ) : ev_bound (r + 64 * s) = 2 ^ s * ev_bound r := by
  rw [bound_eq, bound_eq, pow_add, q_pow]; /-> ⊢ ev_q ^ r * 2 ^ s * ev_unit = 2 ^ s * (ev_q ^ r * ev_unit) -/ ring

lemma bound_pos (r : ℕ) : 0 < ev_bound r := bound_eq r ▸ mul_pos (pow_pos (Real.exp_pos _) _) unit_pos

lemma scale_pos (e : ℕ) : 0 < ev_scale e := scale_eq e ▸ bound_pos _

lemma scale_one : ev_scale 4096 = 1 := mul_one_div_cancel (pow_ne_zero _ two_ne_zero)

lemma bound_mono {a b : ℕ} (h : a ≤ b) : ev_bound a ≤ ev_bound b := by
  rw [bound_eq, bound_eq]
  --> ⊢ ev_q ^ a * ev_unit ≤ ev_q ^ b * ev_unit
  exact mul_le_mul_of_nonneg_right (pow_le_pow_right₀ q_ge h) unit_pos.le

lemma bound_lg (F : FactsEv) (x a : ℕ) : (x + 1) * ev_bound a ≤ ev_bound (ev_lg x a) := by
  have key (x a s : ℕ) : (x + 1) * ev_bound a ≤ ((x / 2 ^ s : ℕ) + 1) * ev_bound (a + 64 * s) := by
    rw [bound_shift, ← mul_assoc, mul_le_mul_iff_left₀ (bound_pos a), mul_comm]
    --> ⊢ ↑x + 1 ≤ 2 ^ s * (↑(x / 2 ^ s) + 1)
    exact_mod_cast Nat.lt_mul_div_succ x (Nat.two_pow_pos s)
  have cut {x a t p : ℕ} (s : ℕ) (h : p = 2 ^ s) : (x + 1) * ev_bound a ≤ (ev_less x t p + 1) * ev_bound (a + ev_more x t s) := by
    rw [ev_less, ev_more, h]
    --> ⊢ (↑x + 1) * ev_bound a ≤ (↑(if x < t then x else x / 2 ^ s) + 1) * ev_bound (a + if x < t then 0 else 64 * s)
    split; /-> h✝ : x < t  ⊢ (↑x + 1) * ev_bound a ≤ (↑x + 1) * ev_bound (a + 0) -/ exacts [le_rfl, key ..]
  have last {x a : ℕ} : (x + 1) * ev_bound a ≤ ev_bound (a + if x < 4096 then ev_logs x else 64 * x) := by
    split
    --> h✝ : x < 4096  ⊢ (↑x + 1) * ev_bound a ≤ ev_bound (a + ev_logs x)
    · have := mul_le_mul_of_nonneg_right (F.logs x ‹_›) (bound_pos a).le
      --> this : ↑(x + 1) * ev_bound a ≤ ev_q ^ ev_logs x * ev_bound a
      push_cast [bound_eq] at this ⊢
      --> this : (↑x + 1) * (ev_q ^ a * ev_unit) ≤ ev_q ^ ev_logs x * (ev_q ^ a * ev_unit)
      --> ⊢ (↑x + 1) * (ev_q ^ a * ev_unit) ≤ ev_q ^ (a + ev_logs x) * ev_unit
      linear_combination this
    --> h✝ : ¬x < 4096  ⊢ (↑x + 1) * ev_bound a ≤ ev_bound (a + 64 * x)
    · simpa only [Nat.div_eq_of_lt x.lt_two_pow_self, Nat.cast_zero, zero_add, one_mul] using key x a x
  simp only [ev_lg, ← add_assoc]
  exact (((last.trans' (cut 6 rfl)).trans' (cut 7 rfl)).trans' (cut 13 rfl)).trans' (cut 26 rfl)

lemma bound_add (F : FactsEv) (a b : ℕ) : ev_bound a + ev_bound b ≤ ev_bound (ev_add a b) := by
  wlog h : a ≤ b
  --> this : FactsEv → ∀ (a b : ℕ), a ≤ b → ev_bound a + ev_bound b ≤ ev_bound (ev_add a b);  h : ¬a ≤ b
  · simpa only [ev_add, add_comm, max_comm, min_comm] using this F b a (by omega)
  --> h : a ≤ b
  rw [ev_add, max_eq_right h, min_eq_left h]
  --> ⊢ ev_bound a + ev_bound b ≤ ev_bound (b + ev_sums (min (b - a) 511))
  generalize e : min (b - a) 511 = x
  --> x : ℕ;  e : min (b - a) 511 = x  ⊢ ev_bound a + ev_bound b ≤ ev_bound (b + ev_sums x)
  obtain ⟨c, rfl⟩ := Nat.exists_eq_add_of_le (show x ≤ b by omega)
  --> c : ℕ;  h : a ≤ x + c;  e : min (x + c - a) 511 = x
  --> ⊢ ev_bound a + ev_bound (x + c) ≤ ev_bound (x + c + ev_sums x)
  have h1 := mul_le_mul_of_nonneg_right (F.sums x (by omega)) (bound_pos c).le
  --> h1 : (1 + ev_q ^ x) * ev_bound c ≤ ev_q ^ (x + ev_sums x) * ev_bound c
  have h2 := bound_mono (show a ≤ c by omega)
  --> h2 : ev_bound a ≤ ev_bound c
  simp only [bound_eq] at h1 h2 ⊢
  --> h1 : (1 + ev_q ^ x) * (ev_q ^ c * ev_unit) ≤ ev_q ^ (x + ev_sums x) * (ev_q ^ c * ev_unit)
  --> h2 : ev_q ^ a * ev_unit ≤ ev_q ^ c * ev_unit
  --> ⊢ ev_q ^ a * ev_unit + ev_q ^ (x + c) * ev_unit ≤ ev_q ^ (x + c + ev_sums x) * ev_unit
  linear_combination h1 + h2

lemma head_spec {x e w r : ℕ} (h : x = ev_head e w r) (hx : x < 2 ^ 64) : ev_e x = e ∧ ev_w x = w ∧ ev_r x = r := by
  unfold ev_head ev_fail ev_e ev_w ev_r at *
  --> h : x = if e < 16384 ∧ w < 2097152 then e + 16384 * w + 34359738368 * r else 9223372036854775808 * 2
  --> ⊢ x % 16384 = e ∧ x / 16384 % 2097152 = w ∧ x / 34359738368 = r
  split at h <;> omega

lemma ite_one {p : Prop} [Decidable p] {a : ℕ} : (if p then a else 0) = 1 ↔ p ∧ a = 1 := by
  split <;> simp [*]

lemma dist_cast (a b : ℕ) : (ev_dist a b : ℤ) = |(a : ℤ) - b| := by
  rw [ev_dist, abs_eq_max_neg]; /-> ⊢ ↑(max a b - min a b) = max (↑a - ↑b) (-(↑a - ↑b)) -/ omega

lemma div_pow_add (x : ℤ) (a b : ℕ) : x / 2 ^ (a + b) = x / 2 ^ a / 2 ^ b := by
  rw [pow_add, Int.ediv_ediv_of_nonneg (by positivity)]

lemma div_limb (x : ℤ) (a l : ℕ) : x / 2 ^ (a + 26 * (l + 1)) = x / 2 ^ (a + 26 * l) / 67108864 :=
  div_pow_add x (a + 26 * l) 26

/-- The integer with digits `s`. -/
def poly (s : ℕ → ℤ) (n : ℕ) : ℤ := ∑ l ∈ range n, s l * 2 ^ (26 * l)

lemma poly_tele {s f : ℕ → ℤ} {n : ℕ} (h : ∀ l < n, s l = f l - 67108864 * f (l + 1)) (hn : f n = 0) : poly s n = f 0 := by
  have := sum_range_sub' (fun l => f l * 2 ^ (26 * l)) n
  --> this : ∑ i ∈ range n, (f i * 2 ^ (26 * i) - f (i + 1) * 2 ^ (26 * (i + 1))) = f 0 * 2 ^ (26 * 0) - f n * 2 ^ (26 * n)
  rw [hn, zero_mul, sub_zero, mul_zero, pow_zero, mul_one] at this
  --> this : ∑ i ∈ range n, (f i * 2 ^ (26 * i) - f (i + 1) * 2 ^ (26 * (i + 1))) = f 0
  exact this ▸ sum_congr rfl fun l hl => by rw [h l (mem_range.1 hl)]; /-> l : ℕ;  hl : l ∈ range n  ⊢ (f l - 67108864 * f (l + 1)) * 2 ^ (26 * l) = f l * 2 ^ (26 * l) - f (l + 1) * 2 ^ (26 * (l + 1)) -/ ring

lemma poly_le {s : ℕ → ℤ} {n : ℕ} {C : ℤ} (h0 : 0 ≤ C) (h : ∀ l < n, |s l| ≤ 67108863 * C) : |poly s n| ≤ C * 2 ^ (26 * n) := by
  unfold poly
  --> ⊢ |∑ l ∈ range n, s l * 2 ^ (26 * l)| ≤ C * 2 ^ (26 * n)
  induction n with
  --> h : ∀ l < 0, |s l| ≤ 67108863 * C  ⊢ |∑ l ∈ range 0, s l * 2 ^ (26 * l)| ≤ C * 2 ^ (26 * 0)
  | zero => simpa
  | succ n ih =>
    --> ih : (∀ l < n, |s l| ≤ 67108863 * C) → |∑ l ∈ range n, s l * 2 ^ (26 * l)| ≤ C * 2 ^ (26 * n)
    --> h : ∀ l < n + 1, |s l| ≤ 67108863 * C
    --> ⊢ |∑ l ∈ range (n + 1), s l * 2 ^ (26 * l)| ≤ C * 2 ^ (26 * (n + 1))
    grw [sum_range_succ, abs_add_le, ih fun l hl => h l (by omega), abs_mul, h n (by omega), abs_pow, abs_two]
    --> ⊢ C * 2 ^ (26 * n) + 67108863 * C * 2 ^ (26 * n) ≤ C * 2 ^ (26 * (n + 1))
    exact le_of_eq (by ring)

variable {m : ℕ → ℕ} {top t a b c k : ℕ} {x y : ℝ}

def limbs (m : ℕ → ℕ) (a n : ℕ) : ℤ := poly (fun l => m (a + l) % 67108864) n + (m (a + n) - 2 ^ 63) * 2 ^ (26 * n)

lemma limbs_zero : limbs m a 0 = m a - 2 ^ 63 := by simp [limbs, poly]

lemma limbs_succ (n : ℕ) : limbs m a (n + 1) = m a % 67108864 + 67108864 * limbs m (a + 1) n := by
  simp only [limbs, poly, sum_range_succ', add_right_comm a 1, ← add_assoc, Nat.mul_succ, pow_add, ← mul_assoc, ← sum_mul, add_zero]
  --> ⊢ (∑ i ∈ range n, ↑(m (a + i + 1)) % 67108864 * 2 ^ (26 * i)) * 2 ^ 26 + ↑(m a) % 67108864 * 2 ^ (26 * 0) + (↑(m (a + n + 1)) - 2 ^ 63) * 2 ^ (26 * n) * 2 ^ 26 = ↑(m a) % 67108864 + 67108864 * (∑ x ∈ range n, ↑(m (a + x + 1)) % 67108864 * 2 ^ (26 * x) + (↑(m (a + n + 1)) - 2 ^ 63) * 2 ^ (26 * n))
  ring

lemma limbs_div (l n : ℕ) : limbs m a (l + n) / 2 ^ (26 * l) = limbs m (a + l) n := by
  induction l generalizing n with
  --> ⊢ limbs m a (0 + n) / 2 ^ (26 * 0) = limbs m (a + 0) n
  | zero => simp
  --> ih : ∀ (n : ℕ), limbs m a (l + n) / 2 ^ (26 * l) = limbs m (a + l) n
  --> ⊢ limbs m a (l + 1 + n) / 2 ^ (26 * (l + 1)) = limbs m (a + (l + 1)) n
  | succ l ih => rw [Nat.mul_succ, div_pow_add, add_right_comm, add_assoc, ih, limbs_succ, add_assoc]; /-> ⊢ (↑(m (a + l)) % 67108864 + 67108864 * limbs m (a + (l + 1)) n) / 2 ^ 26 = limbs m (a + (l + 1)) n -/ omega

lemma limbs_carry {s : ℕ → ℤ} {n : ℕ} (h : ∀ l ≤ n, m (c + 1 + l) = ev_carry (l + 2) (m (c + l)) + s l) :
    limbs m (c + 1) n = poly s (n + 1) := by
  induction n with
  --> h : ∀ l ≤ 0, ↑(m (c + 1 + l)) = ↑(ev_carry (l + 2) (m (c + l))) + s l
  --> ⊢ limbs m (c + 1) 0 = poly s (0 + 1)
  | zero => simp [limbs_zero, poly, show (m (c + 1) : ℤ) = _ from h 0 le_rfl, ev_carry]
  | succ n ih =>
    --> ih : (∀ l ≤ n, ↑(m (c + 1 + l)) = ↑(ev_carry (l + 2) (m (c + l))) + s l) → limbs m (c + 1) n = poly s (n + 1)
    --> h : ∀ l ≤ n + 1, ↑(m (c + 1 + l)) = ↑(ev_carry (l + 2) (m (c + l))) + s l
    --> ⊢ limbs m (c + 1) (n + 1) = poly s (n + 1 + 1)
    have h1 := ih fun l hl => h l (by omega)
    --> h1 : limbs m (c + 1) n = poly s (n + 1)
    have h2 := h _ le_rfl
    --> h2 : ↑(m (c + 1 + (n + 1))) = ↑(ev_carry (n + 1 + 2) (m (c + (n + 1)))) + s (n + 1)
    rw [ev_carry, if_neg (by omega), show c + (n + 1) = c + 1 + n by omega] at h2
    --> h2 : ↑(m (c + 1 + (n + 1))) = ↑(m (c + 1 + n) / 67108864 + 9223371899415822336) + s (n + 1)
    push_cast [limbs, poly, sum_range_succ, Int.emod_def] at h1 h2 ⊢
    --> h1 : ∑ x ∈ range n, (↑(m (c + 1 + x)) - 67108864 * (↑(m (c + 1 + x)) / 67108864)) * 2 ^ (26 * x) + (↑(m (c + 1 + n)) - 9223372036854775808) * 2 ^ (26 * n) = ∑ l ∈ range n, s l * 2 ^ (26 * l) + s n * 2 ^ (26 * n)
    --> h2 : ↑(m (c + 1 + (n + 1))) = ↑(m (c + 1 + n)) / 67108864 + 9223371899415822336 + s (n + 1)
    --> ⊢ ∑ x ∈ range n, (↑(m (c + 1 + x)) - 67108864 * (↑(m (c + 1 + x)) / 67108864)) * 2 ^ (26 * x) + (↑(m (c + 1 + n)) - 67108864 * (↑(m (c + 1 + n)) / 67108864)) * 2 ^ (26 * n) + (↑(m (c + 1 + (n + 1))) - 9223372036854775808) * 2 ^ (26 * (n + 1)) = ∑ l ∈ range n, s l * 2 ^ (26 * l) + s n * 2 ^ (26 * n) + s (n + 1) * 2 ^ (26 * (n + 1))
    linear_combination h1 + 2 ^ (26 * (n + 1)) * h2

lemma carry_ge (w p : ℕ) : 4000 * 2 ^ 51 ≤ ev_carry w p := by
  unfold ev_carry; /-> ⊢ 4000 * 2 ^ 51 ≤ if w = 2 then 9223372036854775808 else p / 67108864 + 9223371899415822336 -/ split <;> omega

/-- The midpoint of the number at `c`, in units. -/
def num (m : ℕ → ℕ) (c : ℕ) : ℤ := limbs m (c + 1) (ev_w (m c) - 1) * 2 ^ ev_e (m c)

lemma omid_eq : omid m c = num m c * ev_unit := by
  simp only [omid, scale_add, ← mul_assoc, ← sum_mul]
  --> ⊢ (∑ i ∈ range (ev_w (m c) - 1), ↑(m (c + 1 + i) % 67108864) * 2 ^ (26 * i)) * ev_scale (ev_e (m c)) + (↑(m (c + 1 + (ev_w (m c) - 1))) - 9223372036854775808) * 2 ^ (26 * (ev_w (m c) - 1)) * ev_scale (ev_e (m c)) = ↑(num m c) * ev_unit
  have (n : ℕ) : ((n % 67108864 : ℤ) : ℝ) = (n % 67108864 : ℕ) := by norm_cast
  simp only [num, limbs, poly, ev_scale, Int.cast_mul, Int.cast_add, Int.cast_sum, this]
  --> ⊢ … * (2 ^ ev_e (m c) * ev_unit) + … * (2 ^ ev_e (m c) * ev_unit) = (∑ x ∈ range (ev_w (m c) - 1), ↑(m (c + 1 + x) % 67108864) * ↑(2 ^ (26 * x)) + ↑(↑(m (c + 1 + (ev_w (m c) - 1))) - 2 ^ 63) * ↑(2 ^ (26 * (ev_w (m c) - 1)))) * ↑(2 ^ ev_e (m c)) * ev_unit
  push_cast
  --> ⊢ … = (∑ x ∈ range (ev_w (m c) - 1), ↑(m (c + 1 + x) % 67108864) * 2 ^ (26 * x) + (↑(m (c + 1 + (ev_w (m c) - 1))) - 9223372036854775808) * 2 ^ (26 * (ev_w (m c) - 1))) * 2 ^ ev_e (m c) * ev_unit
  ring

lemma num_div {l n : ℕ} (h : ev_w (m c) = l + n + 1) : num m c / 2 ^ (ev_e (m c) + 26 * l) = limbs m (c + 1 + l) n := by
  rw [div_pow_add, num, Int.mul_ediv_cancel _ (by positivity), h]
  --> ⊢ limbs m (c + 1) (l + n + 1 - 1) / 2 ^ (26 * l) = limbs m (c + 1 + l) n
  exact limbs_div l n

/-- The cell at `c` lies below `top`, and is a number that encloses `x`. -/
structure Num (m : ℕ → ℕ) (top c : ℕ) (x : ℝ) : Prop where
  pos : ev_w (m c) ≠ 0
  lt : c + ev_w (m c) < top
  max : m (c + ev_w (m c)) < 2 ^ 64
  near : |x - omid m c| ≤ orad m c

lemma past_eq (h : a < t) : past m t a = m a := if_pos h

lemma Num.mono (h : Num m top c x) (ht : top ≤ t) : Num m t c x := ⟨h.1, h.2.trans_le ht, h.3, h.4⟩

lemma Num.head (h : Num m t c x) : past m t c = m c := past_eq (by have := h.lt; /-> this : c + ev_w (m c) < t  ⊢ c < t -/ omega)

lemma Num.close (h : Num m t c x) : |x - num m c * ev_unit| ≤ ev_bound (ev_r (m c)) := by
  grw [← omid_eq, h.near, orad]
  --> ⊢ (if c = 0 then 0 else ev_bound (ev_r (m c))) ≤ ev_bound (ev_r (m c))
  split
  --> h✝ : c = 0  ⊢ 0 ≤ ev_bound (ev_r (m c))
  exacts [(bound_pos _).le, le_rfl]

lemma Num.mag_eq (h : Num m t c x) : mag (past m t) c = mag m c := by
  have (j : ℕ) : past m t (c + 1 + (ev_w (m c) - 2 - j)) = _ := past_eq (by have := h.lt; have := h.pos; /-> j : ℕ;  this✝ : c + ev_w (m c) < t;  this : ev_w (m c) ≠ 0  ⊢ c + 1 + (ev_w (m c) - 2 - j) < t -/ omega)
  --> this : ∀ (j : ℕ), past m t (c + 1 + (ev_w (m c) - 2 - j)) = m (c + 1 + (ev_w (m c) - 2 - j))
  unfold mag deep bits other
  rw [h.head]
  simp only [past_eq h.lt, this]

lemma deep_spec {s w : ℕ} (hw : ev_w (m c) = w + 2) (hs : m (c + (w + 2)) + s = 2 ^ 63) (h1 : s ≤ 1) :
    ∃ l T, deep m c s w = bits m c l T ∧ num m c / 2 ^ (ev_e (m c) + 26 * l) = T - 2 ^ 63 := by
  let f n := ∑ j ∈ range n, ev_dist (m (c + 1 + (w - j)) % 67108864) (s * 67108863)
  have key (n l) (h : l + n = w) (h0 : f n = 0) : limbs m (c + 1 + l + 1) n = -s := by
    induction n generalizing l with
    --> h : l + 0 = w;  h0 : f 0 = 0  ⊢ limbs m (c + 1 + l + 1) 0 = -↑s
    | zero => rw [limbs_zero, show c + 1 + l + 1 = c + (w + 2) by omega]; /-> ⊢ ↑(m (c + (w + 2))) - 2 ^ 63 = -↑s -/ omega
    | succ n ih =>
      --> ih : ∀ (l : ℕ), l + n = w → f n = 0 → limbs m (c + 1 + l + 1) n = -↑s;  h : l + (n + 1) = w
      --> h0 : f (n + 1) = 0  ⊢ limbs m (c + 1 + l + 1) (n + 1) = -↑s
      have ⟨a, b⟩ := Nat.add_eq_zero_iff.1 ((sum_range_succ ..).symm.trans h0)
      --> a : ∑ x ∈ range n, ev_dist (m (c + 1 + (w - x)) % 67108864) (s * 67108863) = 0
      --> b : ev_dist (m (c + 1 + (w - n)) % 67108864) (s * 67108863) = 0
      rw [ev_dist, show w - n = l + 1 by omega] at b
      --> b : max (m (c + 1 + (l + 1)) % 67108864) (s * 67108863) - min (m (c + 1 + (l + 1)) % 67108864) (s * 67108863) = 0
      rw [limbs_succ, add_assoc _ l, ih _ (by omega) a]
      --> ⊢ ↑(m (c + 1 + (l + 1))) % 67108864 + 67108864 * -↑s = -↑s
      omega
  have (n) (h : n ≤ w) : n * (1 - f n) ≤ w ∧ f (n * (1 - f n)) = 0 := by
    cases e : f n
    --> e : f n = 0  ⊢ n * (1 - 0) ≤ w ∧ f (n * (1 - 0)) = 0
    · rwa [Nat.sub_zero, mul_one, and_iff_right h]
    --> e : f n = n✝ + 1  ⊢ n * (1 - (n✝ + 1)) ≤ w ∧ f (n * (1 - (n✝ + 1))) = 0
    · rw [Nat.sub_eq_zero_of_le (Nat.succ_pos _)]
      --> ⊢ n * 0 ≤ w ∧ f (n * 0) = 0
      exact ⟨w.zero_le, rfl⟩
  have e {n} (h : n ≤ w ∧ f n = 0) :
      num m c / 2 ^ (ev_e (m c) + 26 * (w - n)) = (m (c + 1 + (w - n)) % 67108864 + 2 ^ 63 - s * 67108864 : ℕ) - 2 ^ 63 := by
    rw [num_div (n := n + 1) (by omega), limbs_succ, key n _ (by omega) h.2]
    --> ⊢ ↑(m (c + 1 + (w - n))) % 67108864 + 67108864 * -↑s = …
    omega
  exact ⟨_, _, rfl, e (this _ (min_le_right ..))⟩

lemma Num.mag_lt (F : FactsEv) (h : Num m t c x) {s : ℕ} (hs : mag m c ≤ s) : |num m c| < 2 ^ s := by
  obtain ⟨n, T, e, h1⟩ : ∃ l T, mag m c = bits m c l T ∧ num m c / 2 ^ (ev_e (m c) + 26 * l) = T - 2 ^ 63 := by
    have := h.pos
    --> this : ev_w (m c) ≠ 0
    simp only [mag]
    --> ⊢ ∃ l T, (if 9223372036854775807 ≤ m (c + ev_w (m c)) ∧ m (c + ev_w (m c)) ≤ 9223372036854775808 ∧ 1 < ev_w (m c) then deep m c (9223372036854775808 - m (c + ev_w (m c))) (ev_w (m c) - 2) else bits m c (ev_w (m c) - 1) (m (c + ev_w (m c)))) = bits m c l T ∧ …
    split
    --> h✝ : 9223372036854775807 ≤ m (c + ev_w (m c)) ∧ m (c + ev_w (m c)) ≤ 9223372036854775808 ∧ 1 < ev_w (m c)
    --> ⊢ ∃ l T, … = bits m c l T ∧ …
    · exact deep_spec (by omega) (by rw [Nat.sub_add_cancel] <;> omega) (by omega)
    --> h✝ : ¬(9223372036854775807 ≤ m (c + ev_w (m c)) ∧ m (c + ev_w (m c)) ≤ 9223372036854775808 ∧ 1 < ev_w (m c))
    --> ⊢ ∃ l T, … = bits m c l T ∧ …
    · exact ⟨_, _, rfl, by rw [num_div (n := 0) (by omega), limbs_zero]; congr 3; /-> ⊢ c + 1 + (ev_w (m c) - 1) = c + ev_w (m c) -/ omega⟩
  rw [e, bits] at hs
  --> hs : ev_lg (ev_dist T 9223372036854775808) (64 * (ev_e (m c) + 26 * n) + 63) / 64 ≤ s
  generalize ev_e (m c) + 26 * n = E at *
  --> E : ℕ;  hs : ev_lg (ev_dist T 9223372036854775808) (64 * E + 63) / 64 ≤ s
  --> h1 : num m c / 2 ^ E = ↑T - 2 ^ 63
  have hE : (0 : ℤ) < 2 ^ E := by positivity
  rw [Int.ediv_eq_iff_of_pos hE] at h1
  --> h1 : (↑T - 2 ^ 63) * 2 ^ E ≤ num m c ∧ num m c < (↑T - 2 ^ 63) * 2 ^ E + 2 ^ E
  have h2 : |num m c| < (ev_dist T (2 ^ 63) + 1) * 2 ^ E := by
    rw [dist_cast, abs_lt, Nat.cast_pow, Nat.cast_ofNat]
    --> ⊢ -((|↑T - 2 ^ 63| + 1) * 2 ^ E) < num m c ∧ num m c < (|↑T - 2 ^ 63| + 1) * 2 ^ E
    exact ⟨by linear_combination h1.1 + hE + 2 ^ E * neg_abs_le (T - 2 ^ 63 : ℤ),
      by linear_combination h1.2 + 2 ^ E * le_abs_self (T - 2 ^ 63 : ℤ)⟩
  refine h2.trans_le (Int.cast_le (R := ℝ).1 (le_of_mul_le_mul_right ?_ (bound_pos 63)))
  --> ⊢ ↑((↑(ev_dist T (2 ^ 63)) + 1) * 2 ^ E) * ev_bound 63 ≤ ↑(2 ^ s) * ev_bound 63
  push_cast
  --> ⊢ (↑(ev_dist T 9223372036854775808) + 1) * 2 ^ E * ev_bound 63 ≤ 2 ^ s * ev_bound 63
  rw [mul_assoc, ← bound_shift, ← bound_shift, add_comm 63]
  --> ⊢ (↑(ev_dist T 9223372036854775808) + 1) * ev_bound (64 * E + 63) ≤ ev_bound (63 + 64 * s)
  exact (bound_lg F ..).trans (bound_mono (by omega))

lemma Num.div_lt (F : FactsEv) (h : Num m t c x) {s : ℕ} (n : ℕ) (hs : mag m c ≤ s + n) :
    -2 ^ n ≤ num m c / 2 ^ s ∧ num m c / 2 ^ s < 2 ^ n := by
  have := abs_lt.1 (h.mag_lt F hs)
  --> this : -2 ^ (s + n) < num m c ∧ num m c < 2 ^ (s + n)
  rw [Int.le_ediv_iff_mul_le (by positivity), Int.ediv_lt_iff_lt_mul (by positivity)]
  --> ⊢ -2 ^ n * 2 ^ s ≤ num m c ∧ num m c < 2 ^ n * 2 ^ s
  exact ⟨by linear_combination this.1, by linear_combination this.2⟩

lemma top_shift {T : ℕ} (h : T < 2 ^ 64) (s : ℕ) : (T - 2 ^ 63 : ℤ) / 2 ^ s = T / 2 ^ min s 63 - 2 ^ 63 / 2 ^ min s 63 := by
  rw [← Int.sub_ediv_of_dvd _ (pow_dvd_pow 2 (min_le_right ..))]
  --> ⊢ (↑T - 2 ^ 63) / 2 ^ s = (↑T - 2 ^ 63) / 2 ^ min s 63
  obtain hs | hs := le_total s 63
  --> hs : s ≤ 63
  · rw [min_eq_left hs]
  --> hs : 63 ≤ s
  rw [min_eq_right hs]
  --> ⊢ (↑T - 2 ^ 63) / 2 ^ s = (↑T - 2 ^ 63) / 2 ^ 63
  induction s, hs using Nat.le_induction with
  --> ⊢ (↑T - 2 ^ 63) / 2 ^ 63 = (↑T - 2 ^ 63) / 2 ^ 63
  | base => rfl
  --> ih : (↑T - 2 ^ 63) / 2 ^ s = (↑T - 2 ^ 63) / 2 ^ 63
  --> ⊢ (↑T - 2 ^ 63) / 2 ^ (s + 1) = (↑T - 2 ^ 63) / 2 ^ 63
  | succ s _ ih => rw [div_pow_add _ s, ih]; /-> ⊢ (↑T - 2 ^ 63) / 2 ^ 63 / 2 ^ 1 = (↑T - 2 ^ 63) / 2 ^ 63 -/ omega

lemma low_shift (x : ℤ) {b : ℕ} (h : b ≤ 25) : x % 2 ^ 52 / 2 ^ b % 2 ^ 27 = x / 2 ^ b % 2 ^ 27 := by
  have : x % 2 ^ 52 = x + 2 ^ b * (2 ^ 27 * (2 ^ (25 - b) * -(x / 2 ^ 52))) := by
    linear_combination Int.emod_def x (2 ^ 52) + 2 ^ 27 * (x / 2 ^ 52) * pow_mul_pow_sub (2 : ℤ) h
  rw [this, Int.add_mul_ediv_left _ _ (by positivity), Int.add_mul_emod_self_left]

lemma mul_pow_div (x : ℤ) (a b : ℕ) : x * 2 ^ a / 2 ^ b = x * 2 ^ (a - b) / 2 ^ (b - a) := by
  rw [← Int.mul_ediv_mul_of_pos_left _ (2 ^ (b - a)) (pow_pos two_pos (min a b)), mul_assoc, ← pow_add, ← pow_add,
    Nat.sub_add_min_cancel, min_comm, Nat.sub_add_min_cancel]

lemma mul_pow_div_mod (x : ℤ) {a b n : ℕ} (h : b + n ≤ a) : x * 2 ^ a / 2 ^ b % 2 ^ n = 0 := by
  rw [mul_pow_div, show b - a = 0 by omega, pow_zero, Int.ediv_one]
  --> ⊢ x * 2 ^ (a - b) % 2 ^ n = 0
  exact Int.emod_eq_zero_of_dvd ((pow_dvd_pow 2 (by omega)).mul_left x)

lemma Num.win_eq (F : FactsEv) (h : Num m t c x) (pos : ℕ) : win (past m t) c pos = (num m c / 2 ^ pos + 2 ^ 26) % 2 ^ 27 := by
  obtain ⟨n, hn⟩ := Nat.exists_eq_add_one_of_ne_zero h.pos
  --> n : ℕ;  hn : ev_w (m c) = n + 1
  have ht := h.lt
  --> ht : c + ev_w (m c) < t
  simp only [win, h.head, past_eq ht]
  iterate 3 rw [F.pows _ (by omega)]
  rw [← Nat.pow_div (min_le_right ..) two_pos]
  generalize hs : pos + 52 - ev_e (m c) = s
  --> s : ℕ;  hs : pos + 52 - ev_e (m c) = s
  --> ⊢ ↑((if ev_w (m c) < s / 26 then m (c + ev_w (m c)) / 2 ^ min (s - 26 * (ev_w (m c) + 1)) 63 % 134217728 + 201326592 - 2 ^ 63 / 2 ^ min (s - 26 * (ev_w (m c) + 1)) 63 % 134217728 else ((if 1 < s / 26 then past m t (c + s / 26 - 1) % 67108864 else 0) + (if 0 < s / 26 then past m t (c + s / 26) % 67108864 else 0) * 67108864) / 2 ^ (s % 26) + 67108864) % 134217728) = …
  have h1 : num m c / 2 ^ pos % 2 ^ 27 = limbs m (c + 1) n * 2 ^ 52 / 2 ^ s % 2 ^ 27 := by
    rw [num, hn, Nat.add_sub_cancel]
    --> ⊢ limbs m (c + 1) n * 2 ^ ev_e (m c) / 2 ^ pos % 2 ^ 27 = limbs m (c + 1) n * 2 ^ 52 / 2 ^ s % 2 ^ 27
    obtain h | h := le_total (ev_e (m c)) (pos + 52)
    --> h : ev_e (m c) ≤ pos + 52
    · rw [mul_pow_div, mul_pow_div _ 52, show ev_e (m c) - pos = 52 - s by omega, show pos - ev_e (m c) = s - 52 by omega]
    --> h : pos + 52 ≤ ev_e (m c)
    · rw [mul_pow_div_mod, mul_pow_div_mod] <;> omega
  have h2 (l s : ℕ) (hl : l ≤ n) : limbs m (c + 1) n * 2 ^ 52 / 2 ^ (52 + 26 * l + s) = limbs m (c + (l + 1)) (n - l) / 2 ^ s := by
    rw [div_pow_add _ _ s, div_pow_add, Int.mul_ediv_cancel _ (by positivity), add_comm l, ← add_assoc, ← limbs_div l, Nat.add_sub_cancel' hl]
  have h3 (q : ℕ) (hq : q ≤ n + 2) : limbs m (c + 1) n * 2 ^ 52 / 2 ^ (26 * q) % 2 ^ 26 = (if 1 < q then past m t (c + q - 1) % 67108864 else 0 : ℕ) := by
    split
    --> h✝ : 1 < q  ⊢ limbs m (c + 1) n * 2 ^ 52 / 2 ^ (26 * q) % 2 ^ 26 = ↑(past m t (c + q - 1) % 67108864)
    · rw [show 26 * q = 52 + 26 * (q - 2) + 0 by omega, h2 _ _ (by omega), past_eq (by omega), show c + (q - 2 + 1) = c + q - 1 by omega]
      --> ⊢ limbs m (c + q - 1) (n - (q - 2)) / 2 ^ 0 % 2 ^ 26 = ↑(m (c + q - 1) % 67108864)
      cases n - (q - 2) <;> simp only [limbs_zero, limbs_succ] <;> omega
    --> h✝ : ¬1 < q  ⊢ limbs m (c + 1) n * 2 ^ 52 / 2 ^ (26 * q) % 2 ^ 26 = ↑0
    · exact mul_pow_div_mod _ (by omega)
  rw [← Int.emod_add_emod, h1]
  --> ⊢ … = (limbs m (c + 1) n * 2 ^ 52 / 2 ^ s % 2 ^ 27 + 2 ^ 26) % 2 ^ 27
  clear h1 hs
  generalize limbs m (c + 1) n * 2 ^ 52 = X at *
  --> X : ℤ;  h2 : ∀ (l s : ℕ), l ≤ n → X / 2 ^ (52 + 26 * l + s) = limbs m (c + (l + 1)) (n - l) / 2 ^ s
  --> h3 : ∀ q ≤ n + 2, X / 2 ^ (26 * q) % 2 ^ 26 = ↑(if 1 < q then past m t (c + q - 1) % 67108864 else 0)
  --> ⊢ … = (X / 2 ^ s % 2 ^ 27 + 2 ^ 26) % 2 ^ 27
  split
  --> h✝ : ev_w (m c) < s / 26  ⊢ ↑((… - …) % 134217728) = …
  · obtain ⟨s, rfl⟩ := Nat.exists_eq_add_of_le (show 52 + 26 * n ≤ s by omega)
    --> h✝ : ev_w (m c) < (52 + 26 * n + s) / 26
    --> ⊢ ↑((m (c + ev_w (m c)) / 2 ^ min (52 + 26 * n + s - 26 * (ev_w (m c) + 1)) 63 % 134217728 + 201326592 - 2 ^ 63 / 2 ^ min (52 + 26 * n + s - 26 * (ev_w (m c) + 1)) 63 % 134217728) % 134217728) = (X / 2 ^ (52 + 26 * n + s) % 2 ^ 27 + 2 ^ 26) % 2 ^ 27
    rw [h2 n s le_rfl, Nat.sub_self, limbs_zero, ← hn, top_shift h.max, show 52 + 26 * n + s - 26 * (ev_w (m c) + 1) = s by omega]
    --> ⊢ ↑((m (c + ev_w (m c)) / 2 ^ min s 63 % 134217728 + 201326592 - 2 ^ 63 / 2 ^ min s 63 % 134217728) % 134217728) = ((↑(m (c + ev_w (m c))) / 2 ^ min s 63 - 2 ^ 63 / 2 ^ min s 63) % 2 ^ 27 + 2 ^ 26) % 2 ^ 27
    have (a b : ℕ) : ((a % 2 ^ 27 + 201326592 - b % 2 ^ 27) % 2 ^ 27 : ℕ) = ((a - b : ℤ) % 2 ^ 27 + 2 ^ 26) % 2 ^ 27 := by omega
    exact (this ..).trans (by push_cast; /-> ⊢ ((… - 9223372036854775808 / 2 ^ min s 63) % 134217728 + 67108864) % 134217728 = ((↑(m (c + ev_w (m c))) / 2 ^ min s 63 - 9223372036854775808 / 2 ^ min s 63) % 134217728 + 67108864) % 134217728 -/ rfl)
  --> h✝ : ¬ev_w (m c) < s / 26  ⊢ ↑((… + 67108864) % 134217728) = …
  · have h4 := h3 (s / 26) (by omega)
    --> h4 : X / 2 ^ (26 * (s / 26)) % 2 ^ 26 = ↑(if 1 < s / 26 then past m t (c + s / 26 - 1) % 67108864 else 0)
    have h5 := h3 (s / 26 + 1) (by omega)
    --> h5 : X / 2 ^ (26 * (s / 26 + 1)) % 2 ^ 26 = ↑(if 1 < s / 26 + 1 then past m t (c + (s / 26 + 1) - 1) % 67108864 else 0)
    rw [Nat.mul_succ, div_pow_add] at h5
    --> h5 : X / 2 ^ (26 * (s / 26)) / 2 ^ 26 % 2 ^ 26 = …
    simp only [lt_add_iff_pos_left, ← add_assoc, Nat.add_sub_cancel] at h5
    --> h5 : X / 2 ^ (26 * (s / 26)) / 2 ^ 26 % 2 ^ 26 = ↑(if 0 < s / 26 then past m t (c + s / 26) % 67108864 else 0)
    conv_rhs => rw [← Nat.div_add_mod s 26, div_pow_add, ← low_shift _ (by omega), Int.emod_add_emod,
      show ∀ x : ℤ, x % 2 ^ 52 = x % 2 ^ 26 + x / 2 ^ 26 % 2 ^ 26 * 2 ^ 26 by omega, h4, h5]
    --> ⊢ … = ((↑(if 1 < s / 26 then past m t (c + s / 26 - 1) % 67108864 else 0) + ↑(if 0 < s / 26 then past m t (c + s / 26) % 67108864 else 0) * 2 ^ 26) / 2 ^ (s % 26) + 2 ^ 26) % 2 ^ 27
    norm_cast

/-- The `n` words after `c` obey the rule `f`. -/
def Cell (m : ℕ → ℕ) (c n : ℕ) (f : (ℕ → ℕ) → ℕ → ℕ → ℕ) : Prop :=
  ∀ w, 0 < w → w ≤ n → m (c + w) = f (past m (c + w)) w (m (c + w - 1)) ∧ m (c + w) < 2 ^ 64

lemma Cell.num {L e r : ℕ} {f} (h : Cell m c (L + 1) f) (hL : 0 < L) (hh : f (past m (c + 1)) 1 (m c) = ev_head e L r) (s : ℕ → ℤ)
    (hs : ∀ t, c < t → ev_e (past m t (c + 1)) = e → ∀ l < L, ∀ p, f (past m t) (l + 2) p = ev_carry (l + 2) p + s l)
    (hx : |x - poly s L * ev_scale e| ≤ ev_bound r) : Num m (c + (L + 2)) (c + 1) x := by
  obtain ⟨h1, h2⟩ := h 1 one_pos (by omega)
  --> h1 : m (c + 1) = f (past m (c + 1)) 1 (m (c + 1 - 1));  h2 : m (c + 1) < 2 ^ 64
  obtain ⟨he, hw, hr⟩ := head_spec (h1.trans hh) h2
  --> he : ev_e (m (c + 1)) = e;  hw : ev_w (m (c + 1)) = L;  hr : ev_r (m (c + 1)) = r
  refine ⟨by omega, by omega, add_assoc c .. ▸ (h _ (by omega) (by omega)).2, ?_⟩
  --> ⊢ |x - omid m (c + 1)| ≤ orad m (c + 1)
  rw [omid_eq, orad, if_neg (by omega), Ev.num, he, hw, hr, limbs_carry (s := s), Nat.sub_add_cancel hL]
  --> ⊢ |x - ↑(poly s L * 2 ^ e) * ev_unit| ≤ ev_bound r
  · push_cast
    --> ⊢ |x - ↑(poly s L) * 2 ^ e * ev_unit| ≤ ev_bound r
    rwa [mul_assoc]
  --> ⊢ ∀ l ≤ L - 1, ↑(m (c + 1 + 1 + l)) = ↑(ev_carry (l + 2) (m (c + 1 + l))) + s l
  intro l hl
  --> l : ℕ;  hl : l ≤ L - 1
  rw [← hs (c + (l + 2)) (by omega) (by rwa [past_eq (by omega)]) l (by omega), show c + 1 + 1 + l = c + (l + 2) by omega,
    (h _ (by omega) (by omega)).1, show c + (l + 2) - 1 = c + 1 + l by omega]

def limbOf (Y : ℤ) (e L l : ℕ) : ℤ := if L < l + 2 then Y / 2 ^ (e + 26 * l) else Y / 2 ^ (e + 26 * l) % 67108864

lemma poly_limbOf (Y : ℤ) (e : ℕ) {L : ℕ} (hL : 0 < L) : poly (limbOf Y e L) L = Y / 2 ^ e :=
  (poly_tele (f := fun l => if l < L then Y / 2 ^ (e + 26 * l) else 0)
    (fun l hl => by rw [limbOf, div_limb]; split_ifs <;> omega) (if_neg L.lt_irrefl)).trans (if_pos hL)

lemma Num.limb_eq (F : FactsEv) (h : Num m t a x) {e L l : ℕ} (he : mag m a ≤ e + 26 * L) (hl : l < L) :
    let u := win (past m t) a (e + 26 * l)
    let v := if L < l + 2 then u else u % 67108864 + 67108864
    v = limbOf (num m a) e L l + 2 ^ 26 ∧ v ≤ 2 ^ 27 := by
  have := h.win_eq F (e + 26 * l)
  --> this : ↑(win (past m t) a (e + 26 * l)) = (num m a / 2 ^ (e + 26 * l) + 2 ^ 26) % 2 ^ 27
  simp only [limbOf]
  --> ⊢ ↑(if L < l + 2 then win (past m t) a (e + 26 * l) else win (past m t) a (e + 26 * l) % 67108864 + 67108864) = (if L < l + 2 then num m a / 2 ^ (e + 26 * l) else num m a / 2 ^ (e + 26 * l) % 67108864) + 2 ^ 26 ∧ (if L < l + 2 then win (past m t) a (e + 26 * l) else win (past m t) a (e + 26 * l) % 67108864 + 67108864) ≤ 2 ^ 27
  split
  --> h✝ : L < l + 2
  --> ⊢ ↑(win (past m t) a (e + 26 * l)) = num m a / 2 ^ (e + 26 * l) + 2 ^ 26 ∧ win (past m t) a (e + 26 * l) ≤ 2 ^ 27
  · have := h.div_lt F (s := e + 26 * l) 26 (by omega)
    --> this : -2 ^ 26 ≤ num m a / 2 ^ (e + 26 * l) ∧ num m a / 2 ^ (e + 26 * l) < 2 ^ 26
    omega
  --> h✝ : ¬L < l + 2  ⊢ ↑(… + 67108864) = … + 2 ^ 26 ∧ … ≤ 2 ^ 27
  · omega

lemma Num.round (h : Num m t c x) {z : ℤ} {e s : ℕ} (hz : |num m c - z * 2 ^ e| ≤ 2 ^ s) :
    |x - z * ev_scale e| ≤ ev_bound (ev_r (m c)) + ev_scale s := by
  refine (abs_sub_le ..).trans (add_le_add h.close ?_)
  --> ⊢ |↑(num m c) * ev_unit - ↑z * ev_scale e| ≤ ev_scale s
  rw [ev_scale, ev_scale, ← mul_assoc, ← sub_mul, abs_mul, abs_of_pos unit_pos, mul_le_mul_iff_left₀ unit_pos]
  --> ⊢ |↑(num m c) - ↑z * 2 ^ e| ≤ 2 ^ s
  exact_mod_cast hz

lemma Num.floor (h : Num m t c x) (e : ℕ) : |x - (num m c / 2 ^ e : ℤ) * ev_scale e| ≤ ev_bound (ev_r (m c)) + ev_scale e := by
  apply h.round
  --> ⊢ |num m c - num m c / 2 ^ e * 2 ^ e| ≤ 2 ^ e
  rw [mul_comm, ← Int.emod_def, abs_of_nonneg (Int.emod_nonneg _ (by positivity))]
  --> ⊢ num m c % 2 ^ e ≤ 2 ^ e
  exact (Int.emod_lt_of_pos _ (by positivity)).le

def pm {α : Type} [Add α] [Sub α] (s : ℕ) (x y : α) : α := if s = 0 then x + y else x - y

theorem plus_sound (F : FactsEv) (h : Cell m c (ev_L k + 1) fun own w p => plus own k c w p a b) (hL : 0 < ev_L k)
    (ha : Num m (c + 1) a x) (hb : Num m (c + 1) b y) : Num m (c + (ev_L k + 2)) (c + 1) (pm (ev_flag k) x y) := by
  obtain ⟨e, he⟩ : ∃ e, max (mag m a) (mag m b) - 26 * ev_L k = e := ⟨_, rfl⟩
  refine h.num (e := e) hL (by simp only [plus, if_true, he, ha.mag_eq, hb.mag_eq, ha.head, hb.head]; /-> ⊢ ev_head e (ev_L k) (ev_add (ev_add (ev_r (m a)) (ev_r (m b))) (64 * e + 64)) = ev_head e (ev_L k) ?m.81 -/ rfl)
    (fun l => pm (ev_flag k) (limbOf (num m a) e (ev_L k) l) (limbOf (num m b) e (ev_L k) l)) (fun t ht h1 l hl p => ?_) ?_
  --> t : ℕ;  ht : c < t;  h1 : ev_e (past m t (c + 1)) = e;  l : ℕ;  hl : l < ev_L k;  p : ℕ
  --> ⊢ ↑(plus (past m t) k c (l + 2) p a b) = ↑(ev_carry (l + 2) p) + pm (ev_flag k) (limbOf (num m a) e (ev_L k) l) (limbOf (num m b) e (ev_L k) l)
  · have h2 := (ha.mono ht).limb_eq F (e := e) (by omega) hl
    --> h2 : have u := win (past m t) a (e + 26 * l); have v := if ev_L k < l + 2 then u else u % 67108864 + 67108864; ↑v = limbOf (num m a) e (ev_L k) l + 2 ^ 26 ∧ v ≤ 2 ^ 27
    have h3 := (hb.mono ht).limb_eq F (e := e) (by omega) hl
    --> h3 : have u := win (past m t) b (e + 26 * l); have v := if ev_L k < l + 2 then u else u % 67108864 + 67108864; ↑v = limbOf (num m b) e (ev_L k) l + 2 ^ 26 ∧ v ≤ 2 ^ 27
    have := carry_ge (l + 2) p
    --> this : 4000 * 2 ^ 51 ≤ ev_carry (l + 2) p
    simp only [plus, h1, if_neg (show l + 2 ≠ 1 by omega), Nat.add_sub_cancel, pm] at h2 h3 ⊢
    --> h2 : ↑(if ev_L k < l + 2 then win (past m t) a (e + 26 * l) else win (past m t) a (e + 26 * l) % 67108864 + 67108864) = … ∧ (if ev_L k < l + 2 then win (past m t) a (e + 26 * l) else win (past m t) a (e + 26 * l) % 67108864 + 67108864) ≤ 2 ^ 27
    --> h3 : ↑(if ev_L k < l + 2 then win (past m t) b (e + 26 * l) else win (past m t) b (e + 26 * l) % 67108864 + 67108864) = … ∧ (if ev_L k < l + 2 then win (past m t) b (e + 26 * l) else win (past m t) b (e + 26 * l) % 67108864 + 67108864) ≤ 2 ^ 27
    --> ⊢ (long)
    clear he h1
    by_cases hf : ev_flag k = 0 <;> simp only [hf, if_true, if_false] <;> omega
  --> ⊢ |pm (ev_flag k) x y - ↑(poly (fun l => pm (ev_flag k) (limbOf (num m a) e (ev_L k) l) (limbOf (num m b) e (ev_L k) l)) (ev_L k)) * ev_scale e| ≤ ev_bound (ev_add (ev_add (ev_r (m a)) (ev_r (m b))) (64 * e + 64))
  · have h1 := abs_le.1 (ha.floor e)
    --> h1 : -(ev_bound (ev_r (m a)) + ev_scale e) ≤ x - ↑(num m a / 2 ^ e) * ev_scale e ∧ x - ↑(num m a / 2 ^ e) * ev_scale e ≤ ev_bound (ev_r (m a)) + ev_scale e
    have h2 := abs_le.1 (hb.floor e)
    --> h2 : -(ev_bound (ev_r (m b)) + ev_scale e) ≤ y - ↑(num m b / 2 ^ e) * ev_scale e ∧ y - ↑(num m b / 2 ^ e) * ev_scale e ≤ ev_bound (ev_r (m b)) + ev_scale e
    grw [← bound_add F, ← bound_add F, bound_shift _ 1, ← scale_eq]
    --> ⊢ … ≤ ev_bound (ev_r (m a)) + ev_bound (ev_r (m b)) + 2 ^ 1 * ev_scale e
    have (s t : ℕ → ℤ) : poly (fun l => pm (ev_flag k) (s l) (t l)) (ev_L k) = pm (ev_flag k) (poly s (ev_L k)) (poly t (ev_L k)) := by
      unfold pm poly
      --> ⊢ ∑ l ∈ range (ev_L k), (fun l => if ev_flag k = 0 then s l + t l else s l - t l) l * 2 ^ (26 * l) = if ev_flag k = 0 then ∑ l ∈ range (ev_L k), s l * 2 ^ (26 * l) + ∑ l ∈ range (ev_L k), t l * 2 ^ (26 * l) else ∑ l ∈ range (ev_L k), s l * 2 ^ (26 * l) - ∑ l ∈ range (ev_L k), t l * 2 ^ (26 * l)
      split <;> simp only [add_mul, sub_mul, sum_add_distrib, sum_sub_distrib]
    rw [this, poly_limbOf _ _ hL, poly_limbOf _ _ hL, pm, pm, abs_le]
    --> ⊢ -(… + 2 ^ 1 * ev_scale e) ≤ (if ev_flag k = 0 then x + y else x - y) - ↑(if ev_flag k = 0 then num m a / 2 ^ e + num m b / 2 ^ e else num m a / 2 ^ e - num m b / 2 ^ e) * ev_scale e ∧ (if ev_flag k = 0 then x + y else x - y) - ↑(if ev_flag k = 0 then num m a / 2 ^ e + num m b / 2 ^ e else num m a / 2 ^ e - num m b / 2 ^ e) * ev_scale e ≤ ev_bound (ev_r (m a)) + ev_bound (ev_r (m b)) + 2 ^ 1 * ev_scale e
    split <;> push_cast <;> constructor <;> linarith only [h1.1, h1.2, h2.1, h2.2]

end
end Phi.Ev
end

section -- Phi.Ev.Vec
/-! # Vectors: dot product, unpacking and packing -/

namespace Phi.Ev
noncomputable section
open Numerics Finset

def dig (g : ℕ → ℕ) (k c l j : ℕ) : ℤ := ev_field (g (c + l * (ev_n k + 1) + j / 2)) (j + ev_flag k) - 2 ^ 25

abbrev hdr (g : ℕ → ℕ) (k c : ℕ) : ℕ := g (c + ev_L k * (ev_n k + 1))

def mant (g : ℕ → ℕ) (k c j : ℕ) : ℤ := poly (dig g k c · j) (ev_L k)

abbrev sg (k j : ℕ) : ℕ := ev_sigma (ev_sig k) (ev_flag k) j

/-- Entry `j` of the vector at `c`, which has the format of node `k`, encloses `x`. -/
def Near (g : ℕ → ℕ) (k c j : ℕ) (x : ℝ) : Prop :=
  |x - mant g k c j * ev_scale (ev_e (hdr g k c) + sg k j)| ≤ ev_bound (ev_r (hdr g k c) + 64 * sg k j)

abbrev Row (k : ℕ) : Prop := ev_flag k < 2 ∧ 0 < ev_L k ∧ 0 < ev_len k ∧ ev_n k ≤ 4000 ∧ ev_len k ≤ 2 * ev_n k

structure Valid (g : ℕ → ℕ) (k c : ℕ) : Prop where
  row : Row k
  cor : ∀ l < ev_L k, g (c + l * (ev_n k + 1) + ev_n k) = cor g (c + l * (ev_n k + 1)) (ev_n k)
  max : ∀ l < ev_L k, g (c + l * (ev_n k + 1) + ev_n k) < 2 ^ 64
  pad : ∀ l < ev_L k, ∀ j < 2 * ev_n k, ev_len k ≤ j → dig g k c l j = 0
  norm : norm g (c + (ev_L k - 1) * (ev_n k + 1)) (ev_n k) (ev_e (hdr g k c) + 26 * (ev_L k - 1)) (ev_r (hdr g k c)) ≤ ev_w (hdr g k c)

structure Vec (ext m : ℕ → ℕ) (top k c : ℕ) : Prop extends Valid (mem ext m) k c where
  lt : c + ev_L k * (ev_n k + 1) < top ∨ 2 ^ 30 ≤ c

variable {ext m g : ℕ → ℕ} {d : Chance.Draw} {top t a b c k u v i j l n : ℕ} {x : ℝ} {X Y : ℕ → ℝ}

lemma Valid.of (hk : Row k) (h : valid g k c = 1) : Valid g k c := by
  simp only [valid, ite_one, and_true] at h
  refine ⟨hk, fun l hl => (h.1 l hl).1, fun l hl => Nat.lt_succ_of_le (h.1 l hl).2.1, fun l hl j h1 h2 => ?_, h.2⟩
  --> l : ℕ;  hl : l < ev_L k;  j : ℕ;  h1 : j < 2 * ev_n k;  h2 : ev_len k ≤ j  ⊢ dig g k c l j = 0
  obtain ⟨j, rfl⟩ := Nat.exists_eq_add_of_le h2
  --> h1 : ev_len k + j < 2 * ev_n k;  h2 : ev_len k ≤ ev_len k + j  ⊢ dig g k c l (ev_len k + j) = 0
  rw [dig, (h.1 l hl).2.2 j (by omega)]
  --> ⊢ ↑33554432 - 2 ^ 25 = 0
  rfl

lemma mem_past (h : a < t ∨ 2 ^ 30 ≤ a) : mem ext (past m t) a = mem ext m a :=
  ite_congr rfl (fun _ => past_eq (by omega)) fun _ => rfl

lemma mem_own (h : a < t) (ht : t ≤ 2 ^ 30) : past m t a = mem ext m a := (past_eq h).trans (if_pos (h.trans_le ht)).symm

lemma row_lt (hl : l < k) (hi : i ≤ n) : l * (n + 1) + i < k * (n + 1) := by
  linear_combination (n + 1) * Nat.add_one_le_of_lt hl + hi

lemma Vec.mono (h : Vec ext m top k c) (ht : top ≤ t) : Vec ext m t k c := ⟨h.1, h.2.imp_left (·.trans_le ht)⟩

lemma Vec.head (h : Vec ext m t k c) : hdr (mem ext (past m t)) k c = hdr (mem ext m) k c :=
  mem_past (by have := h.lt; /-> this : c + ev_L k * (ev_n k + 1) < t ∨ 2 ^ 30 ≤ c  ⊢ c + ev_L k * (ev_n k + 1) < t ∨ 2 ^ 30 ≤ c + ev_L k * (ev_n k + 1) -/ omega)

lemma Vec.read (h : Vec ext m t k c) (hl : l < ev_L k) (hi : i ≤ ev_n k) :
    mem ext (past m t) (c + l * (ev_n k + 1) + i) = mem ext m (c + l * (ev_n k + 1) + i) :=
  mem_past (by have := h.lt; have := row_lt hl hi; /-> this✝ : c + ev_L k * (ev_n k + 1) < t ∨ 2 ^ 30 ≤ c;  this : l * (ev_n k + 1) + i < ev_L k * (ev_n k + 1)  ⊢ c + l * (ev_n k + 1) + i < t ∨ 2 ^ 30 ≤ c + l * (ev_n k + 1) + i -/ omega)

lemma cor_ok {x : ℕ} (h : ev_cor x < 2 ^ 64) : x % 2 ^ 35 ≤ 2 ^ 26 ∧ x / 2 ^ 35 ≤ 2 ^ 26 :=
  by_contra fun h1 => h.ne (if_neg h1)

lemma Valid.ok (h : Valid g k c) (hl : l < ev_L k) (hi : i < ev_n k) : ev_cor (g (c + l * (ev_n k + 1) + i)) < 2 ^ 64 := by
  refine lt_of_le_of_lt ?_ (h.max l hl)
  --> ⊢ ev_cor (g (c + l * (ev_n k + 1) + i)) ≤ g (c + l * (ev_n k + 1) + ev_n k)
  rw [h.cor l hl, Ev.cor, ← add_sum_erase _ _ (mem_range.2 hi)]
  --> ⊢ … ≤ ev_cor (g (c + l * (ev_n k + 1) + i)) + ∑ x ∈ (range (ev_n k)).erase i, ev_cor (g (c + l * (ev_n k + 1) + x))
  exact le_self_add

lemma Valid.dig_le (h : Valid g k c) (hl : l < ev_L k) (hj : j < 2 * ev_n k) : |dig g k c l j| ≤ 2 ^ 25 := by
  have := cor_ok (h.ok hl (i := j / 2) (by omega))
  --> this : g (c + l * (ev_n k + 1) + j / 2) % 2 ^ 35 ≤ 2 ^ 26 ∧ g (c + l * (ev_n k + 1) + j / 2) / 2 ^ 35 ≤ 2 ^ 26
  rw [dig, ev_field, abs_le]
  --> ⊢ -2 ^ 25 ≤ ↑(if (j + ev_flag k) % 2 = 0 then g (c + l * (ev_n k + 1) + j / 2) % 34359738368 else g (c + l * (ev_n k + 1) + j / 2) / 34359738368) - 2 ^ 25 ∧ ↑(if (j + ev_flag k) % 2 = 0 then g (c + l * (ev_n k + 1) + j / 2) % 34359738368 else g (c + l * (ev_n k + 1) + j / 2) / 34359738368) - 2 ^ 25 ≤ 2 ^ 25
  split <;> omega

lemma sum_two (f : ℕ → ℤ) (n : ℕ) : ∑ j ∈ range (2 * n), f j = ∑ i ∈ range n, (f (2 * i) + f (2 * i + 1)) := by
  induction n with
  --> ⊢ ∑ j ∈ range (2 * 0), f j = ∑ i ∈ range 0, (f (2 * i) + f (2 * i + 1))
  | zero => rfl
  --> ih : ∑ j ∈ range (2 * n), f j = ∑ i ∈ range n, (f (2 * i) + f (2 * i + 1))
  --> ⊢ ∑ j ∈ range (2 * (n + 1)), f j = ∑ i ∈ range (n + 1), (f (2 * i) + f (2 * i + 1))
  | succ n ih => simp only [Nat.mul_succ, sum_range_succ, ih, add_assoc]

lemma half_odd (i : ℕ) : (2 * i + 1) / 2 = i := by omega

lemma field_add (x i j : ℕ) : ev_field x (2 * i + j) = ev_field x j := by simp only [ev_field, Nat.mul_add_mod]

lemma Valid.total (F : FactsEv) (h : Valid g k c) :
    ∑ j ∈ range (ev_len k), (|(mant g k c j : ℝ)| * ev_scale (ev_e (hdr g k c)) + ev_bound (ev_r (hdr g k c))) ≤ ev_bound (ev_w (hdr g k c)) := by
  obtain ⟨hf, hL, -, -, hn⟩ := h.row
  --> hf : ev_flag k < 2;  hL : 0 < ev_L k;  hn : ev_len k ≤ 2 * ev_n k
  have h0 := scale_pos (ev_e (hdr g k c))
  --> h0 : 0 < ev_scale (ev_e (hdr g k c))
  have h1 := bound_pos (ev_r (hdr g k c))
  --> h1 : 0 < ev_bound (ev_r (hdr g k c))
  grw [sum_le_sum_of_subset_of_nonneg (range_mono hn) fun _ _ _ => by positivity, ← bound_mono h.norm, Ev.norm, ← bound_add F,
    ← bound_lg F, ← bound_lg F, ← scale_eq, scale_add, sum_add_distrib, ← sum_mul, ← mul_assoc, sum_const, card_range, nsmul_eq_mul]
  --> ⊢ (∑ i ∈ range (2 * ev_n k), |↑(mant g k c i)|) * ev_scale (ev_e (hdr g k c)) + ↑(2 * ev_n k) * ev_bound (ev_r (hdr g k c)) ≤ (↑(∑ i ∈ range (ev_n k), ev_abs (g (c + (ev_L k - 1) * (ev_n k + 1) + i)) + 2 * ev_n k) + 1) * 2 ^ (26 * (ev_L k - 1)) * ev_scale (ev_e (hdr g k c)) + (↑(2 * ev_n k) + 1) * ev_bound (ev_r (hdr g k c))
  refine add_le_add (mul_le_mul_of_nonneg_right ?_ h0.le) (by linear_combination h1)
  --> ⊢ ∑ i ∈ range (2 * ev_n k), |↑(mant g k c i)| ≤ …
  obtain ⟨L, hL⟩ := Nat.exists_eq_add_one_of_ne_zero hL.ne'
  --> L : ℕ;  hL : ev_L k = L + 1
  have h2 (j) (hj : j ∈ range (2 * ev_n k)) : |mant g k c j| ≤ (1 + |dig g k c L j|) * 2 ^ (26 * L) := by
    grw [mant, hL, poly, sum_range_succ, abs_add_le, abs_mul, abs_pow, abs_two, add_mul, add_le_add_iff_right]
    --> ⊢ |∑ x ∈ range L, dig g k c x j * 2 ^ (26 * x)| ≤ 1 * 2 ^ (26 * L)
    exact poly_le zero_le_one fun l hl => (h.dig_le (by omega) (mem_range.1 hj)).trans (by norm_num)
  have h3 (i) : |dig g k c L (2 * i)| + |dig g k c L (2 * i + 1)| = ev_abs (g (c + L * (ev_n k + 1) + i)) := by
    simp only [dig, half_odd, Nat.mul_div_right _ two_pos, add_assoc (2 * i), field_add, ev_abs, Nat.cast_add, dist_cast]
    --> ⊢ |↑(ev_field (g (c + L * (ev_n k + 1) + i)) (ev_flag k)) - 2 ^ 25| + |↑(ev_field (g (c + L * (ev_n k + 1) + i)) (1 + ev_flag k)) - 2 ^ 25| = |↑(g (c + L * (ev_n k + 1) + i) % 34359738368) - ↑33554432| + |↑(g (c + L * (ev_n k + 1) + i) / 34359738368) - ↑33554432|
    interval_cases ev_flag k
    --> hf : 0 < 2
    --> ⊢ |↑(ev_field (g (c + L * (ev_n k + 1) + i)) 0) - 2 ^ 25| + |↑(ev_field (g (c + L * (ev_n k + 1) + i)) (1 + 0)) - 2 ^ 25| = …
    exacts [rfl, add_comm ..]
  have := Int.cast_le (R := ℝ).2 (sum_le_sum h2)
  --> this : ↑(∑ i ∈ range (2 * ev_n k), |mant g k c i|) ≤ ↑(∑ i ∈ range (2 * ev_n k), (1 + |dig g k c L i|) * 2 ^ (26 * L))
  rw [← sum_mul, sum_add_distrib, sum_const, sum_two fun j => |dig g k c L j|] at this
  --> this : … ≤ ↑((#(range (2 * ev_n k)) • 1 + ∑ i ∈ range (ev_n k), (|dig g k c L (2 * i)| + |dig g k c L (2 * i + 1)|)) * 2 ^ (26 * L))
  push_cast [h3, card_range, nsmul_eq_mul, hL] at this ⊢
  --> this : ∑ x ∈ range (2 * ev_n k), |↑(mant g k c x)| ≤ (2 * ↑(ev_n k) * 1 + ∑ x ∈ range (ev_n k), ↑(ev_abs (g (c + L * (ev_n k + 1) + x)))) * 2 ^ (26 * L)
  --> ⊢ … ≤ (∑ x ∈ range (ev_n k), ↑(ev_abs (g (c + L * (ev_n k + 1) + x))) + 2 * ↑(ev_n k) + 1) * 2 ^ (26 * L)
  linear_combination this + pow_pos (two_pos (α := ℝ)) (26 * L)

lemma f_add {x y : ℕ} (hx : x % 2 ^ 35 ≤ 2 ^ 26) (hy : y % 2 ^ 35 ≤ 2 ^ 26) :
    ev_f (x + y) = (x / 2 ^ 35 + y / 2 ^ 35) * (x % 2 ^ 35 + y % 2 ^ 35) :=
  congrArg₂ (· * ·) (by omega) (by omega)

lemma wino {x y s t : ℕ} (hx : ev_cor x < 2 ^ 64) (hy : ev_cor y < 2 ^ 64) (h : s + t = 1) :
    (ev_field x s - 2 ^ 25 : ℤ) * (ev_field y t - 2 ^ 25) + (ev_field x (1 + s) - 2 ^ 25) * (ev_field y (1 + t) - 2 ^ 25) =
      ev_f (x + y) + 2 ^ 52 - (ev_cor x + ev_cor y) := by
  have {x} (h : ev_cor x < 2 ^ 64) : ev_cor x = (x / 2 ^ 35 + 2 ^ 25) * (x % 2 ^ 35 + 2 ^ 25) :=
    (if_pos (cor_ok h)).trans (f_add (cor_ok h).1 (by decide))
  rw [this hx, this hy, f_add (cor_ok hx).1 (cor_ok hy).1]
  --> ⊢ … = ↑((x / 2 ^ 35 + y / 2 ^ 35) * (x % 2 ^ 35 + y % 2 ^ 35)) + 2 ^ 52 - (↑((x / 2 ^ 35 + 2 ^ 25) * (x % 2 ^ 35 + 2 ^ 25)) + ↑((y / 2 ^ 35 + 2 ^ 25) * (y % 2 ^ 35 + 2 ^ 25)))
  obtain ⟨rfl, rfl⟩ | ⟨rfl, rfl⟩ := Nat.add_eq_one_iff.1 h <;> norm_num [ev_field] <;> ring

def pairs (g : ℕ → ℕ) (u v a b l l' : ℕ) : ℤ := ∑ j ∈ range (2 * ev_n u), dig g u a l j * dig g v b l' j

lemma pairs_le {l' : ℕ} (ha : Valid g u a) (hb : Valid g v b) (hn : ev_n v = ev_n u) (hl : l < ev_L u) (hl' : l' < ev_L v) :
    |pairs g u v a b l l'| ≤ 2 ^ 51 * ev_n u := by
  refine (abs_sum_le_sum_abs ..).trans ((sum_le_card_nsmul _ _ (2 ^ 25 * 2 ^ 25) fun j hj => ?_).trans ?_)
  --> j : ℕ;  hj : j ∈ range (2 * ev_n u)  ⊢ |dig g u a l j * dig g v b l' j| ≤ 2 ^ 25 * 2 ^ 25
  · grw [abs_mul, ha.dig_le hl (mem_range.1 hj), hb.dig_le hl' (hn ▸ mem_range.1 hj)]
  --> ⊢ #(range (2 * ev_n u)) • (2 ^ 25 * 2 ^ 25) ≤ 2 ^ 51 * ↑(ev_n u)
  · rw [card_range, nsmul_eq_mul]; /-> ⊢ ↑(2 * ev_n u) * (2 ^ 25 * 2 ^ 25) ≤ 2 ^ 51 * ↑(ev_n u) -/ omega

lemma pairs_eq {l' : ℕ} (ha : Vec ext m t u a) (hb : Vec ext m t v b) (hn : ev_n v = ev_n u) (hf : ev_flag u + ev_flag v = 1)
    (hl : l < ev_L u) (hl' : l' < ev_L v) (hg : g = mem ext (past m t)) :
    (kernel g (a + l * (ev_n u + 1)) (b + l' * (ev_n u + 1)) (ev_n u) + 6755399441055744 * ev_n u -
      (g (a + l * (ev_n u + 1) + ev_n u) + g (b + l' * (ev_n u + 1) + ev_n u)) : ℕ) = 2 ^ 51 * ev_n u + pairs (mem ext m) u v a b l l' := by
  have h1 := (abs_le.1 (pairs_le ha.1 hb.1 hn hl hl')).1
  --> h1 : -(2 ^ 51 * ↑(ev_n u)) ≤ pairs (mem ext m) u v a b l l'
  suffices pairs (mem ext m) u v a b l l' = kernel g (a + l * (ev_n u + 1)) (b + l' * (ev_n v + 1)) (ev_n u) + ∑ _ ∈ range (ev_n u), 2 ^ 52 -
      (g (a + l * (ev_n u + 1) + ev_n u) + g (b + l' * (ev_n v + 1) + ev_n v)) by
    --> this : pairs (mem ext m) u v a b l l' = ↑(kernel g (a + l * (ev_n u + 1)) (b + l' * (ev_n v + 1)) (ev_n u)) + ∑ x ∈ range (ev_n u), 2 ^ 52 - (↑(g (a + l * (ev_n u + 1) + ev_n u)) + ↑(g (b + l' * (ev_n v + 1) + ev_n v)))
    rw [hn, sum_const, card_range, nsmul_eq_mul] at this; /-> this : pairs (mem ext m) u v a b l l' = ↑(kernel g (a + l * (ev_n u + 1)) (b + l' * (ev_n u + 1)) (ev_n u)) + ↑(ev_n u) * 2 ^ 52 - (… + ↑(g (b + l' * (ev_n u + 1) + ev_n u))) -/ omega
  --> ⊢ pairs (mem ext m) u v a b l l' = ↑(kernel g (a + l * (ev_n u + 1)) (b + l' * (ev_n v + 1)) (ev_n u)) + ∑ x ∈ range (ev_n u), 2 ^ 52 - (↑(g (a + l * (ev_n u + 1) + ev_n u)) + ↑(g (b + l' * (ev_n v + 1) + ev_n v)))
  rw [hg, ha.read hl le_rfl, hb.read hl' le_rfl, ha.cor l hl, hb.cor l' hl', pairs, sum_two, kernel, cor, cor, congrArg range hn]
  simp only [Nat.cast_sum, ← sum_add_distrib, ← sum_sub_distrib]
  --> ⊢ ∑ i ∈ range (ev_n u), (dig (mem ext m) u a l (2 * i) * dig (mem ext m) v b l' (2 * i) + dig (mem ext m) u a l (2 * i + 1) * dig (mem ext m) v b l' (2 * i + 1)) = ∑ x ∈ range (ev_n u), (↑(ev_f (mem ext (past m t) (a + l * (ev_n u + 1) + x) + mem ext (past m t) (b + l' * (ev_n v + 1) + x))) + 2 ^ 52 - (↑(ev_cor (mem ext m (a + l * (ev_n u + 1) + x))) + ↑(ev_cor (mem ext m (b + l' * (ev_n v + 1) + x)))))
  refine sum_congr rfl fun i hi => ?_
  --> i : ℕ;  hi : i ∈ range (ev_n u)
  --> ⊢ … + … = ↑(ev_f (mem ext (past m t) (a + l * (ev_n u + 1) + i) + mem ext (past m t) (b + l' * (ev_n v + 1) + i))) + 2 ^ 52 - (↑(ev_cor (mem ext m (a + l * (ev_n u + 1) + i))) + ↑(ev_cor (mem ext m (b + l' * (ev_n v + 1) + i))))
  rw [mem_range] at hi
  --> hi : i < ev_n u
  rw [ha.read hl hi.le, hb.read hl' (hn ▸ hi.le), ← wino (ha.ok hl hi) (hb.ok hl' (hn ▸ hi)) hf]
  --> ⊢ … = (↑(ev_field … (ev_flag u)) - 2 ^ 25) * (↑(ev_field … (ev_flag v)) - 2 ^ 25) + (↑(ev_field (mem ext m (a + l * (ev_n u + 1) + i)) (1 + ev_flag u)) - 2 ^ 25) * (↑(ev_field (mem ext m (b + l' * (ev_n v + 1) + i)) (1 + ev_flag v)) - 2 ^ 25)
  simp only [dig, half_odd, Nat.mul_div_right _ two_pos, add_assoc (2 * i), field_add]

def conv (P : ℕ → ℕ → ℤ) (a b s : ℕ) : ℤ := ∑ l ∈ range (min (s + 1) a - (s + 1 - b)), P (s + 1 - b + l) (s - (s + 1 - b) - l)

lemma poly_conv (P : ℕ → ℕ → ℤ) : poly (conv P a b) (a + b - 1) = ∑ l ∈ range a, ∑ l' ∈ range b, P l l' * 2 ^ (26 * (l + l')) := by
  simp only [poly, conv, sum_mul, sum_sigma']
  --> ⊢ ∑ x ∈ (range (a + b - 1)).sigma fun a_1 => range (min (a_1 + 1) a - (a_1 + 1 - b)), P (x.fst + 1 - b + x.snd) (x.fst - (x.fst + 1 - b) - x.snd) * 2 ^ (26 * x.fst) = ∑ x ∈ (range a).sigma fun a => range b, P x.fst x.snd * 2 ^ (26 * (x.fst + x.snd))
  refine sum_nbij' (fun x => ⟨x.1 + 1 - b + x.2, x.1 - (x.1 + 1 - b) - x.2⟩) (fun x => ⟨x.1 + x.2, x.1 - (x.1 + x.2 + 1 - b)⟩) ?_ ?_ ?_ ?_ ?_
  --> ⊢ ∀ a_1 ∈ (range (a + b - 1)).sigma fun a_2 => range (min (a_2 + 1) a - (a_2 + 1 - b)), ⟨a_1.fst + 1 - b + a_1.snd, a_1.fst - (a_1.fst + 1 - b) - a_1.snd⟩ ∈ (range a).sigma fun a => range b
  all_goals simp only [mem_sigma, mem_range, Sigma.ext_iff, heq_eq_eq]; intro x hx
  --> x : (_ : ℕ) × ℕ;  hx : x.fst < a + b - 1 ∧ x.snd < min (x.fst + 1) a - (x.fst + 1 - b)
  --> ⊢ x.fst + 1 - b + x.snd < a ∧ x.fst - (x.fst + 1 - b) - x.snd < b
  iterate 4 omega
  --> x : (_ : ℕ) × ℕ;  hx : x.fst < a + b - 1 ∧ x.snd < min (x.fst + 1) a - (x.fst + 1 - b)
  --> ⊢ P (x.fst + 1 - b + x.snd) (x.fst - (x.fst + 1 - b) - x.snd) * 2 ^ (26 * x.fst) = P (x.fst + 1 - b + x.snd) (x.fst - (x.fst + 1 - b) - x.snd) * 2 ^ (26 * (x.fst + 1 - b + x.snd + (x.fst - (x.fst + 1 - b) - x.snd)))
  congr 2; /-> ⊢ 26 * x.fst = 26 * (x.fst + 1 - b + x.snd + (x.fst - (x.fst + 1 - b) - x.snd)) -/ omega

lemma Valid.mant_mul (ha : Valid g u a) :
    ∑ j ∈ range (ev_len u), mant g u a j * mant g v b j = poly (conv (pairs g u v a b) (ev_L u) (ev_L v)) (ev_L u + ev_L v - 1) := by
  rw [poly_conv, sum_subset (range_mono ha.row.2.2.2.2)]
  --> ⊢ ∑ x ∈ range (2 * ev_n u), mant g u a x * mant g v b x = ∑ l ∈ range (ev_L u), ∑ l' ∈ range (ev_L v), pairs g u v a b l l' * 2 ^ (26 * (l + l'))
  · simp only [mant, poly, sum_mul_sum]
    --> ⊢ ∑ x ∈ range (2 * ev_n u), ∑ i ∈ range (ev_L u), ∑ j ∈ range (ev_L v), dig g u a i x * 2 ^ (26 * i) * (dig g v b j x * 2 ^ (26 * j)) = …
    simp only [pairs, sum_mul, sum_comm (s := range (2 * ev_n u))]
    --> ⊢ ∑ x ∈ range (ev_L u), ∑ y ∈ range (ev_L v), ∑ x_1 ∈ range (2 * ev_n u), dig g u a x x_1 * 2 ^ (26 * x) * (dig g v b y x_1 * 2 ^ (26 * y)) = ∑ x ∈ range (ev_L u), ∑ l' ∈ range (ev_L v), ∑ i ∈ range (2 * ev_n u), dig g u a x i * dig g v b l' i * 2 ^ (26 * (x + l'))
    exact sum_congr rfl fun _ _ => sum_congr rfl fun _ _ => sum_congr rfl fun _ _ => by ring
  --> ⊢ ∀ x ∈ range (2 * ev_n u), x ∉ range (ev_len u) → mant g u a x * mant g v b x = 0
  · simp only [mem_range, not_lt]
    --> ⊢ ∀ x < 2 * ev_n u, ev_len u ≤ x → mant g u a x * mant g v b x = 0
    exact fun j h1 h2 => mul_eq_zero_of_left (sum_eq_zero fun l hl => mul_eq_zero_of_left (ha.pad l (mem_range.1 hl) j h1 h2) _) _

lemma bound_mul (a b : ℕ) : ev_bound (a + b) = ev_unit⁻¹ * ev_bound a * ev_bound b := by
  have := unit_pos
  --> this : 0 < ev_unit
  simp only [bound_eq]; /-> ⊢ ev_q ^ (a + b) * ev_unit = ev_unit⁻¹ * (ev_q ^ a * ev_unit) * (ev_q ^ b * ev_unit) -/ field

lemma near_dot (F : FactsEv) (ha : Valid g u a) (hb : Valid g v b) (hn : ev_len v = ev_len u) (hs : ev_sig u = ev_sig v)
    (hf : ev_flag u + ev_flag v = 1) (hX : ∀ j < ev_len u, Near g u a j (X j)) (hY : ∀ j < ev_len u, Near g v b j (Y j)) :
    |∑ j ∈ range (ev_len u), X j * Y j - (∑ j ∈ range (ev_len u), mant g u a j * mant g v b j : ℤ) * ev_scale (ev_e (hdr g u a) + ev_e (hdr g v b))| ≤
      ev_bound (ev_add (ev_r (hdr g u a) + ev_w (hdr g v b)) (ev_w (hdr g u a) + ev_r (hdr g v b))) := by
  have h0 := unit_pos
  --> h0 : 0 < ev_unit
  have h1 := bound_pos (ev_r (hdr g u a))
  --> h1 : 0 < ev_bound (ev_r (hdr g u a))
  have h2 := bound_pos (ev_r (hdr g v b))
  --> h2 : 0 < ev_bound (ev_r (hdr g v b))
  grw [← bound_add F, add_comm (ev_w _), bound_mul, bound_mul, ← ha.total F, ← hb.total F, hn, mul_sum, mul_sum, ← sum_add_distrib,
    Int.cast_sum, sum_mul, ← sum_sub_distrib, abs_sum_le_sum_abs]
  --> ⊢ ∑ i ∈ range (ev_len u), |X i * Y i - ↑(mant g u a i * mant g v b i) * …| ≤ ∑ x ∈ range (ev_len u), (ev_unit⁻¹ * ev_bound (ev_r (hdr g u a)) * (|↑(mant g v b x)| * ev_scale (ev_e (hdr g v b)) + ev_bound (ev_r (hdr g v b))) + ev_unit⁻¹ * ev_bound (ev_r (hdr g v b)) * (|↑(mant g u a x)| * ev_scale (ev_e (hdr g u a)) + ev_bound (ev_r (hdr g u a))))
  refine sum_le_sum fun j hj => ?_
  --> j : ℕ;  hj : j ∈ range (ev_len u)
  --> ⊢ |X j * Y j - ↑(mant g u a j * mant g v b j) * …| ≤ … * (|↑(mant g v b j)| * ev_scale (ev_e (hdr g v b)) + ev_bound (ev_r (hdr g v b))) + … * (|↑(mant g u a j)| * ev_scale (ev_e (hdr g u a)) + ev_bound (ev_r (hdr g u a)))
  have hx := hX j (mem_range.1 hj)
  --> hx : Near g u a j (X j)
  have hy := hY j (mem_range.1 hj)
  --> hy : Near g v b j (Y j)
  have key {x y A B r s : ℝ} (hx : |x - A| ≤ r) (hy : |y - B| ≤ s) : |x * y - A * B| ≤ r * (|B| + s) + (|A| + r) * s := by
    have h1 := (abs_nonneg _).trans hx
    --> h1 : 0 ≤ r
    grw [show x * y - A * B = (x - A) * (B + (y - B)) + A * (y - B) by ring, abs_add_le, abs_mul, abs_mul, abs_add_le B, hx, hy]
    --> ⊢ r * (|B| + s) + |A| * s ≤ r * (|B| + s) + (|A| + r) * s
    linear_combination mul_nonneg h1 ((abs_nonneg _).trans hy)
  have e : ev_unit⁻¹ = 2 ^ (sg u j + sg v j) := by
    refine inv_eq_of_mul_eq_one_left ((congrArg ev_scale ?_).trans scale_one)
    --> ⊢ sg u j + sg v j = 4096
    simp only [ev_sigma, hs]
    --> ⊢ ((if ev_flag u = 0 then ev_expo (ev_sig v + j) % 4096 else 4096 - ev_expo (ev_sig v + j) % 4096) + if ev_flag v = 0 then ev_expo (ev_sig v + j) % 4096 else 4096 - ev_expo (ev_sig v + j) % 4096) = 4096
    split_ifs <;> omega
  have := key hx hy
  rw [abs_mul, abs_mul, abs_of_pos (scale_pos _), abs_of_pos (scale_pos _)] at this
  simp only [scale_add, bound_shift] at this
  rw [scale_eq, mul_add 64, bound_mul, ← scale_eq, ← scale_eq, e, Int.cast_mul]
  --> ⊢ |X j * Y j - ↑(mant g u a j) * ↑(mant g v b j) * (2 ^ (sg u j + sg v j) * ev_scale (ev_e (hdr g u a)) * ev_scale (ev_e (hdr g v b)))| ≤ 2 ^ (sg u j + sg v j) * ev_bound (ev_r (hdr g u a)) * … + 2 ^ (sg u j + sg v j) * ev_bound (ev_r (hdr g v b)) * …
  exact (congrArg abs (by ring)).trans_le (this.trans_eq (by ring))

lemma poly_add (s : ℕ → ℤ) (a b : ℕ) : poly s (a + b) = poly s a + poly (fun l => s (a + l)) b * 2 ^ (26 * a) := by
  simp only [poly, sum_range_add, sum_mul, mul_assoc, ← pow_add, mul_add, add_comm (26 * a)]

lemma few_eq : few g n = ∑ l ∈ range n, g l := by
  rcases n with _ | _ | _ | n
  --> ⊢ few g 0 = ∑ l ∈ range 0, g l
  iterate 3 rfl
  --> ⊢ few g (n + 1 + 1 + 1) = ∑ l ∈ range (n + 1 + 1 + 1), g l
  rw [sum_range_succ', sum_range_succ', add_comm _ (g _), add_comm _ (g (0 + 1))]
  --> ⊢ few g (n + 1 + 1 + 1) = g 0 + (g (0 + 1) + ∑ k ∈ range (n + 1), g (k + 1 + 1))
  rfl

theorem times_sound (F : FactsEv) (h : Cell m c (ev_L k + 1) fun own w p => times (mem ext own) (kernel (mem ext own)) k w p a b)
    (hL : 0 < ev_L k) (ha : Vec ext m (c + 1) u a) (hb : Vec ext m (c + 1) v b)
    (hu : ev_len u = n ∧ ev_n u = ev_n k) (hv : ev_len v = n ∧ ev_n v = ev_n k)
    (hk : ev_sig u = ev_sig v ∧ ev_flag u + ev_flag v = 1 ∧ ev_La k = ev_L u ∧ ev_Lb k = ev_L v ∧ ev_L k < ev_L u + ev_L v ∧
      min (ev_L u) (ev_L v) * ev_n k ≤ 4000)
    (hX : ∀ j < n, Near (mem ext m) u a j (X j)) (hY : ∀ j < n, Near (mem ext m) v b j (Y j)) :
    Num m (c + (ev_L k + 2)) (c + 1) (∑ j ∈ range n, X j * Y j) := by
  obtain ⟨hs, hf, la, lb, h1, h2⟩ := hk
  --> hs : ev_sig u = ev_sig v;  hf : ev_flag u + ev_flag v = 1;  la : ev_La k = ev_L u
  --> lb : ev_Lb k = ev_L v;  h1 : ev_L k < ev_L u + ev_L v;  h2 : min (ev_L u) (ev_L v) * ev_n k ≤ 4000
  obtain ⟨rfl, hu⟩ := hu
  --> hu : ev_n u = ev_n k;  hv : ev_len v = ev_len u ∧ ev_n v = ev_n k
  --> hX : ∀ j < ev_len u, Near (mem ext m) u a j (X j);  hY : ∀ j < ev_len u, Near (mem ext m) v b j (Y j)
  --> ⊢ Num m (c + (ev_L k + 2)) (c + 1) (∑ j ∈ range (ev_len u), X j * Y j)
  have hn := hv.2.trans hu.symm
  --> hn : ev_n v = ev_n u
  rw [← hu] at h2
  --> h2 : min (ev_L u) (ev_L v) * ev_n u ≤ 4000
  obtain ⟨D, hD⟩ : ∃ D, ev_L u + ev_L v - 1 - ev_L k = D := ⟨_, rfl⟩
  have cnt (s) : (min (s + 1) (ev_L u) - (s + 1 - ev_L v)) * ev_n u ≤ min (ev_L u) (ev_L v) * ev_n u :=
    Nat.mul_le_mul_right _ (by omega)
  have h3 := ha.head
  --> h3 : hdr (mem ext (past m (c + 1))) u a = hdr (mem ext m) u a
  have h4 := hb.head
  --> h4 : hdr (mem ext (past m (c + 1))) v b = hdr (mem ext m) v b
  simp only [hdr, hn] at h3 h4
  --> h3 : mem ext (past m (c + 1)) (a + ev_L u * (ev_n u + 1)) = mem ext m (a + ev_L u * (ev_n u + 1))
  --> h4 : mem ext (past m (c + 1)) (b + ev_L v * (ev_n u + 1)) = mem ext m (b + ev_L v * (ev_n u + 1))
  refine h.num hL (by simp only [times, if_true, la, lb, ← hu, hD, h3, h4]; rfl)
    (fun l => conv (pairs (mem ext m) u v a b) (ev_L u) (ev_L v) (D + l)) (fun t ht _ l hl p => ?_) ?_
  --> t : ℕ;  ht : c < t
  --> x✝ : ev_e (past m t (c + 1)) = ev_e (mem ext m (a + ev_L u * (ev_n u + 1))) + ev_e (mem ext m (b + ev_L v * (ev_n u + 1))) + 26 * D
  --> l : ℕ;  hl : l < ev_L k;  p : ℕ
  --> ⊢ ↑(times (mem ext (past m t)) (kernel (mem ext (past m t))) k (l + 2) p a b) = ↑(ev_carry (l + 2) p) + conv (pairs (mem ext m) u v a b) (ev_L u) (ev_L v) (D + l)
  · simp only [times, if_neg (show l + 2 ≠ 1 by omega), la, lb, ← hu, hD, ← add_assoc D, Nat.add_sub_cancel, pair, both]
    rw [few_eq, Nat.cast_add, Nat.cast_sub (by linear_combination carry_ge (l + 2) p + 2 ^ 51 * (cnt (D + l)).trans h2), Nat.cast_sum,
      sum_congr rfl fun i hi => pairs_eq (ha.mono ht) (hb.mono ht) hn hf (by have := mem_range.1 hi; omega) (by have := mem_range.1 hi; omega) rfl,
      sum_add_distrib, sum_const, card_range, conv, Nat.cast_mul, Nat.cast_mul]
    ring
  have h5 := near_dot F ha.1 hb.1 hv.1 hs hf hX hY
  --> h5 : |∑ j ∈ range (ev_len u), X j * Y j - ↑(∑ j ∈ range (ev_len u), mant (mem ext m) u a j * mant (mem ext m) v b j) * ev_scale (ev_e (hdr (mem ext m) u a) + ev_e (hdr (mem ext m) v b))| ≤ ev_bound (ev_add (ev_r (hdr (mem ext m) u a) + ev_w (hdr (mem ext m) v b)) (ev_w (hdr (mem ext m) u a) + ev_r (hdr (mem ext m) v b)))
  --> ⊢ (long)
  rw [ha.mant_mul, show ev_L u + ev_L v - 1 = D + ev_L k by omega, poly_add] at h5
  --> h5 : |∑ j ∈ range (ev_len u), X j * Y j - ↑(poly (conv (pairs (mem ext m) u v a b) (ev_L u) (ev_L v)) D + poly (fun l => conv (pairs (mem ext m) u v a b) (ev_L u) (ev_L v) (D + l)) (ev_L k) * 2 ^ (26 * D)) * …| ≤ …
  --> ⊢ (long)
  simp only [hdr, hn] at h5
  --> h5 : |∑ j ∈ range (ev_len u), X j * Y j - … * ev_scale (ev_e (mem ext m (a + ev_L u * (ev_n u + 1))) + ev_e (mem ext m (b + ev_L v * (ev_n u + 1))))| ≤ ev_bound (ev_add (ev_r (mem ext m (a + ev_L u * (ev_n u + 1))) + ev_w (mem ext m (b + ev_L v * (ev_n u + 1)))) (ev_w (mem ext m (a + ev_L u * (ev_n u + 1))) + ev_r (mem ext m (b + ev_L v * (ev_n u + 1)))))
  --> ⊢ (long)
  split
  --> h✝ : D = 0  ⊢ (long)
  · simpa only [‹D = 0›, mul_zero, add_zero, pow_zero, mul_one, show ∀ s, poly s 0 = 0 from fun _ => rfl, zero_add] using h5
  --> h✝ : ¬D = 0  ⊢ (long)
  grw [← bound_add F, ← h5, ← bound_lg F, ← scale_eq]
  refine (abs_sub_le ..).trans (add_le_add le_rfl ?_)
  have h6 : |poly (conv (pairs (mem ext m) u v a b) (ev_L u) (ev_L v)) D| ≤ ((2 * ev_n u * min (ev_L u) (ev_L v) : ℕ) + 1) * 2 ^ 24 * 2 ^ (26 * D) := by
    refine poly_le (by omega) fun s _ => (abs_sum_le_sum_abs ..).trans ((sum_le_card_nsmul _ _ _ fun i hi =>
      pairs_le ha.1 hb.1 hn (by have := mem_range.1 hi; omega) (by have := mem_range.1 hi; omega)).trans ?_)
    --> s : ℕ;  x✝ : s < D
    --> ⊢ #(range (min (s + 1) (ev_L u) - (s + 1 - ev_L v))) • (2 ^ 51 * ↑(ev_n u)) ≤ 67108863 * (… * 2 ^ 24)
    rw [card_range, nsmul_eq_mul, mul_left_comm, ← Nat.cast_mul, mul_right_comm 2, mul_assoc 2]
    --> ⊢ 2 ^ 51 * ↑(… * ev_n u) ≤ 67108863 * ((↑(2 * (min (ev_L u) (ev_L v) * ev_n u)) + 1) * 2 ^ 24)
    have := cnt s
    --> this : (min (s + 1) (ev_L u) - (s + 1 - ev_L v)) * ev_n u ≤ min (ev_L u) (ev_L v) * ev_n u
    omega
  generalize ev_e _ + ev_e _ = e
  --> e : ℕ
  --> ⊢ |↑(poly (conv (pairs (mem ext m) u v a b) (ev_L u) (ev_L v)) D + poly (fun l => conv (pairs (mem ext m) u v a b) (ev_L u) (ev_L v) (D + l)) (ev_L k) * 2 ^ (26 * D)) * ev_scale e - ↑(poly (fun l => conv (pairs (mem ext m) u v a b) (ev_L u) (ev_L v) (D + l)) (ev_L k)) * ev_scale (e + 26 * D)| ≤ (↑(2 * ev_n u * min (ev_L u) (ev_L v)) + 1) * ev_scale (e + 26 * D + 24)
  rw [scale_add, scale_add, scale_add]
  --> ⊢ |… - … * (2 ^ (26 * D) * ev_scale e)| ≤ … * (2 ^ 24 * (2 ^ (26 * D) * ev_scale e))
  replace h6 := mul_le_mul_of_nonneg_right (Int.cast_le (R := ℝ).2 h6) (abs_nonneg (ev_scale e))
  --> h6 : ↑… * |ev_scale e| ≤ ↑(… * 2 ^ (26 * D)) * |ev_scale e|
  rw [Int.cast_abs, ← abs_mul, abs_of_pos (scale_pos e)] at h6
  --> h6 : |↑(poly … D) * ev_scale e| ≤ … * ev_scale e
  push_cast at h6 ⊢
  --> h6 : … ≤ (2 * ↑(ev_n u) * min ↑(ev_L u) ↑(ev_L v) + 1) * 16777216 * 2 ^ (26 * D) * ev_scale e
  --> ⊢ |(↑(poly … D) + … * 2 ^ (26 * D)) * ev_scale e - ↑(poly (fun l => conv (pairs (mem ext m) u v a b) (ev_L u) (ev_L v) (D + l)) (ev_L k)) * (2 ^ (26 * D) * ev_scale e)| ≤ (2 * ↑(ev_n u) * min ↑(ev_L u) ↑(ev_L v) + 1) * …
  exact (congrArg abs (by ring)).trans_le (h6.trans_eq (by ring))

theorem unpack_sound (h : Cell m c (ev_L v + 1) fun own w p => unpack (mem ext own) v w p a j) (ha : Vec ext m (c + 1) v a)
    (hj : j < ev_len v) (hx : Near (mem ext m) v a j x) : Num m (c + (ev_L v + 2)) (c + 1) x := by
  refine h.num ha.row.2.1 (by rw [← ha.head]; rfl) _ (fun t ht _ l hl p => ?_) hx
  --> t : ℕ;  ht : c < t;  x✝ : ev_e (past m t (c + 1)) = ev_e (hdr (mem ext m) v a) + sg v j;  l : ℕ
  --> hl : l < ev_L v;  p : ℕ
  --> ⊢ ↑(unpack (mem ext (past m t)) v (l + 2) p a j) = ↑(ev_carry (l + 2) p) + dig (mem ext m) v a l j
  have := ha.row
  --> this : Row v
  have := carry_ge (l + 2) p
  --> this : 4000 * 2 ^ 51 ≤ ev_carry (l + 2) p
  simp only [unpack, if_neg (show l + 2 ≠ 1 by omega), Nat.add_sub_cancel, (ha.mono ht).read hl (i := j / 2) (by omega), dig]
  --> ⊢ ↑(ev_carry (l + 2) p - 33554432 + ev_field (mem ext m (a + l * (ev_n v + 1) + j / 2)) (j + ev_flag v)) = ↑(ev_carry (l + 2) p) + (↑(ev_field (mem ext m (a + l * (ev_n v + 1) + j / 2)) (j + ev_flag v)) - 2 ^ 25)
  omega

lemma row_div (hi : i ≤ n) : (l * (n + 1) + i) / (n + 1) = l ∧ (l * (n + 1) + i) % (n + 1) = i :=
  (Nat.div_mod_unique n.succ_pos).2 ⟨by rw [add_comm, mul_comm], by omega⟩

variable (h : Cell m c ((ev_L k + 1) * (ev_n k + 1)) fun own w p => pack own d k c w p a) (hk : Row k)
  (hc : c + (ev_L k + 1) * (ev_n k + 1) < top) (hG : top ≤ 2 ^ 30)
include h hk

lemma pack_scan (ho : ev_op k = 9) (hX : ∀ j < ev_len k, Num m (c + 1) (a + j * ev_step k (ev_axis k)) (X j)) (hj : j < ev_len k) :
    1 ≤ ev_e (m (c + ev_n k)) ∧ mag m (a + j * ev_step k (ev_axis k)) + 1 - (26 * ev_L k + sg k j) ≤ ev_e (m (c + ev_n k)) ∧
      ev_r (m (a + j * ev_step k (ev_axis k))) - 64 * sg k j ≤ ev_r (m (c + ev_n k)) := by
  let P m j := mag m (a + j * ev_step k (ev_axis k)) + 1 - (26 * ev_L k + sg k j)
  let Q (m : ℕ → ℕ) j := ev_r (m (a + j * ev_step k (ev_axis k))) - 64 * sg k j
  let I h i := h < 2 ^ 64 → 1 ≤ ev_e h ∧ (j < i → P m j ≤ ev_e h ∧ Q m j ≤ ev_r h)
  have step {h i t} (ht : c < t) (ih : I h i) :
      I (if i < ev_len k then ev_head (max (ev_e h) (P (past m t) i)) 0 (max (ev_r h) (Q (past m t) i)) else h) (i + 1) := by
    have : j = i → P (past m t) i = P m j ∧ Q (past m t) i = Q m j := by
      rintro rfl
      --> ih : I h j  ⊢ P (past m t) j = P m j ∧ Q (past m t) j = Q m j
      simp only [P, Q, ((hX j hj).mono ht).mag_eq, ((hX j hj).mono ht).head, and_self]
    split <;> intro h1
    --> h✝ : i < ev_len k
    --> h1 : ev_head (max (ev_e h) (P (past m t) i)) 0 (max (ev_r h) (Q (past m t) i)) < 2 ^ 64
    --> ⊢ 1 ≤ ev_e (ev_head (max (ev_e h) (P (past m t) i)) 0 (max (ev_r h) (Q (past m t) i))) ∧ (j < i + 1 → P m j ≤ ev_e (ev_head (max (ev_e h) (P (past m t) i)) 0 (max (ev_r h) (Q (past m t) i))) ∧ Q m j ≤ ev_r (ev_head (max (ev_e h) (P (past m t) i)) 0 (max (ev_r h) (Q (past m t) i))))
    · obtain ⟨he, -, hr⟩ := head_spec rfl h1
      --> he : ev_e (ev_head (max (ev_e h) (P (past m t) i)) 0 (max (ev_r h) (Q (past m t) i))) = max (ev_e h) (P (past m t) i)
      --> hr : ev_r (ev_head (max (ev_e h) (P (past m t) i)) 0 (max (ev_r h) (Q (past m t) i))) = max (ev_r h) (Q (past m t) i)
      have := ih (by unfold ev_r at hr h1; /-> h1 : ev_head (max (ev_e h) (P (past m t) i)) 0 (max (h / 34359738368) (Q (past m t) i)) < 2 ^ 64;  hr : ev_head (max (ev_e h) (P (past m t) i)) 0 (max (h / 34359738368) (Q (past m t) i)) / 34359738368 = max (h / 34359738368) (Q (past m t) i)  ⊢ h < 2 ^ 64 -/ omega)
      --> this : 1 ≤ ev_e h ∧ (j < i → P m j ≤ ev_e h ∧ Q m j ≤ ev_r h)
      omega
    --> h✝ : ¬i < ev_len k;  h1 : h < 2 ^ 64  ⊢ 1 ≤ ev_e h ∧ (j < i + 1 → P m j ≤ ev_e h ∧ Q m j ≤ ev_r h)
    · have := ih h1
      --> this : 1 ≤ ev_e h ∧ (j < i → P m j ≤ ev_e h ∧ Q m j ≤ ev_r h)
      omega
  have key i (hi : i ≤ ev_n k) : I (if i + 1 = 1 then 1 else m (c + i)) (2 * i) := by
    induction i with
    --> hi : 0 ≤ ev_n k  ⊢ I (if 0 + 1 = 1 then 1 else m (c + 0)) (2 * 0)
    | zero => exact fun _ => ⟨le_rfl, nofun⟩
    | succ i ih =>
      --> ih : i ≤ ev_n k → I (if i + 1 = 1 then 1 else m (c + i)) (2 * i);  hi : i + 1 ≤ ev_n k
      --> ⊢ I (if i + 1 + 1 = 1 then 1 else m (c + (i + 1))) (2 * (i + 1))
      have h1 := row_lt (ev_L k).add_one_pos hi
      --> h1 : 0 * (ev_n k + 1) + (i + 1) < (ev_L k + 1) * (ev_n k + 1)
      rw [if_neg (by omega), (h _ (by omega) (by omega)).1]
      --> ⊢ I ((fun own w p => pack own d k c w p a) (past m (c + (i + 1))) (i + 1) (m (c + (i + 1) - 1))) (2 * (i + 1))
      simp only [pack, Nat.div_eq_of_lt (Nat.lt_add_one_of_le hi), Nat.mod_eq_of_lt (Nat.lt_add_one_of_le hi), ho, if_true]
      exact step (by omega) (step (by omega) (ih (by omega)))
  have h1 := key _ le_rfl
  --> h1 : I (if ev_n k + 1 = 1 then 1 else m (c + ev_n k)) (2 * ev_n k)
  have h2 := row_lt (ev_L k).add_one_pos (le_refl (ev_n k))
  --> h2 : 0 * (ev_n k + 1) + ev_n k < (ev_L k + 1) * (ev_n k + 1)
  rw [if_neg (by omega)] at h1
  --> h1 : I (m (c + ev_n k)) (2 * ev_n k)
  exact (h1 (h _ (by omega) (by omega)).2).imp_right (· (by omega))

include hc hG

lemma pack_vec (z : ℕ → ℕ → ℤ) (hz : ∀ t, c < t → ∀ l, ∀ j < ev_len k, z l j ≤ 2 ^ 25 ∧
    (if ev_op k = 9 then (win (past m t) (a + j * ev_step k (ev_axis k)) (ev_e (m (c + ev_n k)) + 26 * (l + 1) - 27 + sg k j) + 1) / 2
      else noise_raw d (ev_vreg (2 * ev_reg k)) (a + j * ev_step k (ev_axis k)) + (33554432 - noise_mean) : ℕ) = z l j + 2 ^ 25) :
    Vec ext m top k (c + (ev_n k + 1)) ∧ ev_e (hdr (mem ext m) k (c + (ev_n k + 1))) = ev_e (m (c + ev_n k)) ∧
      ev_r (hdr (mem ext m) k (c + (ev_n k + 1))) = (if ev_op k = 9 then ev_add (ev_r (m (c + ev_n k))) (64 * ev_e (m (c + ev_n k)) - 64) else 0) ∧
      ∀ j < ev_len k, mant (mem ext m) k (c + (ev_n k + 1)) j = poly (z · j) (ev_L k) := by
  have e (l) : c + (ev_n k + 1) + l * (ev_n k + 1) = c + (l + 1) * (ev_n k + 1) := by ring
  have le {l i} (hl : l < ev_L k) (hi : i ≤ ev_n k) := row_lt (Nat.add_lt_add_right hl 1) hi
  --> le : ∀ {l i : ℕ}, l < ev_L k → i ≤ ev_n k → (l + 1) * (ev_n k + 1) + i < (ev_L k + 1) * (ev_n k + 1)
  have row l i (hw : (l + 1) * (ev_n k + 1) + i ≤ (ev_L k + 1) * (ev_n k + 1)) : let t := c + (l + 1) * (ev_n k + 1) + i
      mem ext m t = pack (past m t) d k c ((l + 1) * (ev_n k + 1) + i) (m (t - 1)) a ∧ mem ext m t < 2 ^ 64 := by
    dsimp only
    --> ⊢ mem ext m (c + (l + 1) * (ev_n k + 1) + i) = pack (past m (c + (l + 1) * (ev_n k + 1) + i)) d k c ((l + 1) * (ev_n k + 1) + i) (m (c + (l + 1) * (ev_n k + 1) + i - 1)) a ∧ mem ext m (c + (l + 1) * (ev_n k + 1) + i) < 2 ^ 64
    rw [mem, if_pos (by omega), add_assoc]
    --> ⊢ m (c + ((l + 1) * (ev_n k + 1) + i)) = pack (past m (c + ((l + 1) * (ev_n k + 1) + i))) d k c ((l + 1) * (ev_n k + 1) + i) (m (c + ((l + 1) * (ev_n k + 1) + i) - 1)) a ∧ m (c + ((l + 1) * (ev_n k + 1) + i)) < 2 ^ 64
    exact h _ (by have := e l; omega) hw
  have own l i : past m (c + (l + 1) * (ev_n k + 1) + i) (c + ev_n k) = m (c + ev_n k) := past_eq (by have := e l; /-> l i : ℕ;  this : c + (ev_n k + 1) + l * (ev_n k + 1) = c + (l + 1) * (ev_n k + 1)  ⊢ c + ev_n k < c + (l + 1) * (ev_n k + 1) + i -/ omega)
  have dg l (hl : l < ev_L k) j (hj : j < 2 * ev_n k) : dig (mem ext m) k (c + (ev_n k + 1)) l j = if j < ev_len k then z l j else 0 := by
    have hi : j / 2 ≤ ev_n k := by omega
    have key (D : ℕ → ℕ) (hD : ∀ j < ev_len k, z l j ≤ 2 ^ 25 ∧ D j = z l j + 2 ^ 25) : let E j := if j < ev_len k then D j else 33554432
        ev_field (E (2 * (j / 2) + ev_flag k) + 34359738368 * E (2 * (j / 2) + 1 - ev_flag k)) (j + ev_flag k) - 2 ^ 25 = if j < ev_len k then z l j else 0 := by
      intro E
      --> E : ℕ → ℕ
      --> ⊢ ↑(ev_field (E (2 * (j / 2) + ev_flag k) + 34359738368 * E (2 * (j / 2) + 1 - ev_flag k)) (j + ev_flag k)) - 2 ^ 25 = if j < ev_len k then z l j else 0
      have h1 j : E j ≤ 2 ^ 26 ∧ E j - 2 ^ 25 = if j < ev_len k then z l j else 0 := by
        have := hD j
        --> this : j < ev_len k → z l j ≤ 2 ^ 25 ∧ ↑(D j) = z l j + 2 ^ 25
        unfold E
        --> ⊢ (if j < ev_len k then D j else 33554432) ≤ 2 ^ 26 ∧ ↑(if j < ev_len k then D j else 33554432) - 2 ^ 25 = if j < ev_len k then z l j else 0
        split <;> omega
      have h2 := (h1 (2 * (j / 2) + ev_flag k)).1
      --> h2 : E (2 * (j / 2) + ev_flag k) ≤ 2 ^ 26
      rw [← (h1 j).2, ev_field]
      --> ⊢ ↑(if (j + ev_flag k) % 2 = 0 then … % 34359738368 else (E (2 * (j / 2) + ev_flag k) + 34359738368 * E (2 * (j / 2) + 1 - ev_flag k)) / 34359738368) - 2 ^ 25 = ↑(E j) - 2 ^ 25
      split
      --> h✝ : (j + ev_flag k) % 2 = 0  ⊢ ↑(… % 34359738368) - 2 ^ 25 = ↑(E j) - 2 ^ 25
      · rw [← congrArg E (show 2 * (j / 2) + ev_flag k = j by omega)]; /-> ⊢ … = ↑(E (2 * (j / 2) + ev_flag k)) - 2 ^ 25 -/ omega
      --> h✝ : ¬(j + ev_flag k) % 2 = 0  ⊢ ↑(… / 34359738368) - 2 ^ 25 = ↑(E j) - 2 ^ 25
      · rw [← congrArg E (show 2 * (j / 2) + 1 - ev_flag k = j by omega)]; /-> ⊢ … = ↑(E (2 * (j / 2) + 1 - ev_flag k)) - 2 ^ 25 -/ omega
    rw [dig, e, (row _ _ (le hl hi).le).1]
    --> ⊢ ↑(ev_field (pack (past m (c + (l + 1) * (ev_n k + 1) + j / 2)) d k c ((l + 1) * (ev_n k + 1) + j / 2) (m (c + (l + 1) * (ev_n k + 1) + j / 2 - 1)) a) (j + ev_flag k)) - 2 ^ 25 = if j < ev_len k then z l j else 0
    simp only [pack, row_div hi, own, if_neg l.add_one_ne_zero, if_neg (Nat.not_lt.2 hl), if_neg (show j / 2 ≠ ev_n k by omega)]
    exact key _ (hz _ (by have := e l; omega) l)
  have h1 := row (ev_L k) 0 le_rfl
  --> h1 : let t := c + (ev_L k + 1) * (ev_n k + 1) + 0; mem ext m t = pack (past m t) d k c ((ev_L k + 1) * (ev_n k + 1) + 0) (m (t - 1)) a ∧ mem ext m t < 2 ^ 64
  simp only [pack, row_div (Nat.zero_le _), own, if_neg (Nat.add_one_ne_zero _), if_pos (Nat.lt_add_one _)] at h1
  rw [add_zero, ← e] at h1
  obtain ⟨he, hw, hr⟩ := head_spec h1.1 h1.2
  --> he : ev_e (mem ext m (c + (ev_n k + 1) + ev_L k * (ev_n k + 1))) = ev_e (m (c + ev_n k))
  --> hw : ev_w (mem ext m (c + (ev_n k + 1) + ev_L k * (ev_n k + 1))) = own_norm (past m (c + (ev_n k + 1) + ev_L k * (ev_n k + 1))) (c + ev_L k * (ev_n k + 1)) (ev_n k) (ev_e (m (c + ev_n k)) + 26 * (ev_L k - 1)) (if ev_op k = 9 then ev_add (ev_r (m (c + ev_n k))) (64 * ev_e (m (c + ev_n k)) - 64) else 0)
  --> hr : ev_r (mem ext m (c + (ev_n k + 1) + ev_L k * (ev_n k + 1))) = if ev_op k = 9 then ev_add (ev_r (m (c + ev_n k))) (64 * ev_e (m (c + ev_n k)) - 64) else 0
  clear h1 hz
  refine ⟨⟨⟨hk, fun l hl => ?_, fun l hl => e l ▸ (row _ _ (le hl le_rfl).le).2, fun l hl j hj h1 => (dg l hl j hj).trans (if_neg h1.not_gt), ?_⟩,
    .inl (e _ ▸ hc)⟩, he, hr, fun j hj => sum_congr rfl fun l hl => congrArg (· * _) ((dg l (mem_range.1 hl) j (by omega)).trans (if_pos hj))⟩
  --> l : ℕ;  hl : l < ev_L k
  --> ⊢ mem ext m (c + (ev_n k + 1) + l * (ev_n k + 1) + ev_n k) = cor (mem ext m) (c + (ev_n k + 1) + l * (ev_n k + 1)) (ev_n k)
  · rw [e, (row _ _ (le hl le_rfl).le).1]
    --> ⊢ pack (past m (c + (l + 1) * (ev_n k + 1) + ev_n k)) d k c ((l + 1) * (ev_n k + 1) + ev_n k) (m (c + (l + 1) * (ev_n k + 1) + ev_n k - 1)) a = cor (mem ext m) (c + (l + 1) * (ev_n k + 1)) (ev_n k)
    simp only [pack, row_div le_rfl, if_neg l.add_one_ne_zero, if_neg (Nat.not_lt.2 hl), if_true]
    --> ⊢ own_cor … (c + (l + 1) * (ev_n k + 1)) (ev_n k) = …
    exact sum_congr rfl fun i hi => congrArg _ (mem_own (Nat.add_lt_add_left (mem_range.1 hi) _) (by have := le hl le_rfl; /-> i : ℕ;  hi : i ∈ range (ev_n k);  this : (l + 1) * (ev_n k + 1) + ev_n k < (ev_L k + 1) * (ev_n k + 1)  ⊢ c + (l + 1) * (ev_n k + 1) + ev_n k ≤ 2 ^ 30 -/ omega))
  --> ⊢ norm (mem ext m) (c + (ev_n k + 1) + (ev_L k - 1) * (ev_n k + 1)) (ev_n k) (… + 26 * (ev_L k - 1)) (ev_r …) ≤ ev_w (hdr (mem ext m) k (c + (ev_n k + 1)))
  · rw [hdr, he, hw, hr, e, e, Nat.sub_add_cancel hk.2.1, norm, own_norm]
    refine le_of_eq (congrArg (fun s => ev_add (ev_lg (s + _) _) _) (sum_congr rfl fun i hi => congrArg _ (mem_own ?_ (by have := e (ev_L k); omega)).symm))
    --> i : ℕ;  hi : i ∈ range (ev_n k)  ⊢ c + ev_L k * (ev_n k + 1) + i < c + (ev_L k + 1) * (ev_n k + 1)
    have := row_lt (ev_L k).lt_add_one (mem_range.1 hi).le
    --> this : ev_L k * (ev_n k + 1) + i < (ev_L k + 1) * (ev_n k + 1)
    omega

theorem pack_sound (F : FactsEv) (ho : ev_op k = 9) (hX : ∀ j < ev_len k, Num m (c + 1) (a + j * ev_step k (ev_axis k)) (X j)) (hj : j < ev_len k) :
    Vec ext m top k (c + (ev_n k + 1)) ∧ Near (mem ext m) k (c + (ev_n k + 1)) j (X j) := by
  obtain ⟨h0, h1, h2⟩ := pack_scan h hk ho hX hj
  --> h0 : 1 ≤ ev_e (m (c + ev_n k))
  --> h1 : mag m (a + j * ev_step k (ev_axis k)) + 1 - (26 * ev_L k + sg k j) ≤ ev_e (m (c + ev_n k))
  --> h2 : ev_r (m (a + j * ev_step k (ev_axis k))) - 64 * sg k j ≤ ev_r (m (c + ev_n k))
  obtain ⟨e, he⟩ := Nat.exists_eq_add_of_le' h0
  --> e : ℕ;  he : ev_e (m (c + ev_n k)) = e + 1
  let R l j := (num m (a + j * ev_step k (ev_axis k)) / 2 ^ (e + sg k j + 26 * l) + 1) / 2
  obtain ⟨hv, h3, h4, h5⟩ := pack_vec (ext := ext) h hk hc hG (fun l j => R l j - 67108864 * R (l + 1) j) fun t ht l j hj => by
    --> hj✝ : j✝ < ev_len k
    --> h1 : mag m (a + j✝ * ev_step k (ev_axis k)) + 1 - (26 * ev_L k + sg k j✝) ≤ ev_e (m (c + ev_n k))
    --> h2 : ev_r (m (a + j✝ * ev_step k (ev_axis k))) - 64 * sg k j✝ ≤ ev_r (m (c + ev_n k));  t : ℕ
    --> ht : c < t;  l : ℕ
    --> ⊢ R l j - 67108864 * R (l + 1) j ≤ 2 ^ 25 ∧ ↑(if ev_op k = 9 then (win (past m t) (a + j * ev_step k (ev_axis k)) (ev_e (m (c + ev_n k)) + 26 * (l + 1) - 27 + sg k j) + 1) / 2 else noise_raw d (ev_vreg (2 * ev_reg k)) (a + j * ev_step k (ev_axis k)) + (33554432 - noise_mean)) = R l j - 67108864 * R (l + 1) j + 2 ^ 25
    have := ((hX j hj).mono ht).win_eq F (e + sg k j + 26 * l)
    --> this : ↑(win (past m t) (a + j * ev_step k (ev_axis k)) (e + sg k j + 26 * l)) = (num m (a + j * ev_step k (ev_axis k)) / 2 ^ (e + sg k j + 26 * l) + 2 ^ 26) % 2 ^ 27
    rw [if_pos ho, he, show e + 1 + 26 * (l + 1) - 27 + sg k j = e + sg k j + 26 * l by omega]
    --> ⊢ … ∧ ↑((win (past m t) (a + j * ev_step k (ev_axis k)) (e + sg k j + 26 * l) + 1) / 2) = …
    simp only [R, div_limb]
    --> ⊢ (num m (a + j * ev_step k (ev_axis k)) / 2 ^ (e + sg k j + 26 * l) + 1) / 2 - 67108864 * ((num m (a + j * ev_step k (ev_axis k)) / 2 ^ (e + sg k j + 26 * l) / 67108864 + 1) / 2) ≤ 2 ^ 25 ∧ … = (num m (a + j * ev_step k (ev_axis k)) / 2 ^ (e + sg k j + 26 * l) + 1) / 2 - 67108864 * ((num m (a + j * ev_step k (ev_axis k)) / 2 ^ (e + sg k j + 26 * l) / 67108864 + 1) / 2) + 2 ^ 25
    clear * - this
    omega
  --> hv : Vec ext m top k (c + (ev_n k + 1))
  --> h3 : ev_e (hdr (mem ext m) k (c + (ev_n k + 1))) = ev_e (m (c + ev_n k))
  --> h4 : ev_r (hdr (mem ext m) k (c + (ev_n k + 1))) = if ev_op k = 9 then ev_add (ev_r (m (c + ev_n k))) (64 * ev_e (m (c + ev_n k)) - 64) else 0
  --> h5 : ∀ j < ev_len k, mant (mem ext m) k (c + (ev_n k + 1)) j = poly (fun x => R x j - 67108864 * R (x + 1) j) (ev_L k)
  refine ⟨hv, ?_⟩
  --> ⊢ Near (mem ext m) k (c + (ev_n k + 1)) j (X j)
  have h6 := (hX j hj).div_lt F (s := e + sg k j + 26 * ev_L k) 0 (by omega)
  --> h6 : -2 ^ 0 ≤ num m (a + j * ev_step k (ev_axis k)) / 2 ^ (e + sg k j + 26 * ev_L k) ∧ num m (a + j * ev_step k (ev_axis k)) / 2 ^ (e + sg k j + 26 * ev_L k) < 2 ^ 0
  rw [Near, h3, h4, h5 j hj, poly_tele (f := (R · j)) (fun _ _ => rfl) (by unfold R; omega), if_pos ho, he]
  --> ⊢ |X j - ↑(R 0 j) * ev_scale (e + 1 + sg k j)| ≤ ev_bound (ev_add (ev_r (m (c + ev_n k))) (64 * (e + 1) - 64) + 64 * sg k j)
  grw [(hX j hj).round (s := e + sg k j), bound_mono (Nat.le_add_of_sub_le h2), bound_shift, bound_shift, ← bound_add F, scale_add, scale_eq, ← mul_add]
  --> ⊢ 2 ^ sg k j * (ev_bound (ev_r (m (c + ev_n k))) + ev_bound (64 * e)) ≤ 2 ^ sg k j * (ev_bound (ev_r (m (c + ev_n k))) + ev_bound (64 * (e + 1) - 64))
  · rfl
  --> ⊢ |num m (a + j * ev_step k (ev_axis k)) - R 0 j * 2 ^ (e + 1 + sg k j)| ≤ 2 ^ (e + sg k j)
  simp only [R, mul_zero, add_zero, add_right_comm e 1, pow_succ]
  --> ⊢ |… - (num m (a + j * ev_step k (ev_axis k)) / 2 ^ (e + sg k j) + 1) / 2 * (2 ^ (e + sg k j) * 2)| ≤ 2 ^ (e + sg k j)
  have hE : (0 : ℤ) < 2 ^ (e + sg k j) := by positivity
  generalize num m _ = Y, (2 : ℤ) ^ (e + sg k j) = E at hE ⊢
  --> Y E : ℤ;  hE : 0 < E  ⊢ |Y - (Y / E + 1) / 2 * (E * 2)| ≤ E
  have h7 := (Int.ediv_eq_iff_of_pos (x := Y) hE).1 rfl
  --> h7 : Y / E * E ≤ Y ∧ Y < Y / E * E + E
  have h8 : Y / E ≤ (Y / E + 1) / 2 * 2 ∧ (Y / E + 1) / 2 * 2 ≤ Y / E + 1 := by omega
  exact abs_le.2 ⟨by linear_combination h7.1 + E * h8.2, by linear_combination h7.2 + E * h8.1⟩

theorem noise_sound (F : FactsEv) (ho : ev_op k = 10) (hL : ev_L k = 1) (hs : ev_sig k = 0) (hj : j < ev_len k) :
    Vec ext m top k (c + (ev_n k + 1)) ∧
      Near (mem ext m) k (c + (ev_n k + 1)) j (noise d (ev_vreg (2 * ev_reg k)) (a + j * ev_step k (ev_axis k))) := by
  have hb (d j) : noise_fold (Chance.randint d j 1152921504606846976) < 2 ^ 17 := by
    have := Chance.randint_lt d j (n := 1152921504606846976) (by decide)
    --> this : Chance.randint d j 1152921504606846976 < 1152921504606846976
    unfold noise_fold; /-> ⊢ Chance.randint d j 1152921504606846976 % 32768 + Chance.randint d j 1152921504606846976 / 32768 % 32768 + Chance.randint d j 1152921504606846976 / 1073741824 % 32768 + Chance.randint d j 1152921504606846976 / 35184372088832 < 2 ^ 17 -/ omega
  obtain ⟨hv, h3, h4, h5⟩ := pack_vec (ext := ext) h hk hc hG (fun _ j => noise_raw d (ev_vreg (2 * ev_reg k)) (a + j * ev_step k (ev_axis k)) - noise_mean) fun t _ l j _ => by
    --> hj : j✝ < ev_len k;  t : ℕ;  x✝¹ : c < t;  l : ℕ  ⊢ (long)
    have : noise_raw d (ev_vreg (2 * ev_reg k)) (a + j * ev_step k (ev_axis k)) < _ := Nat.add_lt_add (hb ..) (hb ..)
    --> this : noise_raw d (ev_vreg (2 * ev_reg k)) (a + j * ev_step k (ev_axis k)) < 2 ^ 17 + 2 ^ 17
    --> ⊢ (long)
    rw [if_neg (by omega), noise_mean]
    --> ⊢ ↑(noise_raw d (ev_vreg (2 * ev_reg k)) (a + j * ev_step k (ev_axis k))) - ↑131068 ≤ 2 ^ 25 ∧ ↑(noise_raw d (ev_vreg (2 * ev_reg k)) (a + j * ev_step k (ev_axis k)) + (33554432 - 131068)) = ↑(noise_raw d (ev_vreg (2 * ev_reg k)) (a + j * ev_step k (ev_axis k))) - ↑131068 + 2 ^ 25
    omega
  --> hv : Vec ext m top k (c + (ev_n k + 1))
  --> h3 : ev_e (hdr (mem ext m) k (c + (ev_n k + 1))) = ev_e (m (c + ev_n k))
  --> h4 : ev_r (hdr (mem ext m) k (c + (ev_n k + 1))) = if ev_op k = 9 then ev_add (ev_r (m (c + ev_n k))) (64 * ev_e (m (c + ev_n k)) - 64) else 0
  --> h5 : ∀ j < ev_len k, mant (mem ext m) k (c + (ev_n k + 1)) j = poly (fun x => ↑(noise_raw d (ev_vreg (2 * ev_reg k)) (a + j * ev_step k (ev_axis k))) - ↑noise_mean) (ev_L k)
  have h1 := (h (ev_n k) (by omega) (by rw [hL]; omega)).1
  --> h1 : m (c + ev_n k) = (fun own w p => pack own d k c w p a) (past m (c + ev_n k)) (ev_n k) (m (c + ev_n k - 1))
  simp only [pack, Nat.div_eq_of_lt (Nat.lt_add_one _), if_true, if_neg (show ev_op k ≠ 9 by omega)] at h1
  --> h1 : m (c + ev_n k) = 2048
  have h2 : ev_e 2048 + sg k j = 4096 := by simp [ev_e, ev_sigma, hs, F.flat j (by omega)]
  refine ⟨hv, le_trans ?_ (bound_pos _).le⟩
  --> ⊢ |noise d (ev_vreg (2 * ev_reg k)) (a + j * ev_step k (ev_axis k)) - ↑(mant (mem ext m) k (c + (ev_n k + 1)) j) * ev_scale (ev_e (hdr (mem ext m) k (c + (ev_n k + 1))) + sg k j)| ≤ 0
  rw [h3, h1, h2, scale_one, h5 j hj, hL]
  --> ⊢ |… - ↑(poly (fun x => ↑(noise_raw d (ev_vreg (2 * ev_reg k)) (a + j * ev_step k (ev_axis k))) - ↑noise_mean) 1) * 1| ≤ 0
  simp [poly, noise]

end
end Phi.Ev
end

section -- Phi.Ev.Node
/-! # Boxes, views, and the values of nodes -/

namespace Phi.Ev
noncomputable section
open Numerics Finset

def In (k : ℕ) (p : Pos) : Prop := ∀ x : Fin 5, ev_lo k x ≤ p x ∧ p x < ev_lo k x + ev_ext k x

def lin (k : ℕ) (p : Pos) (s : ℕ → ℕ) : ℕ := ∑ x : Fin 5, (p x - ev_lo k x) * s x

def addr (k : ℕ) (p : Pos) : ℕ := app (ev_addr k) p

def slot (k : ℕ) (p : Pos) : ℕ := app (ev_pick (ev_axis k)) p - ev_lo k (ev_axis k)

def fib (k : ℕ) (p : Pos) (j : ℕ) : Pos := fun x => if ev_axis k = x then ev_lo k x + j else p x

variable {ext g : ℕ → ℕ} {d : Chance.Draw} {a k r s i j : ℕ} {p : Pos} {x : ℝ} {X : Pos → ℝ}

lemma all5 {P : Fin 5 → Prop} : (∀ x, P x) ↔ P 0 ∧ P 1 ∧ P 2 ∧ P 3 ∧ P 4 := by
  simp only [Fin.forall_fin_succ, IsEmpty.forall_iff, and_true]; /-> ⊢ P 0 ∧ P (Fin.succ 0) ∧ P (Fin.succ 0).succ ∧ P (Fin.succ 0).succ.succ ∧ P (Fin.succ 0).succ.succ.succ ↔ P 0 ∧ P 1 ∧ P 2 ∧ P 3 ∧ P 4 -/ rfl

lemma fin_or (x : ℕ) : (∃ y : Fin 5, x = y) ∨ 5 ≤ x ∧ ∀ y : Fin 5, x ≠ y :=
  (lt_or_ge x 5).imp (fun h => ⟨⟨x, h⟩, rfl⟩) fun h => ⟨h, by omega⟩

lemma pick_fin : ∀ y : Fin 5, app (ev_pick y) p = p y := all5.2 ⟨rfl, rfl, rfl, rfl, rfl⟩

lemma pick_ge (h : 5 ≤ a) : app (ev_pick a) p = 0 := by
  obtain ⟨a, rfl⟩ := Nat.exists_eq_add_of_le' h
  --> h : 5 ≤ a + 5  ⊢ app (ev_pick (a + 5)) p = 0
  rfl

lemma add_sum5 (a : ℕ) (f : Fin 5 → ℕ) : a + ∑ x, f x = a + f 0 + f 1 + f 2 + f 3 + f 4 := by
  simp only [Fin.sum_univ_five, add_assoc]

lemma addr_eq : addr k p = ev_base k + lin k p (ev_stride k) := by rw [lin, add_sum5]; /-> ⊢ addr k p = ev_base k + (p 0 - ev_lo k ↑0) * ev_stride k ↑0 + (p 1 - ev_lo k ↑1) * ev_stride k ↑1 + (p 2 - ev_lo k ↑2) * ev_stride k ↑2 + (p 3 - ev_lo k ↑3) * ev_stride k ↑3 + (p 4 - ev_lo k ↑4) * ev_stride k ↑4 -/ rfl

lemma inside_iff : app (ev_inside k) p = 1 ↔ In k p := by
  simp only [In, all5, ev_inside, ev_within, ite_one, and_true]; rfl

lemma In.le_last (h : In k p) : addr k p ≤ ev_last k := by
  refine le_of_le_of_eq ?_ (add_sum5 (ev_base k) fun x => (ev_ext k x - 1) * ev_stride k x)
  --> ⊢ addr k p ≤ ev_base k + ∑ x, (ev_ext k ↑x - 1) * ev_stride k ↑x
  exact addr_eq.trans_le (Nat.add_le_add_left (sum_le_sum fun x _ => Nat.mul_le_mul_right _ (by have := h x; omega)) _)

lemma In.fib_slot (h : In k p) : fib k p (slot k p) = p := funext fun x => ite_eq_right_iff.2 fun e => by
  --> ⊢ ev_lo k ↑x + slot k p = p x
  rw [slot, e, pick_fin, Nat.add_sub_cancel' (h x).1]

lemma lin_congr {s t : ℕ → ℕ} (h : ∀ x : Fin 5, s x = t x) : lin k p s = lin k p t := by simp only [lin, h]

structure Shape (k : ℕ) : Prop where
  via : ev_via k = 0 ∨ ev_via k = ev_reg k
  flag : ev_flag k < 2
  start : 2 ≤ ev_start k
  last : ev_last k < 2 ^ 32
  zero : ev_op k < 3 → ev_last k = 0
  L : 0 < ev_L k
  axis : ev_op k < 9 → ev_axis k = 5
  row : 9 ≤ ev_op k → Row k ∧ (5 ≤ ev_axis k → ev_len k = 1)
  len : ev_axis k < 5 → ev_len k = ev_ext k (ev_axis k) ∧ ev_stride k (ev_axis k) = 0
  mul : ev_mul k 5 = 1 ∧ ∀ x : Fin 5, ev_mul k x = ev_rows k x * ev_mul k (x + 1)

lemma shape (F : FactsEv) (hk : k < ev_nodes) : Shape k := by
  obtain ⟨h, -, -, h0⟩ := F.node k hk
  --> h : ev_shape k = 1
  --> h0 : if ev_op k < 3 then ev_last k = 0 else ev_op k < 5 ∨ 11 ≤ ev_op k ∨ ev_layout k = 1
  simp only [ev_shape, ite_one, and_true, ite_prop_iff_and] at h h0
  --> h0 : (ev_op k < 3 → ev_last k = 0) ∧ (¬ev_op k < 3 → ev_op k < 5 ∨ 11 ≤ ev_op k ∨ ev_layout k = 1)
  obtain ⟨⟨h1, h2, h3, h4, h5, h6, h7⟩, h8⟩ := h
  --> h8 : ev_mul k 5 = 1 ∧ ev_mul k 0 = ev_rows k 0 * ev_mul k 1 ∧ ev_mul k 1 = ev_rows k 1 * ev_mul k 2 ∧ ev_mul k 2 = ev_rows k 2 * ev_mul k 3 ∧ ev_mul k 3 = ev_rows k 3 * ev_mul k 4 ∧ ev_mul k 4 = ev_rows k 4 * ev_mul k 5
  --> h1 : ev_flag k < 2;  h2 : ev_via k = 0 ∨ ev_via k = ev_reg k;  h3 : 2 ≤ ev_start k
  --> h4 : ev_last k < 4294967296;  h5 : 0 < ev_L k;  h6 : ev_op k < 9 → ev_axis k = 5
  --> h7 : ¬ev_op k < 9 → 0 < ev_len k ∧ ev_n k ≤ 4000 ∧ ev_len k ≤ 2 * ev_n k ∧ (ev_axis k < 5 → ev_len k = ev_ext k (ev_axis k) ∧ ev_stride k (ev_axis k) = 0) ∧ (¬ev_axis k < 5 → ev_len k = 1)
  exact ⟨h2, h1, h3, h4, h0.1, h5, h6, by unfold Row; omega, by omega, h8.1, all5.2 h8.2⟩

lemma Shape.along (S : Shape k) {x : Fin 5} (e : ev_axis k = x) : ev_len k = ev_ext k x ∧ ev_stride k x = 0 :=
  e ▸ S.len (by omega)

lemma Shape.slot_lt (S : Shape k) (ho : 9 ≤ ev_op k) (h : In k p) : slot k p < ev_len k := by
  obtain ⟨x, e⟩ | ⟨e, -⟩ := fin_or (ev_axis k)
  --> x : Fin 5;  e : ev_axis k = ↑x
  · rw [slot, e, pick_fin, (S.along e).1]; have := h x; /-> this : ev_lo k ↑x ≤ p x ∧ p x < ev_lo k ↑x + ev_ext k ↑x  ⊢ p x - ev_lo k ↑x < ev_ext k ↑x -/ omega
  --> e : 5 ≤ ev_axis k
  · rw [slot, pick_ge e, (S.row ho).2 e]; /-> ⊢ 0 - ev_lo k (ev_axis k) < 1 -/ omega

lemma Shape.fib_in (S : Shape k) (h : In k p) (hj : j < ev_len k) : In k (fib k p j) := fun x => by
  --> ⊢ ev_lo k ↑x ≤ fib k p j x ∧ fib k p j x < ev_lo k ↑x + ev_ext k ↑x
  unfold fib
  --> ⊢ (ev_lo k ↑x ≤ if ev_axis k = ↑x then ev_lo k ↑x + j else p x) ∧ (if ev_axis k = ↑x then ev_lo k ↑x + j else p x) < ev_lo k ↑x + ev_ext k ↑x
  split
  --> h✝ : ev_axis k = ↑x  ⊢ ev_lo k ↑x ≤ ev_lo k ↑x + j ∧ ev_lo k ↑x + j < ev_lo k ↑x + ev_ext k ↑x
  exacts [by have := S.along ‹_›; omega, h x]

lemma Shape.fib_eq (S : Shape k) (ho : ev_op k < 9) : fib k p j = p := funext fun x => if_neg (by have := S.axis ho; /-> this : ev_axis k = 5  ⊢ ¬ev_axis k = ↑x -/ omega)

lemma Shape.lin_fib (S : Shape k) (ho : 9 ≤ ev_op k) (hj : j < ev_len k) (s : ℕ → ℕ) :
    lin k (fib k p 0) s + j * s (ev_axis k) = lin k (fib k p j) s := by
  obtain ⟨x, e⟩ | ⟨e, -⟩ := fin_or (ev_axis k)
  --> x : Fin 5;  e : ev_axis k = ↑x
  · rw [lin, e, ← Fintype.sum_ite_eq x fun x => j * s x, ← sum_add_distrib]
    --> ⊢ ∑ x_1, ((fib k p 0 x_1 - ev_lo k ↑x_1) * s ↑x_1 + if x = x_1 then j * s ↑x_1 else 0) = lin k (fib k p j) s
    refine sum_congr rfl fun y _ => ?_
    --> y : Fin 5;  x✝ : y ∈ univ
    --> ⊢ ((fib k p 0 y - ev_lo k ↑y) * s ↑y + if x = y then j * s ↑y else 0) = (fib k p j y - ev_lo k ↑y) * s ↑y
    simp only [fib, e, Fin.val_inj]
    --> ⊢ (((if x = y then ev_lo k ↑y + 0 else p y) - ev_lo k ↑y) * s ↑y + if x = y then j * s ↑y else 0) = ((if x = y then ev_lo k ↑y + j else p y) - ev_lo k ↑y) * s ↑y
    split <;> simp
  --> e : 5 ≤ ev_axis k
  · simp [Nat.lt_one_iff.1 ((S.row ho).2 e ▸ hj)]

lemma radix (n : ℕ) (M R : ℕ → ℕ) (u : Fin n → ℕ) (h1 : M n = 1) (h : ∀ x : Fin n, M x = R x * M (x + 1) ∧ u x < R x) :
    ∑ x, u x * M (x + 1) < M 0 ∧ ∀ x : Fin n, M x ∣ M 0 ∧ (∑ x, u x * M (x + 1)) % M x / M (x + 1) = u x := by
  induction n generalizing M R with
  --> u : Fin 0 → ℕ;  h1 : M 0 = 1;  h : ∀ (x : Fin 0), M ↑x = R ↑x * M (↑x + 1) ∧ u x < R ↑x
  --> ⊢ ∑ x, u x * M (↑x + 1) < M 0 ∧ ∀ (x : Fin 0), M ↑x ∣ M 0 ∧ (∑ x, u x * M (↑x + 1)) % M ↑x / M (↑x + 1) = u x
  | zero => simp [h1]
  | succ n ih =>
    --> ih : ∀ (M R : ℕ → ℕ) (u : Fin n → ℕ), M n = 1 → (∀ (x : Fin n), M ↑x = R ↑x * M (↑x + 1) ∧ u x < R ↑x) → ∑ x, u x * M (↑x + 1) < M 0 ∧ ∀ (x : Fin n), M ↑x ∣ M 0 ∧ (∑ x, u x * M (↑x + 1)) % M ↑x / M (↑x + 1) = u x
    --> u : Fin (n + 1) → ℕ;  h1 : M (n + 1) = 1
    --> h : ∀ (x : Fin (n + 1)), M ↑x = R ↑x * M (↑x + 1) ∧ u x < R ↑x
    --> ⊢ ∑ x, u x * M (↑x + 1) < M 0 ∧ ∀ (x : Fin (n + 1)), …
    obtain ⟨h2, h3⟩ := ih (M <| · + 1) (R <| · + 1) (u ·.succ) h1 (h ·.succ)
    --> h2 : ∑ x, u x.succ * M (↑x + 1 + 1) < M (0 + 1)
    --> h3 : ∀ (x : Fin n), M (↑x + 1) ∣ M (0 + 1) ∧ (∑ x, u x.succ * M (↑x + 1 + 1)) % M (↑x + 1) / M (↑x + 1 + 1) = u x.succ
    obtain ⟨h4, h5⟩ : M 0 = R 0 * M 1 ∧ u 0 + 1 ≤ R 0 := h 0
    simp only [Fin.sum_univ_succ, Fin.forall_fin_succ, Fin.val_succ, Fin.val_zero, zero_add] at h2 h3 ⊢
    --> h2 : ∑ x, u x.succ * M (↑x + 1 + 1) < M 1
    --> h3 : ∀ (x : Fin n), M (↑x + 1) ∣ M 1 ∧ (∑ x, u x.succ * M (↑x + 1 + 1)) % M (↑x + 1) / M (↑x + 1 + 1) = u x.succ
    --> ⊢ u 0 * M 1 + ∑ x, u x.succ * M (↑x + 1 + 1) < M 0 ∧ (M 0 ∣ M 0 ∧ (u 0 * M 1 + ∑ x, u x.succ * M (↑x + 1 + 1)) % M 0 / M 1 = u 0) ∧ ∀ (i : Fin n), M (↑i + 1) ∣ M 0 ∧ (u 0 * M 1 + ∑ x, u x.succ * M (↑x + 1 + 1)) % M (↑i + 1) / M (↑i + 1 + 1) = u i.succ
    generalize ∑ x : Fin n, u x.succ * M (x + 1 + 1) = i at *
    --> i : ℕ;  h2 : i < M 1
    --> h3 : ∀ (x : Fin n), M (↑x + 1) ∣ M 1 ∧ i % M (↑x + 1) / M (↑x + 1 + 1) = u x.succ
    --> ⊢ u 0 * M 1 + i < M 0 ∧ (M 0 ∣ M 0 ∧ (u 0 * M 1 + i) % M 0 / M 1 = u 0) ∧ ∀ (i_1 : Fin n), M (↑i_1 + 1) ∣ M 0 ∧ (u 0 * M 1 + i) % M (↑i_1 + 1) / M (↑i_1 + 1 + 1) = u i_1.succ
    have : u 0 * M 1 + i < M 0 := by linear_combination h2 + M 1 * h5 + h4.symm
    refine ⟨this, ⟨dvd_rfl, ?_⟩, fun x => ⟨h4 ▸ (h3 x).1.mul_left _, ?_⟩⟩
    --> ⊢ (u 0 * M 1 + i) % M 0 / M 1 = u 0
    · rw [Nat.mod_eq_of_lt this, add_comm, Nat.add_mul_div_right _ _ (by omega), Nat.div_eq_of_lt h2, zero_add]
    --> x : Fin n  ⊢ (u 0 * M 1 + i) % M (↑x + 1) / M (↑x + 1 + 1) = u x.succ
    · rw [← Nat.mod_add_mod, Nat.mod_eq_zero_of_dvd ((h3 x).1.mul_left _), zero_add, (h3 x).2]

/-- Cell `i` of node `k` holds the position `p`. -/
structure Idx (k : ℕ) (p : Pos) (i : ℕ) : Prop where
  lt : i < ev_mul k 0
  digit : ∀ x : Fin 5, ev_digit k i x = fib k p 0 x - ev_lo k x

lemma Shape.digit (S : Shape k) (h : i < ev_mul k 0) (x : Fin 5) : ev_digit k i x = i % ev_mul k x / ev_mul k (x + 1) := by
  have h1 i m : ev_div i m = i / m := by rw [ev_div]; /-> ⊢ (if m = 1 then i else if i < m then 0 else i / m) = i / m -/ split_ifs <;> simp [*, Nat.div_eq_of_lt]
  have h2 x (hx : x < 5 := by decide) := Nat.mod_mod_of_dvd (b := ev_mul k x) (c := ev_mul k (x + 1)) i (Dvd.intro_left _ (S.mul.2 ⟨x, hx⟩).symm)
  --> h2 : ∀ (x : ℕ), autoParam (x < 5) digit._auto_1_2 → i % ev_mul k x % ev_mul k (x + 1) = i % ev_mul k (x + 1)
  simp only [ev_digit, ev_mod, h1, ← Nat.mod_def]
  --> ⊢ ev_pick (↑x) i (i % ev_mul k 1) (i % ev_mul k 1 % ev_mul k 2) (i % ev_mul k 1 % ev_mul k 2 % ev_mul k 3) (i % ev_mul k 1 % ev_mul k 2 % ev_mul k 3 % ev_mul k 4) / ev_mul k (↑x + 1) = i % ev_mul k ↑x / ev_mul k (↑x + 1)
  rw [h2 1, h2 2, h2 3]
  --> ⊢ ev_pick (↑x) i (i % ev_mul k 1) (i % ev_mul k (1 + 1)) (i % ev_mul k (2 + 1)) (i % ev_mul k (3 + 1)) / ev_mul k (↑x + 1) = i % ev_mul k ↑x / ev_mul k (↑x + 1)
  congr 1
  --> ⊢ … = i % ev_mul k ↑x
  fin_cases x
  --> ⊢ ev_pick (↑((fun i => i) ⟨0, ⋯⟩)) i (i % ev_mul k 1) (i % ev_mul k (1 + 1)) (i % ev_mul k (2 + 1)) (i % ev_mul k (3 + 1)) = i % ev_mul k ↑((fun i => i) ⟨0, ⋯⟩)
  exacts [(Nat.mod_eq_of_lt h).symm, rfl, rfl, rfl, rfl]

lemma Shape.idx (S : Shape k) (h : In k p) : Idx k p (lin k (fib k p 0) fun x => ev_mul k (x + 1)) := by
  have := radix 5 (ev_mul k) (ev_rows k) (fun x => fib k p 0 x - ev_lo k x) S.mul.1 fun x =>
    ⟨S.mul.2 x, by have := h x; unfold fib ev_rows; /-> x : Fin 5;  this : ev_lo k ↑x ≤ p x ∧ p x < ev_lo k ↑x + ev_ext k ↑x  ⊢ (if ev_axis k = ↑x then ev_lo k ↑x + 0 else p x) - ev_lo k ↑x < if ev_axis k = ↑x then 1 else ev_ext k ↑x -/ split <;> omega⟩
  --> this : ∑ x, (fib k p 0 x - ev_lo k ↑x) * ev_mul k (↑x + 1) < ev_mul k 0 ∧ ∀ (x : Fin 5), ev_mul k ↑x ∣ ev_mul k 0 ∧ (∑ x, (fib k p 0 x - ev_lo k ↑x) * ev_mul k (↑x + 1)) % ev_mul k ↑x / ev_mul k (↑x + 1) = fib k p 0 x - ev_lo k ↑x
  exact ⟨this.1, fun x => (S.digit this.1 x).trans (this.2 x).2⟩

lemma Shape.addr_eq (S : Shape k) {s : ℕ → ℕ} (h : ∀ x : Fin 5, ev_axis k = x ∨ ev_stride k x = s x) :
    addr k p = ev_base k + lin k (fib k p 0) s := by
  refine Ev.addr_eq.trans (congrArg _ (sum_congr rfl fun x _ => ?_))
  --> x : Fin 5;  x✝ : x ∈ univ  ⊢ (p x - ev_lo k ↑x) * ev_stride k ↑x = (fib k p 0 x - ev_lo k ↑x) * s ↑x
  unfold fib
  --> ⊢ (p x - ev_lo k ↑x) * ev_stride k ↑x = ((if ev_axis k = ↑x then ev_lo k ↑x + 0 else p x) - ev_lo k ↑x) * s ↑x
  split
  --> h✝ : ev_axis k = ↑x  ⊢ (p x - ev_lo k ↑x) * ev_stride k ↑x = (ev_lo k ↑x + 0 - ev_lo k ↑x) * s ↑x
  · simp [S.along ‹_›]
  --> h✝ : ¬ev_axis k = ↑x  ⊢ (p x - ev_lo k ↑x) * ev_stride k ↑x = (p x - ev_lo k ↑x) * s ↑x
  · rw [(h x).resolve_left ‹_›]

lemma Idx.coord (I : Idx k p i) (h : In k p) (j : ℕ) : (fun x : Fin 5 => ev_coord k i j x) = fib k p j := funext fun x => by
  --> ⊢ ev_coord k i j ↑x = fib k p j x
  have := h x
  --> this : ev_lo k ↑x ≤ p x ∧ p x < ev_lo k ↑x + ev_ext k ↑x
  rw [ev_coord, I.digit, fib, fib]
  --> ⊢ (ev_lo k ↑x + if ev_axis k = ↑x then j else (if ev_axis k = ↑x then ev_lo k ↑x + 0 else p x) - ev_lo k ↑x) = if ev_axis k = ↑x then ev_lo k ↑x + j else p x
  split <;> omega

lemma Idx.ptr (I : Idx k p i) (ho : ev_op k ≠ 6) : ev_ptr k i = ev_ptr0 k + lin k (fib k p 0) (ev_step k) := by
  simp only [ev_ptr, if_neg ho, lin, ← I.digit]
  --> ⊢ ev_ptr0 k + ev_digit k i 0 * ev_step k 0 + ev_digit k i 1 * ev_step k 1 + ev_digit k i 2 * ev_step k 2 + ev_digit k i 3 * ev_step k 3 + ev_digit k i 4 * ev_step k 4 = ev_ptr0 k + ∑ x, ev_digit k i ↑x * ev_step k ↑x
  rw [add_sum5]; /-> ⊢ … = ev_ptr0 k + ev_digit k i ↑0 * ev_step k ↑0 + ev_digit k i ↑1 * ev_step k ↑1 + ev_digit k i ↑2 * ev_step k ↑2 + ev_digit k i ↑3 * ev_step k ↑3 + ev_digit k i ↑4 * ev_step k ↑4 -/ rfl

lemma Idx.pos (I : Idx k p i) (S : Shape k) (h : In k p) (ho : ev_op k < 9) : (fun x : Fin 5 => ev_lo k x + ev_digit k i x) = p :=
  funext fun x => by rw [I.digit, S.fib_eq ho, Nat.add_sub_cancel' (h x).1]

lemma Idx.look (I : Idx k p i) (S : Shape k) (h : In k p) (ho : ev_op k = 6) : ev_ptr k i = app (ev_gather k (ev_reg k)) p :=
  (if_pos ho).trans (congrArg (app (ev_gather k _)) (I.pos S h (by omega)))

lemma Shape.tile (S : Shape k) (h : In k p) (ht : ∀ l < 16, tile g k l = 1) : valid g k (addr k p) = 1 := by
  obtain ⟨i, I⟩ : ∃ i, Idx k p i := ⟨_, S.idx h⟩
  have := (ite_one.1 (ht (i % 16) (by omega))).1 (i / 16) (by have := I.lt; /-> this : i < ev_mul k 0  ⊢ i / 16 < (ev_mul k 0 + 15 - i % 16) / 16 -/ omega)
  --> this : valid g k (ev_base k + ev_digit k (16 * (i / 16) + i % 16) 0 * ev_stride k 0 + ev_digit k (16 * (i / 16) + i % 16) 1 * ev_stride k 1 + ev_digit k (16 * (i / 16) + i % 16) 2 * ev_stride k 2 + ev_digit k (16 * (i / 16) + i % 16) 3 * ev_stride k 3 + ev_digit k (16 * (i / 16) + i % 16) 4 * ev_stride k 4) = 1
  rw [Nat.div_add_mod] at this
  --> this : valid g k (ev_base k + ev_digit k i 0 * ev_stride k 0 + ev_digit k i 1 * ev_stride k 1 + ev_digit k i 2 * ev_stride k 2 + ev_digit k i 3 * ev_stride k 3 + ev_digit k i 4 * ev_stride k 4) = 1
  simp only [S.addr_eq fun _ => .inr rfl, lin, ← I.digit]
  --> ⊢ valid g k (ev_base k + ∑ x, ev_digit k i ↑x * ev_stride k ↑x) = 1
  rwa [add_sum5]

lemma Shape.copies (S : Shape k) (h : In k p) (ho : ev_op k = 12) (ht : ∀ l < 16, ev_copies k l = 1) : app (ev_copied k) p = 1 := by
  obtain ⟨i, I⟩ : ∃ i, Idx k p i := ⟨_, S.idx h⟩
  have := (ite_one.1 (ht (i % 16) (by omega))).1.neg_resolve_left ho (i / 16) (by have := I.lt; omega) _ (S.slot_lt (by omega) h)
  --> this : ev_copied k (ev_coord k (16 * (i / 16) + i % 16) (slot k p) 0) (ev_coord k (16 * (i / 16) + i % 16) (slot k p) 1) (ev_coord k (16 * (i / 16) + i % 16) (slot k p) 2) (ev_coord k (16 * (i / 16) + i % 16) (slot k p) 3) (ev_coord k (16 * (i / 16) + i % 16) (slot k p) 4) = 1
  rw [Nat.div_add_mod] at this
  --> this : ev_copied k (ev_coord k i (slot k p) 0) (ev_coord k i (slot k p) 1) (ev_coord k i (slot k p) 2) (ev_coord k i (slot k p) 3) (ev_coord k i (slot k p) 4) = 1
  rwa [← h.fib_slot, ← I.coord h]

lemma rate_eq : ev_rate k s a = ∑ y : Fin 5, if ev_map k s y = a then ev_stride (ev_arg k s) y else 0 := by
  rw [Fin.sum_univ_five]; /-> ⊢ ev_rate k s a = ((((if ev_map k s ↑0 = a then ev_stride (ev_arg k s) ↑0 else 0) + if ev_map k s ↑1 = a then ev_stride (ev_arg k s) ↑1 else 0) + if ev_map k s ↑2 = a then ev_stride (ev_arg k s) ↑2 else 0) + if ev_map k s ↑3 = a then ev_stride (ev_arg k s) ↑3 else 0) + if ev_map k s ↑4 = a then ev_stride (ev_arg k s) ↑4 else 0 -/ rfl

structure Fits (k s : ℕ) : Prop where
  sees : ev_sees k (ev_arg k s) = 1
  reg : ev_reg (ev_arg k s) = if ev_via k = 0 then ev_reg k else ev_vreg (2 * ev_reg k + s)
  covers : ∀ y : Fin 5, ev_covers k s y = 1

lemma fits (h : ev_fits k s = 1) : Fits k s := have h := (ite_one.1 h).1; ⟨h.1, h.2.1, all5.2 h.2.2⟩

/-- The position in operand `s` of term `j`. -/
def src (k s : ℕ) (p : Pos) (j : ℕ) : Pos := view (2 * ev_via k + s) p (ev_lo k 5 + j)

lemma Fits.src (h : Fits k s) (hp : In k p) (hj : ∀ y : Fin 5, ev_map k s y = 5 → j < ev_ext k 5) :
    In (ev_arg k s) (src k s p j) ∧ addr (ev_arg k s) (src k s p j) = ev_first k s + lin k p (ev_rate k s) + j * ev_rate k s 5 := by
  have key (y : Fin 5) : let q := Ev.src k s p j y; let lo := ev_lo (ev_arg k s) y
      (lo ≤ q ∧ q < lo + ev_ext (ev_arg k s) y) ∧
        q - lo = ev_from k s y - lo + ∑ x : Fin 5, (if ev_map k s y = x then p x - ev_lo k x else 0) + if ev_map k s y = 5 then j else 0 := by
    have h1 := (ite_one.1 (h.covers y)).1
    --> h1 : ev_lo (ev_arg k s) ↑y ≤ ev_from k s ↑y ∧ (ev_from k s ↑y + if ev_map k s ↑y < 6 then ev_ext k (ev_map k s ↑y) else 1) ≤ ev_lo (ev_arg k s) ↑y + ev_ext (ev_arg k s) ↑y
    have h2 := hj y
    --> h2 : ev_map k s ↑y = 5 → j < ev_ext k 5
    simp only [Ev.src, view, ev_from, ev_map] at h1 h2 ⊢
    --> h1 : ev_lo (ev_arg k s) ↑y ≤ (if ev_vmap (2 * ev_via k + s) ↑y < 6 then ev_lo k (ev_vmap (2 * ev_via k + s) ↑y) else 0) + ev_voff (2 * ev_via k + s) ↑y ∧ ((if ev_vmap (2 * ev_via k + s) ↑y < 6 then ev_lo k (ev_vmap (2 * ev_via k + s) ↑y) else 0) + ev_voff (2 * ev_via k + s) ↑y + if ev_vmap (2 * ev_via k + s) ↑y < 6 then ev_ext k (ev_vmap (2 * ev_via k + s) ↑y) else 1) ≤ …
    --> h2 : ev_vmap (2 * ev_via k + s) ↑y = 5 → j < ev_ext k 5  ⊢ (long)
    obtain ⟨x, e⟩ | ⟨e, e'⟩ := fin_or (ev_vmap (2 * ev_via k + s) y)
    --> x : Fin 5;  e : ev_vmap (2 * ev_via k + s) ↑y = ↑x  ⊢ (long)
    · simp only [e, pick_fin, Fin.val_inj, Fintype.sum_ite_eq, if_neg x.2.ne, if_pos (Nat.lt_succ_of_lt x.2)] at h1 ⊢
      --> h1 : ev_lo (ev_arg k s) ↑y ≤ ev_lo k ↑x + ev_voff (2 * ev_via k + s) ↑y ∧ ev_lo k ↑x + ev_voff (2 * ev_via k + s) ↑y + ev_ext k ↑x ≤ …
      --> ⊢ (ev_lo (ev_arg k s) ↑y ≤ p x + ev_voff (2 * ev_via k + s) ↑y ∧ p x + ev_voff (2 * ev_via k + s) ↑y < ev_lo (ev_arg k s) ↑y + ev_ext (ev_arg k s) ↑y) ∧ p x + ev_voff (2 * ev_via k + s) ↑y - ev_lo (ev_arg k s) ↑y = ev_lo k ↑x + ev_voff (2 * ev_via k + s) ↑y - ev_lo (ev_arg k s) ↑y + (p x - ev_lo k ↑x) + 0
      have := hp x
      --> this : ev_lo k ↑x ≤ p x ∧ p x < ev_lo k ↑x + ev_ext k ↑x
      omega
    --> e : 5 ≤ ev_vmap (2 * ev_via k + s) ↑y;  e' : ∀ (y_1 : Fin 5), ev_vmap (2 * ev_via k + s) ↑y ≠ ↑y_1
    --> ⊢ (long)
    obtain e5 | e5 := e.eq_or_lt'
    --> e5 : ev_vmap (2 * ev_via k + s) ↑y = 5  ⊢ (long)
    · simp only [e', if_false, sum_const_zero]
      simp only [e5, Nat.reduceLT, if_true] at h1 ⊢
      --> h1 : ev_lo (ev_arg k s) ↑y ≤ ev_lo k 5 + ev_voff (2 * ev_via k + s) ↑y ∧ ev_lo k 5 + ev_voff (2 * ev_via k + s) ↑y + ev_ext k 5 ≤ …
      --> ⊢ (ev_lo (ev_arg k s) ↑y ≤ ev_lo k 5 + j + ev_voff (2 * ev_via k + s) ↑y ∧ ev_lo k 5 + j + ev_voff (2 * ev_via k + s) ↑y < ev_lo (ev_arg k s) ↑y + ev_ext (ev_arg k s) ↑y) ∧ ev_lo k 5 + j + ev_voff (2 * ev_via k + s) ↑y - ev_lo (ev_arg k s) ↑y = ev_lo k 5 + ev_voff (2 * ev_via k + s) ↑y - ev_lo (ev_arg k s) ↑y + 0 + j
      omega
    --> e5 : 5 < ev_vmap (2 * ev_via k + s) ↑y  ⊢ (long)
    · simp only [e', if_false, sum_const_zero, e5.ne', pick_ge e, Nat.not_lt.2 e5] at h1 ⊢
      --> h1 : ev_lo (ev_arg k s) ↑y ≤ 0 + ev_voff (2 * ev_via k + s) ↑y ∧ 0 + ev_voff (2 * ev_via k + s) ↑y + 1 ≤ …
      --> ⊢ (ev_lo (ev_arg k s) ↑y ≤ 0 + ev_voff (2 * ev_via k + s) ↑y ∧ 0 + ev_voff (2 * ev_via k + s) ↑y < ev_lo (ev_arg k s) ↑y + ev_ext (ev_arg k s) ↑y) ∧ 0 + ev_voff (2 * ev_via k + s) ↑y - ev_lo (ev_arg k s) ↑y = 0 + ev_voff (2 * ev_via k + s) ↑y - ev_lo (ev_arg k s) ↑y + 0 + 0
      omega
  refine ⟨fun y => (key y).1, ?_⟩
  --> ⊢ addr (ev_arg k s) (Ev.src k s p j) = ev_first k s + lin k p (ev_rate k s) + j * ev_rate k s 5
  rw [show ev_first k s = addr _ fun y => ev_from k s y from rfl]
  --> ⊢ addr (ev_arg k s) (Ev.src k s p j) = (addr (ev_arg k s) fun y => ev_from k s ↑y) + lin k p (ev_rate k s) + j * ev_rate k s 5
  simp only [addr_eq, lin, (key _).2, add_mul, sum_add_distrib, rate_eq, sum_mul, mul_sum, ite_mul, mul_ite, zero_mul, mul_zero, add_assoc]
  rw [sum_comm]

lemma map_id (F : FactsEv) (hv : ev_via k = 0) (hs : s < 2) (y : Fin 5) :
    ev_map k s y = y ∧ ev_from k s y = ev_lo k y ∧ ∀ p j, src k s p j y = p y := by
  simp [ev_from, ev_map, src, view, hv, F.identity s hs y y.2, y.2.ne, pick_fin, Nat.lt_succ_of_lt y.2]

lemma Fits.same (h : Fits k 0) (F : FactsEv) (hv : ev_via k = 0) (hp : In k p) :
    In (ev_arg k 0) p ∧ addr (ev_arg k 0) p = ev_first k 0 + lin k p (ev_stride (ev_arg k 0)) := by
  have e := map_id F hv two_pos
  --> e : ∀ (y : Fin 5), ev_map k 0 ↑y = ↑y ∧ ev_from k 0 ↑y = ev_lo k ↑y ∧ ∀ (p : Pos) (j : ℕ), Ev.src k 0 p j y = p y
  have := h.src hp (j := 0) fun y => by have := (e y).1; /-> y : Fin 5;  this : ev_map k 0 ↑y = ↑y  ⊢ ev_map k 0 ↑y = 5 → 0 < ev_ext k 5 -/ omega
  --> this : In (ev_arg k 0) (Ev.src k 0 p 0) ∧ addr (ev_arg k 0) (Ev.src k 0 p 0) = ev_first k 0 + lin k p (ev_rate k 0) + 0 * ev_rate k 0 5
  simpa only [funext fun y => (e y).2.2 p 0, lin, rate_eq, e, Fin.val_inj, Fintype.sum_ite_eq', zero_mul, add_zero] using this

lemma Fits.slot (h : Fits k 0) (F : FactsEv) (hv : ev_via k = 0) (hp : In k p) :
    slot (ev_arg k 0) p = slot (ev_arg k 0) (ev_lo k ·) + lin k p fun x => if ev_axis (ev_arg k 0) = x then 1 else 0 := by
  obtain ⟨x, e⟩ | ⟨e, e'⟩ := fin_or (ev_axis (ev_arg k 0))
  --> x : Fin 5;  e : ev_axis (ev_arg k 0) = ↑x
  · have := (ite_one.1 (h.covers x)).1.1.trans_eq (map_id F hv two_pos x).2.1
    --> this : ev_lo (ev_arg k 0) ↑x ≤ ev_lo k ↑x
    have := hp x
    --> this : ev_lo k ↑x ≤ p x ∧ p x < ev_lo k ↑x + ev_ext k ↑x
    simp only [Ev.slot, lin, e, pick_fin, Fin.val_inj, mul_boole, Fintype.sum_ite_eq]
    --> ⊢ p x - ev_lo (ev_arg k 0) ↑x = ev_lo k ↑x - ev_lo (ev_arg k 0) ↑x + (p x - ev_lo k ↑x)
    omega
  --> e : 5 ≤ ev_axis (ev_arg k 0);  e' : ∀ (y : Fin 5), ev_axis (ev_arg k 0) ≠ ↑y
  · simp [Ev.slot, lin, e', pick_ge e]

lemma lin_pair {s t u : ℕ → ℕ} (h : ∀ x : Fin 5, s x = t x + 4294967296 * u x) : lin k p s = lin k p t + 4294967296 * lin k p u := by
  simp only [lin, h, mul_add, sum_add_distrib, mul_sum, mul_left_comm 4294967296]

lemma binary_ptr (h : ev_binary k = 1) : ev_ptr0 k + lin k p (ev_step k) =
    ev_first k 0 + lin k p (ev_rate k 0) + 4294967296 * (ev_first k 1 + lin k p (ev_rate k 1)) := by
  have h := (ite_one.1 h).1
  --> h : ev_ptr0 k = ev_first k 0 + 4294967296 * ev_first k 1 ∧ ev_step k 0 = ev_rate k 0 0 + 4294967296 * ev_rate k 1 0 ∧ ev_step k 1 = ev_rate k 0 1 + 4294967296 * ev_rate k 1 1 ∧ ev_step k 2 = ev_rate k 0 2 + 4294967296 * ev_rate k 1 2 ∧ ev_step k 3 = ev_rate k 0 3 + 4294967296 * ev_rate k 1 3 ∧ ev_step k 4 = ev_rate k 0 4 + 4294967296 * ev_rate k 1 4
  rw [h.1, lin_pair (all5.2 h.2)]; /-> ⊢ ev_first k 0 + 4294967296 * ev_first k 1 + (lin k p (ev_rate k 0) + 4294967296 * lin k p (ev_rate k 1)) = … -/ ring

lemma find_leaf (h : ev_find a k r = 1) (hp : In k p) : app (ev_leaf a) p = r := by
  induction a using Nat.strong_induction_on with | _ a ih
  --> ih : ∀ m < a, ev_find m k r = 1 → app (ev_leaf m) p = r
  rw [ev_find] at h
  --> h : (if a = 0 ∨ 4 < ev_taxis a then if ev_tcut a = r then 1 else 0 else if ev_tcut a ≤ ev_lo k (ev_taxis a) then ev_find (a - 1) k r else if ev_lo k (ev_taxis a) + ev_ext k (ev_taxis a) ≤ ev_tcut a then ev_find (a - 1 - ev_tskip a) k r else 0) = 1
  rw [app, ev_leaf]
  --> ⊢ (if a = 0 ∨ 4 < ev_taxis a then ev_tcut a else ev_leaf (a - 1 - if ev_pick (ev_taxis a) (p 0) (p 1) (p 2) (p 3) (p 4) < ev_tcut a then ev_tskip a else 0) (p 0) (p 1) (p 2) (p 3) (p 4)) = r
  split at h
  --> h✝ : a = 0 ∨ 4 < ev_taxis a;  h : (if ev_tcut a = r then 1 else 0) = 1
  · exact (if_pos ‹_›).trans (ite_one.1 h).1
  --> h✝ : ¬(a = 0 ∨ 4 < ev_taxis a)
  --> h : (if ev_tcut a ≤ ev_lo k (ev_taxis a) then ev_find (a - 1) k r else …) = 1
  obtain ⟨x, e⟩ := (fin_or (ev_taxis a)).resolve_right fun h => by omega
  --> x : Fin 5;  e : ev_taxis a = ↑x
  have := hp x
  --> this : ev_lo k ↑x ≤ p x ∧ p x < ev_lo k ↑x + ev_ext k ↑x
  rw [if_neg ‹_›, e, show ev_pick x .. = _ from pick_fin x]
  --> ⊢ ev_leaf (a - 1 - if p x < ev_tcut a then ev_tskip a else 0) (p 0) (p 1) (p 2) (p 3) (p 4) = r
  rw [e] at h
  --> h : (if ev_tcut a ≤ ev_lo k ↑x then ev_find (a - 1) k r else if ev_lo k ↑x + ev_ext k ↑x ≤ ev_tcut a then ev_find (a - 1 - ev_tskip a) k r else 0) = 1
  split at h
  --> h✝ : ev_tcut a ≤ ev_lo k ↑x;  h : ev_find (a - 1) k r = 1
  · rw [if_neg (by omega)]; /-> ⊢ ev_leaf (a - 1 - 0) (p 0) (p 1) (p 2) (p 3) (p 4) = r -/ exact ih _ (by omega) h
  --> h✝ : ¬ev_tcut a ≤ ev_lo k ↑x
  --> h : (if ev_lo k ↑x + ev_ext k ↑x ≤ ev_tcut a then ev_find (a - 1 - ev_tskip a) k r else 0) = 1
  · rw [ite_one] at h; rw [if_pos (by omega)]; /-> h : ev_lo k ↑x + ev_ext k ↑x ≤ ev_tcut a ∧ ev_find (a - 1 - ev_tskip a) k r = 1  ⊢ ev_leaf (a - 1 - ev_tskip a) (p 0) (p 1) (p 2) (p 3) (p 4) = r -/ exact ih _ (by omega) h.2

lemma late_leaf (h : ev_late a (p 0) s = 0) (e : app (ev_leaf a) p = k) (h0 : k ≠ 0) :
    k < ev_nodes ∧ ev_op k = 11 ∧ ev_last k + ev_L k * (ev_n k + 1) < s := by
  induction a using Nat.strong_induction_on with | _ a ih
  --> ih : ∀ m < a, ev_late m (p 0) s = 0 → app (ev_leaf m) p = k → k < ev_nodes ∧ ev_op k = 11 ∧ ev_last k + ev_L k * (ev_n k + 1) < s
  rw [ev_late] at h
  --> h : (if a = 0 ∨ 4 < ev_taxis a then if ev_tcut a = 0 ∨ ev_tcut a < ev_nodes ∧ ev_op (ev_tcut a) = 11 ∧ ev_last (ev_tcut a) + ev_L (ev_tcut a) * (ev_n (ev_tcut a) + 1) < s then 0 else 1 else (if ev_taxis a ≠ 0 ∨ p 0 < ev_tcut a then ev_late (a - 1 - ev_tskip a) (p 0) s else 0) + if ev_taxis a ≠ 0 ∨ ev_tcut a ≤ p 0 then ev_late (a - 1) (p 0) s else 0) = 0
  rw [app, ev_leaf] at e
  --> e : (if a = 0 ∨ 4 < ev_taxis a then ev_tcut a else ev_leaf (a - 1 - if ev_pick (ev_taxis a) (p 0) (p 1) (p 2) (p 3) (p 4) < ev_tcut a then ev_tskip a else 0) (p 0) (p 1) (p 2) (p 3) (p 4)) = k
  split at h
  --> h✝ : a = 0 ∨ 4 < ev_taxis a;  h : (if … then 0 else 1) = 0
  · rw [if_pos ‹_›] at e
    --> e : ev_tcut a = k
    exact by_contra fun h1 => by simp only [e, h0, h1] at h; /-> h1 : ¬(k < ev_nodes ∧ ev_op k = 11 ∧ ev_last k + ev_L k * (ev_n k + 1) < s);  h : (if False ∨ False then 0 else 1) = 0  ⊢ False -/ cases h
  --> h✝ : ¬(a = 0 ∨ 4 < ev_taxis a)
  --> h : ((if ev_taxis a ≠ 0 ∨ p 0 < ev_tcut a then ev_late (a - 1 - ev_tskip a) (p 0) s else 0) + if ev_taxis a ≠ 0 ∨ ev_tcut a ≤ p 0 then ev_late (a - 1) (p 0) s else 0) = 0
  rw [if_neg ‹_›] at e
  --> e : ev_leaf (a - 1 - if ev_pick (ev_taxis a) (p 0) (p 1) (p 2) (p 3) (p 4) < ev_tcut a then ev_tskip a else 0) (p 0) (p 1) (p 2) (p 3) (p 4) = k
  refine ih _ (by omega) ?_ e
  --> ⊢ ev_late (a - 1 - if ev_pick (ev_taxis a) (p 0) (p 1) (p 2) (p 3) (p 4) < ev_tcut a then ev_tskip a else 0) (p 0) s = 0
  simp only [Nat.add_eq_zero_iff, ite_eq_right_iff] at h
  --> h : (ev_taxis a ≠ 0 ∨ p 0 < ev_tcut a → … = 0) ∧ (ev_taxis a ≠ 0 ∨ ev_tcut a ≤ p 0 → ev_late (a - 1) (p 0) s = 0)
  have : ev_taxis a = 0 → app (ev_pick (ev_taxis a)) p = p 0 := fun e => if_pos e
  unfold app at this
  --> this : ev_taxis a = 0 → ev_pick (ev_taxis a) (p 0) (p 1) (p 2) (p 3) (p 4) = p 0
  split
  --> h✝ : ev_pick (ev_taxis a) (p 0) (p 1) (p 2) (p 3) (p 4) < ev_tcut a
  --> ⊢ ev_late (a - 1 - ev_tskip a) (p 0) s = 0
  exacts [h.1 (by omega), h.2 (by omega)]

theorem before (F : FactsEv) : BeforeStmt := by
  intro job r i s ext h he d d' hd
  --> job r i s : ℕ;  ext : Chance.Draw → ℕ → ℕ;  h : ev_before job r i s = 1
  --> he : ∀ (d d' : Chance.Draw) (a : ℕ), 1073741824 ≤ a → (∀ x < ev_stages, 1073741824 + ev_time job x ≤ a → ∀ j < 2 ^ 48, noise_raw d x j = noise_raw d' x j) → ext d a = ext d' a
  --> d d' : Chance.Draw;  hd : ∀ r < s, ∀ j < 2 ^ 48, noise d r j = noise d' r j
  --> ⊢ (fun d => mid (ext d) r i) d = (fun d => mid (ext d) r i) d'
  obtain ⟨h1, h2⟩ := (ite_one.1 h).1
  --> h1 : ev_late (ev_vreg (2 * r)) i (1073741824 + ev_time job s) = 0
  --> h2 : ∀ x < ev_stages, x < s ∨ ev_time job s ≤ ev_time job x
  have key {a} (ha : 1073741824 ≤ a ∧ a < 1073741824 + ev_time job s) : ext d a = ext d' a := he d d' a ha.1 fun x hx h j hj =>
    Nat.cast_injective (sub_left_inj.1 (hd x (by have := h2 x hx; omega) j hj))
  suffices ∀ p : Pos, p 0 = i → app (mid (ext d) r) p = app (mid (ext d') r) p by ext a b c e; /-> this : ∀ (p : Pos), p 0 = i → app (mid (ext d) r) p = app (mid (ext d') r) p;  a b c e : ℕ  ⊢ (fun d => mid (ext d) r i) d a b c e = (fun d => mid (ext d) r i) d' a b c e -/ exact this ![i, a, b, c, e] rfl
  rintro p rfl
  --> p : Pos;  h : ev_before job r (p 0) s = 1
  --> h1 : ev_late (ev_vreg (2 * r)) (p 0) (1073741824 + ev_time job s) = 0
  refine ite_congr rfl (fun h => ?_) fun _ => rfl
  --> h : ev_leaf (ev_vreg (2 * r)) (p 0) (p 1) (p 2) (p 3) (p 4) ≠ 0 ∧ ev_inside (ev_leaf (ev_vreg (2 * r)) (p 0) (p 1) (p 2) (p 3) (p 4)) (p 0) (p 1) (p 2) (p 3) (p 4) = 1
  --> ⊢ vmid (ext d) (ev_leaf (ev_vreg (2 * r)) (p 0) (p 1) (p 2) (p 3) (p 4)) (p 0) (p 1) (p 2) (p 3) (p 4) = vmid (ext d') (ev_leaf (ev_vreg (2 * r)) (p 0) (p 1) (p 2) (p 3) (p 4)) (p 0) (p 1) (p 2) (p 3) (p 4)
  obtain ⟨hk, ho, h3⟩ := late_leaf h1 rfl h.1
  --> hk : app (ev_leaf (ev_vreg (2 * r))) p < ev_nodes
  --> ho : ev_op (app (ev_leaf (ev_vreg (2 * r))) p) = 11
  --> h3 : ev_last (app (ev_leaf (ev_vreg (2 * r))) p) + ev_L (app (ev_leaf (ev_vreg (2 * r))) p) * (ev_n (app (ev_leaf (ev_vreg (2 * r))) p) + 1) < 1073741824 + ev_time job s
  have hp := inside_iff.1 h.2
  --> hp : In (ev_leaf (ev_vreg (2 * r)) (p 0) (p 1) (p 2) (p 3) (p 4)) p
  unfold app at *
  --> hk : ev_leaf (ev_vreg (2 * r)) (p 0) (p 1) (p 2) (p 3) (p 4) < ev_nodes
  --> ho : ev_op (ev_leaf (ev_vreg (2 * r)) (p 0) (p 1) (p 2) (p 3) (p 4)) = 11
  --> h3 : ev_last (ev_leaf (ev_vreg (2 * r)) (p 0) (p 1) (p 2) (p 3) (p 4)) + ev_L (ev_leaf (ev_vreg (2 * r)) (p 0) (p 1) (p 2) (p 3) (p 4)) * (ev_n (ev_leaf (ev_vreg (2 * r)) (p 0) (p 1) (p 2) (p 3) (p 4)) + 1) < 1073741824 + ev_time job s
  generalize ev_leaf .. = k at *
  --> k : ℕ;  h : k ≠ 0 ∧ ev_inside k (p 0) (p 1) (p 2) (p 3) (p 4) = 1;  hk : k < ev_nodes
  --> ho : ev_op k = 11;  h3 : ev_last k + ev_L k * (ev_n k + 1) < 1073741824 + ev_time job s;  hp : In k p
  --> ⊢ vmid (ext d) k (p 0) (p 1) (p 2) (p 3) (p 4) = vmid (ext d') k (p 0) (p 1) (p 2) (p 3) (p 4)
  have S := shape F hk
  --> S : Shape k
  have h4 := hp.le_last
  --> h4 : addr k p ≤ ev_last k
  have h5 := (S.slot_lt (by omega) hp).trans_le (S.row (by omega)).1.2.2.2.2
  --> h5 : slot k p < 2 * ev_n k
  have h6 := (F.node k hk).2.1
  --> h6 : ev_rule k = 1
  simp only [ev_rule, ho, Nat.reduceEqDiff, Nat.add_one_ne_zero, ↓reduceIte, ite_one] at h6
  --> h6 : (ev_input k = 1 ∧ ev_find (ev_vreg (2 * ev_reg k)) k k = 1 ∧ k ≠ 0 ∧ (if ev_kind (ev_reg k) = 0 ∨ ev_job k = 0 then 2147483648 else 1073741824) ≤ ev_base k) ∧ True
  replace h6 : 1073741824 ≤ addr k p := by rw [addr_eq]; /-> ⊢ 1073741824 ≤ ev_base k + lin k p (ev_stride k) -/ split at h6 <;> omega
  simp only [addr, slot, app] at h4 h5 h6
  --> h4 : ev_addr k (p 0) (p 1) (p 2) (p 3) (p 4) ≤ ev_last k
  --> h5 : ev_pick (ev_axis k) (p 0) (p 1) (p 2) (p 3) (p 4) - ev_lo k (ev_axis k) < 2 * ev_n k
  --> h6 : 1073741824 ≤ ev_addr k (p 0) (p 1) (p 2) (p 3) (p 4)
  refine sum_congr rfl fun l hl => ?_
  --> l : ℕ;  hl : l ∈ range (ev_L k)  ⊢ (long)
  have := row_lt (mem_range.1 hl) (le_refl (ev_n k))
  --> this : l * (ev_n k + 1) + ev_n k < ev_L k * (ev_n k + 1)  ⊢ (long)
  rw [key, key] <;> omega

lemma near_iff : Near g k (addr k p) (slot k p) x ↔ |x - app (vmid g k) p| ≤ app (vrad g k) p := by
  refine Eq.to_iff (congrArg (|x - ·| ≤ _) ?_)
  --> ⊢ ↑(mant g k (addr k p) (slot k p)) * ev_scale (ev_e (hdr g k (addr k p)) + sg k (slot k p)) = app (vmid g k) p
  simp only [app, vmid, scale_add _ (26 * _), ← mul_assoc, ← sum_mul, mant, poly, dig]
  push_cast
  rfl

lemma shift_congr (h : ∀ i, ev_base k ≤ i → g i = ext i) :
    valid g k (addr k p) = valid ext k (addr k p) ∧ Near g k (addr k p) = Near ext k (addr k p) := by
  unfold Near
  --> ⊢ … ∧ (fun j x => |x - ↑(mant g k (addr k p) j) * ev_scale (ev_e (hdr g k (addr k p)) + sg k j)| ≤ ev_bound (ev_r (hdr g k (addr k p)) + 64 * sg k j)) = fun j x => |x - ↑(mant ext k (addr k p) j) * ev_scale (ev_e (hdr ext k (addr k p)) + sg k j)| ≤ ev_bound (ev_r (hdr ext k (addr k p)) + 64 * sg k j)
  simp only [valid, cor, norm, mant, dig, hdr, addr_eq, add_assoc, h _ (Nat.le_add_right ..), and_self]

/-- `x` is a possible value of the number node `k` at `p`. -/
def Val (ext : ℕ → ℕ) (d : Chance.Draw) (k : ℕ) (p : Pos) (x : ℝ) : Prop :=
  ∃ τ : ℕ → ℝ, ((∃ X, Den ext d (ev_reg k) X ∧ X p = ∑ j ∈ range (ev_terms (ev_reg k)), τ j ∧ (ev_kind (ev_reg k) ≠ 5 → ∀ j, τ j = X p)) ∧
    (ev_kind (ev_reg k) = 5 → ∃ X : ℕ → Pos → ℝ, (∀ s < 2, Den ext d (ev_vreg (2 * ev_reg k + s)) (X s)) ∧
      τ = fun j => X 0 (view (2 * ev_reg k + 0) p j) * X 1 (view (2 * ev_reg k + 1) p j))) ∧
    x = ∑ j ∈ range (ev_ext k 5), τ (ev_lo k 5 + j)

lemma full (h : ev_full k = 1) : ev_op k < 9 ∧ ev_lo k 5 = 0 ∧ ev_ext k 5 = ev_terms (ev_reg k) := (ite_one.1 h).1

lemma Val.den (h : Val ext d k p x) (hf : ev_full k = 1) : ∃ X, Den ext d (ev_reg k) X ∧ X p = x := by
  obtain ⟨τ, ⟨⟨X, hX, e, -⟩, -⟩, rfl⟩ := h
  --> τ : ℕ → ℝ;  X : Pos → ℝ;  hX : Den ext d (ev_reg k) X
  --> e : X p = ∑ j ∈ range (ev_terms (ev_reg k)), τ j
  --> ⊢ ∃ X, Den ext d (ev_reg k) X ∧ X p = ∑ j ∈ range (ev_ext k 5), τ (ev_lo k 5 + j)
  exact ⟨X, hX, by simp only [e, full hf, zero_add]⟩

lemma Den.val (h : Den ext d r X) (e : ev_reg k = r) (hf : ev_full k = 1) (p : Pos) : Val ext d k p (X p) := by
  simp only [Val, full hf, zero_add, e]
  --> ⊢ ∃ τ, ((∃ X, Den ext d r X ∧ X p = ∑ x ∈ range (ev_terms r), τ x ∧ (ev_kind r ≠ 5 → ∀ (j : ℕ), τ j = X p)) ∧ (ev_kind r = 5 → ∃ X, (∀ s < 2, Den ext d (ev_vreg (2 * r + s)) (X s)) ∧ τ = fun j => X 0 (view (2 * r + 0) p j) * X 1 (view (2 * r + 1) p j))) ∧ X p = ∑ x ∈ range (ev_terms r), τ x
  by_cases h5 : ev_kind r = 5
  --> h5 : ev_kind r = 5
  · cases id h with try omega
    --> Y : Pos → ℝ;  hX : Den ext d (ev_vreg (2 * r)) X;  hY : Den ext d (ev_vreg (2 * r + 1)) Y
    --> h : Den ext d r fun p => ∑ j ∈ range (ev_terms r), X (view (2 * r) p j) * Y (view (2 * r + 1) p j)
    --> ⊢ ∃ τ, … ∧ (fun p => ∑ j ∈ range (ev_terms r), X (view (2 * r) p j) * Y (view (2 * r + 1) p j)) p = ∑ x ∈ range (ev_terms r), τ x
    | @times _ X Y _ hX hY => exact ⟨_, ⟨⟨_, h, rfl, absurd h5⟩, fun _ => ⟨fun | 0 => X | _ => Y, fun | 0, _ => hX | 1, _ => hY, rfl⟩⟩, rfl⟩
  --> h5 : ¬ev_kind r = 5
  have : X p = ∑ _ ∈ range (ev_terms r), X p := by rw [show ev_terms r = 1 by cases h <;> omega, sum_range_one]
  --> this : X p = ∑ x ∈ range (ev_terms r), X p
  exact ⟨_, ⟨⟨X, h, this, fun _ _ => rfl⟩, (absurd · h5)⟩, this⟩

lemma Val.input (h : Val ext d k p x) (hk : ev_kind (ev_reg k) ≤ 1) (h0 : ∀ X, Den ext d (ev_reg k) X → X p = 0) : x = 0 := by
  obtain ⟨τ, ⟨⟨X, hX, -, e⟩, -⟩, rfl⟩ := h
  --> τ : ℕ → ℝ;  X : Pos → ℝ;  hX : Den ext d (ev_reg k) X
  --> e : ev_kind (ev_reg k) ≠ 5 → ∀ (j : ℕ), τ j = X p  ⊢ ∑ j ∈ range (ev_ext k 5), τ (ev_lo k 5 + j) = 0
  exact sum_eq_zero fun _ _ => (e (by omega) _).trans (h0 X hX)

lemma Den.input (h : Den ext d (ev_reg k) X) (hi : ev_input k = 1) (hp : In k p) :
    |X p - app (mid (if ev_kind (ev_reg k) = 0 then ev_mat else ext) (ev_reg k)) p| ≤
      app (rad (if ev_kind (ev_reg k) = 0 then ev_mat else ext) (ev_reg k)) p := by
  obtain ⟨h1, h2⟩ := (ite_one.1 hi).1
  --> h1 : ev_kind (ev_reg k) ≤ 1
  --> h2 : ev_lo k 0 + ev_ext k 0 ≤ ev_voff (2 * ev_reg k) 0 ∧ ev_lo k 1 + ev_ext k 1 ≤ ev_voff (2 * ev_reg k) 1 ∧ ev_lo k 2 + ev_ext k 2 ≤ ev_voff (2 * ev_reg k) 2 ∧ ev_lo k 3 + ev_ext k 3 ≤ ev_voff (2 * ev_reg k) 3 ∧ ev_lo k 4 + ev_ext k 4 ≤ ev_voff (2 * ev_reg k) 4
  have : ∀ x : Fin 5, ev_lo k x + ev_ext k x ≤ ev_voff (2 * ev_reg k) x := all5.2 h2
  cases h with try (exfalso; omega)
  --> h0 : ev_kind (ev_reg k) = 0;  a✝ : ev_terms (ev_reg k) = 1
  --> h : ∀ (p : Pos), (∀ (x : Fin 5), p x < ev_voff (2 * ev_reg k) ↑x) → |X p - app (arr_mid (ev_reg k)) p| ≤ app (arr_rad (ev_reg k)) p
  | static h0 _ h => rw [if_pos h0]; /-> ⊢ |X p - app (mid ev_mat (ev_reg k)) p| ≤ app (rad ev_mat (ev_reg k)) p -/ exact h p fun x => (hp x).2.trans_le (this x)
  --> h0 : ev_kind (ev_reg k) = 1;  a✝ : ev_terms (ev_reg k) = 1  ⊢ |app (mid ext (ev_reg k)) p - …| ≤ …
  | given h0 => rw [if_neg (by omega), sub_self, abs_zero]; /-> ⊢ 0 ≤ app (rad ext (ev_reg k)) p -/ exact ite_nonneg (bound_pos _).le le_rfl

lemma Val.sum (h : Val ext d k p x) (F : FactsEv) (S : Shape k) (hs : ev_isSum k s = 1) (s2 : s < 2) (hp : In k p) :
    let P s y := ev_sees k (ev_arg k s) = 1 ∧ ev_op (ev_arg k s) < 9 ∧
      ∃ q, Val ext d (ev_arg k s) q y ∧ In (ev_arg k s) q ∧ addr (ev_arg k s) q = ev_first k s + lin k p (ev_rate k s)
    ∃ y z, P 0 y ∧ P 1 z ∧ x = pm s y z := by
  obtain ⟨⟨ha, hb, oa, ob⟩, hs⟩ := ite_one.1 hs
  --> hs : (if ev_via k = 0 then if s = 0 ∧ ev_lo (ev_arg k 0) 5 = ev_lo k 5 ∧ ev_lo (ev_arg k 1) 5 = ev_lo k 5 + ev_ext (ev_arg k 0) 5 ∧ ev_ext k 5 = ev_ext (ev_arg k 0) 5 + ev_ext (ev_arg k 1) 5 then 1 else 0 else if ev_kind (ev_reg k) = 3 + s ∧ ev_terms (ev_reg k) = 1 ∧ ev_full k = 1 ∧ ev_full (ev_arg k 0) = 1 ∧ ev_full (ev_arg k 1) = 1 then 1 else 0) = 1
  --> ha : ev_fits k 0 = 1;  hb : ev_fits k 1 = 1;  oa : ev_op (ev_arg k 0) < 9
  --> ob : ev_op (ev_arg k 1) < 9
  replace ha := fits ha
  --> ha : Fits k 0
  replace hb := fits hb
  --> hb : Fits k 1
  suffices (∀ s < 2, ∀ y : Fin 5, ev_map k s y = 5 → 0 < ev_ext k 5) ∧
      ∃ y z, Val ext d (ev_arg k 0) (src k 0 p 0) y ∧ Val ext d (ev_arg k 1) (src k 1 p 0) z ∧ x = pm s y z by
    --> this : (∀ s < 2, ∀ (y : Fin 5), ev_map k s ↑y = 5 → 0 < ev_ext k 5) ∧ ∃ y z, Val ext d (ev_arg k 0) (src k 0 p 0) y ∧ Val ext d (ev_arg k 1) (src k 1 p 0) z ∧ x = pm s y z
    obtain ⟨h0, y, z, hy, hz, e⟩ := this
    --> h0 : ∀ s < 2, ∀ (y : Fin 5), ev_map k s ↑y = 5 → 0 < ev_ext k 5;  y z : ℝ
    --> hy : Val ext d (ev_arg k 0) (src k 0 p 0) y;  hz : Val ext d (ev_arg k 1) (src k 1 p 0) z
    --> e : x = pm s y z
    exact ⟨y, z, ⟨ha.1, oa, _, hy, by simpa using ha.src hp (h0 _ two_pos)⟩, ⟨hb.1, ob, _, hz, by simpa using hb.src hp (h0 _ one_lt_two)⟩, e⟩
  split at hs <;> rename_i hv
  --> hv : ev_via k = 0;  hs : (if … then 1 else 0) = 1
  · obtain ⟨rfl, h1, h2, h3⟩ := (ite_one.1 hs).1
    --> hs✝ : ev_isSum k 0 = 1;  s2 : 0 < 2;  hs : (if 0 = 0 ∧ … then 1 else 0) = 1
    --> h1 : ev_lo (ev_arg k 0) 5 = ev_lo k 5;  h2 : ev_lo (ev_arg k 1) 5 = ev_lo k 5 + ev_ext (ev_arg k 0) 5
    --> h3 : ev_ext k 5 = ev_ext (ev_arg k 0) 5 + ev_ext (ev_arg k 1) 5  ⊢ … ∧ ∃ y z, … ∧ … ∧ x = pm 0 y z
    refine ⟨fun s hs y => by have := (map_id F hv hs y).1; omega, ?_⟩
    --> ⊢ ∃ y z, Val ext d (ev_arg k 0) (src k 0 p 0) y ∧ Val ext d (ev_arg k 1) (src k 1 p 0) z ∧ x = pm 0 y z
    have e {s} (hs : s < 2) := funext fun y => (map_id F hv hs y).2.2 p 0
    --> e : ∀ {s : ℕ}, s < 2 → src k s p 0 = p
    simp only [Val, e two_pos, e one_lt_two, ha.reg, hb.reg, if_pos hv, h1, h2]
    obtain ⟨τ, h, rfl⟩ := h
    --> τ : ℕ → ℝ
    --> h : (∃ X, Den ext d (ev_reg k) X ∧ X p = ∑ j ∈ range (ev_terms (ev_reg k)), τ j ∧ (ev_kind (ev_reg k) ≠ 5 → ∀ (j : ℕ), τ j = X p)) ∧ (ev_kind (ev_reg k) = 5 → ∃ X, (∀ s < 2, Den ext d (ev_vreg (2 * ev_reg k + s)) (X s)) ∧ τ = fun j => X 0 (view (2 * ev_reg k + 0) p j) * X 1 (view (2 * ev_reg k + 1) p j))
    --> ⊢ (long)
    exact ⟨_, _, ⟨τ, h, rfl⟩, ⟨τ, h, rfl⟩, by simp only [h3, sum_range_add, add_assoc]; /-> ⊢ ∑ x ∈ range (ev_ext (ev_arg k 0) 5), τ (ev_lo k 5 + x) + ∑ x ∈ range (ev_ext (ev_arg k 1) 5), τ (ev_lo k 5 + (ev_ext (ev_arg k 0) 5 + x)) = pm 0 (∑ x ∈ range (ev_ext (ev_arg k 0) 5), τ (ev_lo k 5 + x)) (∑ x ∈ range (ev_ext (ev_arg k 1) 5), τ (ev_lo k 5 + (ev_ext (ev_arg k 0) 5 + x))) -/ rfl⟩
  --> hv : ¬ev_via k = 0;  hs : (if … then 1 else 0) = 1
  obtain ⟨h1, h2, h3, h4, h5⟩ := (ite_one.1 hs).1
  --> h1 : ev_kind (ev_reg k) = 3 + s;  h2 : ev_terms (ev_reg k) = 1;  h3 : ev_full k = 1
  --> h4 : ev_full (ev_arg k 0) = 1;  h5 : ev_full (ev_arg k 1) = 1
  have := full h3
  --> this : ev_op k < 9 ∧ ev_lo k 5 = 0 ∧ ev_ext k 5 = ev_terms (ev_reg k)
  refine ⟨by omega, ?_⟩
  --> ⊢ ∃ y z, Val ext d (ev_arg k 0) (src k 0 p 0) y ∧ Val ext d (ev_arg k 1) (src k 1 p 0) z ∧ x = pm s y z
  obtain ⟨X, hX, rfl⟩ := h.den h3
  --> X : Pos → ℝ;  hX : Den ext d (ev_reg k) X;  h : Val ext d k p (X p)
  --> ⊢ ∃ y z, Val ext d (ev_arg k 0) (src k 0 p 0) y ∧ Val ext d (ev_arg k 1) (src k 1 p 0) z ∧ X p = pm s y z
  simp only [src, this, S.via.resolve_left hv]
  --> ⊢ ∃ y z, Val ext d (ev_arg k 0) (view (2 * ev_reg k + 0) p (0 + 0)) y ∧ Val ext d (ev_arg k 1) (view (2 * ev_reg k + 1) p (0 + 0)) z ∧ X p = pm s y z
  cases hX with try (exfalso; omega)
  --> a✝¹ : ev_kind (ev_reg k) = 3;  hX : Den ext d (ev_vreg (2 * ev_reg k)) X✝
  --> hY : Den ext d (ev_vreg (2 * ev_reg k + 1)) Y✝
  --> h : Val ext d k p ((fun p => X✝ (view (2 * ev_reg k) p 0) + Y✝ (view (2 * ev_reg k + 1) p 0)) p)
  --> ⊢ ∃ y z, … ∧ … ∧ (fun p => X✝ (view (2 * ev_reg k) p 0) + Y✝ (view (2 * ev_reg k + 1) p 0)) p = pm s y z
  | plus _ _ hX hY => exact ⟨_, _, hX.val (ha.reg.trans (if_neg hv)) h4 _, hY.val (hb.reg.trans (if_neg hv)) h5 _, (if_pos (by omega)).symm⟩
  --> a✝¹ : ev_kind (ev_reg k) = 4;  hX : Den ext d (ev_vreg (2 * ev_reg k)) X✝
  --> hY : Den ext d (ev_vreg (2 * ev_reg k + 1)) Y✝
  --> h : Val ext d k p ((fun p => X✝ (view (2 * ev_reg k) p 0) - Y✝ (view (2 * ev_reg k + 1) p 0)) p)
  --> ⊢ ∃ y z, … ∧ … ∧ (fun p => X✝ (view (2 * ev_reg k) p 0) - Y✝ (view (2 * ev_reg k + 1) p 0)) p = pm s y z
  | minus _ _ hX hY => exact ⟨_, _, hX.val (ha.reg.trans (if_neg hv)) h4 _, hY.val (hb.reg.trans (if_neg hv)) h5 _, (if_neg (by omega)).symm⟩

lemma Val.cut {b : ℕ} (h : Val ext d k p x) (hc : ev_isCut k a b = 1) (hp : In k p) :
    ∃ c, (c = a ∨ c = b) ∧ In c p ∧ ev_sees k c = 1 ∧ Val ext d c p x := by
  obtain ⟨ha, hb, hc⟩ := (ite_one.1 hc).1
  --> ha : ev_half k a = 1;  hb : ev_half k b = 1
  --> hc : ev_halves k a b 0 = 1 ∧ ev_halves k a b 1 = 1 ∧ ev_halves k a b 2 = 1 ∧ ev_halves k a b 3 = 1 ∧ ev_halves k a b 4 = 1
  have key {a} (ha : ev_half k a = 1) : ev_sees k a = 1 ∧ Val ext d a p x :=
    (ite_one.1 ha).1.imp_right fun e => by simpa only [Val, e] using h
  replace hc : ∀ x : Fin 5, ev_halves k a b x = 1 := all5.2 hc
  simp only [ev_halves, ite_one, and_true, ite_prop_iff_and] at hc
  --> hc : ∀ (x : Fin 5), ev_lo a ↑x ≤ ev_lo k ↑x ∧ ev_lo k ↑x + ev_ext k ↑x ≤ ev_lo b ↑x + ev_ext b ↑x ∧ (ev_n k = ↑x → ev_lo b ↑x ≤ ev_lo a ↑x + ev_ext a ↑x) ∧ (¬ev_n k = ↑x → ev_lo b ↑x ≤ ev_lo k ↑x ∧ ev_lo k ↑x + ev_ext k ↑x ≤ ev_lo a ↑x + ev_ext a ↑x)
  by_cases! h1 : ∀ x : Fin 5, ev_n k = x → p x < ev_lo a x + ev_ext a x
  --> h1 : ∀ (x : Fin 5), ev_n k = ↑x → p x < ev_lo a ↑x + ev_ext a ↑x
  · exact ⟨a, .inl rfl, fun x => by have := hp x; have := hc x; have := h1 x; omega, key ha⟩
  --> h1 : ∃ x, ev_n k = ↑x ∧ ev_lo a ↑x + ev_ext a ↑x ≤ p x
  obtain ⟨y, e, h1⟩ := h1
  --> y : Fin 5;  e : ev_n k = ↑y;  h1 : ev_lo a ↑y + ev_ext a ↑y ≤ p y
  refine ⟨b, .inr rfl, fun x => ?_, key hb⟩
  --> h : Val ext d k p x✝;  key : ∀ {a : ℕ}, ev_half k a = 1 → ev_sees k a = 1 ∧ Val ext d a p x✝
  --> x : Fin 5  ⊢ ev_lo b ↑x ≤ p x ∧ p x < ev_lo b ↑x + ev_ext b ↑x
  have := And.intro (hp x) (hc x)
  --> this : (ev_lo k ↑x ≤ p x ∧ p x < ev_lo k ↑x + ev_ext k ↑x) ∧ ev_lo a ↑x ≤ ev_lo k ↑x ∧ ev_lo k ↑x + ev_ext k ↑x ≤ ev_lo b ↑x + ev_ext b ↑x ∧ (ev_n k = ↑x → ev_lo b ↑x ≤ ev_lo a ↑x + ev_ext a ↑x) ∧ (¬ev_n k = ↑x → ev_lo b ↑x ≤ ev_lo k ↑x ∧ ev_lo k ↑x + ev_ext k ↑x ≤ ev_lo a ↑x + ev_ext a ↑x)
  obtain rfl | _ := eq_or_ne x y <;> omega

lemma Den.gather (h : Den ext d r X) (hk : ev_via k = 0 ∨ ev_kind r = 7) (p : Pos) :
    ∃ s Y q, Den ext d s Y ∧ X p = Y q ∧ app (ev_gather k r) p = app (ev_look k s) q := by
  by_cases hv : ev_via k = 0
  --> hv : ev_via k = 0
  · exact ⟨r, X, p, h, rfl, if_pos hv⟩
  --> hv : ¬ev_via k = 0
  cases h with try (exfalso; omega)
  --> a✝¹ : ev_kind r = 7;  a✝ : ev_terms r = 1;  h : Den ext d (ev_vreg (2 * r)) X✝
  --> ⊢ ∃ s Y q, Den ext d s Y ∧ (fun p => X✝ fun y => app (ev_source (2 * r) ↑y) p) p = Y q ∧ …
  | look _ _ h => exact ⟨_, _, _, h, rfl, if_neg hv⟩

lemma factor (h : ev_factor k s = 1) : ev_via k ≠ 0 ∧ ev_kind (ev_reg k) = 5 ∧ Fits k s := (ite_one.1 h).1.imp_right (·.imp_right fits)

lemma Val.prod (h : Val ext d k p x) (S : Shape k) (hs : ev_factor k s = 1) : ∃ X : ℕ → Pos → ℝ,
    (∀ s < 2, Fits k s → Den ext d (ev_reg (ev_arg k s)) (X s)) ∧ x = ∑ j ∈ range (ev_ext k 5), X 0 (src k 0 p j) * X 1 (src k 1 p j) := by
  obtain ⟨hv, h5, -⟩ := factor hs
  --> hv : ev_via k ≠ 0;  h5 : ev_kind (ev_reg k) = 5
  obtain ⟨τ, ⟨-, h⟩, rfl⟩ := h
  --> τ : ℕ → ℝ
  --> h : ev_kind (ev_reg k) = 5 → ∃ X, (∀ s < 2, Den ext d (ev_vreg (2 * ev_reg k + s)) (X s)) ∧ τ = fun j => X 0 (view (2 * ev_reg k + 0) p j) * X 1 (view (2 * ev_reg k + 1) p j)
  --> ⊢ ∃ X, … ∧ ∑ j ∈ range (ev_ext k 5), τ (ev_lo k 5 + j) = …
  obtain ⟨X, hX, rfl⟩ := h h5
  --> X : ℕ → Pos → ℝ;  hX : ∀ s < 2, Den ext d (ev_vreg (2 * ev_reg k + s)) (X s)
  --> h : ev_kind (ev_reg k) = 5 → ∃ X_1, (∀ s < 2, Den ext d (ev_vreg (2 * ev_reg k + s)) (X_1 s)) ∧ (fun j => …) = fun j => X_1 0 (view (2 * ev_reg k + 0) p j) * X_1 1 (view (2 * ev_reg k + 1) p j)
  --> ⊢ ∃ X_1, (∀ s < 2, Fits k s → Den ext d (ev_reg (ev_arg k s)) (X_1 s)) ∧ ∑ j ∈ range (ev_ext k 5), (fun j => X 0 (view (2 * ev_reg k + 0) p j) * X 1 (view (2 * ev_reg k + 1) p j)) (ev_lo k 5 + j) = ∑ j ∈ range (ev_ext k 5), X_1 0 (src k 0 p j) * X_1 1 (src k 1 p j)
  exact ⟨X, fun s hs h => (h.reg.trans (if_neg hv)) ▸ hX s hs, by simp only [src, S.via.resolve_left hv]⟩

lemma vector_src (h : ev_vector k s = 1) (S : Shape (ev_arg k s)) (hp : In k p) (hj : j < ev_ext k 5) :
    In (ev_arg k s) (src k s p j) ∧ addr (ev_arg k s) (src k s p j) = ev_first k s + lin k p (ev_rate k s) ∧ slot (ev_arg k s) (src k s p j) = j := by
  obtain ⟨⟨hf, ho, hl, -⟩, h⟩ := ite_one.1 h
  --> h : (if (if ev_axis (ev_arg k s) = 0 then ev_map k s 0 = 5 else ev_map k s 0 ≠ 5) ∧ (if ev_axis (ev_arg k s) = 1 then ev_map k s 1 = 5 else ev_map k s 1 ≠ 5) ∧ (if ev_axis (ev_arg k s) = 2 then ev_map k s 2 = 5 else ev_map k s 2 ≠ 5) ∧ (if ev_axis (ev_arg k s) = 3 then ev_map k s 3 = 5 else ev_map k s 3 ≠ 5) ∧ if ev_axis (ev_arg k s) = 4 then ev_map k s 4 = 5 else ev_map k s 4 ≠ 5 then 1 else 0) = 1
  --> hf : ev_factor k s = 1;  ho : 9 ≤ ev_op (ev_arg k s);  hl : ev_len (ev_arg k s) = ev_ext k 5
  replace hf := (factor hf).2.2
  --> hf : Fits k s
  replace h : ∀ y : Fin 5, if ev_axis (ev_arg k s) = y then ev_map k s y = 5 else ev_map k s y ≠ 5 := all5.2 (ite_one.1 h).1
  simp only [ite_prop_iff_and, not_imp_not] at h
  --> h : ∀ (y : Fin 5), (ev_axis (ev_arg k s) = ↑y → ev_map k s ↑y = 5) ∧ (ev_map k s ↑y = 5 → ev_axis (ev_arg k s) = ↑y)
  obtain ⟨h1, h2⟩ := hf.src hp fun _ _ => hj
  --> h1 : In (ev_arg k s) (src k s p j)
  --> h2 : addr (ev_arg k s) (src k s p j) = ev_first k s + lin k p (ev_rate k s) + j * ev_rate k s 5
  rw [rate_eq, sum_eq_zero fun y _ => ite_eq_right_iff.2 fun e => (S.along ((h y).2 e)).2] at h2
  --> h2 : addr (ev_arg k s) (src k s p j) = ev_first k s + lin k p (ev_rate k s) + j * 0
  refine ⟨h1, h2, ?_⟩
  --> ⊢ slot (ev_arg k s) (src k s p j) = j
  obtain ⟨y, e⟩ | ⟨e, -⟩ := fin_or (ev_axis (ev_arg k s))
  --> y : Fin 5;  e : ev_axis (ev_arg k s) = ↑y
  · have h3 := (ite_one.1 (hf.covers y)).1
    --> h3 : ev_lo (ev_arg k s) ↑y ≤ ev_from k s ↑y ∧ (ev_from k s ↑y + if ev_map k s ↑y < 6 then ev_ext k (ev_map k s ↑y) else 1) ≤ ev_lo (ev_arg k s) ↑y + ev_ext (ev_arg k s) ↑y
    have := S.along e
    --> this : ev_len (ev_arg k s) = ev_ext (ev_arg k s) ↑y ∧ ev_stride (ev_arg k s) ↑y = 0
    rw [slot, e, pick_fin, src, view, ← ev_map]
    --> ⊢ (if ev_map k s ↑y = 5 then ev_lo k 5 + j else app (ev_pick (ev_map k s ↑y)) p) + ev_voff (2 * ev_via k + s) ↑y - ev_lo (ev_arg k s) ↑y = j
    simp only [ev_from, (h y).1 e, Nat.reduceLT, if_true] at h3 ⊢
    --> h3 : ev_lo (ev_arg k s) ↑y ≤ ev_lo k 5 + ev_voff (2 * ev_via k + s) ↑y ∧ ev_lo k 5 + ev_voff (2 * ev_via k + s) ↑y + ev_ext k 5 ≤ …
    --> ⊢ ev_lo k 5 + j + ev_voff (2 * ev_via k + s) ↑y - ev_lo (ev_arg k s) ↑y = j
    omega
  --> e : 5 ≤ ev_axis (ev_arg k s)
  · have := (S.row ho).2 e
    --> this : ev_len (ev_arg k s) = 1
    have := S.slot_lt ho h1
    --> this : slot (ev_arg k s) (src k s p j) < ev_len (ev_arg k s)
    omega

end
end Phi.Ev
end

section -- Phi.Ev.Sound
/-! # Soundness of the evaluator -/

namespace Phi.Ev
noncomputable section
open Numerics Finset

structure Ok (ext : ℕ → ℕ) (d : Chance.Draw) (m : ℕ → ℕ) (top k : ℕ) : Prop extends Shape k where
  num : ev_op k < 9 → ∀ ⦃p x⦄, In k p → Val ext d k p x → Num m top (addr k p) x
  vec : 9 ≤ ev_op k → ∀ ⦃p X⦄, In k p → Den ext d (ev_reg k) X → Vec ext m top k (addr k p) ∧ Near (mem ext m) k (addr k p) (slot k p) (X p)

variable {ext m : ℕ → ℕ} {d : Chance.Draw} {job top t a b c k n : ℕ} {p : Pos} {x : ℝ} {X : Pos → ℝ}

lemma Ok.mono (h : Ok ext d m top k) (ht : top ≤ t) : Ok ext d m t k :=
  ⟨h.1, fun o _ _ i v => (h.2 o i v).mono ht, fun o _ _ i v => (h.3 o i v).imp_left (·.mono ht)⟩

lemma Shape.ofNum (S : Shape k) (ho : ev_op k = n) (h : ∀ ⦃p x⦄, In k p → Val ext d k p x → Num m top (addr k p) x) (hn : n < 9 := by decide) :
    Ok ext d m top k := ⟨S, fun _ => h, by omega⟩

lemma Shape.ofVec (S : Shape k) (ho : ev_op k = n)
    (h : ∀ ⦃p X⦄, In k p → Den ext d (ev_reg k) X → Vec ext m top k (addr k p) ∧ Near (mem ext m) k (addr k p) (slot k p) (X p))
    (hn : 9 ≤ n := by decide) : Ok ext d m top k := ⟨S, by omega, fun _ => h⟩

lemma Shape.split (S : Shape k) (hp : In k p) : (addr k p + 4294967296 * b) % 4294967296 = addr k p ∧ (addr k p + 4294967296 * b) / 4294967296 = b := by
  have := hp.le_last.trans_lt S.last
  --> this : addr k p < 2 ^ 32
  omega

variable (R : Ran ext d job m)
include R

lemma Ran.low (h : t < 128) : m t = if t = 0 then 16384 else 2 ^ 63 := (R.eq t).trans (if_neg h.not_ge)

lemma Ran.high (h : 128 ≤ t) :
    m t = node (past m t) (mem ext (past m t)) (kernel (mem ext (past m t))) d (ev_page (ev_pages job + t / 128)) t (m (t - 1)) := by
  rw [R.eq, step, if_pos h, past_eq (by omega)]

lemma Ran.word (h : t ≤ ev_total job) : m t < 2 ^ 64 := by
  induction h using Nat.decreasingInduction with
  --> ⊢ m (ev_total job) < 2 ^ 64
  | self => exact Nat.lt_succ_of_le R.last
  | of_succ t _ ih =>
    --> h✝ : t < ev_total job;  ih : m (t + 1) < 2 ^ 64
    obtain h | h := lt_or_ge t 128
    --> h : t < 128
    · rw [R.low h]; /-> ⊢ (if t = 0 then 16384 else 2 ^ 63) < 2 ^ 64 -/ split <;> decide
    --> h : 128 ≤ t
    · exact by_contra fun h1 => ih.ne ((R.high (by omega)).trans (if_pos (Nat.le_of_not_lt h1)))

lemma Ran.omid_zero : omid m 0 = 0 := by norm_num [omid, R.low, ev_w]

lemma Ran.zero (h : 2 ≤ top) : Num m top 0 0 := by
  have : ev_w (m 0) = 1 := by rw [R.low (by decide)]; /-> ⊢ ev_w (if 0 = 0 then 16384 else 2 ^ 63) = 1 -/ rfl
  exact ⟨by omega, by omega, by rw [this, R.low] <;> decide, by simp [R.omid_zero, orad]⟩

lemma Ran.vanish (h : Ok ext d m top k) (ho : ev_op k < 3) (hp : In k p) (hx : Val ext d k p x) : x = 0 := by
  simpa [Nat.le_zero.1 (hp.le_last.trans_eq (h.zero ho)), R.omid_zero, orad] using (h.num (by omega) hp hx).near

variable (F : FactsEv) (hk : k < ev_nodes) (hj : ev_job k = job ∨ ev_job k = 0 ∨ ev_job k = ev_given job)
include F hk hj

lemma Ran.own (ho : ev_op k < 11) : ev_job k = job ∧ ev_start k + ev_words k ≤ ev_total job := by
  have h := (F.node k hk).2.2.1
  --> h : if ev_op k < 11 then ev_start k + ev_words k ≤ ev_total (ev_job k) else ev_total (ev_job k) = 0 ∧ ev_node0 (ev_job k) ≤ k ∧ k < ev_node0 (ev_job k) + ev_count (ev_job k)
  have := And.intro (shape F hk).start (And.intro F.static R.given)
  --> this : 2 ≤ ev_start k ∧ ev_total 0 = 0 ∧ ev_total (ev_given job) = 0
  obtain e | e | e := hj <;> rw [if_pos ho, e] at h <;> omega

lemma Ran.cell (ho : 5 ≤ ev_op k ∧ ev_op k < 11) (hp : In k p) (hn : (if ev_op k < 9 then 1 else ev_n k + 1) = n) :
    ∃ c i, Idx k p i ∧ ev_start k ≤ c + 1 ∧ c + (ev_L k + 1) * n < ev_start k + ev_words k ∧ addr k p = c + n ∧ ev_ptr k i < 2 ^ 64 ∧
      ∀ f, (∀ own w p, own c = ev_ptr k i → cell own (mem ext own) (kernel (mem ext own)) d k c w p = f own w p) → Cell m c ((ev_L k + 1) * n) f := by
  have S := shape F hk
  --> S : Shape k
  obtain ⟨rfl, ht⟩ := R.own F hk hj ho.2
  --> R : Ran ext d (ev_job k) m;  hj : ev_job k = ev_job k ∨ ev_job k = 0 ∨ ev_job k = ev_given (ev_job k)
  --> ht : ev_start k + ev_words k ≤ ev_total (ev_job k)
  have h := (F.node k hk).2.2.2
  --> h : if ev_op k < 3 then ev_last k = 0 else ev_op k < 5 ∨ 11 ≤ ev_op k ∨ ev_layout k = 1
  rw [if_neg (by omega)] at h
  --> h : ev_op k < 5 ∨ 11 ≤ ev_op k ∨ ev_layout k = 1
  replace h : ev_layout k = 1 := by omega
  simp only [ev_layout, ite_one, and_true, hn] at h
  obtain ⟨⟨h1, h2, h3, h4⟩, h5, h6⟩ := h
  --> h1 : ev_start k % 128 = 0;  h2 : ev_size k = (ev_L k + 1) * n + 1
  --> h3 : ev_words k = ev_mul k 0 * ev_size k;  h4 : ev_base k = ev_start k + n
  --> h5 : ∀ i < (ev_words k + 127) / 128, ev_page (ev_pages (ev_job k) + ev_start k / 128 + i) = k
  --> h6 : (ev_axis k = 0 ∨ ev_stride k 0 = ev_mul k 1 * ev_size k) ∧ (ev_axis k = 1 ∨ ev_stride k 1 = ev_mul k 2 * ev_size k) ∧ (ev_axis k = 2 ∨ ev_stride k 2 = ev_mul k 3 * ev_size k) ∧ (ev_axis k = 3 ∨ ev_stride k 3 = ev_mul k 4 * ev_size k) ∧ (ev_axis k = 4 ∨ ev_stride k 4 = ev_mul k 5 * ev_size k)
  have h7 := S.addr_eq (p := p) (s := fun x => ev_mul k (x + 1) * ev_size k) (all5.2 h6)
  --> h7 : addr k p = ev_base k + lin k (fib k p 0) fun x => ev_mul k (x + 1) * ev_size k
  have I := S.idx hp
  --> I : Idx k p (lin k (fib k p 0) fun x => ev_mul k (x + 1))
  simp only [lin, ← mul_assoc, ← sum_mul] at h7 I
  --> h7 : addr k p = ev_base k + (∑ i, (fib k p 0 i - ev_lo k ↑i) * ev_mul k (↑i + 1)) * ev_size k
  --> I : Idx k p (∑ x, (fib k p 0 x - ev_lo k ↑x) * ev_mul k (↑x + 1))
  generalize (∑ _ : Fin 5, _ : ℕ) = i at h7 I
  --> i : ℕ;  h7 : addr k p = ev_base k + i * ev_size k;  I : Idx k p i
  have h8 : i * ev_size k + ev_size k ≤ ev_words k := by linear_combination ev_size k * Nat.add_one_le_of_lt I.lt + h3.symm
  have h9 := S.start
  --> h9 : 2 ≤ ev_start k
  clear h3 h6 hn hj ho
  have key w (hw : w < ev_size k) : let c := ev_start k + i * ev_size k; let own := past m (c + w)
      m (c + w) = if w = 0 then ev_ptr k i else Ev.cell own (mem ext own) (kernel (mem ext own)) d k c w (m (c + w - 1)) := by
    have h1 : ev_page (ev_pages (ev_job k) + (ev_start k + i * ev_size k + w) / 128) = k :=
      (congrArg _ (by omega)).trans (h5 ((i * ev_size k + w) / 128) (by omega))
    have h2 := (Nat.div_mod_unique (a := ev_start k + i * ev_size k + w - ev_start k) (d := i) (by omega)).2 ⟨by rw [mul_comm]; omega, hw⟩
    --> h2 : (ev_start k + i * ev_size k + w - ev_start k) / ev_size k = i ∧ (ev_start k + i * ev_size k + w - ev_start k) % ev_size k = w
    dsimp only
    --> ⊢ m (ev_start k + i * ev_size k + w) = if w = 0 then ev_ptr k i else Ev.cell (past m (ev_start k + i * ev_size k + w)) (mem ext (past m (ev_start k + i * ev_size k + w))) (kernel (mem ext (past m (ev_start k + i * ev_size k + w)))) d k (ev_start k + i * ev_size k) w (m (ev_start k + i * ev_size k + w - 1))
    rw [R.high (by omega), h1, node, if_neg (Nat.le_of_lt_succ (R.word (by omega))).not_gt, if_neg (by omega), h2.1, h2.2, Nat.add_sub_cancel]
  have h0 : m (ev_start k + i * ev_size k) = ev_ptr k i := key 0 (by omega)
  refine ⟨ev_start k + i * ev_size k, i, I, by omega, by omega, by omega, h0 ▸ R.word (by omega), fun f hf w h1 h2 => ⟨?_, R.word (by omega)⟩⟩
  --> f : (ℕ → ℕ) → ℕ → ℕ → ℕ
  --> hf : ∀ (own : ℕ → ℕ) (w p : ℕ), own (ev_start k + i * ev_size k) = ev_ptr k i → Ev.cell own (mem ext own) (kernel (mem ext own)) d k (ev_start k + i * ev_size k) w p = f own w p
  --> w : ℕ;  h1 : 0 < w;  h2 : w ≤ (ev_L k + 1) * n
  --> ⊢ m (ev_start k + i * ev_size k + w) = f (past m (ev_start k + i * ev_size k + w)) w (m (ev_start k + i * ev_size k + w - 1))
  rw [key w (by omega), if_neg h1.ne', hf _ _ _ ((past_eq (by omega)).trans h0)]

lemma Ran.input (h0 : ev_total job ≠ 0) (ho : 11 ≤ ev_op k) : Ok ext d m top k := by
  have S := shape F hk
  --> S : Shape k
  refine S.ofVec rfl (fun p X hp hX => ?_) (by omega)
  --> p : Pos;  X : Pos → ℝ;  hp : In k p;  hX : Den ext d (ev_reg k) X
  --> ⊢ Vec ext m top k (addr k p) ∧ Near (mem ext m) k (addr k p) (slot k p) (X p)
  obtain ⟨-, hr, h, -⟩ := F.node k hk
  --> hr : ev_rule k = 1
  --> h : if ev_op k < 11 then ev_start k + ev_words k ≤ ev_total (ev_job k) else ev_total (ev_job k) = 0 ∧ ev_node0 (ev_job k) ≤ k ∧ k < ev_node0 (ev_job k) + ev_count (ev_job k)
  rw [if_neg ho.not_gt] at h
  --> h : ev_total (ev_job k) = 0 ∧ ev_node0 (ev_job k) ≤ k ∧ k < ev_node0 (ev_job k) + ev_count (ev_job k)
  obtain ⟨h1, h2, h3⟩ := h
  --> h1 : ev_total (ev_job k) = 0;  h2 : ev_node0 (ev_job k) ≤ k
  --> h3 : k < ev_node0 (ev_job k) + ev_count (ev_job k)
  replace hj := hj.resolve_left fun e => h0 (e ▸ h1)
  --> hj : ev_job k = 0 ∨ ev_job k = ev_given job
  obtain ⟨i, hi⟩ := Nat.le.dest h2
  --> i : ℕ;  hi : ev_node0 (ev_job k) + i = k
  replace h3 : i < ev_count (ev_job k) := by omega
  have st (e : ev_job k = 0) l hl := hi ▸ e.symm ▸ F.tiles l hl i (e ▸ h3)
  --> st : ev_job k = 0 → ∀ l < 16, arr_tile k l = 1 ∧ ev_copies k l = 1
  have ex (h : 2 ^ 30 ≤ ev_base k) := shift_congr (g := mem ext m) (ext := ext) (k := k) (p := p) fun i hi => by rw [mem, if_neg (by omega)]
  --> ex : 2 ^ 30 ≤ ev_base k → valid (mem ext m) k (addr k p) = valid ext k (addr k p) ∧ Near (mem ext m) k (addr k p) = Near ext k (addr k p)
  have ma (h : 2 ^ 31 ≤ ev_base k) := shift_congr (p := p) fun i hi => R.mat i (h.trans hi)
  --> ma : 2 ^ 31 ≤ ev_base k → valid ext k (addr k p) = valid ev_mat k (addr k p) ∧ Near ext k (addr k p) = Near ev_mat k (addr k p)
  suffices 2 ^ 30 ≤ ev_base k ∧ (ev_job k = 0 → 2 ^ 31 ≤ ev_base k) ∧ Near ext k (addr k p) (slot k p) (X p) by
    --> this : 2 ^ 30 ≤ ev_base k ∧ (ev_job k = 0 → 2 ^ 31 ≤ ev_base k) ∧ Near ext k (addr k p) (slot k p) (X p)
    obtain ⟨h4, h5, h6⟩ := this
    --> h4 : 2 ^ 30 ≤ ev_base k;  h5 : ev_job k = 0 → 2 ^ 31 ≤ ev_base k
    --> h6 : Near ext k (addr k p) (slot k p) (X p)
    refine ⟨⟨.of (S.row (by omega)).1 ((ex h4).1.trans ?_), by rw [addr_eq]; omega⟩, (ex h4).2 ▸ h6⟩
    --> ⊢ valid ext k (addr k p) = 1
    obtain e | e := hj
    --> e : ev_job k = 0
    · exact (ma (h5 e)).1.trans (S.tile hp fun l hl => (st e l hl).1)
    --> e : ev_job k = ev_given job
    · rw [e] at hi h3
      --> hi : ev_node0 (ev_given job) + i = k;  h3 : i < ev_count (ev_given job)
      exact S.tile hp (hi ▸ R.tiles i h3)
  obtain ⟨_ | _ | n, ho⟩ := Nat.exists_eq_add_of_le' ho <;>
    simp only [ev_rule, ho, Nat.reduceAdd, Nat.reduceEqDiff, Nat.add_one_ne_zero, ↓reduceIte, ite_one, and_true] at hr
  --> ho : ev_op k = 0 + 11
  --> hr : ev_input k = 1 ∧ ev_find (ev_vreg (2 * ev_reg k)) k k = 1 ∧ k ≠ 0 ∧ (if ev_kind (ev_reg k) = 0 ∨ ev_job k = 0 then 2147483648 else 1073741824) ≤ ev_base k
  · obtain ⟨h1, h2, h3, h4⟩ := hr
    --> h1 : ev_input k = 1;  h2 : ev_find (ev_vreg (2 * ev_reg k)) k k = 1;  h3 : k ≠ 0
    --> h4 : (if ev_kind (ev_reg k) = 0 ∨ ev_job k = 0 then 2147483648 else 1073741824) ≤ ev_base k
    have := hX.input h1 hp
    --> this : |X p - app (mid (if ev_kind (ev_reg k) = 0 then ev_mat else ext) (ev_reg k)) p| ≤ app (rad (if ev_kind (ev_reg k) = 0 then ev_mat else ext) (ev_reg k)) p
    simp only [mid, rad, find_leaf h2 hp, inside_iff.2 hp, ne_eq, h3, not_false_eq_true, and_self, if_true, app] at this
    --> this : |X p - vmid … k (p 0) (p 1) (p 2) (p 3) (p 4)| ≤ vrad … k (p 0) (p 1) (p 2) (p 3) (p 4)
    replace this := near_iff.2 this
    --> this : Near (if ev_kind (ev_reg k) = 0 then ev_mat else ext) k (addr k p) (slot k p) (X p)
    refine ⟨by split at h4 <;> omega, by split at h4 <;> omega, ?_⟩
    --> ⊢ Near ext k (addr k p) (slot k p) (X p)
    split at this
    --> h✝ : ev_kind (ev_reg k) = 0;  this : Near ev_mat k (addr k p) (slot k p) (X p)
    · rwa [(ma (by split at h4 <;> omega)).2]
    --> h✝ : ¬ev_kind (ev_reg k) = 0;  this : Near ext k (addr k p) (slot k p) (X p)
    · exact this
  --> ho : ev_op k = 0 + 1 + 11
  --> hr : ev_input k = 1 ∧ ev_kind (ev_reg k) = 0 ∧ ev_job k = 0 ∧ 2147483648 ≤ ev_base k
  obtain ⟨h1, h2, h3, h4⟩ := hr
  --> h1 : ev_input k = 1;  h2 : ev_kind (ev_reg k) = 0;  h3 : ev_job k = 0;  h4 : 2147483648 ≤ ev_base k
  have := hX.input h1 hp
  --> this : |X p - app (mid (if ev_kind (ev_reg k) = 0 then ev_mat else ext) (ev_reg k)) p| ≤ app (rad (if ev_kind (ev_reg k) = 0 then ev_mat else ext) (ev_reg k)) p
  rw [if_pos h2] at this
  --> this : |X p - app (mid ev_mat (ev_reg k)) p| ≤ app (rad ev_mat (ev_reg k)) p
  refine ⟨by omega, fun _ => h4, ?_⟩
  --> ⊢ Near ext k (addr k p) (slot k p) (X p)
  grw [(ma h4).2, near_iff, abs_sub_le, this, add_comm]
  --> ⊢ |app (mid ev_mat (ev_reg k)) p - app (vmid ev_mat k) p| + app (rad ev_mat (ev_reg k)) p ≤ app (vrad ev_mat k) p
  exact (ite_one.1 (S.copies hp ho fun l hl => (st h3 l hl).2)).1

lemma Ran.computed (h11 : ev_op k < 11) (ih : ∀ {a}, ev_sees k a = 1 → Ok ext d m (ev_start k) a) : Ok ext d m (ev_start k + ev_words k) k := by
  have S := shape F hk
  --> S : Shape k
  have hr := (F.node k hk).2.1
  --> hr : ev_rule k = 1
  have hG : ev_start k + ev_words k ≤ 2 ^ 30 := (R.own F hk hj h11).2.trans R.total.le
  have zero {p x} (ho : ev_op k < 3) (hp : In k p) (hx : x = 0) : Num m (ev_start k + ev_words k) (addr k p) x := by
    rw [hx, Nat.le_zero.1 (hp.le_last.trans_eq (S.zero ho))]
    --> ⊢ Num m (ev_start k + ev_words k) 0 0
    exact R.zero (le_add_right S.start)
  have cel {p} (hp : In k p) {n} (ho : 5 ≤ ev_op k) := R.cell (n := n) F hk hj ⟨ho, h11⟩ hp
  --> cel : ∀ {p : Pos}, In k p → ∀ {n : ℕ}, 5 ≤ ev_op k → (if ev_op k < 9 then 1 else ev_n k + 1) = n → ∃ c i, Idx k p i ∧ ev_start k ≤ c + 1 ∧ c + (ev_L k + 1) * n < ev_start k + ev_words k ∧ addr k p = c + n ∧ ev_ptr k i < 2 ^ 64 ∧ ∀ (f : (ℕ → ℕ) → ℕ → ℕ → ℕ), (∀ (own : ℕ → ℕ) (w p : ℕ), own c = ev_ptr k i → Ev.cell own (mem ext own) (kernel (mem ext own)) d k c w p = f own w p) → Cell m c ((ev_L k + 1) * n) f
  clear hj
  interval_cases ho : ev_op k <;> simp only [ev_rule, ho, Nat.reduceEqDiff, Nat.add_one_ne_zero, ↓reduceIte, ite_one, and_true] at hr
  --> ho : ev_op k = 0;  h11 : 0 < 11
  --> zero : ∀ {p : Pos} {x : ℝ}, 0 < 3 → In k p → x = 0 → Num m (ev_start k + ev_words k) (addr k p) x
  --> cel : ∀ {p : Pos}, In k p → ∀ {n : ℕ}, 5 ≤ 0 → (if 0 < 9 then 1 else ev_n k + 1) = n → …
  --> hr : ev_input k = 1 ∧ ev_find (ev_vreg (2 * ev_reg k)) k 0 = 1 ∨ ev_blank k (ev_reg k) = 1
  all_goals first | refine S.ofNum ho fun p x hp hx => ?_ | refine S.ofVec ho fun p X hp hX => ?_
  --> p : Pos;  x : ℝ;  hp : In k p;  hx : Val ext d k p x  ⊢ Num m (ev_start k + ev_words k) (addr k p) x
  · refine zero (by decide) hp (hr.elim (fun hr => hx.input (ite_one.1 hr.1).1.1 fun X hX => ?_) fun hr => ?_)
    --> hr : ev_input k = 1 ∧ ev_find (ev_vreg (2 * ev_reg k)) k 0 = 1;  X : Pos → ℝ
    --> hX : Den ext d (ev_reg k) X  ⊢ X p = 0
    · simpa [mid, rad, find_leaf hr.2 hp] using hX.input hr.1 hp
    --> hr : ev_blank k (ev_reg k) = 1  ⊢ x = 0
    obtain ⟨h7, hf, h⟩ := (ite_one.1 hr).1
    --> h7 : ev_kind (ev_reg k) = 7;  hf : ev_full k = 1
    --> h : ∀ i < ev_mul k 0, ev_gather k (ev_reg k) (ev_lo k 0 + ev_digit k i 0) (ev_lo k 1 + ev_digit k i 1) (ev_lo k 2 + ev_digit k i 2) (ev_lo k 3 + ev_digit k i 3) (ev_lo k 4 + ev_digit k i 4) = 0
    obtain ⟨Y, hY, rfl⟩ := hx.den hf
    --> Y : Pos → ℝ;  hY : Den ext d (ev_reg k) Y;  hx : Val ext d k p (Y p)  ⊢ Y p = 0
    obtain ⟨r, X, q, hX, e1, e2⟩ := hY.gather (k := k) (.inr h7) p
    --> r : ℕ;  X : Pos → ℝ;  q : Pos;  hX : Den ext d r X;  e1 : Y p = X q
    --> e2 : app (ev_gather k (ev_reg k)) p = app (ev_look k r) q
    replace h := ((congrArg (app _) ((S.idx hp).pos S hp (ho.trans_lt (by decide)))).trans e2).symm.trans (h _ (S.idx hp).lt)
    --> h : app (ev_look k r) q = 0
    obtain ⟨⟨sa, e, f, ia⟩, h⟩ := (ite_eq_iff.1 h).resolve_right fun h => (Nat.two_pow_pos 64).ne' h.2
    --> h : ev_addr (ev_leaf (ev_arg k 0) (q 0) (q 1) (q 2) (q 3) (q 4)) (q 0) (q 1) (q 2) (q 3) (q 4) = 0
    --> sa : ev_sees k (ev_leaf (ev_arg k 0) (q 0) (q 1) (q 2) (q 3) (q 4)) = 1
    --> e : ev_reg (ev_leaf (ev_arg k 0) (q 0) (q 1) (q 2) (q 3) (q 4)) = r
    --> f : ev_full (ev_leaf (ev_arg k 0) (q 0) (q 1) (q 2) (q 3) (q 4)) = 1
    --> ia : ev_inside (ev_leaf (ev_arg k 0) (q 0) (q 1) (q 2) (q 3) (q 4)) (q 0) (q 1) (q 2) (q 3) (q 4) = 1
    simpa [e1, show addr _ q = 0 from h, R.omid_zero, orad] using ((ih sa).num (full f).1 (inside_iff.1 ia) (hX.val e f q)).near
  --> ho : ev_op k = 1;  h11 : 1 < 11
  --> zero : ∀ {p : Pos} {x : ℝ}, 1 < 3 → In k p → x = 0 → Num m (ev_start k + ev_words k) (addr k p) x
  --> cel : ∀ {p : Pos}, In k p → ∀ {n : ℕ}, 5 ≤ 1 → (if 1 < 9 then 1 else ev_n k + 1) = n → …
  --> hr : (ev_isSum k (ev_flag k) = 1 ∨ ev_isCut k (ev_arg k 0) (ev_arg k 1) = 1) ∧ ev_op (ev_arg k 0) < 3 ∧ ev_op (ev_arg k 1) < 3
  --> p : Pos;  x : ℝ;  hp : In k p;  hx : Val ext d k p x  ⊢ Num m (ev_start k + ev_words k) (addr k p) x
  · obtain h | h := hr.1.symm
    --> h : ev_isCut k (ev_arg k 0) (ev_arg k 1) = 1
    · obtain ⟨a, e, ia, sa, va⟩ := hx.cut h hp
      --> a : ℕ;  e : a = ev_arg k 0 ∨ a = ev_arg k 1;  ia : In a p;  sa : ev_sees k a = 1
      --> va : Val ext d a p x
      exact zero (by decide) hp (R.vanish (ih sa) (e.elim (· ▸ hr.2.1) (· ▸ hr.2.2)) ia va)
    --> h : ev_isSum k (ev_flag k) = 1
    obtain ⟨y, z, ⟨sa, -, q, va, ia, -⟩, ⟨sb, -, r, vb, ib, -⟩, rfl⟩ := hx.sum F S h S.flag hp
    --> y z : ℝ;  sa : ev_sees k (ev_arg k 0) = 1;  q : Pos;  va : Val ext d (ev_arg k 0) q y
    --> ia : In (ev_arg k 0) q;  sb : ev_sees k (ev_arg k 1) = 1;  r : Pos;  vb : Val ext d (ev_arg k 1) r z
    --> ib : In (ev_arg k 1) r;  hx : Val ext d k p (pm (ev_flag k) y z)
    --> ⊢ Num m (ev_start k + ev_words k) (addr k p) (pm (ev_flag k) y z)
    exact zero (by decide) hp (by simp [R.vanish (ih sa) hr.2.1 ia va, R.vanish (ih sb) hr.2.2 ib vb, pm])
  --> ho : ev_op k = 2;  h11 : 2 < 11
  --> zero : ∀ {p : Pos} {x : ℝ}, 2 < 3 → In k p → x = 0 → Num m (ev_start k + ev_words k) (addr k p) x
  --> cel : ∀ {p : Pos}, In k p → ∀ {n : ℕ}, 5 ≤ 2 → (if 2 < 9 then 1 else ev_n k + 1) = n → …
  --> hr : ev_factor k (ev_flag k) = 1 ∧ ev_op (ev_arg k (ev_flag k)) < 3 ∧ ev_full (ev_arg k (ev_flag k)) = 1
  --> p : Pos;  x : ℝ;  hp : In k p;  hx : Val ext d k p x  ⊢ Num m (ev_start k + ev_words k) (addr k p) x
  · obtain ⟨X, hX, rfl⟩ := hx.prod S hr.1
    --> X : ℕ → Pos → ℝ;  hX : ∀ s < 2, Fits k s → Den ext d (ev_reg (ev_arg k s)) (X s)
    --> hx : Val ext d k p (∑ j ∈ range (ev_ext k 5), X 0 (src k 0 p j) * X 1 (src k 1 p j))
    --> ⊢ Num m (ev_start k + ev_words k) (addr k p) (∑ j ∈ range (ev_ext k 5), X 0 (src k 0 p j) * X 1 (src k 1 p j))
    refine zero (by decide) hp (sum_eq_zero fun j hj => ?_)
    --> j : ℕ;  hj : j ∈ range (ev_ext k 5)  ⊢ X 0 (src k 0 p j) * X 1 (src k 1 p j) = 0
    have f := (factor hr.1).2.2
    --> f : Fits k (ev_flag k)
    have h := R.vanish (ih f.sees) hr.2.1 (f.src hp fun _ _ => mem_range.1 hj).1 ((hX _ S.flag f).val rfl hr.2.2 _)
    --> h : X (ev_flag k) (src k (ev_flag k) p j) = 0
    have := S.flag
    --> this : ev_flag k < 2
    interval_cases ev_flag k <;> simp only [h, zero_mul, mul_zero]
  --> ho : ev_op k = 3;  h11 : 3 < 11
  --> zero : ∀ {p : Pos} {x : ℝ}, 3 < 3 → In k p → x = 0 → Num m (ev_start k + ev_words k) (addr k p) x
  --> cel : ∀ {p : Pos}, In k p → ∀ {n : ℕ}, 5 ≤ 3 → (if 3 < 9 then 1 else ev_n k + 1) = n → …
  --> hr : ev_isSum k (ev_flag k) = 1 ∧ ev_op (ev_arg k 1) < 3 ∧ ev_base k = ev_first k 0 ∧ ev_stride k 0 = ev_rate k 0 0 ∧ ev_stride k 1 = ev_rate k 0 1 ∧ ev_stride k 2 = ev_rate k 0 2 ∧ ev_stride k 3 = ev_rate k 0 3 ∧ ev_stride k 4 = ev_rate k 0 4
  --> p : Pos;  x : ℝ;  hp : In k p;  hx : Val ext d k p x  ⊢ Num m (ev_start k + ev_words k) (addr k p) x
  · obtain ⟨y, z, ⟨sa, oa, q, va, ia, e⟩, ⟨sb, -, r, vb, ib, -⟩, rfl⟩ := hx.sum F S hr.1 S.flag hp
    --> y z : ℝ;  sa : ev_sees k (ev_arg k 0) = 1;  oa : ev_op (ev_arg k 0) < 9;  q : Pos
    --> va : Val ext d (ev_arg k 0) q y;  ia : In (ev_arg k 0) q
    --> e : addr (ev_arg k 0) q = ev_first k 0 + lin k p (ev_rate k 0);  sb : ev_sees k (ev_arg k 1) = 1
    --> r : Pos;  vb : Val ext d (ev_arg k 1) r z;  ib : In (ev_arg k 1) r
    --> hx : Val ext d k p (pm (ev_flag k) y z)
    --> ⊢ Num m (ev_start k + ev_words k) (addr k p) (pm (ev_flag k) y z)
    rw [R.vanish (ih sb) hr.2.1 ib vb, pm, add_zero, sub_zero, ite_self, addr_eq, hr.2.2.1, lin_congr (all5.2 hr.2.2.2), ← e]
    --> ⊢ Num m (ev_start k + ev_words k) (addr (ev_arg k 0) q) y
    exact ((ih sa).num oa ia va).mono le_self_add
  --> ho : ev_op k = 4;  h11 : 4 < 11
  --> zero : ∀ {p : Pos} {x : ℝ}, 4 < 3 → In k p → x = 0 → Num m (ev_start k + ev_words k) (addr k p) x
  --> cel : ∀ {p : Pos}, In k p → ∀ {n : ℕ}, 5 ≤ 4 → (if 4 < 9 then 1 else ev_n k + 1) = n → …
  --> hr : ev_isSum k 0 = 1 ∧ ev_op (ev_arg k 0) < 3 ∧ ev_base k = ev_first k 1 ∧ ev_stride k 0 = ev_rate k 1 0 ∧ ev_stride k 1 = ev_rate k 1 1 ∧ ev_stride k 2 = ev_rate k 1 2 ∧ ev_stride k 3 = ev_rate k 1 3 ∧ ev_stride k 4 = ev_rate k 1 4
  --> p : Pos;  x : ℝ;  hp : In k p;  hx : Val ext d k p x  ⊢ Num m (ev_start k + ev_words k) (addr k p) x
  · obtain ⟨y, z, ⟨sa, -, q, va, ia, -⟩, ⟨sb, ob, r, vb, ib, e⟩, rfl⟩ := hx.sum F S hr.1 two_pos hp
    --> y z : ℝ;  sa : ev_sees k (ev_arg k 0) = 1;  q : Pos;  va : Val ext d (ev_arg k 0) q y
    --> ia : In (ev_arg k 0) q;  sb : ev_sees k (ev_arg k 1) = 1;  ob : ev_op (ev_arg k 1) < 9;  r : Pos
    --> vb : Val ext d (ev_arg k 1) r z;  ib : In (ev_arg k 1) r
    --> e : addr (ev_arg k 1) r = ev_first k 1 + lin k p (ev_rate k 1);  hx : Val ext d k p (pm 0 y z)
    --> ⊢ Num m (ev_start k + ev_words k) (addr k p) (pm 0 y z)
    rw [R.vanish (ih sa) hr.2.1 ia va, pm, if_pos rfl, zero_add, addr_eq, hr.2.2.1, lin_congr (all5.2 hr.2.2.2), ← e]
    --> ⊢ Num m (ev_start k + ev_words k) (addr (ev_arg k 1) r) z
    exact ((ih sb).num ob ib vb).mono le_self_add
  --> ho : ev_op k = 5;  h11 : 5 < 11
  --> zero : ∀ {p : Pos} {x : ℝ}, 5 < 3 → In k p → x = 0 → Num m (ev_start k + ev_words k) (addr k p) x
  --> cel : ∀ {p : Pos}, In k p → ∀ {n : ℕ}, 5 ≤ 5 → (if 5 < 9 then 1 else ev_n k + 1) = n → …
  --> hr : ev_isSum k (ev_flag k) = 1 ∧ ev_binary k = 1;  p : Pos;  x : ℝ;  hp : In k p
  --> hx : Val ext d k p x  ⊢ Num m (ev_start k + ev_words k) (addr k p) x
  all_goals
    obtain ⟨c, i, I, h1, h2, h3, h4, hc⟩ := cel hp (by decide) (by simp only [Nat.reduceLT, ↓reduceIte]; rfl)
    replace ih {a} h := (@ih a h).mono h1
    rw [h3]
    clear cel zero h3
    try rw [mul_one] at hc h2
  --> c i : ℕ;  I : Idx k p i;  h1 : ev_start k ≤ c + 1;  h2 : c + (ev_L k + 1) < ev_start k + ev_words k
  --> h4 : ev_ptr k i < 2 ^ 64
  --> hc : ∀ (f : (ℕ → ℕ) → ℕ → ℕ → ℕ), (∀ (own : ℕ → ℕ) (w p : ℕ), own c = ev_ptr k i → Ev.cell own (mem ext own) (kernel (mem ext own)) d k c w p = f own w p) → Cell m c (ev_L k + 1) f
  --> ih : ∀ {a : ℕ}, ev_sees k a = 1 → Ok ext d m (c + 1) a  ⊢ Num m (ev_start k + ev_words k) (c + 1) x
  · obtain ⟨y, z, ⟨sa, oa, q, va, ia, ea⟩, ⟨sb, ob, r, vb, ib, eb⟩, rfl⟩ := hx.sum F S hr.1 S.flag hp
    --> y z : ℝ;  sa : ev_sees k (ev_arg k 0) = 1;  oa : ev_op (ev_arg k 0) < 9;  q : Pos
    --> va : Val ext d (ev_arg k 0) q y;  ia : In (ev_arg k 0) q
    --> ea : addr (ev_arg k 0) q = ev_first k 0 + lin k p (ev_rate k 0);  sb : ev_sees k (ev_arg k 1) = 1
    --> ob : ev_op (ev_arg k 1) < 9;  r : Pos;  vb : Val ext d (ev_arg k 1) r z;  ib : In (ev_arg k 1) r
    --> eb : addr (ev_arg k 1) r = ev_first k 1 + lin k p (ev_rate k 1)
    --> hx : Val ext d k p (pm (ev_flag k) y z)
    --> ⊢ Num m (ev_start k + ev_words k) (c + 1) (pm (ev_flag k) y z)
    rw [I.ptr (by omega), S.fib_eq (by omega), binary_ptr hr.2, ← ea, ← eb] at hc
    --> hc : ∀ (f : (ℕ → ℕ) → ℕ → ℕ → ℕ), (∀ (own : ℕ → ℕ) (w p : ℕ), own c = addr (ev_arg k 0) q + 4294967296 * addr (ev_arg k 1) r → …) → Cell m c (ev_L k + 1) f
    refine (plus_sound F (hc _ fun own w p h => ?_) S.L ((ih sa).num oa ia va) ((ih sb).num ob ib vb)).mono h2
    --> hp : In k p✝;  I : Idx k p✝ i;  ea : addr (ev_arg k 0) q = ev_first k 0 + lin k p✝ (ev_rate k 0)
    --> eb : addr (ev_arg k 1) r = ev_first k 1 + lin k p✝ (ev_rate k 1)
    --> hx : Val ext d k p✝ (pm (ev_flag k) y z);  own : ℕ → ℕ;  w p : ℕ
    --> h : own c = addr (ev_arg k 0) q + 4294967296 * addr (ev_arg k 1) r
    --> ⊢ Ev.cell own (mem ext own) (kernel (mem ext own)) d k c w p = plus own k c w p (addr (ev_arg k 0) q) (addr (ev_arg k 1) r)
    simp only [Ev.cell, h, ho, (ih sa).split ia]; /-> ⊢ (if 5 < 7 then … else if 5 = 7 then times (mem ext own) (kernel (mem ext own)) k w p (addr (ev_arg k 0) q) (addr (ev_arg k 1) r) else if 5 = 8 then unpack (mem ext own) (ev_arg k 0) w p (addr (ev_arg k 0) q) (addr (ev_arg k 1) r) else pack own d k c w p (addr (ev_arg k 0) q + 4294967296 * addr (ev_arg k 1) r)) = plus own k c w p (addr (ev_arg k 0) q) (addr (ev_arg k 1) r) -/ rfl
  --> ho : ev_op k = 6;  h11 : 6 < 11
  --> hr : ev_flag k = 0 ∧ ev_full k = 1 ∧ (ev_via k = 0 ∨ ev_kind (ev_reg k) = 7);  c i : ℕ;  I : Idx k p i
  --> h1 : ev_start k ≤ c + 1;  h2 : c + (ev_L k + 1) < ev_start k + ev_words k;  h4 : ev_ptr k i < 2 ^ 64
  --> hc : ∀ (f : (ℕ → ℕ) → ℕ → ℕ → ℕ), (∀ (own : ℕ → ℕ) (w p : ℕ), own c = ev_ptr k i → Ev.cell own (mem ext own) (kernel (mem ext own)) d k c w p = f own w p) → Cell m c (ev_L k + 1) f
  --> ih : ∀ {a : ℕ}, ev_sees k a = 1 → Ok ext d m (c + 1) a  ⊢ Num m (ev_start k + ev_words k) (c + 1) x
  · obtain ⟨Y, hY, rfl⟩ := hx.den hr.2.1
    --> Y : Pos → ℝ;  hY : Den ext d (ev_reg k) Y;  hx : Val ext d k p (Y p)
    --> ⊢ Num m (ev_start k + ev_words k) (c + 1) (Y p)
    obtain ⟨r, X, p, hX, e1, e2⟩ := hY.gather hr.2.2 p
    --> hp : In k p✝;  I : Idx k p✝ i;  hx : Val ext d k p✝ (Y p✝);  r : ℕ;  X : Pos → ℝ;  hX : Den ext d r X
    --> e1 : Y p✝ = X p;  e2 : app (ev_gather k (ev_reg k)) p✝ = app (ev_look k r) p
    --> ⊢ Num m (ev_start k + ev_words k) (c + 1) (Y p✝)
    simp only [(I.look S hp ho).trans e2, app, ev_look] at hc h4
    generalize ev_leaf .. = a at hc h4
    --> a : ℕ
    --> hc : ∀ (f : (ℕ → ℕ) → ℕ → ℕ → ℕ), (∀ (own : ℕ → ℕ) (w p_1 : ℕ), (own c = if ev_sees k a = 1 ∧ ev_reg a = r ∧ ev_full a = 1 ∧ ev_inside a (p 0) (p 1) (p 2) (p 3) (p 4) = 1 then ev_addr a (p 0) (p 1) (p 2) (p 3) (p 4) else ev_fail) → Ev.cell own (mem ext own) (kernel (mem ext own)) d k c w p_1 = f own w p_1) → Cell m c (ev_L k + 1) f
    --> h4 : (if ev_sees k a = 1 ∧ ev_reg a = r ∧ ev_full a = 1 ∧ ev_inside a (p 0) (p 1) (p 2) (p 3) (p 4) = 1 then ev_addr a (p 0) (p 1) (p 2) (p 3) (p 4) else ev_fail) < 2 ^ 64
    split at h4; swap; /-> h✝ : ¬(ev_sees k a = 1 ∧ ev_reg a = r ∧ ev_full a = 1 ∧ ev_inside a (p 0) (p 1) (p 2) (p 3) (p 4) = 1);  h4 : ev_fail < 2 ^ 64 -/ exact (lt_irrefl _ h4).elim
    --> h✝ : ev_sees k a = 1 ∧ ev_reg a = r ∧ ev_full a = 1 ∧ ev_inside a (p 0) (p 1) (p 2) (p 3) (p 4) = 1
    --> h4 : ev_addr a (p 0) (p 1) (p 2) (p 3) (p 4) < 2 ^ 64
    rename_i h
    --> h : ev_sees k a = 1 ∧ ev_reg a = r ∧ ev_full a = 1 ∧ ev_inside a (p 0) (p 1) (p 2) (p 3) (p 4) = 1
    rw [if_pos h] at hc
    --> hc : ∀ (f : (ℕ → ℕ) → ℕ → ℕ → ℕ), (∀ (own : ℕ → ℕ) (w p_1 : ℕ), own c = … → …) → Cell m c (ev_L k + 1) f
    obtain ⟨sa, e, f, ia⟩ := h
    --> sa : ev_sees k a = 1;  e : ev_reg a = r;  f : ev_full a = 1
    --> ia : ev_inside a (p 0) (p 1) (p 2) (p 3) (p 4) = 1
    replace ia := inside_iff.1 ia
    --> ia : In a p
    rw [e1, show X p = pm (ev_flag k) (X p) 0 by simp [pm]]
    --> ⊢ Num m (ev_start k + ev_words k) (c + 1) (pm (ev_flag k) (X p) 0)
    refine (plus_sound F (hc _ fun own w _ (h : _ = addr a p + 4294967296 * 0) => ?_) S.L ((ih sa).num (full f).1 ia (hX.val e f p))
      (R.zero (S.start.trans h1))).mono h2
    --> own : ℕ → ℕ;  w : ℕ;  h : own c = addr a p + 4294967296 * 0
    --> ⊢ Ev.cell own (mem ext own) (kernel (mem ext own)) d k c w x✝ = plus own k c w x✝ (addr a p) 0
    simp only [Ev.cell, h, ho, (ih sa).split ia]; /-> ⊢ (if 6 < 7 then plus own k c w x✝ (addr a p) 0 else if 6 = 7 then times (mem ext own) (kernel (mem ext own)) k w x✝ (addr a p) 0 else if 6 = 8 then unpack (mem ext own) (ev_arg k 0) w x✝ (addr a p) 0 else pack own d k c w x✝ (addr a p + 4294967296 * 0)) = plus own k c w x✝ (addr a p) 0 -/ rfl
  --> ho : ev_op k = 7;  h11 : 7 < 11
  --> hr : ev_vector k 0 = 1 ∧ ev_vector k 1 = 1 ∧ ev_binary k = 1 ∧ ev_sig (ev_arg k 0) = ev_sig (ev_arg k 1) ∧ ev_flag (ev_arg k 0) + ev_flag (ev_arg k 1) = 1 ∧ ev_La k = ev_L (ev_arg k 0) ∧ ev_Lb k = ev_L (ev_arg k 1) ∧ ev_L k < ev_L (ev_arg k 0) + ev_L (ev_arg k 1) ∧ min (ev_L (ev_arg k 0)) (ev_L (ev_arg k 1)) * ev_n k ≤ 4000
  --> c i : ℕ;  I : Idx k p i;  h1 : ev_start k ≤ c + 1;  h2 : c + (ev_L k + 1) < ev_start k + ev_words k
  --> h4 : ev_ptr k i < 2 ^ 64
  --> hc : ∀ (f : (ℕ → ℕ) → ℕ → ℕ → ℕ), (∀ (own : ℕ → ℕ) (w p : ℕ), own c = ev_ptr k i → Ev.cell own (mem ext own) (kernel (mem ext own)) d k c w p = f own w p) → Cell m c (ev_L k + 1) f
  --> ih : ∀ {a : ℕ}, ev_sees k a = 1 → Ok ext d m (c + 1) a  ⊢ Num m (ev_start k + ev_words k) (c + 1) x
  · obtain ⟨va, vb, hb, hr⟩ := hr
    --> va : ev_vector k 0 = 1;  vb : ev_vector k 1 = 1;  hb : ev_binary k = 1
    --> hr : ev_sig (ev_arg k 0) = ev_sig (ev_arg k 1) ∧ ev_flag (ev_arg k 0) + ev_flag (ev_arg k 1) = 1 ∧ ev_La k = ev_L (ev_arg k 0) ∧ ev_Lb k = ev_L (ev_arg k 1) ∧ ev_L k < ev_L (ev_arg k 0) + ev_L (ev_arg k 1) ∧ min (ev_L (ev_arg k 0)) (ev_L (ev_arg k 1)) * ev_n k ≤ 4000
    obtain ⟨fa, oa, na⟩ := (ite_one.1 va).1
    --> fa : ev_factor k 0 = 1;  oa : 9 ≤ ev_op (ev_arg k 0)
    --> na : ev_len (ev_arg k 0) = ev_ext k 5 ∧ ev_n (ev_arg k 0) = ev_n k
    obtain ⟨fb, ob, nb⟩ := (ite_one.1 vb).1
    --> fb : ev_factor k 1 = 1;  ob : 9 ≤ ev_op (ev_arg k 1)
    --> nb : ev_len (ev_arg k 1) = ev_ext k 5 ∧ ev_n (ev_arg k 1) = ev_n k
    obtain ⟨X, hX, rfl⟩ := hx.prod S fa
    --> X : ℕ → Pos → ℝ;  hX : ∀ s < 2, Fits k s → Den ext d (ev_reg (ev_arg k s)) (X s)
    --> hx : Val ext d k p (∑ j ∈ range (ev_ext k 5), X 0 (src k 0 p j) * X 1 (src k 1 p j))
    --> ⊢ Num m (ev_start k + ev_words k) (c + 1) (∑ j ∈ range (ev_ext k 5), X 0 (src k 0 p j) * X 1 (src k 1 p j))
    have key s (hs : s < 2) (v : ev_vector k s = 1) : let a := ev_first k s + lin k p (ev_rate k s)
        a < 4294967296 ∧ Vec ext m (c + 1) (ev_arg k s) a ∧ ∀ j < ev_ext k 5, Near (mem ext m) (ev_arg k s) a j (X s (src k s p j)) := by
      obtain ⟨f, o, n, -⟩ := (ite_one.1 v).1
      --> f : ev_factor k s = 1;  o : 9 ≤ ev_op (ev_arg k s);  n : ev_len (ev_arg k s) = ev_ext k 5
      replace f := (factor f).2.2
      --> f : Fits k s
      have A := ih f.sees
      --> A : Ok ext d m (c + 1) (ev_arg k s)
      have h {j} := vector_src (j := j) v A.1 hp
      --> h : ∀ {j : ℕ}, j < ev_ext k 5 → In (ev_arg k s) (src k s p j) ∧ addr (ev_arg k s) (src k s p j) = ev_first k s + lin k p (ev_rate k s) ∧ slot (ev_arg k s) (src k s p j) = j
      have h' {j} hj := A.vec o (@h j hj).1 (hX s hs f)
      --> h' : ∀ {j : ℕ}, j < ev_ext k 5 → Vec ext m (c + 1) (ev_arg k s) (addr (ev_arg k s) (src k s p j)) ∧ Near (mem ext m) (ev_arg k s) (addr (ev_arg k s) (src k s p j)) (slot (ev_arg k s) (src k s p j)) (X s (src k s p j))
      have h0 := n ▸ (A.row o).1.2.2.1
      --> h0 : 0 < ev_ext k 5
      have := (h h0).1.le_last.trans_lt A.last
      --> this : addr (ev_arg k s) (src k s p 0) < 2 ^ 32
      simp +contextual only [h, h0] at h' this
      --> h' : ∀ {j : ℕ}, j < ev_ext k 5 → Vec ext m (c + 1) (ev_arg k s) (ev_first k s + lin k p (ev_rate k s)) ∧ Near (mem ext m) (ev_arg k s) (ev_first k s + lin k p (ev_rate k s)) j (X s (src k s p j))
      --> this : ev_first k s + lin k p (ev_rate k s) < 2 ^ 32
      exact ⟨this, (h' h0).1, fun j hj => (h' hj).2⟩
    obtain ⟨a1, a2, a3⟩ := key 0 two_pos va
    --> a1 : ev_first k 0 + lin k p (ev_rate k 0) < 4294967296
    --> a2 : Vec ext m (c + 1) (ev_arg k 0) (ev_first k 0 + lin k p (ev_rate k 0))
    --> a3 : ∀ j < ev_ext k 5, Near (mem ext m) (ev_arg k 0) (ev_first k 0 + lin k p (ev_rate k 0)) j (X 0 (src k 0 p j))
    obtain ⟨-, b2, b3⟩ := key 1 one_lt_two vb
    --> b2 : Vec ext m (c + 1) (ev_arg k 1) (ev_first k 1 + lin k p (ev_rate k 1))
    --> b3 : ∀ j < ev_ext k 5, Near (mem ext m) (ev_arg k 1) (ev_first k 1 + lin k p (ev_rate k 1)) j (X 1 (src k 1 p j))
    rw [I.ptr (by omega), S.fib_eq (by omega), binary_ptr hb] at hc
    --> hc : ∀ (f : (ℕ → ℕ) → ℕ → ℕ → ℕ), (∀ (own : ℕ → ℕ) (w p_1 : ℕ), own c = ev_first k 0 + lin k p (ev_rate k 0) + 4294967296 * (ev_first k 1 + lin k p (ev_rate k 1)) → Ev.cell own (mem ext own) (kernel (mem ext own)) d k c w p_1 = f own w p_1) → Cell m c (ev_L k + 1) f
    refine (times_sound F (hc _ fun own w p h => ?_) S.L a2 b2 na nb hr a3 b3).mono h2
    --> hp : In k p✝;  I : Idx k p✝ i
    --> hc : ∀ (f : (ℕ → ℕ) → ℕ → ℕ → ℕ), (∀ (own : ℕ → ℕ) (w p : ℕ), own c = ev_first k 0 + lin k p✝ (ev_rate k 0) + 4294967296 * (ev_first k 1 + lin k p✝ (ev_rate k 1)) → Ev.cell own (mem ext own) (kernel (mem ext own)) d k c w p = f own w p) → Cell m c (ev_L k + 1) f
    --> hx : Val ext d k p✝ (∑ j ∈ range (ev_ext k 5), X 0 (src k 0 p✝ j) * X 1 (src k 1 p✝ j))
    --> key : ∀ s < 2, ev_vector k s = 1 → let a := ev_first k s + lin k p✝ (ev_rate k s); a < 4294967296 ∧ Vec ext m (c + 1) (ev_arg k s) a ∧ ∀ j < ev_ext k 5, Near (mem ext m) (ev_arg k s) a j (X s (src k s p✝ j))
    --> a1 : ev_first k 0 + lin k p✝ (ev_rate k 0) < 4294967296
    --> a2 : Vec ext m (c + 1) (ev_arg k 0) (ev_first k 0 + lin k p✝ (ev_rate k 0))
    --> a3 : ∀ j < ev_ext k 5, Near (mem ext m) (ev_arg k 0) (ev_first k 0 + lin k p✝ (ev_rate k 0)) j (X 0 (src k 0 p✝ j))
    --> b2 : Vec ext m (c + 1) (ev_arg k 1) (ev_first k 1 + lin k p✝ (ev_rate k 1))
    --> b3 : ∀ j < ev_ext k 5, Near (mem ext m) (ev_arg k 1) (ev_first k 1 + lin k p✝ (ev_rate k 1)) j (X 1 (src k 1 p✝ j))
    --> own : ℕ → ℕ;  w p : ℕ
    --> h : own c = ev_first k 0 + lin k p✝ (ev_rate k 0) + 4294967296 * (ev_first k 1 + lin k p✝ (ev_rate k 1))
    --> ⊢ Ev.cell own (mem ext own) (kernel (mem ext own)) d k c w p = times (mem ext own) (kernel (mem ext own)) k w p (ev_first k 0 + lin k p✝ (ev_rate k 0)) (ev_first k 1 + lin k p✝ (ev_rate k 1))
    simp only [Ev.cell, ho, (Nat.div_mod_unique (by decide)).2 ⟨h.symm, a1⟩]; rfl
  --> ho : ev_op k = 8;  h11 : 8 < 11;  c i : ℕ;  I : Idx k p i;  h1 : ev_start k ≤ c + 1
  --> h2 : c + (ev_L k + 1) < ev_start k + ev_words k;  h4 : ev_ptr k i < 2 ^ 64
  --> hc : ∀ (f : (ℕ → ℕ) → ℕ → ℕ → ℕ), (∀ (own : ℕ → ℕ) (w p : ℕ), own c = ev_ptr k i → Ev.cell own (mem ext own) (kernel (mem ext own)) d k c w p = f own w p) → Cell m c (ev_L k + 1) f
  --> ih : ∀ {a : ℕ}, ev_sees k a = 1 → Ok ext d m (c + 1) a  ⊢ Num m (ev_start k + ev_words k) (c + 1) x
  · obtain ⟨hv, f, hf, oa, hL, e1, e2⟩ := hr
    --> hv : ev_via k = 0;  f : ev_fits k 0 = 1;  hf : ev_full k = 1;  oa : 9 ≤ ev_op (ev_arg k 0)
    --> hL : ev_L k = ev_L (ev_arg k 0)
    --> e1 : ev_ptr0 k = ev_first k 0 + 4294967296 * (ev_pick (ev_axis (ev_arg k 0)) (ev_lo k 0) (ev_lo k 1) (ev_lo k 2) (ev_lo k 3) (ev_lo k 4) - ev_lo (ev_arg k 0) (ev_axis (ev_arg k 0)))
    replace f := fits f
    --> f : Fits k 0
    obtain ⟨ia, ea⟩ := f.same F hv hp
    --> ia : In (ev_arg k 0) p;  ea : addr (ev_arg k 0) p = ev_first k 0 + lin k p (ev_stride (ev_arg k 0))
    obtain ⟨X, hX, rfl⟩ := hx.den hf
    --> X : Pos → ℝ;  hX : Den ext d (ev_reg k) X;  hx : Val ext d k p (X p)
    --> ⊢ Num m (ev_start k + ev_words k) (c + 1) (X p)
    have A := ih f.sees
    --> A : Ok ext d m (c + 1) (ev_arg k 0)
    obtain ⟨a1, a2⟩ := A.vec oa ia (f.reg.trans (if_pos hv) ▸ hX)
    --> a1 : Vec ext m (c + 1) (ev_arg k 0) (addr (ev_arg k 0) p)
    --> a2 : Near (mem ext m) (ev_arg k 0) (addr (ev_arg k 0) p) (slot (ev_arg k 0) p) (X p)
    have e : ev_ptr k i = addr (ev_arg k 0) p + 4294967296 * slot (ev_arg k 0) p := by
      replace e2 : ∀ x : Fin 5, ev_step k x = if ev_axis (ev_arg k 0) = x then 4294967296 else ev_stride (ev_arg k 0) x := all5.2 e2
      rw [I.ptr (by omega), S.fib_eq (by omega), e1, ea, f.slot F hv hp, mul_add, add_add_add_comm, ← lin_pair (s := ev_step k)]
      --> ⊢ ev_first k 0 + 4294967296 * (ev_pick (ev_axis (ev_arg k 0)) (ev_lo k 0) (ev_lo k 1) (ev_lo k 2) (ev_lo k 3) (ev_lo k 4) - ev_lo (ev_arg k 0) (ev_axis (ev_arg k 0))) + lin k p (ev_step k) = (ev_first k 0 + 4294967296 * slot (ev_arg k 0) fun x => ev_lo k ↑x) + lin k p (ev_step k)
      · rfl
      --> ⊢ ∀ (x : Fin 5), ev_step k ↑x = ev_stride (ev_arg k 0) ↑x + 4294967296 * if ev_axis (ev_arg k 0) = ↑x then 1 else 0
      intro x
      --> x : Fin 5
      rw [e2]
      --> ⊢ (if ev_axis (ev_arg k 0) = ↑x then 4294967296 else ev_stride (ev_arg k 0) ↑x) = …
      split
      --> h✝ : ev_axis (ev_arg k 0) = ↑x  ⊢ 4294967296 = ev_stride (ev_arg k 0) ↑x + 4294967296 * 1
      exacts [by rw [(A.along ‹_›).2], rfl]
    rw [hL] at hc h2
    --> h2 : c + (ev_L (ev_arg k 0) + 1) < ev_start k + ev_words k
    --> hc : ∀ (f : (ℕ → ℕ) → ℕ → ℕ → ℕ), … → Cell m c (ev_L (ev_arg k 0) + 1) f
    refine (unpack_sound (hc _ fun own w p h => ?_) a1 (A.slot_lt oa ia) a2).mono h2
    --> hp : In k p✝;  I : Idx k p✝ i;  ia : In (ev_arg k 0) p✝
    --> ea : addr (ev_arg k 0) p✝ = ev_first k 0 + lin k p✝ (ev_stride (ev_arg k 0))
    --> hx : Val ext d k p✝ (X p✝);  a1 : Vec ext m (c + 1) (ev_arg k 0) (addr (ev_arg k 0) p✝)
    --> a2 : Near (mem ext m) (ev_arg k 0) (addr (ev_arg k 0) p✝) (slot (ev_arg k 0) p✝) (X p✝)
    --> e : ev_ptr k i = addr (ev_arg k 0) p✝ + 4294967296 * slot (ev_arg k 0) p✝;  own : ℕ → ℕ;  w p : ℕ
    --> h : own c = ev_ptr k i
    --> ⊢ Ev.cell own (mem ext own) (kernel (mem ext own)) d k c w p = unpack (mem ext own) (ev_arg k 0) w p (addr (ev_arg k 0) p✝) (slot (ev_arg k 0) p✝)
    simp only [Ev.cell, h, e, ho, A.split ia]; /-> ⊢ (if 8 < 7 then plus own k c w p (addr (ev_arg k 0) p✝) (slot (ev_arg k 0) p✝) else if 8 = 7 then times (mem ext own) (kernel (mem ext own)) k w p (addr (ev_arg k 0) p✝) (slot (ev_arg k 0) p✝) else if True then … else pack own d k c w p (addr (ev_arg k 0) p✝ + 4294967296 * slot (ev_arg k 0) p✝)) = unpack (mem ext own) (ev_arg k 0) w p (addr (ev_arg k 0) p✝) (slot (ev_arg k 0) p✝) -/ rfl
  --> ho : ev_op k = 9;  h11 : 9 < 11
  --> hr : ev_via k = 0 ∧ ev_fits k 0 = 1 ∧ ev_full (ev_arg k 0) = 1 ∧ ev_ptr0 k = ev_first k 0 ∧ ev_step k 0 = ev_stride (ev_arg k 0) 0 ∧ ev_step k 1 = ev_stride (ev_arg k 0) 1 ∧ ev_step k 2 = ev_stride (ev_arg k 0) 2 ∧ ev_step k 3 = ev_stride (ev_arg k 0) 3 ∧ ev_step k 4 = ev_stride (ev_arg k 0) 4
  --> X : Pos → ℝ;  hX : Den ext d (ev_reg k) X;  c i : ℕ;  I : Idx k p i;  h1 : ev_start k ≤ c + 1
  --> h2 : c + (ev_L k + 1) * (ev_n k + 1) < ev_start k + ev_words k;  h4 : ev_ptr k i < 2 ^ 64
  --> hc : ∀ (f : (ℕ → ℕ) → ℕ → ℕ → ℕ), (∀ (own : ℕ → ℕ) (w p : ℕ), own c = ev_ptr k i → Ev.cell own (mem ext own) (kernel (mem ext own)) d k c w p = f own w p) → Cell m c ((ev_L k + 1) * (ev_n k + 1)) f
  --> ih : ∀ {a : ℕ}, ev_sees k a = 1 → Ok ext d m (c + 1) a
  --> ⊢ Vec ext m (ev_start k + ev_words k) k (c + (ev_n k + 1)) ∧ Near (mem ext m) k (c + (ev_n k + 1)) (slot k p) (X p)
  all_goals
    have o : 9 ≤ ev_op k := by omega
    rw [I.ptr (by omega)] at hc
    replace hc := hc (fun own w x => pack own d k c w x (ev_ptr0 k + lin k (fib k p 0) (ev_step k))) fun own w p h => by
      simp only [Ev.cell, h, ho]; rfl
  --> o : 9 ≤ ev_op k
  --> hc : Cell m c ((ev_L k + 1) * (ev_n k + 1)) fun own w x => pack own d k c w x (ev_ptr0 k + lin k (fib k p 0) (ev_step k))
  · obtain ⟨hv, f, hf, e1, e2⟩ := hr
    --> hv : ev_via k = 0;  f : ev_fits k 0 = 1;  hf : ev_full (ev_arg k 0) = 1
    --> e1 : ev_ptr0 k = ev_first k 0
    --> e2 : ev_step k 0 = ev_stride (ev_arg k 0) 0 ∧ ev_step k 1 = ev_stride (ev_arg k 0) 1 ∧ ev_step k 2 = ev_stride (ev_arg k 0) 2 ∧ ev_step k 3 = ev_stride (ev_arg k 0) 3 ∧ ev_step k 4 = ev_stride (ev_arg k 0) 4
    replace f := fits f
    --> f : Fits k 0
    rw [← congrArg X hp.fib_slot]
    --> ⊢ … ∧ Near (mem ext m) k (c + (ev_n k + 1)) (slot k p) (X (fib k p (slot k p)))
    refine pack_sound (X := fun j => X (fib k p j)) hc (S.row o).1 h2 hG F ho (fun j hj => ?_) (S.slot_lt o hp)
    --> j : ℕ;  hj : j < ev_len k
    --> ⊢ Num m (c + 1) (ev_ptr0 k + lin k (fib k p 0) (ev_step k) + j * ev_step k (ev_axis k)) (X (fib k p j))
    obtain ⟨ia, ea⟩ := f.same F hv (S.fib_in hp hj)
    --> ia : In (ev_arg k 0) (fib k p j)
    --> ea : addr (ev_arg k 0) (fib k p j) = ev_first k 0 + lin k (fib k p j) (ev_stride (ev_arg k 0))
    rw [add_assoc, S.lin_fib o hj, e1, lin_congr (all5.2 e2), ← ea]
    --> ⊢ Num m (c + 1) (addr (ev_arg k 0) (fib k p j)) (X (fib k p j))
    exact (ih f.sees).num (full hf).1 ia (hX.val (f.reg.trans (if_pos hv)) hf _)
  --> ho : ev_op k = 10;  h11 : 10 < 11;  o : 9 ≤ ev_op k
  --> hc : Cell m c ((ev_L k + 1) * (ev_n k + 1)) fun own w x => pack own d k c w x (ev_ptr0 k + lin k (fib k p 0) (ev_step k))
  obtain ⟨hr, hL, hs, e1, e2⟩ := hr
  --> hr : ev_kind (ev_reg k) = 2;  hL : ev_L k = 1;  hs : ev_sig k = 0
  --> e1 : ev_ptr0 k = ev_vreg (2 * ev_reg k + 1) + ev_lo k 0 * ev_step k 0 + ev_lo k 1 * ev_step k 1 + ev_lo k 2 * ev_step k 2 + ev_lo k 3 * ev_step k 3 + ev_lo k 4 * ev_step k 4
  --> e2 : ev_step k 0 = ev_voff (2 * ev_reg k) 0 ∧ ev_step k 1 = ev_voff (2 * ev_reg k) 1 ∧ ev_step k 2 = ev_voff (2 * ev_reg k) 2 ∧ ev_step k 3 = ev_voff (2 * ev_reg k) 3 ∧ ev_step k 4 = ev_voff (2 * ev_reg k) 4
  convert noise_sound hc (S.row o).1 h2 hG F ho hL hs (S.slot_lt o hp) using 2
  --> ⊢ X p = noise d (ev_vreg (2 * ev_reg k)) (ev_ptr0 k + lin k (fib k p 0) (ev_step k) + slot k p * ev_step k (ev_axis k))
  replace e2 : ∀ x : Fin 5, ev_step k x = ev_voff (2 * ev_reg k) x := all5.2 e2
  rw [add_assoc, S.lin_fib o (S.slot_lt o hp), e1.trans (add_sum5 _ fun x => ev_lo k x * ev_step k x).symm, add_assoc, lin, ← sum_add_distrib]
  --> ⊢ X p = noise d (ev_vreg (2 * ev_reg k)) (ev_vreg (2 * ev_reg k + 1) + ∑ x, (ev_lo k ↑x * ev_step k ↑x + (fib k p (slot k p) x - ev_lo k ↑x) * ev_step k ↑x))
  simp only [hp.fib_slot, ← add_mul, Nat.add_sub_cancel' (hp _).1, e2]
  --> ⊢ X p = noise d (ev_vreg (2 * ev_reg k)) (ev_vreg (2 * ev_reg k + 1) + ∑ x, p x * ev_voff (2 * ev_reg k) ↑x)
  cases hX with try (exfalso; omega)
  --> a✝ : ev_terms (ev_reg k) = 1
  --> ⊢ (fun p => …) p = noise d (ev_vreg (2 * ev_reg k)) (ev_vreg (2 * ev_reg k + 1) + ∑ x, p x * ev_voff (2 * ev_reg k) ↑x)
  | random => rfl

theorem Ran.ok (h0 : ev_total job ≠ 0) : Ok ext d m (ev_start k + ev_words k) k := by
  induction k using Nat.strong_induction_on with | _ k ih
  --> ih : ∀ m_1 < k, m_1 < ev_nodes → ev_job m_1 = job ∨ ev_job m_1 = 0 ∨ ev_job m_1 = ev_given job → Ok ext d m (ev_start m_1 + ev_words m_1) m_1
  obtain ho | ho := le_or_gt 11 (ev_op k)
  --> ho : 11 ≤ ev_op k
  · exact R.input F hk hj h0 ho
  --> ho : ev_op k < 11
  refine R.computed F hk hj ho fun h => ?_
  --> h : ev_sees k a✝ = 1  ⊢ Ok ext d m (ev_start k) a✝
  obtain ⟨h1, h2, h3⟩ := (ite_one.1 h).1
  --> h1 : a✝ < k;  h2 : ev_start a✝ + ev_words a✝ ≤ ev_start k
  --> h3 : ev_job a✝ = ev_job k ∨ ev_job a✝ = 0 ∨ ev_job a✝ = ev_given (ev_job k)
  exact (ih _ h1 (h1.trans hk) ((R.own F hk hj ho).1 ▸ h3)).mono h2

omit R hk hj

theorem sound : SoundStmt := by
  intro ext d job m k r X n R h hX p hp
  --> ext : ℕ → ℕ;  d : Chance.Draw;  job : ℕ;  m : ℕ → ℕ;  k r : ℕ;  X : Pos → ℝ;  n : Pos
  --> R : Ran ext d job m;  h : app (ev_output job k r) n = 1;  hX : Den ext d r X;  p : Pos
  --> hp : ∀ (x : Fin 5), p x < n x  ⊢ |X p - omid m (app (ev_addr k) p)| ≤ orad m (app (ev_addr k) p)
  obtain ⟨hk, hj, hr, hf, h⟩ := (ite_one.1 h).1
  --> hk : k < ev_nodes;  hj : ev_job k = job;  hr : ev_reg k = r;  hf : ev_full k = 1
  --> h : (ev_lo k 0 = 0 ∧ ev_ext k 0 = n 0) ∧ (ev_lo k 1 = 0 ∧ ev_ext k 1 = n 1) ∧ (ev_lo k 2 = 0 ∧ ev_ext k 2 = n 2) ∧ (ev_lo k 3 = 0 ∧ ev_ext k 3 = n 3) ∧ ev_lo k 4 = 0 ∧ ev_ext k 4 = n 4
  replace h : ∀ x : Fin 5, ev_lo k x = 0 ∧ ev_ext k x = n x := all5.2 h
  have ho := (full hf).1
  --> ho : ev_op k < 9
  have := R.own F hk (.inl hj) (by omega)
  --> this : ev_job k = job ∧ ev_start k + ev_words k ≤ ev_total job
  have := (shape F hk).start
  --> this : 2 ≤ ev_start k
  exact ((R.ok F hk (.inl hj) (by omega)).num ho (fun x => by simpa [h] using hp x) (hX.val hr hf p)).near

end
end Phi.Ev
end

section -- Phi.Ev.Run
/-! # Lemmas and tactics for heavy/Glue.lean -/

namespace Phi.Ev

section
open Lean Elab Tactic

def liftLets (P : Expr) : Expr → Expr
  | .letE n t v b _ => .letE n t v (liftLets P b) false
  | .mdata _ e => liftLets P e
  | e => .app P e

/-- Turns the goal `P (let ..; e)` into `let ..; P e`. -/
elab "ev_lets" : tactic => liftMetaTactic1 fun g => do
  let .app P e := (← instantiateMVars (← g.getType)).consumeMData | failure
  g.replaceTargetDefEq (liftLets P e.headBeta)

/-- Turns the goal `P (let ..; let rep := v; e)` into `∀ rep, rep = v → P e`. -/
elab "ev_rep" : tactic => liftMetaTactic1 fun g => do
  let mut .app P e := (← instantiateMVars (← g.getType)).consumeMData | failure
  repeat
    let .letE n α v b _ := e.headBeta.consumeMData | failure
    e := b.instantiate1 v
    if n == `rep then
      let h ← Meta.mkFreshExprSyntheticOpaqueMVar <| mkForall n .default α <|
        mkForall n .default (mkApp3 (.const ``Eq [1]) α (.bvar 0) v) (P.app (b.liftLooseBVars 0 1))
      g.assign (mkApp2 h v (mkApp2 (.const ``rfl [1]) α v))
      return h.mvarId!
  failure

/-- Turns the goal `(let x := v; e) = (let x := w; e)` into `v = w`.  Only the kernel looks at `e`. -/
elab "ev_congr" : tactic => liftMetaTactic1 fun g => do
  let some (β, a, b) := (← instantiateMVars (← g.getType)).consumeMData.eq? | failure
  let .letE n α v e _ := a.headBeta.consumeMData | failure
  let w := b.headBeta.consumeMData.letValue!
  let h ← Meta.mkFreshExprSyntheticOpaqueMVar (← Meta.mkEq v w)
  g.assign (mkApp6 (.const ``congrArg [1, 1]) α β v w (.lam n α e .default) h)
  return h.mvarId!

/-- `rfl`, checked only by the kernel. -/
elab "ev_rfl" : tactic => liftMetaFinishingTactic fun g => do g.assign (← Meta.mkEqRefl (← instantiateMVars (← g.getType)).consumeMData.appArg!)

end

noncomputable section
open Numerics Finset

def extOf (u : ℕ → ℕ) (i : ℕ) : ℕ := if i < 2147483648 then u (i - 1073741824) else ev_mat i

variable {g u m f : ℕ → ℕ} {a b i p q n t U : ℕ} {α : Type} {x y z : α} {c : Prop} {ι : Decidable c}

lemma go_left (h : a.blt b = true) (e : x = z) : (if a < b then x else y) = z := (if_pos (Nat.blt_eq ▸ h)).trans e

lemma go_right (h : b.ble a = true) (e : y = z) : (if a < b then x else y) = z := (if_neg (Nat.le_of_ble_eq_true h).not_gt).trans e

lemma go_both (h : c → z = x) (e : z = y) : z = @ite _ c ι x y := by split; /-> h✝ : c  ⊢ z = x -/ exacts [h ‹_›, e]

def blocks (A B : ℕ → ℕ) (p q n : ℕ) : ℕ := ∑ k ∈ range n,
  let a := p % 4294967296 % 4294967296 + 7 + k * 8
  let b := q % 4294967296 % 4294967296 + 7 + k * 8
  let f i := ev_f (A (a - i) + B (b - i))
  let x := 9223372036854775808 * 3
  if k < 4096 then if 7 ≤ b then if 7 ≤ a then f 7 + (f 6 + (f 5 + f 4)) + (f 3 + (f 2 + (f 1 + f 0))) else x else x else x

lemma kernel_add : kernel g p q (a + b) = kernel g p q a + kernel g (p + a) (q + a) b := by simp only [kernel, sum_range_add, add_assoc]

lemma kernel_blocks (h : q + n ≤ 1073741824 ∧ p < 4294967296 ∧ n < 4096) (ha : a ≤ p) (hf : ∀ i < n, mem g m (p + i) = f (a + i)) :
    kernel (mem g m) p q (n / 8 * 8) = blocks f m a q (n / 8) := by
  have le := n.div_mul_le_self 8
  --> le : n / 8 * 8 ≤ n
  generalize n / 8 = k at le
  --> k : ℕ;  le : k * 8 ≤ n  ⊢ kernel (mem g m) p q (k * 8) = blocks f m a q k
  induction k with
  --> le : 0 * 8 ≤ n  ⊢ kernel (mem g m) p q (0 * 8) = blocks f m a q 0
  | zero => rfl
  | succ k ih =>
    --> ih : k * 8 ≤ n → kernel (mem g m) p q (k * 8) = blocks f m a q k;  le : (k + 1) * 8 ≤ n
    --> ⊢ kernel (mem g m) p q ((k + 1) * 8) = blocks f m a q (k + 1)
    have e i (hi : i < 8) : mem g m (p + k * 8 + i) + mem g m (q + k * 8 + i) = f (a + 7 + k * 8 - (7 - i)) + m (q + 7 + k * 8 - (7 - i)) := by
      rw [add_assoc, hf _ (by omega), mem, if_pos (by omega)]
      --> ⊢ f (a + (k * 8 + i)) + m (q + k * 8 + i) = f (a + 7 + k * 8 - (7 - i)) + m (q + 7 + k * 8 - (7 - i))
      exact congrArg₂ (f · + m ·) (by omega) (by omega)
    rw [Nat.succ_mul, kernel_add, ih (by omega), kernel, sum_congr rfl fun i hi => congrArg ev_f (e i (mem_range.1 hi))]
    --> ⊢ blocks f m a q k + ∑ i ∈ range 8, ev_f (f (a + 7 + k * 8 - (7 - i)) + m (q + 7 + k * 8 - (7 - i))) = blocks f m a q (k + 1)
    simp only [blocks, sum_range_succ, sum_range_zero, Nat.mod_eq_of_lt (ha.trans_lt h.2.1), Nat.mod_eq_of_lt (show q < 4294967296 by omega), Nat.reduceSub]
    iterate 3 rw [if_pos (by omega)]
    simp only [add_assoc, zero_add]

/-- The dot product of heavy/fast.py. -/
lemma kernel_fast : kernel (mem (extOf u) m) = fun a b n =>
    let g := mem (extOf u) m; let p := max a b; let q := min a b; let k := n / 8
    if n = 1 then ev_f (both g a b) else
      (if q + n ≤ 1073741824 ∧ p < 4294967296 ∧ n < 4096 then
        if p + n ≤ 1073741824 then blocks m m p q k else if 2147483648 ≤ p then blocks ev_store m (p - 2147483648) q k else
        if 1073741824 ≤ p ∧ p + n ≤ 2147483648 then blocks u m (p - 1073741824) q k else kernel g p q (k * 8)
      else kernel g p q (k * 8)) + if n % 8 = 0 then 0 else kernel g (p + k * 8) (q + k * 8) (n % 8) := by
  funext a b n
  --> a b n : ℕ  ⊢ kernel (mem (extOf u) m) a b n = …
  refine go_both (fun h => (congrArg _ h).trans (sum_range_one _)) (.trans (b := kernel (mem (extOf u) m) (max a b) (min a b) (n / 8 * 8 + n % 8)) ?_ ?_)
  --> ⊢ kernel (mem (extOf u) m) a b n = kernel (mem (extOf u) m) (max a b) (min a b) (n / 8 * 8 + n % 8)
  · rw [Nat.div_add_mod']
    --> ⊢ kernel (mem (extOf u) m) a b n = kernel (mem (extOf u) m) (max a b) (min a b) n
    obtain h | h := le_total a b <;> simp [h, kernel, add_comm]
  generalize max a b = p, min a b = q
  --> p q : ℕ  ⊢ (long)
  refine kernel_add.trans (congrArg₂ _ (go_both (fun h => ?_) rfl) (go_both (fun h => congrArg (kernel _ _ _) h) rfl))
  --> h : q + n ≤ 1073741824 ∧ p < 4294967296 ∧ n < 4096
  --> ⊢ kernel (mem (extOf u) m) p q (n / 8 * 8) = if p + n ≤ 1073741824 then blocks m m p q (n / 8) else if 2147483648 ≤ p then blocks ev_store m (p - 2147483648) q (n / 8) else if 1073741824 ≤ p ∧ p + n ≤ 2147483648 then blocks u m (p - 1073741824) q (n / 8) else kernel (mem (extOf u) m) p q (n / 8 * 8)
  iterate 3
    refine go_both (fun _ => kernel_blocks h (by omega) fun _ _ => ?_) ?_
    · rw [mem, extOf, ev_mat]
      split_ifs <;> first | omega | exact congrArg _ (by omega)
  --> ⊢ kernel (mem (extOf u) m) p q (n / 8 * 8) = kernel (mem (extOf u) m) p q (n / 8 * 8)
  rfl

def Causal (job : ℕ) (u : Chance.Draw → ℕ → ℕ) : Prop :=
  ∀ d d' a, (∀ x < ev_stages, ev_time job x ≤ a → ∀ j < 2 ^ 48, noise_raw d x j = noise_raw d' x j) → u d a = u d' a

lemma fix_congr {F G : ∀ x : ℕ, (∀ y, InvImage (· < ·) (fun x => x) y x → ℕ) → ℕ} (h : ∀ i ≤ n, ∀ r, F i r = G i r) :
    WellFounded.Nat.fix (motive := fun _ => ℕ) (fun x => x) F n = WellFounded.Nat.fix (motive := fun _ => ℕ) (fun x => x) G n := by
  induction n using Nat.strong_induction_on with | _ n ih
  --> ih : ∀ m < n, (∀ i ≤ m, ∀ (r : (y : ℕ) → InvImage (fun x1 x2 => x1 < x2) (fun x => x) y i → ℕ), F i r = G i r) → WellFounded.Nat.fix (fun x => x) F m = WellFounded.Nat.fix (fun x => x) G m
  rw [WellFounded.Nat.fix_eq, WellFounded.Nat.fix_eq, h n le_rfl]
  --> ⊢ (G n fun y x => WellFounded.Nat.fix (fun x => x) F y) = G n fun y x => WellFounded.Nat.fix (fun x => x) G y
  exact congrArg _ (funext₂ fun y hy => ih y hy fun i hi => h i (hi.trans (le_of_lt hy)))

/-- If the result `x` shows no failure, then there is a record whose result is at most `x`. -/
def Ret {R : Type} (b : ℝ) (res : R → ℝ) (x : ℝ) : Prop := -b ≤ x ∧ (x + b < 10 ^ 60 → ∃ ρ, res ρ ≤ x)

abbrev Fn := ℕ → ℕ → ℕ → ℕ → ℕ → ℝ

abbrev sel (v o j a b c d e : ℕ) : ℕ := match v with
  | 0 => a + o | 1 => b + o | 2 => c + o | 3 => d + o | 4 => e + o | 5 => j + o | _ + 6 => o

abbrev see (X : ℕ → ℕ → ℕ → ℕ → ℕ → α) (v o₀ o₁ o₂ o₃ o₄ j a b c d e : ℕ) : α :=
  X (sel (v / 10000 % 10) o₀ j a b c d e) (sel (v / 1000 % 10) o₁ j a b c d e) (sel (v / 100 % 10) o₂ j a b c d e)
    (sel (v / 10 % 10) o₃ j a b c d e) (sel (v / 1 % 10) o₄ j a b c d e)

lemma view_sel (p : Pos) (y : Fin 5) : view a p i y = app (sel (ev_vmap a y) (ev_voff a y) i) p := by
  unfold view
  --> ⊢ (if ev_vmap a ↑y = 5 then i else app (ev_pick (ev_vmap a ↑y)) p) + ev_voff a ↑y = …
  rcases ev_vmap a y with _ | _ | _ | _ | _ | _ | _
  --> ⊢ (if 0 = 5 then i else app (ev_pick 0) p) + ev_voff a ↑y = app (sel 0 (ev_voff a ↑y) i) p
  iterate 6 rfl
  --> ⊢ (if n✝ + 1 + 1 + 1 + 1 + 1 + 1 = 5 then i else app (ev_pick (n✝ + 1 + 1 + 1 + 1 + 1 + 1)) p) + ev_voff a ↑y = app (sel (n✝ + 1 + 1 + 1 + 1 + 1 + 1) (ev_voff a ↑y) i) p
  exact Nat.zero_add _

lemma see_sel : ev_see n t a b i p q = sel (ev_vmap n t) (ev_voff n t) 0 a b i p q := by
  unfold ev_see
  --> ⊢ ev_pick (ev_vmap n t) a b i p q + ev_voff n t = sel (ev_vmap n t) (ev_voff n t) 0 a b i p q
  rcases ev_vmap n t with _ | _ | _ | _ | _ | _ | _
  --> ⊢ ev_pick 0 a b i p q + ev_voff n t = sel 0 (ev_voff n t) 0 a b i p q
  iterate 6 rfl
  --> ⊢ ev_pick (n✝ + 1 + 1 + 1 + 1 + 1 + 1) a b i p q + ev_voff n t = sel (n✝ + 1 + 1 + 1 + 1 + 1 + 1) (ev_voff n t) 0 a b i p q
  exact Nat.zero_add _

lemma mid_le : |arr_mid n a b i p q - arr_mid n a b i p q| ≤ arr_rad n a b i p q := by
  rw [sub_self, abs_zero]; /-> ⊢ 0 ≤ arr_rad n a b i p q -/ exact ite_nonneg (bound_pos _).le le_rfl

lemma ball_le {x : c → ℝ} (h : ∀ η, |x η - arr_mid n a b i p q| ≤ arr_rad n a b i p q) :
    |@dite _ c ι x (fun _ => arr_mid n a b i p q) - arr_mid n a b i p q| ≤ arr_rad n a b i p q := by
  split; /-> h✝ : c  ⊢ |x h✝ - arr_mid n a b i p q| ≤ arr_rad n a b i p q -/ exacts [h _, mid_le]

variable {R : Type} {B x y : ℝ} {res : R → ℝ}

lemma Ret.left (h : a.blt b = true) (e : Ret B res x) : Ret B res (if a < b then x else y) := by rwa [go_left h rfl]

lemma Ret.right (h : b.ble a = true) (e : Ret B res y) : Ret B res (if a < b then x else y) := by rwa [go_right h rfl]

lemma Ret.sum {R : ℕ → Type} {res : ∀ i, R i → ℝ} {f : ℕ → ℝ} (hn : n ≤ 1000) (h : ∀ i < n, Ret (10 ^ a) (res i) (f i)) :
    -10 ^ (a + 3) ≤ ∑ i ∈ range n, f i ∧ (∑ i ∈ range n, f i + 10 ^ (a + 3) < 10 ^ 60 → ∃ ρ : ∀ i : Fin n, R i, ∀ i : Fin n, res i (ρ i) ≤ f i) := by
  have h0 i (hi : i ∈ range n) : 0 ≤ f i + 10 ^ a := neg_le_iff_add_nonneg.1 (h i (mem_range.1 hi)).1
  have h1 : ∑ i ∈ range n, (f i + 10 ^ a) ≤ ∑ i ∈ range n, f i + 10 ^ (a + 3) := by
    grw [sum_add_distrib, sum_const, card_range, nsmul_eq_mul, (Nat.cast_le (α := ℝ)).2 hn]
    --> ⊢ ∑ x ∈ range n, f x + ↑1000 * 10 ^ a ≤ ∑ i ∈ range n, f i + 10 ^ (a + 3)
    exact le_of_eq (by ring)
  refine ⟨neg_le_iff_add_nonneg.2 ((sum_nonneg h0).trans h1), fun h2 => ?_⟩
  --> h2 : ∑ i ∈ range n, f i + 10 ^ (a + 3) < 10 ^ 60  ⊢ ∃ ρ, ∀ (i : Fin n), res (↑i) (ρ i) ≤ f ↑i
  choose ρ hρ using fun i : Fin n => (h i i.2).2 (((single_le_sum h0 (mem_range.2 i.2)).trans h1).trans_lt h2)
  --> ρ : (i : Fin n) → R ↑i;  hρ : ∀ (i : Fin n), res (↑i) (ρ i) ≤ f ↑i
  exact ⟨ρ, hρ⟩

/-- Repetition 0 is told the sum of the others. -/
abbrev Linked {R : ℕ → Type} (res : ∀ c, R c → ℝ) (oth : ∀ c, R c → ℝ → Prop) (ρ : ∀ c : Fin n, R c) : Prop :=
  ∀ c, c.1 = 0 → oth _ (ρ c) (∑ c, res _ (ρ c) - res _ (ρ c))

lemma Ret.linked {R : ℕ → Type} (res : ∀ c, R c → ℝ) (oth : ∀ c, R c → ℝ → Prop) (f : ℕ → ℝ → ℝ) (n0 : 0 < n) (hn : n ≤ 1000)
    (e : ∑ c ∈ range (n - 1), f (c + 1) 0 = x) (h : ∀ c < n, ∀ y, Ret (10 ^ 30) (fun ρ : {ρ // ∀ x ≤ y, oth c ρ x} => res c ρ) (f c y)) :
    Ret (10 ^ 33) (fun ρ : {ρ : ∀ c : Fin n, R c // Linked res oth ρ} => ∑ c, res _ (ρ.1 c)) (x + f 0 x) := by
  obtain ⟨n, rfl⟩ := Nat.exists_eq_add_one.2 n0
  --> n0 : 0 < n + 1;  hn : n + 1 ≤ 1000;  e : ∑ c ∈ range (n + 1 - 1), f (c + 1) 0 = x
  --> h : ∀ c < n + 1, ∀ (y : ℝ), Ret (10 ^ 30) (fun ρ => res c ↑ρ) (f c y)
  rw [← (sum_range_succ' (fun c => f c (if c = 0 then x else 0)) n).trans (congrArg (· + f 0 x) e)]
  --> ⊢ Ret (10 ^ 33) (fun ρ => ∑ c, res (↑c) (↑ρ c)) (∑ k ∈ range (n + 1), f k (if k = 0 then x else 0))
  refine (Ret.sum hn fun c hc => h c hc _).imp_right fun h h1 => ?_
  --> h : ∑ i ∈ range (n + 1), f i (if i = 0 then x else 0) + 10 ^ (30 + 3) < 10 ^ 60 → ∃ ρ, ∀ (i : Fin (n + 1)), res ↑i ↑(ρ i) ≤ f (↑i) (if ↑i = 0 then x else 0)
  --> h1 : ∑ k ∈ range (n + 1), f k (if k = 0 then x else 0) + 10 ^ 33 < 10 ^ 60
  --> ⊢ ∃ ρ, (fun ρ => ∑ c, res (↑c) (↑ρ c)) ρ ≤ ∑ k ∈ range (n + 1), f k (if k = 0 then x else 0)
  obtain ⟨ρ, hρ⟩ := h h1
  --> ρ : (i : Fin (n + 1)) → { ρ // ∀ x_1 ≤ if ↑i = 0 then x else 0, oth (↑i) ρ x_1 }
  --> hρ : ∀ (i : Fin (n + 1)), res ↑i ↑(ρ i) ≤ f (↑i) (if ↑i = 0 then x else 0)
  refine ⟨⟨fun c => (ρ c).1, fun c hc => (ρ c).2 _ ?_⟩, (sum_le_sum fun i _ => hρ i).trans_eq (by rw [sum_range])⟩
  --> c : Fin (n + 1);  hc : ↑c = 0
  --> ⊢ ∑ c, res (↑c) ((fun c => ↑(ρ c)) c) - res (↑c) ((fun c => ↑(ρ c)) c) ≤ if ↑c = 0 then x else 0
  rw [if_pos hc, Fin.val_eq_zero_iff.1 hc, Fin.sum_univ_succ, add_sub_cancel_left]
  --> ⊢ ∑ i, res (↑i.succ) ((fun c => ↑(ρ c)) i.succ) ≤ x
  exact (sum_le_sum fun i _ => hρ i.succ).trans_eq ((sum_range _).symm.trans e)

end
end Phi.Ev
end

section -- Phi.Ev.Causal
open Numerics in
/-- The linker replaces the body of `run_one.u`.  So tools/Pack.lean proves `causal` from this, with `Unpack.body` and `Unpack.u_eq`. -/
theorem Phi.Ev.causal_of (u : Chance.Draw → ℕ → ℕ → ℕ → ℕ → ℕ) (B : (ℕ → ℕ → ℕ) → ℕ → ℕ → ℕ → ∀ i : ℕ, (∀ y, InvImage (· < ·) (fun x => x) y i → ℕ) → ℕ)
    (e : ∀ d k t a, u d k t a = WellFounded.Nat.fix (motive := fun _ => ℕ) (fun x => x) fun i =>
      B (fun s j => if _ : s < ev_stages ∧ ev_time a s ≤ i then noise_raw d s (j % 281474976710656) else ev_fail + k + t) k t a i)
    (k t a : ℕ) : Causal a fun d => u d k t a := by
  intro d d' n h
  --> d d' : Chance.Draw;  n : ℕ
  --> h : ∀ x < ev_stages, ev_time a x ≤ n → ∀ j < 2 ^ 48, noise_raw d x j = noise_raw d' x j
  --> ⊢ (fun d => u d k t a) d n = (fun d => u d k t a) d' n
  simp only [e]
  --> ⊢ WellFounded.Nat.fix (fun x => x) (fun i => B (fun s j => if x : s < ev_stages ∧ ev_time a s ≤ i then noise_raw d s (j % 281474976710656) else ev_fail + k + t) k t a i) n = WellFounded.Nat.fix (fun x => x) (fun i => B (fun s j => if x : s < ev_stages ∧ ev_time a s ≤ i then noise_raw d' s (j % 281474976710656) else ev_fail + k + t) k t a i) n
  exact fix_congr fun i hi r => congrArg (B · k t a i r) <| funext₂ fun s j =>
    dite_congr rfl (fun e => h s e.1 (e.2.trans hi) _ (Nat.mod_lt _ (by decide))) fun _ => rfl
end

section -- Phi.Num.Fb
-- BEGIN TRANSLATION

-- END TRANSLATION

structure Numerics.FactsFb : Prop where
  le : (Numerics.«lpa_kappa0» ≤ (0.00944 : ℝ))
end

section -- Phi.Fin.Fallback
end

section -- Phi.Rg.Basic
/-! # Superoperators as Kronecker matrices, and their exponentials -/

namespace Phi.Rg
noncomputable section
open Matrix Kronecker

variable {ι κ ι' κ' ι'' κ'' : Type} [Fintype ι] [DecidableEq ι] [Fintype κ] [DecidableEq κ]
  [Fintype ι'] [DecidableEq ι'] [Fintype κ'] [DecidableEq κ'] [Fintype ι''] [DecidableEq ι'']
  [Fintype κ''] [DecidableEq κ'']

def bf (A : Matrix ι κ ℝ) (x : ι → ℝ) (y : κ → ℝ) : ℝ := x ⬝ᵥ A *ᵥ y

def qf (A : Matrix ι ι ℝ) (x : ι → ℝ) : ℝ := bf A x x

def pair (A B : Matrix ι κ ℝ) : ℝ := (Aᵀ * B).trace

def act (E : Matrix (ι × κ) (ι' × κ') ℝ) (ρ : Matrix ι' κ' ℝ) : Matrix ι κ ℝ :=
  of fun i k => (E *ᵥ fun p => ρ p.1 p.2) (i, k)

def lin (S : Sys ι ι) (T : Sys κ κ) (ρ : Matrix ι κ ℝ) : Matrix ι κ ℝ :=
  S.Q * ρ + ρ * T.Qᵀ + S.R * ρ * T.Rᵀ

def ev (S : Sys ι ι) (T : Sys κ κ) (t : ℝ) : Matrix (ι × κ) (ι × κ) ℝ := NormedSpace.exp (t • gen S T)

/-- The quadratic form of `lin S S N`. -/
def diss (S : Sys ι ι) (N : Matrix ι ι ℝ) (x : ι → ℝ) : ℝ := 2 * bf N x (S.Qᵀ *ᵥ x) + qf N (S.Rᵀ *ᵥ x)

def dual (S : Sys ι ι) : Sys ι ι := ⟨S.Qᵀ, S.Rᵀ⟩

def damp (S : Sys ι ι) (c : ℝ) : Sys ι ι := ⟨S.Q - c • 1, S.R⟩

/-- `f` intertwines the two systems. -/
structure Hom (S : Sys ι ι) (S' : Sys ι' ι') (f : Matrix ι' ι ℝ) : Prop where
  Q : f * S.Q = S'.Q * f
  R : f * S.R = S'.R * f

section bf
variable (A B : Matrix ι κ ℝ) (x x' : ι → ℝ) (y y' : κ → ℝ) (c : ℝ)

lemma bf_add_left : bf A (x + x') y = bf A x y + bf A x' y := by simp [bf]
lemma bf_add_right : bf A x (y + y') = bf A x y + bf A x y' := by simp [bf, mulVec_add]
lemma bf_sub_left : bf A (x - x') y = bf A x y - bf A x' y := by simp [bf]
lemma bf_sub_right : bf A x (y - y') = bf A x y - bf A x y' := by simp [bf, mulVec_sub]
lemma bf_neg_left : bf A (-x) y = -bf A x y := by simp [bf]
lemma bf_neg_right : bf A x (-y) = -bf A x y := by simp [bf, mulVec_neg]
lemma bf_smul_left : bf A (c • x) y = c * bf A x y := by simp [bf]
lemma bf_smul_right : bf A x (c • y) = c * bf A x y := by simp [bf, mulVec_smul]
lemma bf_zero_left : bf A 0 y = 0 := by simp [bf]
lemma bf_zero_right : bf A x 0 = 0 := by simp [bf]
lemma bf_add : bf (A + B) x y = bf A x y + bf B x y := by simp [bf, add_mulVec]
lemma bf_sub : bf (A - B) x y = bf A x y - bf B x y := by simp [bf, sub_mulVec]
lemma bf_smul : bf (c • A) x y = c * bf A x y := by simp [bf, smul_mulVec]
lemma bf_one : bf (1 : Matrix ι ι ℝ) x x' = x ⬝ᵥ x' := by simp [bf]
lemma bf_eq_sum : bf A x y = ∑ i, ∑ j, x i * A i j * y j := by
  simp [bf, dotProduct, mulVec, Finset.mul_sum, mul_assoc]
lemma bf_transpose : bf Aᵀ y x = bf A x y := by
  rw [bf, bf, mulVec_transpose, dotProduct_comm, dotProduct_mulVec]
lemma bf_sum_right {α : Type} (s : Finset α) (f : α → κ → ℝ) : bf A x (∑ a ∈ s, f a) = ∑ a ∈ s, bf A x (f a) := by
  simp [bf, mulVec_sum, dotProduct_sum]
lemma bf_mul_right (F : Matrix κ κ' ℝ) (z : κ' → ℝ) : bf (A * F) x z = bf A x (F *ᵥ z) := by simp [bf]
lemma bf_mul_left (F : Matrix ι' ι ℝ) (z : ι' → ℝ) : bf (F * A) z y = bf A (Fᵀ *ᵥ z) y := by
  rw [bf, bf, ← mulVec_mulVec, dotProduct_mulVec, mulVec_transpose]
lemma bf_vecMulVec : bf (vecMulVec x' y') x y = (x' ⬝ᵥ x) * (y' ⬝ᵥ y) := by
  simp only [bf_eq_sum, vecMulVec_apply, dotProduct, Finset.sum_mul_sum]
  --> ⊢ ∑ i, ∑ j, x i * (x' i * y' j) * y j = ∑ i, ∑ j, x' i * x i * (y' j * y j)
  exact Finset.sum_congr rfl fun _ _ => Finset.sum_congr rfl fun _ _ => by ring
lemma qf_vecMulVec : qf (vecMulVec x' x') x = (x' ⬝ᵥ x) ^ 2 := by rw [qf, bf_vecMulVec, sq]
lemma bf_sandwich (F : Matrix ι' ι ℝ) (G : Matrix κ' κ ℝ) (p q) : bf (F * A * Gᵀ) p q = bf A (Fᵀ *ᵥ p) (Gᵀ *ᵥ q) := by
  rw [bf_mul_right, bf_mul_left]
lemma qf_sandwich (F : Matrix κ ι ℝ) (ρ : Matrix ι ι ℝ) : qf (F * ρ * Fᵀ) y = qf ρ (Fᵀ *ᵥ y) := bf_sandwich ..
lemma bf_single (i k) : bf A (Pi.single i 1) (Pi.single k 1) = A i k := by simp [bf]
lemma dot_transpose : (Aᵀ *ᵥ x) ⬝ᵥ y = x ⬝ᵥ A *ᵥ y := by rw [mulVec_transpose, dotProduct_mulVec]

end bf

/-- Expands bilinear forms. -/
macro "bf_simp" loc:(Lean.Parser.Tactic.location)? : tactic =>
  `(tactic| simp only [qf, bf_add_left, bf_add_right, bf_sub_left, bf_sub_right, bf_neg_left, bf_neg_right,
    bf_smul_left, bf_smul_right, bf_zero_left, bf_zero_right, bf_add, bf_sub, bf_smul] $(loc)?)

section psd
variable {N : Matrix ι ι ℝ}

lemma psd_transpose (hN : N.PosSemidef) : Nᵀ = N := by
  simpa using hN.1.eq

lemma bf_comm (hN : N.PosSemidef) (x y : ι → ℝ) : bf N x y = bf N y x := by
  rw [← bf_transpose, psd_transpose hN]

lemma qf_nonneg (hN : N.PosSemidef) (x : ι → ℝ) : 0 ≤ qf N x := by
  simpa [qf, bf] using hN.dotProduct_mulVec_nonneg x

lemma psd_of (h : Nᵀ = N) (h' : ∀ x, 0 ≤ qf N x) : N.PosSemidef :=
  .of_dotProduct_mulVec_nonneg (by simpa [IsHermitian] using h) fun x => by simpa [qf, bf] using h' x

lemma dot_self_nonneg (x : ι → ℝ) : 0 ≤ x ⬝ᵥ x := Finset.sum_nonneg fun _ _ => mul_self_nonneg _

lemma sq_le_dot (x : ι → ℝ) (i : ι) : x i ^ 2 ≤ x ⬝ᵥ x := by
  rw [sq]; /-> ⊢ x i * x i ≤ x ⬝ᵥ x -/ exact Finset.single_le_sum (f := fun i => x i * x i) (fun _ _ => mul_self_nonneg _) (Finset.mem_univ i)

lemma pd_of_pos (h : Nᵀ = N) (h' : ∀ x, x ≠ 0 → 0 < qf N x) : N.PosDef :=
  .of_dotProduct_mulVec_pos (by simpa [IsHermitian] using h) fun x hx => by simpa [qf, bf] using h' x hx

lemma qf_pos (hN : N.PosDef) {x : ι → ℝ} (hx : x ≠ 0) : 0 < qf N x := by
  simpa [qf, bf] using hN.dotProduct_mulVec_pos hx

lemma pd_of (h : Nᵀ = N) (h' : ∀ x, x ⬝ᵥ x ≤ qf N x) : N.PosDef :=
  pd_of_pos h fun x hx => lt_of_lt_of_le ((dot_self_nonneg x).lt_of_ne' (by simpa using hx)) (h' x)

lemma qf_smul_vec (N : Matrix ι ι ℝ) (c : ℝ) (x : ι → ℝ) : qf N (c • x) = c ^ 2 * qf N x := by
  bf_simp; /-> ⊢ c * (c * bf N x x) = c ^ 2 * bf N x x -/ ring

lemma qf_neg_vec (N : Matrix ι ι ℝ) (x : ι → ℝ) : qf N (-x) = qf N x := by
  bf_simp; /-> ⊢ - -bf N x x = bf N x x -/ ring

lemma qf_add_vec (hN : N.PosSemidef) (x y : ι → ℝ) : qf N (x + y) = qf N x + 2 * bf N x y + qf N y := by
  bf_simp; rw [bf_comm hN y x]; /-> ⊢ bf N x x + bf N x y + (bf N x y + bf N y y) = bf N x x + 2 * bf N x y + bf N y y -/ ring

lemma bf_young (hN : N.PosSemidef) (x y : ι → ℝ) {θ : ℝ} (hθ : 0 < θ) :
    2 * bf N x y ≤ θ * qf N x + qf N y / θ := by
  have h := div_nonneg (qf_nonneg hN (θ • x + -y)) hθ.le
  --> h : 0 ≤ qf N (θ • x + -y) / θ
  rw [qf_add_vec hN, qf_smul_vec, qf_neg_vec, bf_smul_left, bf_neg_right] at h
  --> h : 0 ≤ (θ ^ 2 * qf N x + 2 * (θ * -bf N x y) + qf N y) / θ
  rw [← sub_nonneg]; refine h.trans_eq ?_; field_simp; /-> ⊢ θ * (θ * qf N x + -(2 * bf N x y)) + qf N y = θ ^ 2 * qf N x + qf N y - θ * 2 * bf N x y -/ ring

lemma bf_sq_le (hN : N.PosSemidef) (x y : ι → ℝ) : bf N x y ^ 2 ≤ qf N x * qf N y := by
  have h := discrim_le_zero (a := qf N x) (b := 2 * bf N x y) (c := qf N y) fun t => by
    --> t : ℝ  ⊢ 0 ≤ qf N x * (t * t) + 2 * bf N x y * t + qf N y
    have h := qf_nonneg hN (t • x + y)
    --> h : 0 ≤ qf N (t • x + y)
    rw [qf_add_vec hN, qf_smul_vec, bf_smul_left] at h
    --> h : 0 ≤ t ^ 2 * qf N x + 2 * (t * bf N x y) + qf N y
    linarith
  --> h : discrim (qf N x) (2 * bf N x y) (qf N y) ≤ 0
  rw [discrim] at h; /-> h : (2 * bf N x y) ^ 2 - 4 * qf N x * qf N y ≤ 0 -/ linarith

/-- The seminorm of `N`. -/
def nm (N : Matrix ι ι ℝ) (x : ι → ℝ) : ℝ := √(qf N x)

lemma nm_nonneg (N : Matrix ι ι ℝ) (x : ι → ℝ) : 0 ≤ nm N x := Real.sqrt_nonneg _

lemma nm_sq (hN : N.PosSemidef) (x : ι → ℝ) : nm N x ^ 2 = qf N x := Real.sq_sqrt (qf_nonneg hN x)

lemma abs_bf_le (hN : N.PosSemidef) (x y : ι → ℝ) : |bf N x y| ≤ nm N x * nm N y := by
  rw [nm, nm, ← Real.sqrt_mul (qf_nonneg hN x)]; /-> ⊢ |bf N x y| ≤ √(qf N x * qf N y) -/ exact Real.abs_le_sqrt (bf_sq_le hN x y)

lemma bf_le (hN : N.PosSemidef) (x y : ι → ℝ) : bf N x y ≤ nm N x * nm N y :=
  (le_abs_self _).trans (abs_bf_le hN x y)

lemma nm_le {x : ι → ℝ} {a : ℝ} (ha : 0 ≤ a) (h : qf N x ≤ a ^ 2) : nm N x ≤ a :=
  Real.sqrt_le_iff.2 ⟨ha, h⟩

lemma qf_le_of_nm {x : ι → ℝ} {a : ℝ} (h : nm N x ≤ a) : qf N x ≤ a ^ 2 := (Real.sqrt_le_iff.1 h).2

lemma nm_add_le (hN : N.PosSemidef) (x y : ι → ℝ) : nm N (x + y) ≤ nm N x + nm N y := by
  refine nm_le (add_nonneg (nm_nonneg _ _) (nm_nonneg _ _)) ?_
  --> ⊢ qf N (x + y) ≤ (nm N x + nm N y) ^ 2
  rw [qf_add_vec hN, add_sq, nm_sq hN, nm_sq hN]; /-> ⊢ qf N x + 2 * bf N x y + qf N y ≤ qf N x + 2 * nm N x * nm N y + qf N y -/ linarith [bf_le hN x y]

lemma nm_smul (N : Matrix ι ι ℝ) (c : ℝ) (x : ι → ℝ) : nm N (c • x) = |c| * nm N x := by
  rw [nm, qf_smul_vec, Real.sqrt_mul (sq_nonneg c), Real.sqrt_sq_eq_abs, nm]

lemma nm_neg (N : Matrix ι ι ℝ) (x : ι → ℝ) : nm N (-x) = nm N x := by rw [nm, qf_neg_vec, nm]

lemma nm_zero (N : Matrix ι ι ℝ) : nm N 0 = 0 := by simp [nm, qf, bf]

lemma nm_sub_le (hN : N.PosSemidef) (x y : ι → ℝ) : nm N (x - y) ≤ nm N x + nm N y := by
  simpa [nm_neg, sub_eq_add_neg] using nm_add_le hN x (-y)

lemma nm_sum_le (hN : N.PosSemidef) {α : Type} (s : Finset α) (f : α → ι → ℝ) :
    nm N (∑ a ∈ s, f a) ≤ ∑ a ∈ s, nm N (f a) :=
  Finset.le_sum_of_subadditive _ (nm_zero N).le (nm_add_le hN) s f

lemma qf_add_le (hN : N.PosSemidef) (x y : ι → ℝ) : qf N (x + y) ≤ 2 * qf N x + 2 * qf N y := by
  rw [qf_add_vec hN]; /-> ⊢ qf N x + 2 * bf N x y + qf N y ≤ 2 * qf N x + 2 * qf N y -/ linarith [bf_young hN x y one_pos]

lemma psd_factor (hN : N.PosSemidef) : ∃ A : Matrix ι ι ℝ, N = Aᵀ * A := Light.psd_factor hN

/-- An orthonormal basis for `N`. -/
lemma exists_onb (hN : N.PosDef) : ∃ u : ι → ι → ℝ, (∀ i, qf N (u i) = 1) ∧ ∑ i, vecMulVec (N *ᵥ u i) (u i) = 1 := by
  obtain ⟨A, rfl⟩ := psd_factor hN.posSemidef
  --> A : Matrix ι ι ℝ;  hN : (Aᵀ * A).PosDef
  --> ⊢ ∃ u, (∀ (i : ι), qf (Aᵀ * A) (u i) = 1) ∧ ∑ i, vecMulVec ((Aᵀ * A) *ᵥ u i) (u i) = 1
  have hA := (isUnit_iff_isUnit_det _).1 hN.isUnit
  --> hA : IsUnit (Aᵀ * A).det
  rw [det_mul] at hA
  --> hA : IsUnit (Aᵀ.det * A.det)
  replace hA := isUnit_of_mul_isUnit_right hA
  --> hA : IsUnit A.det
  have key (x) : (Aᵀ * A) *ᵥ A⁻¹ *ᵥ x = Aᵀ *ᵥ x := by rw [mulVec_mulVec, mul_nonsing_inv_cancel_right _ _ hA]
  refine ⟨fun i => A⁻¹ *ᵥ Pi.single i 1, fun i => ?_, ?_⟩
  --> i : ι  ⊢ qf (Aᵀ * A) ((fun i => A⁻¹ *ᵥ Pi.single i 1) i) = 1
  · rw [qf, bf, key, dotProduct_comm, dot_transpose, mulVec_mulVec, mul_nonsing_inv _ hA, ← bf, bf_single, one_apply_eq]
  --> ⊢ ∑ i, vecMulVec ((Aᵀ * A) *ᵥ (fun i => A⁻¹ *ᵥ Pi.single i 1) i) ((fun i => A⁻¹ *ᵥ Pi.single i 1) i) = 1
  · rw [← transpose_one, ← nonsing_inv_mul _ hA, transpose_mul]
    --> ⊢ ∑ i, vecMulVec ((Aᵀ * A) *ᵥ (fun i => A⁻¹ *ᵥ Pi.single i 1) i) ((fun i => A⁻¹ *ᵥ Pi.single i 1) i) = Aᵀ * A⁻¹ᵀ
    simp only [key]
    --> ⊢ ∑ x, vecMulVec (Aᵀ *ᵥ Pi.single x 1) (A⁻¹ *ᵥ Pi.single x 1) = Aᵀ * A⁻¹ᵀ
    ext; /-> i✝ j✝ : ι  ⊢ (∑ x, vecMulVec (Aᵀ *ᵥ Pi.single x 1) (A⁻¹ *ᵥ Pi.single x 1)) i✝ j✝ = (Aᵀ * A⁻¹ᵀ) i✝ j✝ -/ simp [Matrix.sum_apply, vecMulVec_apply, mul_apply]

end psd

section pair
variable (A B X Y : Matrix ι κ ℝ) (c : ℝ)

lemma pair_eq_sum : pair A X = ∑ i, ∑ k, A i k * X i k := by
  rw [Finset.sum_comm]; /-> ⊢ pair A X = ∑ y, ∑ x, A x y * X x y -/ simp [pair, trace, mul_apply]
lemma pair_comm : pair A X = pair X A := by simp only [pair_eq_sum, mul_comm]
lemma pair_add : pair A (X + Y) = pair A X + pair A Y := by simp [pair, Matrix.mul_add]
lemma pair_sub : pair A (X - Y) = pair A X - pair A Y := by simp [pair, Matrix.mul_sub]
lemma pair_smul : pair A (c • X) = c * pair A X := by simp [pair]
lemma pair_one (X : Matrix ι ι ℝ) : pair 1 X = X.trace := by simp [pair]
lemma pair_vecMulVec (x : ι → ℝ) (y : κ → ℝ) : pair A (vecMulVec x y) = bf A x y := by
  simp only [pair_eq_sum, bf_eq_sum, vecMulVec_apply]
  --> ⊢ ∑ i, ∑ k, A i k * (x i * y k) = ∑ i, ∑ j, x i * A i j * y j
  exact Finset.sum_congr rfl fun _ _ => Finset.sum_congr rfl fun _ _ => by ring

end pair

lemma sandwich_vecMulVec (A : Matrix ι' ι ℝ) (B : Matrix κ' κ ℝ) (x : ι → ℝ) (y : κ → ℝ) :
    A * vecMulVec x y * Bᵀ = vecMulVec (A *ᵥ x) (B *ᵥ y) := by
  rw [mul_vecMulVec, vecMulVec_mul, vecMul_transpose]

section act
variable (E F : Matrix (ι × κ) (ι' × κ') ℝ) (X Y : Matrix ι' κ' ℝ) (c : ℝ)

lemma act_add : act E (X + Y) = act E X + act E Y := by
  ext; /-> i✝ : ι;  j✝ : κ  ⊢ act E (X + Y) i✝ j✝ = (act E X + act E Y) i✝ j✝ -/ simp [act, mulVec, dotProduct, mul_add, Finset.sum_add_distrib]
lemma act_sub : act E (X - Y) = act E X - act E Y := by
  ext; /-> i✝ : ι;  j✝ : κ  ⊢ act E (X - Y) i✝ j✝ = (act E X - act E Y) i✝ j✝ -/ simp [act, mulVec, dotProduct, mul_sub]
lemma act_smul : act E (c • X) = c • act E X := by
  ext; /-> i✝ : ι;  j✝ : κ  ⊢ act E (c • X) i✝ j✝ = (c • act E X) i✝ j✝ -/ simp [act, mulVec, dotProduct, Finset.mul_sum, mul_left_comm]
lemma add_act : act (E + F) X = act E X + act F X := by ext; /-> i✝ : ι;  j✝ : κ  ⊢ act (E + F) X i✝ j✝ = (act E X + act F X) i✝ j✝ -/ simp [act, add_mulVec]
lemma smul_act : act (c • E) X = c • act E X := by ext; /-> i✝ : ι;  j✝ : κ  ⊢ act (c • E) X i✝ j✝ = (c • act E X) i✝ j✝ -/ simp [act, smul_mulVec]
lemma one_act : act 1 X = X := by ext; /-> i✝ : ι';  j✝ : κ'  ⊢ act 1 X i✝ j✝ = X i✝ j✝ -/ simp [act]
lemma mul_act (G : Matrix (ι'' × κ'') (ι × κ) ℝ) : act (G * E) X = act G (act E X) := by
  ext; /-> i✝ : ι'';  j✝ : κ''  ⊢ act (G * E) X i✝ j✝ = act G (act E X) i✝ j✝ -/ simp [act]
lemma kron_act (A : Matrix ι ι' ℝ) (B : Matrix κ κ' ℝ) : act (A ⊗ₖ B) X = A * X * Bᵀ := by
  ext; simp only [act, mulVec, dotProduct, of_apply, kroneckerMap_apply, Fintype.sum_prod_type_right, mul_apply,
    transpose_apply, Finset.sum_mul]
  --> i✝ : ι;  j✝ : κ  ⊢ ∑ x, ∑ x_1, A i✝ x_1 * B j✝ x * X x_1 x = ∑ j, ∑ i, A i✝ i * X i j * B j✝ j
  exact Finset.sum_congr rfl fun _ _ => Finset.sum_congr rfl fun _ _ => by ring

end act

variable (S : Sys ι ι) (T : Sys κ κ)

lemma gen_act (X : Matrix ι κ ℝ) : act (gen S T) X = lin S T X := by
  simp only [gen, add_act, kron_act, lin, transpose_one, Matrix.mul_one, Matrix.one_mul]
lemma lin_add (X Y : Matrix ι κ ℝ) : lin S T (X + Y) = lin S T X + lin S T Y := by simp only [← gen_act, act_add]
lemma lin_sub (X Y : Matrix ι κ ℝ) : lin S T (X - Y) = lin S T X - lin S T Y := by simp only [← gen_act, act_sub]
lemma lin_smul (c : ℝ) (X : Matrix ι κ ℝ) : lin S T (c • X) = c • lin S T X := by simp only [← gen_act, act_smul]

lemma bf_lin (X : Matrix ι κ ℝ) (x y) :
    bf (lin S T X) x y = bf X (S.Qᵀ *ᵥ x) y + bf X x (T.Qᵀ *ᵥ y) + bf X (S.Rᵀ *ᵥ x) (T.Rᵀ *ᵥ y) := by
  rw [lin, bf_add, bf_add, bf_sandwich, bf_mul_left, bf_mul_right]

lemma qf_lin {N : Matrix ι ι ℝ} (hN : Nᵀ = N) (x : ι → ℝ) : qf (lin S S N) x = diss S N x := by
  rw [qf, bf_lin, ← bf_transpose, hN, diss, two_mul, qf]

lemma pair_lin (l X : Matrix ι κ ℝ) : pair l (lin S T X) = pair (lin (dual S) (dual T) l) X := by
  simp only [pair, lin, dual, transpose_add, transpose_mul, transpose_transpose, Matrix.mul_add, Matrix.add_mul, trace_add,
    ← Matrix.mul_assoc]
  --> ⊢ (lᵀ * S.Q * X).trace + (lᵀ * X * T.Qᵀ).trace + (lᵀ * S.R * X * T.Rᵀ).trace = (lᵀ * S.Q * X).trace + (T.Qᵀ * lᵀ * X).trace + (T.Rᵀ * lᵀ * S.R * X).trace
  rw [trace_mul_cycle _ X, trace_mul_cycle _ X, ← Matrix.mul_assoc]

lemma ev_zero : ev S T 0 = 1 := by simp [ev]

lemma ev_add (s t : ℝ) : ev S T (s + t) = ev S T s * ev S T t := by
  rw [ev, add_smul, Matrix.exp_add_of_commute _ _ (((Commute.refl _).smul_left _).smul_right _), ev, ev]

lemma hasSum_exp (A : Matrix ι ι ℝ) : HasSum (fun n => (n.factorial⁻¹ : ℝ) • A ^ n) (NormedSpace.exp A) :=
  open scoped Matrix.Norms.Operator in NormedSpace.exp_series_hasSum_exp' A

lemma continuous_exp : Continuous (NormedSpace.exp : Matrix ι ι ℝ → Matrix ι ι ℝ) :=
  open scoped Matrix.Norms.Operator in NormedSpace.exp_continuous

lemma exp_intertwine {A : Matrix ι ι ℝ} {B : Matrix κ κ ℝ} {F : Matrix κ ι ℝ} (h : F * A = B * F) :
    F * NormedSpace.exp A = NormedSpace.exp B * F := by
  have hp (n : ℕ) : F * A ^ n = B ^ n * F := by
    induction n with
    --> ⊢ F * A ^ 0 = B ^ 0 * F
    | zero => simp
    --> ih : F * A ^ n = B ^ n * F  ⊢ F * A ^ (n + 1) = B ^ (n + 1) * F
    | succ n ih => rw [pow_succ, pow_succ, ← Matrix.mul_assoc, ih, Matrix.mul_assoc, h, Matrix.mul_assoc]
  have h1 := (hasSum_exp A).map (addMonoidHomMulLeft F) (continuous_const.matrix_mul continuous_id)
  --> h1 : HasSum (⇑F.addMonoidHomMulLeft ∘ fun n => (↑n.factorial)⁻¹ • A ^ n) (F.addMonoidHomMulLeft (NormedSpace.exp A))
  have h2 := (hasSum_exp B).map (addMonoidHomMulRight F) (continuous_id.matrix_mul continuous_const)
  --> h2 : HasSum (⇑F.addMonoidHomMulRight ∘ fun n => (↑n.factorial)⁻¹ • B ^ n) (F.addMonoidHomMulRight (NormedSpace.exp B))
  refine h1.unique (h2.congr_fun fun n => ?_)
  --> n : ℕ
  --> ⊢ (⇑F.addMonoidHomMulLeft ∘ fun n => (↑n.factorial)⁻¹ • A ^ n) n = (⇑F.addMonoidHomMulRight ∘ fun n => (↑n.factorial)⁻¹ • B ^ n) n
  simp [hp]

lemma gen_ev (t : ℝ) : gen S T * ev S T t = ev S T t * gen S T := exp_intertwine (by simp)

lemma exp_smul_one (c : ℝ) : NormedSpace.exp (c • 1 : Matrix ι ι ℝ) = Real.exp c • 1 := by
  rw [smul_one_eq_diagonal, smul_one_eq_diagonal, exp_diagonal, Real.exp_eq_exp_ℝ, Pi.exp_def]

lemma ev_damp (c t : ℝ) : ev (damp S c) (damp T c) t = Real.exp (-2 * c * t) • ev S T t := by
  rw [← smul_one_mul, ← exp_smul_one, ev, ev, ← Matrix.exp_add_of_commute _ _ ((Commute.one_left _).smul_left _)]
  --> ⊢ NormedSpace.exp (t • gen (damp S c) (damp T c)) = NormedSpace.exp ((-2 * c * t) • 1 + t • gen S T)
  simp only [gen, damp, sub_eq_add_neg, ← neg_smul, add_kronecker, kronecker_add, smul_kronecker, kronecker_smul, one_kronecker_one]
  --> ⊢ NormedSpace.exp (t • (kroneckerMap (fun x1 x2 => x1 * x2) S.Q 1 + -c • 1 + (kroneckerMap (fun x1 x2 => x1 * x2) 1 T.Q + -c • 1) + kroneckerMap (fun x1 x2 => x1 * x2) S.R T.R)) = NormedSpace.exp ((-2 * c * t) • 1 + t • (kroneckerMap (fun x1 x2 => x1 * x2) S.Q 1 + kroneckerMap (fun x1 x2 => x1 * x2) 1 T.Q + kroneckerMap (fun x1 x2 => x1 * x2) S.R T.R))
  exact congrArg _ (by module)

lemma pair_ev (t : ℝ) (l X : Matrix ι κ ℝ) : pair l (act (ev S T t) X) = pair X (act (ev (dual S) (dual T) t) l) := by
  have : ev (dual S) (dual T) t = (ev S T t)ᵀ := by
    simp only [ev, ← exp_transpose, gen, dual, transpose_smul, transpose_add, ← kroneckerMap_transpose, transpose_one]
  simp only [this, pair_eq_sum, ← Fintype.sum_prod_type']
  --> ⊢ ∑ x, l x.1 x.2 * act (ev S T t) X x.1 x.2 = ∑ x, X x.1 x.2 * act (ev S T t)ᵀ l x.1 x.2
  exact (bf_transpose (ev S T t) (fun p => l p.1 p.2) fun p => X p.1 p.2).symm

lemma lin_ev (t : ℝ) (X : Matrix ι κ ℝ) : lin S T (act (ev S T t) X) = act (ev S T t) (lin S T X) := by
  simp only [← gen_act, ← mul_act, gen_ev]

lemma Hom.id : Hom S S 1 := ⟨by simp, by simp⟩

variable {S T}

lemma Hom.comp {S' : Sys ι' ι'} {f : Matrix ι' ι ℝ} {g : Matrix κ ι' ℝ} (hg : Hom S' T g) (hf : Hom S S' f) :
    Hom S T (g * f) :=
  ⟨by rw [Matrix.mul_assoc, hf.Q, ← Matrix.mul_assoc, hg.Q, Matrix.mul_assoc],
   by rw [Matrix.mul_assoc, hf.R, ← Matrix.mul_assoc, hg.R, Matrix.mul_assoc]⟩

section hom
variable {S' : Sys ι' ι'} {T' : Sys κ' κ'} {f : Matrix ι' ι ℝ} {g : Matrix κ' κ ℝ}

lemma Hom.kron_gen (hf : Hom S S' f) (hg : Hom T T' g) : (f ⊗ₖ g) * gen S T = gen S' T' * (f ⊗ₖ g) := by
  simp only [gen, Matrix.mul_add, Matrix.add_mul, ← mul_kronecker_mul, hf.Q, hf.R, hg.Q, hg.R, Matrix.mul_one,
    Matrix.one_mul]

lemma Hom.kron_ev (hf : Hom S S' f) (hg : Hom T T' g) (t : ℝ) : (f ⊗ₖ g) * ev S T t = ev S' T' t * (f ⊗ₖ g) :=
  exp_intertwine (by rw [Matrix.mul_smul, Matrix.smul_mul, hf.kron_gen hg])

lemma Hom.act_ev (hf : Hom S S' f) (hg : Hom T T' g) (t : ℝ) (X : Matrix ι κ ℝ) :
    f * act (ev S T t) X * gᵀ = act (ev S' T' t) (f * X * gᵀ) := by
  simp only [← kron_act, ← mul_act, hf.kron_ev hg]

lemma Hom.map_lin (hf : Hom S S' f) (hg : Hom T T' g) (X : Matrix ι κ ℝ) :
    f * lin S T X * gᵀ = lin S' T' (f * X * gᵀ) := by
  simp only [← gen_act, ← kron_act, ← mul_act, hf.kron_gen hg]

end hom

/-! ## Derivatives -/

def HasD (F : ℝ → Matrix ι κ ℝ) (F' : Matrix ι κ ℝ) (t : ℝ) : Prop := ∀ i k, HasDerivAt (fun s => F s i k) (F' i k) t

section deriv
variable {F G : ℝ → Matrix ι κ ℝ} {F' G' : Matrix ι κ ℝ} {t : ℝ}

lemma hasD_const (A : Matrix ι κ ℝ) (t : ℝ) : HasD (fun _ => A) 0 t := fun _ _ => hasDerivAt_const _ _

lemma HasD.congr (h : HasD F F' t) (e : F' = G') : HasD F G' t := e ▸ h

lemma HasD.sub (h : HasD F F' t) (h' : HasD G G' t) : HasD (fun s => F s - G s) (F' - G') t := fun i k => (h i k).sub (h' i k)

lemma HasD.act {E : ℝ → Matrix (ι' × κ') (ι × κ) ℝ} {E'} (h : HasD E E' t) (h' : HasD F F' t) :
    HasD (fun s => act (E s) (F s)) (act E' (F t) + act (E t) F') t := fun i k =>
  (HasDerivAt.fun_sum fun p _ => (h (i, k) p).mul (h' p.1 p.2)).congr_deriv Finset.sum_add_distrib

lemma HasD.mul {G : ℝ → Matrix κ κ' ℝ} {G' : Matrix κ κ' ℝ} (h : HasD F F' t) (h' : HasD G G' t) :
    HasD (fun s => F s * G s) (F' * G t + F t * G') t := fun i k => by
  --> ⊢ HasDerivAt (fun s => (fun s => F s * G s) s i k) ((F' * G t + F t * G') i k) t
  simp only [mul_apply, Matrix.add_apply, ← Finset.sum_add_distrib]
  --> ⊢ HasDerivAt (fun s => ∑ j, F s i j * G s j k) (∑ x, (F' i x * G t x k + F t i x * G' x k)) t
  exact HasDerivAt.fun_sum fun j _ => (h i j).mul (h' j k)

lemma HasD.pair (h : HasD F F' t) (A : Matrix ι κ ℝ) : HasDerivAt (fun s => pair A (F s)) (pair A F') t := by
  simp only [pair_eq_sum]
  --> ⊢ HasDerivAt (fun s => ∑ i, ∑ k, A i k * F s i k) (∑ i, ∑ k, A i k * F' i k) t
  exact HasDerivAt.fun_sum fun i _ => HasDerivAt.fun_sum fun k _ => (h i k).const_mul _

lemma HasD.bf (h : HasD F F' t) (x y) : HasDerivAt (fun s => bf (F s) x y) (bf F' x y) t := by
  simpa only [pair_comm (vecMulVec x y), pair_vecMulVec] using h.pair (vecMulVec x y)

lemma HasD.trace {F : ℝ → Matrix ι ι ℝ} {F' : Matrix ι ι ℝ} (h : HasD F F' t) :
    HasDerivAt (fun s => (F s).trace) F'.trace t := by
  simpa only [pair_one] using h.pair 1

lemma HasD.reflect {c : ℝ} (h : HasD F F' (c - t)) : HasD (fun s => F (c - s)) (-F') t :=
  fun i k => (h i k).comp_const_sub c t

variable (S T)

lemma hasD_exp (A : Matrix ι ι ℝ) (t : ℝ) : HasD (fun t => NormedSpace.exp (t • A)) (A * NormedSpace.exp (t • A)) t := fun i k =>
  open scoped Matrix.Norms.Operator in
  (LinearMap.toContinuousLinearMap (entryLinearMap ℝ ℝ i k)).hasFDerivAt.comp_hasDerivAt t (hasDerivAt_exp_smul_const' A t)

lemma hasD_ev (t : ℝ) : HasD (ev S T) (gen S T * ev S T t) t := hasD_exp _ t

lemma HasD.back (h : HasD F F' t) (c : ℝ) :
    HasD (fun s => Rg.act (ev S T (c - s)) (F s)) (Rg.act (ev S T (c - t)) (F' - lin S T (F t))) t :=
  ((hasD_ev S T _).reflect.act h).congr <| by
    --> ⊢ Rg.act (-(gen S T * ev S T (c - t))) (F t) + Rg.act (ev S T (c - t)) F' = Rg.act (ev S T (c - t)) (F' - lin S T (F t))
    rw [← neg_one_smul ℝ, smul_act, gen_ev, mul_act, gen_act, act_sub, neg_one_smul, neg_add_eq_sub]

lemma exists_gram (X : Matrix ι κ ℝ) : ∃ J : ℝ → Matrix ι κ ℝ, J 0 = 0 ∧ ∀ t, HasD J (act (ev S T t) X) t := by
  refine ⟨fun t => act (NormedSpace.exp (t • fromBlocks (gen S T) 0 1 0)).toBlocks₂₁ X, ?_, fun t i k =>
    HasDerivAt.fun_sum fun p _ => ((hasD_exp _ t (.inr (i, k)) (.inl p : (ι × κ) ⊕ _)).congr_deriv ?_).mul_const _⟩
  --> ⊢ (fun t => act (NormedSpace.exp (t • fromBlocks (gen S T) 0 1 0)).toBlocks₂₁ X) 0 = 0
  · simp only [zero_smul, NormedSpace.exp_zero, ← fromBlocks_one, toBlocks_fromBlocks₂₁]; /-> ⊢ act 0 X = 0 -/ exact ext fun _ _ => zero_dotProduct _
  --> t : ℝ;  i : ι;  k : κ;  p : ι × κ;  x✝ : p ∈ Finset.univ
  --> ⊢ (fromBlocks (gen S T) 0 1 0 * NormedSpace.exp (t • fromBlocks (gen S T) 0 1 0)) (Sum.inr (i, k)) (Sum.inl p) = (fun j => ev S T t (i, k) j) p
  · simpa [ev, mul_apply, one_apply] using congrFun₂ (exp_intertwine (A := t • fromBlocks (gen S T) 0 1 0) (B := t • gen S T)
      (F := fromCols (1 : Matrix (ι × κ) _ ℝ) (0 : Matrix _ (ι × κ) ℝ)) (by simp only [Matrix.mul_smul, Matrix.smul_mul]; simp [fromCols_mul_fromBlocks])) (i, k) (.inl p)

lemma hasD_act (X : Matrix ι κ ℝ) (t : ℝ) : HasD (fun s => act (ev S T s) X) (lin S T (act (ev S T t) X)) t := by
  intro i k
  --> i : ι;  k : κ
  --> ⊢ HasDerivAt (fun s => (fun s => act (ev S T s) X) s i k) (lin S T (act (ev S T t) X) i k) t
  rw [← gen_act, ← mul_act]
  --> ⊢ HasDerivAt (fun s => (fun s => act (ev S T s) X) s i k) (act (gen S T * ev S T t) X i k) t
  exact HasDerivAt.fun_sum fun p _ => (hasD_ev S T t (i, k) p).mul_const _

end deriv

lemma le_of_deriv_nonpos {f f' : ℝ → ℝ} {t : ℝ} (ht : 0 ≤ t) (hf : ∀ s, HasDerivAt f (f' s) s)
    (h : ∀ s, 0 ≤ s → s ≤ t → f' s ≤ 0) : f t ≤ f 0 :=
  antitoneOn_of_hasDerivWithinAt_nonpos (convex_Icc 0 t) (fun s _ => (hf s).continuousAt.continuousWithinAt)
    (fun s _ => (hf s).hasDerivWithinAt) (fun s hs => h s (interior_subset hs).1 (interior_subset hs).2)
    ⟨le_rfl, ht⟩ ⟨ht, le_rfl⟩ ht

lemma eq_of_deriv_zero {f f' : ℝ → ℝ} (hf : ∀ s, HasDerivAt f (f' s) s) (h : ∀ s, f' s = 0) (t : ℝ) : f t = f 0 :=
  is_const_of_deriv_eq_zero (fun s => (hf s).differentiableAt) (fun s => (hf s).deriv.trans (h s)) t 0

lemma ev_stat {X : Matrix ι κ ℝ} (h : lin S T X = 0) (t : ℝ) : act (ev S T t) X = X := ext fun i k =>
  (eq_of_deriv_zero (hasD_act S T X · i k) (fun s => by rw [lin_ev, h]; exact dotProduct_zero _) t).trans
    (by simp only [ev_zero, one_act])

lemma hasDerivAt_exp_mul (k s : ℝ) : HasDerivAt (fun s => Real.exp (k * s)) (k * Real.exp (k * s)) s := by
  simpa [mul_comm] using ((hasDerivAt_id s).const_mul k).exp

lemma gronwall {f f' : ℝ → ℝ} (k : ℝ) {t : ℝ} (ht : 0 ≤ t) (hf : ∀ s, HasDerivAt f (f' s) s)
    (h : ∀ s, 0 ≤ s → s ≤ t → f' s ≤ k * f s) : f t ≤ Real.exp (k * t) * f 0 := by
  have := le_of_deriv_nonpos ht (fun s => (hasDerivAt_exp_mul (-k) s).fun_mul (hf s)) fun s h0 h1 => by
    --> s : ℝ;  h0 : 0 ≤ s;  h1 : s ≤ t  ⊢ -k * Real.exp (-k * s) * f s + Real.exp (-k * s) * f' s ≤ 0
    linarith [mul_le_mul_of_nonneg_left (h s h0 h1) (Real.exp_pos (-k * s)).le]
  --> this : Real.exp (-k * t) * f t ≤ Real.exp (-k * 0) * f 0
  rw [mul_zero, Real.exp_zero, one_mul, neg_mul, Real.exp_neg] at this
  --> this : (Real.exp (k * t))⁻¹ * f t ≤ f 0
  exact (inv_mul_le_iff₀ (Real.exp_pos _)).1 this

end
end Phi.Rg
end

section -- Phi.Rg.CP
/-! # Complete positivity, Lyapunov inequalities, and the Duhamel bound on ring norms -/

namespace Phi.Rg
noncomputable section
open Matrix Kronecker Filter Topology

section cone
variable {α β V W : Type} [AddCommGroup V] [Module ℝ V] [AddCommGroup W] [Module ℝ W]

/-- `v` is in the closed convex cone generated by the range of `f`. -/
def InCone (f : α → V) (v : V) : Prop := ∀ ℓ : V → ℝ, IsLinearMap ℝ ℓ → (∀ a, 0 ≤ ℓ (f a)) → 0 ≤ ℓ v

variable {f : α → V} {v v' : V}

lemma inCone_gen (f : α → V) (a : α) : InCone f (f a) := fun _ _ h => h a

lemma InCone.add (h : InCone f v) (h' : InCone f v') : InCone f (v + v') := fun ℓ hl hf => by
  --> ⊢ 0 ≤ ℓ (v + v')
  rw [hl.map_add]; /-> ⊢ 0 ≤ ℓ v + ℓ v' -/ exact add_nonneg (h ℓ hl hf) (h' ℓ hl hf)

lemma InCone.smul (h : InCone f v) {c : ℝ} (hc : 0 ≤ c) : InCone f (c • v) := fun ℓ hl hf => by
  --> ⊢ 0 ≤ ℓ (c • v)
  rw [hl.map_smul]; /-> ⊢ 0 ≤ c • ℓ v -/ exact mul_nonneg hc (h ℓ hl hf)

lemma InCone.map (h : InCone f v) {g : β → W} (F : V → W) (hF : IsLinearMap ℝ F) (hg : ∀ a, InCone g (F (f a))) :
    InCone g (F v) := fun ℓ hl hf =>
  h (fun v => ℓ (F v)) ⟨fun _ _ => by rw [hF.map_add, hl.map_add], fun _ _ => by rw [hF.map_smul, hl.map_smul]⟩
    fun a => hg a ℓ hl hf

lemma InCone.le (h : InCone f v) (ℓ ℓ' : V → ℝ) (hl : IsLinearMap ℝ ℓ) (hl' : IsLinearMap ℝ ℓ')
    (hf : ∀ a, ℓ (f a) ≤ ℓ' (f a)) : ℓ v ≤ ℓ' v :=
  sub_nonneg.1 <| h _ (hl'.mk' - hl.mk').isLinear fun a => sub_nonneg.2 (hf a)

end cone

/-- Proves that an explicit expression is linear. -/
macro "rg_linear" : tactic =>
  `(tactic| (constructor <;> intros <;> simp only [pair_add, pair_smul, act_add, act_smul, add_act, smul_act, lin_add,
    lin_smul, Matrix.mul_add, Matrix.add_mul, Matrix.mul_smul, Matrix.smul_mul, Matrix.trace_add, Matrix.trace_smul,
    qf, bf_add, bf_smul, smul_eq_mul, Finset.sum_add_distrib, ← Finset.mul_sum] <;> ring))

variable {ι κ : Type} [Fintype ι] [DecidableEq ι] [Fintype κ] [DecidableEq κ]

abbrev IsCP (E : Matrix (ι × ι) (ι × ι) ℝ) : Prop := InCone (fun K : Matrix ι ι ℝ => K ⊗ₖ K) E

variable {ρ N N' : Matrix ι ι ℝ} {E F : Matrix (ι × ι) (ι × ι) ℝ} {S : Sys ι ι} {t σ : ℝ}

lemma isCP_kron (K : Matrix ι ι ℝ) : IsCP (K ⊗ₖ K) := inCone_gen (fun K : Matrix ι ι ℝ => K ⊗ₖ K) K

lemma IsCP.mul (h : IsCP E) (h' : IsCP F) : IsCP (E * F) :=
  InCone.map h (· * F) (by rg_linear) fun K => InCone.map h' (K ⊗ₖ K * ·) (by rg_linear) fun K' => by
    --> ⊢ InCone (fun K => kroneckerMap (fun x1 x2 => x1 * x2) K K) (kroneckerMap (fun x1 x2 => x1 * x2) K K * kroneckerMap (fun x1 x2 => x1 * x2) K' K')
    rw [← mul_kronecker_mul]; /-> ⊢ InCone … (kroneckerMap (fun x1 x2 => x1 * x2) (K * K') (K * K')) -/ exact isCP_kron _

lemma IsCP.pow (h : IsCP E) : ∀ n : ℕ, IsCP (E ^ n)
  | 0 => by simpa using isCP_kron (1 : Matrix ι ι ℝ)
  | n + 1 => by rw [pow_succ]; /-> ⊢ IsCP (E ^ n * E) -/ exact (h.pow n).mul h

lemma IsCP.exp (h : IsCP E) : IsCP (NormedSpace.exp E) := fun ℓ hl hf =>
  ((hasSum_exp E).map hl.mk' hl.mk'.continuous_of_finiteDimensional).nonneg fun n =>
    InCone.smul (h.pow n) (by positivity) ℓ hl hf

lemma isCP_ev (S : Sys ι ι) (ht : 0 ≤ t) : IsCP (ev S S t) := by
  have key (h : ℝ) (hh : 0 < h) : IsCP (NormedSpace.exp (t • (gen S S + h • S.Q ⊗ₖ S.Q))) := by
    have e : t • (gen S S + h • S.Q ⊗ₖ S.Q) =
        (-(t / h)) • 1 + ((t / h) • (1 + h • S.Q) ⊗ₖ (1 + h • S.Q) + t • S.R ⊗ₖ S.R) := by
      simp only [gen, add_kronecker, kronecker_add, smul_kronecker, kronecker_smul, one_kronecker_one]
      --> ⊢ t • (kroneckerMap (fun x1 x2 => x1 * x2) S.Q 1 + kroneckerMap (fun x1 x2 => x1 * x2) 1 S.Q + … + h • kroneckerMap (fun x1 x2 => x1 * x2) S.Q S.Q) = -(t / h) • 1 + ((t / h) • (1 + h • kroneckerMap (fun x1 x2 => x1 * x2) S.Q 1 + h • (kroneckerMap (fun x1 x2 => x1 * x2) 1 S.Q + h • kroneckerMap (fun x1 x2 => x1 * x2) S.Q S.Q)) + t • kroneckerMap (fun x1 x2 => x1 * x2) S.R S.R)
      match_scalars <;> field_simp
      --> ⊢ 0 * h = t * (-1 + 1)
      ring
    rw [e, Matrix.exp_add_of_commute _ _ ((Commute.one_left _).smul_left _), exp_smul_one, smul_one_mul]
    --> ⊢ IsCP (Real.exp (-(t / h)) • NormedSpace.exp ((t / h) • kroneckerMap (fun x1 x2 => x1 * x2) (1 + h • S.Q) (1 + h • S.Q) + t • kroneckerMap (fun x1 x2 => x1 * x2) S.R S.R))
    exact InCone.smul (IsCP.exp (((isCP_kron _).smul (by positivity)).add ((isCP_kron _).smul ht))) (by positivity)
  intro ℓ hl hf
  --> ℓ : Matrix (ι × ι) (ι × ι) ℝ → ℝ;  hl : IsLinearMap ℝ ℓ
  --> hf : ∀ (a : Matrix ι ι ℝ), 0 ≤ ℓ ((fun K => kroneckerMap (fun x1 x2 => x1 * x2) K K) a)
  --> ⊢ 0 ≤ ℓ (ev S S t)
  have hc : Continuous fun h : ℝ => ℓ (NormedSpace.exp (t • (gen S S + h • S.Q ⊗ₖ S.Q))) :=
    hl.mk'.continuous_of_finiteDimensional.comp (continuous_exp.comp (by fun_prop))
  have := ge_of_tendsto ((hc.tendsto 0).mono_left (nhdsWithin_le_nhds (s := Set.Ioi 0)))
    (eventually_nhdsWithin_of_forall fun h hh => key h hh ℓ hl hf)
  --> this : 0 ≤ ℓ (NormedSpace.exp (t • (gen S S + 0 • kroneckerMap (fun x1 x2 => x1 * x2) S.Q S.Q)))
  simpa [ev] using this

lemma IsCP.trace_nonneg (h : IsCP E) : 0 ≤ E.trace :=
  h trace (by rg_linear) fun K => by rw [trace_kronecker]; /-> ⊢ 0 ≤ K.trace * K.trace -/ exact mul_self_nonneg _

lemma ringSq_nonneg (S : Sys ι ι) (B : Matrix ι ι ℝ) (ht : 0 ≤ t) : 0 ≤ ringSq t S B :=
  ((isCP_kron B).mul (isCP_ev S ht)).trace_nonneg

lemma trace_rankOne (v w : κ → ℝ) (v' w' : ι → ℝ) (E : Matrix (κ × ι) (κ × ι) ℝ) :
    (vecMulVec v w ⊗ₖ vecMulVec v' w' * E).trace = bf (act E (vecMulVec v v')) w w' := by
  rw [trace_mul_comm, trace, Fintype.sum_prod_type, bf_eq_sum]
  --> ⊢ ∑ x, ∑ y, (E * …).diag (x, y) = ∑ i, ∑ j, w i * act E (vecMulVec v v') i j * w' j
  refine Finset.sum_congr rfl fun _ _ => Finset.sum_congr rfl fun _ _ => ?_
  --> x✝³ : κ;  x✝² : x✝³ ∈ Finset.univ;  x✝¹ : ι;  x✝ : x✝¹ ∈ Finset.univ
  --> ⊢ … (x✝³, x✝¹) = w x✝³ * act E (vecMulVec v v') x✝³ x✝¹ * w' x✝¹
  simp only [act, mulVec, dotProduct, of_apply, diag_apply, mul_apply, kroneckerMap_apply, vecMulVec_apply,
    Finset.mul_sum, Finset.sum_mul]
  --> ⊢ ∑ j, E (x✝³, x✝¹) j * (v j.1 * w x✝³ * (v' j.2 * w' x✝¹)) = ∑ i, w x✝³ * (E (x✝³, x✝¹) i * (v i.1 * v' i.2)) * w' x✝¹
  exact Finset.sum_congr rfl fun _ _ => by ring

/-! ## Lyapunov inequalities -/

/-- `X ≤ c Y` as quadratic forms. -/
def Below (X : Matrix ι ι ℝ) (c : ℝ) (Y : Matrix ι ι ℝ) : Prop := ∀ y, qf X y ≤ c * qf Y y

variable {c d : ℝ}

lemma Below.trans (h : Below ρ c N) (h' : Below N d N') (hc : 0 ≤ c) : Below ρ (c * d) N' := fun y => by
  --> ⊢ qf ρ y ≤ c * d * qf N' y
  grw [h y, h' y, mul_assoc]

lemma Below.mono (h : Below ρ c N) (hN : N.PosSemidef) (hc : c ≤ d) : Below ρ d N := fun y =>
  (h y).trans (mul_le_mul_of_nonneg_right hc (qf_nonneg hN y))

lemma Below.sandwich (h : Below ρ c N) (A : Matrix κ ι ℝ) : Below (A * ρ * Aᵀ) c (A * N * Aᵀ) := fun y => by
  --> ⊢ qf (A * ρ * Aᵀ) y ≤ c * qf (A * N * Aᵀ) y
  simpa only [qf_sandwich] using h _

lemma IsCP.below (h : IsCP E) (hρ : Below ρ c N) : Below (act E ρ) c (act E N) := fun y =>
  InCone.le h (fun E => qf (act E ρ) y) (fun E => c * qf (act E N) y) (by rg_linear) (by rg_linear) fun K => by
    --> ⊢ qf (act (kroneckerMap (fun x1 x2 => x1 * x2) K K) ρ) y ≤ c * qf (act (kroneckerMap (fun x1 x2 => x1 * x2) K K) N) y
    simpa only [kron_act] using hρ.sandwich K y

lemma IsCP.psd (h : IsCP E) (hρ : ρ.PosSemidef) : (act E ρ).PosSemidef := by
  have (x y : ι → ℝ) := InCone.le h (fun E => bf (act E ρ) x y) (fun E => bf (act E ρ) y x) (by rg_linear) (by rg_linear) fun K => by
    --> x y : ι → ℝ;  K : Matrix ι ι ℝ
    --> ⊢ bf (act (kroneckerMap (fun x1 x2 => x1 * x2) K K) ρ) x y ≤ bf (act (kroneckerMap (fun x1 x2 => x1 * x2) K K) ρ) y x
    simpa only [kron_act, bf_sandwich] using (bf_comm hρ _ _).le
  --> this : ∀ (x y : ι → ℝ), bf (act E ρ) x y ≤ bf (act E ρ) y x
  refine psd_of (ext fun i j => ?_) fun y => h (fun E => qf (act E ρ) y) (by rg_linear) fun K => ?_
  --> i j : ι  ⊢ (act E ρ)ᵀ i j = act E ρ i j
  · rw [transpose_apply, ← bf_single (act E ρ), ← bf_single (act E ρ)]; /-> ⊢ bf (act E ρ) (Pi.single j 1) (Pi.single i 1) = bf (act E ρ) (Pi.single i 1) (Pi.single j 1) -/ exact (this _ _).antisymm (this _ _)
  --> y : ι → ℝ;  K : Matrix ι ι ℝ
  --> ⊢ 0 ≤ qf (act ((fun K => kroneckerMap (fun x1 x2 => x1 * x2) K K) K) ρ) y
  · simpa only [kron_act, qf_sandwich] using qf_nonneg hρ _

/-- Everything below a supersolution stays below it. -/
lemma Below.evolve (h : Below ρ c N) (hN : Below (lin S S N) σ N) (hc : 0 ≤ c) (ht : 0 ≤ t) :
    Below (act (ev S S t) ρ) (c * Real.exp (σ * t)) N :=
  ((isCP_ev S ht).below h).trans (fun y => by
    --> ⊢ qf (act (ev S S t) N) y ≤ Real.exp (σ * t) * qf N y
    simpa only [ev_zero, one_act, qf] using gronwall σ ht (fun s => (hasD_act S S N s).bf y y) fun s h0 _ => by
      --> s : ℝ;  h0 : 0 ≤ s;  x✝ : s ≤ t
      --> ⊢ bf (lin S S (act (ev S S s) N)) y y ≤ σ * bf (act (ev S S s) N) y y
      rw [lin_ev]; exact (isCP_ev S h0).below hN y) hc

lemma IsCP.trace_le (h : IsCP E) (hN : N.PosDef) (hk : Below (act E N) c N) : E.trace ≤ (Fintype.card ι : ℝ) ^ 2 * c := by
  obtain ⟨u, hu, e⟩ := exists_onb hN
  --> u : ι → ι → ℝ;  hu : ∀ (i : ι), qf N (u i) = 1;  e : ∑ i, vecMulVec (N *ᵥ u i) (u i) = 1
  refine (InCone.le h trace (fun E => Fintype.card ι * ∑ i, qf (act E N) (u i))
    (by rg_linear) (by rg_linear) fun K => ?_).trans ?_
  --> K : Matrix ι ι ℝ
  --> ⊢ (kroneckerMap (fun x1 x2 => x1 * x2) K K).trace ≤ ↑(Fintype.card ι) * ∑ i, qf (act (kroneckerMap (fun x1 x2 => x1 * x2) K K) N) (u i)
  · have : K.trace = ∑ i, bf N (Kᵀ *ᵥ u i) (u i) := by
      conv_lhs => rw [← mul_one K, ← e, Finset.mul_sum, trace_sum]
      --> ⊢ ∑ i, (K * vecMulVec (N *ᵥ u i) (u i)).trace = ∑ i, bf N (Kᵀ *ᵥ u i) (u i)
      simp only [mul_vecMulVec, trace_vecMulVec, bf, dot_transpose, dotProduct_comm (u _)]
    simp only [kron_act, qf_sandwich, trace_kronecker]
    --> ⊢ K.trace * K.trace ≤ ↑(Fintype.card ι) * ∑ x, qf N (Kᵀ *ᵥ u x)
    grw [← sq, this, sq_sum_le_card_mul_sum_sq, Finset.card_univ]
    --> ⊢ ↑(Fintype.card ι) * ∑ i, bf N (Kᵀ *ᵥ u i) (u i) ^ 2 ≤ ↑(Fintype.card ι) * ∑ x, qf N (Kᵀ *ᵥ u x)
    gcongr with i
    --> i : ι;  a✝ : i ∈ Finset.univ  ⊢ bf N (Kᵀ *ᵥ u i) (u i) ^ 2 ≤ qf N (Kᵀ *ᵥ u i)
    grw [bf_sq_le hN.posSemidef, hu, mul_one]
  --> ⊢ ↑(Fintype.card ι) * ∑ i, qf (act E N) (u i) ≤ ↑(Fintype.card ι) ^ 2 * c
  · rw [sq, mul_assoc]
    --> ⊢ ↑(Fintype.card ι) * ∑ i, qf (act E N) (u i) ≤ ↑(Fintype.card ι) * (↑(Fintype.card ι) * c)
    gcongr
    --> ⊢ ∑ i, qf (act E N) (u i) ≤ ↑(Fintype.card ι) * c
    simpa [hu] using Finset.sum_le_sum (s := .univ) fun i _ => hk (u i)

/-- The same for a supersolution that depends on time. -/
lemma Below.evolve' {Y : ℝ → Matrix ι ι ℝ} (h : Below ρ c (Y 0)) {Y' : ℝ → Matrix ι ι ℝ} (hY : ∀ s, HasD Y (Y' s) s)
    (H : ∀ s, 0 ≤ s → Below (lin S S (Y s) - Y' s) σ (Y s)) (hc : 0 ≤ c) (ht : 0 ≤ t) :
    Below (act (ev S S t) ρ) (c * Real.exp (σ * t)) (Y t) :=
  ((isCP_ev S ht).below h).trans (fun y => by
    --> ⊢ qf (act (ev S S t) (Y 0)) y ≤ Real.exp (σ * t) * qf (Y t) y
    have := gronwall (-σ) ht (fun s => (((hY s).back S S t).bf y y).fun_neg) fun s h0 hs => by
      --> s : ℝ;  h0 : 0 ≤ s;  hs : s ≤ t
      --> ⊢ -bf (act (ev S S (t - s)) (Y' s - lin S S (Y s))) y y ≤ -σ * -bf (act (ev S S (t - s)) (Y s)) y y
      have := (isCP_ev S (sub_nonneg.2 hs)).below (H s h0) y
      --> this : qf (act (ev S S (t - s)) (lin S S (Y s) - Y' s)) y ≤ σ * qf (act (ev S S (t - s)) (Y s)) y
      simp only [qf, act_sub, bf_sub] at this ⊢
      --> this : bf (act (ev S S (t - s)) (lin S S (Y s))) y y - bf (act (ev S S (t - s)) (Y' s)) y y ≤ σ * bf (act (ev S S (t - s)) (Y s)) y y
      --> ⊢ -(bf (act (ev S S (t - s)) (Y' s)) y y - bf (act (ev S S (t - s)) (lin S S (Y s))) y y) ≤ …
      linarith only [this]
    --> this : -bf (act (ev S S (t - t)) (Y t)) y y ≤ Real.exp (-σ * t) * -bf (act (ev S S (t - 0)) (Y 0)) y y
    simp only [sub_self, sub_zero, ev_zero, one_act, mul_neg, neg_le_neg_iff, neg_mul, Real.exp_neg] at this
    --> this : (Real.exp (σ * t))⁻¹ * bf (act (ev S S t) (Y 0)) y y ≤ bf (Y t) y y
    exact (inv_mul_le_iff₀ (Real.exp_pos _)).1 this) hc

/-! ## The ring theorem -/

/-- Damps the component `w ⬝ᵥ x` in the direction `v`. -/
def kill (S : Sys ι ι) (v w : ι → ℝ) : Sys ι ι := ⟨S.Q - vecMulVec v w, S.R⟩

lemma vecMulVec_mulVec' (v : ι → ℝ) (w x : κ → ℝ) : vecMulVec v w *ᵥ x = (w ⬝ᵥ x) • v := by
  ext i; simp only [mulVec, dotProduct, vecMulVec_apply, Pi.smul_apply, smul_eq_mul, Finset.sum_mul]
  --> i : ι  ⊢ ∑ i_1, v i * w i_1 * x i_1 = ∑ i_1, w i_1 * x i_1 * v i
  exact Finset.sum_congr rfl fun _ _ => by ring

lemma diss_kill (S : Sys ι ι) (N : Matrix ι ι ℝ) (v w x : ι → ℝ) :
    diss (kill S v w) N x = diss S N x - 2 * (v ⬝ᵥ x) * bf N x w := by
  simp only [diss, kill, transpose_sub, transpose_vecMulVec, sub_mulVec, vecMulVec_mulVec', bf_sub_right, bf_smul_right]
  --> ⊢ 2 * (bf N x (S.Qᵀ *ᵥ x) - v ⬝ᵥ x * bf N x w) + qf N (S.Rᵀ *ᵥ x) = 2 * bf N x (S.Qᵀ *ᵥ x) + qf N (S.Rᵀ *ᵥ x) - 2 * v ⬝ᵥ x * bf N x w
  ring

/-- Selects the coordinates `e i`. -/
def sel (e : ι → κ) : Matrix ι κ ℝ := of fun i p => if e i = p then 1 else 0

lemma sel_mulVec (e : ι → κ) (v : κ → ℝ) : sel e *ᵥ v = v ∘ e := by ext; /-> x✝ : ι  ⊢ (sel e *ᵥ v) x✝ = (v ∘ e) x✝ -/ simp [sel, mulVec, dotProduct]

lemma sel_mul {ν : Type} (e : ι → κ) (X : Matrix κ ν ℝ) : sel e * X = X.submatrix e id :=
  ext fun i j => congrFun (sel_mulVec e (X · j)) i

lemma psd_vec (v : ι → ℝ) : (vecMulVec v v).PosSemidef := psd_of (transpose_vecMulVec ..) fun _ => by
  rw [qf_vecMulVec]; exact sq_nonneg _

lemma psd_sandwich (h : N.PosSemidef) (B : Matrix κ ι ℝ) : (B * N * Bᵀ).PosSemidef := by
  simpa using h.mul_mul_conjTranspose_same B

/-- The transfer matrices of two states, with the mixed one in the middle. -/
abbrev Joint (E : Matrix (ι × ι) (ι × ι) ℝ) (M : Matrix (ι × κ) (ι × κ) ℝ) (E' : Matrix (κ × κ) (κ × κ) ℝ) : Prop :=
  InCone (fun K : Matrix ι ι ℝ × Matrix κ κ ℝ => (K.1 ⊗ₖ K.1, K.1 ⊗ₖ K.2, K.2 ⊗ₖ K.2)) (E, M, E')

variable {M M' : Matrix (ι × κ) (ι × κ) ℝ} {E' F' : Matrix (κ × κ) (κ × κ) ℝ} {T : Sys κ κ} {n : ℝ}

lemma joint_kron (K : Matrix ι ι ℝ) (K' : Matrix κ κ ℝ) : Joint (K ⊗ₖ K) (K ⊗ₖ K') (K' ⊗ₖ K') := fun _ _ h => h (K, K')

lemma Joint.mul (h : Joint E M E') (h' : Joint F M' F') : Joint (E * F) (M * M') (E' * F') :=
  InCone.map h (· * (F, M', F')) ⟨fun _ _ => add_mul .., fun _ _ => smul_mul_assoc ..⟩ fun K =>
    InCone.map h' (_ * ·) ⟨fun _ _ => mul_add .., fun _ _ => mul_smul_comm ..⟩ fun K' => by
      simp only [Prod.mk_mul_mk, ← mul_kronecker_mul]; /-> ⊢ InCone (fun K => (kroneckerMap (fun x1 x2 => x1 * x2) K.1 K.1, kroneckerMap (fun x1 x2 => x1 * x2) K.1 K.2, kroneckerMap (fun x1 x2 => x1 * x2) K.2 K.2)) (kroneckerMap (fun x1 x2 => x1 * x2) (K.1 * K'.1) (K.1 * K'.1), kroneckerMap (fun x1 x2 => x1 * x2) (K.1 * K'.1) (K.2 * K'.2), kroneckerMap (fun x1 x2 => x1 * x2) (K.2 * K'.2) (K.2 * K'.2)) -/ exact joint_kron _ _

lemma joint_ev (S : Sys ι ι) (T : Sys κ κ) (ht : 0 ≤ t) : Joint (ev S S t) (ev S T t) (ev T T t) := by
  let P : Sys (ι ⊕ κ) (ι ⊕ κ) := ⟨fromBlocks S.Q 0 0 T.Q, fromBlocks S.R 0 0 T.R⟩
  have h1 : Hom P S (sel .inl) := by constructor <;> ext _ (_ | _) <;> simp [P, sel, mul_apply]
  have h2 : Hom P T (sel .inr) := by constructor <;> ext _ (_ | _) <;> simp [P, sel, mul_apply]
  have e {α β : Type} [Fintype α] [DecidableEq α] [Fintype β] [DecidableEq β] {A B} {f : α → _} {g : β → _}
      (hf : Hom P A (sel f)) (hg : Hom P B (sel g)) (i : f.Injective) (j : g.Injective) :
      ev A B t = (ev P P t).submatrix (Prod.map f g) (Prod.map f g) := by
    ext ⟨a, b⟩ ⟨c, d⟩
    --> a : α;  b : β;  c : α;  d : β
    --> ⊢ ev A B t (a, b) (c, d) = (ev P P t).submatrix (Prod.map f g) (Prod.map f g) (a, b) (c, d)
    simpa [sel, mul_apply, Fintype.sum_prod_type, i.eq_iff, j.eq_iff] using congrFun₂ (hf.kron_ev hg t).symm (a, b) (f c, g d)
  have i := @Sum.inl_injective ι κ; have j := @Sum.inr_injective ι κ
  --> i : Function.Injective Sum.inl;  j : Function.Injective Sum.inr
  rw [e h1 h1 i i, e h1 h2 i j, e h2 h2 j j]
  --> ⊢ Joint ((ev P P t).submatrix (Prod.map Sum.inl Sum.inl) (Prod.map Sum.inl Sum.inl)) ((ev P P t).submatrix (Prod.map Sum.inl Sum.inr) (Prod.map Sum.inl Sum.inr)) ((ev P P t).submatrix (Prod.map Sum.inr Sum.inr) (Prod.map Sum.inr Sum.inr))
  exact InCone.map (isCP_ev P ht) (fun E => (E.submatrix _ _, E.submatrix _ _, E.submatrix _ _)) ⟨fun _ _ => rfl, fun _ _ => rfl⟩
    fun K => joint_kron K.toBlocks₁₁ K.toBlocks₂₂

lemma Joint.abs_le (h : Joint E M E') (h1 : 0 ≤ c ∧ E.trace ≤ c ^ 2) (h2 : 0 ≤ n ∧ E'.trace ≤ n ^ 2) : |M.trace| ≤ c * n := by
  have := discrim_le_zero (a := c ^ 2) (b := 2 * M.trace) (c := n ^ 2) fun x => by
    --> x : ℝ  ⊢ 0 ≤ c ^ 2 * (x * x) + 2 * M.trace * x + n ^ 2
    have := h (fun p => x ^ 2 * p.1.trace + 2 * x * p.2.1.trace + p.2.2.trace)
      ⟨fun _ _ => by simp only [Prod.fst_add, Prod.snd_add, trace_add]; /-> x✝¹ x✝ : Matrix (ι × ι) (ι × ι) ℝ × Matrix (ι × κ) (ι × κ) ℝ × Matrix (κ × κ) (κ × κ) ℝ  ⊢ x ^ 2 * (x✝¹.1.trace + x✝.1.trace) + 2 * x * (x✝¹.2.1.trace + x✝.2.1.trace) + (x✝¹.2.2.trace + x✝.2.2.trace) = x ^ 2 * x✝¹.1.trace + 2 * x * x✝¹.2.1.trace + x✝¹.2.2.trace + (x ^ 2 * x✝.1.trace + 2 * x * x✝.2.1.trace + x✝.2.2.trace) -/ ring,
        fun _ _ => by simp only [Prod.smul_fst, Prod.smul_snd, trace_smul, smul_eq_mul]; /-> x✝ : Matrix (ι × ι) (ι × ι) ℝ × Matrix (ι × κ) (ι × κ) ℝ × Matrix (κ × κ) (κ × κ) ℝ  ⊢ x ^ 2 * (x✝¹ * x✝.1.trace) + 2 * x * (x✝¹ * x✝.2.1.trace) + x✝¹ * x✝.2.2.trace = x✝¹ * (x ^ 2 * x✝.1.trace + 2 * x * x✝.2.1.trace + x✝.2.2.trace) -/ ring⟩
      fun K => by simp only [trace_kronecker]; /-> K : Matrix ι ι ℝ × Matrix κ κ ℝ  ⊢ 0 ≤ x ^ 2 * (K.1.trace * K.1.trace) + 2 * x * (K.1.trace * K.2.trace) + K.2.trace * K.2.trace -/ linear_combination sq_nonneg (x * K.1.trace + K.2.trace)
    --> this : 0 ≤ x ^ 2 * (E, M, E').1.trace + 2 * x * (E, M, E').2.1.trace + (E, M, E').2.2.trace
    linear_combination this + x ^ 2 * h1.2 + h2.2
  --> this : discrim (c ^ 2) (2 * M.trace) (n ^ 2) ≤ 0
  rw [discrim] at this
  --> this : (2 * M.trace) ^ 2 - 4 * c ^ 2 * n ^ 2 ≤ 0
  exact abs_le_of_sq_le_sq (by linear_combination this / 4) (mul_nonneg h1.1 h2.1)

/-- The norm of `Tr [B Ψ_S]` is at most `n`. -/
def NormLE (L : ℝ) (S : Sys ι ι) (B : Matrix ι ι ℝ) (n : ℝ) : Prop := 0 ≤ n ∧ ringSq L S B ≤ n ^ 2

variable {B : Matrix ι ι ℝ} {B' : Matrix κ κ ℝ}

lemma NormLE.ip_le (h : NormLE t S B c) (h' : NormLE t T B' n) (ht : 0 ≤ t) : |ringIP t S B T B'| ≤ c * n :=
  ((joint_kron B B').mul (joint_ev S T ht)).abs_le h h'

lemma ringSq_le_of (h : ∀ n, NormLE t S B n → ringIP t S B S B ≤ c * n) : ringSq t S B ≤ c ^ 2 := by
  refine (le_total _ 0).elim (·.trans (sq_nonneg c)) fun h0 => ?_
  --> h0 : 0 ≤ ringSq t S B
  have e := Real.sq_sqrt h0
  --> e : √(ringSq t S B) ^ 2 = ringSq t S B
  have : ringSq t S B ≤ _ := h _ ⟨Real.sqrt_nonneg _, e.ge⟩
  --> this : ringSq t S B ≤ c * √(ringSq t S B)
  linear_combination 2 * this + sq_nonneg (c - √(ringSq t S B)) + e

lemma Below.ringSq_le (h : Below (B * N * Bᵀ) c N) (hN : N.PosDef) (hS : Below (lin S S N) σ N) (hc : 0 ≤ c) (ht : 0 ≤ t) :
    ringSq t S B ≤ (Fintype.card ι : ℝ) ^ 2 * (c * Real.exp (σ * t)) := by
  refine (trace_mul_comm ..).trans_le (((isCP_ev S ht).mul (isCP_kron B)).trace_le hN ?_)
  --> ⊢ Below (act (ev S S t * kroneckerMap (fun x1 x2 => x1 * x2) B B) N) (c * Real.exp (σ * t)) N
  rw [mul_act, kron_act]; /-> ⊢ Below (act (ev S S t) (B * N * Bᵀ)) (c * Real.exp (σ * t)) N -/ exact h.evolve hS hc ht

lemma duhamel {K : Sys ι ι} {v w : ι → ℝ} (hK : K = kill S v w) (hE : Joint E M E') (hn : 0 ≤ n ∧ (E' * ev T T t).trace ≤ n ^ 2)
    (ht : 0 ≤ t) {a a' : ℝ → ℝ} (ha : ∀ s, HasDerivAt a (a' s) s)
    (h : ∀ s, 0 ≤ s → s ≤ t → 0 ≤ a' s ∧ qf (act (ev K K s) (act E (act (ev S S (t - s)) (vecMulVec v v)))) w ≤ a' s ^ 2) :
    |(M * ev S T t).trace - (M * ev K T t).trace| ≤ (a t - a 0) * n := by
  have hgen : gen K T = gen S T - vecMulVec v w ⊗ₖ 1 := by
    ext; simp only [gen, hK, kill, Matrix.add_apply, Matrix.sub_apply, kroneckerMap_apply]; /-> i✝ j✝ : ι × κ  ⊢ (S.Q i✝.1 j✝.1 - vecMulVec v w i✝.1 j✝.1) * 1 i✝.2 j✝.2 + 1 i✝.1 j✝.1 * T.Q i✝.2 j✝.2 + S.R i✝.1 j✝.1 * T.R i✝.2 j✝.2 = S.Q i✝.1 j✝.1 * 1 i✝.2 j✝.2 + 1 i✝.1 j✝.1 * T.Q i✝.2 j✝.2 + S.R i✝.1 j✝.1 * T.R i✝.2 j✝.2 - vecMulVec v w i✝.1 j✝.1 * 1 i✝.2 j✝.2 -/ ring
  have hF (s : ℝ) : HasDerivAt (fun s => (ev K T s * M * ev S T (t - s)).trace)
      (-(vecMulVec v w ⊗ₖ 1 * (ev K T s * M * ev S T (t - s))).trace) s := by
    refine (((hasD_ev K T s).mul (hasD_const M s)).mul (hasD_ev S T (t - s)).reflect).trace.congr_deriv ?_
    --> ⊢ ((gen K T * ev K T s * M + ev K T s * 0) * ev S T (t - s) + ev K T s * M * -(gen S T * ev S T (t - s))).trace = -…
    rw [gen_ev S T, mul_neg, ← mul_assoc, trace_add, trace_neg, trace_mul_comm _ (gen S T), hgen]
    --> ⊢ (((gen S T - …) * ev K T s * M + ev K T s * 0) * ev S T (t - s)).trace + -(gen S T * (ev K T s * M * ev S T (t - s))).trace = -(kroneckerMap (fun x1 x2 => x1 * x2) (vecMulVec v w) 1 * (ev K T s * M * ev S T (t - s))).trace
    simp only [mul_zero, add_zero, sub_mul, trace_sub, mul_assoc]; /-> ⊢ (gen S T * (ev K T s * (M * ev S T (t - s)))).trace - (… * (ev K T s * (M * ev S T (t - s)))).trace + -(gen S T * (ev K T s * (M * ev S T (t - s)))).trace = -(… * (ev K T s * (M * ev S T (t - s)))).trace -/ ring
  have H (s h0 hs) := abs_le.1 <| ((joint_kron (vecMulVec v w) 1).mul (((joint_ev K T h0).mul hE).mul
    (joint_ev S T (sub_nonneg.2 hs)))).abs_le (by rw [trace_rankOne, mul_act, mul_act]; exact h s h0 hs) (n := n)
    (by rwa [one_kronecker_one, one_mul, trace_mul_cycle, ← ev_add, sub_add_cancel, trace_mul_comm])
  --> H : ∀ (s : ℝ), 0 ≤ s → s ≤ t → -(a' s * n) ≤ (kroneckerMap (fun x1 x2 => x1 * x2) (vecMulVec v w) 1 * (ev K T s * M * ev S T (t - s))).trace ∧ (kroneckerMap (fun x1 x2 => x1 * x2) (vecMulVec v w) 1 * (ev K T s * M * ev S T (t - s))).trace ≤ a' s * n
  have h1 := le_of_deriv_nonpos ht (fun s => (hF s).fun_sub ((ha s).mul_const n)) fun s h0 hs => by linear_combination (H s h0 hs).1
  --> h1 : (ev K T t * M * ev S T (t - t)).trace - a t * n ≤ (ev K T 0 * M * ev S T (t - 0)).trace - a 0 * n
  have h2 := le_of_deriv_nonpos ht (fun s => (hF s).fun_neg.fun_sub ((ha s).mul_const n)) fun s h0 hs => by linear_combination (H s h0 hs).2
  --> h2 : -(ev K T t * M * ev S T (t - t)).trace - a t * n ≤ -(ev K T 0 * M * ev S T (t - 0)).trace - a 0 * n
  simp only [sub_self, ev_zero, mul_one, one_mul, sub_zero, trace_mul_comm _ M] at h1 h2
  --> h1 : (M * ev K T t).trace - a t * n ≤ (M * ev S T t).trace - a 0 * n
  --> h2 : -(M * ev K T t).trace - a t * n ≤ -(M * ev S T t).trace - a 0 * n
  exact abs_le.2 ⟨by linear_combination h1, by linear_combination h2⟩

end
end Phi.Rg
end

section -- Phi.Rg.Order
/-! # The maximum principle: relaxation and mixing -/

namespace Phi.Rg
noncomputable section
open Matrix Filter Topology Set

lemma max_principle {X : Type} [NormedAddCommGroup X] [NormedSpace ℝ X] [ProperSpace X] {φ φ' : ℝ → X → ℝ}
    (hd : ∀ t x, HasDerivAt (φ · x) (φ' t x) t) (hc : Continuous fun p : ℝ × X => φ p.1 p.2)
    (hs : ∀ t (c : ℝ) x, φ t (c • x) = c ^ 2 * φ t x) (h0 : ∀ x ≠ 0, 0 < φ 0 x)
    (h : ∀ t x, 0 ≤ t → x ≠ 0 → (∀ s, 0 ≤ s → s ≤ t → ∀ y, 0 ≤ φ s y) → φ t x = 0 → 0 < φ' t x)
    {T : ℝ} (hT : 0 ≤ T) : ∀ x, 0 ≤ φ T x := by
  have sph (t : ℝ) (H : ∀ x, ‖x‖ = 1 → 0 < φ t x) (x : X) : 0 ≤ φ t x := by
    rcases eq_or_ne x 0 with rfl | hx
    --> ⊢ 0 ≤ φ t 0
    · simpa using (hs t 0 0).ge
    --> hx : x ≠ 0
    exact (pos_of_mul_pos_right ((H _ (norm_smul_inv_norm (𝕜 := ℝ) hx)).trans_eq (hs ..)) (sq_nonneg _)).le
  refine sph T fun x₀ hx₀ => lt_of_not_ge fun H => ?_
  --> x₀ : X;  hx₀ : ‖x₀‖ = 1;  H : φ T x₀ ≤ 0  ⊢ False
  obtain ⟨⟨t, x⟩, ⟨⟨⟨t0, tT⟩, hx⟩, (hφ : φ t x ≤ 0)⟩, hm⟩ :=
    (((isCompact_Icc (a := 0) (b := T)).prod (isCompact_sphere (0 : X) 1)).inter_right
      (isClosed_le hc continuous_zero)).exists_isMinOn ⟨(T, x₀), ⟨⟨hT, le_rfl⟩, mem_sphere_zero_iff_norm.2 hx₀⟩, H⟩
      continuousOn_fst
  --> t : ℝ;  x : X;  hm : IsMinOn Prod.fst (Icc 0 T ×ˢ Metric.sphere 0 1 ∩ {b | φ b.1 b.2 ≤ 0 b}) (t, x)
  --> hφ : φ t x ≤ 0;  hx : (t, x).2 ∈ Metric.sphere 0 1;  t0 : 0 ≤ (t, x).1;  tT : (t, x).1 ≤ T
  have x0 : x ≠ 0 := ne_zero_of_mem_unit_sphere ⟨x, hx⟩
  have pos (s : ℝ) (s0 : 0 ≤ s) (st : s < t) := sph s fun y hy => lt_of_not_ge fun H =>
    st.not_ge (hm (a := (s, y)) ⟨⟨⟨s0, st.le.trans tT⟩, mem_sphere_zero_iff_norm.2 hy⟩, H⟩)
  --> pos : ∀ (s : ℝ), 0 ≤ s → s < t → ∀ (x : X), 0 ≤ φ s x
  have tp : 0 < t := t0.lt_of_ne' fun e : t = 0 => (h0 x x0).not_ge (by rwa [e] at hφ)
  have near : ∀ᶠ s in 𝓝[<] t, s ∈ Ioo 0 t := Ioo_mem_nhdsLT tp
  have post (y : X) : 0 ≤ φ t y :=
    ge_of_tendsto (hd t y).continuousAt.continuousWithinAt (near.mono fun s H => pos s H.1.le H.2 y)
  refine (h t x t0 x0 (fun s s0 st => st.lt_or_eq.elim (pos s s0) (· ▸ post)) (hφ.antisymm (post x))).not_ge
    (le_of_tendsto ((hd t x).tendsto_slope.mono_left (nhdsLT_le_nhdsNE t)) (near.mono fun s H => ?_))
  --> s : ℝ;  H : s ∈ Ioo 0 t  ⊢ slope (fun x_1 => φ x_1 x) t s ≤ 0
  rw [slope_def_field]
  --> ⊢ (φ s x - φ t x) / (s - t) ≤ 0
  exact div_nonpos_of_nonneg_of_nonpos (sub_nonneg.2 (hφ.trans (pos s H.1.le H.2 x))) (sub_nonpos.2 H.2.le)

lemma first_order {A B C : ℝ} (h : ∀ t, 0 ≤ A * (t * t) + 2 * (C - B) * t + 0) : B = C := by
  have := discrim_le_zero h
  --> this : discrim A (2 * (C - B)) 0 ≤ 0
  rw [discrim, mul_zero, sub_zero] at this
  --> this : (2 * (C - B)) ^ 2 ≤ 0
  linarith only [(sq_nonpos_iff _).1 this]

variable {ι κ : Type} [Fintype ι] [DecidableEq ι] [Fintype κ] [DecidableEq κ] {P : Sys κ κ} {S : Sys ι ι}
  {V ρ : Matrix κ κ ℝ} {F : Matrix ι ι ℝ} {X Y : Matrix κ ι ℝ} {u : κ → ℝ} {w : ι → ℝ} {Γ a t c₀ d : ℝ}

lemma continuous_bf {α : Type} [TopologicalSpace α] {A : α → Matrix κ ι ℝ} {y : α → κ → ℝ} {z : α → ι → ℝ}
    (hA : Continuous A) (hy : Continuous y) (hz : Continuous z) : Continuous fun p => bf (A p) (y p) (z p) :=
  hy.dotProduct (hA.matrix_mulVec hz)

lemma continuous_act {α : Type} [TopologicalSpace α] {f : α → ℝ} (hf : Continuous f) :
    Continuous fun p => act (ev P S (f p)) X :=
  continuous_matrix fun i k => (Differentiable.continuous fun t => (hasD_act P S X t i k).differentiableAt).comp hf

attribute [local fun_prop] continuous_bf continuous_act

/-- A Lyapunov function with a rank one source. -/
structure Tame (P : Sys κ κ) (V : Matrix κ κ ℝ) (u : κ → ℝ) (Γ a : ℝ) : Prop where
  pd : V.PosDef
  hub : ∀ y, bf V y u = u ⬝ᵥ y
  unit : qf V u = 1
  nonneg : 0 ≤ a
  diss : ∀ y, diss P V y ≤ a * (u ⬝ᵥ y) ^ 2 - Γ * qf V y

lemma Tame.sq_le (h : Tame P V u Γ a) (y : κ → ℝ) : (u ⬝ᵥ y) ^ 2 ≤ qf V y := by
  grw [← h.hub, bf_sq_le h.pd.posSemidef, h.unit, mul_one]

lemma Tame.growth (h : Tame P V u Γ a) : Below (lin P P V) (a - Γ) V := fun y => by
  --> ⊢ qf (lin P P V) y ≤ (a - Γ) * qf V y
  have := h.nonneg
  --> this : 0 ≤ a
  grw [qf_lin P (psd_transpose h.pd.posSemidef), h.diss, h.sq_le, sub_mul]

lemma Tame.kill (h : Tame P V u Γ a) {v : κ → ℝ} (H : ∀ y, a * (u ⬝ᵥ y) * (u ⬝ᵥ y - v ⬝ᵥ y) ≤ (Γ - d) * qf V y) :
    Below (lin (kill P v ((a / 2) • u)) (kill P v ((a / 2) • u)) V) (-d) V := fun y => by
  --> ⊢ qf (lin (Rg.kill P v ((a / 2) • u)) (Rg.kill P v ((a / 2) • u)) V) y ≤ -d * qf V y
  rw [qf_lin _ (psd_transpose h.pd.posSemidef), diss_kill, bf_smul_right, h.hub]
  --> ⊢ Rg.diss P V y - 2 * v ⬝ᵥ y * (a / 2 * u ⬝ᵥ y) ≤ -d * qf V y
  linarith only [h.diss y, H y]

lemma Tame.vec (h : Tame P V u Γ a) (ht : 0 ≤ t) : Below (act (ev P P t) (vecMulVec u u)) (1 * Real.exp ((a - Γ) * t)) V :=
  .evolve (fun y => by rw [qf_vecMulVec, one_mul]; exact h.sq_le y) h.growth zero_le_one ht

lemma Tame.ringSq_one (T : Tame P V u Γ a) (Γ0 : 0 < Γ) (h : Γ ≤ a) (ht : 0 ≤ t) :
    ringSq t P 1 ≤ (a / Γ * √(Real.exp ((a - Γ) * t)) + Fintype.card κ * √(Real.exp (-Γ * t))) ^ 2 := ringSq_le_of fun n hn => by
  --> ⊢ ringIP t P 1 P 1 ≤ (a / Γ * √(Real.exp ((a - Γ) * t)) + ↑(Fintype.card κ) * √(Real.exp (-Γ * t))) * n
  have a0 := Γ0.trans_le h
  --> a0 : 0 < a
  have K := T.kill (v := u) (d := Γ) fun y => by simp
  --> K : Below (lin (Rg.kill P u ((a / 2) • u)) (Rg.kill P u ((a / 2) • u)) V) (-Γ) V
  have h1 := duhamel (S := P) (v := u) (w := (a / 2) • u) rfl (joint_kron 1 1) hn ht
    (fun s => ((hasDerivAt_exp_mul (-Γ / 2) s).const_mul (-(a / Γ * √(Real.exp ((a - Γ) * t))))).congr_deriv
      (g' := a / 2 * √(Real.exp ((a - Γ) * t)) * Real.exp (-Γ / 2 * s)) (by field)) fun s h0 hs => ⟨by positivity, by
    --> s : ℝ;  h0 : 0 ≤ s;  hs : s ≤ t
    --> ⊢ qf (act (ev (Rg.kill P u ((a / 2) • u)) (Rg.kill P u ((a / 2) • u)) s) (act (kroneckerMap (fun x1 x2 => x1 * x2) 1 1) (act (ev P P (t - s)) (vecMulVec u u)))) ((a / 2) • u) ≤ (a / 2 * √(Real.exp ((a - Γ) * t)) * Real.exp (-Γ / 2 * s)) ^ 2
    have := sub_nonneg.2 h
    --> this : 0 ≤ a - Γ
    grw [one_kronecker_one, one_act, (T.vec (sub_nonneg.2 hs)).evolve K (by positivity) h0 _, qf_smul_vec, T.unit, sub_le_self t h0,
      mul_pow, mul_pow, Real.sq_sqrt (Real.exp_nonneg _), ← Real.exp_nat_mul]
    --> ⊢ 1 * Real.exp ((a - Γ) * t) * Real.exp (-Γ * s) * ((a / 2) ^ 2 * 1) ≤ (a / 2) ^ 2 * Real.exp ((a - Γ) * t) * Real.exp (↑2 * (-Γ / 2 * s))
    apply le_of_eq; /-> ⊢ 1 * Real.exp ((a - Γ) * t) * Real.exp (-Γ * s) * ((a / 2) ^ 2 * 1) = (a / 2) ^ 2 * Real.exp ((a - Γ) * t) * Real.exp (↑2 * (-Γ / 2 * s)) -/ ring_nf⟩
  --> h1 : |(kroneckerMap (fun x1 x2 => x1 * x2) 1 1 * ev P P t).trace - (kroneckerMap (fun x1 x2 => x1 * x2) 1 1 * ev (Rg.kill P u ((a / 2) • u)) P t).trace| ≤ (-(a / Γ * √(Real.exp ((a - Γ) * t))) * Real.exp (-Γ / 2 * t) - -(a / Γ * √(Real.exp ((a - Γ) * t))) * Real.exp (-Γ / 2 * 0)) * n
  have h2 := NormLE.ip_le (B := 1) (c := Fintype.card κ * √(Real.exp (-Γ * t))) ⟨by positivity,
    (Below.ringSq_le (fun y => by simp) T.pd K zero_le_one ht).trans (by rw [mul_pow, Real.sq_sqrt (Real.exp_nonneg _), one_mul])⟩ hn ht
  --> h2 : |ringIP t (Rg.kill P u ((a / 2) • u)) 1 P 1| ≤ ↑(Fintype.card κ) * √(Real.exp (-Γ * t)) * n
  grw [mul_zero, Real.exp_zero, mul_nonpos_of_nonpos_of_nonneg (neg_nonpos.2 (by positivity)) (Real.exp_nonneg _)] at h1
  --> h1 : … ≤ (0 - … * 1) * n
  · simp only [ringIP, ev] at h1 h2 ⊢
    --> h1 : |(… * NormedSpace.exp (t • gen P P)).trace - (… * NormedSpace.exp (t • gen (Rg.kill P u ((a / 2) • u)) P)).trace| ≤ …
    --> h2 : |(kroneckerMap (fun x1 x2 => x1 * x2) 1 1 * NormedSpace.exp (t • gen (Rg.kill P u ((a / 2) • u)) P)).trace| ≤ …
    --> ⊢ (kroneckerMap (fun x1 x2 => x1 * x2) 1 1 * NormedSpace.exp (t • gen P P)).trace ≤ …
    linear_combination le_of_abs_le h1 + le_of_abs_le h2
  --> h1 : … ≤ (… - … * 1) * n  ⊢ 0 ≤ n
  · exact hn.1

lemma Tame.relax (h : Tame P V u Γ a) (hρ : ρ.PosSemidef) {c c' : ℝ → ℝ} (hc : ∀ t, HasDerivAt c (c' t) t)
    (hp : ∀ t, 0 < c t) (h0 : Below ρ c₀ V) (hc₀ : c₀ < c 0)
    (H : ∀ t, 0 ≤ t → (∀ s, 0 ≤ s → s ≤ t → Below (act (ev P P s) ρ) (c s) V) →
      a * qf (act (ev P P t) ρ) u < c' t + Γ * c t) (ht : 0 ≤ t) : Below (act (ev P P t) ρ) (c t) V := by
  have : Continuous c := Differentiable.continuous fun t => (hc t).differentiableAt
  refine fun y => sub_nonneg.1 <| max_principle (φ := fun t y => c t * qf V y - qf (act (ev P P t) ρ) y)
    (fun t y => ((hc t).mul_const _).sub ((hasD_act P P ρ t).bf y y)) (by unfold qf; /-> y : κ → ℝ  ⊢ Continuous fun p => c p.1 * bf V p.2 p.2 - bf (act (ev P P p.1) ρ) p.2 p.2 -/ fun_prop)
    (fun _ _ _ => by bf_simp; ring) (fun y hy => ?_) (fun t y ht hy B e => ?_) ht y
  --> y : κ → ℝ;  hy : y ≠ 0  ⊢ 0 < c 0 * qf V y - qf (act (ev P P 0) ρ) y
  · rw [ev_zero, one_act, sub_pos]; /-> ⊢ qf ρ y < c 0 * qf V y -/ exact (h0 y).trans_lt (mul_lt_mul_of_pos_right hc₀ (qf_pos h.pd hy))
  --> ht✝ : 0 ≤ t✝;  y : κ → ℝ;  hy : y ≠ 0
  --> B : ∀ (s : ℝ), 0 ≤ s → s ≤ t → ∀ (y : κ → ℝ), 0 ≤ c s * qf V y - qf (act (ev P P s) ρ) y
  --> e : c t * qf V y - qf (act (ev P P t) ρ) y = 0
  --> ⊢ 0 < c' t * qf V y - bf (lin P P (act (ev P P t) ρ)) y y
  simp only [sub_nonneg, sub_eq_zero] at B e
  --> B : ∀ (s : ℝ), 0 ≤ s → s ≤ t → ∀ (y : κ → ℝ), qf (act (ev P P s) ρ) y ≤ c s * qf V y
  --> e : c t * qf V y = qf (act (ev P P t) ρ) y
  replace H := mul_lt_mul_of_pos_right (H t ht B) (qf_pos h.pd hy)
  --> H : a * qf (act (ev P P t) ρ) u * qf V y < (c' t + Γ * c t) * qf V y
  replace B := B t ht le_rfl
  --> B : ∀ (y : κ → ℝ), qf (act (ev P P t) ρ) y ≤ c t * qf V y
  have hX := (isCP_ev P ht).psd hρ
  --> hX : (act (ev P P t) ρ).PosSemidef
  generalize act (ev P P t) ρ = X at *
  --> X : Matrix κ κ ℝ;  e : c t * qf V y = qf X y;  H : a * qf X u * qf V y < (c' t + Γ * c t) * qf V y
  --> B : ∀ (y : κ → ℝ), qf X y ≤ c t * qf V y;  hX : X.PosSemidef
  --> ⊢ 0 < c' t * qf V y - bf (lin P P X) y y
  have T (z : κ → ℝ) : bf X y z = c t * bf V y z := first_order (A := c t * qf V z - qf X z) fun k => by
    --> z : κ → ℝ;  k : ℝ  ⊢ 0 ≤ (c t * qf V z - qf X z) * (k * k) + 2 * (c t * bf V y z - bf X y z) * k + 0
    have := B (y + k • z)
    --> this : qf X (y + k • z) ≤ c t * qf V (y + k • z)
    simp only [qf_add_vec hX, qf_add_vec h.pd.posSemidef, qf_smul_vec, bf_smul_right] at this
    --> this : qf X y + 2 * (k * bf X y z) + k ^ 2 * qf X z ≤ c t * (qf V y + 2 * (k * bf V y z) + k ^ 2 * qf V z)
    linarith only [this, e]
  have C : c t * (u ⬝ᵥ y) ^ 2 ≤ qf V y * qf X u := le_of_mul_le_mul_left (by
    --> ⊢ c t * (c t * (u ⬝ᵥ y) ^ 2) ≤ c t * (qf V y * qf X u)
    have := bf_sq_le hX y u
    --> this : bf X y u ^ 2 ≤ qf X y * qf X u
    rw [T, h.hub, ← e] at this; linarith only [this]) (hp t)
  rw [← qf, qf_lin P (psd_transpose hX), Rg.diss, T]
  --> ⊢ 0 < c' t * qf V y - (2 * (c t * bf V y (P.Qᵀ *ᵥ y)) + qf X (P.Rᵀ *ᵥ y))
  have D := mul_le_mul_of_nonneg_left (h.diss y) (hp t).le
  --> D : c t * Rg.diss P V y ≤ c t * (a * (u ⬝ᵥ y) ^ 2 - Γ * qf V y)
  rw [Rg.diss] at D
  --> D : c t * (2 * bf V y (P.Qᵀ *ᵥ y) + qf V (P.Rᵀ *ᵥ y)) ≤ c t * (a * (u ⬝ᵥ y) ^ 2 - Γ * qf V y)
  linarith only [H, D, B (P.Rᵀ *ᵥ y), mul_le_mul_of_nonneg_left C h.nonneg]

/-- The operator norm of `X` is at most `c`. -/
def Dom (V : Matrix κ κ ℝ) (F : Matrix ι ι ℝ) (X : Matrix κ ι ℝ) (c : ℝ) : Prop :=
  ∀ y z, 2 * bf X y z ≤ c * (qf V y + qf F z)

lemma Dom.abs (h : Dom V F X d) (y z) : |bf X y z| ≤ d * (qf V y + qf F z) / 2 := by
  have := h (-y) z
  --> this : 2 * bf X (-y) z ≤ d * (qf V (-y) + qf F z)
  rw [bf_neg_left, qf_neg_vec] at this
  --> this : 2 * -bf X y z ≤ d * (qf V y + qf F z)
  exact abs_le.2 ⟨by linarith only [this], by linarith only [h y z]⟩

lemma Dom.abs_le (h : Dom V F X d) (hd : 0 ≤ d) {y z p q} (hy : qf V y ≤ p) (hz : qf F z ≤ q) :
    |bf X y z| ≤ d * √(p * q) := by
  have := discrim_le_zero (a := d * p) (b := -2 * bf X y z) (c := d * q) fun t => by
    --> t : ℝ  ⊢ 0 ≤ d * p * (t * t) + -2 * bf X y z * t + d * q
    have := h (t • y) z
    --> this : 2 * bf X (t • y) z ≤ d * (qf V (t • y) + qf F z)
    grw [bf_smul_left, qf_smul_vec, hy, hz] at this; /-> this : 2 * (t * bf X y z) ≤ d * (t ^ 2 * p + q) -/ linarith only [this]
  --> this : discrim (d * p) (-2 * bf X y z) (d * q) ≤ 0
  rw [discrim] at this
  --> this : (-2 * bf X y z) ^ 2 - 4 * (d * p) * (d * q) ≤ 0
  rw [← Real.sqrt_sq hd, ← Real.sqrt_mul (sq_nonneg d)]
  --> ⊢ |bf X y z| ≤ √(d ^ 2 * (p * q))
  exact Real.abs_le_sqrt (by linarith only [this])

lemma Dom.closed (h : ∀ c > d, Dom V F X c) : Dom V F X d := fun y z =>
  ge_of_tendsto (x := 𝓝[>] d) (continuous_id.mul continuous_const).continuousWithinAt
    (eventually_nhdsWithin_of_forall fun c hc => h c hc y z)

lemma Tame.mix (hV : Tame P V u Γ a) (hF : Tame S F w Γ a) {c c' : ℝ → ℝ} (hc : ∀ t, HasDerivAt c (c' t) t)
    (hp : ∀ t, 0 < c t) (h0 : Dom V F X c₀) (hc₀ : c₀ < c 0)
    (H : ∀ t, Dom V F (act (ev P S t) X) (c t) → a * (c t + |bf (act (ev P S t) X) u w|) < 2 * (c' t + Γ * c t))
    (ht : 0 ≤ t) : Dom V F (act (ev P S t) X) (c t) := by
  have : Continuous c := Differentiable.continuous fun t => (hc t).differentiableAt
  have V0 := hV.pd.posSemidef
  --> V0 : V.PosSemidef
  have F0 := hF.pd.posSemidef
  --> F0 : F.PosSemidef
  have pos (x : (κ → ℝ) × (ι → ℝ)) (hx : x ≠ 0) : 0 < qf V x.1 + qf F x.2 := (not_and_or.1 (mt Prod.ext_iff.2 hx)).elim
    (fun h => add_pos_of_pos_of_nonneg (qf_pos hV.pd h) (qf_nonneg F0 _))
    fun h => add_pos_of_nonneg_of_pos (qf_nonneg V0 _) (qf_pos hF.pd h)
  refine fun y z => sub_nonneg.1 <| max_principle (X := (κ → ℝ) × (ι → ℝ))
    (φ := fun t x => c t * (qf V x.1 + qf F x.2) - 2 * bf (act (ev P S t) X) x.1 x.2)
    (fun t y => ((hc t).mul_const _).sub (((hasD_act P S X t).bf _ _).const_mul 2)) (by unfold qf; /-> y : κ → ℝ;  z : ι → ℝ  ⊢ Continuous fun p => c p.1 * (bf V p.2.1 p.2.1 + bf F p.2.2 p.2.2) - 2 * bf (act (ev P S p.1) X) p.2.1 p.2.2 -/ fun_prop)
    (fun _ _ _ => by rw [Prod.smul_fst, Prod.smul_snd]; bf_simp; ring) (fun x hx => ?_) (fun t ⟨y, z⟩ ht hx B e => ?_) ht (y, z)
  --> y : κ → ℝ;  z : ι → ℝ;  x : (κ → ℝ) × (ι → ℝ);  hx : x ≠ 0
  --> ⊢ 0 < c 0 * (qf V x.1 + qf F x.2) - 2 * bf (act (ev P S 0) X) x.1 x.2
  · rw [ev_zero, one_act, sub_pos]; /-> ⊢ 2 * bf X x.1 x.2 < c 0 * (qf V x.1 + qf F x.2) -/ exact (h0 _ _).trans_lt (mul_lt_mul_of_pos_right hc₀ (pos x hx))
  --> ht✝ : 0 ≤ t✝;  x✝ : (κ → ℝ) × (ι → ℝ)
  --> B : ∀ (s : ℝ), 0 ≤ s → s ≤ t → ∀ (y : (κ → ℝ) × (ι → ℝ)), 0 ≤ c s * (qf V y.1 + qf F y.2) - 2 * bf (act (ev P S s) X) y.1 y.2
  --> y : κ → ℝ;  z : ι → ℝ;  hx : (y, z) ≠ 0
  --> e : c t * (qf V (y, z).1 + qf F (y, z).2) - 2 * bf (act (ev P S t) X) (y, z).1 (y, z).2 = 0
  --> ⊢ 0 < c' t * (qf V (y, z).1 + qf F (y, z).2) - 2 * bf (lin P S (act (ev P S t) X)) (y, z).1 (y, z).2
  replace B : Dom V F _ _ := fun y z => sub_nonneg.1 (B t ht le_rfl (y, z))
  --> B : Dom V F (act (ev P S t) X) (c t)
  replace H := mul_lt_mul_of_pos_right (H t B) (pos _ hx)
  --> H : … * (qf V (y, z).1 + qf F (y, z).2) < 2 * (c' t + Γ * c t) * (qf V (y, z).1 + qf F (y, z).2)
  replace hp := hp t
  --> hp : 0 < c t
  generalize act (ev P S t) X = X, c t = k at *
  --> h0 : Dom V F X✝ c₀;  k : ℝ;  e : k * (qf V (y, z).1 + qf F (y, z).2) - 2 * bf X (y, z).1 (y, z).2 = 0
  --> B : Dom V F X k
  --> H : a * (k + |bf X u w|) * (qf V (y, z).1 + qf F (y, z).2) < 2 * (c' t + Γ * k) * (qf V (y, z).1 + qf F (y, z).2)
  --> hp : 0 < k  ⊢ 0 < c' t * (qf V (y, z).1 + qf F (y, z).2) - 2 * bf (lin P S X) (y, z).1 (y, z).2
  dsimp only at e H ⊢
  --> e : k * (qf V y + qf F z) - 2 * bf X y z = 0
  --> H : a * (k + |bf X u w|) * (qf V y + qf F z) < 2 * (c' t + Γ * k) * (qf V y + qf F z)
  --> ⊢ 0 < c' t * (qf V y + qf F z) - 2 * bf (lin P S X) y z
  have T₁ (x : κ → ℝ) : bf X x z = k * bf V y x := first_order (A := k * qf V x) fun r => by
    --> x : κ → ℝ;  r : ℝ  ⊢ 0 ≤ k * qf V x * (r * r) + 2 * (k * bf V y x - bf X x z) * r + 0
    have := B (y + r • x) z
    --> this : 2 * bf X (y + r • x) z ≤ k * (qf V (y + r • x) + qf F z)
    simp only [qf_add_vec V0, qf_smul_vec, bf_smul_right, bf_smul_left, bf_add_left] at this
    --> this : 2 * (bf X y z + r * bf X x z) ≤ k * (qf V y + 2 * (r * bf V y x) + r ^ 2 * qf V x + qf F z)
    linarith only [this, e]
  have T₂ (x : ι → ℝ) : bf X y x = k * bf F z x := first_order (A := k * qf F x) fun r => by
    --> x : ι → ℝ;  r : ℝ  ⊢ 0 ≤ k * qf F x * (r * r) + 2 * (k * bf F z x - bf X y x) * r + 0
    have := B y (z + r • x)
    --> this : 2 * bf X y (z + r • x) ≤ k * (qf V y + qf F (z + r • x))
    simp only [qf_add_vec F0, qf_smul_vec, bf_smul_right, bf_add_right] at this
    --> this : 2 * (bf X y z + r * bf X y x) ≤ k * (qf V y + (qf F z + 2 * (r * bf F z x) + r ^ 2 * qf F x))
    linarith only [this, e]
  have C : 2 * k * ((u ⬝ᵥ y) ^ 2 + (w ⬝ᵥ z) ^ 2) ≤ (k + |bf X u w|) * (qf V y + qf F z) := by
    have h1 := B ((k + |bf X u w|) • y + (-2 * k * (u ⬝ᵥ y)) • u) ((-(k + |bf X u w|)) • z + (2 * k * (w ⬝ᵥ z)) • w)
    --> h1 : 2 * bf X ((k + |bf X u w|) • y + (-2 * k * u ⬝ᵥ y) • u) (-(k + |bf X u w|) • z + (2 * k * w ⬝ᵥ z) • w) ≤ k * (qf V ((k + |bf X u w|) • y + (-2 * k * u ⬝ᵥ y) • u) + qf F (-(k + |bf X u w|) • z + (2 * k * w ⬝ᵥ z) • w))
    simp only [qf_add_vec V0, qf_add_vec F0, qf_smul_vec, bf_smul_right, bf_smul_left, bf_add_left, bf_add_right, T₁ u, T₂ w,
      hV.hub, hF.hub, hV.unit, hF.unit, dotProduct_smul, smul_eq_mul] at h1
    --> h1 : 2 * (-(k + |bf X u w|) * ((k + |bf X u w|) * bf X y z + -2 * k * u ⬝ᵥ y * (k * u ⬝ᵥ y)) + 2 * k * w ⬝ᵥ z * ((k + |bf X u w|) * (k * w ⬝ᵥ z) + -2 * k * u ⬝ᵥ y * bf X u w)) ≤ k * ((k + |bf X u w|) ^ 2 * qf V y + 2 * (-2 * k * u ⬝ᵥ y * ((k + |bf X u w|) * u ⬝ᵥ y)) + (-2 * k * u ⬝ᵥ y) ^ 2 * 1 + ((-(k + |bf X u w|)) ^ 2 * qf F z + 2 * (2 * k * w ⬝ᵥ z * (-(k + |bf X u w|) * w ⬝ᵥ z)) + (2 * k * w ⬝ᵥ z) ^ 2 * 1))
    refine le_of_mul_le_mul_left ?_ (show 0 < 2 * k * (k + |bf X u w|) by positivity)
    --> ⊢ 2 * k * (k + |bf X u w|) * (2 * k * ((u ⬝ᵥ y) ^ 2 + (w ⬝ᵥ z) ^ 2)) ≤ 2 * k * (k + |bf X u w|) * ((k + |bf X u w|) * (qf V y + qf F z))
    linear_combination h1 - (k + |bf X u w|) ^ 2 * e + 2 * k ^ 2 * (u ⬝ᵥ y + w ⬝ᵥ z) ^ 2 * le_abs_self (bf X u w)
      + 2 * k ^ 2 * (u ⬝ᵥ y - w ⬝ᵥ z) ^ 2 * neg_le_abs (bf X u w)
  have D := mul_le_mul_of_nonneg_left (add_le_add (hV.diss y) (hF.diss z)) hp.le
  --> D : k * (Rg.diss P V y + Rg.diss S F z) ≤ k * (a * (u ⬝ᵥ y) ^ 2 - Γ * qf V y + (a * (w ⬝ᵥ z) ^ 2 - Γ * qf F z))
  rw [Rg.diss, Rg.diss] at D
  --> D : k * (2 * bf V y (P.Qᵀ *ᵥ y) + qf V (P.Rᵀ *ᵥ y) + (2 * bf F z (S.Qᵀ *ᵥ z) + qf F (S.Rᵀ *ᵥ z))) ≤ …
  rw [bf_lin, T₁, T₂]
  --> ⊢ 0 < c' t * (qf V y + qf F z) - 2 * (k * bf V y (P.Qᵀ *ᵥ y) + k * bf F z (S.Qᵀ *ᵥ z) + bf X (P.Rᵀ *ᵥ y) (S.Rᵀ *ᵥ z))
  linarith only [H, D, B (P.Rᵀ *ᵥ y) (S.Rᵀ *ᵥ z), mul_le_mul_of_nonneg_left C hV.nonneg]

end
end Phi.Rg
end

section -- Phi.Rg.Base
/-! # The certificate for the trial state, and Lyapunov functions of systems that extend it -/

namespace Phi.Rg
noncomputable section
open Matrix Kronecker Filter Topology Finset

variable {ι κ ν : Type} [Fintype ι] [DecidableEq ι] [Fintype κ] [DecidableEq κ] [Fintype ν] [DecidableEq ν]

/-- `V` is comparable to `diagonal n`. -/
structure Comp (V : Matrix κ κ ℝ) (n : κ → ℝ) (k₀ k₁ : ℝ) : Prop where
  symm : Vᵀ = V
  pos : ∀ p, 0 < n p
  lo : ∀ y, wq n y ≤ k₀ * qf V y
  hi : ∀ y, qf V y ≤ k₁ * wq n y

/-- A state in exact balanced canonical form, with a forward Lyapunov function.
Typically `Γ = 1.75`, `a = 1.773`, `z² = 1.1`, `k₀ = 1000`, `k₁ = 2`, `F = e₀e₀ᵀ + (1 - e₀e₀ᵀ) / k₀ + low rank`. -/
structure Base (ι : Type) [Fintype ι] [DecidableEq ι] where
  S : Sys ι ι
  s : ι → ℝ
  o : ι
  F : Matrix ι ι ℝ
  (Γ a z k₀ k₁ ks t₁ : ℝ)
  right : lin S S (diagonal s) = 0
  left : lin (dual S) (dual S) (diagonal s) = 0
  s_hub : s o = 1
  s_ge : ∀ α, 1 ≤ ks * s α
  F_hub : F *ᵥ Pi.single o 1 = Pi.single o 1
  comp : Comp F 1 k₀ k₁
  tilted : ∀ y, diss (S.tilt z) F y ≤ a * y o ^ 2 - Γ * qf F y
  z_ge : 41 / 40 ≤ z
  Γ_ge : 3 / 2 ≤ Γ
  Γ_le : Γ ≤ a
  a_le : a ≤ Γ + 1 / 10
  a_le' : a ≤ 19 / 10
  k₀_pos : 0 < k₀
  k₁_pos : 0 < k₁
  ks_pos : 0 < ks
  t₁_nonneg : 0 ≤ t₁
  t₁_le : t₁ ≤ 50
  t₁_ge : 1000 * (k₀ * ks) ≤ Real.exp (Γ * t₁)

variable {n : κ → ℝ} {V : Matrix κ κ ℝ} {k₀ k₁ t τ c δ δ' : ℝ}

lemma wq_nonneg (hn : ∀ p, 0 < n p) (x : κ → ℝ) : 0 ≤ wq n x := sum_nonneg fun p _ => mul_nonneg (hn p).le (sq_nonneg _)

lemma le_wq (hn : ∀ p, 0 < n p) (x : κ → ℝ) (p : κ) : n p * x p ^ 2 ≤ wq n x :=
  single_le_sum (fun p _ => mul_nonneg (hn p).le (sq_nonneg (x p))) (mem_univ p)

lemma wq_one (x : κ → ℝ) : wq 1 x = ∑ p, x p ^ 2 := sum_congr rfl fun _ _ => one_mul _

lemma frob_nonneg (hn : ∀ p, 0 < n p) (B : Matrix ι κ ℝ) : 0 ≤ frob n B := sum_nonneg fun _ _ => wq_nonneg hn _

lemma dot_sq_le (hn : ∀ p, 0 < n p) (v y : κ → ℝ) : (v ⬝ᵥ y) ^ 2 ≤ wq n⁻¹ v * wq n y :=
  sum_sq_le_sum_mul_sum_of_sq_le_mul _ (fun p _ => mul_nonneg (inv_pos.2 (hn p)).le (sq_nonneg _))
    (fun p _ => mul_nonneg (hn p).le (sq_nonneg _)) fun p _ => by
      --> ⊢ (v p * y p) ^ 2 ≤ n⁻¹ p * v p ^ 2 * (n p * y p ^ 2)
      rw [mul_mul_mul_comm, Pi.inv_apply, inv_mul_cancel₀ (hn p).ne', one_mul, mul_pow]

lemma wq_mulVec_le (hn : ∀ p, 0 < n p) (B : Matrix ι κ ℝ) (z : ι → ℝ) : wq n (Bᵀ *ᵥ z) ≤ frob n B * wq 1 z := by
  rw [wq_one]; unfold frob wq
  --> ⊢ ∑ p, n p * (Bᵀ *ᵥ z) p ^ 2 ≤ (∑ α, ∑ p, n p * B α p ^ 2) * ∑ p, z p ^ 2
  rw [sum_comm, sum_mul]
  --> ⊢ ∑ p, n p * (Bᵀ *ᵥ z) p ^ 2 ≤ ∑ i, (∑ x, n i * B x i ^ 2) * ∑ p, z p ^ 2
  refine sum_le_sum fun p _ => ?_
  --> p : κ;  x✝ : p ∈ univ  ⊢ n p * (Bᵀ *ᵥ z) p ^ 2 ≤ (∑ x, n p * B x p ^ 2) * ∑ p, z p ^ 2
  rw [← mul_sum, mul_assoc]
  --> ⊢ n p * (Bᵀ *ᵥ z) p ^ 2 ≤ n p * ((∑ i, B i p ^ 2) * ∑ p, z p ^ 2)
  exact mul_le_mul_of_nonneg_left (sum_mul_sq_le_sq_mul_sq ..) (hn p).le

lemma Comp.pd (h : Comp V n k₀ k₁) (hk : 0 < k₀) : V.PosDef := pd_of_pos h.symm fun y hy =>
  have ⟨p, hp⟩ := Function.ne_iff.1 hy
  pos_of_mul_pos_right ((mul_pos (h.pos p) (sq_pos_of_ne_zero hp)).trans_le ((le_wq h.pos y p).trans (h.lo y))) hk.le

lemma Comp.feed_le (h : Comp V n k₀ k₁) {U : Matrix ι ι ℝ} (hU : Comp U 1 k₀ k₁) (hk : 0 < k₁) {B : Matrix ι κ ℝ}
    (hB : frob n B ≤ c) (z : ι → ℝ) : qf V (Bᵀ *ᵥ z) ≤ k₀ * k₁ * c * qf U z := by
  grw [h.hi, wq_mulVec_le h.pos, mul_le_mul hB (hU.lo z) (wq_nonneg hU.pos z) ((frob_nonneg h.pos B).trans hB)]
  --> ⊢ k₁ * (c * (k₀ * qf U z)) ≤ k₀ * k₁ * c * qf U z
  apply le_of_eq; /-> ⊢ k₁ * (c * (k₀ * qf U z)) = k₀ * k₁ * c * qf U z -/ ring

namespace Base
variable (b : Base ι) {X Y : Matrix ι ι ℝ}

def u : ι → ℝ := Pi.single b.o 1

/-- The conserved functional. -/
def mass (X : Matrix ι ι ℝ) : ℝ := ∑ α, b.s α * X α α

lemma Γ_pos : 0 < b.Γ := by linarith only [b.Γ_ge]
lemma a_pos : 0 < b.a := b.Γ_pos.trans_le b.Γ_le
lemma s_pos (α : ι) : 0 < b.s α := pos_of_mul_pos_right (one_pos.trans_le (b.s_ge α)) b.ks_pos.le
lemma z_sq : 21 / 20 ≤ b.z ^ 2 := by grw [← b.z_ge]; /-> ⊢ 21 / 20 ≤ (41 / 40) ^ 2 -/ norm_num
lemma psd : b.F.PosSemidef := (b.comp.pd b.k₀_pos).posSemidef
lemma u_dot (y : ι → ℝ) : b.u ⬝ᵥ y = y b.o := single_one_dotProduct ..
lemma bf_u (y : ι → ℝ) : bf b.F y b.u = b.u ⬝ᵥ y := by rw [bf, u, b.F_hub, dotProduct_comm]
lemma qf_u : qf b.F b.u = 1 := by rw [qf, bf_u, u_dot, u, Pi.single_eq_same]

lemma tame_tilt : Tame (b.S.tilt b.z) b.F b.u b.Γ b.a :=
  ⟨b.comp.pd b.k₀_pos, b.bf_u, b.qf_u, b.a_pos.le, fun y => b.u_dot y ▸ b.tilted y⟩

lemma diss_le (y : ι → ℝ) : diss b.S b.F y + 1 / 20 * qf b.F (b.S.Rᵀ *ᵥ y) ≤ b.a * (b.u ⬝ᵥ y) ^ 2 - b.Γ * qf b.F y := by
  refine le_trans ?_ (b.tame_tilt.diss y)
  --> ⊢ diss b.S b.F y + 1 / 20 * qf b.F (b.S.Rᵀ *ᵥ y) ≤ diss (b.S.tilt b.z) b.F y
  simp only [diss, Sys.tilt, transpose_smul, smul_mulVec, qf_smul_vec]
  --> ⊢ 2 * bf b.F y (b.S.Qᵀ *ᵥ y) + qf b.F (b.S.Rᵀ *ᵥ y) + 1 / 20 * qf b.F (b.S.Rᵀ *ᵥ y) ≤ 2 * bf b.F y (b.S.Qᵀ *ᵥ y) + b.z ^ 2 * qf b.F (b.S.Rᵀ *ᵥ y)
  linarith only [mul_le_mul_of_nonneg_right b.z_sq (qf_nonneg b.psd (b.S.Rᵀ *ᵥ y))]

lemma tame : Tame b.S b.F b.u b.Γ b.a :=
  { b.tame_tilt with diss y := by linarith only [b.diss_le y, qf_nonneg b.psd (b.S.Rᵀ *ᵥ y)] }

lemma mass_eq (X : Matrix ι ι ℝ) : b.mass X = pair (diagonal b.s) X := by
  rw [pair, diagonal_transpose]; /-> ⊢ b.mass X = (diagonal b.s * X).trace -/ exact sum_congr rfl fun _ _ => (diagonal_mul ..).symm

lemma mass_add : b.mass (X + Y) = b.mass X + b.mass Y := by simp only [mass_eq, pair_add]
lemma mass_sub : b.mass (X - Y) = b.mass X - b.mass Y := by simp only [mass_eq, pair_sub]
lemma mass_smul : b.mass (c • X) = c * b.mass X := by simp only [mass_eq, pair_smul]
lemma mass_u : b.mass (vecMulVec b.u b.u) = 1 := by simp [mass, u, vecMulVec_apply, Pi.single_apply, b.s_hub]
lemma mass_lin : b.mass (lin b.S b.S X) = 0 := by rw [mass_eq, pair_lin, b.left, pair, transpose_zero, zero_mul, trace_zero]

lemma hasDerivAt_mass (S : Sys ι ι) (X : Matrix ι ι ℝ) (t : ℝ) :
    HasDerivAt (fun t => b.mass (act (ev S S t) X)) (b.mass (lin S S (act (ev S S t) X))) t := by
  simpa only [mass_eq] using (hasD_act S S X t).pair _

lemma mass_ev : b.mass (act (ev b.S b.S t) X) = b.mass X := by
  rw [eq_of_deriv_zero (b.hasDerivAt_mass b.S X) (fun _ => b.mass_lin), ev_zero, one_act]

lemma mass_le (h : Below X c Y) : b.mass X ≤ c * b.mass Y := by
  rw [← mass_smul]
  --> ⊢ b.mass X ≤ b.mass (c • Y)
  exact sum_le_sum fun α _ => mul_le_mul_of_nonneg_left
    (by simpa only [qf, bf_single, Matrix.smul_apply, smul_eq_mul] using h (Pi.single α 1)) (b.s_pos α).le

lemma le_mass (h : ∀ α, 0 ≤ X α α) : X b.o b.o ≤ b.mass X :=
  le_trans (by rw [b.s_hub, one_mul]) (single_le_sum (fun α _ => mul_nonneg (b.s_pos α).le (h α)) (mem_univ b.o))

lemma qf_le_mass (h : X.PosSemidef) : qf X b.u ≤ b.mass X := (bf_single ..).trans_le (b.le_mass fun _ => h.diag_nonneg)

lemma mass_nonneg (h : X.PosSemidef) : 0 ≤ b.mass X := (qf_nonneg h _).trans (b.qf_le_mass h)

lemma mass_F : b.mass b.F ≤ 1 + 2 / 3 * (b.a - b.Γ) := by
  have := b.mass_le (X := lin b.S b.S b.F + b.Γ • b.F) (c := b.a) (Y := vecMulVec b.u b.u) fun y => by
    --> y : ι → ℝ  ⊢ qf (lin b.S b.S b.F + b.Γ • b.F) y ≤ b.a * qf (vecMulVec b.u b.u) y
    grw [qf, bf_add, bf_smul, ← qf, qf_lin _ b.comp.symm, b.tame.diss, qf_vecMulVec, qf, sub_add_cancel]
  --> this : b.mass (lin b.S b.S b.F + b.Γ • b.F) ≤ b.a * b.mass (vecMulVec b.u b.u)
  rw [mass_add, mass_lin, mass_smul, mass_u] at this
  --> this : 0 + b.Γ * b.mass b.F ≤ b.a * 1
  exact le_of_mul_le_mul_left (by linarith only [this, mul_le_mul_of_nonneg_left b.Γ_ge (sub_nonneg.2 b.Γ_le)]) b.Γ_pos

lemma below_mass (h : X.PosSemidef) : Below X (b.k₀ * b.ks * b.mass X) b.F := fun y => by
  --> ⊢ qf X y ≤ b.k₀ * b.ks * b.mass X * qf b.F y
  have h1 : 2 * qf X y ≤ ∑ α, ∑ β, (y β ^ 2 * X α α + y α ^ 2 * X β β) := by
    simp only [qf, bf_eq_sum, mul_sum]
    --> ⊢ ∑ x, ∑ i, 2 * (y x * X x i * y i) ≤ ∑ α, ∑ β, (y β ^ 2 * X α α + y α ^ 2 * X β β)
    refine sum_le_sum fun α _ => sum_le_sum fun β _ => ?_
    --> α : ι;  x✝¹ : α ∈ univ;  β : ι;  x✝ : β ∈ univ
    --> ⊢ 2 * (y α * X α β * y β) ≤ y β ^ 2 * X α α + y α ^ 2 * X β β
    have := bf_young h (y β • Pi.single α 1) (y α • Pi.single β 1) one_pos
    --> this : 2 * bf X (y β • Pi.single α 1) (y α • Pi.single β 1) ≤ 1 * qf X (y β • Pi.single α 1) + qf X (y α • Pi.single β 1) / 1
    simp only [qf, bf_smul_left, bf_smul_right, bf_single] at this
    --> this : 2 * (y α * (y β * X α β)) ≤ 1 * (y β * (y β * X α α)) + y α * (y α * X β β) / 1
    linarith only [this]
  have h2 : ∑ α, X α α ≤ b.ks * b.mass X := (sum_le_sum fun α _ =>
    (le_mul_of_one_le_left h.diag_nonneg (b.s_ge α)).trans_eq (mul_assoc ..)).trans (mul_sum ..).ge
  simp only [sum_add_distrib, ← mul_sum, ← sum_mul, ← wq_one] at h1
  --> h1 : 2 * qf X y ≤ wq 1 y * ∑ i, X i i + wq 1 y * ∑ i, X i i
  linarith only [h1, mul_le_mul h2 (b.comp.lo y) (wq_nonneg b.comp.pos y) (mul_nonneg b.ks_pos.le (b.mass_nonneg h))]

lemma relax (h : X.PosSemidef) (hτ : b.mass X ≤ τ) (τ0 : 0 < τ) :
    Below (act (ev b.S b.S b.t₁) X) (2003 / 2000 * (b.a / b.Γ) * τ) b.F := by
  have := b.Γ_pos; have := b.k₀_pos; have := b.ks_pos; have a0 := b.a_pos
  --> this✝¹ : 0 < b.Γ;  this✝ : 0 < b.k₀;  this : 0 < b.ks;  a0 : 0 < b.a
  refine (b.tame.relax h (fun t => ((hasDerivAt_exp_mul (-b.Γ) t).const_mul (b.k₀ * b.ks * τ)).add_const
    (2001 / 2000 * (b.a / b.Γ) * τ)) (fun _ => by positivity) (b.below_mass h) ?_ (fun t ht _ => ?_) b.t₁_nonneg).mono b.psd ?_
  --> ⊢ b.k₀ * b.ks * b.mass X < b.k₀ * b.ks * τ * Real.exp (-b.Γ * 0) + 2001 / 2000 * (b.a / b.Γ) * τ
  · grw [mul_zero, Real.exp_zero, mul_one, hτ]; /-> ⊢ b.k₀ * b.ks * τ < b.k₀ * b.ks * τ + 2001 / 2000 * (b.a / b.Γ) * τ -/ exact lt_add_of_pos_right _ (by positivity)
  --> t : ℝ;  ht : 0 ≤ t
  --> x✝ : ∀ (s : ℝ), 0 ≤ s → s ≤ t → Below (act (ev b.S b.S s) X) (b.k₀ * b.ks * τ * Real.exp (-b.Γ * s) + 2001 / 2000 * (b.a / b.Γ) * τ) b.F
  --> ⊢ b.a * qf (act (ev b.S b.S t) X) b.u < b.k₀ * b.ks * τ * (-b.Γ * Real.exp (-b.Γ * t)) + b.Γ * (b.k₀ * b.ks * τ * Real.exp (-b.Γ * t) + 2001 / 2000 * (b.a / b.Γ) * τ)
  · grw [b.qf_le_mass ((isCP_ev _ ht).psd h), mass_ev, hτ]
    --> ⊢ b.a * τ < …
    linear_combination mul_pos a0 τ0 / 2000 - 2001 / 2000 * τ * mul_div_cancel₀ b.a b.Γ_pos.ne'
  --> ⊢ b.k₀ * b.ks * τ * Real.exp (-b.Γ * b.t₁) + 2001 / 2000 * (b.a / b.Γ) * τ ≤ 2003 / 2000 * (b.a / b.Γ) * τ
  · rw [neg_mul, Real.exp_neg]
    --> ⊢ b.k₀ * b.ks * τ * (Real.exp (b.Γ * b.t₁))⁻¹ + 2001 / 2000 * (b.a / b.Γ) * τ ≤ 2003 / 2000 * (b.a / b.Γ) * τ
    linear_combination τ / 1000 * ((div_le_one (Real.exp_pos _)).2 b.t₁_ge + (one_le_div b.Γ_pos).2 b.Γ_le)

/-- The mixing rate. -/
def rate : ℝ := b.Γ / 2 - 8 / 7 * (b.a - b.Γ)

lemma rate_ge : 1 / 2 ≤ b.rate := by rw [rate]; /-> ⊢ 1 / 2 ≤ b.Γ / 2 - 8 / 7 * (b.a - b.Γ) -/ linarith only [b.Γ_ge, b.a_le]

abbrev Le (X : Matrix ι ι ℝ) (c : ℝ) : Prop := Dom b.F b.F X c

lemma exists_le (X : Matrix ι ι ℝ) : ∃ c ≥ 0, b.Le X c := by
  have k0 := b.k₀_pos
  --> k0 : 0 < b.k₀
  refine ⟨∑ p, ∑ q, (b.k₀ + X p q ^ 2 * b.k₀), by positivity, fun y z => ?_⟩
  --> y z : ι → ℝ  ⊢ 2 * bf X y z ≤ (∑ p, ∑ q, (b.k₀ + X p q ^ 2 * b.k₀)) * (qf b.F y + qf b.F z)
  simp only [bf_eq_sum, mul_sum, sum_mul]
  --> ⊢ ∑ x, ∑ i, 2 * (y x * X x i * z i) ≤ ∑ x, ∑ i, (b.k₀ + X x i ^ 2 * b.k₀) * (qf b.F y + qf b.F z)
  refine sum_le_sum fun p _ => sum_le_sum fun q _ => ?_
  --> p : ι;  x✝¹ : p ∈ univ;  q : ι;  x✝ : q ∈ univ
  --> ⊢ 2 * (y p * X p q * z q) ≤ (b.k₀ + X p q ^ 2 * b.k₀) * (qf b.F y + qf b.F z)
  have h (y : ι → ℝ) (p) : 1 * y p ^ 2 ≤ _ := (le_wq b.comp.pos y p).trans (b.comp.lo y)
  --> h : ∀ (y : ι → ℝ) (p : ι), 1 * y p ^ 2 ≤ b.k₀ * qf b.F y
  linear_combination h y p + sq_nonneg (y p - X p q * z q) + X p q ^ 2 * (h z q + b.k₀ * qf_nonneg b.psd y) + b.k₀ * qf_nonneg b.psd z

lemma corner (H : b.Le X c) : |bf X b.u b.u| ≤ c ∧ |bf X b.u b.u - b.mass X| ≤ c * (b.mass b.F - 1) := by
  refine ⟨(H.abs ..).trans_eq (by rw [qf_u]; ring), ?_⟩
  --> ⊢ |bf X b.u b.u - b.mass X| ≤ c * (b.mass b.F - 1)
  have d (α : ι) := abs_le.1 (H.abs (Pi.single α 1) (Pi.single α 1))
  --> d : ∀ (α : ι), -(c * (qf b.F (Pi.single α 1) + qf b.F (Pi.single α 1)) / 2) ≤ bf X (Pi.single α 1) (Pi.single α 1) ∧ bf X (Pi.single α 1) (Pi.single α 1) ≤ c * (qf b.F (Pi.single α 1) + qf b.F (Pi.single α 1)) / 2
  simp only [u, qf, bf_single] at d ⊢
  --> d : ∀ (α : ι), -(c * (b.F α α + b.F α α) / 2) ≤ X α α ∧ X α α ≤ c * (b.F α α + b.F α α) / 2
  --> ⊢ |X b.o b.o - b.mass X| ≤ c * (b.mass b.F - 1)
  have h1 : c * b.F b.o b.o + X b.o b.o ≤ _ := b.le_mass (X := c • b.F + X) fun α =>
    show 0 ≤ c * b.F α α + X α α by linear_combination (d α).1
  --> h1 : c * b.F b.o b.o + X b.o b.o ≤ b.mass (c • b.F + X)
  have h2 : c * b.F b.o b.o - X b.o b.o ≤ _ := b.le_mass (X := c • b.F - X) fun α =>
    show 0 ≤ c * b.F α α - X α α by linear_combination (d α).2
  --> h2 : c * b.F b.o b.o - X b.o b.o ≤ b.mass (c • b.F - X)
  simp only [b.mass_add, b.mass_sub, b.mass_smul, (bf_single ..).symm.trans b.qf_u] at h1 h2
  --> h1 : c * 1 + X b.o b.o ≤ c * b.mass b.F + b.mass X
  --> h2 : c * 1 - X b.o b.o ≤ c * b.mass b.F - b.mass X
  exact abs_le.2 ⟨by linear_combination h2, by linear_combination h1⟩

lemma mix (H : b.Le X c) (hc : 0 ≤ c) (ht : 0 ≤ t) : b.Le (act (ev b.S b.S t) X) (2 * |b.mass X| + c * Real.exp (-b.rate * t)) := by
  refine .closed fun d hd => ?_
  --> d : ℝ;  hd : d > 2 * |b.mass X| + c * Real.exp (-b.rate * t)  ⊢ Dom b.F b.F (act (ev b.S b.S t) X) d
  obtain ⟨ε, hε, rfl⟩ := exists_pos_add_of_lt' hd
  --> ε : ℝ;  hε : 0 < ε
  --> hd : 2 * |b.mass X| + c * Real.exp (-b.rate * t) + ε > 2 * |b.mass X| + c * Real.exp (-b.rate * t)
  --> ⊢ Dom b.F b.F (act (ev b.S b.S t) X) (2 * |b.mass X| + c * Real.exp (-b.rate * t) + ε)
  rw [add_right_comm]
  --> ⊢ Dom b.F b.F (act (ev b.S b.S t) X) (2 * |b.mass X| + ε + c * Real.exp (-b.rate * t))
  refine b.tame.mix b.tame (fun t => ((hasDerivAt_exp_mul _ t).const_mul c).const_add _)
    (fun _ => by positivity) H ?_ (fun t D => ?_) ht
  --> ⊢ c < 2 * |b.mass X| + ε + c * Real.exp (-b.rate * 0)
  · rw [mul_zero, Real.exp_zero, mul_one]; /-> ⊢ c < 2 * |b.mass X| + ε + c -/ exact lt_add_of_pos_left _ (by positivity)
  --> ht : 0 ≤ t✝
  --> hd : 2 * |b.mass X| + c * Real.exp (-b.rate * t✝) + ε > 2 * |b.mass X| + c * Real.exp (-b.rate * t✝)
  --> D : Dom b.F b.F (act (ev b.S b.S t) X) (2 * |b.mass X| + ε + c * Real.exp (-b.rate * t))
  --> ⊢ b.a * (2 * |b.mass X| + ε + c * Real.exp (-b.rate * t) + |bf (act (ev b.S b.S t) X) b.u b.u|) < 2 * (c * (-b.rate * Real.exp (-b.rate * t)) + b.Γ * …)
  have C := (abs_sub_abs_le_abs_sub ..).trans (b.corner D).2
  --> C : |bf (act (ev b.S b.S t) X) b.u b.u| - |b.mass (act (ev b.S b.S t) X)| ≤ (2 * |b.mass X| + ε + c * Real.exp (-b.rate * t)) * (b.mass b.F - 1)
  have := b.a_pos
  --> this : 0 < b.a
  have M : b.a * b.mass b.F ≤ 2 * (b.Γ - b.rate) := by
    grw [b.mass_F, rate]
    --> ⊢ b.a * (1 + 2 / 3 * (b.a - b.Γ)) ≤ 2 * (b.Γ - (b.Γ / 2 - 8 / 7 * (b.a - b.Γ)))
    linarith only [mul_le_mul_of_nonneg_right b.a_le' (sub_nonneg.2 b.Γ_le), b.Γ_le]
  rw [b.mass_ev] at C
  --> C : |bf (act (ev b.S b.S t) X) b.u b.u| - |b.mass X| ≤ …
  generalize b.mass X = m at *
  --> m : ℝ;  hd : 2 * |m| + c * Real.exp (-b.rate * t✝) + ε > 2 * |m| + c * Real.exp (-b.rate * t✝)
  --> D : Dom b.F b.F (act (ev b.S b.S t) X) (2 * |m| + ε + c * Real.exp (-b.rate * t))
  --> C : |bf (act (ev b.S b.S t) X) b.u b.u| - |m| ≤ (2 * |m| + ε + c * Real.exp (-b.rate * t)) * (b.mass b.F - 1)
  --> ⊢ b.a * (2 * |m| + ε + c * Real.exp (-b.rate * t) + |bf (act (ev b.S b.S t) X) b.u b.u|) < 2 * (… + b.Γ * (2 * |m| + ε + c * Real.exp (-b.rate * t)))
  linear_combination b.a * C + (c * Real.exp (-b.rate * t) + 2 * |m| + ε) * M + (4 * |m| + 2 * ε) * b.rate_ge
    + |m| * b.a_le' + abs_nonneg m / 10 + hε

lemma grow (H : b.Le X c) (hc : 0 ≤ c) (ht : 0 ≤ t) (hδ : δ ≤ b.rate) : b.Le (act (ev b.S b.S t) X) (c * Real.exp ((0.96 - δ) * t)) := by
  refine .closed fun d hd => ?_
  --> d : ℝ;  hd : d > c * Real.exp ((0.96 - δ) * t)  ⊢ Dom b.F b.F (act (ev b.S b.S t) X) d
  obtain ⟨d, rfl⟩ : ∃ e, e * _ = d := ⟨_, div_mul_cancel₀ d (Real.exp_ne_zero ((0.96 - δ) * t))⟩
  --> hd : d * Real.exp ((0.96 - δ) * t) > c * Real.exp ((0.96 - δ) * t)
  --> ⊢ Dom b.F b.F (act (ev b.S b.S t) X) (d * Real.exp ((0.96 - δ) * t))
  replace hd := lt_of_mul_lt_mul_right hd (Real.exp_nonneg _)
  --> hd : c < d
  have d0 (t) := mul_pos (hc.trans_lt hd) (Real.exp_pos ((0.96 - δ) * t))
  --> d0 : ∀ (t : ℝ), 0 < d * Real.exp ((0.96 - δ) * t)
  refine b.tame.mix b.tame (fun t => (hasDerivAt_exp_mul _ t).const_mul d) d0 H (by simpa using hd) (fun t D => ?_) ht
  --> ht : 0 ≤ t✝;  D : Dom b.F b.F (act (ev b.S b.S t) X) (d * Real.exp ((0.96 - δ) * t))
  --> ⊢ b.a * (d * Real.exp ((0.96 - δ) * t) + |bf (act (ev b.S b.S t) X) b.u b.u|) < 2 * (d * ((0.96 - δ) * Real.exp ((0.96 - δ) * t)) + b.Γ * (d * Real.exp ((0.96 - δ) * t)))
  have := b.a_pos
  --> this : 0 < b.a
  linear_combination b.a * (b.corner D).1 + 2 * mul_lt_mul_of_pos_right
    (show b.a < 0.96 - δ + b.Γ by rw [rate] at hδ; linarith only [hδ, b.a_le', b.Γ_le]) (d0 t)

lemma le_of_lim (hδ : 0 < δ) (H : ∀ t, 0 ≤ t → b.Le X (c + τ * Real.exp (-δ * t))) : b.Le X c := fun y z =>
  (ge_of_tendsto ((((Real.tendsto_exp_atBot.comp (tendsto_id.const_mul_atTop_of_neg (neg_neg_of_pos hδ))).const_mul τ).const_add _).mul_const _)
    ((eventually_ge_atTop 0).mono fun t ht => H t ht y z)).trans_eq (by rw [mul_zero, add_zero])

/-- The squared norm of the Schmidt values. -/
def Z : ℝ := b.mass (diagonal b.s)

lemma one_le_Z : 1 ≤ b.Z := by simpa [b.s_hub, Z] using b.le_mass (X := diagonal b.s) (by simp [(b.s_pos _).le])

lemma le_Z : b.Le (diagonal b.s) (2 * |b.Z|) :=
  have ⟨_, hc, D⟩ := b.exists_le (diagonal b.s)
  b.le_of_lim (one_half_pos.trans_le b.rate_ge) fun t ht => by simpa only [ev_stat b.right] using! b.mix D hc ht

end Base

end
end Phi.Rg
end

section -- Phi.Rg.Mix
/-! # The energy on the ring is that of the line -/

namespace Phi.Rg
noncomputable section
open Matrix Kronecker Finset

variable {ι ν : Type} [Fintype ι] [DecidableEq ι] [Fintype ν] {b : Base ι} {M : Op} {X Y : Matrix ι ι ℝ} {n : ℕ → ℝ}
  {c d ρ μ r t : ℝ}

/-- Insertion of `a a + c a†`. -/
def ins (S : Sys ι ι) (a c : ℝ) (X : Matrix ι ι ℝ) : Matrix ι ι ℝ := a • (S.R * X) + c • (X * S.Rᵀ)

lemma ins_add (S : Sys ι ι) : ins S c d (X + Y) = ins S c d X + ins S c d Y := by
  simp only [ins, mul_add, add_mul, smul_add]; /-> ⊢ c • (S.R * X) + c • (S.R * Y) + (d • (X * S.Rᵀ) + d • (Y * S.Rᵀ)) = c • (S.R * X) + d • (X * S.Rᵀ) + (c • (S.R * Y) + d • (Y * S.Rᵀ)) -/ exact add_add_add_comm ..

def node (X : Matrix (M.Ix ι) ι ℝ) (i : Fin (M.m + 1)) : Matrix ι ι ℝ := of fun α => X (i, α)

def flow (M : Op) (S : Sys ι ι) (B : Fin (M.m + 1) → Matrix ι ι ℝ) (i : Fin (M.m + 1)) : Matrix ι ι ℝ :=
  lin S S (B i) - M.mu i • B i + ∑ j : Fin _, ins S (M.A i j) (M.C i j) (B j)

def leave (M : Op) (S : Sys ι ι) (B : Fin (M.m + 1) → Matrix ι ι ℝ) : Matrix ι ι ℝ :=
  M.cN • (S.R * B 0 * S.Rᵀ) + ∑ j : Fin _, ins S (M.cA j) (M.cC j) (B j)

lemma node_lin (S : Sys ι ι) (X : Matrix (M.Ix ι) ι ℝ) (i) : node (lin (M.sys S) S X) i = flow M S (node X) i := by
  ext α β
  --> α β : ι  ⊢ node (lin (M.sys S) S X) i α β = flow M S (node X) i α β
  simp [flow, node, lin, ins, Op.sys, Op.mat, Matrix.mul_apply, Fintype.sum_prod_type, Matrix.sum_apply, one_apply, diagonal_apply, add_mul,
    sub_mul, sum_add_distrib, mul_sum, sum_mul, mul_assoc]
  rw [sum_comm (f := fun x y => S.R α y * (X (i, y) x * S.R β x)), sum_comm (f := fun x (j : Fin _) => M.C i j.1 * (X (j, α) x * S.R β x))]; ring

lemma brow_mul (c : Fin (M.m + 1) → ℝ) (X : Matrix (M.Ix ι) ι ℝ) : brow c Y * X = ∑ i, c i • (Y * node X i) := by
  ext; /-> i✝ j✝ : ι  ⊢ (brow c Y * X) i✝ j✝ = (∑ i, c i • (Y * node X i)) i✝ j✝ -/ simp [brow, Matrix.mul_apply, Fintype.sum_prod_type, Matrix.sum_apply, node, mul_sum, mul_assoc]

lemma proj_eq (M : Op) : M.proj ι = sel (0, ·) := by
  ext α ⟨i, β⟩
  --> α : ι;  i : Fin (M.m + 1);  β : ι  ⊢ M.proj ι α (i, β) = sel (fun x => (0, x)) α (i, β)
  by_cases h : i = 0 <;> simp [Op.proj, brow, sel, one_apply, h, eq_comm (b := i)]

lemma proj_mul (X : Matrix (M.Ix ι) ι ℝ) : M.proj ι * X = node X 0 := proj_eq (ι := ι) M ▸ sel_mul ..

lemma node_emb (i) : node ((M.proj ι)ᵀ * Y) i = if i = 0 then Y else 0 := by
  ext; /-> i✝ j✝ : ι  ⊢ node ((M.proj ι)ᵀ * Y) i i✝ j✝ = (if i = 0 then Y else 0) i✝ j✝ -/ by_cases e : i = 0 <;> simp [node, Op.proj, brow, Matrix.mul_apply, one_apply, e]

lemma hom_proj (S : Sys ι ι) (h : M.Valid) : Hom (M.sys S) S (M.proj ι) := by
  constructor <;> ext α ⟨i, β⟩ <;> have := h.tri i i.is_le 0 (Nat.zero_le _) <;>
    simp [proj_eq, sel, Op.sys, Op.mat, Matrix.mul_apply, one_apply, diagonal_apply, ite_and, this, h.zero]

lemma bf_zero (x : ι → ℝ) (y : ν → ℝ) : bf 0 x y = 0 := by rw [bf, zero_mulVec, dotProduct_zero]

lemma bf_sum (B : ν → Matrix ι ι ℝ) (x y) : bf (∑ k, B k) x y = ∑ k, bf (B k) x y := by simp only [bf, sum_mulVec, dotProduct_sum]

attribute [local irreducible] ev act lin qf bf Base.mass

lemma Dom.mono (h : b.Le X c) (hc : c ≤ d) : b.Le X d := fun y z =>
  (h y z).trans (mul_le_mul_of_nonneg_right hc (add_nonneg (qf_nonneg b.psd y) (qf_nonneg b.psd z)))

lemma Dom.add (h : b.Le X c) (h' : b.Le Y d) : b.Le (X + Y) (c + d) := fun y z => by
  --> ⊢ 2 * bf (X + Y) y z ≤ (c + d) * (qf b.F y + qf b.F z)
  rw [bf_add]; /-> ⊢ 2 * (bf X y z + bf Y y z) ≤ (c + d) * (qf b.F y + qf b.F z) -/ linear_combination h y z + h' y z

lemma Dom.smul (h : b.Le X c) (d : ℝ) : b.Le (d • X) (|d| * c) := fun y z => by
  --> ⊢ 2 * bf (d • X) y z ≤ |d| * c * (qf b.F y + qf b.F z)
  rw [bf_smul]; /-> ⊢ 2 * (d * bf X y z) ≤ |d| * c * (qf b.F y + qf b.F z) -/ linear_combination 2 * ((le_abs_self (d * bf X y z)).trans_eq (abs_mul ..) + |d| * h.abs y z)

lemma Dom.eq_zero (h : b.Le X 0) : X = 0 := ext fun p q => abs_nonpos_iff.1 <| by
  --> ⊢ |X p q| ≤ 0
  simpa only [zero_mul, zero_div, bf_single] using h.abs (Pi.single p 1) (Pi.single q 1)

lemma Dom.step {Y G : ℝ → Matrix ι ι ℝ} (h0 : b.Le (Y 0) d) (hY : ∀ s, HasD Y (lin b.S b.S (Y s) - μ • Y s + G s) s)
    (hG : ∀ s, 0 ≤ s → b.Le (G s) ((μ - 0.96) * c * Real.exp (-r * s))) (hr : r ≤ b.rate) (hμ : 1 ≤ μ) (c0 : 0 ≤ c) (d0 : 0 ≤ d)
    (ht : 0 ≤ t) : b.Le (Y t) ((c + (d - c) * Real.exp (-(μ - 0.96) * t)) * Real.exp (-r * t)) := fun y z => by
  --> ⊢ 2 * bf (Y t) y z ≤ (c + (d - c) * Real.exp (-(μ - 0.96) * t)) * Real.exp (-r * t) * (qf b.F y + qf b.F z)
  have μ0 : 0 ≤ μ - 0.96 := by linear_combination hμ
  have := le_of_deriv_nonpos ht (fun s => ((hasDerivAt_exp_mul μ s).fun_mul ((((hY s).back b.S b.S t).bf y z).const_mul 2)).fun_sub
    ((hasDerivAt_exp_mul (μ - 0.96) s).const_mul (c * Real.exp ((0.96 - r) * t) * (qf b.F y + qf b.F z)))) fun s s0 hs => by
    --> s : ℝ;  s0 : 0 ≤ s;  hs : s ≤ t
    --> ⊢ μ * Real.exp (μ * s) * (2 * bf (act (ev b.S b.S (t - s)) (Y s)) y z) + Real.exp (μ * s) * (2 * bf (act (ev b.S b.S (t - s)) (lin b.S b.S (Y s) - μ • Y s + G s - lin b.S b.S (Y s))) y z) - c * Real.exp ((0.96 - r) * t) * (qf b.F y + qf b.F z) * ((μ - 0.96) * Real.exp ((μ - 0.96) * s)) ≤ 0
    rw [add_sub_right_comm _ (G s), sub_right_comm, sub_self, zero_sub, ← neg_smul, act_add, act_smul, bf_add, bf_smul]
    --> ⊢ … + Real.exp (μ * s) * (2 * (-μ * bf (act (ev b.S b.S (t - s)) (Y s)) y z + bf (act (ev b.S b.S (t - s)) (G s)) y z)) - … ≤ 0
    linear_combination (norm := (apply le_of_eq; simp only [sub_mul, mul_sub, neg_mul, Real.exp_sub, Real.exp_neg]; field))
      Real.exp (μ * s) * b.grow (hG s s0) (by positivity) (sub_nonneg.2 hs) hr y z
  --> this : Real.exp (μ * t) * (2 * bf (act (ev b.S b.S (t - t)) (Y t)) y z) - c * Real.exp ((0.96 - r) * t) * (qf b.F y + qf b.F z) * Real.exp ((μ - 0.96) * t) ≤ Real.exp (μ * 0) * (2 * bf (act (ev b.S b.S (t - 0)) (Y 0)) y z) - c * Real.exp ((0.96 - r) * t) * (qf b.F y + qf b.F z) * Real.exp ((μ - 0.96) * 0)
  simp only [sub_self, sub_zero, ev_zero, one_act, mul_zero, Real.exp_zero] at this
  --> this : Real.exp (μ * t) * (2 * bf (Y t) y z) - … ≤ 1 * (2 * bf (act (ev b.S b.S t) (Y 0)) y z) - … * 1
  linear_combination (norm := (apply le_of_eq; simp only [sub_mul, neg_mul, Real.exp_sub, Real.exp_neg]; field))
    (this + b.grow h0 d0 ht hr y z) / Real.exp (μ * t)

/-- `ρ` bounds `R`, and `n i` bounds the amplitude at node `i`. -/
structure Ladder (b : Base ι) (M : Op) (ρ : ℝ) (n : ℕ → ℝ) : Prop extends M.Valid where
  pos : 0 < ρ
  R : ∀ y, qf b.F (b.S.Rᵀ *ᵥ y) ≤ ρ ^ 2 * qf b.F y
  one : n 0 = 1
  grow : ∀ i ≤ M.m, 0 ≤ n i ∧ (i = 0 ∨ ρ * ∑ j ∈ range (M.m + 1), (|M.A i j| + |M.C i j|) * n j ≤ (M.mu i - 0.96) * n i)

namespace Ladder
variable (h : Ladder b M ρ n) {B : Fin (M.m + 1) → Matrix ι ι ℝ} {i : Fin (M.m + 1)}
include h

lemma jump (H : b.Le X c) (c0 : 0 ≤ c) : b.Le (b.S.R * X) (ρ * c) ∧ b.Le (X * b.S.Rᵀ) (ρ * c) := by
  constructor <;> refine fun y z => le_of_mul_le_mul_left ?_ h.pos
  --> y z : ι → ℝ  ⊢ ρ * (2 * bf (b.S.R * X) y z) ≤ ρ * (ρ * c * (qf b.F y + qf b.F z))
  · have := H (b.S.Rᵀ *ᵥ y) (ρ • z)
    --> this : 2 * bf X (b.S.Rᵀ *ᵥ y) (ρ • z) ≤ c * (qf b.F (b.S.Rᵀ *ᵥ y) + qf b.F (ρ • z))
    rw [qf_smul_vec, bf_smul_right, ← bf_mul_left] at this; /-> this : 2 * (ρ * bf (b.S.R * X) y z) ≤ c * (qf b.F (b.S.Rᵀ *ᵥ y) + ρ ^ 2 * qf b.F z) -/ linear_combination this + c * h.R y
  --> y z : ι → ℝ  ⊢ ρ * (2 * bf (X * b.S.Rᵀ) y z) ≤ ρ * (ρ * c * (qf b.F y + qf b.F z))
  · have := H (ρ • y) (b.S.Rᵀ *ᵥ z)
    --> this : 2 * bf X (ρ • y) (b.S.Rᵀ *ᵥ z) ≤ c * (qf b.F (ρ • y) + qf b.F (b.S.Rᵀ *ᵥ z))
    rw [qf_smul_vec, bf_smul_left, ← bf_mul_right] at this; /-> this : 2 * (ρ * bf (X * b.S.Rᵀ) y z) ≤ c * (ρ ^ 2 * qf b.F y + qf b.F (b.S.Rᵀ *ᵥ z)) -/ linear_combination this + c * h.R z

lemma sum (A C : ℕ → ℝ) (c0 : 0 ≤ c) (H : ∀ j : Fin _, A j = 0 ∧ C j = 0 ∨ b.Le (B j) (n j * c)) :
    b.Le (∑ j : Fin _, ins b.S (A j) (C j) (B j)) (ρ * (∑ j ∈ range (M.m + 1), (|A j| + |C j|) * n j) * c) := fun y z => by
  --> ⊢ 2 * bf (∑ j, ins b.S (A ↑j) (C ↑j) (B j)) y z ≤ (ρ * ∑ j ∈ range (M.m + 1), (|A j| + |C j|) * n j) * c * (qf b.F y + qf b.F z)
  simp only [sum_range, bf_sum, mul_sum, sum_mul]
  --> ⊢ ∑ i, 2 * bf (ins b.S (A ↑i) (C ↑i) (B i)) y z ≤ ∑ i, ρ * ((|A ↑i| + |C ↑i|) * n ↑i) * c * (qf b.F y + qf b.F z)
  refine sum_le_sum fun j _ => (H j).elim (fun e => by simp [ins, e, bf_zero]) fun H => ?_
  --> j : Fin (M.m + 1);  x✝ : j ∈ univ;  H : b.Le (B j) (n ↑j * c)
  --> ⊢ 2 * bf (ins b.S (A ↑j) (C ↑j) (B j)) y z ≤ ρ * ((|A ↑j| + |C ↑j|) * n ↑j) * c * (qf b.F y + qf b.F z)
  have := h.jump H (mul_nonneg (h.grow j j.is_le).1 c0)
  --> this : b.Le (b.S.R * B j) (ρ * (n ↑j * c)) ∧ b.Le (B j * b.S.Rᵀ) (ρ * (n ↑j * c))
  exact ((this.1.smul _).add (this.2.smul _) y z).trans_eq (by ring)

lemma feed (hi : i ≠ 0) (c0 : 0 ≤ c) (d0 : 0 ≤ d) (H : ∀ j < i, b.Le (B j) (n j * c * d)) :
    b.Le (∑ j : Fin _, ins b.S (M.A i j) (M.C i j) (B j)) ((M.mu i - 0.96) * (n i * c) * d) :=
  (h.sum (M.A i) (M.C i) (mul_nonneg c0 d0) fun j => (le_or_gt i j).imp (h.tri j j.is_le i) (mul_assoc _ c d ▸ H j)).mono <| by
    --> ⊢ (ρ * ∑ j ∈ range (M.m + 1), (|M.A (↑i) j| + |M.C (↑i) j|) * n j) * (c * d) ≤ (M.mu ↑i - 0.96) * (n ↑i * c) * d
    linear_combination c * d * (h.grow i i.is_le).2.resolve_left (Fin.val_ne_zero_iff.2 hi)

lemma mu_ge (hi : i ≠ 0) : 1 ≤ M.mu i := h.mu i i.is_le (Fin.pos_iff_ne_zero.2 hi)

lemma stat (H : ∀ i ≠ 0, flow M b.S B i = 0) (c0 : 0 ≤ c) (h0 : b.Le (B 0) c) (i) : b.Le (B i) (n i * c) := by
  induction i using WellFoundedLT.induction with | _ i ih
  --> ih : ∀ y < i, b.Le (B y) (n ↑y * c)
  obtain rfl | hi := eq_or_ne i 0
  --> ih : ∀ y < 0, b.Le (B y) (n ↑y * c)  ⊢ b.Le (B 0) (n ↑0 * c)
  · rwa [Fin.val_zero, h.one, one_mul]
  --> hi : i ≠ 0
  obtain ⟨d, d0, D⟩ := b.exists_le (B i)
  --> d : ℝ;  d0 : d ≥ 0;  D : b.Le (B i) d
  refine b.le_of_lim (δ := M.mu i - 0.96) (τ := d - n i * c) (by linear_combination h.mu_ge hi) fun t ht => ?_
  --> t : ℝ;  ht : 0 ≤ t  ⊢ b.Le (B i) (n ↑i * c + (d - n ↑i * c) * Real.exp (-(M.mu ↑i - 0.96) * t))
  exact (Dom.step (Y := fun _ => B i) D (fun s => (hasD_const _ s).congr (H i hi).symm) (r := 0)
    (fun s _ => h.feed hi c0 (Real.exp_nonneg _) (by simpa using ih)) (one_half_pos.le.trans b.rate_ge) (h.mu_ge hi)
    (mul_nonneg (h.grow i i.is_le).1 c0) d0 ht).mono (by simp)

lemma exists_stat : ∃ X, lin (M.sys b.S) b.S X = 0 ∧ node X 0 = diagonal b.s := by
  let f : Matrix (M.Ix ι) ι ℝ →ₗ[ℝ] Matrix (M.Ix ι) ι ℝ := ⟨⟨fun X => of fun p => (if p.1 = 0 then X else lin (M.sys b.S) b.S X) p,
    fun _ _ => by simp only [lin_add, ← ite_add_ite]; rfl⟩, fun _ _ => by simp only [lin_smul, ← smul_ite]; /-> x✝ : Matrix (M.Ix ι) ι ℝ  ⊢ (of fun p => (x✝¹ • if p.1 = 0 then x✝ else lin (M.sys b.S) b.S x✝) p) = (RingHom.id ℝ) x✝¹ • of fun p => (if p.1 = 0 then x✝ else lin (M.sys b.S) b.S x✝) p -/ rfl⟩
  have e {X Y} (H : f X = Y) : node X 0 = node Y 0 ∧ ∀ i ≠ 0, flow M b.S (node X) i = node Y i :=
    H ▸ ⟨rfl, fun i hi => (node_lin ..).symm.trans (congrArg (node · i) (if_neg hi (t := X)).symm :)⟩
  obtain ⟨X, hX⟩ := f.surjective_of_injective ((injective_iff_map_eq_zero _).2 fun X H => funext fun p =>
    congrFun ((h.stat (e H).2 le_rfl (fun y z => (e H).1 ▸ by rw [zero_mul]; exact (mul_eq_zero_of_right _ (bf_zero y z)).le) p.1).mono
      (mul_zero _).le).eq_zero p.2) (of fun p => (if p.1 = 0 then diagonal b.s else 0) p.2)
  --> X : Matrix (M.Ix ι) ι ℝ;  hX : f X = of fun p => (if p.1 = 0 then diagonal b.s else 0) p.2
  have e0 : node X 0 = diagonal b.s := (e hX).1
  refine ⟨X, funext fun ⟨i, α⟩ => congrFun ((node_lin _ X i).trans (c := 0) ?_) α, e0⟩
  --> x✝ : M.Ix ι;  i : Fin (M.m + 1);  α : ι  ⊢ flow M b.S (node X) i = 0
  obtain rfl | hi := eq_or_ne i 0
  --> ⊢ flow M b.S (node X) 0 = 0
  · simp [flow, e0, b.right, h.zero, ins, h.tri _ (Fin.is_le _) 0]
  --> hi : i ≠ 0
  · exact ((e hX).2 i hi).trans (if_neg hi)

lemma mix {X : Matrix (M.Ix ι) ι ℝ} (H : ∀ i, b.Le (node X i) (n i * c)) (e : b.mass (node X 0) = 0) (c0 : 0 ≤ c) (i) :
    ∀ t, 0 ≤ t → b.Le (node (act (ev (M.sys b.S) b.S t) X) i) (n i * c * Real.exp (-b.rate * t)) := by
  induction i using WellFoundedLT.induction with | _ i ih
  --> ih : ∀ y < i, ∀ (t : ℝ), 0 ≤ t → b.Le (node (act (ev (M.sys b.S) b.S t) X) y) (n ↑y * c * Real.exp (-b.rate * t))
  have := mul_nonneg (h.grow i i.is_le).1 c0
  --> this : 0 ≤ n ↑i * c
  intro t ht
  --> t : ℝ;  ht : 0 ≤ t
  obtain rfl | hi := eq_or_ne i 0
  --> ih : ∀ y < 0, ∀ (t : ℝ), 0 ≤ t → b.Le (node (act (ev (M.sys b.S) b.S t) X) y) (n ↑y * c * Real.exp (-b.rate * t))
  --> this : 0 ≤ n ↑0 * c
  --> ⊢ b.Le (node (act (ev (M.sys b.S) b.S t) X) 0) (n ↑0 * c * Real.exp (-b.rate * t))
  · have E := (hom_proj b.S h.toValid).act_ev (.id b.S) t X
    --> E : M.proj ι * act (ev (M.sys b.S) b.S t) X * 1ᵀ = act (ev b.S b.S t) (M.proj ι * X * 1ᵀ)
    simp only [transpose_one, mul_one, proj_mul] at E
    --> E : node (act (ev (M.sys b.S) b.S t) X) 0 = act (ev b.S b.S t) (node X 0)
    simpa only [e, abs_zero, mul_zero, zero_add, E] using b.mix (H 0) this ht
  --> hi : i ≠ 0
  exact (Dom.step (Y := fun t => node (act (ev _ b.S t) X) i) (by rw [ev_zero, one_act]; /-> ⊢ b.Le (node X i) (n ↑i * c) -/ exact H i)
    (fun s => HasD.congr (fun α => hasD_act _ _ X s (i, α)) (node_lin ..))
    (fun s hs => h.feed hi c0 (Real.exp_nonneg _) fun j hj => ih j hj s hs) le_rfl (h.mu_ge hi) this this ht).mono (by simp)

theorem ringTan (ht : 0 ≤ t) : ∃ B, (∀ i, flow M b.S B i = 0) ∧ B 0 = diagonal b.s ∧ ∀ e,
    |ringTan t (M.sys b.S) (lift (M.proj ι) (M.exit b.S e)) b.S - (b.mass (leave M b.S B) / b.Z - e)| ≤ (Fintype.card ι : ℝ) ^ 2 *
      ((|M.cN| * ρ ^ 2 + ρ * (∑ j ∈ range (M.m + 1), (|M.cA j| + |M.cC j|) * n j) + |e|) * (4 * Real.exp (-b.rate * t))) := by
  obtain ⟨w, hw, e⟩ := exists_onb b.tame.pd
  --> w : ι → ι → ℝ;  hw : ∀ (i : ι), qf b.F (w i) = 1;  e : ∑ i, vecMulVec (b.F *ᵥ w i) (w i) = 1
  obtain ⟨X, h0, h1⟩ := h.exists_stat
  --> X : Matrix (M.Ix ι) ι ℝ;  h0 : lin (M.sys b.S) b.S X = 0;  h1 : node X 0 = diagonal b.s
  have h2 (i) : flow M b.S (node X) i = 0 := by rw [← node_lin, h0]; /-> ⊢ node 0 i = 0 -/ rfl
  refine ⟨_, h2, h1, fun E => ?_⟩
  --> E : ℝ
  --> ⊢ |Phi.ringTan t (M.sys b.S) (lift (M.proj ι) (M.exit b.S E)) b.S - (b.mass (leave M b.S (node X)) / b.Z - E)| ≤ ↑(Fintype.card ι) ^ 2 * ((… + |E|) * (4 * Real.exp (-b.rate * t)))
  have Z0 := one_pos.trans_le b.one_le_Z
  --> Z0 : 0 < b.Z
  let Y (i j : ι) := vecMulVec (b.F *ᵥ w i) (b.F *ᵥ w j)
  have e2 (A : Matrix ι ι ℝ) : b.mass A = ∑ i, ∑ j, b.mass (Y i j) * bf A (w i) (w j) := by
    have : A = (∑ i, vecMulVec (b.F *ᵥ w i) (w i)) * A * (∑ i, vecMulVec (b.F *ᵥ w i) (w i))ᵀ := by simp [e]
    conv_lhs => rw [this, sum_mul, transpose_sum, sum_mul_sum, b.mass_eq, pair]
    --> ⊢ ((diagonal b.s)ᵀ * ∑ i, ∑ j, vecMulVec (b.F *ᵥ w i) (w i) * A * (vecMulVec (b.F *ᵥ w j) (w j))ᵀ).trace = …
    simp only [mul_sum, trace_sum]
    --> ⊢ ∑ x, ∑ i, ((diagonal b.s)ᵀ * (vecMulVec (b.F *ᵥ w x) (w x) * A * (vecMulVec (b.F *ᵥ w i) (w i))ᵀ)).trace = …
    refine sum_congr rfl fun i _ => sum_congr rfl fun j _ => ?_
    --> i : ι;  x✝¹ : i ∈ univ;  j : ι;  x✝ : j ∈ univ
    --> ⊢ ((diagonal b.s)ᵀ * (vecMulVec (b.F *ᵥ w i) (w i) * A * (vecMulVec (b.F *ᵥ w j) (w j))ᵀ)).trace = b.mass (Y i j) * bf A (w i) (w j)
    rw [← pair, ← b.mass_eq, vecMulVec_mul, transpose_vecMulVec, vecMulVec_mul_vecMulVec, vecMulVec_smul, b.mass_smul,
      ← dotProduct_mulVec, mul_comm, bf]
  have e1 (A : Matrix ι (M.Ix ι) ℝ) (B : Matrix ι ι ℝ) : ringIP t (M.sys b.S) ((M.proj ι)ᵀ * A) b.S B
      = ∑ i, ∑ j, bf (A * act (ev (M.sys b.S) b.S t) ((M.proj ι)ᵀ * Y i j) * Bᵀ) (w i) (w j) := by
    simp only [ringIP, ← ev.eq_1, bf_sandwich, Y, mul_vecMulVec, ← trace_rankOne, ← trace_sum, ← sum_mul]
    --> ⊢ (kroneckerMap (fun x1 x2 => x1 * x2) ((M.proj ι)ᵀ * A) B * ev (M.sys b.S) b.S t).trace = ((∑ i, ∑ i_1, kroneckerMap (fun x1 x2 => x1 * x2) (vecMulVec ((M.proj ι)ᵀ *ᵥ b.F *ᵥ w i) (Aᵀ *ᵥ w i)) (vecMulVec (b.F *ᵥ w i_1) (Bᵀ *ᵥ w i_1))) * ev (M.sys b.S) b.S t).trace
    refine congrArg (fun K => trace (K * ev _ b.S t)) ?_
    --> ⊢ kroneckerMap (fun x1 x2 => x1 * x2) ((M.proj ι)ᵀ * A) B = ∑ i, ∑ i_1, kroneckerMap (fun x1 x2 => x1 * x2) (vecMulVec ((M.proj ι)ᵀ *ᵥ b.F *ᵥ w i) (Aᵀ *ᵥ w i)) (vecMulVec (b.F *ᵥ w i_1) (Bᵀ *ᵥ w i_1))
    conv_lhs => rw [← Matrix.one_mul A, ← one_mul B, ← e]
    --> ⊢ kroneckerMap (fun x1 x2 => x1 * x2) ((M.proj ι)ᵀ * ((∑ i, vecMulVec (b.F *ᵥ w i) (w i)) * A)) ((∑ i, vecMulVec (b.F *ᵥ w i) (w i)) * B) = …
    simp only [Matrix.sum_mul, Matrix.mul_sum, vecMulVec_mul, mul_vecMulVec, ← mulVec_transpose]
    --> ⊢ kroneckerMap (fun x1 x2 => x1 * x2) (∑ x, vecMulVec ((M.proj ι)ᵀ *ᵥ b.F *ᵥ w x) (Aᵀ *ᵥ w x)) (∑ x, vecMulVec (b.F *ᵥ w x) (Bᵀ *ᵥ w x)) = …
    ext; /-> i✝ j✝ : M.Ix ι × ι  ⊢ kroneckerMap (fun x1 x2 => x1 * x2) … … i✝ j✝ = (∑ i, …) i✝ j✝ -/ simp only [kroneckerMap_apply, Matrix.sum_apply, sum_mul_sum]
  have e3 (X : Matrix (M.Ix ι) ι ℝ) : (M.exit b.S E).Q * X + (M.exit b.S E).R * X * b.S.Rᵀ = leave M b.S (node X) + -E • node X 0 := by
    simp only [leave, Op.exit, Matrix.sub_mul, Matrix.add_mul, Matrix.smul_mul, Matrix.mul_assoc _ (M.proj ι), brow_mul, proj_mul, ins,
      sum_add_distrib, sum_mul, one_mul, neg_smul]
    --> ⊢ ∑ i, M.cA ↑i • (b.S.R * node X i) - E • node X 0 + (∑ x, M.cC ↑x • (node X x * b.S.Rᵀ) + M.cN • (b.S.R * node X 0 * b.S.Rᵀ)) = M.cN • (b.S.R * node X 0 * b.S.Rᵀ) + (∑ i, M.cA ↑i • (b.S.R * node X i) + ∑ x, M.cC ↑x • (node X x * b.S.Rᵀ)) + -(E • node X 0)
    abel
  have key (i j : ι) := h.mix (X := (M.proj ι)ᵀ * Y i j + -(b.mass (Y i j) / b.Z) • X) (c := 4) (fun k => by
    --> i j : ι;  k : Fin (M.m + 1)
    --> ⊢ b.Le (node ((M.proj ι)ᵀ * Y i j + -(b.mass (Y i j) / b.Z) • X) k) (n ↑k * 4)
    have sq (i : ι) (y : ι → ℝ) : (b.F *ᵥ w i ⬝ᵥ y) ^ 2 ≤ qf b.F y := by
      grw [dotProduct_comm, ← bf.eq_1, bf_sq_le b.psd, hw, mul_one]
    have D : b.Le (Y i j) 1 := fun y z => by grw [bf_vecMulVec, ← mul_assoc, two_mul_le_add_sq, sq, sq, one_mul]
    have m : |b.mass (Y i j)| ≤ 3 / 2 := by
      linear_combination (b.corner D).1 + (b.corner D).2 + b.mass_F + 2 / 3 * b.a_le
        + (abs_sub_abs_le_abs_sub (b.mass (Y i j)) (bf (Y i j) b.u b.u)).trans_eq (abs_sub_comm ..)
    have n0 := (h.grow k k.is_le).1
    --> n0 : 0 ≤ n ↑k
    refine (Dom.add (X := node ((M.proj ι)ᵀ * Y i j) k) (c := n k) ?_
      ((h.stat (fun i _ => h2 i) (by positivity) (h1 ▸ b.le_Z) k).smul (-(b.mass (Y i j) / b.Z)))).mono ?_
    --> ⊢ b.Le (node ((M.proj ι)ᵀ * Y i j) k) (n ↑k)
    · rw [node_emb]; split_ifs with e
      --> e : k = 0  ⊢ b.Le (Y i j) (n ↑k)
      · rwa [e, Fin.val_zero, h.one]
      --> e : ¬k = 0  ⊢ b.Le 0 (n ↑k)
      · exact Dom.mono (fun y z => by simp [bf_zero]) n0
    --> ⊢ n ↑k + |(-(b.mass (Y i j) / b.Z))| * (n ↑k * (2 * |b.Z|)) ≤ n ↑k * 4
    · grw [abs_neg, abs_div, m]; apply le_of_eq; /-> ⊢ n ↑k + 3 / 2 / |b.Z| * (n ↑k * (2 * |b.Z|)) = n ↑k * 4 -/ field)
    (by rw [← proj_mul, Matrix.mul_add, Matrix.mul_smul, proj_mul, proj_mul, node_emb, if_pos rfl, h1, b.mass_add, b.mass_smul, ← Base.Z]; field) zero_le_four
  --> key : ∀ (i j : ι) (i_1 : Fin (M.m + 1)) (t : ℝ), 0 ≤ t → b.Le (node (act (ev (M.sys b.S) b.S t) ((M.proj ι)ᵀ * Y i j + -(b.mass (Y i j) / b.Z) • X)) i_1) (n ↑i_1 * 4 * Real.exp (-b.rate * t))
  rw [show b.mass (leave M b.S (node X)) / b.Z - E = b.mass (leave M b.S (node X) + -E • node X 0) / b.Z by
    rw [h1, b.mass_add, b.mass_smul, ← Base.Z]; field, ← e3, e2 (_ + _)]
  --> ⊢ |… - (∑ i, ∑ j, b.mass (Y i j) * bf ((M.exit b.S E).Q * X + (M.exit b.S E).R * X * b.S.Rᵀ) (w i) (w j)) / b.Z| ≤ …
  simp only [Phi.ringTan, lift, e1, sum_div, ← sum_add_distrib, ← sum_sub_distrib]
  --> ⊢ |∑ x, ∑ x_1, (bf ((M.exit b.S E).Q * act (ev (M.sys b.S) b.S t) ((M.proj ι)ᵀ * Y x x_1) * 1ᵀ) (w x) (w x_1) + bf ((M.exit b.S E).R * act (ev (M.sys b.S) b.S t) ((M.proj ι)ᵀ * Y x x_1) * b.S.Rᵀ) (w x) (w x_1) - b.mass (Y x x_1) * bf … (w x) (w x_1) / b.Z)| ≤ …
  rw [← Fintype.sum_prod_type', sq, ← Nat.cast_mul, ← Fintype.card_prod, ← nsmul_eq_mul]
  --> ⊢ |∑ x, (bf ((M.exit b.S E).Q * act (ev (M.sys b.S) b.S t) ((M.proj ι)ᵀ * Y x.1 x.2) * 1ᵀ) (w x.1) (w x.2) + bf ((M.exit b.S E).R * act (ev (M.sys b.S) b.S t) ((M.proj ι)ᵀ * Y x.1 x.2) * b.S.Rᵀ) (w x.1) (w x.2) - b.mass (Y x.1 x.2) * bf … (w x.1) (w x.2) / b.Z)| ≤ Fintype.card (ι × ι) • …
  refine (abs_sum_le_sum_abs _ _).trans (sum_le_card_nsmul _ _ _ fun p _ => ?_)
  --> p : ι × ι;  x✝ : p ∈ univ
  --> ⊢ |bf ((M.exit b.S E).Q * act (ev (M.sys b.S) b.S t) ((M.proj ι)ᵀ * Y p.1 p.2) * 1ᵀ) (w p.1) (w p.2) + bf ((M.exit b.S E).R * act (ev (M.sys b.S) b.S t) ((M.proj ι)ᵀ * Y p.1 p.2) * b.S.Rᵀ) (w p.1) (w p.2) - b.mass (Y p.1 p.2) * bf … (w p.1) (w p.2) / b.Z| ≤ … * (4 * Real.exp (-b.rate * t))
  replace key (k) := mul_assoc _ (4 : ℝ) _ ▸ key p.1 p.2 k t ht
  --> key : ∀ (k : Fin (M.m + 1)), b.Le (node (act (ev (M.sys b.S) b.S t) ((M.proj ι)ᵀ * Y p.1 p.2 + -(b.mass (Y p.1 p.2) / b.Z) • X)) k) (n ↑k * (4 * Real.exp (-b.rate * t)))
  have := h.pos; have := (h.grow _ (Fin.is_le 0)).1
  --> this✝ : 0 < ρ;  this : 0 ≤ n ↑0
  have := ((((h.jump (h.jump (key 0) (by positivity)).1 (by positivity)).2.smul M.cN).add
    (h.sum M.cA M.cC (by positivity) (.inr <| key ·))).add ((key 0).smul (-E))).abs (w p.1) (w p.2)
  rw [← leave, ← e3, hw, hw, Fin.val_zero, h.one, abs_neg] at this
  refine le_of_eq_of_le (congrArg abs ?_) (this.trans_eq (by ring))
  --> ⊢ … = bf ((M.exit b.S E).Q * act (ev (M.sys b.S) b.S t) ((M.proj ι)ᵀ * Y p.1 p.2 + -(b.mass (Y p.1 p.2) / b.Z) • X) + (M.exit b.S E).R * act (ev (M.sys b.S) b.S t) ((M.proj ι)ᵀ * Y p.1 p.2 + -(b.mass (Y p.1 p.2) / b.Z) • X) * b.S.Rᵀ) (w p.1) (w p.2)
  simp only [act_add, act_smul, ev_stat h0, Matrix.mul_add, add_mul, Matrix.mul_smul, Matrix.smul_mul, bf_add, bf_smul, transpose_one, mul_one]
  ring

end Ladder

end
end Phi.Rg
end

section -- Phi.Rg.Ring
/-! # The part of a ring that passes through the hub, in terms of runs that start there -/

namespace Phi.Rg
noncomputable section
open Matrix Kronecker

attribute [local irreducible] act lin qf bf Base.mass

variable {ι κ ν μ : Type} [Fintype ι] [DecidableEq ι] [Fintype κ] [DecidableEq κ] [Fintype ν] [DecidableEq ν] [Fintype μ] [DecidableEq μ]
  {b : Base ι} {P K : Sys κ κ} {W : Sys ν ν} {C : Sys ν κ} {T : Sys μ μ} {π : Matrix ι κ ℝ} {v : κ → ℝ} {v' : ν → ℝ}
  {f : Matrix ν κ ℝ} {B B₂ : Matrix κ κ ℝ} {B₀ : Matrix ν ν ℝ} {B' : Matrix μ μ ℝ} {X : ℝ → ℝ → Matrix ι ι ℝ} {L τ x y n s t c lam : ℝ}

def pr₁ (κ ν : Type) [DecidableEq κ] : Matrix κ (κ ⊕ ν) ℝ := fromCols 1 0

def pr₂ (κ ν : Type) [DecidableEq ν] : Matrix ν (κ ⊕ ν) ℝ := fromCols 0 1

lemma bf_blocks (A : Matrix κ κ ℝ) (B C) (D : Matrix ν ν ℝ) (x y x' y') :
    bf (fromBlocks A B C D) (Sum.elim x y) (Sum.elim x' y') = bf A x x' + bf B x y' + (bf C y x' + bf D y y') := by
  simp only [bf, fromBlocks_mulVec, Sum.elim_comp_inl, Sum.elim_comp_inr, sumElim_dotProduct_sumElim, dotProduct_add]

lemma forall_elim {p : (κ ⊕ ν → ℝ) → Prop} (h : ∀ y z, p (Sum.elim y z)) (x) : p x := Sum.elim_comp_inl_inr x ▸ h _ _

/-- Multiplies out block matrices. -/
macro "blocks" "[" l:Lean.Parser.Tactic.simpLemma,* "]" loc:(Lean.Parser.Tactic.location)? : tactic =>
  `(tactic| simp only [tri, pr₁, pr₂, bf_blocks, bf_zero, fromBlocks_transpose, fromBlocks_mulVec, Sum.elim_comp_inl, Sum.elim_comp_inr,
    transpose_zero, transpose_one, zero_mulVec, one_mulVec, mulVec_zero, add_zero, zero_add, transpose_fromCols, transpose_fromRows,
    fromRows_mulVec, fromCols_mulVec_sumElim, sumElim_dotProduct_sumElim, zero_dotProduct, dotProduct_zero, bf_zero_left, bf_zero_right,
    fromCols_mul_fromBlocks, fromCols_mul_fromRows, fromBlocks_mul_fromRows, fromRows_fromCols_eq_fromBlocks, fromCols_fromRows_eq_fromBlocks,
    fromBlocks_multiply, fromBlocks_add, mul_fromCols, fromRows_mul, fromCols_zero, fromRows_zero, Matrix.mul_zero, Matrix.zero_mul,
    Matrix.mul_one, Matrix.one_mul, $l,*] $(loc)?)

lemma hom_pr₂ : Hom W (tri P C W) (pr₂ κ ν)ᵀ := by constructor <;> blocks []

lemma Hom.damp (h : Hom P W f) : Hom (damp P c) (damp W c) f := ⟨by simp [Rg.damp, Matrix.mul_sub, Matrix.sub_mul, h.Q], h.R⟩

lemma sandwich_mul (O : Matrix ι ν ℝ) : O * f * B * (O * f)ᵀ = O * (f * B * fᵀ) * Oᵀ := by simp only [transpose_mul, Matrix.mul_assoc]

/-- A homomorphism that respects the hub vectors. -/
structure Map (P : Sys κ κ) (v : κ → ℝ) (W : Sys ν ν) (v' : ν → ℝ) (f : Matrix ν κ ℝ) : Prop extends Hom P W f where
  map : f *ᵥ v = v'
  comap : fᵀ *ᵥ v' = v

lemma map_pr₁ : Map (tri P C W) (Sum.elim v 0) P v (pr₁ κ ν) := by refine ⟨⟨?_, ?_⟩, ?_, ?_⟩ <;> blocks []

lemma Map.trans {g w} (h : Map P v W v' f) (h' : Map W v' T w g) : Map P v T w (g * f) :=
  ⟨h'.comp h.1, by rw [← mulVec_mulVec, h.map, h'.map], by rw [transpose_mul, ← mulVec_mulVec, h'.comap, h.comap]⟩

namespace Base
variable (b P v)

def cut : Sys κ κ := kill P v ((b.a / 2) • v)

def run (t s : ℝ) : Matrix κ κ ℝ := act (ev (b.cut P v) (b.cut P v) t) (act (ev P P s) (vecMulVec v v))

def obs (O : Matrix ι κ ℝ) (t s : ℝ) : Matrix ι ι ℝ := O * b.run P v t s * Oᵀ

def amp : ℝ := √((b.a / b.Γ) ^ 3)

lemma amp_ge : 1 ≤ b.amp := Real.one_le_sqrt.2 (one_le_pow₀ ((one_le_div b.Γ_pos).2 b.Γ_le))

lemma amp_sq : b.amp ^ 2 = (b.a / b.Γ) ^ 3 := Real.sq_sqrt (pow_pos (div_pos b.a_pos b.Γ_pos) 3).le

lemma decay : Below (lin (b.cut b.S b.u) (b.cut b.S b.u) b.F) (-b.Γ) b.F := b.tame.kill fun y => by simp

lemma lin_cut : lin (b.cut P v) (b.cut P v) B = lin P P B - (b.a / 2) • (vecMulVec v (v ᵥ* B) + vecMulVec (B *ᵥ v) v) := by
  simp only [lin, cut, kill, transpose_sub, vecMulVec_smul, transpose_smul, transpose_vecMulVec, sub_mul, mul_sub, Matrix.smul_mul,
    Matrix.mul_smul, vecMulVec_mul, mul_vecMulVec, smul_add]
  --> ⊢ P.Q * B - (b.a / 2) • vecMulVec v (v ᵥ* B) + (B * P.Qᵀ - (b.a / 2) • vecMulVec (B *ᵥ v) v) + P.R * B * P.Rᵀ = P.Q * B + B * P.Qᵀ + P.R * B * P.Rᵀ - ((b.a / 2) • vecMulVec v (v ᵥ* B) + (b.a / 2) • vecMulVec (B *ᵥ v) v)
  abel

end Base

lemma run_psd (ht : 0 ≤ t) (hs : 0 ≤ s) : (b.run P v t s).PosSemidef := (isCP_ev _ ht).psd ((isCP_ev _ hs).psd (psd_vec v))

lemma cut_tri : b.cut (tri P C W) (Sum.elim v 0) = tri (b.cut P v) C W :=
  Sys.ext (by ext (_ | _) (_ | _) <;> simp [Base.cut, kill, tri, vecMulVec_apply]) rfl

lemma Map.cut (h : Map P v W v' f) : Hom (b.cut P v) (b.cut W v') f :=
  ⟨by simp only [Base.cut, kill, Matrix.mul_sub, Matrix.sub_mul, h.Q, mul_vecMulVec, vecMulVec_mul, ← mulVec_transpose, mulVec_smul,
    h.map, h.comap], h.R⟩

lemma Map.run (h : Map P v W v' f) : f * b.run P v t s * fᵀ = b.run W v' t s := by
  rw [Base.run, h.cut.act_ev h.cut, h.act_ev h.1, sandwich_vecMulVec, h.map, Base.run]

lemma Map.obs (h : Map P v W v' f) {O} (e : O * f = π) : b.obs P v π = b.obs W v' O :=
  funext₂ fun _ _ => by rw [← e, Base.obs, sandwich_mul, h.run, Base.obs]

/-- All outputs are at most `x`, and those long after the last visit to the hub are at most `y`. -/
structure Reach (b : Base ι) (L : ℝ) (X : ℝ → ℝ → Matrix ι ι ℝ) (x y : ℝ) : Prop where
  len : 50 ≤ L
  x_pos : 0 < x
  y_pos : 0 < y
  all : ∀ t s, 0 ≤ t → 0 ≤ s → t + s ≤ L → b.mass (X t s) ≤ x ^ 2
  old : ∃ G, b.mass G ≤ y ^ 2 ∧ ∀ t s, L - b.t₁ ≤ t → 0 ≤ s → t + s ≤ L → Below (X t s) 1 G

def Cost (b : Base ι) (L : ℝ) (X : ℝ → ℝ → Matrix ι ι ℝ) (τ : ℝ) : Prop := ∀ ε > τ, ∃ x y, Reach b L X x y ∧ (1.001 * x + 7.3 * y) ^ 2 ≤ ε

lemma Cost.le (h : Cost b L X τ) (H : ∀ x y n, Reach b L X x y → NormLE L T B' n →
    ringIP L T B' T B' ≤ (1.001 * b.amp * x + 7.3 * y) * n) : ringSq L T B' ≤ b.amp ^ 2 * τ := by
  have a := b.amp_ge
  --> a : 1 ≤ b.amp
  refine (div_le_iff₀' (by positivity)).1 (le_of_forall_gt_imp_ge_of_dense fun ε hε => ?_)
  --> ε : ℝ;  hε : τ < ε  ⊢ ringSq L T B' / b.amp ^ 2 ≤ ε
  obtain ⟨x, y, R, e⟩ := h ε hε
  --> x y : ℝ;  R : Reach b L X x y;  e : (1.001 * x + 7.3 * y) ^ 2 ≤ ε
  grw [← e, div_le_iff₀' (by positivity), ← mul_pow]
  --> ⊢ ringSq L T B' ≤ (b.amp * (1.001 * x + 7.3 * y)) ^ 2
  exact ringSq_le_of fun n hn => by have := hn.1; have := R.y_pos; /-> n : ℝ;  hn : NormLE L T B' n;  this✝ : 0 ≤ n;  this : 0 < y  ⊢ ringIP L T B' T B' ≤ b.amp * (1.001 * x + 7.3 * y) * n -/ linear_combination H x y n R hn + 7.3 * y * n * a

lemma Reach.last (R : Reach b L X x y) : b.mass (X L 0) ≤ y ^ 2 :=
  have ⟨_, h, H⟩ := R.old
  (b.mass_le (H L 0 (sub_le_self _ b.t₁_nonneg) le_rfl (add_zero _).le)).trans (by rwa [one_mul])

lemma Reach.near (R : Reach b L (b.obs P v (π * B)) x y) (h : Map P v b.S b.u π) (hn : NormLE L T B' n) :
    ringIP L P B T B' - ringIP L (b.cut P v) B T B' ≤ (1.0008 * b.amp * x + 4.9 * y) * n := by
  obtain ⟨len, x0, y0, all, G, hG, old⟩ := R
  --> len : 50 ≤ L;  x0 : 0 < x;  y0 : 0 < y
  --> all : ∀ (t s : ℝ), 0 ≤ t → 0 ≤ s → t + s ≤ L → b.mass (b.obs P v (π * B) t s) ≤ x ^ 2
  --> G : Matrix ι ι ℝ;  hG : b.mass G ≤ y ^ 2
  --> old : ∀ (t s : ℝ), L - b.t₁ ≤ t → 0 ≤ s → t + s ≤ L → Below (b.obs P v (π * B) t s) 1 G
  have t1 := b.t₁_nonneg; have t2 := sub_nonneg.2 (b.t₁_le.trans len)
  --> t1 : 0 ≤ b.t₁;  t2 : 0 ≤ L - b.t₁
  have Γ0 := b.Γ_pos; have a0 := b.a_pos; have := b.amp_ge; have n0 := hn.1
  --> Γ0 : 0 < b.Γ;  a0 : 0 < b.a;  this : 1 ≤ b.amp;  n0 : 0 ≤ n
  have e (s Y) : qf (act (ev (b.cut P v) (b.cut P v) s) Y) ((b.a / 2) • v)
      = (b.a / 2) ^ 2 * qf (act (ev (b.cut b.S b.u) (b.cut b.S b.u) s) (π * Y * πᵀ)) b.u := by
    rw [← h.cut.act_ev h.cut, qf_sandwich, h.comap, qf_smul_vec]
  have h1 := duhamel (K := b.cut P v) rfl ((joint_ev P T t1).mul (joint_kron B B')) (T := T) (n := n)
    (by rwa [trace_mul_cycle, ← ev_add, sub_add_cancel, trace_mul_comm]) t2
    (fun s => ((hasDerivAt_exp_mul (-b.Γ / 2) s).const_mul (-(1.0008 * b.amp * x))).congr_deriv
      (g' := b.Γ * 0.5004 * x * b.amp * Real.exp (-b.Γ / 2 * s)) (by ring)) fun s h0 hs => ⟨by positivity, by
    --> s : ℝ;  h0 : 0 ≤ s;  hs : s ≤ L - b.t₁
    --> ⊢ qf (act (ev (b.cut P v) (b.cut P v) s) (act (ev P P b.t₁ * kroneckerMap (fun x1 x2 => x1 * x2) B B) (act (ev P P (L - b.t₁ - s)) (vecMulVec v v)))) ((b.a / 2) • v) ≤ (b.Γ * 0.5004 * x * b.amp * Real.exp (-b.Γ / 2 * s)) ^ 2
    have := b.relax (psd_sandwich (run_psd le_rfl (sub_nonneg.2 hs)) _)
      (all 0 _ le_rfl (sub_nonneg.2 hs) (by linear_combination t1 + h0)) (by positivity)
    --> this : Below (act (ev b.S b.S b.t₁) (π * B * b.run P v 0 (L - b.t₁ - s) * (π * B)ᵀ)) (2003 / 2000 * (b.a / b.Γ) * x ^ 2) b.F
    rw [Base.run, ev_zero, one_act, sandwich_mul] at this
    --> this : Below (act (ev b.S b.S b.t₁) (π * (B * act (ev P P (L - b.t₁ - s)) (vecMulVec v v) * Bᵀ) * πᵀ)) (2003 / 2000 * (b.a / b.Γ) * x ^ 2) b.F
    grw [e, mul_act, h.act_ev h.1, kron_act, this.evolve b.decay (by positivity) h0 _, b.qf_u, mul_pow, mul_pow, b.amp_sq,
      show -b.Γ * s = -b.Γ / 2 * s + -b.Γ / 2 * s by ring, Real.exp_add, show (2003 / 2000 : ℝ) ≤ 1.0008 ^ 2 by norm_num]
    --> ⊢ (b.a / 2) ^ 2 * (1.0008 ^ 2 * (b.a / b.Γ) * x ^ 2 * (Real.exp (-b.Γ / 2 * s) * Real.exp (-b.Γ / 2 * s)) * 1) ≤ (b.Γ * 0.5004 * x) ^ 2 * (b.a / b.Γ) ^ 3 * Real.exp (-b.Γ / 2 * s) ^ 2
    apply le_of_eq; /-> ⊢ (b.a / 2) ^ 2 * (1.0008 ^ 2 * (b.a / b.Γ) * x ^ 2 * (Real.exp (-b.Γ / 2 * s) * Real.exp (-b.Γ / 2 * s)) * 1) = (b.Γ * 0.5004 * x) ^ 2 * (b.a / b.Γ) ^ 3 * Real.exp (-b.Γ / 2 * s) ^ 2 -/ field⟩
  --> h1 : |(ev P T b.t₁ * kroneckerMap (fun x1 x2 => x1 * x2) B B' * ev P T (L - b.t₁)).trace - (ev P T b.t₁ * kroneckerMap (fun x1 x2 => x1 * x2) B B' * ev (b.cut P v) T (L - b.t₁)).trace| ≤ (-(1.0008 * b.amp * x) * Real.exp (-b.Γ / 2 * (L - b.t₁)) - -(1.0008 * b.amp * x) * Real.exp (-b.Γ / 2 * 0)) * n
  have G0 {s} (hs : 0 ≤ s) (z) : 0 ≤ qf (act (ev (b.cut b.S b.u) (b.cut b.S b.u) s) G) z :=
    (qf_nonneg ((isCP_ev _ hs).psd (psd_sandwich (run_psd t2 t1) _)) z).trans
      (((isCP_ev _ hs).below (old _ _ le_rfl t1 (sub_add_cancel ..).le) z).trans_eq (one_mul _))
  have m (Y) : b.mass (lin (b.cut b.S b.u) (b.cut b.S b.u) Y) = -(b.a * qf Y b.u) := by
    rw [Base.lin_cut, b.mass_sub, b.mass_lin, b.mass_smul, b.mass_add, qf, Base.u, bf_single]
    --> ⊢ 0 - b.a / 2 * (b.mass (vecMulVec (Pi.single b.o 1) (Pi.single b.o 1 ᵥ* Y)) + b.mass (vecMulVec (Y *ᵥ Pi.single b.o 1) (Pi.single b.o 1))) = -(b.a * Y b.o b.o)
    simp [Base.mass, vecMulVec_apply, Pi.single_apply, b.s_hub]; /-> ⊢ b.a / 2 * (Y b.o b.o + Y b.o b.o) = b.a * Y b.o b.o -/ ring
  have h2 := duhamel (K := b.cut P v) rfl ((joint_kron B B').mul (joint_ev (b.cut P v) T t2)) (T := T) (n := n)
    (by rwa [mul_assoc, ← ev_add, sub_add_cancel]) t1 (fun s => ((hasDerivAt_id' s).const_mul (y / 20)).fun_sub
      ((b.hasDerivAt_mass (b.cut b.S b.u) G s).const_mul (1.25 * b.a / y))) fun s h0 hs => by
    --> s : ℝ;  h0 : 0 ≤ s;  hs : s ≤ b.t₁  ⊢ (long)
    have := G0 h0 b.u
    --> this : 0 ≤ qf (act (ev (b.cut b.S b.u) (b.cut b.S b.u) s) G) b.u  ⊢ (long)
    rw [m, mul_neg, sub_neg_eq_add, e, mul_act, kron_act, ← sandwich_mul, ← Base.run, ← Base.obs]
    --> ⊢ 0 ≤ y / 20 * 1 + 1.25 * b.a / y * (b.a * qf (act (ev (b.cut b.S b.u) (b.cut b.S b.u) s) G) b.u) ∧ (b.a / 2) ^ 2 * qf (act (ev (b.cut b.S b.u) (b.cut b.S b.u) s) (b.obs P v (π * B) (L - b.t₁) (b.t₁ - s))) b.u ≤ (y / 20 * 1 + 1.25 * b.a / y * (b.a * qf (act (ev (b.cut b.S b.u) (b.cut b.S b.u) s) G) b.u)) ^ 2
    refine ⟨by positivity, ?_⟩
    --> ⊢ (b.a / 2) ^ 2 * qf (act (ev (b.cut b.S b.u) (b.cut b.S b.u) s) (b.obs P v (π * B) (L - b.t₁) (b.t₁ - s))) b.u ≤ (y / 20 * 1 + 1.25 * b.a / y * (b.a * qf (act (ev (b.cut b.S b.u) (b.cut b.S b.u) s) G) b.u)) ^ 2
    grw [(isCP_ev _ h0).below (old _ _ le_rfl (sub_nonneg.2 hs) (by linear_combination h0)) _, ← four_mul_le_sq_add]
    --> ⊢ (b.a / 2) ^ 2 * (1 * …) ≤ 4 * (y / 20 * 1) * (1.25 * b.a / y * (b.a * qf (act (ev (b.cut b.S b.u) (b.cut b.S b.u) s) G) b.u))
    apply le_of_eq; /-> ⊢ (b.a / 2) ^ 2 * (1 * qf (act (ev (b.cut b.S b.u) (b.cut b.S b.u) s) G) b.u) = 4 * (y / 20 * 1) * (1.25 * b.a / y * (b.a * qf (act (ev (b.cut b.S b.u) (b.cut b.S b.u) s) G) b.u)) -/ field
  --> h2 : |(kroneckerMap (fun x1 x2 => x1 * x2) B B' * ev (b.cut P v) T (L - b.t₁) * ev P T b.t₁).trace - (kroneckerMap (fun x1 x2 => x1 * x2) B B' * ev (b.cut P v) T (L - b.t₁) * ev (b.cut P v) T b.t₁).trace| ≤ (y / 20 * b.t₁ - 1.25 * b.a / y * b.mass (act (ev (b.cut b.S b.u) (b.cut b.S b.u) b.t₁) G) - (y / 20 * 0 - 1.25 * b.a / y * b.mass (act (ev (b.cut b.S b.u) (b.cut b.S b.u) 0) G))) * n
  have h3 : 0 ≤ b.mass _ := ((G0 t1 _).trans_eq (qf.eq_1 ..|>.trans (bf_single ..))).trans
    (b.le_mass fun _ => (G0 t1 _).trans_eq (qf.eq_1 ..|>.trans (bf_single ..)))
  --> h3 : 0 ≤ b.mass (act (ev (b.cut b.S b.u) (b.cut b.S b.u) b.t₁) G)
  simp only [mul_assoc (ev _ _ _), trace_mul_comm (ev _ _ _), mul_assoc (B ⊗ₖ B'), ← ev_add, sub_add_cancel, ev_zero, one_act,
    mul_zero, Real.exp_zero] at h1 h2
  --> h1 : |(… * ev P T L).trace - (… * (ev (b.cut P v) T (L - b.t₁) * ev P T b.t₁)).trace| ≤ (… - -(1.0008 * b.amp * x) * 1) * n
  --> h2 : |(… * (ev (b.cut P v) T (L - b.t₁) * ev P T b.t₁)).trace - (… * ev (b.cut P v) T L).trace| ≤ (… - (0 - 1.25 * b.a / y * b.mass G)) * n
  simp only [ringIP, ← ev.eq_1]
  --> ⊢ (kroneckerMap (fun x1 x2 => x1 * x2) B B' * ev P T L).trace - (kroneckerMap (fun x1 x2 => x1 * x2) B B' * ev (b.cut P v) T L).trace ≤ (1.0008 * b.amp * x + 4.9 * y) * n
  linear_combination le_of_abs_le h1 + le_of_abs_le h2 + n * (1.0008 * b.amp * x * Real.exp_nonneg (-b.Γ / 2 * (L - b.t₁))
    + y / 20 * b.t₁_le + 1.25 * b.a / y * (hG + h3) + 1.25 * b.a * y * div_self y0.ne' + 1.25 * y * b.a_le' + y0.le / 40)

lemma Reach.second (R : Reach b L (b.obs (tri P ⟨B, 0⟩ (damp P lam)) (Sum.elim v 0) (π * pr₂ κ κ)) x y) (h : Map P v b.S b.u π)
    (hn : NormLE L T B' n) (hl : 1 ≤ lam) : ringIP L (tri (b.cut P v) ⟨B, 0⟩ (damp P lam)) (seam κ) T B'
      - ringIP L (dbl (b.cut P v) ⟨B, 0⟩ lam) (seam κ) T B' ≤ (0.0002 * x + 1.4 * y) * n := by
  have len := R.len; have x0 := R.x_pos; have y0 := R.y_pos; have a0 := b.a_pos; have n0 := hn.1
  --> len : 50 ≤ L;  x0 : 0 < x;  y0 : 0 < y;  a0 : 0 < b.a;  n0 : 0 ≤ n
  have := duhamel (K := tri (b.cut P v) ⟨B, 0⟩ (damp P lam)) (S := tri (b.cut P v) ⟨B, 0⟩ (damp (b.cut P v) lam))
    (v := (pr₂ κ κ)ᵀ *ᵥ v) (w := -(b.a / 2) • (π * pr₂ κ κ)ᵀ *ᵥ b.u) (Sys.ext ?eq rfl) (joint_kron (seam κ) B') hn (by positivity)
    (fun s => (((Real.hasDerivAt_exp s).const_mul y).fun_add ((hasDerivAt_id' s).const_mul x)).const_mul (1.4 / Real.exp L))
    fun s h0 hs => ⟨by positivity, ?main⟩
  case eq =>
    --> ⊢ ….Q = (kill (tri (b.cut P v) { Q := B, R := 0 } (damp (b.cut P v) lam)) ((pr₂ κ κ)ᵀ *ᵥ v) (-(b.a / 2) • (π * pr₂ κ κ)ᵀ *ᵥ b.u)).Q
    rw [transpose_mul, ← mulVec_mulVec, h.comap]; blocks [damp, Base.cut, kill]
    --> ⊢ fromBlocks (P.Q - vecMulVec v ((b.a / 2) • v)) 0 B (P.Q - lam • 1) = fromBlocks (P.Q - vecMulVec v ((b.a / 2) • v)) 0 B (P.Q - vecMulVec v ((b.a / 2) • v) - lam • 1) - vecMulVec (0 ⊕ᵥ v) (-(b.a / 2) • (0 ⊕ᵥ v))
    ext (_ | _) (_ | _) <;> simp [vecMulVec_apply]; /-> val✝¹ val✝ : κ  ⊢ P.Q val✝¹ val✝ - lam * 1 val✝¹ val✝ = P.Q val✝¹ val✝ - b.a / 2 * (v val✝¹ * v val✝) - lam * 1 val✝¹ val✝ + b.a / 2 * (v val✝¹ * v val✝) -/ ring
  case main =>
    --> s : ℝ;  h0 : 0 ≤ s;  hs : s ≤ L
    --> ⊢ qf (act (ev … (tri (b.cut P v) { Q := B, R := 0 } (damp P lam)) s) (act (kroneckerMap (fun x1 x2 => x1 * x2) (seam κ) (seam κ)) (act (ev (tri (b.cut P v) { Q := B, R := 0 } (damp (b.cut P v) lam)) (tri (b.cut P v) { Q := B, R := 0 } (damp (b.cut P v) lam)) (L - s)) (vecMulVec ((pr₂ κ κ)ᵀ *ᵥ v) ((pr₂ κ κ)ᵀ *ᵥ v))))) (-(b.a / 2) • (π * pr₂ κ κ)ᵀ *ᵥ b.u) ≤ (1.4 / Real.exp L * (y * Real.exp s + x * 1)) ^ 2
    have t0 := sub_nonneg.2 hs
    --> t0 : 0 ≤ L - s
    have h1 := R.last; have h2 := R.all _ 0 t0 le_rfl (by linear_combination h0)
    --> h1 : b.mass (b.obs (tri P { Q := B, R := 0 } (damp P lam)) (v ⊕ᵥ 0) (π * pr₂ κ κ) L 0) ≤ y ^ 2
    --> h2 : b.mass (b.obs (tri P { Q := B, R := 0 } (damp P lam)) (v ⊕ᵥ 0) (π * pr₂ κ κ) (L - s) 0) ≤ x ^ 2
    have X0 := run_psd (b := b) (P := tri P ⟨B, 0⟩ (damp P lam)) (v := Sum.elim v 0) t0 le_rfl
    --> X0 : (b.run (tri P { Q := B, R := 0 } (damp P lam)) (v ⊕ᵥ 0) (L - s) 0).PosSemidef
    have e := (map_pr₁ (ν := κ) (P := P) (C := ⟨B, 0⟩) (W := damp P lam) (v := v)).run (b := b) (t := L - s) (s := 0)
    --> e : pr₁ κ κ * b.run (tri P { Q := B, R := 0 } (damp P lam)) (v ⊕ᵥ 0) (L - s) 0 * (pr₁ κ κ)ᵀ = b.run P v (L - s) 0
    rw [Base.run.eq_1 _ P, ev_zero, one_act] at e
    --> e : … = act (ev (b.cut P v) (b.cut P v) (L - s)) (vecMulVec v v)
    rw [← add_sub_cancel s L, Base.obs, Base.run, ev_add, mul_act, ← Base.run, cut_tri] at h1
    --> h1 : b.mass (π * pr₂ κ κ * act (ev (tri (b.cut P v) { Q := B, R := 0 } (damp P lam)) (tri (b.cut P v) { Q := B, R := 0 } (damp P lam)) s) (b.run … (v ⊕ᵥ 0) (L - s) 0) * (π * pr₂ κ κ)ᵀ) ≤ y ^ 2
    rw [Base.obs, sandwich_mul] at h2
    --> h2 : b.mass (π * (pr₂ κ κ * b.run … (v ⊕ᵥ 0) (L - s) 0 * (pr₂ κ κ)ᵀ) * πᵀ) ≤ x ^ 2
    generalize b.run (κ := κ ⊕ κ) _ (Sum.elim v 0) (L - s) 0 = X at *
    --> X : Matrix (κ ⊕ κ) (κ ⊕ κ) ℝ;  h1 : b.mass (π * pr₂ κ κ * act … X * (π * pr₂ κ κ)ᵀ) ≤ y ^ 2
    --> h2 : b.mass (π * (pr₂ κ κ * X * (pr₂ κ κ)ᵀ) * πᵀ) ≤ x ^ 2;  X0 : X.PosSemidef
    --> e : pr₁ κ κ * X * (pr₁ κ κ)ᵀ = act (ev (b.cut P v) (b.cut P v) (L - s)) (vecMulVec v v)
    have : Below (seam κ * ((pr₂ κ κ)ᵀ * (pr₁ κ κ * X * (pr₁ κ κ)ᵀ) * (pr₂ κ κ)ᵀᵀ) * (seam κ)ᵀ) 2
        (X + (pr₂ κ κ)ᵀ * (pr₂ κ κ * X * (pr₂ κ κ)ᵀ) * (pr₂ κ κ)ᵀᵀ) := forall_elim fun y z => by
      --> R : Reach b L (b.obs (tri P { Q := B, R := 0 } (damp P lam)) (v ⊕ᵥ 0) (π * pr₂ κ κ)) x y✝
      --> y0 : 0 < y✝
      --> h1 : b.mass (π * pr₂ κ κ * act (ev (tri (b.cut P v) { Q := B, R := 0 } (damp P lam)) (tri (b.cut P v) { Q := B, R := 0 } (damp P lam)) s) X * (π * pr₂ κ κ)ᵀ) ≤ y✝ ^ 2
      --> y z : κ → ℝ
      --> ⊢ qf (seam κ * ((pr₂ κ κ)ᵀ * (pr₁ κ κ * X * (pr₁ κ κ)ᵀ) * (pr₂ κ κ)ᵀᵀ) * (seam κ)ᵀ) (y ⊕ᵥ z) ≤ 2 * qf (X + (pr₂ κ κ)ᵀ * (pr₂ κ κ * X * (pr₂ κ κ)ᵀ) * (pr₂ κ κ)ᵀᵀ) (y ⊕ᵥ z)
      have := qf_add_le X0 (Sum.elim y z) (-Sum.elim (0 : κ → ℝ) z)
      --> this : qf X (y ⊕ᵥ z + -(0 ⊕ᵥ z)) ≤ 2 * qf X (y ⊕ᵥ z) + 2 * qf X (-(0 ⊕ᵥ z))
      rw [qf_neg_vec, show Sum.elim y z + -Sum.elim (0 : κ → ℝ) z = Sum.elim y (0 : κ → ℝ) by ext (_ | _) <;> simp] at this
      --> this : qf X (y ⊕ᵥ 0) ≤ 2 * qf X (y ⊕ᵥ z) + 2 * qf X (0 ⊕ᵥ z)
      simp only [qf, bf_add, bf_sandwich] at this ⊢
      --> this : bf X (y ⊕ᵥ 0) (y ⊕ᵥ 0) ≤ 2 * bf X (y ⊕ᵥ z) (y ⊕ᵥ z) + 2 * bf X (0 ⊕ᵥ z) (0 ⊕ᵥ z)
      --> ⊢ bf X ((pr₁ κ κ)ᵀ *ᵥ (pr₂ κ κ)ᵀᵀ *ᵥ (seam κ)ᵀ *ᵥ (y ⊕ᵥ z)) ((pr₁ κ κ)ᵀ *ᵥ (pr₂ κ κ)ᵀᵀ *ᵥ (seam κ)ᵀ *ᵥ (y ⊕ᵥ z)) ≤ 2 * (bf X (y ⊕ᵥ z) (y ⊕ᵥ z) + bf X ((pr₂ κ κ)ᵀ *ᵥ (pr₂ κ κ)ᵀᵀ *ᵥ (y ⊕ᵥ z)) ((pr₂ κ κ)ᵀ *ᵥ (pr₂ κ κ)ᵀᵀ *ᵥ (y ⊕ᵥ z)))
      blocks [seam, mul_add, this]
    have := b.mass_le (((isCP_ev (tri (b.cut P v) ⟨B, 0⟩ (damp P lam)) h0).below this).sandwich (π * pr₂ κ κ))
    --> this : b.mass (π * pr₂ κ κ * act (ev (tri (b.cut P v) { Q := B, R := 0 } (damp P lam)) (tri (b.cut P v) { Q := B, R := 0 } (damp P lam)) s) … * (π * pr₂ κ κ)ᵀ) ≤ 2 * b.mass (π * pr₂ κ κ * act (ev (tri (b.cut P v) { Q := B, R := 0 } (damp P lam)) (tri (b.cut P v) { Q := B, R := 0 } (damp P lam)) s) … * (π * pr₂ κ κ)ᵀ)
    grw [act_add, Matrix.mul_add, Matrix.add_mul, b.mass_add, h1, ← hom_pr₂.act_ev hom_pr₂, ← sandwich_mul (π * pr₂ κ κ),
      show π * pr₂ κ κ * (pr₂ κ κ)ᵀ = π by blocks [], h.damp.act_ev h.damp, ev_damp, smul_act, b.mass_smul, b.mass_ev, h2] at this
    --> this : … ≤ 2 * (y ^ 2 + Real.exp (-2 * lam * s) * x ^ 2)
    grw [← sandwich_vecMulVec, ← hom_pr₂.act_ev hom_pr₂, ev_damp, smul_act, ← e, ← kron_act, act_smul, act_smul, act_smul, kron_act,
      kron_act, qf, bf_smul, ← qf, qf_smul_vec, ← qf_sandwich,
      b.qf_le_mass (psd_sandwich ((isCP_ev _ h0).psd (psd_sandwich (psd_sandwich (psd_sandwich X0 _) _) _)) _), this, neg_sq, b.a_le']
    --> ⊢ Real.exp (-2 * lam * (L - s)) * ((19 / 10 / 2) ^ 2 * (2 * (y ^ 2 + Real.exp (-2 * lam * s) * x ^ 2))) ≤ …
    have E {t} (ht : 0 ≤ t) : Real.exp (-2 * lam * t) ≤ (Real.exp t)⁻¹ ^ 2 := by
      rw [sq, ← Real.exp_neg, ← Real.exp_add]; /-> ⊢ Real.exp (-2 * lam * t) ≤ Real.exp (-t + -t) -/ exact Real.exp_monotone (by linear_combination 2 * t * hl)
    grw [E t0, E h0, Real.exp_sub, mul_pow, ← pow_add_pow_le (by positivity) (by positivity) two_ne_zero,
      show (19 / 10 / 2 : ℝ) ^ 2 ≤ 0.98 by norm_num]
    --> ⊢ (Real.exp L / Real.exp s)⁻¹ ^ 2 * (0.98 * (2 * (y ^ 2 + (Real.exp s)⁻¹ ^ 2 * x ^ 2))) ≤ (1.4 / Real.exp L) ^ 2 * ((y * Real.exp s) ^ 2 + (x * 1) ^ 2)
    apply le_of_eq; /-> ⊢ (Real.exp L / Real.exp s)⁻¹ ^ 2 * (0.98 * (2 * (y ^ 2 + (Real.exp s)⁻¹ ^ 2 * x ^ 2))) = (1.4 / Real.exp L) ^ 2 * ((y * Real.exp s) ^ 2 + (x * 1) ^ 2) -/ field
  --> this : |(kroneckerMap (fun x1 x2 => x1 * x2) (seam κ) B' * ev (tri (b.cut P v) { Q := B, R := 0 } (damp (b.cut P v) lam)) T L).trace - (kroneckerMap (fun x1 x2 => x1 * x2) (seam κ) B' * ev (tri (b.cut P v) { Q := B, R := 0 } (damp P lam)) T L).trace| ≤ (1.4 / Real.exp L * (y * Real.exp L + x * L) - 1.4 / Real.exp L * (y * Real.exp 0 + x * 0)) * n
  have E : L / Real.exp L ≤ 1e-4 := by
    grw [← Real.pow_div_factorial_le_exp L (by positivity) 5, pow_succ, ← pow_le_pow_left₀ (by norm_num) len 4]
    --> ⊢ L / (50 ^ 4 * L / ↑(Nat.factorial 5)) ≤ 1e-4
    field_simp; /-> ⊢ ↑(Nat.factorial 5) ≤ 50 ^ 4 * 1e-4 -/ norm_num [Nat.factorial]
  show trace (_ * ev _ T L) - trace (_ * ev (tri (b.cut P v) ⟨B, 0⟩ (damp (b.cut P v) lam)) T L) ≤ _
  --> ⊢ (kroneckerMap (fun x1 x2 => x1 * x2) (seam κ) B' * ev … T L).trace - (kroneckerMap (fun x1 x2 => x1 * x2) (seam κ) B' * ev (tri (b.cut P v) { Q := B, R := 0 } (damp (b.cut P v) lam)) T L).trace ≤ (2e-4 * x + 1.4 * y) * n
  rw [Real.exp_zero] at this
  --> this : … ≤ (… - 1.4 / Real.exp L * (y * 1 + x * 0)) * n
  linear_combination neg_le_of_abs_le this + n * (1.4 * x * E + 6e-5 * x0.le + 1.4 / Real.exp L * y0.le + 1.4 * y * div_self (Real.exp_ne_zero L))

/-! ## Differences of two rings -/

def dsum (P K : Sys κ κ) : Sys (κ ⊕ κ) (κ ⊕ κ) := tri P ⟨0, 0⟩ K

def dif (B B₂ : Matrix κ κ ℝ) : Matrix (κ ⊕ κ) (κ ⊕ κ) ℝ := fromBlocks B 0 0 (-B₂)

def IsDif (W : Sys ν ν) (B₀ : Matrix ν ν ℝ) (P K : Sys κ κ) (B B₂ : Matrix κ κ ℝ) : Prop :=
  ∃ (f f' : Matrix κ ν ℝ) (g g' : Matrix ν κ ℝ), Hom W P f ∧ Hom W K f' ∧ B₀ + g' * f' = g * f ∧ f * g = B ∧ f' * g' = B₂

lemma isDif_dsum : IsDif (dsum P K) (dif B B₂) P K B B₂ := by
  refine ⟨pr₁ κ κ, pr₂ κ κ, fromRows B 0, fromRows 0 B₂, ⟨?_, ?_⟩, ⟨?_, ?_⟩, ?_, ?_, ?_⟩ <;> blocks [dsum, dif]
  --> ⊢ fromBlocks B 0 0 (-B₂) + fromCols 0 (fromRows 0 B₂) = (B.fromRows 0).fromCols 0
  ext (_ | _) (_ | _) <;> simp

lemma isDif_dbl (D D' : Sys κ κ) :
    IsDif (dbl (dsum P K) ⟨dif D.Q D'.Q, dif D.R D'.R⟩ lam) (seam _) (dbl P D lam) (dbl K D' lam) (seam κ) (seam κ) := by
  refine ⟨fromBlocks (pr₁ κ κ) 0 0 (pr₁ κ κ), fromBlocks (pr₂ κ κ) 0 0 (fromCols 0 (-1)), fromBlocks 0 (pr₁ κ κ)ᵀ 0 0,
    fromBlocks 0 (pr₂ κ κ)ᵀ 0 0, ⟨?_, ?_⟩, ⟨?_, ?_⟩, ?_, ?_, ?_⟩ <;>
  blocks [dsum, dif, dbl, seam, Matrix.mul_sub, Matrix.mul_smul, neg_mul, mul_neg, neg_neg, neg_zero, smul_zero, sub_zero,
    fromBlocks_inj, true_and, and_true]
  on_goal 3 => ext (_ | _) (_ | _) <;> simp [one_apply]
  --> ⊢ P.Q.fromCols 0 - lam • fromCols 1 0 = (P.Q - lam • 1).fromCols 0
  all_goals ext _ (_ | _) <;> simp [neg_add_eq_sub]

lemma Hom.ringIP (h : Hom P W f) (g : Matrix κ ν ℝ) : ringIP L P (g * f) T B' = ringIP L W (f * g) T B' := by
  simp only [Phi.ringIP, ← ev.eq_1]
  --> ⊢ (kroneckerMap (fun x1 x2 => x1 * x2) (g * f) B' * ev P T L).trace = (kroneckerMap (fun x1 x2 => x1 * x2) (f * g) B' * ev W T L).trace
  rw [← mul_one B', mul_kronecker_mul, Matrix.mul_assoc, h.kron_ev (.id T), ← Matrix.mul_assoc, trace_mul_cycle, ← mul_kronecker_mul,
    mul_one, one_mul]

lemma ringIP_add : ringIP L P (B + B₂) T B' = ringIP L P B T B' + ringIP L P B₂ T B' := by
  simp only [ringIP, add_kronecker, add_mul, trace_add]

lemma IsDif.ringIP (h : IsDif W B₀ P K B B₂) : ringIP L W B₀ T B' = ringIP L P B T B' - ringIP L K B₂ T B' := by
  obtain ⟨f, f', g, g', h, h', e, rfl, rfl⟩ := h
  --> f f' : Matrix κ ν ℝ;  g g' : Matrix ν κ ℝ;  h : Hom W P f;  h' : Hom W K f';  e : B₀ + g' * f' = g * f
  --> ⊢ Phi.ringIP L W B₀ T B' = Phi.ringIP L P (f * g) T B' - Phi.ringIP L K (f' * g') T B'
  rw [← h.ringIP, ← h'.ringIP, ← e, ringIP_add, add_sub_cancel_right]

theorem Cost.direct (H : Cost b L (b.obs P v (π * B)) τ) (h : Map P v b.S b.u π) (hc : c ^ 2 ≤ 1) :
    ringSq L (dsum P (b.cut P v)) (dif B (B + vecMulVec v (c • (π * B)ᵀ *ᵥ b.u))) ≤ b.amp ^ 2 * τ := H.le fun x y n R hn => by
  --> ⊢ ringIP L (dsum P (b.cut P v)) (dif B (B + vecMulVec v (c • (π * B)ᵀ *ᵥ b.u))) (dsum P (b.cut P v)) (dif B (B + vecMulVec v (c • (π * B)ᵀ *ᵥ b.u))) ≤ (1.001 * b.amp * x + 7.3 * y) * n
  have len := R.len; have := hn.1; have := b.amp_ge
  --> len : 50 ≤ L;  this✝ : 0 ≤ n;  this : 1 ≤ b.amp
  have L0 : 0 ≤ L := by positivity
  have := NormLE.ip_le (S := b.cut P v) (B := vecMulVec v (c • (π * B)ᵀ *ᵥ b.u)) ⟨R.y_pos.le, by
    --> ⊢ ringSq L (b.cut P v) (vecMulVec v (c • (π * B)ᵀ *ᵥ b.u)) ≤ y ^ 2
    have := (b.qf_le_mass (psd_sandwich (run_psd L0 le_rfl) _)).trans R.last
    --> this : qf (π * B * b.run P v L 0 * (π * B)ᵀ) b.u ≤ y ^ 2
    rw [Base.run, ev_zero, one_act, qf_sandwich] at this
    --> this : qf (act (ev (b.cut P v) (b.cut P v) L) (vecMulVec v v)) ((π * B)ᵀ *ᵥ b.u) ≤ y ^ 2
    grw [ringSq, ringIP, ← ev, trace_rankOne, ← qf, qf_smul_vec, this, hc, one_mul]⟩ hn L0
  --> this : |ringIP L (b.cut P v) (vecMulVec v (c • (π * B)ᵀ *ᵥ b.u)) (dsum P (b.cut P v)) (dif B (B + vecMulVec v (c • (π * B)ᵀ *ᵥ b.u)))| ≤ y * n
  rw [isDif_dsum.ringIP, ringIP_add]
  --> ⊢ ringIP L P B (dsum P (b.cut P v)) … - (ringIP L (b.cut P v) B (dsum P (b.cut P v)) … + ringIP L (b.cut P v) (vecMulVec v (c • (π * B)ᵀ *ᵥ b.u)) (dsum P (b.cut P v)) (dif B (B + vecMulVec v (c • (π * B)ᵀ *ᵥ b.u)))) ≤ (1.001 * b.amp * x + 7.3 * y) * n
  linear_combination R.near h hn + neg_le_of_abs_le this + n * (0.0002 * b.amp * R.x_pos.le + 1.4 * R.y_pos.le)

theorem Cost.lorentz (H : Cost b L (b.obs (tri P ⟨π * B, 0⟩ (damp b.S lam)) (Sum.elim v 0) (pr₂ κ ι)) τ) (h : Map P v b.S b.u π)
    (hl : 1 ≤ lam) : ringSq L (dbl (dsum P (b.cut P v)) ⟨dif B B, 0⟩ lam) (seam _) ≤ b.amp ^ 2 * τ := H.le fun x y n R hn => by
  --> ⊢ ringIP L (dbl (dsum P (b.cut P v)) { Q := dif B B, R := 0 } lam) (seam (κ ⊕ κ)) (dbl (dsum P (b.cut P v)) { Q := dif B B, R := 0 } lam) (seam (κ ⊕ κ)) ≤ (1.001 * b.amp * x + 7.3 * y) * n
  have := hn.1; have := R.x_pos
  --> this✝ : 0 ≤ n;  this : 0 < x
  rw [← Map.obs (P := tri P ⟨B, 0⟩ (damp P lam)) (v := Sum.elim v 0) (f := fromBlocks 1 0 0 π) (π := π * pr₂ κ κ)
    (by refine ⟨⟨?_, ?_⟩, ?_, ?_⟩ <;> blocks [h.damp.Q, h.damp.R]) (by blocks [])] at R
  --> R : Reach b L (b.obs (tri P { Q := B, R := 0 } (damp P lam)) (v ⊕ᵥ 0) (π * pr₂ κ κ)) x y
  have h1 := R.second h hn hl
  --> h1 : ringIP L (tri (b.cut P v) { Q := B, R := 0 } (damp P lam)) (seam κ) (dbl (dsum P (b.cut P v)) { Q := dif B B, R := 0 } lam) (seam (κ ⊕ κ)) - ringIP L (dbl (b.cut P v) { Q := B, R := 0 } lam) (seam κ) (dbl (dsum P (b.cut P v)) { Q := dif B B, R := 0 } lam) (seam (κ ⊕ κ)) ≤ (2e-4 * x + 1.4 * y) * n
  rw [show π * pr₂ κ κ = π * pr₁ κ κ * seam κ by blocks [seam]] at R
  --> R : Reach b L (b.obs (tri P { Q := B, R := 0 } (damp P lam)) (v ⊕ᵥ 0) (π * pr₁ κ κ * seam κ)) x y
  have h2 : ringIP L (dbl P ⟨B, 0⟩ lam) .. - _ ≤ _ := R.near (map_pr₁.trans h) hn
  --> h2 : ringIP L (dbl P { Q := B, R := 0 } lam) (seam κ) (dbl (dsum P (b.cut P v)) { Q := dif B B, R := 0 } lam) (seam (κ ⊕ κ)) - ringIP L (b.cut (tri P { Q := B, R := 0 } (damp P lam)) (v ⊕ᵥ 0)) (seam κ) (dbl (dsum P (b.cut P v)) { Q := dif B B, R := 0 } lam) (seam (κ ⊕ κ)) ≤ (1.0008 * b.amp * x + 4.9 * y) * n
  have e := isDif_dbl (P := P) (K := b.cut P v) (lam := lam) ⟨B, 0⟩ ⟨B, 0⟩
  --> e : IsDif (dbl (dsum P (b.cut P v)) { Q := dif { Q := B, R := 0 }.Q { Q := B, R := 0 }.Q, R := dif { Q := B, R := 0 }.R { Q := B, R := 0 }.R } lam) (seam (κ ⊕ κ)) (dbl P { Q := B, R := 0 } lam) (dbl (b.cut P v) { Q := B, R := 0 } lam) (seam κ) (seam κ)
  rw [dif.eq_1 0, neg_zero, fromBlocks_zero] at e
  --> e : IsDif (dbl (dsum P (b.cut P v)) { Q := …, R := 0 } lam) (seam (κ ⊕ κ)) (dbl P { Q := B, R := 0 } lam) … (seam κ) (seam κ)
  rw [cut_tri] at h2
  --> h2 : … - ringIP L (tri (b.cut P v) { Q := B, R := 0 } (damp P lam)) (seam κ) … (seam (κ ⊕ κ)) ≤ (1.0008 * b.amp * x + 4.9 * y) * n
  rw [e.ringIP]
  --> ⊢ ringIP L (dbl P { Q := B, R := 0 } lam) (seam κ) … (seam (κ ⊕ κ)) - ringIP L (dbl (b.cut P v) { Q := B, R := 0 } lam) (seam κ) … (seam (κ ⊕ κ)) ≤ (1.001 * b.amp * x + 7.3 * y) * n
  linear_combination h1 + h2 + n * (0.0002 * x * b.amp_ge + R.y_pos.le)

end
end Phi.Rg
end

section -- Phi.Rg.Gram
/-! # Runs that start at the hub stay below the Gram matrix of the source -/

namespace Phi.Rg
noncomputable section
open Matrix Kronecker

attribute [local irreducible] ev act lin qf bf Base.mass

variable {ι κ : Type} [Fintype ι] [DecidableEq ι] [Fintype κ] [DecidableEq κ] {b : Base ι} {P : Sys κ κ} {v : κ → ℝ}
  {A X O : Matrix κ κ ℝ} {J J' : ℝ → Matrix κ κ ℝ} {L σ θ s t c d : ℝ}

lemma le_of_deriv_nonneg {f f' : ℝ → ℝ} (hf : ∀ s, HasDerivAt f (f' s) s) (h : ∀ x, s ≤ x → 0 ≤ f' x) (ht : s ≤ t) : f s ≤ f t := by
  simpa using le_of_deriv_nonpos (sub_nonneg.2 ht) (fun x => (hf _).comp_const_sub t x) fun x _ hx => neg_nonpos.2 (h _ (le_sub_comm.1 hx))

structure Gram (P : Sys κ κ) (A : Matrix κ κ ℝ) (J : ℝ → Matrix κ κ ℝ) : Prop where
  psd : A.PosSemidef
  zero : J 0 = 0
  deriv : ∀ t, HasD J (act (ev P P t) A) t

lemma gram (P : Sys κ κ) (h : A.PosSemidef) : ∃ J, Gram P A J := (exists_gram P P A).imp fun _ H => ⟨h, H.1, H.2⟩

lemma pair_zero : pair A 0 = 0 := by simp [pair]

namespace Gram
variable (h : Gram P A J)
include h

lemma nonneg (ht : 0 ≤ t) (y) : 0 ≤ bf (act (ev P P t) A) y y := qf.eq_1 _ y ▸ qf_nonneg ((isCP_ev P ht).psd h.psd) y

lemma mono (hs : 0 ≤ s) (ht : s ≤ t) (y) : bf (J s) y y ≤ bf (J t) y y :=
  le_of_deriv_nonneg (fun s => (h.deriv s).bf y y) (fun _ hx => h.nonneg (hs.trans hx) y) ht

lemma lin (t) : lin P P (J t) + A = act (ev P P t) A := ext fun p q => by
  --> ⊢ (Rg.lin P P (J t) + A) p q = act (ev P P t) A p q
  obtain ⟨O, e⟩ : ∃ O, ∀ X : Matrix κ κ ℝ, X p q = pair O X := ⟨_, fun X => by rw [← bf_single X, ← pair_vecMulVec, pair_comm]⟩
  have := eq_of_deriv_zero (fun s => ((hasD_act P P A s).pair O).fun_sub ((h.deriv s).pair (Rg.lin (dual P) (dual P) O)))
    (fun s => by rw [pair_lin, sub_self]) t
  --> this : pair O (act (ev P P t) A) - pair (Rg.lin (dual P) (dual P) O) (J t) = pair O (act (ev P P 0) A) - pair (Rg.lin (dual P) (dual P) O) (J 0)
  rw [h.zero, pair_zero, ev_zero, one_act, ← pair_lin] at this
  --> this : pair O (act (ev P P t) A) - pair O (Rg.lin P P (J t)) = pair O A - 0
  rw [e (_ + _), e (act _ A), pair_add]; /-> ⊢ pair O (Rg.lin P P (J t)) + pair O A = pair O (act (ev P P t) A) -/ linear_combination -this

lemma dual (h' : Gram (dual P) O J') (t) : pair O (J t) = pair A (J' t) := sub_eq_zero.1 <|
  (eq_of_deriv_zero (fun s => ((h.deriv s).pair O).fun_sub ((h'.deriv s).pair A)) (fun s => by rw [pair_ev, sub_self]) t).trans
    (by rw [h.zero, h'.zero, pair_zero, pair_zero, sub_self])

lemma posSemidef (ht : 0 ≤ t) : (J t).PosSemidef := by
  have (p q : κ) := le_of_deriv_nonpos ht (fun s => (h.deriv s p q).fun_sub (h.deriv s q p)) fun s hs _ =>
    sub_nonpos.2 (((isCP_ev P hs).psd h.psd).1.apply q p).le
  --> this : ∀ (p q : κ), J t p q - J t q p ≤ J 0 p q - J 0 q p
  simp only [h.zero, Matrix.zero_apply, sub_self, sub_nonpos] at this
  --> this : ∀ (p q : κ), J t p q ≤ J t q p
  exact psd_of (ext fun p q => (this q p).antisymm (this p q)) fun y => by simpa only [h.zero, bf_zero, qf] using h.mono le_rfl ht y

lemma tilt (h' : Gram (damp P (-θ)) A J') (θ0 : 0 < θ) (hL : 5 / θ ≤ L) (y) :
    22000 * bf (J L) y y - 21999 * bf (J (5 / θ)) y y ≤ bf (J' L) y y := by
  have H {c s t} (hs : 0 ≤ s) (ht : s ≤ t) (hc : c ≤ Real.exp (2 * θ * s)) :=
    le_of_deriv_nonneg (fun s => ((h'.deriv s).bf y y).fun_sub (((h.deriv s).bf y y).const_mul c)) (fun x hx => by
      --> c s t : ℝ;  hs : 0 ≤ s;  ht : s ≤ t;  hc : c ≤ Real.exp (2 * θ * s);  x : ℝ;  hx : s ≤ x
      --> ⊢ 0 ≤ bf (act (ev (damp P (-θ)) (damp P (-θ)) x) A) y y - c * bf (act (ev P P x) A) y y
      have := h.nonneg (hs.trans hx) y
      --> this : 0 ≤ bf (act (ev P P x) A) y y
      grw [ev_damp, smul_act, bf_smul, neg_mul_neg, hc, hx, sub_self]) ht
  --> H : ∀ {c s t : ℝ}, 0 ≤ s → s ≤ t → c ≤ Real.exp (2 * θ * s) → bf (J' s) y y - c * bf (J s) y y ≤ bf (J' t) y y - c * bf (J t) y y
  have h1 := H (c := 1) (t := 5 / θ) le_rfl (by positivity) (by simp)
  --> h1 : bf (J' 0) y y - 1 * bf (J 0) y y ≤ bf (J' (5 / θ)) y y - 1 * bf (J (5 / θ)) y y
  rw [h.zero, h'.zero, bf_zero] at h1
  --> h1 : 0 - 1 * 0 ≤ bf (J' (5 / θ)) y y - 1 * bf (J (5 / θ)) y y
  linear_combination h1 + H (c := 22000) (by positivity) hL (by
    --> ⊢ 22000 ≤ Real.exp (2 * θ * (5 / θ))
    grw [show 2 * θ * (5 / θ) = (10 : ℕ) by field, ← Real.exp_one_pow, ← Real.exp_one_gt_d9]; /-> ⊢ 22000 ≤ 2.7182818283 ^ 10 -/ norm_num)

end Gram

/-- An increasing supersolution. -/
structure Super (P : Sys κ κ) (σ : ℝ) (A : Matrix κ κ ℝ) (J : ℝ → Matrix κ κ ℝ) : Prop where
  nonneg : 0 ≤ σ
  mono : ∀ {s t}, 0 ≤ s → s ≤ t → ∀ y, qf (J s) y ≤ qf (J t) y
  deriv : ∀ t, HasD J (lin P P (J t) - A) t
  le : Below A σ (J 0)

lemma Super.cut (h : Super P σ A J) (b : Base ι) (hv : ∀ t, J t *ᵥ v = v ∧ v ᵥ* J t = v) :
    Super (b.cut P v) σ (A - (b.a / 2) • (vecMulVec v v + vecMulVec v v)) J :=
  ⟨h.1, h.2, fun t => by simpa only [Base.lin_cut, hv, sub_sub_sub_cancel_right] using h.deriv t, fun y => le_trans (by
    --> ⊢ qf (A - (b.a / 2) • (vecMulVec v v + vecMulVec v v)) y ≤ qf A y
    simp only [qf, bf_sub, bf_smul, bf_add, bf_vecMulVec]; linear_combination (v ⬝ᵥ y) ^ 2 * b.a_pos.le) (h.le y)⟩

lemma Super.evolve (h : Super P σ A J) (H : Below X c (J s - d • J 0)) (hc : 0 ≤ c) (hd : 0 ≤ 1 - d) (hs : 0 ≤ s) (ht : 0 ≤ t) :
    Below (act (ev P P t) X) (c * Real.exp (σ * t)) (J (t + s) - d • J t) := by
  refine Below.evolve' (Y := fun t => J (t + s) - d • J t) (by rwa [zero_add]) (Y' := fun t => lin P P (J (t + s)) - A - d • (lin P P (J t) - A))
    (fun t p q => ((h.deriv _ p q).comp_add_const t s).sub ((h.deriv t p q).const_mul d)) (fun t ht y => ?_) hc ht
  --> ht✝ : 0 ≤ t✝;  y : κ → ℝ
  --> ⊢ qf (lin P P (J (t + s) - d • J t) - (lin P P (J (t + s)) - A - d • (lin P P (J t) - A))) y ≤ σ * qf (J (t + s) - d • J t) y
  have := h.1
  --> this : 0 ≤ σ
  linear_combination (norm := (simp only [qf, lin_sub, lin_smul, bf_sub, bf_smul]; apply le_of_eq; /-> ⊢ bf (lin P P (J (t + s))) y y - d * bf (lin P P (J t)) y y - (bf (lin P P (J (t + s))) y y - bf A y y - d * (bf (lin P P (J t)) y y - bf A y y)) + ((1 - d) * (σ * bf (J 0) y y + σ * bf (J t) y y) + σ * bf (J (t + s)) y y) - (σ * (bf (J (t + s)) y y - d * bf (J t) y y) + ((1 - d) * (bf A y y + σ * bf (J 0) y y) + σ * bf (J t) y y)) = 0 -/ ring))
    (1 - d) * (h.le y + σ * h.mono le_rfl ht y) + σ * h.mono ht (le_add_of_nonneg_right hs) y

lemma Super.run (h : Super P σ A J) (h' : Super (b.cut P v) σ O J) (H : Below (vecMulVec v v) 1 (J 0)) (ht : 0 ≤ t) (hs : 0 ≤ s) :
    Below (b.run P v t s) (Real.exp (σ * (t + s))) (J (t + s)) := by
  simpa [mul_add, Real.exp_add, mul_comm] using! h'.evolve (d := 0) (by
    --> ⊢ Below (act (ev P P s) (vecMulVec v v)) (Real.exp (σ * s)) (J s - 0 • J 0)
    simpa using h.evolve (d := 0) (by simpa using H) zero_le_one (by simp) le_rfl hs) (Real.exp_nonneg (σ * s)) (by simp) hs ht

/-- `Cᵀ A C ≥ 1`. -/
def Lmi (A C : Matrix ι ι ℝ) : Prop := ∀ y, y ⬝ᵥ y ≤ qf A (C *ᵥ y)

lemma Lmi.unit {A C : Matrix ι ι ℝ} (h : Lmi A C) : IsUnit C := mulVec_injective_iff_isUnit.1 fun x y e =>
  sub_eq_zero.1 <| dotProduct_self_eq_zero.1 <| le_antisymm
    ((h _).trans_eq (by rw [mulVec_sub, e, sub_self, qf, bf_zero_left])) (dot_self_nonneg _)

lemma Lmi.nonneg {A C : Matrix ι ι ℝ} (h : Lmi A C) : ∀ y, 0 ≤ qf A y :=
  (mulVec_surjective_iff_isUnit.2 h.unit).forall.2 fun y => (dot_self_nonneg y).trans (h y)

lemma qf_diag (n y : ι → ℝ) : qf (diagonal n) y = wq n y := by simp [wq, qf, bf, dotProduct, mulVec_diagonal, sq, mul_left_comm]

/-- `diagonal (h ^ 2)` is a strict supersolution, and the ring is long enough for the tilt `θ`. -/
structure Start (b : Base ι) (L σ θ : ℝ) (h : ι → ℝ) (C : Matrix ι ι ℝ) : Prop where
  lmi : Lmi (σ • diagonal (h ^ 2) - lin b.S b.S (diagonal (h ^ 2))) C
  hub : h b.o = 1
  ge : ∀ α, 1 ≤ b.ks * h α ^ 2
  σ_nonneg : 0 ≤ σ
  θ_pos : 0 < θ
  len : 50 + 5 / θ ≤ L
  decay : b.k₁ * b.ks * Real.exp (b.a * b.t₁ - b.Γ * (L - 5 / θ)) ≤ 5e-8

def src (S : Sys ι ι) (Y : Sys κ ι) (h : ι → ℝ) (C : Matrix ι ι ℝ) : Matrix κ (ι ⊕ ι) ℝ :=
  fromCols (Y.R * diagonal h) ((Y.Q * diagonal (h ^ 2) + Y.R * diagonal (h ^ 2) * S.Rᵀ) * C)

variable {Y : Sys κ ι} {h : ι → ℝ} {C : Matrix ι ι ℝ}

lemma bf_src (S : Sys ι ι) (z) : bf (src S Y h C * (src S Y h C)ᵀ) z z = qf (diagonal (h ^ 2)) (Y.Rᵀ *ᵥ z)
    + qf 1 (Cᵀ *ᵥ (Y.Q * diagonal (h ^ 2) + Y.R * diagonal (h ^ 2) * S.Rᵀ)ᵀ *ᵥ z) := by
  rw [bf_mul_right, ← Matrix.mul_one (src S Y h C), bf_mul_left, Matrix.mul_one, ← fromBlocks_one]
  --> ⊢ bf (fromBlocks 1 0 0 1) ((src S Y h C)ᵀ *ᵥ z) ((src S Y h C)ᵀ *ᵥ z) = …
  blocks [src, transpose_mul, ← mulVec_mulVec, qf]
  --> ⊢ bf 1 ((diagonal h)ᵀ *ᵥ Y.Rᵀ *ᵥ z) ((diagonal h)ᵀ *ᵥ Y.Rᵀ *ᵥ z) + bf 1 … (Cᵀ *ᵥ (Y.Q * diagonal (h ^ 2) + Y.R * diagonal (h ^ 2) * S.Rᵀ)ᵀ *ᵥ z) = bf (diagonal (h ^ 2)) (Y.Rᵀ *ᵥ z) (Y.Rᵀ *ᵥ z) + bf 1 (Cᵀ *ᵥ (Y.Q * diagonal (h ^ 2) + Y.R * diagonal (h ^ 2) * S.Rᵀ)ᵀ *ᵥ z) (Cᵀ *ᵥ (Y.Q * diagonal (h ^ 2) + Y.R * diagonal (h ^ 2) * S.Rᵀ)ᵀ *ᵥ z)
  rw [← bf_sandwich 1 (diagonal h), mul_one, diagonal_transpose, ← sq, diagonal_pow]

lemma emb₂ (X : Matrix κ κ ℝ) : (pr₂ ι κ)ᵀ * X * (pr₂ ι κ)ᵀᵀ = fromBlocks 0 0 0 X := by ext (_ | _) (_ | _) <;> simp [pr₂, transpose_fromCols, transpose_fromRows]

lemma Start.super (k : Start b L σ θ h C) (H : Gram P (src b.S Y h C * (src b.S Y h C)ᵀ) J) :
    ∃ A, Super (tri b.S Y P) σ A fun t => fromBlocks (diagonal (h ^ 2)) 0 0 (J t) := by
  have hA := bf_src (Y := Y) (h := h) (C := C) b.S
  --> hA : ∀ (z : κ → ℝ), bf (src b.S Y h C * (src b.S Y h C)ᵀ) z z = qf (diagonal (h ^ 2)) (Y.Rᵀ *ᵥ z) + qf 1 (Cᵀ *ᵥ (Y.Q * diagonal (h ^ 2) + Y.R * diagonal (h ^ 2) * b.S.Rᵀ)ᵀ *ᵥ z)
  have hC := k.lmi
  --> hC : Lmi (σ • diagonal (h ^ 2) - lin b.S b.S (diagonal (h ^ 2))) C
  have e := diagonal_transpose (h ^ 2)
  --> e : (diagonal (h ^ 2))ᵀ = diagonal (h ^ 2)
  generalize src b.S Y h C * (src b.S Y h C)ᵀ = A at H hA
  --> A : Matrix κ κ ℝ;  H : Gram P A J;  hA : ∀ (z : κ → ℝ), bf A z z = …
  generalize diagonal (h ^ 2) = r at hA hC e ⊢
  --> r : Matrix ι ι ℝ
  --> hA : ∀ (z : κ → ℝ), bf A z z = qf r (Y.Rᵀ *ᵥ z) + qf 1 (Cᵀ *ᵥ (Y.Q * r + Y.R * r * b.S.Rᵀ)ᵀ *ᵥ z)
  --> hC : Lmi (σ • r - lin b.S b.S r) C;  e : rᵀ = r
  --> ⊢ ∃ A, Super (tri b.S Y P) σ A fun t => fromBlocks r 0 0 (J t)
  refine ⟨lin (tri b.S Y P) (tri b.S Y P) (fromBlocks r 0 0 0) - fromBlocks 0 0 0 A, k.σ_nonneg,
    fun hs ht => forall_elim fun y z => by blocks [qf, add_le_add_iff_left, H.mono hs ht], fun t => ?_, forall_elim fun y z => ?_⟩
  --> t : ℝ
  --> ⊢ HasD (fun t => fromBlocks r 0 0 (J t)) (lin (tri b.S Y P) (tri b.S Y P) (fromBlocks r 0 0 (J t)) - (lin (tri b.S Y P) (tri b.S Y P) (fromBlocks r 0 0 0) - fromBlocks 0 0 0 A)) t
  · refine HasD.congr (F' := fromBlocks 0 0 0 (act (ev P P t) A)) ?_ ?_
    --> ⊢ HasD (fun t => fromBlocks r 0 0 (J t)) (fromBlocks 0 0 0 (act (ev P P t) A)) t
    · rintro (_ | _) (_ | _)
      --> val✝¹ val✝ : ι
      --> ⊢ HasDerivAt (fun s => (fun t => fromBlocks r 0 0 (J t)) s (Sum.inl val✝¹) (Sum.inl val✝)) (fromBlocks 0 0 0 (act (ev P P t) A) (Sum.inl val✝¹) (Sum.inl val✝)) t
      exacts [hasDerivAt_const .., hasDerivAt_const .., hasDerivAt_const .., H.deriv ..]
    --> ⊢ fromBlocks 0 0 0 (act (ev P P t) A) = … - …
    have := (hom_pr₂ (P := b.S) (C := Y) (W := P)).map_lin (hom_pr₂ (P := b.S) (C := Y) (W := P)) (J t)
    --> this : (pr₂ ι κ)ᵀ * lin P P (J t) * (pr₂ ι κ)ᵀᵀ = lin (tri b.S Y P) (tri b.S Y P) ((pr₂ ι κ)ᵀ * J t * (pr₂ ι κ)ᵀᵀ)
    simp only [emb₂] at this
    --> this : fromBlocks 0 0 0 (lin P P (J t)) = lin (tri b.S Y P) (tri b.S Y P) (fromBlocks 0 0 0 (J t))
    rw [show fromBlocks r 0 0 (J t) = fromBlocks r 0 0 0 + fromBlocks 0 0 0 (J t) by blocks [], lin_add, add_sub_sub_cancel, ← this]
    --> ⊢ fromBlocks 0 0 0 (act (ev P P t) A) = fromBlocks 0 0 0 (lin P P (J t)) + fromBlocks 0 0 0 A
    blocks [H.lin]
  --> y : ι → ℝ;  z : κ → ℝ
  --> ⊢ qf (lin (tri b.S Y P) (tri b.S Y P) (fromBlocks r 0 0 0) - fromBlocks 0 0 0 A) (y ⊕ᵥ z) ≤ σ * qf (fromBlocks r 0 0 (J 0)) (y ⊕ᵥ z)
  obtain ⟨x, rfl⟩ := mulVec_surjective_iff_isUnit.2 hC.unit y
  --> x : ι → ℝ  ⊢ qf … (C *ᵥ x ⊕ᵥ z) ≤ σ * qf (fromBlocks r 0 0 (J 0)) (C *ᵥ x ⊕ᵥ z)
  have h1 := bf_young .one (Cᵀ *ᵥ (Y.Q * r + Y.R * r * b.S.Rᵀ)ᵀ *ᵥ z) x one_pos
  --> h1 : 2 * bf 1 (Cᵀ *ᵥ (Y.Q * r + Y.R * r * b.S.Rᵀ)ᵀ *ᵥ z) x ≤ 1 * qf 1 (Cᵀ *ᵥ (Y.Q * r + Y.R * r * b.S.Rᵀ)ᵀ *ᵥ z) + qf 1 x / 1
  have h2 := hC x
  --> h2 : x ⬝ᵥ x ≤ qf (σ • r - lin b.S b.S r) (C *ᵥ x)
  have c (x y) : bf r x y = bf r y x := by rw [← bf_transpose, e]
  rw [bf_one, dot_transpose, dot_transpose, ← bf, bf_add, bf_sandwich, bf_mul_left] at h1
  --> h1 : 2 * (bf r (Y.Qᵀ *ᵥ z) (C *ᵥ x) + bf r (Y.Rᵀ *ᵥ z) (b.S.Rᵀ *ᵥ C *ᵥ x)) ≤ …
  simp only [qf, bf_sub, bf_smul, bf_lin, ← bf_one] at h1 h2 hA ⊢
  --> h1 : … ≤ 1 * bf 1 … (Cᵀ *ᵥ (Y.Q * r + Y.R * r * b.S.Rᵀ)ᵀ *ᵥ z) + bf 1 x x / 1
  --> h2 : bf 1 x x ≤ σ * bf r (C *ᵥ x) (C *ᵥ x) - (bf r (b.S.Qᵀ *ᵥ C *ᵥ x) (C *ᵥ x) + bf r (C *ᵥ x) (b.S.Qᵀ *ᵥ C *ᵥ x) + bf r (b.S.Rᵀ *ᵥ C *ᵥ x) (b.S.Rᵀ *ᵥ C *ᵥ x))
  --> hA : ∀ (z : κ → ℝ), bf A z z = bf r (Y.Rᵀ *ᵥ z) (Y.Rᵀ *ᵥ z) + bf 1 … (Cᵀ *ᵥ (Y.Q * r + Y.R * r * b.S.Rᵀ)ᵀ *ᵥ z)
  --> ⊢ bf (fromBlocks r 0 0 0) ((tri b.S Y P).Qᵀ *ᵥ (C *ᵥ x ⊕ᵥ z)) (C *ᵥ x ⊕ᵥ z) + bf (fromBlocks r 0 0 0) (C *ᵥ x ⊕ᵥ z) ((tri b.S Y P).Qᵀ *ᵥ (C *ᵥ x ⊕ᵥ z)) + bf (fromBlocks r 0 0 0) ((tri b.S Y P).Rᵀ *ᵥ (C *ᵥ x ⊕ᵥ z)) ((tri b.S Y P).Rᵀ *ᵥ (C *ᵥ x ⊕ᵥ z)) - bf (fromBlocks 0 0 0 A) (C *ᵥ x ⊕ᵥ z) (C *ᵥ x ⊕ᵥ z) ≤ σ * bf (fromBlocks r 0 0 (J 0)) (C *ᵥ x ⊕ᵥ z) (C *ᵥ x ⊕ᵥ z)
  blocks [hA, bf_add_left, bf_add_right, H.zero]
  linear_combination h1 + h2 + c (C *ᵥ x) (Y.Qᵀ *ᵥ z) + c (b.S.Rᵀ *ᵥ C *ᵥ x) (Y.Rᵀ *ᵥ z)

lemma Base.old (b : Base ι) (ge : ∀ α, 1 ≤ b.ks * h α) (hc : b.k₁ * b.ks * Real.exp (b.a * b.t₁ - b.Γ * L) ≤ c) (hs : 0 ≤ s) (hs' : s ≤ b.t₁)
    (t0 : 0 ≤ t) (ht : L - b.t₁ ≤ t) : Below (b.run b.S b.u t s) c (diagonal h) := fun y => by
  --> ⊢ qf (b.run b.S b.u t s) y ≤ c * qf (diagonal h) y
  have := b.k₁_pos; have := b.ks_pos; have := b.Γ_pos; have := sub_nonneg.2 b.Γ_le
  --> this✝² : 0 < b.k₁;  this✝¹ : 0 < b.ks;  this✝ : 0 < b.Γ;  this : 0 ≤ b.a - b.Γ
  have := wq_nonneg (fun α => pos_of_mul_pos_right (one_pos.trans_le (ge α)) b.ks_pos.le) y
  --> this : 0 ≤ wq h y
  grw [Base.run, (b.tame.vec hs).evolve b.decay (by positivity) t0 y, b.comp.hi, show wq 1 y ≤ b.ks * wq h y by
    simp only [wq, Finset.mul_sum, ← mul_assoc]; gcongr; exact ge _, one_mul, ← Real.exp_add, qf_diag, ← hc,
    show _ + _ ≤ b.a * b.t₁ - b.Γ * L by linear_combination (b.a - b.Γ) * hs' + b.Γ * ht]
  --> ⊢ Real.exp (b.a * b.t₁ - b.Γ * L) * (b.k₁ * (b.ks * wq h y)) ≤ b.k₁ * b.ks * Real.exp (b.a * b.t₁ - b.Γ * L) * wq h y
  apply le_of_eq; /-> ⊢ Real.exp (b.a * b.t₁ - b.Γ * L) * (b.k₁ * (b.ks * wq h y)) = b.k₁ * b.ks * Real.exp (b.a * b.t₁ - b.Γ * L) * wq h y -/ ring

theorem Start.cost (k : Start b L σ θ h C) (H' : Gram (damp P (-θ)) (src b.S Y h C * (src b.S Y h C)ᵀ) J')
    (D : Matrix ι ι ℝ) (O : Matrix ι κ ℝ) : Cost b L (b.obs (tri b.S Y P) (Sum.elim b.u 0) (fromCols D O))
      (1.009 * Real.exp (σ * L) * b.mass (D * diagonal (h ^ 2) * Dᵀ + O * J' L * Oᵀ)) := by
  rw [show _ + _ = fromCols D O * fromBlocks (diagonal (h ^ 2)) 0 0 (J' L) * (fromCols D O)ᵀ by blocks []]
  --> ⊢ Cost b L … (1.009 * Real.exp (σ * L) * b.mass (D.fromCols O * fromBlocks (diagonal (h ^ 2)) 0 0 (J' L) * (D.fromCols O)ᵀ))
  generalize fromCols D O = O
  --> O : Matrix ι (ι ⊕ κ) ℝ
  --> ⊢ Cost b L (b.obs (tri b.S Y P) (b.u ⊕ᵥ 0) O) (1.009 * Real.exp (σ * L) * b.mass (O * … * Oᵀ))
  obtain ⟨J, H⟩ := gram P H'.psd
  --> J : ℝ → Matrix κ κ ℝ;  H : Gram P (src b.S Y h C * (src b.S Y h C)ᵀ) J
  obtain ⟨A, S⟩ := k.super H
  --> A : Matrix (ι ⊕ κ) (ι ⊕ κ) ℝ
  --> S : Super (tri b.S Y P) σ A fun t => fromBlocks (diagonal (h ^ 2)) 0 0 (J t)
  have K := S.cut b (v := Sum.elim b.u 0) fun t => by blocks [← mulVec_transpose, diagonal_transpose]; /-> t : ℝ  ⊢ diagonal (h ^ 2) *ᵥ b.u ⊕ᵥ 0 = b.u ⊕ᵥ 0 ∧ diagonal (h ^ 2) *ᵥ b.u ⊕ᵥ 0 = b.u ⊕ᵥ 0 -/ simp [Base.u, k.hub]
  --> K : Super (b.cut (tri b.S Y P) (b.u ⊕ᵥ 0)) σ (A - (b.a / 2) • (vecMulVec (b.u ⊕ᵥ 0) (b.u ⊕ᵥ 0) + vecMulVec (b.u ⊕ᵥ 0) (b.u ⊕ᵥ 0))) fun t => fromBlocks (diagonal (h ^ 2)) 0 0 (J t)
  have r0 (α) : 0 < (h ^ 2) α := pos_of_mul_pos_right (one_pos.trans_le (k.ge α)) b.ks_pos.le
  have V : Below (vecMulVec (Sum.elim b.u 0) (Sum.elim b.u 0)) 1 (fromBlocks (diagonal (h ^ 2)) 0 0 (J 0)) := forall_elim fun y z => by
    --> y : ι → ℝ;  z : κ → ℝ
    --> ⊢ qf (vecMulVec (b.u ⊕ᵥ 0) (b.u ⊕ᵥ 0)) (y ⊕ᵥ z) ≤ 1 * qf (fromBlocks (diagonal (h ^ 2)) 0 0 (J 0)) (y ⊕ᵥ z)
    blocks [qf, bf_vecMulVec, H.zero, b.u_dot]
    --> ⊢ y b.o * y b.o ≤ 1 * bf (diagonal (h ^ 2)) y y
    simpa [← qf.eq_1, qf_diag, k.hub, sq] using le_wq r0 y b.o
  have θ0 := k.θ_pos; have σ0 := k.σ_nonneg
  --> θ0 : 0 < θ;  σ0 : 0 ≤ σ
  have l0 : 0 ≤ 5 / θ := by positivity
  have lL : 5 / θ ≤ L := by linear_combination k.len
  obtain ⟨N, hN⟩ : ∃ N : ℝ → _, ∀ t, fromBlocks (diagonal (h ^ 2)) 0 0 (J t) = N t := ⟨_, fun _ => rfl⟩
  --> N : ℝ → Matrix (ι ⊕ κ) (ι ⊕ κ) ℝ;  hN : ∀ (t : ℝ), fromBlocks (diagonal (h ^ 2)) 0 0 (J t) = N t
  simp only [hN] at S K V
  --> S : Super (tri b.S Y P) σ A fun t => N t;  K : Super (b.cut (tri b.S Y P) (b.u ⊕ᵥ 0)) σ … fun t => N t
  --> V : Below (vecMulVec (b.u ⊕ᵥ 0) (b.u ⊕ᵥ 0)) 1 (N 0)
  have N0 {t} (ht : 0 ≤ t) (y) : 0 ≤ qf (N t) y := by linear_combination qf_nonneg (psd_vec (Sum.elim b.u 0)) y + V y + S.mono le_rfl ht y
  have M {X c Y} (H : Below X c Y) := b.mass_le (H.sandwich O)
  --> M : ∀ {X : Matrix (ι ⊕ κ) (ι ⊕ κ) ℝ} {c : ℝ} {Y : Matrix (ι ⊕ κ) (ι ⊕ κ) ℝ}, Below X c Y → b.mass (O * X * Oᵀ) ≤ c * b.mass (O * Y * Oᵀ)
  have h1 := M (X := (22000 : ℝ) • N L - (21999 : ℝ) • N (5 / θ)) (c := 1) (Y := fromBlocks (diagonal (h ^ 2)) 0 0 (J' L)) <|
    forall_elim fun y z => by blocks [← hN, qf, bf_sub, bf_smul]; /-> y : ι → ℝ;  z : κ → ℝ  ⊢ 22000 * (bf (diagonal (h ^ 2)) y y + bf (J L) z z) - 21999 * (bf (diagonal (h ^ 2)) y y + bf (J (5 / θ)) z z) ≤ 1 * (bf (diagonal (h ^ 2)) y y + bf (J' L) z z) -/ linear_combination H.tilt H' θ0 lL z
  --> h1 : b.mass (O * (22000 • N L - 21999 • N (5 / θ)) * Oᵀ) ≤ 1 * b.mass (O * fromBlocks (diagonal (h ^ 2)) 0 0 (J' L) * Oᵀ)
  have h2 := M fun y => (S.mono l0 lL y).trans (one_mul _).ge
  --> h2 : b.mass (O * N (5 / θ) * Oᵀ) ≤ 1 * b.mass (O * N L * Oᵀ)
  have h3 := M (X := N L) (c := 2) (Y := N L) fun y => by linear_combination N0 (l0.trans lL) y
  --> h3 : b.mass (O * N L * Oᵀ) ≤ 2 * b.mass (O * N L * Oᵀ)
  simp only [← kron_act, act_sub, act_smul, b.mass_sub, b.mass_smul] at h1 h2 h3 M ⊢
  --> h1 : 22000 * b.mass (act (kroneckerMap (fun x1 x2 => x1 * x2) O O) (N L)) - 21999 * b.mass (act (kroneckerMap (fun x1 x2 => x1 * x2) O O) (N (5 / θ))) ≤ 1 * b.mass (act (kroneckerMap (fun x1 x2 => x1 * x2) O O) (fromBlocks (diagonal (h ^ 2)) 0 0 (J' L)))
  --> h2 : b.mass (act (kroneckerMap (fun x1 x2 => x1 * x2) O O) (N (5 / θ))) ≤ 1 * b.mass (act (kroneckerMap (fun x1 x2 => x1 * x2) O O) (N L))
  --> h3 : b.mass (act (kroneckerMap (fun x1 x2 => x1 * x2) O O) (N L)) ≤ 2 * b.mass (act (kroneckerMap (fun x1 x2 => x1 * x2) O O) (N L))
  --> M : ∀ {X : Matrix (ι ⊕ κ) (ι ⊕ κ) ℝ} {c : ℝ} {Y : Matrix (ι ⊕ κ) (ι ⊕ κ) ℝ}, Below X c Y → b.mass (act (kroneckerMap (fun x1 x2 => x1 * x2) O O) X) ≤ c * b.mass (act (kroneckerMap (fun x1 x2 => x1 * x2) O O) Y)
  --> ⊢ Cost b L (b.obs (tri b.S Y P) (b.u ⊕ᵥ 0) O) (1.009 * Real.exp (σ * L) * b.mass (act (kroneckerMap (fun x1 x2 => x1 * x2) O O) (fromBlocks (diagonal (h ^ 2)) 0 0 (J' L))))
  intro ε e
  --> ε : ℝ
  --> e : ε > 1.009 * Real.exp (σ * L) * b.mass (act (kroneckerMap (fun x1 x2 => x1 * x2) O O) (fromBlocks (diagonal (h ^ 2)) 0 0 (J' L)))
  --> ⊢ ∃ x y, Reach b L (b.obs (tri b.S Y P) (b.u ⊕ᵥ 0) O) x y ∧ (1.001 * x + 7.3 * y) ^ 2 ≤ ε
  obtain ⟨ε, hε, rfl⟩ := exists_pos_add_of_lt' e
  --> hε : 0 < ε
  --> e : … + ε > 1.009 * Real.exp (σ * L) * b.mass (act (kroneckerMap (fun x1 x2 => x1 * x2) O O) (fromBlocks (diagonal (h ^ 2)) 0 0 (J' L)))
  --> ⊢ ∃ x y, … ∧ (1.001 * x + 7.3 * y) ^ 2 ≤ 1.009 * Real.exp (σ * L) * b.mass (act (kroneckerMap (fun x1 x2 => x1 * x2) O O) (fromBlocks (diagonal (h ^ 2)) 0 0 (J' L))) + ε
  have sq {x : ℝ} (hx : 0 ≤ x) : ∃ y > 0, y ^ 2 = Real.exp (σ * L) * x + ε / 20000 := ⟨_, by positivity, Real.sq_sqrt (by positivity)⟩
  obtain ⟨x, x0, hx⟩ := sq (x := b.mass (act (O ⊗ₖ O) (N L))) (by linear_combination h3)
  --> x : ℝ;  x0 : x > 0
  --> hx : x ^ 2 = Real.exp (σ * L) * b.mass (act (kroneckerMap (fun x1 x2 => x1 * x2) O O) (N L)) + ε / 20000
  obtain ⟨y, y0, hy⟩ := sq (x := 2 * (b.mass (act (O ⊗ₖ O) (N L)) - (1 - 5e-8) * b.mass (act (O ⊗ₖ O) (N (5 / θ)))))
    (by linear_combination 1e-7 * h3 + (2 - 1e-7) * h2)
  --> y : ℝ;  y0 : y > 0
  --> hy : y ^ 2 = Real.exp (σ * L) * (2 * (b.mass (act (kroneckerMap (fun x1 x2 => x1 * x2) O O) (N L)) - (1 - 5e-8) * b.mass (act (kroneckerMap (fun x1 x2 => x1 * x2) O O) (N (5 / θ))))) + ε / 20000
  refine ⟨x, y, ⟨by linear_combination k.len + l0, x0, y0, fun t s ht hs hL => ?_,
    act (O ⊗ₖ O) ((2 * Real.exp (σ * L)) • (N L - (1 - 5e-8 : ℝ) • N (5 / θ))), ?_, fun t s ht hs hL => ?_⟩, ?_⟩
  --> t s : ℝ;  ht : 0 ≤ t;  hs : 0 ≤ s;  hL : t + s ≤ L
  --> ⊢ b.mass (b.obs (tri b.S Y P) (b.u ⊕ᵥ 0) O t s) ≤ x ^ 2
  · grw [Base.obs, ← kron_act, hx, ← hε, zero_div, add_zero]
    --> ⊢ b.mass (act (kroneckerMap (fun x1 x2 => x1 * x2) O O) (b.run (tri b.S Y P) (b.u ⊕ᵥ 0) t s)) ≤ Real.exp (σ * L) * b.mass (act (kroneckerMap (fun x1 x2 => x1 * x2) O O) (N L))
    exact M fun y => by have := N0 (add_nonneg ht hs) y; /-> y0 : y✝ > 0;  hy : y✝ ^ 2 = Real.exp (σ * L) * (2 * (b.mass (act (kroneckerMap (fun x1 x2 => x1 * x2) O O) (N L)) - (1 - 5e-8) * b.mass (act (kroneckerMap (fun x1 x2 => x1 * x2) O O) (N (5 / θ))))) + ε / 20000;  y : ι ⊕ κ → ℝ;  this : 0 ≤ qf (N (t + s)) y  ⊢ qf (b.run (tri b.S Y P) (b.u ⊕ᵥ 0) t s) y ≤ Real.exp (σ * L) * qf (N L) y -/ grw [S.run K V ht hs y, ← S.mono (add_nonneg ht hs) hL, ← hL]
  --> ⊢ b.mass (act … ((2 * Real.exp (σ * L)) • (N L - (1 - 5e-8) • N (5 / θ)))) ≤ y ^ 2
  · simp only [act_sub, act_smul, b.mass_sub, b.mass_smul]; /-> ⊢ 2 * Real.exp (σ * L) * (b.mass (act … (N L)) - (1 - 5e-8) * b.mass (act (kroneckerMap (fun x1 x2 => x1 * x2) O O) (N (5 / θ)))) ≤ y ^ 2 -/ linear_combination hε.le / 20000 - hy
  swap
  --> ⊢ (1.001 * x + 7.3 * y) ^ 2 ≤ 1.009 * Real.exp (σ * L) * b.mass (act (kroneckerMap (fun x1 x2 => x1 * x2) O O) (fromBlocks (diagonal (h ^ 2)) 0 0 (J' L))) + ε
  · linear_combination sq_nonneg (1.001 * x - 1460 * y) / 200 + 1.007011005 * hx + 10711.29 * hy + 0.46438514944975 * hε.le
      + Real.exp (σ * L) * (1.009 * h1 + 774.412071129 * h2 + 0.000917866 * h3)
  --> t s : ℝ;  ht : L - b.t₁ ≤ t;  hs : 0 ≤ s;  hL : t + s ≤ L
  --> ⊢ Below (b.obs (tri b.S Y P) (b.u ⊕ᵥ 0) O t s) 1 (act … ((2 * Real.exp (σ * L)) • (N L - (1 - 5e-8) • N (5 / θ))))
  rw [kron_act]
  --> ⊢ Below … 1 (O * (2 * Real.exp (σ * L)) • (N L - (1 - 5e-8) • N (5 / θ)) * Oᵀ)
  refine Below.sandwich (fun y => ?_) O
  --> y0 : y✝ > 0
  --> hy : y✝ ^ 2 = Real.exp (σ * L) * (2 * (b.mass (act (kroneckerMap (fun x1 x2 => x1 * x2) O O) (N L)) - (1 - 5e-8) * b.mass (act (kroneckerMap (fun x1 x2 => x1 * x2) O O) (N (5 / θ))))) + ε / 20000
  --> y : ι ⊕ κ → ℝ
  --> ⊢ qf (b.run (tri b.S Y P) (b.u ⊕ᵥ 0) t s) y ≤ 1 * qf ((2 * Real.exp (σ * L)) • (N L - (1 - 5e-8) • N (5 / θ))) y
  obtain ⟨t, rfl⟩ : ∃ t', 5 / θ + t' = t := ⟨_, add_sub_cancel ..⟩
  --> ⊢ qf (b.run (tri b.S Y P) (b.u ⊕ᵥ 0) (5 / θ + t) s) y ≤ …
  have t0 : 0 ≤ t := by linear_combination ht + k.len + b.t₁_le
  have : 0 ≤ qf (N L) y - (1 - 5e-8) * qf (N (5 / θ)) y := by linear_combination S.mono l0 lL y + 5e-8 * N0 l0 y
  grw [Base.run, ev_add, mul_act, ← Base.run, K.evolve (c := 2 * Real.exp (σ * (t + s))) (d := 1 - 5e-8) (forall_elim fun y z => ?_)
    (by positivity) (by norm_num) (add_nonneg t0 hs) l0 y]
  --> ⊢ 2 * Real.exp (σ * (t + s)) * Real.exp (σ * (5 / θ)) * qf (N (5 / θ + (t + s)) - (1 - 5e-8) • N (5 / θ)) y ≤ …
  · simp only [qf, bf_sub, bf_smul]; simp only [← qf.eq_1]
    --> ⊢ … * (qf (N (5 / θ + (t + s))) y - (1 - 5e-8) * qf (N (5 / θ)) y) ≤ 1 * (2 * Real.exp (σ * L) * (qf (N L) y - (1 - 5e-8) * qf (N (5 / θ)) y))
    grw [← add_assoc, S.mono (by positivity) hL, mul_assoc 2, ← Real.exp_add, ← mul_add, add_comm, ← add_assoc, hL, one_mul]
  --> y0 : y✝¹ > 0;  hy : y✝¹ ^ 2 = …;  this : 0 ≤ qf (N L) y✝ - (1 - 5e-8) * qf (N (5 / θ)) y✝;  y : ι → ℝ
  --> z : κ → ℝ
  --> ⊢ qf (b.run (tri b.S Y P) (b.u ⊕ᵥ 0) t s) (y ⊕ᵥ z) ≤ 2 * Real.exp (σ * (t + s)) * qf (N (t + s) - (1 - 5e-8) • N 0) (y ⊕ᵥ z)
  have h1 := qf_add_le (run_psd (b := b) (P := tri b.S Y P) (v := Sum.elim b.u 0) t0 hs) ((pr₁ ι κ)ᵀ *ᵥ y) (Sum.elim 0 z)
  --> h1 : qf (b.run (tri b.S Y P) (b.u ⊕ᵥ 0) t s) ((pr₁ ι κ)ᵀ *ᵥ y + (0 ⊕ᵥ z)) ≤ 2 * qf (b.run (tri b.S Y P) (b.u ⊕ᵥ 0) t s) ((pr₁ ι κ)ᵀ *ᵥ y) + 2 * qf (b.run (tri b.S Y P) (b.u ⊕ᵥ 0) t s) (0 ⊕ᵥ z)
  grw [← qf_sandwich, map_pr₁.run, b.old (h := h ^ 2) k.ge k.decay hs (by linear_combination ht + hL) t0 (by linear_combination ht) y,
    S.run K V t0 hs (Sum.elim 0 z)] at h1
  --> h1 : … ≤ 2 * (5e-8 * qf (diagonal (h ^ 2)) y) + 2 * (Real.exp (σ * (t + s)) * qf (N (t + s)) (0 ⊕ᵥ z))
  have h2 := (wq_nonneg r0 y).trans (qf_diag ..).ge
  --> h2 : 0 ≤ qf (diagonal (h ^ 2)) y
  blocks [← hN, qf, bf_sub, bf_smul, ← Sum.elim_add_add, H.zero] at h1 h2 ⊢
  --> h1 : bf (b.run { Q := fromBlocks b.S.Q 0 Y.Q P.Q, R := fromBlocks b.S.R 0 Y.R P.R } (b.u ⊕ᵥ 0) t s) (y ⊕ᵥ z) (y ⊕ᵥ z) ≤ 2 * (5e-8 * bf (diagonal (h ^ 2)) y y) + 2 * (Real.exp (σ * (t + s)) * bf (J (t + s)) z z)
  --> h2 : 0 ≤ bf (diagonal (h ^ 2)) y y
  --> ⊢ bf (b.run { Q := fromBlocks b.S.Q 0 Y.Q P.Q, R := fromBlocks b.S.R 0 Y.R P.R } (b.u ⊕ᵥ 0) t s) (y ⊕ᵥ z) (y ⊕ᵥ z) ≤ 2 * Real.exp (σ * (t + s)) * (bf (diagonal (h ^ 2)) y y + bf (J (t + s)) z z - (1 - 5e-8) * bf (diagonal (h ^ 2)) y y)
  linear_combination h1 + 1e-7 * bf (diagonal (h ^ 2)) y y * Real.one_le_exp (x := σ * (t + s)) (by positivity)

end
end Phi.Rg
end

section -- Phi.Rg.Energy
/-! # The energy, to second order in the residuals of the past and future environments -/

namespace Phi.Rg
noncomputable section
open Matrix Kronecker Finset

attribute [local irreducible] ev act lin qf bf pair Base.mass ringTan

variable {ι ν : Type} [Fintype ι] [DecidableEq ι] [Fintype ν] {b : Base ι} {S : Sys ι ι} {U : Matrix ι ι ℝ} {θ : ι → ℝ}
  {θ₀ k μ μ' a c K : ℝ} {m : ℕ} {M : Op}

lemma pair_transpose (X Y : Matrix ι ι ℝ) : pair Xᵀ Yᵀ = pair X Y := by rw [pair_eq_sum, pair_eq_sum, sum_comm]; /-> ⊢ ∑ y, ∑ x, Xᵀ x y * Yᵀ x y = ∑ i, ∑ k, X i k * Y i k -/ rfl
lemma pair_mul (A X Y : Matrix ι ι ℝ) : pair X (A * Y) = pair (Aᵀ * X) Y := by simp [pair, mul_assoc]
lemma pair_mul_right (A X Y : Matrix ι ι ℝ) : pair X (Y * A) = pair (X * Aᵀ) Y := by
  rw [← pair_transpose, transpose_mul, pair_mul, ← transpose_mul, pair_transpose]
lemma pair_sum (X : Matrix ι ι ℝ) (Y : ν → Matrix ι ι ℝ) : pair X (∑ i, Y i) = ∑ i, pair X (Y i) := by simp [pair, mul_sum]
lemma pair_diag (O : ι → ℝ) (G : Matrix ι ι ℝ) : pair (diagonal O) G = ∑ p, O p * G p p := by
  rw [pair, diagonal_transpose]; /-> ⊢ (diagonal O * G).trace = ∑ p, O p * G p p -/ exact sum_congr rfl fun _ _ => diagonal_mul ..
lemma pair_cols (A X : Matrix ι ι ℝ) : pair X (A * X) = ∑ β, qf A (Xᵀ β) := by simp only [pair, qf, bf]; /-> ⊢ (Xᵀ * (A * X)).trace = ∑ x, Xᵀ x ⬝ᵥ A *ᵥ Xᵀ x -/ rfl

def sq2 (X : Matrix ι ι ℝ) : ℝ := pair X X

lemma sq2_eq (X : Matrix ι ι ℝ) : sq2 X = ∑ α, ∑ β, X α β ^ 2 := by simp only [sq2, pair_eq_sum, sq]
lemma sq2_nonneg (X : Matrix ι ι ℝ) : 0 ≤ sq2 X := by rw [sq2_eq]; /-> ⊢ 0 ≤ ∑ α, ∑ β, X α β ^ 2 -/ positivity

/-- `|p| ≤ √(A B)`. -/
def Young (p A B : ℝ) : Prop := ∀ t > 0, 2 * |p| ≤ t * A + B / t

lemma young_of {p A B : ℝ} (hA : 0 ≤ A) (hB : 0 ≤ B) (h : p ^ 2 ≤ A * B) : Young p A B := fun t ht =>
  two_mul_le_add_of_sq_le_mul (by positivity) (by positivity) (by rw [sq_abs]; refine h.trans_eq ?_; /-> ⊢ A * B = t * A * (B / t) -/ field_simp)

lemma Young.sum {p A B : ν → ℝ} (h : ∀ i, Young (p i) (A i) (B i)) : Young (∑ i, p i) (∑ i, A i) (∑ i, B i) := fun t ht => by
  --> ⊢ 2 * |∑ i, p i| ≤ t * ∑ i, A i + (∑ i, B i) / t
  grw [abs_sum_le_sum_abs, mul_sum, mul_sum, sum_div, ← sum_add_distrib]; /-> ⊢ ∑ i, 2 * |p i| ≤ ∑ x, (t * A x + B x / t) -/ exact sum_le_sum fun i _ => h i t ht

lemma Young.mono {p A B A' B' : ℝ} (h : Young p A B) (hA : A ≤ A') (hB : B ≤ B') : Young p A' B' := fun t ht => by
  --> ⊢ 2 * |p| ≤ t * A' + B' / t
  grw [h t ht, hA, hB]

lemma Young.symm {p A B : ℝ} (h : Young p A B) : Young p B A := fun t ht => (h _ (inv_pos.2 ht)).trans_eq (by field_simp; /-> ⊢ A + t ^ 2 * B = t ^ 2 * B + A -/ ring)

def dirichlet (S : Sys ι ι) (θ₀ k : ℝ) : Matrix ι ι ℝ := (θ₀ / 2) • 1 - S.Q - (1 / 4 + k) • (S.R * S.Rᵀ + S.Rᵀ * S.R)

structure Poincare (S : Sys ι ι) (U : Matrix ι ι ℝ) (θ : ι → ℝ) (θ₀ k : ℝ) : Prop where
  nonneg : ∀ α, 0 ≤ θ α
  k_nonneg : 0 ≤ k
  lt : θ₀ < 1
  one : Lmi 1 U
  le : ∀ y, wq θ y ≤ qf (dirichlet S θ₀ k) (U *ᵥ y)

def en (S : Sys ι ι) (μ : ℝ) (X : Matrix ι ι ℝ) : ℝ := μ * sq2 X - pair X (lin S S X)

/-- Bounds the norm dual to `en`. -/
def dualSq (U : Matrix ι ι ℝ) (θ : ι → ℝ) (μ : ℝ) (N : Matrix ι ι ℝ) : ℝ := ∑ α, ∑ β, (Uᵀ * N * U) α β ^ 2 / (μ + θ α + θ β)

lemma pair_ins (X Y : Matrix ι ι ℝ) : pair X (ins S a c Y) = pair Y (ins (dual S) a c X) := by
  simp only [ins, dual, pair_add, pair_smul, pair_mul S.R, pair_mul_right S.Rᵀ, pair_comm _ Y]

lemma en_ge (S : Sys ι ι) (θ₀ k μ : ℝ) (X : Matrix ι ι ℝ) :
    (μ - θ₀) * sq2 X + pair X (dirichlet S θ₀ k * X) + pair Xᵀ (dirichlet S θ₀ k * Xᵀ)
      + k * (sq2 (S.R * X) + sq2 (X * S.Rᵀ)) + k * (sq2 (S.Rᵀ * X) + sq2 (X * S.R)) ≤ en S μ X := by
  have h (A B : Matrix ι ι ℝ) : 2 * pair A B ≤ sq2 A + sq2 B := by
    simp only [sq2_eq, pair_eq_sum, mul_sum, ← sum_add_distrib, ← mul_assoc]; gcongr; /-> x✝ : ι;  a✝¹ : x✝ ∈ univ;  x : ι;  a✝ : x ∈ univ  ⊢ 2 * A x✝ x * B x✝ x ≤ A x✝ x ^ 2 + B x✝ x ^ 2 -/ exact two_mul_le_add_sq ..
  have h1 := h (S.Rᵀ * X) (X * S.Rᵀ)
  --> h1 : 2 * pair (S.Rᵀ * X) (X * S.Rᵀ) ≤ sq2 (S.Rᵀ * X) + sq2 (X * S.Rᵀ)
  have h2 := h (X * S.Rᵀᵀ) (S.R * X)
  --> h2 : 2 * pair (X * S.Rᵀᵀ) (S.R * X) ≤ sq2 (X * S.Rᵀᵀ) + sq2 (S.R * X)
  rw [← pair_mul, ← mul_assoc] at h1
  --> h1 : 2 * pair X (S.R * X * S.Rᵀ) ≤ sq2 (S.Rᵀ * X) + sq2 (X * S.Rᵀ)
  rw [← pair_mul_right] at h2
  --> h2 : 2 * pair X (S.R * X * S.Rᵀ) ≤ sq2 (X * S.Rᵀᵀ) + sq2 (S.R * X)
  rw [← pair_transpose Xᵀ]
  --> ⊢ … + pair Xᵀᵀ (dirichlet S θ₀ k * Xᵀ)ᵀ + … + … ≤ en S μ X
  simp only [dirichlet, en, lin, sub_mul, add_mul, Matrix.smul_mul, transpose_sub, transpose_add, transpose_smul, pair_add, pair_sub,
    pair_smul, one_mul, mul_assoc _ _ X, mul_assoc _ _ Xᵀ, transpose_mul, transpose_transpose, pair_mul _ X (_ * X),
    pair_mul_right _ X (X * _), sq2] at h1 h2 ⊢
  --> h1 : 2 * pair X (S.R * X * S.Rᵀ) ≤ pair (S.Rᵀ * X) (S.Rᵀ * X) + pair (X * S.Rᵀ) (X * S.Rᵀ)
  --> h2 : 2 * pair X (S.R * X * S.Rᵀ) ≤ pair (X * S.R) (X * S.R) + pair (S.R * X) (S.R * X)  ⊢ (long)
  linarith only [h1, h2]

namespace Poincare
variable (h : Poincare S U θ θ₀ k)
include h

lemma parts (X : Matrix ι ι ℝ) : 0 ≤ pair X (dirichlet S θ₀ k * X) := pair_cols _ X ▸ sum_nonneg fun β _ => by
  --> ⊢ 0 ≤ qf (dirichlet S θ₀ k) (Xᵀ β)
  obtain ⟨y, e⟩ := mulVec_surjective_iff_isUnit.2 h.one.unit (Xᵀ β)
  --> y : ι → ℝ;  e : U *ᵥ y = Xᵀ β
  exact e ▸ le_trans (sum_nonneg fun α _ => mul_nonneg (h.nonneg α) (sq_nonneg _)) (h.le y)

lemma jumps (X Y : Matrix ι ι ℝ) : 0 ≤ k * (sq2 X + sq2 Y) := mul_nonneg h.k_nonneg (add_nonneg (sq2_nonneg X) (sq2_nonneg Y))

lemma dualSq_le (hμ : 1 ≤ μ) (N X : Matrix ι ι ℝ) : Young (pair N X) (dualSq U θ (μ - θ₀) N) (en S μ X) := by
  have u := (isUnit_iff_isUnit_det _).1 h.one.unit
  --> u : IsUnit U.det
  obtain ⟨Y, rfl⟩ : ∃ Y, U * Y * Uᵀ = X := ⟨U⁻¹ * (X * U⁻¹ᵀ), by
    --> ⊢ U * (U⁻¹ * (X * U⁻¹ᵀ)) * Uᵀ = X
    rw [mul_nonsing_inv_cancel_left _ _ u, mul_assoc, ← transpose_mul, mul_nonsing_inv _ u, transpose_one, mul_one]⟩
  --> ⊢ Young (pair N (U * Y * Uᵀ)) (dualSq U θ (μ - θ₀) N) (en S μ (U * Y * Uᵀ))
  have key {A : Matrix ι ι ℝ} {θ : ι → ℝ} (hθ : ∀ α, 0 ≤ θ α) (hA : ∀ y, wq θ y ≤ qf A (U *ᵥ y)) (Y : Matrix ι ι ℝ) :
      ∑ α, ∑ β, θ α * Y α β ^ 2 ≤ pair (U * Y * Uᵀ) (A * (U * Y * Uᵀ)) := by
    rw [pair_cols, mul_assoc]
    --> ⊢ ∑ α, ∑ β, θ α * Y α β ^ 2 ≤ ∑ β, qf A ((U * (Y * Uᵀ))ᵀ β)
    refine le_trans ?_ (sum_le_sum fun β _ => hA ((Y * Uᵀ)ᵀ β))
    --> ⊢ ∑ α, ∑ β, θ α * Y α β ^ 2 ≤ ∑ i, wq θ ((Y * Uᵀ)ᵀ i)
    refine (sum_le_sum fun α _ => ?_).trans_eq sum_comm
    --> α : ι;  x✝ : α ∈ univ  ⊢ ∑ β, θ α * Y α β ^ 2 ≤ ∑ y, θ α * (Y * Uᵀ)ᵀ y α ^ 2
    simp only [← mul_sum, sq, transpose_mul]
    --> ⊢ θ α * ∑ i, Y α i * Y α i ≤ θ α * ∑ i, (Uᵀᵀ * Yᵀ) i α * (Uᵀᵀ * Yᵀ) i α
    exact mul_le_mul_of_nonneg_left ((h.one (Y α)).trans_eq (by rw [qf, bf_one]; rfl)) (hθ α)
  have μ0 := sub_pos.2 (h.lt.trans_le hμ)
  --> μ0 : 0 < μ - θ₀
  rw [pair_mul_right, pair_mul, transpose_transpose, ← mul_assoc, pair_eq_sum]
  --> ⊢ Young (∑ i, ∑ k, (Uᵀ * N * U) i k * Y i k) (dualSq U θ (μ - θ₀) N) (en S μ (U * Y * Uᵀ))
  refine (Young.sum fun α => .sum (B := fun β => (μ - θ₀ + θ α + θ β) * Y α β ^ 2) fun β => ?_).mono le_rfl ?_
  --> α β : ι
  --> ⊢ Young ((Uᵀ * N * U) α β * Y α β) ((Uᵀ * N * U) α β ^ 2 / (μ - θ₀ + θ α + θ β)) ((μ - θ₀ + θ α + θ β) * Y α β ^ 2)
  · have := h.nonneg α; have := h.nonneg β
    --> this✝ : 0 ≤ θ α;  this : 0 ≤ θ β
    exact young_of (by positivity) (by positivity) (le_of_eq (by field_simp))
  --> ⊢ ∑ i, ∑ i_1, (μ - θ₀ + θ i + θ i_1) * Y i i_1 ^ 2 ≤ en S μ (U * Y * Uᵀ)
  have h1 := key (A := 1) (θ := 1) (fun _ => zero_le_one) (fun y => le_of_eq_of_le (by simp only [wq_one, sq]; rfl) (h.one y)) Y
  --> h1 : ∑ α, ∑ β, 1 α * Y α β ^ 2 ≤ pair (U * Y * Uᵀ) (1 * (U * Y * Uᵀ))
  rw [one_mul, ← sq2] at h1
  --> h1 : ∑ α, ∑ β, 1 α * Y α β ^ 2 ≤ sq2 (U * Y * Uᵀ)
  grw [← en_ge S θ₀ k, ← h.jumps, ← h.jumps, ← h1, show (U * Y * Uᵀ)ᵀ = U * Yᵀ * Uᵀ by simp [mul_assoc], ← key h.nonneg h.le,
    ← key h.nonneg h.le, sum_comm (f := fun α β => θ α * Yᵀ α β ^ 2)]
  --> ⊢ … ≤ (μ - θ₀) * ∑ α, ∑ β, 1 α * Y α β ^ 2 + ∑ α, ∑ β, θ α * Y α β ^ 2 + ∑ y, ∑ x, θ x * Yᵀ x y ^ 2 + 0 + 0
  simp [add_mul, sum_add_distrib, mul_sum]

lemma coupling (hμ : 1 ≤ μ) (hμ' : 1 ≤ μ') (K0 : 0 ≤ K) (hK : a ^ 2 + c ^ 2 ≤ K ^ 2 * k * (max μ μ' - θ₀)) (X Y : Matrix ι ι ℝ) :
    Young (pair X (ins S a c Y)) (K * en S μ X) (K * en S μ' Y) := by
  have := h.k_nonneg
  --> this : 0 ≤ k
  have key {μ : ℝ} (hμ : 1 ≤ μ) (hK : a ^ 2 + c ^ 2 ≤ K ^ 2 * k * (μ - θ₀)) (X P Q : Matrix ι ι ℝ) :
      Young (pair X (a • P + c • Q)) (K * ((μ - θ₀) * sq2 X)) (K * (k * (sq2 P + sq2 Q))) := by
    have μ0 := sub_pos.2 (h.lt.trans_le hμ)
    --> μ0 : 0 < μ - θ₀
    simp only [sq2_eq, pair_eq_sum, ← sum_add_distrib, mul_sum, Matrix.add_apply, Matrix.smul_apply, smul_eq_mul]
    --> ⊢ Young (∑ i, ∑ k, X i k * (a * P i k + c * Q i k)) (∑ x, ∑ i, K * ((μ - θ₀) * X x i ^ 2)) (∑ x, ∑ i, K * (k * (P x i ^ 2 + Q x i ^ 2)))
    refine .sum fun α => .sum fun β => young_of (by positivity) (by positivity) ?_
    --> α β : ι
    --> ⊢ (X α β * (a * P α β + c * Q α β)) ^ 2 ≤ K * ((μ - θ₀) * X α β ^ 2) * (K * (k * (P α β ^ 2 + Q α β ^ 2)))
    linear_combination X α β ^ 2 * ((P α β ^ 2 + Q α β ^ 2) * hK + sq_nonneg (a * Q α β - c * P α β))
  have H (μ : ℝ) (hμ : 1 ≤ μ) (X : Matrix ι ι ℝ) : (μ - θ₀) * sq2 X ≤ en S μ X ∧ k * (sq2 (S.R * X) + sq2 (X * S.Rᵀ)) ≤ en S μ X
      ∧ k * (sq2 (S.Rᵀ * X) + sq2 (X * S.R)) ≤ en S μ X := by
    refine ⟨?_, ?_, ?_⟩ <;> linarith only [en_ge S θ₀ k μ X, h.parts X, h.parts Xᵀ, h.jumps (S.R * X) (X * S.Rᵀ),
      h.jumps (S.Rᵀ * X) (X * S.R), mul_le_mul_of_nonneg_right (h.lt.le.trans hμ) (sq2_nonneg X)]
  rcases max_choice μ μ' with e | e <;> rw [e] at hK
  --> hK : a ^ 2 + c ^ 2 ≤ K ^ 2 * k * (μ - θ₀);  e : max μ μ' = μ
  · exact (key hμ hK _ _ _).mono (by grw [(H μ hμ X).1]) (by grw [(H μ' hμ' Y).2.1])
  --> hK : a ^ 2 + c ^ 2 ≤ K ^ 2 * k * (μ' - θ₀);  e : max μ μ' = μ'
  · rw [pair_ins]
    --> ⊢ Young (pair Y (ins (dual S) a c X)) (K * en S μ X) (K * en S μ' Y)
    exact (key hμ' hK Y (S.Rᵀ * X) (X * S.R)).symm.mono (by grw [(H μ hμ X).2.2]) (by grw [(H μ' hμ' Y).1])

end Poincare

lemma schur {e p q N N' x y ω ω' : ν → ℝ} {c K : ν → ν → ℝ} (he : ∀ i, p i + ∑ j, c i j = e i) (e0 : ∀ i, 0 ≤ e i)
    (hp : ∀ i, Young (p i) (N i) (e i)) (hq : ∀ i, Young (q i) (N' i) (e i)) (hc : ∀ i j, Young (c i j) (K i j * e i) (K i j * e j))
    (h0 : ∀ i, 0 < x i ∧ 0 < y i ∧ 0 < ω i ∧ 0 < ω' i) (hx : ∀ i, ∑ j, K i j * x j + y i / ω i ≤ x i)
    (hy : ∀ j, ∑ i, K i j * y i + x j / ω' j ≤ y j) : 2 * |∑ i, q i| ≤ ∑ i, ω i * N i + ∑ i, ω' i * N' i := by
  have (i : ν) : 2 * |q i| + ∑ j, K j i * y j * (e i / x i) ≤ ω i * N i + ω' i * N' i + ∑ j, K i j * y i * (e j / x j) := by
    obtain ⟨x0, y0, ω0, ω1⟩ := h0 i
    --> x0 : 0 < x i;  y0 : 0 < y i;  ω0 : 0 < ω i;  ω1 : 0 < ω' i
    have := e0 i
    --> this : 0 ≤ e i
    have h1 (j : ν) : 2 * y i / x i * c i j ≤ K i j * x j * (y i * e i / x i ^ 2) + K i j * y i * (e j / x j) := by
      have := (h0 j).1
      --> this : 0 < x j
      linear_combination (norm := (apply le_of_eq; field_simp; ring)) y i / x i * (hc i j (x j / x i) (by positivity) + 2 * le_abs_self (c i j))
    replace h1 := sum_le_sum (s := univ) fun j _ => h1 j
    --> h1 : ∑ i_1, 2 * y i / x i * c i i_1 ≤ ∑ i_1, (K i i_1 * x i_1 * (y i * e i / x i ^ 2) + K i i_1 * y i * (e i_1 / x i_1))
    rw [sum_add_distrib, ← mul_sum, ← sum_mul] at h1
    --> h1 : 2 * y i / x i * ∑ i_1, c i i_1 ≤ (∑ i_1, K i i_1 * x i_1) * (y i * e i / x i ^ 2) + ∑ x_1, K i x_1 * y i * (e x_1 / x x_1)
    rw [← sum_mul]
    --> ⊢ 2 * |q i| + (∑ i_1, K i_1 i * y i_1) * (e i / x i) ≤ ω i * N i + ω' i * N' i + ∑ j, K i j * y i * (e j / x j)
    linear_combination (norm := (generalize ∑ j, K i j * y i * (e j / x j) = T; apply le_of_eq; field_simp; ring)) h1 + hq i _ ω1 + e i / x i * hy i
      + y i * e i / x i ^ 2 * hx i + y i / x i * (hp i (ω i * x i / y i) (by positivity) + 2 * le_abs_self (p i) - 2 * he i)
  replace this := sum_le_sum (s := univ) fun i _ => this i
  --> this : ∑ i, (2 * |q i| + ∑ j, K j i * y j * (e i / x i)) ≤ ∑ i, (ω i * N i + ω' i * N' i + ∑ j, K i j * y i * (e j / x j))
  simp only [sum_add_distrib, ← mul_sum _ _ (2 : ℝ)] at this
  --> this : 2 * ∑ i, |q i| + ∑ x_1, ∑ j, K j x_1 * y j * (e x_1 / x x_1) ≤ ∑ x, ω x * N x + ∑ x, ω' x * N' x + ∑ x_1, ∑ j, K x_1 j * y x_1 * (e j / x j)
  rw [sum_comm] at this
  --> this : 2 * ∑ i, |q i| + ∑ y_1, ∑ x_1, K y_1 x_1 * y y_1 * (e x_1 / x x_1) ≤ …
  linarith only [this, abs_sum_le_sum_abs q univ]

/-- The residual at node `i + 1`.  Node `0` holds `r`. -/
def res (S : Sys ι ι) (r : Matrix ι ι ℝ) (μ : ℕ → ℝ) (A C : ℕ → ℕ → ℝ) (ρ : Fin m → Matrix ι ι ℝ) (i : Fin m) : Matrix ι ι ℝ :=
  lin S S (ρ i) - μ (i + 1) • ρ i + (ins S (A (i + 1) 0) (C (i + 1) 0) r + ∑ j : Fin m, ins S (A (i + 1) (j + 1)) (C (i + 1) (j + 1)) (ρ j))

/-- The transitions of the adjoint problem, whose node `0` is "after". -/
def back (A : ℕ → ℕ → ℝ) (c : ℕ → ℝ) (i j : ℕ) : ℝ := if j = 0 then c i else A j i

def outLag (b : Base ι) (M : Op) (ρ : Fin M.m → Matrix ι ι ℝ) : ℝ := pair (diagonal b.s) (M.cN • (b.S.R * diagonal b.s * b.S.Rᵀ)
  + (ins b.S (M.cA 0) (M.cC 0) (diagonal b.s) + ∑ i : Fin M.m, ins b.S (M.cA (i + 1)) (M.cC (i + 1)) (ρ i)))

/-- The weights `ω`, `ω'` of the two residuals pay for the couplings between the nodes. -/
structure Schur (M : Op) (θ₀ k : ℝ) (K : ℕ → ℕ → ℝ) (x y ω ω' : ℕ → ℝ) : Prop where
  K_ge : ∀ i < M.m, ∀ j < M.m, 0 ≤ K i j ∧
    M.A (i + 1) (j + 1) ^ 2 + M.C (i + 1) (j + 1) ^ 2 ≤ K i j ^ 2 * k * (max (M.mu (i + 1)) (M.mu (j + 1)) - θ₀)
  pos : ∀ i < M.m, 0 < x i ∧ 0 < y i ∧ 0 < ω i ∧ 0 < ω' i
  x_ge : ∀ i < M.m, ∑ j ∈ range M.m, K i j * x j + y i / ω i ≤ x i
  y_ge : ∀ j < M.m, ∑ i ∈ range M.m, K i j * y i + x j / ω' j ≤ y j

lemma Poincare.lag (h : Poincare b.S U θ θ₀ k) (hM : M.Valid) {K x y ω ω'} (H : Schur M θ₀ k K x y ω ω')
    (ρ ρ' f : Fin M.m → Matrix ι ι ℝ) (h0 : ∀ i, res b.S (diagonal b.s) M.mu M.A M.C ρ' i = 0) :
    2 * |outLag b M ρ' - (outLag b M ρ + ∑ i, pair (f i) (res b.S (diagonal b.s) M.mu M.A M.C ρ i))|
      ≤ ∑ i : Fin M.m, ω i * dualSq U θ (M.mu (i + 1) - θ₀) (res b.S (diagonal b.s) M.mu M.A M.C ρ i)
      + ∑ i : Fin M.m, ω' i * dualSq U θ (M.mu (i + 1) - θ₀) (res (dual b.S) (diagonal b.s) M.mu (back M.A M.cA) (back M.C M.cC) f i) := by
  have μ (i : Fin M.m) := hM.mu (i + 1) i.2 i.1.succ_pos
  --> μ : ∀ (i : Fin M.m), 1 ≤ M.mu (↑i + 1)
  obtain ⟨δ, rfl⟩ : ∃ δ, ρ' = ρ + δ := ⟨_, (add_sub_cancel ..).symm⟩
  --> ⊢ 2 * |outLag b M (ρ + δ) - …| ≤ …
  have e (i : Fin M.m) : res b.S (diagonal b.s) M.mu M.A M.C ρ i = M.mu (i + 1) • δ i - lin b.S b.S (δ i)
      - ∑ j : Fin M.m, ins b.S (M.A (i + 1) (j + 1)) (M.C (i + 1) (j + 1)) (δ j) := by
    rw [← sub_eq_zero, ← h0 i]
    --> ⊢ … - (… - …) = res b.S (diagonal b.s) M.mu M.A M.C (ρ + δ) i
    simp only [res, Pi.add_apply, lin_add, smul_add, ins_add, sum_add_distrib]; abel
  refine le_trans (le_of_eq (congrArg (2 * |·|) ?_)) (schur (fun i => ?_) (fun i => ?_) (fun i => h.dualSq_le (μ i) _ (δ i))
    (fun i => h.dualSq_le (μ i) _ (δ i)) (fun i j => h.coupling (μ i) (μ j) (H.K_ge i i.2 j j.2).1 (H.K_ge i i.2 j j.2).2 (δ i) (δ j))
    (fun i => H.pos i i.2) (fun i => by simpa only [sum_range] using H.x_ge i i.2) fun i => by simpa only [sum_range] using H.y_ge i i.2)
  --> ⊢ … = ∑ i, pair … (δ i)
  · simp only [e]
    --> ⊢ outLag b M (ρ + δ) - (outLag b M ρ + ∑ x, pair (f x) (M.mu (↑x + 1) • δ x - lin b.S b.S (δ x) - ∑ j, ins b.S (M.A (↑x + 1) (↑j + 1)) (M.C (↑x + 1) (↑j + 1)) (δ j))) = …
    simp only [outLag, pair_comm _ (δ _)]
    simp only [res, back, Pi.add_apply, ins_add, pair_add, pair_sub, pair_smul, pair_sum, ← pair_ins, if_true, Nat.succ_ne_zero, if_false,
      sum_add_distrib, sum_sub_distrib, pair_lin _ _ (f _), pair_comm _ (δ _)]
    rw [sum_comm]; ring
  --> i : Fin M.m
  --> ⊢ pair … (δ i) + ∑ j, pair (δ i) (ins b.S (M.A (↑i + 1) (↑j + 1)) (M.C (↑i + 1) (↑j + 1)) (δ j)) = en b.S (M.mu (↑i + 1)) (δ i)
  · rw [pair_comm, e, pair_sub, pair_sub, pair_smul, pair_sum, sub_add_cancel, en, sq2]
  --> i : Fin M.m  ⊢ 0 ≤ en b.S (M.mu (↑i + 1)) (δ i)
  · grw [← en_ge b.S θ₀ k, ← h.jumps, ← h.jumps, ← h.parts, ← h.parts, ← mul_nonneg (sub_nonneg.2 (h.lt.le.trans (μ i))) (sq2_nonneg _)]
    --> ⊢ 0 ≤ 0 + 0 + 0 + 0 + 0
    simp

theorem Ladder.energy {n : ℕ → ℝ} {r L : ℝ} (h : Ladder b M r n) (hL : 0 ≤ L) : ∃ ρ, (∀ i, res b.S (diagonal b.s) M.mu M.A M.C ρ i = 0) ∧
    ∀ e, |e| ≤ 1 → |Phi.ringTan L (M.sys b.S) (lift (M.proj ι) (M.exit b.S e)) b.S - (outLag b M ρ / b.Z - e)| ≤ (Fintype.card ι : ℝ) ^ 2 *
      ((|M.cN| * r ^ 2 + r * (∑ j ∈ range (M.m + 1), (|M.cA j| + |M.cC j|) * n j) + 1) * (4 * Real.exp (-b.rate * L))) := by
  obtain ⟨B, h0, h1, h2⟩ := h.ringTan hL
  --> B : Fin (M.m + 1) → Matrix ι ι ℝ;  h0 : ∀ (i : Fin (M.m + 1)), flow M b.S B i = 0
  --> h1 : B 0 = diagonal b.s
  --> h2 : ∀ (e : ℝ), |Phi.ringTan L (M.sys b.S) (lift (M.proj ι) (M.exit b.S e)) b.S - (b.mass (leave M b.S B) / b.Z - e)| ≤ ↑(Fintype.card ι) ^ 2 * ((|M.cN| * r ^ 2 + r * ∑ j ∈ range (M.m + 1), (|M.cA j| + |M.cC j|) * n j + |e|) * (4 * Real.exp (-b.rate * L)))
  simp only [flow, leave, Fin.sum_univ_succ, h1] at h0 h2
  --> h0 : ∀ (i : Fin (M.m + 1)), lin b.S b.S (B i) - M.mu ↑i • B i + (ins b.S (M.A ↑i ↑0) (M.C ↑i ↑0) (diagonal b.s) + ∑ i_1, ins b.S (M.A ↑i ↑i_1.succ) (M.C ↑i ↑i_1.succ) (B i_1.succ)) = 0
  --> h2 : ∀ (e : ℝ), |… - (b.mass (M.cN • (b.S.R * diagonal b.s * b.S.Rᵀ) + (ins b.S (M.cA ↑0) (M.cC ↑0) (diagonal b.s) + ∑ i, ins b.S (M.cA ↑i.succ) (M.cC ↑i.succ) (B i.succ))) / b.Z - e)| ≤ …
  exact ⟨(B ·.succ), fun i => h0 i.succ, fun e he => by grw [outLag, ← b.mass_eq]; /-> e : ℝ;  he : |e| ≤ 1  ⊢ |… - (b.mass (M.cN • (b.S.R * diagonal b.s * b.S.Rᵀ) + (ins b.S (M.cA 0) (M.cC 0) (diagonal b.s) + ∑ i, ins b.S (M.cA (↑i + 1)) (M.cC (↑i + 1)) (B i.succ))) / b.Z - e)| ≤ … -/ exact (h2 e).trans (by grw [he])⟩

end
end Phi.Rg
end

section -- Phi.St.Can
/-! # The exact canonical state near an approximate one, and what the static tests say about it -/

namespace Phi.Rg
noncomputable section
open Matrix Finset

attribute [local irreducible] ev act lin qf bf Base.mass ringSq

variable {ι κ : Type} [Fintype ι] [DecidableEq ι] [Fintype κ] [DecidableEq κ] {s u : ι → ℝ} {r : ι → ι → ℝ} {S : Sys ι ι}
  {A B C F : Matrix ι ι ℝ} {ε k₀ k₁ Γ a L g τ : ℝ}

/-- `p` labels the two sectors. -/
structure Par (p : ι → Prop) (S : Sys ι ι) : Prop where
  Q : ∀ α β, ¬(p α ↔ p β) → S.Q α β = 0
  R : ∀ α β, (p α ↔ p β) → S.R α β = 0

variable {p : ι → Prop} [DecidablePred p]

lemma Par.dual (h : Par p S) : Par p (dual S) := ⟨fun _ _ e => h.Q _ _ (mt .symm e), fun _ _ e => h.R _ _ e.symm⟩

lemma Par.graded (h : Par p S) : S.Graded := by
  refine ⟨diagonal fun α => if p α then 1 else -1, ?_, ?_, ?_⟩
  --> ⊢ ((diagonal fun α => if p α then 1 else -1) * diagonal fun α => if p α then 1 else -1) = 1
  · rw [diagonal_mul_diagonal, ← diagonal_one]; /-> ⊢ (diagonal fun i => (if p i then 1 else -1) * if p i then 1 else -1) = diagonal fun x => 1 -/ exact congrArg _ (funext fun _ => by split <;> ring)
  --> ⊢ (diagonal fun α => if p α then 1 else -1) * S.Q = S.Q * diagonal fun α => if p α then 1 else -1
  all_goals ext α β; simp only [Matrix.neg_apply, diagonal_mul, mul_diagonal]; by_cases e : p α ↔ p β
  --> α β : ι;  e : p α ↔ p β  ⊢ (if p α then 1 else -1) * S.Q α β = S.Q α β * if p β then 1 else -1
  · simp only [e, mul_comm]
  --> α β : ι;  e : ¬(p α ↔ p β)  ⊢ (if p α then 1 else -1) * S.Q α β = S.Q α β * if p β then 1 else -1
  · rw [h.Q α β e]; /-> ⊢ (if p α then 1 else -1) * 0 = 0 * if p β then 1 else -1 -/ ring
  --> α β : ι;  e : p α ↔ p β  ⊢ (if p α then 1 else -1) * S.R α β = -(S.R α β * if p β then 1 else -1)
  · rw [h.R α β e]; /-> ⊢ (if p α then 1 else -1) * 0 = -(0 * if p β then 1 else -1) -/ ring
  --> α β : ι;  e : ¬(p α ↔ p β)  ⊢ (if p α then 1 else -1) * S.R α β = -(S.R α β * if p β then 1 else -1)
  · simp only [← not_iff.1 e, ite_not]; /-> ⊢ (if p α then 1 else -1) * S.R α β = -(S.R α β * if p α then -1 else 1) -/ split <;> ring

lemma lin_diag (S : Sys ι ι) (α β) :
    lin S S (diagonal s) α β = S.Q α β * s β + s α * S.Q β α + ∑ γ, S.R α γ * S.R β γ * s γ := by
  simp only [lin, Matrix.add_apply, mul_diagonal, diagonal_mul, Matrix.mul_apply (N := S.Rᵀ), transpose_apply, mul_right_comm]

lemma Par.lin (h : Par p S) {α β} (e : ¬(p α ↔ p β)) : lin S S (diagonal s) α β = 0 := by
  rw [lin_diag, h.Q α β e, h.Q β α (mt .symm e), sum_eq_zero fun γ _ => ?_]
  --> ⊢ 0 * s β + s α * 0 + 0 = 0
  · ring
  --> γ : ι;  x✝ : γ ∈ univ  ⊢ S.R α γ * S.R β γ * s γ = 0
  by_cases c : p α ↔ p γ
  --> c : p α ↔ p γ
  exacts [by rw [h.R α γ c]; ring, by rw [h.R β γ ((not_iff.1 e).symm.trans (not_iff.1 c))]; /-> c : ¬(p α ↔ p γ)  ⊢ S.R α γ * 0 * s γ = 0 -/ ring]

def bal (s : ι → ℝ) (R : Matrix ι ι ℝ) (α : ι) : ℝ := ∑ β, R β α * R β α * s β - ∑ β, R α β * R α β * s β

lemma Par.exists_R (P : Par p S) {o o' : ι} (ho : p o) (ho' : ¬p o') (s0 : ∀ α, 0 < s α) (s1 : s o = 1) (r0 : ∀ α β, 0 ≤ r α β)
    {up : ι → ι} (hu : ∀ α, up α = if p α then o' else o) {x : ι → ℝ}
    (hx : ∀ α, x α = bal s S.R α - (if α = o then 1 else 0) * ∑ β, (if p β then s β else 0) * bal s S.R β)
    (h : ∀ α, |x α| ≤ r α (up α) * S.R α (up α) * s (up α) ∧ r α (up α) ≤ S.R α (up α)) :
    ∃ R, Par p ⟨S.Q, R⟩ ∧ (∀ α β, |R α β - S.R α β| ≤ r α β) ∧ ∀ α, bal s R α = 0 := by
  have key {x r R s : ℝ} (r0 : 0 ≤ r) (s0 : 0 < s) (h : |x| ≤ r * R * s ∧ r ≤ R) : ∃ y, |y - R| ≤ r ∧ y * y * s = R * R * s + x := by
    obtain ⟨x, rfl⟩ : ∃ y, y * s = x := ⟨_, div_mul_cancel₀ x s0.ne'⟩
    --> ⊢ ∃ y, |y - R| ≤ r ∧ y * y * s = R * R * s + x * s
    rw [abs_mul, abs_of_pos s0, mul_le_mul_iff_left₀ s0, abs_le] at h
    --> h : (-(r * R) ≤ x ∧ x ≤ r * R) ∧ r ≤ R
    have : (R - r) ^ 2 ≤ R * R + x := by linear_combination h.1.1 + r * h.2
    refine ⟨√(R * R + x), abs_sub_le_iff.2 ⟨sub_le_iff_le_add.2 (Real.sqrt_le_iff.2 ⟨add_nonneg r0 (r0.trans h.2), ?_⟩),
      sub_le_comm.1 (Real.le_sqrt_of_sq_le this)⟩, by rw [Real.mul_self_sqrt ((sq_nonneg _).trans this), add_mul]⟩
    --> ⊢ R * R + x ≤ (r + R) ^ 2
    linear_combination h.1.2 + r * h.2 + 2 * sq_nonneg r
  choose y y1 y2 using fun α => key (r0 _ _) (s0 _) (h α)
  --> y : ι → ℝ;  y1 : ∀ (α : ι), |y α - S.R α (up α)| ≤ r α (up α)
  --> y2 : ∀ (α : ι), y α * y α * s (up α) = S.R α (up α) * S.R α (up α) * s (up α) + x α
  refine ⟨of fun α β => if β = up α then y α else S.R α β, ⟨P.Q, fun α β e => (if_neg ?_).trans (P.R α β e)⟩, fun α β => ?_, fun α => ?_⟩
  --> α β : ι;  e : p α ↔ p β  ⊢ ¬β = up α
  · rintro rfl; rw [hu] at e; split at e
    --> h✝ : p α;  e : p α ↔ p o'  ⊢ False
    exacts [ho' (e.1 ‹_›), ‹¬p α› (e.2 ho)]
  --> α β : ι  ⊢ |of (fun α β => if β = up α then y α else S.R α β) α β - S.R α β| ≤ r α β
  · rw [of_apply]; split_ifs with e
    --> e : β = up α  ⊢ |y α - S.R α β| ≤ r α β
    exacts [e ▸ y1 α, by rw [sub_self, abs_zero]; /-> e : ¬β = up α  ⊢ 0 ≤ r α β -/ exact r0 ..]
  --> α : ι  ⊢ bal s (of fun α β => if β = up α then y α else S.R α β) α = 0
  have e (α β) : (if β = up α then y α else S.R α β) * (if β = up α then y α else S.R α β) * s β
      = S.R α β * S.R α β * s β + if β = up α then x α else 0 := by
    split_ifs with e; /-> e : β = up α  ⊢ y α * y α * s β = S.R α β * S.R α β * s β + x α -/ exacts [e ▸ y2 α, (add_zero _).symm]
  have h0 : ∑ β, s β * bal s S.R β = 0 := by
    simp only [bal, mul_sub, sum_sub_distrib, mul_sum]
    --> ⊢ ∑ x, ∑ i, s x * (S.R i x * S.R i x * s i) - ∑ x, ∑ i, s x * (S.R x i * S.R x i * s i) = 0
    exact sub_eq_zero.2 (sum_comm.trans (sum_congr rfl fun _ _ => sum_congr rfl fun _ _ => by ring))
  generalize hT : ∑ β, (if p β then s β else 0) * bal s S.R β = T at hx
  --> T : ℝ;  hT : ∑ β, (if p β then s β else 0) * bal s S.R β = T
  --> hx : ∀ (α : ι), x α = bal s S.R α - (if α = o then 1 else 0) * T
  have h1 (c c' : ℝ) : ∑ β, (if p β then c' else c) * s β * x β = -c * T := by
    have (β : ι) : (if p β then c' else c) * s β = c * s β + (c' - c) * if p β then s β else 0 := by split <;> ring
    simp only [hx, mul_sub, sum_sub_distrib]
    --> ⊢ ∑ x, (if p x then c' else c) * s x * bal s S.R x - ∑ x, (if p x then c' else c) * s x * ((if x = o then 1 else 0) * T) = -c * T
    conv_lhs => arg 1; simp only [this, add_mul, mul_assoc, sum_add_distrib, ← mul_sum, h0, hT]
    --> ⊢ c * 0 + (c' - c) * T - ∑ x, (if p x then c' else c) * s x * ((if x = o then 1 else 0) * T) = -c * T
    simp only [ite_mul (_ = o), zero_mul, mul_ite, mul_zero, sum_ite_eq', mem_univ, if_true, ho, s1]; /-> ⊢ 0 + (c' - c) * T - c' * 1 * (1 * T) = -c * T -/ ring
  have h2 : s α * ∑ β, (if α = up β then y β else S.R β α) * (if α = up β then y β else S.R β α) * s β
      = s α * ∑ β, S.R β α * S.R β α * s β + -(if α = o then 1 else 0) * T := by
    rw [← h1 _ (if α = o' then 1 else 0), mul_sum, mul_sum, ← sum_add_distrib]
    --> ⊢ ∑ i, s α * (((if α = up i then y i else S.R i α) * if α = up i then y i else S.R i α) * s i) = ∑ x_1, (s α * (S.R x_1 α * S.R x_1 α * s x_1) + (if p x_1 then if α = o' then 1 else 0 else if α = o then 1 else 0) * s x_1 * x x_1)
    refine sum_congr rfl fun β _ => ?_
    --> β : ι;  x✝ : β ∈ univ
    --> ⊢ s α * (((if α = up β then y β else S.R β α) * if α = up β then y β else S.R β α) * s β) = s α * (S.R β α * S.R β α * s β) + (if p β then if α = o' then 1 else 0 else if α = o then 1 else 0) * s β * x β
    rw [← apply_ite (if α = · then 1 else 0), ← hu]
    --> ⊢ … = s α * (S.R β α * S.R β α * s β) + (if α = up β then 1 else 0) * s β * x β
    linear_combination s β * (e β α - boole_mul (α = up β) (x β))
  have h3 : (if α = o then 1 else 0) * (s α - 1) = 0 := by split_ifs with e; /-> e : α = o  ⊢ 1 * (s α - 1) = 0 -/ exacts [by rw [e, s1]; ring, zero_mul _]
  refine mul_left_cancel₀ (s0 α).ne' ?_
  --> ⊢ s α * bal s (of fun α β => if β = up α then y α else S.R α β) α = s α * 0
  simp only [bal, of_apply, e α, sum_add_distrib, sum_ite_eq', mem_univ, if_true] at hx ⊢
  --> hx : ∀ (α : ι), x α = ∑ β, S.R β α * S.R β α * s β - ∑ β, S.R α β * S.R α β * s β - (if α = o then 1 else 0) * T
  --> ⊢ s α * (∑ β, ((if α = up β then y β else S.R β α) * if α = up β then y β else S.R β α) * s β - (∑ x, S.R α x * S.R α x * s x + x α)) = s α * 0
  linear_combination h2 - s α * hx α + T * h3

lemma Par.exists_Q (P : Par p S) (s0 : ∀ α, 0 < s α) (r0 : ∀ α β, 0 ≤ r α β) (hb : ∀ α, bal s S.R α = 0) (u0 : ∀ α, 0 ≤ u α)
    (hu : ∀ α β, (p α ↔ p β) → 1 ≤ u α * u β * ((if α = β then s α else |s α - s β|) * r α β))
    (h1 : frob 1 (diagonal u * Rg.lin S S (diagonal s) * diagonal u) ≤ 1)
    (h2 : frob 1 (diagonal u * Rg.lin (Rg.dual S) (Rg.dual S) (diagonal s) * diagonal u) ≤ 1) :
    ∃ T, Par p T ∧ T.R = S.R ∧ (∀ α β, |T.Q α β - S.Q α β| ≤ r α β) ∧ Rg.lin T T (diagonal s) = 0
      ∧ Rg.lin (Rg.dual T) (Rg.dual T) (diagonal s) = 0 := by
  have key {S : Sys ι ι} (P : Par p S) (h : frob 1 (diagonal u * Rg.lin S S (diagonal s) * diagonal u) ≤ 1) : ∃ x : ι → ι → ℝ,
      (∀ α β, Rg.lin S S (diagonal s) α β = x α β) ∧ ∀ α β, x β α = x α β ∧ |x α β| ≤ (if α = β then s α else |s α - s β|) * r α β := by
    refine ⟨_, fun _ _ => rfl, fun α β => ⟨by simp only [lin_diag, mul_comm (S.R β _)]; ring, ?_⟩⟩
    --> α β : ι  ⊢ |Rg.lin S S (diagonal s) α β| ≤ (if α = β then s α else |s α - s β|) * r α β
    have := s0 α; have := r0 α β
    --> this✝ : 0 < s α;  this : 0 ≤ r α β
    by_cases e : p α ↔ p β; swap
    --> e : ¬(p α ↔ p β)
    · rw [P.lin e, abs_zero]; /-> ⊢ 0 ≤ (if α = β then s α else |s α - s β|) * r α β -/ positivity
    --> e : p α ↔ p β
    replace h := ((le_wq (fun _ => one_pos) _ β).trans (single_le_sum (fun _ _ => wq_nonneg (fun _ => one_pos) _) (mem_univ α))).trans h
    --> h : 1 * (diagonal u * Rg.lin S S (diagonal s) * diagonal u) α β ^ 2 ≤ 1
    rw [one_mul, sq_le_one_iff_abs_le_one, mul_diagonal, diagonal_mul, abs_mul, abs_mul, abs_of_nonneg (u0 α), abs_of_nonneg (u0 β)] at h
    --> h : u α * |Rg.lin S S (diagonal s) α β| * u β ≤ 1
    linear_combination |Rg.lin S S (diagonal s) α β| * hu α β e + (if α = β then s α else |s α - s β|) * r α β * h
  obtain ⟨x, x0, x1⟩ := key P h1
  --> x : ι → ι → ℝ;  x0 : ∀ (α β : ι), Rg.lin S S (diagonal s) α β = x α β
  --> x1 : ∀ (α β : ι), x β α = x α β ∧ |x α β| ≤ (if α = β then s α else |s α - s β|) * r α β
  obtain ⟨y, y0, y1⟩ := key P.dual h2
  --> y : ι → ι → ℝ;  y0 : ∀ (α β : ι), Rg.lin (Rg.dual S) (Rg.dual S) (diagonal s) α β = y α β
  --> y1 : ∀ (α β : ι), y β α = y α β ∧ |y α β| ≤ (if α = β then s α else |s α - s β|) * r α β
  obtain ⟨q, hq⟩ : ∃ q : ι → ι → ℝ, ∀ α β, q α β
    = if s α = s β then -x α β / (2 * s α) else (s α * y α β - s β * x α β) / ((s β - s α) * (s α + s β)) := ⟨_, fun _ _ => rfl⟩
  have H (α β) : |q α β| ≤ r α β ∧ q α β * s β + s α * q β α + x α β = 0 ∧ q β α * s β + s α * q α β + y α β = 0 := by
    have a0 := s0 α; have b0 := s0 β; have r0 := r0 α β
    --> a0 : 0 < s α;  b0 : 0 < s β;  r0 : 0 ≤ r α β
    obtain ⟨x1, x2⟩ := x1 α β
    --> x1 : x β α = x α β;  x2 : |x α β| ≤ (if α = β then s α else |s α - s β|) * r α β
    obtain ⟨y1, y2⟩ := y1 α β
    --> y1 : y β α = y α β;  y2 : |y α β| ≤ (if α = β then s α else |s α - s β|) * r α β
    simp only [hq, x1, y1, eq_comm (a := s β)]
    by_cases e : s α = s β
    --> e : s α = s β  ⊢ (long)
    · have : y α β = x α β ∧ |x α β| ≤ s α * r α β := by
        split_ifs at x2 y2 with c
        --> c : α = β;  x2 : |x α β| ≤ s α * r α β;  y2 : |y α β| ≤ s α * r α β
        · refine ⟨?_, x2⟩
          --> ⊢ y α β = x α β
          simp only [← c, ← x0, ← y0, lin_diag, Rg.dual, transpose_apply, sub_eq_zero.1 (hb α)]
        --> c : ¬α = β;  x2 : |x α β| ≤ |s α - s β| * r α β;  y2 : |y α β| ≤ |s α - s β| * r α β
        rw [e, sub_self, abs_zero, zero_mul] at x2 y2
        --> x2 : |x α β| ≤ 0;  y2 : |y α β| ≤ 0
        exact ⟨by rw [abs_nonpos_iff.1 x2, abs_nonpos_iff.1 y2], x2.trans (by positivity)⟩
      rw [if_pos e, if_pos e, ← e, this.1, abs_div, abs_neg, abs_of_pos (mul_pos two_pos a0), div_le_iff₀ (by positivity)]
      --> ⊢ |x α β| ≤ r α β * (2 * s α) ∧ -x α β / (2 * s α) * s α + s α * (-x α β / (2 * s α)) + x α β = 0 ∧ -x α β / (2 * s α) * s α + s α * (-x α β / (2 * s α)) + x α β = 0
      exact ⟨by linear_combination this.2 + s α * r0, by field_simp; ring, by field_simp; /-> ⊢ x α β * (-1 + -1 + 2) = 2 * 0 -/ ring⟩
    --> e : ¬s α = s β  ⊢ (long)
    have e1 := sub_ne_zero.2 e; have e2 := sub_ne_zero.2 (Ne.symm e)
    --> e1 : s α - s β ≠ 0;  e2 : s β - s α ≠ 0  ⊢ (long)
    rw [if_neg (mt (congrArg s) e)] at x2 y2
    --> x2 : |x α β| ≤ |s α - s β| * r α β;  y2 : |y α β| ≤ |s α - s β| * r α β  ⊢ (long)
    rw [if_neg e, if_neg e, abs_div]
    --> ⊢ |s α * y α β - s β * x α β| / |(s β - s α) * (s α + s β)| ≤ r α β ∧ (s α * y α β - s β * x α β) / ((s β - s α) * (s α + s β)) * s β + s α * ((s β * y α β - s α * x α β) / ((s α - s β) * (s β + s α))) + x α β = 0 ∧ (s β * y α β - s α * x α β) / ((s α - s β) * (s β + s α)) * s β + s α * ((s α * y α β - s β * x α β) / ((s β - s α) * (s α + s β))) + y α β = 0
    refine ⟨div_le_of_le_mul₀ (abs_nonneg _) r0 ?_, by field_simp; ring, by field_simp; /-> ⊢ s β * (s β * y α β - s α * x α β) * (s β - s α) * (s α + s β) + s α * (s α - s β) * (s β + s α) * (y α β * s α - s β * x α β) + y α β * (s α - s β) * (s β + s α) * (s β - s α) * (s α + s β) = (s α - s β) * (s β + s α) * (s β - s α) * (s α + s β) * 0 -/ ring⟩
    --> ⊢ |s α * y α β - s β * x α β| ≤ r α β * |(s β - s α) * (s α + s β)|
    grw [abs_sub, abs_mul, abs_mul, abs_mul, x2, y2, abs_of_pos a0, abs_of_pos b0, abs_of_pos (add_pos a0 b0), abs_sub_comm]
    --> ⊢ s α * (|s β - s α| * r α β) + s β * (|s β - s α| * r α β) ≤ r α β * (|s β - s α| * (s α + s β))
    apply le_of_eq; /-> ⊢ s α * (|s β - s α| * r α β) + s β * (|s β - s α| * r α β) = r α β * (|s β - s α| * (s α + s β)) -/ ring
  refine ⟨⟨of fun α β => q α β + S.Q α β, S.R⟩, ⟨fun α β e => ?_, P.R⟩, rfl, fun α β => ?_, ?_⟩
  --> α β : ι;  e : ¬(p α ↔ p β)  ⊢ { Q := of fun α β => q α β + S.Q α β, R := S.R }.Q α β = 0
  · simp only [of_apply, hq, ← x0, ← y0, P.lin e, P.dual.lin e, P.Q α β e]; /-> ⊢ (if s α = s β then -0 / (2 * s α) else (s α * 0 - s β * 0) / ((s β - s α) * (s α + s β))) + 0 = 0 -/ split <;> ring
  --> α β : ι  ⊢ |{ Q := of fun α β => q α β + S.Q α β, R := S.R }.Q α β - S.Q α β| ≤ r α β
  · simpa only [of_apply, add_sub_cancel_right] using (H α β).1
  --> ⊢ Rg.lin { Q := of fun α β => q α β + S.Q α β, R := S.R } { Q := of fun α β => q α β + S.Q α β, R := S.R } (diagonal s) = 0 ∧ Rg.lin (Rg.dual { Q := of fun α β => q α β + S.Q α β, R := S.R }) (Rg.dual { Q := of fun α β => q α β + S.Q α β, R := S.R }) (diagonal s) = 0
  simp only [← x0, ← y0, ← Matrix.ext_iff, lin_diag, Rg.dual, transpose_apply, of_apply, Matrix.zero_apply] at H ⊢
  --> H : ∀ (α β : ι), |q α β| ≤ r α β ∧ q α β * s β + s α * q β α + (S.Q α β * s β + s α * S.Q β α + ∑ γ, S.R α γ * S.R β γ * s γ) = 0 ∧ q β α * s β + s α * q α β + (S.Q β α * s β + s α * S.Q α β + ∑ γ, S.R γ α * S.R γ β * s γ) = 0
  --> ⊢ (∀ (i j : ι), (q i j + S.Q i j) * s j + s i * (q j i + S.Q j i) + ∑ x, S.R i x * S.R j x * s x = 0) ∧ ∀ (i j : ι), (q j i + S.Q j i) * s j + s i * (q i j + S.Q i j) + ∑ γ, S.R γ i * S.R γ j * s γ = 0
  exact ⟨fun α β => by linear_combination (H α β).2.1, fun α β => by linear_combination (H α β).2.2⟩

lemma lmi_of (h0 : 0 ≤ ε) (h : frob 1 ((1 + ε) • 1 - Cᵀ * A * C) ≤ ε ^ 2) : Lmi A C := fun y => by
  --> ⊢ y ⬝ᵥ y ≤ qf A (C *ᵥ y)
  have p1 (α : ι) : 0 < (1 : ι → ℝ) α := one_pos
  have := wq_nonneg p1 y
  --> this : 0 ≤ wq 1 y
  have h1 : ((1 + ε) • 1 - Cᵀ * A * C)ᵀ *ᵥ y ⬝ᵥ y ≤ ε * wq 1 y := le_of_sq_le_sq (by
    --> ⊢ (((1 + ε) • 1 - Cᵀ * A * C)ᵀ *ᵥ y ⬝ᵥ y) ^ 2 ≤ (ε * wq 1 y) ^ 2
    grw [dot_sq_le p1, inv_one, wq_mulVec_le p1, h]; apply le_of_eq; ring) (by positivity)
  rw [dot_transpose, ← bf, bf_sub, bf_smul, bf_one, bf_mul_right, bf_mul_left, transpose_transpose, ← qf,
    show wq 1 y = y ⬝ᵥ y by simp only [wq_one, sq]; rfl] at h1
  --> h1 : (1 + ε) * y ⬝ᵥ y - qf A (C *ᵥ y) ≤ ε * y ⬝ᵥ y
  linarith only [h1]

lemma qf_lyap (W : Matrix κ ι ℝ) (y) : qf (diagonal u + Wᵀ * W) y = wq u y + wq 1 (Wᵀᵀ *ᵥ y) := by
  rw [qf, bf_add, bf_mul_left, ← qf, qf_diag]; simp only [bf, wq_one, sq]; /-> ⊢ wq u y + Wᵀᵀ *ᵥ y ⬝ᵥ W *ᵥ y = wq u y + ∑ x, (Wᵀᵀ *ᵥ y) x * (Wᵀᵀ *ᵥ y) x -/ rfl

lemma comp_of {W : Matrix κ ι ℝ} (h0 : 0 < k₀) (h : ∀ α, 1 ≤ k₀ * u α ∧ u α ≤ k₁ / 2) (hW : frob 1 W ≤ k₁ / 2) :
    Comp (diagonal u + Wᵀ * W) 1 k₀ k₁ := by
  have p1 (α : ι) : 0 < (1 : ι → ℝ) α := one_pos
  have p2 (α : κ) : 0 < (1 : κ → ℝ) α := one_pos
  refine ⟨by simp, p1, fun y => ?_, fun y => ?_⟩
  --> y : ι → ℝ  ⊢ wq 1 y ≤ k₀ * qf (diagonal u + Wᵀ * W) y
  · grw [qf_lyap, ← wq_nonneg p2, add_zero, wq, wq, mul_sum]
    --> ⊢ ∑ p, 1 p * y p ^ 2 ≤ ∑ i, k₀ * (u i * y i ^ 2)
    exact sum_le_sum fun α _ => by grw [← mul_assoc, ← (h α).1]; /-> α : ι;  x✝ : α ∈ univ  ⊢ 1 α * y α ^ 2 ≤ 1 * y α ^ 2 -/ rfl
  --> y : ι → ℝ  ⊢ qf (diagonal u + Wᵀ * W) y ≤ k₁ * wq 1 y
  have := wq_nonneg p1 y
  --> this : 0 ≤ wq 1 y
  grw [qf_lyap, wq_mulVec_le p2, show frob 1 Wᵀ = frob 1 W from sum_comm, hW, show wq u y ≤ k₁ / 2 * wq 1 y by
    rw [wq_one, mul_sum]; exact sum_le_sum fun α _ => by grw [(h α).2], ← add_mul, add_halves]

lemma Tame.ringSq_le (T : Tame S F u Γ a) (h : Comp F 1 k₀ k₁) (h0 : 0 < k₀) (h1 : 0 < k₁) (hB : frob 1 B ≤ g) (hL : 0 ≤ L) :
    ringSq L S B ≤ (Fintype.card ι : ℝ) ^ 2 * (k₀ * k₁ * g * Real.exp ((a - Γ) * L)) := by
  have := (frob_nonneg h.pos B).trans hB
  --> this : 0 ≤ g
  exact Below.ringSq_le (fun y => (qf_sandwich ..).trans_le (h.feed_le h h1 hB y)) T.pd T.growth (by positivity) hL

lemma Base.moment (b : Base ι) (h : frob 1 (diagonal (fun α => √(b.s α)) * B * diagonal fun α => √(b.s α)) ≤ τ) (τ0 : 0 < τ)
    (len : 50 ≤ L) (H : (Fintype.card ι : ℝ) ^ 2 * (b.k₁ * b.ks * Real.exp (b.a * b.t₁ - b.Γ * L)) ≤ 1e-6) :
    frob 1 B ≤ b.ks ^ 2 * τ ∧ ringSq L b.S B ≤ 1.25 * τ := by
  simp only [frob, wq_one, mul_diagonal, diagonal_mul, mul_pow, Real.sq_sqrt (b.s_pos _).le] at h
  --> h : ∑ x, ∑ x_1, b.s x * B x x_1 ^ 2 * b.s x_1 ≤ τ
  have : frob 1 B ≤ b.ks ^ 2 * τ := by
    grw [← h]; simp only [frob, wq_one, mul_sum]
    --> ⊢ ∑ x, ∑ p, B x p ^ 2 ≤ ∑ x, ∑ i, b.ks ^ 2 * (b.s x * B x i ^ 2 * b.s i)
    refine sum_le_sum fun α _ => sum_le_sum fun β _ => ?_
    --> α : ι;  x✝¹ : α ∈ univ;  β : ι;  x✝ : β ∈ univ  ⊢ B α β ^ 2 ≤ b.ks ^ 2 * (b.s α * B α β ^ 2 * b.s β)
    linear_combination B α β ^ 2 * one_le_mul_of_one_le_of_one_le (b.s_ge α) (b.s_ge β)
  obtain ⟨x, x0, rfl⟩ : ∃ x > 0, x ^ 2 = τ := ⟨_, Real.sqrt_pos.2 τ0, Real.sq_sqrt τ0.le⟩
  --> ⊢ frob 1 B ≤ b.ks ^ 2 * x ^ 2 ∧ ringSq L b.S B ≤ 1.25 * x ^ 2
  refine ⟨this, (ringSq_le_of (c := 1.118 * x) fun n hn => ?_).trans (by linear_combination 0.000076 * τ0.le)⟩
  --> n : ℝ;  hn : NormLE L b.S B n  ⊢ ringIP L b.S B b.S B ≤ 1.118 * x * n
  have k0 := b.k₀_pos; have k1 := b.k₁_pos; have k2 := b.ks_pos; have a0 := b.a_pos; have Γ0 := b.Γ_pos; have n0 := hn.1
  --> k0 : 0 < b.k₀;  k1 : 0 < b.k₁;  k2 : 0 < b.ks;  a0 : 0 < b.a;  Γ0 : 0 < b.Γ;  n0 : 0 ≤ n
  have L0 : 0 ≤ L := by positivity
  have m : b.mass (1 * B * diagonal b.s * (1 * B)ᵀ) ≤ x ^ 2 := le_of_eq_of_le (by
    --> ⊢ b.mass (1 * B * diagonal b.s * (1 * B)ᵀ) = ∑ x, ∑ x_1, b.s x * B x x_1 ^ 2 * b.s x_1
    simp only [one_mul, mass, Matrix.mul_apply (N := Bᵀ), mul_diagonal, mul_sum, transpose_apply]
    --> ⊢ ∑ x, ∑ i, b.s x * (B x i * b.s i * B x i) = ∑ x, ∑ x_1, b.s x * B x x_1 ^ 2 * b.s x_1
    exact sum_congr rfl fun _ _ => sum_congr rfl fun _ _ => by ring) h
  have R : Reach b L (b.obs b.S b.u (1 * B)) x (x / 1000) := by
    refine ⟨len, x0, by positivity, fun t s ht hs _ => (b.mass_le (.sandwich (N := diagonal b.s) (.evolve (σ := 0) (.evolve (σ := 0)
      (fun y => ?_) (fun y => ?_) zero_le_one hs) (fun y => ?_) (by positivity) ht) _)).trans (by simpa using m),
      (1e-6 : ℝ) • (1 * B * diagonal b.s * (1 * B)ᵀ), by rw [mass_smul]; linear_combination 1e-6 * m, fun t s ht hs hL y => ?_⟩
    --> t s : ℝ;  ht : 0 ≤ t;  hs : 0 ≤ s;  x✝ : t + s ≤ L;  y : ι → ℝ
    --> ⊢ qf (vecMulVec b.u b.u) y ≤ 1 * qf (diagonal b.s) y
    · simpa [qf_vecMulVec, qf_diag, b.u_dot, b.s_hub] using le_wq b.s_pos y b.o
    --> t s : ℝ;  ht : 0 ≤ t;  hs : 0 ≤ s;  x✝ : t + s ≤ L;  y : ι → ℝ
    --> ⊢ qf (lin b.S b.S (diagonal b.s)) y ≤ 0 * qf (diagonal b.s) y
    · rw [b.right, qf, bf_zero, zero_mul]
    --> t s : ℝ;  ht : 0 ≤ t;  hs : 0 ≤ s;  x✝ : t + s ≤ L;  y : ι → ℝ
    --> ⊢ qf (lin (b.cut b.S b.u) (b.cut b.S b.u) (diagonal b.s)) y ≤ 0 * qf (diagonal b.s) y
    · rw [lin_cut, b.right, show b.u ᵥ* diagonal b.s = b.u by simp [Base.u, b.s_hub], show diagonal b.s *ᵥ b.u = b.u by simp [Base.u, b.s_hub]]
      --> ⊢ qf (0 - (b.a / 2) • (vecMulVec b.u b.u + vecMulVec b.u b.u)) y ≤ 0 * qf (diagonal b.s) y
      simp only [qf, bf_sub, bf_smul, bf_add, bf_vecMulVec, bf_zero]; /-> ⊢ 0 - b.a / 2 * (b.u ⬝ᵥ y * b.u ⬝ᵥ y + b.u ⬝ᵥ y * b.u ⬝ᵥ y) ≤ 0 * bf (diagonal b.s) y y -/ linear_combination (b.u ⬝ᵥ y) ^ 2 * a0.le
    --> t s : ℝ;  ht : L - b.t₁ ≤ t;  hs : 0 ≤ s;  hL : t + s ≤ L;  y : ι → ℝ
    --> ⊢ qf (b.obs b.S b.u (1 * B) t s) y ≤ 1 * qf (1e-6 • (1 * B * diagonal b.s * (1 * B)ᵀ)) y
    rw [one_mul (qf ..), qf.eq_1 (_ • _), bf_smul, ← qf]
    --> ⊢ qf (b.obs b.S b.u (1 * B) t s) y ≤ 1e-6 * qf (1 * B * diagonal b.s * (1 * B)ᵀ) y
    exact (b.old b.s_ge ((le_mul_of_one_le_left (by positivity) (one_le_pow₀ (Nat.one_le_cast.2 (Fintype.card_pos_iff.2 ⟨b.o⟩)))).trans H) hs
      (by linear_combination ht + hL) (by linear_combination ht + len + b.t₁_le) ht).sandwich _ y
  have h1 := NormLE.ip_le (S := b.cut b.S b.u) (B := B) (c := x / 1000) ⟨by positivity, by
    --> ⊢ ringSq L (b.cut b.S b.u) B ≤ (x / 1000) ^ 2
    have t0 := b.t₁_nonneg
    --> t0 : 0 ≤ b.t₁
    grw [sub_eq_add_neg, Real.exp_add, ← b.Γ_le, ← b.t₁_ge, ← neg_mul] at H
    --> H : ↑(Fintype.card ι) ^ 2 * (b.k₁ * b.ks * (1000 * (b.k₀ * b.ks) * Real.exp (-b.Γ * L))) ≤ 1e-6
    grw [Below.ringSq_le (fun y => (qf_sandwich ..).trans_le (b.comp.feed_le b.comp k1 this y)) b.tame.pd b.decay (by positivity) L0]
    --> ⊢ ↑(Fintype.card ι) ^ 2 * (b.k₀ * b.k₁ * (b.ks ^ 2 * x ^ 2) * Real.exp (-b.Γ * L)) ≤ (x / 1000) ^ 2
    linear_combination x ^ 2 / 1000 * H + 999e-9 * τ0.le⟩ hn L0
  --> h1 : |ringIP L (b.cut b.S b.u) B b.S B| ≤ x / 1000 * n
  have h2 : b.amp ≤ 1.11 := Real.sqrt_le_iff.2 ⟨by norm_num, by
    --> ⊢ (b.a / b.Γ) ^ 3 ≤ 1.11 ^ 2
    grw [div_le_of_le_mul₀ (c := 16 / 15) Γ0.le (by norm_num) (by linarith only [b.a_le, b.Γ_ge])]; /-> ⊢ (16 / 15) ^ 3 ≤ 1.11 ^ 2 -/ norm_num⟩
  linear_combination R.near ⟨.id _, by simp, by simp⟩ hn + le_of_abs_le h1 + 1.0008 * x * n * h2 + 0.001212 * x * n0

end
end Phi.Rg
end

section -- Phi.Pr.Basic
/-! # Rare events, and conditioning on the earlier stages.  No measurability is ever needed. -/

namespace Phi.Pr
noncomputable section
open MeasureTheory ProbabilityTheory Chance Numerics Filter

def Rare (p : ℝ) (P : Draw → Prop) : Prop := law.real {d | P d} ≤ p

namespace Rare
variable {p q : ℝ} {P Q : Draw → Prop}

lemma mono (h : Rare p P) (hQ : ∀ d, Q d → P d) : Rare p Q := le_trans (measureReal_mono hQ) h

lemma le (h : Rare p P) (hq : p ≤ q) : Rare q P := le_trans h hq

lemma or (h : Rare p P) (h' : Rare q Q) : Rare (p + q) fun d => P d ∨ Q d :=
  (measureReal_union_le _ _).trans (add_le_add h h')

lemma never (h : ∀ d, ¬ P d) : Rare 0 P := by simp [Rare, h]

lemma one : Rare 1 P := measureReal_le_one

lemma markov {f : Draw → ℝ} (h : Integrable (fun d => Real.exp (-f d)) law) : Rare (∫ d, Real.exp (-f d) ∂law) (f · ≤ 0) := by
  simpa only [Rare, one_mul, Real.one_le_exp_iff, neg_nonneg] using
    mul_meas_ge_le_integral_of_nonneg (.of_forall fun _ => Real.exp_nonneg _) h 1

lemma any {ι : Type} [Fintype ι] {p : ι → ℝ} {P : ι → Draw → Prop} (h : ∀ i, Rare (p i) (P i)) :
    Rare (∑ i, p i) fun d => ∃ i, P i d := by
  rw [Rare, Set.setOf_exists]
  --> ⊢ law.real (⋃ i, {x | P i x}) ≤ ∑ i, p i
  exact (measureReal_iUnion_fintype_le _).trans (Finset.sum_le_sum fun i _ => h i)

lemma part (h : Rare p P) (t : ℕ) : Rare p fun d => P (part d t) :=
  le_trans (ENNReal.toReal_mono (measure_ne_top _ _) ((law_part t).measure_preimage_le {d | P d})) h

lemma prod {n : ℕ} {p : ℕ → ℝ} {P : ℕ → Draw → Prop} (h : ∀ t < n, Rare (p t) (P t)) :
    Rare (∏ t ∈ .range n, p t) fun d => ∀ t < n, P t (Chance.part d t) := by
  have e := congrArg ENNReal.toReal (indep_part.measure_inter_preimage_eq_mul (.range n)
    fun t _ => measurableSet_toMeasurable law {d | P t d})
  --> e : (law (⋂ i ∈ Finset.range n, (fun d => Chance.part d i) ⁻¹' toMeasurable law {d | P i d})).toReal = (∏ i ∈ Finset.range n, law ((fun d => Chance.part d i) ⁻¹' toMeasurable law {d | P i d})).toReal
  simp only [(law_part _).measure_preimage (measurableSet_toMeasurable ..).nullMeasurableSet, measure_toMeasurable,
    ENNReal.toReal_prod] at e
  --> e : … = ∏ i ∈ Finset.range n, (law {d | P i d}).toReal
  refine le_trans (measureReal_mono fun d hd => ?_) (e.trans_le ?_)
  --> d : Draw;  hd : d ∈ {d | (fun d => ∀ t < n, P t (Chance.part d t)) d}
  --> ⊢ d ∈ ⋂ i ∈ Finset.range n, (fun d => Chance.part d i) ⁻¹' toMeasurable law {d | P i d}
  · exact Set.mem_iInter₂.2 fun t ht => subset_toMeasurable _ _ (hd t (Finset.mem_range.1 ht))
  --> ⊢ ∏ i ∈ Finset.range n, (law {d | P i d}).toReal ≤ ∏ t ∈ Finset.range n, p t
  · exact Finset.prod_le_prod (fun _ _ => ENNReal.toReal_nonneg) fun t ht => h t (Finset.mem_range.1 ht)

lemma all {n : ℕ} {P : ℕ → Draw → Prop} (h : ∀ t < n, Rare p (P t)) :
    Rare (p ^ n) fun d => ∀ t < n, P t (Chance.part d t) := by
  simpa using prod h

end Rare

variable {α β γ : Type} {s r : ℕ} {f : Draw → α} {g : Draw → β}

/-- `f` depends on finitely many entries of the noise of the stages before `s`. -/
def Past (s : ℕ) (f : Draw → α) : Prop :=
  ∀ᶠ n in atTop, ∀ d d', (∀ r < s, ∀ j < n, noise d r j = noise d' r j) → f d = f d'

lemma _root_.Phi.Before.past (h : Before s f) : Past s f :=
  (eventually_ge_atTop _).mono fun _ hn d d' e => h d d' fun r hr j hj => e r hr j (hj.trans_le hn)

/-- Stage `s` of `e`, and the rest of `d`. -/
def put (s : ℕ) (d e : Draw) : Draw := fun k => if k.1.head? = some s then e k else d k

lemma noise_put (d e : Draw) (j : ℕ) : noise (put s d e) r j = noise (if r = s then e else d) r j := by
  have : part (put s d e) r = part (if r = s then e else d) r := by
    funext k; /-> k : List ℕ × ℕ  ⊢ part (put s d e) r k = part (if r = s then e else d) r k -/ by_cases h : r = s <;> simp [part, put, h]
  simp only [noise, noise_raw, this]

lemma noise_put_self (d e : Draw) (j : ℕ) : noise (put s d e) s j = noise e s j := by
  rw [noise_put, if_pos rfl]

lemma law_put (s : ℕ) : MeasurePreserving (fun p : Draw × Draw => put s p.1 p.2) (law.prod law) law := by
  have hm : Measurable fun p : Draw × Draw => put s p.1 p.2 := measurable_pi_lambda _ fun k =>
    .ite (.const _) measurable_snd.eval measurable_fst.eval
  refine ⟨hm, Measure.eq_infinitePi _ fun t u hu => ?_⟩
  --> t : Finset (List ℕ × ℕ);  u : List ℕ × ℕ → Set ↑unitInterval
  --> hu : ∀ (i : List ℕ × ℕ), MeasurableSet (u i)
  --> ⊢ (Measure.map (fun p => put s p.1 p.2) (law.prod law)) ((↑t).pi u) = ∏ i ∈ t, ℙ (u i)
  rw [Measure.map_apply hm (.pi t.countable_toSet fun i _ => hu i),
    ← t.prod_filter_not_mul_prod_filter (·.1.head? = some s), ← Measure.infinitePi_pi _ fun i _ => hu i,
    ← Measure.infinitePi_pi _ fun i _ => hu i, ← Measure.prod_prod]
  refine congrArg _ (Set.ext fun p => ?_)
  --> p : Draw × Draw  ⊢ p ∈ (fun p => put s p.1 p.2) ⁻¹' (↑t).pi u ↔ p ∈ … ×ˢ …
  simp only [Set.mem_preimage, Set.mem_pi, Set.mem_prod, ← forall_and, put]
  --> ⊢ (∀ i ∈ ↑t, (if i.1.head? = some s then p.2 i else p.1 i) ∈ u i) ↔ ∀ (x : List ℕ × ℕ), (x ∈ ↑({x ∈ t | ¬x.1.head? = some s}) → p.1 x ∈ u x) ∧ (x ∈ ↑({x ∈ t | x.1.head? = some s}) → p.2 x ∈ u x)
  refine forall_congr' fun k => ?_
  --> k : List ℕ × ℕ
  --> ⊢ k ∈ ↑t → (if k.1.head? = some s then p.2 k else p.1 k) ∈ u k ↔ (k ∈ ↑({x ∈ t | ¬x.1.head? = some s}) → p.1 k ∈ u k) ∧ (k ∈ ↑({x ∈ t | x.1.head? = some s}) → p.2 k ∈ u k)
  split <;> simp [*]

namespace Past

lemma const (a : α) : Past s fun _ => a := .of_forall fun _ _ _ _ => rfl

lemma noise (h : r < s) (j : ℕ) : Past s (noise · r j) :=
  (eventually_gt_atTop j).mono fun _ hn _ _ e => e r h j hn

lemma mono (h : Past r f) (hs : r ≤ s) : Past s f :=
  Eventually.mono h fun _ h d d' e => h d d' fun t ht => e t (ht.trans_le hs)

lemma map₂ (h : Past s f) (h' : Past s g) (φ : α → β → γ) : Past s fun d => φ (f d) (g d) :=
  (Eventually.and h h').mono fun _ h d d' e => congrArg₂ φ (h.1 d d' e) (h.2 d d' e)

lemma map (h : Past s f) (φ : α → β) : Past s fun d => φ (f d) := h.map₂ h fun _ => φ

lemma pair (h : Past s f) (h' : Past s g) : Past s fun d => (f d, g d) := h.map₂ h' _

lemma pi [Finite α] {f : Draw → α → β} (h : ∀ i, Past s (f · i)) : Past s f :=
  (eventually_all.2 h).mono fun _ h d d' e => funext fun i => h i d d' e

lemma put (h : Past s f) (d e : Draw) : f (put s d e) = f d :=
  h.exists.elim fun _ h => h _ _ fun r hr j _ => by rw [noise_put, if_neg hr.ne]

lemma sum [AddCommMonoid β] [Fintype α] {f : Draw → α → β} (h : ∀ i, Past s (f · i)) : Past s fun d => ∑ i, f d i :=
  (pi h).map (∑ i, · i)

lemma ite {P : Prop} [Decidable P] (h : P → Past s f) (a : α) : Past s fun d => if P then f d else a := by
  split_ifs with p; /-> p : P  ⊢ Past s fun d => f d -/ exacts [h p, const a]

lemma eq (h : Past s f) {d e : Draw} (H : ∀ r < s, ∀ j, Numerics.noise d r j = Numerics.noise e r j) : f d = f e :=
  h.exists.elim fun _ h => h _ _ fun r hr j _ => H r hr j

lemma simple (h : Past s f) : ∃ (n : ℕ) (φ : (Fin s × Fin n → Fin 262144) → α) (x : Draw → _), Measurable x ∧ f = φ ∘ x := by
  obtain ⟨n, h⟩ := h.exists
  --> n : ℕ
  --> h : ∀ (d d' : Draw), (∀ r < s, ∀ j < n, Numerics.noise d r j = Numerics.noise d' r j) → f d = f d'
  have : Nonempty α := ⟨f 0⟩
  have hb (d j) : noise_fold (randint d j 1152921504606846976) < 131072 := by
    have := randint_lt d j (n := 1152921504606846976) (by decide)
    --> this : randint d j 1152921504606846976 < 1152921504606846976
    unfold noise_fold; /-> ⊢ randint d j 1152921504606846976 % 32768 + randint d j 1152921504606846976 / 32768 % 32768 + randint d j 1152921504606846976 / 1073741824 % 32768 + randint d j 1152921504606846976 / 35184372088832 < 131072 -/ omega
  have hv (d r j) : (Fin.ofNat 262144 (noise_raw d r j)).1 = noise_raw d r j := Nat.mod_eq_of_lt (Nat.add_lt_add (hb ..) (hb ..))
  obtain ⟨φ, e⟩ := (Function.factorsThrough_iff (f := fun d (p : Fin s × Fin n) => Fin.ofNat 262144 (noise_raw d p.1 p.2)) f).1
    fun d d' e => h d d' fun r hr j hj => by
      --> d d' : Draw
      --> e : (fun d p => Fin.ofNat 262144 (noise_raw d ↑p.1 ↑p.2)) d = (fun d p => Fin.ofNat 262144 (noise_raw d ↑p.1 ↑p.2)) d'
      --> r : ℕ;  hr : r < s;  j : ℕ;  hj : j < n  ⊢ Numerics.noise d r j = Numerics.noise d' r j
      simpa only [hv, Numerics.noise] using congrArg (fun x => (x.1 : ℝ) - noise_mean) (congrFun e (⟨r, hr⟩, ⟨j, hj⟩))
  --> φ : (Fin s × Fin n → Fin 262144) → α;  e : f = φ ∘ fun d p => Fin.ofNat 262144 (noise_raw d ↑p.1 ↑p.2)
  have hm (r j n) := (measurable_from_nat : Measurable noise_fold).comp ((measurable_randint j n).comp (measurable_part r))
  --> hm : ∀ (r j n : ℕ), Measurable (noise_fold ∘ (fun x => randint x j n) ∘ fun x => part x r)
  refine ⟨n, φ, _, measurable_pi_lambda _ fun p => ?_, e⟩
  --> p : Fin s × Fin n  ⊢ Measurable fun c => Fin.ofNat 262144 (noise_raw c ↑p.1 ↑p.2)
  exact (measurable_from_nat (f := Fin.ofNat _)).comp ((hm ..).add (hm ..))

lemma measurable [MeasurableSpace α] (h : Past s f) : Measurable f := by
  obtain ⟨n, φ, x, hx, rfl⟩ := h.simple
  --> n : ℕ;  φ : (Fin s × Fin n → Fin 262144) → α;  x : Draw → Fin s × Fin n → Fin 262144
  --> hx : Measurable x;  h : Past s (φ ∘ x)  ⊢ Measurable (φ ∘ x)
  exact Measurable.of_discrete.comp hx

lemma integrable {f : Draw → ℝ} (h : Past s f) : Integrable f law := by
  obtain ⟨n, φ, x, hx, rfl⟩ := h.simple
  --> n : ℕ;  φ : (Fin s × Fin n → Fin 262144) → ℝ;  x : Draw → Fin s × Fin n → Fin 262144
  --> hx : Measurable x;  h : Past s (φ ∘ x)  ⊢ Integrable (φ ∘ x) law
  exact Integrable.of_finite.comp_measurable hx

lemma integral_le {f g : Draw → ℝ} {t : ℕ} (h : Past r f) (hg : Past t g) (s : ℕ) (H : ∀ e, ∫ d, f (Pr.put s d e) ∂law ≤ g e) :
    ∫ d, f d ∂law ≤ ∫ d, g d ∂law := by
  have hi := (law_put s).integrable_comp_of_integrable h.integrable
  --> hi : Integrable (f ∘ fun p => Pr.put s p.1 p.2) (law.prod law)
  have e := (integral_map (law_put s).aemeasurable h.measurable.aestronglyMeasurable).trans (integral_prod_symm _ hi)
  --> e : ∫ (y : Draw), f y ∂Measure.map (fun p => Pr.put s p.1 p.2) (law.prod law) = ∫ (y : Draw), ∫ (x : Draw), f (Pr.put s (x, y).1 (x, y).2) ∂law ∂law
  rw [(law_put s).map_eq] at e
  --> e : ∫ (y : Draw), f y ∂law = ∫ (y : Draw), ∫ (x : Draw), f (Pr.put s (x, y).1 (x, y).2) ∂law ∂law
  exact e.trans_le (integral_mono hi.integral_prod_right hg.integrable H)

lemma rare {P Q : Draw → Prop} {p q : ℝ} (hP : Past s P) (hQ : Past r Q) (hp : Rare p P)
    (hq : ∀ d, Rare q fun e => Q (Pr.put s d e)) : Rare (q * p) fun d => P d ∧ Q d := by
  have h0 : 0 ≤ q := measureReal_nonneg.trans (hq 0)
  have hm := (hP.measurable.and hQ.measurable).setOf
  --> hm : MeasurableSet {a | P a ∧ Q a}
  refine (ENNReal.toReal_le_of_le_ofReal (mul_nonneg h0 measureReal_nonneg) ?_).trans (mul_le_mul_of_nonneg_left hp h0)
  --> ⊢ law {d | (fun d => P d ∧ Q d) d} ≤ ENNReal.ofReal (q * law.real {d | P d})
  rw [← (law_put s).measure_preimage hm.nullMeasurableSet, Measure.prod_apply ((law_put s).1 hm), ENNReal.ofReal_mul h0,
    ofReal_measureReal, ← lintegral_indicator_const hP.measurable.setOf]
  --> ⊢ ∫⁻ (x : Draw), law (Prod.mk x ⁻¹' (fun p => Pr.put s p.1 p.2) ⁻¹' {a | P a ∧ Q a}) ∂law ≤ ∫⁻ (a : Draw), {a | P a}.indicator (fun x => ENNReal.ofReal q) a ∂law
  refine lintegral_mono fun d => ?_
  --> d : Draw  ⊢ law (Prod.mk d ⁻¹' …) ≤ {a | P a}.indicator (fun x => ENNReal.ofReal q) d
  by_cases h : P d
  --> h : P d
  · simpa [hP.put, h] using (ENNReal.le_ofReal_iff_toReal_le (measure_ne_top _ _) h0).2 (hq d)
  --> h : ¬P d
  · simp [hP.put, h]

end Past

/-- Markov's inequality for a product over independent instances. -/
theorem Rare.chernoff {n : ℕ} {f : Fin n → Draw → ℝ} {p : ℝ} (hf : ∀ t, Past s (f t)) (h : ∀ t, ∫ d, Real.exp (-f t d) ∂law ≤ p) :
    Rare (p ^ n) fun d => ∑ t, f t (Chance.part d t) ≤ 0 := by
  have he (t) := (hf t).map fun x => Real.exp (-x)
  --> he : ∀ (t : Fin n), Past s fun d => Real.exp (-f t d)
  have e := (indep_part.precomp (Fin.val_injective (n := n))).integral_fun_prod_comp (fun _ => (law_part _).aemeasurable)
    fun t => (he t).measurable.aestronglyMeasurable
  --> e : ∫ (ω : Draw), ∏ i, Real.exp (-f i (Chance.part ω ↑i)) ∂law = ∏ i, ∫ (ω : Draw), Real.exp (-f i (Chance.part ω ↑i)) ∂law
  simp only [← integral_map (law_part _).aemeasurable (he _).measurable.aestronglyMeasurable, (law_part _).map_eq] at e
  --> e : ∫ (ω : Draw), ∏ i, Real.exp (-f i (Chance.part ω ↑i)) ∂law = ∏ x, ∫ (y : Draw), Real.exp (-f x y) ∂law
  have h0 (t) (_ : t ∈ Finset.univ) := integral_exp_pos (he t).integrable
  --> h0 : ∀ t ∈ Finset.univ, 0 < ∫ (x : Draw), Real.exp (-f t x) ∂law
  simp only [← Real.exp_sum, Finset.sum_neg_distrib] at e
  --> e : ∫ (ω : Draw), Real.exp (-∑ x, f x (Chance.part ω ↑x)) ∂law = ∏ x, ∫ (y : Draw), Real.exp (-f x y) ∂law
  exact (markov (.of_integral_ne_zero (e.trans_ne (Finset.prod_pos h0).ne'))).le (e.trans_le
    ((Finset.prod_le_prod (fun t ht => (h0 t ht).le) fun t _ => h t).trans_eq (Fin.prod_const ..)))

lemma Rare.bound {p q m c : ℝ} {f : Draw → ℝ} {P : Draw → Prop} (h : Rare p (f · < m)) (hq : p ≤ q) (hP : q < law.real {d | P d})
    (hc : ∀ d, P d → f d ≤ c) : m ≤ c :=
  not_lt.1 fun hm => hP.not_ge ((h.mono fun d hd => (hc d hd).trans_lt hm).le hq)

end
end Phi.Pr
end

section -- Phi.Pr.Laplace
/-! # The noise is almost as spread out as a Gaussian -/

namespace Phi.Pr
noncomputable section
open MeasureTheory ProbabilityTheory Chance Numerics Real Matrix

@[irreducible] def var : ℝ := pr_var

lemma var_pos : 0 < var := by norm_num [var, pr_var]

def cis (t : ℝ) : ℂ := Complex.exp (t * Complex.I)

lemma cis_add (a b : ℝ) : cis (a + b) = cis a * cis b := by simp only [cis, Complex.ofReal_add, add_mul, Complex.exp_add]

lemma cis_sum {ι : Type} [Fintype ι] (a : ι → ℝ) : cis (∑ i, a i) = ∏ i, cis (a i) := by
  simp only [cis, Complex.ofReal_sum, Finset.sum_mul, Complex.exp_sum]

lemma cis_pow (a : ℝ) (n : ℕ) : cis a ^ n = cis (a * n) := by simpa [mul_comm] using (cis_sum fun _ : Fin n => a).symm

lemma norm_cis (a : ℝ) : ‖cis a‖ = 1 := Complex.norm_exp_ofReal_mul_I a

def pgf (z : ℂ) (n : ℕ) (f : ℕ → ℕ) : ℂ := (∑ x : Fin n, z ^ f x) / n

lemma pgf_digit (z : ℂ) (m n : ℕ) (f : ℕ → ℕ) : pgf z m f * pgf z n id = pgf z (m * n) fun x => f (x / n) + x % n := by
  simp only [pgf, div_mul_div_comm, Nat.cast_mul, Finset.sum_mul_sum, ← Fintype.sum_prod_type', pow_add]
  --> ⊢ (∑ x, z ^ f ↑x.1 * z ^ id ↑x.2) / (↑m * ↑n) = (∑ x, z ^ f (↑x / n) * z ^ (↑x % n)) / (↑m * ↑n)
  rw [← finProdFinEquiv.symm.sum_comp]; /-> ⊢ (∑ i, z ^ f ↑(finProdFinEquiv.symm i).1 * z ^ id ↑(finProdFinEquiv.symm i).2) / (↑m * ↑n) = … -/ rfl

lemma pgf_fold (z : ℂ) : pgf z 32768 id ^ 4 = pgf z 1152921504606846976 noise_fold := by
  simp only [pow_succ, pow_zero, one_mul, pgf_digit]
  --> ⊢ (pgf z (32768 * 32768 * 32768 * 32768) fun x => id (x / 32768 / 32768 / 32768) + x / 32768 / 32768 % 32768 + x / 32768 % 32768 + x % 32768) = …
  refine congrArg₂ _ rfl (funext fun x => ?_)
  --> x : ℕ
  --> ⊢ id (x / 32768 / 32768 / 32768) + x / 32768 / 32768 % 32768 + x / 32768 % 32768 + x % 32768 = noise_fold x
  simp only [noise_fold, id, Nat.div_div_eq_div_mul, Nat.reduceMul]; /-> ⊢ x / 35184372088832 + x / 1073741824 % 32768 + x / 32768 % 32768 + x % 32768 = x % 32768 + x / 32768 % 32768 + x / 1073741824 % 32768 + x / 35184372088832 -/ ring

lemma norm_cis_add_one {y : ℝ} (h : |y| ≤ 76 / 25) : ‖1 + cis y‖ / 2 ≤ exp (-y ^ 2 / 8) := by
  have e : ‖1 + cis y‖ = 2 * |cos (2 * (|y| / 4))| := by
    rw [show 2 * (|y| / 4) = |y / 2| by rw [abs_div, abs_two]; ring, cos_abs, ← sq_eq_sq₀ (norm_nonneg _) (by positivity),
      mul_pow, sq_abs, cos_sq, mul_div_cancel₀ _ two_ne_zero, Complex.sq_norm, Complex.normSq_apply]
    --> ⊢ (1 + cis y).re * (1 + cis y).re + (1 + cis y).im * (1 + cis y).im = 2 ^ 2 * (1 / 2 + cos y / 2)
    simp only [cis, Complex.add_re, Complex.add_im, Complex.one_re, Complex.one_im, Complex.exp_ofReal_mul_I_re,
      Complex.exp_ofReal_mul_I_im]
    --> ⊢ (1 + cos y) * (1 + cos y) + (0 + sin y) * (0 + sin y) = 2 ^ 2 * (1 / 2 + cos y / 2)
    linear_combination sin_sq_add_cos_sq y
  have x0 : 0 ≤ |y| / 4 := by positivity
  have x1 := pow_le_pow_left₀ x0 (div_le_div_of_nonneg_right h zero_le_four) 2
  --> x1 : (|y| / 4) ^ 2 ≤ (76 / 25 / 4) ^ 2
  rw [e, show -y ^ 2 / 8 = -(|y| / 4) ^ 2 + -(|y| / 4) ^ 2 by linear_combination sq_abs y / 8, exp_add, cos_two_mul, cos_sq',
    mul_div_cancel_left₀ _ two_ne_zero]
  --> ⊢ |2 * (1 - sin (|y| / 4) ^ 2) - 1| ≤ rexp (-(|y| / 4) ^ 2) * rexp (-(|y| / 4) ^ 2)
  generalize |y| / 4 = x at x0 x1
  --> x : ℝ;  x0 : 0 ≤ x;  x1 : x ^ 2 ≤ (76 / 25 / 4) ^ 2
  --> ⊢ |2 * (1 - sin x ^ 2) - 1| ≤ rexp (-x ^ 2) * rexp (-x ^ 2)
  have h1 := mul_self_le_mul_self (by linarith only [mul_le_mul_of_nonneg_left x1 x0, x0]) (sin_ge_sub_cube x0)
  --> h1 : (x - x ^ 3 / 6) * (x - x ^ 3 / 6) ≤ sin x * sin x
  refine le_trans (abs_le.2 ⟨?_, ?_⟩) (mul_self_le_mul_self (by linear_combination x1) (one_sub_le_exp_neg _))
  --> ⊢ -((1 - x ^ 2) * (1 - x ^ 2)) ≤ 2 * (1 - sin x ^ 2) - 1
  · linear_combination 2 * sin_sq_le_sq (x := x) + sq_nonneg (x ^ 2 - 29 / 50) + 71 / 25 * x1
  --> ⊢ 2 * (1 - sin x ^ 2) - 1 ≤ (1 - x ^ 2) * (1 - x ^ 2)
  · linear_combination 2 * h1 + sq_nonneg (x ^ 3) / 18 + sq_nonneg (x ^ 2) / 3

lemma pgf_small {t : ℝ} : ∀ m : ℕ, |t| * 2 ^ m ≤ 152 / 25 → ‖pgf (cis t) (2 ^ m) id‖ ≤ exp ((t ^ 2 - (t * 2 ^ m) ^ 2) / 24)
  | 0, _ => by simp [pgf]
  | m + 1, h => by
    --> ⊢ ‖pgf (cis t) (2 ^ (m + 1)) id‖ ≤ rexp ((t ^ 2 - (t * 2 ^ (m + 1)) ^ 2) / 24)
    have e (z n) : pgf z (n * 2) id = pgf z n id * ((1 + z ^ n) / 2) := by
      simp only [pgf, id, ← Finset.sum_range, mul_two, Finset.sum_range_add, pow_add, ← Finset.mul_sum, Nat.cast_add]; /-> ⊢ (∑ x ∈ Finset.range n, z ^ x + z ^ n * ∑ x ∈ Finset.range n, z ^ x) / (↑n + ↑n) = (∑ x ∈ Finset.range n, z ^ x) / ↑n * ((1 + z ^ n) / 2) -/ ring
    rw [pow_succ, e, norm_mul, norm_div, Complex.norm_two, cis_pow, Nat.cast_pow, Nat.cast_two]
    --> ⊢ ‖pgf (cis t) (2 ^ m) id‖ * (‖1 + cis (t * 2 ^ m)‖ / 2) ≤ rexp ((t ^ 2 - (t * 2 ^ (m + 1)) ^ 2) / 24)
    refine (mul_le_mul (pgf_small m (by linear_combination h / 2)) (norm_cis_add_one ?_) (by positivity) (exp_nonneg _)).trans_eq ?_
    --> ⊢ |t * 2 ^ m| ≤ 76 / 25
    · rw [abs_mul, abs_pow, abs_two]; /-> ⊢ |t| * 2 ^ m ≤ 76 / 25 -/ linear_combination h / 2
    --> ⊢ rexp ((t ^ 2 - (t * 2 ^ m) ^ 2) / 24) * rexp (-(t * 2 ^ m) ^ 2 / 8) = …
    · rw [← exp_add]; /-> ⊢ rexp ((t ^ 2 - (t * 2 ^ m) ^ 2) / 24 + -(t * 2 ^ m) ^ 2 / 8) = rexp ((t ^ 2 - (t * 2 ^ (m + 1)) ^ 2) / 24) -/ exact congrArg _ (by ring)

lemma pgf_large {t : ℝ} (n : ℕ) (h : |t| ≤ 3) : ‖pgf (cis t) n id‖ * sin (|t| / 2) ≤ 1 / n := by
  have e := congrArg norm (geom_sum_mul (cis t) n)
  --> e : ‖(∑ i ∈ Finset.range n, cis t ^ i) * (cis t - 1)‖ = ‖cis t ^ n - 1‖
  have h1 : ‖cis t - 1‖ = 2 * sin (|t| / 2) := by
    rw [cis, mul_comm, Complex.norm_exp_I_mul_ofReal_sub_one, norm_eq_abs, abs_mul, abs_sin_eq_sin_abs_of_abs_le_pi] <;>
      rw [abs_div, abs_two]
    --> ⊢ |t| / 2 ≤ π
    linear_combination h / 2 + two_le_pi
  have h2 := norm_sub_le (cis t ^ n) 1
  --> h2 : ‖cis t ^ n - 1‖ ≤ ‖cis t ^ n‖ + ‖1‖
  rw [← e, norm_mul, h1, cis_pow, norm_cis, norm_one, Finset.sum_range] at h2
  --> h2 : ‖∑ i, cis t ^ ↑i‖ * (2 * sin (|t| / 2)) ≤ 1 + 1
  rw [pgf, norm_div, Complex.norm_natCast, div_mul_eq_mul_div]
  --> ⊢ ‖∑ x, cis t ^ id ↑x‖ * sin (|t| / 2) / ↑n ≤ 1 / ↑n
  exact div_le_div_of_nonneg_right (by unfold id; linear_combination h2 / 2) n.cast_nonneg

def ker (t : ℝ) : ℝ := ‖pgf (cis t) 32768 id‖ ^ 8

lemma ker_le_one (t : ℝ) : ker t ≤ 1 := by
  refine pow_le_one₀ (norm_nonneg _) ?_
  --> ⊢ ‖pgf (cis t) 32768 id‖ ≤ 1
  generalize 32768 = n
  --> n : ℕ  ⊢ ‖pgf (cis t) n id‖ ≤ 1
  rw [pgf, norm_div]
  --> ⊢ ‖∑ x, cis t ^ id ↑x‖ / ‖↑n‖ ≤ 1
  exact div_le_one_of_le₀ ((norm_sum_le ..).trans (by simp [norm_cis])) (norm_nonneg _)

lemma ker_le (t : ℝ) : |t| < 3 / 128 ∧ ker t ≤ exp (-var / 2 * t ^ 2) ∨ ker t ≤ 1 / 6561 ∨ 3 ≤ |t| := by
  rcases le_total (|t| * 2 ^ 15) (152 / 25) with h | h
  --> h : |t| * 2 ^ 15 ≤ 152 / 25
  · have := pgf_small 15 h
    --> this : ‖pgf (cis t) (2 ^ 15) id‖ ≤ rexp ((t ^ 2 - (t * 2 ^ 15) ^ 2) / 24)
    rw [show 2 ^ 15 = 32768 from rfl] at this
    --> this : ‖pgf (cis t) 32768 id‖ ≤ rexp ((t ^ 2 - (t * 2 ^ 15) ^ 2) / 24)
    refine .inl ⟨by linear_combination h / 32768, (pow_le_pow_left₀ (norm_nonneg _) this 8).trans_eq ?_⟩
    --> ⊢ rexp ((t ^ 2 - (t * 2 ^ 15) ^ 2) / 24) ^ 8 = rexp (-var / 2 * t ^ 2)
    rw [← exp_nat_mul, var, pr_var]; /-> ⊢ rexp (↑8 * ((t ^ 2 - (t * 2 ^ 15) ^ 2) / 24)) = rexp (-↑715827882 / 2 * t ^ 2) -/ exact congrArg _ (by ring)
  --> h : 152 / 25 ≤ |t| * 2 ^ 15
  refine .inr ((le_total |t| 3).imp_left fun h3 => ?_)
  --> h3 : |t| ≤ 3  ⊢ ker t ≤ 1 / 6561
  · have h1 : 3 / 32768 ≤ sin (|t| / 2) := le_trans (le_trans (by norm_num) (sin_ge_sub_cube (x := 19 / 204800) (by norm_num)))
      (sin_le_sin_of_le_of_le_pi_div_two (by linear_combination two_le_pi / 2)
        (by linear_combination h3 / 2 + pi_gt_three / 2) (by linear_combination h / 65536))
    have h2 := (mul_le_mul_of_nonneg_left h1 (norm_nonneg _)).trans (pgf_large 32768 h3)
    --> h2 : ‖pgf (cis t) 32768 id‖ * (3 / 32768) ≤ 1 / ↑32768
    have h4 : ker t ≤ (1 / 3) ^ 8 := pow_le_pow_left₀ (norm_nonneg _) (by linear_combination 32768 / 3 * h2) 8
    linear_combination h4

lemma ker_nonneg (t : ℝ) : 0 ≤ ker t := pow_nonneg (norm_nonneg _) _

variable {ι κ : Type} [Fintype ι] [Fintype κ] {N s : ℕ} {v : ℝ}

lemma prod_ker_le {k : ℝ → ℝ} (h0 : ∀ t, 0 ≤ k t) (h1 : ∀ t, k t ≤ 1) (h2 : ∀ t, k t ≤ exp (-v / 2 * t ^ 2) ∨ k t ≤ 1 / 6561 ∨ 3 ≤ |t|)
    (t : Fin N → κ → ℝ) : ∏ n, ∏ j, k (t n j) ≤ ∏ n, (exp (-v / 2 * ∑ j, t n j ^ 2) + (1 / 6561 + (∑ j, t n j ^ 2) / 9)) := by
  refine Finset.prod_le_prod (fun _ _ => Finset.prod_nonneg fun _ _ => h0 _) fun n _ => ?_
  --> n : Fin N;  x✝ : n ∈ Finset.univ
  --> ⊢ ∏ j, k (t n j) ≤ rexp (-v / 2 * ∑ j, t n j ^ 2) + (1 / 6561 + (∑ j, t n j ^ 2) / 9)
  generalize t n = t
  --> t : κ → ℝ  ⊢ ∏ j, k (t j) ≤ rexp (-v / 2 * ∑ j, t j ^ 2) + (1 / 6561 + (∑ j, t j ^ 2) / 9)
  by_cases h : ∀ j, k (t j) ≤ exp (-v / 2 * t j ^ 2)
  --> h : ∀ (j : κ), k (t j) ≤ rexp (-v / 2 * t j ^ 2)
  · rw [Finset.mul_sum, exp_sum]
    --> ⊢ ∏ j, k (t j) ≤ ∏ x, rexp (-v / 2 * t x ^ 2) + (1 / 6561 + (∑ j, t j ^ 2) / 9)
    exact le_add_of_le_of_nonneg (Finset.prod_le_prod (fun _ _ => h0 _) fun j _ => h j) (by positivity)
  --> h : ¬∀ (j : κ), k (t j) ≤ rexp (-v / 2 * t j ^ 2)
  obtain ⟨j, h⟩ := not_forall.1 h
  --> j : κ;  h : ¬k (t j) ≤ rexp (-v / 2 * t j ^ 2)
  have h3 := Finset.prod_le_prod_of_subset_of_le_one (Finset.subset_univ {j}) (fun j _ => h0 (t j)) fun _ _ _ => h1 _
  --> h3 : ∏ i, k (t i) ≤ ∏ i ∈ {j}, k (t i)
  have h4 := Finset.single_le_sum (fun j _ => sq_nonneg (t j)) (Finset.mem_univ j)
  --> h4 : t j ^ 2 ≤ ∑ x, t x ^ 2
  rw [Finset.prod_singleton] at h3
  --> h3 : ∏ i, k (t i) ≤ k (t j)
  refine le_add_of_nonneg_of_le (exp_nonneg _) (((h2 _).resolve_left h).elim (fun h => ?_) fun h => ?_)
  --> h : k (t j) ≤ 1 / 6561  ⊢ ∏ j, k (t j) ≤ 1 / 6561 + (∑ j, t j ^ 2) / 9
  · linear_combination h3 + h + h4 / 9 + sq_nonneg (t j) / 9
  --> h : 3 ≤ |t j|  ⊢ ∏ j, k (t j) ≤ 1 / 6561 + (∑ j, t j ^ 2) / 9
  · linear_combination h3 + h1 (t j) + h4 / 9 + pow_le_pow_left₀ zero_le_three h 2 / 9 + sq_abs (t j) / 9

lemma integral_randint (j : ℕ) {n : ℕ} (hn : 0 < n) (f : ℕ → ℂ) : ∫ d, f (randint d j n) ∂law = (∑ x : Fin n, f x) / n := by
  have hm (x : Fin n) : MeasurableSet {d | randint d j n = x} := measurable_randint j n (measurableSet_singleton x.1)
  have e (d) : f (randint d j n) = ∑ x : Fin n, {d | randint d j n = x}.indicator (fun _ => f x) d := by
    rw [Fintype.sum_eq_single (⟨_, randint_lt d j hn⟩ : Fin n)]
    --> ⊢ f (randint d j n) = {d_1 | randint d_1 j n = ↑⟨randint d j n, ⋯⟩}.indicator (fun x => f ↑⟨randint d j n, ⋯⟩) d
    exacts [(if_pos rfl).symm, fun x hx => if_neg fun h => hx (Fin.ext h).symm]
  --> e : ∀ (d : Draw), f (randint d j n) = ∑ x, {d | randint d j n = ↑x}.indicator (fun x_1 => f ↑x) d
  simp only [e]
  --> ⊢ ∫ (d : Draw), ∑ x, {d | randint d j n = ↑x}.indicator (fun x_1 => f ↑x) d ∂law = (∑ x, f ↑x) / ↑n
  rw [integral_finsetSum, Finset.sum_div]
  --> ⊢ ∑ i, ∫ (a : Draw), {d | randint d j n = ↑i}.indicator (fun x => f ↑i) a ∂law = ∑ i, f ↑i / ↑n
  · exact Finset.sum_congr rfl fun x _ => by simp [integral_indicator_const _ (hm x), law_randint j x.2, div_eq_inv_mul]
  --> ⊢ ∀ i ∈ Finset.univ, Integrable ({d | randint d j n = ↑i}.indicator fun x => f ↑i) law
  · exact fun x _ => (integrable_const (f x)).indicator (hm x)

@[fun_prop] lemma measurable_noise (s j : ℕ) : Measurable (noise · s j) := (Past.noise s.lt_succ_self j).measurable

lemma norm_integral_cis (s : ℕ) {idx : κ → ℕ} (hi : idx.Injective) (t : κ → ℝ) :
    ‖∫ d, cis (∑ j, t j * noise d s (idx j)) ∂law‖ = ∏ j, ker (t j) := by
  have hf := pgf_fold
  --> hf : ∀ (z : ℂ), pgf z 32768 id ^ 4 = pgf z 1152921504606846976 noise_fold
  have hn : 0 < 1152921504606846976 := by norm_num
  unfold noise noise_raw
  --> ⊢ ‖∫ (d : Draw), cis (∑ j, t j * (↑(have e := part d s; noise_fold (randint e (2 * idx j) 1152921504606846976) + noise_fold (randint e (2 * idx j + 1) 1152921504606846976)) - ↑noise_mean)) ∂law‖ = ∏ j, ker (t j)
  generalize 1152921504606846976 = n at *
  --> n : ℕ;  hf : ∀ (z : ℂ), pgf z 32768 id ^ 4 = pgf z n noise_fold;  hn : 0 < n
  --> ⊢ ‖∫ (d : Draw), cis (∑ j, t j * (↑(have e := part d s; noise_fold (randint e (2 * idx j) n) + noise_fold (randint e (2 * idx j + 1) n)) - ↑noise_mean)) ∂law‖ = ∏ j, ker (t j)
  let F (d) := ∏ p : κ × Fin 2, cis (t p.1) ^ noise_fold (randint d (2 * idx p.1 + p.2) n)
  have hm (z : ℂ) : Measurable fun u : ℝ => z ^ noise_fold (⌊n * u⌋₊ % n) :=
    (measurable_from_nat (f := … (left out)
  have h1 : ∫ d, F d ∂law = ∏ p : κ × Fin 2, pgf (cis (t p.1)) n noise_fold :=
    ((indep_uniform.precomp (g := fun p : κ × Fin 2 => 2 * idx p.1 + p.2) fun p q (h : _ + _ = _ + _) =>
      Prod.ext (hi (by omega)) (by omega)).integral_fun_prod_comp (fun _ => (measurable_uniform _).aemeasurable)
      fun p => (hm (cis (t p.1))).aestronglyMeasurable).trans
      (Finset.prod_congr rfl fun p _ => integral_randint _ hn fun x => cis (t p.1) ^ noise_fold x)
  have h2 : Measurable F := Finset.measurable_fun_prod _ fun p _ => (hm _).comp (measurable_uniform _)
  rw [← (law_part s).map_eq, integral_map (measurable_part s).aemeasurable h2.aestronglyMeasurable] at h1
  --> h1 : ∫ (x : Draw), F (part x s) ∂law = ∏ p, pgf (cis (t p.1)) n noise_fold
  simp only [F, Fintype.prod_prod_type, Fin.prod_univ_two, ← hf, ← pow_add] at h1
  --> h1 : ∫ (x : Draw), ∏ x_1, cis (t x_1) ^ (noise_fold (randint (part x s) (2 * idx x_1 + ↑0) n) + noise_fold (randint (part x s) (2 * idx x_1 + ↑1) n)) ∂law = ∏ x, pgf (cis (t x)) 32768 id ^ (4 + 4)
  simp only [cis_pow] at h1
  --> h1 : ∫ (x : Draw), ∏ x_1, cis (t x_1 * ↑…) ∂law = …
  simp only [cis_sum, sub_eq_add_neg, mul_add, cis_add, Finset.prod_mul_distrib, integral_mul_const, norm_mul, norm_prod,
    norm_cis, Finset.prod_const_one, mul_one, ker, ← norm_pow]
  --> ⊢ ‖∫ (a : Draw), ∏ x, cis (t x * ↑(noise_fold (randint (part a s) (2 * idx x) n) + noise_fold (randint (part a s) (2 * idx x + 1) n))) ∂law‖ = ∏ j, ‖pgf (cis (t j)) 32768 id ^ 8‖
  exact (congrArg norm h1).trans (norm_prod ..)

def probes (d : Draw) (s : ℕ) (idx : Fin N → κ → ℕ) : Matrix (Fin N) κ ℝ := of fun n j => noise d s (idx n j)

lemma Past.probes {r : ℕ} (h : r < s) (idx : Fin N → κ → ℕ) : Past s (probes · r idx) := .pi fun _ => .pi fun _ => .noise h _

/-- Probes on a finer lattice. -/
def wide (d : Draw) (s : ℕ) (idx : Fin N → κ → ℕ) : Matrix (Fin N) κ ℝ := fun n j => ∑ k : Fin 2, 128 ^ k.1 * noise d s (k + 2 * idx n j)

structure Noisy (s : ℕ) (v : ℝ) (Ω : Draw → Matrix (Fin N) κ ℝ) : Prop where
  pos : 0 < v
  past : Past (s + 1) Ω
  cf (t : Fin N → κ → ℝ) : ‖∫ d, cis (∑ n, t n ⬝ᵥ Ω d n) ∂law‖ ≤ ∏ n, (exp (-v / 2 * ∑ j, t n j ^ 2) + (1 / 6561 + (∑ j, t n j ^ 2) / 9))

attribute [local irreducible] ker noise

lemma noisy {idx : Fin N → κ → ℕ} (hi : idx.Injective2) (s : ℕ) : Noisy s var (probes · s idx) :=
  ⟨var_pos, .probes s.lt_succ_self _, fun t => by
    --> ⊢ ‖∫ (d : Draw), cis (∑ n, t n ⬝ᵥ probes d s idx n) ∂law‖ ≤ ∏ n, (rexp (-var / 2 * ∑ j, t n j ^ 2) + (1 / 6561 + (∑ j, t n j ^ 2) / 9))
    have h := norm_integral_cis s hi.uncurry fun p => t p.1 p.2
    --> h : ‖∫ (d : Draw), cis (∑ j, t j.1 j.2 * noise d s (Function.uncurry idx j)) ∂law‖ = ∏ j, ker (t j.1 j.2)
    simp only [Fintype.sum_prod_type, Fintype.prod_prod_type] at h
    --> h : ‖∫ (d : Draw), cis (∑ x, ∑ x_1, t x x_1 * noise d s (Function.uncurry idx (x, x_1))) ∂law‖ = ∏ x, ∏ x_1, ker (t x x_1)
    exact h.trans_le (prod_ker_le ker_nonneg ker_le_one (fun t => (ker_le t).imp_left And.right) t)⟩

lemma noisy_wide {idx : Fin N → κ → ℕ} (hi : idx.Injective2) (s : ℕ) : Noisy s (16384 * var) (wide · s idx) := by
  refine ⟨mul_pos Nat.ofNat_pos var_pos, .pi fun _ => .pi fun _ => .sum fun _ => (Past.noise s.lt_succ_self _).map _, fun t => ?_⟩
  --> t : Fin N → κ → ℝ
  --> ⊢ ‖∫ (d : Draw), cis (∑ n, t n ⬝ᵥ wide d s idx n) ∂law‖ ≤ ∏ n, (rexp (-(16384 * var) / 2 * ∑ j, t n j ^ 2) + (1 / 6561 + (∑ j, t n j ^ 2) / 9))
  have h := norm_integral_cis s (idx := fun p : _ × Fin 2 => p.2 + 2 * idx.uncurry p.1)
    (fun p q (h : _ + _ = _ + _) => Prod.ext (hi.uncurry (by omega)) (by omega)) fun p => t p.1.1 p.1.2 * 128 ^ p.2.1
  --> h : ‖∫ (d : Draw), cis (∑ j, t j.1.1 j.1.2 * 128 ^ ↑j.2 * noise d s (↑j.2 + 2 * Function.uncurry idx j.1)) ∂law‖ = ∏ j, ker (t j.1.1 j.1.2 * 128 ^ ↑j.2)
  simp only [Fintype.sum_prod_type, Fintype.prod_prod_type, mul_assoc, ← Finset.mul_sum, Fin.prod_univ_two, Fin.val_zero, Fin.val_one,
    pow_zero, pow_one, mul_one] at h
  --> h : ‖∫ (d : Draw), cis (∑ x, ∑ x_1, t x x_1 * ∑ i, 128 ^ ↑i * noise d s (↑i + 2 * Function.uncurry idx (x, x_1))) ∂law‖ = ∏ x, ∏ x_1, ker (t x x_1) * ker (t x x_1 * 128)
  have h1 (t) := mul_le_of_le_one_right (ker_nonneg t) (ker_le_one (t * 128))
  --> h1 : ∀ (t : ℝ), ker t * ker (t * 128) ≤ ker t
  have h2 (t) := mul_le_of_le_one_left (ker_nonneg (t * 128)) (ker_le_one t)
  --> h2 : ∀ (t : ℝ), ker t * ker (t * 128) ≤ ker (t * 128)
  refine h.trans_le (prod_ker_le (fun t => mul_nonneg (ker_nonneg t) (ker_nonneg _)) (fun t => (h1 t).trans (ker_le_one t)) (fun t => ?_) t)
  --> h : ‖∫ (d : Draw), cis (∑ x, ∑ x_1, t✝ x x_1 * …) ∂law‖ = ∏ x, ∏ x_1, ker (t✝ x x_1) * ker (t✝ x x_1 * 128)
  --> t : ℝ
  --> ⊢ ker t * ker (t * 128) ≤ rexp (-(16384 * var) / 2 * t ^ 2) ∨ ker t * ker (t * 128) ≤ 1 / 6561 ∨ 3 ≤ |t|
  refine (ker_le t).elim (fun k => (ker_le (t * 128)).imp (fun h => (h2 t).trans (h.2.trans_eq (congrArg _ (by ring))))
    (.imp (h2 t).trans fun h => ?_)) fun h => .inr (h.imp_left (h1 t).trans)
  --> k : |t| < 3 / 128 ∧ ker t ≤ rexp (-var / 2 * t ^ 2);  h : 3 ≤ |t * 128|  ⊢ 3 ≤ |t|
  rw [abs_mul, Nat.abs_ofNat] at h
  --> h : 3 ≤ |t| * 128
  linarith only [h, k.1]

abbrev gauss (ι : Type) [Fintype ι] : Measure (ι → ℝ) := .pi fun _ => gaussianReal 0 1

lemma gauss_cis (y : ι → ℝ) : ∫ g, cis (y ⬝ᵥ g) ∂gauss ι = exp (-(∑ i, y i ^ 2) / 2) := by
  simp only [dotProduct, cis_sum, ← Finset.sum_neg_distrib, Finset.sum_div, exp_sum, Complex.ofReal_prod]
  --> ⊢ ∫ (g : ι → ℝ), ∏ i, cis (y i * g i) ∂gauss ι = ∏ i, ↑(rexp (-y i ^ 2 / 2))
  refine (integral_fintype_prod_eq_prod fun i g => cis (y i * g)).trans (Finset.prod_congr rfl fun i _ => ?_)
  --> i : ι;  x✝ : i ∈ Finset.univ  ⊢ ∫ (x : ℝ), cis (y i * x) ∂gaussianReal 0 1 = ↑(rexp (-y i ^ 2 / 2))
  simpa [charFun_apply_real, cis, neg_div] using charFun_gaussianReal (μ := 0) (v := 1) (y i)

lemma gauss_exp {l : ι → ℝ} (hl : ∀ i, 0 ≤ l i) :
    ∫ g, exp (-(∑ i, l i * g i ^ 2) / 2) ∂gauss ι = exp (-(∑ i, log (1 + l i)) / 2) := by
  simp only [← Finset.sum_neg_distrib, Finset.sum_div, exp_sum]
  --> ⊢ ∫ (g : ι → ℝ), ∏ x, rexp (-(l x * g x ^ 2) / 2) ∂gauss ι = ∏ x, rexp (-log (1 + l x) / 2)
  refine (integral_fintype_prod_eq_prod fun i g => exp (-(l i * g ^ 2) / 2)).trans (Finset.prod_congr rfl fun i _ => ?_)
  --> i : ι;  x✝ : i ∈ Finset.univ
  --> ⊢ ∫ (x : ℝ), rexp (-(l i * x ^ 2) / 2) ∂gaussianReal 0 1 = rexp (-log (1 + l i) / 2)
  have e (x) : gaussianPDFReal 0 1 x • exp (-(l i * x ^ 2) / 2) = exp (-((1 + l i) / 2) * x ^ 2) / √(2 * π) := by
    rw [gaussianPDFReal, smul_eq_mul, mul_assoc, ← exp_add, NNReal.coe_one, mul_one, inv_mul_eq_div]
    --> ⊢ rexp (-(x - 0) ^ 2 / (2 * 1) + -(l i * x ^ 2) / 2) / √(2 * π) = rexp (-((1 + l i) / 2) * x ^ 2) / √(2 * π)
    exact congrArg (exp · / _) (by ring)
  have h := add_pos_of_pos_of_nonneg one_pos (hl i)
  --> h : 0 < 1 + l i
  simp only [integral_gaussianReal_eq_integral_smul one_ne_zero, e, integral_div, integral_gaussian]
  --> ⊢ √(π / ((1 + l i) / 2)) / √(2 * π) = rexp (-log (1 + l i) / 2)
  rw [← sqrt_div' _ two_pi_pos.le, exp_half, exp_neg, exp_log h]
  --> ⊢ √(π / ((1 + l i) / 2) / (2 * π)) = √(1 + l i)⁻¹
  exact congrArg _ (by field)

lemma gauss_sq (l : ι → ℝ) : Integrable (fun g => ∑ i, l i * g i ^ 2) (gauss ι) ∧ ∫ g, ∑ i, l i * g i ^ 2 ∂gauss ι = ∑ i, l i := by
  have h (i) : ∫ g, g i ^ 2 ∂gauss ι = 1 := (integral_comp_eval (X := fun _ => ℝ) (continuous_pow 2).aestronglyMeasurable).trans
    ((variance_of_integral_eq_zero aemeasurable_id integral_id_gaussianReal).symm.trans variance_id_gaussianReal)
  have hi (i) (_ : i ∈ Finset.univ) := (integrable_of_integral_eq_one (h i)).const_mul (l i)
  --> hi : ∀ i ∈ Finset.univ, Integrable (fun x => l i * x i ^ 2) (gauss ι)
  exact ⟨integrable_finsetSum _ hi, by simp only [integral_finsetSum _ hi, integral_const_mul, h, mul_one]⟩

/-- The deviation from the Gaussian formula. -/
def dev (v x : ℝ) : ℝ := 1 / 6561 + x / v / 9

/-- The rows of `a` are orthogonal. -/
theorem laplace {Ω : Draw → Matrix (Fin N) κ ℝ} (h : Noisy s v Ω) {a : Matrix ι κ ℝ} {l : ι → ℝ} (hl : ∀ i, 0 ≤ l i)
    (ha : ∀ g, ∑ j, (g ᵥ* a) j ^ 2 = (∑ i, l i * g i ^ 2) / v) :
    ∫ d, ∏ c, exp (-(∑ i, (a *ᵥ Ω d c) i ^ 2) / 2) ∂law ≤ (exp (-(∑ i, log (1 + l i)) / 2) + dev v (∑ i, l i)) ^ N := by
  have hm (n j) : Measurable (Ω · n j) := (h.past.map (· n j)).measurable
  let Γ := Measure.pi fun _ : Fin N => gauss ι
  let F (d) (g : Fin N → ι → ℝ) := cis (∑ n, (g n ᵥ* a) ⬝ᵥ Ω d n)
  let B (g : ι → ℝ) := exp (-(∑ i, l i * g i ^ 2) / 2) + dev v (∑ i, l i * g i ^ 2)
  have i1 := Integrable.of_integral_ne_zero ((gauss_exp hl).trans_ne (exp_ne_zero _))
  --> i1 : Integrable (fun a => rexp ((-∑ i, l i * a i ^ 2) / 2)) (gauss ι)
  have i2 := ((gauss_sq l).1.div_const v).div_const 9
  --> i2 : Integrable (fun x => (∑ i, l i * x i ^ 2) / v / 9) (gauss ι)
  have i3 := (integrable_const (1 / 6561)).fun_add i2
  --> i3 : Integrable (fun i => 1 / 6561 + (∑ i_1, l i_1 * i i_1 ^ 2) / v / 9) (gauss ι)
  have h1 (d) : ∫ g, F d g ∂Γ = ↑(∏ c, exp (-(∑ i, (a *ᵥ Ω d c) i ^ 2) / 2)) := by
    simp only [Complex.ofReal_prod, ← gauss_cis, ← integral_fintype_prod_eq_prod, ← cis_sum, dotProduct_comm (a *ᵥ _),
      dotProduct_mulVec, F, Fintype.sum_prod_type]
    --> ⊢ ∫ (g : Fin N → ι → ℝ), cis (∑ n, g n ᵥ* a ⬝ᵥ Ω d n) ∂Γ = ∫ (x : Fin N → ι → ℝ), cis (∑ i, x i ᵥ* a ⬝ᵥ Ω d i) ∂Measure.pi fun i => gauss ι
    rfl
  have h2 := congrArg norm (integral_integral_swap (f := F) (μ := law) (ν := Γ) (.of_bound
    (Measurable.aestronglyMeasurable (by unfold F cis vecMul dotProduct; fun_prop)) 1 (.of_forall fun _ => (norm_cis _).le)))
  --> h2 : ‖∫ (x : Draw), ∫ (y : Fin N → ι → ℝ), F x y ∂Γ ∂law‖ = ‖∫ (y : Fin N → ι → ℝ), ∫ (x : Draw), F x y ∂law ∂Γ‖
  simp only [h1, integral_complex_ofReal, Complex.norm_real] at h2
  --> h2 : ‖∫ (x : Draw), ∏ c, rexp ((-∑ i, (a *ᵥ Ω x c) i ^ 2) / 2) ∂law‖ = …
  refine (le_norm_self _).trans (h2.trans_le ((norm_integral_le_of_norm_le
    (Integrable.fintype_prod (f := fun _ => B) fun _ => i1.add i3) (.of_forall fun g => ?_)).trans_eq ?_))
  --> g : Fin N → ι → ℝ  ⊢ ‖∫ (x : Draw), F x g ∂law‖ ≤ ∏ i, B (g i)
  · refine (h.cf (g · ᵥ* a)).trans_eq (Finset.prod_congr rfl fun c _ => ?_)
    --> c : Fin N;  x✝ : c ∈ Finset.univ
    --> ⊢ rexp (-v / 2 * ∑ j, (g c ᵥ* a) j ^ 2) + (1 / 6561 + (∑ j, (g c ᵥ* a) j ^ 2) / 9) = B (g c)
    rw [ha]; /-> ⊢ rexp (-v / 2 * ((∑ i, l i * g c i ^ 2) / v)) + (1 / 6561 + (∑ i, l i * g c i ^ 2) / v / 9) = B (g c) -/ exact congrArg (fun x => exp x + dev v _) (by rw [div_mul_eq_mul_div, neg_mul, mul_div_cancel₀ _ h.pos.ne'])
  --> ⊢ (∫ (x : Fin N → ι → ℝ), ∏ i, B (x i) ∂Measure.pi fun x => gauss ι) = …
  · simp only [integral_fintype_prod_eq_pow B, Fintype.card_fin]
    --> ⊢ (∫ (x : ι → ℝ), B x ∂gauss ι) ^ N = (rexp ((-∑ i, log (1 + l i)) / 2) + dev v (∑ i, l i)) ^ N
    simp only [B, dev, integral_add i1 i3, integral_add (integrable_const _) i2, gauss_exp hl, integral_div, (gauss_sq l).2,
      integral_const, probReal_univ, one_smul]

end
end Phi.Pr
end

section -- Phi.Pr.Probe
/-! # One resampling, and Frobenius probes -/

namespace Phi.Pr
noncomputable section
open MeasureTheory Chance Numerics Real Matrix Rg

variable {ι κ ν : Type} [Fintype ι] [Fintype κ] [Fintype ν] {N M s r : ℕ} {v : ℝ}

lemma spread {S : Finset κ} {p : κ → ℝ} {q m : ℝ} (p0 : ∀ i, 0 ≤ p i) (hp : ∀ i, p i ≤ q) (q0 : 0 ≤ q)
    (h1 : q + ∑ i ∈ S, p i ≤ 1) (m0 : 0 ≤ m) :
    (q + ∑ i ∈ S, p i) * m ≤ log (1 + q * (exp m - 1)) + ∑ i ∈ S, log (1 + p i * m) := by
  have h0 {x : ℝ} (hx : 0 ≤ x) := mul_nonneg q0 (sub_nonneg.2 (one_le_exp hx))
  --> h0 : ∀ {x : ℝ}, 0 ≤ x → 0 ≤ q * (rexp x - 1)
  have pos {x : ℝ} (hx : 0 ≤ x) := add_pos_of_pos_of_nonneg one_pos hx
  --> pos : ∀ {x : ℝ}, 0 ≤ x → 0 < 1 + x
  have hd (x) (hx : 0 ≤ x) := ((((((hasDerivAt_exp x).sub_const 1).const_mul q).const_add 1).log (pos (h0 hx)).ne').add
    (.fun_sum (u := S) fun i _ => (((hasDerivAt_id' x).const_mul (p i)).const_add 1).log (pos (mul_nonneg (p0 i) hx)).ne')).sub
    ((hasDerivAt_id' x).const_mul (q + ∑ i ∈ S, p i))
  --> hd : ∀ (x : ℝ), 0 ≤ x → HasDerivAt (((fun y => log (1 + q * (rexp y - 1))) + fun y => ∑ i ∈ S, log (1 + p i * y)) - fun y => (q + ∑ i ∈ S, p i) * y) (q * rexp x / (1 + q * (rexp x - 1)) + ∑ i ∈ S, p i * 1 / (1 + p i * x) - (q + ∑ i ∈ S, p i) * 1) x
  have := monotoneOn_of_hasDerivWithinAt_nonneg (convex_Ici 0) (fun x hx => (hd x hx).continuousAt.continuousWithinAt)
    (fun x hx => (hd x (interior_subset hx)).hasDerivWithinAt) (fun x hx => ?_) Set.self_mem_Ici m0 m0
  --> this : (((fun y => log (1 + q * (rexp y - 1))) + fun y => ∑ i ∈ S, log (1 + p i * y)) - fun y => (q + ∑ i ∈ S, p i) * y) 0 ≤ (((fun y => log (1 + q * (rexp y - 1))) + fun y => ∑ i ∈ S, log (1 + p i * y)) - fun y => (q + ∑ i ∈ S, p i) * y) m
  · simpa using this
  --> x : ℝ;  hx : x ∈ interior (Set.Ici 0)
  --> ⊢ 0 ≤ q * rexp x / (1 + q * (rexp x - 1)) + ∑ i ∈ S, p i * 1 / (1 + p i * x) - (q + ∑ i ∈ S, p i) * 1
  replace hx : 0 ≤ x := interior_subset hx
  have h2 := Finset.sum_le_sum (s := S) fun i _ => div_le_div_of_nonneg_left (b := 1 + q * (exp x - 1)) (p0 i)
    (pos (mul_nonneg (p0 i) hx)) (by linear_combination x * hp i + q * add_one_le_exp x)
  --> h2 : ∑ i ∈ S, p i / (1 + q * (rexp x - 1)) ≤ ∑ i ∈ S, p i / (1 + p i * x)
  rw [← Finset.sum_div] at h2
  --> h2 : (∑ i ∈ S, p i) / (1 + q * (rexp x - 1)) ≤ ∑ i ∈ S, p i / (1 + p i * x)
  simp only [mul_one]
  --> ⊢ 0 ≤ q * rexp x / (1 + q * (rexp x - 1)) + ∑ x_1 ∈ S, p x_1 / (1 + p x_1 * x) - (q + ∑ i ∈ S, p i)
  linear_combination h2 + div_le_self (sub_nonneg.2 h1) (le_add_of_nonneg_right (h0 hx)) - div_self (pos (h0 hx)).ne'

/-- The worst spectrum has rank zero or one. -/
lemma spread' {S : Finset κ} {p : κ → ℝ} {q x c : ℝ} (p0 : ∀ i, 0 ≤ p i) (hp : ∀ i, p i ≤ q) (q0 : 0 ≤ q) (c0 : 0 ≤ c)
    (h1 : q + ∑ i ∈ S, p i ≤ x) :
    min x (log (1 + c * x)) ≤ x - (q + ∑ i ∈ S, p i) + (log (1 + c * q) + ∑ i ∈ S, log (1 + p i)) := by
  have x0 := (add_nonneg q0 (Finset.sum_nonneg fun i _ => p0 i)).trans h1
  --> x0 : 0 ≤ x
  have lg {x : ℝ} (hx : 0 ≤ x) := log_nonneg (le_add_of_nonneg_right hx)
  --> lg : ∀ {x : ℝ}, 0 ≤ x → 0 ≤ log (1 + x)
  obtain rfl | hx := x0.eq_or_lt
  --> h1 : q + ∑ i ∈ S, p i ≤ 0;  x0 : 0 ≤ 0
  --> ⊢ min 0 (log (1 + c * 0)) ≤ 0 - (q + ∑ i ∈ S, p i) + (log (1 + c * q) + ∑ i ∈ S, log (1 + p i))
  · exact min_le_of_left_le (add_nonneg (sub_nonneg.2 h1) (add_nonneg (lg (mul_nonneg c0 q0)) (Finset.sum_nonneg fun i _ => lg (p0 i))))
  --> hx : 0 < x
  have m0 := le_min x0 (lg (mul_nonneg c0 x0))
  --> m0 : 0 ≤ min x (log (1 + c * x))
  obtain ⟨m1, m2⟩ := le_min_iff.1 (le_refl (min x (log (1 + c * x))))
  --> m1 : min x (log (1 + c * x)) ≤ x;  m2 : min x (log (1 + c * x)) ≤ log (1 + c * x)
  generalize min x _ = m at *
  --> m : ℝ;  m0 : 0 ≤ m;  m1 : m ≤ x;  m2 : m ≤ log (1 + c * x)
  --> ⊢ m ≤ x - (q + ∑ i ∈ S, p i) + (log (1 + c * q) + ∑ i ∈ S, log (1 + p i))
  rw [le_log_iff_exp_le (by positivity)] at m2
  --> m2 : rexp m ≤ 1 + c * x
  rw [← div_le_one hx] at h1
  --> h1 : (q + ∑ i ∈ S, p i) / x ≤ 1
  have e : q / x + ∑ i ∈ S, p i / x = (q + ∑ i ∈ S, p i) / x := by rw [add_div, Finset.sum_div]
  have h := spread (fun i => div_nonneg (p0 i) x0) (fun i => div_le_div_of_nonneg_right (hp i) x0) (div_nonneg q0 x0)
    (e.trans_le h1) m0
  --> h : (q / x + ∑ i ∈ S, p i / x) * m ≤ log (1 + q / x * (rexp m - 1)) + ∑ i ∈ S, log (1 + p i / x * m)
  have k {a y c : ℝ} (a0 : 0 ≤ a) (y0 : 0 ≤ y) (hy : y ≤ c * x) : log (1 + a / x * y) ≤ log (1 + c * a) :=
    log_le_log (by positivity) (by linear_combination a / x * hy + c * div_mul_cancel₀ a hx.ne')
  have h2 := Finset.sum_le_sum (s := S) fun i _ => k (p0 i) m0 (m1.trans (one_mul x).ge)
  --> h2 : ∑ i ∈ S, log (1 + p i / x * m) ≤ ∑ i ∈ S, log (1 + 1 * p i)
  simp only [e, one_mul] at h h2
  --> h : (q + ∑ i ∈ S, p i) / x * m ≤ log (1 + q / x * (rexp m - 1)) + ∑ i ∈ S, log (1 + p i / x * m)
  --> h2 : ∑ i ∈ S, log (1 + p i / x * m) ≤ ∑ x ∈ S, log (1 + p x)
  linear_combination h + h2 + k q0 (sub_nonneg.2 (one_le_exp m0)) (sub_le_iff_le_add'.2 m2)
    + mul_le_mul_of_nonneg_left m1 (sub_nonneg.2 h1) - div_mul_cancel₀ (q + ∑ i ∈ S, p i) hx.ne'

lemma svd {G : Matrix κ κ ℝ} (h : G.PosSemidef) : ∃ (a : Matrix κ κ ℝ) (l : κ → ℝ), (∀ i, 0 ≤ l i) ∧ G.trace = ∑ i, l i ∧
    (∀ x, qf G x = ∑ i, (a *ᵥ x) i ^ 2) ∧ ∀ g, ∑ j, (g ᵥ* a) j ^ 2 = ∑ i, l i * g i ^ 2 := by
  classical
  obtain ⟨U, h1, h2⟩ : ∃ U : Matrix κ κ ℝ, Uᵀ * U = 1 ∧ G = U * diagonal h.1.eigenvalues * Uᵀ :=
    ⟨_, h.1.eigenvectorUnitary.2.1, h.1.spectral_theorem⟩
  have h0 := h.eigenvalues_nonneg
  --> h0 : ∀ (i : κ), 0 ≤ ⋯.eigenvalues i
  have h3 := h.1.trace_eq_sum_eigenvalues
  --> h3 : G.trace = ∑ i, ↑(⋯.eigenvalues i)
  generalize h.1.eigenvalues = l at *
  --> l : κ → ℝ;  h2 : G = U * diagonal l * Uᵀ;  h0 : ∀ (i : κ), 0 ≤ l i;  h3 : G.trace = ∑ i, ↑(l i)
  refine ⟨(diagonal fun i => √(l i)) * Uᵀ, l, h0, h3, fun x => ?_, fun g => ?_⟩
  --> x : κ → ℝ  ⊢ qf G x = ∑ i, (((diagonal fun i => √(l i)) * Uᵀ) *ᵥ x) i ^ 2
  · rw [h2, qf_sandwich, ← mulVec_mulVec]
    --> ⊢ qf (diagonal l) (Uᵀ *ᵥ x) = ∑ i, ((diagonal fun i => √(l i)) *ᵥ Uᵀ *ᵥ x) i ^ 2
    exact Finset.sum_congr rfl fun i _ => by rw [mulVec_diagonal, mulVec_diagonal, mul_pow, sq_sqrt (h0 i)]; /-> i : κ;  x✝ : i ∈ Finset.univ  ⊢ (Uᵀ *ᵥ x) i * (l i * (Uᵀ *ᵥ x) i) = l i * (Uᵀ *ᵥ x) i ^ 2 -/ ring
  --> g : κ → ℝ  ⊢ ∑ j, (g ᵥ* ((diagonal fun i => √(l i)) * Uᵀ)) j ^ 2 = ∑ i, l i * g i ^ 2
  · simp only [sq]
    --> ⊢ ∑ x, … x * (g ᵥ* ((diagonal fun i => √(l i)) * Uᵀ)) x = ∑ x, l x * (g x * g x)
    rw [← dotProduct, ← vecMul_vecMul, vecMul_transpose, ← dot_transpose, mulVec_mulVec, h1, one_mulVec]
    --> ⊢ ((g ᵥ* diagonal fun i => √(l i)) ⬝ᵥ g ᵥ* diagonal fun i => √(l i)) = ∑ x, l x * (g x * g x)
    exact Finset.sum_congr rfl fun i _ => by rw [vecMul_diagonal]; /-> i : κ;  x✝ : i ∈ Finset.univ  ⊢ g i * √(l i) * (g i * √(l i)) = l i * (g i * g i) -/ linear_combination g i ^ 2 * sq_sqrt (h0 i)

lemma probes_put (d e : Draw) (idx : Fin N → κ → ℕ) : probes (put s d e) s idx = probes e s idx :=
  ext fun _ _ => noise_put_self ..

/-- The part `G` of the mass `X` is resampled, and the top eigenvalue of the result counts `1 + c` times. -/
structure Samp (v c : ℝ) (G : Matrix κ κ ℝ) (Ω : Matrix (Fin N) κ ℝ) (X Y : ℝ) : Prop where
  psd : G.PosSemidef
  le : G.trace ≤ X
  gain : ∀ y, y ⬝ᵥ y ≤ 1 → X - G.trace + (∑ n, qf G (Ω n) + c * qf G (y ᵥ* Ω)) / (N * v) ≤ Y

lemma Samp.nonneg' {c X Y : ℝ} {G} {Ω : Matrix (Fin N) κ ℝ} (h : Samp v c G Ω X Y) (c0 : 0 ≤ c) (v0 : 0 < v) (y) :
    0 ≤ X - G.trace + (∑ n, qf G (Ω n) + c * qf G (y ᵥ* Ω)) / (N * v) :=
  open Classical in add_nonneg (sub_nonneg.2 h.le) (div_nonneg (add_nonneg (Finset.sum_nonneg fun _ _ => qf_nonneg h.psd _)
    (mul_nonneg c0 (qf_nonneg h.psd _))) (mul_nonneg N.cast_nonneg v0.le))

lemma exists_unit (w : κ → ℝ) : ∃ y, y ⬝ᵥ y ≤ 1 ∧ (y ⬝ᵥ w) ^ 2 = ∑ n, w n ^ 2 := by
  classical
  refine ⟨(√(w ⬝ᵥ w))⁻¹ • w, ?_, ?_⟩ <;> simp only [smul_dotProduct, dotProduct_smul, smul_eq_mul, inv_mul_eq_div, div_sqrt]
  --> ⊢ √(w ⬝ᵥ w) / √(w ⬝ᵥ w) ≤ 1
  exacts [div_self_le_one _, (sq_sqrt (dot_self_nonneg w)).trans (Finset.sum_congr rfl fun _ _ => (sq _).symm)]

variable {idx : Fin N → κ → ℕ} {Ω : Draw → Matrix (Fin N) κ ℝ}

def lap (v : ℝ) (N : ℕ) (c z : ℝ) : ℝ :=
  let x := 2 * z / N; (exp (-min x (log (1 + (1 + c) * x)) / 2) + dev v ((1 + c) * x)) ^ N

lemma lap_eq : pr_lap = lap var := by unfold var; /-> ⊢ pr_lap = lap ↑pr_var -/ rfl

lemma sample_aux [DecidableEq κ] (hi : Noisy s v Ω) {a : Matrix κ κ ℝ} {l θ : κ → ℝ} (l0 : ∀ i, 0 ≤ l i) (θ0 : ∀ i, 0 ≤ θ i)
    (ha : ∀ g, ∑ j, (g ᵥ* a) j ^ 2 = ∑ i, l i * g i ^ 2) {Y : Draw → ℝ} {u m x : ℝ} (u0 : 0 ≤ u)
    (hY : ∀ d, N * u + ∑ i, θ i * (∑ n, (a *ᵥ Ω d n) i ^ 2) / v ≤ 2 * Y d)
    (hm : m ≤ u + ∑ i, log (1 + θ i * l i)) (hx : ∑ i, θ i * l i ≤ x) :
    ∫ d, exp (-Y d) ∂law ≤ (exp (-m / 2) + dev v x) ^ N := by
  have v0 := hi.pos
  --> v0 : 0 < v
  have e (i) := sq_sqrt (div_nonneg (θ0 i) v0.le)
  --> e : ∀ (i : κ), √(θ i / v) ^ 2 = θ i / v
  have h0 (i) := mul_nonneg (θ0 i) (l0 i)
  --> h0 : ∀ (i : κ), 0 ≤ θ i * l i
  let b := (diagonal fun i => √(θ i / v)) * a
  have h := laplace hi (a := b) h0 fun g => by
    --> g : κ → ℝ  ⊢ ∑ j, (g ᵥ* b) j ^ 2 = (∑ i, θ i * l i * g i ^ 2) / v
    rw [← vecMul_vecMul, ha, Finset.sum_div]
    --> ⊢ ∑ i, l i * (g ᵥ* diagonal fun i => √(θ i / v)) i ^ 2 = ∑ i, θ i * l i * g i ^ 2 / v
    exact Finset.sum_congr rfl fun i _ => by rw [vecMul_diagonal, mul_pow, e]; /-> i : κ;  x✝ : i ∈ Finset.univ  ⊢ l i * (g i ^ 2 * (θ i / v)) = θ i * l i * g i ^ 2 / v -/ ring
  --> h : ∫ (d : Draw), ∏ c, rexp ((-∑ i, (b *ᵥ Ω d c) i ^ 2) / 2) ∂law ≤ (rexp ((-∑ i, log (1 + θ i * l i)) / 2) + dev v (∑ i, θ i * l i)) ^ N
  refine (integral_mono_of_nonneg (.of_forall fun _ => exp_nonneg _) (hi.past.map
    fun Ω => exp (-u / 2) ^ N * ∏ n, exp (-(∑ i, (b *ᵥ Ω n) i ^ 2) / 2)).integrable (.of_forall fun d => ?_)).trans ?_
  --> d : Draw
  --> ⊢ (fun x => rexp (-Y x)) d ≤ (fun d => rexp (-u / 2) ^ N * ∏ n, rexp ((-∑ i, (b *ᵥ Ω d n) i ^ 2) / 2)) d
  · have := hY d
    --> this : ↑N * u + ∑ i, (θ i * ∑ n, (a *ᵥ Ω d n) i ^ 2) / v ≤ 2 * Y d
    simp only [← exp_nat_mul, ← exp_sum, ← exp_add, exp_le_exp, ← Finset.sum_div, Finset.sum_neg_distrib, b, ← mulVec_mulVec,
      mulVec_diagonal, mul_pow, e, div_mul_eq_mul_div, Finset.mul_sum] at this ⊢
    --> this : ↑N * u + (∑ i, ∑ i_1, θ i * (a *ᵥ Ω d i_1) i ^ 2) / v ≤ 2 * Y d
    --> ⊢ -Y d ≤ ↑N * (-u / 2) + -((∑ i, ∑ i_1, θ i_1 * (a *ᵥ Ω d i) i_1 ^ 2) / v) / 2
    rw [Finset.sum_comm]; /-> ⊢ -Y d ≤ ↑N * (-u / 2) + -((∑ y, ∑ x, θ y * (a *ᵥ Ω d x) y ^ 2) / v) / 2 -/ linear_combination this / 2
  --> ⊢ ∫ (a : Draw), rexp (-u / 2) ^ N * ∏ n, rexp ((-∑ i, (b *ᵥ Ω a n) i ^ 2) / 2) ∂law ≤ (rexp (-m / 2) + dev v x) ^ N
  rw [integral_const_mul]
  --> ⊢ rexp (-u / 2) ^ N * ∫ (a : Draw), … ∂law ≤ (rexp (-m / 2) + dev v x) ^ N
  refine (mul_le_mul_of_nonneg_left h (by positivity)).trans ?_
  --> ⊢ rexp (-u / 2) ^ N * (rexp ((-∑ i, log (1 + θ i * l i)) / 2) + dev v (∑ i, θ i * l i)) ^ N ≤ (rexp (-m / 2) + dev v x) ^ N
  have s0 : 0 ≤ ∑ i, θ i * l i := Finset.sum_nonneg fun i _ => h0 i
  have d0 : 0 ≤ dev v (∑ i, θ i * l i) := by unfold dev; /-> ⊢ 0 ≤ 1 / 6561 + (∑ i, θ i * l i) / v / 9 -/ positivity
  rw [← mul_pow, mul_add, ← exp_add]
  --> ⊢ (rexp (-u / 2 + (-∑ i, log (1 + θ i * l i)) / 2) + rexp (-u / 2) * dev v (∑ i, θ i * l i)) ^ N ≤ (rexp (-m / 2) + dev v x) ^ N
  refine pow_le_pow_left₀ (by positivity) (add_le_add (exp_le_exp.2 (by linear_combination hm / 2))
    ((mul_le_of_le_one_left d0 (exp_le_one_iff.2 (by linear_combination u0 / 2))).trans ?_)) _
  --> ⊢ dev v (∑ i, θ i * l i) ≤ dev v x
  unfold dev; /-> ⊢ 1 / 6561 + (∑ i, θ i * l i) / v / 9 ≤ 1 / 6561 + x / v / 9 -/ linear_combination hx / v / 9

theorem sample [Nonempty κ] (hi : Noisy s v Ω) {c X z t : ℝ} {G : Matrix κ κ ℝ} {Y : Draw → ℝ} (N0 : 0 < N) (c0 : 0 ≤ c)
    (h : ∀ d, Samp v c G (Ω d) X (Y d)) (t0 : 0 ≤ t) (z0 : 0 ≤ z) (hz : z ≤ t * X) :
    ∫ d, exp (-(t * Y d)) ∂law ≤ lap v N c z := by
  classical
  have v0 := hi.pos
  --> v0 : 0 < v
  have n0 : (0 : ℝ) < N := Nat.cast_pos.2 N0
  obtain ⟨u, ⟨u0, ut⟩, rfl⟩ := intermediate_value_Icc t0 (continuous_mul_const X).continuousOn ⟨(zero_mul X).trans_le z0, hz⟩
  --> u : ℝ;  u0 : 0 ≤ u;  ut : u ≤ t;  z0 : 0 ≤ (fun x => x * X) u;  hz : (fun x => x * X) u ≤ t * X
  --> ⊢ ∫ (d : Draw), rexp (-(t * Y d)) ∂law ≤ lap v N c ((fun x => x * X) u)
  obtain ⟨b, b0, rfl⟩ : ∃ b, 0 ≤ b ∧ u = N * b / 2 := ⟨2 * u / N, by positivity, by field⟩
  --> ⊢ ∫ (d : Draw), rexp (-(t * Y d)) ∂law ≤ lap v N c ((fun x => x * X) (↑N * b / 2))
  obtain ⟨a, l, l0, tr, hq, ha⟩ := svd (h 0).psd
  --> a : Matrix κ κ ℝ;  l : κ → ℝ;  l0 : ∀ (i : κ), 0 ≤ l i;  tr : G.trace = ∑ i, l i
  --> hq : ∀ (x : κ → ℝ), qf G x = ∑ i, (a *ᵥ x) i ^ 2
  --> ha : ∀ (g : κ → ℝ), ∑ j, (g ᵥ* a) j ^ 2 = ∑ i, l i * g i ^ 2
  have c1 := add_nonneg zero_le_one c0
  --> c1 : 0 ≤ 1 + c
  obtain ⟨o, ho⟩ := Finite.exists_max l
  --> o : κ;  ho : ∀ (x : κ), l x ≤ l o
  have hX := sub_nonneg.2 (tr ▸ (h 0).le)
  --> hX : 0 ≤ X - ∑ i, l i
  have e (f : κ → ℝ → ℝ) : ∑ i, f i (if i = o then (1 + c) * b else b) = f o ((1 + c) * b) - f o b + ∑ i, f i b := by
    rw [← sub_eq_iff_eq_add, ← Finset.sum_sub_distrib, Fintype.sum_eq_single o fun i hi => by rw [if_neg hi, sub_self], if_pos rfl]
  rw [lap, show 2 * (N * b / 2 * X) / N = b * X by field]
  --> ⊢ … ≤ (rexp (-min (b * X) (log (1 + (1 + c) * (b * X))) / 2) + dev v ((1 + c) * (b * X))) ^ N
  refine sample_aux (θ := fun i => if i = o then (1 + c) * b else b) hi l0 (fun i => by split; exacts [mul_nonneg c1 b0, b0]) ha
    (mul_nonneg b0 hX) (fun d => ?_) ?_ ?_
  --> d : Draw
  --> ⊢ ↑N * (b * (X - ∑ i, l i)) + ∑ i, ((if i = o then (1 + c) * b else b) * ∑ n, (a *ᵥ Ω d n) i ^ 2) / v ≤ 2 * (t * Y d)
  · obtain ⟨y, y1, y2⟩ := exists_unit (Ω d *ᵥ a o)
    --> y : Fin N → ℝ;  y1 : y ⬝ᵥ y ≤ 1;  y2 : (y ⬝ᵥ Ω d *ᵥ a o) ^ 2 = ∑ n, (Ω d *ᵥ a o) n ^ 2
    have h1 := (h d).gain y y1
    --> h1 : X - G.trace + (∑ n, qf G (Ω d n) + c * qf G (y ᵥ* Ω d)) / (↑N * v) ≤ Y d
    have h2 := Finset.single_le_sum (fun i _ => sq_nonneg ((a *ᵥ (y ᵥ* Ω d)) i)) (Finset.mem_univ o)
    --> h2 : (a *ᵥ y ᵥ* Ω d) o ^ 2 ≤ ∑ x, (a *ᵥ y ᵥ* Ω d) x ^ 2
    have h3 : (a *ᵥ (y ᵥ* Ω d)) o ^ 2 = ∑ n, (a *ᵥ Ω d n) o ^ 2 := by
      rw [dotProduct_mulVec] at y2; /-> y2 : (y ᵥ* Ω d ⬝ᵥ a o) ^ 2 = ∑ n, (Ω d *ᵥ a o) n ^ 2 -/ simpa only [mulVec, dotProduct_comm (a o)] using y2
    have h4 := mul_le_mul ut h1 ((h d).nonneg' c0 v0 y) t0
    --> h4 : ↑N * b / 2 * (X - G.trace + (∑ n, qf G (Ω d n) + c * qf G (y ᵥ* Ω d)) / (↑N * v)) ≤ t * Y d
    simp only [hq, tr] at h4
    --> h4 : ↑N * b / 2 * (X - ∑ i, l i + (∑ x, ∑ i, (a *ᵥ Ω d x) i ^ 2 + c * ∑ i, (a *ᵥ y ᵥ* Ω d) i ^ 2) / (↑N * v)) ≤ t * Y d
    rw [e fun i x => x * (∑ n, (a *ᵥ Ω d n) i ^ 2) / v, ← Finset.sum_div, ← Finset.mul_sum, ← h3, Finset.sum_comm]
    --> ⊢ ↑N * (b * (X - ∑ i, l i)) + ((1 + c) * b * (a *ᵥ y ᵥ* Ω d) o ^ 2 / v - b * (a *ᵥ y ᵥ* Ω d) o ^ 2 / v + (b * ∑ y, ∑ x, (a *ᵥ Ω d y) x ^ 2) / v) ≤ 2 * (t * Y d)
    linear_combination (norm := exact le_of_eq (by field)) 2 * h4 + c * b / v * h2
  --> ⊢ … ≤ b * (X - ∑ i, l i) + ∑ i, log (1 + (if i = o then (1 + c) * b else b) * l i)
  · have e' := Fintype.sum_eq_add_sum_compl o fun i => b * l i
    --> e' : ∑ i, b * l i = b * l o + ∑ i ∈ {o}ᶜ, b * l i
    rw [← Finset.mul_sum] at e'
    --> e' : b * ∑ i, l i = b * l o + ∑ i ∈ {o}ᶜ, b * l i
    rw [e fun i x => log (1 + x * l i), Fintype.sum_eq_add_sum_compl o fun i => log _, mul_assoc]
    --> ⊢ … ≤ b * (X - ∑ i, l i) + (log (1 + (1 + c) * (b * l o)) - log (1 + b * l o) + (log (1 + b * l o) + ∑ i ∈ {o}ᶜ, log (1 + b * l i)))
    linear_combination spread' (S := {o}ᶜ) (x := b * X) (fun i => mul_nonneg b0 (l0 i)) (fun i => mul_le_mul_of_nonneg_left (ho i) b0)
      (mul_nonneg b0 (l0 o)) c1 (by linear_combination b * hX - e') + e'
  --> ⊢ ∑ i, (if i = o then (1 + c) * b else b) * l i ≤ (1 + c) * (b * X)
  · rw [e fun i x => x * l i, ← Finset.mul_sum]
    --> ⊢ (1 + c) * b * l o - b * l o + b * ∑ i, l i ≤ (1 + c) * (b * X)
    linear_combination (1 + c) * b * hX + c * b * Finset.single_le_sum (fun i _ => l0 i) (Finset.mem_univ o)

/-- What the rows of `Ω` see of `T`. -/
def seen (T : Matrix ι κ ℝ) (Ω : Matrix (Fin N) κ ℝ) : ℝ := ∑ n, ∑ i, (T *ᵥ Ω n) i ^ 2

lemma frob_one (T : Matrix ι κ ℝ) : frob 1 T = ∑ i, ∑ j, T i j ^ 2 := by simp only [frob, wq, Pi.one_apply, one_mul]

theorem Noisy.probe (hi : Noisy s v Ω) {z : ℝ} (z0 : 0 ≤ z) (T : Matrix ι κ ℝ) (x : ℝ) :
    Rare (exp (z * x) * lap v N 0 z) fun d => seen T (Ω d) < x * (N * v * frob 1 T) := by
  classical
  have v0 := hi.pos
  --> v0 : 0 < v
  have X0 : 0 ≤ frob 1 T := by rw [frob_one]; /-> ⊢ 0 ≤ ∑ i, ∑ j, T i j ^ 2 -/ positivity
  by_cases h : N * v * frob 1 T = 0
  --> h : ↑N * v * frob 1 T = 0
  · exact (Rare.never fun d => by rw [h, mul_zero, not_lt, seen]; positivity).le (by unfold lap dev; /-> ⊢ 0 ≤ rexp (z * x) * have x := 2 * z / ↑N; (rexp (-min x (log (1 + (1 + 0) * x)) / 2) + (1 / 6561 + (1 + 0) * x / v / 9)) ^ N -/ positivity)
  --> h : ¬↑N * v * frob 1 T = 0
  obtain ⟨h1, h2⟩ := mul_ne_zero_iff.1 h
  --> h1 : ↑N * v ≠ 0;  h2 : frob 1 T ≠ 0
  have N0 := Nat.pos_of_ne_zero (Nat.cast_ne_zero.1 (left_ne_zero_of_mul h1))
  --> N0 : 0 < N
  have : Nonempty κ := not_isEmpty_iff.1 fun _ => h2 (by simp [frob_one])
  have tr : (Tᵀ * T).trace = frob 1 T := by rw [← pair, pair_eq_sum]; /-> ⊢ ∑ i, ∑ k, T i k * T i k = frob 1 T -/ simp only [frob_one, sq]
  have hq (x) : qf (Tᵀ * T) x = ∑ i, (T *ᵥ x) i ^ 2 := by rw [qf, bf_mul_left]; simp only [sq]; /-> ⊢ bf T (Tᵀᵀ *ᵥ x) x = ∑ x_1, (T *ᵥ x) x_1 * (T *ᵥ x) x_1 -/ rfl
  have h3 := sample (Y := fun d => seen T (Ω d) / (N * v)) (G := Tᵀ * T) hi N0 le_rfl
    (fun d => ⟨posSemidef_conjTranspose_mul_self T, tr.le, fun y _ => by simp only [tr, hq, seen]; /-> d : Draw;  y : Fin N → ℝ;  x✝ : y ⬝ᵥ y ≤ 1  ⊢ frob 1 T - frob 1 T + (∑ x, ∑ i, (T *ᵥ Ω d x) i ^ 2 + 0 * ∑ i, (T *ᵥ y ᵥ* Ω d) i ^ 2) / (↑N * v) ≤ (∑ x, ∑ i, (T *ᵥ Ω d x) i ^ 2) / (↑N * v) -/ linear_combination⟩)
    (div_nonneg z0 X0) z0 (div_mul_cancel₀ z h2).ge
  --> h3 : ∫ (d : Draw), rexp (-(z / frob 1 T * (seen T (Ω d) / (↑N * v)))) ∂law ≤ lap v N 0 z
  refine ((Rare.markov (hi.past.map
    fun Ω => exp (-(z / frob 1 T * (seen T Ω / (N * v)) - z * x))).integrable).mono fun d hd => ?_).le ?_
  --> d : Draw;  hd : seen T (Ω d) < x * (↑N * v * frob 1 T)
  --> ⊢ z / frob 1 T * (seen T (Ω d) / (↑N * v)) - z * x ≤ 0
  · linear_combination (norm := exact le_of_eq (by field)) z / frob 1 T / (N * v) * hd.le
  --> ⊢ ∫ (d : Draw), rexp (-(z / frob 1 T * (seen T (Ω d) / (↑N * v)) - z * x)) ∂law ≤ rexp (z * x) * lap v N 0 z
  · simp only [sub_eq_add_neg, neg_add_rev, neg_neg, exp_add, integral_const_mul]
    --> ⊢ rexp (z * x) * ∫ (a : Draw), rexp (-(z / frob 1 T * (seen T (Ω a) / (↑N * v)))) ∂law ≤ rexp (z * x) * lap v N 0 z
    exact mul_le_mul_of_nonneg_left h3 (exp_nonneg _)

theorem probe (hi : idx.Injective2) (s : ℕ) (T : Matrix ι κ ℝ) (x : ℝ) :
    Rare (pr_tail N x) fun d => seen T (probes d s idx) < x * (N * var * frob 1 T) := by
  rw [pr_tail, lap_eq]; /-> ⊢ Rare (rexp (↑N * max (1 / (x + 1e-6) - 1) 0 / 2 * x) * lap var N 0 (↑N * max (1 / (x + 1e-6) - 1) 0 / 2)) … -/ exact (noisy hi s).probe (by positivity) T x

/-- `T` may depend on the earlier stages. -/
theorem Rare.probe {P : Draw → Prop} {p : ℝ} (h : Rare p P) (hP : Past s P) (hi : idx.Injective2) {T : Draw → Matrix ι κ ℝ}
    (hT : Past s T) (x : ℝ) : Rare (pr_tail N x * p) fun d => P d ∧ seen (T d) (probes d s idx) < x * (N * var * frob 1 (T d)) :=
  hP.rare ((hT.mono s.le_succ).map₂ (.probes s.lt_succ_self idx) fun T Ω => seen T Ω < x * (N * var * frob 1 T)) h
    fun d => by simpa only [hT.put, probes_put] using Pr.probe hi s (T d) x

/-- Two-sided probes of a family of matrices. -/
theorem probe₂ (hi : idx.Injective2) {idx' : Fin M → ι → ℕ} (hi' : idx'.Injective2) (hs : r < s) (T : ν → Matrix ι κ ℝ) (x : ℝ) :
    Rare (pr_two N M x) fun d => ∑ l, ∑ k, ∑ i, bf (T i) (probes d s idx' l) (probes d r idx k) ^ 2
      < x * (M * var * (N * var * ∑ i, frob 1 (T i))) := by
  let A (Ω : Matrix (Fin N) κ ℝ) : Matrix (Fin N × ν) ι ℝ := fun p => T p.2 *ᵥ Ω p.1
  have hA := (Past.probes hs idx).map A
  --> hA : Past s fun d => A (probes d r idx)
  have v0 := var_pos
  --> v0 : 0 < var
  have h1 (x) : Rare (pr_tail N x) fun d => frob 1 (A (probes d r idx)) < x * (N * var * ∑ i, frob 1 (T i)) := by
    have := probe hi r (fun p : ν × ι => T p.1 p.2) x
    --> this : Rare (pr_tail N x) fun d => seen (fun p => T p.1 p.2) (probes d r idx) < x * (↑N * var * frob 1 fun p => T p.1 p.2)
    simp only [frob, wq, seen, Pi.one_apply, one_mul, Fintype.sum_prod_type] at this ⊢
    --> this : Rare (pr_tail N x) fun d => ∑ x, ∑ x_1, ∑ y, ((fun p => T p.1 p.2) *ᵥ probes d r idx x) (x_1, y) ^ 2 < x * (↑N * var * ∑ x, ∑ x_1, ∑ x_2, T x x_1 x_2 ^ 2)
    --> ⊢ Rare (pr_tail N x) fun d => ∑ x, ∑ y, ∑ x_1, A (probes d r idx) (x, y) x_1 ^ 2 < x * (↑N * var * ∑ i, ∑ α, ∑ x, T i α x ^ 2)
    exact this
  have e (Ω) (Ω' : Matrix (Fin M) ι ℝ) : ∑ l, ∑ k, ∑ i, bf (T i) (Ω' l) (Ω k) ^ 2 = seen (A Ω) Ω' := by
    simp only [seen, Fintype.sum_prod_type, bf, dotProduct_comm (Ω' _)]; /-> ⊢ ∑ x, ∑ x_1, ∑ x_2, (T x_2 *ᵥ Ω x_1 ⬝ᵥ Ω' x) ^ 2 = ∑ x, ∑ x_1, ∑ y, (A Ω *ᵥ Ω' x) (x_1, y) ^ 2 -/ rfl
  have ρ0 : (0 : ℝ) < 1.08 := by norm_num
  simp only [e, pr_two]
  --> ⊢ Rare (pr_tail N x + ∑ i ∈ Finset.range 150, pr_tail M (1 / 1.08 ^ i) * pr_tail N (1.08 ^ (i + 1) * x) + pr_tail M (1 / 1.08 ^ 150)) fun d => seen (A (probes d r idx)) (probes d s idx') < …
  generalize (1.08 : ℝ) = ρ at *
  --> ρ : ℝ;  ρ0 : 0 < ρ
  --> ⊢ Rare (pr_tail N x + ∑ i ∈ Finset.range 150, pr_tail M (1 / ρ ^ i) * pr_tail N (ρ ^ (i + 1) * x) + pr_tail M (1 / ρ ^ 150)) …
  generalize N * var * _ = m at *
  --> m : ℝ;  h1 : ∀ (x : ℝ), Rare (pr_tail N x) fun d => frob 1 (A (probes d r idx)) < x * m
  --> ⊢ Rare … fun d => … < x * (↑M * var * m)
  have k (n : ℕ) {X Z : ℝ} (h : Z < x * (M * var * m)) (h' : ρ ^ n * x * m ≤ X) : Z < 1 / ρ ^ n * (M * var * X) := by
    linear_combination (norm := exact le_of_eq (by field)) h + M * var / ρ ^ n * h'
  have H (n : ℕ) : Rare (pr_tail N x + ∑ i ∈ .range n, pr_tail M (1 / ρ ^ i) * pr_tail N (ρ ^ (i + 1) * x)) fun d =>
      seen (A (probes d r idx)) (probes d s idx') < x * (M * var * m) ∧ frob 1 (A (probes d r idx)) < ρ ^ n * x * m := by
    induction n with
    --> ⊢ Rare (pr_tail N x + ∑ i ∈ Finset.range 0, …) fun d => … ∧ frob 1 (A (probes d r idx)) < ρ ^ 0 * x * m
    | zero => exact ((h1 x).mono fun d h => by simpa using h.2).le (add_zero _).ge
    | succ n ih =>
      --> ih : Rare (pr_tail N x + ∑ i ∈ Finset.range n, pr_tail M (1 / ρ ^ i) * pr_tail N (ρ ^ (i + 1) * x)) fun d => seen (A (probes d r idx)) (probes d s idx') < x * (↑M * var * m) ∧ frob 1 (A (probes d r idx)) < ρ ^ n * x * m
      --> ⊢ Rare (pr_tail N x + ∑ i ∈ Finset.range (n + 1), …) fun d => … ∧ frob 1 (A (probes d r idx)) < ρ ^ (n + 1) * x * m
      rw [Finset.sum_range_succ, ← add_assoc]
      --> ⊢ Rare (pr_tail N x + ∑ x_1 ∈ Finset.range n, pr_tail M (1 / ρ ^ x_1) * pr_tail N (ρ ^ (x_1 + 1) * x) + pr_tail M (1 / ρ ^ n) * pr_tail N (ρ ^ (n + 1) * x)) …
      exact (ih.or ((h1 _).probe (hA.map (frob 1 · < _)) hi' hA _)).mono fun d h =>
        (lt_or_ge ..).imp (⟨h.1, ·⟩) (⟨h.2, k n h.1 ·⟩)
  exact ((H _).or ((Rare.one.probe (.const True) hi' hA _).le (mul_one _).le)).mono fun d h =>
    (lt_or_ge ..).imp (⟨h, ·⟩) (⟨trivial, k _ h ·⟩)

/-- Mixed radix indices.  Use `.uncurry` to iterate. -/
lemma inj_radix {D : ℕ} {f : ι → ℕ} (hf : f.Injective) : Function.Injective2 fun i (a : Fin D) => a + D * f i := by
  intro i j a b h
  --> i j : ι;  a b : Fin D;  h : (fun i a => ↑a + D * f i) i a = (fun i a => ↑a + D * f i) j b
  --> ⊢ i = j ∧ a = b
  obtain rfl : a = b := Fin.ext (by simpa [Nat.mod_eq_of_lt] using congrArg (· % D) h)
  --> ⊢ i = j ∧ a = a
  exact ⟨hf (Nat.eq_of_mul_eq_mul_left a.pos (Nat.add_left_cancel h)), rfl⟩

end
end Phi.Pr
end

section -- Phi.St.Main
/-! # What the test `St` proves -/

namespace Phi.St
noncomputable section
open Matrix Finset Numerics Rg Chance

attribute [local irreducible] ev act lin qf bf Base.mass ringSq noise

instance : NeZero st_D := ⟨Nat.succ_ne_zero _⟩

abbrev Ix := Fin st_D

abbrev Mat := Matrix Ix Ix ℝ

def mx {m n : ℕ} (f : ℕ → ℕ → ℝ) : Matrix (Fin m) (Fin n) ℝ := of fun a b => f a b

structure Exact (S : Sys Ix Ix) : Prop where
  Q : ∀ a b, |S.Q a b - st_Q a b| ≤ st_Q_rad a b
  R : ∀ a b, |S.R a b - st_R a b| ≤ st_R_rad a b
  facts : FactsSt
  likely : Likely

structure Good (S : Sys Ix Ix) : Prop extends Exact S where
  graded : S.Graded
  right : lin S S (diagonal (st_s ·)) = 0
  left : lin (dual S) (dual S) (diagonal (st_s ·)) = 0

variable {S : Sys Ix Ix} {T : Mat} {x m r c : ℝ} {i l : ℕ} {d : Draw}

lemma le_of_encl (h : |x - m| ≤ r) (h' : m + r ≤ c) : x ≤ c := (sub_le_iff_le_add'.1 (le_of_abs_le h)).trans h'

def nz (d : Draw) (s n : ℕ) (a : Ix) : ℝ := noise d s (a + st_D * n)

def nsq (x : Ix → ℝ) : ℝ := ∑ a, x a * x a

lemma diag_mv (v x : Ix → ℝ) : diagonal v *ᵥ x = v * x := funext (mulVec_diagonal _ _)

lemma frob_eq {n : ℕ} (T : Matrix (Fin n) Ix ℝ) : frob 1 T = ∑ a, nsq (T a) := by simp only [frob, wq_one, sq, nsq]

lemma probe_idx (f : FactsSt) (hi : i < 3) {ι κ : Type} [Fintype ι] [Fintype κ] {T : Matrix ι κ ℝ} {idx : Fin (st_N i) → κ → ℕ} (e : idx.Injective2)
    {P : Draw → Prop} (hP : 1 / 10 ^ 9 < law.real {d | P d}) (H : ∀ d, P d → Pr.seen T (Pr.probes (part d 0) 0 idx) ≤ st_unit i * c) : frob 1 T ≤ c :=
  le_of_mul_le_mul_left (le_of_eq_of_le (by rw [st_unit, Pr.var, mul_assoc]) <|
    ((Pr.probe e 0 T _).part 0).bound ((f.prob i hi).2.trans (by norm_num)) hP H) (f.prob i hi).1

lemma probe_le (f : FactsSt) (hi : i < 3) {P : Draw → Prop} (hP : 1 / 10 ^ 9 < law.real {d | P d})
    (H : ∀ d, P d → ∑ n : Fin (st_N i), nsq (T *ᵥ nz (part d 0) 0 n) ≤ st_unit i * c) : frob 1 T ≤ c :=
  probe_idx f hi (Pr.inj_radix Fin.val_injective) hP fun d hd => by simp only [Pr.seen, sq]; /-> ⊢ ∑ x, ∑ x_1, (T *ᵥ Pr.probes (part d 0) 0 (fun i_1 a => ↑a + st_D * ↑i_1) x) x_1 * (T *ᵥ Pr.probes (part d 0) 0 (fun i_1 a => ↑a + st_D * ↑i_1) x) x_1 ≤ st_unit i * c -/ exact H d hd

namespace Exact
variable (h : Exact S)
include h

lemma run (hd : Passes d) : ∃ (ξ : In (part d 0) 0 0) (_ : Run (part d 0) 0 0), S = ⟨mx ξ.Q, mx ξ.R⟩ :=
  ⟨⟨_, h.Q, _, h.R⟩, (hd 0 one_pos 0 one_pos).some, by simp only [mx, In.Q_fin, In.R_fin]; /-> ⊢ S = { Q := of fun a b => S.Q a b, R := of fun a b => S.R a b } -/ rfl⟩

lemma some : ∃ (d : Draw) (ξ : In d 0 0) (_ : Run d 0 0), S = ⟨mx ξ.Q, mx ξ.R⟩ :=
  ⟨_, h.run (MeasureTheory.nonempty_of_measureReal_ne_zero (lt_trans (by positivity) h.likely).ne').some_mem⟩

lemma probe (i : ℕ) (H : ∀ d (ξ : In d 0 0), Run d 0 0 → S = ⟨mx ξ.Q, mx ξ.R⟩ →
    ∑ n : Fin (st_N i), nsq (T *ᵥ nz d 0 n) ≤ st_unit i * c) (hi : i < 3 := by decide) : frob 1 T ≤ c :=
  probe_le h.facts hi h.likely fun _ hd => have ⟨ξ, r, e⟩ := h.run hd; H _ ξ r e

end Exact

macro "st_vec" : tactic => `(tactic| simp only [lin, dual, Sys.R', ← mulVec_mulVec, add_mulVec, sub_mulVec, smul_mulVec, one_mulVec,
  diag_mv, transpose_add, transpose_smul, transpose_transpose, diagonal_transpose])

lemma rad_nonneg (k a b c d e : ℕ) : 0 ≤ arr_rad k a b c d e := by
  simp only [arr_rad, arr_vrad, ev_bound, ev_scale, ev_frac, ev_q, ev_unit]; positivity

theorem exists_good (f : FactsSt) (hl : Likely) : ∃ S, Good S := by
  have d0 : 0 < st_d := Nat.succ_pos _
  have s0 (a : Ix) : 0 < st_s a := pos_of_mul_pos_right (one_pos.trans_le (f.each a a.2).2.1) (f.pos.1 2 (by decide)).1.le
  have w0 (a : Ix) := (f.each a a.2).1
  --> w0 : ∀ (a : Ix), 0 ≤ st_w ↑a
  have up {a b} : st_up a = st_up b ↔ (a < st_d ↔ b < st_d) := by unfold st_up; /-> ⊢ ((if a < st_d then st_d else 0) = if b < st_d then st_d else 0) ↔ (a < st_d ↔ b < st_d) -/ split_ifs <;> omega
  have same (a b : Ix) (e) := (f.same a a.2 b b.2).neg_resolve_left (up.2 e)
  --> same : ∀ (a b : Ix), (↑a < st_d ↔ ↑b < st_d) → st_R ↑a ↑b = 0 ∧ 1 ≤ st_w ↑a * st_w ↑b * st_wide ↑a ↑b
  have other (a b : Ix) (e) := (f.other a a.2 b b.2).resolve_left (mt up.1 e)
  --> other : ∀ (a b : Ix), ¬(↑a < st_d ↔ ↑b < st_d) → st_Q0 ↑a ↑b = 0 ∧ st_Q ↑a ↑b = 0
  have P : Par (fun a : Ix => a < st_d) ⟨mx st_Q0, mx st_R⟩ := ⟨fun a b e => (other a b e).1, fun a b e => (same a b e).1⟩
  obtain ⟨R, P, hR, hb⟩ := P.exists_R (o := 0) (o' := ⟨st_d, Nat.lt_add_of_pos_right d0⟩) (r := (st_R_rad ·.1 ·.1)) (x := (st_fix ·.1))
    d0 (lt_irrefl _) s0 f.source.1 (fun _ _ => rad_nonneg ..) (fun _ => rfl) (fun a => by
      --> a : Ix
      --> ⊢ st_fix ↑a = bal (fun α => st_s ↑α) { Q := mx st_Q0, R := mx st_R }.R a - (if a = 0 then 1 else 0) * ∑ β, (if ↑β < st_d then st_s ↑β else 0) * bal (fun α => st_s ↑α) { Q := mx st_Q0, R := mx st_R }.R β
      have (a : Ix) : bal (st_s ·.1) (mx st_R) a = st_bal a := by
        rw [st_bal, sum_range, bal, ← sum_sub_distrib]
        --> ⊢ ∑ x, (mx st_R x a * mx st_R x a * st_s ↑x - mx st_R a x * mx st_R a x * st_s ↑x) = ∑ i, if st_up ↑a = st_up ↑i then 0 else (st_R ↑i ↑a ^ 2 - st_R ↑a ↑i ^ 2) * st_s ↑i
        refine sum_congr rfl fun b _ => ?_
        --> b : Fin st_D;  x✝ : b ∈ univ
        --> ⊢ mx st_R b a * mx st_R b a * st_s ↑b - mx st_R a b * mx st_R a b * st_s ↑b = if st_up ↑a = st_up ↑b then 0 else (st_R ↑b ↑a ^ 2 - st_R ↑a ↑b ^ 2) * st_s ↑b
        simp only [up, mx, of_apply]; split_ifs with e
        --> e : ↑a < st_d ↔ ↑b < st_d
        --> ⊢ st_R ↑b ↑a * st_R ↑b ↑a * st_s ↑b - st_R ↑a ↑b * st_R ↑a ↑b * st_s ↑b = 0
        exacts [by rw [(same a b e).1, (same b a e.symm).1, sub_self], by ring]
      simp only [st_fix, this, Fin.val_eq_zero_iff, sum_range, boole_mul])
    fun a => by simp only [mx, of_apply, apply_ite Fin.val]; /-> a : Ix  ⊢ |st_fix ↑a| ≤ st_R_rad (↑a) (if ↑a < st_d then st_d else ↑0) * st_R (↑a) (if ↑a < st_d then st_d else ↑0) * st_s (if ↑a < st_d then st_d else ↑0) ∧ st_R_rad (↑a) (if ↑a < st_d then st_d else ↑0) ≤ st_R (↑a) (if ↑a < st_d then st_d else ↑0) -/ exact f.root a a.2
  --> R : Matrix Ix Ix ℝ;  P : Par (fun a => ↑a < st_d) { Q := { Q := mx st_Q0, R := mx st_R }.Q, R := R }
  --> hR : ∀ (α β : Ix), |R α β - { Q := mx st_Q0, R := mx st_R }.R α β| ≤ st_R_rad ↑α ↑β
  --> hb : ∀ (α : Ix), bal (fun α => st_s ↑α) R α = 0
  have h : Exact ⟨mx st_Q, R⟩ := ⟨fun _ _ => (abs_eq_zero.2 (sub_self _)).trans_le (rad_nonneg ..), hR, f, hl⟩
  obtain ⟨T, P, e, hQ, h1, h2⟩ := P.exists_Q (r := fun a b => st_Q_rad a.1 b.1 - |st_Q0 a.1 b.1 - st_Q a.1 b.1|) s0 (fun a b => by
      --> a b : Ix  ⊢ 0 ≤ st_Q_rad ↑a ↑b - |st_Q0 ↑a ↑b - st_Q ↑a ↑b|
      by_cases e : a.1 < st_d ↔ b.1 < st_d
      --> e : ↑a < st_d ↔ ↑b < st_d
      · have := s0 a
        --> this : 0 < st_s ↑a
        exact (pos_of_mul_pos_right (pos_of_mul_pos_right (one_pos.trans_le (same a b e).2) (mul_nonneg (w0 a) (w0 b))) (by positivity)).le
      --> e : ¬(↑a < st_d ↔ ↑b < st_d)
      simp only [other a b e, sub_zero, abs_zero]; apply rad_nonneg) hb w0
    (fun a b e => by simpa only [st_wide, Fin.val_inj] using (same a b e).2)
    (h.probe 0 fun d ξ r e => by obtain rfl := (Sys.mk.inj e).2; st_vec; exact le_of_encl (r.rr1_encl ξ) r.fixed.1)
    (h.probe 0 fun d ξ r e => by obtain rfl := (Sys.mk.inj e).2; st_vec; exact le_of_encl (r.rr2_encl ξ) r.fixed.2)
  --> T : Sys Ix Ix;  P : Par (fun a => ↑a < st_d) T
  --> e : T.R = { Q := { Q := mx st_Q0, R := mx st_R }.Q, R := R }.R
  --> hQ : ∀ (α β : Ix), |T.Q α β - { Q := { Q := mx st_Q0, R := mx st_R }.Q, R := R }.Q α β| ≤ st_Q_rad ↑α ↑β - |st_Q0 ↑α ↑β - st_Q ↑α ↑β|
  --> h1 : lin T T (diagonal fun α => st_s ↑α) = 0
  --> h2 : lin (dual T) (dual T) (diagonal fun α => st_s ↑α) = 0
  exact ⟨T, ⟨fun a b => (abs_sub_le ..).trans (le_sub_iff_add_le.1 (hQ a b)), e ▸ hR, f, hl⟩, P.graded, h1, h2⟩

def lyap (l : ℕ) : Mat := diagonal (st_dg l ·.1) + (mx (m := st_rank) (st_W l))ᵀ * (((min l 1 : ℕ) : ℝ) • mx (m := st_rank) (n := st_D) (st_W l))

def word (S : Sys Ix Ix) : ℕ → Mat
  | 0 => S.R
  | 1 => S.R'
  | 2 => S.R' * S.R - S.R * S.R'
  | _ => S.R' * S.Q - S.Q * S.R'

lemma lmi_neg {C : Mat} (h0 : 0 ≤ r) (h : frob 1 (Cᵀ * T * C + (1 + r) • 1) ≤ r ^ 2) : Lmi (-T) C :=
  lmi_of h0 (by rwa [mul_neg, neg_mul, sub_neg_eq_add, add_comm])

namespace Exact
variable (h : Exact S)
include h

lemma lmi (hl : l < 3) : Lmi (-st_gam l • lyap l
    - lin ⟨S.Q - single 0 0 (st_a l / 2), st_z l • S.R⟩ ⟨S.Q - single 0 0 (st_a l / 2), st_z l • S.R⟩ (lyap l)) (mx (st_C l)) := by
  let P : Sys Ix Ix := ⟨S.Q + diagonal fun a => (st_gam l - if a.1 = 0 then st_a l else 0) / 2, st_z l • S.R⟩
  refine (congrArg (Lmi · _) ?_).mp (lmi_neg (T := lin P P (lyap l)) (h.facts.pos.2 l (by omega)) (h.probe 0 ?_))
  --> ⊢ -lin P P (lyap l) = -st_gam l • lyap l - …
  · have : P = ⟨S.Q - single 0 0 (st_a l / 2) + (st_gam l / 2) • 1, st_z l • S.R⟩ := by
      rw [← diagonal_single, smul_one_eq_diagonal, sub_add_eq_add_sub, add_sub_assoc, diagonal_sub]
      --> ⊢ P = { Q := S.Q + diagonal fun i => st_gam l / 2 - Pi.single 0 (st_a l / 2) i, R := st_z l • S.R }
      simp only [P, Pi.single_apply, Fin.val_eq_zero_iff, sub_div, ite_div, zero_div]
    simp only [this, lin, transpose_add, transpose_smul, transpose_one, add_mul, mul_add, Matrix.smul_mul, Matrix.mul_smul, one_mul, mul_one]
    --> ⊢ -((S.Q - single 0 0 (st_a l / 2)) * lyap l + (st_gam l / 2) • lyap l + (lyap l * (S.Q - single 0 0 (st_a l / 2))ᵀ + (st_gam l / 2) • lyap l) + st_z l • st_z l • (S.R * lyap l * S.Rᵀ)) = -st_gam l • lyap l - ((S.Q - single 0 0 (st_a l / 2)) * lyap l + lyap l * (S.Q - single 0 0 (st_a l / 2))ᵀ + st_z l • st_z l • (S.R * lyap l * S.Rᵀ))
    module
  --> ⊢ ∀ (d : Draw) (ξ : In d 0 0) (a : Run d 0 0), S = { Q := mx ξ.Q, R := mx ξ.R } → ∑ n, nsq (((mx (st_C l))ᵀ * lin P P (lyap l) * mx (st_C l) + (1 + st_eps l) • 1) *ᵥ nz d 0 ↑n) ≤ st_unit 0 * st_eps l ^ 2
  rintro d ξ r rfl
  --> d : Draw;  ξ : In d 0 0;  r : Run d 0 0;  h : Exact { Q := mx ξ.Q, R := mx ξ.R }
  simp only [P, lyap]; st_vec
  exact le_of_encl (r.ee0_encl ξ ⟨l, hl⟩) (r.drift l hl)

lemma diss (hl : l < 3) (y) : diss ⟨S.Q - single 0 0 (st_a l / 2), st_z l • S.R⟩ (lyap l) y + st_gam l * qf (lyap l) y ≤ 0 := by
  have := (h.lmi hl).nonneg y
  --> this : 0 ≤ qf (-st_gam l • lyap l - lin { Q := S.Q - single 0 0 (st_a l / 2), R := st_z l • S.R } { Q := S.Q - single 0 0 (st_a l / 2), R := st_z l • S.R } (lyap l)) y
  rw [qf, bf_sub, bf_smul, ← qf, ← qf, qf_lin _ (by simp [lyap])] at this
  --> this : 0 ≤ -st_gam l * qf (lyap l) y - Rg.diss { Q := S.Q - single 0 0 (st_a l / 2), R := st_z l • S.R } (lyap l) y
  linarith only [this]

theorem source : Lmi (-st_gam 0 • diagonal ((st_h ·.1) ^ 2) - lin S S (diagonal ((st_h ·.1) ^ 2))) (mx (st_C 0)) := by
  simpa [lyap, h.facts.source, st_dg, Pi.pow_def] using h.lmi (l := 0) (by decide)

lemma k_pos (hi : i < 4 := by decide) : 0 < st_k i := (h.facts.pos.1 i hi).1

theorem comp (hl : l < 2) : Comp (lyap (l + 1)) 1 (st_k 0) (st_k 1) := by
  obtain ⟨d, ξ, r, -⟩ := h.some
  --> d : Draw;  ξ : In d 0 0;  r : Run d 0 0
  rw [lyap, min_eq_right l.succ_pos, Nat.cast_one, one_smul]
  --> ⊢ Comp ((diagonal fun x => st_dg (l + 1) ↑x) + (mx (st_W (l + 1)))ᵀ * mx (st_W (l + 1))) 1 (st_k 0) (st_k 1)
  exact comp_of h.k_pos (fun a => h.facts.diag l hl a a.2) ((frob_eq _).trans_le
    (le_of_encl (r.WW_encl ξ ⟨l + 1, by omega⟩) (r.rank _ (by omega))))

theorem size (y) : qf (lyap 1) (S.Rᵀ *ᵥ y) ≤ st_rho ^ 2 * qf (lyap 1) y := by
  have c := h.comp two_pos
  --> c : Comp (lyap (0 + 1)) 1 (st_k 0) (st_k 1)
  have k0 : 0 < st_k 0 := h.k_pos; have k3 : 0 < st_k 3 := h.k_pos; have := wq_nonneg c.pos y
  --> this : 0 ≤ wq 1 y
  obtain ⟨d, ξ, r, rfl⟩ := h.some
  --> d : Draw;  ξ : In d 0 0;  r : Run d 0 0;  h : Exact { Q := mx ξ.Q, R := mx ξ.R }
  --> ⊢ qf (lyap 1) ({ Q := mx ξ.Q, R := mx ξ.R }.Rᵀ *ᵥ y) ≤ st_rho ^ 2 * qf (lyap 1) y
  grw [st_rho, Real.sq_sqrt (by positivity), mul_right_comm, ← c.lo, lyap, min_self, Nat.cast_one, one_smul, qf_lyap, mulVec_mulVec, ← transpose_mul,
    wq_mulVec_le fun a : Ix => pos_of_mul_pos_right (one_pos.trans_le (h.facts.diag 0 two_pos a a.2).1) k0.le (b := st_dg 1 a),
    wq_mulVec_le (n := 1) fun _ => one_pos, ← add_mul, mul_comm, ← le_of_encl (r.kR_encl ξ) r.size, frob, frob, ← sum_add_distrib]
  --> ⊢ wq 1 y * ∑ x, (wq (fun a => st_dg 1 ↑a) ({ Q := mx ξ.Q, R := mx ξ.R }.R x) + wq 1 (({ Q := mx ξ.Q, R := mx ξ.R }.R * (mx (st_W 1))ᵀ) x)) ≤ wq 1 y * ξ.kR
  simp only [wq, sq, Pi.one_apply, one_mul]; /-> ⊢ (∑ x, y x * y x) * ∑ x, (∑ x_1, st_dg 1 ↑x_1 * (mx ξ.R x x_1 * mx ξ.R x x_1) + ∑ x_1, (mx ξ.R * (mx (st_W 1))ᵀ) x x_1 * (mx ξ.R * (mx (st_W 1))ᵀ) x x_1) ≤ (∑ x, y x * y x) * ξ.kR -/ rfl

lemma hub (hl : l < 2) : lyap (l + 1) *ᵥ Pi.single 0 1 = Pi.single 0 1 := by
  obtain ⟨-, -, h1, h2⟩ := h.facts.hub l hl
  --> h1 : st_diag (l + 1) 0 = 1;  h2 : ∀ k < st_rank, st_W (l + 1) k 0 = 0
  ext a
  --> a : Ix  ⊢ (lyap (l + 1) *ᵥ Pi.single 0 1) a = Pi.single 0 1 a
  by_cases e : a = 0 <;> simp [lyap, st_dg, mx, Matrix.mul_apply, e, h1, h2]

lemma tame (hl : l < 2) : Tame (S.tilt (st_z (l + 1))) (lyap (l + 1)) (Pi.single 0 1) (st_gam (l + 1)) (st_a (l + 1)) := by
  have e (y) : bf (lyap (l + 1)) y (Pi.single 0 1) = Pi.single 0 1 ⬝ᵥ y := by rw [bf, h.hub hl, dotProduct_comm]
  obtain ⟨h1, h2, -⟩ := h.facts.hub l hl
  --> h1 : 0 < st_gam (l + 1);  h2 : st_gam (l + 1) ≤ st_a (l + 1)
  refine ⟨(h.comp hl).pd h.k_pos, e, by simp [qf, e], h1.le.trans h2, fun y => ?_⟩
  --> y : Ix → ℝ
  --> ⊢ Rg.diss (S.tilt (st_z (l + 1))) (lyap (l + 1)) y ≤ st_a (l + 1) * (Pi.single 0 1 ⬝ᵥ y) ^ 2 - st_gam (l + 1) * qf (lyap (l + 1)) y
  have := h.diss (l := l + 1) (by omega) y
  --> this : Rg.diss { Q := S.Q - single 0 0 (st_a (l + 1) / 2), R := st_z (l + 1) • S.R } (lyap (l + 1)) y + st_gam (l + 1) * qf (lyap (l + 1)) y ≤ 0
  rw [show Sys.mk _ _ = kill (S.tilt (st_z (l + 1))) (Pi.single 0 1) ((st_a (l + 1) / 2) • Pi.single 0 1) by
    simp [kill, Sys.tilt, ← single_eq_single_vecMulVec_single], diss_kill, bf_smul_right, e] at this
  --> this : Rg.diss (S.tilt (st_z (l + 1))) (lyap (l + 1)) y - 2 * Pi.single 0 1 ⬝ᵥ y * (st_a (l + 1) / 2 * Pi.single 0 1 ⬝ᵥ y) + … ≤ 0
  linarith only [this]

end Exact

namespace Good
variable (h : Good S)

def base : Base Ix :=
  have f := h.facts
  ⟨S, (st_s ·), 0, lyap 1, st_gam 1, st_a 1, st_z 1, st_k 0, st_k 1, st_k 2, st_t1, h.right, h.left, f.source.1,
    fun a => (f.each a a.2).2.1, h.hub two_pos, h.comp two_pos, by simpa only [single_one_dotProduct] using (h.tame two_pos).diss,
    f.gap.1, f.gap.2.1, (f.hub 0 two_pos).2.1, f.gap.2.2.1, f.gap.2.2.2.1, h.k_pos, h.k_pos, h.k_pos,
    div_nonneg (abs_nonneg _) (f.hub 0 two_pos).1.le, f.gap.2.2.2.2, by
      --> ⊢ 1000 * (st_k 0 * st_k 2) ≤ Real.exp (st_gam 1 * st_t1)
      grw [st_t1, mul_div_cancel₀ _ (f.hub 0 two_pos).1.ne', ← le_abs_self, ← Real.le_exp_log]⟩

include h in
theorem moment (len : 50 ≤ x) (H : (st_D : ℝ) ^ 2 * (st_k 1 * st_k 2 * Real.exp (st_a 1 * st_t1 - st_gam 1 * x)) ≤ 1e-6) (i) (hi : i < 4) :
    frob 1 (word S i) ≤ st_k 2 ^ 2 * st_mom i ∧ ringSq x S (word S i) ≤ 1.25 * st_mom i := by
  refine h.base.moment (h.probe 1 ?_) (h.facts.pos.1 i hi).2 len (by rwa [Fintype.card_fin])
  --> ⊢ ∀ (d : Draw) (ξ : In d 0 0) (a : Run d 0 0), S = { Q := mx ξ.Q, R := mx ξ.R } → ∑ n, nsq (((diagonal fun α => √(h.base.s α)) * word S i * diagonal fun α => √(h.base.s α)) *ᵥ nz d 0 ↑n) ≤ st_unit 1 * st_mom i
  rintro d ξ r rfl
  --> d : Draw;  ξ : In d 0 0;  r : Run d 0 0;  h : Good { Q := mx ξ.Q, R := mx ξ.R }
  --> ⊢ ∑ n, nsq (((diagonal fun α => √(h.base.s α)) * word { Q := mx ξ.Q, R := mx ξ.R } i * diagonal fun α => √(h.base.s α)) *ᵥ nz d 0 ↑n) ≤ st_unit 1 * st_mom i
  obtain rfl | rfl | rfl | rfl : i = 0 ∨ i = 1 ∨ i = 2 ∨ i = 3 := by omega
  --> ⊢ ∑ n, nsq (((diagonal fun α => √(h.base.s α)) * word { Q := mx ξ.Q, R := mx ξ.R } 0 * diagonal fun α => √(h.base.s α)) *ᵥ nz d 0 ↑n) ≤ st_unit 1 * st_mom 0
  all_goals simp only [word, base]; st_vec
  --> ⊢ ∑ x, nsq ((fun α => √(st_s ↑α)) * mx ξ.R *ᵥ ((fun α => √(st_s ↑α)) * nz d 0 ↑x)) ≤ st_unit 1 * st_mom 0
  exacts [le_of_encl (r.mm0_encl ξ) r.mom.1, le_of_encl (r.mm1_encl ξ) r.mom.2.1, le_of_encl (r.mm2_encl ξ) r.mom.2.2.1,
    le_of_encl (r.mm3_encl ξ) r.mom.2.2.2]

include h in
theorem poincare : Poincare S (mx st_U) (fun a => st_th (st_lev a)) st_th0 st_jump := by
  have e0 := h.facts.pos.2
  --> e0 : ∀ l < 5, 0 ≤ st_eps l
  refine ⟨fun a => (h.facts.each a a.2).2.2.2, h.facts.jump.1.le, h.facts.jump.2, lmi_of (e0 4 (by decide)) (h.probe 0 ?_), ?_⟩
  --> ⊢ ∀ (d : Draw) (ξ : In d 0 0) (a : Run d 0 0), S = { Q := mx ξ.Q, R := mx ξ.R } → ∑ n, nsq (((1 + st_eps 4) • 1 - (mx st_U)ᵀ * 1 * mx st_U) *ᵥ nz d 0 ↑n) ≤ st_unit 0 * st_eps 4 ^ 2
  · rintro d ξ r -; st_vec; /-> d : Draw;  ξ : In d 0 0;  r : Run d 0 0  ⊢ ∑ x, nsq ((1 + st_eps 4) • nz d 0 ↑x - (mx st_U)ᵀ *ᵥ mx st_U *ᵥ nz d 0 ↑x) ≤ st_unit 0 * st_eps 4 ^ 2 -/ exact le_of_encl (r.ee2_encl ξ) r.poincare.2
  --> ⊢ ∀ (y : Ix → ℝ), wq (fun a => st_th (st_lev ↑a)) y ≤ qf (dirichlet S st_th0 st_jump) (mx st_U *ᵥ y)
  have := (lmi_neg (T := (mx st_U)ᵀ * ((0.5 : ℝ) • (S.Q + S.Qᵀ) + (1 / 4 + st_jump) • (S.R * S.Rᵀ + S.Rᵀ * S.R) - (st_th0 / 2) • 1) * (mx st_U : Mat)
    + diagonal fun a : Ix => st_th (st_lev a)) (C := mx (st_C 3)) (e0 3 (by decide)) (h.probe 0 (by
      --> ⊢ ∀ (d : Draw) (ξ : In d 0 0) (a : Run d 0 0), S = { Q := mx ξ.Q, R := mx ξ.R } → ∑ n, nsq (((mx (st_C 3))ᵀ * ((mx st_U)ᵀ * (0.5 • (S.Q + S.Qᵀ) + (1 / 4 + st_jump) • (S.R * S.Rᵀ + S.Rᵀ * S.R) - (st_th0 / 2) • 1) * mx st_U + diagonal fun a => st_th (st_lev ↑a)) * mx (st_C 3) + (1 + st_eps 3) • 1) *ᵥ nz d 0 ↑n) ≤ st_unit 0 * st_eps 3 ^ 2
      rintro d ξ r rfl; st_vec; exact le_of_encl (r.ee1_encl ξ) r.poincare.1))).nonneg
  --> this : ∀ (y : Ix → ℝ), 0 ≤ qf (-((mx st_U)ᵀ * (0.5 • (S.Q + S.Qᵀ) + (1 / 4 + st_jump) • (S.R * S.Rᵀ + S.Rᵀ * S.R) - (st_th0 / 2) • 1) * mx st_U + diagonal fun a => st_th (st_lev ↑a))) y
  intro y
  --> y : Ix → ℝ
  specialize this y
  --> this : 0 ≤ qf (-((mx st_U)ᵀ * (0.5 • (S.Q + S.Qᵀ) + (1 / 4 + st_jump) • (S.R * S.Rᵀ + S.Rᵀ * S.R) - (st_th0 / 2) • 1) * mx st_U + diagonal fun a => st_th (st_lev ↑a))) y
  rw [show ∀ v, wq v y = bf (diagonal v) y y by simp [wq, bf, dotProduct, mulVec_diagonal, sq, mul_left_comm]]
  --> ⊢ bf (diagonal fun a => st_th (st_lev ↑a)) y y ≤ qf (dirichlet S st_th0 st_jump) (mx st_U *ᵥ y)
  rw [← zero_sub] at this
  --> this : 0 ≤ qf (0 - …) y
  simp only [qf, dirichlet, bf_sub, bf_add, bf_smul, bf_mul_right _ _ (mx st_U), bf_mul_left _ _ (mx st_U)ᵀ, transpose_transpose,
    bf_transpose, bf_zero] at this ⊢
  --> this : 0 ≤ 0 - (0.5 * (bf S.Q (mx st_U *ᵥ y) (mx st_U *ᵥ y) + bf S.Q (mx st_U *ᵥ y) (mx st_U *ᵥ y)) + (1 / 4 + st_jump) * (bf (S.R * S.Rᵀ) (mx st_U *ᵥ y) (mx st_U *ᵥ y) + bf (S.Rᵀ * S.R) (mx st_U *ᵥ y) (mx st_U *ᵥ y)) - st_th0 / 2 * bf 1 (mx st_U *ᵥ y) (mx st_U *ᵥ y) + bf (diagonal fun a => st_th (st_lev ↑a)) y y)
  --> ⊢ … ≤ st_th0 / 2 * bf 1 (mx st_U *ᵥ y) (mx st_U *ᵥ y) - bf S.Q (mx st_U *ᵥ y) (mx st_U *ᵥ y) - (1 / 4 + st_jump) * (bf (S.R * S.Rᵀ) (mx st_U *ᵥ y) (mx st_U *ᵥ y) + bf (S.Rᵀ * S.R) (mx st_U *ᵥ y) (mx st_U *ᵥ y))
  linarith only [this]

end Good

end
end Phi.St
end

section -- Phi.St.Luck
/-! # Independent tests share their luck.  Independent pairs of probes. -/

namespace Phi.Pr
noncomputable section
open MeasureTheory Chance Numerics Real Matrix Rg Finset

variable {ι κ ν : Type} [Fintype ι] [Fintype κ] [Fintype ν] {N n j k s : ℕ} {P Q : Draw → Prop} {p t z u : ℝ}

def Lucky (k : ℕ) (P : Draw → Prop) : Prop := en_q ^ (k + 1) < law.real {d | P d}

namespace Lucky

lemma mono (h : Lucky k P) (H : ∀ d, P d → Q d) : Lucky k Q := h.trans_le (measureReal_mono H)

lemma lt (h : Lucky k P) : en_q < 1 := lt_of_not_ge fun q => h.not_ge (Rare.one.le (one_le_pow₀ q))

lemma le (h : Lucky j P) (f : FactsEn) (hj : j ≤ k) : Lucky k P :=
  (pow_le_pow_of_le_one f.prob.2.2.2.le h.lt.le (Nat.succ_le_succ hj)).trans_lt h

lemma split {P : ℕ → Draw → Prop} (h : Lucky k fun d => ∀ t < n, P t (part d t)) (f : FactsEn) :
    ∃ j : ℕ → ℕ, ∑ t ∈ range n, j t ≤ k ∧ ∀ t < n, Lucky (j t) (P t) := by
  have H (t k) (h : Lucky k (P t)) : ∃ j, Lucky j (P t) ∧ Rare (en_q ^ j) (P t) := by
    induction k with
    --> h : Lucky 0 (P t)
    | zero => exact ⟨0, h, Rare.one.le (pow_zero _).ge⟩
    --> ih : Lucky k (P t) → ∃ j, Lucky j (P t) ∧ Rare (en_q ^ j) (P t);  h : Lucky (k + 1) (P t)
    | succ k ih => exact (lt_or_ge ..).elim ih (⟨_, h, ·⟩)
  choose! j h1 h2 using fun t (ht : t < n) => H t k ((h.mono fun d h => h t ht).trans_le (Rare.part (P := P t) le_rfl t))
  --> j : ℕ → ℕ;  h1 : ∀ t < n, Lucky (j t) (P t);  h2 : ∀ t < n, Rare (en_q ^ j t) (P t)
  exact ⟨j, Nat.le_of_not_lt fun e => h.not_ge ((Rare.prod h2).le
    ((prod_pow_eq_pow_sum ..).trans_le (pow_le_pow_of_le_one f.prob.2.2.2.le h.lt.le e))), h1⟩

end Lucky

def strand (d : Draw) (n : Fin N) : Draw := fun k => d (k.1, 2 * (n + N * (k.2 / 2)) + k.2 % 2)

lemma law_strand : MeasurePreserving (@strand N) law (.pi fun _ => law) := by
  refine ⟨by unfold strand; fun_prop, ?_⟩
  --> ⊢ Measure.map strand law = Measure.pi fun x => law
  have h := … (left out)
      --> a b : Fin N × List ℕ × ℕ
      --> h : (fun k => (k.2.1, 2 * (↑k.1 + N * (k.2.2 / 2)) + k.2.2 % 2)) a = (fun k => (k.2.1, 2 * (↑k.1 + N * (k.2.2 / 2)) + k.2.2 % 2)) b
      --> ⊢ a = b
      obtain ⟨h1, h2⟩ := Prod.mk.inj h
      --> h1 : a.2.1 = b.2.1
      --> h2 : 2 * (↑a.1 + N * (a.2.2 / 2)) + a.2.2 % 2 = 2 * (↑b.1 + N * (b.2.2 / 2)) + b.2.2 % 2
      have h3 : a.1 + N * (a.2.2 / 2) = b.1 + N * (b.2.2 / 2) := by omega
      have h4 : a.1 = b.1 := Fin.ext (by simpa [Nat.mod_eq_of_lt] using congrArg (· % N) h3)
      rw [h4, add_right_inj, Nat.mul_right_inj a.1.pos.ne'] at h3
      --> h3 : a.2.2 / 2 = b.2.2 / 2
      exact Prod.ext h4 (Prod.ext h1 (by omega))
  unfold law
  … (left out)
  rfl

lemma noise_strand (d) (n : Fin N) : noise (strand d n) s j = noise d s (n + N * j) := by
  simp only [noise, noise_raw, randint, uniform, part, strand, Nat.mul_add_div two_pos, Nat.mul_add_mod, Nat.mul_div_right _ two_pos,
    Nat.mul_mod_right, Nat.reduceDiv, Nat.reduceMod, add_zero]

attribute [local irreducible] noise law

lemma Rare.strands {f : Draw → ℝ} (hf : Past s f) (h : ∫ d, exp (-f d) ∂law ≤ p) : Rare (p ^ N) fun d => ∑ n : Fin N, f (strand d n) ≤ 0 := by
  have he := hf.map fun x => exp (-x)
  --> he : Past s fun d => rexp (-f d)
  have e := integral_map (@law_strand N).aemeasurable (univ.measurable_fun_prod fun n _ => he.measurable.comp (measurable_pi_apply n)).aestronglyMeasurable
  --> e : ∫ (y : Fin N → Draw), ∏ i, ((fun d => rexp (-f d)) ∘ fun f => f i) y ∂Measure.map strand law = ∫ (x : Draw), ∏ i, ((fun d => rexp (-f d)) ∘ fun f => f i) (strand x) ∂law
  rw [law_strand.map_eq] at e
  --> e : (∫ (y : Fin N → Draw), … ∂Measure.pi fun x => law) = …
  replace e := e.symm.trans (integral_fintype_prod_eq_pow fun d => exp (-f d))
  --> e : … = (∫ (x : Draw), rexp (-f x) ∂law) ^ Fintype.card (Fin N)
  simp only [Function.comp, ← exp_sum, sum_neg_distrib, Fintype.card_fin] at e
  --> e : ∫ (x : Draw), rexp (-∑ x_1, f (strand x x_1)) ∂law = (∫ (x : Draw), rexp (-f x) ∂law) ^ N
  have h0 := integral_exp_pos he.integrable
  --> h0 : 0 < ∫ (x : Draw), rexp (-f x) ∂law
  exact (markov (.of_integral_ne_zero (e.trans_ne (pow_pos h0 _).ne'))).le (e.trans_le (pow_le_pow_left₀ h0.le h _))

lemma mgf_seen [Nonempty κ] {idx : Fin N → κ → ℕ} (hi : idx.Injective2) (N0 : 0 < N) (T : Matrix ι κ ℝ) (t0 : 0 ≤ t) (z0 : 0 ≤ z)
    (hz : z ≤ t * frob 1 T) : ∫ d, exp (-(t * (seen T (probes d s idx) / (N * var)))) ∂law ≤ pr_lap N 0 z := by
  classical
  have tr : (Tᵀ * T).trace = frob 1 T := by rw [← pair, pair_eq_sum]; simp only [frob_one, sq]
  have hq (x) : qf (Tᵀ * T) x = ∑ i, (T *ᵥ x) i ^ 2 := by rw [qf, bf_mul_left]; simp only [sq]; rfl
  rw [lap_eq]
  --> ⊢ ∫ (d : Draw), rexp (-(t * (seen T (probes d s idx) / (↑N * var)))) ∂law ≤ lap var N 0 z
  exact sample (G := Tᵀ * T) (noisy hi s) N0 le_rfl
    (fun d => ⟨posSemidef_conjTranspose_mul_self T, tr.le, fun y _ => by simp only [tr, hq, seen]; linear_combination⟩) t0 z0 hz

lemma le_G (f : FactsEn) (u0 : 0 ≤ u) : ∃ z, 0 ≤ z ∧ z ≤ u ∧ pr_lap en_left 0 z ≤ en_G u := by
  obtain ⟨h0, h1, h2⟩ := f.mix
  --> h0 : en_mix 1 0 = 0;  h1 : pr_lap en_left 0 (1.001 ^ 7000 - 1) ≤ |en_mix 0 0|
  --> h2 : ∀ k < 7000, pr_lap en_left 0 (1.001 ^ k - 1) ≤ en_G (1.001 ^ (k + 1) - 1)
  have ρ1 : (1 : ℝ) < 1.001 := by norm_num
  generalize (1.001 : ℝ) = ρ, 7000 = n at *
  --> ρ : ℝ;  n : ℕ;  h1 : pr_lap en_left 0 (ρ ^ n - 1) ≤ |en_mix 0 0|
  --> h2 : ∀ k < n, pr_lap en_left 0 (ρ ^ k - 1) ≤ en_G (ρ ^ (k + 1) - 1);  ρ1 : 1 < ρ
  obtain ⟨k, k1, k2⟩ := exists_nat_pow_near (le_add_of_nonneg_left u0) ρ1
  --> k : ℕ;  k1 : ρ ^ k ≤ u + 1;  k2 : u + 1 < ρ ^ (k + 1)
  rcases lt_or_ge k n with h | h
  --> h : k < n
  · refine ⟨_, sub_nonneg.2 (one_le_pow₀ ρ1.le), sub_le_iff_le_add.2 k1, (h2 k h).trans (sum_le_sum fun j _ => ?_)⟩
    --> j : ℕ;  x✝ : j ∈ range 7
    --> ⊢ |en_mix 0 j| * rexp (-(|en_mix 1 j| * (ρ ^ (k + 1) - 1))) ≤ |en_mix 0 j| * rexp (-(|en_mix 1 j| * u))
    grw [← k2, add_sub_cancel_right]
  --> h : n ≤ k
  refine ⟨_, sub_nonneg.2 (one_le_pow₀ ρ1.le), sub_le_iff_le_add.2 ((pow_le_pow_right₀ ρ1.le h).trans k1),
    h1.trans (le_of_eq_of_le ?_ (single_le_sum (fun _ _ => by positivity) (mem_range.2 (Nat.succ_pos _))))⟩
  --> ⊢ |en_mix 0 0| = |en_mix 0 0| * rexp (-(|en_mix 1 0| * u))
  rw [h0, abs_zero, zero_mul, neg_zero, exp_zero, mul_one]

/-- `N` probes on the right, each with `en_left` of its own on the left. -/
theorem pairs [Nonempty κ] (f : FactsEn) {g : κ → ℕ} {h : Fin en_left → κ → ℕ} (hg : g.Injective) (hh : h.Injective2) (T : ν → Matrix κ κ ℝ)
    {c τ : ℝ} (c0 : 0 < c) (hc : c ≤ ∑ i, frob 1 (T i)) : Rare (en_tail N (τ / c)) fun d =>
      ∑ m, ∑ n : Fin N, ∑ i, bf (T i) (fun a => noise d 1 (n + N * h m a)) (fun a => noise d 0 (n + N * g a)) ^ 2 ≤ N * var * (en_left * var) * τ := by
  have v0 := var_pos
  --> v0 : 0 < var
  have M0 := f.prob.2.1
  --> M0 : 0 < en_left
  rw [en_tail]
  --> ⊢ Rare ((rexp (max ((1 / (τ / c) - 1) / (2 + 6 * (τ / c) / ↑en_left)) 0 * (τ / c)) * ∑ j ∈ range 7, |en_mix 0 j| * pr_lap 1 0 (|en_mix 1 j| * max ((1 / (τ / c) - 1) / (2 + 6 * (τ / c) / ↑en_left)) 0)) ^ N) …
  generalize hz : max _ (0 : ℝ) = z
  --> z : ℝ;  hz : max ((1 / (τ / c) - 1) / (2 + 6 * (τ / c) / ↑en_left)) 0 = z
  --> ⊢ Rare ((rexp (z * (τ / c)) * ∑ j ∈ range 7, |en_mix 0 j| * pr_lap 1 0 (|en_mix 1 j| * z)) ^ N) …
  have z0 : 0 ≤ z := hz ▸ le_max_right ..
  let B : Matrix (ν × κ) κ ℝ := fun p => T p.1 p.2
  let G (d) := probes d 0 fun _ : Fin 1 => g
  let A (d) : Matrix ν κ ℝ := fun i => T i *ᵥ G d 0
  have hG : Past 1 G := .probes one_pos _
  have hA : Past 1 A := hG.map fun Ω i => T i *ᵥ Ω 0
  have hY := (hA.mono one_le_two).map₂ (.probes one_lt_two h) fun A Ω => z / c / var * (seen A Ω / (en_left * var))
  --> hY : Past 2 fun d => z / c / var * (seen (A d) (probes d 1 h) / (↑en_left * var))
  refine (Rare.strands (hY.map (· - z * (τ / c))) ?_).mono fun d hd => ?_
  swap
  --> d : Draw
  --> hd : ∑ m, ∑ n, ∑ i, (bf (T i) (fun a => noise d 1 (↑n + N * h m a)) fun a => noise d 0 (↑n + N * g a)) ^ 2 ≤ ↑N * var * (↑en_left * var) * τ
  --> ⊢ ∑ n, (z / c / var * (seen (A (strand d n)) (probes (strand d n) 1 h) / (↑en_left * var)) - z * (τ / c)) ≤ 0
  · rw [sum_comm] at hd
    --> hd : ∑ y, ∑ x, ∑ i, (bf (T i) (fun a => noise d 1 (↑y + N * h x a)) fun a => noise d 0 (↑y + N * g a)) ^ 2 ≤ ↑N * var * (↑en_left * var) * τ
    have e (n : Fin N) : seen (A (strand d n)) (probes (strand d n) 1 h)
        = ∑ m, ∑ i, bf (T i) (fun a => noise d 1 (n + N * h m a)) (fun a => noise d 0 (n + N * g a)) ^ 2 := by
      simp only [bf, ← noise_strand, dotProduct_comm _ (_ *ᵥ _)]; /-> ⊢ … = ∑ x, ∑ x_1, ((T x_1 *ᵥ fun a => noise (strand d n) 0 (g a)) ⬝ᵥ fun a => noise (strand d n) 1 (h x a)) ^ 2 -/ rfl
    simp only [sum_sub_distrib, ← mul_sum _ _ (_ / var), ← sum_div, e, Fin.sum_const, nsmul_eq_mul]
    --> ⊢ z / c / var * ((∑ i, ∑ m, ∑ i_1, (bf (T i_1) (fun a => noise d 1 (↑i + N * h m a)) fun a => noise d 0 (↑i + N * g a)) ^ 2) / (↑en_left * var)) - ↑N * (z * (τ / c)) ≤ 0
    grw [hd]; /-> ⊢ z / c / var * (↑N * var * (↑en_left * var) * τ / (↑en_left * var)) - ↑N * (z * (τ / c)) ≤ 0 -/ exact le_of_eq (by field)
  --> ⊢ ∫ (d : Draw), rexp (-(z / c / var * (seen (A d) (probes d 1 h) / (↑en_left * var)) - z * (τ / c))) ∂law ≤ rexp (z * (τ / c)) * …
  simp only [sub_eq_add_neg, neg_add_rev, neg_neg, exp_add, integral_const_mul]
  --> ⊢ rexp (z * (τ / c)) * ∫ (a : Draw), rexp (-(z / c / var * (seen (A a) (probes a 1 h) / (↑en_left * var)))) ∂law ≤ …
  refine mul_le_mul_of_nonneg_left (((hY.map fun x => exp (-x)).integral_le (hG.map fun Ω => en_G (z / c * (seen B Ω / ((1 : ℕ) * var)))) 0
    fun e => ?_).trans ?_) (exp_nonneg _)
  --> e : Draw
  --> ⊢ ∫ (d : Draw), rexp (-(z / c / var * (seen (A (put 0 d e)) (probes (put 0 d e) 1 h) / (↑en_left * var)))) ∂law ≤ en_G (z / c * (seen B (G e) / (↑1 * var)))
  · obtain ⟨y, y0, y1, y2⟩ := le_G f (u := z / c * (seen B (G e) / ((1 : ℕ) * var))) (by unfold seen; /-> ⊢ 0 ≤ z / c * ((∑ n, ∑ i, (B *ᵥ G e n) i ^ 2) / (↑1 * var)) -/ positivity)
    --> y : ℝ;  y0 : 0 ≤ y;  y1 : y ≤ z / c * (seen B (G e) / (↑1 * var))
    --> y2 : pr_lap en_left 0 y ≤ en_G (z / c * (seen B (G e) / (↑1 * var)))
    have : seen B (G e) = frob 1 (A e) := by rw [seen, Fin.sum_univ_one, Fintype.sum_prod_type, frob_one]; /-> ⊢ ∑ x, ∑ y, (B *ᵥ G e 0) (x, y) ^ 2 = ∑ i, ∑ j, A e i j ^ 2 -/ rfl
    have p (d) : A (put 0 d e) = A e ∧ probes (put 0 d e) 1 h = probes d 1 h :=
      ⟨by simp only [A, G, probes_put]; rfl, Matrix.ext fun _ _ => (noise_put ..).trans (by rw [if_neg one_ne_zero]; /-> d : Draw;  x✝¹ : Fin en_left;  x✝ : κ  ⊢ noise d 1 (h x✝¹ x✝) = probes d 1 h x✝¹ x✝ -/ rfl)⟩
    simp only [p]
    --> ⊢ ∫ (d : Draw), rexp (-(z / c / var * (seen (A e) (probes d 1 h) / (↑en_left * var)))) ∂law ≤ …
    exact (mgf_seen hh M0 _ (by positivity) y0 (y1.trans_eq (by rw [this]; ring))).trans y2
  --> ⊢ ∫ (d : Draw), en_G (z / c * (seen B (G d) / (↑1 * var))) ∂law ≤ …
  simp only [en_G, ← mul_assoc _ (z / c)]
  --> ⊢ ∫ (d : Draw), ∑ x ∈ range 7, |en_mix 0 x| * rexp (-(|en_mix 1 x| * (z / c) * (seen B (G d) / (↑1 * var)))) ∂law ≤ …
  refine (integral_finsetSum _ fun j _ => (hG.map fun Ω => |en_mix 0 j| * exp (-(_ * (seen B Ω / _)))).integrable).trans_le
    (sum_le_sum fun j _ => (integral_const_mul ..).trans_le (mul_le_mul_of_nonneg_left
    (mgf_seen (fun _ _ _ _ e => ⟨Subsingleton.elim .., hg e⟩) one_pos _ (by positivity) (by positivity) ?_) (abs_nonneg _)))
  --> j : ℕ;  x✝ : j ∈ range 7  ⊢ |en_mix 1 j| * z ≤ |en_mix 1 j| * (z / c) * frob 1 B
  grw [← show c ≤ frob 1 B by simpa only [frob_one, Fintype.sum_prod_type] using hc, mul_assoc, div_mul_cancel₀ _ c0.ne']

end
end Phi.Pr
end

section -- Phi.St.En
/-! # What the tests `Lag` and `Res` prove -/

namespace Phi.St
noncomputable section
open Matrix Finset Numerics Rg Chance

attribute [local irreducible] ev act lin qf bf pair Base.mass ringTan noise

section
variable {ι κ ν : Type} [Fintype ι] [DecidableEq ι] [Fintype κ] [Fintype ν] {m : ℕ} (S : Sys ι ι) (Φ : Fin m → κ → ℝ)
  (M : κ → Matrix ι ι ℝ) (X : Matrix ι ι ℝ) (x y : ι → ℝ) (i : Fin m) (μ : ℕ → ℝ) (A C : ℕ → ℕ → ℝ)

def mix : Matrix ι ι ℝ := ∑ k, Φ i k • M k

lemma lin_mix : lin S S (mix Φ M i) = mix Φ (lin S S <| M ·) i :=
  (map_sum (IsLinearMap.mk (lin_add S S) (lin_smul S S)).mk' ..).trans (sum_congr rfl fun _ _ => lin_smul ..)

lemma bf_ins (a c : ℝ) : bf (ins S a c X) x y = a * bf X (S.Rᵀ *ᵥ x) y + c * bf X x (S.Rᵀ *ᵥ y) := by
  rw [ins, bf_add, bf_smul, bf_smul, bf_mul_left, bf_mul_right]

lemma res_transpose (ρ : Fin m → Matrix ι ι ℝ) : res S (diagonal x) μ A C (fun i => (ρ i)ᵀ) i = (res S (diagonal x) μ C A ρ i)ᵀ := by
  simp only [res, ins, lin, transpose_add, transpose_sub, transpose_smul, transpose_sum, transpose_mul, transpose_transpose,
    diagonal_transpose, mul_assoc, sum_add_distrib]
  abel

lemma sum_res (Ψ : Fin m → ν → ℝ) (F : ν → Matrix ι ι ℝ) : (∑ i, res S X μ C A (mix Φ M) i * mix Ψ F i) *ᵥ x =
    let v (c : Fin m → ℝ) (B : Matrix ι ι ℝ) := ∑ l, (∑ i, c i * Ψ i l) • B *ᵥ F l *ᵥ x
    ∑ k, M k *ᵥ (v (Φ · k) S.Qᵀ - v (fun i => μ (i + 1) * Φ i k) 1 + v (fun i => ∑ j : Fin m, A (i + 1) (j + 1) * Φ j k) S.Rᵀ)
      + X *ᵥ v (fun i => A (i + 1) 0) S.Rᵀ + S.Q *ᵥ ∑ k, M k *ᵥ v (Φ · k) 1
      + S.R *ᵥ (∑ k, M k *ᵥ (v (Φ · k) S.Rᵀ + v (fun i => ∑ j : Fin m, C (i + 1) (j + 1) * Φ j k) 1) + X *ᵥ v (fun i => C (i + 1) 0) 1) := by
  have e (c : Fin m → ℝ) (B : Matrix ι ι ℝ) : ∑ l, (∑ i, c i * Ψ i l) • B *ᵥ F l *ᵥ x = ∑ i, c i • B *ᵥ mix Ψ F i *ᵥ x := by
    simp only [mix, sum_mulVec, mulVec_sum, smul_mulVec, mulVec_smul, sum_smul, smul_sum, mul_smul]; /-> ⊢ ∑ x_1, ∑ x_2, c x_2 • Ψ x_2 x_1 • B *ᵥ F x_1 *ᵥ x = ∑ x_1, ∑ x_2, c x_1 • Ψ x_1 x_2 • B *ᵥ F x_2 *ᵥ x -/ exact sum_comm
  simp only [e]
  simp only [one_mulVec, mix.eq_1 Φ, res, ins, lin, sum_mulVec, ← mulVec_mulVec, add_mulVec, sub_mulVec, smul_mulVec]
  simp only [mulVec_sum, mulVec_add, mulVec_sub, mulVec_smul, sum_smul, smul_sum, mul_smul, sum_add_distrib, sum_sub_distrib,
    sum_comm (s := (univ : Finset κ)) (t := (univ : Finset (Fin m)))]
  abel

end

variable {S : Sys Ix Ix} {a K : ℕ}

def mode (x k : ℕ) : Mat := mx (en_M x k) + ∑ c : Fin (en_K 2), (mx (en_B x 0 c) : Mat) * ((mx (en_M2 x c k) : Mat) * (mx (en_B x 1 c) : Mat)ᵀ)

def env (x : ℕ) : Fin (mod_m en_a) → Mat := mix (fun i (k : Fin (en_K x)) => en_P x i k) (mode x ·)

def resid (S : Sys Ix Ix) (x : ℕ) := res ⟨(1 - x : ℝ) • S.Q + (x : ℝ) • S.Qᵀ, (1 - x : ℝ) • S.R + (x : ℝ) • S.Rᵀ⟩ (diagonal (st_s ·.1))
  (mod_mu en_a) (en_T x 0) (en_T x 1) (env x)

def weighted (S : Sys Ix Ix) (t : ℕ) (i : Fin (mod_m en_a)) : Mat := en_w t i • (diagonal (fun a : Ix => en_v t 1 (st_lev a))
  * ((mx st_U : Mat)ᵀ * resid S (en_side t) i * (mx st_U : Mat)) * diagonal fun a : Ix => en_v t 0 (st_lev a))

def side (S : Sys Ix Ix) (x : ℕ) : ℝ := ∑ i : Fin _, en_om x i * dualSq (mx st_U) (fun a : Ix => st_th (st_lev a)) (mod_mu en_a (i + 1) - st_th0) (resid S x i)

lemma side_le (f : FactsEn) {x} (hx : x ∈ range 2) : side S x ≤ ∑ t ∈ range en_classes with en_side t = x, ∑ i, frob 1 (weighted S t i) := by
  simp only [side, weighted, dualSq, frob, wq_one, sum_comm (s := filter _ _), mul_sum, Matrix.smul_apply, mul_diagonal, diagonal_mul]
  --> ⊢ ∑ x_1, ∑ x_2, ∑ i, en_om x ↑x_1 * (((mx st_U)ᵀ * resid S x x_1 * mx st_U) x_2 i ^ 2 / (mod_mu en_a (↑x_1 + 1) - st_th0 + st_th (st_lev ↑x_2) + st_th (st_lev ↑i))) ≤ ∑ x_1, ∑ x_2, ∑ y, ∑ x ∈ range en_classes with en_side x = x, (en_w x ↑x_1 • (en_v x 1 (st_lev ↑x_2) * ((mx st_U)ᵀ * resid S (en_side x) x_1 * mx st_U) x_2 y * en_v x 0 (st_lev ↑y))) ^ 2
  gcongr with i _ a _ b
  --> i : Fin (mod_m en_a);  a✝² : i ∈ univ;  a : Fin st_D;  a✝¹ : a ∈ univ;  b : Fin st_D;  a✝ : b ∈ univ
  --> ⊢ en_om x ↑i * (((mx st_U)ᵀ * resid S x i * mx st_U) a b ^ 2 / (mod_mu en_a (↑i + 1) - st_th0 + st_th (st_lev ↑a) + st_th (st_lev ↑b))) ≤ ∑ x ∈ range en_classes with en_side x = x, (en_w x ↑i • (en_v x 1 (st_lev ↑a) * ((mx st_U)ᵀ * resid S (en_side x) i * mx st_U) a b * en_v x 0 (st_lev ↑b))) ^ 2
  have c := f.cover i i.2 x (mem_range.1 hx) _ (f.range.2.1 a a.2) _ (f.range.2.1 b b.2)
  --> c : en_om x ↑i ≤ (mod_mu en_a (↑i + 1) - st_th0 + st_th (st_lev ↑a) + st_th (st_lev ↑b)) * ∑ t ∈ range en_classes, if en_side t = x then (en_w t ↑i * (en_v t 1 (st_lev ↑a) * en_v t 0 (st_lev ↑b))) ^ 2 else 0
  have : 0 < en_om x i := by have := (f.pos i i.2).2.2; fin_cases hx; /-> this : 0 < en_om 0 ↑i ∧ 0 < en_om 1 ↑i;  c : en_om 0 ↑i ≤ … * ∑ t ∈ range en_classes, if en_side t = 0 then … else 0  ⊢ 0 < en_om 0 ↑i -/ exacts [this.1, this.2]
  have := pos_of_mul_pos_left (this.trans_le c) (by positivity)
  --> this : 0 < mod_mu en_a (↑i + 1) - st_th0 + st_th (st_lev ↑a) + st_th (st_lev ↑b)
  grw [mul_div_left_comm, (div_le_iff₀' this).2 c, ← sum_filter, mul_sum]
  --> ⊢ ∑ i_1 ∈ range en_classes with en_side i_1 = x, … * (en_w i_1 ↑i * (en_v i_1 1 (st_lev ↑a) * en_v i_1 0 (st_lev ↑b))) ^ 2 ≤ …
  exact sum_le_sum fun t ht => le_of_eq (by rw [smul_eq_mul, (mem_filter.1 ht).2]; /-> t : ℕ;  ht : t ∈ {a ∈ range en_classes | en_side a = x}  ⊢ … * (en_w t ↑i * (en_v t 1 (st_lev ↑a) * en_v t 0 (st_lev ↑b))) ^ 2 = (en_w t ↑i * (en_v t 1 (st_lev ↑a) * ((mx st_U)ᵀ * resid S x i * mx st_U) a b * en_v t 0 (st_lev ↑b))) ^ 2 -/ ring)

lemma Exact.class_le (h : Exact S) (f : FactsEn) {t} (ht : t < en_classes) (hK : K ≤ en_all) (hl : Pr.Lucky K fun d => ∀ c < 1, Nonempty (Res.Run d t c)) :
    ∑ i, frob 1 (weighted S t i) ≤ en_res 1 t + en_luck 0 K := by
  obtain ⟨l0, -, -, -, -, l1, -⟩ := f.luck K (Nat.lt_succ_of_le hK)
  --> l0 : 0 ≤ en_luck 0 K
  --> l1 : ∀ t < en_classes, 0 < en_res 1 t ∧ en_tail (en_N t) (en_res 0 t / (en_res 1 t + en_luck 0 K)) ≤ en_q ^ (K + 1)
  refine le_of_not_ge fun hc => hl.not_ge (((Pr.pairs f Fin.val_injective (Pr.inj_radix Fin.val_injective) _
    (add_pos_of_pos_of_nonneg (l1 t ht).1 l0) hc).le (l1 t ht).2).mono fun d hd => ?_)
  --> hc : en_res 1 t + en_luck 0 K ≤ ∑ i, frob 1 (weighted S t i);  d : Draw
  --> hd : ∀ c < 1, Nonempty (Res.Run d t c)
  --> ⊢ ∑ m, ∑ n, ∑ i, (bf (weighted S t i) (fun a => noise d 1 (↑n + en_N t * (↑a + st_D * ↑m))) fun a => noise d 0 (↑n + en_N t * ↑a)) ^ 2 ≤ ↑(en_N t) * Pr.var * (↑en_left * Pr.var) * en_res 0 t
  obtain ⟨r⟩ := hd 0 one_pos
  --> r : Res.Run d t 0
  obtain ⟨ξ, rfl⟩ : ∃ ξ : Res.In d t 0, S = ⟨mx ξ.Q, mx ξ.R⟩ := ⟨⟨_, h.Q, _, h.R⟩, by simp only [mx, Res.In.Q_fin, Res.In.R_fin]; rfl⟩
  --> ⊢ ∑ m, ∑ n, ∑ i, (bf (weighted { Q := mx ξ.Q, R := mx ξ.R } t i) … …) ^ 2 ≤ …
  simp only [weighted, bf_smul, bf_mul_right _ _ (diagonal _), bf_mul_left _ _ (diagonal _), bf_mul_right _ _ (mx _), bf_mul_left _ _ (mx _)ᵀ, resid, res, env, lin_mix]
  simp only [mix, bf_add, bf_sub, bf_smul, bf_sum, bf_ins, bf_lin, sq, sum_add_distrib]
  simp only [bf, mode, add_mulVec, sum_mulVec, sum_fn, Pr.var]; st_vec
  exact le_of_encl (r.ee_encl ξ) r.small

lemma luck_sum (f : FactsEn) (j : ℕ → ℕ) (s : Finset ℕ) (hK : K ≤ en_all) (h : ∑ t ∈ s, j t ≤ K) : ∑ t ∈ s, en_luck 0 (j t) ≤ en_luck 0 K := by
  induction s using cons_induction generalizing K with have l := f.luck K (Nat.lt_succ_of_le hK)
  --> h : ∑ t ∈ ∅, j t ≤ K  ⊢ ∑ t ∈ ∅, en_luck 0 (j t) ≤ en_luck 0 K
  | empty => exact l.1
  --> t : ℕ;  h✝ : t ∉ s
  --> ih : ∀ {K : ℕ}, K ≤ en_all → ∑ t ∈ s, j t ≤ K → ∑ t ∈ s, en_luck 0 (j t) ≤ en_luck 0 K
  --> h : ∑ t ∈ cons t s h✝, j t ≤ K  ⊢ ∑ t ∈ cons t s h✝, en_luck 0 (j t) ≤ en_luck 0 K
  | cons t s _ ih => rw [sum_cons] at h ⊢; /-> h : j t + ∑ x ∈ s, j x ≤ K  ⊢ en_luck 0 (j t) + ∑ x ∈ s, en_luck 0 (j x) ≤ en_luck 0 K -/ grw [@ih (K - j t) (by omega) (by omega), (l.2.2.2.2.2.2 _ (by omega)).1]

lemma Exact.dual_le (h : Exact S) (f : FactsEn) (hK : K ≤ en_all) (hl : Pr.Lucky K Res.Passes) :
    ∃ t > 0, t⁻¹ * side S 0 + t * side S 1 ≤ 2 * en_luck 1 K := by
  obtain ⟨j, h1, h2⟩ := Pr.Lucky.split (P := fun t d => ∀ c < 1, Nonempty (Res.Run d t c)) hl f
  --> j : ℕ → ℕ;  h1 : ∑ t ∈ range en_classes, j t ≤ K
  --> h2 : ∀ t < en_classes, Pr.Lucky (j t) fun d => ∀ c < 1, Nonempty (Res.Run d t c)
  have H {x k} (hx : x ∈ range 2) (hk : k ≤ K) (e : ∑ t ∈ range en_classes with en_side t = x, j t ≤ k) : side S x ≤ en_base x + en_luck 0 k := by
    grw [side_le f hx, ← luck_sum f _ _ (hk.trans hK) e, en_base, ← sum_filter, ← sum_add_distrib]
    --> ⊢ ∑ t ∈ range en_classes with en_side t = x, ∑ i, frob 1 (weighted S t i) ≤ ∑ x ∈ range en_classes with en_side x = x, (en_res 1 x + en_luck 0 (j x))
    refine sum_le_sum fun t ht => ?_
    --> t : ℕ;  ht : t ∈ {t ∈ range en_classes | en_side t = x}
    --> ⊢ ∑ i, frob 1 (weighted S t i) ≤ en_res 1 t + en_luck 0 (j t)
    replace ht := mem_of_mem_filter _ ht
    --> ht : t ∈ range en_classes
    exact h.class_le f (mem_range.1 ht) ((single_le_sum (fun _ _ => Nat.zero_le _) ht).trans (h1.trans hK)) (h2 t (mem_range.1 ht))
  have e := ((add_le_add le_rfl (sum_le_sum_of_subset (monotone_filter_right _ fun t _ (e : en_side t = 1) => e.trans_ne one_ne_zero))).trans_eq
    (sum_filter_add_sum_filter_not _ (en_side · = 0) j)).trans h1
  --> e : ∑ x ∈ range en_classes with en_side x = 0, j x + ∑ x ∈ range en_classes with en_side x = 1, j x ≤ K
  generalize hk : ∑ t ∈ _ with en_side t = 0, j t = k at e
  --> k : ℕ;  hk : ∑ t ∈ range en_classes with en_side t = 0, j t = k
  --> e : k + ∑ x ∈ range en_classes with en_side x = 1, j x ≤ K
  obtain ⟨-, l0, -, -, -, -, l1⟩ := f.luck K (Nat.lt_succ_of_le hK)
  --> l0 : 0 < en_luck 1 K
  --> l1 : ∀ j < K + 1, en_luck 0 j + en_luck 0 (K - j) ≤ en_luck 0 K ∧ en_luck 1 j + en_luck 2 (K - j) ≤ en_luck 3 K ∧ (en_base 0 + en_luck 0 j) * (en_base 1 + en_luck 0 (K - j)) ≤ en_luck 1 K ^ 2
  have := add_pos_of_pos_of_nonneg f.prob.2.2.1 (f.luck k (by omega)).1
  --> this : 0 < en_base 0 + en_luck 0 k
  refine ⟨_, div_pos this l0, ?_⟩
  --> ⊢ ((en_base 0 + en_luck 0 k) / en_luck 1 K)⁻¹ * side S 0 + (en_base 0 + en_luck 0 k) / en_luck 1 K * side S 1 ≤ 2 * en_luck 1 K
  grw [H (by decide) (by omega) hk.le, @H 1 (K - k) (by decide) (by omega) (by omega), div_mul_eq_mul_div, (l1 k (by omega)).2.2]
  --> ⊢ … * (en_base 0 + en_luck 0 k) + en_luck 1 K ^ 2 / en_luck 1 K ≤ 2 * en_luck 1 K
  exact le_of_eq (by field)

lemma schur_scale {M θ k K x y ω ω'} {t : ℝ} (t0 : 0 < t) (h : Schur M θ k K x y ω ω') : Schur M θ k K (t * x ·) y (t⁻¹ * ω ·) (t * ω' ·) := by
  refine ⟨h.1, fun i hi => by simpa [t0] using h.pos i hi, fun i hi => ?_, by simpa only [mul_div_mul_left _ _ t0.ne'] using h.y_ge⟩
  --> i : ℕ;  hi : i < M.m  ⊢ ∑ j ∈ range M.m, K i j * (t * x j) + y i / (t⁻¹ * ω i) ≤ t * x i
  simp only [mul_left_comm _ t, ← mul_sum, inv_mul_eq_div, div_div_eq_mul_div]
  --> ⊢ t * ∑ i_1 ∈ range M.m, K i i_1 * x i_1 + y i * t / ω i ≤ t * x i
  linear_combination t * h.x_ge i hi

variable (h : Good S)

lemma Good.lag (f : FactsEn) (hK : K ≤ en_all) (hl : Pr.Lucky K Lag.Passes) : |outLag h.base (Ke.op en_a) (fun i => (env 0 i)ᵀ) + ∑ i, pair (env 1 i)
    (res S (diagonal (st_s ·)) (mod_mu en_a) (mod_C en_a) (mod_A en_a) (env 0) i)ᵀ - (en_lag 0 + en_lag 1)| ≤ en_luck 2 K + en_tol := by
  have run {d} (hd : Lag.Passes d) : ∃ (ξ : Lag.In (part d 0) 0 0) (_ : Lag.Run (part d 0) 0 0), S = ⟨mx ξ.Q, mx ξ.R⟩ :=
    ⟨⟨_, h.Q, _, h.R⟩, (hd 0 one_pos 0 one_pos).some, by simp only [mx, Lag.In.Q_fin, Lag.In.R_fin]; /-> d : Draw;  hd : Lag.Passes d  ⊢ S = { Q := of fun a b => S.Q a b, R := of fun a b => S.R a b } -/ rfl⟩
  --> run : ∀ {d : Draw}, Lag.Passes d → ∃ ξ x, S = { Q := mx ξ.Q, R := mx ξ.R }
  have e (X Y : Mat) : pair X Yᵀ = (Y * X).trace := by rw [Rg.pair_comm, pair, transpose_transpose]
  simp only [e, ← trace_sum]
  --> ⊢ |… + (∑ i, res S (diagonal fun x => st_s ↑x) (mod_mu en_a) (mod_C en_a) (mod_A en_a) (env 0) i * env 1 i).trace - (en_lag 0 + en_lag 1)| ≤ en_luck 2 K + en_tol
  generalize hA : ∑ i, _ * env 1 i = A
  --> A : Matrix Ix Ix ℝ
  --> hA : ∑ i, res S (diagonal fun x => st_s ↑x) (mod_mu en_a) (mod_C en_a) (mod_A en_a) (env 0) i * env 1 i = A
  --> ⊢ |(outLag h.base (Ke.op en_a) fun i => (env 0 i)ᵀ) + A.trace - (en_lag 0 + en_lag 1)| ≤ en_luck 2 K + en_tol
  obtain ⟨-, -, l0, l1, l2, -⟩ := f.luck K (Nat.lt_succ_of_le hK)
  --> l0 : 0 ≤ en_luck 2 K;  l1 : pr_tail (st_N 2) (en_x K) ≤ en_q ^ (K + 1)
  --> l2 : en_small < en_x K * (↑(st_N 2) * ↑pr_var * (en_luck 2 K ^ 2 / ↑st_D))
  have h1 : frob 1 (A - mx en_W) ≤ en_luck 2 K ^ 2 / st_D := by
    refine (lt_of_mul_lt_mul_left (lt_of_mul_lt_mul_left (l2.trans_le' ?_) (abs_nonneg _)) (by positivity)).le
    --> ⊢ en_x K * (↑(st_N 2) * ↑pr_var * frob 1 (A - mx en_W)) ≤ en_small
    rw [← Pr.var]
    --> ⊢ en_x K * (↑(st_N 2) * Pr.var * frob 1 (A - mx en_W)) ≤ en_small
    refine ((Pr.probe (Pr.inj_radix Fin.val_injective) 0 _ _).part 0).bound l1 hl fun d hd => ?_
    --> d : Draw;  hd : Lag.Passes d
    --> ⊢ Pr.seen (A - mx en_W) (Pr.probes (part d 0) 0 fun i a => ↑a + st_D * ↑i) ≤ en_small
    simp only [Pr.seen, sq]
    --> ⊢ ∑ x, ∑ x_1, ((A - mx en_W) *ᵥ Pr.probes (part d 0) 0 (fun i a => ↑a + st_D * ↑i) x) x_1 * ((A - mx en_W) *ᵥ Pr.probes (part d 0) 0 (fun i a => ↑a + st_D * ↑i) x) x_1 ≤ en_small
    obtain ⟨ξ, r, rfl⟩ := run hd
    --> ξ : Lag.In (part d 0) 0 0;  r : Lag.Run (part d 0) 0 0;  h : Good { Q := mx ξ.Q, R := mx ξ.R }
    --> run : ∀ {d_1 : Draw}, Lag.Passes d_1 → ∃ ξ_1 x, { Q := mx ξ.Q, R := mx ξ.R } = { Q := mx ξ_1.Q, R := mx ξ_1.R }
    --> hA : ∑ i, res { Q := mx ξ.Q, R := mx ξ.R } (diagonal fun x => st_s ↑x) (mod_mu en_a) (mod_C en_a) (mod_A en_a) (env 0) i * env 1 i = A
    simp only [← hA, sub_mulVec, env, sum_res, one_mulVec, diag_mv]
    simp only [mode, add_mulVec, sum_mulVec, ← mulVec_mulVec, sum_add_distrib, sum_comm (t := @univ (Fin (en_K 2)) _), ← mulVec_sum]
    simp only [sum_fn]
    exact le_of_encl (r.ee_encl ξ) r.small
  obtain ⟨ξ, r, rfl⟩ := run (MeasureTheory.nonempty_of_measureReal_ne_zero ((pow_pos f.prob.2.2.2 _).trans hl).ne').some_mem
  --> ξ : Lag.In (part ⋯.some 0) 0 0;  r : Lag.Run (part ⋯.some 0) 0 0
  --> h : Good { Q := mx ξ.Q, R := mx ξ.R }
  --> run : ∀ {d : Draw}, Lag.Passes d → ∃ ξ_1 x, { Q := mx ξ.Q, R := mx ξ.R } = { Q := mx ξ_1.Q, R := mx ξ_1.R }
  --> hA : ∑ i, res { Q := mx ξ.Q, R := mx ξ.R } (diagonal fun x => st_s ↑x) (mod_mu en_a) (mod_C en_a) (mod_A en_a) (env 0) i * env 1 i = A
  have h2 : |ξ.lag - (en_lag 0 + en_lag 1)| ≤ en_tol := by grw [abs_sub_le _ r.lag, r.lag_encl, add_comm, r.close]
  rw [← sub_add_cancel A (mx en_W), trace_add]
  --> ⊢ |… + ((A - mx en_W).trace + (mx en_W).trace) - (en_lag 0 + en_lag 1)| ≤ en_luck 2 K + en_tol
  generalize A - _ = B at h1
  --> B : Matrix Ix Ix ℝ;  h1 : frob 1 B ≤ en_luck 2 K ^ 2 / ↑st_D
  --> ⊢ |… + (B.trace + (mx en_W).trace) - (en_lag 0 + en_lag 1)| ≤ en_luck 2 K + en_tol
  have h3 : |B.trace| ≤ en_luck 2 K := abs_le_of_sq_le_sq (by
    --> ⊢ B.trace ^ 2 ≤ en_luck 2 K ^ 2
    grw [trace, Light.sq_sum_le, card_fin, ← (le_div_iff₀' (Nat.cast_pos.2 (NeZero.pos _))).1 h1, frob]
    --> ⊢ ↑st_D * ∑ i, B.diag i ^ 2 ≤ ↑st_D * ∑ α, wq 1 (B α)
    gcongr with a; exact (one_mul _).ge.trans (le_wq (fun _ => one_pos) (B a) a)) l0
  grw [← add_le_add h3 h2, ← abs_add_le, add_left_comm, add_sub_assoc]
  --> ⊢ |B.trace + (… + (mx en_W).trace - (en_lag 0 + en_lag 1))| ≤ |B.trace + (ξ.lag - (en_lag 0 + en_lag 1))|
  refine (congrArg (fun x : ℝ => |B.trace + (x + trace (mx en_W : Mat) - (en_lag 0 + en_lag 1))|) ?_).le
  --> ⊢ … = mod_cN en_a * ∑ b, st_s ↑b * ∑ a, ξ.R ↑a ↑b * ξ.sR ↑a ↑b + (∑ i, mod_cA en_a (↑i + 1) * ∑ k, en_P 0 ↑i ↑k * ξ.MA ↑k + ∑ i, mod_cC en_a (↑i + 1) * ∑ k, en_P 0 ↑i ↑k * ξ.MC ↑k)
  have e0 (k) (X : Mat) : pair (mode 0 k) X = pair (mx (en_M 0 k)) X
      + ∑ c : Fin (en_K 2), pair (mx (en_M2 0 c k)) ((mx (en_B 0 0 c) : Mat)ᵀ * (X * (mx (en_B 0 1 c) : Mat))) := by
    simp only [Rg.pair_comm (mode _ _), Rg.pair_comm (mx _)]
    --> ⊢ pair X (mode 0 k) = pair X (mx (en_M 0 k)) + ∑ x, pair ((mx (en_B 0 0 ↑x))ᵀ * (X * mx (en_B 0 1 ↑x))) (mx (en_M2 0 (↑x) k))
    simp only [mode, pair_add, pair_sum, pair_mul (mx (en_B _ _ _)), pair_mul_right _ᵀ, transpose_transpose, mul_assoc]
  have e1 (X : Mat) : pair (diagonal (st_s ·.1)) (mx ξ.R * Xᵀ : Mat) = pair X (mx ξ.sR) := by
    rw [pair_diag]; simp only [pair_eq_sum, Matrix.mul_apply, mul_sum, ← mul_assoc, mul_comm (X _ _)]; /-> ⊢ ∑ p, ∑ x, st_s ↑p * mx ξ.R p x * Xᵀ x p = ∑ x, ∑ x_1, mx ξ.sR x x_1 * X x x_1 -/ rfl
  have e2 (X : Mat) : pair (diagonal (st_s ·.1)) (Xᵀ * (mx ξ.R)ᵀ : Mat) = pair X (mx ξ.sR)ᵀ := by
    rw [pair_diag, pair_eq_sum, sum_comm]; simp only [Matrix.mul_apply, mul_sum, mul_left_comm (st_s _)]; /-> ⊢ ∑ p, ∑ x, Xᵀ p x * (st_s ↑p * (mx ξ.R)ᵀ x p) = ∑ y, ∑ x, X x y * (mx ξ.sR)ᵀ x y -/ rfl
  have e3 : mod_cA en_a 0 = 0 ∧ mod_cC en_a 0 = 0 := by simp [mod_cA, mod_cC, mod_pot, mod_kin, mod_lev]
  simp only [outLag, base, ins, e3, zero_smul, zero_add, env, mix, transpose_sum, transpose_smul, Matrix.mul_sum, Matrix.sum_mul,
    Matrix.mul_smul, Matrix.smul_mul, pair_add, pair_smul, pair_sum, e1 (mode _ _), e2 (mode _ _), e0, sum_add_distrib]
  rw [mul_assoc (mx _), ← transpose_transpose (diagonal _ * _), e1, pair_eq_sum _ᵀ, sum_comm]
  simp only [transpose_apply, diagonal_mul, mul_assoc (st_s _), ← mul_sum _ _ (st_s _), pair_eq_sum]
  rfl

include h in
theorem Good.energy (f : FactsEn) (fm : FactsMod) {j k} (l1 : Pr.Lucky j Lag.Passes) (l2 : Pr.Lucky k Res.Passes)
    (hj : j + k ≤ K) (hK : K ≤ en_all) (e : ℝ) (he : |e| ≤ 1) :
    |ringTan mod_L ((Ke.op en_a).sys S) (lift ((Ke.op en_a).proj Ix) ((Ke.op en_a).exit S e)) S - (en_E - e)| ≤ en_err K := by
  have W : Ladder h.base _ st_rho en_n :=
    ⟨Ke.op_valid fm f.range.1, Real.sqrt_pos.2 (mul_pos h.k_pos h.k_pos), h.size, f.grow.1, fun i hi => f.grow.2 i (Nat.lt_succ_of_le hi)⟩
  --> W : Ladder h.base (Ke.op en_a) st_rho en_n
  obtain ⟨ρ, h0, h1⟩ := W.energy (Nat.cast_nonneg mod_L)
  --> ρ : Fin (Ke.op en_a).m → Matrix Ix Ix ℝ
  --> h0 : ∀ (i : Fin (Ke.op en_a).m), res h.base.S (diagonal h.base.s) (Ke.op en_a).mu (Ke.op en_a).A (Ke.op en_a).C ρ i = 0
  --> h1 : ∀ (e : ℝ), |e| ≤ 1 → |ringTan (↑mod_L) ((Ke.op en_a).sys h.base.S) (lift ((Ke.op en_a).proj Ix) ((Ke.op en_a).exit h.base.S e)) h.base.S - (outLag h.base (Ke.op en_a) ρ / h.base.Z - e)| ≤ ↑(Fintype.card Ix) ^ 2 * ((|(Ke.op en_a).cN| * st_rho ^ 2 + st_rho * ∑ j ∈ range ((Ke.op en_a).m + 1), (|(Ke.op en_a).cA j| + |(Ke.op en_a).cC j|) * en_n j + 1) * (4 * Real.exp (-h.base.rate * ↑mod_L)))
  rw [Fintype.card_fin] at h1
  --> h1 : ∀ (e : ℝ), |e| ≤ 1 → … ≤ ↑st_D ^ 2 * …
  replace h1 := (h1 e he).trans f.tail
  --> h1 : … ≤ en_tol
  obtain ⟨t, t0, h3⟩ := h.dual_le f (by omega) l2
  --> t : ℝ;  t0 : t > 0;  h3 : t⁻¹ * side S 0 + t * side S 1 ≤ 2 * en_luck 1 k
  have h2 := Poincare.lag (b := h.base) h.poincare W.toValid (K := en_link) (schur_scale t0 ⟨fun i hi j _ => ⟨Real.sqrt_nonneg _, by
      --> l1 : Pr.Lucky j✝ Lag.Passes;  hj : j✝ + k ≤ K;  i : ℕ;  hi : i < (Ke.op en_a).m
      --> x✝ : j < (Ke.op en_a).m
      --> ⊢ (Ke.op en_a).A (i + 1) (j + 1) ^ 2 + (Ke.op en_a).C (i + 1) (j + 1) ^ 2 ≤ en_link i j ^ 2 * st_jump * (max ((Ke.op en_a).mu (i + 1)) ((Ke.op en_a).mu (j + 1)) - st_th0)
      have : 0 < max (mod_mu en_a (i + 1)) (mod_mu en_a (j + 1)) - st_th0 :=
        sub_pos.2 (lt_max_of_lt_left (h.facts.jump.2.trans_le (W.mu _ hi i.succ_pos)))
      have := h.facts.jump.1
      --> this : 0 < st_jump
      rw [en_link, Real.sq_sqrt (by positivity), mul_assoc, div_mul_cancel₀ _ (by positivity)]⟩,
    f.pos, f.rows, f.cols⟩) (fun i => (env 0 i)ᵀ) ρ (env 1) h0
  simp only [side, resid, Nat.cast_zero, Nat.cast_one, sub_zero, sub_self, zero_smul, one_smul, zero_add, add_zero] at h3
  have tr (U N : Mat) (θ μ) : dualSq U θ μ Nᵀ = dualSq U θ μ N := sum_comm.trans <| by
    --> U N : Mat;  θ : Ix → ℝ;  μ : ℝ  ⊢ ∑ y, ∑ x, (Uᵀ * Nᵀ * U) x y ^ 2 / (μ + θ x + θ y) = dualSq U θ μ N
    simp only [dualSq, show Uᵀ * Nᵀ * U = (Uᵀ * N * U)ᵀ by simp [mul_assoc], transpose_apply, add_right_comm]
  simp only [res_transpose, tr, mul_assoc, ← mul_sum] at h2
  replace h2 := (abs_sub_le ..).trans (add_le_add ((le_div_iff₀' two_pos).2 (h2.trans h3)) (h.lag f (by omega) (l1.le f (Nat.le_sub_of_add_le hj))))
  --> h2 : |outLag h.base (Ke.op en_a) ρ - (en_lag 0 + en_lag 1)| ≤ 2 * en_luck 1 k / 2 + (en_luck 2 (K - k) + en_tol)
  have hZ : ∑ a ∈ range st_D, st_s a * st_s a = h.base.Z := by simp only [sum_range, Base.Z, Base.mass, diagonal_apply_eq]; /-> ⊢ ∑ i, st_s ↑i * st_s ↑i = ∑ x, h.base.s x * h.base.s x -/ rfl
  refine (abs_sub_le ..).trans (add_le_of_add_le_right ?_ h1)
  --> ⊢ en_tol + |outLag h.base (Ke.op en_a) ρ / h.base.Z - e - (en_E - e)| ≤ en_err K
  grw [sub_sub_sub_cancel_right, en_E, hZ, ← sub_div, abs_div, div_le_self (abs_nonneg _) (h.base.one_le_Z.trans (le_abs_self _)),
    h2, en_err, ← ((f.luck K (Nat.lt_succ_of_le hK)).2.2.2.2.2.2 k (by omega)).2.1]
  --> ⊢ en_tol + (2 * en_luck 1 k / 2 + (en_luck 2 (K - k) + en_tol)) ≤ 2 * en_tol + (en_luck 1 k + en_luck 2 (K - k))
  apply le_of_eq; /-> ⊢ en_tol + (2 * en_luck 1 k / 2 + (en_luck 2 (K - k) + en_tol)) = 2 * en_tol + (en_luck 1 k + en_luck 2 (K - k)) -/ ring

lemma share (f : FactsEn) {T P₁ P₂ P₄ : Draw → Prop} (p : (1 : ℝ) / 10 ^ 9 < law.real {d | T d}) (h1 : ∀ d, T d → P₁ (part d 1))
    (h2 : ∀ d, T d → P₂ (part d 2)) (h4 : ∀ d, T d → P₄ (part d 4)) : ∃ i j k, i + j + k ≤ en_all ∧ Pr.Lucky i P₁ ∧ Pr.Lucky j P₂ ∧ Pr.Lucky k P₄ := by
  obtain ⟨j, h, H⟩ := Pr.Lucky.split (n := 5) (P := fun t d => (t = 1 → P₁ d) ∧ (t = 2 → P₂ d) ∧ (t = 4 → P₄ d))
    (.mono (p.trans_le' (f.prob.1.trans (by norm_num))) fun d h t _ => ⟨(· ▸ h1 d h), (· ▸ h2 d h), (· ▸ h4 d h)⟩) f
  --> j : ℕ → ℕ;  h : ∑ t ∈ range 5, j t ≤ en_all
  --> H : ∀ t < 5, Pr.Lucky (j t) fun d => (t = 1 → P₁ d) ∧ (t = 2 → P₂ d) ∧ (t = 4 → P₄ d)
  simp only [sum_range_succ] at h
  --> h : ∑ t ∈ range 0, j t + j 0 + j 1 + j 2 + j 3 + j 4 ≤ en_all
  exact ⟨j 1, j 2, j 4, by omega, (H 1 (by decide)).mono fun _ h => h.1 rfl, (H 2 (by decide)).mono fun _ h => h.2.1 rfl, (H 4 (by decide)).mono fun _ h => h.2.2 rfl⟩

end
end Phi.St
end

section -- Phi.Fin.Setup
namespace Phi.St
open Numerics

theorem Good.setup {S} (h : Good S) (f : FactsEn) (fm : FactsMod) (fk : FactsKe) (fl : FactsLPA) (ft : FactsTop) : Tf.Setup S := by
  have m := h.moment (le_trans (by norm_num) (Nat.mono_cast fm.len.1)) f.long
  --> m : ∀ i < 4, frob 1 (word S i) ≤ st_k 2 ^ 2 * st_mom i ∧ ringSq (↑mod_L) S (word S i) ≤ 1.25 * st_mom i
  have T := h.tame one_lt_two
  --> T : Rg.Tame (S.tilt (st_z (1 + 1))) (lyap (1 + 1)) (Pi.single 0 1) (st_gam (1 + 1)) (st_a (1 + 1))
  have ⟨a, b, _⟩ := h.facts.hub 1 one_lt_two
  --> a : 0 < st_gam (1 + 1);  b : st_gam (1 + 1) ≤ st_a (1 + 1)
  --> right✝ : st_diag (1 + 1) 0 = 1 ∧ ∀ k < st_rank, st_W (1 + 1) k 0 = 0
  rw [← f.z] at T
  --> T : Rg.Tame (S.tilt mod_z) (lyap (1 + 1)) (Pi.single 0 1) (st_gam (1 + 1)) (st_a (1 + 1))
  refine ⟨fk, fm, h.graded, ⟨_, ft.range.2.2, LPA.crudeBound₀ fl⟩, (T.ringSq_one a b mod_L.cast_nonneg).trans ?_,
    (add_le_add (m 0 (by decide)).2 (m 1 (by decide)).2).trans f.mom.1, (m 2 (by decide)).2.trans f.mom.2.1, (m 3 (by decide)).2.trans f.mom.2.2,
    (T.ringSq_le (h.comp one_lt_two) h.k_pos h.k_pos (m 2 (by decide)).1 mod_L.cast_nonneg).trans ?_⟩ <;> rw [Fintype.card_fin]
  --> ⊢ (st_a (1 + 1) / st_gam (1 + 1) * √(Real.exp ((st_a (1 + 1) - st_gam (1 + 1)) * ↑mod_L)) + ↑st_D * √(Real.exp (-st_gam (1 + 1) * ↑mod_L))) ^ 2 ≤ mod_mom 0
  exacts [f.norm, f.tilt]

end Phi.St
end

section -- Phi.Rg.Store
/-! # The Lyapunov function of a matrix product operator -/

namespace Phi.Rg
noncomputable section
open Matrix Kronecker Finset

attribute [local irreducible] ev act lin qf bf Base.mass ringSq

variable {ι κ ν : Type} [Fintype ι] [DecidableEq ι] [Fintype κ] [DecidableEq κ] [Fintype ν] [DecidableEq ν]
  {b : Base ι} {M : Op} {n : ℕ → ℝ} {m : ν → ℝ} {k₀ k₁ : ℝ}

def blk (y : ν × ι → ℝ) (i : ν) : ι → ℝ := fun α => y (i, α)

lemma blk_add (x y : ν × ι → ℝ) (i : ν) : blk (x + y) i = blk x i + blk y i := rfl
lemma blk_sub (x y : ν × ι → ℝ) (i : ν) : blk (x - y) i = blk x i - blk y i := rfl

lemma blk_kron (A : Matrix ν ν ℝ) (X : Matrix ι ι ℝ) (y) (i : ν) : blk (A ⊗ₖ X *ᵥ y) i = ∑ j, A i j • X *ᵥ blk y j := by
  ext; /-> x✝ : ι  ⊢ blk (kroneckerMap (fun x1 x2 => x1 * x2) A X *ᵥ y) i x✝ = (∑ j, A i j • X *ᵥ blk y j) x✝ -/ simp [blk, mulVec, dotProduct, Fintype.sum_prod_type, mul_sum, mul_assoc]

lemma blk_diag (a : ν → ℝ) (X : Matrix ι ι ℝ) (y) (i : ν) : blk (diagonal a ⊗ₖ X *ᵥ y) i = a i • X *ᵥ blk y i := by
  simp [blk_kron, diagonal_apply]

lemma bf_diag (a : ν → ℝ) (X : Matrix ι ι ℝ) (x y) : bf (diagonal a ⊗ₖ X) x y = ∑ i, a i * bf X (blk x i) (blk y i) := by
  simp only [bf, ← smul_eq_mul, ← dotProduct_smul, ← blk_diag]; /-> ⊢ x ⬝ᵥ kroneckerMap (fun x1 x2 => x1 • x2) (diagonal a) X *ᵥ y = ∑ x_1, blk x x_1 ⬝ᵥ blk (kroneckerMap (fun x1 x2 => x1 • x2) (diagonal a) X *ᵥ y) x_1 -/ exact Fintype.sum_prod_type _

lemma Comp.kron {F : Matrix ι ι ℝ} (h : Comp F 1 k₀ k₁) (hm : ∀ i, 0 < m i) : Comp (diagonal m ⊗ₖ F) (fun p => m p.1) k₀ k₁ := by
  have e (y : ν × ι → ℝ) : wq (fun p => m p.1) y = ∑ i, m i * wq 1 (blk y i) := by simp [wq, blk, Fintype.sum_prod_type, mul_sum]
  refine ⟨by rw [← kroneckerMap_transpose, diagonal_transpose, h.symm], fun p => hm _, fun y => ?_, fun y => ?_⟩ <;>
    rw [e, qf, bf_diag, mul_sum] <;> refine sum_le_sum fun i _ => ?_ <;> rw [mul_left_comm, ← qf, mul_le_mul_iff_right₀ (hm i)]
  --> y : ν × ι → ℝ;  i : ν;  x✝ : i ∈ univ  ⊢ wq 1 (blk y i) ≤ k₀ * qf F (blk y i)
  exacts [h.lo _, h.hi _]

/-- The weights `n` grow fast enough along the transitions. -/
structure Weights (M : Op) (n : ℕ → ℝ) : Prop extends M.Valid where
  one : n 0 = 1
  pos : ∀ i ≤ M.m, 0 < n i
  grow : ∀ i ≤ M.m, 82 * (M.m + 1) * ∑ j ∈ range (M.m + 1),
    n j * (M.A i j ^ 2 / (1 / 100 + M.mu j / 10) + M.C i j ^ 2 / (1 / 100 + M.mu i / 10)) ≤ n i

lemma pi_inv_pos {w : ν → ℝ} (hw : ∀ i, 0 < w i) (i : ν) : 0 < w⁻¹ i := inv_pos.2 (hw i)

lemma qf_sum_le {F : Matrix ι ι ℝ} (hF : F.PosSemidef) {w : ν → ℝ} (hw : ∀ i, 0 < w i) (a : ν → ℝ) (x : ν → ι → ℝ) :
    qf F (∑ i, a i • x i) ≤ wq w⁻¹ a * ∑ i, w i * qf F (x i) :=
  (qf_le_of_nm (nm_sum_le hF _ _)).trans <| by
    --> ⊢ (∑ a_1, nm F (a a_1 • x a_1)) ^ 2 ≤ wq w⁻¹ a * ∑ i, w i * qf F (x i)
    simpa only [nm_smul, wq, dotProduct, sq_abs, nm_sq hF] using dot_sq_le hw (fun i => |a i|) fun i => nm F (x i)

lemma emb_u (M : Op) (b : Base ι) (y) : (M.proj ι)ᵀ *ᵥ b.u ⬝ᵥ y = y (0, b.o) := by
  rw [dot_transpose, b.u_dot, proj_eq, sel_mulVec]; /-> ⊢ (y ∘ fun x => (0, x)) b.o = y (0, b.o) -/ rfl

lemma Weights.tame (h : Weights M n) (b : Base ι) :
    Tame (M.sys b.S) ((diagonal fun i : Fin (M.m + 1) => n i) ⊗ₖ b.F) ((M.proj ι)ᵀ *ᵥ b.u) (b.Γ - 1 / 100) b.a := by
  have n0 (i : Fin (M.m + 1)) := h.pos i i.is_le
  --> n0 : ∀ (i : Fin (M.m + 1)), 0 < n ↑i
  have e : (diagonal fun i : Fin (M.m + 1) => n i) ⊗ₖ b.F * (M.proj ι)ᵀ = (M.proj ι)ᵀ * b.F := by
    ext ⟨i, α⟩ β
    --> i : Fin (M.m + 1);  α β : ι  ⊢ (… * (M.proj ι)ᵀ) (i, α) β = ((M.proj ι)ᵀ * b.F) (i, α) β
    by_cases e : i = 0 <;> simp [proj_eq, sel, Matrix.mul_apply, e, h.one, eq_comm (b := i)]
  replace e (y) := congrArg (bf · y b.u) e
  --> e : ∀ (y : Fin (M.m + 1) × ι → ℝ), bf (… * (M.proj ι)ᵀ) y b.u = bf ((M.proj ι)ᵀ * b.F) y b.u
  simp only [bf_mul_right _ _ _ᵀ, bf_mul_left, b.bf_u, ← dot_transpose, transpose_transpose] at e
  --> e : ∀ (y : Fin (M.m + 1) × ι → ℝ), bf (kroneckerMap (fun x1 x2 => x1 * x2) (diagonal fun i => n ↑i) b.F) y ((M.proj ι)ᵀ *ᵥ b.u) = (M.proj ι)ᵀ *ᵥ b.u ⬝ᵥ y
  refine ⟨(b.comp.kron n0).pd b.k₀_pos, e, by rw [qf, e, emb_u]; simp [proj_eq, sel, Base.u], b.a_pos.le, fun y => ?_⟩
  --> y : M.Ix ι → ℝ
  --> ⊢ diss (M.sys b.S) … y ≤ b.a * ((M.proj ι)ᵀ *ᵥ b.u ⬝ᵥ y) ^ 2 - (b.Γ - 1 / 100) * qf (kroneckerMap (fun x1 x2 => x1 * x2) (diagonal fun i => n ↑i) b.F) y
  obtain ⟨θ, hθ⟩ : ∃ θ : Fin (M.m + 1) → ℝ, ∀ i : Fin _, 1 / 100 + M.mu i / 10 = θ i := ⟨_, fun _ => rfl⟩
  --> θ : Fin (M.m + 1) → ℝ;  hθ : ∀ (i : Fin (M.m + 1)), 1 / 100 + M.mu ↑i / 10 = θ i
  have μ (i : Fin (M.m + 1)) := (eq_or_ne i 0).imp_right fun e => And.intro e (h.mu i i.is_le (Fin.pos_iff_ne_zero.2 e))
  --> μ : ∀ (i : Fin (M.m + 1)), i = 0 ∨ i ≠ 0 ∧ 1 ≤ M.mu ↑i
  have θ0 (i) : 0 < θ i := by
    obtain rfl | ⟨-, e⟩ := μ i <;> rw [← hθ]
    --> ⊢ 0 < 1 / 100 + M.mu ↑0 / 10
    · simp [h.zero]
    --> e : 1 ≤ M.mu ↑i  ⊢ 0 < 1 / 100 + M.mu ↑i / 10
    · positivity
  have F0 := qf_nonneg b.psd
  --> F0 : ∀ (x : ι → ℝ), 0 ≤ qf b.F x
  obtain ⟨X, hX⟩ : ∃ X, ∑ i : Fin _, n i * qf b.F (b.S.Rᵀ *ᵥ blk y i) = X := ⟨_, rfl⟩
  --> X : ℝ;  hX : ∑ i, n ↑i * qf b.F (b.S.Rᵀ *ᵥ blk y i) = X
  obtain ⟨Y, hY⟩ : ∃ Y, ∑ i : Fin _, n i * θ i * qf b.F (blk y i) = Y := ⟨_, rfl⟩
  --> Y : ℝ;  hY : ∑ i, n ↑i * θ i * qf b.F (blk y i) = Y
  have X0 : 0 ≤ X := hX ▸ sum_nonneg fun i _ => mul_nonneg (n0 i).le (F0 _)
  have Y0 : 0 ≤ Y := hY ▸ sum_nonneg fun i _ => mul_nonneg (mul_pos (n0 i) (θ0 i)).le (F0 _)
  obtain ⟨k, hk⟩ : ∃ k : Fin (M.m + 1) → ℝ, ∀ j : Fin _, wq (fun i : Fin (M.m + 1) => n i)⁻¹ (M.A · j) / θ j
    + wq (fun i : Fin _ => n i * θ i)⁻¹ (M.C · j) = k j := ⟨_, fun _ => rfl⟩
  --> k : Fin (M.m + 1) → ℝ
  --> hk : ∀ (j : Fin (M.m + 1)), ((wq (fun i => n ↑i)⁻¹ fun x => M.A ↑x ↑j) / θ j + wq (fun i => n ↑i * θ i)⁻¹ fun x => M.C ↑x ↑j) = k j
  have K : ∑ j : Fin _, n j * k j ≤ 1 / 82 := by
    simp only [← hk, wq, sum_div, ← sum_add_distrib, mul_sum, Pi.inv_apply]
    --> ⊢ ∑ x, ∑ i, n ↑x * ((n ↑i)⁻¹ * M.A ↑i ↑x ^ 2 / θ x + (n ↑i * θ i)⁻¹ * M.C ↑i ↑x ^ 2) ≤ 1 / 82
    rw [sum_comm]
    --> ⊢ ∑ y, ∑ x, n ↑x * ((n ↑y)⁻¹ * M.A ↑y ↑x ^ 2 / θ x + (n ↑y * θ y)⁻¹ * M.C ↑y ↑x ^ 2) ≤ 1 / 82
    refine (sum_le_card_nsmul _ _ (1 / (82 * (M.m + 1)) : ℝ) fun i _ => ?_).trans_eq (by simp; /-> ⊢ (↑M.m + 1) * ((↑M.m + 1)⁻¹ * 82⁻¹) = 82⁻¹ -/ field_simp)
    --> i : Fin (M.m + 1);  x✝ : i ∈ univ
    --> ⊢ ∑ x, n ↑x * ((n ↑i)⁻¹ * M.A ↑i ↑x ^ 2 / θ x + (n ↑i * θ i)⁻¹ * M.C ↑i ↑x ^ 2) ≤ 1 / (82 * (↑M.m + 1))
    have := n0 i
    --> this : 0 < n ↑i
    rw [le_div_iff₀' (by positivity)]
    --> ⊢ 82 * (↑M.m + 1) * ∑ x, n ↑x * ((n ↑i)⁻¹ * M.A ↑i ↑x ^ 2 / θ x + (n ↑i * θ i)⁻¹ * M.C ↑i ↑x ^ 2) ≤ 1
    refine le_of_mul_le_mul_right (le_of_eq_of_le ?_ ((h.grow i i.is_le).trans (one_mul _).ge)) (n0 i)
    --> ⊢ (82 * (↑M.m + 1) * …) * n ↑i = 82 * (↑M.m + 1) * ∑ j ∈ range (M.m + 1), n j * (M.A (↑i) j ^ 2 / (1 / 100 + M.mu j / 10) + M.C (↑i) j ^ 2 / (1 / 100 + M.mu ↑i / 10))
    rw [sum_range, mul_assoc, sum_mul]
    --> ⊢ 82 * (↑M.m + 1) * ∑ i_1, n ↑i_1 * ((n ↑i)⁻¹ * M.A ↑i ↑i_1 ^ 2 / θ i_1 + (n ↑i * θ i)⁻¹ * M.C ↑i ↑i_1 ^ 2) * n ↑i = 82 * (↑M.m + 1) * ∑ i_1, n ↑i_1 * (M.A ↑i ↑i_1 ^ 2 / (1 / 100 + M.mu ↑i_1 / 10) + M.C ↑i ↑i_1 ^ 2 / (1 / 100 + M.mu ↑i / 10))
    exact congrArg _ (sum_congr rfl fun j _ => by rw [hθ, hθ]; /-> j : Fin (M.m + 1);  x✝ : j ∈ univ  ⊢ n ↑j * ((n ↑i)⁻¹ * M.A ↑i ↑j ^ 2 / θ j + (n ↑i * θ i)⁻¹ * M.C ↑i ↑j ^ 2) * n ↑i = n ↑j * (M.A ↑i ↑j ^ 2 / θ j + M.C ↑i ↑j ^ 2 / θ i) -/ field_simp)
  --> K : ∑ j, n ↑j * k j ≤ 1 / 82
  have key (j : Fin (M.m + 1)) (p q) (hp : p = ∑ i : Fin _, M.A i j • b.S.Rᵀ *ᵥ blk y i) (hq : q = ∑ i : Fin _, M.C i j • blk y i) :
      2 * bf b.F (blk y j) (b.S.Qᵀ *ᵥ blk y j - M.mu j • blk y j + p) + qf b.F (b.S.Rᵀ *ᵥ blk y j + q)
        + (b.Γ - 1 / 100 + θ j / 2) * qf b.F (blk y j) + 1 / 40 * qf b.F (b.S.Rᵀ *ᵥ blk y j)
      ≤ (if j = 0 then b.a * y (0, b.o) ^ 2 else 0) + k j * (2 * X + 41 * Y) := by
    have h1 := qf_sum_le b.psd n0 (M.A · j) (b.S.Rᵀ *ᵥ blk y ·)
    --> h1 : qf b.F (∑ i, M.A ↑i ↑j • b.S.Rᵀ *ᵥ blk y i) ≤ (wq (fun i => n ↑i)⁻¹ fun x => M.A ↑x ↑j) * ∑ i, n ↑i * qf b.F (b.S.Rᵀ *ᵥ blk y i)
    have h2 := qf_sum_le b.psd (fun i => mul_pos (n0 i) (θ0 i)) (M.C · j) (blk y)
    --> h2 : qf b.F (∑ i, M.C ↑i ↑j • blk y i) ≤ (wq (fun i => n ↑i * θ i)⁻¹ fun x => M.C ↑x ↑j) * ∑ i, n ↑i * θ i * qf b.F (blk y i)
    rw [← hp, hX] at h1
    --> h1 : qf b.F p ≤ (wq (fun i => n ↑i)⁻¹ fun x => M.A ↑x ↑j) * X
    rw [← hq, hY] at h2
    --> h2 : qf b.F q ≤ (wq (fun i => n ↑i * θ i)⁻¹ fun x => M.C ↑x ↑j) * Y
    have h3 : b.a * (b.u ⬝ᵥ blk y j) ^ 2 ≤ (if j = 0 then b.a * y (0, b.o) ^ 2 else 0) + 19 / 10 * M.mu j * qf b.F (blk y j) := by
      obtain rfl | ⟨e, μ⟩ := μ j
      --> hp : p = ∑ i, M.A ↑i ↑0 • b.S.Rᵀ *ᵥ blk y i;  hq : q = ∑ i, M.C ↑i ↑0 • blk y i
      --> h1 : qf b.F p ≤ (wq (fun i => n ↑i)⁻¹ fun x => M.A ↑x ↑0) * X
      --> h2 : qf b.F q ≤ (wq (fun i => n ↑i * θ i)⁻¹ fun x => M.C ↑x ↑0) * Y
      --> ⊢ b.a * (b.u ⬝ᵥ blk y 0) ^ 2 ≤ (if 0 = 0 then b.a * y (0, b.o) ^ 2 else 0) + 19 / 10 * M.mu ↑0 * qf b.F (blk y 0)
      · simp [h.zero, b.u_dot, blk]
      --> e : j ≠ 0;  μ : 1 ≤ M.mu ↑j
      · have := F0 (blk y j)
        --> this : 0 ≤ qf b.F (blk y j)
        grw [if_neg e, b.a_le', b.tame.sq_le, ← μ, zero_add, mul_one]
    have := θ0 j
    --> this : 0 < θ j
    have H := add_le_add (add_le_add (b.tame_tilt.diss (blk y j)) h3) (mul_le_mul_of_nonneg_right b.z_sq (F0 (b.S.Rᵀ *ᵥ blk y j)))
    --> H : diss (b.S.tilt b.z) b.F (blk y j) + b.a * (b.u ⬝ᵥ blk y j) ^ 2 + 21 / 20 * qf b.F (b.S.Rᵀ *ᵥ blk y j) ≤ b.a * (b.u ⬝ᵥ blk y j) ^ 2 - b.Γ * qf b.F (blk y j) + ((if j = 0 then b.a * y (0, b.o) ^ 2 else 0) + 19 / 10 * M.mu ↑j * qf b.F (blk y j)) + b.z ^ 2 * qf b.F (b.S.Rᵀ *ᵥ blk y j)
    simp only [diss, Sys.tilt, transpose_smul, smul_mulVec, qf_smul_vec] at H
    --> H : 2 * bf b.F (blk y j) (b.S.Qᵀ *ᵥ blk y j) + … + b.a * (b.u ⬝ᵥ blk y j) ^ 2 + 21 / 20 * qf b.F (b.S.Rᵀ *ᵥ blk y j) ≤ b.a * (b.u ⬝ᵥ blk y j) ^ 2 - b.Γ * qf b.F (blk y j) + ((if j = 0 then b.a * y (0, b.o) ^ 2 else 0) + 19 / 10 * M.mu ↑j * qf b.F (blk y j)) + b.z ^ 2 * qf b.F (b.S.Rᵀ *ᵥ blk y j)
    rw [qf_add_vec b.psd, bf_add_right, bf_sub_right, bf_smul_right, ← qf, ← hk]
    --> ⊢ 2 * (bf b.F (blk y j) (b.S.Qᵀ *ᵥ blk y j) - M.mu ↑j * qf b.F (blk y j) + bf b.F (blk y j) p) + (qf b.F (b.S.Rᵀ *ᵥ blk y j) + 2 * bf b.F (b.S.Rᵀ *ᵥ blk y j) q + qf b.F q) + … + 1 / 40 * qf b.F (b.S.Rᵀ *ᵥ blk y j) ≤ … + ((wq (fun i => n ↑i)⁻¹ fun x => M.A ↑x ↑j) / θ j + wq (fun i => n ↑i * θ i)⁻¹ fun x => M.C ↑x ↑j) * (2 * X + 41 * Y)
    linear_combination H + bf_young b.psd (blk y j) p (half_pos this) + 2 / θ j * h1 + 41 * h2
      + bf_young b.psd (b.S.Rᵀ *ᵥ blk y j) q (θ := 1 / 40) (by positivity)
      - qf b.F (blk y j) * hθ j
      + 41 * Y / θ j * wq_nonneg (pi_inv_pos n0) (M.A · j)
      + 2 * X * wq_nonneg (pi_inv_pos fun i => mul_pos (n0 i) (θ0 i)) (M.C · j)
  have : diss (M.sys b.S) ((diagonal fun i : Fin (M.m + 1) => n i) ⊗ₖ b.F) y
      + (b.Γ - 1 / 100) * qf ((diagonal fun i : Fin (M.m + 1) => n i) ⊗ₖ b.F) y + 1 / 2 * Y + 1 / 40 * X
      ≤ ∑ j : Fin _, (n j * (if j = 0 then b.a * y (0, b.o) ^ 2 else 0) + n j * k j * (2 * X + 41 * Y)) := by
    nth_rw 1 [← hX, ← hY]
    --> ⊢ … + 1 / 2 * ∑ i, n ↑i * θ i * qf b.F (blk y i) + 1 / 40 * ∑ i, n ↑i * qf b.F (b.S.Rᵀ *ᵥ blk y i) ≤ …
    simp only [diss, qf, bf_diag, mul_sum, ← sum_add_distrib]
    --> ⊢ ∑ x, (2 * (n ↑x * bf b.F (blk y x) (blk ((M.sys b.S).Qᵀ *ᵥ y) x)) + n ↑x * bf b.F (blk ((M.sys b.S).Rᵀ *ᵥ y) x) (blk ((M.sys b.S).Rᵀ *ᵥ y) x) + (b.Γ - 1 / 100) * (n ↑x * bf b.F (blk y x) (blk y x)) + 1 / 2 * (n ↑x * θ x * bf b.F (blk y x) (blk y x)) + 1 / 40 * (n ↑x * bf b.F (b.S.Rᵀ *ᵥ blk y x) (b.S.Rᵀ *ᵥ blk y x))) ≤ …
    refine sum_le_sum fun j _ => ?_
    --> j : Fin (M.m + 1);  x✝ : j ∈ univ
    --> ⊢ 2 * (n ↑j * bf b.F (blk y j) (blk ((M.sys b.S).Qᵀ *ᵥ y) j)) + n ↑j * bf b.F (blk ((M.sys b.S).Rᵀ *ᵥ y) j) (blk ((M.sys b.S).Rᵀ *ᵥ y) j) + (b.Γ - 1 / 100) * (n ↑j * bf b.F (blk y j) (blk y j)) + 1 / 2 * (n ↑j * θ j * bf b.F (blk y j) (blk y j)) + 1 / 40 * (n ↑j * bf b.F (b.S.Rᵀ *ᵥ blk y j) (b.S.Rᵀ *ᵥ blk y j)) ≤ … + n ↑j * k j * (2 * X + 41 * Y)
    simp only [Op.sys, ← diagonal_one (n := Fin _), transpose_add, transpose_sub, ← kroneckerMap_transpose, diagonal_transpose,
      add_mulVec, sub_mulVec, blk_add, blk_sub, blk_diag]
    --> ⊢ 2 * (n ↑j * bf b.F (blk y j) (1 • b.S.Qᵀ *ᵥ blk y j - M.mu ↑j • 1ᵀ *ᵥ blk y j + blk (kroneckerMap (fun x1 x2 => x1 * x2) (M.mat M.A)ᵀ b.S.Rᵀ *ᵥ y) j)) + n ↑j * bf b.F (1 • b.S.Rᵀ *ᵥ blk y j + blk (kroneckerMap (fun x1 x2 => x1 * x2) (M.mat M.C)ᵀ 1ᵀ *ᵥ y) j) (1 • b.S.Rᵀ *ᵥ blk y j + blk (kroneckerMap (fun x1 x2 => x1 * x2) (M.mat M.C)ᵀ 1ᵀ *ᵥ y) j) + … + … + … ≤ …
    simp only [blk_kron, one_smul, transpose_one, one_mulVec, transpose_apply, Op.mat, of_apply, ← qf.eq_1]
    --> ⊢ 2 * (n ↑j * bf b.F (blk y j) (b.S.Qᵀ *ᵥ blk y j - M.mu ↑j • blk y j + ∑ j_1, M.A ↑j_1 ↑j • b.S.Rᵀ *ᵥ blk y j_1)) + n ↑j * qf b.F (b.S.Rᵀ *ᵥ blk y j + ∑ j_1, M.C ↑j_1 ↑j • blk y j_1) + (b.Γ - 1 / 100) * (n ↑j * qf b.F (blk y j)) + 1 / 2 * (n ↑j * θ j * qf b.F (blk y j)) + 1 / 40 * (n ↑j * qf b.F (b.S.Rᵀ *ᵥ blk y j)) ≤ …
    linarith only [mul_le_mul_of_nonneg_left (key j _ _ rfl rfl) (n0 j).le]
  --> this : diss (M.sys b.S) (kroneckerMap (fun x1 x2 => x1 * x2) (diagonal fun i => n ↑i) b.F) y + (b.Γ - 1 / 100) * qf (kroneckerMap (fun x1 x2 => x1 * x2) (diagonal fun i => n ↑i) b.F) y + 1 / 2 * Y + 1 / 40 * X ≤ ∑ j, ((n ↑j * if j = 0 then b.a * y (0, b.o) ^ 2 else 0) + n ↑j * k j * (2 * X + 41 * Y))
  simp only [sum_add_distrib, ← sum_mul, mul_ite, mul_zero, sum_ite_eq', mem_univ, if_true, Fin.val_zero, h.one] at this
  --> this : … ≤ 1 * (b.a * y (0, b.o) ^ 2) + (∑ i, n ↑i * k i) * (2 * X + 41 * Y)
  rw [emb_u]
  --> ⊢ … ≤ b.a * y (0, b.o) ^ 2 - …
  linear_combination this + (2 * X + 41 * Y) * K + X0 / 1640

end
end Phi.Rg
end

section -- Phi.Rg.Flux
/-! # What the bound of the sketch says about the ring -/

namespace Phi.Rg
noncomputable section
open Matrix Kronecker Finset Fx

attribute [local irreducible] ev act lin qf bf Base.mass ringSq

variable {ι κ ν : Type} [Fintype ι] [DecidableEq ι] [Fintype κ] [DecidableEq κ] [Fintype ν] [DecidableEq ν] {b : Base ι} {w : Filt}
  {P : Sys κ κ} {E : Sys ν ν} {Y : Sys ν ι} {Y' : Sys κ ι} {f : Matrix κ ν ℝ} {A X : Matrix ν ν ℝ} {K : Matrix κ κ ℝ} {J : ℝ → Matrix ν ν ℝ}
  {U V B : Matrix ι ν ℝ} {C D : Matrix ι ι ℝ} {h : ι → ℝ} {L σ θ τ s t c l l' : ℝ}

structure _root_.Phi.Fx.Filt.Valid (w : Filt) : Prop where
  θ_lt : w.θ < 1
  pos : ∀ j ≤ w.m, 1 ≤ w.lam j ∧ 0 ≤ w.c j

lemma psd_sq (f : Matrix κ ν ℝ) : (f * fᵀ).PosSemidef := by simpa using psd_sandwich .one f

lemma psd_kron (h : X.PosSemidef) (h' : K.PosSemidef) : (X ⊗ₖ K).PosSemidef := by
  obtain ⟨X, rfl⟩ := psd_factor h
  --> h : (Xᵀ * X).PosSemidef  ⊢ (kroneckerMap (fun x1 x2 => x1 * x2) (Xᵀ * X) K).PosSemidef
  obtain ⟨K, rfl⟩ := psd_factor h'
  --> h' : (Kᵀ * K).PosSemidef  ⊢ (kroneckerMap (fun x1 x2 => x1 * x2) (Xᵀ * X) (Kᵀ * K)).PosSemidef
  rw [mul_kronecker_mul]; /-> ⊢ (kroneckerMap (fun x1 x2 => x1 * x2) Xᵀ Kᵀ * kroneckerMap (fun x1 x2 => x1 * x2) X K).PosSemidef -/ exact psd_sq _

lemma psd_cauchy (h : X.PosSemidef) {l : ν → ℝ} (hl : ∀ i, 0 < l i) : (of fun i j => X i j / (l i + l j)).PosSemidef := by
  refine psd_of (ext fun i j => congrArg₂ (· / ·) (h.1.apply i j) (add_comm ..)) fun x => ?_
  --> x : ν → ℝ  ⊢ 0 ≤ qf (of fun i j => X i j / (l i + l j)) x
  have p (i j) := add_pos (hl i) (hl j)
  --> p : ∀ (i j : ν), 0 < l i + l j
  have T := tendsto_finsetSum univ fun i _ => tendsto_finsetSum univ fun j _ => (Real.tendsto_exp_atBot.comp
    (Filter.tendsto_id.const_mul_atTop_of_neg (neg_neg_of_pos (p i j)))).const_mul (x i * (X i j / (l i + l j)) * x j)
  --> T : Filter.Tendsto (fun b => ∑ c, ∑ c_1, x c * (X c c_1 / (l c + l c_1)) * x c_1 * (Real.exp ∘ fun x => -(l c + l c_1) * id x) b) Filter.atTop (nhds (∑ c, ∑ c_1, x c * (X c c_1 / (l c + l c_1)) * x c_1 * 0))
  simpa [qf, bf_eq_sum] using le_of_tendsto T ((Filter.eventually_ge_atTop 0).mono fun t ht => le_of_deriv_nonpos ht
    (fun s => .fun_sum fun i _ => .fun_sum fun j _ => (hasDerivAt_exp_mul _ s).const_mul _) fun s _ _ => by
      --> t : ℝ;  ht : 0 ≤ t;  s : ℝ;  x✝¹ : 0 ≤ s;  x✝ : s ≤ t
      --> ⊢ ∑ i, ∑ i_1, x i * (X i i_1 / (l i + l i_1)) * x i_1 * (-(l i + l i_1) * Real.exp (-(l i + l i_1) * s)) ≤ 0
      refine le_of_eq_of_le ?_ (neg_nonpos.2 (qf_nonneg h fun i => x i * Real.exp (-l i * s)))
      --> ⊢ … = -qf X fun i => x i * Real.exp (-l i * s)
      simp only [qf, bf_eq_sum, ← sum_neg_distrib, neg_add, add_mul, Real.exp_add]
      --> ⊢ ∑ x_1, ∑ x_2, x x_1 * (X x_1 x_2 / (l x_1 + l x_2)) * x x_2 * (-l x_1 * (Real.exp (-l x_1 * s) * Real.exp (-l x_2 * s)) + -l x_2 * (Real.exp (-l x_1 * s) * Real.exp (-l x_2 * s))) = ∑ x_1, ∑ x_2, -(x x_1 * Real.exp (-l x_1 * s) * X x_1 x_2 * (x x_2 * Real.exp (-l x_2 * s)))
      exact sum_congr rfl fun i _ => sum_congr rfl fun j _ => by have := p i j; /-> i : ν;  x✝¹ : i ∈ univ;  j : ν;  x✝ : j ∈ univ;  this : 0 < l i + l j  ⊢ x i * (X i j / (l i + l j)) * x j * (-l i * (Real.exp (-l i * s) * Real.exp (-l j * s)) + -l j * (Real.exp (-l i * s) * Real.exp (-l j * s))) = -(x i * Real.exp (-l i * s) * X i j * (x j * Real.exp (-l j * s))) -/ field)

lemma Gram.le_known (H : Gram (Rg.dual E) A J) {f} (hf : Hom P E f) (hK : K.PosSemidef)
    (e : fᵀ * A * fᵀᵀ + Rg.lin (Rg.dual P) (Rg.dual P) K = 0) (ht : 0 ≤ t) (z) : bf (J t) (f *ᵥ z) (f *ᵥ z) ≤ bf K z z := by
  have hf : Hom (Rg.dual E) (Rg.dual P) fᵀ := by constructor <;> simp only [Rg.dual, ← transpose_mul, hf.Q, hf.R]
  have := eq_of_deriv_zero (fun s => ((H.deriv s).bf (fᵀᵀ *ᵥ z) (fᵀᵀ *ᵥ z)).fun_add ((hasD_act (Rg.dual P) (Rg.dual P) K s).bf z z))
    (fun s => by rw [← bf_sandwich, hf.act_ev hf, lin_ev, ← bf_add, ← act_add, e, ← sub_self K, act_sub, sub_self, bf_zero]) t
  --> this : bf (J t) (fᵀᵀ *ᵥ z) (fᵀᵀ *ᵥ z) + bf (act (ev (Rg.dual P) (Rg.dual P) t) K) z z = bf (J 0) (fᵀᵀ *ᵥ z) (fᵀᵀ *ᵥ z) + bf (act (ev (Rg.dual P) (Rg.dual P) 0) K) z z
  rw [H.zero, bf_zero, ev_zero, one_act, transpose_transpose, ← qf.eq_1 (act _ _)] at this
  --> this : bf (J t) (f *ᵥ z) (f *ᵥ z) + qf (act (ev (Rg.dual P) (Rg.dual P) t) K) z = 0 + bf K z z
  linear_combination this + qf_nonneg ((isCP_ev (Rg.dual P) ht).psd hK) z

def Base.ip (b : Base ι) (X : Matrix ν ν ℝ) (U V : Matrix ι ν ℝ) : ℝ := b.mass (U * X * Vᵀ)

def row (κ : Type) [DecidableEq κ] (j : ν) : Matrix ι (κ ⊕ ν × ι) ℝ := sel fun α => .inr (j, α)

lemma Gram.bound {M : Op} {g : Flux M ι} {J} (H : Gram (damp (g.sys b.S b.o) (-g.θ)) (g.source b.S * (g.source b.S)ᵀ) J)
    (hτ : g.Bound b.S b.o b.s τ) (hw : g.Valid) (c0 : 0 ≤ g.cu) (ht : 0 ≤ t) : g.cu * g.kap ^ 2 * J t (.inl (.inr b.o)) (.inl (.inr b.o))
      + ∑ i, ∑ j, g.out i j * b.ip (J t) (row _ i) (row _ j) ≤ τ := by
  have s0 : (diagonal b.s).PosSemidef := psd_of (diagonal_transpose _) fun y => (wq_nonneg b.s_pos y).trans (qf_diag ..).ge
  have o0 : g.out.PosSemidef := by
    refine (congrArg _ (ext fun i j => ?_)).mp ((psd_vec fun i => g.lor i * g.c i).add (psd_vec fun i => (1 - g.lor i) * g.c i))
    --> i j : Fin (g.m + 1)
    --> ⊢ ((vecMulVec (fun i => g.lor i * g.c ↑i) fun i => g.lor i * g.c ↑i) + vecMulVec (fun i => (1 - g.lor i) * g.c ↑i) fun i => (1 - g.lor i) * g.c ↑i) i j = g.out i j
    by_cases hi : i < g.m <;> by_cases hj : j < g.m <;> simp [Filt.out, Filt.lor, vecMulVec_apply, hi, hj]
  obtain ⟨F, G⟩ := gram (Rg.dual (damp (g.sys b.S b.o) (-g.θ))) (((psd_vec (Pi.single (.inl (.inr b.o)) 1)).smul
    (mul_nonneg c0 (sq_nonneg g.kap))).add (psd_sandwich (psd_kron o0 s0) (pr₂ _ _)ᵀ))
  --> F : ℝ → Matrix g.Row g.Row ℝ
  --> G : Gram (Rg.dual (damp (g.sys b.S b.o) (-g.θ))) ((g.cu * g.kap ^ 2) • vecMulVec (Pi.single (Sum.inl (Sum.inr b.o)) 1) (Pi.single (Sum.inl (Sum.inr b.o)) 1) + (pr₂ (Mid M ι ⊕ ι) (Fin (g.m + 1) × ι))ᵀ * kroneckerMap (fun x1 x2 => x1 * x2) g.out (diagonal b.s) * (pr₂ (Mid M ι ⊕ ι) (Fin (g.m + 1) × ι))ᵀᵀ) F
  rw [emb₂] at G
  --> G : Gram … (… + fromBlocks 0 0 0 (kroneckerMap (fun x1 x2 => x1 * x2) g.out (diagonal b.s))) F
  refine le_of_eq_of_le ?_ (hτ (F t) ⟨G.posSemidef ht, fun x => (G.nonneg ht x).trans_eq ?_, fun z => ?_⟩)
  --> ⊢ … = ((g.source b.S)ᵀ * F t * g.source b.S).trace
  · rw [trace_mul_cycle, ← psd_transpose H.psd, ← pair, ← H.dual G, pair_comm, pair_add, pair_smul, pair_vecMulVec, bf_single]
    --> ⊢ … = g.cu * g.kap ^ 2 * J t (Sum.inl (Sum.inr b.o)) (Sum.inl (Sum.inr b.o)) + pair (J t) (fromBlocks 0 0 0 (kroneckerMap (fun x1 x2 => x1 * x2) g.out (diagonal b.s)))
    simp [pair_eq_sum, Fintype.sum_prod_type, diagonal_apply, Base.ip, Base.mass, row, sel, Matrix.mul_apply, mul_sum]
    --> ⊢ ∑ x, ∑ x_1, ∑ i, g.out x x_1 * (b.s i * J t (Sum.inr (x, i)) (Sum.inr (x_1, i))) = ∑ x, ∑ x_1, ∑ x_2, J t (Sum.inr (x, x_1)) (Sum.inr (x_2, x_1)) * (g.out x x_2 * b.s x_1)
    exact sum_congr rfl fun _ _ => sum_comm.trans (sum_congr rfl fun _ _ => sum_congr rfl fun _ _ => by ring)
  --> x : g.Row → ℝ  ⊢ (long)
  · rw [← G.lin, bf_add, ← qf, qf_lin _ (psd_transpose (G.posSemidef ht)), bf_add, bf_smul, bf_vecMulVec, ← emb₂, bf_sandwich]
    simp [diss, Rg.dual, damp, qf, bf, add_mulVec, smul_mulVec, pr₂, fromCols_mulVec]; /-> ⊢ g.cu * g.kap ^ 2 * (x (Sum.inl (Sum.inr b.o)) * x (Sum.inl (Sum.inr b.o))) = g.cu * (g.kap * x (Sum.inl (Sum.inr b.o))) ^ 2 -/ ring
  --> z : Fin (g.m + 1) × ι → ℝ
  --> ⊢ (0 ⊕ᵥ z) ⬝ᵥ F t *ᵥ (0 ⊕ᵥ z) ≤ z ⬝ᵥ kroneckerMap (fun x1 x2 => x1 * x2) g.known (diagonal b.s) *ᵥ z
  have l0 (i : Fin (g.m + 1)) := sub_pos.2 (hw.1.trans_le (hw.2 i i.is_le).1)
  --> l0 : ∀ (i : Fin (g.m + 1)), 0 < g.lam ↑i - g.θ
  have k0 := psd_kron (psd_cauchy o0 l0) s0
  --> k0 : (kroneckerMap (fun x1 x2 => x1 * x2) (of fun i j => g.out i j / (g.lam ↑i - g.θ + (g.lam ↑j - g.θ))) (diagonal b.s)).PosSemidef
  simp only [← add_sub_add_comm, ← two_mul] at k0
  --> k0 : (kroneckerMap (fun x1 x2 => x1 * x2) (of fun i j => g.out i j / (g.lam ↑i + g.lam ↑j - 2 * g.θ)) (diagonal b.s)).PosSemidef
  refine le_of_eq_of_le (by blocks [bf]) ((G.le_known hom_pr₂.damp k0 ?_ ht z).trans_eq (bf.eq_1 ..))
  rw [← kron_act, act_add, act_smul, kron_act, kron_act, sandwich_vecMulVec]
  have := b.left
  --> this : Rg.lin (Rg.dual b.S) (Rg.dual b.S) (diagonal b.s) = 0  ⊢ (long)
  generalize diagonal b.s = l at this ⊢
  --> l : Matrix ι ι ℝ;  this : Rg.lin (Rg.dual b.S) (Rg.dual b.S) l = 0  ⊢ (long)
  blocks [Rg.lin, Rg.dual, damp, Filt.aux, transpose_transpose, transpose_sub, transpose_smul, ← kroneckerMap_transpose, diagonal_transpose,
    sub_mul, mul_sub, Matrix.smul_mul, Matrix.mul_smul, ← mul_kronecker_mul] at this ⊢
  --> this : b.S.Qᵀ * l + l * b.S.Q + b.S.Rᵀ * l * b.S.R = 0  ⊢ (long)
  ext ⟨i, α⟩ ⟨j, β⟩
  --> i : Fin (g.m + 1);  α : ι;  j : Fin (g.m + 1);  β : ι  ⊢ (long)
  have l1 : 0 < g.lam i + g.lam j - 2 * g.θ := by linear_combination l0 i + l0 j
  simp only [eq_neg_of_add_eq_zero_right this, Matrix.neg_apply, Matrix.add_apply, Matrix.sub_apply, Matrix.smul_apply, kroneckerMap_apply,
    diagonal_mul, mul_diagonal, of_apply, vecMulVec_apply, mulVec_single_one, col_apply, fromCols_apply_inl, Matrix.zero_apply, smul_eq_mul]
  have : g.out i j * (g.lor i * (1 - g.lor j)) = 0 ∧ g.out i j * (g.lor j * (1 - g.lor i)) = 0 := by
    by_cases hi : i < g.m <;> by_cases hj : j < g.m <;> simp [Filt.out, Filt.lor, hi, hj]
  linear_combination ((b.S.Qᵀ * l) α β * this.1 + (l * b.S.Q) α β * this.2) / (g.lam i + g.lam j - 2 * g.θ) - g.out i j * l α β * div_self l1.ne'

/-- The rows `f` of `E` form the system `W`.  They are fed by `B`, and entered by `D`. -/
structure Rows (E : Sys ν ν) (Y : Sys ν ι) (f : Matrix κ ν ℝ) (D : Sys κ ι) (B : Sys κ ν) (W : Sys κ κ) : Prop where
  sys : f * E.Q = B.Q + W.Q * f ∧ f * E.R = B.R + W.R * f
  entry : f * Y.Q = D.Q ∧ f * Y.R = D.R

lemma Rows.src {B} (k : Rows E Y f Y' B P) : f * src b.S Y h C = src b.S Y' h C := by
  simp only [Rg.src, mul_fromCols, ← Matrix.mul_assoc, Matrix.mul_add, k.2]

namespace Base

lemma ip_left : b.ip X (U + B) V = b.ip X U V + b.ip X B V ∧ b.ip X (U - B) V = b.ip X U V - b.ip X B V ∧ b.ip X (c • U) V = c * b.ip X U V := by
  simp only [ip, Matrix.add_mul, Matrix.sub_mul, Matrix.smul_mul, mass_add, mass_sub, mass_smul, and_self]

lemma ip_right : b.ip X V (U + B) = b.ip X V U + b.ip X V B ∧ b.ip X V (U - B) = b.ip X V U - b.ip X V B ∧ b.ip X V (c • U) = c * b.ip X V U := by
  simp only [ip, transpose_add, transpose_sub, transpose_smul, Matrix.mul_add, Matrix.mul_sub, Matrix.mul_smul, mass_add, mass_sub, mass_smul, and_self]

lemma ip_zero : b.ip X 0 V = 0 := by simp [ip, mass]

lemma ip_nonneg (h : X.PosSemidef) (U : Matrix ι ν ℝ) : 0 ≤ b.ip X U U := b.mass_nonneg (psd_sandwich h U)

lemma ip_lin (X) (U V : Matrix ι ν ℝ) : b.ip X (b.S.Q * U) V + b.ip X U (b.S.Q * V) + b.ip X (b.S.R * U) (b.S.R * V) = 0 := by
  simpa only [ip, lin, mass_add, transpose_mul, Matrix.mul_assoc] using b.mass_lin (X := U * X * Vᵀ)

end Base

namespace Gram

lemma ip_mono (H : Gram E A J) (hs : 0 ≤ s) (ht : s ≤ t) (U) : b.ip (J s) U U ≤ b.ip (J t) U U :=
  (b.mass_le (.sandwich (fun y => by simpa only [qf, one_mul] using H.mono hs ht y) U)).trans_eq (one_mul _)

variable (H : Gram (damp E (-θ)) (src b.S Y h C * (src b.S Y h C)ᵀ) J)
include H

lemma rate (t U V) : b.ip (act (ev (damp E (-θ)) (damp E (-θ)) t) (src b.S Y h C * (src b.S Y h C)ᵀ)) U V = b.ip (J t) (U * E.Q - -θ • U) V
    + b.ip (J t) U (V * E.Q - -θ • V) + b.ip (J t) (U * E.R) (V * E.R) + b.mass (U * src b.S Y h C * (V * src b.S Y h C)ᵀ) := by
  have (U : Matrix ι ν ℝ) : U * E.Q - -θ • U = U * (damp E (-θ)).Q := by simp only [damp, Matrix.mul_sub, Matrix.mul_smul, Matrix.mul_one]
  simp only [this, ← H.lin, Base.ip, Rg.lin, Matrix.add_mul, Matrix.mul_add, b.mass_add, transpose_mul, Matrix.mul_assoc]; /-> ⊢ b.mass (U * ((damp E (-θ)).Q * (J t * Vᵀ))) + b.mass (U * (J t * ((damp E (-θ)).Qᵀ * Vᵀ))) + b.mass (U * ((damp E (-θ)).R * (J t * ((damp E (-θ)).Rᵀ * Vᵀ)))) + b.mass (U * (src b.S Y h C * ((src b.S Y h C)ᵀ * Vᵀ))) = b.mass (U * ((damp E (-θ)).Q * (J t * Vᵀ))) + b.mass (U * (J t * ((damp E (-θ)).Qᵀ * Vᵀ))) + b.mass (U * (E.R * (J t * (E.Rᵀ * Vᵀ)))) + b.mass (U * (src b.S Y h C * ((src b.S Y h C)ᵀ * Vᵀ))) -/ rfl

lemma kyp {ρ : Fin w.m → Matrix ι ν ℝ} (k : ∀ j, Rows E Y (ρ j) ⟨D, 0⟩ ⟨B, 0⟩ (damp b.S (w.lam j))) (hw : w.Valid) (e : w.θ = θ) (ht : 0 ≤ t) :
    ∑ j, w.wt.K j.1 * b.ip (J t) (ρ j) (ρ j) ≤ ∑ i, ∑ j, w.c i.1 * w.c j.1 * b.ip (J t) (ρ i) (ρ j) := by
  have sym {x y : Fin w.m → Fin w.m → ℝ} (h : ∀ i j, x i j + x j i ≤ y i j + y j i) : ∑ i, ∑ j, x i j ≤ ∑ i, ∑ j, y i j := by
    have := sum_le_sum (s := univ) fun i _ => sum_le_sum (s := univ) fun j _ => h i j
    --> this : ∑ i, ∑ i_1, (x i i_1 + x i_1 i) ≤ ∑ i, ∑ i_1, (y i i_1 + y i_1 i)
    simp only [sum_add_distrib] at this
    --> this : ∑ x_1, ∑ x_2, x x_1 x_2 + ∑ x_1, ∑ x_2, x x_2 x_1 ≤ ∑ x, ∑ x_1, y x x_1 + ∑ x, ∑ x_1, y x_1 x
    linear_combination (this + sum_comm (s := univ) (t := univ) (f := x) - sum_comm (s := univ) (t := univ) (f := y)) / 2
  simp only [Filt.wt, sum_range, mul_sum, sum_mul, e]
  --> ⊢ ∑ x, ∑ i, 2 * (w.lam ↑x - θ) * (w.c ↑x * w.c ↑i / (w.lam ↑x + w.lam ↑i - 2 * θ)) * b.ip (J t) (ρ x) (ρ x) ≤ …
  refine sym fun i j => ?_
  --> i j : Fin w.m
  --> ⊢ 2 * (w.lam ↑i - θ) * (w.c ↑i * w.c ↑j / (w.lam ↑i + w.lam ↑j - 2 * θ)) * b.ip (J t) (ρ i) (ρ i) + 2 * (w.lam ↑j - θ) * (w.c ↑j * w.c ↑i / (w.lam ↑j + w.lam ↑i - 2 * θ)) * b.ip (J t) (ρ j) (ρ j) ≤ … + w.c ↑j * w.c ↑i * b.ip (J t) (ρ j) (ρ i)
  have := b.ip_nonneg ((isCP_ev (damp E (-θ)) ht).psd H.psd) (ρ i - ρ j)
  --> this : 0 ≤ b.ip (act (ev (damp E (-θ)) (damp E (-θ)) t) (src b.S Y h C * (src b.S Y h C)ᵀ)) (ρ i - ρ j) (ρ i - ρ j)
  simp only [b.ip_left (c := 0), b.ip_right (c := 0)] at this
  --> this : 0 ≤ b.ip … (ρ i) (ρ i) - b.ip (act (ev (damp E (-θ)) (damp E (-θ)) t) (src b.S Y h C * (src b.S Y h C)ᵀ)) (ρ i) (ρ j) - (b.ip (act (ev (damp E (-θ)) (damp E (-θ)) t) (src b.S Y h C * (src b.S Y h C)ᵀ)) (ρ j) (ρ i) - b.ip (act (ev (damp E (-θ)) (damp E (-θ)) t) (src b.S Y h C * (src b.S Y h C)ᵀ)) (ρ j) (ρ j))
  simp only [H.rate] at this
  simp only [(k _).1, (k _).src, damp, Matrix.sub_mul, Matrix.smul_mul, Matrix.one_mul, zero_add, b.ip_left (c := 0), b.ip_right (c := 0),
    (b.ip_left (B := B)).2.2, (b.ip_right (B := B)).2.2] at this
  obtain ⟨i1, i0⟩ := hw.2 i i.2.le
  --> i1 : 1 ≤ w.lam ↑i;  i0 : 0 ≤ w.c ↑i
  obtain ⟨j1, j0⟩ := hw.2 j j.2.le
  --> j1 : 1 ≤ w.lam ↑j;  j0 : 0 ≤ w.c ↑j
  have l : 0 < w.lam i + w.lam j - 2 * θ := by linear_combination i1 + j1 + 2 * hw.1 - 2 * e
  have T (i j) := b.ip_lin (J t) (ρ i) (ρ j)
  --> T : ∀ (i j : Fin w.m), b.ip (J t) (b.S.Q * ρ i) (ρ j) + b.ip (J t) (ρ i) (b.S.Q * ρ j) + b.ip (J t) (b.S.R * ρ i) (b.S.R * ρ j) = 0
  linear_combination w.c i * w.c j / (w.lam i + w.lam j - 2 * θ) * (this + T i i + T j j - T i j - T j i)
    + w.c i * w.c j * (b.ip (J t) (ρ i) (ρ j) + b.ip (J t) (ρ j) (ρ i)) * div_self l.ne'

lemma const (k : Rows E Y U ⟨0, D⟩ ⟨0, B⟩ ⟨-l • 1, 0⟩) (hτ : ∀ t, L ≤ t → c * b.ip (J t) U U ≤ τ) (L0 : 0 ≤ L) (c0 : 0 ≤ c) (l0 : 0 ≤ l)
    (θ0 : 0 ≤ θ) : c * (b.ip (diagonal (h ^ 2)) D D + b.ip (J L) B B) ≤ 2 * l * τ := le_of_not_gt fun e => by
  --> ⊢ False
  obtain ⟨ε, ε0, e⟩ := exists_pos_add_of_lt' e
  --> ε : ℝ;  ε0 : 0 < ε;  e : 2 * l * τ + ε = c * (b.ip (diagonal (h ^ 2)) D D + b.ip (J L) B B)
  have p (X) : b.ip X U U = pair (Uᵀ * (diagonal b.s * U)) X := by
    rw [Base.ip, b.mass_eq, pair, pair, ← Matrix.mul_assoc, trace_mul_comm]; /-> ⊢ (Uᵀ * ((diagonal b.s)ᵀ * (U * X))).trace = ((Uᵀ * (diagonal b.s * U))ᵀ * X).trace -/ simp only [transpose_mul, transpose_transpose, Matrix.mul_assoc]
  have h0 := mul_nonneg c0 (b.ip_nonneg (H.posSemidef L0) U)
  --> h0 : 0 ≤ c * b.ip (J L) U U
  have hL : L ≤ L + (τ + 1) / ε := le_add_of_nonneg_right (by have := h0.trans (hτ L le_rfl); /-> this : 0 ≤ τ  ⊢ 0 ≤ (τ + 1) / ε -/ positivity)
  have := le_of_deriv_nonneg (fun s => (((H.deriv s).pair (Uᵀ * (diagonal b.s * U))).const_mul c).fun_sub ((hasDerivAt_id' s).const_mul ε))
    (fun t ht => ?_) hL
  --> this : c * pair (Uᵀ * (diagonal b.s * U)) (J L) - ε * L ≤ c * pair (Uᵀ * (diagonal b.s * U)) (J (L + (τ + 1) / ε)) - ε * (L + (τ + 1) / ε)
  · rw [← p, ← p] at this
    --> this : c * b.ip (J L) U U - ε * L ≤ c * b.ip (J (L + (τ + 1) / ε)) U U - ε * (L + (τ + 1) / ε)
    exact one_pos.not_ge (α := ℝ) (by linear_combination this + h0 + hτ _ hL - (τ + 1) * div_self ε0.ne')
  --> t : ℝ;  ht : L ≤ t
  --> ⊢ 0 ≤ c * pair (Uᵀ * (diagonal b.s * U)) (act (ev (damp E (-θ)) (damp E (-θ)) t) (src b.S Y h C * (src b.S Y h C)ᵀ)) - ε * 1
  have : b.ip (diagonal (h ^ 2)) D D ≤ b.mass (src b.S ⟨0, D⟩ h C * (src b.S ⟨0, D⟩ h C)ᵀ) := by
    blocks [src, b.mass_add]
    --> ⊢ b.ip (diagonal (h ^ 2)) D D ≤ b.mass (D * diagonal h * (D * diagonal h)ᵀ) + b.mass (D * diagonal (h ^ 2) * b.S.Rᵀ * C * (D * diagonal (h ^ 2) * b.S.Rᵀ * C)ᵀ)
    grw [← le_add_of_nonneg_right (b.mass_nonneg (psd_sq _))]
    --> ⊢ b.ip (diagonal (h ^ 2)) D D ≤ b.mass (D * diagonal h * (D * diagonal h)ᵀ)
    simp only [Base.ip, ← diagonal_pow, sq (diagonal h), transpose_mul, diagonal_transpose, mul_assoc, le_rfl]
  simp only [← p, H.rate, k.1, k.src, Matrix.smul_mul, Matrix.one_mul, Matrix.zero_mul, zero_add, add_zero, b.ip_left (c := 0),
    b.ip_right (c := 0), (b.ip_left (B := B)).2.2, (b.ip_right (B := B)).2.2]
  --> ⊢ 0 ≤ c * (-l * b.ip (J t) U U - -θ * b.ip (J t) U U + (-l * b.ip (J t) U U - -θ * b.ip (J t) U U) + b.ip (J t) B B + b.mass (src b.S { Q := 0, R := D } h C * (src b.S { Q := 0, R := D } h C)ᵀ)) - ε * 1
  linear_combination e + 2 * l * hτ t ht + c * (this + H.ip_mono (b := b) L0 ht B + 2 * θ * b.ip_nonneg (H.posSemidef (L0.trans ht)) U)

end Gram

lemma fromCols_add (A A' : Matrix ι κ ℝ) : fromCols A U + fromCols A' V = fromCols (A + A') (U + V) := by ext _ (_ | _) <;> rfl

lemma Map.extend {v v' W} {B : Sys ι κ} (h : Map E v P v' f) (k : U * E.Q = B.Q * f + W.Q * U ∧ U * E.R = B.R * f + W.R * U ∧ U *ᵥ v = 0) :
    Map E v (tri P B W) (Sum.elim v' 0) (fromRows f U) := by refine ⟨⟨?_, ?_⟩, ?_, ?_⟩ <;> blocks [h.Q, h.R, k, h.map, h.comap]

lemma Start.flux (k : Start b L σ w.θ h C) (H : Gram (damp E (-w.θ)) (src b.S Y h C * (src b.S Y h C)ᵀ) J) (hw : w.Valid)
    {B B' : Matrix ι κ ℝ} {ρ : Fin (w.m + 1) → Matrix ι ν ℝ} (hf : Rows E Y f Y' ⟨0, 0⟩ P)
    (hρ : ∀ j, Rows E Y (ρ j) ⟨w.lor j • D, (1 - w.lor j) • D⟩ ⟨w.lor j • (B * f), (1 - w.lor j) • (B * f)⟩
      ⟨w.lor j • b.S.Q - w.lam j • 1, w.lor j • b.S.R⟩) (c0 : 0 ≤ c)
    (hτ : ∀ t, 0 ≤ t → c * b.ip (J t) (B' * f) (B' * f) + ∑ i, ∑ j, w.out i j * b.ip (J t) (ρ i) (ρ j) ≤ τ)
    {Q R : Matrix (ι ⊕ κ) (ι ⊕ κ) ℝ} (hQ : pr₁ ι κ * Q = fromCols 0 B') (hR : pr₁ ι κ * R = fromCols D B) (hl : l ^ 2 ≤ 1) :
    let W := dsum (tri b.S Y' P) (b.cut (tri b.S Y' P) (Sum.elim b.u 0))
    ringFlux L w.wt W (dif R R) + c * ringSq L W (dif Q (Q + vecMulVec (Sum.elim b.u 0) (l • (pr₁ ι κ * Q)ᵀ *ᵥ b.u)))
      ≤ 1.01 * b.amp ^ 2 * Real.exp (σ * L) * τ := by
  intro W
  --> W : Sys ((ι ⊕ κ) ⊕ ι ⊕ κ) ((ι ⊕ κ) ⊕ ι ⊕ κ)
  --> ⊢ ringFlux L w.wt W (dif R R) + c * ringSq L W (dif Q (Q + vecMulVec (b.u ⊕ᵥ 0) (l • (pr₁ ι κ * Q)ᵀ *ᵥ b.u))) ≤ 1.01 * b.amp ^ 2 * Real.exp (σ * L) * τ
  have θ0 := k.θ_pos
  --> θ0 : 0 < w.θ
  have len : 50 ≤ L := le_of_add_le_of_nonneg_left k.len (by positivity)
  have L0 : 0 ≤ L := by positivity
  have m : Map (tri b.S Y E) (Sum.elim b.u 0) (tri b.S Y' P) (Sum.elim b.u 0) (fromBlocks 1 0 0 f) := by
    refine ⟨⟨?_, ?_⟩, ?_, ?_⟩ <;> blocks [hf.1, hf.2]
  have dir {R : Matrix (ι ⊕ κ) (ι ⊕ κ) ℝ} {D B l} (e : pr₁ ι κ * R = fromCols D B) := Cost.direct (c := l)
    (m.obs (b := b) (π := fromCols D (B * f)) (O := pr₁ ι κ * R) (by rw [e]; blocks []) ▸ k.cost H D (B * f)) map_pr₁
  --> dir : ∀ {R : Matrix (ι ⊕ κ) (ι ⊕ κ) ℝ} {D : Matrix ι ι ℝ} {B : Matrix ι κ ℝ} {l : ℝ}, pr₁ ι κ * R = D.fromCols B → l ^ 2 ≤ 1 → ringSq L (dsum (tri b.S Y' P) (b.cut (tri b.S Y' P) (b.u ⊕ᵥ 0))) (dif R (R + vecMulVec (b.u ⊕ᵥ 0) (l • (pr₁ ι κ * R)ᵀ *ᵥ b.u))) ≤ b.amp ^ 2 * (1.009 * Real.exp (σ * L) * b.mass (D * diagonal (h ^ 2) * Dᵀ + B * f * J L * (B * f)ᵀ))
  have r (j : Fin w.m) : Rows E Y (ρ j.castSucc) ⟨D, 0⟩ ⟨B * f, 0⟩ (damp b.S (w.lam j)) := by simpa [Filt.lor] using! hρ j.castSucc
  have J0 := b.ip_nonneg (H.posSemidef L0)
  --> J0 : ∀ (U : Matrix ι ν ℝ), 0 ≤ b.ip (J L) U U
  have K0 (j : Fin w.m) : 0 ≤ w.wt.K j := have ⟨j1, j0⟩ := hw.2 j j.2.le
    mul_nonneg (by linear_combination 2 * (j1 + hw.1.le)) (sum_nonneg fun i hi => have ⟨i1, i0⟩ := hw.2 i (mem_range_le hi)
      div_nonneg (mul_nonneg j0 i0) (by linear_combination i1 + j1 + 2 * hw.1.le))
  have l0 := one_pos.trans_le (hw.2 _ le_rfl).1
  --> l0 : 0 < w.lam w.m
  have h0 := H.const (U := ρ (.last _)) (D := D) (B := B * f) (by simpa [Filt.lor] using hρ (.last _))
    (τ := τ - (c * b.ip (J L) (B' * f) (B' * f) + ∑ j : Fin _, w.wt.K j * b.ip (J L) (ρ j.castSucc) (ρ j.castSucc))) (fun t ht => by
      --> t : ℝ;  ht : L ≤ t
      --> ⊢ w.c w.m ^ 2 * b.ip (J t) (ρ (Fin.last w.m)) (ρ (Fin.last w.m)) ≤ τ - (c * b.ip (J L) (B' * f) (B' * f) + ∑ j, w.wt.K ↑j * b.ip (J L) (ρ j.castSucc) (ρ j.castSucc))
      grw [le_sub_iff_add_le', ← hτ t (L0.trans ht), H.ip_mono L0 ht (B' * f), sum_le_sum fun j _ => mul_le_mul_of_nonneg_left
        (H.ip_mono (b := b) L0 ht (ρ j.castSucc)) (K0 j), H.kyp r hw rfl (L0.trans ht)]
      --> ⊢ c * b.ip (J t) (B' * f) (B' * f) + ∑ i, ∑ j, w.c ↑i * w.c ↑j * b.ip (J t) (ρ i.castSucc) (ρ j.castSucc) + … ≤ c * b.ip (J t) (B' * f) (B' * f) + ∑ i, ∑ j, w.out i j * b.ip (J t) (ρ i) (ρ j)
      simp [Fin.sum_univ_castSucc, Filt.out, sq, add_assoc, (Fin.is_lt _).not_ge]) L0 (sq_nonneg (w.c w.m)) l0.le θ0.le
  --> h0 : w.c w.m ^ 2 * (b.ip (diagonal (h ^ 2)) D D + b.ip (J L) (B * f) (B * f)) ≤ 2 * w.lam w.m * (τ - (c * b.ip (J L) (B' * f) (B' * f) + ∑ j, w.wt.K ↑j * b.ip (J L) (ρ j.castSucc) (ρ j.castSucc)))
  have h1 := dir hQ hl
  --> h1 : ringSq L (dsum (tri b.S Y' P) (b.cut (tri b.S Y' P) (b.u ⊕ᵥ 0))) (dif Q (Q + vecMulVec (b.u ⊕ᵥ 0) (l • (pr₁ ι κ * Q)ᵀ *ᵥ b.u))) ≤ b.amp ^ 2 * (1.009 * Real.exp (σ * L) * b.mass (0 * diagonal (h ^ 2) * 0ᵀ + B' * f * J L * (B' * f)ᵀ))
  have h2 := dir hR (l := 0) (by simp)
  --> h2 : ringSq L (dsum (tri b.S Y' P) (b.cut (tri b.S Y' P) (b.u ⊕ᵥ 0))) (dif R (R + vecMulVec (b.u ⊕ᵥ 0) (0 • (pr₁ ι κ * R)ᵀ *ᵥ b.u))) ≤ b.amp ^ 2 * (1.009 * Real.exp (σ * L) * b.mass (D * diagonal (h ^ 2) * Dᵀ + B * f * J L * (B * f)ᵀ))
  rw [zero_smul, vecMulVec_zero, add_zero] at h2
  --> h2 : ringSq L … (dif R R) ≤ …
  have h3 (j : Fin w.m) : w.wt.K j * ringSq L (dbl W ⟨dif R R, 0⟩ (w.lam j)) (seam _) / (1 - Real.exp (-(w.lam j * L))) ^ 2
      ≤ 1.01 * b.amp ^ 2 * Real.exp (σ * L) * (w.wt.K j * b.ip (J L) (ρ j.castSucc) (ρ j.castSucc)) := by
    have l1 := (hw.2 j j.2.le).1
    --> l1 : 1 ≤ w.lam ↑j
    have C := k.cost H 0 (ρ j.castSucc)
    --> k : Start b L σ w.θ h C✝;  H : Gram (damp E (-w.θ)) (src b.S Y h C✝ * (src b.S Y h C✝)ᵀ) J
    --> C : Cost b L (b.obs (tri b.S Y E) (b.u ⊕ᵥ 0) (fromCols 0 (ρ j.castSucc))) (1.009 * Real.exp (σ * L) * b.mass (0 * diagonal (h ^ 2) * 0ᵀ + ρ j.castSucc * J L * (ρ j.castSucc)ᵀ))
    rw [b.mass_add, ← Base.ip, ← Base.ip, b.ip_zero, (m.extend (U := fromCols 0 (ρ j.castSucc)) (B := ⟨pr₁ ι κ * R, 0⟩)
      (W := damp b.S (w.lam j)) (by rw [hR]; blocks [(r j).1, (r j).2, fromCols_add, and_self])).obs (O := pr₂ _ ι) (by blocks [])] at C
    --> C : Cost b L (b.obs (tri (tri b.S Y' P) { Q := pr₁ ι κ * R, R := 0 } (damp b.S (w.lam ↑j))) (b.u ⊕ᵥ 0 ⊕ᵥ 0) (pr₂ (ι ⊕ κ) ι)) (1.009 * Real.exp (σ * L) * (0 + b.ip (J L) (ρ j.castSucc) (ρ j.castSucc)))
    have e : Real.exp (-(w.lam j * L)) ≤ 1 / 4096 := by
      grw [← l1, ← len, Real.exp_neg, ← Real.pow_div_factorial_le_exp _ (by positivity) 3]; /-> ⊢ ((1 * 50) ^ 3 / ↑(Nat.factorial 3))⁻¹ ≤ 1 / 4096 -/ norm_num [Nat.factorial]
    have := K0 j; have := ringSq_nonneg (dbl W ⟨dif R R, 0⟩ (w.lam j)) (seam _) L0
    --> this✝ : 0 ≤ w.wt.K ↑j
    --> this : 0 ≤ ringSq L (dbl W { Q := dif R R, R := 0 } (w.lam ↑j)) (seam ((ι ⊕ κ) ⊕ ι ⊕ κ))
    grw [← le_trans (show (1009 / 1010 : ℝ) ≤ _ by norm_num) (pow_le_pow_left₀ (by norm_num) (sub_le_sub_left e 1) 2), C.lorentz map_pr₁ l1]
    --> ⊢ w.wt.K ↑j * (b.amp ^ 2 * (1.009 * Real.exp (σ * L) * (0 + …))) / (1009 / 1010) ≤ 1.01 * b.amp ^ 2 * Real.exp (σ * L) * (w.wt.K ↑j * b.ip (J L) (ρ j.castSucc) (ρ j.castSucc))
    apply le_of_eq; /-> ⊢ w.wt.K ↑j * (b.amp ^ 2 * (1.009 * Real.exp (σ * L) * (0 + b.ip (J L) (ρ j.castSucc) (ρ j.castSucc)))) / (1009 / 1010) = 1.01 * b.amp ^ 2 * Real.exp (σ * L) * (w.wt.K ↑j * b.ip (J L) (ρ j.castSucc) (ρ j.castSucc)) -/ ring
  --> h3 : ∀ (j : Fin w.m), w.wt.K ↑j * ringSq L (dbl W { Q := dif R R, R := 0 } (w.lam ↑j)) (seam ((ι ⊕ κ) ⊕ ι ⊕ κ)) / (1 - Real.exp (-(w.lam ↑j * L))) ^ 2 ≤ 1.01 * b.amp ^ 2 * Real.exp (σ * L) * (w.wt.K ↑j * b.ip (J L) (ρ j.castSucc) (ρ j.castSucc))
  replace h3 : ringFlux L w.wt W (dif R R) ≤ _ / _ * _ + ∑ j : Fin w.m, _ := add_le_add le_rfl ((sum_range _).trans_le (sum_le_sum (s := @univ (Fin w.m) _) fun j _ => h3 j :))
  --> h3 : ringFlux L w.wt W (dif R R) ≤ w.c w.m ^ 2 / (2 * w.lam w.m) * ringSq L W (dif R R) + ∑ j, …
  simp only [b.mass_add, ← Base.ip.eq_1, b.ip_zero, ← mul_sum] at h1 h2 h3
  --> h1 : … ≤ b.amp ^ 2 * (1.009 * Real.exp (σ * L) * (0 + b.ip (J L) (B' * f) (B' * f)))
  --> h2 : … ≤ b.amp ^ 2 * (1.009 * Real.exp (σ * L) * (b.ip (diagonal (h ^ 2)) D D + b.ip (J L) (B * f) (B * f)))
  --> h3 : ringFlux L w.wt W (dif R R) ≤ … + 1.01 * b.amp ^ 2 * Real.exp (σ * L) * ∑ i, w.wt.K ↑i * b.ip (J L) (ρ i.castSucc) (ρ i.castSucc)
  linear_combination h3 + c * h1 + w.c w.m ^ 2 / (2 * w.lam w.m) * h2 + b.amp ^ 2 * Real.exp (σ * L) * (1.01 * (div_le_iff₀' (by positivity)).2 h0
    + (c * J0 (B' * f) + w.c w.m ^ 2 / (2 * w.lam w.m) * (J0 (B * f) + b.ip_nonneg (X := diagonal (h ^ 2))
      (by simpa [sq] using! psd_sq (diagonal h)) D)) / 1000)

end
end Phi.Rg
end

section -- Phi.Rg.Main
/-! # The flux.  The rings that never pass through the hub are bounded crudely, without the gauge. -/

namespace Phi.Rg
noncomputable section
open Matrix Kronecker Finset Fx

attribute [local irreducible] ev act lin qf bf Base.mass ringSq ringFlux mps

variable {ι κ ν : Type} [Fintype ι] [DecidableEq ι] [Fintype κ] [DecidableEq κ] [Fintype ν] [DecidableEq ν]
  {b : Base ι} {P : Sys κ κ} {W : Sys ν ν} {M : Op} {g : Flux M ι} {n : ℕ → ℝ} {L σ τ ρ G : ℝ}

lemma Hom.split {T} (h : Hom P W T) {v w y ψ} (hv : w ᵥ* T = v) (E : Sys κ ν) (F : Matrix κ κ ℝ) (hψ : ψ ᵥ* T = (b.a / 2) • v ᵥ* F - y)
    {Q R} (hQ : E.Q * T + (F * P.Q - P.Q * F) = Q) (hR : E.R * T + (F * P.R - P.R * F) = R) (n N) :
    tangent n N W ⟨T * E.Q, T * E.R⟩ = tangent n N (dsum P (b.cut P v)) ⟨dif Q (Q + vecMulVec v y), dif R R⟩
      + tangent n N (kill W (T *ᵥ v) ((b.a / 2) • w)) ⟨T * (E.Q + vecMulVec (F *ᵥ v) ((b.a / 2) • w) - vecMulVec v ψ), T * E.R⟩ := by
  obtain ⟨f, f', g, g', hf, hf', e, e1, e2⟩ := isDif_dbl (P := P) (K := b.cut P v) (lam := 0) ⟨Q, R⟩ ⟨Q + vecMulVec v y, R⟩
  --> f f' : Matrix (κ ⊕ κ) ((κ ⊕ κ) ⊕ κ ⊕ κ) ℝ;  g g' : Matrix ((κ ⊕ κ) ⊕ κ ⊕ κ) (κ ⊕ κ) ℝ
  --> hf : Hom (dbl (dsum P (b.cut P v)) { Q := dif { Q := Q, R := R }.Q { Q := Q + vecMulVec v y, R := R }.Q, R := dif { Q := Q, R := R }.R { Q := Q + vecMulVec v y, R := R }.R } 0) (dbl P { Q := Q, R := R } 0) f
  --> hf' : Hom (dbl (dsum P (b.cut P v)) { Q := dif { Q := Q, R := R }.Q { Q := Q + vecMulVec v y, R := R }.Q, R := dif { Q := Q, R := R }.R { Q := Q + vecMulVec v y, R := R }.R } 0) (dbl (b.cut P v) { Q := Q + vecMulVec v y, R := R } 0) f'
  --> e : seam (κ ⊕ κ) + g' * f' = g * f;  e1 : f * g = seam κ;  e2 : f' * g' = seam κ
  rw [← Mp.tangent_natural n N T h.Q h.R, Mp.sameTangent_gauge (D' := ⟨Q, R⟩) F hQ.symm hR.symm (D := ⟨_, _⟩),
    ← Mp.tangent_natural n N (P := b.cut P v) (P' := kill ..) T ?_ h.R,
    Mp.sameTangent_gauge (P := b.cut P v) (D' := ⟨Q + vecMulVec v y, R⟩) F ?_ hR.symm (D := ⟨_, _⟩)]
  --> ⊢ tangent n N P { Q := Q, R := R } = … + tangent n N (b.cut P v) { Q := Q + vecMulVec v y, R := R }
  · rw [tangent, ← e1, ← Mp.mps_natural n N f hf.Q hf.R, ← e, Mp.mps_add, Mp.mps_natural n N f' hf'.Q hf'.R, e2]; /-> ⊢ mps n N (dbl (dsum P (b.cut P v)) { Q := dif { Q := Q, R := R }.Q { Q := Q + vecMulVec v y, R := R }.Q, R := dif { Q := Q, R := R }.R { Q := Q + vecMulVec v y, R := R }.R } 0) (seam (κ ⊕ κ)) + mps n N (dbl (b.cut P v) { Q := Q + vecMulVec v y, R := R } 0) (seam κ) = … -/ rfl
  --> ⊢ { Q := Q + vecMulVec v y, R := R }.Q = { Q := … * T, R := E.R * T }.Q + (F * (b.cut P v).Q - (b.cut P v).Q * F)
  all_goals simp only [Base.cut, kill, Matrix.mul_sub, Matrix.sub_mul, Matrix.add_mul, h.Q, mul_vecMulVec, vecMulVec_mul, smul_vecMul, hv, hψ,
    ← hQ, vecMulVec_sub]
  --> ⊢ E.Q * T + (F * P.Q - P.Q * F) + vecMulVec v y = E.Q * T + vecMulVec (F *ᵥ v) ((b.a / 2) • v) - (vecMulVec v ((b.a / 2) • v ᵥ* F) - vecMulVec v y) + (F * P.Q - vecMulVec (F *ᵥ v) ((b.a / 2) • v) - (P.Q * F - vecMulVec v ((b.a / 2) • v ᵥ* F)))
  abel

lemma ungauge {p : Matrix ν ι ℝ} {q : Matrix ν κ ℝ} {A : Matrix ν ν ℝ} {E : Matrix ι ν ℝ} {S : Matrix ι ι ℝ} {Y : Matrix κ ι ℝ} {N : Matrix κ κ ℝ} {G X}
    (h : A * p = p * S + q * Y ∧ A * q = q * N) (h' : E * p = G ∧ E * q = X) (Z : Matrix κ ι ℝ) (f X' : Matrix ι κ ℝ) (Za G' W : Matrix ι ι ℝ)
    {T φ} {e : Matrix (ι ⊕ κ ⊕ ι) ι ℝ} (hT : fromCols (p + q * Z) (fromCols q (0 : Matrix ν ι ℝ)) = T)
    (hφ : fromCols (-Za) (fromCols f (-1 : Matrix ι ι ℝ)) = φ) (he : pr₁ ι (κ ⊕ ι) * e = 1) :
    let P := fromBlocks S 0 (fromRows (Y + (N * Z - Z * S)) G') (fromBlocks N 0 X' W)
    ∃ D, e * E * T + (e * φ * P - P * (e * φ)) = D ∧ T * P = A * T ∧ pr₁ ι (κ ⊕ ι) * D
      = fromCols (G + X * Z + f * (Y + (N * Z - Z * S)) + (S * Za - Za * S) - G') (fromCols (X + (f * N - S * f) - X') (S - W)) := by
  intro P
  --> P : Matrix (ι ⊕ κ ⊕ ι) (ι ⊕ κ ⊕ ι) ℝ
  --> ⊢ ∃ D, e * E * T + (e * φ * P - P * (e * φ)) = D ∧ T * P = A * T ∧ pr₁ ι (κ ⊕ ι) * D = (G + X * Z + f * (Y + (N * Z - Z * S)) + (S * Za - Za * S) - G').fromCols ((X + (f * N - S * f) - X').fromCols (S - W))
  refine ⟨_, rfl, ?_⟩
  --> ⊢ T * P = A * T ∧ pr₁ ι (κ ⊕ ι) * (e * E * T + (e * φ * P - P * (e * φ))) = …
  simp only [Matrix.mul_add, Matrix.mul_sub, ← Matrix.mul_assoc (pr₁ ι (κ ⊕ ι)), he, Matrix.mul_assoc e]
  --> ⊢ T * P = A * T ∧ 1 * (E * T) + (1 * (φ * P) - pr₁ ι (κ ⊕ ι) * P * (e * φ)) = (G + X * Z + (f * Y + (f * (N * Z) - f * (Z * S))) + (S * Za - Za * S) - G').fromCols …
  rw [show pr₁ ι (κ ⊕ ι) * P = S * pr₁ ι (κ ⊕ ι) by blocks [P], Matrix.mul_assoc, ← Matrix.mul_assoc _ e, he]
  --> ⊢ T * P = A * T ∧ 1 * (E * T) + (1 * (φ * P) - S * (1 * φ)) = …
  blocks [P, ← hT, ← hφ, Matrix.mul_add, Matrix.add_mul, Matrix.mul_sub, ← Matrix.mul_assoc, h, h', Matrix.neg_mul, Matrix.mul_neg]
  --> ⊢ (p * S + q * Z * S + (q * Y + (q * N * Z - q * Z * S))).fromCols ((q * N).fromCols 0) = (p * S + q * Y + q * N * Z).fromCols ((q * N).fromCols 0) ∧ (G + X * Z).fromCols (X.fromCols 0) + ((-(Za * S) + (f * Y + (f * N * Z - f * Z * S) + -G')).fromCols ((f * N + -X').fromCols (-W)) - (-(S * Za)).fromCols ((S * f).fromCols (-S))) = (G + X * Z + (f * Y + (f * N * Z - f * Z * S)) + (S * Za - Za * S) - G').fromCols …
  refine ⟨congrArg (fromCols · _) (by abel), ?_⟩
  --> ⊢ (G + X * Z).fromCols (X.fromCols 0) + ((-(Za * S) + (f * Y + (f * N * Z - f * Z * S) + -G')).fromCols ((f * N + -X').fromCols (-W)) - (-(S * Za)).fromCols ((S * f).fromCols (-S))) = (G + X * Z + (f * Y + (f * N * Z - f * Z * S)) + (S * Za - Za * S) - G').fromCols ((X + (f * N - S * f) - X').fromCols (S - W))
  ext _ (_ | _ | _) <;> simp only [Matrix.add_apply, Matrix.sub_apply, Matrix.neg_apply, Matrix.zero_apply, fromCols_apply_inl, fromCols_apply_inr] <;> ring

def emb (M : Op) (ι : Type) [DecidableEq ι] : Matrix (Mid M ι) (M.Ix ι) ℝ := sel fun p => (p.1.succ, p.2)

def Cols (A : Matrix ν (M.Ix ι) ℝ) (X : Matrix ν ι ℝ) (Y : Matrix ν (Mid M ι) ℝ) : Prop := A * (M.proj ι)ᵀ = X ∧ A * (emb M ι)ᵀ = Y

/-- Very crude bounds, which end in the number `G`. -/
structure Crude (b : Base ι) (g : Flux M ι) (n : ℕ → ℝ) (ρ G : ℝ) : Prop extends Weights M n where
  exit : M.cA 0 = 0 ∧ M.cC 0 = 0
  jump : ∀ y, qf b.F (b.S.Rᵀ *ᵥ y) ≤ ρ ^ 2 * qf b.F y
  col : 40000 * b.k₀ * wq (fun p : Mid M ι => n (p.1 + 1))⁻¹ (g.Z · b.o) ≤ 1
  Q : 4 * (g.e ^ 2 + (∑ i : Fin M.m, n (i + 1) * M.cA (i + 1) ^ 2) * ρ ^ 2 + b.k₀ * wq 1 (g.Za · b.o)
    + b.k₁ * (wq 1 ((g.Za + g.f * g.Z) b.o) + wq (fun p : Mid M ι => n (p.1 + 1)) (g.f b.o))) ≤ G
  R : M.cN ^ 2 * ρ ^ 2 + ∑ i : Fin M.m, n (i + 1) * M.cC (i + 1) ^ 2 ≤ G

lemma Crude.le (c : Crude b g n ρ G) (L0 : 0 ≤ L) :
    let w := (M.proj ι)ᵀ *ᵥ b.u
    let v := w + (emb M ι)ᵀ *ᵥ (g.Z · b.o)
    let ok B := ringSq L (kill (M.sys b.S) v ((b.a / 2) • w)) B ≤ (Fintype.card (M.Ix ι) : ℝ) ^ 2 * (G * Real.exp (-(b.Γ - 1 / 50) * L))
    ok ((M.proj ι)ᵀ * (M.exit b.S g.e).Q + vecMulVec ((M.proj ι)ᵀ *ᵥ -(g.Za · b.o)) ((b.a / 2) • w)
      - vecMulVec v ((b.a / 2) • (g.f b.o ᵥ* emb M ι - (g.Za + g.f * g.Z) b.o ᵥ* M.proj ι))) ∧ ok ((M.proj ι)ᵀ * (M.exit b.S g.e).R) := by
  intro w v ok
  --> w v : M.Ix ι → ℝ;  ok : Matrix (M.Ix ι) (M.Ix ι) ℝ → Prop
  --> ⊢ ok ((M.proj ι)ᵀ * (M.exit b.S g.e).Q + vecMulVec ((M.proj ι)ᵀ *ᵥ -fun x => g.Za x b.o) ((b.a / 2) • w) - vecMulVec v ((b.a / 2) • (g.f b.o ᵥ* emb M ι - (g.Za + g.f * g.Z) b.o ᵥ* M.proj ι))) ∧ ok ((M.proj ι)ᵀ * (M.exit b.S g.e).R)
  have T := c.tame b
  --> T : Tame (M.sys b.S) (kroneckerMap (fun x1 x2 => x1 * x2) (diagonal fun i => n ↑i) b.F) ((M.proj ι)ᵀ *ᵥ b.u) (b.Γ - 1 / 100) b.a
  have n0 (i : Fin (M.m + 1)) := c.pos i i.is_le
  --> n0 : ∀ (i : Fin (M.m + 1)), 0 < n ↑i
  have n1 (p : Mid M ι) : 0 < n (p.1 + 1) := n0 p.1.succ
  have C := b.comp.kron n0
  --> C : Comp (kroneckerMap (fun x1 x2 => x1 * x2) (diagonal fun i => n ↑i) b.F) (fun p => n ↑p.1) b.k₀ b.k₁
  have e (y) := bf_diag (fun i : Fin (M.m + 1) => n i) b.F y y
  --> e : ∀ (y : Fin (M.m + 1) × ι → ℝ), bf (kroneckerMap (fun x1 x2 => x1 * x2) (diagonal fun i => n ↑i) b.F) y y = ∑ i, n ↑i * bf b.F (blk y i) (blk y i)
  generalize (diagonal fun i : Fin (M.m + 1) => n i) ⊗ₖ b.F = V at T C e
  --> V : Matrix (Fin (M.m + 1) × ι) (Fin (M.m + 1) × ι) ℝ
  --> T : Tame (M.sys b.S) V ((M.proj ι)ᵀ *ᵥ b.u) (b.Γ - 1 / 100) b.a
  --> C : Comp V (fun p => n ↑p.1) b.k₀ b.k₁
  --> e : ∀ (y : Fin (M.m + 1) × ι → ℝ), bf V y y = ∑ i, n ↑i * bf b.F (blk y i) (blk y i)
  simp only [← qf.eq_1, Fin.sum_univ_succ, Fin.val_zero, c.one, one_mul, Fin.val_succ] at e
  --> e : ∀ (y : Fin (M.m + 1) × ι → ℝ), qf V y = qf b.F (blk y 0) + ∑ x, n (↑x + 1) * qf b.F (blk y x.succ)
  have e1 (y) : wq (fun p : M.Ix ι => n p.1) y = wq 1 (blk y 0) + wq (fun p : Mid M ι => n (p.1 + 1)) (emb M ι *ᵥ y) := by
    simp [wq, Fintype.sum_prod_type, Fin.sum_univ_succ, c.one, emb, sel_mulVec, blk]
  have e2 (y) : qf b.F (M.proj ι *ᵥ y) ≤ qf V y := by
    rw [e, proj_eq, sel_mulVec]; /-> ⊢ qf b.F (y ∘ fun x => (0, x)) ≤ qf b.F (blk y 0) + ∑ x, n (↑x + 1) * qf b.F (blk y x.succ) -/ exact le_add_of_nonneg_right (sum_nonneg fun i _ => mul_nonneg (n0 i.succ).le (qf_nonneg b.psd _))
  have e3 (a) (X : Matrix ι ι ℝ) (z) (i : Fin (M.m + 1)) : blk ((brow a X)ᵀ *ᵥ z) i = a i • Xᵀ *ᵥ z := by
    ext; /-> x✝ : ι  ⊢ blk ((brow a X)ᵀ *ᵥ z) i x✝ = (a i • Xᵀ *ᵥ z) x✝ -/ simp [blk, brow, mulVec, dotProduct, mul_sum, mul_assoc]
  have e4 (z) : qf V ((M.exit b.S g.e).Qᵀ *ᵥ z) = g.e ^ 2 * qf b.F z + (∑ i : Fin M.m, n (i + 1) * M.cA (i + 1) ^ 2) * qf b.F (b.S.Rᵀ *ᵥ z) ∧
      qf V ((M.exit b.S g.e).Rᵀ *ᵥ z) = M.cN ^ 2 * qf b.F (b.S.Rᵀ *ᵥ z) + (∑ i : Fin M.m, n (i + 1) * M.cC (i + 1) ^ 2) * qf b.F z := by
    simp only [e, Op.exit, Op.proj, transpose_add, transpose_sub, transpose_smul, transpose_mul, add_mulVec, sub_mulVec, smul_mulVec,
      ← mulVec_smul, ← mulVec_mulVec, blk_add, blk_sub]
    simp only [e3]; /-> ⊢ qf b.F (M.cA ↑0 • b.S.Rᵀ *ᵥ z - Pi.single 0 1 0 • 1ᵀ *ᵥ g.e • z) + ∑ x, n (↑x + 1) * qf b.F (M.cA ↑x.succ • b.S.Rᵀ *ᵥ z - Pi.single 0 1 x.succ • 1ᵀ *ᵥ g.e • z) = … ∧ qf b.F (M.cC ↑0 • 1ᵀ *ᵥ z + Pi.single 0 1 0 • 1ᵀ *ᵥ b.S.Rᵀ *ᵥ M.cN • z) + ∑ x, n (↑x + 1) * qf b.F (M.cC ↑x.succ • 1ᵀ *ᵥ z + Pi.single 0 1 x.succ • 1ᵀ *ᵥ b.S.Rᵀ *ᵥ M.cN • z) = … -/ simp [c.exit, mulVec_smul, qf_smul_vec, qf_neg_vec, sum_mul, mul_assoc]
  have V0 := T.pd.posSemidef
  --> V0 : V.PosSemidef
  have := b.k₀_pos; have := b.k₁_pos; have a0 := b.a_pos; have := wq_nonneg (pi_inv_pos n1) (g.Z · b.o)
  --> this✝¹ : 0 < b.k₀;  this✝ : 0 < b.k₁;  a0 : 0 < b.a
  --> this : 0 ≤ wq (fun i => n (↑i.1 + 1))⁻¹ fun x => g.Z x b.o
  have a1 : (b.a / 2) ^ 2 ≤ 1 := by grw [b.a_le']; /-> ⊢ (19 / 10 / 2) ^ 2 ≤ 1 -/ norm_num
  have h1 (y) : 40000 * ((emb M ι)ᵀ *ᵥ (g.Z · b.o) ⬝ᵥ y) ^ 2 ≤ qf V y := by
    grw [dot_transpose, dot_sq_le n1, le_of_add_le_of_nonneg_right ((e1 y).ge.trans (C.lo y)) (wq_nonneg b.comp.pos _)]
    --> ⊢ 40000 * ((wq (fun p => n (↑p.1 + 1))⁻¹ fun x => g.Z x b.o) * (b.k₀ * qf V y)) ≤ qf V y
    linear_combination mul_le_mul_of_nonneg_right c.col (qf_nonneg V0 y)
  have s0 (a : ℕ → ℝ) : 0 ≤ ∑ i : Fin M.m, n (i + 1) * a (i + 1) ^ 2 := wq_nonneg (n0 <| Fin.succ ·) _
  have := s0 M.cA; have := s0 M.cC
  --> this✝ : 0 ≤ ∑ i, n (↑i + 1) * M.cA (↑i + 1) ^ 2;  this : 0 ≤ ∑ i, n (↑i + 1) * M.cC (↑i + 1) ^ 2
  have K {B} (H : ∀ y, qf V (Bᵀ *ᵥ y) ≤ G * qf V y) : ok B := Below.ringSq_le (fun y => (qf_sandwich ..).trans_le (H y)) T.pd (T.kill fun y => by
    --> B : Matrix (Fin (M.m + 1) × ι) (Fin (M.m + 1) × ι) ℝ
    --> H : ∀ (y : Fin (M.m + 1) × ι → ℝ), qf V (Bᵀ *ᵥ y) ≤ G * qf V y;  y : M.Ix ι → ℝ
    --> ⊢ b.a * (M.proj ι)ᵀ *ᵥ b.u ⬝ᵥ y * ((M.proj ι)ᵀ *ᵥ b.u ⬝ᵥ y - v ⬝ᵥ y) ≤ (b.Γ - 1 / 100 - (b.Γ - 1 / 50)) * qf V y
    have := qf_nonneg V0 y
    --> this : 0 ≤ qf V y
    rw [add_dotProduct]
    --> ⊢ b.a * (M.proj ι)ᵀ *ᵥ b.u ⬝ᵥ y * ((M.proj ι)ᵀ *ᵥ b.u ⬝ᵥ y - (w ⬝ᵥ y + ((emb M ι)ᵀ *ᵥ fun x => g.Z x b.o) ⬝ᵥ y)) ≤ …
    linear_combination b.a / 400 * (h1 y + T.sq_le y + sq_nonneg ((M.proj ι)ᵀ *ᵥ b.u ⬝ᵥ y + 200 * ((emb M ι)ᵀ *ᵥ (g.Z · b.o) ⬝ᵥ y)))
      + qf V y / 200 * b.a_le' + this / 2000) (le_trans (by positivity) c.R) L0
  constructor <;> refine K fun y => ?_ <;> have := qf_nonneg V0 y <;>
    simp only [transpose_sub, transpose_add, transpose_mul, transpose_transpose, transpose_vecMulVec, add_mulVec, sub_mulVec, vecMulVec_mulVec',
      ← mulVec_mulVec]
  swap
  --> y : Fin (M.m + 1) × ι → ℝ;  this : 0 ≤ qf V y
  --> ⊢ qf V ((M.exit b.S g.e).Rᵀ *ᵥ M.proj ι *ᵥ y) ≤ G * qf V y
  · grw [(e4 _).2, c.jump, e2, ← c.R]; apply le_of_eq; /-> ⊢ M.cN ^ 2 * (ρ ^ 2 * qf V y) + (∑ i, n (↑i + 1) * M.cC (↑i + 1) ^ 2) * qf V y = (M.cN ^ 2 * ρ ^ 2 + ∑ i, n (↑i + 1) * M.cC (↑i + 1) ^ 2) * qf V y -/ ring
  --> y : Fin (M.m + 1) × ι → ℝ;  this : 0 ≤ qf V y
  --> ⊢ qf V ((M.exit b.S g.e).Qᵀ *ᵥ M.proj ι *ᵥ y + (… ⬝ᵥ y) • (b.a / 2) • w - (v ⬝ᵥ y) • (b.a / 2) • …) ≤ G * qf V y
  generalize (g.Za + g.f * g.Z) b.o = x, c.Q = hQ at *
  --> x : ι → ℝ
  --> hQ : 4 * ((g.e ^ 2 + (∑ i, n (↑i + 1) * M.cA (↑i + 1) ^ 2) * ρ ^ 2 + b.k₀ * wq 1 fun x => g.Za x b.o) + b.k₁ * (wq 1 x + wq (fun p => n (↑p.1 + 1)) (g.f b.o))) ≤ G
  --> ⊢ qf V (… - (v ⬝ᵥ y) • (b.a / 2) • (g.f b.o ᵥ* emb M ι - x ᵥ* M.proj ι)) ≤ G * qf V y
  have h2 : (v ⬝ᵥ y) ^ 2 ≤ 2 * qf V y := by
    rw [add_dotProduct]
    --> ⊢ (w ⬝ᵥ y + ((emb M ι)ᵀ *ᵥ fun x => g.Z x b.o) ⬝ᵥ y) ^ 2 ≤ 2 * qf V y
    linear_combination 1.5 * T.sq_le y + 3 / 40000 * h1 y + 0.499925 * this
      + sq_nonneg ((M.proj ι)ᵀ *ᵥ b.u ⬝ᵥ y - 2 * ((emb M ι)ᵀ *ᵥ (g.Z · b.o) ⬝ᵥ y)) / 2
  have h3 : qf V (g.f b.o ᵥ* emb M ι - x ᵥ* M.proj ι) ≤ b.k₁ * (wq 1 x + wq (fun p : Mid M ι => n (p.1 + 1)) (g.f b.o)) := (C.hi _).trans_eq <| by
    --> ⊢ b.k₁ * wq (fun p => n ↑p.1) … = b.k₁ * (wq 1 x + wq (fun p => n (↑p.1 + 1)) (g.f b.o))
    rw [e1, emb, sel_mulVec]; /-> ⊢ b.k₁ * (wq 1 (blk ((g.f b.o ᵥ* sel fun p => (p.1.succ, p.2)) - x ᵥ* M.proj ι) 0) + wq (fun p => n (↑p.1 + 1)) (((g.f b.o ᵥ* sel fun p => (p.1.succ, p.2)) - x ᵥ* M.proj ι) ∘ fun p => (p.1.succ, p.2))) = … -/ simp [wq, blk, proj_eq, sel, vecMul, dotProduct, (Fin.succ_ne_zero _).symm, Fintype.sum_prod_type, ite_and]
  have := qf_nonneg V0 (g.f b.o ᵥ* emb M ι - x ᵥ* M.proj ι); have := wq_nonneg b.comp.pos (g.Za · b.o)
  --> this✝ : 0 ≤ qf V (g.f b.o ᵥ* emb M ι - x ᵥ* M.proj ι);  this : 0 ≤ wq 1 fun x => g.Za x b.o
  grw [sub_eq_add_neg, qf_add_le V0, qf_add_le V0]
  --> ⊢ 2 * (2 * qf V ((M.exit b.S g.e).Qᵀ *ᵥ M.proj ι *ᵥ y) + 2 * qf V (… • (b.a / 2) • w)) + 2 * qf V (-((v ⬝ᵥ y) • …)) ≤ G * qf V y
  simp only [qf_neg_vec, qf_smul_vec, dot_transpose, neg_dotProduct, neg_sq, w, T.unit, e4]
  --> ⊢ 2 * (2 * (g.e ^ 2 * qf b.F (M.proj ι *ᵥ y) + (∑ i, n (↑i + 1) * M.cA (↑i + 1) ^ 2) * qf b.F (b.S.Rᵀ *ᵥ M.proj ι *ᵥ y)) + 2 * (((fun x => g.Za x b.o) ⬝ᵥ M.proj ι *ᵥ y) ^ 2 * ((b.a / 2) ^ 2 * 1))) + 2 * ((v ⬝ᵥ y) ^ 2 * ((b.a / 2) ^ 2 * qf V …)) ≤ G * qf V y
  grw [a1, h2, h3, dot_sq_le b.comp.pos, inv_one, b.comp.lo (_ *ᵥ y), c.jump, e2, ← hQ]
  --> ⊢ 2 * (2 * (g.e ^ 2 * qf V y + … * (ρ ^ 2 * qf V y)) + 2 * ((wq 1 fun x => g.Za x b.o) * (b.k₀ * qf V y) * (1 * 1))) + 2 * (2 * qf V y * (1 * (b.k₁ * (wq 1 x + wq (fun p => n (↑p.1 + 1)) (g.f b.o))))) ≤ 4 * ((g.e ^ 2 + (∑ i, n (↑i + 1) * M.cA (↑i + 1) ^ 2) * ρ ^ 2 + b.k₀ * wq 1 fun x => g.Za x b.o) + b.k₁ * (wq 1 x + wq (fun p => n (↑p.1 + 1)) (g.f b.o))) * qf V y
  apply le_of_eq; /-> ⊢ 2 * (2 * (g.e ^ 2 * qf V y + (∑ i, n (↑i + 1) * M.cA (↑i + 1) ^ 2) * (ρ ^ 2 * qf V y)) + 2 * ((wq 1 fun x => g.Za x b.o) * (b.k₀ * qf V y) * (1 * 1))) + 2 * (2 * qf V y * (1 * (b.k₁ * (wq 1 x + wq (fun p => n (↑p.1 + 1)) (g.f b.o))))) = 4 * ((g.e ^ 2 + (∑ i, n (↑i + 1) * M.cA (↑i + 1) ^ 2) * ρ ^ 2 + b.k₀ * wq 1 fun x => g.Za x b.o) + b.k₁ * (wq 1 x + wq (fun p => n (↑p.1 + 1)) (g.f b.o))) * qf V y -/ ring

theorem flux_le (k : Start b L σ g.θ g.h g.C) (c : Crude b g n ρ G) (hτ : g.Bound b.S b.o b.s τ) (hw : g.Valid) (c0 : 0 ≤ g.cu) (hk : 1 ≤ g.kap)
    {ε} (hε : (Fintype.card (M.Ix ι) : ℝ) ^ 2 * (G * Real.exp (-(b.Γ - 1 / 50) * L)) ≤ ε) :
    ∃ (P D : Sys ((ι ⊕ Mid M ι ⊕ ι) ⊕ ι ⊕ Mid M ι ⊕ ι) _) (P' D' : Sys (M.Ix ι) _),
      (∀ n N, tangent n N (M.sys b.S) (lift (M.proj ι) (M.exit b.S g.e)) = tangent n N P D + tangent n N P' D') ∧
      ringFlux L g.wt P D.R + g.cu * ringSq L P D.Q ≤ 1.01 * b.amp ^ 2 * Real.exp (σ * L) * τ ∧ ringSq L P' D'.Q ≤ ε ∧ ringSq L P' D'.R ≤ ε := by
  obtain ⟨T, hT⟩ : ∃ T, fromCols ((M.proj ι)ᵀ + (emb M ι)ᵀ * g.Z) (fromCols (emb M ι)ᵀ (0 : Matrix _ ι ℝ)) = T := ⟨_, rfl⟩
  --> T : Matrix (M.Ix ι) (ι ⊕ Mid M ι ⊕ ι) ℝ
  --> hT : ((M.proj ι)ᵀ + (emb M ι)ᵀ * g.Z).fromCols ((emb M ι)ᵀ.fromCols 0) = T
  obtain ⟨φ, hφ⟩ : ∃ φ, fromCols (-g.Za) (fromCols g.f (-1 : Matrix ι ι ℝ)) = φ := ⟨_, rfl⟩
  obtain ⟨e, e1, e2⟩ : ∃ e : Matrix (ι ⊕ Mid M ι ⊕ ι) ι ℝ, pr₁ ι (Mid M ι ⊕ ι) * e = 1 ∧ T * e = (M.proj ι)ᵀ :=
    ⟨fromRows 1 (fromRows (-g.Z) 0), by blocks [← hT, Matrix.mul_neg, add_neg_cancel_right, and_self]⟩
  have z (i : Fin M.m) := c.tri (i + 1) i.2 0 (Nat.zero_le _)
  --> z : ∀ (i : Fin M.m), M.A 0 (↑i + 1) = 0 ∧ M.C 0 (↑i + 1) = 0
  obtain ⟨Q1, Q2, R1, R2⟩ : Cols (M.sys b.S).Q ((M.proj ι)ᵀ * b.S.Q + (emb M ι)ᵀ * bcol (fun i : Fin M.m => M.A (i + 1) 0) b.S.R) ((emb M ι)ᵀ * (mid M b.S).Q)
      ∧ Cols (M.exit b.S g.e).Q (-g.e • 1) (Flux.leave M b.S).Q
      ∧ Cols (M.sys b.S).R ((M.proj ι)ᵀ * b.S.R + (emb M ι)ᵀ * bcol (fun i : Fin M.m => M.C (i + 1) 0) (1 : Matrix ι ι ℝ)) ((emb M ι)ᵀ * (mid M b.S).R)
      ∧ Cols (M.exit b.S g.e).R (M.cN • b.S.R) (Flux.leave M b.S).R := by
    have (i : Fin M.m) := (Fin.succ_ne_zero i).symm
    --> this : ∀ (i : Fin M.m), 0 ≠ i.succ
    simp [Cols, ← Matrix.ext_iff, Fin.forall_fin_succ, proj_eq, emb, sel, Op.sys, Op.exit, Op.mat, mid, link, Flux.leave, bcol, brow, Matrix.mul_apply,
      one_apply, diagonal_apply, Fintype.sum_prod_type, ite_and, z, c.tri 0 (Nat.zero_le _), c.zero, c.exit, this, eq_comm (α := ι)]
  obtain ⟨Q, hQ, Q1, Q2⟩ := ungauge Q1 Q2 g.Z g.f (g.X b.S).Q g.Za (g.G b.S).Q (b.S.Q - single b.o b.o g.kap) hT hφ e1
  --> Q : Matrix (ι ⊕ Mid M ι ⊕ ι) (ι ⊕ Mid M ι ⊕ ι) ℝ
  --> Q1 : T * fromBlocks b.S.Q 0 ((… + ((mid M b.S).Q * g.Z - g.Z * b.S.Q)).fromRows (g.G b.S).Q) (fromBlocks (mid M b.S).Q 0 (g.X b.S).Q (b.S.Q - single b.o b.o g.kap)) = (M.sys b.S).Q * T
  --> Q2 : pr₁ ι (Mid M ι ⊕ ι) * Q = (-g.e • 1 + (Flux.leave M b.S).Q * g.Z + g.f * (bcol (fun i => M.A (↑i + 1) 0) b.S.R + ((mid M b.S).Q * g.Z - g.Z * b.S.Q)) + (b.S.Q * g.Za - g.Za * b.S.Q) - (g.G b.S).Q).fromCols (((Flux.leave M b.S).Q + (g.f * (mid M b.S).Q - b.S.Q * g.f) - (g.X b.S).Q).fromCols (b.S.Q - (b.S.Q - single b.o b.o g.kap)))
  obtain ⟨R, hR, R1, R2⟩ := ungauge R1 R2 g.Z g.f (g.Vd * (g.X b.S).R) g.Za ((g.G b.S).R - g.D₀) g.Vu hT hφ e1
  --> R : Matrix (ι ⊕ Mid M ι ⊕ ι) (ι ⊕ Mid M ι ⊕ ι) ℝ
  --> hR : e * (M.exit b.S g.e).R * T + (e * φ * fromBlocks b.S.R 0 ((bcol (fun i => M.C (↑i + 1) 0) 1 + ((mid M b.S).R * g.Z - g.Z * b.S.R)).fromRows ((g.G b.S).R - g.D₀)) (fromBlocks (mid M b.S).R 0 (g.Vd * (g.X b.S).R) g.Vu) - fromBlocks b.S.R 0 ((bcol (fun i => M.C (↑i + 1) 0) 1 + ((mid M b.S).R * g.Z - g.Z * b.S.R)).fromRows ((g.G b.S).R - g.D₀)) (fromBlocks (mid M b.S).R 0 (g.Vd * (g.X b.S).R) g.Vu) * (e * φ)) = R
  --> R1 : T * fromBlocks b.S.R 0 ((bcol (fun i => M.C (↑i + 1) 0) 1 + ((mid M b.S).R * g.Z - g.Z * b.S.R)).fromRows ((g.G b.S).R - g.D₀)) (fromBlocks (mid M b.S).R 0 (g.Vd * (g.X b.S).R) g.Vu) = (M.sys b.S).R * T
  --> R2 : pr₁ ι (Mid M ι ⊕ ι) * R = (M.cN • b.S.R + (Flux.leave M b.S).R * g.Z + g.f * (bcol (fun i => M.C (↑i + 1) 0) 1 + ((mid M b.S).R * g.Z - g.Z * b.S.R)) + (b.S.R * g.Za - g.Za * b.S.R) - ((g.G b.S).R - g.D₀)).fromCols (((Flux.leave M b.S).R + (g.f * (mid M b.S).R - b.S.R * g.f) - g.Vd * (g.X b.S).R).fromCols (b.S.R - g.Vu))
  have k0 := one_pos.trans_le hk
  --> k0 : 0 < g.kap
  have I : M.proj ι * (M.proj ι)ᵀ = 1 ∧ M.proj ι * (emb M ι)ᵀ = 0 ∧ emb M ι * (M.proj ι)ᵀ = 0 ∧ emb M ι * (emb M ι)ᵀ = 1 := by
    simp only [proj_eq, emb, sel_mul]; /-> ⊢ (sel fun x => (0, x))ᵀ.submatrix (fun x => (0, x)) id = 1 ∧ (sel fun p => (p.1.succ, p.2))ᵀ.submatrix (fun x => (0, x)) id = 0 ∧ (sel fun x => (0, x))ᵀ.submatrix (fun p => (p.1.succ, p.2)) id = 0 ∧ (sel fun p => (p.1.succ, p.2))ᵀ.submatrix (fun p => (p.1.succ, p.2)) id = 1 -/ simp [← Matrix.ext_iff, sel, one_apply, eq_comm]
  let Y : Sys _ ι := ⟨fromRows (g.Y b.S).Q (g.G b.S).Q, fromRows (g.Y b.S).R ((g.G b.S).R - g.D₀)⟩
  obtain ⟨J, H⟩ := gram (damp (g.sys b.S b.o) (-g.θ)) (psd_sq (g.source b.S))
  --> J : ℝ → Matrix g.Row g.Row ℝ
  --> H : Gram (damp (g.sys b.S b.o) (-g.θ)) (g.source b.S * (g.source b.S)ᵀ) J
  replace Q2 : pr₁ ι (Mid M ι ⊕ ι) * Q = fromCols 0 (single b.o (.inr b.o) g.kap) := Q2.trans <| by
    --> ⊢ (-g.e • 1 + (Flux.leave M b.S).Q * g.Z + g.f * (bcol (fun i => M.A (↑i + 1) 0) b.S.R + ((mid M b.S).Q * g.Z - g.Z * b.S.Q)) + (b.S.Q * g.Za - g.Za * b.S.Q) - (g.G b.S).Q).fromCols (((Flux.leave M b.S).Q + (g.f * (mid M b.S).Q - b.S.Q * g.f) - (g.X b.S).Q).fromCols (b.S.Q - (b.S.Q - single b.o b.o g.kap))) = fromCols 0 (single b.o (Sum.inr b.o) g.kap)
    ext _ (_ | _ | _) <;> simp [single_apply, Flux.G, Flux.X, Flux.Y]
  have S := Hom.split (b := b) (P := tri b.S Y (g.inner b.S b.o)) ⟨Q1, R1⟩ (w := (M.proj ι)ᵀ *ᵥ b.u) (v := Sum.elim b.u 0)
    (ψ := (b.a / 2) • (g.f b.o ᵥ* emb M ι - (g.Za + g.f * g.Z) b.o ᵥ* M.proj ι)) (y := (-(b.a / 2) / g.kap) • (pr₁ ι (Mid M ι ⊕ ι) * Q)ᵀ *ᵥ b.u)
    (by blocks [mulVec_transpose, vecMul_vecMul, ← hT, Matrix.mul_add, ← Matrix.mul_assoc, I]; simp) ⟨_, _⟩ _ (by
      --> ⊢ ((b.a / 2) • (g.f b.o ᵥ* emb M ι - (g.Za + g.f * g.Z) b.o ᵥ* M.proj ι)) ᵥ* T = (b.a / 2) • (b.u ⊕ᵥ 0) ᵥ* (e * φ) - (-(b.a / 2) / g.kap) • (pr₁ ι (Mid M ι ⊕ ι) * Q)ᵀ *ᵥ b.u
      rw [Q2, show Sum.elim b.u (0 : Mid M ι ⊕ ι → ℝ) = b.u ᵥ* pr₁ _ _ by simp [pr₁], vecMul_vecMul, ← Matrix.mul_assoc, e1]
      --> ⊢ … = (b.a / 2) • b.u ᵥ* (1 * φ) - (-(b.a / 2) / g.kap) • (fromCols 0 (single b.o (Sum.inr b.o) g.kap))ᵀ *ᵥ b.u
      blocks [smul_vecMul, sub_vecMul, vecMul_vecMul, mulVec_transpose, ← hT, ← hφ, Matrix.mul_add, ← Matrix.mul_assoc, I]
      --> ⊢ (b.a / 2) • (g.f b.o ᵥ* g.Z.fromCols (fromCols 1 0) - (g.Za + g.f * g.Z) b.o ᵥ* fromCols 1 0) = (b.a / 2) • b.u ᵥ* (-g.Za).fromCols (g.f.fromCols (-1)) - (-(b.a / 2) / g.kap) • (0 ⊕ᵥ b.u ᵥ* single b.o (Sum.inr b.o) g.kap)
      ext (_ | _ | α) <;> simp [Base.u, mul_apply_eq_vecMul]
      --> α : ι
      --> ⊢ 0 = -(b.a / 2 * 1 b.o α) - -(b.a / 2) / g.kap * single b.o (Sum.inr b.o) g.kap b.o (Sum.inr α)
      by_cases e : b.o = α <;> simp [e, k0.ne', one_apply]) hQ hR
  have Tv : T *ᵥ Sum.elim b.u 0 = (M.proj ι)ᵀ *ᵥ b.u + (emb M ι)ᵀ *ᵥ (g.Z · b.o) ∧ φ *ᵥ Sum.elim b.u 0 = -(g.Za · b.o) := by
    blocks [← hT, ← hφ, add_mulVec, ← mulVec_mulVec, neg_mulVec, Base.u, mulVec_single_one]; /-> ⊢ (((M.proj ι)ᵀ + (emb M ι)ᵀ * g.Z).col b.o = (M.proj ι)ᵀ.col b.o + (emb M ι)ᵀ *ᵥ fun x => g.Z x b.o) ∧ (-g.Za).col b.o = -fun x => g.Za x b.o -/ exact ⟨rfl, rfl⟩
  simp only [Matrix.mul_sub, Matrix.mul_add, mul_vecMulVec, ← Matrix.mul_assoc, ← mulVec_mulVec _ e, mulVec_mulVec _ T, e2, Tv] at S
  refine ⟨_, _, _, _, S, k.flux (B := g.flux b.S) (D := g.D₀) (f := pr₁ _ _) (ρ := row _) H hw ⟨?_, ?_⟩ (fun j => ⟨?_, ?_⟩) c0
    (fun t ht => le_of_eq_of_le ?_ (H.bound hτ hw c0 ht)) Q2 (R2.trans (congrArg (fromCols · _) (sub_sub_cancel ..))) ?_,
    (c.le (le_trans (by have := k.θ_pos; positivity) k.len)).imp hε.trans' hε.trans'⟩
  --> ⊢ pr₁ (Mid M ι ⊕ ι) (Fin (g.m + 1) × ι) * (g.sys b.S b.o).Q = { Q := 0, R := 0 }.Q + (g.inner b.S b.o).Q * pr₁ (Mid M ι ⊕ ι) (Fin (g.m + 1) × ι) ∧ pr₁ (Mid M ι ⊕ ι) (Fin (g.m + 1) × ι) * (g.sys b.S b.o).R = { Q := 0, R := 0 }.R + (g.inner b.S b.o).R * pr₁ (Mid M ι ⊕ ι) (Fin (g.m + 1) × ι)
  · blocks [Flux.sys, and_self]
  --> ⊢ pr₁ (Mid M ι ⊕ ι) (Fin (g.m + 1) × ι) * (g.entry b.S).Q = Y.Q ∧ pr₁ (Mid M ι ⊕ ι) (Fin (g.m + 1) × ι) * (g.entry b.S).R = Y.R
  · blocks [Flux.entry, Y, and_self]
  --> j : Fin (g.m + 1)  ⊢ (long)
  · generalize hB : g.flux b.S = B
    --> B : Matrix ι (Mid M ι ⊕ ι) ℝ;  hB : g.flux b.S = B  ⊢ (long)
    constructor <;> ext _ (_ | ⟨i, _⟩) <;> simp [row, sel_mul, Flux.sys, tri, hB, Filt.feed, Filt.aux, bcol, pr₁] <;>
      simp [Matrix.mul_apply, sel, diagonal_apply, ite_and]
    --> i✝ : ι;  i : Fin (g.m + 1);  snd✝ : ι
    --> ⊢ ((if j = i then g.lor j * b.S.Q i✝ snd✝ else 0) - if j = i then g.lam ↑j * 1 (j, i✝).2 (i, snd✝).2 else 0) = if j = i then g.lor j * b.S.Q i✝ snd✝ - g.lam ↑j * 1 i✝ snd✝ else 0
    split <;> simp
  --> j : Fin (g.m + 1)
  --> ⊢ row (Mid M ι ⊕ ι) j * (g.entry b.S).Q = { Q := g.lor j • g.D₀, R := (1 - g.lor j) • g.D₀ }.Q ∧ row (Mid M ι ⊕ ι) j * (g.entry b.S).R = { Q := g.lor j • g.D₀, R := (1 - g.lor j) • g.D₀ }.R
  · constructor <;> ext <;> rw [row, sel_mul] <;> rfl
  --> t : ℝ;  ht : 0 ≤ t
  --> ⊢ g.cu * b.ip (J t) (single b.o (Sum.inr b.o) g.kap * pr₁ (Mid M ι ⊕ ι) (Fin (g.m + 1) × ι)) (single b.o (Sum.inr b.o) g.kap * pr₁ (Mid M ι ⊕ ι) (Fin (g.m + 1) × ι)) + ∑ i, ∑ j, g.out i j * b.ip (J t) (row (Mid M ι ⊕ ι) i) (row (Mid M ι ⊕ ι) j) = g.cu * g.kap ^ 2 * J t (Sum.inl (Sum.inr b.o)) (Sum.inl (Sum.inr b.o)) + ∑ i, ∑ j, g.out i j * b.ip (J t) (row (Mid M ι ⊕ ι) i) (row (Mid M ι ⊕ ι) j)
  · rw [Base.ip]; simp [Base.mass, Matrix.mul_apply, pr₁, single_apply, ite_and, b.s_hub]; /-> ⊢ g.cu * (g.kap * … * g.kap) = g.cu * g.kap ^ 2 * J t (Sum.inl (Sum.inr b.o)) (Sum.inl (Sum.inr b.o)) -/ ring
  --> ⊢ (-(b.a / 2) / g.kap) ^ 2 ≤ 1
  · have := b.a_pos; grw [neg_div, neg_sq, ← hk, b.a_le']; /-> this : 0 < b.a  ⊢ (19 / 10 / 2 / 1) ^ 2 ≤ 1 -/ norm_num

end
end Phi.Rg
end

section -- Phi.Sk.Gauge
/-! # The `Flux` of tests/Gauge.py.  Linear maps are given by the formulas that the tests evaluate. -/

namespace Phi.Sk
noncomputable section
open Matrix Numerics

section
variable {κ ν : Type} [Fintype κ] [DecidableEq κ] [Fintype ν] {φ ψ : (κ → ℝ) → ℝ}

def coef (φ : (κ → ℝ) → ℝ) (p : κ) : ℝ := φ (Pi.single p 1)

structure Lin (φ : (κ → ℝ) → ℝ) : Prop where
  eq : ∀ x, x ⬝ᵥ coef φ = φ x

lemma Lin.eval {p : κ} : Lin (· p) := ⟨fun x => by simp [dotProduct, coef, Pi.single_apply]⟩

lemma Lin.add (h : Lin φ) (h' : Lin ψ) : Lin fun x => φ x + ψ x :=
  ⟨fun x => (dotProduct_add x (coef φ) (coef ψ)).trans (congrArg₂ _ (h.1 x) (h'.1 x))⟩

lemma Lin.mul {c : ℝ} (h : Lin φ) : Lin (c * φ ·) := ⟨fun x => (dotProduct_smul c x (coef φ)).trans (congrArg _ (h.1 x))⟩

lemma Lin.sum {φ : ν → (κ → ℝ) → ℝ} (h : ∀ {i}, Lin (φ i)) : Lin (∑ i, φ i ·) :=
  ⟨fun x => by simp only [← h.1 x, ← dotProduct_sum, Finset.sum_fn]; /-> ⊢ (x ⬝ᵥ coef fun x => ∑ i, φ i x) = x ⬝ᵥ fun a => ∑ c, coef (φ c) a -/ rfl⟩

lemma Lin.dot {c : ν → ℝ} {φ : ν → (κ → ℝ) → ℝ} (h : ∀ {i}, Lin (φ i)) : Lin (∑ i, c i * φ i ·) := .sum h.mul

end

abbrev Bond := Fin st_D

abbrev Mid := Fin (mod_m 0) × Bond

def sqm (f : ℕ → ℕ → ℝ) : Matrix Bond Bond ℝ := of fun a b => f a b

def mulZ (x : Mid → ℝ) (b : Bond) : ℝ := 1 / st_s b * (∑ k : Fin (en_K 0), ∑ a : Bond, en_M 0 k b a * ∑ i : Fin _, fx_P 0 i k * x (i, a)
  + ∑ c : Fin (en_K 2), ∑ u : Bond, en_B 0 0 c b u * ∑ k : Fin (en_K 0), ∑ e : Bond, en_M2 0 c k u e * ∑ a : Bond, en_B 0 1 c a e
    * ∑ i : Fin _, fx_P 0 i k * x (i, a))

def mulF (x : Bond → ℝ) (p : Mid) : ℝ := ∑ k : Fin (en_K 1), fx_P 1 p.1 k * (∑ b : Bond, en_M 1 k p.2 b * (1 / st_s b * x b)
  + ∑ c : Fin (en_K 2), ∑ e : Bond, en_B 1 0 c p.2 e * ∑ u : Bond, en_M2 1 c k e u * ∑ b : Bond, en_B 1 1 c b u * (1 / st_s b * x b))

def matZ : Matrix Mid Bond ℝ := fun p => mulZ (Pi.single p 1)

def matF : Matrix Bond Mid ℝ := fun b => mulF (Pi.single b 1)

lemma vecMul_matZ (x : Mid → ℝ) : x ᵥ* matZ = mulZ x :=
  funext fun b => Lin.eq (φ := (mulZ · b)) (.mul (.add (.sum (.dot (.dot .eval))) (.sum (.dot (.sum (.dot (.dot (.dot .eval)))))))) x

lemma vecMul_matF (x : Bond → ℝ) : x ᵥ* matF = mulF x :=
  funext fun p => Lin.eq (φ := (mulF · p)) (.dot (.add (.dot (.mul .eval)) (.sum (.dot (.dot (.dot (.mul .eval))))))) x

abbrev filt : Fx.Filt := ⟨wt_m, wt_lam, wt_c, wt_theta⟩

protected abbrev gauge : Fx.Flux (Ke.op 0) Bond :=
  ⟨filt, matZ, matF, sqm fx_Za, sqm fx_D0, sqm fx_Vu, sqm fx_Vd, sqm (st_C 0), (st_h ·), fx_e, fx_kap, wt_cu⟩

end
end Phi.Sk
end

section -- Phi.St.Hub
namespace Phi.St
open Matrix Finset Numerics Rg Chance Sk

attribute [local irreducible] qf noise en_M en_M2 en_B fx_P fx_Za

theorem Good.crude {S} (h : Good S) (f : FactsHub) (fm : FactsMod) (hl : Hub.Likely) : Crude h.base Sk.gauge hub_n st_rho hub_G := by
  have g (i) (hi : i ≤ hub_m) := f.grow.2 i (Nat.lt_succ_of_le hi)
  --> g : ∀ i ≤ hub_m, 0 < hub_n i ∧ 82 * (↑hub_m + 1) * ∑ j ∈ range (hub_m + 1), hub_n j * (mod_A 0 i j ^ 2 / (1 / 100 + mod_mu 0 j / 10) + mod_C 0 i j ^ 2 / (1 / 100 + mod_mu 0 i / 10)) ≤ hub_n i
  have run {d} (hd : Hub.Passes d) := (hd 0 one_pos 0 one_pos).some
  --> run : {d : Draw} → Hub.Passes d → Hub.Run (part d 0) 0 0
  refine ⟨⟨Ke.op_valid fm three_pos, f.grow.1, fun i hi => (g i hi).1, fun i hi => (g i hi).2⟩,
    by simp [mod_cA, mod_cC, mod_pot, mod_kin, mod_lev], h.size, ?_, ?_, f.R.trans_eq' (by rw [sum_range]; /-> ⊢ mod_cN 0 ^ 2 * st_rho ^ 2 + ∑ i, hub_n (↑i + 1) * mod_cC 0 (↑i + 1) ^ 2 = (Ke.op 0).cN ^ 2 * st_rho ^ 2 + ∑ i, hub_n (↑i + 1) * (Ke.op 0).cC (↑i + 1) ^ 2 -/ rfl)⟩
  --> ⊢ (40000 * h.base.k₀ * wq (fun p => hub_n (↑p.1 + 1))⁻¹ fun x => Sk.gauge.Z x h.base.o) ≤ 1
  · refine (le_div_iff₀' (mul_pos (by norm_num) h.k_pos)).1 <| le_of_eq_of_le ?_ <| probe_idx h.facts (lt_add_one 2)
      (T := of fun (_ : Unit) (p : Mid) => 1 / √(hub_n (p.1 + 1)) * matZ p 0) (idx := fun n p => p.2 + st_D * (p.1 + hub_m * n))
      (fun n m p q e => ?_) hl fun d hd => ?_
    --> ⊢ (wq (fun p => hub_n (↑p.1 + 1))⁻¹ fun x => Sk.gauge.Z x h.base.o) = frob 1 (of fun x p => 1 / √(hub_n (↑p.1 + 1)) * matZ p 0)
    · rw [frob, Fintype.sum_unique, wq_one]
      --> ⊢ … = ∑ p, of (fun x p => 1 / √(hub_n (↑p.1 + 1)) * matZ p 0) default p ^ 2
      exact sum_congr rfl fun p _ => by rw [of_apply, mul_pow, one_div, inv_pow, Real.sq_sqrt (g _ p.1.2).1.le]; /-> p : Fx.Mid (Ke.op 0) Ix;  x✝ : p ∈ univ  ⊢ (fun p => hub_n (↑p.1 + 1))⁻¹ p * (fun x => Sk.gauge.Z x h.base.o) p ^ 2 = (hub_n (↑p.1).succ)⁻¹ * matZ p 0 ^ 2 -/ rfl
    --> n m : Fin (st_N 2);  p q : Mid
    --> e : (fun n p => ↑p.2 + st_D * (↑p.1 + hub_m * ↑n)) n p = (fun n p => ↑p.2 + st_D * (↑p.1 + hub_m * ↑n)) m q
    --> ⊢ n = m ∧ p = q
    · have := Pr.inj_radix (Pr.inj_radix Fin.val_injective).uncurry (a₁ := (n, p.1)) (a₂ := (m, q.1)) e
      --> this : (n, p.1) = (m, q.1) ∧ p.2 = q.2
      simpa only [Prod.ext_iff, and_assoc] using this
    --> d : Draw;  hd : Hub.Passes d
    --> ⊢ Pr.seen (of fun x p => 1 / √(hub_n (↑p.1 + 1)) * matZ p 0) (Pr.probes (part d 0) 0 fun n p => ↑p.2 + st_D * (↑p.1 + hub_m * ↑n)) ≤ st_unit 2 * (1 / (40000 * st_k 0))
    have (x w : Mid → ℝ) : ∑ p, w p * matZ p 0 * x p = mulZ (w * x) 0 := vecMul_matZ _ ▸ sum_congr rfl fun _ _ => mul_right_comm ..
    simp only [Pr.seen, Fintype.sum_unique, mulVec, dotProduct, of_apply, this, sq]
    --> ⊢ ∑ x, mulZ ((fun p => 1 / √(hub_n (↑p.1 + 1))) * Pr.probes (part d 0) 0 (fun n p => ↑p.2 + st_D * (↑p.1 + hub_m * ↑n)) x) 0 * mulZ ((fun p => 1 / √(hub_n (↑p.1 + 1))) * Pr.probes (part d 0) 0 (fun n p => ↑p.2 + st_D * (↑p.1 + hub_m * ↑n)) x) 0 ≤ st_unit 2 * (1 / (40000 * st_k 0))
    exact le_of_encl ((run hd).ZZ_encl ⟨⟩) (run hd).col
  --> ⊢ 4 * ((Sk.gauge.e ^ 2 + (∑ i, hub_n (↑i + 1) * (Ke.op 0).cA (↑i + 1) ^ 2) * st_rho ^ 2 + h.base.k₀ * wq 1 fun x => Sk.gauge.Za x h.base.o) + h.base.k₁ * (wq 1 ((Sk.gauge.Za + Sk.gauge.f * Sk.gauge.Z) h.base.o) + wq (fun p => hub_n (↑p.1 + 1)) (Sk.gauge.f h.base.o))) ≤ hub_G
  obtain ⟨d, hd⟩ := MeasureTheory.nonempty_of_measureReal_ne_zero (lt_trans (by positivity) hl).ne'
  --> d : Draw;  hd : d ∈ {d | Hub.Passes d}
  have r := run hd
  --> r : Hub.Run (part d 0) 0 0
  have := le_of_encl (r.G_encl ⟨⟩) r.row
  --> this : { }.G ≤ hub_room
  rw [hub_room, sum_range, le_sub_iff_add_le', le_div_iff₀' four_pos, Hub.In.G, ← add_assoc] at this
  --> this : 4 * (fx_e ^ 2 + (∑ i, hub_n (↑i + 1) * mod_cA 0 (↑i + 1) ^ 2) * st_rho ^ 2 + st_k 0 * ∑ a, fx_Za (↑a) 0 * fx_Za (↑a) 0 + st_k 1 * (∑ b, { }.z ↑b * { }.z ↑b + ∑ i, hub_n (↑i + 1) * ∑ a, { }.f ↑i ↑a * { }.f ↑i ↑a)) ≤ hub_G
  have e : matF 0 = fun p => Hub.In.f (⟨⟩ : Hub.In (part d 0) 0 0) p.1 p.2 := by
    ext; simp only [matF, mulF, Pi.single_apply, ← Fin.val_eq_zero_iff]; /-> x✝ : Mid  ⊢ ∑ x, fx_P 1 ↑x✝.1 ↑x * (∑ x_1, en_M 1 ↑x ↑x✝.2 ↑x_1 * (1 / st_s ↑x_1 * if ↑x_1 = 0 then 1 else 0) + ∑ x_1, ∑ x_2, en_B 1 0 ↑x_1 ↑x✝.2 ↑x_2 * ∑ x_3, en_M2 1 ↑x_1 ↑x ↑x_2 ↑x_3 * ∑ x, en_B 1 1 ↑x_1 ↑x ↑x_3 * (1 / st_s ↑x * if ↑x = 0 then 1 else 0)) = { }.f ↑x✝.1 ↑x✝.2 -/ rfl
  have e' (b) : (matF * matZ) 0 b = mulZ (matF 0) b := congrFun (vecMul_matZ _) b
  simp only [base, wq, sq, Pi.one_apply, one_mul, Matrix.add_apply, e', e, Fintype.sum_prod_type, ← mul_sum, sqm, of_apply] at this ⊢
  --> this : 4 * (fx_e * fx_e + (∑ x, hub_n (↑x + 1) * (mod_cA 0 (↑x + 1) * mod_cA 0 (↑x + 1))) * (st_rho * st_rho) + … + …) ≤ hub_G
  --> ⊢ 4 * (fx_e * fx_e + (∑ x, hub_n (↑x + 1) * (mod_cA 0 (↑x + 1) * mod_cA 0 (↑x + 1))) * (st_rho * st_rho) + st_k 0 * ∑ x, fx_Za ↑x ↑0 * fx_Za ↑x ↑0 + st_k 1 * (∑ x, (fx_Za ↑0 ↑x + mulZ (fun p => { }.f ↑p.1 ↑p.2) x) * (fx_Za ↑0 ↑x + mulZ (fun p => { }.f ↑p.1 ↑p.2) x) + ∑ x, hub_n (↑x + 1) * ∑ i, { }.f ↑x ↑i * { }.f ↑x ↑i)) ≤ hub_G
  exact this

end Phi.St
end

section -- Phi.Fin.Flux
namespace Phi.St
open Numerics

theorem Good.lower {S} (h : Good S) (H : Tf.Setup S) (f : FactsEn) (fl : FactsLPA) (fw : FactsWt) (fc : FactsCo) (fh : FactsHub) (ft : FactsTop)
    (fo : FactsLow) {i j K} (hK : i + j + K ≤ en_all) (l1 : Pr.Lucky i Lag.Passes) (l2 : Pr.Lucky j Res.Passes) (l3 : Hub.Likely)
    (B : Sk.gauge.Bound S 0 (st_s ·) (fx_bound - fx_room + low_luck 0 K * fx_room)) : Lower top_bound := by
  have := H.neZero
  --> this : NeZero mod_L
  have E := h.energy f H.model l1 l2 (Nat.le_sub_of_add_le hK) (Nat.sub_le ..)
  --> E : ∀ (e : ℝ), |e| ≤ 1 → |ringTan (↑mod_L) ((Ke.op en_a).sys S) (lift ((Ke.op en_a).proj Ix) ((Ke.op en_a).exit S e)) S - (en_E - e)| ≤ en_err (en_all - K)
  obtain ⟨e1, e2, e3⟩ := fo.lower
  --> e1 : en_a = 1;  e2 : top_bound + 1e-26 ≤ -8538e-6
  --> e3 : ∀ k < en_all + 1, 0 < low_luck 0 k ∧ low_luck 0 k ≤ 1 ∧ 0 < low_luck 1 k ∧ low_odds (low_luck 0 k) (low_luck 1 k) ≤ en_q ^ (k + 1) ∧ co_need ((√(low_main k) + √((wt_eval 0 + wt_cu) * low_eps)) ^ 2) fx_e (top_bound + 1e-26) < en_E - en_err (en_all - k)
  obtain ⟨σ, t0, t1, len, k⟩ := fo.range
  --> σ : st_gam 0 ≤ 0;  t0 : 0 < wt_theta;  t1 : wt_theta < 1;  len : 50 + 5 / wt_theta ≤ ↑mod_L
  --> k : 1 ≤ fx_kap
  obtain ⟨P, D, P', D', e, F, Q, R⟩ := Rg.flux_le (ε := low_eps) (L := mod_L) (σ := -st_gam 0) (b := h.base) (g := Sk.gauge)
    ⟨h.source, h.facts.source.2.1, fun a => (h.facts.each a a.2).2.2.1, neg_nonneg.2 σ, t0, len, fo.decay⟩ (h.crude fh H.model l3) B
    ⟨t1, fun j hj => fo.filt j (Nat.lt_succ_of_le hj)⟩ fw.cu.le k (by simp only [Fintype.card_prod, Fintype.card_fin]; /-> ⊢ ↑((mod_m 0 + 1) * st_D) ^ 2 * (hub_G * Real.exp (-(h.base.Γ - 1 / 50) * ↑mod_L)) ≤ low_eps -/ rfl)
  --> P D : Sys ((Ix ⊕ Fx.Mid (Ke.op 0) Ix ⊕ Ix) ⊕ Ix ⊕ Fx.Mid (Ke.op 0) Ix ⊕ Ix) ((Ix ⊕ Fx.Mid (Ke.op 0) Ix ⊕ Ix) ⊕ Ix ⊕ Fx.Mid (Ke.op 0) Ix ⊕ Ix)
  --> P' D' : Sys ((Ke.op 0).Ix Ix) ((Ke.op 0).Ix Ix)
  --> e : ∀ (n N : ℕ), tangent n N ((Ke.op 0).sys h.base.S) (lift ((Ke.op 0).proj Ix) ((Ke.op 0).exit h.base.S Sk.gauge.e)) = tangent n N P D + tangent n N P' D'
  --> F : ringFlux (↑mod_L) Sk.gauge.wt P D.R + Sk.gauge.cu * ringSq (↑mod_L) P D.Q ≤ 1.01 * h.base.amp ^ 2 * Real.exp (-st_gam 0 * ↑mod_L) * (fx_bound - fx_room + low_luck 0 K * fx_room)
  --> Q : ringSq (↑mod_L) P' D'.Q ≤ low_eps;  R : ringSq (↑mod_L) P' D'.R ≤ low_eps
  have sq (x : ℝ) : x ≤ √x ^ 2 := (Real.sqrt_le_iff.1 le_rfl).2
  rw [Rg.Base.amp, Real.sq_sqrt (pow_pos (div_pos h.base.a_pos h.base.Γ_pos) 3).le] at F
  --> F : … ≤ 1.01 * (h.base.a / h.base.Γ) ^ 3 * Real.exp (-st_gam 0 * ↑mod_L) * …
  rw [e1] at E
  --> E : ∀ (e : ℝ), |e| ≤ 1 → |ringTan (↑mod_L) ((Ke.op 1).sys S) (lift ((Ke.op 1).proj Ix) ((Ke.op 1).exit S e)) S - (en_E - e)| ≤ en_err (en_all - K)
  refine add_sub_cancel_right top_bound 1e-26 ▸ Co.lower fl fw fc H (.add (.of_ring fw (Real.sqrt_nonneg (low_main K)) (F.trans (sq _)))
    (.of_sq fw (Real.sqrt_nonneg _) (le_trans ?_ (sq _))) e) (fun e he => by linear_combination neg_le_of_abs_le (E e he))
    ⟨by linear_combination ft.range.1, e2⟩ (e3 K (by omega)).2.2.2.2
  --> ⊢ wt_eval 0 * ringSq (↑mod_L) P' D'.R + wt_cu * ringSq (↑mod_L) P' D'.Q ≤ (wt_eval 0 + wt_cu) * low_eps
  have := fw.cu; have := (Co.eval_anti fw le_rfl le_rfl).1
  --> this✝ : 0 < wt_cu;  this : 0 < wt_eval 0
  linear_combination wt_eval 0 * R + wt_cu * Q

end Phi.St
end

section -- Phi.Sk.Row
/-! # The row probe times `Q + θ`, `R`, the source and the branches -/

namespace Phi.Sk
noncomputable section
open Matrix Kronecker Numerics Finset

attribute [local irreducible] noise arr_mid mod_mu mod_A mod_C mod_cA mod_cC mod_cN fx_node fx_bond

section
variable {ι κ K : Type} [Fintype ι] [DecidableEq ι] [Fintype K] [DecidableEq K] (c : K → ℝ) (X : Matrix ι κ ℝ) (x : K × ι → ℝ) (y : ι → ℝ)

def gather (a : ι) : ℝ := ∑ k, c k * x (k, a)

lemma vecMul_bcol : x ᵥ* Fx.bcol c X = gather c x ᵥ* X := by
  ext; /-> x✝ : κ  ⊢ (x ᵥ* Fx.bcol c X) x✝ = (gather c x ᵥ* X) x✝ -/ simp only [vecMul, dotProduct, Fx.bcol, gather, of_apply, Fintype.sum_prod_type_right, sum_mul, mul_assoc, mul_left_comm]

lemma vecMul_brow : y ᵥ* brow c X = fun p => c p.1 * (y ᵥ* X) p.2 := funext fun p => dotProduct_smul (c p.1) y _

lemma vecMul_kron (A : Matrix K K ℝ) : x ᵥ* A ⊗ₖ X = fun p => ∑ i, A i p.1 * ((fun a => x (i, a)) ᵥ* X) p.2 := by
  ext; /-> x✝ : K × κ  ⊢ (x ᵥ* kroneckerMap (fun x1 x2 => x1 * x2) A X) x✝ = ∑ i, A i x✝.1 * ((fun a => x (i, a)) ᵥ* X) x✝.2 -/ simp only [vecMul, dotProduct, kroneckerMap_apply, Fintype.sum_prod_type, mul_sum, mul_left_comm]

lemma vecMul_dkron : x ᵥ* diagonal c ⊗ₖ X = fun p => c p.1 * ((fun a => x (p.1, a)) ᵥ* X) p.2 := by
  simp only [vecMul_kron, diagonal_apply, ite_mul, zero_mul, Fintype.sum_ite_eq']

lemma vecMul_okron : x ᵥ* (1 : Matrix K K ℝ) ⊗ₖ X = fun p => ((fun a => x (p.1, a)) ᵥ* X) p.2 := by
  simp only [← diagonal_one, vecMul_dkron, one_mul]

lemma vecMul_flux {M : Op} (g : Fx.Flux M ι) (S : Sys ι ι) (o : ι) (h : g.Row → ℝ) {φ ψ}
    (hf : ∀ x, x ᵥ* g.f = (φ : _ → _) x) (hz : ∀ x, x ᵥ* g.Z = (ψ : _ → _) x) :
    let m := (h ∘ .inl) ∘ .inl; let u := (h ∘ .inl) ∘ .inr; let z := h ∘ .inr; let P := Fx.mid M S; let L := Fx.Flux.leave M S
    let zQ := gather g.lor z; let zR := gather (1 - g.lor) z; let pQ := zQ - zQ ᵥ* g.Vd; let pR := zR + (u - zR) ᵥ* g.Vd
    let A := m + φ u; let AQ := A ᵥ* P.Q + u ᵥ* L.Q; let hZ := ψ A + u ᵥ* g.Za
    h ᵥ* (g.sys S o).Q = Sum.elim (Sum.elim (AQ + (φ pQ ᵥ* P.R + pQ ᵥ* L.R) - φ (u ᵥ* S.Q + pQ ᵥ* S.R))
      (u ᵥ* S.Q - u ᵥ* single o o g.kap + (zQ ᵥ* S.R - zQ ᵥ* g.Vu))) (z ᵥ* (g.aux S).Q) ∧
    h ᵥ* (g.sys S o).R = Sum.elim (Sum.elim ((m + φ pR) ᵥ* P.R + pR ᵥ* L.R - φ (pR ᵥ* S.R))
      ((u - zR) ᵥ* g.Vu + zR ᵥ* S.R)) (z ᵥ* (g.aux S).R) ∧
    h ᵥ* (g.entry S).Q = gather (fun i => M.A (i.1 + 1) 0) A ᵥ* S.R + ψ AQ - hZ ᵥ* S.Q - g.e • u + u ᵥ* S.Q ᵥ* g.Za + zQ ᵥ* g.D₀ ∧
    h ᵥ* (g.entry S).R = gather (fun i => M.C (i.1 + 1) 0) A + ψ (A ᵥ* P.R + u ᵥ* L.R) - hZ ᵥ* S.R + M.cN • (u ᵥ* S.R)
      + u ᵥ* S.R ᵥ* g.Za - (u - zR) ᵥ* g.D₀ := by
  have e (c) (x y : Fx.Mid M ι → ℝ) : gather c (x + y) = gather c x + gather c y := funext fun _ => dotProduct_add ..
  simp only [← hf, ← hz, e, Fx.Flux.sys, Fx.Flux.inner, Fx.Flux.entry, Fx.Flux.flux, Fx.Flux.X, Fx.Flux.Y, Fx.Flux.G, Fx.Filt.feed, tri, vecMul_fromBlocks,
    vecMul_fromRows, vecMul_fromCols, vecMul_bcol, ← Sum.elim_add_add, Sum.elim_eq_iff, vecMul_zero, zero_add, and_true, vecMul_add,
    vecMul_sub, add_vecMul, sub_vecMul, ← vecMul_vecMul, vecMul_smul, vecMul_one, neg_smul, vecMul_neg]
  and_intros <;> abel

end

abbrev Row := (Mid ⊕ Bond) ⊕ Fin (wt_m + 1) × Bond

def hub : Bond := ⟨0, Nat.succ_pos _⟩

def slot : Row → ℕ × Bond := Sum.elim (Sum.elim (fun p => (p.1 + 1, p.2)) (0, ·)) fun p => (p.1 + fx_z, p.2)

def byRow (x : ℕ → ℕ → ℝ) (p : Row) : ℝ := x (slot p).1 (slot p).2

lemma sum_byRow (x : ℕ → ℕ → ℝ) : ∑ y : Fin (fx_z + (wt_m + 1)), ∑ a : Bond, x y a = ∑ p, byRow x p := by
  rw [Fin.sum_univ_add]
  --> ⊢ ∑ i, ∑ a, x ↑(Fin.castAdd (wt_m + 1) i) ↑a + ∑ i, ∑ a, x ↑(Fin.natAdd fx_z i) ↑a = ∑ p, byRow x p
  simp only [Fintype.sum_sum_type, Fintype.sum_prod_type, Fin.val_natAdd, add_comm fx_z]
  --> ⊢ … + ∑ x_1, ∑ x_2, x (↑x_1 + fx_z) ↑x_2 = ∑ x_1, ∑ y, byRow x (Sum.inl (Sum.inl (x_1, y))) + ∑ a₂, byRow x (Sum.inl (Sum.inr a₂)) + ∑ x_1, ∑ y, byRow x (Sum.inr (x_1, y))
  exact congrArg (· + _) ((Fin.sum_univ_succ _).trans (add_comm ..))

def rowCode (p : Row) : ℕ := (slot p).2 + st_D * (slot p).1

lemma rowCode_inj : rowCode.Injective := by
  have : NeZero st_D := ⟨hub.pos.ne'⟩
  refine fun p q h => (?_ : slot p = slot q → p = q) ((Nat.divModEquiv st_D).symm.injective (by simpa [rowCode, add_comm, mul_comm] using h))
  --> p q : Row;  h : rowCode p = rowCode q  ⊢ slot p = slot q → p = q
  rcases p with (p | p) | p <;> rcases q with (q | q) | q <;>
    simp only [slot, Sum.elim_inl, Sum.elim_inr, Sum.inl.injEq, Sum.inr.injEq, Prod.ext_iff, fx_z, reduceCtorEq, true_and, false_and, imp_self,
      imp_false, Nat.add_left_inj, Fin.val_inj] <;> omega

variable (f : FactsFlux) (S : Sys Bond Bond) {task rep : ℕ} (𝒜 : Flux.Adv task) (d : Chance.Draw) (t p n : ℕ)

def drift : Matrix Row Row ℝ := (Sk.gauge.sys S hub).Q + wt_theta • 1

def jump : Matrix Row Row ℝ := (Sk.gauge.sys S hub).R

def atom (s : ℕ) (h : Row → ℝ) : ℝ :=
  ∑ k : Fin _, fx_cW t s k * ∑ x : Fin _, 𝒜.W d t n k x * (fx_unit k x * ∑ a : Bond, fx_V a (fx_bond k x) * h (.inl (.inl (⟨_, f.node k k.2 x x.2⟩, a))))
  + fx_cI t s * ∑ a : Bond, 𝒜.Ti d t n a * (1 / √(st_s a) * h (.inr (.last _, a)))
  + ∑ r : Fin (fx_max 3), fx_cT t s r * (∑ b : Bond, 𝒜.Tu d t r n b * ∑ a : Bond, fx_U a b * (1 / √(st_s a) * h (.inl (.inr a)))
    + ∑ w : Fin (wt_m + 1), ∑ b : Bond, 𝒜.Tz d t r n w b * ∑ a : Bond, fx_U a b * (1 / √(st_s a) * ∑ z : Fin _, fx_mix z w * h (.inr (z, a))))

def vecU (s : ℕ) : Row → ℝ := coef (atom f 𝒜 d t n s)

def vecE : Row → ℝ := byRow (𝒜.E d t n) / byRow fx_w

def vecZ (e : Fin (wt_m + 1) → Bond → ℝ) : Row → ℝ := Sum.elim 0 fun p => 1 / √(st_s p.2) * ∑ w : Fin _, fx_dump p.1 w * e w p.2

def comb {V : Type} [AddCommMonoid V] [SMul ℝ V] (e z : V) (u q r : ℕ → V) : V := fx_T t p 0 1 • e + fx_T t p 0 2 • z
  + (∑ s : Fin (fx_max 1 + 1), fx_T t p (s + 1) 0 • u s + ∑ s : Fin (fx_max 1 + 1), fx_T t p (s + 1) 1 • q s
    + ∑ s : Fin (fx_max 1 + 1), fx_T t p (s + 1) 2 • r s)

def vecB (e z : Row → ℝ) (u : ℕ → Row → ℝ) : Row → ℝ := comb t p e z u (drift S *ᵥ u ·) (jump S *ᵥ u ·)

def twig (b : Fin (fx_max 2) × Fin (sk_N t)) : Row → ℝ := vecB S t b.1 (vecE 𝒜 d t b.2) (vecZ (𝒜.Ez d t b.2 · ·)) (vecU f 𝒜 d t b.2)

lemma dot_vecU (s h) : h ⬝ᵥ vecU f 𝒜 d t n s = atom f 𝒜 d t n s h :=
  Lin.eq (φ := atom f 𝒜 d t n s) (.add (.add (.dot (.dot (.mul (.dot .eval)))) (.mul (.dot (.mul .eval))))
    (.dot (.add (.dot (.dot (.mul .eval))) (.sum (.dot (.dot (.mul (.dot .eval)))))))) h

include f in
lemma margin_inl (p) : 1 ≤ byRow fx_w (.inl p) ^ 2 * (byRow (fx_m 0) (.inl p) ^ 2 + byRow (fx_m 1) (.inl p) ^ 2) :=
  f.margin _ (by rcases p with p | p; exacts [Nat.succ_lt_succ p.1.2, Nat.succ_pos _]) _ (Fin.is_lt _)

include f in
lemma w_ne : ∀ p, byRow fx_w p ≠ 0
  | .inl p => ne_zero_pow two_ne_zero (left_ne_zero_of_mul (one_pos.trans_le (margin_inl f p)).ne')
  | .inr p => f.zeta _ p.1.2 _ p.2.2

variable {S 𝒜 d} (ξ : Flux.In d task rep 𝒜) (hS : S = ⟨sqm ξ.Q, sqm ξ.R⟩)
include hS

theorem probe_source : byRow ξ.h ᵥ* Sk.gauge.source S = Sum.elim (ξ.sY ·.1) (ξ.sN ·.1) := by
  obtain ⟨-, -, h1, h2⟩ := vecMul_flux Sk.gauge S hub (byRow ξ.h) vecMul_matF vecMul_matZ
  have e (x y : Bond → ℝ) : x ᵥ* diagonal y = x * y := funext (vecMul_diagonal _ _)
  simp only [Fx.Flux.source, vecMul_fromCols, ← vecMul_vecMul, h1, h2, Fx.mid, Fx.Flux.leave, vecMul_add, vecMul_sub, vecMul_okron,
    vecMul_dkron, vecMul_kron _ _ (Fx.link _ _), vecMul_brow, vecMul_one, e]
  subst hS; rfl

lemma probe_sys : byRow ξ.h ᵥ* drift S = Sum.elim (Sum.elim (fun p => ξ.mQ p.1 p.2) (ξ.uQ ·.1)) (fun p => ξ.wQ p.1 p.2) ∧
    byRow ξ.h ᵥ* jump S = Sum.elim (Sum.elim (fun p => ξ.mR p.1 p.2) (ξ.uR ·.1)) fun p => ξ.wR p.1 p.2 := by
  obtain ⟨h1, h2, -⟩ := vecMul_flux Sk.gauge S hub (byRow ξ.h) vecMul_matF vecMul_matZ
  have e (x : Bond → ℝ) : x ᵥ* single hub hub fx_kap = fun b => (if b.1 = 0 then fx_kap else 0) * x b := by
    ext b; /-> b : Bond  ⊢ (x ᵥ* single hub hub fx_kap) b = (if ↑b = 0 then fx_kap else 0) * x b -/ simp only [← diagonal_single, vecMul_diagonal, Pi.single_apply, Fin.ext_iff, hub, mul_comm]
  simp only [drift, jump, h1, h2, Fx.mid, Fx.Flux.leave, Fx.Filt.aux, vecMul_add, vecMul_sub, vecMul_smul, vecMul_okron, vecMul_dkron,
    vecMul_kron _ _ (Fx.link _ _), vecMul_brow, vecMul_one, e]
  erw [vecMul_kron]; simp only [vecMul_one]
  subst hS
  refine ⟨funext ?_, rfl⟩
  rintro ((p | p) | p) <;> exact congrArg₂ (α := ℝ) (β := ℝ) (· + ·) rfl rfl

theorem probe_twig (b) : byRow ξ.h ⬝ᵥ twig f S 𝒜 d t b = ξ.xB t b.1 b.2 := by
  have e1 (n) : byRow ξ.h ⬝ᵥ vecE 𝒜 d t n = ξ.xE t n := .trans (sum_congr rfl fun p _ =>
    (mul_comm ..).trans ((mul_assoc ..).symm.trans (congrArg (· * _) (div_mul_cancel₀ _ (w_ne f p))))) (sum_byRow (ξ.E t n * ξ.g)).symm
  have e2 (h : Row → ℝ) (e) : h ⬝ᵥ vecZ e = ∑ w, ∑ a, e w a * (1 / √(st_s a) * ∑ z : Fin _, fx_dump z w * h (.inr (z, a))) := by
    simp only [dotProduct, vecZ, Fintype.sum_sum_type, Sum.elim_inl, Sum.elim_inr, Pi.zero_apply, mul_zero, sum_const_zero, zero_add, mul_sum]
    --> ⊢ ∑ a₂, ∑ i, h (Sum.inr a₂) * (1 / √(st_s ↑a₂.2) * (fx_dump ↑a₂.1 ↑i * e i a₂.2)) = ∑ x, ∑ x_1, ∑ i, e x x_1 * (1 / √(st_s ↑x_1) * (fx_dump ↑i ↑x * h (Sum.inr (i, x_1))))
    exact sum_comm.trans (sum_congr rfl fun _ _ => (Fintype.sum_prod_type_right _).trans (sum_congr rfl fun _ _ => sum_congr rfl fun _ _ => by ring))
  --> e2 : ∀ (h : Row → ℝ) (e : Fin (wt_m + 1) → Bond → ℝ), h ⬝ᵥ vecZ e = ∑ w, ∑ a, e w a * (1 / √(st_s ↑a) * ∑ z, fx_dump ↑z ↑w * h (Sum.inr (z, a)))
  simp only [twig, vecB, comb, dotProduct_add, dotProduct_smul, dotProduct_sum, dotProduct_mulVec, dot_vecU, e1, e2, probe_sys ξ hS]
  rfl

end
end Phi.Sk
end

section -- Phi.Sk.Chain
/-! # The Laplace transform of the statistic, by backward induction over the levels -/

namespace Phi.Sk
noncomputable section
open MeasureTheory Chance Numerics Real Finset Pr

attribute [local irreducible] noise law sk_lap

variable {t r i : ℕ} {x y x₀ y₀ α : ℝ} {κ : Type} [Fintype κ] {β x₁ y₁ : κ → ℝ}

lemma le_phi : ∀ {k}, i ≤ k → |sk_a t i| * x + |sk_b t i| * y ≤ sk_phi t k x y
  | _, .refl => by rw [sk_phi]; /-> ⊢ |sk_a t i| * x + |sk_b t i| * y ≤ max (if i = 0 then 0 else sk_phi t (i - 1) x y) (|sk_a t i| * x + |sk_b t i| * y) -/ exact le_max_right ..
  | _, .step h => by rw [sk_phi]; /-> ⊢ |sk_a t i| * x + |sk_b t i| * y ≤ max (if m✝.succ = 0 then 0 else sk_phi t (m✝.succ - 1) x y) (|sk_a t m✝.succ| * x + |sk_b t m✝.succ| * y) -/ exact le_max_of_le_left (le_phi h)

lemma phi_le (a0 : 0 ≤ α) (b0 : 0 ≤ β) (x0 : 0 ≤ x) (y0 : 0 ≤ y) (hx : x ≤ α * x₀ + β ⬝ᵥ x₁) (hy : y ≤ α * y₀ + β ⬝ᵥ y₁) {k} (hi : i ≤ k) :
    sk_phi t i x y ≤ α * sk_phi t k x₀ y₀ + β ⬝ᵥ fun p => sk_phi t k (x₁ p) (y₁ p) := by
  have h {i} (hi : i ≤ k) : |sk_a t i| * x + |sk_b t i| * y ≤ α * sk_phi t k x₀ y₀ + β ⬝ᵥ fun p => sk_phi t k (x₁ p) (y₁ p) := by
    have : β ⬝ᵥ (|sk_a t i| • x₁ + |sk_b t i| • y₁) ≤ _ := dotProduct_le_dotProduct_of_nonneg_left (fun p => @le_phi t i (x₁ p) (y₁ p) k hi) b0
    --> this : β ⬝ᵥ (|sk_a t i| • x₁ + |sk_b t i| • y₁) ≤ β ⬝ᵥ fun p => sk_phi t k (x₁ p) (y₁ p)
    simp only [dotProduct_add, dotProduct_smul, smul_eq_mul] at this
    --> this : |sk_a t i| * β ⬝ᵥ x₁ + |sk_b t i| * β ⬝ᵥ y₁ ≤ β ⬝ᵥ fun p => sk_phi t k (x₁ p) (y₁ p)
    linear_combination |sk_a t i| * hx + |sk_b t i| * hy + α * @le_phi t i x₀ y₀ k hi + this
  induction i with (rw [sk_phi]; refine max_le ?_ (h hi))
  --> hi : 0 ≤ k
  --> ⊢ (if 0 = 0 then 0 else sk_phi t (0 - 1) x y) ≤ α * sk_phi t k x₀ y₀ + β ⬝ᵥ fun p => sk_phi t k (x₁ p) (y₁ p)
  | zero => exact le_trans (a := (0 : ℝ)) (by positivity) (h hi)
  --> ih : i ≤ k → sk_phi t i x y ≤ α * sk_phi t k x₀ y₀ + β ⬝ᵥ fun p => sk_phi t k (x₁ p) (y₁ p)
  --> hi : i + 1 ≤ k  ⊢ (if i + 1 = 0 then 0 else sk_phi t (i + 1 - 1) x y) ≤ …
  | succ i ih => exact ih (Nat.le_of_lt hi)

def stat (τ : Fin sk_K → ℝ) (x : ℝ) (t : ℕ) : ℝ := if h : t < sk_K then sk_phi t (sk_size 0) (τ ⟨t, h⟩) (stat τ x (t + 1)) else x

lemma stat_nonneg {τ} (τ0 : ∀ t, 0 ≤ τ t) (x0 : 0 ≤ x) : 0 ≤ stat τ x t := by
  fun_induction stat with
  --> h : t < sk_K;  ih : 0 ≤ stat τ x (t + 1)  ⊢ 0 ≤ sk_phi t (sk_size 0) (τ ⟨t, h⟩) (stat τ x (t + 1))
  | case1 t h ih => have := τ0 ⟨t, h⟩; /-> this : 0 ≤ τ ⟨t, h⟩ -/ exact le_trans (by positivity) (le_phi le_rfl)
  --> h✝ : ¬x✝ < sk_K  ⊢ 0 ≤ x
  | case2 => exact x0

lemma stat_le {τ} {u σ : ℕ → ℕ → ℝ} (c : κ → ℕ) (a0 : 0 ≤ α) (b0 : 0 ≤ β) (τ0 : ∀ t, 0 ≤ τ t) (x0 : 0 ≤ x)
    (hu : ∀ k n, u k (n + 1) = sk_phi (sk_K - (n + 1)) (sk_size 0) (σ k (sk_K - (n + 1))) (u k n))
    (hτ : ∀ t : Fin sk_K, τ t ≤ α * σ 0 t + β ⬝ᵥ fun p => σ (c p) t) (hx : x ≤ α * u 0 0 + β ⬝ᵥ fun p => u (c p) 0) (n) (h : t + n = sk_K) :
    stat τ x t ≤ α * u 0 n + β ⬝ᵥ fun p => u (c p) n := by
  induction n generalizing t with
  --> h : t + 0 = sk_K  ⊢ stat τ x t ≤ α * u 0 0 + β ⬝ᵥ fun p => u (c p) 0
  | zero => rwa [stat, dif_neg (by omega)]
  | succ n ih =>
    --> ih : ∀ {t : ℕ}, t + n = sk_K → stat τ x t ≤ α * u 0 n + β ⬝ᵥ fun p => u (c p) n
    --> h : t + (n + 1) = sk_K  ⊢ stat τ x t ≤ α * u 0 (n + 1) + β ⬝ᵥ fun p => u (c p) (n + 1)
    rw [stat, dif_pos (by omega), hu, funext fun p => hu (c p) n, ← Nat.eq_sub_of_add_eq h]
    --> ⊢ sk_phi t (sk_size 0) (τ ⟨t, ⋯⟩) (stat τ x (t + 1)) ≤ α * sk_phi t (sk_size 0) (σ 0 t) (u 0 n) + β ⬝ᵥ fun p => sk_phi t (sk_size 0) (σ (c p) t) (u (c p) n)
    exact phi_le a0 b0 (τ0 _) (stat_nonneg τ0 x0) (hτ _) (ih (by omega)) le_rfl

def mgf' (T : Draw → ℝ) (s : ℝ) : ℝ := ∫ d, exp (-(s * T d)) ∂law

structure Lap (T : Draw → ℝ) (X : ℝ) (L : ℝ → ℝ) : Prop where
  past : Past sk_K T
  nonneg : ∀ d, 0 ≤ T d
  pos : 0 ≤ X
  le : ∀ s, 0 ≤ s → mgf' T s ≤ L (s * X)

lemma tangent_le (t : ℕ) (a x : ℝ) : sk_G t 0 a * exp (sk_slope t a * (a - x)) ≤ sk_G t 0 x := by
  have e : sk_slope t a * sk_G t 0 a = sk_G t 1 a := div_mul_cancel₀ _ (sum_pos (fun _ _ => by positivity) nonempty_range_add_one).ne'
  generalize sk_slope t a = σ at e
  --> σ : ℝ;  e : σ * sk_G t 0 a = sk_G t 1 a  ⊢ sk_G t 0 a * rexp (σ * (a - x)) ≤ sk_G t 0 x
  have : (sk_G t 0 a + (sk_G t 1 a - σ * sk_G t 0 a) * (a - x)) * exp (σ * (a - x)) ≤ sk_G t 0 x := by
    simp only [sk_G, mul_sum, ← sum_sub_distrib, sum_mul, ← sum_add_distrib]
    --> ⊢ ∑ i ∈ range (sk_size 1 + 1), (|sk_s t i| ^ 0 * rexp (sk_w t i - |sk_s t i| * a) + (|sk_s t i| ^ 1 * rexp (sk_w t i - |sk_s t i| * a) - σ * (|sk_s t i| ^ 0 * rexp (sk_w t i - |sk_s t i| * a))) * (a - x)) * rexp (σ * (a - x)) ≤ ∑ j ∈ range (sk_size 1 + 1), |sk_s t j| ^ 0 * rexp (sk_w t j - |sk_s t j| * x)
    refine sum_le_sum fun j _ => ?_
    --> j : ℕ;  x✝ : j ∈ range (sk_size 1 + 1)
    --> ⊢ (|sk_s t j| ^ 0 * rexp (sk_w t j - |sk_s t j| * a) + (|sk_s t j| ^ 1 * rexp (sk_w t j - |sk_s t j| * a) - σ * (|sk_s t j| ^ 0 * rexp (sk_w t j - |sk_s t j| * a))) * (a - x)) * rexp (σ * (a - x)) ≤ …
    generalize |sk_s t j| = s
    --> s : ℝ
    --> ⊢ (s ^ 0 * rexp (sk_w t j - s * a) + (s ^ 1 * rexp (sk_w t j - s * a) - σ * (s ^ 0 * rexp (sk_w t j - s * a))) * (a - x)) * rexp (σ * (a - x)) ≤ s ^ 0 * rexp (sk_w t j - s * x)
    rw [show sk_w t j - s * x = sk_w t j - s * a + σ * (a - x) + (s - σ) * (a - x) by ring, exp_add, exp_add]
    --> ⊢ … ≤ s ^ 0 * (rexp (sk_w t j - s * a) * rexp (σ * (a - x)) * rexp ((s - σ) * (a - x)))
    linear_combination exp (sk_w t j - s * a) * exp (σ * (a - x)) * add_one_le_exp ((s - σ) * (a - x))
  rwa [e, sub_self, zero_mul, add_zero] at this

namespace Lap
variable {T : Draw → ℝ} {X s p q : ℝ} {L : ℝ → ℝ}

lemma anti (h : Lap T X L) (hp : p ≤ q) : mgf' T q ≤ mgf' T p :=
  integral_mono (h.past.map fun x => exp (-(q * x))).integrable (h.past.map fun x => exp (-(p * x))).integrable
    fun d => exp_le_exp.2 (neg_le_neg (mul_le_mul_of_nonneg_right hp (h.nonneg d)))

lemma interp (h : Lap T X L) {C σ a : ℝ} (s0 : 0 ≤ s) (p0 : 0 ≤ p) (hp : p ≤ s * X) (hq : s * X ≤ q)
    (h1 : L p ≤ C * exp (σ * (a - p))) (h2 : L q ≤ C * exp (σ * (a - q))) : mgf' T s ≤ C * exp (σ * (a - s * X)) := by
  obtain rfl | X0 := h.pos.eq_or_lt
  --> h : Lap T 0 L;  hp : p ≤ s * 0;  hq : s * 0 ≤ q  ⊢ mgf' T s ≤ C * rexp (σ * (a - s * 0))
  · exact (h.le s s0).trans (hp.antisymm ((mul_zero s).trans_le p0) ▸ h1)
  --> X0 : 0 < X
  have hc : ConvexOn ℝ .univ fun s => ∫ d, exp (-(s * T d) - σ * (a - s * X)) ∂law :=
    integral_convexOn_of_integrand_ae convex_univ (.of_forall fun d => ⟨convex_univ, fun x _ y _ u v u0 v0 e =>
      le_of_eq_of_le (congrArg exp (by simp only [smul_eq_mul]; linear_combination σ * a * e)) (convexOn_exp.2 trivial trivial u0 v0 e)⟩)
      fun s _ => (h.past.map fun x => exp (-(s * x) - _)).integrable
  simp only [exp_sub, integral_div] at hc
  --> hc : ConvexOn ℝ Set.univ fun s => (∫ (a : Draw), rexp (-(s * T a)) ∂law) / rexp (σ * (a - s * X))
  have k {p} (p0 : 0 ≤ p) (h1 : L p ≤ C * exp (σ * (a - p))) : mgf' T (p / X) / exp (σ * (a - p / X * X)) ≤ C :=
    (div_le_iff₀ (exp_pos _)).2 ((h.le _ (div_nonneg p0 h.pos)).trans (by rwa [div_mul_cancel₀ _ X0.ne']))
  exact (div_le_iff₀ (exp_pos _)).1 ((hc.le_max_of_mem_Icc trivial trivial ⟨(div_le_iff₀ X0).2 hp, (le_div_iff₀ X0).2 hq⟩).trans
    (max_le (k p0 h1) (k (p0.trans (hp.trans hq)) h2)))

lemma hull (h : Lap T X (sk_L t)) : Lap T X (sk_hull t) := by
  have h' : Lap T X fun z => min 1 (sk_L t z) := { h with le s s0 := le_min ((h.anti s0).trans (by simp [mgf'])) (h.le s s0) }
  refine { h with le s s0 := ?_ }
  --> s : ℝ;  s0 : 0 ≤ s  ⊢ mgf' T s ≤ sk_hull t (s * X)
  have hq := le_max_left (s * X) (sk_knee t)
  --> hq : s * X ≤ max (s * X) (sk_knee t)
  rw [sk_hull]
  --> ⊢ mgf' T s ≤ rexp (log (sk_L t (max (s * X) (sk_knee t))) / max (s * X) (sk_knee t) * (s * X))
  generalize max (s * X) _ = q at hq
  --> q : ℝ;  hq : s * X ≤ q  ⊢ mgf' T s ≤ rexp (log (sk_L t q) / q * (s * X))
  have e (x) : exp (log (sk_L t q) / q * x) = 1 * exp (-(log (sk_L t q) / q) * (0 - x)) := by rw [one_mul, zero_sub, neg_mul_neg]
  refine (h'.interp s0 le_rfl (mul_nonneg s0 h.pos) hq (le_of_le_of_eq (by simp) (e _)) (le_of_le_of_eq ?_ (e _))).trans (e _).ge
  --> ⊢ min 1 (sk_L t q) ≤ rexp (log (sk_L t q) / q * q)
  obtain rfl | q0 := eq_or_ne q 0
  --> hq : s * X ≤ 0
  --> e : ∀ (x : ℝ), rexp (log (sk_L t 0) / 0 * x) = 1 * rexp (-(log (sk_L t 0) / 0) * (0 - x))
  --> ⊢ min 1 (sk_L t 0) ≤ rexp (log (sk_L t 0) / 0 * 0)
  · simp
  --> q0 : q ≠ 0
  · rw [div_mul_cancel₀ _ q0]; /-> ⊢ min 1 (sk_L t q) ≤ rexp (log (sk_L t q)) -/ exact min_le_of_right_le (le_exp_log _)

lemma step (h : Lap T X (sk_hull (t + 1))) (f : FactsSk) (ht : t < sk_K) (s0 : 0 ≤ s) (x0 : 0 ≤ x) :
    mgf' (fun d => sk_phi t (sk_size 0) x (T d)) s ≤ sk_G t 0 (s * (x + X)) := by
  have k {i y} (hi : i ≤ sk_size 0) (hy : mgf' T (|sk_b t i| * s) ≤ y) :
      mgf' (fun d => sk_phi t (sk_size 0) x (T d)) s ≤ y / exp (|sk_a t i| * (s * x)) := by
    refine le_trans ?_ (div_le_div_of_nonneg_right hy (exp_nonneg _))
    --> ⊢ mgf' (fun d => sk_phi t (sk_size 0) x (T d)) s ≤ mgf' T (|sk_b t i| * s) / rexp (|sk_a t i| * (s * x))
    simp only [mgf', ← integral_div, ← exp_sub]
    --> ⊢ ∫ (d : Draw), rexp (-(s * sk_phi t (sk_size 0) x (T d))) ∂law ≤ ∫ (a : Draw), rexp (-(|sk_b t i| * s * T a) - |sk_a t i| * (s * x)) ∂law
    exact integral_mono_of_nonneg (.of_forall fun _ => exp_nonneg _) (h.past.map fun x => exp (-(_ * x) - _)).integrable
      (.of_forall fun d => exp_le_exp.2 (by linear_combination s * @le_phi t i x (T d) _ hi))
  have m (i) {p q} (h : p ≤ q) := mul_le_mul_of_nonneg_left h (abs_nonneg (sk_b t i))
  --> m : ∀ (i : ℕ) {p q : ℝ}, p ≤ q → |sk_b t i| * p ≤ |sk_b t i| * q
  have X0 := (f.grid t ht).1.trans_le (mul_nonneg s0 h.pos)
  --> X0 : sk_grid t 0 ≤ s * X
  rcases le_or_gt (sk_grid t (sk_size 0)) (s * X) with hn | hn
  --> hn : sk_grid t (sk_size 0) ≤ s * X
  · obtain ⟨u, ⟨u0, us⟩, e : u * X = _⟩ := intermediate_value_Icc s0 (continuous_mul_const X).continuousOn
      ⟨(zero_mul X).trans_le ((f.grid t ht).2 _ (lt_add_one _)), hn⟩
    --> u : ℝ;  e : u * X = sk_grid t (sk_size 0);  u0 : 0 ≤ u;  us : u ≤ s
    have ⟨h1, h2⟩ := f.last t ht
    --> h1 : sk_s t 0 = 0
    --> h2 : sk_hull (t + 1) (|sk_b t (sk_size 0)| * sk_grid t (sk_size 0)) ≤ rexp (sk_w t 0)
    rw [← e, ← mul_assoc] at h2
    --> h2 : sk_hull (t + 1) (|sk_b t (sk_size 0)| * u * X) ≤ rexp (sk_w t 0)
    refine (k le_rfl ((h.anti (m _ us)).trans ((h.le _ (mul_nonneg (abs_nonneg _) u0)).trans h2))).trans
      ((div_le_self (exp_nonneg _) (one_le_exp (by positivity))).trans (le_of_eq_of_le ?_
      (single_le_sum (fun _ _ => by positivity) (mem_range.2 (Nat.succ_pos _)))))
    --> ⊢ rexp (sk_w t 0) = |sk_s t 0| ^ 0 * rexp (sk_w t 0 - |sk_s t 0| * (s * (x + X)))
    rw [pow_zero, one_mul, h1, abs_zero, zero_mul, sub_zero]
  --> hn : s * X < sk_grid t (sk_size 0)
  obtain ⟨i, hi, h1, h2⟩ : ∃ i < sk_size 0, sk_grid t i ≤ s * X ∧ s * X ≤ sk_grid t (i + 1) := by
    clear k; generalize sk_size 0 = n at hn
    --> n : ℕ;  hn : s * X < sk_grid t n  ⊢ ∃ i < n, sk_grid t i ≤ s * X ∧ s * X ≤ sk_grid t (i + 1)
    induction n with
    --> hn : s * X < sk_grid t 0  ⊢ ∃ i < 0, sk_grid t i ≤ s * X ∧ s * X ≤ sk_grid t (i + 1)
    | zero => exact absurd hn X0.not_gt
    --> ih : s * X < sk_grid t n → ∃ i < n, sk_grid t i ≤ s * X ∧ s * X ≤ sk_grid t (i + 1)
    --> hn : s * X < sk_grid t (n + 1)  ⊢ ∃ i < n + 1, sk_grid t i ≤ s * X ∧ s * X ≤ sk_grid t (i + 1)
    | succ n ih => exact (le_or_gt (sk_grid t n) (s * X)).elim (⟨n, lt_add_one n, ·, hn.le⟩) fun h => (ih h).imp fun _ => And.imp_left .step
  have ⟨h3, h4⟩ := f.cell t ht i hi
  --> h3 : sk_slope t (sk_at t i) ≤ |sk_a t i|
  --> h4 : ∀ e < 2, sk_hull (t + 1) (|sk_b t i| * sk_grid t (i + e)) ≤ sk_G t 0 (sk_at t i) * rexp (sk_slope t (sk_at t i) * (sk_at t i - sk_grid t (i + e)))
  have e (s) : mgf' (|sk_b t i| * T ·) s = mgf' T (|sk_b t i| * s) := by simp only [mgf', mul_assoc, mul_left_comm s]
  have h' : Lap (|sk_b t i| * T ·) X fun z => sk_hull (t + 1) (|sk_b t i| * z) := ⟨h.past.map _,
    fun d => mul_nonneg (abs_nonneg _) (h.nonneg d), h.pos, fun s s0 => by rw [e, ← mul_assoc]; /-> s0✝ : 0 ≤ s✝;  k : ∀ {i : ℕ} {y : ℝ}, i ≤ sk_size 0 → mgf' T (|sk_b t i| * s✝) ≤ y → mgf' … s✝ ≤ y / rexp (|sk_a t i| * (s✝ * x));  X0 : sk_grid t 0 ≤ s✝ * X;  hn : s✝ * X < sk_grid t (sk_size 0);  h1 : sk_grid t i ≤ s✝ * X;  h2 : s✝ * X ≤ sk_grid t (i + 1)  ⊢ mgf' T (|sk_b t i| * s) ≤ sk_hull (t + 1) (|sk_b t i| * s * X) -/ exact h.le _ (mul_nonneg (abs_nonneg _) s0)⟩
  refine (k hi.le ((e s).ge.trans (h'.interp s0 ((f.grid t ht).2 i hi.step) h1 h2 (h4 0 two_pos) (h4 1 one_lt_two)))).trans
    (le_trans ?_ (tangent_le t (sk_at t i) _))
  --> ⊢ sk_G t 0 (sk_at t i) * rexp (sk_slope t (sk_at t i) * (sk_at t i - s * X)) / rexp (|sk_a t i| * (s * x)) ≤ sk_G t 0 (sk_at t i) * rexp (sk_slope t (sk_at t i) * (sk_at t i - s * (x + X)))
  rw [mul_div_assoc, ← exp_sub]
  --> ⊢ sk_G t 0 (sk_at t i) * rexp (sk_slope t (sk_at t i) * (sk_at t i - s * X) - |sk_a t i| * (s * x)) ≤ …
  exact mul_le_mul_of_nonneg_left (exp_le_exp.2 (by linear_combination s * x * h3)) (by unfold sk_G; /-> ⊢ 0 ≤ ∑ j ∈ range (sk_size 1 + 1), |sk_s t j| ^ 0 * rexp (sk_w t j - |sk_s t j| * sk_at t i) -/ positivity)

end Lap

/-- `X` is the pending mass, and `τ` the charge. -/
theorem chain (f : FactsSk) {X : Draw → ℕ → ℝ} {τ : Draw → Fin sk_K → ℝ} (hX : ∀ t, Past t (X · t))
    (hτ : ∀ t : Fin _, Past (t + 1) (τ · t)) (X0 : ∀ d t, 0 ≤ X d t) (τ0 : ∀ d t, 0 ≤ τ d t)
    (hs : ∀ d (t : Fin sk_K) s, 0 ≤ s → mgf' (fun e => τ (put t d e) t + X (put t d e) (t + 1)) s ≤ sk_lap t (s * X d t)) :
    Lap (fun d => stat (τ d) (X d sk_K) 0) (X 0 0) (sk_L 0) := by
  suffices h : ∀ t ≤ sk_K, ∀ d (φ : Draw → Draw), (∀ e r j, noise (φ e) r j = if r < t then noise d r j else noise e r j) →
    Lap (fun e => stat (τ (φ e)) (X (φ e) sk_K) t) (X d t) (sk_L t) from h 0 (Nat.zero_le _) 0 id fun _ _ _ => rfl
  --> ⊢ ∀ t ≤ sk_K, ∀ (d : Draw) (φ : Draw → Draw), (∀ (e : Draw) (r j : ℕ), noise (φ e) r j = if r < t then noise d r j else noise e r j) → Lap (fun e => stat (τ (φ e)) (X (φ e) sk_K) t) (X d t) (sk_L t)
  intro t ht d φ hφ
  --> t : ℕ;  ht : t ≤ sk_K;  d : Draw;  φ : Draw → Draw
  --> hφ : ∀ (e : Draw) (r j : ℕ), noise (φ e) r j = if r < t then noise d r j else noise e r j
  induction hn : sk_K - t using Nat.strongRec generalizing t d φ with | _ n ih
  --> n : ℕ
  --> ih : ∀ m < n, ∀ t ≤ sk_K, ∀ (d : Draw) (φ : Draw → Draw), (∀ (e : Draw) (r j : ℕ), noise (φ e) r j = if r < t then noise d r j else noise e r j) → sk_K - t = m → Lap (fun e => stat (τ (φ e)) (X (φ e) sk_K) t) (X d t) (sk_L t)
  --> hn : sk_K - t = n
  have p {α} {g : Draw → α} (h : Past sk_K g) : Past sk_K (g <| φ ·) :=
    Filter.Eventually.mono h fun _ h e e' he => h _ _ fun r hr j hj => by rw [hφ, hφ, he r hr j hj]
  have q {α} {g : Draw → α} (h : Past t g) (e) : g (φ e) = g d := h.eq fun r hr j => (hφ ..).trans (if_pos hr)
  have hT := p ((Past.pi fun t => (hτ t).mono t.2).map₂ (hX _) (stat · · t))
  --> hT : Past sk_K fun x => stat (τ (φ x)) (X (φ x) sk_K) t
  refine ⟨hT, fun e => stat_nonneg (τ0 _) (X0 ..), X0 .., fun s s0 => ?_⟩
  --> s : ℝ;  s0 : 0 ≤ s  ⊢ mgf' (fun e => stat (τ (φ e)) (X (φ e) sk_K) t) s ≤ sk_L t (s * X d t)
  obtain rfl | ht := ht.eq_or_lt
  --> ht : sk_K ≤ sk_K
  --> hφ : ∀ (e : Draw) (r j : ℕ), noise (φ e) r j = if r < sk_K then noise d r j else noise e r j
  --> hn : sk_K - sk_K = n;  q : ∀ {α : Type} {g : Draw → α}, Past sk_K g → ∀ (e : Draw), g (φ e) = g d
  --> hT : Past sk_K fun x => stat (τ (φ x)) (X (φ x) sk_K) sk_K
  --> ⊢ mgf' (fun e => stat (τ (φ e)) (X (φ e) sk_K) sk_K) s ≤ sk_L sk_K (s * X d sk_K)
  · unfold stat; /-> ⊢ mgf' (fun e => if h : sk_K < sk_K then sk_phi sk_K (sk_size 0) (τ (φ e) ⟨sk_K, h⟩) (stat (τ (φ e)) (X (φ e) sk_K) (sk_K + 1)) else X (φ e) sk_K) s ≤ sk_L sk_K (s * X d sk_K) -/ simp only [mgf', lt_irrefl, dite_false, q (hX _), sk_L, if_true, integral_const, probReal_univ, one_smul, le_refl]
  --> ht : t < sk_K
  have hZ := (hτ ⟨t, ht⟩).map₂ (hX _) (· + ·)
  --> hZ : Past (↑⟨t, ht⟩ + 1) fun d => τ d ⟨t, ht⟩ + X d (↑⟨t, ht⟩ + 1)
  have hY := p (hZ.mono ht)
  --> hY : Past sk_K fun x => τ (φ x) ⟨t, ht⟩ + X (φ x) (↑⟨t, ht⟩ + 1)
  refine ((hT.map fun x => exp (-(s * x))).integral_le (hY.map fun x => sk_G t 0 (s * x)) t fun e => ?_).trans ?_
  --> e : Draw
  --> ⊢ ∫ (d : Draw), rexp (-(s * stat (τ (φ (put t d e))) (X (φ (put t d e)) sk_K) t)) ∂law ≤ sk_G t 0 (s * (τ (φ e) ⟨t, ht⟩ + X (φ e) (↑⟨t, ht⟩ + 1)))
  · have hφ' (e' r j) : noise (φ (put t e' e)) r j = if r < t + 1 then noise (φ e) r j else noise e' r j := by
      rw [hφ, hφ, noise_put]; /-> ⊢ (if r < t then noise d r j else noise (if r = t then e else e') r j) = if r < t + 1 then if r < t then noise d r j else noise e r j else noise e' r j -/ split_ifs <;> first | omega | rfl
    have q {g : Draw → ℝ} (h : Past (t + 1) g) (e') := h.eq fun r hr j => (hφ' e' r j).trans (if_pos hr)
    --> q : ∀ {g : Draw → ℝ}, Past (t + 1) g → ∀ (e' : Draw), g (φ (put t e' e)) = g (φ e)
    unfold stat; simp only [dif_pos ht, q (hτ ⟨t, ht⟩)]
    --> ⊢ ∫ (d : Draw), rexp (-(s * sk_phi t (sk_size 0) (τ (φ e) ⟨t, ht⟩) (stat (τ (φ (put t d e))) (X (φ (put t d e)) sk_K) (t + 1)))) ∂law ≤ sk_G t 0 (s * (τ (φ e) ⟨t, ht⟩ + X (φ e) (t + 1)))
    exact (ih _ (by omega) (t + 1) ht _ _ hφ' rfl).hull.step f ht s0 (τ0 ..)
  --> ⊢ ∫ (d : Draw), sk_G t 0 (s * (τ (φ d) ⟨t, ht⟩ + X (φ d) (↑⟨t, ht⟩ + 1))) ∂law ≤ sk_L t (s * X d t)
  simp only [sk_G, sk_L, if_neg ht.ne, pow_zero, one_mul, sub_eq_add_neg, exp_add, ← mul_assoc]
  --> ⊢ ∫ (d : Draw), ∑ x ∈ range (sk_size 1 + 1), rexp (sk_w t x) * rexp (-(|sk_s t x| * s * (τ (φ d) ⟨t, ht⟩ + X (φ d) (t + 1)))) ∂law ≤ ∑ x ∈ range (sk_size 1 + 1), rexp (sk_w t x) * sk_lap t (|sk_s t x| * s * X d t)
  refine (integral_finsetSum _ fun j _ => (hY.map fun x => exp (sk_w t j) * exp (-(|sk_s t j| * s * x))).integrable).trans_le
    (sum_le_sum fun j _ => (integral_const_mul ..).trans_le (mul_le_mul_of_nonneg_left ?_ (exp_nonneg _)))
  --> j : ℕ;  x✝ : j ∈ range (sk_size 1 + 1)
  --> ⊢ ∫ (a : Draw), rexp (-(|sk_s t j| * s * (τ (φ a) ⟨t, ht⟩ + X (φ a) (↑⟨t, ht⟩ + 1)))) ∂law ≤ sk_lap t (|sk_s t j| * s * X d t)
  refine (congrArg (mgf' · _) (funext fun e => hZ.eq fun r (hr : r < t + 1) j => ?_)).trans_le (hs d ⟨t, ht⟩ _ (mul_nonneg (abs_nonneg _) s0))
  --> x✝ : j✝ ∈ range (sk_size 1 + 1);  e : Draw;  r : ℕ;  hr : r < t + 1
  --> ⊢ noise (φ e) r j = noise (put (↑⟨t, ht⟩) d e) r j
  rw [hφ, noise_put]; dsimp only; /-> ⊢ (if r < t then noise d r j else noise e r j) = noise (if r = t then e else d) r j -/ split_ifs <;> first | omega | rfl

open Classical in
/-- The tasks are independent.  `B` is the failure of the row probe. -/
theorem tasks {X u z : ℝ} (u0 : 0 < u) (z0 : 0 < z) (X0 : 0 < X) {T : Fin sk_tasks → Draw → ℝ} {B : Fin sk_tasks → Draw → Prop}
    (hT : ∀ i, Lap (T i) X (sk_L 0)) (hB : ∀ i, Past (sk_K + 1) (B i)) (hp : ∀ i, Rare (sk_row sk_x) (B i)) :
    Rare ((exp (z * sk_top) * (sk_L 0 (z * u) + sk_row sk_x * exp (-(z * sk_cap)))) ^ sk_tasks)
      fun d => ∑ i, z * ((if B i (part d i) then sk_cap else u * T i (part d i) / X) - sk_top) ≤ 0 := by
  refine (Rare.chernoff (fun i => (hB i).map₂ ((hT i).past.mono (Nat.le_succ _))
    fun B T => z * ((if B then sk_cap else u * T / X) - sk_top)) fun i => ?_).le le_rfl
  --> i : Fin sk_tasks
  --> ⊢ ∫ (d : Draw), rexp (-(z * ((if B i d then sk_cap else u * T i d / X) - sk_top))) ∂law ≤ rexp (z * sk_top) * …
  have hm := (hB i).measurable.setOf
  --> hm : MeasurableSet {a | B i a}
  have h1 := (hT i).le _ (div_pos (mul_pos z0 u0) X0).le
  --> h1 : mgf' (T i) (z * u / X) ≤ sk_L 0 (z * u / X * X)
  have i1 := ((hT i).past.map fun x => exp (-(z * u / X * x))).integrable
  --> i1 : Integrable (fun d => rexp (-(z * u / X * T i d))) law
  have i2 := (integrable_const (μ := law) (exp (-(z * sk_cap)))).indicator hm
  --> i2 : Integrable ({a | B i a}.indicator fun x => rexp (-(z * sk_cap))) law
  rw [div_mul_cancel₀ _ X0.ne'] at h1
  --> h1 : mgf' (T i) (z * u / X) ≤ sk_L 0 (z * u)
  refine (integral_mono_of_nonneg (.of_forall fun _ => exp_nonneg _) ((i1.fun_add i2).const_mul (exp (z * sk_top)))
    (.of_forall fun d => ?_)).trans ?_
  --> d : Draw
  --> ⊢ (fun x => rexp (-(z * ((if B i x then sk_cap else u * T i x / X) - sk_top)))) d ≤ (fun x => rexp (z * sk_top) * (rexp (-(z * u / X * T i x)) + {a | B i a}.indicator (fun x => rexp (-(z * sk_cap))) x)) d
  · dsimp only
    --> ⊢ rexp (-(z * ((if B i d then sk_cap else u * T i d / X) - sk_top))) ≤ rexp (z * sk_top) * (rexp (-(z * u / X * T i d)) + {a | B i a}.indicator (fun x => rexp (-(z * sk_cap))) d)
    rw [mul_sub, neg_sub, sub_eq_add_neg, exp_add]
    --> ⊢ rexp (z * sk_top) * rexp (-(z * if B i d then sk_cap else u * T i d / X)) ≤ …
    refine mul_le_mul_of_nonneg_left ?_ (exp_nonneg _)
    --> ⊢ … ≤ rexp (-(z * u / X * T i d)) + …
    split_ifs with h
    --> h : B i d
    --> ⊢ rexp (-(z * sk_cap)) ≤ rexp (-(z * u / X * T i d)) + {a | B i a}.indicator (fun x => rexp (-(z * sk_cap))) d
    exacts [le_add_of_nonneg_of_le (exp_nonneg _) (ge_of_eq (if_pos h)), le_add_of_le_of_nonneg (by rw [mul_comm_div, mul_assoc, mul_div_assoc]) (ge_of_eq (if_neg h))]
  --> ⊢ ∫ (a : Draw), rexp (z * sk_top) * (rexp (-(z * u / X * T i a)) + {a | B i a}.indicator (fun x => rexp (-(z * sk_cap))) a) ∂law ≤ …
  rw [integral_const_mul, integral_add i1 i2, integral_indicator_const _ hm]
  --> ⊢ rexp (z * sk_top) * (∫ (a : Draw), rexp (-(z * u / X * T i a)) ∂law + law.real {a | B i a} • rexp (-(z * sk_cap))) ≤ …
  exact mul_le_mul_of_nonneg_left (add_le_add h1 (mul_le_mul_of_nonneg_right (hp i) (exp_nonneg _))) (exp_nonneg _)

end
end Phi.Sk
end

section -- Phi.Pr.Shift
/-! # Resampling around columns that pass unmixed -/

namespace Phi.Pr
noncomputable section
open MeasureTheory Chance Numerics Real Matrix Rg

variable {ι κ : Type} [Fintype ι] [Fintype κ] {N : ℕ} {x y w x' y' w' α γ E r : ℝ}

lemma log_le_tangent (x0 : 0 < x) (y0 : 0 < y) : log x ≤ log y + (x - y) / y := by
  linear_combination log_le_sub_one_of_pos (div_pos x0 y0) - log_div x0.ne' y0.ne' + div_self y0.ne'

lemma secant_le_log (y0 : 0 < y) (h : y ≤ x) : 2 * (x - y) / (x + y) ≤ log x - log y := by
  have x0 := y0.trans_le h
  --> x0 : 0 < x
  have := le_log_one_add_of_nonneg (sub_nonneg.2 ((one_le_div y0).2 h))
  --> this : 2 * (x / y - 1) / (x / y - 1 + 2) ≤ log (1 + (x / y - 1))
  rw [add_sub_cancel, log_div x0.ne' y0.ne', show x / y - 1 + 2 = (x + y) / y by field] at this
  --> this : 2 * (x / y - 1) / ((x + y) / y) ≤ log x - log y
  exact le_of_eq_of_le (by field) this

lemma gain_le (γ0 : 0 < γ) (x0 : 0 ≤ x) (hw : w = 1 + x * (x + 1) * (x + 2)) :
    pr_gain γ y ≤ 2 * log (x + 1) + (y - γ * (x * (x + 2))) / w := by
  have w1 : 1 ≤ w := hw ▸ le_add_of_nonneg_right (by positivity)
  have w0 := one_pos.trans_le w1
  --> w0 : 0 < w
  have k0 : 0 < min γ 0.666 := by positivity
  obtain ⟨k1, k2⟩ := le_min_iff.1 (le_refl (min γ 0.666))
  --> k1 : min γ 0.666 ≤ γ;  k2 : min γ 0.666 ≤ 0.666
  have e := min_add_max y (1 - γ)
  --> e : min y (1 - γ) + max y (1 - γ) = y + (1 - γ)
  have e' := max_sub_sub_right y (1 - γ) (1 - γ)
  --> e' : max (y - (1 - γ)) (1 - γ - (1 - γ)) = max y (1 - γ) - (1 - γ)
  rw [sub_self] at e'
  --> e' : max (y - (1 - γ)) 0 = max y (1 - γ) - (1 - γ)
  unfold pr_gain
  --> ⊢ min y (1 - γ) + min γ 0.666 * log (1 + max (y - (1 - γ)) 0 / min γ 0.666) ≤ …
  generalize min γ _ = k at *
  --> k : ℝ;  k0 : 0 < k;  k1 : k ≤ γ;  k2 : k ≤ 0.666
  --> ⊢ min y (1 - γ) + k * log (1 + max (y - (1 - γ)) 0 / k) ≤ 2 * log (x + 1) + (y - γ * (x * (x + 2))) / w
  have h1 := secant_le_log one_pos (le_add_of_nonneg_left x0)
  --> h1 : 2 * (x + 1 - 1) / (x + 1 + 1) ≤ log (x + 1) - log 1
  have h2 := secant_le_log (x := (x + 1) ^ 3) w0 (by linear_combination hw + x0)
  --> h2 : 2 * ((x + 1) ^ 3 - w) / ((x + 1) ^ 3 + w) ≤ log ((x + 1) ^ 3) - log w
  have h3 := log_le_tangent (x := 1 + max (y - (1 - γ)) 0 / k) (by positivity) w0
  --> h3 : log (1 + max (y - (1 - γ)) 0 / k) ≤ log w + (1 + max (y - (1 - γ)) 0 / k - w) / w
  have h4 : 0 ≤ x ^ 3 * (3 * x + 7) / (x + 2) / w := by positivity
  have h5 : 0 ≤ x ^ 3 * (2 * x ^ 3 + 8 * x ^ 2 + 11 * x + 7) / ((x + 1) ^ 3 + w) / w := by positivity
  rw [log_one] at h1
  --> h1 : 2 * (x + 1 - 1) / (x + 1 + 1) ≤ log (x + 1) - 0
  rw [log_pow, Nat.cast_ofNat] at h2
  --> h2 : 2 * ((x + 1) ^ 3 - w) / ((x + 1) ^ 3 + w) ≤ 3 * log (x + 1) - log w
  have A : 1 - 1 / w ≤ 2 * log (x + 1) := by linear_combination (norm := exact le_of_eq (by rw [hw]; field)) 2 * h1 + h4
  have B : 1 + x * (x + 2) ≤ w := by linear_combination (x + 2) * sq_nonneg x - hw
  have C : 2 * log w + (2 * (x + 1) ^ 2 - 1) / w ≤ 6 * log (x + 1) + 1 := by
    linear_combination (norm := exact le_of_eq (by rw [hw]; field)) 2 * h2 + h5
  rw [← div_le_one w0] at B w1
  --> w1 : 1 / w ≤ 1;  B : (1 + x * (x + 2)) / w ≤ 1
  linear_combination k * h3 + k / 2 * C + mul_add_mul_le_mul_add_mul A (show 3 * k / 2 ≤ 1 by linarith only [k2])
    + mul_add_mul_le_mul_add_mul B k1 + mul_add_mul_le_mul_add_mul w1 (min_le_right y (1 - γ))
    + (e + e' + div_mul_cancel₀ (max (y - (1 - γ)) 0) k0.ne') / w - k * div_self w0.ne'

lemma min_gain_le {p q : ℝ} (γ0 : 0 < γ) (α0 : 0 < α) (x0 : 0 ≤ x) (r0 : 0 ≤ r) (p0 : 0 ≤ p) (q0 : 0 ≤ q)
    (hw : w = 1 + x * (x + 1) * (x + 2)) (hq : 1 + α * q / γ ≤ (x + 1) ^ 2) :
    min (r + p + q) (pr_gain γ (α * (r + p + q))) ≤ r + 2 * log (x + 1) + α * p / w := by
  have w0 : 0 < w := hw ▸ by positivity
  have u0 : 0 < 1 + α * q / γ := by positivity
  have h1 := log_le_log u0 hq
  --> h1 : log (1 + α * q / γ) ≤ log ((x + 1) ^ 2)
  rw [log_pow, Nat.cast_two] at h1
  --> h1 : log (1 + α * q / γ) ≤ 2 * log (x + 1)
  rcases le_total (α / w) 1 with h | h
  --> h : α / w ≤ 1
  · exact min_le_of_right_le ((gain_le γ0 x0 hw).trans (by linear_combination r * h + (γ * hq - div_mul_cancel₀ (α * q) γ0.ne') / w))
  --> h : 1 ≤ α / w
  rcases le_total (α / γ / (1 + α * q / γ)) 1 with h2 | h2
  --> h2 : α / γ / (1 + α * q / γ) ≤ 1
  · have v0 : 0 ≤ α * (r + p + q) / γ := by positivity
    have v1 := add_pos_of_pos_of_nonneg one_pos v0
    --> v1 : 0 < 1 + α * (r + p + q) / γ
    refine min_le_of_right_le ((gain_le γ0 (sub_nonneg.2 (one_le_sqrt.2 (le_add_of_nonneg_right v0))) rfl).trans ?_)
    --> ⊢ 2 * log (√(1 + α * (r + p + q) / γ) - 1 + 1) + (α * (r + p + q) - γ * ((√(1 + α * (r + p + q) / γ) - 1) * (√(1 + α * (r + p + q) / γ) - 1 + 2))) / (1 + (√(1 + α * (r + p + q) / γ) - 1) * (√(1 + α * (r + p + q) / γ) - 1 + 1) * (√(1 + α * (r + p + q) / γ) - 1 + 2)) ≤ r + 2 * log (x + 1) + α * p / w
    rw [sub_add_cancel, log_sqrt v1.le, (sub_eq_zero (a := α * _)).2]
    --> ⊢ 2 * (log (1 + α * (r + p + q) / γ) / 2) + 0 / (1 + (√(1 + α * (r + p + q) / γ) - 1) * √(1 + α * (r + p + q) / γ) * …) ≤ r + 2 * log (x + 1) + α * p / w
    · linear_combination log_le_tangent v1 u0 + h1 + (r + p) * h2 + p * h
    --> ⊢ α * (r + p + q) = γ * ((√(1 + α * (r + p + q) / γ) - 1) * (√(1 + α * (r + p + q) / γ) - 1 + 2))
    · linear_combination -γ * sq_sqrt v1.le - div_mul_cancel₀ (α * (r + p + q)) γ0.ne'
  --> h2 : 1 ≤ α / γ / (1 + α * q / γ)
  · exact min_le_of_left_le (by linear_combination log_le_tangent one_pos u0 - log_one + h1 + q * h2 + p * h)

structure Tilted (x y w : ℝ) : Prop where
  x0 : 0 ≤ x
  y0 : 0 ≤ y
  y1 : y ≤ 1
  w0 : 0 ≤ w
  le : x ≤ y + (exp w - 1)

lemma Tilted.one : Tilted 1 1 0 := by constructor <;> simp

lemma Tilted.mul (h : Tilted x y w) (h' : Tilted x' y' w') : Tilted (x * x') (y * y') (w + w') :=
  ⟨mul_nonneg h.1 h'.1, mul_nonneg h.2 h'.2, mul_le_one₀ h.3 h'.2 h'.3, add_nonneg h.4 h'.4, by
    --> ⊢ x * x' ≤ y * y' + (rexp (w + w') - 1)
    linear_combination mul_le_mul h.5 h'.5 h'.1 (h.1.trans h.5) + mul_add_mul_le_mul_add_mul h.3 (one_le_exp h'.4)
      + mul_add_mul_le_mul_add_mul h'.3 (one_le_exp h.4) - exp_add w w'⟩

lemma Tilted.prod {x y w : κ → ℝ} (h : ∀ j, Tilted (x j) (y j) (w j)) : Tilted (∏ j, x j) (∏ j, y j) (∑ j, w j) := by
  induction (.univ : Finset κ) using Finset.cons_induction with
  --> ⊢ Tilted (∏ j ∈ ∅, x j) (∏ j ∈ ∅, y j) (∑ j ∈ ∅, w j)
  | empty => exact .one
  --> j : κ;  s✝ : Finset κ;  h✝ : j ∉ s✝;  ih : Tilted (∏ j ∈ s✝, x j) (∏ j ∈ s✝, y j) (∑ j ∈ s✝, w j)
  --> ⊢ Tilted (∏ j ∈ Finset.cons j s✝ h✝, x j) (∏ j ∈ Finset.cons j s✝ h✝, y j) (∑ j ∈ Finset.cons j s✝ h✝, w j)
  | cons j _ _ ih => simpa only [Finset.prod_cons, Finset.sum_cons] using (h j).mul ih

lemma tilted_bit (z : ℂ) : Tilted (‖(1 + z.exp) / 2‖ ^ 2 * exp (-z.re)) (‖(1 + cis z.im) / 2‖ ^ 2) ((z.re / 2) ^ 2) := by
  have e (z : ℂ) : ‖(1 + z.exp) / 2‖ ^ 2 * exp (-z.re) = cosh (z.re / 2) ^ 2 + (cos z.im - 1) / 2 := by
    have h : exp z.re = exp (z.re / 2) ^ 2 := by rw [sq, ← exp_add, add_halves]
    rw [norm_div, div_pow, Complex.sq_norm]
    --> ⊢ Complex.normSq (1 + Complex.exp z) / ‖2‖ ^ 2 * rexp (-z.re) = cosh (z.re / 2) ^ 2 + (cos z.im - 1) / 2
    simp [Complex.normSq_apply, Complex.exp_re, Complex.exp_im, cosh_eq, exp_neg, h, ← sq, mul_pow, sin_sq]; /-> ⊢ ((1 + rexp (z.re / 2) ^ 2 * cos z.im) ^ 2 + (rexp (z.re / 2) ^ 2) ^ 2 * (1 - cos z.im ^ 2)) / 2 ^ 2 * (rexp (z.re / 2) ^ 2)⁻¹ = ((rexp (z.re / 2) + (rexp (z.re / 2))⁻¹) / 2) ^ 2 + (cos z.im - 1) / 2 -/ field
  have h : ‖(1 + cis z.im) / 2‖ ^ 2 = 1 + (cos z.im - 1) / 2 := by simpa [cis] using e (z.im * .I)
  have h1 := mul_self_le_mul_self (cosh_pos _).le (cosh_le_exp_half_sq (z.re / 2))
  --> h1 : cosh (z.re / 2) * cosh (z.re / 2) ≤ rexp ((z.re / 2) ^ 2 / 2) * rexp ((z.re / 2) ^ 2 / 2)
  rw [← exp_add, add_halves] at h1
  --> h1 : cosh (z.re / 2) * cosh (z.re / 2) ≤ rexp ((z.re / 2) ^ 2)
  exact ⟨by positivity, sq_nonneg _, by linear_combination h + cos_le_one z.im / 2, sq_nonneg _, by linear_combination e z - h + h1⟩

lemma tilted_pgf (z : ℂ) : ∀ m : ℕ, Tilted (‖pgf z.exp (2 ^ m) id‖ ^ 2 * exp ((1 - 2 ^ m) * z.re)) (‖pgf (cis z.im) (2 ^ m) id‖ ^ 2)
    (((2 ^ m) ^ 2 - 1) * z.re ^ 2 / 12)
  | 0 => by simp [pgf, Tilted.one]
  | m + 1 => by
    --> ⊢ Tilted (‖pgf (Complex.exp z) (2 ^ (m + 1)) id‖ ^ 2 * rexp ((1 - 2 ^ (m + 1)) * z.re)) (‖pgf (cis z.im) (2 ^ (m + 1)) id‖ ^ 2) (((2 ^ (m + 1)) ^ 2 - 1) * z.re ^ 2 / 12)
    have e (z n) : pgf z (n * 2) id = pgf z n id * ((1 + z ^ n) / 2) := by
      simp only [pgf, id, ← Finset.sum_range, mul_two, Finset.sum_range_add, pow_add, ← Finset.mul_sum, Nat.cast_add]; ring
    convert (tilted_pgf z m).mul (tilted_bit (2 ^ m • z)) using 1 <;>
      simp only [pow_succ _ m, e, norm_mul, mul_pow, Complex.smul_re, Complex.smul_im, Complex.exp_nsmul, cis_pow] <;> rw [nsmul_eq_mul']
    --> ⊢ ‖pgf (Complex.exp z) (2 ^ m) id‖ ^ 2 * ‖(1 + Complex.exp z ^ 2 ^ m) / 2‖ ^ 2 * rexp ((1 - 2 ^ m * 2) * z.re) = ‖pgf (Complex.exp z) (2 ^ m) id‖ ^ 2 * rexp ((1 - 2 ^ m) * z.re) * (‖(1 + Complex.exp z ^ 2 ^ m) / 2‖ ^ 2 * rexp (-(z.re * ↑(2 ^ m))))
    · rw [mul_mul_mul_comm, ← exp_add]; congr 2; push_cast; /-> ⊢ (1 - 2 ^ m * 2) * z.re = (1 - 2 ^ m) * z.re + -(z.re * 2 ^ m) -/ ring
    --> ⊢ ((2 ^ m) ^ 2 * 2 ^ 2 - 1) * z.re ^ 2 / 12 = ((2 ^ m) ^ 2 - 1) * z.re ^ 2 / 12 + (z.re * ↑(2 ^ m) / 2) ^ 2
    · push_cast; /-> ⊢ ((2 ^ m) ^ 2 * 2 ^ 2 - 1) * z.re ^ 2 / 12 = ((2 ^ m) ^ 2 - 1) * z.re ^ 2 / 12 + (z.re * 2 ^ m / 2) ^ 2 -/ ring

def cker (z : ℂ) : ℝ := ‖pgf z.exp 32768 id ^ 8 * (z * -131068).exp‖

lemma tilted_cker (z : ℂ) : Tilted (cker z) (ker z.im) (var / 2 * z.re ^ 2) := by
  have h := Tilted.prod fun _ : Fin 4 => tilted_pgf z 15
  --> h : Tilted (∏ j, ‖pgf (Complex.exp z) (2 ^ 15) id‖ ^ 2 * rexp ((1 - 2 ^ 15) * z.re)) (∏ j, ‖pgf (cis z.im) (2 ^ 15) id‖ ^ 2) (∑ j, ((2 ^ 15) ^ 2 - 1) * z.re ^ 2 / 12)
  rw [cker, ker, show 32768 = 2 ^ 15 from rfl]
  --> ⊢ Tilted ‖pgf (Complex.exp z) (2 ^ 15) id ^ 8 * Complex.exp (z * -131068)‖ (‖pgf (cis z.im) (2 ^ 15) id‖ ^ 8) (var / 2 * z.re ^ 2)
  generalize 2 ^ 15 = n at *
  --> n : ℕ
  --> h : Tilted (∏ j, ‖pgf (Complex.exp z) n id‖ ^ 2 * rexp ((1 - 2 ^ 15) * z.re)) (∏ j, ‖pgf (cis z.im) n id‖ ^ 2) …
  --> ⊢ Tilted ‖pgf (Complex.exp z) n id ^ 8 * Complex.exp (z * -131068)‖ (‖pgf (cis z.im) n id‖ ^ 8) (var / 2 * z.re ^ 2)
  simp only [Fin.prod_const, Fin.sum_const, mul_pow, ← pow_mul, ← exp_nat_mul] at h
  --> h : Tilted (‖pgf (Complex.exp z) n id‖ ^ (2 * 4) * rexp (↑4 * ((1 - 2 ^ 15) * z.re))) (‖pgf (cis z.im) n id‖ ^ (2 * 4)) (4 • ((2 ^ (15 * 2) - 1) * z.re ^ 2 / 12))
  rw [norm_mul, norm_pow, Complex.norm_exp, var, pr_var]
  --> ⊢ Tilted (‖pgf (Complex.exp z) n id‖ ^ 8 * rexp (z * -131068).re) (‖pgf (cis z.im) n id‖ ^ 8) (↑715827882 / 2 * z.re ^ 2)
  convert h using 1
  --> ⊢ ‖pgf (Complex.exp z) n id‖ ^ 8 * rexp (z * -131068).re = ‖pgf (Complex.exp z) n id‖ ^ (2 * 4) * rexp (↑4 * ((1 - 2 ^ 15) * z.re))
  · congr 2; simp; /-> ⊢ -(z.re * 131068) = 4 * ((1 - 2 ^ 15) * z.re) -/ ring
  --> ⊢ ↑715827882 / 2 * z.re ^ 2 = 4 • ((2 ^ (15 * 2) - 1) * z.re ^ 2 / 12)
  · ring

lemma norm_integral_cexp (s : ℕ) {idx : κ → ℕ} (hi : idx.Injective) (t : κ → ℂ) :
    ‖∫ d, (∑ j, t j * noise d s (idx j)).exp ∂law‖ = ∏ j, cker (t j) := by
  have hf := pgf_fold
  --> hf : ∀ (z : ℂ), pgf z 32768 id ^ 4 = pgf z 1152921504606846976 noise_fold
  have hn : 0 < 1152921504606846976 := by norm_num
  unfold noise noise_raw
  --> ⊢ ‖∫ (d : Draw), Complex.exp (∑ j, t j * ↑(↑(have e := part d s; noise_fold (randint e (2 * idx j) 1152921504606846976) + noise_fold (randint e (2 * idx j + 1) 1152921504606846976)) - ↑noise_mean)) ∂law‖ = ∏ j, cker (t j)
  generalize 1152921504606846976 = n at *
  --> n : ℕ;  hf : ∀ (z : ℂ), pgf z 32768 id ^ 4 = pgf z n noise_fold;  hn : 0 < n
  --> ⊢ ‖∫ (d : Draw), Complex.exp (∑ j, t j * ↑(↑(have e := part d s; noise_fold (randint e (2 * idx j) n) + noise_fold (randint e (2 * idx j + 1) n)) - ↑noise_mean)) ∂law‖ = ∏ j, cker (t j)
  let F (d) := ∏ p : κ × Fin 2, (t p.1).exp ^ noise_fold (randint d (2 * idx p.1 + p.2) n)
  have hm (z : ℂ) : Measurable fun u : ℝ => z ^ noise_fold (⌊n * u⌋₊ % n) :=
    (measurable_from_nat (f := … (left out)
  have h1 : ∫ d, F d ∂law = ∏ p : κ × Fin 2, pgf ((t p.1).exp) n noise_fold :=
    ((indep_uniform.precomp (g := fun p : κ × Fin 2 => 2 * idx p.1 + p.2) fun p q (h : _ + _ = _ + _) =>
      Prod.ext (hi (by omega)) (by omega)).integral_fun_prod_comp (fun _ => (measurable_uniform _).aemeasurable)
      fun p => (hm ((t p.1).exp)).aestronglyMeasurable).trans
      (Finset.prod_congr rfl fun p _ => integral_randint _ hn fun x => (t p.1).exp ^ noise_fold x)
  have h2 : Measurable F := Finset.measurable_fun_prod _ fun p _ => (hm _).comp (measurable_uniform _)
  rw [← (law_part s).map_eq, integral_map (measurable_part s).aemeasurable h2.aestronglyMeasurable] at h1
  --> h1 : ∫ (x : Draw), F (part x s) ∂law = ∏ p, pgf (Complex.exp (t p.1)) n noise_fold
  simp only [F, Fintype.prod_prod_type, Fin.prod_univ_two, ← hf, ← pow_add] at h1
  --> h1 : ∫ (x : Draw), ∏ x_1, Complex.exp (t x_1) ^ (noise_fold (randint (part x s) (2 * idx x_1 + ↑0) n) + noise_fold (randint (part x s) (2 * idx x_1 + ↑1) n)) ∂law = ∏ x, pgf (Complex.exp (t x)) 32768 id ^ (4 + 4)
  simp only [← Complex.exp_nsmul, nsmul_eq_mul'] at h1
  --> h1 : ∫ (x : Draw), ∏ x_1, Complex.exp (t x_1 * ↑…) ∂law = …
  simp only [cker, ← norm_prod, Complex.exp_sum, sub_eq_add_neg, Complex.ofReal_add, Complex.ofReal_neg, mul_add, Complex.exp_add,
    Finset.prod_mul_distrib, integral_mul_const]
  --> ⊢ ‖(∫ (a : Draw), ∏ x, Complex.exp (t x * ↑↑(noise_fold (randint (part a s) (2 * idx x) n) + noise_fold (randint (part a s) (2 * idx x + 1) n))) ∂law) * ∏ x, Complex.exp (t x * -↑↑noise_mean)‖ = ‖(∏ x, pgf (Complex.exp (t x)) 32768 id ^ 8) * ∏ x, Complex.exp (t x * -131068)‖
  exact congrArg (‖· * _‖) h1

attribute [local irreducible] ker cker noise

variable {idx : Fin N → κ → ℕ} (hi : idx.Injective2) (s : ℕ)

include hi in
lemma laplace_tilted {a : Matrix ι κ ℝ} {l : ι → ℝ} (hl : ∀ i, 0 ≤ l i) (ha : ∀ g, ∑ j, (g ᵥ* a) j ^ 2 = (∑ i, l i * g i ^ 2) / var)
    (t b : Fin N → ι → ℝ) :
    ∫ d, exp (∑ n, (t n ⬝ᵥ a *ᵥ probes d s idx n + -(∑ i, (a *ᵥ probes d s idx n + b n) i ^ 2) / 2)) ∂law
      ≤ ∏ n, (exp (-(∑ i, log (1 + l i)) / 2) + dev var (∑ i, l i) + (exp ((∑ i, l i * t n i ^ 2) / 2) - 1)) := by
  let Γ := Measure.pi fun _ : Fin N => gauss ι
  let T (d) := exp (∑ n, t n ⬝ᵥ a *ᵥ probes d s idx n)
  let F (d) (g : Fin N → ι → ℝ) := T d * ∏ n, cis ((a *ᵥ probes d s idx n + b n) ⬝ᵥ g n)
  let B (n) (g : ι → ℝ) := exp (-(∑ i, l i * g i ^ 2) / 2) + dev var (∑ i, l i * g i ^ 2) + (exp ((∑ i, l i * t n i ^ 2) / 2) - 1)
  have i0 : Integrable T law := ((Past.probes s.lt_succ_self idx).map fun Ω => exp (∑ n, t n ⬝ᵥ a *ᵥ Ω n)).integrable
  have i1 := Integrable.of_integral_ne_zero ((gauss_exp hl).trans_ne (exp_ne_zero _))
  --> i1 : Integrable (fun a => rexp ((-∑ i, l i * a i ^ 2) / 2)) (gauss ι)
  have i2 := ((gauss_sq l).1.div_const var).div_const 9
  --> i2 : Integrable (fun x => (∑ i, l i * x i ^ 2) / var / 9) (gauss ι)
  have i3 := (integrable_const (1 / 6561)).fun_add i2
  --> i3 : Integrable (fun i => 1 / 6561 + (∑ i_1, l i_1 * i i_1 ^ 2) / var / 9) (gauss ι)
  have h1 (y : Fin N → ι → ℝ) := integral_fintype_prod_eq_prod (μ := fun _ => gauss ι) fun n g => cis (y n ⬝ᵥ g)
  --> h1 : ∀ (y : Fin N → ι → ℝ), (∫ (x : Fin N → ι → ℝ), ∏ i, cis (y i ⬝ᵥ x i) ∂Measure.pi fun x => gauss ι) = ∏ i, ∫ (x : ι → ℝ), cis (y i ⬝ᵥ x) ∂gauss ι
  have h2 := congrArg norm (integral_integral_swap (f := F) ((i0.comp_fst Γ).mono
    (Measurable.aestronglyMeasurable (by simp only [F, T, cis, mulVec, dotProduct, probes, of_apply, Pi.add_apply]; /-> ⊢ Measurable (Function.uncurry fun d g => ↑(rexp (∑ n, ∑ i, t n i * ∑ i_1, a i i_1 * noise d s (idx n i_1))) * ∏ n, Complex.exp (↑(∑ i, (∑ i_1, a i i_1 * noise d s (idx n i_1) + b n i) * g n i) * Complex.I)) -/ fun_prop))
    (.of_forall fun _ => by simp [F, Function.uncurry, norm_cis])))
  --> h2 : ‖∫ (x : Draw), ∫ (y : Fin N → ι → ℝ), F x y ∂Γ ∂law‖ = ‖∫ (y : Fin N → ι → ℝ), ∫ (x : Draw), F x y ∂law ∂Γ‖
  conv_lhs at h2 => simp only [F, Γ, integral_const_mul, h1, gauss_cis, ← Complex.ofReal_prod, ← Complex.ofReal_mul,
    integral_complex_ofReal, Complex.norm_real, T, ← exp_sum, ← exp_add, ← Finset.sum_add_distrib]
  --> h2 : ‖∫ (x : Draw), rexp (∑ x_1, (t x_1 ⬝ᵥ a *ᵥ probes x s idx x_1 + (-∑ i, (a *ᵥ probes x s idx x_1 + b x_1) i ^ 2) / 2)) ∂law‖ = …
  refine (le_norm_self _).trans (h2.trans_le ((norm_integral_le_of_norm_le
    (Integrable.fintype_prod (f := B) fun _ => (i1.add i3).add (integrable_const _)) (.of_forall fun g => ?_)).trans_eq ?_))
  --> g : Fin N → ι → ℝ  ⊢ ‖∫ (x : Draw), F x g ∂law‖ ≤ ∏ i, B i (g i)
  · let z (p : Fin N × κ) : ℂ := ⟨(t p.1 ᵥ* a) p.2, (g p.1 ᵥ* a) p.2⟩
    have e (d) : F d g = (∑ p, z p * noise d s (idx.uncurry p)).exp * cis (∑ n, g n ⬝ᵥ b n) := by
      simp only [F, T, ← cis_sum, dotProduct_comm _ (g _)]
      --> ⊢ ↑(rexp (∑ n, t n ⬝ᵥ a *ᵥ probes d s idx n)) * cis (∑ x, g x ⬝ᵥ (a *ᵥ probes d s idx x + b x)) = …
      simp only [dotProduct_add, Finset.sum_add_distrib, cis_add, ← mul_assoc, dotProduct_mulVec]
      --> ⊢ ↑(rexp (∑ x, t x ᵥ* a ⬝ᵥ probes d s idx x)) * cis (∑ x, g x ᵥ* a ⬝ᵥ probes d s idx x) * cis (∑ x, g x ⬝ᵥ b x) = …
      rw [cis, Complex.ofReal_exp, ← Complex.exp_add]
      --> ⊢ Complex.exp (↑(∑ x, t x ᵥ* a ⬝ᵥ probes d s idx x) + ↑(∑ x, g x ᵥ* a ⬝ᵥ probes d s idx x) * Complex.I) * cis (∑ x, g x ⬝ᵥ b x) = …
      congr 2
      --> ⊢ ↑(∑ x, t x ᵥ* a ⬝ᵥ probes d s idx x) + ↑(∑ x, g x ᵥ* a ⬝ᵥ probes d s idx x) * Complex.I = ∑ p, z p * ↑(noise d s (Function.uncurry idx p))
      simp [Complex.ext_iff, z, dotProduct, probes, Fintype.sum_prod_type]
    simp only [e, integral_mul_const, norm_mul, norm_cis, mul_one, norm_integral_cexp s hi.uncurry, Fintype.prod_prod_type]
    --> ⊢ ∏ x, ∏ y, cker (z (x, y)) ≤ ∏ i, B i (g i)
    refine Finset.prod_le_prod (fun _ _ => (Tilted.prod fun _ => tilted_cker _).1) fun n _ => (Tilted.prod fun _ => tilted_cker _).5.trans ?_
    --> n : Fin N;  x✝ : n ∈ Finset.univ
    --> ⊢ ∏ j, ker (z (n, j)).im + (rexp (∑ j, var / 2 * (z (n, j)).re ^ 2) - 1) ≤ B n (g n)
    have h := prod_ker_le ker_nonneg ker_le_one (fun t => (ker_le t).imp_left And.right) fun _ : Fin 1 => g n ᵥ* a
    --> h : ∏ n_1, ∏ j, ker ((g n ᵥ* a) j) ≤ ∏ n_1, (rexp (-var / 2 * ∑ j, (g n ᵥ* a) j ^ 2) + (1 / 6561 + (∑ j, (g n ᵥ* a) j ^ 2) / 9))
    have e (x) : var / 2 * (x / var) = x / 2 := div_mul_div_cancel₀' var_pos.ne' ..
    simpa only [B, z, ← Finset.mul_sum, ha, neg_div, neg_mul, e, Fin.prod_univ_one, dev, add_le_add_iff_right] using h
  --> ⊢ (∫ (x : Fin N → ι → ℝ), ∏ i, B i (x i) ∂Measure.pi fun x => gauss ι) = …
  · refine (integral_fintype_prod_eq_prod B).trans ?_
    --> ⊢ ∏ i, ∫ (x : ι → ℝ), B i x ∂gauss ι = …
    simp only [B, dev, integral_add (i1.fun_add i3) (integrable_const _), integral_add i1 i3, integral_add (integrable_const _) i2,
      gauss_exp hl, integral_div, (gauss_sq l).2, integral_const, probReal_univ, one_smul]

lemma svd_rows {F : Matrix ι ι ℝ} (hF : F.PosSemidef) (B : Matrix κ ι ℝ) : ∃ (C : Matrix ι ι ℝ) (l : ι → ℝ), (∀ i, 0 ≤ l i) ∧
    ∑ i, l i = ∑ j, qf F (B j) ∧ (∀ x, qf F x = C *ᵥ x ⬝ᵥ C *ᵥ x) ∧ ∀ g, ∑ j, (g ᵥ* (C * Bᵀ)) j ^ 2 = ∑ i, l i * g i ^ 2 := by
  classical
  obtain ⟨a, -, -, -, ha, -⟩ := svd hF
  --> a : Matrix ι ι ℝ;  ha : ∀ (x : ι → ℝ), qf F x = ∑ i, (a *ᵥ x) i ^ 2
  have h := posSemidef_self_mul_conjTranspose (a * Bᵀ)
  --> h : (a * Bᵀ * (a * Bᵀ)ᴴ).PosSemidef
  obtain ⟨U, l, l0, h1, h2⟩ : ∃ (U : Matrix ι ι ℝ) (l : ι → ℝ), 0 ≤ l ∧ U * Uᵀ = 1 ∧ Uᵀ * (a * Bᵀ * (a * Bᵀ)ᵀ) * Uᵀᵀ = diagonal l :=
    ⟨_, _, h.eigenvalues_nonneg, h.1.eigenvectorUnitary.2.2, h.1.conjStarAlgAut_star_eigenvectorUnitary⟩
  have e (x) : qf F x = (Uᵀ * a) *ᵥ x ⬝ᵥ (Uᵀ * a) *ᵥ x := by
    rw [← mulVec_mulVec, dotProduct_mulVec, vecMul_transpose, mulVec_mulVec, h1, one_mulVec, ha]; simp only [sq]; /-> ⊢ ∑ x_1, (a *ᵥ x) x_1 * (a *ᵥ x) x_1 = a *ᵥ x ⬝ᵥ a *ᵥ x -/ rfl
  replace h2 : Uᵀ * a * Bᵀ * (Uᵀ * a * Bᵀ)ᵀ = diagonal l := by simpa only [transpose_mul, Matrix.mul_assoc] using h2
  generalize Uᵀ * a = C at *
  --> C : Matrix ι ι ℝ;  e : ∀ (x : ι → ℝ), qf F x = C *ᵥ x ⬝ᵥ C *ᵥ x;  h2 : C * Bᵀ * (C * Bᵀ)ᵀ = diagonal l
  refine ⟨C, l, l0, ?_, e, fun g => ?_⟩
  --> ⊢ ∑ i, l i = ∑ j, qf F (B j)
  · rw [← trace_diagonal, ← h2, trace_mul_comm]; simp only [e]; /-> ⊢ ((C * Bᵀ)ᵀ * (C * Bᵀ)).trace = ∑ x, C *ᵥ B x ⬝ᵥ C *ᵥ B x -/ rfl
  --> g : ι → ℝ
  · simp only [sq]
    --> ⊢ ∑ x, (g ᵥ* (C * Bᵀ)) x * (g ᵥ* (C * Bᵀ)) x = ∑ x, l x * (g x * g x)
    rw [← dotProduct, ← dotProduct_mulVec, ← mulVec_transpose, mulVec_mulVec, h2]
    --> ⊢ g ⬝ᵥ diagonal l *ᵥ g = ∑ x, l x * (g x * g x)
    exact Finset.sum_congr rfl fun i _ => by rw [mulVec_diagonal]; /-> i : ι;  x✝ : i ∈ Finset.univ  ⊢ g i * (l i * g i) = l i * (g i * g i) -/ ring

lemma one_add_sum_le_exp {l : ι → ℝ} (hl : ∀ i, 0 ≤ l i) : 1 + ∑ i, l i ≤ exp (∑ i, log (1 + l i)) := by
  induction (.univ : Finset ι) using Finset.cons_induction with
  --> ⊢ 1 + ∑ i ∈ ∅, l i ≤ rexp (∑ i ∈ ∅, log (1 + l i))
  | empty => simp
  | cons j S _ ih =>
    --> j : ι;  S : Finset ι;  h✝ : j ∉ S;  ih : 1 + ∑ i ∈ S, l i ≤ rexp (∑ i ∈ S, log (1 + l i))
    --> ⊢ 1 + ∑ i ∈ Finset.cons j S h✝, l i ≤ rexp (∑ i ∈ Finset.cons j S h✝, log (1 + l i))
    have := hl j
    --> this : 0 ≤ l j
    rw [Finset.sum_cons, Finset.sum_cons, exp_add, exp_log (by positivity)]
    --> ⊢ 1 + (l j + ∑ x ∈ S, l x) ≤ (1 + l j) * rexp (∑ x ∈ S, log (1 + l x))
    linear_combination (1 + l j) * ih + l j * S.sum_nonneg fun i _ => hl i

include hi

lemma laplace_shift {F : Matrix ι ι ℝ} (hF : F.PosSemidef) (a : Fin N → ι → ℝ) (B : Matrix κ ι ℝ) (hy : var * ∑ j, qf F (B j) = y) :
    ∃ x, 0 ≤ x ∧ 1 + y ≤ (x + 1) ^ 2 ∧ ∫ d, exp (-(∑ n, qf F (a n + probes d s idx n ᵥ* B)) / 2) ∂law
      ≤ ((x + 1)⁻¹ + dev var y) ^ N * exp (-(∑ n, qf F (a n)) / (1 + x * (x + 1) * (x + 2)) / 2) := by
  obtain ⟨C, l, l0, tr, hC, hl⟩ := svd_rows hF B
  --> C : Matrix ι ι ℝ;  l : ι → ℝ;  l0 : ∀ (i : ι), 0 ≤ l i;  tr : ∑ i, l i = ∑ j, qf F (B j)
  --> hC : ∀ (x : ι → ℝ), qf F x = C *ᵥ x ⬝ᵥ C *ᵥ x
  --> hl : ∀ (g : ι → ℝ), ∑ j, (g ᵥ* (C * Bᵀ)) j ^ 2 = ∑ i, l i * g i ^ 2
  have v0 := var_pos
  --> v0 : 0 < var
  replace l0 (i) := mul_nonneg v0.le (l0 i)
  --> l0 : ∀ (i : ι), 0 ≤ var * l i
  rw [← tr, Finset.mul_sum] at hy
  --> hy : ∑ i, var * l i = y
  have y0 := (Finset.sum_nonneg fun i _ => l0 i).trans_eq hy
  --> y0 : 0 ≤ y
  have h1 := one_add_sum_le_exp l0
  --> h1 : 1 + ∑ i, var * l i ≤ rexp (∑ i, log (1 + var * l i))
  have h2 := laplace_tilted hi s (a := C * Bᵀ) l0 fun g => by simp only [hl, mul_assoc, ← Finset.mul_sum]; /-> g : ι → ℝ  ⊢ ∑ i, l i * g i ^ 2 = (var * ∑ i, l i * g i ^ 2) / var -/ field
  --> h2 : ∀ (t b : Fin N → ι → ℝ), ∫ (d : Draw), rexp (∑ n, (t n ⬝ᵥ (C * Bᵀ) *ᵥ probes d s idx n + (-∑ i, ((C * Bᵀ) *ᵥ probes d s idx n + b n) i ^ 2) / 2)) ∂law ≤ ∏ n, (rexp ((-∑ i, log (1 + var * l i)) / 2) + dev var (∑ i, var * l i) + (rexp ((∑ i, var * l i * t n i ^ 2) / 2) - 1))
  rw [neg_div, exp_neg, exp_half, hy] at h2
  --> h2 : ∀ (t b : Fin N → ι → ℝ), … ≤ ∏ n, ((√(rexp (∑ i, log (1 + var * l i))))⁻¹ + dev var y + …)
  rw [hy, ← sq_sqrt (exp_nonneg _)] at h1
  --> h1 : 1 + y ≤ √(rexp (∑ i, log (1 + var * l i))) ^ 2
  obtain ⟨x, x0, e⟩ := exists_nonneg_add_of_le ((one_le_sq_iff₀ (sqrt_nonneg _)).1 ((le_add_of_nonneg_right y0).trans h1))
  --> x : ℝ;  x0 : 0 ≤ x;  e : 1 + x = √(rexp (∑ i, log (1 + var * l i)))
  rw [← e, add_comm 1 x] at h1 h2
  --> h2 : ∀ (t b : Fin N → ι → ℝ), … ≤ ∏ n, ((x + 1)⁻¹ + dev var y + …);  h1 : 1 + y ≤ (x + 1) ^ 2
  refine ⟨x, x0, h1, ?_⟩
  --> ⊢ ∫ (d : Draw), rexp ((-∑ n, qf F (a n + probes d s idx n ᵥ* B)) / 2) ∂law ≤ ((x + 1)⁻¹ + dev var y) ^ N * rexp ((-∑ n, qf F (a n)) / (1 + x * (x + 1) * (x + 2)) / 2)
  obtain ⟨w, w0, hw⟩ : ∃ w, 0 < w ∧ 1 + x * (x + 1) * (x + 2) = w := ⟨_, by positivity, rfl⟩
  let t (n) := -w⁻¹ • C *ᵥ a n
  refine le_of_eq_of_le ?_ ((mul_le_mul_of_nonneg_right (h2 t fun n => C *ᵥ a n + t n)
    (exp_nonneg (∑ n, (1 / 2 - w) * (qf F (a n) / w ^ 2)))).trans ?_)
  --> ⊢ … = (∫ (d : Draw), rexp (∑ n, (t n ⬝ᵥ (C * Bᵀ) *ᵥ probes d s idx n + (-∑ i, ((C * Bᵀ) *ᵥ probes d s idx n + (C *ᵥ a n + t n)) i ^ 2) / 2)) ∂law) * rexp (∑ n, (1 / 2 - w) * (qf F (a n) / w ^ 2))
  · simp only [← integral_mul_const, ← exp_add, ← Finset.sum_add_distrib]
    --> ⊢ … = ∫ (a_1 : Draw), rexp (∑ x, (t x ⬝ᵥ (C * Bᵀ) *ᵥ probes a_1 s idx x + (-∑ i, ((C * Bᵀ) *ᵥ probes a_1 s idx x + (C *ᵥ a x + t x)) i ^ 2) / 2 + (1 / 2 - w) * (qf F (a x) / w ^ 2))) ∂law
    congr! 3 with d
    --> x✝ : Draw
    --> ⊢ (-∑ n, qf F (a n + probes x✝ s idx n ᵥ* B)) / 2 = ∑ x, (t x ⬝ᵥ (C * Bᵀ) *ᵥ probes x✝ s idx x + (-∑ i, ((C * Bᵀ) *ᵥ probes x✝ s idx x + (C *ᵥ a x + t x)) i ^ 2) / 2 + (1 / 2 - w) * (qf F (a x) / w ^ 2))
    rw [← Finset.sum_neg_distrib, Finset.sum_div]
    --> ⊢ ∑ i, -qf F (a i + probes x✝ s idx i ᵥ* B) / 2 = …
    refine Finset.sum_congr rfl fun n _ => ?_
    --> n : Fin N;  x✝ : n ∈ Finset.univ
    --> ⊢ -qf F (a n + probes x✝¹ s idx n ᵥ* B) / 2 = t n ⬝ᵥ (C * Bᵀ) *ᵥ probes x✝¹ s idx n + (-∑ i, ((C * Bᵀ) *ᵥ probes x✝¹ s idx n + (C *ᵥ a n + t n)) i ^ 2) / 2 + (1 / 2 - w) * (qf F (a n) / w ^ 2)
    simp only [sq]
    --> ⊢ … = … + (-∑ x, … x * ((C * Bᵀ) *ᵥ probes x✝¹ s idx n + (C *ᵥ a n + t n)) x) / 2 + (1 / 2 - w) * (qf F (a n) / (w * w))
    rw [← dotProduct]
    --> ⊢ … = … + -(… ⬝ᵥ …) / 2 + …
    simp only [hC, t, ← mulVec_mulVec, mulVec_transpose, mulVec_add, add_dotProduct, dotProduct_add, smul_dotProduct, dotProduct_smul,
      smul_eq_mul, dotProduct_comm (C *ᵥ (_ ᵥ* B)) (C *ᵥ a n)]
    field
  --> ⊢ (∏ n, ((x + 1)⁻¹ + dev var y + (rexp ((∑ i, var * l i * t n i ^ 2) / 2) - 1))) * rexp (∑ n, (1 / 2 - w) * (qf F (a n) / w ^ 2)) ≤ …
  rw [hw, ← Finset.sum_neg_distrib, Finset.sum_div, Finset.sum_div, ← Fin.prod_const N]
  --> ⊢ … ≤ (∏ _i, ((x + 1)⁻¹ + dev var y)) * rexp (∑ i, -qf F (a i) / w / 2)
  simp only [exp_sum, ← Finset.prod_mul_distrib]
  --> ⊢ ∏ x_1, ((x + 1)⁻¹ + dev var y + (rexp ((∑ i, var * l i * t x_1 i ^ 2) / 2) - 1)) * rexp ((1 / 2 - w) * (qf F (a x_1) / w ^ 2)) ≤ ∏ x_1, ((x + 1)⁻¹ + dev var y) * rexp (-qf F (a x_1) / w / 2)
  have d0 : 0 ≤ dev var y := by unfold dev; /-> ⊢ 0 ≤ 1 / 6561 + y / var / 9 -/ positivity
  have u1 (n) := one_le_exp (div_nonneg (Finset.univ.sum_nonneg fun i _ => mul_nonneg (l0 i) (sq_nonneg (t n i))) zero_le_two)
  --> u1 : ∀ (n : Fin N), 1 ≤ rexp ((∑ i, var * l i * t n i ^ 2) / 2)
  refine Finset.prod_le_prod (fun n _ => by have := sub_nonneg.2 (u1 n); positivity) fun n _ => ?_
  --> n : Fin N;  x✝ : n ∈ Finset.univ
  --> ⊢ ((x + 1)⁻¹ + dev var y + (rexp ((∑ i, var * l i * t n i ^ 2) / 2) - 1)) * rexp ((1 / 2 - w) * (qf F (a n) / w ^ 2)) ≤ ((x + 1)⁻¹ + dev var y) * rexp (-qf F (a n) / w / 2)
  have h3 : ∑ i, var * l i * t n i ^ 2 ≤ x * (x + 2) * (qf F (a n) / w ^ 2) := by
    rw [hC, dotProduct, Finset.sum_div, Finset.mul_sum]
    --> ⊢ ∑ i, var * l i * t n i ^ 2 ≤ ∑ i, x * (x + 2) * ((C *ᵥ a n) i * (C *ᵥ a n) i / w ^ 2)
    refine Finset.sum_le_sum fun i h => ?_
    --> i : ι;  h : i ∈ Finset.univ
    --> ⊢ var * l i * t n i ^ 2 ≤ x * (x + 2) * ((C *ᵥ a n) i * (C *ᵥ a n) i / w ^ 2)
    simp only [t, Pi.smul_apply, smul_eq_mul]
    --> ⊢ var * l i * (-w⁻¹ * (C *ᵥ a n) i) ^ 2 ≤ x * (x + 2) * ((C *ᵥ a n) i * (C *ᵥ a n) i / w ^ 2)
    linear_combination ((C *ᵥ a n) i / w) ^ 2 * (Finset.single_le_sum (fun i _ => l0 i) h + hy + h1)
  specialize u1 n
  --> u1 : 1 ≤ rexp ((∑ i, var * l i * t n i ^ 2) / 2)
  generalize ∑ i, var * l i * t n i ^ 2 = u at *
  --> u : ℝ;  u1 : 1 ≤ rexp (u / 2);  h3 : u ≤ x * (x + 2) * (qf F (a n) / w ^ 2)
  --> ⊢ ((x + 1)⁻¹ + dev var y + (rexp (u / 2) - 1)) * … ≤ …
  have h4 := one_add_mul_self_le_rpow_one_add (s := exp (u / 2) - 1) (by linear_combination u1) (le_add_of_nonneg_left x0)
  --> h4 : 1 + (x + 1) * (rexp (u / 2) - 1) ≤ (1 + (rexp (u / 2) - 1)) ^ (x + 1)
  rw [add_sub_cancel, ← exp_mul] at h4
  --> h4 : 1 + (x + 1) * (rexp (u / 2) - 1) ≤ rexp (u / 2 * (x + 1))
  refine (mul_le_mul_of_nonneg_right (c := ((x + 1)⁻¹ + dev var y) * exp (u / 2 * (x + 1))) ?_ (exp_nonneg _)).trans ?_
  --> ⊢ (x + 1)⁻¹ + dev var y + (rexp (u / 2) - 1) ≤ ((x + 1)⁻¹ + dev var y) * rexp (u / 2 * (x + 1))
  · linear_combination (norm := exact le_of_eq (by generalize exp (_ * _) = E; field)) ((x + 1)⁻¹ + dev var y) * h4 + dev var y * (x + 1) * u1
  --> ⊢ ((x + 1)⁻¹ + dev var y) * rexp (u / 2 * (x + 1)) * … ≤ …
  rw [mul_assoc, ← exp_add]
  --> ⊢ ((x + 1)⁻¹ + dev var y) * rexp (u / 2 * (x + 1) + (1 / 2 - w) * (qf F (a n) / w ^ 2)) ≤ …
  refine mul_le_mul_of_nonneg_left (exp_le_exp.2 ?_) (by positivity)
  --> ⊢ u / 2 * (x + 1) + (1 / 2 - w) * (qf F (a n) / w ^ 2) ≤ -qf F (a n) / w / 2
  linear_combination (norm := exact le_of_eq (by rw [← hw]; field)) (x + 1) / 2 * h3

/-- The mass `r` is left alone, the columns `a` pass, and the rows of `B` are resampled. -/
theorem sample_shift {F : Matrix ι ι ℝ} (hF : F.PosSemidef) (a : Fin N → ι → ℝ) (B : Matrix κ ι ℝ) {c t : ℝ} {Y : Draw → ℝ}
    (N0 : 0 < N) (c0 : 0 ≤ c) (γ0 : 0 < γ) (r0 : 0 ≤ r) (t0 : 0 ≤ t)
    (hY : ∀ d, r + (1 + c) * ∑ n, qf F (a n + (1 / √(γ * (N * var))) • probes d s idx n ᵥ* B) ≤ Y d) :
    ∫ d, exp (-(t * Y d)) ∂law ≤ pr_pass N c γ (t * (r + ∑ n, qf F (a n) + ∑ j, qf F (B j))) := by
  classical
  have v0 := var_pos
  --> v0 : 0 < var
  have p0 : 0 ≤ ∑ n, qf F (a n) := Finset.sum_nonneg fun _ _ => qf_nonneg hF _
  have q0 : 0 ≤ ∑ j, qf F (B j) := Finset.sum_nonneg fun _ _ => qf_nonneg hF _
  have e (c : ℝ) (x) : qf (c • F) x = c * qf F x := bf_smul ..
  have e' (c : ℝ) (j) : qf F ((c • B) j) = _ := qf_smul_vec F c (B j)
  --> e' : ∀ (c : ℝ) (j : κ), qf F ((c • B) j) = c ^ 2 * qf F (B j)
  obtain ⟨b, b0, rfl⟩ : ∃ b, 0 ≤ b ∧ t = N * b / 2 := ⟨2 * t / N, by positivity, by field⟩
  --> ⊢ ∫ (d : Draw), rexp (-(↑N * b / 2 * Y d)) ∂law ≤ pr_pass N c γ (↑N * b / 2 * …)
  obtain ⟨x, x0, h1, h2⟩ := laplace_shift (y := (1 + c) * (b * ∑ j, qf F (B j)) / γ) hi s
    (hF.smul (a := N * b * (1 + c)) (by positivity)) a ((1 / √(γ * (N * var))) • B)
    (by simp only [e, e', ← Finset.mul_sum]; rw [div_pow, sq_sqrt (by positivity)]; /-> ⊢ var * (↑N * b * (1 + c) * (1 ^ 2 / (γ * (↑N * var)) * ∑ i, qf F (B i))) = (1 + c) * (b * ∑ i, qf F (B i)) / γ -/ field)
  --> x : ℝ;  x0 : 0 ≤ x;  h1 : 1 + (1 + c) * (b * ∑ j, qf F (B j)) / γ ≤ (x + 1) ^ 2
  --> h2 : ∫ (d : Draw), rexp ((-∑ n, qf ((↑N * b * (1 + c)) • F) (a n + probes d s idx n ᵥ* ((1 / √(γ * (↑N * var))) • B))) / 2) ∂law ≤ ((x + 1)⁻¹ + dev var ((1 + c) * (b * ∑ j, qf F (B j)) / γ)) ^ N * rexp ((-∑ n, qf ((↑N * b * (1 + c)) • F) (a n)) / (1 + x * (x + 1) * (x + 2)) / 2)
  simp only [e, ← Finset.mul_sum, vecMul_smul] at h2
  --> h2 : ∫ (d : Draw), rexp (-(↑N * b * (1 + c) * ∑ i, qf F (a i + (1 / √(γ * (↑N * var))) • probes d s idx i ᵥ* B)) / 2) ∂law ≤ … * rexp (-(↑N * b * (1 + c) * ∑ i, qf F (a i)) / (1 + x * (x + 1) * (x + 2)) / 2)
  generalize ∑ n, qf F (a n) = p, ∑ j, qf F (B j) = q at *
  --> p q : ℝ;  p0 : 0 ≤ p;  q0 : 0 ≤ q;  h1 : 1 + (1 + c) * (b * q) / γ ≤ (x + 1) ^ 2
  --> h2 : … ≤ ((x + 1)⁻¹ + dev var ((1 + c) * (b * q) / γ)) ^ N * rexp (-(↑N * b * (1 + c) * p) / (1 + x * (x + 1) * (x + 2)) / 2)
  --> ⊢ ∫ (d : Draw), rexp (-(↑N * b / 2 * Y d)) ∂law ≤ pr_pass N c γ (↑N * b / 2 * (r + p + q))
  refine le_trans ?_ ((mul_le_mul_of_nonneg_right h2 (exp_nonneg (-(N * b * r) / 2))).trans ?_)
  --> ⊢ … ≤ (∫ (d : Draw), rexp (-(↑N * b * (1 + c) * ∑ i, qf F (a i + (1 / √(γ * (↑N * var))) • probes d s idx i ᵥ* B)) / 2) ∂law) * rexp (-(↑N * b * r) / 2)
  · rw [← integral_mul_const]
    --> ⊢ … ≤ ∫ (a_1 : Draw), rexp (-(↑N * b * (1 + c) * ∑ i, qf F (a i + (1 / √(γ * (↑N * var))) • probes a_1 s idx i ᵥ* B)) / 2) * rexp (-(↑N * b * r) / 2) ∂law
    refine integral_mono_of_nonneg (.of_forall fun _ => exp_nonneg _) ((Past.probes s.lt_succ_self idx).map
      fun Ω => exp (-(_ * ∑ n, qf F (a n + (1 / √(γ * (N * var))) • Ω n ᵥ* B)) / 2) * exp _).integrable (.of_forall fun d => ?_)
    --> d : Draw  ⊢ (fun d => rexp (-(↑N * b / 2 * Y d))) d ≤ (fun a_1 => …) d
    simp only [← exp_add, exp_le_exp]
    --> ⊢ -(↑N * b / 2 * Y d) ≤ -(↑N * b * (1 + c) * ∑ i, qf F (a i + (1 / √(γ * (↑N * var))) • probes d s idx i ᵥ* B)) / 2 + -(↑N * b * r) / 2
    linear_combination N * b / 2 * hY d
  --> ⊢ ((x + 1)⁻¹ + dev var ((1 + c) * (b * q) / γ)) ^ N * rexp (-(↑N * b * (1 + c) * p) / (1 + x * (x + 1) * (x + 2)) / 2) * rexp (-(↑N * b * r) / 2) ≤ …
  have h3 := min_gain_le γ0 (by positivity) x0 (mul_nonneg b0 r0) (mul_nonneg b0 p0) (mul_nonneg b0 q0) rfl h1
  --> h3 : min (b * r + b * p + b * q) (pr_gain γ ((1 + c) * (b * r + b * p + b * q))) ≤ b * r + 2 * log (x + 1) + (1 + c) * (b * p) / (1 + x * (x + 1) * (x + 2))
  obtain ⟨u, u0, hu⟩ : ∃ u, 0 ≤ u ∧ u = (b * r + (1 + c) * (b * p) / (1 + x * (x + 1) * (x + 2))) / 2 := ⟨_, by positivity, rfl⟩
  rw [pr_pass, show 2 * (N * b / 2 * (r + p + q)) / N = b * r + b * p + b * q by field, mul_assoc, ← exp_add,
    show _ + -(N * b * r) / 2 = N * -u by rw [hu]; ring, exp_nat_mul, ← mul_pow, ← var, dev]
  --> ⊢ (((x + 1)⁻¹ + (1 / 6561 + (1 + c) * (b * q) / γ / var / 9)) * rexp (-u)) ^ N ≤ (rexp (-min (b * r + b * p + b * q) (pr_gain γ ((1 + c) * (b * r + b * p + b * q))) / 2) + (1 / 6561 + (1 + c) * (b * r + b * p + b * q) / γ / var / 9)) ^ N
  refine pow_le_pow_left₀ (by positivity) ((add_mul ..).trans_le (add_le_add ?_
    ((mul_le_of_le_one_right (by positivity) (exp_le_one_iff.2 (neg_nonpos.2 u0))).trans ?_))) _
  --> ⊢ (x + 1)⁻¹ * rexp (-u) ≤ …
  · rw [← exp_log (x := x + 1) (by positivity), ← exp_neg, ← exp_add, exp_le_exp]
    --> ⊢ -log (x + 1) + -u ≤ -min (b * r + b * p + b * q) (pr_gain γ ((1 + c) * (b * r + b * p + b * q))) / 2
    linear_combination h3 / 2 - hu
  --> ⊢ 1 / 6561 + (1 + c) * (b * q) / γ / var / 9 ≤ 1 / 6561 + (1 + c) * (b * r + b * p + b * q) / γ / var / 9
  · linear_combination (1 + c) * b / γ / var / 9 * (r0 + p0)

end
end Phi.Pr
end

section -- Phi.Sk.Pool
/-! # The exact inputs of the levels, their masses, and what the row probe sees of them -/

namespace Phi.Sk
noncomputable section
open Matrix Chance Numerics Finset Pr Rg

attribute [local irreducible] noise law arr_mid

variable {ρ σ ν : Type} [Fintype ρ] [DecidableEq ρ] [Fintype σ] [Fintype ν] {F : Matrix ρ ρ ℝ} {x m r x' m' r' : ℝ}

def Encl (x m r : ℝ) : Prop := |x - m| ≤ r

lemma Encl.zero : Encl 0 0 0 := by simp [Encl]

lemma Encl.add (h : Encl x m r) (h' : Encl x' m' r') : Encl (x + x') (m + m') (r + r') :=
  dist_add_add_le_of_le (E := ℝ) h h'

lemma Encl.mul {c : ℝ} (h : Encl x m r) : Encl (c * x) (fx_mul 0 c m) (fx_mul 1 c r) :=
  le_of_eq_of_le ((congrArg _ (mul_sub ..).symm).trans (abs_mul ..)) (mul_le_mul_of_nonneg_left h (abs_nonneg c))

lemma Encl.sum {x m r : ν → ℝ} (h : ∀ i, Encl (x i) (m i) (r i)) : Encl (∑ i, x i) (∑ i, m i) (∑ i, r i) :=
  dist_sum_sum_le_of_le (E := ℝ) _ fun i _ => h i

lemma Encl.ite {P : Prop} [Decidable P] (h : P → Encl x m r) :
    Encl (if P then x else 0) (if P then m else 0) (if P then r else 0) := by
  split_ifs with p; /-> p : P  ⊢ Encl x m r -/ exacts [h p, .zero]

lemma Encl.crude {x m r c : ν → ℝ} (h : ∀ i, Encl (x i) (m i) (r i)) (hc : ∀ i, |c i| ≤ x') (e : ∑ i, |m i| = 0) :
    Encl (∑ i, c i • x i) (x' * ∑ i, |m i|) (x' * ∑ i, |r i|) := by
  rw [Encl, e, mul_zero, sub_zero, mul_sum]
  --> ⊢ |∑ i, c i • x i| ≤ ∑ i, x' * |r i|
  rw [sum_eq_zero_iff_of_nonneg fun _ _ => abs_nonneg _] at e
  --> e : ∀ i ∈ univ, |m i| = 0
  refine norm_sum_le_of_le (E := ℝ) _ fun i hi => norm_mul_le_of_le (α := ℝ) (hc i) (le_trans ?_ ((h i).trans (le_abs_self _)))
  --> i : ν;  hi : i ∈ univ  ⊢ ‖x i‖ ≤ |x i - m i|
  rw [abs_eq_zero.1 (e i hi), sub_zero]; /-> ⊢ ‖x i‖ ≤ |x i| -/ rfl

lemma coef_le (t n s d j) : |fx_coef t n s (noise d t j)| ≤ fx_norm t + 131076 := by
  have h (d j) : noise_fold (Chance.randint d j 1152921504606846976) ≤ 131072 := by
    have := randint_lt d j (n := 1152921504606846976) (by decide)
    --> this : randint d j 1152921504606846976 < 1152921504606846976
    unfold noise_fold; /-> ⊢ randint d j 1152921504606846976 % 32768 + randint d j 1152921504606846976 / 32768 % 32768 + randint d j 1152921504606846976 / 1073741824 % 32768 + randint d j 1152921504606846976 / 35184372088832 ≤ 131072 -/ omega
  have h1 : (noise_raw d t j : ℝ) ≤ (262144 : ℕ) := Nat.cast_le.2 (Nat.add_le_add (h ..) (h ..))
  have h2 := (noise_raw d t j).cast_nonneg (α := ℝ)
  --> h2 : 0 ≤ ↑(noise_raw d t j)
  have h3 : 0 ≤ fx_norm t := Real.sqrt_nonneg _
  rw [fx_coef, noise, noise_mean, abs_le]
  --> ⊢ (-(fx_norm t + 131076) ≤ if s = n then fx_norm t else if s < sk_N t then 0 else ↑(noise_raw d t j) - ↑131068) ∧ (if s = n then fx_norm t else if s < sk_N t then 0 else ↑(noise_raw d t j) - ↑131068) ≤ fx_norm t + 131076
  push_cast at h1 ⊢
  --> h1 : ↑(noise_raw d t j) ≤ 262144
  --> ⊢ (-(fx_norm t + 131076) ≤ if s = n then fx_norm t else if s < sk_N t then 0 else ↑(noise_raw d t j) - 131068) ∧ (if s = n then fx_norm t else if s < sk_N t then 0 else ↑(noise_raw d t j) - 131068) ≤ fx_norm t + 131076
  split_ifs <;> constructor <;> linarith

lemma dot_ite (P : Prop) [Decidable P] (h x : ρ → ℝ) : h ⬝ᵥ (if P then x else 0) = if P then h ⬝ᵥ x else 0 := by
  rw [apply_ite (h ⬝ᵥ ·), dotProduct_zero]

lemma qf_ite (P : Prop) [Decidable P] (x : ρ → ℝ) : qf F (if P then x else 0) = if P then qf F x else 0 := by
  split; /-> h✝ : P  ⊢ qf F x = qf F x -/ exacts [rfl, bf_zero_left ..]

abbrev Br := Σ l : Fin sk_K, Fin (fx_max 2) × Fin (sk_N l)

/-- `τ` is a sufficient charge for a level whose branches, apart from their multiple of the input, are `y`. -/
def Pays (F : Matrix ρ ρ ℝ) (t : ℕ) (y : Fin (fx_max 2) × Fin (sk_N t) → ρ → ℝ) (τ : ℝ) : Prop :=
  ∀ (v : Fin (sk_N t) → ρ → ℝ) (w : _ → ℝ), w ⬝ᵥ w ≤ 1 →
    ∑ n, qf F (v n) + sk_c t * (if sk_pass t = 0 then qf F (∑ n, w n • v n) else ∑ n, qf F (v n))
      - (1 + sk_c t) * ∑ b, qf F (fx_flat t b.1.1 0 • v b.2 + y b) ≤ τ

def charge (F : Matrix ρ ρ ℝ) (t : ℕ) (y : Fin (fx_max 2) × Fin (sk_N t) → ρ → ℝ) : ℝ := sInf {τ | 0 ≤ τ ∧ Pays F t y τ}

lemma Pays.inf {t y} (h : Pays F t y x') (hx : x' ≤ x) (x0 : 0 ≤ x) : (0 ≤ charge F t y ∧ Pays F t y (charge F t y)) ∧ charge F t y ≤ x :=
  have h : x ∈ {τ | 0 ≤ τ ∧ Pays F t y τ} := ⟨x0, fun v w hw => (h v w hw).trans hx⟩
  ⟨⟨le_csInf ⟨x, h⟩ fun _ h => h.1, fun v w hw => le_csInf ⟨x, h⟩ fun _ h => h.2 v w hw⟩, csInf_le ⟨0, fun _ h => h.1⟩ h⟩

/-- The column to which `j` passes, if this is below `sk_N t`. -/
def lane (t : ℕ) (j : σ ⊕ Br) : ℕ := j.elim (fun _ => sk_N t) fun b => fx_slot t b.1 b.2.1 b.2.2

omit [Fintype σ] in
lemma lane_inj {t} {n : Fin (sk_N t)} : ∀ {i j : σ ⊕ Br}, lane t i = n → lane t j = n → i = j
  | .inl _, _, h, _ | _, .inl _, _, h => absurd h n.2.ne'
  | .inr ⟨l, p, m⟩, .inr ⟨k, q, r⟩, h, h' => by
    --> ⊢ Sum.inr ⟨l, (p, m)⟩ = Sum.inr ⟨k, (q, r)⟩
    simp only [lane, Sum.elim_inr, fx_slot, ite_eq_iff, n.2.ne', and_false, or_false, add_assoc] at h h'
    --> h : sk_pass t = 1 + (↑l + sk_K * ↑p) ∧ ↑m = ↑n;  h' : sk_pass t = 1 + (↑k + sk_K * ↑q) ∧ ↑r = ↑n
    have e := Nat.add_left_cancel (h.1.symm.trans h'.1)
    --> e : ↑l + sk_K * ↑p = ↑k + sk_K * ↑q
    obtain rfl : l = k := Fin.ext (by simpa [Nat.mod_eq_of_lt] using congrArg (· % sk_K) e)
    --> ⊢ Sum.inr ⟨l, (p, m)⟩ = Sum.inr ⟨l, (q, r)⟩
    rw [Fin.ext (h.2.trans h'.2.symm), Fin.ext (Nat.mul_left_cancel l.pos (Nat.add_left_cancel e))]

lemma coef_mixed {t} (n : Fin (sk_N t)) : fx_coef t n (sk_N t) x = x := (if_neg n.2.ne').trans (if_neg (lt_irrefl _))

lemma split_pool (t) (P : σ ⊕ Br → ρ → ℝ) : ∃ (a : Fin (sk_N t) → ρ → ℝ) (B : Matrix (σ ⊕ Br) ρ ℝ),
    ∑ j, qf F (P j) = ∑ n, qf F (a n) + ∑ j, qf F (B j) ∧
    ∀ (n : Fin _) ω, ∑ j, fx_coef t n (lane t j) (ω j) • P j = fx_norm t • a n + ω ᵥ* B := by
  refine ⟨fun n => ∑ j, if lane t j = n then P j else 0, fun j => if ¬lane t j < sk_N t then P j else 0, ?_, fun n ω => ?_⟩
  --> ⊢ ∑ j, qf F (P j) = ∑ n, qf F ((fun n => ∑ j, if lane t j = ↑n then P j else 0) n) + ∑ j, qf F ((fun j => if ¬lane t j < sk_N t then P j else 0) j)
  · have e (n : Fin (sk_N t)) : qf F (∑ j, if lane t j = n then P j else 0) = ∑ j, if lane t j = n then qf F (P j) else 0 := by
      rcases em (∃ j : σ ⊕ Br, lane t j = n) with ⟨j, h⟩ | h
      --> j : σ ⊕ Br;  h : lane t j = ↑n
      · iterate 2 rw [Fintype.sum_eq_single j fun i hi => if_neg (hi <| lane_inj · h)]
        --> ⊢ qf F (if lane t j = ↑n then P j else 0) = if lane t j = ↑n then qf F (P j) else 0
        exact qf_ite ..
      --> h : ¬∃ j, lane t j = ↑n
      · simp only [not_exists.1 h, if_false, sum_const_zero]; /-> ⊢ qf F 0 = 0 -/ exact bf_zero_left ..
    simp only [e, qf_ite]
    --> ⊢ ∑ j, qf F (P j) = (∑ x, ∑ j, if lane t j = ↑x then qf F (P j) else 0) + ∑ x, if ¬lane t x < sk_N t then qf F (P x) else 0
    rw [sum_comm, ← sum_add_distrib]
    --> ⊢ ∑ j, qf F (P j) = ∑ x, ((∑ x_1, if lane t x = ↑x_1 then qf F (P x) else 0) + …)
    refine sum_congr rfl fun j _ => ?_
    --> j : σ ⊕ Br;  x✝ : j ∈ univ
    --> ⊢ qf F (P j) = (∑ x, if lane t j = ↑x then qf F (P j) else 0) + if ¬lane t j < sk_N t then qf F (P j) else 0
    rw [← sum_range fun n => if lane t j = n then qf F (P j) else 0]
    --> ⊢ qf F (P j) = (∑ i ∈ range (sk_N t), if lane t j = i then qf F (P j) else 0) + …
    simp only [sum_ite_eq, mem_range, ite_not, ite_add_ite, add_zero, zero_add, ite_self]
  --> n : Fin (sk_N t);  ω : σ ⊕ Br → ℝ
  --> ⊢ … = fx_norm t • (fun n => ∑ j, if lane t j = ↑n then P j else 0) n + ω ᵥ* fun j => if ¬lane t j < sk_N t then P j else 0
  · refine .trans (sum_congr rfl fun j _ => ?_) (sum_add_distrib.trans (congrArg₂ _ smul_sum.symm (vecMul_eq_sum ..).symm))
    --> j : σ ⊕ Br;  x✝ : j ∈ univ  ⊢ … = (fx_norm t • if lane t j = ↑n then P j else 0) + ω j • …
    unfold fx_coef; /-> ⊢ (if lane t j = ↑n then fx_norm t else if lane t j < sk_N t then 0 else ω j) • P j = … -/ split_ifs <;> first | omega | simp

lemma sample_pool (f : FactsSk) (hF : F.PosSemidef) (t : Fin sk_K) [Nonempty σ] {idx : Fin (sk_N t) → σ ⊕ Br → ℕ} (hi : idx.Injective2)
    (P : Matrix (σ ⊕ Br) ρ ℝ) {Y : Draw → ℝ} (r0 : 0 ≤ r) (x0 : 0 ≤ x)
    (h : ∀ d (w : _ → ℝ), w ⬝ᵥ w ≤ 1 → letI v (n : Fin _) := (1 / fx_norm t) • ∑ j, fx_coef t n (lane t j) (probes d t idx n j) • P j
      r + (∑ n, qf F (v n) + sk_c t * if sk_pass t = 0 then qf F (∑ n, w n • v n) else ∑ n, qf F (v n)) ≤ Y d) :
    mgf' Y x ≤ sk_lap t (x * (r + ∑ j, qf F (P j))) := by
  classical
  have ⟨N0, c0⟩ := f.pos t t.2
  --> N0 : 0 < sk_N ↑t;  c0 : 0 ≤ sk_c ↑t
  have ⟨γ0, γ1⟩ := f.gam t t.2
  --> γ0 : 0 < sk_gam ↑t;  γ1 : sk_pass ↑t ≠ 0 ∨ sk_gam ↑t = 1
  have v0 := mul_pos (Nat.cast_pos.2 N0) var_pos
  --> v0 : 0 < ↑(sk_N ↑t) * var
  have e : fx_norm t = √(sk_gam t * (sk_N t * var)) := by rw [var]; /-> ⊢ fx_norm ↑t = √(sk_gam ↑t * (↑(sk_N ↑t) * ↑pr_var)) -/ rfl
  unfold sk_lap; split_ifs with p
  --> p : sk_pass ↑t = 0  ⊢ mgf' Y x ≤ pr_lap (sk_N ↑t) (sk_c ↑t) (x * (r + ∑ j, qf F (P j)))
  · have tr : (P * F * Pᵀ).trace = ∑ j, qf F (P j) := sum_congr rfl fun j _ => (dotProduct_mulVec ..).symm
    have hG : (P * F * Pᵀ).PosSemidef := hF.mul_mul_conjTranspose_same _
    have s (j : σ ⊕ Br) : lane t j = sk_N t := by cases j; /-> val✝ : σ  ⊢ lane (↑t) (Sum.inl val✝) = sk_N ↑t -/ exacts [rfl, if_neg (by omega)]
    rw [lap_eq, ← tr]
    --> ⊢ mgf' Y x ≤ lap var (sk_N ↑t) (sk_c ↑t) (x * (r + (P * F * Pᵀ).trace))
    refine sample (noisy hi t) N0 c0 (fun d => ⟨hG, le_add_of_nonneg_left r0, fun w hw => (h d w hw).trans_eq' ?_⟩) x0
      (mul_nonneg x0 (add_nonneg r0 hG.trace_nonneg)) le_rfl
    --> d : Draw;  w : Fin (sk_N ↑t) → ℝ;  hw : w ⬝ᵥ w ≤ 1  ⊢ (long)
    simp only [if_pos p, s, coef_mixed, ← vecMul_eq_sum _ P, smul_comm (w _), ← smul_sum, qf_smul_vec, ← mul_sum, div_pow, e, γ1.neg_resolve_left p,
      one_mul, Real.sq_sqrt v0.le, qf_sandwich, mulVec_transpose, vecMul_eq_sum w, sum_vecMul, smul_vecMul]
    --> ⊢ r + (1 ^ 2 / (↑(sk_N ↑t) * var) * ∑ i, qf F (probes d (↑t) idx i ᵥ* P) + sk_c ↑t * (1 ^ 2 / (↑(sk_N ↑t) * var) * qf F (∑ x, w x • probes d (↑t) idx x ᵥ* P))) = r + (P * F * Pᵀ).trace - (P * F * Pᵀ).trace + (∑ x, qf F (probes d (↑t) idx x ᵥ* P) + sk_c ↑t * qf F (∑ x, w x • probes d (↑t) idx x ᵥ* P)) / (↑(sk_N ↑t) * var)
    ring
  --> p : ¬sk_pass ↑t = 0  ⊢ mgf' Y x ≤ pr_pass (sk_N ↑t) (sk_c ↑t) (sk_gam ↑t) (x * (r + ∑ j, qf F (P j)))
  obtain ⟨a, B, h1, h2⟩ := split_pool (F := F) t P
  --> a : Fin (sk_N ↑t) → ρ → ℝ;  B : Matrix (σ ⊕ Br) ρ ℝ
  --> h1 : ∑ j, qf F (P j) = ∑ n, qf F (a n) + ∑ j, qf F (B j)
  --> h2 : ∀ (n : Fin (sk_N ↑t)) (ω : σ ⊕ Br → ℝ), ∑ j, fx_coef (↑t) (↑n) (lane (↑t) j) (ω j) • P j = fx_norm ↑t • a n + ω ᵥ* B
  rw [h1, ← add_assoc]
  --> ⊢ mgf' Y x ≤ pr_pass (sk_N ↑t) (sk_c ↑t) (sk_gam ↑t) (x * (r + ∑ n, qf F (a n) + ∑ j, qf F (B j)))
  refine sample_shift hi t hF a B N0 c0 γ0 r0 x0 fun d => (h d 0 (by simp)).trans_eq' ?_
  --> d : Draw  ⊢ (long)
  simp only [if_neg p, h2, smul_add, one_div, inv_smul_smul₀ (e.trans_ne (Real.sqrt_ne_zero'.2 (mul_pos γ0 v0))), ← e, one_add_mul]

structure Sketch (ρ σ : Type) where
  code : σ → ℕ
  inj : code.Injective
  src : ℕ → σ → ρ → ℝ
  y : Draw → ∀ t, Fin (fx_max 2) × Fin (sk_N t) → ρ → ℝ
  past (t : Fin sk_K) : Past (t + 1) (y · t)

namespace Sketch
variable (k : Sketch ρ σ) (d : Draw) (t : ℕ)

def idx (n : Fin (sk_N t)) (j : σ ⊕ Br) : ℕ :=
  n + fx_max 0 * j.elim (2 * k.code ·) fun b => 1 + 2 * (b.1 + sk_K * (b.2.2 + fx_max 0 * b.2.1))

lemma idx_inj (f : FactsFlux) (ht : t < sk_K) : (k.idx t).Injective2 := by
  have h {ι} [Fintype ι] {g : ι → ℕ} (hg : g.Injective) {i j a b} (ha : a < fx_max 0) (hb : b < fx_max 0) (e) :=
    (@inj_radix _ _ _ _ hg i j ⟨a, ha⟩ ⟨b, hb⟩ e).imp_right Fin.mk.inj
  --> h : ∀ {ι : Type} [Fintype ι] {g : ι → ℕ}, Function.Injective g → ∀ {i j : ι} {a b : ℕ} (ha : a < fx_max 0) (hb : b < fx_max 0), (fun i a => ↑a + fx_max 0 * g i) i ⟨a, ha⟩ = (fun i a => ↑a + fx_max 0 * g i) j ⟨b, hb⟩ → i = j ∧ a = b
  have l {t} (ht) (n : Fin (sk_N t)) := n.2.trans_le (f.level t ht).1
  --> l : ∀ {t : ℕ}, t < sk_K → ∀ (n : Fin (sk_N t)), ↑n < fx_max 0
  refine fun n m i j e => (h (Function.Injective.sumElim (fun i j (e : _ * _ = _ * _) => k.inj (by omega)) ?_
    fun _ _ => by omega) (l ht n) (l ht m) e).symm.imp_left Fin.ext
  --> n m : Fin (sk_N t);  i j : σ ⊕ Br;  e : k.idx t n i = k.idx t m j
  --> ⊢ Function.Injective fun b => 1 + 2 * (↑b.fst + sk_K * (↑b.snd.2 + fx_max 0 * ↑b.snd.1))
  rintro ⟨t, p, n⟩ ⟨s, q, m⟩ e
  --> ht : t✝ < sk_K;  n✝ m✝ : Fin (sk_N t✝);  e✝ : k.idx t✝ n✝ i = k.idx t✝ m✝ j;  t : Fin sk_K
  --> p : Fin (fx_max 2);  n : Fin (sk_N ↑t);  s : Fin sk_K;  q : Fin (fx_max 2);  m : Fin (sk_N ↑s)
  --> e : (fun b => 1 + 2 * (↑b.fst + sk_K * (↑b.snd.2 + fx_max 0 * ↑b.snd.1))) ⟨t, (p, n)⟩ = (fun b => 1 + 2 * (↑b.fst + sk_K * (↑b.snd.2 + fx_max 0 * ↑b.snd.1))) ⟨s, (q, m)⟩
  --> ⊢ ⟨t, (p, n)⟩ = ⟨s, (q, m)⟩
  obtain rfl : t = s := Fin.ext (by simpa [Nat.mod_eq_of_lt] using congrArg (fun x => (x - 1) / 2 % sk_K) e)
  --> ⊢ ⟨t, (p, n)⟩ = ⟨t, (q, m)⟩
  exact congrArg _ (Prod.ext_iff.2 ((h Fin.val_injective (l t.2 n) (l t.2 m) (by simpa [t.pos.ne'] using e)).imp_right Fin.ext))

def input (t : ℕ) (n : Fin (sk_N t)) : ρ → ℝ := (1 / fx_norm t) • ∑ j, fx_coef t n (lane t j) (probes d t (k.idx t) n j) • j.elim (k.src t) fun b =>
  if _ : b.1 < t ∧ fx_to b.1 b.2.1 = t then √(1 + sk_c b.1) • (fx_flat b.1 b.2.1 0 • input b.1 b.2.2 + k.y d b.1 b.2) else 0
termination_by t

def branch (b : Br) : ρ → ℝ := √(1 + sk_c b.1) • (fx_flat b.1 b.2.1 0 • k.input d b.1 b.2.2 + k.y d b.1 b.2)

def pool : σ ⊕ Br → ρ → ℝ := Sum.elim (k.src t) fun b => if b.1 < t ∧ fx_to b.1 b.2.1 = t then k.branch d b else 0

def final (b : Br) : ρ → ℝ := if fx_to b.1 b.2.1 = sk_K then k.branch d b else 0

lemma input_eq (n) : k.input d t n = (1 / fx_norm t) • ∑ j, fx_coef t n (lane t j) (probes d t (k.idx t) n j) • k.pool d t j := by
  rw [input]; /-> ⊢ (1 / fx_norm t) • ∑ j, … • (k.src t ⊕ᵥ fun b => if x : ↑b.fst < t ∧ fx_to ↑b.fst ↑b.snd.1 = t then √(1 + sk_c ↑b.fst) • (fx_flat (↑b.fst) (↑b.snd.1) 0 • k.input d (↑b.fst) b.snd.2 + k.y d (↑b.fst) b.snd) else 0) j = (1 / fx_norm t) • ∑ j, fx_coef t (↑n) (lane t j) (probes d t (k.idx t) n j) • k.pool d t j -/ rfl

lemma past_branch (b : Br) (h : b.1 < t) : Past t (k.branch · b) := by
  induction t using Nat.strongRec generalizing b with | _ t ih
  --> ih : ∀ m < t, ∀ (b : Br), ↑b.fst < m → Past m fun x => k.branch x b
  refine .mono (Past.map₂ (f := (k.input · b.1 b.2.2)) ?_ (k.past _) fun v y => √_ • (fx_flat _ _ 0 • v + y b.2)) h
  --> ⊢ Past (↑b.fst + 1) fun x => k.input x (↑b.fst) b.snd.2
  simp only [input_eq]
  --> ⊢ Past (↑b.fst + 1) fun x => (1 / fx_norm ↑b.fst) • ∑ j, fx_coef (↑b.fst) (↑b.snd.2) (lane (↑b.fst) j) (probes x (↑b.fst) (k.idx ↑b.fst) b.snd.2 j) • k.pool x (↑b.fst) j
  refine (Past.sum fun j => ((Past.noise (lt_add_one _) _).map (fx_coef _ _ _)).map₂ ?_ _).map _
  --> j : σ ⊕ Br  ⊢ Past (↑b.fst + 1) fun x => k.pool x (↑b.fst) j
  cases j
  --> val✝ : σ  ⊢ Past (↑b.fst + 1) fun x => k.pool x (↑b.fst) (Sum.inl val✝)
  exacts [.const (k.src _ _), .ite (fun e => (ih _ h _ e.1).mono (Nat.le_succ _)) _]

lemma past_pool : Past t (k.pool · t) := (Past.pi fun b => .ite (fun h => k.past_branch t b h.1) _).map (Sum.elim _)

lemma past_final : Past sk_K k.final := .pi fun b => .ite (fun _ => k.past_branch _ b b.1.2) _

variable (F) in
def mass : ℝ := ∑ r ∈ Ico t sk_K, ∑ j, qf F (k.src r j) + ∑ b : Br, if b.1 < t ∧ t ≤ fx_to b.1 b.2.1 then qf F (k.branch d b) else 0

lemma samp [Nonempty σ] (f : FactsFlux) (fs : FactsSk) (hF : F.PosSemidef) (ht : t < sk_K) {τ : Draw → ℝ}
    (h : ∀ d, Pays F t (k.y d t) (τ d)) (x0 : 0 ≤ x) :
    mgf' (fun e => τ (put t d e) + k.mass F (put t d e) (t + 1)) x ≤ sk_lap t (x * k.mass F d t) := by
  have F0 := qf_nonneg hF
  --> F0 : ∀ (x : ρ → ℝ), 0 ≤ qf F x
  obtain ⟨z, z0, e⟩ : ∃ z, 0 ≤ z ∧ z = ∑ r ∈ Ico (t + 1) sk_K, ∑ j, qf F (k.src r j)
      + ∑ b : Br, if b.1 < t ∧ t < fx_to b.1 b.2.1 then qf F (k.branch d b) else 0 :=
    ⟨_, add_nonneg (sum_nonneg fun _ _ => sum_nonneg fun _ _ => F0 _) (sum_nonneg fun _ _ => ite_nonneg (F0 _) le_rfl), rfl⟩
  have s {P Q R : Prop} [Decidable P] [Decidable Q] [Decidable R] {x : ℝ} (h : (P ↔ Q ∨ R) ∧ (Q → ¬R)) :
      (if P then x else 0) = (if Q then x else 0) + if R then x else 0 := by
    by_cases q : Q <;> simp only [h, q, or_false, false_or, if_true, if_false, add_zero, zero_add]
  have e1 : k.mass F d t = z + ∑ j, qf F (k.pool d t j) := by
    rw [add_comm z, Fintype.sum_sum_type, e, add_add_add_comm, mass, sum_eq_sum_Ico_succ_bot ht, ← sum_add_distrib]
    --> ⊢ (∑ j, qf F (k.src t j) + ∑ k_1 ∈ Ico (t + 1) sk_K, ∑ j, qf F (k.src k_1 j) + ∑ b, if ↑b.fst < t ∧ t ≤ fx_to ↑b.fst ↑b.snd.1 then qf F (k.branch d b) else 0) = ∑ a₁, qf F (k.pool d t (Sum.inl a₁)) + ∑ r ∈ Ico (t + 1) sk_K, ∑ j, qf F (k.src r j) + ∑ x, (qf F (k.pool d t (Sum.inr x)) + if ↑x.fst < t ∧ t < fx_to ↑x.fst ↑x.snd.1 then qf F (k.branch d x) else 0)
    exact congrArg _ (sum_congr rfl fun b _ => (s (by omega)).trans (congrArg (· + _) (qf_ite ..).symm))
  rw [e1]
  --> ⊢ mgf' (fun e => τ (put t d e) + mass F k (put t d e) (t + 1)) x ≤ sk_lap t (x * (z + ∑ j, qf F (k.pool d t j)))
  refine sample_pool fs hF ⟨t, ht⟩ (k.idx_inj t f ht) _ z0 x0 fun d' w hw => ?_
  --> d' : Draw;  w : Fin (sk_N ↑⟨t, ht⟩) → ℝ;  hw : w ⬝ᵥ w ≤ 1  ⊢ (long)
  have e2 : k.mass F (put t d d') (t + 1) = z + ∑ b : Br, if b.1 = ⟨t, ht⟩ then qf F (k.branch (put t d d') b) else 0 := by
    rw [e, add_assoc, ← sum_add_distrib]
    --> ⊢ mass F k (put t d d') (t + 1) = ∑ r ∈ Ico (t + 1) sk_K, ∑ j, qf F (k.src r j) + ∑ x, ((if ↑x.fst < t ∧ t < fx_to ↑x.fst ↑x.snd.1 then qf F (k.branch d x) else 0) + if x.fst = ⟨t, ht⟩ then qf F (k.branch (put t d d') x) else 0)
    exact congrArg _ (sum_congr rfl fun b _ => .trans (s (by have := f.later _ b.1.2 _ b.2.1.2; simp only [Fin.ext_iff]; /-> b : Br;  x✝ : b ∈ univ;  this : ↑b.fst < fx_to ↑b.fst ↑b.snd.1 ∧ fx_to ↑b.fst ↑b.snd.1 ≤ sk_K  ⊢ (↑b.fst < t + 1 ∧ t + 1 ≤ fx_to ↑b.fst ↑b.snd.1 ↔ ↑b.fst < t ∧ t < fx_to ↑b.fst ↑b.snd.1 ∨ ↑b.fst = t) ∧ (↑b.fst < t ∧ t < fx_to ↑b.fst ↑b.snd.1 → ¬↑b.fst = t) -/ omega))
      (congrArg (· + _) ((Past.ite (P := b.1 < t ∧ t < fx_to b.1 b.2.1) (fun h => (k.past_branch t b h.1).map (qf F)) 0).put d d')))
  have h1 := h (put t d d') (k.input (put t d d') t) w hw
  --> h1 : (∑ n, qf F (k.input (put t d d') t n) + sk_c t * if sk_pass t = 0 then qf F (∑ n, w n • k.input (put t d d') t n) else ∑ n, qf F (k.input (put t d d') t n)) - (1 + sk_c t) * ∑ b, qf F (fx_flat t (↑b.1) 0 • k.input (put t d d') t b.2 + k.y (put t d d') t b) ≤ τ (put t d d')
  --> ⊢ (long)
  conv_lhs at h1 => lhs; simp only [input_eq, probes_put, (k.past_pool t).put]
  --> h1 : (∑ x, qf F ((1 / fx_norm t) • ∑ x_1, fx_coef t (↑x) (lane t x_1) (probes d' t (k.idx t) x x_1) • k.pool d t x_1) + sk_c t * if sk_pass t = 0 then qf F (∑ x, w x • (1 / fx_norm t) • ∑ x_1, fx_coef t (↑x) (lane t x_1) (probes d' t (k.idx t) x x_1) • k.pool d t x_1) else ∑ x, qf F ((1 / fx_norm t) • ∑ x_1, fx_coef t (↑x) (lane t x_1) (probes d' t (k.idx t) x x_1) • k.pool d t x_1)) - … ≤ τ (put t d d')
  --> ⊢ (long)
  simp only [e2, Fintype.sum_sigma, sum_ite_irrel, sum_const_zero, Fintype.sum_ite_eq', branch, qf_smul_vec _ √_, ← mul_sum,
    Real.sq_sqrt (add_nonneg zero_le_one (fs.pos t ht).2)]
  linear_combination h1

theorem lap [Nonempty σ] (f : FactsFlux) (fs : FactsSk) (hF : F.PosSemidef)
    (h : ∀ d (t : Fin sk_K), 0 ≤ charge F t (k.y d t) ∧ Pays F t (k.y d t) (charge F t (k.y d t))) :
    Lap (fun d => stat (fun t => charge F t (k.y d t)) (∑ b, qf F (k.final d b)) 0) (∑ r ∈ range sk_K, ∑ j, qf F (k.src r j)) (sk_L 0) := by
  have F0 := qf_nonneg hF
  --> F0 : ∀ (x : ρ → ℝ), 0 ≤ qf F x
  have e (b : Br) := (f.later _ b.1.2 _ b.2.1.2).2.ge_iff_eq
  --> e : ∀ (b : Br), sk_K ≤ fx_to ↑b.fst ↑b.snd.1 ↔ fx_to ↑b.fst ↑b.snd.1 = sk_K
  simpa only [mass, Ico_self, sum_empty, zero_add, Fin.is_lt, true_and, e, final, qf_ite, Nat.not_lt_zero, false_and, if_false,
    sum_const_zero, add_zero, range_eq_Ico, id] using chain fs (X := k.mass F)
    (fun t => (Past.sum fun b => .ite (fun h => (k.past_branch t b h.1).map _) _).map _)
    (fun t => (k.past t).map (charge F t))
    (fun _ _ => add_nonneg (sum_nonneg fun _ _ => sum_nonneg fun _ _ => F0 _) (sum_nonneg fun _ _ => ite_nonneg (F0 _) le_rfl))
    (fun d t => (h d t).1) fun d t _ => k.samp d t f fs hF t.2 fun d => (h d t).2

theorem seen_le {i c 𝒜} (r : Flux.Run d i c 𝒜) (c0 : c ≠ 0) (h : ρ → ℝ)
    (h1 : ∀ t n, Encl (∑ j, probes d t (k.idx t) n (.inl j) * h ⬝ᵥ k.src t j) (r.inject 0 t n) (r.inject 1 t n))
    (h2 : ∀ (t : Fin sk_K) b, Encl (h ⬝ᵥ k.y d t b) (r.xB t b.1 b.2) (r.xB_rad t b.1 b.2)) :
    ∑ b, (h ⬝ᵥ k.final d b) ^ 2 ≤ r.seen := by
  have h3 (b : Br) (H : Encl (h ⬝ᵥ k.input d b.1 b.2.2) (r.v 0 b.1 b.2.2) (r.v 1 b.1 b.2.2)) :
      letI g k := fx_mul k (fx_flat b.1 b.2.1 0) (r.v k b.1 b.2.2) + r.branch k b.1 b.2.1 b.2.2
      Encl (h ⬝ᵥ (fx_flat b.1 b.2.1 0 • k.input d b.1 b.2.2 + k.y d b.1 b.2)) (g 0) (g 1) := by
    simp only [dotProduct_smul, dotProduct_add, r.branch_eq, c0, or_false, if_neg b.2.2.2.not_ge]
    --> ⊢ Encl (fx_flat (↑b.fst) (↑b.snd.1) 0 • (h ⬝ᵥ k.input d (↑b.fst) b.snd.2) + h ⬝ᵥ k.y d (↑b.fst) b.snd) (fx_mul 0 (fx_flat (↑b.fst) (↑b.snd.1) 0) (r.v 0 ↑b.fst ↑b.snd.2) + if True then r.xB ↑b.fst ↑b.snd.1 ↑b.snd.2 else r.xB_rad ↑b.fst ↑b.snd.1 ↑b.snd.2) (fx_mul 1 (fx_flat (↑b.fst) (↑b.snd.1) 0) (r.v 1 ↑b.fst ↑b.snd.2) + if 1 = 0 then r.xB ↑b.fst ↑b.snd.1 ↑b.snd.2 else r.xB_rad ↑b.fst ↑b.snd.1 ↑b.snd.2)
    exact H.mul.add (h2 ..)
  have h5 {l p} (e : r.easy l p ≠ 0) (k x y) : fx_mul k (fx_flat l p 0) x + y = y := by
    rw [r.easy_eq, ite_ne_left_iff, not_not] at e
    --> e : fx_flat l p 0 = 0 ∧ 0 ≠ if r.size 0 l p ≠ 0 then 1 else 2
    simp [fx_mul, e.1]
  have h4 (t n) : Encl (h ⬝ᵥ k.input d t n) (r.v 0 t n) (r.v 1 t n) := by
    induction t using Nat.strongRec with | _ t ih
    --> ih : ∀ m < t, ∀ (n : Fin (sk_N m)), Encl (h ⬝ᵥ k.input d m n) (r.v 0 m ↑n) (r.v 1 m ↑n)
    rw [input_eq, r.v_eq, r.v_eq]
    simp only [c0, or_false, if_neg n.2.not_ge, dotProduct_smul, dotProduct_sum, dotProduct_add, Fintype.sum_sum_type, pool, Sum.elim_inl, Sum.elim_inr,
      dot_ite, Fintype.sum_sigma, Fintype.sum_prod_type, smul_ite, smul_zero, sum_ite_irrel, sum_const_zero, sum_range, lane, coef_mixed]
    refine .mul ((h1 t n).add (.sum fun l => .sum fun p => .ite fun e => ?_))
    --> l : Fin sk_K;  p : Fin (fx_max 2);  e : ↑l < t ∧ fx_to ↑l ↑p = t  ⊢ (long)
    have H (m) := h3 ⟨l, p, m⟩ (ih _ e.1 _)
    simp only [branch, dotProduct_smul, smul_comm (fx_coef _ _ _ _) √_, ← smul_sum]
    refine .mul ?_
    split_ifs with e2 e1
    --> e2 : r.easy ↑l ↑p = 2
    --> ⊢ Encl (∑ x, fx_coef t (↑n) (fx_slot t ↑l ↑p ↑x) (probes d t (k.idx t) n (Sum.inr ⟨l, (p, x)⟩)) • (h ⬝ᵥ (fx_flat (↑l) (↑p) 0 • k.input d (↑l) x + k.y d ↑l (p, x)))) ((fx_norm t + 131076) * r.size 0 ↑l ↑p) ((fx_norm t + 131076) * r.size 1 ↑l ↑p)
    · simp only [h5 (e2.trans_ne two_ne_zero), r.size_eq, sum_range] at H ⊢
      --> H : ∀ (m : Fin (sk_N ↑l)), Encl (h ⬝ᵥ (fx_flat (↑l) (↑p) 0 • k.input d (↑l) m + k.y d ↑l (p, m))) (r.branch 0 ↑l ↑p ↑m) (r.branch 1 ↑l ↑p ↑m)
      --> ⊢ Encl … ((fx_norm t + 131076) * ∑ i_1, |r.branch 0 ↑l ↑p ↑i_1|) ((fx_norm t + 131076) * ∑ i_1, |r.branch 1 ↑l ↑p ↑i_1|)
      refine .crude H (fun _ => coef_le ..) ((sum_range (|r.branch 0 l p ·|)).symm.trans ?_)
      --> ⊢ ∑ i_1 ∈ range (sk_N ↑l), |r.branch 0 (↑l) (↑p) i_1| = 0
      rw [r.easy_eq, r.size_eq] at e2
      --> e2 : (if fx_flat (↑l) (↑p) 0 ≠ 0 then 0 else if ∑ n ∈ range (sk_N ↑l), |r.branch 0 (↑l) (↑p) n| ≠ 0 then 1 else 2) = 2
      split_ifs at e2 <;> first | omega | exact not_not.1 ‹_›
    --> e2 : ¬r.easy ↑l ↑p = 2;  e1 : r.easy ↑l ↑p = 1  ⊢ (long)
    · simp only [h5 (e1.trans_ne one_ne_zero)] at H
      --> H : ∀ (m : Fin (sk_N ↑l)), Encl (h ⬝ᵥ (fx_flat (↑l) (↑p) 0 • k.input d (↑l) m + k.y d ↑l (p, m))) (r.branch 0 ↑l ↑p ↑m) (r.branch 1 ↑l ↑p ↑m)
      --> ⊢ (long)
      exact .sum fun m => (H m).mul
    --> e2 : ¬r.easy ↑l ↑p = 2;  e1 : ¬r.easy ↑l ↑p = 1  ⊢ (long)
    · exact .sum fun m => (H m).mul
  simp only [r.seen_eq, sum_range, Fintype.sum_sigma, Fintype.sum_prod_type, r.last_eq, final, dot_ite, branch, dotProduct_smul]
  refine sum_le_sum fun t _ => sum_le_sum fun p _ => sum_le_sum fun n _ => (sq_abs _).ge.trans (pow_le_pow_left₀ (abs_nonneg _) ?_ 2)
  --> t : Fin sk_K;  x✝² : t ∈ univ;  p : Fin (fx_max 2);  x✝¹ : p ∈ univ;  n : Fin (sk_N ↑t)
  --> x✝ : n ∈ univ
  --> ⊢ |if fx_to ↑t ↑p = sk_K then √(1 + sk_c ↑t) • (h ⬝ᵥ (fx_flat (↑t) (↑p) 0 • k.input d (↑t) n + k.y d ↑t (p, n))) else 0| ≤ |if fx_to ↑t ↑p = sk_K then fx_mul 0 (√(1 + sk_c ↑t)) (fx_mul 0 (fx_flat (↑t) (↑p) 0) (r.v 0 ↑t ↑n) + r.branch 0 ↑t ↑p ↑n) else 0| + if fx_to ↑t ↑p = sk_K then fx_mul 1 (√(1 + sk_c ↑t)) (fx_mul 1 (fx_flat (↑t) (↑p) 0) (r.v 1 ↑t ↑n) + r.branch 1 ↑t ↑p ↑n) else 0
  exact sub_le_iff_le_add'.1 ((abs_sub_abs_le_abs_sub ..).trans (Encl.ite fun _ => (h3 ⟨t, p, n⟩ (h4 ..)).mul))

end Sketch

end
end Phi.Sk
end

section -- Phi.Sk.Level
/-! # The charge of a level -/

namespace Phi.Sk
noncomputable section
open Matrix Kronecker Numerics Finset Rg

attribute [local irreducible] noise arr_mid mod_m fx_node fx_bond

section
variable {ρ ν : Type} [Fintype ρ] [DecidableEq ρ] [Fintype ν] [DecidableEq ν] {F : Matrix ρ ρ ℝ} {w : ν → ℝ}

lemma factor (hF : F.PosSemidef) : ∃ A : ρ → ρ → ℝ, ∀ x y, x ⬝ᵥ F *ᵥ y = ∑ i, A i ⬝ᵥ x * A i ⬝ᵥ y :=
  have ⟨A, h⟩ := psd_factor hF; ⟨A, fun _ _ => h ▸ bf_mul_left ..⟩

lemma qf_sum_le (hF : F.PosSemidef) (w : ν → ℝ) (x : ν → ρ → ℝ) : qf F (∑ n, w n • x n) ≤ w ⬝ᵥ w * ∑ n, qf F (x n) := by
  obtain ⟨A, h⟩ := factor hF
  --> A : ρ → ρ → ℝ;  h : ∀ (x y : ρ → ℝ), x ⬝ᵥ F *ᵥ y = ∑ i, A i ⬝ᵥ x * A i ⬝ᵥ y
  simp only [qf, bf, h]
  --> ⊢ ∑ i, (A i ⬝ᵥ ∑ n, w n • x n) * A i ⬝ᵥ ∑ n, w n • x n ≤ w ⬝ᵥ w * ∑ n, ∑ i, A i ⬝ᵥ x n * A i ⬝ᵥ x n
  rw [sum_comm, mul_sum]
  --> ⊢ ∑ i, (A i ⬝ᵥ ∑ n, w n • x n) * A i ⬝ᵥ ∑ n, w n • x n ≤ ∑ i, w ⬝ᵥ w * ∑ x_1, A i ⬝ᵥ x x_1 * A i ⬝ᵥ x x_1
  simp only [dotProduct_sum, dotProduct_smul, dotProduct.eq_1 w, ← sq]
  --> ⊢ ∑ x_1, (∑ x_2, w x_2 • (A x_1 ⬝ᵥ x x_2)) ^ 2 ≤ ∑ x_1, (∑ x, w x ^ 2) * ∑ x_2, (A x_1 ⬝ᵥ x x_2) ^ 2
  exact sum_le_sum fun _ _ => sum_mul_sq_le_sq_mul_sq ..

lemma unit_le (hw : w ⬝ᵥ w ≤ 1) (x : ν → ℝ) : (∑ n, w n * x n) ^ 2 ≤ ∑ n, x n ^ 2 :=
  (sum_mul_sq_le_sq_mul_sq ..).trans (mul_le_of_le_one_left (by positivity) (by simp only [sq]; /-> ⊢ ∑ x, w x * w x ≤ 1 -/ exact hw))

lemma qf_gram (o : ν → ρ → ℝ) : ∑ a, (∑ n, w n * o n a) ^ 2 = ∑ p : ν × ν, w p.1 * w p.2 * ∑ a, o p.1 a * o p.2 a := by
  simp only [sq, sum_mul_sum, ← Fintype.sum_prod_type' (α₁ := ν), mul_mul_mul_comm _ (o _ _)]
  --> ⊢ ∑ x, ∑ x_1, w x_1.1 * w x_1.2 * (o x_1.1 x * o x_1.2 x) = ∑ p, w p.1 * w p.2 * ∑ a, o p.1 a * o p.2 a
  exact sum_comm.trans (sum_congr rfl fun _ _ => (mul_sum ..).symm)

def sqr (M : ν → ν → ℝ) (n m : ν) : ℝ := ∑ l, M l n * M l m

def top (M R : ν → ν → ℝ) : ℝ := √√√(∑ n, ∑ m, sqr (sqr M) n m ^ 2) + ∑ n, ∑ m, R n m

lemma schatten (hw : w ⬝ᵥ w ≤ 1) {G M R : ν → ν → ℝ} (h : ∀ n m, |G n m - M n m| ≤ R n m) : ∑ p : ν × ν, w p.1 * w p.2 * G p.1 p.2 ≤ top M R := by
  have w1 (n) := (sq_le_one_iff_abs_le_one _).1 ((sq_le_dot w n).trans hw)
  --> w1 : ∀ (n : ν), |w n| ≤ 1
  have h0 := mul_le_one₀ hw (dot_self_nonneg w) hw
  --> h0 : w ⬝ᵥ w * w ⬝ᵥ w ≤ 1
  rw [dotProduct, sum_mul_sum, ← Fintype.sum_prod_type'] at h0; simp only [← sq, ← mul_pow] at h0
  --> h0 : ∑ x, (w x.1 * w x.2) ^ 2 ≤ 1
  have h1 := unit_le (w := fun p : ν × ν => w p.1 * w p.2) (by simpa only [sq] using! h0) fun p : ν × ν => sqr (sqr M) p.1 p.2
  --> h1 : (∑ n, w n.1 * w n.2 * sqr (sqr M) n.1 n.2) ^ 2 ≤ ∑ n, sqr (sqr M) n.1 n.2 ^ 2
  have k (M) {x} (h : ∑ p : ν × ν, w p.1 * w p.2 * sqr M p.1 p.2 ≤ x) : ∑ p : ν × ν, w p.1 * w p.2 * M p.1 p.2 ≤ √x := by
    simpa only [Fintype.sum_prod_type, mul_sum, mul_assoc] using Real.le_sqrt_of_sq_le ((unit_le hw _).trans ((qf_gram fun n l => M l n).trans_le h))
  refine le_add_of_le_add_right ?_ (k M (k _ (Real.le_sqrt_of_sq_le (h1.trans_eq (Fintype.sum_prod_type _)))))
  --> ⊢ ∑ p, w p.1 * w p.2 * G p.1 p.2 ≤ ∑ p, w p.1 * w p.2 * M p.1 p.2 + ∑ n, ∑ m, R n m
  simp only [Fintype.sum_prod_type, mul_sum, ← sum_add_distrib]
  --> ⊢ ∑ x, ∑ x_1, w x * w x_1 * G x x_1 ≤ ∑ x, ∑ x_1, (w x * w x_1 * M x x_1 + R x x_1)
  refine sum_le_sum fun n _ => sum_le_sum fun m _ => ?_
  --> n : ν;  x✝¹ : n ∈ univ;  m : ν;  x✝ : m ∈ univ  ⊢ w n * w m * G n m ≤ w n * w m * M n m + R n m
  linear_combination le_of_abs_le (show |w n * w m * (G n m - M n m)| ≤ _ from norm_mul_le_of_le (α := ℝ) (norm_mul_le_of_le (α := ℝ) (w1 n) (w1 m)) (h n m))

lemma bessel {c : ℝ} (c0 : 0 ≤ c) {x : ν → ρ → ℝ} {M R : ν → ν → ℝ} (h : ∀ n m, |c * x n ⬝ᵥ x m - M n m| ≤ R n m) (a : ρ → ℝ) :
    c * ∑ n, a ⬝ᵥ x n * a ⬝ᵥ x n ≤ (∑ p, a p ^ 2) * top M R := by
  have y0 := dot_self_nonneg (a ⬝ᵥ x ·)
  --> y0 : 0 ≤ (fun x_1 => a ⬝ᵥ x x_1) ⬝ᵥ fun x_1 => a ⬝ᵥ x x_1
  generalize e : ∑ n, a ⬝ᵥ x n * a ⬝ᵥ x n = y
  --> y : ℝ;  e : ∑ n, a ⬝ᵥ x n * a ⬝ᵥ x n = y  ⊢ c * y ≤ (∑ p, a p ^ 2) * top M R
  rw [dotProduct, e] at y0
  --> y0 : 0 ≤ y
  have h := schatten (w := (a ⬝ᵥ x · / √y)) (by
    --> ⊢ ((fun x_1 => a ⬝ᵥ x x_1 / √y) ⬝ᵥ fun x_1 => a ⬝ᵥ x x_1 / √y) ≤ 1
    rw [dotProduct]; simp only [div_mul_div_comm, ← sum_div, e, Real.mul_self_sqrt y0, div_self_le_one]) h
  --> h : ∑ p, a ⬝ᵥ x p.1 / √y * (a ⬝ᵥ x p.2 / √y) * (c * x p.1 ⬝ᵥ x p.2) ≤ top M R
  simp only [mul_left_comm _ c, ← mul_sum, dotProduct.eq_1 (x _), ← qf_gram (w := (a ⬝ᵥ x · / √y))] at h
  --> h : c * ∑ a_1, (∑ n, a ⬝ᵥ x n / √y * x n a_1) ^ 2 ≤ top M R
  grw [← h, mul_left_comm, ← sum_mul_sq_le_sq_mul_sq]
  --> ⊢ c * y ≤ c * (∑ i, a i * ∑ n, a ⬝ᵥ x n / √y * x n i) ^ 2
  simp only [mul_sum, mul_left_comm (a _)]
  --> ⊢ c * y ≤ c * (∑ x_1, ∑ x_2, a ⬝ᵥ x x_2 / √y * (a x_1 * x x_2 x_1)) ^ 2
  rw [sum_comm]
  --> ⊢ c * y ≤ c * (∑ y_1, ∑ x_1, a ⬝ᵥ x y_1 / √y * (a x_1 * x y_1 x_1)) ^ 2
  simp only [← mul_sum, ← dotProduct.eq_1 a]
  --> ⊢ c * y ≤ c * (∑ x_1, a ⬝ᵥ x x_1 / √y * a ⬝ᵥ x x_1) ^ 2
  simp only [div_mul_eq_mul_div, ← sum_div, e, Real.div_sqrt, Real.sq_sqrt y0, le_rfl]

section
variable {c : ℝ} (c0 : 0 ≤ c) {x : ν → ρ → ℝ} {M R : ν → ν → ℝ} (h : ∀ n m, |c * x n ⬝ᵥ x m - M n m| ≤ R n m) (g : ρ → Fin 4) {s : Fin 4 → ℝ}
  (s0 : ∀ k, 0 < s k) (hs : ∀ k, min (top M R) (c * ∑ p, if g p = k then ∑ n, x n p * x n p else 0) ≤ s k ^ 2)
include c0 h s0 hs

lemma classes (a : ρ → ℝ) : c * ∑ n, (a ⬝ᵥ x n) ^ 2 ≤ (∑ p, a p ^ 2 * s (g p)) * ∑ k, s k := by
  let cut (a : ρ → ℝ) k p := if g p = k then a p else 0
  have h1 (k) : c * ∑ n, (cut a k ⬝ᵥ x n) ^ 2 / s k ≤ ∑ p, cut a k p ^ 2 * s k := by
    rw [← sum_div, mul_div_assoc', div_le_iff₀ (s0 k), ← sum_mul, mul_assoc, ← sq]
    --> ⊢ c * ∑ i, (cut a k ⬝ᵥ x i) ^ 2 ≤ (∑ i, cut a k i ^ 2) * s k ^ 2
    obtain h1 | h1 := min_le_iff.1 (hs k) <;> refine le_trans ?_ (mul_le_mul_of_nonneg_left h1 (by positivity))
    --> h1 : top M R ≤ s k ^ 2  ⊢ c * ∑ i, (cut a k ⬝ᵥ x i) ^ 2 ≤ (∑ i, cut a k i ^ 2) * top M R
    · simpa only [sq] using bessel c0 h (cut a k)
    --> h1 : (c * ∑ p, if g p = k then ∑ n, x n p * x n p else 0) ≤ s k ^ 2
    --> ⊢ c * ∑ i, (cut a k ⬝ᵥ x i) ^ 2 ≤ (∑ i, cut a k i ^ 2) * (c * ∑ p, if g p = k then ∑ n, x n p * x n p else 0)
    refine (mul_le_mul_of_nonneg_left ?_ c0).trans_eq (mul_left_comm ..)
    --> ⊢ ∑ i, (cut a k ⬝ᵥ x i) ^ 2 ≤ (∑ i, cut a k i ^ 2) * ∑ p, if g p = k then ∑ n, x n p * x n p else 0
    have := sum_le_sum (s := univ) fun n _ => sum_mul_sq_le_sq_mul_sq univ (cut a k) (cut (x n) k)
    --> this : ∑ i, (∑ i_1, cut a k i_1 * cut (x i) k i_1) ^ 2 ≤ ∑ i, (∑ i, cut a k i ^ 2) * ∑ i_1, cut (x i) k i_1 ^ 2
    rw [← mul_sum, sum_comm] at this
    --> this : ∑ i, (∑ i_1, cut a k i_1 * cut (x i) k i_1) ^ 2 ≤ (∑ i, cut a k i ^ 2) * ∑ y, ∑ x_1, cut (x x_1) k y ^ 2
    simpa +contextual only [cut, dotProduct, sq, ite_mul, zero_mul, if_true, sum_ite_irrel, sum_const_zero] using this
  have h2 (n) := sq_sum_div_le_sum_sq_div univ (cut a · ⬝ᵥ x n) fun k _ => s0 k
  --> h2 : ∀ (n : ν), (∑ i, cut a i ⬝ᵥ x n) ^ 2 / ∑ i, s i ≤ ∑ i, (cut a i ⬝ᵥ x n) ^ 2 / s i
  simp only [← sum_dotProduct, show ∑ k, cut a k = a from funext fun p => by simp [cut]] at h2
  --> h2 : ∀ (n : ν), (a ⬝ᵥ x n) ^ 2 / ∑ i, s i ≤ ∑ i, (cut a i ⬝ᵥ x n) ^ 2 / s i
  rw [← div_le_iff₀ (sum_pos (fun k _ => s0 k) univ_nonempty), mul_div_assoc, sum_div]
  --> ⊢ c * ∑ i, (a ⬝ᵥ x i) ^ 2 / ∑ i, s i ≤ ∑ p, a p ^ 2 * s (g p)
  grw [h2, sum_comm, mul_sum, h1, sum_comm]
  --> ⊢ ∑ y, ∑ x, cut a x y ^ 2 * s x ≤ ∑ p, a p ^ 2 * s (g p)
  simp [cut]

lemma qf_weighted (hF : F.PosSemidef) (u : ρ → ℝ) : c * ∑ n, qf F (x n / u) ≤ (∑ p, F p p / u p ^ 2 * s (g p)) * ∑ k, s k := by
  obtain ⟨A, hA⟩ := factor hF
  --> A : ρ → ρ → ℝ;  hA : ∀ (x y : ρ → ℝ), x ⬝ᵥ F *ᵥ y = ∑ i, A i ⬝ᵥ x * A i ⬝ᵥ y
  simp only [← bf_single F, qf, bf, hA, dotProduct_single_one, sum_div, sum_mul _ _ (s _)]
  --> ⊢ c * ∑ n, ∑ i, A i ⬝ᵥ (x n / u) * A i ⬝ᵥ (x n / u) ≤ (∑ x, ∑ i, A i x * A i x / u x ^ 2 * s (g x)) * ∑ k, s k
  rw [sum_comm, mul_sum, sum_comm, sum_mul]
  --> ⊢ ∑ i, c * ∑ x_1, A i ⬝ᵥ (x x_1 / u) * A i ⬝ᵥ (x x_1 / u) ≤ ∑ i, (∑ x, A i x * A i x / u x ^ 2 * s (g x)) * ∑ k, s k
  refine sum_le_sum fun i _ => ?_
  --> i : ρ;  x✝ : i ∈ univ
  --> ⊢ c * ∑ x_1, A i ⬝ᵥ (x x_1 / u) * A i ⬝ᵥ (x x_1 / u) ≤ (∑ x, A i x * A i x / u x ^ 2 * s (g x)) * ∑ k, s k
  simpa only [dotProduct, Pi.div_apply, div_mul_eq_mul_div, mul_div_assoc', sq, div_div] using classes c0 h g s0 hs (A i / u)

end

lemma qf_kron (A : Matrix ν ν ℝ) (s : ρ → ℝ) (z) : z ⬝ᵥ A ⊗ₖ diagonal s *ᵥ z = ∑ a, s a * qf A fun j => z (j, a) := by
  simp only [qf, bf, dotProduct_mulVec, vecMul_kron, vecMul_diagonal]
  --> ⊢ (fun p => ∑ x, A x p.1 * (z (x, p.2) * s p.2)) ⬝ᵥ z = ∑ x, s x * (fun j => z (j, x)) ᵥ* A ⬝ᵥ fun j => z (j, x)
  simp only [dotProduct, vecMul, Fintype.sum_prod_type_right, sum_mul, mul_sum]
  --> ⊢ ∑ x, ∑ x_1, ∑ x_2, A x_2 x_1 * (z (x_2, x) * s x) * z (x_1, x) = ∑ x, ∑ x_1, ∑ i, s x * (z (i, x) * A i x_1 * z (x_1, x))
  exact sum_congr rfl fun _ _ => sum_congr rfl fun _ _ => sum_congr rfl fun _ _ => by ring

lemma psd_fin {n M} (h : psd n M) (x : Fin n → ℝ) : 0 ≤ ∑ p : Fin n × Fin n, x p.1 * x p.2 * M p.1 p.2 := by
  simpa only [sum_range, Fin.is_lt, dite_true, Fintype.sum_prod_type, mul_right_comm _ (M _ _)] using h fun i => if h : i < n then x ⟨i, h⟩ else 0

end

variable (f : FactsFlux) {t : ℕ} (ht : t < sk_K)

include f ht in
lemma cert (v e z : ℝ) (u q r : ℕ → ℝ) : v * v + ∑ s ∈ range (fx_S t), (2 * (u s * q s) + r s * r s)
    ≤ ∑ p ∈ range (fx_max 2), (fx_flat t p 0 * v + comb t p e z u q r) ^ 2 + (fx_dE t * (e * e) + fx_dZ t * (z * z)) := by
  let X : ℕ → ℕ → ℝ | 0, 0 => v | 0, 1 => e | 0, _ => z | s + 1, 0 => u s | s + 1, 1 => q s | s + 1, _ => r s
  have s3 (g : ℕ → ℝ) (n) : ∑ i ∈ range (3 * n), g i = ∑ s ∈ range n, (g (3 * s + 0) + g (3 * s + 1) + g (3 * s + 2)) := by
    induction n with
    --> ⊢ ∑ i ∈ range (3 * 0), g i = ∑ s ∈ range 0, (g (3 * s + 0) + g (3 * s + 1) + g (3 * s + 2))
    | zero => rfl
    --> ih : ∑ i ∈ range (3 * n), g i = ∑ s ∈ range n, (g (3 * s + 0) + g (3 * s + 1) + g (3 * s + 2))
    --> ⊢ ∑ i ∈ range (3 * (n + 1)), g i = ∑ s ∈ range (n + 1), (g (3 * s + 0) + g (3 * s + 1) + g (3 * s + 2))
    | succ n ih => simp only [Nat.mul_succ, sum_range_succ, ih, add_assoc, add_zero]
  have dv (s k) := Nat.mul_add_div three_pos s k
  --> dv : ∀ (s k : ℕ), (3 * s + k) / 3 = s + k / 3
  have e1 (p) (hp : p ∈ range (fx_max 2)) : (fx_flat t p 0 * v + comb t p e z u q r) ^ 2
      = (∑ i ∈ range (3 * (fx_S t + 1) + 1), fx_flat t p i * X (i / 3) (i % 3)) ^ 2 := by
    have := (f.level t ht).2.1
    --> this : fx_S t ≤ fx_max 1
    rw [sum_subset (range_mono (by omega : _ ≤ 3 * (fx_max 1 + 2))) fun i hi h => mul_eq_zero_of_left
      ((f.unused t ht p (mem_range.1 hp) i (mem_range.1 hi)).resolve_left (mt mem_range_succ_iff.2 h)) _, s3, sum_range_succ', sum_range]
    conv_lhs => rw [comb, ← add_assoc, ← add_assoc (_ * v), add_comm]
    simp only [fx_flat, dv, Nat.mul_add_mod, sum_add_distrib]; rfl
  have e2 : ∑ i ∈ range (3 * (fx_S t + 1) + 1), ∑ j ∈ range (3 * (fx_S t + 1) + 1),
      X (i / 3) (i % 3) * (if j = if 1 < i ∧ i % 3 = 1 then i - 1 else i then fx_form t i else 0) * X (j / 3) (j % 3)
      = ∑ s ∈ range (fx_S t), (2 * (u s * q s) + r s * r s) + (v * 1 * v + e * -fx_dE t * e + z * -fx_dZ t * z) + 0 := by
    have h (s k) : fx_form t (3 * (s + 1) + k) = (2 * k % 3 : ℕ) := by
      rw [fx_form, if_neg (by omega), if_neg (by omega), if_neg (by omega)]; /-> ⊢ ↑(2 * (3 * (s + 1) + k) % 3) = ↑(2 * k % 3) -/ exact congrArg _ (by omega)
    simp only [mul_ite, ite_mul, mul_zero, zero_mul]
    --> ⊢ (∑ x ∈ range (3 * (fx_S t + 1) + 1), ∑ x_1 ∈ range (3 * (fx_S t + 1) + 1), if x_1 = if 1 < x ∧ x % 3 = 1 then x - 1 else x then X (x / 3) (x % 3) * fx_form t x * X (x_1 / 3) (x_1 % 3) else 0) = …
    rw [sum_congr rfl fun i hi => sum_ite_eq_of_mem' _ _ _ (by rw [mem_range] at hi ⊢; split <;> omega), sum_range_succ, s3, sum_range_succ']
    refine congrArg₂ _ (congrArg₂ _ (sum_congr rfl fun s _ => ?_) rfl) (by erw [h _ 0]; /-> ⊢ X (3 * (fx_S t + 1) / 3) (3 * (fx_S t + 1) % 3) * ↑(2 * 0 % 3) * X ((if 1 < 3 * (fx_S t + 1) ∧ 3 * (fx_S t + 1) % 3 = 1 then 3 * (fx_S t + 1) - 1 else 3 * (fx_S t + 1)) / 3) ((if 1 < 3 * (fx_S t + 1) ∧ 3 * (fx_S t + 1) % 3 = 1 then 3 * (fx_S t + 1) - 1 else 3 * (fx_S t + 1)) % 3) = 0 -/ simp only [mul_zero, Nat.zero_mod, Nat.cast_zero, zero_mul])
    --> s : ℕ;  x✝ : s ∈ range (fx_S t)  ⊢ (long)
    simp only [h, dv, Nat.mul_add_mod, Nat.reduceMod, Nat.reduceEqDiff, and_false, if_false, show 1 < 3 * (s + 1) + 1 by omega, and_true,
      if_true, Nat.add_sub_assoc le_rfl, Nat.reduceMul]
    --> ⊢ X (s + 1 + 0 / 3) 0 * ↑0 * X (s + 1 + 0 / 3) 0 + X (s + 1 + 1 / 3) 1 * ↑2 * X (s + 1 + (1 - 1) / 3) ((1 - 1) % 3) + X (s + 1 + 2 / 3) 2 * ↑1 * X (s + 1 + 2 / 3) 2 = 2 * (u s * q s) + r s * r s
    change _ + q s * _ * u s + r s * _ * r s = _; /-> ⊢ X (s + 1 + 0 / 3) 0 * ↑0 * X (s + 1 + 0 / 3) 0 + q s * ↑2 * u s + r s * ↑1 * r s = 2 * (u s * q s) + r s * r s -/ ring
  have h := f.cert t ht fun i => X (i / 3) (i % 3)
  --> h : 0 ≤ ∑ i ∈ range (3 * (fx_S t + 1) + 1), ∑ j ∈ range (3 * (fx_S t + 1) + 1), X (i / 3) (i % 3) * (fun i j => ∑ p ∈ range (fx_max 2), fx_flat t p i * fx_flat t p j - if j = if 1 < i ∧ i % 3 = 1 then i - 1 else i then fx_form t i else 0) i j * X (j / 3) (j % 3)
  simp only [mul_sub, sub_mul, sum_sub_distrib, e2, mul_sum, sum_mul, sum_comm (s := range (_ + 1)) (t := range (fx_max 2)),
    show ∀ a b c d : ℝ, a * (b * c) * d = b * a * c * d by intros; ring] at h
  --> h : 0 ≤ ∑ y ∈ range (fx_max 2), ∑ x ∈ range (3 * (fx_S t + 1) + 1), ∑ x_1 ∈ range (3 * (fx_S t + 1) + 1), fx_flat t y x * X (x / 3) (x % 3) * fx_flat t y x_1 * X (x_1 / 3) (x_1 % 3) - (∑ s ∈ range (fx_S t), (2 * (u s * q s) + r s * r s) + (v * 1 * v + e * -fx_dE t * e + z * -fx_dZ t * z) + 0)
  rw [sum_congr rfl e1]
  --> ⊢ … ≤ ∑ x ∈ range (fx_max 2), (∑ i ∈ range (3 * (fx_S t + 1) + 1), fx_flat t x i * X (i / 3) (i % 3)) ^ 2 + …
  simp only [sq, sum_mul_sum, ← mul_assoc (_ * _)]
  --> ⊢ … ≤ ∑ x ∈ range (fx_max 2), ∑ x_1 ∈ range (3 * (fx_S t + 1) + 1), ∑ x_2 ∈ range (3 * (fx_S t + 1) + 1), fx_flat t x x_1 * X (x_1 / 3) (x_1 % 3) * fx_flat t x x_2 * X (x_2 / 3) (x_2 % 3) + …
  linear_combination h

def outZ (x : Row → ℝ) (a : Bond) : ℝ := (Sum.elim 0 fun p => √(st_s a) * filt.lor p.1 * wt_c p.1 * Pi.single (M := fun _ => ℝ) a 1 p.2) ⬝ᵥ x

def outRest (x : Row → ℝ) : ℝ := wt_cu * (fx_kap ^ 2 * x (.inl (.inr hub)) ^ 2) + wt_c wt_m ^ 2 * ∑ a : Bond, st_s a * x (.inr (.last _, a)) ^ 2

def share (F : Matrix Row Row ℝ) (p : Row) : ℝ := F p p / byRow fx_w p ^ 2

def margin (F : Matrix Row Row ℝ) : ℝ := ∑ p, share F p

variable {S : Sys Bond Bond} {F : Matrix Row Row ℝ} (hF : Sk.gauge.Subsol S hub (st_s ·) F)

lemma known_eq (i j : Fin (wt_m + 1)) : filt.known i j = fx_known i j := congrArg₂ (α := ℝ) (β := ℝ) (· / ·) (if_congr (by rw [iff_def (a := _ < _)]; omega :
  (i < wt_m ↔ j < wt_m) ↔ i.1 = j ∨ i < wt_m ∧ j < wt_m) rfl rfl) rfl

lemma qf_out (z : Fin (wt_m + 1) → ℝ) : qf filt.out z = (∑ j, filt.lor j * wt_c j * z j) ^ 2 + (wt_c wt_m * z (.last _)) ^ 2 := by
  simp only [qf, bf_eq_sum, Fin.sum_univ_castSucc, Fx.Filt.out, Fx.Filt.lor, of_apply, Fin.val_last, Fin.val_castSucc, Fin.is_lt, lt_irrefl,
    iff_self, true_iff, iff_true, if_true, if_false, mul_zero, zero_mul, add_zero, sum_const_zero, sq, sum_mul_sum]
  --> ⊢ ∑ x, ∑ x_1, z x.castSucc * (wt_c ↑x * wt_c ↑x_1) * z x_1.castSucc + (0 + z (Fin.last wt_m) * (wt_c wt_m * wt_c wt_m) * z (Fin.last wt_m)) = ∑ i, ∑ j, 1 * wt_c ↑i * z i.castSucc * (1 * wt_c ↑j * z j.castSucc) + wt_c wt_m * z (Fin.last wt_m) * (wt_c wt_m * z (Fin.last wt_m))
  exact congrArg₂ _ (sum_congr rfl fun _ _ => sum_congr rfl fun _ _ => by ring) (by ring)

lemma outZ_eq (x a) : outZ x a = √(st_s a) * ∑ j, filt.lor j * wt_c j * x (.inr (j, a)) := by
  simp only [outZ, dotProduct, Fintype.sum_sum_type, Sum.elim_inl, Sum.elim_inr, Pi.zero_apply, zero_mul, sum_const_zero, zero_add,
    Fintype.sum_prod_type, Pi.single_apply, mul_boole, ite_mul, Fintype.sum_ite_eq', mul_sum, mul_assoc]

lemma vecB_sum {N p c} (w : Fin N → ℝ) (v e z : _ → Row → ℝ) (u : _ → ℕ → Row → ℝ) : (c : ℝ) • ∑ n, w n • v n
    + vecB S t p (∑ n, w n • e n) (∑ n, w n • z n) (∑ n, w n • u n ·) = ∑ n, w n • (c • v n + vecB S t p (e n) (z n) (u n)) := by
  simp only [vecB, comb, smul_add, sum_add_distrib, mulVec_sum, mulVec_smul, smul_sum, smul_smul, mul_comm (w _),
    sum_comm (s := (univ : Finset (Fin N)))]

lemma share_nonneg (hF : F.PosSemidef) : 0 ≤ share F := fun _ => div_nonneg hF.diag_nonneg (sq_nonneg _)

lemma margin_nonneg (hF : F.PosSemidef) : 0 ≤ margin F := Fintype.sum_nonneg (share_nonneg hF)

lemma qf_single (p x) : qf F (Pi.single p x) = x ^ 2 * F p p := by
  rw [← bf_single F, ← qf, ← qf_smul_vec, ← Pi.single_smul', smul_eq_mul, mul_one]

lemma qf_margin (hF : F.PosSemidef) (x : Row → ℝ) : qf F (x / byRow fx_w) ≤ x ⬝ᵥ x * margin F := by
  simpa only [qf_single, ← Pi.single_smul', univ_sum_single, inv_pow, inv_mul_eq_div] using!
    qf_sum_le hF x fun p => Pi.single p (byRow fx_w p)⁻¹

include f hF in
lemma qf_vecZ (e) : qf F (vecZ e) ≤ ∑ w, ∑ a, e w a ^ 2 := by
  refine (hF.known _).trans ((qf_kron ..).trans_le ((sum_le_sum fun a _ => ?_).trans_eq sum_comm))
  --> a : Bond;  x✝ : a ∈ univ
  --> ⊢ (st_s ↑a * qf Sk.gauge.known fun j => 1 / √(st_s ↑(j, a).2) * ∑ w, fx_dump ↑(j, a).1 ↑w * e w (j, a).2) ≤ ∑ y, e y a ^ 2
  have s0 := (f.source.1 a a.2).1
  --> s0 : 0 < st_s ↑a
  let K : Matrix (Fin (wt_m + 1)) (Fin (wt_m + 1)) ℝ := of fun w j => fx_dump j w
  have h := psd_fin f.dump (e · a)
  --> h : 0 ≤ ∑ p, e p.1 a * e p.2 a * (↑(if ↑p.1 = ↑p.2 then 1 else 0) - ∑ j ∈ range (wt_m + 1), ∑ i ∈ range (wt_m + 1), fx_dump i ↑p.1 * fx_known i j * fx_dump j ↑p.2)
  change _ * qf _ ((1 / √(st_s a)) • Kᵀ *ᵥ (e · a)) ≤ _
  --> ⊢ st_s ↑a * qf Sk.gauge.known ((1 / √(st_s ↑a)) • Kᵀ *ᵥ fun x => e x a) ≤ ∑ y, e y a ^ 2
  rw [qf_smul_vec, one_div, inv_pow, Real.sq_sqrt s0.le, mul_inv_cancel_left₀ s0.ne', ← qf_sandwich, qf, bf_eq_sum]
  --> ⊢ ∑ i, ∑ j, e i a * (K * Sk.gauge.known * Kᵀ) i j * e j a ≤ ∑ y, e y a ^ 2
  simpa only [mul_sub, sum_sub_distrib, sub_nonneg, sum_range, ← known_eq, Fintype.sum_prod_type, Fin.val_inj, Nat.cast_ite, Nat.cast_one,
    Nat.cast_zero, mul_boole, Fintype.sum_ite_eq, sq, mul_right_comm _ ((K * filt.known * Kᵀ) _ _), ← sum_mul] using! h

include f ht hF in
lemma sweep (v e z : Row → ℝ) (u : ℕ → Row → ℝ) : qf F v ≤ ∑ p : Fin (fx_max 2), qf F (fx_flat t p 0 • v + vecB S t p e z u)
    + (∑ s ∈ range (fx_S t), (∑ a, outZ (u s) a ^ 2 + outRest (u s)) + (fx_dE t * qf F e + fx_dZ t * qf F z)) := by
  obtain ⟨A, hA⟩ := factor (F := F) hF.psd
  --> A : Row → Row → ℝ;  hA : ∀ (x y : Row → ℝ), x ⬝ᵥ F *ᵥ y = ∑ i, A i ⬝ᵥ x * A i ⬝ᵥ y
  have h := sum_le_sum (s := univ) fun i _ => cert f ht (A i ⬝ᵥ v) (A i ⬝ᵥ e) (A i ⬝ᵥ z) (A i ⬝ᵥ u ·) (A i ⬝ᵥ drift S *ᵥ u ·) (A i ⬝ᵥ jump S *ᵥ u ·)
  --> h : ∑ i, (A i ⬝ᵥ v * A i ⬝ᵥ v + ∑ s ∈ range (fx_S t), (2 * (A i ⬝ᵥ u s * A i ⬝ᵥ drift S *ᵥ u s) + A i ⬝ᵥ jump S *ᵥ u s * A i ⬝ᵥ jump S *ᵥ u s)) ≤ ∑ i, (∑ p ∈ range (fx_max 2), (fx_flat t p 0 * A i ⬝ᵥ v + comb t p (A i ⬝ᵥ e) (A i ⬝ᵥ z) (fun x => A i ⬝ᵥ u x) (fun x => A i ⬝ᵥ drift S *ᵥ u x) fun x => A i ⬝ᵥ jump S *ᵥ u x) ^ 2 + (fx_dE t * (A i ⬝ᵥ e * A i ⬝ᵥ e) + fx_dZ t * (A i ⬝ᵥ z * A i ⬝ᵥ z)))
  have e1 (a : Row → ℝ) (p) : fx_flat t p 0 * a ⬝ᵥ v + comb t p (a ⬝ᵥ e) (a ⬝ᵥ z) (a ⬝ᵥ u ·) (a ⬝ᵥ drift S *ᵥ u ·) (a ⬝ᵥ jump S *ᵥ u ·)
      = a ⬝ᵥ (fx_flat t p 0 • v + vecB S t p e z u) := by simp only [vecB, comb, dotProduct_add, dotProduct_smul, dotProduct_sum, smul_eq_mul]
  have h1 (x : Row → ℝ) : 0 ≤ 2 * x ⬝ᵥ F *ᵥ drift S *ᵥ x + qf F (jump S *ᵥ x) + (∑ a, outZ x a ^ 2 + outRest x) := by
    rw [drift, add_mulVec, smul_mulVec, one_mulVec, outRest, add_left_comm (∑ _, _), mul_sum, ← sum_add_distrib]
    --> ⊢ 0 ≤ 2 * x ⬝ᵥ F *ᵥ ((Sk.gauge.sys S hub).Q *ᵥ x + wt_theta • x) + qf F (jump S *ᵥ x) + (wt_cu * (fx_kap ^ 2 * x (Sum.inl (Sum.inr hub)) ^ 2) + ∑ x_1, (outZ x x_1 ^ 2 + wt_c wt_m ^ 2 * (st_s ↑x_1 * x (Sum.inr (Fin.last wt_m, x_1)) ^ 2)))
    refine (hF.sub x).trans_eq (congrArg _ (congrArg₂ _ (congrArg _ (mul_pow ..)) ((qf_kron ..).trans (sum_congr rfl fun a _ => ?_))))
    --> a : Bond;  x✝ : a ∈ univ
    --> ⊢ (st_s ↑a * qf Sk.gauge.out fun j => (x ∘ Sum.inr) (j, a)) = outZ x a ^ 2 + wt_c wt_m ^ 2 * (st_s ↑a * x (Sum.inr (Fin.last wt_m, a)) ^ 2)
    rw [outZ_eq, mul_pow, Real.sq_sqrt (f.source.1 a a.2).1.le, mul_left_comm, ← mul_add, ← mul_pow]
    --> ⊢ … = st_s ↑a * ((∑ j, filt.lor j * wt_c ↑j * x (Sum.inr (j, a))) ^ 2 + (wt_c wt_m * x (Sum.inr (Fin.last wt_m, a))) ^ 2)
    exact congrArg _ (qf_out _)
  have h2 := sum_nonneg (s := range (fx_S t)) fun s _ => h1 (u s)
  --> h2 : 0 ≤ ∑ i ∈ range (fx_S t), (2 * u i ⬝ᵥ F *ᵥ drift S *ᵥ u i + qf F (jump S *ᵥ u i) + (∑ a, outZ (u i) a ^ 2 + outRest (u i)))
  simp only [e1, sq, sum_add_distrib, sum_comm (s := univ) (t := range _), ← mul_sum univ, ← hA] at h
  --> h : v ⬝ᵥ F *ᵥ v + (∑ x ∈ range (fx_S t), 2 * u x ⬝ᵥ F *ᵥ drift S *ᵥ u x + ∑ x ∈ range (fx_S t), jump S *ᵥ u x ⬝ᵥ F *ᵥ jump S *ᵥ u x) ≤ ∑ x ∈ range (fx_max 2), (fx_flat t x 0 • v + vecB S t x e z u) ⬝ᵥ F *ᵥ (fx_flat t x 0 • v + vecB S t x e z u) + (fx_dE t * e ⬝ᵥ F *ᵥ e + fx_dZ t * z ⬝ᵥ F *ᵥ z)
  simp only [sum_add_distrib, qf, bf] at h2 ⊢
  --> h2 : 0 ≤ ∑ x ∈ range (fx_S t), 2 * u x ⬝ᵥ F *ᵥ drift S *ᵥ u x + ∑ x ∈ range (fx_S t), jump S *ᵥ u x ⬝ᵥ F *ᵥ jump S *ᵥ u x + (∑ x ∈ range (fx_S t), ∑ a, outZ (u x) a ^ 2 + ∑ x ∈ range (fx_S t), outRest (u x))
  --> ⊢ v ⬝ᵥ F *ᵥ v ≤ ∑ p, … ⬝ᵥ F *ᵥ (fx_flat t (↑p) 0 • v + vecB S t (↑p) e z u) + (∑ x ∈ range (fx_S t), ∑ a, outZ (u x) a ^ 2 + ∑ x ∈ range (fx_S t), outRest (u x) + (fx_dE t * e ⬝ᵥ F *ᵥ e + fx_dZ t * z ⬝ᵥ F *ᵥ z))
  rw [sum_range (n := fx_max 2)] at h
  --> h : … ≤ ∑ i, (fx_flat t (↑i) 0 • v + vecB S t (↑i) e z u) ⬝ᵥ F *ᵥ (fx_flat t (↑i) 0 • v + vecB S t (↑i) e z u) + …
  linear_combination h + h2

variable {task : ℕ} {𝒜 : Flux.Adv task} {d : Chance.Draw} (ξ : Flux.In d task 0 𝒜)

lemma on_mul (x) : ξ.«on» 0 * x = x := one_mul x

lemma outZ_vecU (n s a) : outZ (vecU f 𝒜 d t n s) a = wt_c 0 * ∑ r : Fin (fx_max 3), fx_cT t s r * ξ.o t r n a := by
  have e (w : Fin (wt_m + 1)) (x y : ℝ) : ∑ z : Fin _, fx_mix z w * (x * filt.lor z * wt_c z * y) = (if w = 0 then wt_c 0 else 0) * (x * y) := by
    simp only [← Fin.val_eq_zero_iff, ← (f.mix w w.2).2, Fin.sum_univ_castSucc, Fx.Filt.lor, Fin.val_last, Fin.val_castSucc, Fin.is_lt, if_true,
      (f.mix w w.2).1, zero_mul, add_zero, sum_range, sum_mul]
    --> ⊢ ∑ x_1, fx_mix ↑x_1 ↑w * (x * 1 * wt_c ↑x_1 * y) = ∑ i, fx_mix ↑i ↑w * wt_c ↑i * (x * y)
    exact sum_congr rfl fun _ _ => by ring
  --> e : ∀ (w : Fin (wt_m + 1)) (x y : ℝ), ∑ z, fx_mix ↑z ↑w * (x * filt.lor z * wt_c ↑z * y) = (if w = 0 then wt_c 0 else 0) * (x * y)
  have := Real.sqrt_pos.2 (f.source.1 a a.2).1
  --> this : 0 < √(st_s ↑a)
  simp only [outZ, dot_vecU, atom, Sum.elim_inl, Sum.elim_inr, e]
  simp only [Pi.zero_apply, Pi.single_apply, mul_ite, ite_mul, mul_zero, zero_mul, sum_const_zero, zero_add, Fx.Filt.lor, Fin.val_last, lt_irrefl,
    if_false, ite_self, Fintype.sum_ite_eq', sum_ite_irrel, Flux.In.o, Flux.In.Tz, mul_sum, Fin.val_zero]
  --> ⊢ ∑ x, ∑ i, fx_cT t s ↑x * (𝒜.Tz d t (↑x) n 0 ↑i * (fx_U ↑a ↑i * (1 / √(st_s ↑a) * (wt_c 0 * (√(st_s ↑a) * 1))))) = ∑ x, ∑ i, wt_c 0 * (fx_cT t s ↑x * (𝒜.Tz d t (↑x) n 0 ↑i * fx_U ↑a ↑i))
  exact sum_congr rfl fun _ _ => sum_congr rfl fun _ _ => by field

lemma outRest_vecU (n s) : outRest (vecU f 𝒜 d t n s) = ξ.rest t s n := by
  simp only [outRest, vecU, coef, atom, Pi.single_apply, Sum.inl.injEq, Sum.inr.injEq, reduceCtorEq, Prod.mk.injEq, ite_and, if_false, if_true,
    mul_ite, mul_zero, sum_const_zero, zero_add, add_zero, Fintype.sum_ite_eq', Fin.val_last, (f.mix _ (Fin.is_lt _)).1, zero_mul, ite_self]
  --> ⊢ wt_cu * (fx_kap ^ 2 * (∑ x, fx_cT t s ↑x * ∑ x_1, 𝒜.Tu d t (↑x) n ↑x_1 * (fx_U ↑hub ↑x_1 * (1 / √(st_s ↑hub) * 1))) ^ 2) + wt_c wt_m ^ 2 * ∑ x, st_s ↑x * (fx_cI t s * (𝒜.Ti d t n ↑x * (1 / √(st_s ↑x) * 1))) ^ 2 = ξ.rest t s n
  rw [Flux.In.rest, on_mul, on_mul]
  --> ⊢ … = wt_cu * (ξ.hub t s n * ξ.hub t s n) + wt_c wt_m ^ 2 * (fx_cI t s * fx_cI t s) * ∑ a, ξ.Ti t n ↑a * ξ.Ti t n ↑a
  refine congrArg₂ _ (congrArg _ ?_) ?_
  --> ⊢ fx_kap ^ 2 * … = ξ.hub t s n * ξ.hub t s n
  · rw [← mul_pow, ← sq, mul_comm]; simp only [sum_mul, mul_assoc, one_mul]; /-> ⊢ (∑ x, fx_cT t s ↑x * ∑ x_1, 𝒜.Tu d t (↑x) n ↑x_1 * (fx_U ↑hub ↑x_1 * (1 / √(st_s ↑hub) * fx_kap))) ^ 2 = ξ.hub t s n ^ 2 -/ rfl
  --> ⊢ wt_c wt_m ^ 2 * ∑ x, st_s ↑x * (fx_cI t s * (𝒜.Ti d t n ↑x * (1 / √(st_s ↑x) * 1))) ^ 2 = wt_c wt_m ^ 2 * (fx_cI t s * fx_cI t s) * ∑ a, ξ.Ti t n ↑a * ξ.Ti t n ↑a
  rw [mul_sum, mul_sum]
  --> ⊢ ∑ i, wt_c wt_m ^ 2 * (st_s ↑i * (fx_cI t s * (𝒜.Ti d t n ↑i * (1 / √(st_s ↑i) * 1))) ^ 2) = ∑ i, … * (ξ.Ti t n ↑i * ξ.Ti t n ↑i)
  refine sum_congr rfl fun a _ => ?_
  --> a : Bond;  x✝ : a ∈ univ
  --> ⊢ wt_c wt_m ^ 2 * (st_s ↑a * (fx_cI t s * (𝒜.Ti d t n ↑a * (1 / √(st_s ↑a) * 1))) ^ 2) = … * (ξ.Ti t n ↑a * ξ.Ti t n ↑a)
  have s0 := (f.source.1 a a.2).1
  --> s0 : 0 < st_s ↑a
  simp only [mul_pow, div_pow, Real.sq_sqrt s0.le, Flux.In.Ti]; /-> ⊢ wt_c wt_m ^ 2 * (st_s ↑a * (fx_cI t s ^ 2 * (𝒜.Ti d t n ↑a ^ 2 * (1 ^ 2 / st_s ↑a * 1 ^ 2)))) = … * (𝒜.Ti d t n ↑a * 𝒜.Ti d t n ↑a) -/ field

include f ht in
lemma used (x : Fin (fx_max 3) → ℝ) : ∑ s ∈ range (fx_S t), (∑ r, x r * fx_cT t s r) ^ 2 ≤ ∑ r : Fin _, fx_used t r * x r ^ 2 := by
  have e (r : Fin _) : ∃ y, fx_used t r * x r ^ 2 = fx_diag t r * y ^ 2 ∧ ∀ s : Fin (fx_S t), x r * fx_cT t s r = y * fx_cT t s r := by
    rw [fx_used]; split_ifs with h; swap; /-> h : ¬∑ s ∈ range (fx_S t), |fx_cT t s ↑r| = 0  ⊢ ∃ y, fx_diag t ↑r * x r ^ 2 = fx_diag t ↑r * y ^ 2 ∧ … -/ exact ⟨_, rfl, fun _ => rfl⟩
    --> h : ∑ s ∈ range (fx_S t), |fx_cT t s ↑r| = 0
    --> ⊢ ∃ y, 0 * x r ^ 2 = fx_diag t ↑r * y ^ 2 ∧ ∀ (s : Fin (fx_S t)), x r * fx_cT t ↑s ↑r = y * fx_cT t ↑s ↑r
    rw [sum_eq_zero_iff_of_nonneg fun _ _ => abs_nonneg _] at h
    --> h : ∀ i ∈ range (fx_S t), |fx_cT t i ↑r| = 0
    exact ⟨0, by ring, fun s => by simp only [abs_eq_zero.1 (h s (mem_range.2 s.2)), mul_zero]⟩
  choose y e using e
  --> y : Fin (fx_max 3) → ℝ
  --> e : ∀ (r : Fin (fx_max 3)), fx_used t ↑r * x r ^ 2 = fx_diag t ↑r * y r ^ 2 ∧ ∀ (s : Fin (fx_S t)), x r * fx_cT t ↑s ↑r = y r * fx_cT t ↑s ↑r
  simp only [sum_range, e]
  --> ⊢ ∑ x, (∑ x_1, y x_1 * fx_cT t ↑x ↑x_1) ^ 2 ≤ ∑ x, fx_diag t ↑x * y x ^ 2
  rw [qf_gram]
  --> ⊢ ∑ p, y p.1 * y p.2 * ∑ a, fx_cT t ↑a ↑p.1 * fx_cT t ↑a ↑p.2 ≤ ∑ x, fx_diag t ↑x * y x ^ 2
  simpa only [mul_sub, sum_sub_distrib, sub_nonneg, sum_range, Fintype.sum_prod_type, Fin.val_inj, mul_ite, mul_zero, Fintype.sum_ite_eq,
    sq, mul_comm (fx_diag _ _)] using psd_fin (f.diag t ht) y

include ht hF

lemma gram (w : Fin (sk_N t) → ℝ) : ∑ s ∈ range (fx_S t), ∑ a, outZ (∑ n, w n • vecU f 𝒜 d t n s) a ^ 2 + fx_dZ t * qf F (∑ n, w n • vecZ (𝒜.Ez d t n · ·))
    ≤ ∑ p : _ × _, w p.1 * w p.2 * ξ.G t p.1 p.2 := by
  have sw {k} (g : _ × _ → Fin k → ℝ) : ∑ p : _ × _, w p.1 * w p.2 * ∑ r, g p r = ∑ r, ∑ p : _ × _, w p.1 * w p.2 * g p r := by
    simp only [mul_sum]; /-> ⊢ ∑ x, ∑ i, w x.1 * w x.2 * g x i = ∑ r, ∑ p, w p.1 * w p.2 * g p r -/ exact sum_comm
  --> sw : ∀ {k : ℕ} (g : Fin (sk_N t) × Fin (sk_N t) → Fin k → ℝ), ∑ p, w p.1 * w p.2 * ∑ r, g p r = ∑ r, ∑ p, w p.1 * w p.2 * g p r
  simp only [Flux.In.G, Flux.In.zz, on_mul ξ, mul_add, sum_add_distrib, @sw (fx_max 3), @sw (wt_m + 1), mul_left_comm _ (fx_dZ t),
    mul_left_comm _ (_ * fx_used _ _), ← mul_sum]
  --> ⊢ … ≤ ∑ x, wt_c 0 ^ 2 * fx_used t ↑x * ∑ i, w i.1 * w i.2 * ∑ a, ξ.o t ↑x ↑i.1 ↑a * ξ.o t ↑x ↑i.2 ↑a + fx_dZ t * ∑ r, ∑ p, w p.1 * w p.2 * ∑ a, ξ.Ez t ↑p.1 ↑r ↑a * ξ.Ez t ↑p.2 ↑r ↑a
  refine add_le_add ?_ (mul_le_mul_of_nonneg_left ((congrArg _ ?_).trans_le ((qf_vecZ f hF _).trans_eq
    (sum_congr rfl fun z _ => qf_gram fun (n : Fin _) (a : Bond) => 𝒜.Ez d t n z a))) (f.level t ht).2.2.2)
  --> ⊢ ∑ s ∈ range (fx_S t), ∑ a, outZ (∑ n, w n • vecU f 𝒜 d t (↑n) s) a ^ 2 ≤ ∑ x, wt_c 0 ^ 2 * fx_used t ↑x * ∑ i, w i.1 * w i.2 * ∑ a, ξ.o t ↑x ↑i.1 ↑a * ξ.o t ↑x ↑i.2 ↑a
  · have e (s a) : outZ (∑ n, w n • vecU f 𝒜 d t n s) a = wt_c 0 * ∑ r : Fin (fx_max 3), (∑ n, w n * ξ.o t r n a) * fx_cT t s r := by
      rw [outZ, dotProduct_sum]
      --> ⊢ ∑ i, (0 ⊕ᵥ fun p => √(st_s ↑a) * filt.lor p.1 * wt_c ↑p.1 * Pi.single a 1 p.2) ⬝ᵥ w i • vecU f 𝒜 d t (↑i) s = …
      simp only [dotProduct_smul, ← outZ.eq_1, outZ_vecU f ξ, smul_eq_mul, sum_mul, mul_sum]
      --> ⊢ ∑ x, ∑ i, w x * (wt_c 0 * (fx_cT t s ↑i * ξ.o t ↑i ↑x ↑a)) = ∑ x, ∑ i, wt_c 0 * (w i * ξ.o t ↑x ↑i ↑a * fx_cT t s ↑x)
      exact sum_comm.trans (sum_congr rfl fun _ _ => sum_congr rfl fun _ _ => by ring)
    simp only [e, mul_pow, ← fun r => qf_gram (w := w) fun n (a : Bond) => ξ.o t r n a, mul_assoc (wt_c 0 ^ 2), ← mul_sum _ _ (wt_c 0 ^ 2),
      mul_sum _ _ (fx_used _ _)]
    --> ⊢ wt_c 0 ^ 2 * ∑ i ∈ range (fx_S t), ∑ i_1, (∑ r, (∑ n, w n * ξ.o t ↑r ↑n ↑i_1) * fx_cT t i ↑r) ^ 2 ≤ wt_c 0 ^ 2 * ∑ i, ∑ i_1, fx_used t ↑i * (∑ n, w n * ξ.o t ↑i ↑n ↑i_1) ^ 2
    refine mul_le_mul_of_nonneg_left (sum_comm.trans_le ((sum_le_sum fun a _ => used f ht _).trans_eq sum_comm)) (sq_nonneg _)
  --> ⊢ (∑ n, w n • vecZ fun x1 x2 => 𝒜.Ez d t ↑n ↑x1 ↑x2) = vecZ fun z a => ∑ n, w n * 𝒜.Ez d t ↑n ↑z ↑a
  ext (p | p) <;> simp only [Finset.sum_apply, Pi.smul_apply, vecZ, Sum.elim_inl, Sum.elim_inr, Pi.zero_apply, smul_eq_mul, mul_zero,
    sum_const_zero, mul_sum, mul_left_comm (w _)]
  --> p : Fin (wt_m + 1) × Bond
  --> ⊢ ∑ c, ∑ x, 1 / √(st_s ↑p.2) * (fx_dump ↑p.1 ↑x * (w c * 𝒜.Ez d t ↑c ↑x ↑p.2)) = ∑ x, ∑ i, 1 / √(st_s ↑p.2) * (fx_dump ↑p.1 ↑x * (w i * 𝒜.Ez d t ↑i ↑x ↑p.2))
  exact sum_comm

theorem pays (c0 : 0 ≤ sk_c t) {rest : ℕ → ℕ → ℝ} {M R : Fin (sk_N t) → _ → ℝ}
    (h1 : ∀ s < fx_S t, ∀ n < sk_N t, ξ.rest t s n ≤ rest s n) (h3 : ∀ n m : Fin (sk_N t), |ξ.G t n m - M n m| ≤ R n m)
    {y} (k4 : fx_dE t * ∑ n : Fin (sk_N t), qf F (vecE 𝒜 d t n) ≤ y) :
    letI tr := ∑ n, (M n n + R n n)
    Pays F t (twig f S 𝒜 d t) (tr + sk_c t * (if sk_pass t = 0 then top M R else tr) + (1 + sk_c t) * ∑ n : Fin (sk_N t), ∑ s ∈ range (fx_S t), rest s n
      + (1 + sk_c t) * y) := by
  obtain ⟨-, -, E0, -⟩ := f.level t ht
  --> E0 : 0 ≤ fx_dE t
  have P : F.PosSemidef := hF.psd
  intro v w hw
  --> v : Fin (sk_N t) → Row → ℝ;  w : Fin (sk_N t) → ℝ;  hw : w ⬝ᵥ w ≤ 1
  --> ⊢ (∑ n, qf F (v n) + sk_c t * if sk_pass t = 0 then qf F (∑ n, w n • v n) else ∑ n, qf F (v n)) - (1 + sk_c t) * ∑ b, qf F (fx_flat t (↑b.1) 0 • v b.2 + twig f S 𝒜 d t b) ≤ … + (1 + sk_c t) * y
  have k1 := sum_le_sum (s := univ) fun n _ => sweep f ht hF (v n) (vecE 𝒜 d t n) (vecZ (𝒜.Ez d t n · ·)) (vecU f 𝒜 d t n)
  --> k1 : ∑ i, qf F (v i) ≤ ∑ i, (∑ p, qf F (fx_flat t (↑p) 0 • v i + vecB S t (↑p) (vecE 𝒜 d t ↑i) (vecZ fun x1 x2 => 𝒜.Ez d t ↑i ↑x1 ↑x2) (vecU f 𝒜 d t ↑i)) + (∑ s ∈ range (fx_S t), (∑ a, outZ (vecU f 𝒜 d t (↑i) s) a ^ 2 + outRest (vecU f 𝒜 d t (↑i) s)) + (fx_dE t * qf F (vecE 𝒜 d t ↑i) + fx_dZ t * qf F (vecZ fun x1 x2 => 𝒜.Ez d t ↑i ↑x1 ↑x2))))
  have k2 := sweep f ht hF (∑ n, w n • v n) (∑ n, w n • vecE 𝒜 d t n) (∑ n, w n • vecZ (𝒜.Ez d t n · ·)) (∑ n, w n • vecU f 𝒜 d t n ·)
  have cs (x : _ → Row → ℝ) := (qf_sum_le P w x).trans (mul_le_of_le_one_left (sum_nonneg fun _ _ => qf_nonneg P _) hw)
  --> cs : ∀ (x : Fin (sk_N t) → Row → ℝ), qf F (∑ n, w n • x n) ≤ ∑ n, qf F (x n)
  have k3 := sum_le_sum (s := univ) fun (p : Fin _) _ => cs fun n => fx_flat t p 0 • v n + twig f S 𝒜 d t (p, n)
  --> k3 : ∑ i, qf F (∑ n, w n • (fx_flat t (↑i) 0 • v n + twig f S 𝒜 d t (i, n))) ≤ ∑ i, ∑ n, qf F (fx_flat t (↑i) 0 • v n + twig f S 𝒜 d t (i, n))
  have k5 := sum_le_sum (s := univ) fun n _ => gram f ht hF ξ (Pi.single n 1)
  --> k5 : ∑ i, (∑ s ∈ range (fx_S t), ∑ a, outZ (∑ n, Pi.single i 1 n • vecU f 𝒜 d t (↑n) s) a ^ 2 + fx_dZ t * qf F (∑ n, Pi.single i 1 n • vecZ fun x1 x2 => 𝒜.Ez d t ↑n ↑x1 ↑x2)) ≤ ∑ i, ∑ p, Pi.single i 1 p.1 * Pi.single i 1 p.2 * ξ.G t ↑p.1 ↑p.2
  have k6 := sum_le_sum (s := univ) fun n _ => sub_le_iff_le_add'.1 (le_of_abs_le (h3 n n))
  --> k6 : ∑ i, ξ.G t ↑i ↑i ≤ ∑ i, (M i i + R i i)
  simp only [Fintype.sum_prod_type, Pi.single_apply, ite_smul, one_smul, zero_smul, mul_boole, ite_mul, zero_mul, one_mul, Fintype.sum_ite_eq'] at k5
  --> k5 : ∑ x, (∑ x_1 ∈ range (fx_S t), ∑ x_2, outZ (vecU f 𝒜 d t (↑x) x_1) x_2 ^ 2 + fx_dZ t * qf F (vecZ fun x1 x2 => 𝒜.Ez d t ↑x ↑x1 ↑x2)) ≤ ∑ x, ξ.G t ↑x ↑x
  have k8 := sum_le_sum (s := univ) fun (n : Fin _) _ => sum_le_sum fun s hs => (outRest_vecU f ξ n s).trans_le (h1 s (mem_range.1 hs) n n.2)
  --> k8 : ∑ i, ∑ i_1 ∈ range (fx_S t), outRest (vecU f 𝒜 d t (↑i) i_1) ≤ ∑ i, ∑ i_1 ∈ range (fx_S t), rest i_1 ↑i
  have k7 := sum_le_sum (s := range (fx_S t)) fun s _ => show outRest (∑ n, w n • vecU f 𝒜 d t n s) ≤ ∑ n : Fin (sk_N t), outRest (vecU f 𝒜 d t n s) by
    simp only [outRest, sum_add_distrib, ← mul_sum, Finset.sum_apply, sum_comm (s := (univ : Finset (Fin (sk_N t))))]
    --> ⊢ wt_cu * (fx_kap ^ 2 * (∑ c, (w c • vecU f 𝒜 d t (↑c) s) (Sum.inl (Sum.inr hub))) ^ 2) + wt_c wt_m ^ 2 * ∑ x, st_s ↑x * (∑ c, (w c • vecU f 𝒜 d t (↑c) s) (Sum.inr (Fin.last wt_m, x))) ^ 2 ≤ wt_cu * (fx_kap ^ 2 * ∑ i, vecU f 𝒜 d t (↑i) s (Sum.inl (Sum.inr hub)) ^ 2) + wt_c wt_m ^ 2 * ∑ x, st_s ↑x * ∑ i, vecU f 𝒜 d t (↑i) s (Sum.inr (Fin.last wt_m, x)) ^ 2
    exact add_le_add (mul_le_mul_of_nonneg_left (mul_le_mul_of_nonneg_left (unit_le hw _) (sq_nonneg _)) f.room.2)
      (mul_le_mul_of_nonneg_left (sum_le_sum fun a _ => mul_le_mul_of_nonneg_left (unit_le hw _) (f.source.1 a a.2).1.le) (sq_nonneg _))
  --> k7 : ∑ i ∈ range (fx_S t), outRest (∑ n, w n • vecU f 𝒜 d t (↑n) i) ≤ ∑ i ∈ range (fx_S t), ∑ n, outRest (vecU f 𝒜 d t (↑n) i)
  rw [sum_comm] at k7
  --> k7 : … ≤ ∑ y, ∑ x ∈ range (fx_S t), outRest (vecU f 𝒜 d t (↑y) x)
  rw [sum_add_distrib, sum_comm] at k1
  --> k1 : ∑ i, qf F (v i) ≤ ∑ y, ∑ x, qf F (fx_flat t (↑y) 0 • v x + vecB S t (↑y) (vecE 𝒜 d t ↑x) (vecZ fun x1 x2 => 𝒜.Ez d t ↑x ↑x1 ↑x2) (vecU f 𝒜 d t ↑x)) + ∑ x, (∑ s ∈ range (fx_S t), (∑ a, outZ (vecU f 𝒜 d t (↑x) s) a ^ 2 + outRest (vecU f 𝒜 d t (↑x) s)) + (fx_dE t * qf F (vecE 𝒜 d t ↑x) + fx_dZ t * qf F (vecZ fun x1 x2 => 𝒜.Ez d t ↑x ↑x1 ↑x2)))
  simp only [twig, vecB_sum, Fintype.sum_prod_type, sum_add_distrib, ← mul_sum] at k1 k2 k3 k4 k5 k6 ⊢
  --> k3 : ∑ i, qf F (∑ n, w n • (fx_flat t (↑i) 0 • v n + vecB S t (↑i) (vecE 𝒜 d t ↑n) (vecZ fun x1 x2 => 𝒜.Ez d t ↑n ↑x1 ↑x2) (vecU f 𝒜 d t ↑n))) ≤ ∑ i, ∑ n, qf F (fx_flat t (↑i) 0 • v n + vecB S t (↑i) (vecE 𝒜 d t ↑n) (vecZ fun x1 x2 => 𝒜.Ez d t ↑n ↑x1 ↑x2) (vecU f 𝒜 d t ↑n))
  --> k1 : ∑ i, qf F (v i) ≤ … + (∑ x, ∑ x_1 ∈ range (fx_S t), ∑ a, outZ (vecU f 𝒜 d t (↑x) x_1) a ^ 2 + ∑ x, ∑ x_1 ∈ range (fx_S t), outRest (vecU f 𝒜 d t (↑x) x_1) + (fx_dE t * ∑ i, qf F (vecE 𝒜 d t ↑i) + fx_dZ t * ∑ i, qf F (vecZ fun x1 x2 => 𝒜.Ez d t ↑i ↑x1 ↑x2)))
  --> k2 : qf F (∑ n, w n • v n) ≤ ∑ x, qf F (∑ n, w n • (fx_flat t (↑x) 0 • v n + vecB S t (↑x) (vecE 𝒜 d t ↑n) (vecZ fun x1 x2 => 𝒜.Ez d t ↑n ↑x1 ↑x2) (vecU f 𝒜 d t ↑n))) + (∑ x ∈ range (fx_S t), ∑ a, outZ (∑ n, w n • vecU f 𝒜 d t (↑n) x) a ^ 2 + ∑ x ∈ range (fx_S t), outRest (∑ n, w n • vecU f 𝒜 d t (↑n) x) + (fx_dE t * qf F (∑ n, w n • vecE 𝒜 d t ↑n) + fx_dZ t * qf F (∑ n, w n • vecZ fun x1 x2 => 𝒜.Ez d t ↑n ↑x1 ↑x2)))
  --> k5 : ∑ x, … + fx_dZ t * ∑ i, qf F (vecZ fun x1 x2 => 𝒜.Ez d t ↑i ↑x1 ↑x2) ≤ ∑ x, ξ.G t ↑x ↑x
  --> k6 : ∑ i, ξ.G t ↑i ↑i ≤ ∑ x, M x x + ∑ x, R x x
  --> ⊢ … - (1 + sk_c t) * ∑ x, ∑ x_1, qf F (fx_flat t (↑x) 0 • v x_1 + vecB S t (↑x) (vecE 𝒜 d t ↑x_1) (vecZ fun x1 x2 => 𝒜.Ez d t ↑x_1 ↑x1 ↑x2) (vecU f 𝒜 d t ↑x_1)) ≤ (∑ x, M x x + ∑ x, R x x + sk_c t * if sk_pass t = 0 then top M R else ∑ x, M x x + ∑ x, R x x) + … + (1 + sk_c t) * y
  by_cases p : sk_pass t = 0 <;> simp only [p, if_true, if_false]
  --> p : sk_pass t = 0
  --> ⊢ ∑ n, qf F (v n) + sk_c t * qf F (∑ n, w n • v n) - … ≤ ∑ x, M x x + ∑ x, R x x + sk_c t * top M R + … + (1 + sk_c t) * y
  · linear_combination k1 + k5 + k6 + (1 + sk_c t) * (k4 + k8) + sk_c t * (k2 + k3 + k7 + gram f ht hF ξ w + schatten hw h3 + fx_dE t * cs (vecE 𝒜 d t ·))
  --> p : ¬sk_pass t = 0
  --> ⊢ ∑ n, qf F (v n) + sk_c t * ∑ n, qf F (v n) - … ≤ ∑ x, M x x + ∑ x, R x x + sk_c t * (∑ x, M x x + ∑ x, R x x) + … + (1 + sk_c t) * y
  · linear_combination (1 + sk_c t) * (k1 + k5 + k6 + k4 + k8)

end
end Phi.Sk
end

section -- Phi.Sk.Main
/-! # Soundness of the test Flux -/

namespace Phi.Sk
noncomputable section
open Matrix Numerics Finset Rg Pr

attribute [local irreducible] noise arr_mid mod_m Chance.law

variable (f : FactsFlux) (fs : FactsSk) (S : Sys Bond Bond) {task rep : ℕ} (𝒜 : Flux.Adv task) (d : Chance.Draw)

def src (t : ℕ) : (Bond ⊕ Bond) ⊕ Row → Row → ℝ := Sum.elim
  (fun j => if j.elim (fx_from 0 ·.1) (fx_from 1 ·.1) = t then fun p : Row => Sk.gauge.source S p j else 0) fun p => if t < 2 then Pi.single p (byRow (fx_m t) p) else 0

def sketch : Sketch Row ((Bond ⊕ Bond) ⊕ Row) where
  code := Sum.elim (Sum.elim (0 + 3 * ·.1) (1 + 3 * ·.1)) (2 + 3 * rowCode ·)
  inj := by
    --> ⊢ Function.Injective (((fun x => 0 + 3 * ↑x) ⊕ᵥ fun x => 1 + 3 * ↑x) ⊕ᵥ fun x => 2 + 3 * rowCode x)
    rintro ((p | p) | p) ((q | q) | q) <;>
      simp only [Sum.elim_inl, Sum.elim_inr, Sum.inl.injEq, Sum.inr.injEq, ← rowCode_inj.eq_iff, Fin.ext_iff] <;> intro <;> omega
  src := src S
  y := twig f S 𝒜
  past t := Before.past fun d e h => by
    --> ⊢ twig f S 𝒜 d ↑t = twig f S 𝒜 e ↑t
    unfold twig vecE vecU atom
    simp only [𝒜.W_before t d e h, 𝒜.Tu_before t d e h, 𝒜.Tz_before t d e h, 𝒜.Ti_before t d e h, 𝒜.E_before t d e h, 𝒜.Ez_before t d e h]

def side (p : Row) : Fin 2 := .ofNat 2 (fx_odd (slot p).1 + Fin.ofNat 2 (fx_from 1 (slot p).2))

def halves (x : Br → Row → ℝ) : Matrix (Fin 2 × Br) Row ℝ := fun b p => (if side p = b.1 then byRow fx_w p else 0) * x b.2 p

def left := halves ((sketch f S 𝒜).final d)

def Blind (T : Matrix (Fin 2 × Br) Row ℝ) (Ω : Matrix (Fin 1) Row ℝ) : Prop := seen T Ω < sk_x * ((1 : ℕ) * sk_wide * frob 1 T)

include fs in
lemma blind : let B d := Blind (left f S 𝒜 d) (wide d sk_K fun _ => rowCode); Past (sk_K + 1) B ∧ Rare (sk_row sk_x) B := by
  have h := noisy_wide (idx := fun _ : Fin 1 => rowCode) (fun _ _ _ _ e => ⟨Subsingleton.elim .., rowCode_inj e⟩) sk_K
  --> h : Noisy sk_K (16384 * var) fun x => wide x sk_K fun x => rowCode
  rw [var, ← sk_wide] at h
  --> h : Noisy sk_K sk_wide fun x => wide x sk_K fun x => rowCode
  have p : Past sk_K (left f S 𝒜) := (sketch f S 𝒜).past_final.map halves
  have q := (p.mono (Nat.le_succ _)).map₂ h.past Blind
  --> q : Past sk_K.succ fun d => Blind (left f S 𝒜 d) (wide d sk_K fun x => rowCode)
  have y0 : 0 ≤ 1 / (sk_x + 0.000000001) := by have := fs.prob.1; /-> this : 0 < sk_x -/ positivity
  refine ⟨q, (((Past.const True).rare (s := sk_K) q .one fun d => (h.probe (div_nonneg y0 zero_le_two) (left f S 𝒜 d) sk_x).mono
    fun e => ?_).mono fun _ => .intro trivial).le ?_⟩
  --> d e : Chance.Draw
  --> ⊢ Blind (left f S 𝒜 (put sk_K d e)) (wide (put sk_K d e) sk_K fun x => rowCode) → seen (left f S 𝒜 d) (wide e sk_K fun x => rowCode) < sk_x * (↑1 * sk_wide * frob 1 (left f S 𝒜 d))
  · unfold wide; simp only [p.put, noise_put_self]; /-> ⊢ (Blind (left f S 𝒜 d) fun n j => ∑ x, 128 ^ ↑x * noise e sk_K (↑x + 2 * rowCode j)) → (seen (left f S 𝒜 d) fun n j => ∑ x, 128 ^ ↑x * noise e sk_K (↑x + 2 * rowCode j)) < … -/ exact id
  --> ⊢ Real.exp (1 / (sk_x + 1e-9) / 2 * sk_x) * lap sk_wide 1 0 (1 / (sk_x + 1e-9) / 2) * 1 ≤ sk_row sk_x
  rw [sk_row]
  --> ⊢ … ≤ Real.exp (1 / (sk_x + 1e-9) / 2 * sk_x) * (Real.exp (-Real.log (1 + 1 / (sk_x + 1e-9)) / 2) + (1 / 6561 + 1 / (sk_x + 1e-9) / sk_wide / 9))
  generalize 1 / (sk_x + _) = y at y0
  --> y : ℝ;  y0 : 0 ≤ y
  --> ⊢ Real.exp (y / 2 * sk_x) * lap sk_wide 1 0 (y / 2) * 1 ≤ Real.exp (y / 2 * sk_x) * (Real.exp (-Real.log (1 + y) / 2) + (1 / 6561 + y / sk_wide / 9))
  simp only [lap, dev, Nat.cast_one, div_one, add_zero, one_mul, mul_one, pow_one, mul_div_cancel₀ y two_ne_zero, le_refl,
    min_eq_right ((Real.log_le_sub_one_of_pos (by positivity)).trans_eq (add_sub_cancel_left 1 y))]

variable {S 𝒜 d} {F : Matrix Row Row ℝ} (hF : Sk.gauge.Subsol S hub (st_s ·) F) (ξ : Flux.In d task rep 𝒜) (hS : S = ⟨sqm ξ.Q, sqm ξ.R⟩)
  (r : Flux.Run d task rep 𝒜)

include f hF in
lemma start {x} (h : fx_bound - fx_room + x ≤ ((Sk.gauge.source S)ᵀ * F * Sk.gauge.source S).trace) : x + margin F ≤ ∑ r ∈ range sk_K, ∑ j, qf F (src S r j) := by
  have P : F.PosSemidef := hF.psd
  have e (g : ℕ → ℝ) : ∑ r ∈ range sk_K, (if r < 2 then g r else 0) = g 0 + g 1 :=
    (sum_subset (range_mono f.source.2) fun _ _ h => if_neg (mt mem_range.2 h)).symm.trans ((sum_range _).trans (Fin.sum_univ_two _))
  rw [sum_comm, Fintype.sum_sum_type, ← add_sub_cancel_left (fx_bound - fx_room) x]
  --> ⊢ fx_bound - fx_room + x - (fx_bound - fx_room) + margin F ≤ ∑ a₁, ∑ x ∈ range sk_K, qf F (src S x (Sum.inl a₁)) + ∑ a₂, ∑ x ∈ range sk_K, qf F (src S x (Sum.inr a₂))
  generalize _ + x = y at h ⊢
  --> y : ℝ;  h : y ≤ ((Sk.gauge.source S)ᵀ * F * Sk.gauge.source S).trace
  --> ⊢ y - (fx_bound - fx_room) + margin F ≤ …
  rw [fx_room, sub_sub_cancel, sub_add_eq_add_sub, add_sub_assoc]
  --> ⊢ y + (margin F - ∑ j ∈ range (wt_m + 1), ∑ a ∈ range st_D, fx_known j j * st_s a / fx_w (j + fx_z) a ^ 2) ≤ …
  simp only [src, Sum.elim_inl, Sum.elim_inr, qf_ite, e, qf_single, ← add_mul]
  --> ⊢ … ≤ (∑ x, ∑ x_1 ∈ range sk_K, if ((fun x => fx_from 0 ↑x) ⊕ᵥ fun x => fx_from 1 ↑x) x = x_1 then qf F fun p => Sk.gauge.source S p x else 0) + ∑ x, (byRow (fx_m 0) x ^ 2 + byRow (fx_m 1) x ^ 2) * F x x
  refine add_le_add (h.trans_eq (sum_congr rfl fun j _ => ((sum_ite_eq_of_mem _ _ _ (mem_range.2 ?_)).trans (dotProduct_mulVec ..)).symm)) ?_
  --> j : Bond ⊕ Bond;  x✝ : j ∈ univ  ⊢ ((fun x => fx_from 0 ↑x) ⊕ᵥ fun x => fx_from 1 ↑x) j < sk_K
  · rcases j with a | a; /-> a : Bond;  x✝ : Sum.inl a ∈ univ  ⊢ ((fun x => fx_from 0 ↑x) ⊕ᵥ fun x => fx_from 1 ↑x) (Sum.inl a) < sk_K -/ exacts [(f.source.1 a a.2).2.1, (f.source.1 a a.2).2.2]
  --> ⊢ margin F - … ≤ …
  simp only [margin, share, Fintype.sum_sum_type (α₂ := _ × _), add_sub_assoc, sum_range, ← Fintype.sum_prod_type', ← sum_sub_distrib]
  --> ⊢ ∑ a₁, F (Sum.inl a₁) (Sum.inl a₁) / byRow fx_w (Sum.inl a₁) ^ 2 + ∑ x, (F (Sum.inr x) (Sum.inr x) / byRow fx_w (Sum.inr x) ^ 2 - fx_known ↑x.1 ↑x.1 * st_s ↑x.2 / fx_w (↑x.1 + fx_z) ↑x.2 ^ 2) ≤ ∑ a₁, (byRow (fx_m 0) (Sum.inl a₁) ^ 2 + byRow (fx_m 1) (Sum.inl a₁) ^ 2) * F (Sum.inl a₁) (Sum.inl a₁) + ∑ a₂, (byRow (fx_m 0) (Sum.inr a₂) ^ 2 + byRow (fx_m 1) (Sum.inr a₂) ^ 2) * F (Sum.inr a₂) (Sum.inr a₂)
  refine add_le_add (sum_le_sum fun p _ => (div_le_iff₀ (sq_pos_of_ne_zero (w_ne f _))).2 ?_) (sum_le_sum fun p _ =>
    (sub_nonpos.2 (div_le_div_of_nonneg_right ?_ (sq_nonneg _))).trans (mul_nonneg (add_nonneg (sq_nonneg _) (sq_nonneg _)) P.diag_nonneg))
  --> p : Mid ⊕ Bond;  x✝ : p ∈ univ
  --> ⊢ F (Sum.inl p) (Sum.inl p) ≤ (byRow (fx_m 0) (Sum.inl p) ^ 2 + byRow (fx_m 1) (Sum.inl p) ^ 2) * F (Sum.inl p) (Sum.inl p) * byRow fx_w (Sum.inl p) ^ 2
  · linear_combination le_mul_of_one_le_left (P.diag_nonneg (i := .inl p)) (margin_inl f p)
  --> p : Fin (wt_m + 1) × Bond;  x✝ : p ∈ univ
  --> ⊢ F (Sum.inr p) (Sum.inr p) ≤ fx_known ↑p.1 ↑p.1 * st_s ↑p.2
  rw [← bf_single F, ← Sum.elim_zero_single, ← known_eq]
  --> ⊢ bf F (0 ⊕ᵥ Pi.single p 1) (0 ⊕ᵥ Pi.single p 1) ≤ filt.known p.1 p.1 * st_s ↑p.2
  exact (hF.known _).trans_eq ((bf_single ..).trans (congrArg (filt.known p.1 p.1 * ·) (if_pos rfl)))

include hS in
lemma inject (t n) : Encl (∑ j, probes d t ((sketch f S 𝒜).idx t) n (.inl j) * byRow ξ.h ⬝ᵥ src S t j) (r.inject 0 t n) (r.inject 1 t n) := by
  have k {x x' m r} (h : Encl x m r) (e : x = x') : Encl x' m r := e ▸ h
  have e := congrFun (probe_source ξ hS).symm
  --> e : ∀ (a : Bond ⊕ Bond), ((fun x => ξ.sY ↑x) ⊕ᵥ fun x => ξ.sN ↑x) a = (byRow ξ.h ᵥ* Sk.gauge.source S) a
  rw [r.inject_eq, r.inject_eq, Fintype.sum_sum_type]
  simp only [sum_range, Fin.sum_univ_two, r.col_eq, src, Sum.elim_inl, Sum.elim_inr, dot_ite, mul_ite, mul_zero, dotProduct_single, mul_comm (byRow ξ.h _)]
  rw [Fintype.sum_sum_type]
  refine .add (.add (.sum fun a => .ite fun _ => .mul (k (r.sY_encl ξ a) (e (.inl a)))) (.sum fun a => .ite fun _ => .mul (k (r.sN_encl ξ a) (e (.inr a))))) ?_
  --> ⊢ Encl (∑ x, if t < 2 then probes d t ((sketch f S 𝒜).idx t) n (Sum.inl (Sum.inr x)) * (byRow (fx_m t) x * byRow ξ.h x) else 0) (if t = 0 then fx_pick 0 (r.s0 ↑n) (r.s0_rad ↑n) else if t = 1 then fx_pick 0 (r.s1 ↑n) (r.s1_rad ↑n) else 0) (if t = 0 then fx_pick 1 (r.s0 ↑n) (r.s0_rad ↑n) else if t = 1 then fx_pick 1 (r.s1 ↑n) (r.s1_rad ↑n) else 0)
  have e := sum_byRow fun y a => noise d t (n + fx_max 0 * (2 * (2 + 3 * (a + st_D * y)))) * (fx_m t y a * ξ.h y a)
  --> e : ∑ y, ∑ a, noise d t (↑n + fx_max 0 * (2 * (2 + 3 * (↑a + st_D * ↑y)))) * (fx_m t ↑y ↑a * ξ.h ↑y ↑a) = ∑ p, byRow (fun y a => noise d t (↑n + fx_max 0 * (2 * (2 + 3 * (a + st_D * y)))) * (fx_m t y a * ξ.h y a)) p
  rcases t with _ | _ | t
  --> n : Fin (sk_N 0)
  --> e : ∑ y, ∑ a, noise d 0 … * (fx_m 0 ↑y ↑a * ξ.h ↑y ↑a) = ∑ p, byRow (fun y a => noise d 0 … * (fx_m 0 y a * ξ.h y a)) p
  --> ⊢ Encl (∑ x, if 0 < 2 then probes d 0 ((sketch f S 𝒜).idx 0) n (Sum.inl (Sum.inr x)) * (byRow (fx_m 0) x * byRow ξ.h x) else 0) (if 0 = 0 then fx_pick 0 (r.s0 ↑n) (r.s0_rad ↑n) else if 0 = 1 then fx_pick 0 (r.s1 ↑n) (r.s1_rad ↑n) else 0) (if 0 = 0 then fx_pick 1 (r.s0 ↑n) (r.s0_rad ↑n) else if 0 = 1 then fx_pick 1 (r.s1 ↑n) (r.s1_rad ↑n) else 0)
  exacts [k (r.s0_encl ξ n) e, k (r.s1_encl ξ n) e, k .zero sum_const_zero.symm]

include fs in
lemma wide_pos : 0 < sk_x * sk_wide := mul_pos fs.prob.1 (mul_pos Nat.ofNat_pos (by simpa only [var] using var_pos))

lemma probe_eq {x : Fin 2} (ξ : Flux.In d task x.succ 𝒜) (p) :
    byRow ξ.h p = (if side p = x then byRow fx_w p else 0) * wide d sk_K (fun _ : Fin 1 => rowCode) 0 p := by
  refine (congrArg (byRow fx_w p * ·) (sum_congr rfl fun _ _ => congrArg (· * _) (Fintype.sum_eq_single (.ofNat 2 (fx_from 1 (slot p).2))
    fun i hi => mul_eq_zero_of_right _ (if_neg fun e => hi (Fin.ext e.symm))))).trans ?_
  --> ⊢ byRow fx_w p * ∑ x_1, (ξ.mine (↑x.succ) (slot p).1 ↑(Fin.ofNat 2 (fx_from 1 ↑(slot p).2)) * if fx_from 1 ↑(slot p).2 % 2 = ↑(Fin.ofNat 2 (fx_from 1 ↑(slot p).2)) then 128 ^ ↑x_1 else 0) * noise d sk_K (↑x_1 + 2 * (↑(slot p).2 + st_D * (slot p).1)) = …
  simp only [mul_assoc, ← mul_sum]
  --> ⊢ byRow fx_w p * (… * ∑ i, (if … then 128 ^ ↑i else 0) * noise d sk_K (↑i + …)) = …
  simp only [Flux.In.mine, side, Fin.ext_iff, Fin.val_ofNat, Fin.val_succ, Nat.add_left_inj, if_true, ← mul_assoc, mul_boole]
  --> ⊢ (if (fx_odd (slot p).1 + fx_from 1 ↑(slot p).2 % 2) % 2 = ↑x then byRow fx_w p else 0) * ∑ x, 128 ^ ↑x * noise d sk_K (↑x + …) = (if (fx_odd (slot p).1 + fx_from 1 ↑(slot p).2 % 2) % 2 = ↑x then byRow fx_w p else 0) * wide d sk_K (fun x => rowCode) 0 p
  rfl

lemma half {x : Fin 2} (ξ : Flux.In d task x.succ 𝒜) (hS : S = ⟨sqm ξ.Q, sqm ξ.R⟩) (r : Flux.Run d task x.succ 𝒜) :
    ∑ b, (left f S 𝒜 d *ᵥ wide d sk_K (fun _ : Fin 1 => rowCode) 0) (x, b) ^ 2 ≤ r.seen := by
  refine ((sketch f S 𝒜).seen_le d r x.1.succ_ne_zero (byRow ξ.h) (inject f ξ hS r)
    fun t b => (congrArg (Encl · _ _) (probe_twig f t ξ hS b)).mpr (r.xB_encl ξ t b.1 (b.2.castLE (f.level t t.2).1))).trans_eq' ?_
  --> ⊢ ∑ b, (byRow ξ.h ⬝ᵥ (sketch f S 𝒜).final d b) ^ 2 = …
  simp only [mulVec, dotProduct, probe_eq ξ, left, halves, mul_right_comm _ (wide _ _ _ _ _)]

include fs hF in
lemma last (ξ : ∀ c, Flux.In d task c 𝒜) (hS : ∀ c, S = ⟨sqm (ξ c).Q, sqm (ξ c).R⟩) (r : ∀ x : Fin 2, Flux.Run d task x.succ 𝒜)
    (hB : ¬Blind (left f S 𝒜 d) (wide d sk_K fun _ => rowCode)) :
    ∑ b, qf F ((sketch f S 𝒜).final d b) ≤ margin F * ∑ x, (r x).result := by
  have h1 := (not_lt.1 hB).trans (((Fin.sum_univ_one _).trans (Fintype.sum_prod_type _)).trans_le (sum_le_sum fun x _ => half f (ξ _) (hS _) (r x)))
  --> h1 : sk_x * (↑1 * sk_wide * frob 1 (left f S 𝒜 d)) ≤ ∑ i, (r i).seen
  rw [Nat.cast_one, one_mul, ← mul_assoc, ← le_div_iff₀' (wide_pos fs), frob_one, sum_div] at h1
  --> h1 : ∑ i, ∑ j, left f S 𝒜 d i j ^ 2 ≤ ∑ i, (r i).seen / (sk_x * sk_wide)
  replace h1 : _ ≤ ∑ x, (r x).result := h1.trans_eq (sum_congr rfl fun x _ => ((r x).result_eq.trans (if_pos x.1.succ_ne_zero)).symm)
  --> h1 : ∑ i, ∑ j, left f S 𝒜 d i j ^ 2 ≤ ∑ x, (r x).result
  refine le_trans ?_ (mul_le_mul_of_nonneg_left h1 (margin_nonneg hF.psd))
  --> ⊢ ∑ b, qf F ((sketch f S 𝒜).final d b) ≤ margin F * ∑ i, ∑ j, left f S 𝒜 d i j ^ 2
  rw [mul_comm, Fintype.sum_prod_type_right, sum_mul]
  --> ⊢ ∑ b, qf F ((sketch f S 𝒜).final d b) ≤ ∑ i, (∑ x, ∑ j, left f S 𝒜 d (x, i) j ^ 2) * margin F
  refine sum_le_sum fun b _ => ?_
  --> b : Br;  x✝ : b ∈ univ
  --> ⊢ qf F ((sketch f S 𝒜).final d b) ≤ (∑ x, ∑ j, left f S 𝒜 d (x, b) j ^ 2) * margin F
  rw [sum_comm]
  --> ⊢ qf F ((sketch f S 𝒜).final d b) ≤ (∑ y, ∑ x, left f S 𝒜 d (x, b) y ^ 2) * margin F
  simp only [left, halves, ite_mul, zero_mul, ite_pow, zero_pow two_ne_zero, Fintype.sum_ite_eq]
  --> ⊢ qf F ((sketch f S 𝒜).final d b) ≤ (∑ x, (byRow fx_w x * (sketch f S 𝒜).final d b x) ^ 2) * margin F
  simp only [sq]
  --> ⊢ qf F ((sketch f S 𝒜).final d b) ≤ (∑ x, byRow fx_w x * (sketch f S 𝒜).final d b x * …) * margin F
  exact (congrArg _ (funext fun p => (mul_div_cancel_left₀ _ (w_ne f p)).symm)).trans_le (qf_margin hF.psd (byRow fx_w * (sketch f S 𝒜).final d b))

def cls (p : Row) : Fin 4 := ⟨fx_class (slot p).1 (if (slot p).2 < st_d then 0 else 1), Nat.mod_lt _ four_pos⟩

include f hF in
lemma dumps (ξ : Flux.In d task 0 𝒜) (r : Flux.Run d task 0 𝒜) (t : Fin sk_K) :
    fx_dE t * ∑ n : Fin (sk_N t), qf F (vecE 𝒜 d t n) ≤ (∑ p, share F p * r.root t (cls p)) * ∑ k : Fin 4, r.root t k := by
  obtain ⟨hN, -, E0, -⟩ := f.level t t.2
  --> hN : sk_N ↑t ≤ fx_max 0;  E0 : 0 ≤ fx_dE ↑t
  refine qf_weighted E0 (x := fun n : Fin _ => byRow (ξ.E t n)) (M := (r.ee t · ·)) (R := (r.ee_rad t · ·)) (fun n m =>
    (congrArg₂ (|· * · - r.ee t n m|) (on_mul ξ (fx_dE t)) (sum_byRow (ξ.E t n * ξ.E t m))).ge.trans (r.ee_encl ξ t (n.castLE hN) (m.castLE hN)))
    cls (s := (r.root t ·)) (fun k => by rw [r.root_eq]; positivity) (fun k => ?_) hF.psd _
  --> k : Fin 4
  --> ⊢ min (top (fun x1 x2 => r.ee ↑t ↑x1 ↑x2) fun x1 x2 => r.ee_rad ↑t ↑x1 ↑x2) (fx_dE ↑t * ∑ p, if cls p = k then ∑ n, byRow (ξ.E ↑t ↑n) p * byRow (ξ.E ↑t ↑n) p else 0) ≤ r.root ↑t ↑k ^ 2
  rw [r.root_eq, Real.sq_sqrt (by positivity)]
  --> ⊢ … ≤ |min (r.dump ↑t) (fx_dE ↑t * ∑ y ∈ range (fx_z + (wt_m + 1)), ((if fx_class y 0 = ↑k then r.e0 (↑t) y + r.e0_rad (↑t) y else 0) + if fx_class y 1 = ↑k then r.e1 (↑t) y + r.e1_rad (↑t) y else 0))| + 1e-30
  refine le_add_of_le_of_nonneg ((min_le_min ?_ (mul_le_mul_of_nonneg_left ?_ E0)).trans (le_abs_self _)) (by positivity)
  --> ⊢ (top (fun x1 x2 => r.ee ↑t ↑x1 ↑x2) fun x1 x2 => r.ee_rad ↑t ↑x1 ↑x2) ≤ r.dump ↑t
  · simp only [r.dump_eq, r.top_eq, top, sqr, sum_range, if_true, one_ne_zero, if_false, le_refl]
  --> ⊢ (∑ p, if cls p = k then ∑ n, byRow (ξ.E ↑t ↑n) p * byRow (ξ.E ↑t ↑n) p else 0) ≤ ∑ y ∈ range (fx_z + (wt_m + 1)), ((if fx_class y 0 = ↑k then r.e0 (↑t) y + r.e0_rad (↑t) y else 0) + if fx_class y 1 = ↑k then r.e1 (↑t) y + r.e1_rad (↑t) y else 0)
  have h {x : ℕ → Fin st_d → ℝ} {a b} (h : |ξ.«on» 0 * ∑ n : Fin (fx_max 0), ∑ i, x n i * x n i - a| ≤ b) : ∑ i, ∑ n : Fin (sk_N t), x n i * x n i ≤ a + b := by
    rw [on_mul, ← sum_range fun n => ∑ i, x n i * x n i] at h
    --> h : |∑ i ∈ range (fx_max 0), ∑ i_1, x i i_1 * x i i_1 - a| ≤ b
    rw [sum_comm, ← sum_range fun n => ∑ i, x n i * x n i]
    --> ⊢ ∑ i ∈ range (sk_N ↑t), ∑ i_1, x i i_1 * x i i_1 ≤ a + b
    exact (sum_le_sum_of_subset_of_nonneg (range_mono hN) fun _ _ _ => dot_self_nonneg _).trans (sub_le_iff_le_add'.1 (le_of_abs_le h))
  simp only [Fin.ext_iff]
  --> ⊢ (∑ x, if ↑(cls x) = ↑k then ∑ n, byRow (ξ.E ↑t ↑n) x * byRow (ξ.E ↑t ↑n) x else 0) ≤ …
  refine (sum_byRow fun y a => if fx_class y (if a < st_d then 0 else 1) = k then ∑ n : Fin (sk_N t), ξ.E t n y a * ξ.E t n y a else 0).ge.trans ?_
  --> ⊢ (∑ y, ∑ a, if fx_class (↑y) (if ↑a < st_d then 0 else 1) = ↑k then ∑ n, ξ.E ↑t ↑n ↑y ↑a * ξ.E ↑t ↑n ↑y ↑a else 0) ≤ …
  rw [sum_range]
  --> ⊢ … ≤ ∑ i, ((if fx_class (↑i) 0 = ↑k then r.e0 ↑t ↑i + r.e0_rad ↑t ↑i else 0) + if fx_class (↑i) 1 = ↑k then r.e1 ↑t ↑i + r.e1_rad ↑t ↑i else 0)
  refine sum_le_sum fun y _ => (Fin.sum_univ_add (a := st_d) (b := st_d) _).trans_le ?_
  --> y : Fin (fx_z + (wt_m + 1));  x✝ : y ∈ univ  ⊢ (long)
  simp only [Fin.val_castAdd, Fin.val_natAdd, Fin.is_lt, if_true, add_comm st_d, (Nat.le_add_left ..).not_gt, if_false, sum_ite_irrel, sum_const_zero]
  --> ⊢ ((if fx_class (↑y) 0 = ↑k then ∑ x, ∑ x_1, ξ.E ↑t ↑x_1 ↑y ↑x * ξ.E ↑t ↑x_1 ↑y ↑x else 0) + if fx_class (↑y) 1 = ↑k then ∑ x, ∑ x_1, ξ.E (↑t) (↑x_1) (↑y) (↑x + st_d) * ξ.E (↑t) (↑x_1) (↑y) (↑x + st_d) else 0) ≤ (if fx_class (↑y) 0 = ↑k then r.e0 ↑t ↑y + r.e0_rad ↑t ↑y else 0) + if fx_class (↑y) 1 = ↑k then r.e1 ↑t ↑y + r.e1_rad ↑t ↑y else 0
  refine add_le_add ?_ ?_ <;> split_ifs
  --> h✝ : fx_class (↑y) 0 = ↑k
  --> ⊢ ∑ x, ∑ x_1, ξ.E ↑t ↑x_1 ↑y ↑x * ξ.E ↑t ↑x_1 ↑y ↑x ≤ r.e0 ↑t ↑y + r.e0_rad ↑t ↑y
  exacts [h (x := (ξ.E t · y ·)) (r.e0_encl ξ t y), le_rfl, h (x := fun n i => ξ.E t n y (i + st_d)) (r.e1_encl ξ t y), le_rfl]

include fs hF in
lemma run (ξ : Flux.In d task 0 𝒜) (r : Flux.Run d task 0 𝒜) {x} (x0 : 0 ≤ x) (hx : x ≤ margin F * r.others) :
    stat (fun t => charge F t (twig f S 𝒜 d t)) x 0 ≤ fx_room * r.stat 0 sk_K + margin F * r.worst := by
  have m0 := share_nonneg (F := F) hF.psd
  --> m0 : 0 ≤ share F
  have r0 := f.room.1
  --> r0 : 0 < fx_room
  have h (t : Fin sk_K) := Pays.inf (x := fx_room * |r.tau 0 t| + share F ⬝ᵥ |fun p => r.tau (cls p + 1) t|) (let c := Fin.castLE (f.level t t.2).1
    pays f t.2 hF ξ (fs.pos t t.2).2 (rest := fun s n => r.rest t s n + r.rest_rad t s n) (M := (r.G t · ·)) (R := (r.G_rad t · ·))
    (fun s hs n hn => sub_le_iff_le_add'.1 (le_of_abs_le (r.rest_encl ξ t ⟨s, (hs.trans_le (f.level t t.2).2.1).step⟩ (c ⟨n, hn⟩))))
    (fun n m => r.G_encl ξ t (c n) (c m)) (dumps f hF ξ r t))
    (le_of_eq_of_le (by simp only [r.tau_eq, r.top_eq, top, sqr, sum_range, if_true, Nat.succ_ne_zero, if_false, mul_div_cancel₀ _ r0.ne',
      dotProduct, mul_left_comm (share F _) (1 + _), ← mul_sum _ _ (1 + sk_c t), sum_mul _ _ (∑ k : Fin 4, _), mul_assoc (share F _), Nat.add_sub_cancel])
      (add_le_add (mul_le_mul_of_nonneg_left (le_abs_self _) r0.le) (dotProduct_le_dotProduct_of_nonneg_left (le_abs_self _) m0)))
    (add_nonneg (mul_nonneg r0.le (abs_nonneg _)) (dotProduct_nonneg_of_nonneg m0 (abs_nonneg _)))
  --> h : ∀ (t : Fin sk_K), (0 ≤ charge F (↑t) (twig f S 𝒜 d ↑t) ∧ Pays F (↑t) (twig f S 𝒜 d ↑t) (charge F (↑t) (twig f S 𝒜 d ↑t))) ∧ charge F (↑t) (twig f S 𝒜 d ↑t) ≤ fx_room * |r.tau 0 ↑t| + share F ⬝ᵥ |fun p => r.tau (↑(cls p) + 1) ↑t|
  refine (stat_le (σ := (|r.tau · ·|)) (u := r.stat) (cls · + 1) r0.le m0 (fun t => (h t).1.1) x0 (fun _ _ => r.stat_eq ..)
    (fun t => (h t).2) ?_ _ (zero_add _)).trans (add_le_add le_rfl ((dotProduct_le_dotProduct_of_nonneg_left (fun p => ?_) m0).trans_eq (sum_mul ..).symm))
  --> ⊢ x ≤ fx_room * r.stat 0 0 + share F ⬝ᵥ fun p => r.stat (↑(cls p) + 1) 0
  · simpa only [fun k => (r.stat_eq k 0).trans ((if_neg (· rfl)).trans (if_pos rfl)), if_true, if_false, Nat.succ_ne_zero, mul_zero, zero_add, dotProduct, margin, sum_mul] using hx
  --> p : Row  ⊢ r.stat (↑(cls p) + 1) sk_K ≤ r.worst
  generalize cls p = k
  --> k : Fin 4  ⊢ r.stat (↑k + 1) sk_K ≤ r.worst
  fin_cases k <;> simp [r.worst_eq]

include f fs in
theorem bound {𝒜} {u z : ℝ} (u0 : 0 < u) (u1 : u ≤ 1) (z0 : 0 < z)
    (l : (Real.exp (z * sk_top) * (sk_L 0 (z * u) + sk_row sk_x * Real.exp (-(z * sk_cap)))) ^ sk_tasks < Chance.law.real {d | Flux.Passes 𝒜 d})
    (hQ : ∀ a b, |S.Q a b - st_Q a b| ≤ st_Q_rad a b) (hR : ∀ a b, |S.R a b - st_R a b| ≤ st_R_rad a b) :
    Sk.gauge.Bound S hub (st_s ·) (fx_bound - fx_room + u * fx_room) := by
  refine fun (F : Matrix Row Row ℝ) hF => le_of_not_ge fun h => ?_
  --> F : Matrix Row Row ℝ;  hF : Sk.gauge.Subsol S hub (fun x => st_s ↑x) F
  --> h : fx_bound - fx_room + u * fx_room ≤ ((Sk.gauge.source S)ᵀ * F * Sk.gauge.source S).trace  ⊢ False
  let ξ d i c : Flux.In d i c (𝒜 i) := ⟨S.Q, hQ, S.R, hR⟩
  have m0 := margin_nonneg hF.psd
  --> m0 : 0 ≤ margin F
  have r0 := f.room.1
  --> r0 : 0 < fx_room
  have X0 := add_pos_of_pos_of_nonneg (mul_pos u0 r0) m0
  --> X0 : 0 < u * fx_room + margin F
  have L (i : Fin sk_tasks) := have : Nonempty Bond := ⟨hub⟩; (sketch f S (𝒜 i)).lap f fs hF.psd fun d t =>
    ((pays f t.2 hF (ξ d i 0) (fs.pos t t.2).2 (M := 0) (fun _ _ _ _ => le_rfl) (fun _ _ => le_rfl) le_rfl).inf
      (le_abs_self _) (abs_nonneg _)).1
  --> L : ∀ (i : Fin sk_tasks), Lap (fun d => stat (fun t => charge F (↑t) ((sketch f S (𝒜 ↑i)).y d ↑t)) (∑ b, qf F ((sketch f S (𝒜 ↑i)).final d b)) 0) (∑ r ∈ range sk_K, ∑ j, qf F ((sketch f S (𝒜 ↑i)).src r j)) (sk_L 0)
  refine l.not_ge ((tasks u0 z0 (X0.trans_le (start f hF h)) L (fun i => (blind f fs S (𝒜 i)).1) fun _ => (blind f fs ..).2).mono
    fun d ⟨r, ho, hr⟩ => (sum_le_sum fun i _ => ?_).trans ((mul_sum ..).ge.trans (mul_nonpos_of_nonneg_of_nonpos (div_pos z0 fs.prob.2.1).le hr)))
  --> d : Chance.Draw;  x✝¹ : Flux.Passes 𝒜 d
  --> r : (task : Fin sk_tasks) → (rep : Fin 3) → Flux.Run (Chance.part d ↑task) (↑task) (↑rep) (𝒜 ↑task)
  --> ho : ∀ (t : Fin sk_tasks) (c : Fin 3), ↑c = 0 → ∑ c, (r t c).result - (r t c).result ≤ (r t c).others
  --> hr : ∑ task, ∑ rep, (r task rep).result ≤ 0;  i : Fin sk_tasks;  x✝ : i ∈ univ
  --> ⊢ z * ((if Blind (left f S (𝒜 ↑i) (Chance.part d ↑i)) (wide (Chance.part d ↑i) sk_K fun x => rowCode) then sk_cap else u * stat (fun t => charge F (↑t) ((sketch f S (𝒜 ↑i)).y (Chance.part d ↑i) ↑t)) (∑ b, qf F ((sketch f S (𝒜 ↑i)).final (Chance.part d ↑i) b)) 0 / ∑ r ∈ range sk_K, ∑ j, qf F (src S r j)) - sk_top) ≤ z / sk_z * ∑ rep, (r i rep).result
  have h0 : 0 ≤ ∑ x : Fin 2, (r i x.succ).result := sum_nonneg fun x _ => by
    --> x : Fin 2;  x✝ : x ∈ univ  ⊢ 0 ≤ (r i x.succ).result
    rw [(r i x.succ).result_eq.trans (if_pos x.1.succ_ne_zero), Flux.Run.seen_eq]; /-> ⊢ 0 ≤ (∑ t ∈ range sk_K, ∑ p ∈ range (fx_max 2), ∑ n ∈ range (sk_N t), (|(r i x.succ).last 0 t p n| + (r i x.succ).last 1 t p n) ^ 2) / (sk_x * sk_wide) -/ exact div_nonneg (by positivity) (wide_pos fs).le
  replace ho := ho i 0 rfl
  --> ho : ∑ c, (r i c).result - (r i 0).result ≤ (r i 0).others
  rw [Fin.sum_univ_succ, add_sub_cancel_left] at ho
  --> ho : ∑ i_1, (r i i_1.succ).result ≤ (r i 0).others
  refine le_trans ?_ (mul_le_mul_of_nonneg_left ((le_add_of_nonneg_right h0).trans (Fin.sum_univ_succ fun x => (r i x).result).ge) (div_pos z0 fs.prob.2.1).le)
  --> ⊢ … ≤ z / sk_z * (r i 0).result
  rw [(r i 0).result_eq.trans (if_neg (· rfl)), ← mul_assoc, div_mul_cancel₀ _ fs.prob.2.1.ne']
  --> ⊢ … ≤ z * (max (max ((r i 0).stat 0 sk_K) (r i 0).worst) sk_cap - sk_top)
  refine mul_le_mul_of_nonneg_left (sub_le_sub_right ?_ _) z0.le
  --> ⊢ (if Blind (left f S (𝒜 ↑i) (Chance.part d ↑i)) (wide (Chance.part d ↑i) sk_K fun x => rowCode) then sk_cap else u * stat (fun t => charge F (↑t) ((sketch f S (𝒜 ↑i)).y (Chance.part d ↑i) ↑t)) (∑ b, qf F ((sketch f S (𝒜 ↑i)).final (Chance.part d ↑i) b)) 0 / ∑ r ∈ range sk_K, ∑ j, qf F (src S r j)) ≤ max (max ((r i 0).stat 0 sk_K) (r i 0).worst) sk_cap
  split_ifs with hB
  --> hB : Blind (left f S (𝒜 ↑i) (Chance.part d ↑i)) (wide (Chance.part d ↑i) sk_K fun x => rowCode)
  --> ⊢ sk_cap ≤ max (max ((r i 0).stat 0 sk_K) (r i 0).worst) sk_cap
  · exact le_max_right ..
  --> hB : ¬Blind (left f S (𝒜 ↑i) (Chance.part d ↑i)) (wide (Chance.part d ↑i) sk_K fun x => rowCode)
  --> ⊢ u * stat (fun t => charge F (↑t) ((sketch f S (𝒜 ↑i)).y (Chance.part d ↑i) ↑t)) (∑ b, qf F ((sketch f S (𝒜 ↑i)).final (Chance.part d ↑i) b)) 0 / ∑ r ∈ range sk_K, ∑ j, qf F (src S r j) ≤ max (max ((r i 0).stat 0 sk_K) (r i 0).worst) sk_cap
  refine le_max_of_le_left ((div_le_div_of_nonneg_left (mul_nonneg u0.le ((L i).nonneg _)) X0 (start f hF h)).trans ((div_le_iff₀' X0).2 ?_))
  --> ⊢ … ≤ (u * fx_room + margin F) * max ((r i 0).stat 0 sk_K) (r i 0).worst
  have k {T a b : ℝ} (T0 : 0 ≤ T) (h : T ≤ fx_room * a + margin F * b) : u * T ≤ (u * fx_room + margin F) * max a b := by
    replace h : T ≤ (fx_room + margin F) * max a b := by linear_combination h + fx_room * le_max_left a b + margin F * le_max_right a b
    have := nonneg_of_mul_nonneg_right (T0.trans h) (add_pos_of_pos_of_nonneg r0 m0)
    --> this : 0 ≤ max a b
    linear_combination u * h + mul_le_mul_of_nonneg_left u1 (mul_nonneg m0 this)
  exact k ((L i).nonneg _) (run f fs hF (ξ ..) (r i 0) (sum_nonneg fun _ _ => qf_nonneg hF.psd _) ((last f fs hF (ξ _ _)
    (fun _ => by simp only [sqm, Flux.In.Q_fin, Flux.In.R_fin]; rfl) (r i ·.succ) hB).trans (mul_le_mul_of_nonneg_left ho m0)))

end
end Phi.Sk
end

section -- Phi.Fin.Lower
open Numerics in
theorem Phi.lower (fs : FactsSt) (f : FactsEn) (fm : FactsMod) (fk : FactsKe) (fl : FactsLPA) (ft : FactsTop) (fw : FactsWt) (fc : FactsCo)
    (fh : FactsHub) (fo : FactsLow) (fx : FactsFlux) (fp : FactsSk) (e : FactsEv) (r : FactsRunLow)
    (p : (1 : ℝ) / 10 ^ 9 < Chance.law.real {d | TestsRunLow d}) : Lower top_bound := by
  obtain ⟨S, h⟩ := St.exists_good fs (St.likely e r p)
  --> S : Sys St.Ix St.Ix;  h : St.Good S
  obtain ⟨𝒜, H⟩ := Flux.passes e r
  --> 𝒜 : (t : ℕ) → Flux.Adv t;  H : ∀ (d : Chance.Draw), TestsRunLow d → Flux.Passes 𝒜 (Chance.part d 4)
  obtain ⟨i, j, k, hk, l1, l2, l4⟩ := St.share f p (Lag.passes e r) (Res.passes e r) H
  --> i j k : ℕ;  hk : i + j + k ≤ en_all;  l1 : Pr.Lucky i Lag.Passes;  l2 : Pr.Lucky j Res.Passes
  --> l4 : Pr.Lucky k (Flux.Passes 𝒜)
  obtain ⟨u0, u1, z0, hp, -⟩ := fo.lower.2.2 k (by omega)
  --> u0 : 0 < low_luck 0 k;  u1 : low_luck 0 k ≤ 1;  z0 : 0 < low_luck 1 k
  --> hp : low_odds (low_luck 0 k) (low_luck 1 k) ≤ en_q ^ (k + 1)
  exact h.lower (h.setup f fm fk fl ft) f fl fw fc fh ft fo hk l1 l2 (Hub.likely e r p) (Sk.bound fx fp u0 u1 z0 (hp.trans_lt l4) h.Q h.R)
end

section -- Phi.Fin.Upper
open Numerics in
theorem Phi.upper (fs : FactsSt) (f : FactsEn) (fm : FactsMod) (fk : FactsKe) (fl : FactsLPA) (ft : FactsTop) (fu : FactsUp) (e : FactsEv)
    (r : FactsRunUp) (p : (1 : ℝ) / 10 ^ 9 < Chance.law.real {d | TestsRunUp d}) : Upper top_bound := by
  obtain ⟨S, h⟩ := St.exists_good fs (St.likely e r p)
  --> S : Sys St.Ix St.Ix;  h : St.Good S
  have H := h.setup f fm fk fl ft
  --> H : Tf.Setup S
  have := H.neZero
  --> this : NeZero mod_L
  obtain ⟨i, j, k, hk, l1, l2, -⟩ := St.share (P₄ := fun _ => True) f p (Lag.passes e r) (Res.passes e r) fun _ _ => trivial
  --> i j k : ℕ;  hk : i + j + k ≤ en_all;  l1 : Pr.Lucky i Lag.Passes;  l2 : Pr.Lucky j Res.Passes
  have E := h.energy f fm l1 l2 (Nat.le_of_add_right_le hk) le_rfl
  --> E : ∀ (e : ℝ), |e| ≤ 1 → |ringTan (↑mod_L) ((Ke.op en_a).sys S) (lift ((Ke.op en_a).proj St.Ix) ((Ke.op en_a).exit S e)) S - (en_E - e)| ≤ en_err en_all
  rw [fu.upper.1] at E
  --> E : ∀ (e : ℝ), |e| ≤ 1 → |ringTan (↑mod_L) ((Ke.op 2).sys S) (lift ((Ke.op 2).proj St.Ix) ((Ke.op 2).exit S e)) S - (en_E - e)| ≤ en_err en_all
  exact (Tf.upper H ⟨by linarith only [ft.range.1], by linarith only [ft.range.2.1]⟩ (fun e he => by linear_combination le_of_abs_le (E e he))
    fu.upper.2).trans_eq (by norm_num)
end

section -- Phi.Lite
/-! # Proofs that are quick to replay (owner: helper4).  tools/Pack.lean replaces `X` by `Lite.X` everywhere, even inside Mathlib. -/

open Phi Filter Topology MeasureTheory Real Matrix
namespace Lite

theorem torsionFree (M : Type) [AddCommMonoid M] [Module ℝ M] : Module.IsTorsionFree ℝ M :=
  ⟨fun _ h => h.ne_zero.isUnit.isSMulRegular M⟩

theorem Complex.hasStrictDerivAt_exp : type_of% Complex.hasStrictDerivAt_exp := fun _ =>
  hasStrictDerivAt_of_hasDerivAt_of_continuousAt (.of_forall Complex.hasDerivAt_exp) Complex.continuous_exp.continuousAt

theorem Real.hasStrictDerivAt_sqrt : type_of% @hasStrictDerivAt_sqrt := …  -- left out, as it's proved elsewhere

theorem sum_hom_units_eq_zero.{u, v} : type_of% @sum_hom_units_eq_zero.{u, v} := by
  intro R G _ _ _ _ f h
  --> R : Type u;  G : Type v;  f : G →* R;  h : f ≠ 1
  obtain ⟨g, h⟩ := DFunLike.ne_iff.1 h
  --> g : G;  h : f g ≠ 1 g
  exact eq_zero_of_mul_eq_self_left h (by simpa only [Finset.mul_sum, ← map_mul] using! Equiv.sum_comp (.mulLeft g) f)

open Polynomial Finset in
theorem X_pow_sub_C_eq_prod.{u} : type_of% @X_pow_sub_C_eq_prod.{u} := by
  rintro R _ _ n ζ hζ α _ hn rfl
  --> R : Type u;  n : ℕ;  ζ : R;  hζ : IsPrimitiveRoot ζ n;  α : R;  hn : 0 < n
  --> ⊢ X ^ n - C (α ^ n) = ∏ i ∈ range n, (X - C (ζ ^ i * α))
  obtain rfl | h := eq_or_ne α 0
  --> ⊢ X ^ n - C (0 ^ n) = ∏ i ∈ range n, (X - C (ζ ^ i * 0))
  · simp [hn.ne']
  --> h : α ≠ 0
  refine eq_of_monic_of_dvd_of_natDegree_le (monic_prod_of_monic _ _ fun _ _ => monic_X_sub_C _) (monic_X_pow_sub_C _ hn.ne')
    (Finset.induction_on' (range n) (one_dvd _) fun a s ha hs h' ⟨q, e⟩ => ?_) ?_
  swap
  --> a : ℕ;  s : Finset ℕ;  ha : a ∈ range n;  hs : s ⊆ range n;  h' : a ∉ s
  --> x✝ : ∏ i ∈ s, (X - C (ζ ^ i * α)) ∣ X ^ n - C (α ^ n);  q : R[X]
  --> e : X ^ n - C (α ^ n) = (∏ i ∈ s, (X - C (ζ ^ i * α))) * q
  --> ⊢ ∏ i ∈ insert a s, (X - C (ζ ^ i * α)) ∣ X ^ n - C (α ^ n)
  · rw [prod_insert h', e, mul_comm]
    --> ⊢ (∏ x ∈ s, (X - C (ζ ^ x * α))) * (X - C (ζ ^ a * α)) ∣ (∏ i ∈ s, (X - C (ζ ^ i * α))) * q
    refine mul_dvd_mul_left _ (dvd_iff_isRoot.2 ?_)
    --> ⊢ q.IsRoot (ζ ^ a * α)
    apply_fun eval (ζ ^ a * α) at e
    --> e : eval (ζ ^ a * α) (X ^ n - C (α ^ n)) = eval (ζ ^ a * α) ((∏ i ∈ s, (X - C (ζ ^ i * α))) * q)
    simp only [eval_mul, eval_prod, eval_sub, eval_pow, eval_X, eval_C, _root_.mul_pow, pow_right_comm ζ a, hζ.1, one_pow, one_mul, sub_self] at e
    --> e : 0 = (∏ x ∈ s, (ζ ^ a * α - ζ ^ x * α)) * eval (ζ ^ a * α) q
    exact (mul_eq_zero.1 e.symm).resolve_left (prod_ne_zero_iff.2 fun i hi e => h' (hζ.injOn_pow_mul h ha (hs hi) (sub_eq_zero.1 e) ▸ hi))
  --> ⊢ (X ^ n - C (α ^ n)).natDegree ≤ (∏ i ∈ range n, (X - C (ζ ^ i * α))).natDegree
  · simp only [natDegree_prod_of_monic _ _ fun i _ => monic_X_sub_C (ζ ^ i * α), natDegree_X_sub_C, natDegree_X_pow_sub_C]; /-> ⊢ n ≤ ∑ x ∈ range n, 1 -/ simp

theorem NormedSpace.exp_continuous.{u} : type_of% @NormedSpace.exp_continuous.{u} := by
  refine @fun A _ _ _ => continuous_iff_continuousAt.2 fun x => ?_
  --> A : Type u;  x✝² : NormedRing A;  x✝¹ : NormedAlgebra ℚ A;  x✝ : CompleteSpace A;  x : A
  --> ⊢ ContinuousAt NormedSpace.exp x
  simp only [ContinuousAt, NormedSpace.exp_eq_tsum ℚ, fun x : A => (NormedSpace.expSeries_summable' (𝕂 := ℚ) x).tsum_eq_zero_add]
  --> ⊢ Tendsto (fun x => (↑(Nat.factorial 0))⁻¹ • x ^ 0 + ∑' (b : ℕ), (↑(b + 1).factorial)⁻¹ • x ^ (b + 1)) (𝓝 x) (𝓝 ((↑(Nat.factorial 0))⁻¹ • x ^ 0 + ∑' (b : ℕ), (↑(b + 1).factorial)⁻¹ • x ^ (b + 1)))
  refine (tendsto_tsum_of_dominated_convergence ((summable_nat_add_iff 1).2 (summable_pow_div_factorial (‖x‖ + 1)))
    (fun k => (tendsto_id.pow (k + 1)).const_smul ((k + 1).factorial : ℚ)⁻¹) ((tendsto_norm.eventually_le_const (lt_add_one ‖x‖)).mono fun y h k => ?_)) |> Tendsto.add ((tendsto_id.pow 0).const_smul _)
  --> y : A;  h : ‖y‖ ≤ ‖x‖ + 1;  k : ℕ
  --> ⊢ ‖(↑(k + 1).factorial)⁻¹ • y ^ (k + 1)‖ ≤ (‖x‖ + 1) ^ (k + 1) / ↑(k + 1).factorial
  grw [norm_smul_le, norm_pow_le' _ k.add_one_pos, h, ← Rat.norm_cast_real, Rat.cast_inv, Rat.cast_natCast, norm_inv, norm_natCast, inv_mul_eq_div]

theorem hasDerivAt_exp_smul_const.{u, v} : type_of% @hasDerivAt_exp_smul_const.{u, v} := by
  intro K A _ _ _ _ x t
  --> K : Type u;  A : Type v;  x : A;  t : K
  let : NormedAlgebra ℚ A := .restrictScalars ℚ K A
  have := tendsto_tsum_of_dominated_convergence (𝓕 := 𝓝 (0 : K)) ((summable_nat_add_iff 1).2 (NormedSpace.norm_expSeries_summable' (𝕂 := K) x))
    (fun n => (tendsto_id.pow n).smul_const (((n + 1).factorial : K)⁻¹ • x ^ (n + 1)))
    ((tendsto_norm_zero.eventually_le_const one_pos).mono fun y h k => by grw [id, norm_smul_le, norm_pow, h, one_pow, one_mul])
  --> this : Tendsto (fun x_1 => ∑' (k : ℕ), id x_1 ^ k • (↑(k + 1).factorial)⁻¹ • x ^ (k + 1)) (𝓝 0) (𝓝 (∑' (k : ℕ), 0 ^ k • (↑(k + 1).factorial)⁻¹ • x ^ (k + 1)))
  rw [tsum_eq_single 0 fun n h => by rw [zero_pow h, zero_smul]] at this
  --> this : Tendsto … (𝓝 0) (𝓝 (0 ^ 0 • (↑(0 + 1).factorial)⁻¹ • x ^ (0 + 1)))
  simp only [zero_add, Nat.factorial_one, Nat.cast_one, inv_one, pow_zero, pow_one, one_smul] at this
  --> this : Tendsto (fun x_1 => ∑' (k : ℕ), id x_1 ^ k • (↑(k + 1).factorial)⁻¹ • x ^ (k + 1)) (𝓝 0) (𝓝 x)
  refine hasDerivAt_iff_tendsto_slope_zero.2 (tendsto_nhdsWithin_congr (fun h (h0 : h ≠ 0) => ?_) ((this.const_mul _).mono_left inf_le_left))
  --> h : K;  h0 : h ≠ 0
  --> ⊢ NormedSpace.exp (t • x) * ∑' (k : ℕ), id h ^ k • (↑(k + 1).factorial)⁻¹ • x ^ (k + 1) = h⁻¹ • (NormedSpace.exp ((t + h) • x) - NormedSpace.exp (t • x))
  have := ((hasSum_nat_add_iff' 1).2 (NormedSpace.exp_series_hasSum_exp' (𝕂 := K) (h • x))).const_smul h⁻¹
  --> this : HasSum (fun i => h⁻¹ • (↑(i + 1).factorial)⁻¹ • (h • x) ^ (i + 1)) (h⁻¹ • (NormedSpace.exp (h • x) - ∑ i ∈ Finset.range 1, (↑i.factorial)⁻¹ • (h • x) ^ i))
  simp only [Finset.sum_range_one, Nat.factorial_zero, Nat.cast_one, inv_one, pow_zero, one_smul] at this
  --> this : HasSum (fun i => h⁻¹ • (↑(i + 1).factorial)⁻¹ • (h • x) ^ (i + 1)) (h⁻¹ • (NormedSpace.exp (h • x) - 1))
  rw [add_smul, NormedSpace.exp_add_of_commute (((Commute.refl x).smul_left _).smul_right _), ← mul_sub_one, ← mul_smul_comm, ← this.tsum_eq]
  --> ⊢ … = NormedSpace.exp (t • x) * ∑' (b : ℕ), h⁻¹ • (↑(b + 1).factorial)⁻¹ • (h • x) ^ (b + 1)
  simp only [_root_.smul_pow, smul_smul, id]
  --> ⊢ NormedSpace.exp (t • x) * ∑' (k : ℕ), (h ^ k * (↑(k + 1).factorial)⁻¹) • x ^ (k + 1) = NormedSpace.exp (t • x) * ∑' (b : ℕ), (h⁻¹ * ((↑(b + 1).factorial)⁻¹ * h ^ (b + 1))) • x ^ (b + 1)
  congr! 4; /-> x✝ : ℕ  ⊢ h ^ x✝ * (↑(x✝ + 1).factorial)⁻¹ = h⁻¹ * ((↑(x✝ + 1).factorial)⁻¹ * h ^ (x✝ + 1)) -/ field

theorem hasDerivAt_exp_smul_const'.{u, v} : type_of% @hasDerivAt_exp_smul_const'.{u, v} := fun x t =>
  (hasDerivAt_exp_smul_const x t).congr_deriv ((Commute.refl x).smul_left t).exp_left

/-! ## Gaussian integrals -/

theorem integrableOn_rpow_mul_exp_neg_mul_sq : type_of% @integrableOn_rpow_mul_exp_neg_mul_sq := by
  intro b hb s hs
  --> b : ℝ;  hb : 0 < b;  s : ℝ;  hs : -1 < s
  refine ((GammaIntegral_convergent (neg_lt_iff_pos_add.1 hs)).const_mul (exp (1 / 4 / b))).mono' (by fun_prop)
    (ae_restrict_of_forall_mem measurableSet_Ioi fun x (h : 0 < x) => ?_)
  --> x : ℝ;  h : 0 < x  ⊢ ‖x ^ s * rexp (-b * x ^ 2)‖ ≤ rexp (1 / 4 / b) * (rexp (-x) * x ^ (s + 1 - 1))
  rw [norm_of_nonneg (by positivity), add_sub_cancel_right, ← mul_assoc, ← exp_add, mul_comm]
  --> ⊢ rexp (-b * x ^ 2) * x ^ s ≤ rexp (1 / 4 / b + -x) * x ^ s
  gcongr
  --> ⊢ -b * x ^ 2 ≤ 1 / 4 / b + -x
  linear_combination (norm := (apply le_of_eq; field)) b * sq_nonneg (x - 1 / 2 / b)

theorem radial (f : ℝ → ℝ) (hf : Measurable f) (f0 : ∀ x, 0 ≤ f x) : ∫ q : ℝ × ℝ, f (q.1 ^ 2 + q.2 ^ 2) = π * (2 * ∫ r in .Ioi 0, r * f (r ^ 2)) := by
  have sc {a : ℝ} (h : a ≠ 0) (g : ℝ → ℝ) : ∫⁻ x, .ofReal (g x) = ∫⁻ x, .ofReal (|a| * g (a * x)) := by
    nth_rw 1 [← smul_map_volume_mul_left h]
    --> ⊢ ∫⁻ (x : ℝ), ENNReal.ofReal (g x) ∂ENNReal.ofReal |a| • Measure.map (fun x => a * x) volume = …
    simp only [ENNReal.ofReal_mul (abs_nonneg a), lintegral_const_mul' _ _ ENNReal.ofReal_ne_top, lintegral_smul_measure, smul_eq_mul,
      (measurableEmbedding_mulLeft₀ h).lintegral_map]
  rw [← integral_univ_inv_one_add_sq, ← integral_comp_abs]
  --> ⊢ ∫ (q : ℝ × ℝ), f (q.1 ^ 2 + q.2 ^ 2) = (∫ (x : ℝ), (1 + x ^ 2)⁻¹) * ∫ (x : ℝ), |x| * f (|x| ^ 2)
  iterate 3 rw [integral_eq_lintegral_of_nonneg_ae (.of_forall fun _ => ?_) (Measurable.aestronglyMeasurable (by fun_prop))]
  rotate_left
  --> x✝ : ℝ  ⊢ 0 x✝ ≤ |x✝| * f (|x✝| ^ 2)
  any_goals first | exact f0 _ | exact mul_nonneg (abs_nonneg _) (f0 _) | (dsimp; positivity)
  --> ⊢ (∫⁻ (a : ℝ × ℝ), ENNReal.ofReal (f (a.1 ^ 2 + a.2 ^ 2))).toReal = (∫⁻ (a : ℝ), ENNReal.ofReal (1 + a ^ 2)⁻¹).toReal * (∫⁻ (a : ℝ), ENNReal.ofReal (|a| * f (|a| ^ 2))).toReal
  rw [← ENNReal.toReal_mul, ← lintegral_mul_const _ (by fun_prop), Measure.volume_eq_prod, lintegral_prod _ (by fun_prop),
    lintegral_congr_ae ((volume.ae_ne 0).mono fun _ h => sc h _), lintegral_lintegral_swap (by fun_prop)]
  --> ⊢ (∫⁻ (y : ℝ) (x : ℝ), ENNReal.ofReal (|x| * f ((x, x * y).1 ^ 2 + (x, x * y).2 ^ 2))).toReal = (∫⁻ (a : ℝ), ENNReal.ofReal (1 + a ^ 2)⁻¹ * ∫⁻ (a : ℝ), ENNReal.ofReal (|a| * f (|a| ^ 2))).toReal
  congr! 3 with t
  --> t : ℝ
  --> ⊢ ∫⁻ (x : ℝ), ENNReal.ofReal (|x| * f ((x, x * t).1 ^ 2 + (x, x * t).2 ^ 2)) = ENNReal.ofReal (1 + t ^ 2)⁻¹ * …
  obtain ⟨a, a0, e⟩ : ∃ a > 0, a ^ 2 = 1 + t ^ 2 := ⟨√(1 + t ^ 2), by positivity, sq_sqrt (by positivity)⟩
  symm
  --> ⊢ … = ∫⁻ (x : ℝ), ENNReal.ofReal (|x| * f ((x, x * t).1 ^ 2 + (x, x * t).2 ^ 2))
  rw [sc a0.ne', ← lintegral_const_mul' _ _ ENNReal.ofReal_ne_top, ← e]
  --> ⊢ ∫⁻ (a_1 : ℝ), ENNReal.ofReal (a ^ 2)⁻¹ * ENNReal.ofReal (|a| * (|a * a_1| * f (|a * a_1| ^ 2))) = …
  congr! 2 with x
  --> x : ℝ  ⊢ ENNReal.ofReal (a ^ 2)⁻¹ * ENNReal.ofReal (|a| * (|a * x| * f (|a * x| ^ 2))) = …
  rw [← ENNReal.ofReal_mul (by positivity), sq_abs, abs_mul, abs_of_pos a0, show (a * x) ^ 2 = x ^ 2 + (x * t) ^ 2 by linear_combination x ^ 2 * e]
  --> ⊢ ENNReal.ofReal ((a ^ 2)⁻¹ * (a * (a * |x| * f (x ^ 2 + (x * t) ^ 2)))) = …
  exact congrArg _ (by field)

theorem integral_gaussian : type_of% integral_gaussian := by
  intro b
  --> b : ℝ
  obtain h | h := le_or_gt b 0
  --> h : b ≤ 0
  · rw [integral_undef (mt integrable_exp_neg_mul_sq_iff.1 h.not_gt), sqrt_eq_zero_of_nonpos (div_nonpos_of_nonneg_of_nonpos pi_pos.le h)]
  --> h : 0 < b
  refine ((sqrt_eq_iff_mul_self_eq (by positivity) (by positivity)).2 ?_).symm
  --> ⊢ π / b = (∫ (x : ℝ), rexp (-b * x ^ 2)) * ∫ (x : ℝ), rexp (-b * x ^ 2)
  simp only [← integral_prod_mul, ← exp_add, ← mul_add]
  --> ⊢ π / b = ∫ (z : ℝ × ℝ), rexp (-b * (z.1 ^ 2 + z.2 ^ 2)) ∂volume.prod volume
  rw [← Measure.volume_eq_prod, radial (fun x => exp (-b * x)) (by fun_prop) fun _ => exp_nonneg _, integral_Ioi_of_hasDerivAt_of_nonneg'
    (fun x _ => (((hasDerivAt_pow 2 x).const_mul (-b)).exp.div_const (-2 * b)).congr_deriv (by push_cast; /-> x : ℝ;  x✝ : x ∈ Set.Ici 0  ⊢ rexp (-b * x ^ 2) * (-b * (2 * x ^ 1)) / (-2 * b) = x * rexp (-b * x ^ 2) -/ field))
    (fun x (_ : 0 < x) => by positivity) ((tendsto_exp_atBot.comp ((tendsto_pow_atTop two_ne_zero).const_mul_atTop_of_neg (neg_neg_of_pos h))).div_const _)]
  --> ⊢ π / b = π * (2 * (0 / (-2 * b) - rexp (-b * 0 ^ 2) / (-2 * b)))
  simp; /-> ⊢ π / b = π * (2 * (b⁻¹ * 2⁻¹)) -/ field

theorem Phi.LPA.integral_cutG : type_of% @LPA.integral_cutG := by
  intro τ h₀ h₁
  --> τ : ℝ;  h₀ : 0 < τ;  h₁ : τ ≤ 1
  obtain ⟨R, hR, rfl⟩ : ∃ R : ℝ, 0 ≤ R ∧ τ = (0.9979 + R ^ 2)⁻¹ := ⟨√(τ⁻¹ - 0.9979), by positivity, by
    --> ⊢ τ = (0.9979 + √(τ⁻¹ - 0.9979) ^ 2)⁻¹
    rw [Real.sq_sqrt (by linarith [one_le_inv_iff₀.2 ⟨h₀, h₁⟩])]; simp⟩
  --> ⊢ ∫ (q : ℝ × ℝ), LPA.cutG (0.9979 + R ^ 2)⁻¹ q = 4 * π ^ 2 * LPA.svar (0.9979 + R ^ 2)⁻¹
  have e : ∫ r in Set.Ioi 0, r * max ((0.9979 + r ^ 2)⁻¹ - (0.9979 + R ^ 2)⁻¹) 0 =
      ∫ r in 0..R, r * ((0.9979 + r ^ 2)⁻¹ - (0.9979 + R ^ 2)⁻¹) := by
    rw [intervalIntegral.integral_of_le hR, setIntegral_eq_of_subset_of_forall_sdiff_eq_zero measurableSet_Ioi
      (s := Set.Ioc 0 R) Set.Ioc_subset_Ioi_self fun r hr => ?_]
    --> ⊢ ∫ (x : ℝ) in Set.Ioc 0 R, x * max ((0.9979 + x ^ 2)⁻¹ - (0.9979 + R ^ 2)⁻¹) 0 ∂volume = ∫ (x : ℝ) in Set.Ioc 0 R, x * ((0.9979 + x ^ 2)⁻¹ - (0.9979 + R ^ 2)⁻¹) ∂volume
    · refine setIntegral_congr_fun measurableSet_Ioc fun r ⟨_, _⟩ => ?_
      --> r : ℝ;  x✝ : r ∈ Set.Ioc 0 R;  left✝ : 0 < r;  right✝ : r ≤ R
      --> ⊢ r * max ((0.9979 + r ^ 2)⁻¹ - (0.9979 + R ^ 2)⁻¹) 0 = r * ((0.9979 + r ^ 2)⁻¹ - (0.9979 + R ^ 2)⁻¹)
      rw [max_eq_left (sub_nonneg.2 (by gcongr))]
    --> r : ℝ;  hr : r ∈ Set.Ioi 0 \ Set.Ioc 0 R  ⊢ r * max ((0.9979 + r ^ 2)⁻¹ - (0.9979 + R ^ 2)⁻¹) 0 = 0
    · have : R ≤ r := le_of_not_ge fun h => hr.2 ⟨hr.1, h⟩
      rw [max_eq_right (sub_nonpos.2 (by gcongr)), mul_zero]
  rw [intervalIntegral.integral_eq_sub_of_hasDerivAt (fun r _ => (((((hasDerivAt_pow 2 r).const_add 0.9979).log
    (by positivity)).fun_sub ((hasDerivAt_pow 2 r).div_const (0.9979 + R ^ 2))).div_const 2).congr_deriv
    (by push_cast; ring)) (Continuous.intervalIntegrable (by fun_prop (disch := intro; positivity)) ..)] at e
  --> e : … = (log (0.9979 + R ^ 2) - R ^ 2 / (0.9979 + R ^ 2)) / 2 - (log (0.9979 + 0 ^ 2) - 0 ^ 2 / (0.9979 + R ^ 2)) / 2
  refine (radial (fun x => max ((0.9979 + x)⁻¹ - (0.9979 + R ^ 2)⁻¹) 0) (by fun_prop) fun _ => le_max_right ..).trans ?_
  --> ⊢ π * (2 * ∫ (r : ℝ) in Set.Ioi 0, r * max ((0.9979 + r ^ 2)⁻¹ - (0.9979 + R ^ 2)⁻¹) 0) = …
  rw [e, LPA.svar, log_mul (by positivity) (by positivity)]
  --> ⊢ π * (2 * ((log (0.9979 + R ^ 2) - R ^ 2 / (0.9979 + R ^ 2)) / 2 - (log (0.9979 + 0 ^ 2) - 0 ^ 2 / (0.9979 + R ^ 2)) / 2)) = 4 * π ^ 2 * ((0.9979 * (0.9979 + R ^ 2)⁻¹ - 1 - (log 0.9979 + log (0.9979 + R ^ 2)⁻¹)) / (4 * π))
  simp; /-> ⊢ π * (2 * (… - log 0.9979 / 2)) = 4 * π ^ 2 * ((0.9979 * (0.9979 + R ^ 2)⁻¹ - 1 - (log 0.9979 + -log (0.9979 + R ^ 2))) / (4 * π)) -/ field

theorem Phi.Pr.gauss_sq : type_of% @Pr.gauss_sq := by
  intro ι _ l
  --> ι : Type;  l : ι → ℝ
  have h i : ∫ g, g i ^ 2 ∂Pr.gauss ι = 1 := (integral_comp_eval (X := fun _ => ℝ) (continuous_pow 2).aestronglyMeasurable).trans <| by
    --> i : ι  ⊢ ∫ (x : ℝ), x ^ 2 ∂ProbabilityTheory.gaussianReal 0 1 = 1
    have h := Te.integral_he_gauss (κ := 1) (ρ := 0) one_half_pos (by norm_num) 0
    --> h : ∀ (j : ℕ), ∫ (t : ℝ), Polynomial.eval (1 * t + 0 * 0) (Te.he j) * rexp (-(1 / 2) * t ^ 2) = 0 ^ j * Polynomial.eval 0 (Te.he j) * √(π / (1 / 2))
    have i j := Te.integrable_poly_gauss one_half_pos 1 (0 * 0) (Te.he j)
    --> i : ∀ (j : ℕ), Integrable (fun t => Polynomial.eval (1 * t + 0 * 0) (Te.he j) * rexp (-(1 / 2) * t ^ 2)) volume
    have := integral_add (i 2) (i 0)
    --> this : ∫ (a : ℝ), Polynomial.eval (1 * a + 0 * 0) (Te.he 2) * rexp (-(1 / 2) * a ^ 2) + Polynomial.eval (1 * a + 0 * 0) (Te.he 0) * rexp (-(1 / 2) * a ^ 2) = (∫ (a : ℝ), Polynomial.eval (1 * a + 0 * 0) (Te.he 2) * rexp (-(1 / 2) * a ^ 2)) + ∫ (a : ℝ), Polynomial.eval (1 * a + 0 * 0) (Te.he 0) * rexp (-(1 / 2) * a ^ 2)
    rw [h, h] at this
    --> this : … = 0 ^ 2 * Polynomial.eval 0 (Te.he 2) * √(π / (1 / 2)) + 0 ^ 0 * Polynomial.eval 0 (Te.he 0) * √(π / (1 / 2))
    simp [Te.he, sub_mul, ← div_eq_inv_mul, ← sq] at this
    --> this : ∫ (a : ℝ), a ^ 2 * rexp (-(a ^ 2 / 2)) = √π * √2
    simp [ProbabilityTheory.integral_gaussianReal_eq_integral_smul, ProbabilityTheory.gaussianPDFReal, mul_assoc, integral_const_mul, mul_comm (exp _), neg_div, this]
    --> ⊢ (√π)⁻¹ * ((√2)⁻¹ * (√π * √2)) = 1
    field
  have hi i (_ : i ∈ Finset.univ) := (integrable_of_integral_eq_one (h i)).const_mul (l i)
  --> hi : ∀ i ∈ Finset.univ, Integrable (fun x => l i * x i ^ 2) (Pr.gauss ι)
  exact ⟨integrable_finsetSum _ hi, by simp only [integral_finsetSum _ hi, integral_const_mul, h, mul_one]⟩

local notation "I" => Complex.I

theorem shift_contour (t : ℝ) : ∫ x : ℝ, Complex.exp (-(x - t * I) ^ 2 / 2) = ∫ x : ℝ, Complex.exp (-(x - (0 : ℝ) * I) ^ 2 / 2) := by
  let F (t x : ℝ) := Complex.exp (-(x - t * I) ^ 2 / 2)
  suffices ∀ t, HasDerivAt (∫ x, F · x) 0 t from is_const_of_deriv_eq_zero (this · |>.differentiableAt) (this · |>.deriv) t 0
  intro t
  have n t x : ‖F t x‖ = exp (|t| ^ 2 / 2) * exp (-(1 / 2) * x ^ 2) := by simp [F, Complex.norm_exp, ← exp_add, sq]; /-> ⊢ (t * t - x * x) / 2 = t * t / 2 + -(2⁻¹ * (x * x)) -/ ring
  have d {g g'} {s : ℝ} (h : HasDerivAt g g' s) := ((h.fun_pow 2).fun_neg.div_const 2).cexp
  --> d : ∀ {g : ℝ → ℂ} {g' : ℂ} {s : ℝ}, HasDerivAt g g' s → HasDerivAt (fun x => Complex.exp (-g x ^ 2 / 2)) (Complex.exp (-g s ^ 2 / 2) * (-(↑2 * g s ^ (2 - 1) * g') / 2)) s
  have e (s : ℝ) := (hasDerivAt_id' s).ofReal_comp
  --> e : ∀ (s : ℝ), HasDerivAt (fun y => ↑y) (↑1) s
  have i := integrable_exp_neg_mul_sq one_half_pos
  --> i : Integrable (fun x => rexp (-(1 / 2) * x ^ 2)) volume
  have i0 : Integrable (F t) := (i.const_mul _).mono' (by fun_prop) (.of_forall fun x => (n t x).le)
  obtain ⟨R, hR⟩ := exists_gt |t|
  --> R : ℝ;  hR : |t| < R
  obtain ⟨i1, h⟩ := hasDerivAt_integral_of_dominated_loc_of_deriv_le (F := F) (F' := fun t x => (t + x * I) * F t x) ((continuous_abs.tendsto t).eventually_le_const hR)
    (.of_forall (by fun_prop)) i0 (by fun_prop) (.of_forall fun x s (h : |s| ≤ R) => by
      --> x s : ℝ;  h : |s| ≤ R
      --> ⊢ ‖(↑s + ↑x * I) * F s x‖ ≤ rexp (R ^ 2 / 2) * (R * rexp (-(1 / 2) * x ^ 2) + ‖x * rexp (-(1 / 2) * x ^ 2)‖)
      have := (abs_nonneg s).trans h
      --> this : 0 ≤ R
      grw [norm_mul, n, norm_add_le, Complex.norm_real, norm_eq_abs, h, h]; simp; apply le_of_eq; /-> ⊢ (R + |x|) * (rexp (R ^ 2 / 2) * rexp (-(2⁻¹ * x ^ 2))) = rexp (R ^ 2 / 2) * (R * rexp (-(2⁻¹ * x ^ 2)) + |x| * rexp (-(2⁻¹ * x ^ 2))) -/ ring)
    (((i.const_mul R).fun_add (integrable_mul_exp_neg_mul_sq one_half_pos).norm).const_mul (exp (R ^ 2 / 2)))
    (.of_forall fun x s _ => (d (((e s).mul_const I).const_sub (x : ℂ))).congr_deriv (by push_cast; /-> x s : ℝ;  x✝ : s ∈ {x | (fun a => |a| ≤ R) x}  ⊢ Complex.exp (-(↑x - ↑s * I) ^ 2 / 2) * (-(2 * (↑x - ↑s * I) ^ 1 * -(1 * I)) / 2) = (↑s + ↑x * I) * F s x -/ linear_combination -s * F s x * Complex.I_sq))
  --> i1 : Integrable (fun x => (↑t + ↑x * I) * F t x) volume
  --> h : HasDerivAt (fun n => ∫ (a : ℝ), F n a) (∫ (a : ℝ), (↑t + ↑a * I) * F t a) t
  exact h.congr_deriv (integral_eq_zero_of_hasDerivAt_of_integrable (fun x => ((d ((e x).sub_const _)).const_mul _).congr_deriv
    (by push_cast; linear_combination -t * F t x * Complex.I_sq)) i1 (i0.const_mul (-I)))

theorem Phi.Pr.gauss_cis : type_of% @Pr.gauss_cis := by
  intro ι _ y
  --> ι : Type;  y : ι → ℝ
  simp only [dotProduct, Pr.cis_sum, ← Finset.sum_neg_distrib, Finset.sum_div, exp_sum, Complex.ofReal_prod]
  --> ⊢ ∫ (g : ι → ℝ), ∏ i, Pr.cis (y i * g i) ∂Pr.gauss ι = ∏ i, ↑(rexp (-y i ^ 2 / 2))
  refine (integral_fintype_prod_eq_prod fun i g => Pr.cis (y i * g)).trans (Finset.prod_congr rfl fun i _ => ?_)
  --> i : ι;  x✝ : i ∈ Finset.univ
  --> ⊢ ∫ (x : ℝ), Pr.cis (y i * x) ∂ProbabilityTheory.gaussianReal 0 1 = ↑(rexp (-y i ^ 2 / 2))
  have this t : ∫ g, Pr.cis (t * g) ∂ProbabilityTheory.gaussianReal 0 1 = exp (-t ^ 2 / 2) * ((√(2 * π))⁻¹ * ∫ x : ℝ, Complex.exp (-(x - t * .I) ^ 2 / 2)) := by
    rw [ProbabilityTheory.integral_gaussianReal_eq_integral_smul one_ne_zero, mul_left_comm, ← integral_const_mul, ← integral_const_mul]
    --> ⊢ ∫ (x : ℝ), ProbabilityTheory.gaussianPDFReal 0 1 x • Pr.cis (t * x) = ∫ (a : ℝ), ↑(√(2 * π))⁻¹ * (↑(rexp (-t ^ 2 / 2)) * Complex.exp (-(↑a - ↑t * I) ^ 2 / 2))
    simp [ProbabilityTheory.gaussianPDFReal, Pr.cis, mul_assoc, ← Complex.exp_add]
    --> ⊢ ∫ (x : ℝ), (↑√π)⁻¹ * ((↑√2)⁻¹ * Complex.exp (-↑x ^ 2 / 2 + ↑t * (↑x * I))) = ∫ (a : ℝ), (↑√π)⁻¹ * ((↑√2)⁻¹ * Complex.exp (-↑t ^ 2 / 2 + -(↑a - ↑t * I) ^ 2 / 2))
    congr! 5; /-> ⊢ -↑x✝ ^ 2 / 2 + ↑t * (↑x✝ * I) = -↑t ^ 2 / 2 + -(↑x✝ - ↑t * I) ^ 2 / 2 -/ grind [Complex.I_sq]
  have h := this 0
  --> h : ∫ (g : ℝ), Pr.cis (0 * g) ∂ProbabilityTheory.gaussianReal 0 1 = ↑(rexp (-0 ^ 2 / 2)) * (↑(√(2 * π))⁻¹ * ∫ (x : ℝ), Complex.exp (-(↑x - ↑0 * I) ^ 2 / 2))
  rw [this, shift_contour]
  --> ⊢ ↑(rexp (-y i ^ 2 / 2)) * (↑(√(2 * π))⁻¹ * ∫ (x : ℝ), Complex.exp (-(↑x - ↑0 * I) ^ 2 / 2)) = ↑(rexp (-y i ^ 2 / 2))
  generalize (_ : ℂ) * ∫ x : ℝ, Complex.exp (-(x - (0 : ℝ) * I) ^ 2 / 2) = c at h ⊢
  --> c : ℂ;  h : ∫ (g : ℝ), Pr.cis (0 * g) ∂ProbabilityTheory.gaussianReal 0 1 = ↑(rexp (-0 ^ 2 / 2)) * c
  --> ⊢ ↑(rexp (-y i ^ 2 / 2)) * c = ↑(rexp (-y i ^ 2 / 2))
  simpa [Pr.cis] using h.symm

/-! ## The Fourier transform is injective: the indicators that preserve its kernel form a σ-algebra -/

section
variable {σ : Type} [Fintype σ] {F G : (σ → ℝ) → ℝ} (ℓ : (σ → ℝ) →L[ℝ] ℝ) (c : ℝ)

def Ker (F : (σ → ℝ) → ℝ) : Prop := Integrable F ∧ ∀ (ℓ : (σ → ℝ) →L[ℝ] ℝ) c, ∫ y, cos (ℓ y + c) * F y = 0

def Mult (G : (σ → ℝ) → ℝ) : Prop := ∀ F, Ker F → Ker fun y => G y * F y

theorem Ker.int (h : Ker F) : Integrable fun y => cos (ℓ y + c) * F y := h.1.bdd_mul (by fun_prop) (.of_forall fun _ => abs_cos_le_one _)

theorem Mult.const : @Mult σ _ fun _ => c := fun F h => ⟨h.1.const_mul c, fun _ _ => by simp only [mul_left_comm _ c, integral_const_mul, h.2, mul_zero]⟩

theorem Mult.mul (a : Mult F) (b : Mult G) : Mult fun y => F y * G y := fun _ h => by simpa only [mul_assoc] using a _ (b _ h)

theorem Mult.sub (a : Mult F) (b : Mult G) : Mult fun y => F y - G y := fun _ h => by
  --> ⊢ Ker fun y => (fun y => F y - G y) y * x✝ y
  specialize a _ h; specialize b _ h
  --> b : Ker fun y => G y * x✝ y;  a : Ker fun y => F y * x✝ y
  simp only [Ker, sub_mul, mul_sub]
  --> ⊢ Integrable (fun y => F y * x✝ y - G y * x✝ y) volume ∧ ∀ (ℓ : (σ → ℝ) →L[ℝ] ℝ) (c : ℝ), ∫ (y : σ → ℝ), cos (ℓ y + c) * (F y * x✝ y) - cos (ℓ y + c) * (G y * x✝ y) = 0
  exact ⟨a.1.sub b.1, fun _ _ => by rw [integral_sub (a.int ..) (b.int ..), a.2, b.2, sub_self]⟩

theorem Mult.cos : Mult fun y => cos (ℓ y + c) := fun F h => ⟨h.int .., fun m d => by
  --> ⊢ ∫ (y : σ → ℝ), Real.cos (m y + d) * (fun y => (fun y => Real.cos (ℓ y + c)) y * F y) y = 0
  have := integral_add (h.int (m - ℓ) (d - c)) (h.int (m + ℓ) (d + c))
  --> this : ∫ (a : σ → ℝ), Real.cos ((m - ℓ) a + (d - c)) * F a + Real.cos ((m + ℓ) a + (d + c)) * F a = (∫ (a : σ → ℝ), Real.cos ((m - ℓ) a + (d - c)) * F a) + ∫ (a : σ → ℝ), Real.cos ((m + ℓ) a + (d + c)) * F a
  rw [h.2, h.2] at this
  --> this : ∫ (a : σ → ℝ), Real.cos ((m - ℓ) a + (d - c)) * F a + Real.cos ((m + ℓ) a + (d + c)) * F a = 0 + 0
  simpa [← add_mul, sub_add_sub_comm, add_add_add_comm _ _ d, ← two_mul_cos_mul_cos, mul_assoc, integral_const_mul] using this⟩

theorem Mult.lim {g : ℕ → (σ → ℝ) → ℝ} (a : ∀ n, Mult (g n)) (b : ∀ n y, |g n y| ≤ 1) (t : ∀ y, Tendsto (g · y) atTop (𝓝 (G y))) : Mult G := by
  intro F h
  --> F : (σ → ℝ) → ℝ;  h : Ker F  ⊢ Ker fun y => G y * F y
  replace a n := a n F h
  --> a : ∀ (n : ℕ), Ker fun y => g n y * F y
  replace t y := (t y).mul_const (F y)
  --> t : ∀ (y : σ → ℝ), Tendsto (fun x => g x y * F y) atTop (𝓝 (G y * F y))
  replace b n y : ‖g n y * F y‖ ≤ ‖F y‖ := by grw [norm_mul, norm_eq_abs, b, one_mul]
  refine ⟨h.1.mono (aestronglyMeasurable_of_tendsto_ae _ (a · |>.1.1) (.of_forall t)) (.of_forall fun y => le_of_tendsto' (t y).norm (b · y)),
    fun ℓ c => tendsto_nhds_unique (tendsto_integral_of_dominated_convergence _ (a · |>.int ℓ c |>.1) h.1.norm (fun n => .of_forall fun y => ?_)
      (.of_forall fun y => (t y).const_mul _)) (tendsto_const_nhds.congr (a · |>.2 ℓ c |>.symm))⟩
  --> ℓ : (σ → ℝ) →L[ℝ] ℝ;  c : ℝ;  n : ℕ;  y : σ → ℝ  ⊢ ‖Real.cos (ℓ y + c) * (g n y * F y)‖ ≤ ‖F y‖
  grw [norm_mul, b, norm_eq_abs, abs_cos_le_one, one_mul]

theorem tendsto_sign {u : ℝ} (f : ℕ → ℝ → ℝ) (odd : ∀ n u, f n (-u) = -f n u) (h : ∀ a > 0, a = |u| → Tendsto (f · a) atTop (𝓝 1)) :
    Tendsto (f · u) atTop (𝓝 u.sign) := by
  obtain a | rfl | a := lt_trichotomy u 0
  --> a : u < 0
  · simpa [odd, sign_of_neg a] using (h _ (neg_pos.2 a) (abs_of_neg a).symm).neg
  --> h : ∀ a > 0, a = |0| → Tendsto (fun x => f x a) atTop (𝓝 1)
  --> ⊢ Tendsto (fun x => f x 0) atTop (𝓝 (sign 0))
  · exact tendsto_const_nhds.congr fun n => by have := odd n 0; rw [neg_zero] at this; /-> n : ℕ;  this : f n 0 = -f n 0  ⊢ sign 0 = f n 0 -/ linarith [Real.sign_zero]
  --> a : 0 < u
  · exact sign_of_pos a ▸ h u a (abs_of_pos a).symm

theorem Mult.sign (a : Mult G) (b : ∀ y, |G y| ≤ 1) : Mult fun y => (G y).sign := by
  let f (x : ℝ) := (3 - x * x) * x * 2⁻¹
  have le x (h : -1 ≤ x) : f x ≤ 1 := by linarith [mul_nonneg (sq_nonneg (1 - x)) (show 0 ≤ 2 + x by linarith), show f x = _ * _ from rfl]
  have odd x : f (-x) = -f x := by ring
  refine .lim (g := fun n y => f^[n] (G y)) (Nat.rec a fun n h => ?_) (fun n y => Function.Iterate.rec (|·| ≤ (1 : ℝ)) (b y) (fun x h => ?_) n)
    fun y => tendsto_sign _ (Function.Commute.iterate_left odd) fun a a0 e => ?_
  rotate_right
  --> n : ℕ;  h : Mult fun y => f^[n] (G y)  ⊢ Mult fun y => f^[n.succ] (G y)
  · simpa only [Function.iterate_succ_apply'] using (((const 3).sub (mul h h)).mul h).mul (const 2⁻¹)
  --> n : ℕ;  y : σ → ℝ;  x : ℝ;  h : |x| ≤ 1  ⊢ |f x| ≤ 1
  · rw [abs_le', ← odd]; /-> ⊢ f x ≤ 1 ∧ f (-x) ≤ 1 -/ exact ⟨le _ (abs_le.1 h).1, le _ (neg_le_neg (le_of_abs_le h))⟩
  --> y : σ → ℝ;  a : ℝ;  a0 : a > 0;  e : a = |G y|  ⊢ Tendsto (fun x => f^[x] a) atTop (𝓝 1)
  have a1 := e.trans_le (b y)
  --> a1 : a ≤ 1
  have this n : a ≤ f^[n] a ∧ f^[n] a ≤ 1 ∧ 1 - f^[n] a ≤ (1 - a / 2) ^ n := by
    induction n with
    --> ⊢ a ≤ f^[0] a ∧ f^[0] a ≤ 1 ∧ 1 - f^[0] a ≤ (1 - a / 2) ^ 0
    | zero => exact ⟨le_rfl, a1, sub_le_self _ a0.le⟩
    | succ n h =>
      --> h : a ≤ f^[n] a ∧ f^[n] a ≤ 1 ∧ 1 - f^[n] a ≤ (1 - a / 2) ^ n
      --> ⊢ a ≤ f^[n + 1] a ∧ f^[n + 1] a ≤ 1 ∧ 1 - f^[n + 1] a ≤ (1 - a / 2) ^ (n + 1)
      grw [Function.iterate_succ_apply', pow_succ, ← mul_le_mul_of_nonneg_right h.2.2 (by linarith)]
      --> ⊢ a ≤ f (f^[n] a) ∧ f (f^[n] a) ≤ 1 ∧ 1 - f (f^[n] a) ≤ (1 - f^[n] a) * (1 - a / 2)
      generalize f^[n] a = x at h
      --> x : ℝ;  h : a ≤ x ∧ x ≤ 1 ∧ 1 - x ≤ (1 - a / 2) ^ n
      --> ⊢ a ≤ f x ∧ f x ≤ 1 ∧ 1 - f x ≤ (1 - x) * (1 - a / 2)
      have x0 := a0.le.trans h.1; have x1 := sub_nonneg.2 h.2.1
      --> x0 : 0 ≤ x;  x1 : 0 ≤ 1 - x
      refine ⟨?_, le _ (by linarith), ?_⟩ <;> linarith [mul_nonneg (mul_nonneg x0 x0) x1, mul_nonneg x0 x1, mul_le_mul_of_nonneg_left h.1 x1, show f x = _ * _ from rfl]
  exact (sub_zero (1 : ℝ) ▸ (tendsto_pow_atTop_nhds_zero_of_lt_one (r := 1 - a / 2) (by linarith) (by linarith)).const_sub 1 :).squeeze
    tendsto_const_nhds (fun n => by simpa using sub_le_comm.1 (this n).2.2) (this · |>.2.1)

theorem Mult.half : Mult fun y => (ℓ y - c).sign := by
  refine .lim (fun n : ℕ => .sign (G := fun y => sin ((ℓ y - c) / n)) ?_ fun _ => abs_sin_le_one _) (fun _ _ => by unfold Real.sign; /-> x✝¹ : ℕ;  x✝ : σ → ℝ  ⊢ |if sin ((ℓ x✝ - c) / ↑x✝¹) < 0 then -1 else if 0 < sin ((ℓ x✝ - c) / ↑x✝¹) then 1 else 0| ≤ 1 -/ split_ifs <;> simp)
    fun y => tendsto_sign (fun n u => (sin (u / n)).sign) (by simp [neg_div, Real.sign_neg]) fun a a0 _ => tendsto_nhds_of_eventually_eq ?_
  --> n : ℕ  ⊢ Mult fun y => sin ((ℓ y - c) / ↑n)
  · convert cos ((n : ℝ)⁻¹ • ℓ) (-c / n - π / 2) using 2
    --> x✝ : σ → ℝ  ⊢ sin ((ℓ x✝ - c) / ↑n) = Real.cos (((↑n)⁻¹ • ℓ) x✝ + (-c / ↑n - π / 2))
    rw [← cos_sub_pi_div_two]; simp; /-> ⊢ Real.cos ((ℓ x✝ - c) / ↑n - π / 2) = Real.cos ((↑n)⁻¹ * ℓ x✝ + (-c / ↑n - π / 2)) -/ ring_nf
  --> y : σ → ℝ;  a : ℝ;  a0 : a > 0;  x✝ : a = |ℓ y - c|  ⊢ ∀ᶠ (x' : ℕ) in atTop, (sin (a / ↑x')).sign = 1
  filter_upwards [(tendsto_const_div_atTop_nhds_zero_nat a).eventually_lt_const pi_pos, eventually_gt_atTop 0] with n h _
  --> n : ℕ;  h : a / ↑n < π;  a✝ : 0 < n  ⊢ (sin (a / ↑n)).sign = 1
  exact sign_of_pos (sin_pos_of_pos_of_lt_pi (by positivity) h)

end

theorem Phi.Te.ae_zero_of_fourier : type_of% @Te.ae_zero_of_fourier := …  -- left out, as it's proved elsewhere

/-! ## Eigenvectors -/

theorem Phi.Gap.Chain.inner_pow : type_of% @Gap.Chain.inner_pow := by
  intro σ _ C t
  --> σ : Type;  C : Gap.Chain σ;  t : ℕ
  --> ⊢ ∀ (U V : ↥(Te.LTwo (σ → ℝ))), inner ℝ U ((⋯.op ^ t) V) = inner ℝ V ((⋯.op ^ t) U)
  induction t with intro U V
  --> U V : ↥(Te.LTwo (σ → ℝ))  ⊢ inner ℝ U ((⋯.op ^ 0) V) = inner ℝ V ((⋯.op ^ 0) U)
  | zero => exact real_inner_comm ..
  | succ t h =>
    --> h : ∀ (U V : ↥(Te.LTwo (σ → ℝ))), inner ℝ U ((⋯.op ^ t) V) = inner ℝ V ((⋯.op ^ t) U)
    --> U V : ↥(Te.LTwo (σ → ℝ))  ⊢ inner ℝ U ((⋯.op ^ (t + 1)) V) = inner ℝ V ((⋯.op ^ (t + 1)) U)
    nth_rw 1 [pow_succ, pow_succ']
    --> ⊢ inner ℝ U ((⋯.op ^ t * ⋯.op) V) = inner ℝ V ((⋯.op * ⋯.op ^ t) U)
    exact (h U (C.nice.op V)).trans (C.nice.inner_op ..)

theorem Phi.Tr.top_eigen : type_of% @Tr.top_eigen := …  -- left out, as it's proved elsewhere

theorem spectral {κ : Type} [Fintype κ] [DecidableEq κ] {G : Matrix κ κ ℝ} (hG : Gᵀ = G) (s : Finset κ) :
    ∃ (U : Matrix κ κ ℝ) (l : κ → ℝ), ∀ i, G *ᵥ U i = l i • U i ∧ ∀ j, U i ⬝ᵥ U j = if i = j ∧ i ∈ s then 1 else 0 := by
  induction s using Finset.induction with
  --> ⊢ ∃ U l, ∀ (i : κ), G *ᵥ U i = l i • U i ∧ ∀ (j : κ), U i ⬝ᵥ U j = if i = j ∧ i ∈ ∅ then 1 else 0
  | empty => exact ⟨0, 0, fun _ => ⟨(mulVec_zero _).trans (zero_smul ..).symm, by simp [dotProduct]⟩⟩
  | insert a s ha ih =>
  --> a : κ;  ha : a ∉ s
  --> ih : ∃ U l, ∀ (i : κ), G *ᵥ U i = l i • U i ∧ ∀ (j : κ), U i ⬝ᵥ U j = if i = j ∧ i ∈ s then 1 else 0
  --> ⊢ ∃ U l, ∀ (i : κ), G *ᵥ U i = l i • U i ∧ ∀ (j : κ), U i ⬝ᵥ U j = if i = j ∧ i ∈ insert a s then 1 else 0
  obtain ⟨U, l, h⟩ := ih
  --> U : Matrix κ κ ℝ;  l : κ → ℝ
  --> h : ∀ (i : κ), G *ᵥ U i = l i • U i ∧ ∀ (j : κ), U i ⬝ᵥ U j = if i = j ∧ i ∈ s then 1 else 0
  have z i (hi : i ∉ s) : U i = 0 := by simpa [hi] using (h i).2 i
  have o : U * Uᵀ = diagonal fun i => if i ∈ s then 1 else 0 := ext fun i j => ((h i).2 j).trans (ite_and ..)
  have p : U * (1 - Uᵀ * U) = 0 := by rw [mul_sub, ← mul_assoc, o]; ext i; /-> i : κ  ⊢ (U * 1 - (diagonal fun i => if i ∈ s then 1 else 0) * U) i j✝ = 0 i j✝ -/ by_cases hi : i ∈ s <;> simp [hi, z]
  have c : U * G = diagonal l * U := ext fun i j => by rw [← hG, diagonal_mul]; /-> i j : κ  ⊢ (U * Gᵀ) i j = l i * U i j -/ exact (dotProduct_comm ..).trans (congrFun (h i).1 j)
  have q : (1 - Uᵀ * U)ᵀ = 1 - Uᵀ * U := by simp
  have k x (h : U *ᵥ x = 0) : (1 - Uᵀ * U) *ᵥ x = x := by simp [sub_mulVec, ← mulVec_mulVec, h]
  obtain ⟨x, x0, hx⟩ : ∃ x ≠ 0, U *ᵥ x = 0 := by
    by_contra! H
    --> H : ∀ (x : κ → ℝ), x ≠ 0 → U *ᵥ x ≠ 0  ⊢ False
    have : 1 - Uᵀ * U = 0 := ext_iff_mulVec.2 fun y => not_not.1 fun h => H ((1 - Uᵀ * U) *ᵥ y) (by rwa [zero_mulVec] at h) (by simp [p])
    simpa [o, ha] using Matrix.ext_iff.2 (mul_eq_one_comm.1 (sub_eq_zero.1 this).symm) a a
  generalize 1 - Uᵀ * U = Q at p q k
  --> Q : Matrix κ κ ℝ;  p : U * Q = 0;  q : Qᵀ = Q;  k : ∀ (x : κ → ℝ), U *ᵥ x = 0 → Q *ᵥ x = x
  obtain ⟨b, hb⟩ : ∃ b, x ⬝ᵥ (G - b • 1) *ᵥ x = -1 := ⟨(x ⬝ᵥ G *ᵥ x + 1) / x ⬝ᵥ x, by simp [sub_mulVec, smul_mulVec, x0]⟩
  have n x (h : U *ᵥ x = 0) : (Q * ((G - b • 1) * Q)) *ᵥ x = (G - b • 1) *ᵥ x := by
    rw [← mulVec_mulVec, ← mulVec_mulVec, k x h, k]
    --> ⊢ U *ᵥ (G - b • 1) *ᵥ x = 0
    rw [mulVec_mulVec, mul_sub, c]; /-> ⊢ (diagonal l * U - U * b • 1) *ᵥ x = 0 -/ simp [sub_mulVec, smul_mulVec, ← mulVec_mulVec, h]
  have : Nonempty κ := ⟨a⟩
  obtain ⟨c, v, v1, e, m⟩ := Light.exists_least_eigen (N := Q * ((G - b • 1) * Q)) (by simp [q, hG, mul_assoc])
  --> c : ℝ;  v : κ → ℝ;  v1 : v ⬝ᵥ v = 1;  e : (Q * ((G - b • 1) * Q)) *ᵥ v = c • v
  --> m : ∀ (x : κ → ℝ), c * x ⬝ᵥ x ≤ x ⬝ᵥ (Q * ((G - b • 1) * Q)) *ᵥ x
  have v0 : U *ᵥ v = 0 := (smul_eq_zero_iff_right (r := c) fun h => by have := m x; rw [n x hx, hb, h] at this; linarith).1
    (by rw [← mulVec_smul, ← e, mulVec_mulVec, ← mul_assoc, p]; /-> ⊢ (0 * ((G - b • 1) * Q)) *ᵥ v = 0 -/ simp)
  rw [n v v0, sub_mulVec, smul_mulVec, one_mulVec, sub_eq_iff_eq_add, ← add_smul] at e
  --> e : G *ᵥ v = (c + b) • v
  replace v0 i : U i ⬝ᵥ v = 0 := congrFun v0 i
  refine ⟨fun i => if i = a then v else U i, fun i => if i = a then c + b else l i, fun i => ⟨?_, fun j => ?_⟩⟩
  --> i : κ
  --> ⊢ G *ᵥ (fun i => if i = a then v else U i) i = (fun i => if i = a then c + b else l i) i • (fun i => if i = a then v else U i) i
  · dsimp only; split_ifs; /-> h✝ : i = a  ⊢ G *ᵥ v = (c + b) • v -/ exacts [e, (h i).1]
  --> i j : κ  ⊢ (fun i => if i = a then v else U i) i ⬝ᵥ (fun i => if i = a then v else U i) j = …
  · by_cases hi : i = a <;> by_cases hj : j = a <;> simp [hi, hj, v0, v1, (h i).2, dotProduct_comm v (U j), Ne.symm]

theorem Phi.Pr.svd : type_of% @Pr.svd := …  -- left out, as it's proved elsewhere

end Lite
end
```
